# Self-diffusion constant of a lattice gas in two dimensions: bounds proved in Lean

## Problem

In the symmetric exclusion process on the square lattice, each particle hops to each empty neighbouring site at rate 1. One particle is tagged, and every other site is occupied independently with probability 3/5. The number is the self-diffusion constant D, for which the variance of the tagged particle's first coordinate grows as 2Dt. It is defined here by Spohn's variational formula, an infimum over functions of finitely many sites.

## Result

The exact value is between 0.262504099838250 and 0.262504099840105. The gap is 7.1e-12 of its size. This result is probabilistic: some of the numerical facts use random numbers, and the proof shows that the chance of a false bound passing is at most 10⁻⁹.

## The claim in Lean 4

```lean
import Mathlib

namespace Problem

noncomputable section

abbrev Site := ℤ × ℤ

/-- The sites around the tagged particle, which is at the origin. -/
def box (n : ℕ) : Finset Site := (Finset.Icc (-(n : ℤ)) n ×ˢ Finset.Icc (-(n : ℤ)) n).erase 0

/-- The mean of `g S`, where the set `S` of occupied sites contains each site of `box n`
independently with probability 3/5. -/
def mean (n : ℕ) (g : Finset Site → ℝ) : ℝ :=
  ∑ S ∈ (box n).powerset, (3 / 5) ^ S.card * (2 / 5) ^ ((box n).card - S.card) * g S

/-- The tagged particle hops by `e`, so the others, seen from it, move by `-e`. -/
def taggedHops (f : Finset Site → ℝ) (S : Finset Site) : ℝ :=
  ∑ e ∈ ({(1, 0), (-1, 0), (0, 1), (0, -1)} : Finset Site),
    if e ∈ S then 0 else ((e.1 : ℝ) + f (S.image (· - e)) - f S) ^ 2

/-- Two neighbouring sites of `box n` exchange their contents. -/
def otherHops (n : ℕ) (f : Finset Site → ℝ) (S : Finset Site) : ℝ :=
  ∑ x ∈ box n, ∑ y ∈ {x + (1, 0), x + (0, 1)} ∩ box n, (f (S.image (Equiv.swap x y)) - f S) ^ 2

/-- For a function of the sites of `box n`, only the sites of `box (n + 1)` matter. -/
def energy (n : ℕ) (f : Finset Site → ℝ) : ℝ :=
  let g := fun S => f (S ∩ box n)
  mean (n + 1) fun S => (taggedHops g S + otherHops (n + 1) g S) / 2

end

end Problem

noncomputable def value : ℝ :=
  sInf {r : ℝ | ∃ n f, r = Problem.energy n f}

def Lower (b : ℝ) : Prop := b ≤ value

def Upper (b : ℝ) : Prop := value ≤ b
```

## Numerical facts

The proof assumes some finite numerical facts, as the proposition `Facts`, with their definitions in the namespace `Numerics`. They were checked in ball arithmetic by a generated program, which isn't shown.

Some assertions are random. `Passes d` says that those hold for a draw `d` of independent uniform numbers, whose law is `Chance.law`. Of them, `Facts` says only that they hold with probability above 10⁻⁹.

## Proof

These are the proof's source modules, each compiled separately. Generated modules, and some other modules and declarations, are left out, often including the final theorem. Some of these lemmas weren't needed in the end, and some belong to baselines or tests with numerical facts of their own. Only the facts behind the result above were checked. Comments that start with `-->` or `/->` are Lean's own output: what is new in the first goal and its hypotheses before the next tactic, apart from very long entries. In them, … is a subterm that hasn't changed since that goal or hypothesis was last shown.

```lean
section -- Base.Defs
/-!
# Spohn's formula in Walsh ("Fock") form: definitions

A trial function is `f(η) = ∑ A, c A * ∏ x ∈ A, φ(η x)`, where `φ(empty) = -s` and
`φ(occupied) = 2 s / 3`, so that `φ` has mean `0` and variance `wt s = 2 s² / 3`.
Any scale `s ≠ 0` can be used:
* `s = 3/5` is `φ = η - ρ`, with `wt = 6/25`;
* `s = ±1` has integer gradients, with `wt = 2/3`;
* `s = ±√(3/2)` is orthonormal, with `wt = 1`.

The values of `c` on sets that contain `0` are ignored by everything but `ip`.
The field points along `d`, which is `e1` or `e2`.
-/

namespace SD

export Problem (Site)

noncomputable section

abbrev Fock := Finset Site → ℝ

def e1 : Site := (1, 0)

def e2 : Site := (0, 1)

def dirs : Finset Site := {e1, -e1, e2, -e2}

/-- The weight of one particle. -/
def wt (s : ℝ) : ℝ := 2 / 3 * s ^ 2

/-- `B - e`, which is `B` as seen after the tagged particle hops by `e`. -/
def shift (e : Site) (B : Finset Site) : Finset Site := B.image (· - e)

/-- The inner product. -/
def ip (s : ℝ) (c g : Fock) : ℝ := ∑' A, wt s ^ A.card * (c A * g A)

/-! ## The energy -/

/-- A particle can move between `x` and `y` while the others stay at `B`. -/
abbrev Edge (x y : Site) (B : Finset Site) : Prop := x ≠ 0 ∧ y ≠ 0 ∧ 0 ∉ B ∧ x ∉ B ∧ y ∉ B

def stirGrad (e : Site) (c : Fock) (x : Site) (B : Finset Site) : ℝ :=
  if Edge x (x + e) B then c (insert (x + e) B) - c (insert x B) else 0

/-- The coefficients of the trial function when site `e` is known to be empty. -/
def vac (s : ℝ) (e : Site) (c : Fock) : Fock := fun B =>
  if 0 ∉ B ∧ e ∉ B then c B - s * c (insert e B) else 0

/-- This is zero unless `0 ∉ B ∧ e ∉ B`. See `tagGrad_eq`. -/
def tagGrad (s : ℝ) (e : Site) (c : Fock) : Fock := fun B =>
  vac s (-e) c (shift e B) - vac s e c B

def stirForm (s : ℝ) (e : Site) (c g : Fock) : ℝ :=
  ∑' p : Site × Finset Site, wt s ^ (p.2.card + 1) * (stirGrad e c p.1 p.2 * stirGrad e g p.1 p.2)

def tagForm (s : ℝ) (e : Site) (c g : Fock) : ℝ := 2 / 5 * ip s (tagGrad s e c) (tagGrad s e g)

/-- `⟨c, H₀ g⟩`. -/
def stir (s : ℝ) (c g : Fock) : ℝ := stirForm s e1 c g + stirForm s e2 c g

/-- `⟨c, H g⟩`. -/
def form (s : ℝ) (c g : Fock) : ℝ := stir s c g + (tagForm s e1 c g + tagForm s e2 c g)

/-- `⟨j, c⟩`. -/
def lin (s : ℝ) (d : Site) (c : Fock) : ℝ := 2 / 5 * s * (c {-d} - c {d})

def fockEnergy (s : ℝ) (d : Site) (c : Fock) : ℝ := 2 / 5 - 2 * lin s d c + form s c c

/-! ## The residual -/

/-- The first variation `⟨j - H c, g⟩`. -/
def res (s : ℝ) (d : Site) (c g : Fock) : ℝ := lin s d g - form s c g

/-- The part of `H₀` in which a particle moves by `e`. See `stirOp_eq`. -/
def stirOp (e : Site) (c : Fock) : Fock := fun A => -∑ x ∈ A, stirGrad e c x (A.erase x)

/-- The part of `H` in which the tagged particle moves by `e`. -/
def tagOp (s : ℝ) (e : Site) (c : Fock) : Fock := fun A =>
  (if e ∈ A then 3 / (5 * s) else -(2 / 5)) * tagGrad s e c (A.erase e)

/-- `H₀ c`. It is zero on sets that contain `0`, as are `ham`, `src` and `resid`. -/
def ham0 (c : Fock) : Fock := fun A => ∑ e ∈ dirs, stirOp e c A

/-- `H c`. -/
def ham (s : ℝ) (c : Fock) : Fock := fun A => ham0 c A + ∑ e ∈ dirs, tagOp s e c A

/-- `j`. -/
def src (s : ℝ) (d : Site) : Fock := fun A =>
  3 / (5 * s) * ((if A = {-d} then 1 else 0) - if A = {d} then 1 else 0)

/-- `r = j - H c`. -/
def resid (s : ℝ) (d : Site) (c : Fock) : Fock := fun A => src s d A - ham s c A

/-! ## Classes of functions -/

/-- The admissible trial functions. See `Adm.of_finite` and `Adm.of_deg`. -/
def Adm (s : ℝ) (c : Fock) : Prop :=
  Summable fun A : Finset Site => if 0 ∈ A then 0 else (A.card + 1) * (wt s ^ A.card * c A ^ 2)

/-- `c` lives on the subsets of `Λ`. -/
def Supp (Λ : Finset Site) (c : Fock) : Prop := ∀ A, c A ≠ 0 → A ⊆ Λ

/-- Test functions live on finitely many sets, none of which contains `0`. -/
def Test (g : Fock) : Prop := ∃ n, Supp (Problem.box n) g

/-- `g` is homogeneous of degree `n`. -/
def Homog (n : ℕ) (g : Fock) : Prop := ∀ A, A.card ≠ n → g A = 0

/-- `c` has degree at most `N`. -/
def DegLE (N : ℕ) (c : Fock) : Prop := ∀ A, 0 ∉ A → N < A.card → c A = 0

def flipX (p : Site) : Site := (-p.1, p.2)

def flipY (p : Site) : Site := (p.1, -p.2)

/-- `σ` multiplies `c` by `a`. -/
def Eigen (σ : Site → Site) (a : ℝ) (c : Fock) : Prop := ∀ A, 0 ∉ A → c (A.image σ) = a * c A

/-- `c` is odd under the reflection that reverses `d`, and even under the other one.
See `par_e1` and `par_e2`. -/
def Par (d : Site) (c : Fock) : Prop :=
  Eigen flipX (if d = e1 then -1 else 1) c ∧ Eigen flipY (if d = e1 then 1 else -1) c

end

/-! ## Pointwise facts -/

section
variable {s : ℝ} {e x y : Site} {A B : Finset Site} {c g : Fock}

theorem wt_nonneg (s : ℝ) : 0 ≤ wt s := by unfold wt; /-> ⊢ 0 ≤ 2 / 3 * s ^ 2 -/ positivity

theorem wt_pos (hs : s ≠ 0) : 0 < wt s := by unfold wt; /-> ⊢ 0 < 2 / 3 * s ^ 2 -/ positivity

theorem wt_pow_nonneg (s : ℝ) (n : ℕ) : 0 ≤ wt s ^ n := pow_nonneg (wt_nonneg s) n

theorem wt_eq_one (h : s ^ 2 = 3 / 2) : wt s = 1 := by rw [wt, h]; /-> ⊢ 2 / 3 * (3 / 2) = 1 -/ norm_num

theorem e1_ne_zero : e1 ≠ 0 := by decide

theorem e2_ne_zero : e2 ≠ 0 := by decide

theorem e2_ne_e1 : e2 ≠ e1 := by decide

theorem ne_zero_of_mem_dirs : ∀ e ∈ dirs, e ≠ 0 := by decide

theorem sum_dirs {M : Type*} [AddCommMonoid M] (F : Site → M) :
    ∑ e ∈ dirs, F e = F e1 + F (-e1) + (F e2 + F (-e2)) := by
  rw [dirs, Finset.sum_insert (by decide), Finset.sum_insert (by decide),
    Finset.sum_pair (by decide), add_assoc]

theorem par_e1 : Par e1 c ↔ Eigen flipX (-1) c ∧ Eigen flipY 1 c := by simp [Par]

theorem par_e2 : Par e2 c ↔ Eigen flipX 1 c ∧ Eigen flipY (-1) c := by simp [Par, e2_ne_e1]

@[simp] theorem mem_shift : x ∈ shift e B ↔ x + e ∈ B := by
  simp [shift, sub_eq_iff_eq_add]

@[simp] theorem card_shift : (shift e B).card = B.card :=
  Finset.card_image_of_injective _ sub_left_injective

@[simp] theorem shift_empty : shift e ∅ = ∅ := rfl

theorem shift_insert : shift e (insert x B) = insert (x - e) (shift e B) := Finset.image_insert _ _ _

@[simp] theorem shift_neg_shift : shift (-e) (shift e B) = B := by ext; /-> ⊢ a✝ ∈ shift (-e) (shift e B) ↔ a✝ ∈ B -/ simp

@[simp] theorem shift_shift_neg : shift e (shift (-e) B) = B := by ext; /-> ⊢ a✝ ∈ shift e (shift (-e) B) ↔ a✝ ∈ B -/ simp

def shiftEquiv (e : Site) : Finset Site ≃ Finset Site :=
  ⟨shift e, shift (-e), fun _ => shift_neg_shift, fun _ => shift_shift_neg⟩

@[simp] theorem shiftEquiv_apply : shiftEquiv e B = shift e B := rfl

theorem edge_comm : Edge x y B ↔ Edge y x B := by unfold Edge; /-> ⊢ x ≠ 0 ∧ y ≠ 0 ∧ 0 ∉ B ∧ x ∉ B ∧ y ∉ B ↔ y ≠ 0 ∧ x ≠ 0 ∧ 0 ∉ B ∧ y ∉ B ∧ x ∉ B -/ tauto

theorem stirGrad_neg_dir : stirGrad (-e) c (x + e) B = -stirGrad e c x B := by
  simp only [stirGrad, add_neg_cancel_right, edge_comm (x := x + e)]
  --> ⊢ (if Edge x (x + e) B then c (insert x B) - c (insert (x + e) B) else 0) = -if Edge x (x + e) B then c (insert (x + e) B) - c (insert x B) else 0
  split_ifs <;> ring

theorem tagGrad_neg_dir : tagGrad s (-e) c (shift e B) = -tagGrad s e c B := by simp [tagGrad]

theorem tagGrad_eq : tagGrad s e c B = if 0 ∉ B ∧ e ∉ B then
    c (shift e B) - s * c (insert (-e) (shift e B)) - (c B - s * c (insert e B)) else 0 := by
  by_cases h0 : 0 ∈ B <;> by_cases he : e ∈ B <;> simp [tagGrad, vac, h0, he]

theorem tagGrad_empty : tagGrad s e c ∅ = s * (c {e} - c {-e}) := by
  simp [tagGrad_eq, mul_sub]

theorem stirOp_eq (h : 0 ∉ A) : stirOp e c A =
    ∑ x ∈ A, if x + e = 0 ∨ x + e ∈ A then 0 else c A - c (insert (x + e) (A.erase x)) := by
  rw [stirOp, ← Finset.sum_neg_distrib]
  --> ⊢ ∑ x ∈ A, -stirGrad e c x (A.erase x) = …
  refine Finset.sum_congr rfl fun x hx => ?_
  --> x : Site;  hx : x ∈ A
  --> ⊢ -stirGrad e c x (A.erase x) = if x + e = 0 ∨ x + e ∈ A then 0 else c A - c (insert (x + e) (A.erase x))
  have hx0 : x ≠ 0 := fun h' => h (h' ▸ hx)
  by_cases he : e = 0
  --> he : e = 0
  · simp [stirGrad, he, hx]
  --> he : ¬e = 0
  by_cases h1 : x + e = 0 <;> by_cases h2 : x + e ∈ A <;> simp [stirGrad, Edge, *]

theorem stirOp_of_zero_mem (h : 0 ∈ A) : stirOp e c A = 0 := by
  rw [stirOp, Finset.sum_eq_zero, neg_zero]
  --> ⊢ ∀ x ∈ A, stirGrad e c x (A.erase x) = 0
  exact fun x _ => if_neg fun H => H.2.2.1 (Finset.mem_erase.2 ⟨H.1.symm, h⟩)

theorem tagOp_of_zero_mem (he : e ≠ 0) (h : 0 ∈ A) : tagOp s e c A = 0 := by
  simp [tagOp, tagGrad_eq, h, he.symm]

theorem ham0_of_zero_mem (h : 0 ∈ A) : ham0 c A = 0 :=
  Finset.sum_eq_zero fun _ _ => stirOp_of_zero_mem h

theorem ham_of_zero_mem (h : 0 ∈ A) : ham s c A = 0 := by
  rw [ham, ham0_of_zero_mem h, zero_add]
  --> ⊢ ∑ e ∈ dirs, tagOp s e c A = 0
  exact Finset.sum_eq_zero fun e he => tagOp_of_zero_mem (ne_zero_of_mem_dirs e he) h

theorem src_of_zero_mem (h : 0 ∈ A) : src s e A = 0 := by
  have : A = {-e} ↔ A = {e} := by
    constructor <;> rintro rfl <;> obtain rfl : e = 0 := by simpa [eq_comm] using h
    --> h : 0 ∈ {-0}  ⊢ {-0} = {0}
    all_goals simp
  simp [src, this]

theorem resid_of_zero_mem (h : 0 ∈ A) : resid s e c A = 0 := by
  simp [resid, src_of_zero_mem h, ham_of_zero_mem h]

theorem resid_empty : resid s e c ∅ = 0 := by
  simp [resid, src, ham, ham0, stirOp, tagOp, tagGrad_empty, sum_dirs]
  --> ⊢ 2 / 5 * (s * (c {e1} - c {-e1})) + 2 / 5 * (s * (c {-e1} - c {e1})) + (2 / 5 * (s * (c {e2} - c {-e2})) + 2 / 5 * (s * (c {-e2} - c {e2}))) = 0
  ring

theorem resid_of_degLE {N : ℕ} (hc : DegLE N c) (hA : N + 1 < A.card) : resid s e c A = 0 := by
  by_cases h0 : 0 ∈ A
  --> h0 : 0 ∈ A
  · exact resid_of_zero_mem h0
  --> h0 : 0 ∉ A
  have h1 (x : Site) : A ≠ {x} := by rintro rfl; /-> hA : N + 1 < {x}.card;  h0 : 0 ∉ {x}  ⊢ False -/ simp at hA
  have hE (x : Site) : N < (A.erase x).card := by
    have := Finset.pred_card_le_card_erase (s := A) (a := x); /-> this : A.card - 1 ≤ (A.erase x).card -/ omega
  have hI {x : Site} {B : Finset Site} (hx : x ≠ 0) (h : 0 ∉ B) (hB : N < B.card) :
      c (insert x B) = 0 :=
    hc _ (by simp [hx.symm, h]) (hB.trans_le (Finset.card_mono (Finset.subset_insert _ _)))
  have hv {x : Site} {B : Finset Site} (hx : x ≠ 0) (hB : N < B.card) : vac s x c B = 0 :=
    ite_eq_right_iff.2 fun h => by simp [hc B h.1 hB, hI hx h.1 hB]
  have h2 (e x : Site) : stirGrad e c x (A.erase x) = 0 :=
    ite_eq_right_iff.2 fun h => by rw [hI h.1 h.2.2.1 (hE x), hI h.2.1 h.2.2.1 (hE x), sub_self]
  have h3 : ∀ e ∈ dirs, tagOp s e c A = 0 := fun e he => by
    --> he : e ∈ dirs  ⊢ tagOp s e c A = 0
    have he := ne_zero_of_mem_dirs e he
    --> he : e ≠ 0
    rw [tagOp, tagGrad, hv he (hE e), hv (neg_ne_zero.2 he) (by simpa using hE e)]; /-> ⊢ (if e ∈ A then 3 / (5 * s) else -(2 / 5)) * (0 - 0) = 0 -/ simp
  simp [resid, src, h1, ham, ham0, stirOp, h2, Finset.sum_eq_zero h3]

theorem mem_box {n : ℕ} : x ∈ Problem.box n ↔ x ≠ 0 ∧ |x.1| ≤ n ∧ |x.2| ≤ n := by
  simp only [Problem.box, Finset.mem_erase, Finset.mem_product, Finset.mem_Icc, abs_le]

@[simp] theorem zero_notMem_box (n : ℕ) : (0 : Site) ∉ Problem.box n := by simp [mem_box]

theorem box_mono {m n : ℕ} (h : m ≤ n) : Problem.box m ⊆ Problem.box n := fun x hx => by
  --> ⊢ x ∈ Problem.box n
  rw [mem_box] at *
  --> hx : x ≠ 0 ∧ |x.1| ≤ ↑m ∧ |x.2| ≤ ↑m  ⊢ x ≠ 0 ∧ |x.1| ≤ ↑n ∧ |x.2| ≤ ↑n
  exact ⟨hx.1, by omega⟩

theorem eventually_subset_box (h : 0 ∉ A) : ∀ᶠ n in Filter.atTop, A ⊆ Problem.box n := by
  refine (Filter.eventually_all_finset A).2 fun x hx => ?_
  --> x : Site;  hx : x ∈ A  ⊢ ∀ᶠ (x_1 : ℕ) in Filter.atTop, x ∈ Problem.box x_1
  filter_upwards [Filter.eventually_ge_atTop (x.1.natAbs + x.2.natAbs)] with n hn
  --> n : ℕ;  hn : x.1.natAbs + x.2.natAbs ≤ n  ⊢ x ∈ Problem.box n
  exact mem_box.2 ⟨fun h' => h (h' ▸ hx), by simp only [abs_le]; /-> ⊢ (-↑n ≤ x.1 ∧ x.1 ≤ ↑n) ∧ -↑n ≤ x.2 ∧ x.2 ≤ ↑n -/ omega⟩

end

end SD
end

section -- Base.Forms
/-! # The forms on admissible functions: summability, bilinearity, continuity, and `⟨H c, g⟩` -/

namespace SD

open Filter Topology

noncomputable section

variable {s : ℝ} {e d x y : Site} {A B Λ : Finset Site} {c g h : Fock}

/-! ## Reindexing sums over finite sets -/

/-- Annihilation of a particle at `x`. -/
def ann (x : Site) (c : Fock) : Fock := fun B => if x ∈ B then 0 else c (insert x B)

def toggle (x : Site) : Finset Site ≃ Finset Site :=
  Function.Involutive.toPerm (fun A => if x ∈ A then A.erase x else insert x A) fun A => by
    --> ⊢ (fun A => if x ∈ A then A.erase x else insert x A) ((fun A => if x ∈ A then A.erase x else insert x A) A) = A
    by_cases h : x ∈ A <;> simp [h]

theorem toggle_apply : toggle x A = if x ∈ A then A.erase x else insert x A := rfl

theorem hasSum_erase_iff {F : Fock} {a : ℝ} (hF : ∀ B, x ∈ B → F B = 0) :
    HasSum (fun A : Finset Site => if x ∈ A then F (A.erase x) else 0) a ↔ HasSum F a := by
  rw [← (toggle x).hasSum_iff (f := F), Function.comp_def]
  --> ⊢ HasSum (fun A => if x ∈ A then F (A.erase x) else 0) a ↔ HasSum (fun x_1 => F ((toggle x) x_1)) a
  congr! 2 with A
  --> A : Finset Site  ⊢ (if x ∈ A then F (A.erase x) else 0) = F ((toggle x) A)
  by_cases h : x ∈ A <;> simp [toggle_apply, h, hF]

theorem hasSum_ann_iff {F : Fock} {a : ℝ} :
    HasSum (ann x F) a ↔ HasSum (fun A => if x ∈ A then F A else 0) a := by
  rw [← hasSum_erase_iff (x := x) (F := ann x F) fun B h => if_pos h]
  --> ⊢ HasSum (fun A => if x ∈ A then ann x F (A.erase x) else 0) a ↔ HasSum (fun A => if x ∈ A then F A else 0) a
  congr! 3 with A h
  --> A : Finset Site;  h : x ∈ A  ⊢ ann x F (A.erase x) = F A
  simp [ann, h]

theorem hasSum_pointed_iff {F : Site × Finset Site → ℝ} {a : ℝ} (hF : ∀ p, p.1 ∈ p.2 → F p = 0) :
    HasSum (fun q : Σ A : Finset Site, A => F (q.2, q.1.erase q.2)) a ↔ HasSum F a := by
  refine Function.Injective.hasSum_iff
    (g := fun q : Σ A : Finset Site, A => (q.2.1, q.1.erase q.2)) ?_ fun p hp => hF p ?_
  --> ⊢ Function.Injective fun q => (↑q.snd, q.fst.erase ↑q.snd)
  · rintro ⟨A, x, hx⟩ ⟨B, y, hy⟩ h
    --> A : Finset Site;  x : Site;  hx : x ∈ A;  B : Finset Site;  y : Site;  hy : y ∈ B
    --> h : (fun q => (↑q.snd, q.fst.erase ↑q.snd)) ⟨A, ⟨x, hx⟩⟩ = (fun q => (↑q.snd, q.fst.erase ↑q.snd)) ⟨B, ⟨y, hy⟩⟩
    --> ⊢ ⟨A, ⟨x, hx⟩⟩ = ⟨B, ⟨y, hy⟩⟩
    obtain ⟨rfl, h⟩ : x = y ∧ A.erase x = B.erase y := Prod.mk.inj h
    --> ⊢ ⟨A, ⟨x, hx⟩⟩ = ⟨B, ⟨x, hy⟩⟩
    obtain rfl : A = B := by rw [← Finset.insert_erase hx, h, Finset.insert_erase hy]
    --> ⊢ ⟨A, ⟨x, hx⟩⟩ = ⟨A, ⟨x, hy⟩⟩
    rfl
  --> p : Site × Finset Site;  hp : p ∉ Set.range fun q => (↑q.snd, q.fst.erase ↑q.snd)  ⊢ p.1 ∈ p.2
  · by_contra h
    --> h : p.1 ∉ p.2  ⊢ False
    exact hp ⟨⟨insert p.1 p.2, p.1, by simp⟩, by simp [h]⟩

/-- A sum over a site `x` and a set `B ∌ x` is a sum over `A` and `x ∈ A`. -/
theorem hasSum_sum_erase {F : Site × Finset Site → ℝ} {a : ℝ} (hF : ∀ p, p.1 ∈ p.2 → F p = 0)
    (h : HasSum F a) : HasSum (fun A : Finset Site => ∑ x ∈ A, F (x, A.erase x)) a :=
  ((hasSum_pointed_iff hF).2 h).sigma fun A => A.hasSum fun x => F (x, A.erase x)

theorem summable_of_sum_erase {F : Site × Finset Site → ℝ} (hF : ∀ p, p.1 ∈ p.2 → F p = 0)
    (h0 : ∀ p, 0 ≤ F p) (h : Summable fun A : Finset Site => ∑ x ∈ A, F (x, A.erase x)) :
    Summable F := by
  refine ((hasSum_pointed_iff hF).1 (Summable.hasSum ?_)).summable
  --> ⊢ Summable fun q => F (↑q.snd, q.fst.erase ↑q.snd)
  exact (summable_sigma_of_nonneg fun _ => h0 _).2
    ⟨fun _ => .of_finite, h.congr fun A => (A.tsum_subtype fun x => F (x, A.erase x)).symm⟩

/-! ## Admissible functions -/

def mass (s : ℝ) (c : Fock) : Fock := fun A => if 0 ∈ A then 0 else wt s ^ A.card * c A ^ 2

theorem mass_nonneg : 0 ≤ mass s c A :=
  ite_nonneg le_rfl (mul_nonneg (wt_pow_nonneg _ _) (sq_nonneg _))

theorem ann_mass_nonneg : 0 ≤ ann x (mass s c) B := ite_nonneg le_rfl mass_nonneg

theorem mass_mono (h : |g A| ≤ |c A|) : mass s g A ≤ mass s c A := by
  unfold mass
  --> ⊢ (if 0 ∈ A then 0 else wt s ^ A.card * g A ^ 2) ≤ if 0 ∈ A then 0 else wt s ^ A.card * c A ^ 2
  split_ifs
  --> h✝ : 0 ∈ A  ⊢ 0 ≤ 0
  exacts [le_rfl, mul_le_mul_of_nonneg_left (sq_le_sq.2 h) (wt_pow_nonneg _ _)]

theorem ann_mass_mono (h : ∀ A, |g A| ≤ |c A|) : ann x (mass s g) B ≤ ann x (mass s c) B := by
  unfold ann
  --> ⊢ (if x ∈ B then 0 else mass s g (insert x B)) ≤ if x ∈ B then 0 else mass s c (insert x B)
  split_ifs
  --> h✝ : x ∈ B  ⊢ 0 ≤ 0
  exacts [le_rfl, mass_mono (h _)]

theorem adm_iff : Adm s c ↔ Summable fun A : Finset Site => (A.card + 1) * mass s c A := by
  simp only [Adm, mass, mul_ite, mul_zero]

theorem Adm.of_le {M : Fock} (hM : Summable M)
    (h : ∀ A : Finset Site, (A.card + 1) * mass s c A ≤ M A) : Adm s c :=
  adm_iff.2 (hM.of_nonneg_of_le (fun _ => mul_nonneg (by positivity) mass_nonneg) h)

theorem Adm.of_finite (h : {A | 0 ∉ A ∧ c A ≠ 0}.Finite) : Adm s c := by
  refine summable_of_ne_finset_zero (s := h.toFinset) fun A hA => ?_
  --> A : Finset Site;  hA : A ∉ h.toFinset
  --> ⊢ (if 0 ∈ A then 0 else (↑A.card + 1) * (wt s ^ A.card * c A ^ 2)) = 0
  by_cases h0 : 0 ∈ A <;> simp_all

theorem Adm.of_deg {N : ℕ} (hN : DegLE N c)
    (h : Summable fun A : Finset Site => if 0 ∈ A then 0 else wt s ^ A.card * c A ^ 2) : Adm s c := by
  refine .of_le (h.mul_left (N + 1 : ℝ)) fun A => ?_
  --> A : Finset Site
  --> ⊢ (↑A.card + 1) * mass s c A ≤ (↑N + 1) * if 0 ∈ A then 0 else wt s ^ A.card * c A ^ 2
  by_cases hA : A.card ≤ N
  --> hA : A.card ≤ N
  · exact mul_le_mul_of_nonneg_right (by simpa) mass_nonneg
  --> hA : ¬A.card ≤ N
  by_cases h0 : 0 ∈ A
  --> h0 : 0 ∈ A
  · simp [mass, h0]
  --> h0 : 0 ∉ A
  · simp [mass, hN A h0 (by omega)]

theorem Supp.eq_zero (h : Supp Λ c) (hA : A ∉ Λ.powerset) : c A = 0 :=
  not_not.1 fun h' => hA (Finset.mem_powerset.2 (h A h'))

theorem Supp.mono (h : Supp Λ c) (hB : Λ ⊆ B) : Supp B c := fun A hA => (h A hA).trans hB

theorem Supp.adm (h : Supp Λ c) : Adm s c :=
  .of_finite (Λ.powerset.finite_toSet.subset fun A hA => Finset.mem_powerset.2 (h A hA.2))

theorem Test.adm (h : Test g) : Adm s g := h.choose_spec.adm

theorem Test.eq_zero (h : Test g) (hA : 0 ∈ A) : g A = 0 :=
  not_not.1 fun h' => zero_notMem_box _ (h.choose_spec A h' hA)

theorem Adm.mono (hc : Adm s c) (h : ∀ A, |g A| ≤ |c A|) : Adm s g :=
  .of_le (adm_iff.1 hc) fun A => mul_le_mul_of_nonneg_left (mass_mono (h A)) (by positivity)

theorem Adm.zero : Adm s 0 := .of_finite (by simp)

theorem Adm.add (hc : Adm s c) (hg : Adm s g) : Adm s (c + g) := by
  refine .of_le (((adm_iff.1 hc).add (adm_iff.1 hg)).mul_right 2) fun A => ?_
  --> A : Finset Site
  --> ⊢ (↑A.card + 1) * mass s (c + g) A ≤ ((↑A.card + 1) * mass s c A + (↑A.card + 1) * mass s g A) * 2
  rw [← mul_add, mul_assoc]
  --> ⊢ (↑A.card + 1) * mass s (c + g) A ≤ (↑A.card + 1) * ((mass s c A + mass s g A) * 2)
  gcongr
  --> ⊢ mass s (c + g) A ≤ (mass s c A + mass s g A) * 2
  simp only [mass, Pi.add_apply]
  --> ⊢ (if 0 ∈ A then 0 else wt s ^ A.card * (c A + g A) ^ 2) ≤ ((if 0 ∈ A then 0 else wt s ^ A.card * c A ^ 2) + if 0 ∈ A then 0 else wt s ^ A.card * g A ^ 2) * 2
  split_ifs
  --> h✝ : 0 ∈ A  ⊢ 0 ≤ (0 + 0) * 2
  · simp
  --> h✝ : 0 ∉ A
  --> ⊢ wt s ^ A.card * (c A + g A) ^ 2 ≤ (wt s ^ A.card * c A ^ 2 + wt s ^ A.card * g A ^ 2) * 2
  · linarith [mul_nonneg (wt_pow_nonneg s A.card) (sq_nonneg (c A - g A))]

theorem Adm.smul (hc : Adm s c) (a : ℝ) : Adm s (a • c) :=
  (Summable.mul_left (a ^ 2) hc).congr fun A => by
    --> ⊢ (a ^ 2 * if 0 ∈ A then 0 else (↑A.card + 1) * (wt s ^ A.card * c A ^ 2)) = if 0 ∈ A then 0 else (↑A.card + 1) * (wt s ^ A.card * (a • c) A ^ 2)
    simp only [Pi.smul_apply, smul_eq_mul]; /-> ⊢ … = if 0 ∈ A then 0 else (↑A.card + 1) * (wt s ^ A.card * (a * c A) ^ 2) -/ split_ifs <;> ring

theorem Adm.neg (hc : Adm s c) : Adm s (-c) := by simpa using hc.smul (-1)

theorem Adm.sub (hc : Adm s c) (hg : Adm s g) : Adm s (c - g) :=
  sub_eq_add_neg c g ▸ hc.add hg.neg

theorem Adm.sum {ι : Type*} {t : Finset ι} {c : ι → Fock} (h : ∀ i ∈ t, Adm s (c i)) :
    Adm s (∑ i ∈ t, c i) :=
  Finset.sum_induction _ _ (fun _ _ => Adm.add) .zero h

theorem Adm.summable_mass (hc : Adm s c) : Summable (mass s c) :=
  (adm_iff.1 hc).of_nonneg_of_le (fun _ => mass_nonneg) fun _ =>
    le_mul_of_one_le_left mass_nonneg (by simp)

theorem Adm.summable_ann (hc : Adm s c) :
    Summable fun p : Site × Finset Site => ann p.1 (mass s c) p.2 := by
  refine summable_of_sum_erase (fun p h => if_pos h) (fun _ => ann_mass_nonneg)
    (((adm_iff.1 hc).sub hc.summable_mass).congr fun A => ?_)
  --> A : Finset Site
  --> ⊢ (↑A.card + 1) * mass s c A - mass s c A = ∑ x ∈ A, ann (x, A.erase x).1 (mass s c) (x, A.erase x).2
  rw [Finset.sum_congr rfl (g := fun _ => mass s c A) fun x hx => by simp [ann, hx]]
  --> ⊢ (↑A.card + 1) * mass s c A - mass s c A = ∑ x ∈ A, mass s c A
  simp [add_mul]

theorem ann_mass_eq (hx : x ≠ 0) (h0 : 0 ∉ B) (h : x ∉ B) :
    ann x (mass s c) B = wt s ^ (B.card + 1) * c (insert x B) ^ 2 := by
  simp [ann, mass, h, h0, hx.symm]

theorem stirGrad_sq_le : wt s ^ (B.card + 1) * stirGrad e c x B ^ 2 ≤
    2 * (ann (x + e) (mass s c) B + ann x (mass s c) B) := by
  unfold stirGrad
  --> ⊢ wt s ^ (B.card + 1) * (if Edge x (x + e) B then c (insert (x + e) B) - c (insert x B) else 0) ^ 2 ≤ …
  split_ifs with h
  --> h : Edge x (x + e) B  ⊢ wt s ^ (B.card + 1) * (c (insert (x + e) B) - c (insert x B)) ^ 2 ≤ …
  · obtain ⟨h1, h2, h3, h4, h5⟩ := h
    --> h1 : x ≠ 0;  h2 : x + e ≠ 0;  h3 : 0 ∉ B;  h4 : x ∉ B;  h5 : x + e ∉ B
    rw [ann_mass_eq h1 h3 h4, ann_mass_eq h2 h3 h5]
    --> ⊢ … ≤ 2 * (wt s ^ (B.card + 1) * c (insert (x + e) B) ^ 2 + wt s ^ (B.card + 1) * c (insert x B) ^ 2)
    linarith [mul_nonneg (wt_pow_nonneg s (B.card + 1))
      (sq_nonneg (c (insert (x + e) B) + c (insert x B)))]
  --> h : ¬Edge x (x + e) B
  --> ⊢ wt s ^ (B.card + 1) * 0 ^ 2 ≤ 2 * (ann (x + e) (mass s c) B + ann x (mass s c) B)
  · simpa using add_nonneg ann_mass_nonneg ann_mass_nonneg

theorem vac_sq_le (he : e ≠ 0) :
    wt s ^ B.card * vac s e c B ^ 2 ≤ 2 * mass s c B + 3 * ann e (mass s c) B := by
  unfold vac
  --> ⊢ wt s ^ B.card * (if 0 ∉ B ∧ e ∉ B then c B - s * c (insert e B) else 0) ^ 2 ≤ …
  split_ifs with h
  --> h : 0 ∉ B ∧ e ∉ B
  --> ⊢ wt s ^ B.card * (c B - s * c (insert e B)) ^ 2 ≤ 2 * mass s c B + 3 * ann e (mass s c) B
  · rw [ann_mass_eq he h.1 h.2, mass, if_neg h.1, pow_succ (wt s)]
    --> ⊢ … ≤ 2 * (wt s ^ B.card * c B ^ 2) + 3 * (wt s ^ B.card * wt s * c (insert e B) ^ 2)
    have := mul_nonneg (wt_pow_nonneg s B.card) (sq_nonneg (c B + s * c (insert e B)))
    --> this : 0 ≤ wt s ^ B.card * (c B + s * c (insert e B)) ^ 2
    generalize wt s ^ B.card = w at *
    --> w : ℝ;  this : 0 ≤ w * (c B + s * c (insert e B)) ^ 2
    --> ⊢ w * (c B - s * c (insert e B)) ^ 2 ≤ 2 * (w * c B ^ 2) + 3 * (w * wt s * c (insert e B) ^ 2)
    rw [wt]
    --> ⊢ w * (c B - s * c (insert e B)) ^ 2 ≤ 2 * (w * c B ^ 2) + 3 * (w * (2 / 3 * s ^ 2) * c (insert e B) ^ 2)
    linarith
  --> h : ¬(0 ∉ B ∧ e ∉ B)  ⊢ wt s ^ B.card * 0 ^ 2 ≤ 2 * mass s c B + 3 * ann e (mass s c) B
  · linarith [mass_nonneg (s := s) (c := c) (A := B),
      ann_mass_nonneg (s := s) (c := c) (x := e) (B := B)]

/-! ## Dominated convergence -/

theorem norm_weighted_mul_le {w a b M N : ℝ} (hw : 0 ≤ w) (ha : w * a ^ 2 ≤ M) (hb : w * b ^ 2 ≤ N) :
    ‖w * (a * b)‖ ≤ (M + N) / 2 :=
  abs_le.2 ⟨by linarith [mul_nonneg hw (sq_nonneg (a + b))],
    by linarith [mul_nonneg hw (sq_nonneg (a - b))]⟩

theorem summable_weighted_mul {ι : Type*} {n : ι → ℕ} {F G : ι → ℝ}
    (hF : Summable fun i => wt s ^ n i * F i ^ 2) (hG : Summable fun i => wt s ^ n i * G i ^ 2) :
    Summable fun i => wt s ^ n i * (F i * G i) :=
  ((hF.add hG).div_const 2).of_norm_bounded fun _ =>
    norm_weighted_mul_le (wt_pow_nonneg _ _) le_rfl le_rfl

def Dom {ι : Type} (s : ℝ) (n : ι → ℕ) (u : ℕ → ι → ℝ) (F : ι → ℝ) : Prop :=
  (∃ M, Summable M ∧ ∀ k i, wt s ^ n i * u k i ^ 2 ≤ M i) ∧ ∀ i, ∀ᶠ k in atTop, u k i = F i

section
variable {ι : Type} {n : ι → ℕ} {u v : ℕ → ι → ℝ} {F G : ι → ℝ}

theorem Dom.summable (h : Dom s n u F) : Summable fun i => wt s ^ n i * F i ^ 2 := by
  obtain ⟨⟨M, hM, hb⟩, h⟩ := h
  --> h : ∀ (i : ι), ∀ᶠ (k : ℕ) in atTop, u k i = F i;  M : ι → ℝ;  hM : Summable M
  --> hb : ∀ (k : ℕ) (i : ι), wt s ^ n i * u k i ^ 2 ≤ M i
  refine hM.of_nonneg_of_le (fun _ => mul_nonneg (wt_pow_nonneg _ _) (sq_nonneg _)) fun i => ?_
  --> i : ι  ⊢ wt s ^ n i * F i ^ 2 ≤ M i
  obtain ⟨k, hk⟩ := (h i).exists
  --> k : ℕ;  hk : u k i = F i
  exact hk ▸ hb k i

theorem Dom.tendsto (hu : Dom s n u F) (hv : Dom s n v G) :
    Tendsto (fun k => ∑' i, wt s ^ n i * (u k i * v k i)) atTop
      (𝓝 (∑' i, wt s ^ n i * (F i * G i))) := by
  obtain ⟨⟨M, hM, hb⟩, hu⟩ := hu
  --> hu : ∀ (i : ι), ∀ᶠ (k : ℕ) in atTop, u k i = F i;  M : ι → ℝ;  hM : Summable M
  --> hb : ∀ (k : ℕ) (i : ι), wt s ^ n i * u k i ^ 2 ≤ M i
  obtain ⟨⟨N, hN, hc⟩, hv⟩ := hv
  --> hv : ∀ (i : ι), ∀ᶠ (k : ℕ) in atTop, v k i = G i;  N : ι → ℝ;  hN : Summable N
  --> hc : ∀ (k : ℕ) (i : ι), wt s ^ n i * v k i ^ 2 ≤ N i
  refine tendsto_tsum_of_dominated_convergence ((hM.add hN).div_const 2)
    (fun i => tendsto_const_nhds.congr' ?_)
    (.of_forall fun k i => norm_weighted_mul_le (wt_pow_nonneg _ _) (hb k i) (hc k i))
  --> i : ι  ⊢ (fun x => wt s ^ n i * (F i * G i)) =ᶠ[atTop] fun x => wt s ^ n i * (u x i * v x i)
  filter_upwards [hu i, hv i] with k h1 h2
  --> k : ℕ;  h1 : u k i = F i;  h2 : v k i = G i
  --> ⊢ wt s ^ n i * (F i * G i) = wt s ^ n i * (u k i * v k i)
  rw [h1, h2]

end

/-- A sequence that is dominated by `c`, and eventually equal to it at each set. -/
def Approx (u : ℕ → Fock) (c : Fock) : Prop :=
  (∀ k A, |u k A| ≤ |c A|) ∧ ∀ A, 0 ∉ A → ∀ᶠ k in atTop, u k A = c A

def trunc (c : Fock) (k : ℕ) : Fock := fun A => if A ⊆ Problem.box k then c A else 0

theorem test_trunc (c : Fock) (k : ℕ) : Test (trunc c k) :=
  ⟨k, fun _ h => (ite_ne_right_iff.1 h).1⟩

theorem approx_const (c : Fock) : Approx (fun _ => c) c := by simp [Approx]

theorem approx_trunc (c : Fock) : Approx (trunc c) c :=
  ⟨fun k A => by unfold trunc; /-> ⊢ |if A ⊆ Problem.box k then c A else 0| ≤ |c A| -/ split_ifs <;> simp,
    fun _ h => (eventually_subset_box h).mono fun _ h => if_pos h⟩

section
variable {u v : ℕ → Fock}

theorem Approx.ev_insert (hu : Approx u c) (hx : x ≠ 0) (h : 0 ∉ B) :
    ∀ᶠ k in atTop, u k (insert x B) = c (insert x B) := hu.2 _ (by simp [hx.symm, h])

theorem Approx.dom_stirGrad (hu : Approx u c) (hc : Adm s c) (e : Site) :
    Dom s (fun p : Site × Finset Site => p.2.card + 1) (fun k p => stirGrad e (u k) p.1 p.2)
      fun p => stirGrad e c p.1 p.2 := by
  have h1 : Summable fun p : Site × Finset Site => ann (p.1 + e) (mass s c) p.2 :=
    (((Equiv.addRight e).prodCongr (.refl _)).summable_iff.2 hc.summable_ann).congr fun _ => rfl
  refine ⟨⟨_, (h1.add hc.summable_ann).mul_left 2, fun k p => stirGrad_sq_le.trans ?_⟩, fun p => ?_⟩
  --> k : ℕ;  p : Site × Finset Site
  --> ⊢ 2 * (ann (p.1 + e) (mass s (u k)) p.2 + ann p.1 (mass s (u k)) p.2) ≤ 2 * (ann (p.1 + e) (mass s c) p.2 + ann p.1 (mass s c) p.2)
  · gcongr <;> exact ann_mass_mono (hu.1 k)
  --> p : Site × Finset Site
  --> ⊢ ∀ᶠ (k : ℕ) in atTop, (fun k p => stirGrad e (u k) p.1 p.2) k p = (fun p => stirGrad e c p.1 p.2) p
  by_cases h : Edge p.1 (p.1 + e) p.2
  --> h : Edge p.1 (p.1 + e) p.2
  · filter_upwards [hu.ev_insert h.1 h.2.2.1, hu.ev_insert h.2.1 h.2.2.1] with k h1 h2
    --> k : ℕ;  h1 : u k (insert p.1 p.2) = c (insert p.1 p.2)
    --> h2 : u k (insert (p.1 + e) p.2) = c (insert (p.1 + e) p.2)
    --> ⊢ stirGrad e (u k) p.1 p.2 = stirGrad e c p.1 p.2
    simp only [stirGrad, h1, h2]
  --> h : ¬Edge p.1 (p.1 + e) p.2
  · simp only [stirGrad, if_neg h, eventually_true]

theorem Approx.dom_vac (hu : Approx u c) (hc : Adm s c) (he : e ≠ 0) :
    Dom s Finset.card (fun k => vac s e (u k)) (vac s e c) := by
  refine ⟨⟨_, (hc.summable_mass.mul_left 2).add ((hc.summable_ann.prod_factor e).mul_left 3),
    fun k B => (vac_sq_le he).trans ?_⟩, fun B => ?_⟩
  --> k : ℕ;  B : Finset Site
  --> ⊢ 2 * mass s (u k) B + 3 * ann e (mass s (u k)) B ≤ 2 * mass s c B + 3 * ann (e, B).1 (mass s c) (e, B).2
  · gcongr
    --> ⊢ mass s (u k) B ≤ mass s c B
    exacts [mass_mono (hu.1 k B), ann_mass_mono (hu.1 k)]
  --> B : Finset Site  ⊢ ∀ᶠ (k : ℕ) in atTop, (fun k => vac s e (u k)) k B = vac s e c B
  by_cases h : 0 ∉ B ∧ e ∉ B
  --> h : 0 ∉ B ∧ e ∉ B
  · filter_upwards [hu.2 B h.1, hu.ev_insert he h.1] with k h1 h2
    --> k : ℕ;  h1 : u k B = c B;  h2 : u k (insert e B) = c (insert e B)  ⊢ vac s e (u k) B = vac s e c B
    simp only [vac, h1, h2]
  --> h : ¬(0 ∉ B ∧ e ∉ B)
  · simp only [vac, if_neg h, eventually_true]

theorem Approx.dom_tagGrad (hu : Approx u c) (hc : Adm s c) (e : Site) :
    Dom s Finset.card (fun k => tagGrad s e (u k)) (tagGrad s e c) := by
  by_cases he : e = 0
  --> he : e = 0
  · exact ⟨⟨0, summable_zero, by simp [tagGrad, he, shift]⟩, by simp [tagGrad, he, shift]⟩
  --> he : ¬e = 0
  obtain ⟨⟨M, hM, hb⟩, h1⟩ := hu.dom_vac hc he
  --> h1 : ∀ (i : Finset Site), ∀ᶠ (k : ℕ) in atTop, (fun k => vac s e (u k)) k i = vac s e c i
  --> M : Finset Site → ℝ;  hM : Summable M
  --> hb : ∀ (k : ℕ) (i : Finset Site), wt s ^ i.card * (fun k => vac s e (u k)) k i ^ 2 ≤ M i
  obtain ⟨⟨N, hN, hb'⟩, h2⟩ := hu.dom_vac hc (neg_ne_zero.2 he)
  --> h2 : ∀ (i : Finset Site), ∀ᶠ (k : ℕ) in atTop, (fun k => vac s (-e) (u k)) k i = vac s (-e) c i
  --> N : Finset Site → ℝ;  hN : Summable N
  --> hb' : ∀ (k : ℕ) (i : Finset Site), wt s ^ i.card * (fun k => vac s (-e) (u k)) k i ^ 2 ≤ N i
  refine ⟨⟨_, (((shiftEquiv e).summable_iff.2 hN).add hM).mul_left 2, fun k B => ?_⟩, fun B => ?_⟩
  --> k : ℕ;  B : Finset Site
  --> ⊢ wt s ^ B.card * (fun k => tagGrad s e (u k)) k B ^ 2 ≤ 2 * ((N ∘ ⇑(shiftEquiv e)) B + M B)
  · have := hb' k (shift e B)
    --> this : wt s ^ (shift e B).card * (fun k => vac s (-e) (u k)) k (shift e B) ^ 2 ≤ N (shift e B)
    simp only [card_shift, Function.comp_apply, shiftEquiv_apply, tagGrad] at this ⊢
    --> this : wt s ^ B.card * vac s (-e) (u k) (shift e B) ^ 2 ≤ N (shift e B)
    --> ⊢ wt s ^ B.card * (vac s (-e) (u k) (shift e B) - vac s e (u k) B) ^ 2 ≤ 2 * (N (shift e B) + M B)
    linarith [hb k B, mul_nonneg (wt_pow_nonneg s B.card)
      (sq_nonneg (vac s (-e) (u k) (shift e B) + vac s e (u k) B))]
  --> B : Finset Site  ⊢ ∀ᶠ (k : ℕ) in atTop, (fun k => tagGrad s e (u k)) k B = tagGrad s e c B
  · filter_upwards [h1 B, h2 (shift e B)] with k h1 h2
    --> k : ℕ;  h1 : vac s e (u k) B = vac s e c B
    --> h2 : vac s (-e) (u k) (shift e B) = vac s (-e) c (shift e B)  ⊢ tagGrad s e (u k) B = tagGrad s e c B
    simp only [tagGrad, h1, h2]

theorem Approx.tendsto_lin (hu : Approx u c) :
    Tendsto (fun k => lin s d (u k)) atTop (𝓝 (lin s d c)) := by
  by_cases hd : d = 0
  --> hd : d = 0
  · simp [lin, hd]
  --> hd : ¬d = 0
  refine tendsto_const_nhds.congr' ?_
  --> ⊢ (fun x => lin s d c) =ᶠ[atTop] fun k => lin s d (u k)
  filter_upwards [hu.2 {d} (by simpa [eq_comm]), hu.2 {-d} (by simpa)] with k h1 h2
  --> k : ℕ;  h1 : u k {d} = c {d};  h2 : u k {-d} = c {-d}  ⊢ lin s d c = lin s d (u k)
  simp only [lin, h1, h2]

end

theorem Adm.summable_stirGrad (hc : Adm s c) (e : Site) :
    Summable fun p : Site × Finset Site => wt s ^ (p.2.card + 1) * stirGrad e c p.1 p.2 ^ 2 :=
  ((approx_const c).dom_stirGrad hc e).summable

theorem Adm.summable_vac (hc : Adm s c) (he : e ≠ 0) :
    Summable fun B => wt s ^ B.card * vac s e c B ^ 2 := ((approx_const c).dom_vac hc he).summable

theorem Adm.summable_tagGrad (hc : Adm s c) (e : Site) :
    Summable fun B => wt s ^ B.card * tagGrad s e c B ^ 2 :=
  ((approx_const c).dom_tagGrad hc e).summable

/-! ## Bilinearity -/

theorem stirGrad_add : stirGrad e (c + g) x B = stirGrad e c x B + stirGrad e g x B := by
  simp only [stirGrad, Pi.add_apply]; /-> ⊢ (if Edge x (x + e) B then c (insert (x + e) B) + g (insert (x + e) B) - (c (insert x B) + g (insert x B)) else 0) = (if Edge x (x + e) B then c (insert (x + e) B) - c (insert x B) else 0) + if Edge x (x + e) B then g (insert (x + e) B) - g (insert x B) else 0 -/ split_ifs <;> ring

theorem stirGrad_smul (a : ℝ) : stirGrad e (a • c) x B = a * stirGrad e c x B := by
  simp only [stirGrad, Pi.smul_apply, smul_eq_mul]; /-> ⊢ (if Edge x (x + e) B then a * c (insert (x + e) B) - a * c (insert x B) else 0) = a * if Edge x (x + e) B then c (insert (x + e) B) - c (insert x B) else 0 -/ split_ifs <;> ring

theorem tagGrad_add : tagGrad s e (c + g) B = tagGrad s e c B + tagGrad s e g B := by
  simp only [tagGrad_eq, Pi.add_apply]; /-> ⊢ (if 0 ∉ B ∧ e ∉ B then c (shift e B) + g (shift e B) - s * (c (insert (-e) (shift e B)) + g (insert (-e) (shift e B))) - (c B + g B - s * (c (insert e B) + g (insert e B))) else 0) = (if 0 ∉ B ∧ e ∉ B then c (shift e B) - s * c (insert (-e) (shift e B)) - (c B - s * c (insert e B)) else 0) + if 0 ∉ B ∧ e ∉ B then g (shift e B) - s * g (insert (-e) (shift e B)) - (g B - s * g (insert e B)) else 0 -/ split_ifs <;> ring

theorem tagGrad_smul (a : ℝ) : tagGrad s e (a • c) B = a * tagGrad s e c B := by
  simp only [tagGrad_eq, Pi.smul_apply, smul_eq_mul]; /-> ⊢ (if 0 ∉ B ∧ e ∉ B then a * c (shift e B) - s * (a * c (insert (-e) (shift e B))) - (a * c B - s * (a * c (insert e B))) else 0) = a * if 0 ∉ B ∧ e ∉ B then c (shift e B) - s * c (insert (-e) (shift e B)) - (c B - s * c (insert e B)) else 0 -/ split_ifs <;> ring

theorem lin_add : lin s d (c + g) = lin s d c + lin s d g := by
  simp only [lin, Pi.add_apply]; /-> ⊢ 2 / 5 * s * (c {-d} + g {-d} - (c {d} + g {d})) = 2 / 5 * s * (c {-d} - c {d}) + 2 / 5 * s * (g {-d} - g {d}) -/ ring

theorem lin_smul (a : ℝ) : lin s d (a • c) = a * lin s d c := by
  simp only [lin, Pi.smul_apply, smul_eq_mul]; /-> ⊢ 2 / 5 * s * (a * c {-d} - a * c {d}) = a * (2 / 5 * s * (c {-d} - c {d})) -/ ring

/-- `Q` is a continuous nonnegative symmetric bilinear form on admissible functions. -/
structure IsForm (s : ℝ) (Q : Fock → Fock → ℝ) : Prop where
  comm (c g : Fock) : Q c g = Q g c
  nonneg (c : Fock) : 0 ≤ Q c c
  smul_left (a : ℝ) (c g : Fock) : Q (a • c) g = a * Q c g
  add_left {c g h : Fock} : Adm s c → Adm s g → Adm s h → Q (c + g) h = Q c h + Q g h
  tendsto {c g : Fock} {u v : ℕ → Fock} : Adm s c → Adm s g → Approx u c → Approx v g →
    Tendsto (fun k => Q (u k) (v k)) atTop (𝓝 (Q c g))

theorem IsForm.of_grad {ι : Type} (n : ι → ℕ) (G : Fock → ι → ℝ)
    (hadd : ∀ c g i, G (c + g) i = G c i + G g i) (hsmul : ∀ (a : ℝ) c i, G (a • c) i = a * G c i)
    (hdom : ∀ {u c}, Approx u c → Adm s c → Dom s n (fun k => G (u k)) (G c)) :
    IsForm s fun c g => ∑' i, wt s ^ n i * (G c i * G g i) where
  comm c g := tsum_congr fun i => by ring
  nonneg c := tsum_nonneg fun i => mul_nonneg (wt_pow_nonneg _ _) (mul_self_nonneg _)
  smul_left a c g := by rw [← tsum_mul_left]; /-> ⊢ ∑' (i : ι), wt s ^ n i * (G (a • c) i * G g i) = ∑' (x : ι), a * (wt s ^ n x * (G c x * G g x)) -/ exact tsum_congr fun i => by rw [hsmul]; /-> i : ι  ⊢ wt s ^ n i * (a * G c i * G g i) = a * (wt s ^ n i * (G c i * G g i)) -/ ring
  add_left {c g h} hc hg hh := by
    --> ⊢ ∑' (i : ι), wt s ^ n i * (G (c + g) i * G h i) = ∑' (i : ι), wt s ^ n i * (G c i * G h i) + ∑' (i : ι), wt s ^ n i * (G g i * G h i)
    have H {c} (hc : Adm s c) := summable_weighted_mul (hdom (approx_const c) hc).summable
      (hdom (approx_const h) hh).summable
    --> H : ∀ {c : Fock}, Adm s c → Summable fun i => wt s ^ n i * (G c i * G h i)
    rw [← (H hc).tsum_add (H hg)]
    --> ⊢ … = ∑' (b : ι), (wt s ^ n b * (G c b * G h b) + wt s ^ n b * (G g b * G h b))
    exact tsum_congr fun i => by rw [hadd]; /-> i : ι  ⊢ wt s ^ n i * ((G c i + G g i) * G h i) = wt s ^ n i * (G c i * G h i) + wt s ^ n i * (G g i * G h i) -/ ring
  tendsto hc hg hu hv := (hdom hu hc).tendsto (hdom hv hg)

section
variable {Q R : Fock → Fock → ℝ}

theorem IsForm.add (hQ : IsForm s Q) (hR : IsForm s R) : IsForm s fun c g => Q c g + R c g where
  comm c g := by rw [hQ.comm, hR.comm]
  nonneg c := add_nonneg (hQ.nonneg c) (hR.nonneg c)
  smul_left a c g := by rw [hQ.smul_left, hR.smul_left, mul_add]
  add_left hc hg hh := by rw [hQ.add_left hc hg hh, hR.add_left hc hg hh]; /-> ⊢ Q c✝ h✝ + Q g✝ h✝ + (R c✝ h✝ + R g✝ h✝) = Q c✝ h✝ + R c✝ h✝ + (Q g✝ h✝ + R g✝ h✝) -/ ring
  tendsto hc hg hu hv := (hQ.tendsto hc hg hu hv).add (hR.tendsto hc hg hu hv)

theorem IsForm.const_mul (hQ : IsForm s Q) {a : ℝ} (ha : 0 ≤ a) : IsForm s fun c g => a * Q c g where
  comm c g := by rw [hQ.comm]
  nonneg c := mul_nonneg ha (hQ.nonneg c)
  smul_left a c g := by rw [hQ.smul_left]; /-> ⊢ a✝ * (a * Q c g) = a * (a✝ * Q c g) -/ ring
  add_left hc hg hh := by rw [hQ.add_left hc hg hh]; /-> ⊢ a * (Q c✝ h✝ + Q g✝ h✝) = a * Q c✝ h✝ + a * Q g✝ h✝ -/ ring
  tendsto hc hg hu hv := (hQ.tendsto hc hg hu hv).const_mul a

theorem IsForm.smul_right (hQ : IsForm s Q) (a : ℝ) (c g : Fock) : Q c (a • g) = a * Q c g := by
  rw [hQ.comm, hQ.smul_left, hQ.comm]

theorem IsForm.add_right (hQ : IsForm s Q) (hc : Adm s c) (hg : Adm s g) (hh : Adm s h) :
    Q c (g + h) = Q c g + Q c h := by
  rw [hQ.comm, hQ.add_left hg hh hc, hQ.comm g, hQ.comm h]

theorem IsForm.sum_right (hQ : IsForm s Q) (hc : Adm s c) {ι : Type*} {t : Finset ι} {g : ι → Fock}
    (hg : ∀ i ∈ t, Adm s (g i)) : Q c (∑ i ∈ t, g i) = ∑ i ∈ t, Q c (g i) := by
  induction t using Finset.cons_induction with
  --> hg : ∀ i ∈ ∅, Adm s (g i)  ⊢ Q c (∑ i ∈ ∅, g i) = ∑ i ∈ ∅, Q c (g i)
  | empty => simpa using hQ.smul_right 0 c 0
  | cons i t hi ih =>
    --> i : ι;  hi : i ∉ t;  ih : (∀ i ∈ t, Adm s (g i)) → Q c (∑ i ∈ t, g i) = ∑ i ∈ t, Q c (g i)
    --> hg : ∀ i_1 ∈ Finset.cons i t hi, Adm s (g i_1)
    --> ⊢ Q c (∑ i ∈ Finset.cons i t hi, g i) = ∑ i ∈ Finset.cons i t hi, Q c (g i)
    rw [Finset.forall_mem_cons] at hg
    --> hg : Adm s (g i) ∧ ∀ x ∈ t, Adm s (g x)
    rw [Finset.sum_cons, Finset.sum_cons, hQ.add_right hc hg.1 (.sum hg.2), ih hg.2]

theorem IsForm.sum_left (hQ : IsForm s Q) (hc : Adm s c) {ι : Type*} {t : Finset ι} {g : ι → Fock}
    (hg : ∀ i ∈ t, Adm s (g i)) : Q (∑ i ∈ t, g i) c = ∑ i ∈ t, Q (g i) c := by
  simpa only [hQ.comm c] using hQ.sum_right hc hg

theorem IsForm.add_add (hQ : IsForm s Q) (hc : Adm s c) (hg : Adm s g) :
    Q (c + g) (c + g) = Q c c + 2 * Q c g + Q g g := by
  rw [hQ.add_left hc hg (hc.add hg), hQ.add_right hc hc hg, hQ.add_right hg hc hg, hQ.comm g c]
  --> ⊢ Q c c + Q c g + (Q c g + Q g g) = Q c c + 2 * Q c g + Q g g
  ring

theorem IsForm.add_smul (hQ : IsForm s Q) (hc : Adm s c) (hg : Adm s g) (t : ℝ) :
    Q (c + t • g) (c + t • g) = Q c c + 2 * t * Q c g + t ^ 2 * Q g g := by
  simp only [hQ.add_add hc (hg.smul t), hQ.smul_left, hQ.smul_right]
  --> ⊢ Q c c + 2 * (t * Q c g) + t * (t * Q g g) = Q c c + 2 * t * Q c g + t ^ 2 * Q g g
  ring

/-- Cauchy-Schwarz. -/
theorem IsForm.sq_le (hQ : IsForm s Q) (hc : Adm s c) (hg : Adm s g) :
    Q c g ^ 2 ≤ Q c c * Q g g := by
  have := discrim_le_zero (a := Q g g) (b := 2 * Q c g) (c := Q c c) fun t => by
    --> t : ℝ  ⊢ 0 ≤ Q g g * (t * t) + 2 * Q c g * t + Q c c
    linarith [hQ.nonneg (c + t • g), hQ.add_smul hc hg t]
  --> this : discrim (Q g g) (2 * Q c g) (Q c c) ≤ 0
  rw [discrim] at this
  --> this : (2 * Q c g) ^ 2 - 4 * Q g g * Q c c ≤ 0
  linarith

end

theorem isForm_stirForm (s : ℝ) (e : Site) : IsForm s (stirForm s e) :=
  .of_grad (fun p : Site × Finset Site => p.2.card + 1) (fun c p => stirGrad e c p.1 p.2)
    (fun _ _ _ => stirGrad_add) (fun a _ _ => stirGrad_smul a) fun hu hc => hu.dom_stirGrad hc e

theorem isForm_tagForm (s : ℝ) (e : Site) : IsForm s (tagForm s e) :=
  (IsForm.of_grad Finset.card (tagGrad s e) (fun _ _ _ => tagGrad_add) (fun a _ _ => tagGrad_smul a)
    fun hu hc => hu.dom_tagGrad hc e).const_mul (by norm_num)

theorem isForm_stir (s : ℝ) : IsForm s (stir s) := (isForm_stirForm s e1).add (isForm_stirForm s e2)

theorem isForm_form (s : ℝ) : IsForm s (form s) :=
  (isForm_stir s).add ((isForm_tagForm s e1).add (isForm_tagForm s e2))

theorem stir_le_form : stir s g g ≤ form s g g :=
  le_add_of_nonneg_right (((isForm_tagForm s e1).add (isForm_tagForm s e2)).nonneg g)

theorem fockEnergy_add (hc : Adm s c) (hg : Adm s g) :
    fockEnergy s d (c + g) = fockEnergy s d c - 2 * res s d c g + form s g g := by
  simp only [fockEnergy, res, (isForm_form s).add_add hc hg, lin_add]
  --> ⊢ 2 / 5 - 2 * (lin s d c + lin s d g) + (form s c c + 2 * form s c g + form s g g) = 2 / 5 - 2 * lin s d c + form s c c - 2 * (lin s d g - form s c g) + form s g g
  ring

theorem res_add_left (hc : Adm s c) (hh : Adm s h) (hg : Adm s g) :
    res s d (c + h) g = res s d c g - form s h g := by
  simp only [res, (isForm_form s).add_left hc hh hg]
  --> ⊢ lin s d g - (form s c g + form s h g) = lin s d g - form s c g - form s h g
  ring

/-! ## Summation by parts -/

/-- A flow of finite energy on the stirring edges: `J e x B` goes from `B + x` to `B + (x + e)`. -/
structure StirFlow (s : ℝ) (J : Site → Site → Fock) : Prop where
  anti (e x : Site) (B : Finset Site) : J (-e) (x + e) B = -J e x B
  supp {e x : Site} {B : Finset Site} : ¬Edge x (x + e) B → J e x B = 0
  summable (e : Site) : Summable fun p : Site × Finset Site => wt s ^ (p.2.card + 1) * J e p.1 p.2 ^ 2

/-- A flow of finite energy on the hops of the tagged particle. -/
structure TagFlow (s : ℝ) (K : Site → Fock) : Prop where
  anti (e : Site) (B : Finset Site) : K (-e) (shift e B) = -K e B
  supp {e : Site} {B : Finset Site} : 0 ∈ B ∨ e ∈ B → K e B = 0
  summable (e : Site) : Summable fun B => wt s ^ B.card * K e B ^ 2

def stirDiv (J : Site → Site → Fock) (e : Site) : Fock := fun A => -∑ x ∈ A, J e x (A.erase x)

def tagDiv (s : ℝ) (K : Site → Fock) (e : Site) : Fock := fun A =>
  (if e ∈ A then 3 / (5 * s) else -(2 / 5)) * K e (A.erase e)

theorem Adm.stirFlow (hc : Adm s c) : StirFlow s (stirGrad · c) :=
  ⟨fun _ _ _ => stirGrad_neg_dir, fun h => if_neg h, hc.summable_stirGrad⟩

theorem Adm.tagFlow (hc : Adm s c) : TagFlow s (tagGrad s · c) :=
  ⟨fun _ _ => tagGrad_neg_dir, fun h => tagGrad_eq.trans (if_neg (by tauto)), hc.summable_tagGrad⟩

theorem StirFlow.hasSum {J : Site → Site → Fock} (hJ : StirFlow s J) (hg : Adm s g) (e : Site) :
    HasSum (fun A => wt s ^ A.card * ((stirDiv J e A + stirDiv J (-e) A) * g A))
      (∑' p : Site × Finset Site, wt s ^ (p.2.card + 1) * (J e p.1 p.2 * stirGrad e g p.1 p.2)) := by
  let F (e : Site) (p : Site × Finset Site) : ℝ := wt s ^ (p.2.card + 1) *
    (J e p.1 p.2 * if Edge p.1 (p.1 + e) p.2 then -g (insert p.1 p.2) else 0)
  have hF (e : Site) : Summable (F e) := by
    refine summable_weighted_mul (hJ.summable e) (hg.summable_ann.of_nonneg_of_le
      (fun _ => mul_nonneg (wt_pow_nonneg _ _) (sq_nonneg _)) fun p => ?_)
    --> p : Site × Finset Site
    --> ⊢ wt s ^ (p.2.card + 1) * (if Edge p.1 (p.1 + e) p.2 then -g (insert p.1 p.2) else 0) ^ 2 ≤ ann p.1 (mass s g) p.2
    split_ifs with h
    --> h : Edge p.1 (p.1 + e) p.2
    --> ⊢ wt s ^ (p.2.card + 1) * (-g (insert p.1 p.2)) ^ 2 ≤ ann p.1 (mass s g) p.2
    · rw [ann_mass_eq h.1 h.2.2.1 h.2.2.2.1, neg_sq]
    --> h : ¬Edge p.1 (p.1 + e) p.2  ⊢ wt s ^ (p.2.card + 1) * 0 ^ 2 ≤ ann p.1 (mass s g) p.2
    · simpa using ann_mass_nonneg
  have h1 (e : Site) : HasSum (fun A => wt s ^ A.card * (stirDiv J e A * g A)) (∑' p, F e p) := by
    refine (hasSum_sum_erase (fun p h => by simp [F, Edge, h]) (hF e).hasSum).congr_fun fun A => ?_
    --> A : Finset Site  ⊢ wt s ^ A.card * (stirDiv J e A * g A) = ∑ x ∈ A, F e (x, A.erase x)
    rw [stirDiv, ← Finset.sum_neg_distrib, Finset.sum_mul, Finset.mul_sum]
    --> ⊢ ∑ i ∈ A, wt s ^ A.card * (-J e i (A.erase i) * g A) = ∑ x ∈ A, F e (x, A.erase x)
    refine Finset.sum_congr rfl fun x hx => ?_
    --> x : Site;  hx : x ∈ A  ⊢ wt s ^ A.card * (-J e x (A.erase x) * g A) = F e (x, A.erase x)
    simp only [F, Finset.card_erase_add_one hx, Finset.insert_erase hx]
    --> ⊢ … = wt s ^ A.card * (J e x (A.erase x) * if Edge x (x + e) (A.erase x) then -g A else 0)
    split_ifs with h
    --> h : Edge x (x + e) (A.erase x)
    --> ⊢ wt s ^ A.card * (-J e x (A.erase x) * g A) = wt s ^ A.card * (J e x (A.erase x) * -g A)
    · ring
    --> h : ¬Edge x (x + e) (A.erase x)
    --> ⊢ wt s ^ A.card * (-J e x (A.erase x) * g A) = wt s ^ A.card * (J e x (A.erase x) * 0)
    · simp [hJ.supp h]
  rw [(((hF e).hasSum.add (((Equiv.addRight e).prodCongr (.refl _)).hasSum_iff.2
      (hF (-e)).hasSum)).congr_fun _).tsum_eq]
  --> ⊢ HasSum … (∑' (b : Site × Finset Site), F e b + ∑' (b : Site × Finset Site), F (-e) b)
  · exact ((h1 e).add (h1 (-e))).congr_fun fun A => by ring
  --> ⊢ ∀ (x : Site × Finset Site), wt s ^ (x.2.card + 1) * (J e x.1 x.2 * stirGrad e g x.1 x.2) = F e x + (F (-e) ∘ ⇑(Equiv.prodCongr (Equiv.addRight e) (Equiv.refl (Finset Site)))) x
  rintro ⟨x, B⟩
  --> x : Site;  B : Finset Site
  --> ⊢ wt s ^ ((x, B).2.card + 1) * (J e (x, B).1 (x, B).2 * stirGrad e g (x, B).1 (x, B).2) = F e (x, B) + … (x, B)
  change _ = F e (x, B) + F (-e) (x + e, B)
  --> ⊢ … = F e (x, B) + F (-e) (x + e, B)
  simp only [F, stirGrad, hJ.anti, add_neg_cancel_right, edge_comm (x := x + e)]
  --> ⊢ wt s ^ (B.card + 1) * (J e x B * if Edge x (x + e) B then g (insert (x + e) B) - g (insert x B) else 0) = wt s ^ (B.card + 1) * (J e x B * if Edge x (x + e) B then -g (insert x B) else 0) + wt s ^ (B.card + 1) * (-J e x B * if Edge x (x + e) B then -g (insert (x + e) B) else 0)
  split_ifs <;> ring

theorem TagFlow.hasSum {K : Site → Fock} (hK : TagFlow s K) (hg : Adm s g) (he : e ≠ 0) :
    HasSum (fun A => wt s ^ A.card * ((tagDiv s K e A + tagDiv s K (-e) A) * g A))
      (2 / 5 * ip s (K e) (tagGrad s e g)) := by
  let F (e : Site) (B : Finset Site) : ℝ := wt s ^ B.card * (K e B * vac s e g B)
  have h1 {e : Site} (he : e ≠ 0) : ∃ a, HasSum (F e) a ∧
      HasSum (fun A => wt s ^ A.card * (tagDiv s K e A * g A)) (-(2 / 5) * a) := by
    obtain ⟨a, ha⟩ := summable_weighted_mul (hK.summable e) (hg.summable_vac he)
    --> a : ℝ;  ha : HasSum (fun i => wt s ^ i.card * (K e i * vac s e g i)) a
    obtain ⟨b, hb⟩ := summable_weighted_mul (G := fun B => if 0 ∈ B then 0 else g B)
      (hK.summable e) (hg.summable_mass.congr fun B => by simp [mass])
    --> b : ℝ;  hb : HasSum (fun i => wt s ^ i.card * (K e i * if 0 ∈ i then 0 else g i)) b
    refine ⟨a, ha, ?_⟩
    --> ⊢ HasSum (fun A => wt s ^ A.card * (tagDiv s K e A * g A)) (-(2 / 5) * a)
    have := (((hasSum_erase_iff (x := e) fun B h => by simp [hK.supp, h]).2 (ha.sub hb)).add
      hb).mul_left (-(2 / 5))
    --> this : HasSum (fun i => -(2 / 5) * ((if e ∈ i then wt s ^ (i.erase e).card * (K e (i.erase e) * vac s e g (i.erase e)) - wt s ^ (i.erase e).card * (K e (i.erase e) * if 0 ∈ i.erase e then 0 else g (i.erase e)) else 0) + wt s ^ i.card * (K e i * if 0 ∈ i then 0 else g i))) (-(2 / 5) * (a - b + b))
    rw [sub_add_cancel] at this
    --> this : HasSum … (-(2 / 5) * a)
    refine this.congr_fun fun A => ?_
    --> A : Finset Site
    --> ⊢ … = -(2 / 5) * ((if e ∈ A then wt s ^ (A.erase e).card * (K e (A.erase e) * vac s e g (A.erase e)) - wt s ^ (A.erase e).card * (K e (A.erase e) * if 0 ∈ A.erase e then 0 else g (A.erase e)) else 0) + wt s ^ A.card * (K e A * if 0 ∈ A then 0 else g A))
    by_cases h0 : 0 ∈ A
    --> h0 : 0 ∈ A
    · simp [tagDiv, hK.supp, h0, he.symm]
    --> h0 : 0 ∉ A
    by_cases h : e ∈ A
    --> h : e ∈ A
    · have h2 := hK.supp (.inr h)
      --> h2 : K e A = 0
      have h3 : wt s * (3 / (5 * s)) = 2 / 5 * s := by
        by_cases hs : s = 0
        --> hs : s = 0
        · simp [hs]
        --> hs : ¬s = 0
        · rw [wt]; /-> ⊢ 2 / 3 * s ^ 2 * (3 / (5 * s)) = 2 / 5 * s -/ field_simp
      have h4 : vac s e g (A.erase e) = g (A.erase e) - s * g A := by simp [vac, h, h0]
      rw [← Finset.card_erase_add_one h, h2, h4, tagDiv, if_pos h, if_pos h, if_neg (by simp [h0])]
      --> ⊢ wt s ^ ((A.erase e).card + 1) * (3 / (5 * s) * K e (A.erase e) * g A) = -(2 / 5) * (wt s ^ (A.erase e).card * (K e (A.erase e) * (g (A.erase e) - s * g A)) - wt s ^ (A.erase e).card * (K e (A.erase e) * g (A.erase e)) + wt s ^ ((A.erase e).card + 1) * (0 * if 0 ∈ A then 0 else g A))
      linear_combination wt s ^ (A.erase e).card * K e (A.erase e) * g A * h3
    --> h : e ∉ A
    · rw [tagDiv, if_neg h, if_neg h, if_neg h0, Finset.erase_eq_of_notMem h]
      --> ⊢ wt s ^ A.card * (-(2 / 5) * K e A * g A) = -(2 / 5) * (0 + wt s ^ A.card * (K e A * g A))
      ring
  obtain ⟨a, ha, ha'⟩ := h1 he
  --> a : ℝ;  ha : HasSum (F e) a
  --> ha' : HasSum (fun A => wt s ^ A.card * (tagDiv s K e A * g A)) (-(2 / 5) * a)
  obtain ⟨b, hb, hb'⟩ := h1 (neg_ne_zero.2 he)
  --> b : ℝ;  hb : HasSum (F (-e)) b
  --> hb' : HasSum (fun A => wt s ^ A.card * (tagDiv s K (-e) A * g A)) (-(2 / 5) * b)
  have h2 : ip s (K e) (tagGrad s e g) = -(a + b) := by
    refine ((ha.add ((shiftEquiv e).hasSum_iff.2 hb)).neg.congr_fun fun B => ?_).tsum_eq
    --> B : Finset Site
    --> ⊢ wt s ^ B.card * (K e B * tagGrad s e g B) = -(F e B + (F (-e) ∘ ⇑(shiftEquiv e)) B)
    simp only [F, Function.comp_apply, shiftEquiv_apply, card_shift, hK.anti, tagGrad]
    --> ⊢ wt s ^ B.card * (K e B * (vac s (-e) g (shift e B) - vac s e g B)) = -(wt s ^ B.card * (K e B * vac s e g B) + wt s ^ B.card * (-K e B * vac s (-e) g (shift e B)))
    ring
  rw [h2, show 2 / 5 * -(a + b) = -(2 / 5) * a + -(2 / 5) * b by ring]
  --> ⊢ HasSum (fun A => wt s ^ A.card * ((tagDiv s K e A + tagDiv s K (-e) A) * g A)) (-(2 / 5) * a + -(2 / 5) * b)
  exact (ha'.add hb').congr_fun fun A => by ring

theorem hasSum_stirOp (hc : Adm s c) (hg : Adm s g) (e : Site) :
    HasSum (fun A => wt s ^ A.card * ((stirOp e c A + stirOp (-e) c A) * g A)) (stirForm s e c g) :=
  hc.stirFlow.hasSum hg e

theorem hasSum_tagOp (hc : Adm s c) (hg : Adm s g) (he : e ≠ 0) :
    HasSum (fun A => wt s ^ A.card * ((tagOp s e c A + tagOp s (-e) c A) * g A)) (tagForm s e c g) :=
  hc.tagFlow.hasSum hg he

/-- With `StirFlow.hasSum` and `TagFlow.hasSum`, this gives Thomson's principle. -/
theorem two_mul_tsum_le {ι : Type*} {n : ι → ℕ} {F G : ι → ℝ}
    (hF : Summable fun i => wt s ^ n i * F i ^ 2) (hG : Summable fun i => wt s ^ n i * G i ^ 2) :
    2 * ∑' i, wt s ^ n i * (F i * G i) ≤
      ∑' i, wt s ^ n i * (F i * F i) + ∑' i, wt s ^ n i * (G i * G i) :=
  hasSum_le (fun i => by linarith [mul_nonneg (wt_pow_nonneg s (n i)) (sq_nonneg (F i - G i))])
    ((summable_weighted_mul hF hG).hasSum.mul_left 2)
    ((summable_weighted_mul hF hF).hasSum.add (summable_weighted_mul hG hG).hasSum)

theorem hasSum_ham0 (hc : Adm s c) (hg : Adm s g) :
    HasSum (fun A => wt s ^ A.card * (ham0 c A * g A)) (stir s c g) :=
  ((hasSum_stirOp hc hg e1).add (hasSum_stirOp hc hg e2)).congr_fun fun A => by
    --> ⊢ wt s ^ A.card * (ham0 c A * g A) = wt s ^ A.card * ((stirOp e1 c A + stirOp (-e1) c A) * g A) + wt s ^ A.card * ((stirOp e2 c A + stirOp (-e2) c A) * g A)
    rw [ham0, sum_dirs]; /-> ⊢ wt s ^ A.card * ((stirOp e1 c A + stirOp (-e1) c A + (stirOp e2 c A + stirOp (-e2) c A)) * g A) = … -/ ring

theorem hasSum_ham (hc : Adm s c) (hg : Adm s g) :
    HasSum (fun A => wt s ^ A.card * (ham s c A * g A)) (form s c g) :=
  ((hasSum_ham0 hc hg).add ((hasSum_tagOp hc hg e1_ne_zero).add
    (hasSum_tagOp hc hg e2_ne_zero))).congr_fun fun A => by rw [ham, sum_dirs]; /-> ⊢ wt s ^ A.card * ((ham0 c A + (tagOp s e1 c A + tagOp s (-e1) c A + (tagOp s e2 c A + tagOp s (-e2) c A))) * g A) = wt s ^ A.card * (ham0 c A * g A) + (wt s ^ A.card * ((tagOp s e1 c A + tagOp s (-e1) c A) * g A) + wt s ^ A.card * ((tagOp s e2 c A + tagOp s (-e2) c A) * g A)) -/ ring

theorem hasSum_src : HasSum (fun A => wt s ^ A.card * (src s d A * g A)) (lin s d g) := by
  refine (((hasSum_ite_eq ({-d} : Finset Site) (g {-d})).sub
    (hasSum_ite_eq {d} (g {d}))).mul_left (2 / 5 * s)).congr_fun fun A => ?_
  --> A : Finset Site
  --> ⊢ wt s ^ A.card * (src s d A * g A) = 2 / 5 * s * ((if A = {-d} then g {-d} else 0) - if A = {d} then g {d} else 0)
  have (x : Site) : wt s ^ A.card * (3 / (5 * s)) * (if A = {x} then 1 else 0) * g A =
      2 / 5 * s * if A = {x} then g {x} else 0 := by
    by_cases hs : s = 0
    --> hs : s = 0
    · simp [hs]
    --> hs : ¬s = 0
    split_ifs with h
    --> h : A = {x}  ⊢ wt s ^ A.card * (3 / (5 * s)) * 1 * g A = 2 / 5 * s * g {x}
    · rw [h, Finset.card_singleton, wt]; /-> ⊢ (2 / 3 * s ^ 2) ^ 1 * (3 / (5 * s)) * 1 * g {x} = 2 / 5 * s * g {x} -/ field_simp
    --> h : ¬A = {x}  ⊢ wt s ^ A.card * (3 / (5 * s)) * 0 * g A = 2 / 5 * s * 0
    · simp
  rw [src]
  --> ⊢ wt s ^ A.card * (3 / (5 * s) * ((if A = {-d} then 1 else 0) - if A = {d} then 1 else 0) * g A) = …
  linear_combination this (-d) - this d

theorem hasSum_resid (hc : Adm s c) (hg : Adm s g) :
    HasSum (fun A => wt s ^ A.card * (resid s d c A * g A)) (res s d c g) :=
  (hasSum_src.sub (hasSum_ham hc hg)).congr_fun fun A => by rw [resid]; /-> ⊢ wt s ^ A.card * ((src s d A - ham s c A) * g A) = wt s ^ A.card * (src s d A * g A) - wt s ^ A.card * (ham s c A * g A) -/ ring

theorem stir_eq_ip (hc : Adm s c) (hg : Adm s g) : stir s c g = ip s (ham0 c) g :=
  (hasSum_ham0 hc hg).tsum_eq.symm

theorem form_eq_ip (hc : Adm s c) (hg : Adm s g) : form s c g = ip s (ham s c) g :=
  (hasSum_ham hc hg).tsum_eq.symm

theorem res_eq_ip (hc : Adm s c) (hg : Adm s g) : res s d c g = ip s (resid s d c) g :=
  (hasSum_resid hc hg).tsum_eq.symm

theorem Supp.ip_eq_sum (h : Supp Λ g) : ip s c g = ∑ A ∈ Λ.powerset, wt s ^ A.card * (c A * g A) :=
  tsum_eq_sum fun A hA => by simp [h.eq_zero hA]

/-! ## Homogeneous parts -/

def degPart (g : Fock) (n : ℕ) : Fock := fun A => if A.card = n then g A else 0

theorem homog_degPart (n : ℕ) : Homog n (degPart g n) := fun _ h => if_neg h

theorem Test.degPart (h : Test g) (n : ℕ) : Test (degPart g n) :=
  h.imp fun _ h A hA => h A (ite_ne_right_iff.1 hA).2

theorem Adm.degPart (h : Adm s g) (n : ℕ) : Adm s (degPart g n) :=
  h.mono fun A => by unfold SD.degPart; /-> ⊢ |if A.card = n then g A else 0| ≤ |g A| -/ split_ifs <;> simp

theorem hasSum_tsum_ite {ι : Type*} {F : ι → ℝ} {a : ℝ} (h : HasSum F a) (m : ι → ℕ) :
    HasSum (fun n => ∑' i, if m i = n then F i else 0) a :=
  (h.tsum_fiberwise m).congr_fun fun n => by
    --> ⊢ (∑' (i : ι), if m i = n then F i else 0) = ∑' (b : ↑(m ⁻¹' {n})), F ↑b
    rw [tsum_subtype]; /-> ⊢ (∑' (i : ι), if m i = n then F i else 0) = ∑' (x : ι), (m ⁻¹' {n}).indicator F x -/ exact tsum_congr fun i => by by_cases h : m i = n <;> simp [h]

theorem hasSum_res_degPart (hc : Adm s c) (hg : Adm s g) :
    HasSum (fun n => ip s (resid s d c) (degPart g n)) (res s d c g) :=
  (hasSum_tsum_ite (hasSum_resid hc hg) Finset.card).congr_fun fun n => by simp [ip, degPart]

theorem stirGrad_degPart (n : ℕ) :
    stirGrad e (degPart g n) x B = if B.card + 1 = n then stirGrad e g x B else 0 := by
  by_cases h : Edge x (x + e) B
  --> h : Edge x (x + e) B
  · simp only [stirGrad, if_pos h, degPart, Finset.card_insert_of_notMem h.2.2.2.1,
      Finset.card_insert_of_notMem h.2.2.2.2]
    --> ⊢ ((if B.card + 1 = n then g (insert (x + e) B) else 0) - if B.card + 1 = n then g (insert x B) else 0) = if B.card + 1 = n then g (insert (x + e) B) - g (insert x B) else 0
    split_ifs <;> simp
  --> h : ¬Edge x (x + e) B
  · simp only [stirGrad, if_neg h, ite_self]

theorem hasSum_stirForm_degPart (hc : Adm s c) (hg : Adm s g) (e : Site) :
    HasSum (fun n => stirForm s e (degPart c n) (degPart g n)) (stirForm s e c g) :=
  (hasSum_tsum_ite (summable_weighted_mul (hc.summable_stirGrad e) (hg.summable_stirGrad e)).hasSum
    fun p => p.2.card + 1).congr_fun fun n => tsum_congr fun p => by
      --> ⊢ wt s ^ (p.2.card + 1) * (stirGrad e (degPart c n) p.1 p.2 * stirGrad e (degPart g n) p.1 p.2) = if p.2.card + 1 = n then wt s ^ (p.2.card + 1) * (stirGrad e c p.1 p.2 * stirGrad e g p.1 p.2) else 0
      simp only [stirGrad_degPart]; /-> ⊢ wt s ^ (p.2.card + 1) * ((if p.2.card + 1 = n then stirGrad e c p.1 p.2 else 0) * if p.2.card + 1 = n then stirGrad e g p.1 p.2 else 0) = … -/ split_ifs <;> simp

theorem hasSum_stir_degPart (hc : Adm s c) (hg : Adm s g) :
    HasSum (fun n => stir s (degPart c n) (degPart g n)) (stir s c g) :=
  (hasSum_stirForm_degPart hc hg e1).add (hasSum_stirForm_degPart hc hg e2)

end

end SD
end

section -- Base.Symm
/-! # Ignored values, and reflections -/

namespace SD

noncomputable section

variable {s a b : ℝ} {e d x y : Site} {A B Λ : Finset Site} {c c' g g' : Fock} {σ τ : Site → Site}

/-! ## Values on sets that contain `0` are ignored -/

def Agree (c g : Fock) : Prop := ∀ A, 0 ∉ A → c A = g A

theorem Agree.refl (c : Fock) : Agree c c := fun _ _ => rfl

theorem Agree.insert_eq (h : Agree c c') (hx : x ≠ 0) (hB : 0 ∉ B) :
    c (insert x B) = c' (insert x B) := h _ (by simp [hx.symm, hB])

theorem Agree.stirGrad_eq (h : Agree c c') : stirGrad e c x B = stirGrad e c' x B :=
  ite_congr rfl (fun H => by rw [h.insert_eq H.1 H.2.2.1, h.insert_eq H.2.1 H.2.2.1]) fun _ => rfl

theorem Agree.vac_eq (h : Agree c c') (he : e ≠ 0) : vac s e c B = vac s e c' B :=
  ite_congr rfl (fun H => by rw [h.insert_eq he H.1, h B H.1]) fun _ => rfl

theorem Agree.tagGrad_eq (h : Agree c c') : tagGrad s e c B = tagGrad s e c' B := by
  by_cases he : e = 0
  --> he : e = 0
  · simp [tagGrad, he, shift]
  --> he : ¬e = 0
  · simp only [tagGrad, h.vac_eq he, h.vac_eq (neg_ne_zero.2 he)]

theorem Agree.lin_eq (h : Agree c c') : lin s d c = lin s d c' := by
  by_cases hd : d = 0
  --> hd : d = 0
  · simp [lin, hd]
  --> hd : ¬d = 0
  · simp only [lin, h {d} (by simpa [eq_comm]), h {-d} (by simpa)]

theorem Agree.stirForm_eq (h : Agree c c') (h' : Agree g g') :
    stirForm s e c g = stirForm s e c' g' := by simp only [stirForm, h.stirGrad_eq, h'.stirGrad_eq]

theorem Agree.tagForm_eq (h : Agree c c') (h' : Agree g g') :
    tagForm s e c g = tagForm s e c' g' := by simp only [tagForm, ip, h.tagGrad_eq, h'.tagGrad_eq]

theorem Agree.stir_eq (h : Agree c c') (h' : Agree g g') : stir s c g = stir s c' g' := by
  simp only [stir, h.stirForm_eq h']

theorem Agree.form_eq (h : Agree c c') (h' : Agree g g') : form s c g = form s c' g' := by
  simp only [form, h.stir_eq h', h.tagForm_eq h']

theorem Agree.fockEnergy_eq (h : Agree c c') : fockEnergy s d c = fockEnergy s d c' := by
  simp only [fockEnergy, h.form_eq h, h.lin_eq]

theorem Agree.ham0_eq (h : Agree c c') : ham0 c A = ham0 c' A := by
  simp only [ham0, stirOp, h.stirGrad_eq]

theorem Agree.ham_eq (h : Agree c c') : ham s c A = ham s c' A := by
  simp only [ham, tagOp, h.ham0_eq, h.tagGrad_eq]

theorem Agree.adm (h : Agree c c') (hc : Adm s c) : Adm s c' :=
  Summable.congr hc fun A => ite_congr rfl (fun _ => rfl) fun H => by rw [h A H]

theorem ham0_smul (a : ℝ) : ham0 (a • c) A = a * ham0 c A := by
  simp only [ham0, stirOp, stirGrad_smul, Finset.mul_sum, mul_neg]

theorem ham_smul (a : ℝ) : ham s (a • c) A = a * ham s c A := by
  simp only [ham, ham0_smul, tagOp, tagGrad_smul, Finset.mul_sum, mul_add, mul_left_comm a]

theorem ham0_add : ham0 (c + g) A = ham0 c A + ham0 g A := by
  simp only [ham0, stirOp, stirGrad_add, Finset.sum_add_distrib, neg_add]

theorem ham_add : ham s (c + g) A = ham s c A + ham s g A := by
  simp only [ham, ham0_add, tagOp, tagGrad_add, Finset.sum_add_distrib, mul_add]
  --> ⊢ ham0 c A + ham0 g A + (∑ x ∈ dirs, (if x ∈ A then 3 / (5 * s) else -(2 / 5)) * tagGrad s x c (A.erase x) + ∑ x ∈ dirs, (if x ∈ A then 3 / (5 * s) else -(2 / 5)) * tagGrad s x g (A.erase x)) = ham0 c A + ∑ x ∈ dirs, (if x ∈ A then 3 / (5 * s) else -(2 / 5)) * tagGrad s x c (A.erase x) + (ham0 g A + ∑ x ∈ dirs, (if x ∈ A then 3 / (5 * s) else -(2 / 5)) * tagGrad s x g (A.erase x))
  ring

/-! ## Reflections -/

def act (σ : Site → Site) (c : Fock) : Fock := fun A => c (A.image σ)

theorem image_image_invol (h : σ.Involutive) (A : Finset Site) : (A.image σ).image σ = A := by
  rw [Finset.image_image, h.comp_self, Finset.image_id]

theorem mem_image_invol (h : σ.Involutive) : x ∈ A.image σ ↔ σ x ∈ A := by
  rw [← h.injective.mem_finset_image (s := A), h]

/-- `σ` is a reflection of the lattice. -/
structure IsSym (σ : Site → Site) : Prop where
  invol : σ.Involutive
  map_add (x y : Site) : σ (x + y) = σ x + σ y
  image_dirs : dirs.image σ = dirs
  map_box {n : ℕ} {x : Site} : x ∈ Problem.box n → σ x ∈ Problem.box n

theorem isSym_flipX : IsSym flipX :=
  ⟨fun x => by simp [flipX], fun x y => by simp [flipX, add_comm], by decide,
    by simp +contextual [mem_box, flipX]⟩

theorem isSym_flipY : IsSym flipY :=
  ⟨fun x => by simp [flipY], fun x y => by simp [flipY, add_comm], by decide,
    by simp +contextual [mem_box, flipY]⟩

theorem isSym_swap : IsSym Prod.swap :=
  ⟨fun _ => rfl, fun _ _ => rfl, by decide, by simp [mem_box]; /-> ⊢ ∀ {n : ℕ} (a b : ℤ), (a = 0 → ¬b = 0) → |a| ≤ ↑n → |b| ≤ ↑n → (b = 0 → ¬a = 0) ∧ |b| ≤ ↑n ∧ |a| ≤ ↑n -/ tauto⟩

namespace IsSym
variable (h : IsSym σ)
include h

theorem map_zero : σ 0 = 0 := (AddMonoidHom.mk' σ h.map_add).map_zero

theorem map_neg (x : Site) : σ (-x) = -σ x := (AddMonoidHom.mk' σ h.map_add).map_neg x

theorem eq_zero : σ x = 0 ↔ x = 0 := h.invol.injective.eq_iff' h.map_zero

theorem mem : σ x ∈ A.image σ ↔ x ∈ A := h.invol.injective.mem_finset_image

theorem zero_mem : 0 ∈ A.image σ ↔ 0 ∈ A := by rw [mem_image_invol h.invol, h.map_zero]

theorem card : (A.image σ).card = A.card := Finset.card_image_of_injective _ h.invol.injective

theorem subset_box {n : ℕ} : A.image σ ⊆ Problem.box n ↔ A ⊆ Problem.box n := by
  rw [Finset.image_subset_iff]
  --> ⊢ (∀ x ∈ A, σ x ∈ Problem.box n) ↔ A ⊆ Problem.box n
  exact forall₂_congr fun x _ => ⟨fun H => h.invol x ▸ h.map_box H, h.map_box⟩

def sets : Finset Site ≃ Finset Site := Function.Involutive.toPerm _ (image_image_invol h.invol)

theorem sets_apply : h.sets A = A.image σ := rfl

theorem image_shift : (shift e B).image σ = shift (σ e) (B.image σ) := by
  ext x; /-> x : Site  ⊢ x ∈ Finset.image σ (shift e B) ↔ x ∈ shift (σ e) (Finset.image σ B) -/ simp only [mem_image_invol h.invol, mem_shift, h.map_add, h.invol e]

theorem sum_dirs (F : Site → ℝ) : ∑ e ∈ dirs, F (σ e) = ∑ e ∈ dirs, F e := by
  rw [← Finset.sum_image h.invol.injective.injOn, h.image_dirs]

theorem stirGrad_act : stirGrad e (act σ c) x B = stirGrad (σ e) c (σ x) (B.image σ) := by
  simp only [stirGrad, Edge, act, ← h.map_add, ne_eq, h.eq_zero, h.mem, h.zero_mem,
    Finset.image_insert]

theorem vac_act : vac s e (act σ c) B = vac s (σ e) c (B.image σ) := by
  simp only [vac, act, h.mem, h.zero_mem, Finset.image_insert]

theorem tagGrad_act : tagGrad s e (act σ c) B = tagGrad s (σ e) c (B.image σ) := by
  simp only [tagGrad, h.vac_act, h.map_neg, h.image_shift]

theorem ip_act : ip s (act σ c) (act σ g) = ip s c g :=
  (tsum_congr fun A => by simp only [act, sets_apply, h.card]).trans (h.sets.tsum_eq _)

theorem stirForm_act : stirForm s e (act σ c) (act σ g) = stirForm s (σ e) c g :=
  (tsum_congr fun p => by simp [h.stirGrad_act, sets_apply, h.card]).trans
    ((h.invol.toPerm.prodCongr h.sets).tsum_eq _)

theorem tagForm_act : tagForm s e (act σ c) (act σ g) = tagForm s (σ e) c g := by
  rw [tagForm, tagForm, ← h.ip_act (c := tagGrad s (σ e) c)]
  --> ⊢ 2 / 5 * ip s (tagGrad s e (act σ c)) (tagGrad s e (act σ g)) = 2 / 5 * ip s (act σ (tagGrad s (σ e) c)) (act σ (tagGrad s (σ e) g))
  simp only [ip, h.tagGrad_act, act]

theorem lin_act : lin s d (act σ c) = lin s (σ d) c := by simp [lin, act, h.map_neg]

theorem stirOp_act : stirOp e (act σ c) A = stirOp (σ e) c (A.image σ) := by
  simp only [stirOp, h.stirGrad_act, Finset.sum_image h.invol.injective.injOn,
    Finset.image_erase h.invol.injective]

theorem tagOp_act : tagOp s e (act σ c) A = tagOp s (σ e) c (A.image σ) := by
  simp only [tagOp, h.tagGrad_act, h.mem, Finset.image_erase h.invol.injective]

theorem ham0_act : ham0 (act σ c) A = ham0 c (A.image σ) := by
  simp only [ham0, h.stirOp_act, h.sum_dirs (stirOp · c (A.image σ))]

theorem ham_act : ham s (act σ c) A = ham s c (A.image σ) := by
  simp only [ham, h.ham0_act, h.tagOp_act, h.sum_dirs (tagOp s · c (A.image σ))]

theorem adm_act (hc : Adm s c) : Adm s (act σ c) :=
  (h.sets.summable_iff.2 hc).congr fun A => by
    --> ⊢ ((fun A => if 0 ∈ A then 0 else (↑A.card + 1) * (wt s ^ A.card * c A ^ 2)) ∘ ⇑h.sets) A = if 0 ∈ A then 0 else (↑A.card + 1) * (wt s ^ A.card * act σ c A ^ 2)
    simp only [Function.comp_apply, sets_apply, h.zero_mem, h.card, act]

theorem test_act (hg : Test g) : Test (act σ g) :=
  hg.imp fun _ H _ hA => h.subset_box.1 (H _ hA)

end IsSym

theorem stirForm_neg_dir : stirForm s (-e) c g = stirForm s e c g :=
  (((Equiv.addRight e).prodCongr (.refl _)).tsum_eq _).symm.trans
    (tsum_congr fun p => by simp [stirGrad_neg_dir])

theorem tagForm_neg_dir : tagForm s (-e) c g = tagForm s e c g :=
  congrArg _ (((shiftEquiv e).tsum_eq _).symm.trans (tsum_congr fun B => by simp [tagGrad_neg_dir]))

theorem lin_neg_dir : lin s (-d) c = -lin s d c := by simp only [lin, neg_neg]; /-> ⊢ 2 / 5 * s * (c {d} - c {-d}) = -(2 / 5 * s * (c {-d} - c {d})) -/ ring

theorem IsSym.stir_act (h : IsSym σ) : stir s (act σ c) (act σ g) = stir s c g := by
  have := h.sum_dirs (stirForm s · c g)
  --> this : ∑ e ∈ dirs, stirForm s (σ e) c g = ∑ e ∈ dirs, stirForm s e c g
  simp only [SD.sum_dirs, h.map_neg, stirForm_neg_dir] at this
  --> this : stirForm s (σ e1) c g + stirForm s (σ e1) c g + (stirForm s (σ e2) c g + stirForm s (σ e2) c g) = stirForm s e1 c g + stirForm s e1 c g + (stirForm s e2 c g + stirForm s e2 c g)
  simp only [stir, h.stirForm_act]
  --> ⊢ stirForm s (σ e1) c g + stirForm s (σ e2) c g = stirForm s e1 c g + stirForm s e2 c g
  linarith

theorem IsSym.form_act (h : IsSym σ) : form s (act σ c) (act σ g) = form s c g := by
  have := h.sum_dirs (tagForm s · c g)
  --> this : ∑ e ∈ dirs, tagForm s (σ e) c g = ∑ e ∈ dirs, tagForm s e c g
  simp only [SD.sum_dirs, h.map_neg, tagForm_neg_dir] at this
  --> this : tagForm s (σ e1) c g + tagForm s (σ e1) c g + (tagForm s (σ e2) c g + tagForm s (σ e2) c g) = tagForm s e1 c g + tagForm s e1 c g + (tagForm s e2 c g + tagForm s e2 c g)
  simp only [form, h.stir_act, h.tagForm_act]
  --> ⊢ stir s c g + (tagForm s (σ e1) c g + tagForm s (σ e2) c g) = stir s c g + (tagForm s e1 c g + tagForm s e2 c g)
  linarith

theorem IsSym.fockEnergy_act (h : IsSym σ) : fockEnergy s d (act σ c) = fockEnergy s (σ d) c := by
  simp only [fockEnergy, h.form_act, h.lin_act]

/-! ## Parities -/

theorem Eigen.add (hc : Eigen σ a c) (hg : Eigen σ a g) : Eigen σ a (c + g) := fun A hA => by
  --> ⊢ (c + g) (Finset.image σ A) = a * (c + g) A
  simp only [Pi.add_apply, hc A hA, hg A hA, mul_add]

theorem Eigen.smul (hc : Eigen σ a c) (b : ℝ) : Eigen σ a (b • c) := fun A hA => by
  --> ⊢ (b • c) (Finset.image σ A) = a * (b • c) A
  simp only [Pi.smul_apply, hc A hA, smul_eq_mul, mul_left_comm]

theorem Eigen.trunc (hc : Eigen σ a c) (h : IsSym σ) (n : ℕ) : Eigen σ a (trunc c n) :=
  fun A hA => by simp only [SD.trunc, h.subset_box, hc A hA, mul_ite, mul_zero]

theorem Eigen.degPart (hc : Eigen σ a c) (h : IsSym σ) (n : ℕ) : Eigen σ a (degPart c n) :=
  fun A hA => by simp only [SD.degPart, h.card, hc A hA, mul_ite, mul_zero]

theorem Eigen.ham0 (hc : Eigen σ a c) (h : IsSym σ) : Eigen σ a (ham0 c) := fun A _ => by
  --> ⊢ SD.ham0 c (Finset.image σ A) = a * SD.ham0 c A
  rw [← h.ham0_act, ← ham0_smul]; /-> ⊢ SD.ham0 (act σ c) A = SD.ham0 (a • c) A -/ exact Agree.ham0_eq hc

theorem Eigen.ham (hc : Eigen σ a c) (h : IsSym σ) : Eigen σ a (ham s c) := fun A _ => by
  --> ⊢ SD.ham s c (Finset.image σ A) = a * SD.ham s c A
  rw [← h.ham_act, ← ham_smul]; /-> ⊢ SD.ham s (act σ c) A = SD.ham s (a • c) A -/ exact Agree.ham_eq hc

/-- `σ` multiplies the direction `d` by `a = ±1`. -/
def Scales (σ : Site → Site) (d : Site) (a : ℝ) : Prop := σ d = d ∧ a = 1 ∨ σ d = -d ∧ a = -1

theorem scales_flip (hd : d = e1 ∨ d = e2) :
    Scales flipX d (if d = e1 then -1 else 1) ∧ Scales flipY d (if d = e1 then 1 else -1) := by
  rcases hd with rfl | rfl <;> simp [Scales, flipX, flipY, e1, e2]

theorem Eigen.resid (hc : Eigen σ a c) (h : IsSym σ) (hd : Scales σ d a) :
    Eigen σ a (resid s d c) := fun A hA => by
  --> ⊢ SD.resid s d c (Finset.image σ A) = a * SD.resid s d c A
  have (x : Site) : A.image σ = {x} ↔ A = {σ x} :=
    Function.Involutive.eq_iff (image_image_invol h.invol)
  simp only [SD.resid, hc.ham h A hA, src, this, h.map_neg]
  --> ⊢ 3 / (5 * s) * ((if A = {-σ d} then 1 else 0) - if A = {σ d} then 1 else 0) - a * SD.ham s c A = a * (3 / (5 * s) * ((if A = {-d} then 1 else 0) - if A = {d} then 1 else 0) - SD.ham s c A)
  rcases hd with ⟨hd, rfl⟩ | ⟨hd, rfl⟩ <;> simp only [hd, neg_neg] <;> ring

theorem Par.add (hc : Par d c) (hg : Par d g) : Par d (c + g) := ⟨hc.1.add hg.1, hc.2.add hg.2⟩

theorem Par.smul (hc : Par d c) (a : ℝ) : Par d (a • c) := ⟨hc.1.smul a, hc.2.smul a⟩

theorem Par.sub (hc : Par d c) (hg : Par d g) : Par d (c - g) := by
  simpa [sub_eq_add_neg] using hc.add (hg.smul (-1))

theorem Par.trunc (hc : Par d c) (n : ℕ) : Par d (trunc c n) :=
  ⟨hc.1.trunc isSym_flipX n, hc.2.trunc isSym_flipY n⟩

theorem Par.degPart (hc : Par d c) (n : ℕ) : Par d (degPart c n) :=
  ⟨hc.1.degPart isSym_flipX n, hc.2.degPart isSym_flipY n⟩

theorem Par.resid (hc : Par d c) (hd : d = e1 ∨ d = e2) : Par d (resid s d c) :=
  ⟨hc.1.resid isSym_flipX (scales_flip hd).1, hc.2.resid isSym_flipY (scales_flip hd).2⟩

theorem Supp.add (hc : Supp Λ c) (hg : Supp Λ g) : Supp Λ (c + g) := fun A hA => by
  --> ⊢ A ⊆ Λ
  by_cases h : c A = 0
  --> h : c A = 0
  exacts [hg A (by simpa [h] using hA), hc A h]

theorem Supp.smul (hc : Supp Λ c) (a : ℝ) : Supp Λ (a • c) :=
  fun A hA => hc A (right_ne_zero_of_mul hA)

theorem Supp.sub (hc : Supp Λ c) (hg : Supp Λ g) : Supp Λ (c - g) := by
  simpa [sub_eq_add_neg] using hc.add (hg.smul (-1))

theorem Test.add (hc : Test c) (hg : Test g) : Test (c + g) :=
  let ⟨m, hm⟩ := hc
  let ⟨n, hn⟩ := hg
  ⟨max m n, (hm.mono (box_mono le_sup_left)).add (hn.mono (box_mono le_sup_right))⟩

theorem Test.smul (hc : Test c) (a : ℝ) : Test (a • c) := hc.imp fun _ h => h.smul a

def symmetrize (σ : Site → Site) (a : ℝ) (g : Fock) : Fock := (1 / 2 : ℝ) • (g + a • act σ g)

theorem symmetrize_spec (s : ℝ) (h : IsSym σ) (hd : Scales σ d a) (hg : Test g) :
    Test (symmetrize σ a g) ∧ Eigen σ a (symmetrize σ a g) ∧
      fockEnergy s d (symmetrize σ a g) ≤ fockEnergy s d g := by
  refine ⟨(hg.add ((h.test_act hg).smul a)).smul _, fun A _ => ?_, ?_⟩
  --> A : Finset Site;  x✝ : 0 ∉ A  ⊢ symmetrize σ a g (Finset.image σ A) = a * symmetrize σ a g A
  · simp only [symmetrize, Pi.smul_apply, Pi.add_apply, smul_eq_mul, act, image_image_invol h.invol]
    --> ⊢ 1 / 2 * (g (Finset.image σ A) + a * g A) = a * (1 / 2 * (g A + a * g (Finset.image σ A)))
    rcases hd with ⟨-, rfl⟩ | ⟨-, rfl⟩ <;> ring
  --> ⊢ fockEnergy s d (symmetrize σ a g) ≤ fockEnergy s d g
  have Q := isForm_form s
  --> Q : IsForm s (form s)
  have := Q.nonneg (g + (-a) • act σ g)
  --> this : 0 ≤ form s (g + -a • act σ g) (g + -a • act σ g)
  simp only [fockEnergy, symmetrize, Q.smul_left, Q.smul_right, lin_smul, lin_add, h.lin_act,
    Q.add_smul hg.adm (h.test_act hg).adm, h.form_act] at this ⊢
  --> this : 0 ≤ form s g g + 2 * -a * form s g (act σ g) + (-a) ^ 2 * form s g g
  --> ⊢ 2 / 5 - 2 * (1 / 2 * (lin s d g + a * lin s (σ d) g)) + 1 / 2 * (1 / 2 * (form s g g + 2 * a * form s g (act σ g) + a ^ 2 * form s g g)) ≤ 2 / 5 - 2 * lin s d g + form s g g
  rcases hd with ⟨hd, rfl⟩ | ⟨hd, rfl⟩ <;> simp only [hd, lin_neg_dir] <;> linarith

theorem exists_par (s : ℝ) (hd : d = e1 ∨ d = e2) (hg : Test g) :
    ∃ g', Test g' ∧ Par d g' ∧ fockEnergy s d g' ≤ fockEnergy s d g := by
  obtain ⟨h1, h2, h3⟩ := symmetrize_spec s isSym_flipX (scales_flip hd).1 hg
  --> h1 : Test (symmetrize flipX (if d = e1 then -1 else 1) g)
  --> h2 : Eigen flipX (if d = e1 then -1 else 1) (symmetrize flipX (if d = e1 then -1 else 1) g)
  --> h3 : fockEnergy s d (symmetrize flipX (if d = e1 then -1 else 1) g) ≤ fockEnergy s d g
  generalize symmetrize flipX _ g = c at h1 h2 h3
  --> c : Fock;  h1 : Test c;  h2 : Eigen flipX (if d = e1 then -1 else 1) c
  --> h3 : fockEnergy s d c ≤ fockEnergy s d g
  obtain ⟨h4, h5, h6⟩ := symmetrize_spec s isSym_flipY (scales_flip hd).2 h1
  --> h4 : Test (symmetrize flipY (if d = e1 then 1 else -1) c)
  --> h5 : Eigen flipY (if d = e1 then 1 else -1) (symmetrize flipY (if d = e1 then 1 else -1) c)
  --> h6 : fockEnergy s d (symmetrize flipY (if d = e1 then 1 else -1) c) ≤ fockEnergy s d c
  refine ⟨_, h4, ⟨(h2.add (.smul (fun A hA => ?_) _)).smul _, h5⟩, h6.trans h3⟩
  --> A : Finset Site;  hA : 0 ∉ A
  --> ⊢ act flipY c (Finset.image flipX A) = (if d = e1 then -1 else 1) * act flipY c A
  rw [act, act, ← h2 _ (mt isSym_flipY.zero_mem.1 hA), Finset.image_image, Finset.image_image]
  --> ⊢ c (Finset.image (flipY ∘ flipX) A) = c (Finset.image (flipX ∘ flipY) A)
  rfl

end

end SD
end

section -- Base.Walsh
/-! # `Problem.energy` in the Walsh basis -/

namespace SD

open Problem (box)

noncomputable section

variable {s : ℝ} {n : ℕ} {e x y : Site} {A B S T Λ : Finset Site} {c g F G : Fock}

def avg (Λ : Finset Site) (G : Fock) : ℝ :=
  ∑ S ∈ Λ.powerset, (3 / 5) ^ S.card * (2 / 5) ^ (Λ.card - S.card) * G S

def walshSite (s : ℝ) (x : Site) (S : Finset Site) : ℝ := if x ∈ S then 2 / 3 * s else -s

def walshOn (s : ℝ) (Λ : Finset Site) (c : Fock) (S : Finset Site) : ℝ :=
  ∑ A ∈ Λ.powerset, c A * ∏ x ∈ A, walshSite s x S

/-- The function with Walsh coefficients `c`. -/
def walsh (s : ℝ) (c : Fock) (S : Finset Site) : ℝ := ∑' A, c A * ∏ x ∈ A, walshSite s x S

theorem avg_congr (h : ∀ S ∈ Λ.powerset, F S = G S) : avg Λ F = avg Λ G :=
  Finset.sum_congr rfl fun S hS => by rw [h S hS]

theorem avg_add : avg Λ (fun S => F S + G S) = avg Λ F + avg Λ G := by
  simp only [avg, mul_add, Finset.sum_add_distrib]

theorem avg_const_mul (a : ℝ) : avg Λ (fun S => a * F S) = a * avg Λ F := by
  simp only [avg, Finset.mul_sum, mul_left_comm a]

theorem avg_sum (F : Site → Fock) : avg Λ (fun S => ∑ x ∈ T, F x S) = ∑ x ∈ T, avg Λ (F x) := by
  simp only [avg, Finset.mul_sum]; /-> ⊢ ∑ x ∈ Λ.powerset, ∑ i ∈ T, (3 / 5) ^ x.card * (2 / 5) ^ (Λ.card - x.card) * F i x = ∑ x ∈ T, ∑ S ∈ Λ.powerset, (3 / 5) ^ S.card * (2 / 5) ^ (Λ.card - S.card) * F x S -/ exact Finset.sum_comm

theorem avg_insert (h : x ∉ Λ) :
    avg (insert x Λ) G = avg Λ fun S => 2 / 5 * G S + 3 / 5 * G (insert x S) := by
  rw [avg, Finset.sum_powerset_insert h, ← Finset.sum_add_distrib]
  --> ⊢ ∑ x_1 ∈ Λ.powerset, ((3 / 5) ^ x_1.card * (2 / 5) ^ ((insert x Λ).card - x_1.card) * G x_1 + (3 / 5) ^ (insert x x_1).card * (2 / 5) ^ ((insert x Λ).card - (insert x x_1).card) * G (insert x x_1)) = …
  refine Finset.sum_congr rfl fun S hS => ?_
  --> S : Finset Site;  hS : S ∈ Λ.powerset
  --> ⊢ (3 / 5) ^ S.card * (2 / 5) ^ ((insert x Λ).card - S.card) * G S + (3 / 5) ^ (insert x S).card * (2 / 5) ^ ((insert x Λ).card - (insert x S).card) * G (insert x S) = (3 / 5) ^ S.card * (2 / 5) ^ (Λ.card - S.card) * (fun S => …) S
  rw [Finset.card_insert_of_notMem h,
    Finset.card_insert_of_notMem (Finset.notMem_of_mem_powerset_of_notMem hS h),
    Nat.add_sub_add_right, Nat.sub_add_comm (Finset.card_mono (Finset.mem_powerset.1 hS))]
  --> ⊢ (3 / 5) ^ S.card * (2 / 5) ^ (Λ.card - S.card + 1) * G S + (3 / 5) ^ (S.card + 1) * (2 / 5) ^ (Λ.card - S.card) * G (insert x S) = …
  ring

theorem walshOn_insert (h : x ∉ Λ) : walshOn s (insert x Λ) c S =
    walshOn s Λ c S + walshSite s x S * walshOn s Λ (fun B => c (insert x B)) S := by
  simp only [walshOn, Finset.sum_powerset_insert h, Finset.mul_sum]
  --> ⊢ ∑ A ∈ Λ.powerset, c A * ∏ x ∈ A, walshSite s x S + ∑ t ∈ Λ.powerset, c (insert x t) * ∏ x ∈ insert x t, walshSite s x S = ∑ A ∈ Λ.powerset, c A * ∏ x ∈ A, walshSite s x S + ∑ i ∈ Λ.powerset, walshSite s x S * (c (insert x i) * ∏ x ∈ i, walshSite s x S)
  refine congrArg _ (Finset.sum_congr rfl fun A hA => ?_)
  --> A : Finset Site;  hA : A ∈ Λ.powerset
  --> ⊢ c (insert x A) * ∏ x ∈ insert x A, walshSite s x S = walshSite s x S * (c (insert x A) * ∏ x ∈ A, walshSite s x S)
  rw [Finset.prod_insert (Finset.notMem_of_mem_powerset_of_notMem hA h)]
  --> ⊢ c (insert x A) * (walshSite s x S * ∏ x ∈ A, walshSite s x S) = …
  ring

theorem walshOn_congr (h : ∀ x ∈ Λ, x ∈ S ↔ x ∈ T) : walshOn s Λ c S = walshOn s Λ c T :=
  Finset.sum_congr rfl fun A hA => congrArg _ <| Finset.prod_congr rfl fun x hx => by
    --> ⊢ walshSite s x S = walshSite s x T
    simp only [walshSite, h x (Finset.mem_powerset.1 hA hx)]

theorem walshOn_congr_coeff (h : ∀ A ∈ Λ.powerset, c A = g A) : walshOn s Λ c S = walshOn s Λ g S :=
  Finset.sum_congr rfl fun A hA => by rw [h A hA]

theorem parseval (Λ : Finset Site) (c : Fock) :
    avg Λ (fun S => walshOn s Λ c S ^ 2) = ∑ A ∈ Λ.powerset, wt s ^ A.card * (c A * c A) := by
  induction Λ using Finset.induction generalizing c with
  --> ⊢ (avg ∅ fun S => walshOn s ∅ c S ^ 2) = ∑ A ∈ ∅.powerset, wt s ^ A.card * (c A * c A)
  | empty => simp [avg, walshOn, sq]
  | insert x Λ h ih =>
    --> x : Site;  h : x ∉ Λ
    --> ih : ∀ (c : Fock), (avg Λ fun S => walshOn s Λ c S ^ 2) = ∑ A ∈ Λ.powerset, wt s ^ A.card * (c A * c A)
    --> ⊢ (avg (insert x Λ) fun S => walshOn s (insert x Λ) c S ^ 2) = ∑ A ∈ (insert x Λ).powerset, wt s ^ A.card * (c A * c A)
    trans avg Λ fun S => walshOn s Λ c S ^ 2 + wt s * walshOn s Λ (fun B => c (insert x B)) S ^ 2
    --> ⊢ … = avg Λ fun S => walshOn s Λ c S ^ 2 + wt s * walshOn s Λ (fun B => c (insert x B)) S ^ 2
    · rw [avg_insert h]
      --> ⊢ (avg Λ fun S => 2 / 5 * walshOn s (insert x Λ) c S ^ 2 + 3 / 5 * walshOn s (insert x Λ) c (insert x S) ^ 2) = …
      refine avg_congr fun S hS => ?_
      --> S : Finset Site;  hS : S ∈ Λ.powerset
      --> ⊢ 2 / 5 * walshOn s (insert x Λ) c S ^ 2 + 3 / 5 * walshOn s (insert x Λ) c (insert x S) ^ 2 = walshOn s Λ c S ^ 2 + wt s * walshOn s Λ (fun B => c (insert x B)) S ^ 2
      have (c : Fock) : walshOn s Λ c (insert x S) = walshOn s Λ c S :=
        walshOn_congr fun y hy => by simp [ne_of_mem_of_not_mem hy h]
      simp only [walshOn_insert h, this, walshSite, Finset.mem_insert_self, if_true,
        if_neg (Finset.notMem_of_mem_powerset_of_notMem hS h), wt]
      --> ⊢ 2 / 5 * (walshOn s Λ c S + -s * …) ^ 2 + 3 / 5 * (walshOn s Λ c S + 2 / 3 * s * walshOn s Λ (fun B => c (insert x B)) S) ^ 2 = walshOn s Λ c S ^ 2 + 2 / 3 * s ^ 2 * walshOn s Λ (fun B => c (insert x B)) S ^ 2
      ring
    --> ⊢ (avg Λ fun S => walshOn s Λ c S ^ 2 + wt s * walshOn s Λ (fun B => c (insert x B)) S ^ 2) = …
    rw [avg_add, avg_const_mul, ih, ih, Finset.sum_powerset_insert h, Finset.mul_sum]
    --> ⊢ ∑ A ∈ Λ.powerset, wt s ^ A.card * (c A * c A) + ∑ i ∈ Λ.powerset, wt s * (wt s ^ i.card * (c (insert x i) * c (insert x i))) = ∑ t ∈ Λ.powerset, wt s ^ t.card * (c t * c t) + ∑ t ∈ Λ.powerset, wt s ^ (insert x t).card * (c (insert x t) * c (insert x t))
    refine congrArg _ (Finset.sum_congr rfl fun A hA => ?_)
    --> A : Finset Site;  hA : A ∈ Λ.powerset
    --> ⊢ wt s * (wt s ^ A.card * (c (insert x A) * c (insert x A))) = wt s ^ (insert x A).card * (c (insert x A) * c (insert x A))
    rw [Finset.card_insert_of_notMem (Finset.notMem_of_mem_powerset_of_notMem hA h)]
    --> ⊢ … = wt s ^ (A.card + 1) * (c (insert x A) * c (insert x A))
    ring

theorem walshOn_complete (hs : s ≠ 0) (Λ : Finset Site) (F : Fock) :
    ∃ c, ∀ S, walshOn s Λ c S = F (S ∩ Λ) := by
  induction Λ using Finset.induction generalizing F with
  --> ⊢ ∃ c, ∀ (S : Finset Site), walshOn s ∅ c S = F (S ∩ ∅)
  | empty => exact ⟨F, by simp [walshOn]⟩
  | insert x Λ h ih =>
    --> x : Site;  h : x ∉ Λ;  ih : ∀ (F : Fock), ∃ c, ∀ (S : Finset Site), walshOn s Λ c S = F (S ∩ Λ)
    --> ⊢ ∃ c, ∀ (S : Finset Site), walshOn s (insert x Λ) c S = F (S ∩ insert x Λ)
    obtain ⟨c, hc⟩ := ih fun S => 2 / 5 * F S + 3 / 5 * F (insert x S)
    --> c : Fock
    --> hc : ∀ (S : Finset Site), walshOn s Λ c S = 2 / 5 * F (S ∩ Λ) + 3 / 5 * F (insert x (S ∩ Λ))
    obtain ⟨g, hg⟩ := ih fun S => 3 / (5 * s) * (F (insert x S) - F S)
    --> g : Fock
    --> hg : ∀ (S : Finset Site), walshOn s Λ g S = 3 / (5 * s) * (F (insert x (S ∩ Λ)) - F (S ∩ Λ))
    have H {A} (hA : A ∈ Λ.powerset) := Finset.notMem_of_mem_powerset_of_notMem hA h
    --> H : ∀ {A : Finset Site}, A ∈ Λ.powerset → x ∉ A
    refine ⟨fun A => if x ∈ A then g (A.erase x) else c A, fun S => ?_⟩
    --> S : Finset Site
    --> ⊢ walshOn s (insert x Λ) (fun A => if x ∈ A then g (A.erase x) else c A) S = F (S ∩ insert x Λ)
    rw [walshOn_insert h, walshOn_congr_coeff (g := c) fun A hA => by simp [H hA], hc,
      walshOn_congr_coeff (g := g) fun A hA => by simp [H hA], hg, walshSite]
    --> ⊢ 2 / 5 * F (S ∩ Λ) + 3 / 5 * F (insert x (S ∩ Λ)) + (if x ∈ S then 2 / 3 * s else -s) * (3 / (5 * s) * (F (insert x (S ∩ Λ)) - F (S ∩ Λ))) = F (S ∩ insert x Λ)
    split_ifs with hS
    --> hS : x ∈ S  ⊢ … + 2 / 3 * s * … = F (S ∩ insert x Λ)
    · rw [Finset.inter_insert_of_mem hS]; field_simp; /-> ⊢ 2 * F (S ∩ Λ) + 3 * F (insert x (S ∩ Λ)) + 2 * (F (insert x (S ∩ Λ)) - F (S ∩ Λ)) = 5 * F (insert x (S ∩ Λ)) -/ ring
    --> hS : x ∉ S  ⊢ … + -s * … = F (S ∩ insert x Λ)
    · rw [Finset.inter_insert_of_notMem hS]; field_simp; /-> ⊢ 2 * F (S ∩ Λ) + 3 * F (insert x (S ∩ Λ)) + -(3 * (F (insert x (S ∩ Λ)) - F (S ∩ Λ))) = 5 * F (S ∩ Λ) -/ ring

theorem Supp.walsh_eq (h : Supp Λ c) : walsh s c S = walshOn s Λ c S :=
  tsum_eq_sum fun A hA => by simp [h.eq_zero hA]

theorem Supp.parseval (h : Supp Λ c) : avg Λ (fun S => walsh s c S ^ 2) = ip s c c := by
  simp only [h.walsh_eq, SD.parseval, h.ip_eq_sum]

theorem Supp.walsh_sub (hc : Supp Λ c) (hg : Supp Λ g) :
    walsh s (c - g) S = walsh s c S - walsh s g S := by
  simp [hc.walsh_eq, hg.walsh_eq, (hc.sub hg).walsh_eq, walshOn, sub_mul]

theorem Supp.parseval_const (h : Supp Λ c) (a : ℝ) :
    avg Λ (fun S => (a + walsh s c S) ^ 2) = a ^ 2 + 2 * a * c ∅ + ip s c c := by
  have h1 (S) : a + walsh s c S = walshOn s Λ (fun A => (if A = ∅ then a else 0) + c A) S := by
    simp [h.walsh_eq, walshOn, add_mul, Finset.sum_add_distrib]
  simp only [h1, SD.parseval, h.ip_eq_sum, ← Finset.add_sum_erase _ _ (Finset.empty_mem_powerset Λ),
    ← add_assoc]
  --> ⊢ wt s ^ ∅.card * (((if True then a else 0) + c ∅) * ((if True then a else 0) + c ∅)) + ∑ A ∈ Λ.powerset.erase ∅, wt s ^ A.card * (((if A = ∅ then a else 0) + c A) * ((if A = ∅ then a else 0) + c A)) = a ^ 2 + 2 * a * c ∅ + wt s ^ ∅.card * (c ∅ * c ∅) + ∑ A ∈ Λ.powerset.erase ∅, wt s ^ A.card * (c A * c A)
  congr 1
  --> ⊢ wt s ^ ∅.card * (((if True then a else 0) + c ∅) * ((if True then a else 0) + c ∅)) = a ^ 2 + 2 * a * c ∅ + wt s ^ ∅.card * (c ∅ * c ∅)
  · simp; /-> ⊢ (a + c ∅) * (a + c ∅) = a ^ 2 + 2 * a * c ∅ + c ∅ * c ∅ -/ ring
  --> ⊢ ∑ A ∈ Λ.powerset.erase ∅, wt s ^ A.card * (((if A = ∅ then a else 0) + c A) * ((if A = ∅ then a else 0) + c A)) = ∑ A ∈ Λ.powerset.erase ∅, wt s ^ A.card * (c A * c A)
  · exact Finset.sum_congr rfl fun A hA => by rw [if_neg (Finset.ne_of_mem_erase hA), zero_add]

theorem walsh_image (σ : Site ≃ Site) : walsh s c (S.image σ) = walsh s (act σ c) S :=
  (σ.finsetCongr.tsum_eq _).symm.trans <| tsum_congr fun A => by
    --> ⊢ c (σ.finsetCongr A) * ∏ x ∈ σ.finsetCongr A, walshSite s x (Finset.image (⇑σ) S) = act (⇑σ) c A * ∏ x ∈ A, walshSite s x S
    simp only [Equiv.finsetCongr_apply, Finset.map_eq_image, Equiv.coe_toEmbedding, act, walshSite,
      Finset.prod_image σ.injective.injOn, σ.injective.mem_finset_image]

theorem Supp.vac (h : Supp Λ c) : Supp (Λ.erase e) (vac s e c) := fun B hB => by
  --> ⊢ B ⊆ Λ.erase e
  obtain ⟨h1, h2⟩ := ite_ne_right_iff.1 hB
  --> h1 : 0 ∉ B ∧ e ∉ B;  h2 : c B - s * c (insert e B) ≠ 0
  refine Finset.subset_erase.2 ⟨?_, h1.2⟩
  --> ⊢ B ⊆ Λ
  by_cases h3 : c (insert e B) = 0
  --> h3 : c (insert e B) = 0
  exacts [h B (by simpa [h3] using h2), (Finset.subset_insert _ _).trans (h _ h3)]

theorem Supp.walsh_vac (h : Supp Λ c) (h0 : 0 ∉ Λ) (he : e ∉ S) :
    walsh s (SD.vac s e c) S = walsh s c S := by
  rw [h.vac.walsh_eq, (h.mono (Finset.insert_erase_subset e Λ)).walsh_eq, walshOn_insert (by simp),
    walshSite, if_neg he]
  --> ⊢ walshOn s (Λ.erase e) (SD.vac s e c) S = walshOn s (Λ.erase e) c S + -s * walshOn s (Λ.erase e) (fun B => c (insert e B)) S
  simp only [walshOn, Finset.mul_sum, ← Finset.sum_add_distrib]
  --> ⊢ ∑ A ∈ (Λ.erase e).powerset, SD.vac s e c A * ∏ x ∈ A, walshSite s x S = ∑ x ∈ (Λ.erase e).powerset, (c x * ∏ x ∈ x, walshSite s x S + -s * (c (insert e x) * ∏ x ∈ x, walshSite s x S))
  refine Finset.sum_congr rfl fun A hA => ?_
  --> A : Finset Site;  hA : A ∈ (Λ.erase e).powerset
  --> ⊢ … = c A * ∏ x ∈ A, walshSite s x S + -s * (c (insert e A) * ∏ x ∈ A, walshSite s x S)
  rw [SD.vac, if_pos ⟨Finset.notMem_of_mem_powerset_of_notMem hA (by simp [h0]),
    Finset.notMem_of_mem_powerset_of_notMem hA (by simp)⟩]
  --> ⊢ (c A - s * c (insert e A)) * ∏ x ∈ A, walshSite s x S = …
  ring

theorem neg_mem_dirs : ∀ e ∈ dirs, -e ∈ dirs := by decide

theorem add_mem_box (he : e ∈ dirs) (hx : x ∈ box n) (h : x + e ≠ 0) : x + e ∈ box (n + 1) := by
  have : ∀ e ∈ dirs, |e.1| ≤ 1 ∧ |e.2| ≤ 1 := by decide
  have := this e he
  --> this : |e.1| ≤ 1 ∧ |e.2| ≤ 1
  have := (mem_box.1 hx).2
  --> this : |x.1| ≤ ↑n ∧ |x.2| ≤ ↑n
  refine mem_box.2 ⟨h, ?_⟩
  --> ⊢ |(x + e).1| ≤ ↑(n + 1) ∧ |(x + e).2| ≤ ↑(n + 1)
  simp only [abs_le, Prod.fst_add, Prod.snd_add] at *
  --> this✝¹ : ∀ e ∈ dirs, (-1 ≤ e.1 ∧ e.1 ≤ 1) ∧ -1 ≤ e.2 ∧ e.2 ≤ 1
  --> this✝ : (-1 ≤ e.1 ∧ e.1 ≤ 1) ∧ -1 ≤ e.2 ∧ e.2 ≤ 1
  --> this : (-↑n ≤ x.1 ∧ x.1 ≤ ↑n) ∧ -↑n ≤ x.2 ∧ x.2 ≤ ↑n
  --> ⊢ (-↑(n + 1) ≤ x.1 + e.1 ∧ x.1 + e.1 ≤ ↑(n + 1)) ∧ -↑(n + 1) ≤ x.2 + e.2 ∧ x.2 + e.2 ≤ ↑(n + 1)
  omega

theorem avg_tag (h : Supp (box n) c) (he : e ∈ dirs) (a : ℝ) :
    avg (box (n + 1)) (fun S => if e ∈ S then 0 else (a + walsh s c (shift e S) - walsh s c S) ^ 2) =
      2 / 5 * a ^ 2 - 2 * a * lin s e c + tagForm s e c c := by
  have h1 : Supp ((box (n + 1)).erase e) (vac s e c) := (h.mono (box_mono n.le_succ)).vac
  have h2 : Supp ((box (n + 1)).erase e) (act (Equiv.subRight e) (vac s (-e) c)) := by
    intro B hB x hx
    --> B : Finset Site;  hB : act (⇑(Equiv.subRight e)) (vac s (-e) c) B ≠ 0;  x : Site;  hx : x ∈ B
    --> ⊢ x ∈ (box (n + 1)).erase e
    obtain ⟨h3, h4⟩ := Finset.mem_erase.1 (h.vac _ hB (Finset.mem_image_of_mem _ hx))
    --> h3 : (Equiv.subRight e) x ≠ -e;  h4 : (Equiv.subRight e) x ∈ box n
    refine Finset.mem_erase.2 ⟨by rintro rfl; simp at h4, ?_⟩
    --> ⊢ x ∈ box (n + 1)
    simpa using add_mem_box he h4 (by simpa using h3)
  have h3 : Supp ((box (n + 1)).erase e) (tagGrad s e c) := h2.sub h1
  have h4 : e ∈ box (n + 1) := box_mono (m := 1) (by omega) (mem_box.2 (by clear h1 h2 h3; revert e; /-> ⊢ ∀ {e : Site}, e ∈ dirs → e ≠ 0 ∧ |e.1| ≤ ↑1 ∧ |e.2| ≤ ↑1 -/ decide))
  trans avg ((box (n + 1)).erase e) fun S => 2 / 5 * (a + walsh s (tagGrad s e c) S) ^ 2
  --> ⊢ … = avg ((box (n + 1)).erase e) fun S => 2 / 5 * (a + walsh s (tagGrad s e c) S) ^ 2
  · conv_lhs => rw [← Finset.insert_erase h4, avg_insert (by simp)]
    --> ⊢ (avg ((box (n + 1)).erase e) fun S => (2 / 5 * …) + 3 / 5 * if e ∈ insert e S then 0 else (a + walsh s c (shift e (insert e S)) - walsh s c (insert e S)) ^ 2) = …
    refine avg_congr fun S hS => ?_
    --> S : Finset Site;  hS : S ∈ ((box (n + 1)).erase e).powerset
    --> ⊢ ((2 / 5 * if e ∈ S then 0 else (a + walsh s c (shift e S) - walsh s c S) ^ 2) + 3 / 5 * if e ∈ insert e S then 0 else (a + walsh s c (shift e (insert e S)) - walsh s c (insert e S)) ^ 2) = 2 / 5 * (a + walsh s (tagGrad s e c) S) ^ 2
    have h5 : e ∉ S := Finset.notMem_of_mem_powerset_of_notMem hS (by simp)
    have h6 : 0 ∉ S := Finset.notMem_of_mem_powerset_of_notMem hS (by simp)
    have h7 : walsh s (tagGrad s e c) S = walsh s (vac s (-e) c) (shift e S) - walsh s (vac s e c) S :=
      (h2.walsh_sub h1).trans (congrArg (· - _) (walsh_image _).symm)
    rw [h7, h.walsh_vac (by simp) h5, h.walsh_vac (by simp) (by simpa)]
    --> ⊢ … = 2 / 5 * (a + (walsh s c (shift e S) - walsh s c S)) ^ 2
    simp [h5, add_sub_assoc]
  --> ⊢ (avg ((box (n + 1)).erase e) fun S => 2 / 5 * (a + walsh s (tagGrad s e c) S) ^ 2) = …
  rw [avg_const_mul, h3.parseval_const, tagGrad_empty, tagForm, lin]
  --> ⊢ 2 / 5 * (a ^ 2 + 2 * a * (s * (c {e} - c {-e})) + ip s (tagGrad s e c) (tagGrad s e c)) = 2 / 5 * a ^ 2 - 2 * a * (2 / 5 * s * (c {-e} - c {e})) + 2 / 5 * ip s (tagGrad s e c) (tagGrad s e c)
  ring

theorem image_swap_of_iff (h : x ∈ A ↔ y ∈ A) : A.image (Equiv.swap x y) = A := by
  ext z
  --> z : Site  ⊢ z ∈ Finset.image (⇑(Equiv.swap x y)) A ↔ z ∈ A
  rw [mem_image_invol (Equiv.swap_apply_self x y), Equiv.swap_apply_def]
  --> ⊢ (if z = x then y else if z = y then x else z) ∈ A ↔ z ∈ A
  split_ifs <;> simp [*]

theorem image_swap_of_mem (hx : x ∈ A) (hy : y ∉ A) :
    A.image (Equiv.swap x y) = insert y (A.erase x) := by
  have := ne_of_mem_of_not_mem hx hy
  --> this : x ≠ y
  ext z
  --> z : Site  ⊢ z ∈ Finset.image (⇑(Equiv.swap x y)) A ↔ z ∈ insert y (A.erase x)
  rw [mem_image_invol (Equiv.swap_apply_self x y), Equiv.swap_apply_def]
  --> ⊢ (if z = x then y else if z = y then x else z) ∈ A ↔ z ∈ insert y (A.erase x)
  split_ifs <;> simp [*]

/-- The energy of one bond, in terms of the exchange of its two sites. -/
theorem hasSum_swap (hc : Adm s c) (hg : Adm s g) (h0 : ∀ A, 0 ∈ A → c A = 0) (he : e ≠ 0)
    (hx : x ≠ 0) (hy : x + e ≠ 0) :
    HasSum (fun A : Finset Site => wt s ^ A.card *
        ((c (A.image (Equiv.swap x (x + e))) - c A) * (g (A.image (Equiv.swap x (x + e))) - g A)))
      (2 * ∑' B, wt s ^ (B.card + 1) * (stirGrad e c x B * stirGrad e g x B)) := by
  have H := ((summable_weighted_mul (hc.summable_stirGrad e) (hg.summable_stirGrad e)).prod_factor
    x).hasSum
  --> H : HasSum (fun c_1 => wt s ^ ((x, c_1).2.card + 1) * (stirGrad e c (x, c_1).1 (x, c_1).2 * stirGrad e g (x, c_1).1 (x, c_1).2)) (∑' (b : Finset Site), wt s ^ ((x, b).2.card + 1) * (stirGrad e c (x, b).1 (x, b).2 * stirGrad e g (x, b).1 (x, b).2))
  rw [two_mul]
  --> ⊢ HasSum … (… + ∑' (B : Finset Site), wt s ^ (B.card + 1) * (stirGrad e c x B * stirGrad e g x B))
  refine (((hasSum_erase_iff (x := x) fun B h => by simp [stirGrad, Edge, h]).2 H).add
    ((hasSum_erase_iff (x := x + e) fun B h => by simp [stirGrad, Edge, h]).2 H)).congr_fun fun A => ?_
  --> A : Finset Site
  --> ⊢ … = (if x ∈ A then wt s ^ ((x, A.erase x).2.card + 1) * (stirGrad e c (x, A.erase x).1 (x, A.erase x).2 * stirGrad e g (x, A.erase x).1 (x, A.erase x).2) else 0) + if x + e ∈ A then wt s ^ ((x, A.erase (x + e)).2.card + 1) * (stirGrad e c (x, A.erase (x + e)).1 (x, A.erase (x + e)).2 * stirGrad e g (x, A.erase (x + e)).1 (x, A.erase (x + e)).2) else 0
  clear H
  by_cases hA : 0 ∈ A
  --> hA : 0 ∈ A
  · have : 0 ∈ A.image (Equiv.swap x (x + e)) :=
      Finset.mem_image.2 ⟨0, hA, Equiv.swap_apply_of_ne_of_ne hx.symm hy.symm⟩
    simp [h0 _ this, h0 _ hA, stirGrad, Edge, hA, hx.symm, hy.symm]
  --> hA : 0 ∉ A
  by_cases h1 : x ∈ A <;> by_cases h2 : x + e ∈ A
  --> h1 : x ∈ A;  h2 : x + e ∈ A
  · simp [image_swap_of_iff (iff_of_true h1 h2), stirGrad, Edge, h1, h2, he]
  --> h1 : x ∈ A;  h2 : x + e ∉ A
  · simp only [Finset.card_erase_add_one h1]
    --> ⊢ … = (if x ∈ A then wt s ^ A.card * (stirGrad e c x (A.erase x) * stirGrad e g x (A.erase x)) else 0) + if x + e ∈ A then wt s ^ ((A.erase (x + e)).card + 1) * (stirGrad e c x (A.erase (x + e)) * stirGrad e g x (A.erase (x + e))) else 0
    simp [image_swap_of_mem h1 h2, stirGrad, Edge, h1, h2, hx, hy, hA]
  --> h1 : x ∉ A;  h2 : x + e ∈ A
  · simp only [Finset.card_erase_add_one h2]
    --> ⊢ … = (if x ∈ A then wt s ^ ((A.erase x).card + 1) * (stirGrad e c x (A.erase x) * stirGrad e g x (A.erase x)) else 0) + if x + e ∈ A then wt s ^ A.card * (stirGrad e c x (A.erase (x + e)) * stirGrad e g x (A.erase (x + e))) else 0
    simp [Equiv.swap_comm x, image_swap_of_mem h2 h1, stirGrad, Edge, h1, h2, hx, hy, hA]
    --> ⊢ (c (insert x (A.erase (x + e))) - c A) * (g (insert x (A.erase (x + e))) - g A) = (c A - c (insert x (A.erase (x + e)))) * (g A - g (insert x (A.erase (x + e)))) ∨ wt s = 0 ∧ ¬A = ∅
    left; /-> ⊢ (c (insert x (A.erase (x + e))) - c A) * (g (insert x (A.erase (x + e))) - g A) = (c A - c (insert x (A.erase (x + e)))) * (g A - g (insert x (A.erase (x + e)))) -/ ring
  --> h1 : x ∉ A;  h2 : x + e ∉ A
  · simp [image_swap_of_iff (iff_of_false h1 h2), h1, h2]

theorem avg_bond (h : Supp (box n) c) (he : e ∈ dirs) (x : Site) :
    (if x ∈ box (n + 1) ∧ x + e ∈ box (n + 1) then avg (box (n + 1)) fun S =>
      (walsh s c (S.image (Equiv.swap x (x + e))) - walsh s c S) ^ 2 else 0) =
    2 * ∑' B, wt s ^ (B.card + 1) * (stirGrad e c x B * stirGrad e c x B) := by
  have hb := box_mono n.le_succ
  --> hb : box n ⊆ box n.succ
  split_ifs with hx
  --> hx : x ∈ box (n + 1) ∧ x + e ∈ box (n + 1)  ⊢ (avg (box (n + 1)) …) = …
  · have h1 : Supp (box (n + 1)) (act (Equiv.swap x (x + e)) c) := fun A hA z hz => by
      --> A : Finset Site;  hA : act (⇑(Equiv.swap x (x + e))) c A ≠ 0;  z : Site;  hz : z ∈ A
      --> ⊢ z ∈ box (n + 1)
      have := hb (h _ hA (Finset.mem_image_of_mem _ hz))
      --> this : (Equiv.swap x (x + e)) z ∈ box n.succ
      rw [Equiv.swap_apply_def] at this
      --> this : (if z = x then x + e else if z = x + e then x else z) ∈ box n.succ
      split_ifs at this with h1 h2
      --> h1 : z = x;  this : x + e ∈ box n.succ
      exacts [h1 ▸ hx.1, h2 ▸ hx.2, this]
    simp only [walsh_image, ← h1.walsh_sub (h.mono hb), (h1.sub (h.mono hb)).parseval]
    --> ⊢ ip s (act (⇑(Equiv.swap x (x + e))) c - c) (act (⇑(Equiv.swap x (x + e))) c - c) = …
    exact (hasSum_swap h.adm h.adm (fun _ => Test.eq_zero ⟨n, h⟩) (ne_zero_of_mem_dirs e he)
      (mem_box.1 hx.1).1 (mem_box.1 hx.2).1).tsum_eq
  --> hx : ¬(x ∈ box (n + 1) ∧ x + e ∈ box (n + 1))
  --> ⊢ 0 = 2 * ∑' (B : Finset Site), wt s ^ (B.card + 1) * (stirGrad e c x B * stirGrad e c x B)
  have h1 {z : Site} {B} (hz : z ∉ box n) : c (insert z B) = 0 :=
    h.eq_zero (by simp [Finset.insert_subset_iff, hz])
  have (B : Finset Site) : stirGrad e c x B = 0 := ite_eq_right_iff.2 fun H => by
    --> B : Finset Site;  H : Edge x (x + e) B  ⊢ c (insert (x + e) B) - c (insert x B) = 0
    rw [h1 fun h2 => hx ⟨?_, hb h2⟩, h1 fun h2 => hx ⟨hb h2, add_mem_box he h2 H.2.1⟩, sub_self]
    --> h2 : x + e ∈ box n  ⊢ x ∈ box (n + 1)
    simpa using add_mem_box (neg_mem_dirs e he) h2 (by simpa using H.1)
  simp [this]

theorem avg_otherHops (h : Supp (box n) c) :
    avg (box (n + 1)) (Problem.otherHops (n + 1) (walsh s c)) = 2 * stir s c c := by
  have H {e : Site} (he : e ∈ dirs) : 2 * stirForm s e c c = ∑ x ∈ box (n + 1),
      if x + e ∈ box (n + 1) then avg (box (n + 1)) fun S =>
        (walsh s c (S.image (Equiv.swap x (x + e))) - walsh s c S) ^ 2 else 0 := by
    rw [stirForm, (summable_weighted_mul (h.adm.summable_stirGrad e)
      (h.adm.summable_stirGrad e)).tsum_prod, ← tsum_mul_left]
    --> ⊢ ∑' (x : Site), 2 * ∑' (c_1 : Finset Site), wt s ^ ((x, c_1).2.card + 1) * (stirGrad e c (x, c_1).1 (x, c_1).2 * stirGrad e c (x, c_1).1 (x, c_1).2) = …
    simp only [← avg_bond h he]
    --> ⊢ (∑' (x : Site), if x ∈ box (n + 1) ∧ x + e ∈ box (n + 1) then … else 0) = ∑ x ∈ box (n + 1), if x + e ∈ box (n + 1) then avg (box (n + 1)) fun S => (walsh s c (Finset.image (⇑(Equiv.swap x (x + e))) S) - walsh s c S) ^ 2 else 0
    rw [tsum_eq_sum (s := box (n + 1)) fun x hx => by simp [hx]]
    --> ⊢ (∑ b ∈ box (n + 1), if b ∈ box (n + 1) ∧ b + e ∈ box (n + 1) then avg (box (n + 1)) fun S => (walsh s c (Finset.image (⇑(Equiv.swap b (b + e))) S) - walsh s c S) ^ 2 else 0) = …
    exact Finset.sum_congr rfl fun x hx => by simp [hx]
  unfold Problem.otherHops
  --> ⊢ (avg (box (n + 1)) fun S => ∑ x ∈ box (n + 1), ∑ y ∈ {x + (1, 0), x + (0, 1)} ∩ box (n + 1), (walsh s c (Finset.image (⇑(Equiv.swap x y)) S) - walsh s c S) ^ 2) = 2 * stir s c c
  simp only [avg_sum]
  --> ⊢ (∑ x ∈ box (n + 1), ∑ x_1 ∈ …, avg (box (n + 1)) fun S => (walsh s c (Finset.image (⇑(Equiv.swap x x_1)) S) - walsh s c S) ^ 2) = 2 * stir s c c
  rw [stir, mul_add, H (by decide), H (by decide), ← Finset.sum_add_distrib]
  --> ⊢ … = ∑ x ∈ box (n + 1), ((if x + e1 ∈ box (n + 1) then avg (box (n + 1)) fun S => (walsh s c (Finset.image (⇑(Equiv.swap x (x + e1))) S) - walsh s c S) ^ 2 else 0) + if x + e2 ∈ box (n + 1) then avg (box (n + 1)) fun S => (walsh s c (Finset.image (⇑(Equiv.swap x (x + e2))) S) - walsh s c S) ^ 2 else 0)
  refine Finset.sum_congr rfl fun x _ => ?_
  --> x : Site;  x✝ : x ∈ box (n + 1)  ⊢ (∑ x_1 ∈ …, …) = … + …
  rw [← Finset.sum_ite_mem, Finset.sum_pair (by simp)]
  --> ⊢ ((if x + (1, 0) ∈ box (n + 1) then avg (box (n + 1)) fun S => (walsh s c (Finset.image (⇑(Equiv.swap x (x + (1, 0)))) S) - walsh s c S) ^ 2 else 0) + if x + (0, 1) ∈ box (n + 1) then avg (box (n + 1)) fun S => (walsh s c (Finset.image (⇑(Equiv.swap x (x + (0, 1)))) S) - walsh s c S) ^ 2 else 0) = …
  rfl

theorem avg_taggedHops (h : Supp (box n) c) :
    avg (box (n + 1)) (Problem.taggedHops (walsh s c)) =
      2 * (2 / 5 - 2 * lin s e1 c + (tagForm s e1 c c + tagForm s e2 c c)) := by
  refine ((avg_sum (T := dirs) _).trans (Finset.sum_congr rfl fun e he => avg_tag h he e.1)).trans ?_
  --> ⊢ ∑ e ∈ dirs, (2 / 5 * ↑e.1 ^ 2 - 2 * ↑e.1 * lin s e c + tagForm s e c c) = …
  simp only [sum_dirs, tagForm_neg_dir, lin_neg_dir, Prod.fst_neg, show e1.1 = 1 from rfl,
    show e2.1 = 0 from rfl]
  --> ⊢ 2 / 5 * ↑1 ^ 2 - 2 * ↑1 * lin s e1 c + tagForm s e1 c c + (2 / 5 * ↑(-1) ^ 2 - 2 * ↑(-1) * -lin s e1 c + tagForm s e1 c c) + (2 / 5 * ↑0 ^ 2 - 2 * ↑0 * lin s e2 c + tagForm s e2 c c + (2 / 5 * ↑(-0) ^ 2 - 2 * ↑(-0) * -lin s e2 c + tagForm s e2 c c)) = …
  push_cast
  --> ⊢ 2 / 5 * 1 ^ 2 - 2 * 1 * lin s e1 c + tagForm s e1 c c + (2 / 5 * (-1) ^ 2 - 2 * -1 * -lin s e1 c + tagForm s e1 c c) + (2 / 5 * 0 ^ 2 - 2 * 0 * lin s e2 c + tagForm s e2 c c + (2 / 5 * (-0) ^ 2 - 2 * -0 * -lin s e2 c + tagForm s e2 c c)) = …
  ring

theorem energy_eq_fockEnergy (h : Supp (box n) c) (hF : ∀ S, F (S ∩ box n) = walsh s c S) :
    Problem.energy n F = fockEnergy s e1 c := by
  simp only [Problem.energy, hF, div_eq_inv_mul _ (2 : ℝ)]
  --> ⊢ (Problem.mean (n + 1) fun S => 2⁻¹ * (Problem.taggedHops (fun S => walsh s c S) S + Problem.otherHops (n + 1) (fun S => walsh s c S) S)) = fockEnergy s e1 c
  change avg _ _ = _
  --> ⊢ (avg (box (n + 1)) …) = fockEnergy s e1 c
  rw [avg_const_mul, avg_add, avg_otherHops h, avg_taggedHops h, fockEnergy, form]
  --> ⊢ 2⁻¹ * (2 * (2 / 5 - 2 * lin s e1 c + (tagForm s e1 c c + tagForm s e2 c c)) + 2 * stir s c c) = 2 / 5 - 2 * lin s e1 c + (stir s c c + (tagForm s e1 c c + tagForm s e2 c c))
  ring

theorem energy_set_eq (hs : s ≠ 0) :
    {r : ℝ | ∃ n f, r = Problem.energy n f} = {r | ∃ g, Test g ∧ r = fockEnergy s e1 g} := by
  ext r
  --> r : ℝ  ⊢ r ∈ {r | ∃ n f, r = Problem.energy n f} ↔ r ∈ {r | ∃ g, Test g ∧ r = fockEnergy s e1 g}
  constructor
  --> ⊢ r ∈ {r | ∃ n f, r = Problem.energy n f} → r ∈ {r | ∃ g, Test g ∧ r = fockEnergy s e1 g}
  · rintro ⟨n, F, rfl⟩
    --> n : ℕ;  F : Finset Site → ℝ  ⊢ Problem.energy n F ∈ {r | ∃ g, Test g ∧ r = fockEnergy s e1 g}
    obtain ⟨c, hc⟩ := walshOn_complete hs (box n) F
    --> c : Fock;  hc : ∀ (S : Finset Site), walshOn s (box n) c S = F (S ∩ box n)
    have h : Supp (box n) (trunc c n) := fun _ h => (ite_ne_right_iff.1 h).1
    refine ⟨_, ⟨n, h⟩, energy_eq_fockEnergy h fun S => ?_⟩
    --> S : Finset Site  ⊢ F (S ∩ box n) = walsh s (trunc c n) S
    rw [← hc, h.walsh_eq]
    --> ⊢ walshOn s (box n) c S = walshOn s (box n) (trunc c n) S
    exact walshOn_congr_coeff fun A hA => (if_pos (Finset.mem_powerset.1 hA)).symm
  --> ⊢ r ∈ {r | ∃ g, Test g ∧ r = fockEnergy s e1 g} → r ∈ {r | ∃ n f, r = Problem.energy n f}
  · rintro ⟨c, ⟨n, h⟩, rfl⟩
    --> c : Fock;  n : ℕ;  h : Supp (box n) c  ⊢ fockEnergy s e1 c ∈ {r | ∃ n f, r = Problem.energy n f}
    refine ⟨n, walsh s c, (energy_eq_fockEnergy h fun S => ?_).symm⟩
    --> S : Finset Site  ⊢ walsh s c (S ∩ box n) = walsh s c S
    rw [h.walsh_eq, h.walsh_eq]
    --> ⊢ walshOn s (box n) c (S ∩ box n) = walshOn s (box n) c S
    exact walshOn_congr fun x hx => by simp [hx]

end

end SD
end

section -- Base.Main
/-!
# The variational principles

Throughout, `s ≠ 0` is the scale of the Walsh basis, `d` is `e1` or `e2`, and the trial function `c`
is admissible: finitely supported (`Adm.of_finite`, `Supp.adm`), or of bounded degree and
square-summable (`Adm.of_deg`).

`res s d c g = lin s d g - form s c g` equals `ip s (resid s d c) g` by `res_eq_ip`, which is a finite
sum for a test function `g` by `Supp.ip_eq_sum`.
-/

namespace SD

open Filter Topology

variable {s b K : ℝ} {d : Site} {c g : Fock}

theorem value_eq_sInf (hs : s ≠ 0) (hd : d = e1 ∨ d = e2) :
    value = sInf {r | ∃ g, Test g ∧ r = fockEnergy s d g} := by
  rw [value, energy_set_eq hs]
  --> ⊢ sInf {r | ∃ g, Test g ∧ r = fockEnergy s e1 g} = sInf {r | ∃ g, Test g ∧ r = fockEnergy s d g}
  rcases hd with rfl | rfl
  --> ⊢ sInf {r | ∃ g, Test g ∧ r = fockEnergy s e1 g} = sInf {r | ∃ g, Test g ∧ r = fockEnergy s e1 g}
  · rfl
  --> ⊢ sInf {r | ∃ g, Test g ∧ r = fockEnergy s e1 g} = sInf {r | ∃ g, Test g ∧ r = fockEnergy s e2 g}
  congr 1
  --> ⊢ {r | ∃ g, Test g ∧ r = fockEnergy s e1 g} = {r | ∃ g, Test g ∧ r = fockEnergy s e2 g}
  ext r
  --> r : ℝ
  --> ⊢ r ∈ {r | ∃ g, Test g ∧ r = fockEnergy s e1 g} ↔ r ∈ {r | ∃ g, Test g ∧ r = fockEnergy s e2 g}
  constructor <;> rintro ⟨g, hg, rfl⟩ <;> refine ⟨_, isSym_swap.test_act hg, ?_⟩ <;>
    rw [isSym_swap.fockEnergy_act] <;> rfl

theorem stir_le_fockEnergy (hd : d = e1 ∨ d = e2) (hc : Adm s c) : stir s c c ≤ fockEnergy s d c := by
  have h1 : 0 ≤ 2 / 5 - 2 * lin s d c + tagForm s d c c := by
    have := (summable_weighted_mul (hc.summable_tagGrad d) (hc.summable_tagGrad d)).le_tsum ∅
      fun _ _ => mul_nonneg (wt_pow_nonneg _ _) (mul_self_nonneg _)
    --> this : wt s ^ ∅.card * (tagGrad s d c ∅ * tagGrad s d c ∅) ≤ ∑' (i : Finset Site), wt s ^ i.card * (tagGrad s d c i * tagGrad s d c i)
    simp only [Finset.card_empty, tagGrad_empty] at this
    --> this : wt s ^ 0 * (s * (c {d} - c {-d}) * (s * (c {d} - c {-d}))) ≤ …
    rw [tagForm, ip, lin]
    --> ⊢ 0 ≤ 2 / 5 - 2 * (2 / 5 * s * (c {-d} - c {d})) + 2 / 5 * ∑' (A : Finset Site), wt s ^ A.card * (tagGrad s d c A * tagGrad s d c A)
    linarith [sq_nonneg (1 + s * (c {d} - c {-d}))]
  rw [fockEnergy, form]
  --> ⊢ stir s c c ≤ 2 / 5 - 2 * lin s d c + (stir s c c + (tagForm s e1 c c + tagForm s e2 c c))
  rcases hd with rfl | rfl <;> linarith [(isForm_tagForm s e1).nonneg c, (isForm_tagForm s e2).nonneg c]

theorem fockEnergy_nonneg (hd : d = e1 ∨ d = e2) (hc : Adm s c) : 0 ≤ fockEnergy s d c :=
  ((isForm_stir s).nonneg c).trans (stir_le_fockEnergy hd hc)

/-- **Upper bound.** -/
theorem value_le (hs : s ≠ 0) (hd : d = e1 ∨ d = e2) (hc : Adm s c) : value ≤ fockEnergy s d c := by
  have H := approx_trunc c
  --> H : Approx (trunc c) c
  refine ge_of_tendsto' (((H.tendsto_lin.const_mul 2).const_sub _).add
    ((isForm_form s).tendsto hc hc H H)) fun k => ?_
  --> k : ℕ  ⊢ value ≤ 2 / 5 - 2 * lin s d (trunc c k) + form s (trunc c k) (trunc c k)
  rw [value_eq_sInf hs hd]
  --> ⊢ sInf {r | ∃ g, Test g ∧ r = fockEnergy s d g} ≤ …
  exact csInf_le ⟨0, by rintro _ ⟨g, hg, rfl⟩; /-> g : Fock;  hg : Test g  ⊢ 0 ≤ fockEnergy s d g -/ exact fockEnergy_nonneg hd hg.adm⟩
    ⟨_, test_trunc c k, rfl⟩

/-- The upper bound with a correction `g` to the trial function. -/
theorem value_le_add (hs : s ≠ 0) (hd : d = e1 ∨ d = e2) (hc : Adm s c) (hg : Adm s g) :
    value ≤ fockEnergy s d c - 2 * res s d c g + form s g g :=
  fockEnergy_add hc hg ▸ value_le hs hd (hc.add hg)

/-- The infimum may be taken over test functions with the right parities. -/
theorem le_value (hs : s ≠ 0) (hd : d = e1 ∨ d = e2)
    (h : ∀ g, Test g → Par d g → b ≤ fockEnergy s d g) : b ≤ value := by
  rw [value_eq_sInf hs hd]
  --> ⊢ b ≤ sInf {r | ∃ g, Test g ∧ r = fockEnergy s d g}
  refine le_csInf ⟨_, _, test_trunc 0 0, rfl⟩ ?_
  --> ⊢ ∀ b_1 ∈ {r | ∃ g, Test g ∧ r = fockEnergy s d g}, b ≤ b_1
  rintro _ ⟨g, hg, rfl⟩
  --> g : Fock;  hg : Test g  ⊢ b ≤ fockEnergy s d g
  obtain ⟨g', h1, h2, h3⟩ := exists_par s hd hg
  --> g' : Fock;  h1 : Test g';  h2 : Par d g';  h3 : fockEnergy s d g' ≤ fockEnergy s d g
  exact (h g' h1 h2).trans h3

theorem sub_le_fockEnergy_of_trunc (hc : Adm s c) (hg : Adm s g)
    (h : ∀ k, 2 * res s d c (trunc (g - c) k) ≤ K + form s (trunc (g - c) k) (trunc (g - c) k)) :
    fockEnergy s d c - K ≤ fockEnergy s d g := by
  have H := approx_trunc (g - c)
  --> H : Approx (trunc (g - c)) (g - c)
  have h1 := hg.sub hc
  --> h1 : Adm s (g - c)
  have h2 : 2 * res s d c (g - c) ≤ K + form s (g - c) (g - c) := le_of_tendsto_of_tendsto'
    ((H.tendsto_lin.sub ((isForm_form s).tendsto hc h1 (approx_const c) H)).const_mul 2)
    (((isForm_form s).tendsto h1 h1 H H).const_add K) h
  have h3 := fockEnergy_add (d := d) hc h1
  --> h3 : fockEnergy s d (c + (g - c)) = fockEnergy s d c - 2 * res s d c (g - c) + form s (g - c) (g - c)
  rw [add_sub_cancel] at h3
  --> h3 : fockEnergy s d g = fockEnergy s d c - 2 * res s d c (g - c) + form s (g - c) (g - c)
  linarith

/-- **Lower bound**: `K` bounds `⟨r, H⁻¹ r⟩`. Use `stir_le_form` to replace `H` by `H₀`. -/
theorem sub_le_value (hs : s ≠ 0) (hd : d = e1 ∨ d = e2) (hc : Adm s c)
    (h : ∀ g, Test g → 2 * res s d c g ≤ K + form s g g) : fockEnergy s d c - K ≤ value :=
  le_value hs hd fun _ hg _ => sub_le_fockEnergy_of_trunc hc hg.adm fun k => h _ (test_trunc _ k)

/-- The lower bound for a trial function with the right parities. -/
theorem sub_le_value_par (hs : s ≠ 0) (hd : d = e1 ∨ d = e2) (hc : Adm s c) (hp : Par d c)
    (h : ∀ g, Test g → Par d g → 2 * res s d c g ≤ K + form s g g) : fockEnergy s d c - K ≤ value :=
  le_value hs hd fun _ hg hq => sub_le_fockEnergy_of_trunc hc hg.adm fun k =>
    h _ (test_trunc _ k) ((hq.sub hp).trunc k)

theorem res_le_of_degPart {N : ℕ} {K : ℕ → ℝ} (hc : Adm s c) (hN : DegLE N c) (hg : Adm s g)
    (h : ∀ n ≤ N, 2 * res s d c (degPart g (n + 1)) ≤
      K n + stir s (degPart g (n + 1)) (degPart g (n + 1))) :
    2 * res s d c g ≤ ∑ n ∈ Finset.range (N + 1), K n + stir s g g := by
  have h0 {n : ℕ} (hn : n = 0 ∨ N + 1 < n) : ip s (resid s d c) (degPart g n) = 0 := by
    refine (tsum_congr fun A => ?_).trans tsum_zero
    --> A : Finset Site  ⊢ wt s ^ A.card * (resid s d c A * degPart g n A) = 0
    by_cases hA : A.card = n
    --> hA : A.card = n
    · rcases hn with hn | hn
      --> hn : n = 0
      · simp [Finset.card_eq_zero.1 (hA.trans hn), resid_empty]
      --> hn : N + 1 < n
      · simp [resid_of_degLE hN (hA ▸ hn)]
    --> hA : ¬A.card = n
    · simp [degPart, hA]
  have h1 := (hasSum_res_degPart hc hg).unique (hasSum_sum_of_ne_finset_zero
    (s := Finset.range (N + 2)) fun n hn => h0 (by rw [Finset.mem_range] at hn; /-> n : ℕ;  hn : ¬n < N + 2  ⊢ n = 0 ∨ N + 1 < n -/ omega))
  --> h1 : res s d c g = ∑ b ∈ Finset.range (N + 2), ip s (resid s d c) (degPart g b)
  have h2 := sum_le_hasSum (Finset.range (N + 2)) (fun n _ => (isForm_stir s).nonneg _)
    (hasSum_stir_degPart hg hg)
  --> h2 : ∑ i ∈ Finset.range (N + 2), stir s (degPart g i) (degPart g i) ≤ stir s g g
  have h3 := Finset.sum_le_sum fun n (hn : n ∈ Finset.range (N + 1)) =>
    h n (Finset.mem_range_succ_iff.1 hn)
  --> h3 : ∑ i ∈ Finset.range (N + 1), 2 * res s d c (degPart g (i + 1)) ≤ ∑ i ∈ Finset.range (N + 1), (K i + stir s (degPart g (i + 1)) (degPart g (i + 1)))
  rw [Finset.sum_range_succ'] at h1 h2
  --> h1 : res s d c g = ∑ k ∈ Finset.range (N + 1), ip s (resid s d c) (degPart g (k + 1)) + ip s (resid s d c) (degPart g 0)
  --> h2 : ∑ k ∈ Finset.range (N + 1), stir s (degPart g (k + 1)) (degPart g (k + 1)) + stir s (degPart g 0) (degPart g 0) ≤ stir s g g
  simp only [res_eq_ip hc (hg.degPart _), Finset.sum_add_distrib, ← Finset.mul_sum] at h3
  --> h3 : 2 * ∑ i ∈ Finset.range (N + 1), ip s (resid s d c) (degPart g (i + 1)) ≤ ∑ x ∈ Finset.range (N + 1), K x + ∑ x ∈ Finset.range (N + 1), stir s (degPart g (x + 1)) (degPart g (x + 1))
  linarith [h0 (.inl rfl), (isForm_stir s).nonneg (degPart g 0)]

/-- The lower bound degree by degree: `K n` bounds `⟨r, H₀⁻¹ r⟩` in degree `n + 1`. -/
theorem sub_le_value_deg {N : ℕ} (K : ℕ → ℝ) (hs : s ≠ 0) (hd : d = e1 ∨ d = e2) (hc : Adm s c)
    (hN : DegLE N c)
    (h : ∀ n ≤ N, ∀ g, Test g → Homog (n + 1) g → 2 * res s d c g ≤ K n + stir s g g) :
    fockEnergy s d c - ∑ n ∈ Finset.range (N + 1), K n ≤ value :=
  sub_le_value hs hd hc fun _ hg => (res_le_of_degPart hc hN hg.adm fun n hn =>
    h n hn _ (hg.degPart _) (homog_degPart _)).trans (add_le_add le_rfl stir_le_form)

/-- The lower bound degree by degree, for a trial function with the right parities. -/
theorem sub_le_value_deg_par {N : ℕ} (K : ℕ → ℝ) (hs : s ≠ 0) (hd : d = e1 ∨ d = e2) (hc : Adm s c)
    (hN : DegLE N c) (hp : Par d c)
    (h : ∀ n ≤ N, ∀ g, Test g → Homog (n + 1) g → Par d g → 2 * res s d c g ≤ K n + stir s g g) :
    fockEnergy s d c - ∑ n ∈ Finset.range (N + 1), K n ≤ value :=
  sub_le_value_par hs hd hc hp fun _ hg hq => (res_le_of_degPart hc hN hg.adm fun n hn =>
    h n hn _ (hg.degPart _) (homog_degPart _) (hq.degPart _)).trans (add_le_add le_rfl stir_le_form)

/-- Turns a dual-norm bound `r² ≤ K Q` into the hypothesis of the lower bounds. -/
theorem two_mul_le_of_sq_le {r Q : ℝ} (hK : 0 ≤ K) (hQ : 0 ≤ Q) (h : r ^ 2 ≤ K * Q) :
    2 * r ≤ K + Q :=
  le_of_sq_le_sq (by linarith [sq_nonneg (K - Q)]) (add_nonneg hK hQ)

end SD
end

section -- Cert.Simple
/-!
# Random variables with finitely many values, and the tactic `simple`

Every program that touches its draw only by `part`, `randint` and `coin` is `Simple`. Declare
`instance : Simple (foo · x y) := by unfold foo; simple` for each function with a `Draw` argument.
-/

namespace Pr

export Chance (Draw law part uniform randint)

open MeasureTheory

variable {α β ι : Type*} {X : Draw → α}

class Simple (X : Draw → α) : Prop where
  meas : ∀ a, MeasurableSet (X ⁻¹' {a})
  finite : (Set.range X).Finite

def Simple.func (h : Simple X) : SimpleFunc Draw α := ⟨X, h.1, h.2⟩

theorem Simple.of_func (f : SimpleFunc Draw α) : Simple f := ⟨f.2, f.3⟩

theorem Simple.const (a : α) : Simple fun _ => a := .of_func (.const _ a)

theorem Simple.bind (X : Draw → α) (F : α → Draw → β) (h : Simple X) (H : ∀ a, Simple (F a)) :
    Simple fun d => F (X d) d := .of_func (h.func.bind fun a => (H a).func)

theorem Simple.map (h : Simple X) (f : α → β) : Simple fun d => f (X d) := .of_func (h.func.map f)

theorem Simple.comp (h : Simple X) {D : Draw → Draw} (hD : Measurable D) : Simple fun d => X (D d) :=
  .of_func (h.func.comp D hD)

theorem Simple.comp_part (X : Draw → α) (i : ℕ) (h : Simple X) : Simple fun d => X (part d i) :=
  h.comp (Chance.measurable_part i)

theorem Simple.ite (c : Prop) (_ : Decidable c) (X Y : Draw → α) (h : c → Simple X) (H : ¬c → Simple Y) :
    Simple fun d => if c then X d else Y d := by
  split_ifs with hc
  --> hc : c  ⊢ Simple fun d => X d
  exacts [h hc, H hc]

@[to_additive]
theorem Simple.prod (_ : CommMonoid α) (s : Finset ι) (F : Draw → ι → α) (H : ∀ i ∈ s, Simple (F · i)) :
    Simple fun d => s.prod (F d) := by
  induction s using Finset.cons_induction with
  --> H : ∀ i ∈ ∅, Simple fun x => F x i  ⊢ Simple fun d => ∅.prod (F d)
  | empty => exact .const 1
  | cons i s _ ih =>
    --> i : ι;  h✝ : i ∉ s;  ih : (∀ i ∈ s, Simple fun x => F x i) → Simple fun d => s.prod (F d)
    --> H : ∀ i_1 ∈ Finset.cons i s h✝, Simple fun x => F x i_1
    --> ⊢ Simple fun d => (Finset.cons i s h✝).prod (F d)
    simp only [Finset.prod_cons, Finset.forall_mem_cons] at *
    --> H : (Simple fun x => F x i) ∧ ∀ x ∈ s, Simple fun x_1 => F x_1 x
    --> ⊢ Simple fun d => F d i * ∏ x ∈ s, F d x
    exact .bind _ (fun a d => a * s.prod (F d)) H.1 fun a => (ih H.2).map _

theorem Simple.measurable [MeasurableSpace α] (h : Simple X) : Measurable X := h.func.measurable

theorem Simple.integrable {f : Draw → ℝ} (h : Simple f) : Integrable f law :=
  h.func.integrable_of_isFiniteMeasure

theorem randint_le (d : Draw) (j n : ℕ) : randint d j n ≤ n - 1 := by
  rcases n with _ | n
  --> ⊢ randint d j 0 ≤ 0 - 1
  · simp [randint]
  --> ⊢ randint d j (n + 1) ≤ n + 1 - 1
  · exact Nat.le_of_lt_succ (Chance.randint_lt d j n.succ_pos)

instance simple_randint (j n : ℕ) : Simple (randint · j n) :=
  ⟨fun _ => Chance.measurable_randint j n trivial,
    (Set.finite_Iic _).subset (Set.range_subset_iff.2 fun d => randint_le d j n)⟩

/-- `1 if uniform(d, j) < p else 0`. -/
noncomputable def coin (d : Draw) (j : ℕ) (p : ℝ) : ℕ := if uniform d j < p then 1 else 0

instance simple_coin (j : ℕ) (p : ℝ) : Simple (coin · j p) := by
  convert Simple.of_func (.piecewise {d | uniform d j < p}
    (measurableSet_lt (by fun_prop) (by fun_prop)) (.const _ 1) (.const _ 0))
  --> x✝ : Draw
  --> ⊢ coin x✝ j p = (SimpleFunc.piecewise {d | uniform d j < p} ⋯ (SimpleFunc.const Draw 1) (SimpleFunc.const Draw 0)) x✝
  simp [coin, Set.indicator]

open Lean Meta in
/-- Throws an innermost closed subterm that contains `d` and is a value, not a draw or a function. -/
partial def findLeaf (d e : Expr) : ExceptT Expr (StateRefT (ExprMap Bool) MetaM) Bool := do
  if !e.hasFVar then return false
  if let some r := (← get)[e]? then return r
  let kids := match e with
    | .app f a => [f, a]
    | .lam _ t b _ | .forallE _ t b _ => [t, b]
    | .mdata _ b | .proj _ _ b => [b]
    | _ => []
  let r := (← kids.mapM (findLeaf d)).any id
  if r && !e.hasLooseBVars then
    let t ← whnfR (← inferType e)
    unless t.isForall || t.isSort || (← isProp t) || (← isClass? t).isSome do throwThe Expr e
  modify (·.insert e (r || e == d))
  return r || e == d

open Lean Meta in
partial def simpleCore (g : MVarId) : MetaM (List MVarId) := do
  let (_, g) ← g.intros
  g.withContext do
  let t ← whnfR (← instantiateMVars (← g.getType))
  let_expr Simple _ X := t | throwError "the goal is not `Simple _`"
  let rule ← withLocalDeclD `d (mkConst ``Draw) fun d => do
    let b ← transform (X.beta #[d]) fun e => return match e with
      | .letE _ _ v b _ => .visit (b.instantiate1 v)
      | .mdata _ b => .visit b
      | _ => if e.isHeadBetaTarget false then .visit e.headBeta else .continue
    let fn (e : Expr) := mkLambdaFVars #[d] e
    let free (e : Expr) := !(e.abstract #[d]).hasLooseBVars
    let use (n : Name) (a : Array Expr) := some <$> mkAppM n a
    if free b then return ← use ``Simple.const #[b]
    let a := b.getAppArgs
    if b.isAppOfArity ``ite 5 && free a[1]! then
      return ← use ``Simple.ite #[a[1]!, a[2]!, ← fn a[3]!, ← fn a[4]!]
    if let .error x ← (findLeaf d b).run.run' {} then
      if x != b then
        return ← withLocalDeclD `a (← inferType x) fun v => do
          use ``Simple.bind #[← fn x, ← mkLambdaFVars #[v, d] (b.replace (if · == x then v else none))]
    for (f, n) in [(``Finset.sum, ``Simple.sum), (``Finset.prod, ``Simple.prod)] do
      if b.isAppOfArity f 5 then return ← use n #[a[2]!, a[3]!, ← fn a[4]!]
    if let some x := b.find? fun x => x.isApp && x.appFn! == .app (mkConst ``part) d && !x.hasLooseBVars then
      let F ← withLocalDeclD `d (mkConst ``Draw) fun v =>
        mkLambdaFVars #[v] (b.replace (if · == x then v else none))
      if free F then return ← use ``Simple.comp_part #[F, x.appArg!]
    return (← trySynthInstance (.app t.appFn! (← fn b).eta)).toOption
  let some rule := rule | return [g]
  let (goals, _, _) ← forallMetaTelescope (← Core.betaReduce (← inferType rule)) .syntheticOpaque
  g.assign (mkExpectedPropHint (mkAppN rule goals) t)
  goals.toList.flatMapM (simpleCore ·.mvarId!)

elab "simple_core" : tactic => Lean.Elab.Tactic.liftMetaTactic simpleCore

/-- Reduces `Simple _` to calls of functions on the draw, and closes these by instances or hypotheses. -/
macro "simple" : tactic => `(tactic| first | with_reducible assumption |
  simple_core <;> try (with_reducible apply_assumption -exfalso -symm) <;> first | assumption | grind)

end Pr
end

section -- Cert.Expect
/-!
# Expectation and independence

Slot `i` of a draw is its `i`-th number together with its `i`-th part. The side conditions of all rules
are proved by default, by the tactics `simple`, `uses` and `abstract_leaf`.
-/

namespace Pr

open MeasureTheory Finset

variable {α β ι σ : Type*} {X : Draw → α} {f g : Draw → ℝ} {c : ℝ} {p q : ℕ → Prop} {d e : Draw}

noncomputable def E (f : Draw → ℝ) : ℝ := ∫ d, f d ∂law

@[simp] theorem E_const (c : ℝ) : E (fun _ => c) = c := by simp [E]

theorem E_neg : E (fun d => -f d) = -E f := integral_neg _

theorem E_const_mul : E (fun d => c * f d) = c * E f := integral_const_mul _ _

theorem E_mul_const : E (fun d => f d * c) = E f * c := integral_mul_const _ _

theorem E_div_const : E (fun d => f d / c) = E f / c := integral_div _ _

theorem E_ite {P : Prop} [Decidable P] : E (fun d => if P then f d else g d) = if P then E f else E g := by
  split <;> rfl

theorem E_congr (h : ∀ d, f d = g d) : E f = E g := congrArg E (funext h)

theorem E_add (hf : Simple f := by simple) (hg : Simple g := by simple) :
    E (fun d => f d + g d) = E f + E g := integral_add hf.integrable hg.integrable

theorem E_sub (hf : Simple f := by simple) (hg : Simple g := by simple) :
    E (fun d => f d - g d) = E f - E g := integral_sub hf.integrable hg.integrable

theorem E_sum {s : Finset ι} {F : ι → Draw → ℝ} (h : ∀ i ∈ s, Simple (F i) := by simple) :
    E (fun d => ∑ i ∈ s, F i d) = ∑ i ∈ s, E (F i) :=
  integral_finsetSum _ fun i hi => (h i hi).integrable

theorem E_mono (h : ∀ d, f d ≤ g d) (hf : Simple f := by simple) (hg : Simple g := by simple) :
    E f ≤ E g := integral_mono hf.integrable hg.integrable h

theorem E_nonneg (h : ∀ d, 0 ≤ f d) : 0 ≤ E f := integral_nonneg h

theorem E_le (h : ∀ d, f d ≤ c) (hf : Simple f := by simple) : E f ≤ c := (E_mono h).trans_eq (E_const c)

theorem le_E (h : ∀ d, c ≤ f d) (hf : Simple f := by simple) : c ≤ E f := (E_const c).ge.trans (E_mono h)

theorem E_part (i : ℕ) (f : Draw → ℝ) (hf : Simple f := by simple) : E (fun d => f (part d i)) = E f := by
  rw [E, ← integral_map (by fun_prop) hf.measurable.aestronglyMeasurable, (Chance.law_part i).map_eq, E]

theorem E_eq_sum (X : Draw → α) (φ : α → ℝ) {s : Finset α} (h : ∀ d, X d ∈ s) (hX : Simple X := by simple) :
    E (fun d => φ (X d)) = ∑ a ∈ s, law.real {d | X d = a} * φ a := by
  classical
  have (a : α) : E (fun d => if X d = a then φ a else 0) = law.real {d | X d = a} * φ a :=
    integral_indicator_const _ (hX.1 a)
  simp only [← this]
  --> ⊢ (E fun d => φ (X d)) = ∑ x ∈ s, E fun d => if X d = x then φ x else 0
  rw [← E_sum]
  --> ⊢ (E fun d => φ (X d)) = E fun d => ∑ i ∈ s, if X d = i then φ i else 0
  simp [h]

theorem E_randint (j : ℕ) {n : ℕ} (φ : ℕ → ℝ) (hn : 0 < n) :
    E (fun d => φ (randint d j n)) = (∑ k ∈ range n, φ k) / n := by
  rw [E_eq_sum _ φ fun d => mem_range.2 (Chance.randint_lt d j hn), sum_div]
  --> ⊢ ∑ a ∈ range n, law.real {d | randint d j n = a} * φ a = ∑ i ∈ range n, φ i / ↑n
  exact sum_congr rfl fun k hk => by rw [Chance.law_randint j (mem_range.1 hk)]; /-> k : ℕ;  hk : k ∈ range n  ⊢ 1 / ↑n * φ k = φ k / ↑n -/ ring

theorem E_coin (j : ℕ) (φ : ℕ → ℝ) (h0 : 0 ≤ c) (h1 : c ≤ 1) :
    E (fun d => φ (coin d j c)) = c * φ 1 + (1 - c) * φ 0 := by
  have h : law.real {d | uniform d j < c} = c := by
    … (left out)
    --> ⊢ (volume.restrict (Set.Icc 0 1)).real (Set.Iio c) = c
    rw [measureReal_restrict_apply measurableSet_Iio, show Set.Iio c ∩ Set.Icc 0 1 = Set.Ico 0 c by grind]
    --> ⊢ volume.real (Set.Ico 0 c) = c
    simp [h0]
  have h' := probReal_compl_eq_one_sub (μ := law) (s := {d | uniform d j < c})
    (measurableSet_lt (by fun_prop) (by fun_prop))
  --> h' : law.real {d | uniform d j < c}ᶜ = 1 - law.real {d | uniform d j < c}
  rw [E_eq_sum _ φ (s := {1, 0}) fun d => by unfold coin; /-> d : Draw  ⊢ (if uniform d j < c then 1 else 0) ∈ {1, 0} -/ split <;> simp]
  --> ⊢ ∑ a ∈ {1, 0}, law.real {d | coin d j c = a} * φ a = c * φ 1 + (1 - c) * φ 0
  simp_all [coin, Set.compl_def]

/-! ## Independence -/

/-- The draws have the same numbers in `p` and the same parts in `q`. -/
structure Same (p q : ℕ → Prop) (d e : Draw) : Prop where
  uniform_eq : ∀ j, p j → uniform d j = uniform e j
  part_eq : ∀ i, q i → part d i = part e i

theorem Same.randint_eq (h : Same p q d e) (j n : ℕ) (hj : p j) : randint d j n = randint e j n := by
  rw [randint, h.1 j hj, randint]

theorem Same.coin_eq (h : Same p q d e) (j : ℕ) (c : ℝ) (hj : p j) : coin d j c = coin e j c := by
  rw [coin, h.1 j hj, coin]

/-- `X` reads only the numbers in `p` and the parts in `q`. -/
def Uses (p q : ℕ → Prop) (X : Draw → α) : Prop := ∀ d e, Same p q d e → X d = X e

abbrev Slots (p : ℕ → Prop) (X : Draw → α) : Prop := Uses p p X

theorem Uses.mono {p' q' : ℕ → Prop} (h : Uses p q X) (hp : ∀ j, p j → p' j := by grind)
    (hq : ∀ j, q j → q' j := by grind) : Uses p' q' X :=
  fun d e H => h d e ⟨fun j hj => H.1 j (hp j hj), fun j hj => H.2 j (hq j hj)⟩

/-- Proves `Uses`, or leaves the rest of the equation with a hypothesis `same`. -/
macro "uses" : tactic => do
  let h := Lean.mkIdent `same
  `(tactic| (intros; intro _ _ $h; first | with_reducible rfl |
    simp +contextual (disch := first | with_reducible rfl | grind) only
      [Same.uniform_eq $h, Same.part_eq $h, Same.randint_eq $h, Same.coin_eq $h]))

/-- Proves `∀ d a, X d = a → f d = ?F a d`, and thereby finds `F`. -/
macro "abstract_leaf" : tactic => `(tactic| (intro _ _ h; beta_reduce at h; simp only [h] <;> rfl))

open Classical in
noncomputable def mix (s : Set (List ℕ × ℕ)) (x : Draw × Draw) : Draw := fun k => if k ∈ s then x.1 k else x.2 k

theorem law_mix (s : Set (List ℕ × ℕ)) : MeasurePreserving (mix s) (law.prod law) law := by
  classical
  have hm : Measurable (mix s) := measurable_pi_lambda _ fun k => by unfold mix; /-> k : List ℕ × ℕ  ⊢ Measurable fun c => if k ∈ s then c.1 k else c.2 k -/ split <;> fun_prop
  refine ⟨hm, Measure.eq_infinitePi _ fun I t ht => ?_⟩
  --> I : Finset (List ℕ × ℕ);  t : List ℕ × ℕ → Set ↑unitInterval
  --> ht : ∀ (i : List ℕ × ℕ), MeasurableSet (t i)
  --> ⊢ (Measure.map (mix s) (law.prod law)) ((↑I).pi t) = ∏ i ∈ I, volume (t i)
  have : mix s ⁻¹' Set.pi I t = Set.pi (I.filter (· ∈ s)) t ×ˢ Set.pi (I.filter (· ∉ s)) t := by
    ext x
    --> x : Draw × Draw
    --> ⊢ x ∈ mix s ⁻¹' (↑I).pi t ↔ x ∈ (↑({x ∈ I | x ∈ s})).pi t ×ˢ (↑({x ∈ I | x ∉ s})).pi t
    simp only [Set.mem_preimage, Set.mem_pi, Set.mem_prod, mix]
    --> ⊢ (∀ i ∈ ↑I, (if i ∈ s then x.1 i else x.2 i) ∈ t i) ↔ (∀ i ∈ ↑({x ∈ I | x ∈ s}), x.1 i ∈ t i) ∧ ∀ i ∈ ↑({x ∈ I | x ∉ s}), x.2 i ∈ t i
    grind
  rw [Measure.map_apply hm (.pi I.countable_toSet fun i _ => ht i), this, Measure.prod_prod]
  --> ⊢ law ((↑({x ∈ I | x ∈ s})).pi t) * law ((↑({x ∈ I | x ∉ s})).pi t) = ∏ i ∈ I, volume (t i)
  simp only [law, Measure.infinitePi_pi _ fun i _ => ht i, prod_filter_mul_prod_filter_not]

/-- Conditioning on `X`, which reads only `p` and `q`, while the rest of `f` avoids them. -/
theorem E_cond (p q : ℕ → Prop) (X : Draw → α) {F : α → Draw → ℝ}
    (h : ∀ d a, X d = a → f d = F a d := by abstract_leaf) (hX : Uses p q X := by uses)
    (hF : ∀ a, Uses (¬p ·) (¬q ·) (F a) := by uses) (hf : Simple f := by simple) :
    E f = E fun d => E (F (X d)) := by
  have H := law_mix {k | k.1.head?.elim (p k.2) q}
  --> H : MeasurePreserving (mix {k | k.1.head?.elim (p k.2) q}) (law.prod law) law
  rw [E, ← H.map_eq, integral_map H.aemeasurable hf.measurable.aestronglyMeasurable]
  --> ⊢ ∫ (x : Draw × Draw), f (mix {k | k.1.head?.elim (p k.2) q} x) ∂law.prod law = E fun d => E (F (X d))
  refine (integral_prod _ (H.integrable_comp_of_integrable hf.integrable)).trans
    (E_congr fun d => E_congr fun e => (h _ _ (hX _ d ?_)).trans (hF _ _ e ?_)) <;>
    exact ⟨fun j hj => by simp [uniform, mix, hj], fun j hj => funext fun k => by simp [part, mix, hj]⟩

/-- Conditioning on `X (part d i)`. -/
theorem E_cond_part (i : ℕ) (X : Draw → α) {F : α → Draw → ℝ}
    (h : ∀ d a, X (part d i) = a → f d = F a d := by abstract_leaf)
    (hF : ∀ a, Uses (fun _ => True) (· ≠ i) (F a) := by uses)
    (hX : Simple X := by simple) (hf : Simple f := by simple) : E f = E fun d => E (F (X d)) :=
  (E_cond (fun _ => False) (· = i) _ h (hF := fun a => (hF a).mono)).trans (E_part i fun d => E (F (X d)))

theorem E_cond_randint (j n : ℕ) {F : ℕ → Draw → ℝ} (hn : 0 < n := by positivity)
    (h : ∀ d a, randint d j n = a → f d = F a d := by abstract_leaf)
    (hF : ∀ a, Uses (· ≠ j) (fun _ => True) (F a) := by uses) (hf : Simple f := by simple) :
    E f = (∑ k ∈ range n, E (F k)) / n :=
  (E_cond (· = j) (fun _ => False) _ h (hF := fun a => (hF a).mono)).trans (E_randint j (E ∘ F) hn)

theorem E_cond_coin (j : ℕ) (c : ℝ) {F : ℕ → Draw → ℝ} (h0 : 0 ≤ c) (h1 : c ≤ 1)
    (h : ∀ d a, coin d j c = a → f d = F a d := by abstract_leaf)
    (hF : ∀ a, Uses (· ≠ j) (fun _ => True) (F a) := by uses) (hf : Simple f := by simple) :
    E f = c * E (F 1) + (1 - c) * E (F 0) :=
  (E_cond (· = j) (fun _ => False) _ h (hF := fun a => (hF a).mono)).trans (E_coin j (E ∘ F) h0 h1)

theorem E_mul (p : ℕ → Prop) (uf : Slots p f := by uses) (ug : Slots (¬p ·) g := by uses)
    (hf : Simple f := by simple) (hg : Simple g := by simple) : E (fun d => f d * g d) = E f * E g := by
  rw [E_cond p p f (F := fun a d => a * g d) (hX := uf) (hF := fun a d e h => by simp [ug d e h])]
  --> ⊢ (E fun d => E fun d_1 => f d * g d_1) = E f * E g
  simp only [E_const_mul, E_mul_const]

theorem E_prod {s : Finset ℕ} {F : ℕ → Draw → ℝ} (u : ∀ i ∈ s, Slots (· = i) (F i) := by uses)
    (h : ∀ i ∈ s, Simple (F i) := by simple) : E (fun d => ∏ i ∈ s, F i d) = ∏ i ∈ s, E (F i) := by
  induction s using Finset.cons_induction with
  --> u : ∀ i ∈ ∅, Slots (fun x => x = i) (F i);  h : ∀ i ∈ ∅, Simple (F i)
  --> ⊢ (E fun d => ∏ i ∈ ∅, F i d) = ∏ i ∈ ∅, E (F i)
  | empty => simp
  | cons i s hi ih =>
    --> i : ℕ;  hi : i ∉ s
    --> ih : (∀ i ∈ s, Slots (fun x => x = i) (F i)) → (∀ i ∈ s, Simple (F i)) → (E fun d => ∏ i ∈ s, F i d) = ∏ i ∈ s, E (F i)
    --> u : ∀ i_1 ∈ cons i s hi, Slots (fun x => x = i_1) (F i_1);  h : ∀ i_1 ∈ cons i s hi, Simple (F i_1)
    --> ⊢ (E fun d => ∏ i ∈ cons i s hi, F i d) = ∏ i ∈ cons i s hi, E (F i)
    simp only [prod_cons, forall_mem_cons] at *
    --> u : Slots (fun x => x = i) (F i) ∧ ∀ x ∈ s, Slots (fun x_1 => x_1 = x) (F x)
    --> h : Simple (F i) ∧ ∀ x ∈ s, Simple (F x)
    --> ⊢ (E fun d => F i d * ∏ i ∈ s, F i d) = E (F i) * ∏ i ∈ s, E (F i)
    obtain ⟨h1, h2⟩ := h
    --> h1 : Simple (F i);  h2 : ∀ x ∈ s, Simple (F x)
    rw [E_mul (· = i) u.1 fun d e H => prod_congr rfl fun j hj =>
      (u.2 j hj).mono (by grind) (by grind) d e H, ih u.2 h2]

/-! ## Self-referential tables -/

/-- `S t` is the state after `t` steps from `s`, and step `t` applies `F t` to slot `t`. -/
structure Chain (F : ℕ → σ → Draw → σ) (s : σ) (S : ℕ → Draw → σ) : Prop where
  zero : ∀ d, S 0 d = s
  succ : ∀ t d, S (t + 1) d = F t (S t d) d
  slot : ∀ t a, Slots (· = t) (F t a) := by uses
  step : ∀ t a, Simple (F t a) := by simple

namespace Chain

variable {F : ℕ → σ → Draw → σ} {s : σ} {S : ℕ → Draw → σ} (h : Chain F s S)
include h

theorem simple : ∀ t, Simple (S t)
  | 0 => funext h.zero ▸ .const s
  | t + 1 => funext (h.succ t) ▸ .bind _ _ (simple t) (h.step t)

theorem slots : ∀ t, Slots (· < t) (S t)
  | 0, d, e, _ => by simp only [h.zero]
  | t + 1, d, e, H => by
    --> ⊢ S (t + 1) d = S (t + 1) e
    rw [h.succ, h.succ, (slots t).mono (by grind) (by grind) d e H,
      (h.slot t _).mono (by grind) (by grind) d e H]

/-- The Markov property. -/
theorem E_cond (t : ℕ) {G : σ → Draw → ℝ} (hG : ∀ d a, S t d = a → f d = G a d := by abstract_leaf)
    (u : ∀ a, Slots (t ≤ ·) (G a) := by uses) (hf : Simple f := by simple) :
    E f = E fun d => E (G (S t d)) := Pr.E_cond _ _ _ hG (h.slots t) fun a => (u a).mono

theorem E_succ (t : ℕ) (φ : σ → ℝ) :
    E (fun d => φ (S (t + 1) d)) = E fun d => E fun e => φ (F t (S t d) e) :=
  h.E_cond t (G := fun a e => φ (F t a e)) (by simp [h.succ])
    (fun a d e H => congrArg φ ((h.slot t a).mono (by grind) (by grind) d e H)) ((h.simple _).map φ)

theorem inv (I : ℕ → σ → Prop) (k : ℕ) (h0 : I 0 s) (hI : ∀ t < k, ∀ a, I t a → ∀ d, I (t + 1) (F t a d))
    (d : Draw) : I k (S k d) := by
  induction k with
  --> hI : ∀ t < 0, ∀ (a : σ), I t a → ∀ (d : Draw), I (t + 1) (F t a d)  ⊢ I 0 (S 0 d)
  | zero => rwa [h.zero]
  --> ih : (∀ t < k, ∀ (a : σ), I t a → ∀ (d : Draw), I (t + 1) (F t a d)) → I k (S k d)
  --> hI : ∀ t < k + 1, ∀ (a : σ), I t a → ∀ (d : Draw), I (t + 1) (F t a d)  ⊢ I (k + 1) (S (k + 1) d)
  | succ k ih => rw [h.succ]; /-> ⊢ I (k + 1) (F k (S k d) d) -/ exact hI k k.lt_succ_self _ (ih fun t ht => hI t (by omega)) d

/-- `V` is a submartingale on the states that satisfy the invariant `I`. -/
theorem le_E (I : ℕ → σ → Prop) (V : ℕ → σ → ℝ) (k : ℕ) (h0 : I 0 s)
    (hI : ∀ t < k, ∀ a, I t a → ∀ d, I (t + 1) (F t a d))
    (hV : ∀ t < k, ∀ a, I t a → V t a ≤ E fun d => V (t + 1) (F t a d)) :
    V 0 s ≤ E fun d => V k (S k d) := by
  have := h.simple
  --> this : ∀ (t : ℕ), Simple (S t)
  induction k with
  --> hI : ∀ t < 0, ∀ (a : σ), I t a → ∀ (d : Draw), I (t + 1) (F t a d)
  --> hV : ∀ t < 0, ∀ (a : σ), I t a → V t a ≤ E fun d => V (t + 1) (F t a d)
  --> ⊢ V 0 s ≤ E fun d => V 0 (S 0 d)
  | zero => simp [h.zero]
  | succ k ih =>
    --> ih : (∀ t < k, ∀ (a : σ), I t a → ∀ (d : Draw), I (t + 1) (F t a d)) → (∀ t < k, ∀ (a : σ), I t a → V t a ≤ E fun d => V (t + 1) (F t a d)) → V 0 s ≤ E fun d => V k (S k d)
    --> hI : ∀ t < k + 1, ∀ (a : σ), I t a → ∀ (d : Draw), I (t + 1) (F t a d)
    --> hV : ∀ t < k + 1, ∀ (a : σ), I t a → V t a ≤ E fun d => V (t + 1) (F t a d)
    --> ⊢ V 0 s ≤ E fun d => V (k + 1) (S (k + 1) d)
    rw [Nat.forall_lt_succ_right] at hI hV
    --> hI : (∀ m < k, ∀ (a : σ), I m a → ∀ (d : Draw), I (m + 1) (F m a d)) ∧ ∀ (a : σ), I k a → ∀ (d : Draw), I (k + 1) (F k a d)
    --> hV : (∀ m < k, ∀ (a : σ), I m a → V m a ≤ E fun d => V (m + 1) (F m a d)) ∧ ∀ (a : σ), I k a → V k a ≤ E fun d => V (k + 1) (F k a d)
    rw [h.E_succ]
    --> ⊢ V 0 s ≤ E fun d => E fun e => V (k + 1) (F k (S k d) e)
    exact (ih hI.1 hV.1).trans (E_mono fun d => hV.2 _ (h.inv I k h0 hI.1 d))

theorem E_eq (I : ℕ → σ → Prop) (V : ℕ → σ → ℝ) (k : ℕ) (h0 : I 0 s)
    (hI : ∀ t < k, ∀ a, I t a → ∀ d, I (t + 1) (F t a d))
    (hV : ∀ t < k, ∀ a, I t a → E (fun d => V (t + 1) (F t a d)) = V t a) :
    E (fun d => V k (S k d)) = V 0 s := by
  refine le_antisymm ?_ (h.le_E I V k h0 hI fun t ht a ha => (hV t ht a ha).ge)
  --> ⊢ (E fun d => V k (S k d)) ≤ V 0 s
  simpa [E_neg] using h.le_E I (fun t a => -V t a) k h0 hI fun t ht a ha => by rw [E_neg, hV t ht a ha]

end Chain

/-! ## Sampling from cumulative weights -/

theorem sum_range_cum [AddCommMonoid α] {cum w : ℕ → ℕ} (φ : ℕ → α) (n : ℕ) (h0 : cum 0 = 0)
    (h : ∀ i < n, cum (i + 1) = cum i + w i) :
    ∑ u ∈ range (cum n), φ u = ∑ i ∈ range n, ∑ v ∈ range (w i), φ (cum i + v) := by
  induction n with
  --> h : ∀ i < 0, cum (i + 1) = cum i + w i
  --> ⊢ ∑ u ∈ range (cum 0), φ u = ∑ i ∈ range 0, ∑ v ∈ range (w i), φ (cum i + v)
  | zero => simp [h0]
  | succ n ih =>
    --> ih : (∀ i < n, cum (i + 1) = cum i + w i) → ∑ u ∈ range (cum n), φ u = ∑ i ∈ range n, ∑ v ∈ range (w i), φ (cum i + v)
    --> h : ∀ i < n + 1, cum (i + 1) = cum i + w i
    --> ⊢ ∑ u ∈ range (cum (n + 1)), φ u = ∑ i ∈ range (n + 1), ∑ v ∈ range (w i), φ (cum i + v)
    rw [Nat.forall_lt_succ_right] at h
    --> h : (∀ m < n, cum (m + 1) = cum m + w m) ∧ cum (n + 1) = cum n + w n
    rw [h.2, sum_range_add, ih h.1, sum_range_succ]

/-- Item `i` owns the tickets from `cum i` up to `cum (i + 1)`, and the remaining tickets are blank. -/
theorem sum_tickets {cum w : ℕ → ℕ} {φ ψ : ℕ → ℝ} {n N : ℕ} (h0 : cum 0 = 0)
    (h : ∀ i < n, cum (i + 1) = cum i + w i) (hN : cum n ≤ N)
    (hφ : ∀ i < n, ∀ u, cum i ≤ u → u < cum (i + 1) → φ u = ψ i) (hc : ∀ u, cum n ≤ u → φ u = c) :
    ∑ u ∈ range N, φ u = ∑ i ∈ range n, w i * ψ i + (N - cum n) * c := by
  obtain ⟨m, rfl⟩ := Nat.exists_eq_add_of_le hN
  --> m : ℕ;  hN : cum n ≤ cum n + m
  --> ⊢ ∑ u ∈ range (cum n + m), φ u = ∑ i ∈ range n, ↑(w i) * ψ i + (↑(cum n + m) - ↑(cum n)) * c
  rw [sum_range_add, sum_range_cum φ n h0 h]
  --> ⊢ ∑ i ∈ range n, ∑ v ∈ range (w i), φ (cum i + v) + ∑ x ∈ range m, φ (cum n + x) = …
  refine congrArg₂ _ (sum_congr rfl fun i hi => ?_) (by simp [hc])
  --> i : ℕ;  hi : i ∈ range n  ⊢ ∑ v ∈ range (w i), φ (cum i + v) = ↑(w i) * ψ i
  rw [sum_congr rfl fun v hv => hφ i (by grind) _ (by omega) (by grind)]
  --> ⊢ ∑ v ∈ range (w i), ψ i = ↑(w i) * ψ i
  simp

end Pr
end

section -- Cert.Over
/-!
# Over-estimates, in nats

`Over X t` says that `X` is below `t - a` with probability at most `exp (-a)`. It adds over independent
jobs. `Trial X t` is stronger, and is linear under random choices. It holds for `X = -log (1 - ξ)` with
`t = E ξ`. So a point process is a sum of trials, each of which emits at most one point.
-/

namespace Pr

open MeasureTheory Finset Real

variable {α : Type*} {X Y ξ : Draw → ℝ} {s t b c : ℝ}

structure Over (X : Draw → ℝ) (t : ℝ) : Prop where
  simple : Simple X
  le : E (fun d => exp (-X d)) ≤ exp (-t)

structure Trial (X : Draw → ℝ) (t : ℝ) : Prop where
  simple : Simple X
  le : t ≤ E fun d => 1 - exp (-X d)

theorem Trial.over (h : Trial X t) : Over X t := by
  obtain ⟨h1, h2⟩ := h
  --> h1 : Simple X;  h2 : t ≤ E fun d => 1 - rexp (-X d)
  rw [E_sub, E_const] at h2
  --> h2 : t ≤ 1 - E fun d => rexp (-X d)
  exact ⟨h1, by linarith [add_one_le_exp (-t)]⟩

namespace Over

theorem trial (h : Over X t) : Trial X (1 - exp (-t)) := by
  obtain ⟨h1, h2⟩ := h
  --> h1 : Simple X;  h2 : (E fun d => rexp (-X d)) ≤ rexp (-t)
  exact ⟨h1, by rw [E_sub, E_const]; /-> ⊢ 1 - rexp (-t) ≤ 1 - E fun d => rexp (-X d) -/ linarith⟩

theorem const (c : ℝ) : Over (fun _ => c) c := ⟨.const c, by simp⟩

theorem of_le (h : Over X t) (hs : s ≤ t) : Over X s := ⟨h.1, h.2.trans (by gcongr)⟩

theorem mono (h : Over X t) (H : ∀ d, X d ≤ Y d) (hY : Simple Y := by simple) : Over Y t :=
  ⟨hY, (E_mono (fun d => by grw [H d]) (hg := h.1.map fun x => exp (-x))).trans h.2⟩

theorem part (h : Over X t) (i : ℕ) : Over (fun d => X (part d i)) t := by
  obtain ⟨h1, h2⟩ := h
  --> h1 : Simple X;  h2 : (E fun d => rexp (-X d)) ≤ rexp (-t)
  exact ⟨by simple, (E_part i fun d => exp (-X d)).trans_le h2⟩

theorem add (hX : Over X s) (hY : Over Y t) (p : ℕ → Prop) (uX : Slots p X := by uses)
    (uY : Slots (¬p ·) Y := by uses) : Over (fun d => X d + Y d) (s + t) := by
  have := hX.1
  --> this : Simple X
  have := hY.1
  --> this : Simple Y
  refine ⟨by simple, ?_⟩
  --> ⊢ (E fun d => rexp (-(X d + Y d))) ≤ rexp (-(s + t))
  simp only [neg_add, exp_add]
  --> ⊢ (E fun d => rexp (-X d) * rexp (-Y d)) ≤ rexp (-s) * rexp (-t)
  rw [E_mul p (fun d e h => by simp [uX d e h]) fun d e h => by simp [uY d e h]]
  --> ⊢ ((E fun d => rexp (-X d)) * E fun d => rexp (-Y d)) ≤ rexp (-s) * rexp (-t)
  exact mul_le_mul hX.2 hY.2 (E_nonneg fun _ => exp_nonneg _) (exp_nonneg _)

theorem const_add (h : Over X t) (c : ℝ) : Over (fun d => c + X d) (c + t) :=
  ⟨h.1.map _, by simp only [neg_add, exp_add, E_const_mul]; /-> ⊢ (rexp (-c) * E fun d => rexp (-X d)) ≤ rexp (-c) * rexp (-t) -/ grw [h.2]⟩

theorem sum {n : ℕ} {F : ℕ → Draw → ℝ} {t : ℕ → ℝ} (h : ∀ i < n, Over (F i) (t i))
    (u : ∀ i, Slots (· = i) (F i) := by uses) :
    Over (fun d => ∑ i ∈ range n, F i d) (∑ i ∈ range n, t i) := by
  have h1 (i hi) := (h i hi).1
  --> h1 : ∀ i < n, Simple (F i)
  refine ⟨by simple, ?_⟩
  --> ⊢ (E fun d => rexp (-∑ i ∈ range n, F i d)) ≤ rexp (-∑ i ∈ range n, t i)
  simp only [← sum_neg_distrib, exp_sum]
  --> ⊢ (E fun d => ∏ x ∈ range n, rexp (-F x d)) ≤ ∏ x ∈ range n, rexp (-t x)
  rw [E_prod fun i _ d e H => by simp [u i d e H]]
  --> ⊢ (∏ i ∈ range n, E fun d => rexp (-F i d)) ≤ ∏ x ∈ range n, rexp (-t x)
  exact prod_le_prod (fun _ _ => E_nonneg fun _ => exp_nonneg _) fun i hi => (h i (mem_range.1 hi)).2

theorem prob_le (h : Over X t) (b : ℝ) : law.real {d | X d ≤ b} ≤ exp (b - t) := by
  have := (mul_meas_ge_le_integral_of_nonneg (.of_forall fun _ => exp_nonneg _)
    (h.1.map fun x => exp (-x)).integrable (exp (-b))).trans h.2
  --> this : rexp (-b) * law.real {x | rexp (-b) ≤ rexp (-X x)} ≤ rexp (-t)
  simpa [← le_div_iff₀' (exp_pos _), ← exp_sub, neg_add_eq_sub] using this

/-- **The conclusion** from the last conjunct of `Facts`. -/
theorem le_of_passes {P : Draw → Prop} (h : Over X t) (hP : (1 : ℝ) / 10 ^ 9 < law.real {d | P d})
    (hb : ∀ d, P d → X d ≤ b) : t ≤ b + 20.73 := by
  have h1 := (hP.trans_le (measureReal_mono hb)).trans_le (h.prob_le b)
  --> h1 : 1 / 10 ^ 9 < rexp (b - t)
  rw [← log_lt_iff_lt_exp (by positivity), show (1 : ℝ) / 10 ^ 9 = (2 ^ 30 * (125 / 128) ^ 3)⁻¹ by norm_num,
    log_inv, log_mul (by simp) (by simp), log_pow, log_pow] at h1
  --> h1 : -(↑30 * log 2 + ↑3 * log (125 / 128)) < b - t
  push_cast at h1
  --> h1 : -(30 * log 2 + 3 * log (125 / 128)) < b - t
  linarith [log_two_lt_d9, log_le_sub_one_of_pos (x := 125 / 128) (by simp)]

end Over

namespace Trial

theorem zero : Trial (fun _ => 0) 0 := ⟨.const 0, by simp⟩

theorem of_le (h : Trial X t) (hs : s ≤ t) : Trial X s := ⟨h.1, hs.trans h.2⟩

theorem of_reward (h : ∀ d, ξ d < 1 ∧ -log (1 - ξ d) ≤ X d) (hξ : Simple ξ := by simple)
    (hX : Simple X := by simple) : Trial X (E ξ) :=
  ⟨hX, E_mono fun d => by grw [← (h d).2, neg_neg, exp_log (sub_pos.2 (h d).1), sub_sub_cancel]⟩

theorem mono (h : Trial X t) (H : ∀ d, X d ≤ Y d) (hY : Simple Y := by simple) : Trial Y t :=
  ⟨hY, h.2.trans (E_mono (fun d => by grw [H d]) (h.1.map fun x => 1 - exp (-x)))⟩

theorem cond_randint (j n : ℕ) {F : ℕ → Draw → ℝ} (t : ℕ → ℝ) (hn : 0 < n := by positivity)
    (h : ∀ d a, randint d j n = a → X d = F a d := by abstract_leaf)
    (u : ∀ a, Uses (· ≠ j) (fun _ => True) (F a) := by uses) (hX : Simple X := by simple)
    (H : ∀ k < n, Trial (F k) (t k)) : Trial X ((∑ k ∈ range n, t k) / n) := by
  refine ⟨hX, ?_⟩
  --> ⊢ (∑ k ∈ range n, t k) / ↑n ≤ E fun d => 1 - rexp (-X d)
  rw [E_cond_randint j n (F := fun a d => 1 - exp (-F a d)) hn (fun d a e => by rw [h d a e])
    fun a d e H => by simp [u a d e H]]
  --> ⊢ (∑ k ∈ range n, t k) / ↑n ≤ (∑ k ∈ range n, E fun d => 1 - rexp (-F k d)) / ↑n
  gcongr with k hk
  --> k : ℕ;  hk : k ∈ range n  ⊢ t k ≤ E fun d => 1 - rexp (-F k d)
  exact (H k (mem_range.1 hk)).2

theorem cond_part (i : ℕ) (Z : Draw → α) {F : α → Draw → ℝ} (t : α → ℝ)
    (h : ∀ d a, Z (part d i) = a → X d = F a d := by abstract_leaf)
    (u : ∀ a, Uses (fun _ => True) (· ≠ i) (F a) := by uses) (hZ : Simple Z := by simple)
    (hX : Simple X := by simple) (H : ∀ d, Trial (F (Z d)) (t (Z d))) : Trial X (E fun d => t (Z d)) := by
  refine ⟨hX, ?_⟩
  --> ⊢ (E fun d => t (Z d)) ≤ E fun d => 1 - rexp (-X d)
  rw [E_cond_part (f := fun d => 1 - exp (-X d)) i Z (F := fun a d => 1 - exp (-F a d))
    (fun d a e => by rw [h d a e]) fun a d e H => by simp [u a d e H]]
  --> ⊢ (E fun d => t (Z d)) ≤ E fun d => E fun d_1 => 1 - rexp (-F (Z d) d_1)
  exact E_mono fun d => (H d).2

theorem part (h : Trial X t) (i : ℕ) : Trial (fun d => X (part d i)) t := by
  obtain ⟨h1, h2⟩ := h
  --> h1 : Simple X;  h2 : t ≤ E fun d => 1 - rexp (-X d)
  exact ⟨by simple, h2.trans (E_part i fun d => 1 - exp (-X d)).ge⟩

end Trial

theorem sum_range_mul [AddCommMonoid α] (φ : ℕ → α) (n U : ℕ) :
    ∑ u ∈ range (n * U), φ u = ∑ k ∈ range n, ∑ v ∈ range U, φ (k * U + v) :=
  sum_range_cum (cum := (· * U)) φ n (zero_mul U) fun i _ => add_one_mul i U

/-- **Point process**: one ticket out of each run of `U` is played. Continue with `sum_tickets`. -/
theorem Over.tickets (G : ℕ → Draw → ℝ) (t : ℕ → ℝ) {n U : ℕ} (hU : 0 < U)
    (h : ∀ u < n * U, Trial (G u) (t u)) (hG : ∀ u, Simple (G u) := by simple) :
    Over (fun d => ∑ k ∈ range n, G (k * U + randint d k U) (Chance.part d k))
      ((∑ u ∈ range (n * U), t u) / U) := by
  rw [sum_range_mul, sum_div]
  --> ⊢ Over … (∑ i ∈ range n, (∑ v ∈ range U, t (i * U + v)) / ↑U)
  refine .sum fun k hk => (Trial.cond_randint k U _ (H := fun v hv => ?_)).over
  --> k : ℕ;  hk : k < n;  v : ℕ;  hv : v < U
  --> ⊢ Trial (fun d => G (k * U + v) (Chance.part d k)) (t (k * U + v))
  exact (h _ (by nlinarith)).part k

/-- A rational substitute for the logarithm, with error `x⁴ / 36`. -/
theorem neg_log_le {x : ℝ} (hx : x < 1) : -log (1 - x) ≤ x * (6 - 5 * x) / ((1 - x) * (6 - 2 * x)) := by
  set f := fun x : ℝ => x * (6 - 5 * x) / ((1 - x) * (6 - 2 * x)) + log (1 - x)
  have hf (x : ℝ) (hx : x < 1) : HasDerivAt f (x * (x / ((1 - x) * (3 - x))) ^ 2) x := by
    have i := hasDerivAt_id' x
    --> i : HasDerivAt (fun x => x) 1 x
    refine (((i.fun_mul ((i.const_mul 5).const_sub 6)).fun_div ((i.const_sub 1).fun_mul
      ((i.const_mul 2).const_sub 6)) (by nlinarith)).fun_add ((i.const_sub 1).log (by linarith))).congr_deriv ?_
    --> ⊢ ((1 * (6 - 5 * x) + x * -(5 * 1)) * ((1 - x) * (6 - 2 * x)) - x * (6 - 5 * x) * (-1 * (6 - 2 * x) + (1 - x) * -(2 * 1))) / ((1 - x) * (6 - 2 * x)) ^ 2 + -1 / (1 - x) = x * (x / ((1 - x) * (3 - x))) ^ 2
    have : 1 - x ≠ 0 := by linarith
    have : 3 - x ≠ 0 := by linarith
    rw [show 6 - 2 * x = 2 * (3 - x) by ring]
    --> ⊢ ((1 * (6 - 5 * x) + x * -(5 * 1)) * ((1 - x) * (2 * (3 - x))) - x * (6 - 5 * x) * (-1 * (2 * (3 - x)) + (1 - x) * -(2 * 1))) / ((1 - x) * (2 * (3 - x))) ^ 2 + -1 / (1 - x) = x * (x / ((1 - x) * (3 - x))) ^ 2
    field
  have := isMinOn_Iio_of_deriv (f := f) (b := 0) (c := 1) (hf 0 one_pos).continuousAt
    (fun x hx => (hf x (hx.out.trans one_pos)).differentiableAt.differentiableWithinAt)
    (fun x hx => (hf x hx.2).differentiableAt.differentiableWithinAt)
    (fun x hx => (hf x (hx.out.trans one_pos)).deriv ▸ mul_nonpos_of_nonpos_of_nonneg hx.out.le (sq_nonneg _))
    (fun x hx => (hf x hx.2).deriv ▸ mul_nonneg hx.1.le (sq_nonneg _)) hx
  --> this : x ∈ {x | (fun x => f 0 ≤ f x) x}
  simpa [f, neg_le_iff_add_nonneg] using this

end Pr
end

section -- Cert.Demo
/-! How to use `Cert.Simple`, `Cert.Expect` and `Cert.Over` on translated code. -/

namespace Demo

open Pr Numerics Finset

instance (k : ℕ) (p : ℝ) : Simple (retry · k p) := by
  induction k using Nat.strong_induction_on
  --> a✝ : ∀ m < n✝, Simple fun x => retry x m p  ⊢ Simple fun x => retry x n✝ p
  unfold retry
  --> ⊢ Simple fun x => have heads := if uniform x 0 < p then 1 else 0; if n✝ = 0 then 1 else if heads = 0 then 0 else retry (part x 0) (n✝ - 1) p
  simp only [← coin.eq_1]
  --> ⊢ Simple fun x => if n✝ = 0 then 1 else if coin x 0 p = 0 then 0 else retry (part x 0) (n✝ - 1) p
  simple

theorem E_retry (k : ℕ) {p : ℝ} (h0 : 0 ≤ p) (h1 : p ≤ 1) : E (retry · k p) = p ^ k := by
  induction k with unfold retry
  --> ⊢ (E fun x => ↑(have heads := if uniform x 0 < p then 1 else 0; if 0 = 0 then 1 else if heads = 0 then 0 else retry (part x 0) (0 - 1) p)) = p ^ 0
  | zero => simp
  | succ k ih =>
    --> ih : (E fun x => ↑(retry x k p)) = p ^ k
    --> ⊢ (E fun x => ↑(have heads := if uniform x 0 < p then 1 else 0; if k + 1 = 0 then 1 else if heads = 0 then 0 else retry (part x 0) (k + 1 - 1) p)) = p ^ (k + 1)
    simp only [← coin.eq_1]
    --> ⊢ (E fun x => ↑(if k + 1 = 0 then 1 else if coin x 0 p = 0 then 0 else retry (part x 0) (k + 1 - 1) p)) = p ^ (k + 1)
    rw [E_cond_coin 0 p h0 h1]
    --> ⊢ ((p * E fun d => ↑(if k + 1 = 0 then 1 else if 1 = 0 then 0 else retry (part d 0) (k + 1 - 1) p)) + (1 - p) * E fun d => ↑(if k + 1 = 0 then 1 else if 0 = 0 then 0 else retry (part d 0) (k + 1 - 1) p)) = p ^ (k + 1)
    simp [E_part 0 (retry · k p), ih, pow_succ']

theorem chain (x : ℕ) : Chain (fun t a d => a + randint d t 3) x fun t d => walk.pos d x t where
  zero d := by rw [walk.pos]; /-> ⊢ (if 0 = 0 then x else walk.pos d x (0 - 1) + randint d (0 - 1) 3) = x -/ rfl
  succ t d := by rw [walk.pos]; /-> ⊢ (if t + 1 = 0 then x else walk.pos d x (t + 1 - 1) + randint d (t + 1 - 1) 3) = walk.pos d x t + randint d t 3 -/ rfl

instance (k x : ℕ) : Simple (walk · k x) := (chain x).simple k

theorem E_walk (k x : ℕ) : E (walk · k x) = x + k := by
  simpa [walk] using (chain x).E_eq (fun _ _ => True) (fun t a => a + k - t) k trivial (by simp)
    fun t _ a _ => by rw [E_cond_randint t 3]; simp [sum_range_succ]; /-> t : ℕ;  x✝¹ : t < k;  a : ℕ;  x✝ : True  ⊢ (↑a + ↑k + (↑a + 1 + ↑k) + (↑a + 2 + ↑k) - (3 * ↑t + 3)) / 3 = ↑a + ↑k - ↑t -/ ring

instance (n u : ℕ) : Simple (play · n u) := by unfold play; /-> ⊢ Simple fun x => have i := ∑ j ∈ range n, if w j ≤ u then 1 else 0; have e := part x 1; have twice := fun j => 2 * walk (part e j) (randint x 0 5) i; -Real.log (1 - min 0.5 (gain i (∑ j ∈ range (randint x 1 4), twice j))) -/ simple

noncomputable def mean (n u : ℕ) : ℝ := E fun d => 1 - Real.exp (-play d n u)

theorem over_job (n : ℕ) : Over (job · n) (n + (∑ u ∈ range (n * 100), mean n u) / 100) :=
  (Over.tickets (fun u d => play d n u) _ (by simp) fun _ _ => ⟨by simple, le_rfl⟩).const_add _

example (h : Facts) : ∑ n ∈ range 50, (n + (∑ u ∈ range (n * 100), mean n u) / 100) ≤ 2000 + 20.73 :=
  (Over.sum fun n _ => (over_job n).part n).le_of_passes h.1 fun _ h => h.1

end Demo
end

section -- Cert.Val
/-! # The value of a random reward that will be clipped at `b` -/

namespace Pr

open Finset

variable {α : Type*} {X Y : Draw → ℝ} {b c t : ℝ}

noncomputable def val (X : Draw → ℝ) (b : ℝ) : ℝ := E fun d => min (X d) b

@[simp] theorem val_const : val (fun _ => c) b = min c b := E_const _

theorem val_le (hX : Simple X := by simple) : val X b ≤ b := E_le fun _ => min_le_right _ _

theorem le_val (h : ∀ d, t ≤ X d) (hb : t ≤ b) (hX : Simple X := by simple) : t ≤ val X b :=
  le_E fun d => le_min (h d) hb

theorem val_mono (h : ∀ d, X d ≤ Y d) (hb : b ≤ c) (hX : Simple X := by simple) (hY : Simple Y := by simple) :
    val X b ≤ val Y c := E_mono fun d => min_le_min (h d) hb

theorem val_ite {P : Prop} [Decidable P] :
    val (fun d => if P then X d else Y d) b = if P then val X b else val Y b := by split <;> rfl

theorem val_const_mul (hc : 0 ≤ c) : val (fun d => c * X d) (c * b) = c * val X b := by
  simp only [val, ← mul_min_of_nonneg _ _ hc, E_const_mul]

theorem val_div (hc : 0 < c) : val (fun d => X d / c) b = val X (c * b) / c := by
  simp only [val, ← E_div_const, ← min_div_div_right hc.le, mul_div_cancel_left₀ _ hc.ne']

theorem val_part (i : ℕ) (X : Draw → ℝ) (hX : Simple X := by simple) : val (fun d => X (part d i)) b = val X b :=
  E_part i fun d => min (X d) b

theorem val_add (hX : Simple X := by simple) (hY : Simple Y := by simple) :
    val X b + val Y c ≤ val (fun d => X d + Y d) (b + c) :=
  (E_add).ge.trans (E_mono fun _ => by grind)

theorem val_sum {s : Finset α} (F : α → Draw → ℝ) (b : α → ℝ) (h : ∀ i ∈ s, Simple (F i) := by simple) :
    ∑ i ∈ s, val (F i) (b i) ≤ val (fun d => ∑ i ∈ s, F i d) (∑ i ∈ s, b i) :=
  (E_sum).ge.trans (E_mono fun _ => le_min (sum_le_sum (by simp)) (sum_le_sum (by simp)))

theorem val_cond (p q : ℕ → Prop) (Z : Draw → α) {F : α → Draw → ℝ}
    (h : ∀ d a, Z d = a → X d = F a d := by abstract_leaf) (hZ : Uses p q Z := by uses)
    (u : ∀ a, Uses (¬p ·) (¬q ·) (F a) := by uses) (hX : Simple X := by simple) :
    val X b = E fun d => val (F (Z d)) b :=
  E_cond p q Z (F := fun a d => min (F a d) b) (fun d a e => by rw [h d a e]) hZ
    fun a d e H => by simp [u a d e H]

theorem val_cond_part (i : ℕ) (Z : Draw → α) {F : α → Draw → ℝ}
    (h : ∀ d a, Z (part d i) = a → X d = F a d := by abstract_leaf)
    (u : ∀ a, Uses (fun _ => True) (· ≠ i) (F a) := by uses) (hZ : Simple Z := by simple)
    (hX : Simple X := by simple) : val X b = E fun d => val (F (Z d)) b :=
  (val_cond (fun _ => False) (· = i) _ h (u := fun a => (u a).mono)).trans (E_part i fun d => val (F (Z d)) b)

theorem val_cond_randint (j n : ℕ) {F : ℕ → Draw → ℝ} (hn : 0 < n := by positivity)
    (h : ∀ d a, randint d j n = a → X d = F a d := by abstract_leaf)
    (u : ∀ a, Uses (· ≠ j) (fun _ => True) (F a) := by uses) (hX : Simple X := by simple) :
    val X b = (∑ k ∈ range n, val (F k) b) / n :=
  (val_cond (· = j) (fun _ => False) _ h (u := fun a => (u a).mono)).trans (E_randint j (fun k => val (F k) b) hn)

theorem val_cond_coin (j : ℕ) (c : ℝ) {F : ℕ → Draw → ℝ} (h0 : 0 ≤ c) (h1 : c ≤ 1)
    (h : ∀ d a, coin d j c = a → X d = F a d := by abstract_leaf)
    (u : ∀ a, Uses (· ≠ j) (fun _ => True) (F a) := by uses) (hX : Simple X := by simple) :
    val X b = c * val (F 1) b + (1 - c) * val (F 0) b :=
  (val_cond (· = j) (fun _ => False) _ h (u := fun a => (u a).mono)).trans (E_coin j (fun k => val (F k) b) h0 h1)

/-- Makes a comparison with `uniform` visible to `simple`. -/
theorem uniform_lt {d : Draw} {j : ℕ} : uniform d j < c ↔ coin d j c = 1 := by simp [coin]

/-- **Roulette.** -/
theorem val_thin (j : ℕ) (X : Draw → ℝ) (h0 : 0 < c) (h1 : c ≤ 1)
    (u : Uses (· ≠ j) (fun _ => True) X := by uses) (hX : Simple X := by simple) :
    val (fun d => if coin d j c = 1 then X d / c else 0) b = val X (c * b) + (1 - c) * min 0 b := by
  rw [val_cond_coin j c (F := fun a d => if a = 1 then X d / c else 0) h0.le h1
    (u := fun a d e H => by simp [u d e H])]
  --> ⊢ c * val (fun d => if 1 = 1 then X d / c else 0) b + (1 - c) * val (fun d => if 0 = 1 then X d / c else 0) b = val X (c * b) + (1 - c) * min 0 b
  simp [val_div h0, mul_div_cancel₀ _ h0.ne']

end Pr
end

section -- Fast.Dot
/-! The meaning of the `wdot` macro of exp/checker/fast.py. A function that uses it equals, by `rfl`, the
same function written with `Fast.wdot4` or `Fast.wdot8`. There `ta` is `size A - 56 * sa - U` if the size
of `A` is a literal, and `2 ^ 39` if not. -/

namespace Fast
open Finset

def win (s : ℕ) : ℕ := s / 34359738368 % 536870912 * (s % 4294967296)

def pos (t s a l k : ℕ) : ℕ :=
  ((if a < t then a else t) + (l % 8 * (7 * s) % 1099511627776 + k % 8 * s % 1099511627776) % 1099511627776)
    % 1099511627776

def add2 (a b : ℕ) : ℕ := win a % 2305843009213693952 + win b % 2305843009213693952

def add4 (a b c d : ℕ) : ℕ := add2 a b % 4611686018427387904 + add2 c d % 4611686018427387904

def step4 (A B : ℕ → ℕ) (x y : ℕ) : ℕ :=
  add4 (A (x + 0) + B (y + 0)) (A (x + 1) + B (y + 1)) (A (x + 2) + B (y + 2)) (A (x + 3) + B (y + 3))

def step8 (A B : ℕ → ℕ) (x y : ℕ) : ℕ :=
  step4 A B x y % 9223372036854775808 +
    add4 (A (x + 4) + B (y + 4)) (A (x + 5) + B (y + 5)) (A (x + 6) + B (y + 6)) (A (x + 7) + B (y + 7))
      % 9223372036854775808

def loop (step : ℕ → ℕ → ℕ) (ta a sa tb b sb q r : ℕ) : ℕ :=
  ∑ l ∈ range ((q + 1) % 8), ∑ k ∈ range ((if l < q then 7 else r) % 8), step (pos ta sa a l k) (pos tb sb b l k)

def wdot4 (A : ℕ → ℕ) (ta a sa : ℕ) (B : ℕ → ℕ) (tb b sb q r : ℕ) : ℕ := loop (step4 A B) ta a sa tb b sb q r

def wdot8 (A : ℕ → ℕ) (ta a sa : ℕ) (B : ℕ → ℕ) (tb b sb q r : ℕ) : ℕ := loop (step8 A B) ta a sa tb b sb q r

theorem win_lt (s : ℕ) : win s < 2305843009213693952 :=
  Nat.mul_lt_mul'' (c := 2 ^ 29) (d := 2 ^ 32) (by omega) (by omega)

theorem win_pack {a₀ a₁ b₀ b₁ : ℕ} (h : a₀ + b₁ < 2 ^ 32) (h' : a₁ + b₀ < 2 ^ 29) :
    win (a₀ + a₁ * 34359738368 + (b₁ + b₀ * 34359738368)) = a₀ * b₀ + a₁ * b₁ + a₀ * a₁ + b₀ * b₁ := by
  have e : a₀ * b₀ + a₁ * b₁ + a₀ * a₁ + b₀ * b₁ = (a₁ + b₀) * (a₀ + b₁) := by ring
  rw [e, win]
  --> ⊢ … / 34359738368 % 536870912 * ((a₀ + a₁ * 34359738368 + (b₁ + b₀ * 34359738368)) % 4294967296) = (a₁ + b₀) * (a₀ + b₁)
  congr 1 <;> omega

theorem add4_eq (a b c d : ℕ) : add4 a b c d = win a + win b + win c + win d := by
  have := win_lt a; have := win_lt b; have := win_lt c; have := win_lt d
  --> this✝² : win a < 2305843009213693952;  this✝¹ : win b < 2305843009213693952
  --> this✝ : win c < 2305843009213693952;  this : win d < 2305843009213693952
  unfold add4 add2
  --> ⊢ (win a % 2305843009213693952 + win b % 2305843009213693952) % 4611686018427387904 + (win c % 2305843009213693952 + win d % 2305843009213693952) % 4611686018427387904 = win a + win b + win c + win d
  omega

theorem add4_lt (a b c d : ℕ) : add4 a b c d < 9223372036854775808 := by unfold add4; /-> ⊢ add2 a b % 4611686018427387904 + add2 c d % 4611686018427387904 < 9223372036854775808 -/ omega

theorem pos_eq {t s a l k : ℕ} (ha : a ≤ t) (ht : t + 56 * s < 2 ^ 40) (hl : l < 8) (hk : k < 8) :
    pos t s a l k = a + s * (7 * l + k) := by
  have h1 : l * (7 * s) ≤ 7 * (7 * s) := Nat.mul_le_mul_right _ (by omega)
  have h2 : k * s ≤ 7 * s := Nat.mul_le_mul_right _ (by omega)
  rw [pos, Nat.mod_eq_of_lt hl, Nat.mod_eq_of_lt hk, show s * (7 * l + k) = l * (7 * s) + k * s by ring]
  --> ⊢ ((if a < t then a else t) + (l * (7 * s) % 1099511627776 + k * s % 1099511627776) % 1099511627776) % 1099511627776 = a + (l * (7 * s) + k * s)
  split_ifs <;> omega

theorem sum_sevens (f : ℕ → ℕ) (q r : ℕ) :
    ∑ l ∈ range (q + 1), ∑ k ∈ range (if l < q then 7 else r), f (7 * l + k) = ∑ k ∈ range (7 * q + r), f k := by
  rw [sum_range_succ, sum_range_add, if_neg (lt_irrefl q), sum_congr rfl fun l hl => by rw [if_pos (mem_range.1 hl)]]
  --> ⊢ ∑ l ∈ range q, ∑ k ∈ range 7, f (7 * l + k) + ∑ k ∈ range r, f (7 * q + k) = ∑ x ∈ range (7 * q), f x + ∑ x ∈ range r, f (7 * q + x)
  congr 1
  --> ⊢ ∑ l ∈ range q, ∑ k ∈ range 7, f (7 * l + k) = ∑ x ∈ range (7 * q), f x
  induction q with
  --> ⊢ ∑ l ∈ range 0, ∑ k ∈ range 7, f (7 * l + k) = ∑ x ∈ range (7 * 0), f x
  | zero => rfl
  --> ih : ∑ l ∈ range q, ∑ k ∈ range 7, f (7 * l + k) = ∑ x ∈ range (7 * q), f x
  --> ⊢ ∑ l ∈ range (q + 1), ∑ k ∈ range 7, f (7 * l + k) = ∑ x ∈ range (7 * (q + 1)), f x
  | succ q ih => rw [sum_range_succ, ih, Nat.mul_succ, sum_range_add f]

theorem loop_eq (step : ℕ → ℕ → ℕ) {ta a sa tb b sb q r : ℕ} (ha : a ≤ ta) (hb : b ≤ tb) (hq : q < 7) (hr : r < 8)
    (hta : ta + 56 * sa < 2 ^ 40) (htb : tb + 56 * sb < 2 ^ 40) :
    loop step ta a sa tb b sb q r = ∑ k ∈ range (7 * q + r), step (a + sa * k) (b + sb * k) := by
  rw [← sum_sevens, loop, Nat.mod_eq_of_lt (by omega)]
  --> ⊢ ∑ l ∈ range (q + 1), ∑ k ∈ range ((if l < q then 7 else r) % 8), step (pos ta sa a l k) (pos tb sb b l k) = ∑ l ∈ range (q + 1), ∑ k ∈ range (if l < q then 7 else r), step (a + sa * (7 * l + k)) (b + sb * (7 * l + k))
  refine sum_congr rfl fun l hl => ?_
  --> l : ℕ;  hl : l ∈ range (q + 1)
  --> ⊢ ∑ k ∈ range ((if l < q then 7 else r) % 8), step (pos ta sa a l k) (pos tb sb b l k) = ∑ k ∈ range (if l < q then 7 else r), step (a + sa * (7 * l + k)) (b + sb * (7 * l + k))
  have h : (if l < q then 7 else r) < 8 := by split_ifs <;> omega
  rw [Nat.mod_eq_of_lt h]
  --> ⊢ ∑ k ∈ range (if l < q then 7 else r), … = …
  refine sum_congr rfl fun k hk => ?_
  --> k : ℕ;  hk : k ∈ range (if l < q then 7 else r)
  --> ⊢ step (pos ta sa a l k) (pos tb sb b l k) = step (a + sa * (7 * l + k)) (b + sb * (7 * l + k))
  rw [mem_range] at hl hk
  --> hl : l < q + 1;  hk : k < if l < q then 7 else r
  rw [pos_eq ha hta (by omega) (by omega), pos_eq hb htb (by omega) (by omega)]

variable {A B : ℕ → ℕ} {ta a sa tb b sb q r : ℕ}

theorem wdot4_eq (ha : a ≤ ta) (hb : b ≤ tb) (hq : q < 7) (hr : r < 8)
    (hta : ta + 56 * sa < 2 ^ 40 := by decide) (htb : tb + 56 * sb < 2 ^ 40 := by decide) :
    wdot4 A ta a sa B tb b sb q r =
      ∑ k ∈ range (7 * q + r), ∑ u ∈ range 4, win (A (a + sa * k + u) + B (b + sb * k + u)) := by
  refine (loop_eq _ ha hb hq hr hta htb).trans (sum_congr rfl fun k hk => ?_)
  --> k : ℕ;  hk : k ∈ range (7 * q + r)
  --> ⊢ step4 A B (a + sa * k) (b + sb * k) = ∑ u ∈ range 4, win (A (a + sa * k + u) + B (b + sb * k + u))
  simp only [step4, add4_eq, sum_range_succ, sum_range_zero, zero_add]

theorem wdot8_eq (ha : a ≤ ta) (hb : b ≤ tb) (hq : q < 7) (hr : r < 8)
    (hta : ta + 56 * sa < 2 ^ 40 := by decide) (htb : tb + 56 * sb < 2 ^ 40 := by decide) :
    wdot8 A ta a sa B tb b sb q r =
      ∑ k ∈ range (7 * q + r), ∑ u ∈ range 8, win (A (a + sa * k + u) + B (b + sb * k + u)) := by
  refine (loop_eq _ ha hb hq hr hta htb).trans (sum_congr rfl fun k hk => ?_)
  --> k : ℕ;  hk : k ∈ range (7 * q + r)
  --> ⊢ step8 A B (a + sa * k) (b + sb * k) = ∑ u ∈ range 8, win (A (a + sa * k + u) + B (b + sb * k + u))
  rw [step8, step4, Nat.mod_eq_of_lt (add4_lt ..), Nat.mod_eq_of_lt (add4_lt ..)]
  --> ⊢ add4 (A (a + sa * k + 0) + B (b + sb * k + 0)) (A (a + sa * k + 1) + B (b + sb * k + 1)) (A (a + sa * k + 2) + B (b + sb * k + 2)) (A (a + sa * k + 3) + B (b + sb * k + 3)) + add4 (A (a + sa * k + 4) + B (b + sb * k + 4)) (A (a + sa * k + 5) + B (b + sb * k + 5)) (A (a + sa * k + 6) + B (b + sb * k + 6)) (A (a + sa * k + 7) + B (b + sb * k + 7)) = …
  simp only [add4_eq, sum_range_succ, sum_range_zero]
  ring

end Fast
end

section -- Safe.Core
/-! # Safety net: Dirichlet and Neumann problems on a finite family of sets -/

namespace Safe

open SD Numerics Finset

noncomputable section

variable {t u j k e p x : ℕ} {A B : Finset Site} {g : Fock}

def site (p : ℕ) : Site := ((p : ℤ) / 4096 - 2048, (p : ℤ) % 4096 - 2048)

def dir (e : ℕ) : Site := if e = 0 then e1 else if e = 1 then e2 else if e = 2 then -e2 else -e1

def Good (p : ℕ) : Prop := 4096 ≤ p ∧ p < 16777216 ∧ 0 < p % 4096 ∧ p % 4096 < 4095

theorem site_inj : site p = site x ↔ p = x := by simp only [site, Prod.mk.injEq]; /-> ⊢ ↑p / 4096 - 2048 = ↑x / 4096 - 2048 ∧ ↑p % 4096 - 2048 = ↑x % 4096 - 2048 ↔ p = x -/ omega

theorem site_Z : site Z = 0 := by decide

theorem nb_eq : nb p e = if e = 0 then p + 4096 else if e = 1 then p + 1 else if e = 2 then p - 1 else if e = 3 then p - 4096 else (4096 - p / 4096) * 4096 + p % 4096 := rfl
theorem site_nb (h : Good p) (he : e < 4) : site (nb p e) = site p + dir e := by
  have h1 := @nb_eq e p
  --> h1 : nb p e = if e = 0 then p + 4096 else if e = 1 then p + 1 else if e = 2 then p - 1 else if e = 3 then p - 4096 else (4096 - p / 4096) * 4096 + p % 4096
  generalize nb p e = q at *
  --> q : ℕ
  --> h1 : q = if e = 0 then p + 4096 else if e = 1 then p + 1 else if e = 2 then p - 1 else if e = 3 then p - 4096 else (4096 - p / 4096) * 4096 + p % 4096
  --> ⊢ site q = site p + dir e
  unfold Good at h
  --> h : 4096 ≤ p ∧ p < 16777216 ∧ 0 < p % 4096 ∧ p % 4096 < 4095
  unfold dir
  --> ⊢ site q = site p + if e = 0 then e1 else if e = 1 then e2 else if e = 2 then -e2 else -e1
  split_ifs at * <;> simp only [site, e1, e2, Prod.neg_mk, Prod.mk_add_mk, Prod.mk.injEq] <;> omega

theorem site_nb_Z (he : e < 4) : site (nb Z e) = dir e := by
  rw [site_nb (by unfold Good; decide) he, site_Z, zero_add]

theorem site_flip (h : Good p) : site (nb p 4) = flipX (site p) := by
  have h1 : nb p 4 = (4096 - p / 4096) * 4096 + p % 4096 := rfl
  simp only [site, flipX, Prod.mk.injEq, Good] at *
  --> h : 4096 ≤ p ∧ p < 16777216 ∧ 0 < p % 4096 ∧ p % 4096 < 4095
  --> ⊢ ↑(nb p 4) / 4096 - 2048 = -(↑p / 4096 - 2048) ∧ ↑(nb p 4) % 4096 - 2048 = ↑p % 4096 - 2048
  omega

theorem dir_mem : ∀ e < 4, dir e ∈ dirs := by decide

theorem dir_rev : ∀ e < 4, dir (3 - e) = -dir e := by decide

def cfg (t : ℕ) : Finset Site := (range (deg t)).image fun k => site (el t k)

open Classical in
def idx (A : Finset Site) : ℕ := if h : ∃ t < N, cfg t = A then h.choose else N

theorem cfg_idx (h : idx A < N) : cfg (idx A) = A := by
  unfold idx at *
  --> h : (if h : ∃ t < N, cfg t = A then h.choose else N) < N
  --> ⊢ cfg (if h : ∃ t < N, cfg t = A then h.choose else N) = A
  split_ifs at * with H
  --> H : ∃ t < N, cfg t = A;  h : H.choose < N  ⊢ cfg H.choose = A
  exacts [H.choose_spec.2, h.false.elim]

theorem idx_le : idx A ≤ N := by
  unfold idx
  --> ⊢ (if h : ∃ t < N, cfg t = A then h.choose else N) ≤ N
  split_ifs with H
  --> H : ∃ t < N, cfg t = A  ⊢ H.choose ≤ N
  exacts [H.choose_spec.1.le, le_rfl]

theorem mem_cfg : site x ∈ cfg t ↔ ∃ k < deg t, el t k = x := by simp [cfg, site_inj]

theorem el_mem (hk : k < deg t) : site (el t k) ∈ cfg t := mem_cfg.2 ⟨k, hk, rfl⟩

theorem has_eq_zero : has u x = 0 ↔ site x ∉ cfg u := by simp [has, mem_cfg]

def U : Fock := fun A => pot (idx A)

def M : Fock := fun A => msk (idx A)

def J (e x : Site) : Fock := fun B => M (insert x B) * M (insert (x + e) B) * stirGrad e U x B

def K (e : Site) : Fock := fun B => M (insert e B) * M (insert (-e) (shift e B)) * tagGrad 1 e U B

def dv : Fock := fun A => wt 1 ^ A.card * ∑ e ∈ range 4, (tagDiv 1 K (dir e) A + stirDiv J (dir e) A)

def pairing (g : Fock) (e : Site) : ℝ :=
  ∑' p : Site × Finset Site, wt 1 ^ (p.2.card + 1) * (J e p.1 p.2 * stirGrad e g p.1 p.2) +
    2 / 5 * ip 1 (K e) (tagGrad 1 e g)

theorem adm_U : Adm 1 U := .of_finite (((Set.finite_Iio N).image cfg).subset fun _ hA =>
  have h := (ite_ne_right_iff.1 hA.2).1
  ⟨_, h, cfg_idx h⟩)

theorem masked {ι : Type} {n : ι → ℕ} {m X : ι → ℝ} (hm : ∀ i, m i = 0 ∨ m i = 1)
    (hX : Summable fun i => wt 1 ^ n i * X i ^ 2) : Summable fun i => wt 1 ^ n i * (m i * X i) ^ 2 :=
  hX.of_nonneg_of_le (fun _ => mul_nonneg (wt_pow_nonneg _ _) (sq_nonneg _)) fun i =>
    mul_le_mul_of_nonneg_left (by rcases hm i with h | h <;> simp [h, sq_nonneg]) (wt_pow_nonneg _ _)

theorem masked_le {ι : Type} {n : ι → ℕ} {m X Y : ι → ℝ} (hm : ∀ i, m i = 0 ∨ m i = 1)
    (hX : Summable fun i => wt 1 ^ n i * X i ^ 2) (hY : Summable fun i => wt 1 ^ n i * Y i ^ 2) :
    2 * ∑' i, wt 1 ^ n i * (m i * X i * Y i) ≤
      ∑' i, wt 1 ^ n i * (m i * X i * X i) + ∑' i, wt 1 ^ n i * (Y i * Y i) :=
  (two_mul_tsum_le (masked hm hX) hY).trans_eq <| congrArg (· + _) <| tsum_congr fun i => by
    --> ⊢ wt 1 ^ n i * (m i * X i * (m i * X i)) = wt 1 ^ n i * (m i * X i * X i)
    rcases hm i with h | h <;> simp [h]

theorem wt_one : wt 1 = 2 / 3 := by simp [wt]

theorem grad_le (hg : Adm 1 g) (h : stir 1 g g ≤ 1) (he : e < 4) (x : Site) (B : Finset Site) :
    |stirGrad (dir e) g x B| ≤ (3 / 2) ^ (B.card + 1) := by
  have h1 : stirForm 1 (dir e) g g ≤ 1 := by
    rw [stir] at h
    --> h : stirForm 1 e1 g g + stirForm 1 e2 g g ≤ 1
    interval_cases e <;> simp [dir, stirForm_neg_dir] <;>
      linarith [(isForm_stirForm 1 e1).nonneg g, (isForm_stirForm 1 e2).nonneg g]
  have h2 := ((summable_weighted_mul (hg.summable_stirGrad (dir e))
    (hg.summable_stirGrad (dir e))).le_tsum (x, B)
      fun _ _ => mul_nonneg (wt_pow_nonneg _ _) (mul_self_nonneg _)).trans h1
  --> h2 : wt 1 ^ (#(x, B).2 + 1) * (stirGrad (dir e) g (x, B).1 (x, B).2 * stirGrad (dir e) g (x, B).1 (x, B).2) ≤ 1
  rw [wt_one, ← inv_div, inv_pow, inv_mul_le_one₀ (by positivity), ← sq] at h2
  --> h2 : stirGrad (dir e) g (x, B).1 (x, B).2 ^ 2 ≤ (3 / 2) ^ (#(x, B).2 + 1)
  exact abs_le_of_sq_le_sq (h2.trans (le_self_pow₀ (one_le_pow₀ (by norm_num)) two_ne_zero))
    (by positivity)

variable (F : Facts)
include F

theorem el_inj (ht : t < N) (hj : j < deg t) (hk : k < deg t) (h : el t j = el t k) : j = k := by
  have h1 := (F.2.2.1 t ht j hj).2.2.2.2.2.1 k
  --> h1 : k < j → el t j < el t k
  have h2 := (F.2.2.1 t ht k hk).2.2.2.2.2.1 j
  --> h2 : j < k → el t k < el t j
  omega

theorem el_injOn (ht : t < N) : Set.InjOn (fun k => site (el t k)) (range (deg t)) :=
  fun _ hj _ hk h => el_inj F ht (mem_range.1 hj) (mem_range.1 hk) (site_inj.1 h)

theorem card_cfg (ht : t < N) : (cfg t).card = deg t :=
  (card_image_of_injOn (el_injOn F ht)).trans (card_range _)

theorem zero_notMem (ht : t < N) : 0 ∉ cfg t := by
  rw [← site_Z, mem_cfg]
  --> ⊢ ¬∃ k < deg t, el t k = Z
  exact fun ⟨k, hk, h⟩ => (F.2.2.1 t ht k hk).2.1 h

theorem dl_lt (ht : t < N) (hk : k < deg t) : dl t k < N := (F.2.2.1 t ht k hk).2.2.1.trans ht

theorem cfg_dl (ht : t < N) (hk : k < deg t) : cfg (dl t k) = (cfg t).erase (site (el t k)) := by
  obtain ⟨-, -, -, h1, -, -, h2⟩ := F.2.2.1 t ht k hk
  --> h1 : deg (dl t k) + 1 = deg t
  --> h2 : ∀ j < deg (dl t k), el (dl t k) j = el t (if j < k then j else j + 1)
  refine eq_of_subset_of_card_le (image_subset_iff.2 fun j hj => ?_) ?_
  --> j : ℕ;  hj : j ∈ range (deg (dl t k))  ⊢ site (el (dl t k) j) ∈ (cfg t).erase (site (el t k))
  · rw [mem_range] at hj
    --> hj : j < deg (dl t k)
    have h3 : (if j < k then j else j + 1) < deg t := by split_ifs <;> omega
    rw [h2 j hj, mem_erase, Ne, site_inj]
    --> ⊢ ¬el t (if j < k then j else j + 1) = el t k ∧ site (el t (if j < k then j else j + 1)) ∈ cfg t
    exact ⟨mt (el_inj F ht h3 hk) (by split_ifs <;> omega), el_mem h3⟩
  --> ⊢ #((cfg t).erase (site (el t k))) ≤ #(cfg (dl t k))
  rw [card_erase_of_mem (el_mem hk), card_cfg F ht, card_cfg F (dl_lt F ht hk)]
  --> ⊢ deg t - 1 ≤ deg (dl t k)
  omega

theorem cfg_inj (ht : t < N) (hu : u < N) (h : cfg t = cfg u) : t = u := by
  induction t using Nat.strong_induction_on generalizing u with | _ t ih => ?_
  --> ih : ∀ m < t, ∀ {u : ℕ}, m < N → u < N → cfg m = cfg u → m = u
  by_cases h0 : 0 < deg t
  --> h0 : 0 < deg t
  · obtain ⟨k, hk, h1⟩ := mem_cfg.1 (h ▸ el_mem h0)
    --> k : ℕ;  hk : k < deg u;  h1 : el u k = el t 0
    obtain ⟨-, -, h2, -, h3, -⟩ := F.2.2.1 t ht 0 h0
    --> h2 : dl t 0 < t;  h3 : search (dl t 0) (el t 0) N = t
    rw [← h3, ih _ h2 (dl_lt F ht h0) (dl_lt F hu hk) (by rw [cfg_dl F ht h0, cfg_dl F hu hk, h, h1]),
      ← h1, (F.2.2.1 u hu k hk).2.2.2.2.1]
  --> h0 : ¬0 < deg t
  · have : deg t = deg u := by rw [← card_cfg F ht, h, card_cfg F hu]
    have := F.2.1 t ht
    --> this : t = 0 ∨ 0 < deg t
    have := F.2.1 u hu
    --> this : u = 0 ∨ 0 < deg u
    omega

theorem idx_cfg (ht : t < N) : idx (cfg t) = t := by
  have H : ∃ u < N, cfg u = cfg t := ⟨t, ht, rfl⟩
  rw [idx, dif_pos H]
  --> ⊢ H.choose = t
  exact cfg_inj F H.choose_spec.1 ht H.choose_spec.2

theorem ins_lt (h : ins u x < N) :
    u < N ∧ site x ∉ cfg u ∧ cfg (ins u x) = insert (site x) (cfg u) := by
  unfold ins valid at *
  --> h : (if u < N then if search u x N < N ∧ (∑ k ∈ range (deg (search u x N)), if dl (search u x N) k = u ∧ el (search u x N) k = x then 1 else 0) ≠ 0 then search u x N else N else N) < N
  --> ⊢ u < N ∧ site x ∉ cfg u ∧ cfg (if u < N then if search u x N < N ∧ (∑ k ∈ range (deg (search u x N)), if dl (search u x N) k = u ∧ el (search u x N) k = x then 1 else 0) ≠ 0 then search u x N else N else N) = insert (site x) (cfg u)
  generalize search u x N = t at *
  --> t : ℕ
  --> h : (if u < N then if t < N ∧ (∑ k ∈ range (deg t), if dl t k = u ∧ el t k = x then 1 else 0) ≠ 0 then t else N else N) < N
  --> ⊢ u < N ∧ site x ∉ cfg u ∧ cfg (if u < N then if t < N ∧ (∑ k ∈ range (deg t), if dl t k = u ∧ el t k = x then 1 else 0) ≠ 0 then t else N else N) = insert (site x) (cfg u)
  split_ifs at * with h1 h2
  --> h1 : u < N;  h2 : t < N ∧ (∑ k ∈ range (deg t), if dl t k = u ∧ el t k = x then 1 else 0) ≠ 0
  --> h : t < N  ⊢ u < N ∧ site x ∉ cfg u ∧ cfg t = insert (site x) (cfg u)
  · obtain ⟨k, hk, h3⟩ := exists_ne_zero_of_sum_ne_zero h2.2
    --> k : ℕ;  hk : k ∈ range (deg t);  h3 : (if dl t k = u ∧ el t k = x then 1 else 0) ≠ 0
    obtain ⟨⟨rfl, rfl⟩, -⟩ := ite_ne_right_iff.1 h3
    --> h1 : dl t k < N
    --> h2 : t < N ∧ (∑ k_1 ∈ range (deg t), if dl t k_1 = dl t k ∧ el t k_1 = el t k then 1 else 0) ≠ 0
    --> h3 : (if dl t k = dl t k ∧ el t k = el t k then 1 else 0) ≠ 0
    --> ⊢ dl t k < N ∧ site (el t k) ∉ cfg (dl t k) ∧ cfg t = insert (site (el t k)) (cfg (dl t k))
    simp [h1, cfg_dl F h (mem_range.1 hk), el_mem (mem_range.1 hk)]
  --> h1 : u < N;  h2 : ¬(t < N ∧ (∑ k ∈ range (deg t), if dl t k = u ∧ el t k = x then 1 else 0) ≠ 0)
  --> h : N < N  ⊢ u < N ∧ site x ∉ cfg u ∧ cfg N = insert (site x) (cfg u)
  all_goals exact h.false.elim

theorem ins_idx (hx : site x ∉ B) : ins (idx B) x = idx (insert (site x) B) := by
  by_cases h : ins (idx B) x < N
  --> h : ins (idx B) x < N
  · obtain ⟨h1, -, h2⟩ := ins_lt F h
    --> h1 : idx B < N;  h2 : cfg (ins (idx B) x) = insert (site x) (cfg (idx B))
    rw [← idx_cfg F h, h2, cfg_idx h1]
  --> h : ¬ins (idx B) x < N
  rcases (idx_le (A := insert (site x) B)).lt_or_eq with ht | ht
  --> ht : idx (insert (site x) B) < N
  · have h1 := cfg_idx ht
    --> h1 : cfg (idx (insert (site x) B)) = insert (site x) B
    generalize idx (insert (site x) B) = t at *
    --> t : ℕ;  ht : t < N;  h1 : cfg t = insert (site x) B  ⊢ ins (idx B) x = t
    obtain ⟨k, hk, rfl⟩ := mem_cfg.1 (h1 ▸ mem_insert_self _ _)
    --> k : ℕ;  hk : k < deg t;  hx : site (el t k) ∉ B;  h : ¬ins (idx B) (el t k) < N
    --> h1 : cfg t = insert (site (el t k)) B  ⊢ ins (idx B) (el t k) = t
    obtain rfl : cfg (dl t k) = B := by rw [cfg_dl F ht hk, h1, erase_insert hx]
    --> ⊢ ins (idx (cfg (dl t k))) (el t k) = t
    rw [idx_cfg F (dl_lt F ht hk), ins, if_pos (dl_lt F ht hk), (F.2.2.1 t ht k hk).2.2.2.2.1]
    --> ⊢ valid (dl t k) (el t k) t = t
    exact if_pos ⟨ht, fun h => by simpa using sum_eq_zero_iff.1 h k (mem_range.2 hk)⟩
  --> ht : idx (insert (site x) B) = N
  · unfold ins valid at *
    --> h : ¬(if idx B < N then if search (idx B) x N < N ∧ (∑ k ∈ range (deg (search (idx B) x N)), if dl (search (idx B) x N) k = idx B ∧ el (search (idx B) x N) k = x then 1 else 0) ≠ 0 then search (idx B) x N else N else N) < N
    --> ⊢ (if idx B < N then if search (idx B) x N < N ∧ (∑ k ∈ range (deg (search (idx B) x N)), if dl (search (idx B) x N) k = idx B ∧ el (search (idx B) x N) k = x then 1 else 0) ≠ 0 then search (idx B) x N else N else N) = idx (insert (site x) B)
    split_ifs at * <;> omega

theorem mv_eq (hu : u < N) {σ : Site → Site} (hσ : σ.Injective)
    (h : ∀ p, Good p → site (nb p e) = σ (site p)) : mv u e (deg u) = idx ((cfg u).image σ) := by
  suffices ∀ k ≤ deg u, mv u e k = idx (((range k).image fun k => site (el u k)).image σ) from
    this _ le_rfl
  --> ⊢ ∀ k ≤ deg u, mv u e k = idx (image σ (image (fun k => site (el u k)) (range k)))
  intro k hk
  --> k : ℕ;  hk : k ≤ deg u
  induction k with
  --> hk : 0 ≤ deg u  ⊢ mv u e 0 = idx (image σ (image (fun k => site (el u k)) (range 0)))
  | zero => rw [mv, if_pos rfl]; /-> ⊢ 0 = idx (image σ (image (fun k => site (el u k)) (range 0))) -/ simpa [cfg, F.1.2.1] using (idx_cfg F F.1.1).symm
  | succ k ih =>
    --> ih : k ≤ deg u → mv u e k = idx (image σ (image (fun k => site (el u k)) (range k)))
    --> hk : k + 1 ≤ deg u  ⊢ mv u e (k + 1) = idx (image σ (image (fun k => site (el u k)) (range (k + 1))))
    have h := h _ (F.2.2.1 u hu k hk).1
    --> h : site (nb (el u k) e) = σ (site (el u k))
    rw [mv, if_neg (by omega), Nat.add_sub_cancel, ih (by omega), ins_idx F, h, range_add_one,
      image_insert, image_insert]
    --> ⊢ site (nb (el u k) e) ∉ image σ (image (fun k => site (el u k)) (range k))
    rw [h, hσ.mem_finset_image, mem_image]
    --> ⊢ ¬∃ a ∈ range k, site (el u a) = site (el u k)
    exact fun ⟨j, hj, h⟩ => (mem_range.1 hj).ne
      (el_inj F hu ((mem_range.1 hj).trans hk) hk (site_inj.1 h))

theorem ins_cfg (hu : u < N) (hx : site x ∉ cfg u) : ins u x = idx (insert (site x) (cfg u)) := by
  rw [← ins_idx F hx, idx_cfg F hu]

theorem sflow_eq (ht : t < N) (hk : k < deg t) (he : e < 4) :
    sflow e (el t k) (dl t k) = J (dir e) (site (el t k)) (cfg (dl t k)) := by
  obtain ⟨h1, h2, -⟩ := F.2.2.1 t ht k hk
  --> h1 : 4096 ≤ el t k ∧ el t k < 16777216 ∧ 0 < el t k % 4096 ∧ el t k % 4096 < 4095;  h2 : el t k ≠ Z
  have hu := dl_lt F ht hk
  --> hu : dl t k < N
  have h3 : site (el t k) ∉ cfg (dl t k) := by simp [cfg_dl F ht hk]
  have h4 (x : ℕ) : site x = 0 ↔ x = Z := by rw [← site_Z, site_inj]
  simp only [sflow, J, stirGrad, Edge, ← site_nb h1 he, ne_eq, h2, h3, h4, zero_notMem F hu,
    not_false_eq_true, true_and, has_eq_zero]
  split_ifs with h
  --> h : ¬nb (el t k) e = Z ∧ site (nb (el t k) e) ∉ cfg (dl t k)
  --> ⊢ ↑(msk (ins (dl t k) (el t k)) * msk (ins (dl t k) (nb (el t k) e))) * (pot (ins (dl t k) (nb (el t k) e)) - pot (ins (dl t k) (el t k))) = M (insert (site (el t k)) (cfg (dl t k))) * M (insert (site (nb (el t k) e)) (cfg (dl t k))) * (U (insert (site (nb (el t k) e)) (cfg (dl t k))) - U (insert (site (el t k)) (cfg (dl t k))))
  · simp only [ins_cfg F hu h3, ins_cfg F hu h.2, M, U, Nat.cast_mul]
  --> h : ¬(¬nb (el t k) e = Z ∧ site (nb (el t k) e) ∉ cfg (dl t k))
  --> ⊢ ↑(msk (ins (dl t k) (el t k)) * msk (ins (dl t k) (nb (el t k) e))) * 0 = M (insert (site (el t k)) (cfg (dl t k))) * M (insert (site (nb (el t k) e)) (cfg (dl t k))) * 0
  · simp

theorem tflow_eq (hu : u < N) (he : e < 4) (h : dir e ∉ cfg u) : tflow e u = K (dir e) (cfg u) := by
  have h1 : mv u (3 - e) (deg u) = idx (shift (dir e) (cfg u)) := mv_eq F hu sub_left_injective
    fun p hp => by rw [site_nb hp (by omega), dir_rev e he, sub_eq_add_neg]
  have h2 : site (nb Z (3 - e)) = -dir e := by rw [site_nb_Z (by omega), dir_rev e he]
  have h3 := site_nb_Z he
  --> h3 : site (nb Z e) = dir e
  simp only [tflow, h1]
  --> ⊢ ↑(msk (ins u (nb Z e)) * msk (ins (idx (shift (dir e) (cfg u))) (nb Z (3 - e)))) * (pot (idx (shift (dir e) (cfg u))) - pot (ins (idx (shift (dir e) (cfg u))) (nb Z (3 - e))) - (pot u - pot (ins u (nb Z e)))) = K (dir e) (cfg u)
  rw [K, tagGrad_eq, if_pos ⟨zero_notMem F hu, h⟩, ins_cfg F hu (h3 ▸ h),
    ins_idx F (by simp [h2, zero_notMem F hu]), h2, h3, Nat.cast_mul]
  simp only [M, U, one_mul, idx_cfg F hu]

theorem out_eq (ht : t < N) : out t = dv (cfg t) := by
  rw [out, dv, card_cfg F ht, wt_one]
  --> ⊢ (2 / 3) ^ deg t * ∑ e ∈ range 4, (tdiv e t - ∑ k ∈ range (deg t), sflow e (el t k) (dl t k)) = (2 / 3) ^ deg t * ∑ e ∈ range 4, (tagDiv 1 K (dir e) (cfg t) + stirDiv J (dir e) (cfg t))
  refine congrArg _ (sum_congr rfl fun e he => ?_)
  --> e : ℕ;  he : e ∈ range 4  ⊢ tdiv e t - … = tagDiv 1 K (dir e) (cfg t) + stirDiv J (dir e) (cfg t)
  rw [mem_range] at he
  --> he : e < 4
  rw [stirDiv, ← sub_eq_add_neg]
  --> ⊢ … = tagDiv 1 K (dir e) (cfg t) - ∑ x ∈ cfg t, J (dir e) x ((cfg t).erase x)
  refine congrArg₂ _ ?_ (.trans (sum_congr rfl fun k hk => ?_) (sum_image (el_injOn F ht)).symm)
  --> ⊢ tdiv e t = tagDiv 1 K (dir e) (cfg t)
  · simp only [tdiv, tagDiv, has_eq_zero, site_nb_Z he]
    --> ⊢ (if dir e ∉ cfg t then -(2 / 5) * tflow e t else ∑ k ∈ range (deg t), if el t k = nb Z e then 3 / 5 * tflow e (dl t k) else 0) = (if dir e ∈ cfg t then 3 / (5 * 1) else -(2 / 5)) * K (dir e) ((cfg t).erase (dir e))
    split_ifs with h
    --> h : dir e ∈ cfg t  ⊢ (∑ k ∈ range (deg t), …) = 3 / (5 * 1) * K (dir e) ((cfg t).erase (dir e))
    · obtain ⟨k, hk, h1⟩ := mem_cfg.1 (site_nb_Z he ▸ h)
      --> k : ℕ;  hk : k < deg t;  h1 : el t k = nb Z e
      have h2 := cfg_dl F ht hk
      --> h2 : cfg (dl t k) = (cfg t).erase (site (el t k))
      rw [h1, site_nb_Z he] at h2
      --> h2 : cfg (dl t k) = (cfg t).erase (dir e)
      rw [sum_eq_single_of_mem k (mem_range.2 hk) fun j hj hjk =>
        if_neg fun h => hjk (el_inj F ht (mem_range.1 hj) hk (h.trans h1.symm)), if_pos h1,
        tflow_eq F (dl_lt F ht hk) he (by simp [h2]), h2, mul_one]
    --> h : dir e ∉ cfg t  ⊢ -(2 / 5) * tflow e t = -(2 / 5) * K (dir e) ((cfg t).erase (dir e))
    · rw [tflow_eq F ht he h, erase_eq_of_notMem h]
  --> k : ℕ;  hk : k ∈ range (deg t)
  --> ⊢ sflow e (el t k) (dl t k) = J (dir e) (site (el t k)) ((cfg t).erase (site (el t k)))
  · rw [sflow_eq F ht (mem_range.1 hk) he, cfg_dl F ht (mem_range.1 hk)]

theorem mask_cases (A B : Finset Site) : M A * M B = 0 ∨ M A * M B = 1 := by
  unfold M msk
  --> ⊢ ↑(if idx A < N then 1 else mode) * ↑(if idx B < N then 1 else mode) = 0 ∨ ↑(if idx A < N then 1 else mode) * ↑(if idx B < N then 1 else mode) = 1
  rcases Nat.le_one_iff_eq_zero_or_eq_one.1 F.1.2.2.1 with h | h <;> split_ifs <;> simp [h]

theorem pairing_eq (hg : Adm 1 g) (h : ∀ A, ¬idx A < N → dv A = 0 ∨ g A = 0) :
    pairing g e1 + pairing g e2 = ∑ t ∈ range N, out t * g (cfg t) := by
  have hJ : StirFlow 1 J :=
    ⟨fun e x B => by simp only [J, stirGrad_neg_dir, add_neg_cancel_right]; /-> e x : Site;  B : Finset Site  ⊢ M (insert (x + e) B) * M (insert x B) * -stirGrad e U x B = -(M (insert x B) * M (insert (x + e) B) * stirGrad e U x B) -/ ring,
      fun h => mul_eq_zero_of_right _ (adm_U.stirFlow.supp h),
      fun e => masked (fun _ => mask_cases F _ _) (adm_U.summable_stirGrad e)⟩
  have hK : TagFlow 1 K :=
    ⟨fun e B => by simp only [K, tagGrad_neg_dir, neg_neg, shift_neg_shift]; /-> e : Site;  B : Finset Site  ⊢ M (insert (-e) (shift e B)) * M (insert e B) * -tagGrad 1 e U B = -(M (insert e B) * M (insert (-e) (shift e B)) * tagGrad 1 e U B) -/ ring,
      fun h => mul_eq_zero_of_right _ (adm_U.tagFlow.supp h),
      fun e => masked (fun _ => mask_cases F _ _) (adm_U.summable_tagGrad e)⟩
  have H {e} (he : e ≠ 0) := (hJ.hasSum hg e).add (hK.hasSum hg he)
  --> H : ∀ {e : Site}, e ≠ 0 → HasSum (fun b => wt 1 ^ #b * ((stirDiv J e b + stirDiv J (-e) b) * g b) + wt 1 ^ #b * ((tagDiv 1 K e b + tagDiv 1 K (-e) b) * g b)) (∑' (p : Site × Finset Site), wt 1 ^ (#p.2 + 1) * (J e p.1 p.2 * stirGrad e g p.1 p.2) + 2 / 5 * ip 1 (K e) (tagGrad 1 e g))
  refine (((H e1_ne_zero).add (H e2_ne_zero)).congr_fun (g := fun A => dv A * g A)
    fun A => ?_).tsum_eq.symm.trans ?_
  --> A : Finset Site
  --> ⊢ dv A * g A = wt 1 ^ #A * ((stirDiv J e1 A + stirDiv J (-e1) A) * g A) + wt 1 ^ #A * ((tagDiv 1 K e1 A + tagDiv 1 K (-e1) A) * g A) + (wt 1 ^ #A * ((stirDiv J e2 A + stirDiv J (-e2) A) * g A) + wt 1 ^ #A * ((tagDiv 1 K e2 A + tagDiv 1 K (-e2) A) * g A))
  · simp [dv, sum_range_succ, dir]; /-> ⊢ wt 1 ^ #A * (tagDiv 1 K e1 A + stirDiv J e1 A + (tagDiv 1 K e2 A + stirDiv J e2 A) + (tagDiv 1 K (-e2) A + stirDiv J (-e2) A) + (tagDiv 1 K (-e1) A + stirDiv J (-e1) A)) * g A = … -/ ring
  --> ⊢ ∑' (b : Finset Site), dv b * g b = ∑ t ∈ range N, out t * g (cfg t)
  rw [tsum_eq_sum (s := (range N).image cfg) fun A hA =>
      mul_eq_zero.2 (h A fun h => hA (mem_image.2 ⟨_, mem_range.2 h, cfg_idx h⟩)),
    sum_image fun _ ht _ hu => cfg_inj F (mem_range.1 ht) (mem_range.1 hu)]
  --> ⊢ ∑ x ∈ range N, dv (cfg x) * g (cfg x) = ∑ t ∈ range N, out t * g (cfg t)
  exact sum_congr rfl fun t ht => by rw [out_eq F (mem_range.1 ht)]

theorem lin_eq (g : Fock) : lin 1 e1 g = ∑ t ∈ range N, inflow t * g (cfg t) := by
  obtain ⟨-, h0, -, -, h1, h2⟩ := F.1
  --> h0 : deg 0 = 0;  h1 : ins 0 (nb Z 0) < N;  h2 : ins 0 (nb Z 3) < N
  have h3 : cfg 0 = ∅ := by simp [cfg, h0]
  simp [inflow, sub_mul, h1, h2, (ins_lt F h1).2.2, (ins_lt F h2).2.2, h3, site_nb_Z, dir, lin, mul_sub]

theorem sum_U (f : ℕ → ℝ) : ∑ t ∈ range N, f t * U (cfg t) = ∑ t ∈ range N, f t * Numerics.val t :=
  sum_congr rfl fun t ht => by rw [U, idx_cfg F (mem_range.1 ht), pot, if_pos (mem_range.1 ht)]

theorem pairing_U : pairing U e1 + pairing U e2 = quad :=
  (pairing_eq F adm_U fun _ h => .inr (if_neg h)).trans (sum_U F _)

theorem upper_bound (h : mode = 1) : value ≤ Numerics.bound := by
  refine (value_le one_ne_zero (.inl rfl) adm_U).trans
    (le_of_eq_of_le ?_ (F.2.2.2.2.1.resolve_left (by omega)))
  --> ⊢ fockEnergy 1 e1 U = 2 / 5 - 2 * ∑ t ∈ range N, inflow t * Numerics.val t + quad
  rw [fockEnergy, lin_eq F, sum_U F, ← pairing_U F]
  --> ⊢ … + form 1 U U = 2 / 5 - 2 * ∑ t ∈ range N, inflow t * Numerics.val t + (pairing U e1 + pairing U e2)
  simp only [pairing, ip, J, K, M, msk, h, ite_self, Nat.cast_one, one_mul, form, stir, stirForm, tagForm]
  ring

theorem abs_le_dep (hg : Adm 1 g) (hp : Par e1 g) (h : stir 1 g g ≤ 1) (ht : t < N) :
    |g (cfg t)| ≤ dep t * (3 / 2) ^ deg t := by
  induction hn : dep t using Nat.strong_induction_on generalizing t with | _ n ih => ?_
  --> n : ℕ;  ih : ∀ m < n, ∀ {t : ℕ}, t < N → dep t = m → |g (cfg t)| ≤ ↑m * (3 / 2) ^ deg t
  --> hn : dep t = n  ⊢ |g (cfg t)| ≤ ↑n * (3 / 2) ^ deg t
  subst hn
  --> ih : ∀ m < dep t, ∀ {t : ℕ}, t < N → dep t = m → |g (cfg t)| ≤ ↑m * (3 / 2) ^ deg t
  --> ⊢ |g (cfg t)| ≤ ↑(dep t) * (3 / 2) ^ deg t
  rcases F.2.2.2.1 t ht with h1 | ⟨hk, hu, h1⟩
  --> h1 : mv t 4 (deg t) = t
  · rw [mv_eq F ht isSym_flipX.invol.injective fun _ => site_flip] at h1
    --> h1 : idx (image flipX (cfg t)) = t
    have := (par_e1.1 hp).1 _ (zero_notMem F ht)
    --> this : g (image flipX (cfg t)) = -1 * g (cfg t)
    rw [← cfg_idx (h1.trans_lt ht), h1] at this
    --> this : g (cfg t) = -1 * g (cfg t)
    rw [show g (cfg t) = 0 by linarith, abs_zero]
    --> ⊢ 0 ≤ ↑(dep t) * (3 / 2) ^ deg t
    positivity
  --> hk : up t / 4 < deg t;  hu : upper t < N;  h1 : dep (upper t) < dep t
  have he := Nat.mod_lt (up t) four_pos
  --> he : up t % 4 < 4
  have ih := ih _ h1 hu rfl
  --> ih : |g (cfg (upper t))| ≤ ↑(dep (upper t)) * (3 / 2) ^ deg (upper t)
  obtain ⟨-, h2, h3 : cfg (upper t) = _⟩ := ins_lt F hu
  --> h2 : site (nb (el t (up t / 4)) (up t % 4)) ∉ cfg (dl t (up t / 4))
  --> h3 : cfg (upper t) = insert (site (nb (el t (up t / 4)) (up t % 4))) (cfg (dl t (up t / 4)))
  generalize up t / 4 = k at *
  --> k : ℕ;  hk : k < deg t;  h2 : site (nb (el t k) (up t % 4)) ∉ cfg (dl t k)
  --> h3 : cfg (upper t) = insert (site (nb (el t k) (up t % 4))) (cfg (dl t k))
  obtain ⟨h4, -, -, h5, -⟩ := F.2.2.1 t ht k hk
  --> h4 : 4096 ≤ el t k ∧ el t k < 16777216 ∧ 0 < el t k % 4096 ∧ el t k % 4096 < 4095
  --> h5 : deg (dl t k) + 1 = deg t
  rw [site_nb h4 he] at h2 h3
  --> h2 : site (el t k) + dir (up t % 4) ∉ cfg (dl t k)
  --> h3 : cfg (upper t) = insert (site (el t k) + dir (up t % 4)) (cfg (dl t k))
  have hd := dl_lt F ht hk
  --> hd : dl t k < N
  have h6 := grad_le hg h he (site (el t k)) (cfg (dl t k))
  --> h6 : |stirGrad (dir (up t % 4)) g (site (el t k)) (cfg (dl t k))| ≤ (3 / 2) ^ (#(cfg (dl t k)) + 1)
  rw [stirGrad, if_pos ⟨ne_of_mem_of_not_mem (el_mem hk) (zero_notMem F ht),
    ne_of_mem_of_not_mem (h3 ▸ mem_insert_self _ _) (zero_notMem F hu), zero_notMem F hd,
    by simp [cfg_dl F ht hk], h2⟩, ← h3, card_cfg F hd, h5, cfg_dl F ht hk, insert_erase (el_mem hk),
    abs_sub_comm] at h6
  --> h6 : |g (cfg t) - g (cfg (upper t))| ≤ (3 / 2) ^ deg t
  rw [show deg (upper t) = deg t by
    rw [← card_cfg F hu, h3, card_insert_of_notMem h2, card_cfg F hd, h5]] at ih
  --> ih : |g (cfg (upper t))| ≤ ↑(dep (upper t)) * (3 / 2) ^ deg t
  have h7 : (dep (upper t) + 1 : ℝ) * (3 / 2) ^ deg t ≤ dep t * (3 / 2) ^ deg t := by
    gcongr; /-> ⊢ ↑(dep (upper t)) + 1 ≤ ↑(dep t) -/ exact_mod_cast h1
  linarith [abs_sub_abs_le_abs_sub (g (cfg t)) (g (cfg (upper t)))]

theorem dv_eq_zero (h : mode = 0) (hA : ¬idx A < N) : dv A = 0 := by
  have h1 {A} (hA : ¬idx A < N) : M A = 0 := by simp [M, msk, hA, h]
  refine mul_eq_zero_of_right _ (sum_eq_zero fun e he => ?_)
  --> e : ℕ;  he : e ∈ range 4  ⊢ tagDiv 1 K (dir e) A + stirDiv J (dir e) A = 0
  rw [stirDiv, sum_eq_zero fun x hx => by simp [J, hx, h1 hA]]
  --> ⊢ tagDiv 1 K (dir e) A + -0 = 0
  by_cases h2 : dir e ∈ A
  --> h2 : dir e ∈ A
  · simp [tagDiv, K, h2, h1 hA]
  --> h2 : dir e ∉ A
  have : ¬idx (insert (dir e) A) < N := by
    rw [← site_nb_Z (mem_range.1 he)] at h2 ⊢
    --> h2 : site (nb Z e) ∉ A  ⊢ ¬idx (insert (site (nb Z e)) A) < N
    rw [← ins_idx F h2]
    --> ⊢ ¬ins (idx A) (nb Z e) < N
    exact fun h => hA (ins_lt F h).1
  simp [tagDiv, K, h2, h1 this]

theorem lower_bound (h : mode = 0) : Numerics.bound ≤ value := by
  refine le_value one_ne_zero (.inl rfl) fun g hg hp => ?_
  --> g : Fock;  hg : Test g;  hp : Par e1 g  ⊢ bound ≤ fockEnergy 1 e1 g
  have hg : Adm 1 g := hg.adm
  rcases le_total 1 (fockEnergy 1 e1 g) with h1 | h1
  --> h1 : 1 ≤ fockEnergy 1 e1 g
  · exact F.1.2.2.2.1.trans h1
  --> h1 : fockEnergy 1 e1 g ≤ 1
  have h2 (e : Site) : 2 * pairing g e ≤ pairing U e + stirForm 1 e g g + tagForm 1 e g g := by
    have h3 := masked_le (fun p => mask_cases F (insert p.1 p.2) (insert (p.1 + e) p.2))
      (adm_U.summable_stirGrad e) (hg.summable_stirGrad e)
    --> h3 : 2 * ∑' (i : Site × Finset Site), wt 1 ^ (#i.2 + 1) * (M (insert i.1 i.2) * M (insert (i.1 + e) i.2) * stirGrad e U i.1 i.2 * stirGrad e g i.1 i.2) ≤ ∑' (i : Site × Finset Site), wt 1 ^ (#i.2 + 1) * (M (insert i.1 i.2) * M (insert (i.1 + e) i.2) * stirGrad e U i.1 i.2 * stirGrad e U i.1 i.2) + ∑' (i : Site × Finset Site), wt 1 ^ (#i.2 + 1) * (stirGrad e g i.1 i.2 * stirGrad e g i.1 i.2)
    have h4 := masked_le (fun B => mask_cases F (insert e B) (insert (-e) (shift e B)))
      (adm_U.summable_tagGrad e) (hg.summable_tagGrad e)
    --> h4 : 2 * ∑' (i : Finset Site), wt 1 ^ #i * (M (insert e i) * M (insert (-e) (shift e i)) * tagGrad 1 e U i * tagGrad 1 e g i) ≤ ∑' (i : Finset Site), wt 1 ^ #i * (M (insert e i) * M (insert (-e) (shift e i)) * tagGrad 1 e U i * tagGrad 1 e U i) + ∑' (i : Finset Site), wt 1 ^ #i * (tagGrad 1 e g i * tagGrad 1 e g i)
    simp only [pairing, ip, J, K, stirForm, tagForm]
    linarith
  have h3 : lin 1 e1 g - (pairing g e1 + pairing g e2) ≤
      ∑ t ∈ range N, |inflow t - out t| * (dep t * (3 / 2) ^ deg t) := by
    rw [lin_eq F, pairing_eq F hg fun _ hA => .inl (dv_eq_zero F h hA), ← sum_sub_distrib]
    --> ⊢ ∑ x ∈ range N, (inflow x * g (cfg x) - out x * g (cfg x)) ≤ …
    refine sum_le_sum fun t ht => (le_abs_self _).trans ?_
    --> t : ℕ;  ht : t ∈ range N
    --> ⊢ |inflow t * g (cfg t) - out t * g (cfg t)| ≤ |inflow t - out t| * (↑(dep t) * (3 / 2) ^ deg t)
    rw [← sub_mul, abs_mul]
    --> ⊢ |inflow t - out t| * |g (cfg t)| ≤ |inflow t - out t| * (↑(dep t) * (3 / 2) ^ deg t)
    gcongr
    --> ⊢ |g (cfg t)| ≤ ↑(dep t) * (3 / 2) ^ deg t
    exact abs_le_dep F hg hp ((stir_le_fockEnergy (.inl rfl) hg).trans h1) (mem_range.1 ht)
  rw [fockEnergy, form, stir]
  --> ⊢ bound ≤ 2 / 5 - 2 * lin 1 e1 g + (stirForm 1 e1 g g + stirForm 1 e2 g g + (tagForm 1 e1 g g + tagForm 1 e2 g g))
  linarith [h2 e1, h2 e2, pairing_U F, F.2.2.2.2.2.1.resolve_left (by omega)]

end

end Safe
end

section -- W.Ballot
/-! # A product of two means, estimated from two chains of samples whose first is size-biased

The `score` of all the samples is used up to `p`. Its excess is multiplied by the ballot estimates, which usually vanish after a few samples. -/

namespace W.Est

noncomputable section

abbrev Mean (α : Type) := (α → ℝ) → ℝ

inductive Lin {α : Type} : Mean α → Prop
  | zero : Lin fun _ => 0
  | pure (a) : Lin (· a)
  | smul {m} (c) : Lin m → Lin (c * m ·)
  | plus {m n} : Lin m → Lin n → Lin fun f => m f + n f

namespace Lin

variable {α β : Type} {m : Mean α} (h : Lin m)
include h

theorem add (f g : α → ℝ) : m (fun a => f a + g a) = m f + m g := by induction h <;> simp only [*] <;> ring

theorem mul (c : ℝ) (f : α → ℝ) : m (c * f ·) = c * m f := by induction h <;> simp only [*] <;> ring

theorem sub (f g : α → ℝ) : m (fun a => f a - g a) = m f - m g := by simp [eq_sub_iff_add_eq, ← h.add]

theorem comm {n : Mean β} (k : Lin n) (F : α → β → ℝ) : m (fun a => n (F a)) = n fun b => m (F · b) := by
  induction h <;> simp only [k.add, k.mul, *]
  --> ⊢ 0 = n fun b => 0
  simpa using (k.mul 0 0).symm

theorem bind {n : α → Mean β} (k : ∀ a, Lin (n a)) : Lin fun f => m (n · f) := by
  induction h
  --> ⊢ Lin fun f => (fun x => 0) fun x => n x f
  exacts [.zero, k _, .smul _ ‹_›, .plus ‹_› ‹_›]

end Lin

structure Avg (m : Mean ℝ) : Prop where
  lin : Lin m
  le : ∀ {f b}, (∀ a, f a ≤ b) → m f ≤ b

variable {m n : Mean ℝ} {i j k N : ℕ} {y : ℝ → ℝ} {F F' : List ℝ → ℝ} {c p q r s σ : ℝ} {e : Bool}

def iter (m : Mean ℝ) : ℕ → Mean (List ℝ)
  | 0, F => F []
  | k + 1, F => m fun y => iter m k fun l => F (y :: l)

theorem iter_add : iter m (i + k) F = iter m k fun a => iter m i fun b => F (a ++ b) := by
  induction k generalizing F <;> simp [iter, *]

theorem iter_map : iter (fun f => m fun a => f (y a)) k F = iter m k fun l => F (l.map y) := by
  induction k generalizing F <;> simp [iter, *]

theorem Avg.iter (h : Avg m) : ∀ k, Lin (iter m k)
  | 0 => .pure []
  | k + 1 => h.1.bind fun y => (h.iter k).bind fun l => .pure (y :: l)

theorem Avg.iter_le (h : Avg m) (H : ∀ l, l.length = k → F l ≤ c) : Est.iter m k F ≤ c := by
  induction k generalizing F with
  --> H : ∀ (l : List ℝ), l.length = 0 → F l ≤ c  ⊢ Est.iter m 0 F ≤ c
  | zero => exact H _ rfl
  --> ih : ∀ {F : List ℝ → ℝ}, (∀ (l : List ℝ), l.length = k → F l ≤ c) → Est.iter m k F ≤ c
  --> H : ∀ (l : List ℝ), l.length = k + 1 → F l ≤ c  ⊢ Est.iter m (k + 1) F ≤ c
  | succ k ih => exact h.le fun y => ih fun l e => H _ (by simpa)

theorem Avg.congr (h : Avg m) (H : ∀ l, l.length = k → F l = F' l) : Est.iter m k F = Est.iter m k F' := by
  apply le_antisymm <;> rw [← sub_nonpos, ← (h.iter k).sub] <;> exact h.iter_le (by simp +contextual [H])

theorem Avg.reverse (h : Avg m) (F : List ℝ → ℝ) : Est.iter m k (F ·.reverse) = Est.iter m k F := by
  induction k generalizing F with
  --> ⊢ (Est.iter m 0 fun x => F x.reverse) = Est.iter m 0 F
  | zero => rfl
  | succ k ih =>
    --> ih : ∀ (F : List ℝ → ℝ), (Est.iter m k fun x => F x.reverse) = Est.iter m k F
    --> ⊢ (Est.iter m (k + 1) fun x => F x.reverse) = Est.iter m (k + 1) F
    conv_rhs => rw [add_comm, iter_add]
    --> ⊢ (Est.iter m (k + 1) fun x => F x.reverse) = Est.iter m k fun a => Est.iter m 1 fun b => F (a ++ b)
    simp only [Est.iter, List.reverse_cons, fun y => ih (F <| · ++ [y]), h.1.comm (h.iter k)]

/-- The median of `0`, `z` and `s`. -/
def med (z s : ℝ) : ℝ := max (min z s) (min 0 (max z s))

theorem abs_med_le (z s : ℝ) : |med z s| ≤ |z| := by unfold med; /-> ⊢ |max (min z s) (min 0 (max z s))| ≤ |z| -/ grind

def top (y : ℝ → ℝ) : List ℝ → ℝ
  | [] => 0
  | a :: l => max 0 (y a + top y l)

theorem top_nonneg (y : ℝ → ℝ) (l : List ℝ) : 0 ≤ top y l := by cases l <;> simp [top]

theorem top_snoc (l : List ℝ) (a : ℝ) : top y (l ++ [a]) = max (top y l) ((l.map y).sum + y a) := by
  induction l <;> simp [top, max_assoc, add_max, add_assoc, *]

theorem top_reverse (l : List ℝ) : top y l.reverse = (l.map y).sum + top (-y) l := by
  induction l <;> simp [top, top_snoc, *]
  --> head✝ : ℝ;  tail_ih✝ : top y tail✝.reverse = (List.map y tail✝).sum + top (-y) tail✝
  --> ⊢ max ((List.map y tail✝).sum + top (-y) tail✝) ((List.map y tail✝).sum + y head✝) = y head✝ + (List.map y tail✝).sum + max 0 (-y head✝ + top (-y) tail✝)
  grind

def final (y : ℝ → ℝ) (s z : ℝ) (l : List ℝ) : ℝ :=
  max (min z (s - top (-y) l)) (min 0 (max z (s + top y l)))

theorem final_cons {s z : ℝ} (h : med z s = z) (a : ℝ) (l : List ℝ) :
    final y s z (a :: l) = final y (s + y a) (med z (s + y a)) l := by
  have := top_nonneg y l
  --> this : 0 ≤ top y l
  have := top_nonneg (-y) l
  --> this : 0 ≤ top (-y) l
  simp only [final, top, med, Pi.neg_apply] at *
  --> h : max (min z s) (min 0 (max z s)) = z
  --> ⊢ max (min z (s - max 0 (-y a + top (-y) l))) (min 0 (max z (s + max 0 (y a + top y l)))) = max (min (max (min z (s + y a)) (min 0 (max z (s + y a)))) (s + y a - top (-y) l)) (min 0 (max (max (min z (s + y a)) (min 0 (max z (s + y a)))) (s + y a + top y l)))
  grind (splits := 40)

def odd (y : ℝ → ℝ) (l : List ℝ) : ℝ := top y l - top y l.reverse

theorem final_eq (a : ℝ) (l : List ℝ) : final y (y a) (y a) l = y a + odd y l - odd y (a :: l) := by
  have := top_nonneg y l
  --> this : 0 ≤ top y l
  have := top_nonneg (-y) l
  --> this : 0 ≤ top (-y) l
  simp only [final, odd, top_reverse, top, Pi.neg_apply, List.map_cons, List.sum_cons]
  --> ⊢ max (min (y a) (y a - top (-y) l)) (min 0 (max (y a) (y a + top y l))) = y a + (top y l - ((List.map y l).sum + top (-y) l)) - (max 0 (y a + top y l) - (y a + (List.map y l).sum + max 0 (-y a + top (-y) l)))
  grind

/-- The point nearest to `0` between the first `k + 1` partial sums. -/
def ballot : ℕ → ℝ → ℝ → List ℝ → ℝ
  | k + 1, s, z, y :: l => ballot k (s + y) (med z (s + y)) l
  | _, _, z, _ => z

theorem ballot_eq {z : ℝ} (h : med z s = z) (a b : List ℝ) : ballot a.length s z (a ++ b) = final id s z a := by
  induction a generalizing s z with
  --> ⊢ ballot [].length s z ([] ++ b) = final id s z []
  | nil => simpa [ballot, final, top, med] using h.symm
  --> y : ℝ;  ih : ∀ {s z : ℝ}, med z s = z → ballot a.length s z (a ++ b) = final id s z a
  --> ⊢ ballot (y :: a).length s z (y :: a ++ b) = final id s z (y :: a)
  | cons y a ih => exact (ih (by unfold med; grind)).trans (final_cons h ..).symm

theorem med_le (c z s : ℝ) : max (c * med z s) 0 ≤ max (c * z) 0 := by
  have : 0 ≤ med z s ∧ med z s ≤ z ∨ med z s ≤ 0 ∧ z ≤ med z s := by unfold med; /-> ⊢ 0 ≤ max (min z s) (min 0 (max z s)) ∧ max (min z s) (min 0 (max z s)) ≤ z ∨ max (min z s) (min 0 (max z s)) ≤ 0 ∧ z ≤ max (min z s) (min 0 (max z s)) -/ grind
  refine max_le ?_ (le_max_right ..)
  --> ⊢ c * med z s ≤ max (c * z) 0
  rcases this with h | h <;> cases le_total c 0 <;> nlinarith [le_max_left (c * z) 0, le_max_right (c * z) 0]

theorem ballot_le (c z : ℝ) (l : List ℝ) : max (c * ballot k s z l) 0 ≤ max (c * z) 0 := by
  fun_induction ballot
  --> ih1✝ : max (c * ballot k✝ (s✝ + y✝) (med z✝ (s✝ + y✝)) l✝) 0 ≤ max (c * med z✝ (s✝ + y✝)) 0
  --> ⊢ max (c * ballot k✝ (s✝ + y✝) (med z✝ (s✝ + y✝)) l✝) 0 ≤ max (c * z✝) 0
  exacts [le_trans ‹_› (med_le ..), le_rfl]

theorem ballot_neg (z : ℝ) (l : List ℝ) : ballot k (-s) (-z) (l.map (-·)) = -ballot k s z l := by
  have H (a b) : med (-a) (-b) = -med a b := by unfold med; /-> ⊢ max (min (-a) (-b)) (min 0 (max (-a) (-b))) = -max (min a b) (min 0 (max a b)) -/ grind only [max_def, min_def]
  induction k generalizing s z l <;> cases l <;> simp only [ballot, List.map, ← neg_add, *]

def sqs (l : List ℝ) : ℝ := (l.map (· ^ 2)).sum

@[simp] theorem sqs_cons (l : List ℝ) : sqs (c :: l) = c ^ 2 + sqs l := rfl

theorem sqs_nonneg (l : List ℝ) : 0 ≤ sqs l := List.sum_nonneg (by simp [sq_nonneg])

theorem sum_sq_le (l : List ℝ) : l.sum ^ 2 ≤ l.length * sqs l := by
  simpa [sqs, Fin.sum_univ_fun_getElem l (· ^ 2)] using sq_sum_le_card_mul_sum_sq (s := .univ) (f := fun i : Fin l.length => l[i.1])

/-- Two functions have the same mean, given the sum and the sum of squares. -/
def Like (k : ℕ) (F F' : List ℝ → ℝ) : Prop := ∀ {m}, Avg m → ∀ G : ℝ → ℝ → ℝ,
  iter m k (fun l => F l * G l.sum (sqs l)) = iter m k fun l => F' l * G l.sum (sqs l)

theorem like_sum (k : ℕ) (y : ℝ → ℝ) : Like (k + 1) (·.map y |>.sum) fun l => (k + 1) * y l.headI := fun {m} h G => by
  --> ⊢ (iter m (k + 1) fun l => (fun x => (List.map y x).sum) l * G l.sum (sqs l)) = iter m (k + 1) fun l => (fun l => (↑k + 1) * y l.headI) l * G l.sum (sqs l)
  induction k generalizing G with
  --> ⊢ (iter m (0 + 1) …) = iter m (0 + 1) fun l => (fun l => (↑0 + 1) * y l.headI) l * G l.sum (sqs l)
  | zero => simp [iter]
  | succ k ih =>
    --> ih : ∀ (G : ℝ → ℝ → ℝ), (iter m (k + 1) fun l => (fun x => (List.map y x).sum) l * G l.sum (sqs l)) = iter m (k + 1) fun l => (fun l => (↑k + 1) * y l.headI) l * G l.sum (sqs l)
    --> ⊢ (iter m (k + 1 + 1) …) = iter m (k + 1 + 1) fun l => (fun l => (↑(k + 1) + 1) * y l.headI) l * G l.sum (sqs l)
    rw [iter]
    --> ⊢ (m fun y_1 => iter m (k + 1) fun l => (fun x => (List.map y x).sum) (y_1 :: l) * G (y_1 :: l).sum (sqs (y_1 :: l))) = …
    simp only [List.map_cons, List.sum_cons, sqs_cons, add_mul (y _), (h.iter _).add, h.1.add, fun a => ih fun s q => G (a + s) (a ^ 2 + q)]
    --> ⊢ ((m fun a => iter m (k + 1) fun a_1 => y a * G (a + a_1.sum) (a ^ 2 + sqs a_1)) + m fun a => iter m (k + 1) fun l => (↑k + 1) * y l.headI * G (a + l.sum) (a ^ 2 + sqs l)) = iter m (k + 1 + 1) fun l => (↑(k + 1) + 1) * y l.headI * G l.sum (sqs l)
    simp only [iter, List.headI_cons, List.sum_cons, sqs_cons]
    --> ⊢ ((m fun a => m fun y_1 => iter m k fun l => y a * G (a + (y_1 + l.sum)) (a ^ 2 + (y_1 ^ 2 + sqs l))) + m fun a => m fun y_1 => iter m k fun l => (↑k + 1) * y y_1 * G (a + (y_1 + l.sum)) (a ^ 2 + (y_1 ^ 2 + sqs l))) = m fun y_1 => m fun y_2 => iter m k fun l => (↑(k + 1) + 1) * y y_1 * G (y_1 + (y_2 + l.sum)) (y_1 ^ 2 + (y_2 ^ 2 + sqs l))
    nth_rw 2 [h.1.comm h.1]
    --> ⊢ (… + m fun b => m fun x => iter m k fun l => (↑k + 1) * y b * G (x + (b + l.sum)) (x ^ 2 + (b ^ 2 + sqs l))) = …
    simp only [mul_assoc, (h.iter _).mul (_ + 1), h.1.mul (_ + 1), add_left_comm]
    --> ⊢ (… + (↑k + 1) * m fun x => m fun x_1 => iter m k fun x_2 => y x * G (x + (x_1 + x_2.sum)) (x ^ 2 + (x_1 ^ 2 + sqs x_2))) = (↑(k + 1) + 1) * m fun x => m fun x_1 => iter m k fun x_2 => y x * G (x + (x_1 + x_2.sum)) (x ^ 2 + (x_1 ^ 2 + sqs x_2))
    push_cast; /-> ⊢ … = (↑k + 1 + 1) * … -/ ring

theorem like_ballot (i k : ℕ) : Like (i + (k + 1)) (fun l => ballot k l.headI l.headI l.tail) List.headI := fun {m} h G => by
  --> ⊢ (iter m (i + (k + 1)) fun l => (fun l => ballot k l.headI l.headI l.tail) l * G l.sum (sqs l)) = iter m (i + (k + 1)) fun l => l.headI * G l.sum (sqs l)
  let H (s q) := iter m i fun b => G (s + b.sum) (q + sqs b)
  have O (k) (G : ℝ → ℝ → ℝ) : iter m k (fun l => odd id l * G l.sum (sqs l)) = 0 := by
    simp only [odd, sub_mul, (h.iter k).sub]
    --> ⊢ ((iter m k fun a => top id a * G a.sum (sqs a)) - iter m k fun a => top id a.reverse * G a.sum (sqs a)) = 0
    rw [← h.reverse]; /-> ⊢ ((iter m k fun x => top id x.reverse * G x.reverse.sum (sqs x.reverse)) - …) = 0 -/ simp [sqs]
  simp only [iter_add (i := i)]
  --> ⊢ (iter m (k + 1) fun a => iter m i fun b => ballot k (a ++ b).headI (a ++ b).headI (a ++ b).tail * G (a ++ b).sum (sqs (a ++ b))) = iter m (k + 1) fun a => iter m i fun b => (a ++ b).headI * G (a ++ b).sum (sqs (a ++ b))
  trans iter m (k + 1) fun a => (a.headI + odd id a.tail - odd id a) * H a.sum (sqs a)
  --> ⊢ … = iter m (k + 1) fun a => (a.headI + odd id a.tail - odd id a) * H a.sum (sqs a)
  · refine congrArg m (funext fun y => h.congr fun a e => ?_)
    --> y : ℝ;  a : List ℝ;  e : a.length = k  ⊢ (fun a => …) (y :: a) = (fun a => …) (y :: a)
    simpa [← e, ballot_eq (show med y y = y by simp [med]), (h.iter i).mul, H, add_assoc, sqs] using .inl (final_eq (y := id) y a)
  --> ⊢ (iter m (k + 1) fun a => (a.headI + odd id a.tail - odd id a) * H a.sum (sqs a)) = …
  simp only [sub_mul, add_mul, (h.iter _).sub, (h.iter _).add, O]
  --> ⊢ ((iter m (k + 1) fun a => a.headI * H a.sum (sqs a)) + iter m (k + 1) fun a => odd id a.tail * H a.sum (sqs a)) - 0 = …
  simp only [iter, List.tail_cons, List.sum_cons, sqs_cons, fun a => O k fun s q => H (a + s) (a ^ 2 + q), ← h.1.add]
  --> ⊢ (m fun a => (iter m k fun l => (a :: l).headI * H (a + l.sum) (a ^ 2 + sqs l)) + 0) - 0 = m fun y => iter m k fun l => iter m i fun b => (y :: l ++ b).headI * G (y :: l ++ b).sum (sqs (y :: l ++ b))
  simp [(h.iter i).mul, H, sqs, add_assoc]

def pairs (m n : Mean ℝ) (k : ℕ) : Mean (List ℝ × List ℝ) := fun F => iter m k fun a => iter n k fun b => F (a, b)

def stat (G : ℝ → ℝ → ℝ → ℝ) (a : List ℝ × List ℝ) : ℝ := G a.1.sum a.2.sum (sqs a.1 + sqs a.2)

theorem Like.pairs {f f' : List ℝ → ℝ} (h : Like k F F') (H : Like k f f') (hm : Avg m) (hn : Avg n) (G : ℝ → ℝ → ℝ → ℝ) :
    pairs m n k (fun a => F a.1 * (f a.2 * stat G a)) = pairs m n k fun a => F' a.1 * (f' a.2 * stat G a) := by
  simp only [Est.pairs, stat, (hn.iter k).mul, fun s q => H hn fun r p => G s r (q + p)]
  --> ⊢ (iter m k fun a => F a * iter n k fun l => f' l * G a.sum l.sum (sqs a + sqs l)) = iter m k fun a => F' a * iter n k fun x => f' x * G a.sum x.sum (sqs a + sqs x)
  exact h hm fun s q => iter n k fun b => f' b * G s b.sum (q + sqs b)

/-- If `e`, the chains have the same law. -/
def cross (e : Bool) (N : ℕ) (s r q : ℝ) : ℝ := if e then ((s + r) ^ 2 - q) / (2 * N + 1) else 2 * s * r / (N + 1)

theorem pairs_cross (hm : Avg m) (hn : Avg n) (he : e → m = n) (N : ℕ) (G : ℝ → ℝ → ℝ) : let H := stat fun s r q => G (cross e N s r q) q
    pairs m n (N + 1) (fun a => stat (cross e N) a * H a) = 2 * (N + 1) * pairs m n (N + 1) fun a => a.1.headI * (a.2.headI * H a) := by
  cases e
  --> he : false = true → m = n
  --> ⊢ let H := stat fun s r q => G (cross false N s r q) q; (pairs m n (N + 1) fun a => stat (cross false N) a * H a) = …
  · convert congr(2 / (N + 1) * $(Like.pairs (like_sum N id) (like_sum N id) hm hn fun s r q => G (cross false N s r q) q)) using 1 <;>
      simp only [pairs, ← (hm.iter _).mul, ← (hn.iter _).mul] <;> congr! 4 <;> simp [stat, cross] <;> field
  --> he : true = true → m = n
  --> ⊢ let H := stat fun s r q => G (cross true N s r q) q; (pairs m n (N + 1) fun a => stat (cross true N) a * H a) = …
  obtain rfl := he rfl
  --> hn : Avg m;  he : true = true → m = m
  --> ⊢ let H := …; (pairs m m (N + 1) …) = 2 * (↑N + 1) * pairs m m (N + 1) …
  let H (s q) := G ((s ^ 2 - q) / (2 * N + 1)) q / (2 * N + 1)
  have L := congr($(like_sum (N + N + 1) id hm fun s q => s * H s q) - $(like_sum (N + N + 1) (· ^ 2) hm H))
  --> L : ((iter m (N + N + 1 + 1) fun l => (fun x => (List.map id x).sum) l * (l.sum * H l.sum (sqs l))) - iter m (N + N + 1 + 1) fun l => (fun x => (List.map (fun x => x ^ 2) x).sum) l * H l.sum (sqs l)) = (iter m (N + N + 1 + 1) fun l => (fun l => (↑(N + N + 1) + 1) * id l.headI) l * (l.sum * H l.sum (sqs l))) - iter m (N + N + 1 + 1) fun l => (fun l => (↑(N + N + 1) + 1) * l.headI ^ 2) l * H l.sum (sqs l)
  simp only [← (hm.iter _).sub] at L
  --> L : (iter m (N + N + 1 + 1) fun a => (List.map id a).sum * (a.sum * H a.sum (sqs a)) - (List.map (fun x => x ^ 2) a).sum * H a.sum (sqs a)) = iter m (N + N + 1 + 1) fun a => (↑(N + N + 1) + 1) * id a.headI * (a.sum * H a.sum (sqs a)) - (↑(N + N + 1) + 1) * a.headI ^ 2 * H a.sum (sqs a)
  refine .trans ?_ (L.trans (.trans ?_ (.trans (congrArg m (funext fun y =>
    like_sum (N + N) id hm fun s q => 2 * (N + 1) * y * H (y + s) (y ^ 2 + q))) ?_)))
  --> ⊢ (pairs m m (N + 1) fun a => stat (cross true N) a * stat (fun s r q => G (cross true N s r q) q) a) = iter m (N + N + 1 + 1) fun a => (List.map id a).sum * (a.sum * H a.sum (sqs a)) - (List.map (fun x => x ^ 2) a).sum * H a.sum (sqs a)
  · rw [show N + N + 1 + 1 = N + 1 + (N + 1) by ring, iter_add, pairs]
    --> ⊢ (iter m (N + 1) fun a => iter m (N + 1) fun b => stat (cross true N) (a, b) * stat … (a, b)) = iter m (N + 1) fun a => iter m (N + 1) fun b => (List.map id (a ++ b)).sum * ((a ++ b).sum * H (a ++ b).sum (sqs (a ++ b))) - (List.map (fun x => x ^ 2) (a ++ b)).sum * H (a ++ b).sum (sqs (a ++ b))
    congr! 4; simp [stat, cross, H, sqs]; /-> x✝¹ x✝ : List ℝ  ⊢ (long) -/ ring
  --> ⊢ (iter m (N + N + 1 + 1) fun a => (↑(N + N + 1) + 1) * id a.headI * (a.sum * H a.sum (sqs a)) - (↑(N + N + 1) + 1) * a.headI ^ 2 * H a.sum (sqs a)) = m fun y => iter m (N + N + 1) fun l => (fun x => (List.map id x).sum) l * (2 * (↑N + 1) * y * H (y + l.sum) (y ^ 2 + sqs l))
  · rw [iter]; congr! 4; simp; /-> x✝¹ : ℝ;  x✝ : List ℝ  ⊢ (↑N + ↑N + 1 + 1) * x✝¹ * ((x✝¹ + x✝.sum) * H (x✝¹ + x✝.sum) (x✝¹ ^ 2 + sqs x✝)) - (↑N + ↑N + 1 + 1) * x✝¹ ^ 2 * H (x✝¹ + x✝.sum) (x✝¹ ^ 2 + sqs x✝) = x✝.sum * (2 * (↑N + 1) * x✝¹ * H (x✝¹ + x✝.sum) (x✝¹ ^ 2 + sqs x✝)) -/ ring
  --> ⊢ (m fun y => iter m (N + N + 1) fun l => (fun l => (↑(N + N) + 1) * id l.headI) l * (2 * (↑N + 1) * y * H (y + l.sum) (y ^ 2 + sqs l))) = 2 * (↑N + 1) * pairs m m (N + 1) fun a => a.1.headI * (a.2.headI * stat (fun s r q => G (cross true N s r q) q) a)
  simp only [pairs, iter, iter_add (k := N), ← hm.1.mul, ← (hm.iter _).mul, (hm.iter N).comm hm.1]
  --> ⊢ (m fun y => m fun y_1 => iter m N fun a => iter m N fun b => (↑(N + N) + 1) * id (y_1 :: (a ++ b)).headI * (2 * (↑N + 1) * y * H (y + (y_1 :: (a ++ b)).sum) (y ^ 2 + sqs (y_1 :: (a ++ b))))) = m fun x => m fun x_1 => iter m N fun x_2 => iter m N fun x_3 => 2 * (↑N + 1) * ((x :: x_2).headI * ((x_1 :: x_3).headI * stat … (x :: x_2, x_1 :: x_3)))
  congr! 8; simp [stat, cross, H, sqs, add_assoc, add_left_comm]; /-> x✝³ x✝² : ℝ;  x✝¹ x✝ : List ℝ  ⊢ (long) -/ field

theorem cross_le {a b : List ℝ} (ha : a.length = N + 1) (hb : b.length = N + 1) : |stat (cross e N) (a, b)| ≤ sqs a + sqs b := by
  have := ha ▸ sum_sq_le a
  --> this : a.sum ^ 2 ≤ ↑(N + 1) * sqs a
  have := hb ▸ sum_sq_le b
  --> this : b.sum ^ 2 ≤ ↑(N + 1) * sqs b
  have := mul_nonneg N.cast_nonneg (add_nonneg (sqs_nonneg a) (sqs_nonneg b))
  --> this : 0 ≤ ↑N * (sqs a + sqs b)
  unfold stat cross
  --> ⊢ |if e = true then (((a, b).1.sum + (a, b).2.sum) ^ 2 - (sqs (a, b).1 + sqs (a, b).2)) / (2 * ↑N + 1) else 2 * (a, b).1.sum * (a, b).2.sum / (↑N + 1)| ≤ sqs a + sqs b
  push_cast at *
  --> this✝ : a.sum ^ 2 ≤ (↑N + 1) * sqs a;  this : b.sum ^ 2 ≤ (↑N + 1) * sqs b
  --> ⊢ |if e = true then ((a.sum + b.sum) ^ 2 - (sqs a + sqs b)) / (2 * ↑N + 1) else 2 * a.sum * b.sum / (↑N + 1)| ≤ sqs a + sqs b
  split <;> rw [abs_le, le_div_iff₀ (by positivity), div_le_iff₀ (by positivity)] <;> constructor <;>
    linarith [sq_nonneg (a.sum - b.sum), sq_nonneg (a.sum + b.sum)]

theorem two_max_le (h : |σ| = 1) (y x : ℝ) : 2 * max (σ * y * x) 0 ≤ y ^ 2 + x ^ 2 := by
  grw [max_le (le_abs_self _) (abs_nonneg _)]
  --> ⊢ 2 * |σ * y * x| ≤ y ^ 2 + x ^ 2
  simpa [h, mul_assoc] using two_mul_le_add_sq |y| |x|

structure Plan where
  (σ p : ℝ)
  (e : Bool)
  (more loop : ℕ)

namespace Plan

variable (P : Plan)

def score (s r q : ℝ) : ℝ := min (P.σ * cross P.e (P.more + P.loop) s r q / q) 1

def excess (T : ℝ) : ℝ := 1 - P.p / max T P.p

def full (m n : Mean ℝ) (k : ℕ) (φ : ℝ → ℝ) (s r q : ℝ) : ℝ := pairs m n k (stat fun a b c => φ (P.score (s + a) (r + b) (q + c)))

def rare (m n : Mean ℝ) (i j : ℕ) (s z r x q : ℝ) : ℝ := iter m (P.more + i) fun a => iter n (P.more + j) fun b =>
  max (P.σ * ballot i s z a * ballot j r x b) 0 * P.excess (P.score (s + a.sum) (r + b.sum) (q + (sqs a + sqs b)))

def worth (m n : Mean ℝ) (y x : ℝ) : ℝ :=
  P.full m n (P.more + P.loop) (min · P.p) y x (y ^ 2 + x ^ 2) + 2 / (y ^ 2 + x ^ 2) * P.rare m n P.loop P.loop y y x x (y ^ 2 + x ^ 2)

theorem score_comm : P.score s r q = P.score r s q := by unfold score cross; /-> ⊢ min ((P.σ * if P.e = true then ((s + r) ^ 2 - q) / (2 * ↑(P.more + P.loop) + 1) else 2 * s * r / (↑(P.more + P.loop) + 1)) / q) 1 = min ((P.σ * if P.e = true then ((r + s) ^ 2 - q) / (2 * ↑(P.more + P.loop) + 1) else 2 * r * s / (↑(P.more + P.loop) + 1)) / q) 1 -/ ring_nf

theorem worth_neg (y x : ℝ) : P.worth (fun f => m (f <| -·)) (fun f => n (f <| -·)) (-y) (-x) = P.worth m n y x := by
  simp [worth, full, rare, pairs, stat, iter_map, ballot_neg, sqs, Function.comp_def, ← List.sum_neg, ← neg_add, -neg_add_rev, score, cross]

theorem excess_spec (hp : 0 < P.p ∧ P.p ≤ 1) (h : c ≤ 1) : 0 ≤ P.excess c ∧ P.excess c ≤ 1 - P.p := by
  have := hp.1
  --> this : 0 < P.p
  exact ⟨sub_nonneg.2 (div_le_one_of_le₀ (le_max_right ..) (by positivity)), sub_le_sub_left (le_div_self this.le (by positivity) (max_le h hp.2)) _⟩

variable (hm : Avg m) (hn : Avg n) (hp : 0 < P.p ∧ P.p ≤ 1)
include hm hn

theorem mul_full : c * P.full m n k y s r q = P.full m n k (c * y ·) s r q := by simp only [full, pairs, stat, (hm.iter _).mul, (hn.iter _).mul]

theorem rare_zero (z x : ℝ) : P.rare m n 0 0 s z r x q = max (P.σ * z * x) 0 * P.full m n P.more P.excess s r q := by
  simp only [rare, full, pairs, stat, ballot, (hm.iter _).mul, (hn.iter _).mul, add_zero]

theorem rare_succ (z x : ℝ) : P.rare m n (i + 1) j s z r x q = m fun y => P.rare n m j i r x (s + y) (med z (s + y)) (q + y ^ 2) := by
  refine congrArg m (funext fun y => .trans ?_ ((hm.iter _).comm (hn.iter _) _))
  --> y : ℝ
  --> ⊢ (iter m (P.more.add i) fun l => (fun a => iter n (P.more + j) fun b => max (P.σ * ballot (i + 1) s z a * ballot j r x b) 0 * P.excess (P.score (s + a.sum) (r + b.sum) (q + (sqs a + sqs b)))) (y :: l)) = iter m (P.more + i) fun a => iter n (P.more + j) fun a_1 => max (P.σ * ballot j r x a_1 * ballot i (s + y) (med z (s + y)) a) 0 * P.excess (P.score (r + a_1.sum) (s + y + a.sum) (q + y ^ 2 + (sqs a_1 + sqs a)))
  congr! 2; beta_reduce; congr! 2
  --> x✝¹ x✝ : List ℝ
  --> ⊢ max (P.σ * ballot (i + 1) s z (y :: x✝¹) * ballot j r x x✝) 0 * P.excess (P.score (s + (y :: x✝¹).sum) (r + x✝.sum) (q + (sqs (y :: x✝¹) + sqs x✝))) = max (P.σ * ballot j r x x✝ * ballot i (s + y) (med z (s + y)) x✝¹) 0 * P.excess (P.score (r + x✝.sum) (s + y + x✝¹.sum) (q + y ^ 2 + (sqs x✝ + sqs x✝¹)))
  rw [score_comm]; simp only [ballot, List.sum_cons, sqs_cons]; /-> ⊢ max (P.σ * … * ballot j r x x✝) 0 * P.excess (P.score (r + x✝.sum) (s + (y + x✝¹.sum)) (q + (y ^ 2 + sqs x✝¹ + sqs x✝))) = max (P.σ * ballot j r x x✝ * ballot i (s + y) (med z (s + y)) x✝¹) 0 * … -/ ring_nf

include hp

theorem rare_le (z x : ℝ) : P.rare m n i j s z r x q ≤ max (P.σ * z * x) 0 * (1 - P.p) := hm.iter_le fun a _ => hn.iter_le fun b _ => by
  --> ⊢ max (P.σ * ballot i s z a * ballot j r x b) 0 * P.excess (P.score (s + a.sum) (r + b.sum) (q + (sqs a + sqs b))) ≤ max (P.σ * z * x) 0 * (1 - P.p)
  grw [(P.excess_spec (c := P.score ..) hp (min_le_right ..)).2, ballot_le, mul_right_comm, ballot_le, mul_right_comm] <;> simp [hp]

theorem rare_start (hσ : |P.σ| = 1) (y x : ℝ) : 2 / (y ^ 2 + x ^ 2) * P.rare m n i j s y r x q ≤ 1 - P.p := by
  grw [P.rare_le hm hn hp, ← mul_assoc, div_mul_eq_mul_div]
  --> ⊢ 2 * max (P.σ * y * x) 0 / (y ^ 2 + x ^ 2) * (1 - P.p) ≤ 1 - P.p
  exact mul_le_of_le_one_left (by simp [hp]) (div_le_one_of_le₀ (two_max_le hσ ..) (by positivity))

theorem worth_le (hσ : |P.σ| = 1) (y x : ℝ) : P.worth m n y x ≤ 1 :=
  (add_le_add (hm.iter_le fun _ _ => hn.iter_le fun _ _ => min_le_right ..) (P.rare_start hm hn hp hσ ..)).trans_eq (add_sub_cancel P.p 1)

theorem le_worth (hσ : |P.σ| = 1) (he : P.e → m = n) :
    2 * P.σ * (m (·) * n (·)) ≤ m (fun y => y ^ 2 * n (P.worth m n y)) + n fun y => y ^ 2 * m (P.worth n m y) := by
  set N := P.more + P.loop with hN
  let Z (l : List ℝ) := ballot P.loop l.headI l.headI l.tail
  let V (a : List ℝ × List ℝ) := min (stat P.score a) P.p + 2 / (a.1.headI ^ 2 + a.2.headI ^ 2) * (max (P.σ * Z a.1 * Z a.2) 0 * P.excess (stat P.score a))
  have W {m n} (hm : Avg m) (hn : Avg n) : m (fun y => y ^ 2 * n (P.worth m n y)) = pairs m n (N + 1) fun a => a.1.headI ^ 2 * V a := by
    unfold worth
    --> ⊢ (m fun y => y ^ 2 * n fun x => P.full m n (P.more + P.loop) (fun x => min x P.p) y x (y ^ 2 + x ^ 2) + 2 / (y ^ 2 + x ^ 2) * P.rare m n P.loop P.loop y y x x (y ^ 2 + x ^ 2)) = …
    simp [pairs, iter, V, Z, full, rare, stat, (hm.iter _).comm hn.1, (hm.iter _).mul, (hn.iter _).mul, hn.1.mul, (hm.iter _).add, (hn.iter _).add, N, add_add_add_comm]
  have L : Lin (pairs m n (N + 1)) := (hm.iter _).bind fun a => (hn.iter _).bind fun b => .pure (a, b)
  have S : pairs n m (N + 1) (fun a => a.1.headI ^ 2 * V a) = pairs m n (N + 1) fun a => a.2.headI ^ 2 * V a :=
    ((hn.iter _).comm (hm.iter _) _).trans (by simp only [pairs, V, stat, P.score_comm, add_comm, mul_right_comm P.σ])
  have C {m} (h : Avg m) (c) : iter m N (fun _ => c) = c :=
    (h.iter_le (by simp)).antisymm (by simpa using ((h.iter N).mul (-1) fun _ => c).ge.trans (h.iter_le fun _ _ => le_rfl))
  --> C : ∀ {m : Mean ℝ}, Avg m → ∀ (c : ℝ), (iter m N fun x => c) = c
  have e0 : m (·) * n (·) = pairs m n (N + 1) fun a => a.1.headI * a.2.headI := by
    rw [mul_comm, ← hm.1.mul]; /-> ⊢ (m fun x => (n fun x => x) * x) = pairs m n (N + 1) fun a => a.1.headI * a.2.headI -/ simp only [pairs, iter, List.headI_cons, C hm, C hn, hn.1.mul, mul_comm (n _)]
  have e1 := Like.pairs (k := N + 1) (F := Z) (f := Z) (like_ballot _ _) (like_ballot _ _) hm hn (P.excess <| P.score · · ·)
  --> e1 : (pairs m n (N + 1) fun a => Z a.1 * (Z a.2 * stat (fun x1 x2 x3 => P.excess (P.score x1 x2 x3)) a)) = pairs m n (N + 1) fun a => a.1.headI * (a.2.headI * stat (fun x1 x2 x3 => P.excess (P.score x1 x2 x3)) a)
  have e2 := Like.pairs (f := fun _ => 1) (like_sum N (· ^ 2)) (fun _ _ => rfl) hm hn fun s r q => min (P.score s r q) P.p
  --> e2 : (pairs m n (N + 1) fun a => (List.map (fun x => x ^ 2) a.1).sum * (1 * stat (fun s r q => min (P.score s r q) P.p) a)) = pairs m n (N + 1) fun a => (↑N + 1) * a.1.headI ^ 2 * (1 * stat (fun s r q => min (P.score s r q) P.p) a)
  have e3 := Like.pairs (F := fun _ => 1) (fun _ _ => rfl) (like_sum N (· ^ 2)) hm hn fun s r q => min (P.score s r q) P.p
  --> e3 : (pairs m n (N + 1) fun a => 1 * ((List.map (fun x => x ^ 2) a.2).sum * stat (fun s r q => min (P.score s r q) P.p) a)) = pairs m n (N + 1) fun a => 1 * ((↑N + 1) * a.2.headI ^ 2 * stat (fun s r q => min (P.score s r q) P.p) a)
  have e4 := pairs_cross hm hn he N fun c q => P.p / max (min (P.σ * c / q) 1) P.p
  --> e4 : have H := stat fun s r q => P.p / max (min (P.σ * cross P.e N s r q / q) 1) P.p; (pairs m n (N + 1) fun a => stat (cross P.e N) a * H a) = 2 * (↑N + 1) * pairs m n (N + 1) fun a => a.1.headI * (a.2.headI * H a)
  have E := sub_eq_zero.2 congr(2 * P.σ * $e1 + (N + 1 : ℝ)⁻¹ * (P.σ * $e4 - $e2 - $e3)).symm
  rw [W hm hn, W hn hm, S, e0, ← sub_nonpos, ← E, ← sub_nonpos]
  simp only [← L.mul, ← L.add, ← L.sub]
  refine hm.iter_le fun a ha => hn.iter_le fun b hb => ?_
  --> a : List ℝ;  ha : a.length = N + 1;  b : List ℝ;  hb : b.length = N + 1  ⊢ (long)
  clear E e0 e1 e2 e3 e4 C S L W
  have h := cross_le (e := P.e) ha hb
  --> h : |stat (cross P.e N) (a, b)| ≤ sqs a + sqs b  ⊢ (long)
  rw [← one_mul |_|, ← hσ, ← abs_mul] at h
  --> h : |P.σ * stat (cross P.e N) (a, b)| ≤ sqs a + sqs b  ⊢ (long)
  have h1 : stat P.score (a, b) * (sqs a + sqs b) = P.σ * stat (cross P.e N) (a, b) :=
    congr($(min_eq_left (div_le_one_of_le₀ (le_of_abs_le h) ((abs_nonneg _).trans h))) * _).trans (div_mul_cancel_of_imp fun e => abs_nonpos_iff.1 (e ▸ h))
  have h2 := div_mul_cancel_of_imp (a := max (P.σ * Z a * Z b) 0) (b := a.headI ^ 2 + b.headI ^ 2) fun e =>
    le_antisymm ((ballot_le ..).trans (by simp_all [add_eq_zero_iff_of_nonneg, sq_nonneg])) (le_max_right ..)
  --> h2 : max (P.σ * Z a * Z b) 0 / (a.headI ^ 2 + b.headI ^ 2) * (a.headI ^ 2 + b.headI ^ 2) = max (P.σ * Z a * Z b) 0
  --> ⊢ (long)
  have h3 := mul_le_mul_of_nonneg_right (le_max_left (P.σ * Z a * Z b) 0) (P.excess_spec (c := stat P.score (a, b)) hp (min_le_right ..)).1
  --> h3 : P.σ * Z a * Z b * P.excess (stat P.score (a, b)) ≤ max (P.σ * Z a * Z b) 0 * P.excess (stat P.score (a, b))
  --> ⊢ (long)
  have h4 (T) : min T P.p = T * (P.p / max T P.p) := by rw [← mul_div_assoc, eq_div_iff (lt_max_of_lt_right hp.1).ne', min_mul_max]
  have h5 : (N + 1 : ℝ)⁻¹ * (N + 1) = 1 := by field
  simp only [V, stat, show ∀ s r q, min (P.σ * cross P.e N s r q / q) 1 = P.score s r q from fun _ _ _ => rfl, ← sqs.eq_1, h4, excess] at h1 h3 ⊢
  --> h1 : P.score a.sum b.sum (sqs a + sqs b) * (sqs a + sqs b) = P.σ * cross P.e N a.sum b.sum (sqs a + sqs b)
  --> h3 : P.σ * Z a * Z b * (1 - P.p / max (P.score a.sum b.sum (sqs a + sqs b)) P.p) ≤ max (P.σ * Z a * Z b) 0 * (1 - P.p / max (P.score a.sum b.sum (sqs a + sqs b)) P.p)
  --> ⊢ (long)
  generalize P.score .. = T at *
  --> T : ℝ;  h1 : T * (sqs a + sqs b) = P.σ * cross P.e N a.sum b.sum (sqs a + sqs b)
  --> h3 : P.σ * Z a * Z b * (1 - P.p / max T P.p) ≤ max (P.σ * Z a * Z b) 0 * (1 - P.p / max T P.p)
  --> ⊢ (long)
  linear_combination 2 * h3 - 2 * (1 - P.p / max T P.p) * h2 +
    P.p / max T P.p * ((T * (a.headI ^ 2 + b.headI ^ 2) - 2 * P.σ * a.headI * b.headI) * h5 - (N + 1 : ℝ)⁻¹ * h1)

end Plan

end

end W.Est
end

section -- W.Defs
/-!
# Words, slots and links: the vocabulary that all modules share

See notes/SPEC.md. Nothing here knows about the lattice.
-/

namespace W

open Finset Numerics

noncomputable section

/-- Leg `2 * k` is the stretch of the positive half-axis, outside the wall, that has exactly `k`
particles on or beyond it. Leg `2 * k + 1` is its mirror image. `0` and `1` mean "no leg". -/
abbrev Leg := Fin 20

/-- A length, or else a letter, for each leg of one axis. A leg is closed if this is `0`. -/
abbrev Word := Leg → ℕ

/-- The open legs of `a` are the set bits of `m`. -/
def Fits (m : ℕ) (a : Word) : Prop := ∀ l : Leg, a l ≠ 0 ↔ m.testBit l

def Leg.mirror (l : Leg) : Leg := ⟨l + 1 - l % 2 * 2, by omega⟩

def Word.mirror (a : Word) : Word := fun l => a l.mirror

/-- The value at length `D` of letter `j` of basis `k`. Letter `0` is the delta function at `0`. -/
def tm (k : ℕ) : (D j : ℕ) → ℝ
  | 0, j => if j = 0 then 1 else 0
  | D + 1, j => ∑ i ∈ range (j + 1), tm k D i * Shift k i j

/-- The value at lengths `D` of the word `a`. -/
def psi (D a : Word) : ℝ := ∏ l : Leg, tm (l / 2) (D l) (a l)

/-- What a move does to one axis: leg `dn` shrinks by one, then leg `up` grows by one.
The slot applies only if `close` says correctly whether `dn` shrinks to nothing. -/
@[ext] structure Slot where
  dn : Leg
  up : Leg
  close : Bool
  deriving DecidableEq

namespace Slot

variable (s : Slot)

def id : Slot := ⟨0, 0, false⟩

abbrev Lowers (l : Leg) : Prop := l = s.dn ∧ 2 ≤ l.1

abbrev Raises (l : Leg) : Prop := l = s.up ∧ 2 ≤ l.1

abbrev Ok (D : Word) : Prop := 2 ≤ s.dn.1 → D s.dn ≠ 0 ∧ (s.close ↔ D s.dn = 1)

def move (D : Word) : Word := fun l =>
  D l - (if s.Lowers l then 1 else 0) + if s.Raises l then 1 else 0

/-- The source word `b`, read after the move from `D`. -/
def pos (D b : Word) : ℝ := if s.Ok D then psi (s.move D) b else 0

def dnMat (l : Leg) (i m : ℕ) : ℝ :=
  if s.Lowers l then (if s.close ↔ m = 0 then Shift (l / 2) m i else 0) else if i = m then 1 else 0

def upMat (l : Leg) (m j : ℕ) : ℝ :=
  if s.Raises l then Shift (l / 2) m j else if m = j then 1 else 0

/-- The same in coefficients: `s.pos D b = ∑ a, psi D a * s.mat a b`, a finite sum. -/
def mat (a b : Word) : ℝ := ∏ l, ∑ m ∈ range (a l + 1), s.dnMat l (a l) m * s.upMat l m (b l)

end Slot

/-- Coefficients of (x-word, y-word). -/
abbrev Block := Word × Word →₀ ℝ

def Block.pair (B : Block) (u v : Word → ℝ) : ℝ := B.sum fun w c => c * u w.1 * v w.2

/-- One term of a residual. In practice one of the two slots does nothing. -/
structure Link where
  weight : ℝ
  x : Slot
  y : Slot
  src : Block

/-- The function that a list of links defines on one pattern: its coefficient at `(a, b)`, ... -/
def coef (L : List Link) (a b : Word) : ℝ :=
  (L.map fun k => k.weight * k.src.pair (k.x.mat a) (k.y.mat b)).sum

/-- ... its coefficient at the x-word `a` when the y-legs have lengths `Y`, ... -/
def half (L : List Link) (a Y : Word) : ℝ :=
  (L.map fun k => k.weight * k.src.pair (k.x.mat a) (k.y.pos Y)).sum

/-- ... and its value at lengths `(X, Y)`. -/
def full (L : List Link) (X Y : Word) : ℝ :=
  (L.map fun k => k.weight * k.src.pair (k.x.pos X) (k.y.pos Y)).sum

end

end W
end

section -- W.Basis
/-! # The bases are orthonormal, and slots are banded matrices in them -/

namespace W

open Finset Numerics Function

noncomputable section

variable {k D E i j m n : ℕ} {X Y a b : Word} {L L' : List Link} {s : Slot}

/-! ## Letters -/

namespace Basis

theorem hasSum_mul {α β : Type*} {f : α → ℝ} {g : β → ℝ} {a b : ℝ} (hf : HasSum f a) (hg : HasSum g b) :
    HasSum (fun x : α × β => f x.1 * g x.2) (a * b) :=
  hf.mul hg (summable_mul_of_summable_norm hf.summable.norm hg.summable.norm)

theorem hasSum_pi {f : Fin n → ℕ → ℝ} {t : Fin n → ℝ} (h : ∀ l, HasSum (f l) (t l)) :
    HasSum (fun X : Fin n → ℕ => ∏ l, f l (X l)) (∏ l, t l) := by
  induction n with
  --> f : Fin 0 → ℕ → ℝ;  t : Fin 0 → ℝ;  h : ∀ (l : Fin 0), HasSum (f l) (t l)
  | zero => simpa using hasSum_fintype fun _ : Fin 0 → ℕ => (1 : ℝ)
  | succ n ih =>
    --> ih : ∀ {f : Fin n → ℕ → ℝ} {t : Fin n → ℝ}, (∀ (l : Fin n), HasSum (f l) (t l)) → HasSum (fun X => ∏ l, f l (X l)) (∏ l, t l)
    --> f : Fin (n + 1) → ℕ → ℝ;  t : Fin (n + 1) → ℝ;  h : ∀ (l : Fin (n + 1)), HasSum (f l) (t l)
    rw [← (Fin.consEquiv fun _ => ℕ).hasSum_iff]
    --> ⊢ HasSum ((fun X => ∏ l, f l (X l)) ∘ ⇑(Fin.consEquiv fun x => ℕ)) (∏ l, t l)
    simp only [Fin.prod_univ_succ]
    --> ⊢ HasSum ((fun X => f 0 (X 0) * ∏ i, f i.succ (X i.succ)) ∘ ⇑(Fin.consEquiv fun x => ℕ)) (t 0 * ∏ i, t i.succ)
    exact (hasSum_mul (h 0) (ih fun l => h l.succ)).congr_fun fun _ => by simp

theorem exists_ne_zero {α : Type*} {f : α → ℝ} {t : ℝ} (h : HasSum f t) (ht : t ≠ 0) : ∃ x, f x ≠ 0 := by
  contrapose! ht
  --> ht : ∀ (x : α), f x = 0  ⊢ t = 0
  exact h.unique (hasSum_zero.congr_fun ht)

theorem hasSum_range {f : ℕ → ℝ} (h : ∀ i, f i ≠ 0 → i < n) : HasSum f (∑ i ∈ range n, f i) :=
  hasSum_sum_of_ne_finset_zero (by grind)

theorem sum_range_eq {f : ℕ → ℝ} (h : ∀ i, f i ≠ 0 → i < m) (hn : m ≤ n) :
    ∑ i ∈ range m, f i = ∑ i ∈ range n, f i := (hasSum_range h).unique (hasSum_range (by grind))

theorem sum_gram {α β : Type*} (S : Finset α) (T : Finset β) (A : α → β → ℝ) (u v : β → ℝ) :
    ∑ m ∈ S, (∑ i ∈ T, A m i * u i) * ∑ j ∈ T, A m j * v j =
      ∑ i ∈ T, ∑ j ∈ T, (∑ m ∈ S, A m i * A m j) * (u i * v j) := by
  simp only [sum_mul_sum]
  --> ⊢ ∑ x ∈ S, ∑ i ∈ T, ∑ j ∈ T, A x i * u i * (A x j * v j) = …
  simp only [sum_mul, sum_comm (s := S)]
  --> ⊢ ∑ x ∈ T, ∑ y ∈ T, ∑ x_1 ∈ S, A x_1 x * u x * (A x_1 y * v y) = ∑ x ∈ T, ∑ x_1 ∈ T, ∑ i ∈ S, A i x * A i x_1 * (u x * v x_1)
  congr! 3
  --> x✝² : β;  a✝² : x✝² ∈ T;  x✝¹ : β;  a✝¹ : x✝¹ ∈ T;  x✝ : α;  a✝ : x✝ ∈ S
  --> ⊢ A x✝ x✝² * u x✝² * (A x✝ x✝¹ * v x✝¹) = A x✝ x✝² * A x✝ x✝¹ * (u x✝² * v x✝¹)
  ring

def cosine (k i : ℕ) : ℝ := √(1 - Pole k i ^ 2)

def carry (k i j : ℕ) : ℝ := if i < j then ∏ m ∈ Ico (i + 1) j, -Pole k m else 0

theorem Shift_eq : Shift k i j = (if i = j then Pole k i else 0) + cosine k i * cosine k j * carry k i j := by
  simp only [Shift, carry, cosine, prod_Ico_eq_prod_range, Nat.sub_sub]
  --> ⊢ (if j < i then 0 else if i = j then Pole k i else √(1 - Pole k i ^ 2) * √(1 - Pole k j ^ 2) * ∏ x ∈ range (j - (i + 1)), -Pole k (i + 1 + x)) = (if i = j then Pole k i else 0) + √(1 - Pole k i ^ 2) * √(1 - Pole k j ^ 2) * if i < j then ∏ x ∈ range (j - (i + 1)), -Pole k (i + 1 + x) else 0
  grind

theorem carry_of_le (h : j ≤ i) : carry k i j = 0 := if_neg h.not_gt

theorem carry_succ : carry k i (j + 1) = if i = j then 1 else -Pole k j * carry k i j := by
  obtain h | rfl | h := lt_trichotomy i j
  --> h : i < j
  · simp [carry, h, h.le, h.ne, prod_Ico_succ_top h, mul_comm]
  --> ⊢ carry k i (i + 1) = if i = i then 1 else -Pole k i * carry k i i
  · simp [carry]
  --> h : j < i
  · simp [carry_of_le h, carry_of_le h.le, h.ne']

theorem carry_pred : carry k i j = if j = i + 1 then 1 else -Pole k (i + 1) * carry k (i + 1) j := by
  obtain h | rfl | h := lt_trichotomy (i + 1) j
  --> h : i + 1 < j
  · simp [carry, h, show i < j by omega, h.ne', prod_eq_prod_Ico_succ_bot h]
  --> ⊢ carry k i (i + 1) = if i + 1 = i + 1 then 1 else -Pole k (i + 1) * carry k (i + 1) (i + 1)
  · simp [carry]
  --> h : j < i + 1
  · simp [carry_of_le (Nat.le_of_lt_succ h), carry_of_le h.le, h.ne]

theorem nextZero_spec (k i : ℕ) :
    i ≤ nextZero k i ∧ Pole k (nextZero k i) = 0 ∧ ∀ m, i ≤ m → Pole k m = 0 → nextZero k i ≤ m := by
  fun_induction nextZero k i
  --> h✝¹ : x✝ < 128;  h✝ : Pole k x✝ = 0
  --> ⊢ x✝ ≤ x✝ ∧ Pole k x✝ = 0 ∧ ∀ (m : ℕ), x✝ ≤ m → Pole k m = 0 → x✝ ≤ m
  · grind
  --> h✝¹ : x✝ < 128;  h✝ : ¬Pole k x✝ = 0
  --> ih1✝ : x✝ + 1 ≤ nextZero k (x✝ + 1) ∧ Pole k (nextZero k (x✝ + 1)) = 0 ∧ ∀ (m : ℕ), x✝ + 1 ≤ m → Pole k m = 0 → nextZero k (x✝ + 1) ≤ m
  --> ⊢ x✝ ≤ nextZero k (x✝ + 1) ∧ Pole k (nextZero k (x✝ + 1)) = 0 ∧ ∀ (m : ℕ), x✝ ≤ m → Pole k m = 0 → nextZero k (x✝ + 1) ≤ m
  · grind
  --> h✝ : ¬x✝ < 128  ⊢ x✝ ≤ x✝ ∧ Pole k x✝ = 0 ∧ ∀ (m : ℕ), x✝ ≤ m → Pole k m = 0 → x✝ ≤ m
  · exact ⟨le_rfl, if_neg (by omega), by grind⟩

end Basis

open W.Basis

theorem Pole_zero : Pole k 0 = 0 := by simp [Pole]

theorem lt_BandHi (k i : ℕ) : i < BandHi k i := (nextZero_spec k _).1

theorem Pole_BandHi (k i : ℕ) : Pole k (BandHi k i) = 0 := (nextZero_spec k _).2.1

theorem BandHi_le (h : i < m) (hm : Pole k m = 0) : BandHi k i ≤ m := (nextZero_spec k _).2.2 m h hm

theorem BandHi_mono (h : i ≤ j) : BandHi k i ≤ BandHi k j := BandHi_le (h.trans_lt (lt_BandHi k j)) (Pole_BandHi k j)

theorem BandLo_le_iff : BandLo k j ≤ i ↔ j ≤ BandHi k i := by
  have := lt_BandHi k i
  --> this : i < BandHi k i
  have := Pole_BandHi k i
  --> this : Pole k (BandHi k i) = 0
  have := @BandHi_le k i
  --> this : ∀ {m : ℕ}, i < m → Pole k m = 0 → BandHi k i ≤ m
  fun_induction BandLo k j <;> grind

theorem Basis.carry_of_lt (h : BandHi k i < j) : carry k i j = 0 := by
  rw [carry, prod_eq_zero (mem_Ico.2 ⟨lt_BandHi k i, h⟩) (by simp [Pole_BandHi]), ite_self]

theorem Shift_ne_zero (h : Shift k i j ≠ 0) : j ≠ 0 ∧ i ≤ j ∧ j ≤ BandHi k i := by
  have := lt_BandHi k i
  --> this : i < BandHi k i
  have := @carry_of_lt k i j
  --> this : BandHi k i < j → carry k i j = 0
  have := @carry_of_le k i j
  --> this : j ≤ i → carry k i j = 0
  have := @Pole_zero k
  --> this : Pole k 0 = 0
  rw [Shift_eq] at h
  --> h : (if i = j then Pole k i else 0) + cosine k i * cosine k j * carry k i j ≠ 0
  grind

theorem Shift_of_lt (h : j < i) : Shift k i j = 0 := if_pos h

@[simp] theorem Shift_zero : Shift k i 0 = 0 := by_contra fun h => (Shift_ne_zero h).1 rfl

theorem Basis.sum_mul_Shift (v : ℕ → ℝ) (h : j < n) :
    ∑ i ∈ range (j + 1), v i * Shift k i j = ∑ i ∈ range n, v i * Shift k i j :=
  sum_range_eq (fun _ h => Nat.lt_succ_of_le (Shift_ne_zero (right_ne_zero_of_mul h)).2.1) h

theorem tm_letter_zero : tm k D 0 = if D = 0 then 1 else 0 := by cases D <;> simp [tm]

theorem tm_ne_zero (h : tm k D j ≠ 0) : D = 0 ↔ j = 0 := by
  constructor <;> rintro rfl
  --> h : tm k 0 j ≠ 0  ⊢ j = 0
  · simpa [tm] using h
  --> h : tm k D 0 ≠ 0  ⊢ D = 0
  · simpa [tm_letter_zero] using h

theorem tm_succ (h : j < n) : tm k (D + 1) j = ∑ i ∈ range n, tm k D i * Shift k i j := sum_mul_Shift _ h

def shiftPow (k : ℕ) : (D i j : ℕ) → ℝ
  | 0, i, j => if j = i then 1 else 0
  | D + 1, i, j => ∑ m ∈ range (j + 1), shiftPow k D i m * Shift k m j

theorem tm_eq_shiftPow : tm k D j = shiftPow k D 0 j := by induction D generalizing j <;> simp [tm, shiftPow, *]

theorem shiftPow_of_lt (h : j < i) : shiftPow k D i j = 0 := by
  induction D generalizing j with
  --> ⊢ shiftPow k 0 i j = 0
  | zero => exact if_neg h.ne
  --> ih : ∀ {j : ℕ}, j < i → shiftPow k D i j = 0  ⊢ shiftPow k (D + 1) i j = 0
  | succ D ih => exact sum_eq_zero fun m hm => by rw [ih (by grind), zero_mul]

theorem shiftPow_one : shiftPow k 1 i j = Shift k i j := by simp +contextual [shiftPow, Shift_of_lt]

theorem shiftPow_add (h : j < n) :
    shiftPow k (D + E) i j = ∑ m ∈ range n, shiftPow k D i m * shiftPow k E m j := by
  induction E generalizing j with
  --> ⊢ shiftPow k (D + 0) i j = ∑ m ∈ range n, shiftPow k D i m * shiftPow k 0 m j
  | zero => simp [shiftPow, h]
  | succ E ih =>
    --> ih : ∀ {j : ℕ}, j < n → shiftPow k (D + E) i j = ∑ m ∈ range n, shiftPow k D i m * shiftPow k E m j
    --> ⊢ shiftPow k (D + (E + 1)) i j = ∑ m ∈ range n, shiftPow k D i m * shiftPow k (E + 1) m j
    simp only [shiftPow, mul_sum, sum_comm (s := range n), ← mul_assoc]
    --> ⊢ ∑ m ∈ range (j + 1), shiftPow k (D.add E) i m * Shift k m j = ∑ y ∈ range (j + 1), ∑ x ∈ range n, shiftPow k D i x * shiftPow k E x y * Shift k y j
    exact sum_congr rfl fun m hm => by rw [← sum_mul, ← ih (by grind)]; /-> m : ℕ;  hm : m ∈ range (j + 1)  ⊢ shiftPow k (D.add E) i m * Shift k m j = shiftPow k (D + E) i m * Shift k m j -/ rfl

theorem tm_add (h : j < n) : tm k (D + E) j = ∑ i ∈ range n, tm k D i * shiftPow k E i j := by
  simp only [tm_eq_shiftPow, shiftPow_add h]

/-! ## Words and slots -/

@[simp] theorem Leg.mirror_mirror (l : Leg) : l.mirror.mirror = l := by revert l; /-> ⊢ ∀ (l : Leg), l.mirror.mirror = l -/ decide

@[simp] theorem Leg.mirror_div (l : Leg) : l.mirror.1 / 2 = l.1 / 2 := by revert l; /-> ⊢ ∀ (l : Leg), ↑l.mirror / 2 = ↑l / 2 -/ decide

@[simp] theorem Leg.two_le_mirror (l : Leg) : 2 ≤ l.mirror.1 ↔ 2 ≤ l.1 := by revert l; /-> ⊢ ∀ (l : Leg), 2 ≤ ↑l.mirror ↔ 2 ≤ ↑l -/ decide

theorem Leg.prod_mirror {f g : Leg → ℝ} (h : ∀ l, f l = g l.mirror) : ∏ l, f l = ∏ l, g l :=
  Fintype.prod_bijective _ (Involutive.bijective mirror_mirror) _ _ h

@[simp] theorem Word.mirror_mirror (a : Word) : a.mirror.mirror = a := by ext; /-> x✝ : Leg  ⊢ a.mirror.mirror x✝ = a x✝ -/ simp [mirror]

theorem psi_ne_zero (h : psi X a ≠ 0) (l : Leg) : X l = 0 ↔ a l = 0 := tm_ne_zero (prod_ne_zero_iff.1 h l (mem_univ l))

theorem fits_iff_of_psi (h : psi X a ≠ 0) : Fits m X ↔ Fits m a := by simp only [Fits, ne_eq, psi_ne_zero h]

@[simp] theorem psi_mirror : psi X.mirror a.mirror = psi X a := Leg.prod_mirror (by simp [Word.mirror])

namespace Slot

/-- "No leg" stays as it is. -/
def mirror (s : Slot) : Slot :=
  ⟨if 2 ≤ s.dn.1 then s.dn.mirror else s.dn, if 2 ≤ s.up.1 then s.up.mirror else s.up, s.close⟩

@[simp] theorem mirror_mirror : s.mirror.mirror = s := by
  ext1 <;> simp only [mirror] <;> grind [Leg.mirror_mirror, Leg.two_le_mirror]

theorem lowers_mirror (l : Leg) : s.mirror.Lowers l ↔ s.Lowers l.mirror := by
  grind [mirror, Leg.mirror_mirror, Leg.two_le_mirror]

theorem raises_mirror (l : Leg) : s.mirror.Raises l ↔ s.Raises l.mirror := lowers_mirror (s := ⟨s.up, 0, true⟩) l

theorem move_mirror : s.mirror.move X.mirror = (s.move X).mirror := by
  ext; /-> x✝ : Leg  ⊢ s.mirror.move X.mirror x✝ = (s.move X).mirror x✝ -/ simp only [move, Word.mirror, lowers_mirror, raises_mirror]

theorem ok_mirror : s.mirror.Ok X.mirror ↔ s.Ok X := by
  by_cases h : 2 ≤ s.dn.1 <;> simp [Ok, mirror, Word.mirror, h]

@[simp] theorem pos_mirror : s.mirror.pos X.mirror b.mirror = s.pos X b := by simp only [pos, ok_mirror, move_mirror, psi_mirror]

@[simp] theorem mat_mirror : s.mirror.mat a.mirror b.mirror = s.mat a b := Leg.prod_mirror fun l => by
  --> ⊢ ∑ m ∈ range (a.mirror l + 1), s.mirror.dnMat l (a.mirror l) m * s.mirror.upMat l m (b.mirror l) = ∑ m ∈ range (a l.mirror + 1), s.dnMat l.mirror (a l.mirror) m * s.upMat l.mirror m (b l.mirror)
  simp only [dnMat, upMat, Word.mirror, lowers_mirror, raises_mirror, Leg.mirror_div]
  rfl

theorem id_lowers (l : Leg) : ¬id.Lowers l := by revert l; /-> ⊢ ∀ (l : Leg), ¬id.Lowers l -/ decide

theorem id_raises (l : Leg) : ¬id.Raises l := id_lowers l

@[simp] theorem id_pos : id.pos = psi := by
  ext X b
  --> X b : Word  ⊢ id.pos X b = psi X b
  rw [pos, if_pos (by simp [Ok, id])]
  --> ⊢ psi (id.move X) b = psi X b
  simp only [psi, move, id_lowers, id_raises, if_false, add_zero, Nat.sub_zero]

@[simp] theorem id_mat : id.mat a b = if a = b then 1 else 0 := by
  simp only [mat, dnMat, id_lowers, if_false, boole_mul, sum_ite_eq, self_mem_range_succ, if_true, upMat, id_raises,
    Fintype.prod_boole, ← funext_iff]

/-- A matrix acts on one leg. Its row `i` vanishes from `N i + 1` on. -/
def act (l : Leg) (N : ℕ → ℕ) (M : ℕ → ℕ → ℝ) (F : Word → ℝ) (a : Word) : ℝ :=
  if 2 ≤ l.1 then ∑ j ∈ range (N (a l) + 1), M (a l) j * F (update a l j) else F a

theorem hasSum_act {l : Leg} {N : ℕ → ℕ} (M : Leg → ℕ → ℕ → ℝ)
    (h1 : ∀ l' i j, ¬(l' = l ∧ 2 ≤ l'.1) → M l' i j = if j = i then 1 else 0) (h2 : ∀ i j, M l i j ≠ 0 → j ≤ N i)
    (F : Word → ℝ) (a : Word) : HasSum (fun c : Word => (∏ l, M l (a l) (c l)) * F c) (act l N (M l) F a) := by
  unfold act
  --> ⊢ HasSum … (if 2 ≤ ↑l then ∑ j ∈ range (N (a l) + 1), M l (a l) j * F (update a l j) else F a)
  split_ifs with hl
  --> hl : 2 ≤ ↑l
  --> ⊢ HasSum (fun c => (∏ l, M l (a l) (c l)) * F c) (∑ j ∈ range (N (a l) + 1), M l (a l) j * F (update a l j))
  · refine ((update_injective a l).hasSum_iff fun c hc => ?_).1 ((hasSum_range (by grind)).congr_fun fun j => ?_)
    --> c : Leg → ℕ;  hc : c ∉ Set.range (update a l)  ⊢ (∏ l, M l (a l) (c l)) * F c = 0
    · contrapose! hc
      --> hc : (∏ l, M l (a l) (c l)) * F c ≠ 0  ⊢ c ∈ Set.range (update a l)
      refine ⟨c l, update_eq_iff.2 ⟨rfl, fun l' h => ?_⟩⟩
      --> l' : Leg;  h : l' ≠ l  ⊢ a l' = c l'
      simpa [h1, h, @eq_comm ℕ] using prod_ne_zero_iff.1 (left_ne_zero_of_mul hc) l'
    --> j : ℕ  ⊢ ((fun c => (∏ l, M l (a l) (c l)) * F c) ∘ update a l) j = M l (a l) j * F (update a l j)
    · rw [comp_apply, Fintype.prod_eq_single l] <;> simp +contextual [h1]
  --> hl : ¬2 ≤ ↑l  ⊢ HasSum (fun c => (∏ l, M l (a l) (c l)) * F c) (F a)
  · refine (hasSum_ite_eq a _).congr_fun fun c => ?_
    --> c : Word  ⊢ (∏ l, M l (a l) (c l)) * F c = if c = a then F a else 0
    simp +contextual [fun l' i j => h1 l' i j (by grind), Fintype.prod_boole, ← funext_iff]

theorem act_hasSum {l : Leg} {N : ℕ → ℕ} {M : ℕ → ℕ → ℝ} {F : Word → ℝ} {G : Word → Word → ℝ}
    (h : ∀ c, HasSum (G c) (F c)) : HasSum (fun b => act l N M (G · b) a) (act l N M F a) := by
  unfold act
  --> ⊢ HasSum (fun b => if 2 ≤ ↑l then ∑ j ∈ range (N (a l) + 1), M (a l) j * (fun x => G x b) (update a l j) else (fun x => G x b) a) (if 2 ≤ ↑l then ∑ j ∈ range (N (a l) + 1), M (a l) j * F (update a l j) else F a)
  split_ifs
  --> h✝ : 2 ≤ ↑l  ⊢ HasSum (fun b => …) (∑ j ∈ range (N (a l) + 1), M (a l) j * F (update a l j))
  exacts [hasSum_sum fun _ _ => (h _).mul_left _, h a]

theorem dnMat_ne_zero {l : Leg} (h : s.dnMat l i m ≠ 0) : m ≤ i ∧ i ≤ BandHi (l / 2) m := by
  have := lt_BandHi (l / 2) m
  --> this : m < BandHi (↑l / 2) m
  have := @Shift_ne_zero (l / 2) m i
  --> this : Shift (↑l / 2) m i ≠ 0 → i ≠ 0 ∧ m ≤ i ∧ i ≤ BandHi (↑l / 2) m
  grind [dnMat]

theorem upMat_ne_zero {l : Leg} (h : s.upMat l m i ≠ 0) : m ≤ i ∧ i ≤ BandHi (l / 2) m := by
  have := lt_BandHi (l / 2) m
  --> this : m < BandHi (↑l / 2) m
  have := @Shift_ne_zero (l / 2) m i
  --> this : Shift (↑l / 2) m i ≠ 0 → i ≠ 0 ∧ m ≤ i ∧ i ≤ BandHi (↑l / 2) m
  grind [upMat]

theorem hasSum_mat (s : Slot) (a b : Word) :
    HasSum (fun c : Word => (∏ l, s.dnMat l (a l) (c l)) * ∏ l, s.upMat l (c l) (b l)) (s.mat a b) := by
  simp only [← prod_mul_distrib]
  --> ⊢ HasSum (fun c => ∏ x, s.dnMat x (a x) (c x) * s.upMat x (c x) (b x)) (s.mat a b)
  exact hasSum_pi (f := fun l m => s.dnMat l (a l) m * s.upMat l m (b l)) fun _ =>
    hasSum_range fun _ h => Nat.lt_succ_of_le (dnMat_ne_zero (left_ne_zero_of_mul h)).1

theorem exists_middle (h : s.mat a b ≠ 0) : ∃ c : Word, ∀ l, s.dnMat l (a l) (c l) ≠ 0 ∧ s.upMat l (c l) (b l) ≠ 0 := by
  simpa [prod_eq_zero_iff, forall_and] using exists_ne_zero (s.hasSum_mat a b) h

/-- Gather form. -/
theorem hasSum_row (s : Slot) (F : Word → ℝ) (a : Word) : HasSum (fun b => s.mat a b * F b)
    (act s.dn (·) (s.dnMat s.dn) (act s.up (BandHi (s.up / 2)) (s.upMat s.up) F) a) := by
  refine (act_hasSum (hasSum_act s.upMat (by grind [upMat]) (fun _ _ h => (upMat_ne_zero h).2) F)).congr_fun fun b => ?_
  --> b : Word
  --> ⊢ s.mat a b * F b = act s.dn (fun x => x) (s.dnMat s.dn) (fun x => (∏ l, s.upMat l (x l) (b l)) * F b) a
  exact ((s.hasSum_mat a b).mul_right _).unique <|
    (hasSum_act s.dnMat (by grind [dnMat]) (fun _ _ h => (dnMat_ne_zero h).1) _ _).congr_fun fun _ => by ring

/-- Scatter form. -/
theorem hasSum_col (s : Slot) (F : Word → ℝ) (b : Word) : HasSum (fun a => s.mat a b * F a)
    (act s.up (·) (swap (s.upMat s.up)) (act s.dn (BandHi (s.dn / 2)) (swap (s.dnMat s.dn)) F) b) := by
  refine (act_hasSum (hasSum_act (fun l => swap (s.dnMat l)) (by grind [dnMat])
    (fun _ _ h => (dnMat_ne_zero h).2) F)).congr_fun fun a => ?_
  --> a : Word
  --> ⊢ s.mat a b * F a = act s.up (fun x => x) (swap (s.upMat s.up)) (fun x => (∏ l, swap (s.dnMat l) (x l) (a l)) * F a) b
  exact ((s.hasSum_mat a b).mul_right _).unique <| (hasSum_act (fun l => swap (s.upMat l)) (by grind [upMat])
    (fun _ _ h => (upMat_ne_zero h).1) _ _).congr_fun fun _ => by ring

/-- The word between the two halves of the move. -/
theorem mat_ne_zero (h : s.mat a b ≠ 0) : ∃ c : Word, ∀ l,
    (if s.Lowers l then (s.close ↔ c l = 0) ∧ Shift (l / 2) (c l) (a l) ≠ 0 else a l = c l) ∧
      if s.Raises l then Shift (l / 2) (c l) (b l) ≠ 0 else c l = b l :=
  (exists_middle h).imp fun c h l => by have := h l; /-> this : s.dnMat l (a l) (c l) ≠ 0 ∧ s.upMat l (c l) (b l) ≠ 0  ⊢ (if s.Lowers l then (s.close = true ↔ c l = 0) ∧ Shift (↑l / 2) (c l) (a l) ≠ 0 else a l = c l) ∧ if s.Raises l then Shift (↑l / 2) (c l) (b l) ≠ 0 else c l = b l -/ grind [dnMat, upMat]

theorem le_of_mat (h : s.mat a b ≠ 0) (l : Leg) : b l ≤ BandHi (l / 2) (a l) ∧ a l ≤ BandHi (l / 2) (b l) := by
  obtain ⟨c, h⟩ := exists_middle h
  --> c : Word;  h : ∀ (l : Leg), s.dnMat l (a l) (c l) ≠ 0 ∧ s.upMat l (c l) (b l) ≠ 0
  have h1 := dnMat_ne_zero (h l).1
  --> h1 : c l ≤ a l ∧ a l ≤ BandHi (↑l / 2) (c l)
  have h2 := upMat_ne_zero (h l).2
  --> h2 : c l ≤ b l ∧ b l ≤ BandHi (↑l / 2) (c l)
  exact ⟨h2.2.trans (BandHi_mono h1.1), h1.2.trans (BandHi_mono h2.1)⟩

theorem finite_row (s : Slot) (a : Word) : (support (s.mat a)).Finite :=
  (Set.finite_Iic _).subset fun _ h l => (le_of_mat h l).1

theorem finite_col (s : Slot) (b : Word) : (support (s.mat · b)).Finite :=
  (Set.finite_Iic _).subset fun _ h l => (le_of_mat h l).2

end Slot

theorem finite_coef (L : List Link) : (support fun w : Word × Word => coef L w.1 w.2).Finite := by
  simp only [coef, ← Fin.sum_univ_fun_getElem, Block.pair, Finsupp.sum, mul_sum]
  --> ⊢ (support fun w => ∑ i, ∑ i_1 ∈ L[↑i].src.support, L[↑i].weight * (L[↑i].src i_1 * L[↑i].x.mat w.1 i_1.1 * L[↑i].y.mat w.2 i_1.2)).Finite
  refine .subset ((finite_toSet _).biUnion fun k _ => .subset ((finite_toSet _).biUnion fun w _ => ?_)
    (support_sum _ _)) (support_sum _ _)
  --> k : Fin L.length;  x✝¹ : k ∈ ↑univ;  w : Word × Word;  x✝ : w ∈ ↑L[↑k].src.support
  --> ⊢ (support fun x => L[↑k].weight * (L[↑k].src w * L[↑k].x.mat x.1 w.1 * L[↑k].y.mat x.2 w.2)).Finite
  exact ((L[k.1].x.finite_col w.1).prod (L[k.1].y.finite_col w.2)).subset fun _ => by simp +contextual

/-- All the coefficients of a list of links. -/
def merge (L : List Link) : Block := .ofSupportFinite _ (finite_coef L)

@[simp] theorem merge_apply (w : Word × Word) : merge L w = coef L w.1 w.2 := rfl

theorem Block.hasSum_pair (B : Block) (u v : Word → ℝ) :
    HasSum (fun w : Word × Word => B w * u w.1 * v w.2) (B.pair u v) :=
  hasSum_sum_of_ne_finset_zero (by simp +contextual)

theorem Block.hasSum_left {α : Type*} (B : Block) {c : α → ℝ} {U : α → Word → ℝ} {u v : Word → ℝ}
    (h : ∀ a, HasSum (fun x => c x * U x a) (u a)) : HasSum (fun x => c x * B.pair (U x) v) (B.pair u v) := by
  simp only [pair, Finsupp.sum, mul_sum]
  --> ⊢ HasSum (fun x => ∑ i ∈ B.support, c x * (B i * U x i.1 * v i.2)) (∑ x ∈ B.support, B x * u x.1 * v x.2)
  exact hasSum_sum fun w _ => (((h _).mul_left _).mul_right _).congr_fun fun _ => by ring

theorem Block.hasSum_right {α : Type*} (B : Block) {c : α → ℝ} {V : α → Word → ℝ} {u v : Word → ℝ}
    (h : ∀ a, HasSum (fun x => c x * V x a) (v a)) : HasSum (fun x => c x * B.pair u (V x)) (B.pair u v) := by
  simp only [pair, Finsupp.sum, mul_sum]
  --> ⊢ HasSum (fun x => ∑ i ∈ B.support, c x * (B i * u i.1 * V x i.2)) (∑ x ∈ B.support, B x * u x.1 * v x.2)
  exact hasSum_sum fun w _ => ((h _).mul_left _).congr_fun fun _ => by ring

@[simp] theorem Block.pair_id (B : Block) : B.pair (Slot.id.mat a) (Slot.id.mat b) = B (a, b) :=
  (B.hasSum_pair _ _).unique ((hasSum_ite_eq (a, b) _).congr_fun fun _ => by grind [Slot.id_mat])

theorem Block.hasSum_pair_left (B : Block) (u v : Word → ℝ) :
    HasSum (fun a => u a * B.pair (Slot.id.mat a) v) (B.pair u v) :=
  B.hasSum_left fun a => (hasSum_ite_eq a _).congr_fun (by simp +contextual)

theorem Block.hasSum_pair_right (B : Block) (u v : Word → ℝ) :
    HasSum (fun b => v b * B.pair u (Slot.id.mat b)) (B.pair u v) :=
  B.hasSum_right fun a => (hasSum_ite_eq a _).congr_fun (by simp +contextual)

/-! ## Orthogonality -/

variable [Checked]

theorem abs_Pole_lt : |Pole k i| < 1 := by
  have := fun h => pole_lt k h i
  --> this : k < 10 → i < 128 → |Pole k i| < 1
  unfold Pole at *
  --> this : k < 10 → i < 128 → |if k < 10 ∧ 0 < i ∧ i < 127 then poleData (128 * k + i) else 0| < 1
  --> ⊢ |if k < 10 ∧ 0 < i ∧ i < 127 then poleData (128 * k + i) else 0| < 1
  grind

theorem Basis.cosine_sq (k i : ℕ) : cosine k i ^ 2 = 1 - Pole k i ^ 2 := Real.sq_sqrt (by simpa using abs_Pole_lt.le)

theorem Basis.cols : ∑ m ∈ range (n + 1), Shift k m i * Shift k m j =
    (if i = j ∧ i ≠ 0 ∧ i ≤ n then 1 else 0) + cosine k i * carry k n i * (cosine k j * carry k n j) := by
  induction n with
  --> ⊢ ∑ m ∈ range (0 + 1), Shift k m i * Shift k m j = (if i = j ∧ i ≠ 0 ∧ i ≤ 0 then 1 else 0) + cosine k i * carry k 0 i * (cosine k j * carry k 0 j)
  | zero => simp [Shift_eq, cosine, Pole_zero]
  | succ n ih =>
    --> ih : ∑ m ∈ range (n + 1), Shift k m i * Shift k m j = (if i = j ∧ i ≠ 0 ∧ i ≤ n then 1 else 0) + cosine k i * carry k n i * (cosine k j * carry k n j)
    --> ⊢ ∑ m ∈ range (n + 1 + 1), Shift k m i * Shift k m j = (if i = j ∧ i ≠ 0 ∧ i ≤ n + 1 then 1 else 0) + cosine k i * carry k (n + 1) i * (cosine k j * carry k (n + 1) j)
    rw [sum_range_succ, ih, Shift_eq, Shift_eq, @carry_pred k n, @carry_pred k n]
    --> ⊢ (if i = j ∧ i ≠ 0 ∧ i ≤ n then 1 else 0) + (cosine k i * if i = n + 1 then 1 else -Pole k (n + 1) * carry k (n + 1) i) * (cosine k j * if j = n + 1 then 1 else -Pole k (n + 1) * carry k (n + 1) j) + ((if n + 1 = i then Pole k (n + 1) else 0) + cosine k (n + 1) * cosine k i * carry k (n + 1) i) * ((if n + 1 = j then Pole k (n + 1) else 0) + cosine k (n + 1) * cosine k j * carry k (n + 1) j) = …
    have := cosine_sq k (n + 1)
    --> this : cosine k (n + 1) ^ 2 = 1 - Pole k (n + 1) ^ 2
    have := @carry_of_le k (n + 1) _ le_rfl
    --> this : carry k (n + 1) (n + 1) = 0
    clear ih
    grind

theorem Basis.rows : ∑ m ∈ range n, Shift k i m * Shift k j m =
    (if i = j ∧ i < n then 1 else 0) - cosine k i * carry k i n * (cosine k j * carry k j n) := by
  induction n with
  --> ⊢ ∑ m ∈ range 0, Shift k i m * Shift k j m = (if i = j ∧ i < 0 then 1 else 0) - cosine k i * carry k i 0 * (cosine k j * carry k j 0)
  | zero => simp [carry]
  | succ n ih =>
    --> ih : ∑ m ∈ range n, Shift k i m * Shift k j m = (if i = j ∧ i < n then 1 else 0) - cosine k i * carry k i n * (cosine k j * carry k j n)
    --> ⊢ ∑ m ∈ range (n + 1), Shift k i m * Shift k j m = (if i = j ∧ i < n + 1 then 1 else 0) - cosine k i * carry k i (n + 1) * (cosine k j * carry k j (n + 1))
    rw [sum_range_succ, ih, Shift_eq, Shift_eq, carry_succ, carry_succ]
    --> ⊢ (if i = j ∧ i < n then 1 else 0) - cosine k i * carry k i n * (cosine k j * carry k j n) + ((if i = n then Pole k i else 0) + cosine k i * cosine k n * carry k i n) * ((if j = n then Pole k j else 0) + cosine k j * cosine k n * carry k j n) = … - (cosine k i * if i = n then 1 else -Pole k n * carry k i n) * (cosine k j * if j = n then 1 else -Pole k n * carry k j n)
    have := cosine_sq k n
    --> this : cosine k n ^ 2 = 1 - Pole k n ^ 2
    have := @carry_of_le k n _ le_rfl
    --> this : carry k n n = 0
    clear ih
    grind

theorem sum_Shift_col (h : i < n) :
    ∑ m ∈ range n, Shift k m i * Shift k m j = if i = j ∧ i ≠ 0 then 1 else 0 := by
  obtain _ | n := n
  --> h : i < 0  ⊢ ∑ m ∈ range 0, Shift k m i * Shift k m j = if i = j ∧ i ≠ 0 then 1 else 0
  · omega
  --> h : i < n + 1  ⊢ ∑ m ∈ range (n + 1), Shift k m i * Shift k m j = if i = j ∧ i ≠ 0 then 1 else 0
  simp [cols, carry_of_le, Nat.le_of_lt_succ h]

theorem sum_Shift_row (h : BandHi k i < n) :
    ∑ m ∈ range n, Shift k i m * Shift k j m = if i = j then 1 else 0 := by
  simp [rows, carry_of_lt h, (lt_BandHi k i).trans h]

theorem sum_sq_mul_Shift_le (v : ℕ → ℝ) :
    ∑ j ∈ range n, (∑ i ∈ range n, v i * Shift k i j) ^ 2 ≤ ∑ i ∈ range n, v i ^ 2 := by
  refine le_of_add_le_of_nonneg_left (le_of_eq ?_) (mul_self_nonneg (∑ i ∈ range n, cosine k i * carry k i n * v i))
  --> ⊢ … + (∑ i ∈ range n, cosine k i * carry k i n * v i) * ∑ i ∈ range n, cosine k i * carry k i n * v i = ∑ i ∈ range n, v i ^ 2
  simp only [fun i j => mul_comm (v i) (Shift k i j), sq, sum_gram, rows]
  --> ⊢ ∑ x ∈ range n, ∑ x_1 ∈ range n, ((if x = x_1 ∧ x < n then 1 else 0) - cosine k x * carry k x n * (cosine k x_1 * carry k x_1 n)) * (v x * v x_1) + … = ∑ x ∈ range n, v x * v x
  simp only [sum_mul_sum, ← sum_add_distrib]
  --> ⊢ ∑ x ∈ range n, ∑ x_1 ∈ range n, (… + cosine k x * carry k x n * v x * (cosine k x_1 * carry k x_1 n * v x_1)) = ∑ x ∈ range n, v x * v x
  exact sum_congr rfl fun i hi => (sum_eq_single_of_mem i hi (by grind)).trans (by grind)

theorem abs_Shift_le : |Shift k i j| ≤ 1 := by
  rw [abs_le_one_iff_mul_self_le_one]
  --> ⊢ Shift k i j * Shift k i j ≤ 1
  exact (single_le_sum (fun m _ => mul_self_nonneg (Shift k i m)) (by simp)).trans_eq
    ((sum_Shift_row (n := BandHi k i + j + 1) (by omega)).trans (if_pos rfl))

theorem tm_pred (h : BandHi k i < n) : tm k D i = ∑ j ∈ range n, tm k (D + 1) j * Shift k i j := by
  have := (lt_BandHi k i).trans h
  --> this : i < n
  rw [sum_congr rfl fun j hj => by rw [tm_succ (mem_range.1 hj), mul_comm, mul_sum], sum_comm]
  --> ⊢ tm k D i = ∑ y ∈ range n, ∑ x ∈ range n, Shift k i x * (tm k D y * Shift k y x)
  simp [mul_left_comm _ (tm ..), ← mul_sum, sum_Shift_row h, this]

/-- Errors do not grow in `ℓ²`. -/
theorem sum_sq_mul_shiftPow_le (v : ℕ → ℝ) :
    ∑ j ∈ range n, (∑ i ∈ range n, v i * shiftPow k D i j) ^ 2 ≤ ∑ i ∈ range n, v i ^ 2 := by
  induction D with
  --> ⊢ ∑ j ∈ range n, (∑ i ∈ range n, v i * shiftPow k 0 i j) ^ 2 ≤ ∑ i ∈ range n, v i ^ 2
  | zero => exact sum_le_sum (by simp +contextual [shiftPow])
  | succ D ih =>
    --> ih : ∑ j ∈ range n, (∑ i ∈ range n, v i * shiftPow k D i j) ^ 2 ≤ ∑ i ∈ range n, v i ^ 2
    --> ⊢ ∑ j ∈ range n, (∑ i ∈ range n, v i * shiftPow k (D + 1) i j) ^ 2 ≤ ∑ i ∈ range n, v i ^ 2
    refine le_of_eq_of_le (sum_congr rfl fun j hj => ?_) ((sum_sq_mul_Shift_le (k := k) _).trans ih)
    --> j : ℕ;  hj : j ∈ range n
    --> ⊢ … = (∑ i ∈ range n, (∑ i_1 ∈ range n, v i_1 * shiftPow k D i_1 i) * Shift k i j) ^ 2
    simp only [shiftPow_add (mem_range.1 hj), shiftPow_one, mul_sum, sum_mul, mul_assoc]
    --> ⊢ (∑ x ∈ range n, ∑ i ∈ range n, v x * (shiftPow k D x i * Shift k i j)) ^ 2 = (∑ x ∈ range n, ∑ x_1 ∈ range n, v x_1 * (shiftPow k D x_1 x * Shift k x j)) ^ 2
    rw [sum_comm]

theorem sum_shiftPow_sq_le (S : Finset ℕ) : ∑ j ∈ S, shiftPow k D i j ^ 2 ≤ 1 := by
  obtain ⟨n, h⟩ := (insert i S).exists_nat_subset_range
  --> n : ℕ;  h : insert i S ⊆ range n
  rw [insert_subset_iff] at h
  --> h : i ∈ range n ∧ S ⊆ range n
  grw [h.2]
  --> ⊢ ∑ j ∈ range n, shiftPow k D i j ^ 2 ≤ 1
  simpa [h.1] using sum_sq_mul_shiftPow_le (n := n) (k := k) (D := D) fun m => if m = i then 1 else 0

theorem abs_shiftPow_le : |shiftPow k D i j| ≤ 1 := by simpa using sum_shiftPow_sq_le (k := k) (D := D) (i := i) {j}

/-- The Gram matrix of the basis on the lengths from `D` on. -/
theorem sum_shiftPow_col (hi : i < n) (hj : j < n) : ∑ m ∈ range n, shiftPow k D m i * shiftPow k D m j =
    (if i = j then 1 else 0) - ∑ E ∈ range D, tm k E i * tm k E j := by
  induction D with
  --> ⊢ ∑ m ∈ range n, shiftPow k 0 m i * shiftPow k 0 m j = (if i = j then 1 else 0) - ∑ E ∈ range 0, tm k E i * tm k E j
  | zero => simp [shiftPow, hj]
  | succ D ih =>
    --> ih : ∑ m ∈ range n, shiftPow k D m i * shiftPow k D m j = (if i = j then 1 else 0) - ∑ E ∈ range D, tm k E i * tm k E j
    --> ⊢ ∑ m ∈ range n, shiftPow k (D + 1) m i * shiftPow k (D + 1) m j = (if i = j then 1 else 0) - ∑ E ∈ range (D + 1), tm k E i * tm k E j
    rw [sum_range_succ, ← sub_sub, ← ih, tm_eq_shiftPow, tm_eq_shiftPow, add_comm,
      ← sum_erase_eq_sub (f := fun m => shiftPow k D m i * shiftPow k D m j) (by grind), ← filter_ne', sum_filter]
    --> ⊢ ∑ m ∈ range n, shiftPow k (1 + D) m i * shiftPow k (1 + D) m j = ∑ a ∈ range n, if a ≠ 0 then shiftPow k D a i * shiftPow k D a j else 0
    simp only [shiftPow_add hi, shiftPow_add hj, shiftPow_one, sum_gram]
    --> ⊢ ∑ i_1 ∈ range n, ∑ j_1 ∈ range n, (∑ m ∈ range n, Shift k m i_1 * Shift k m j_1) * (shiftPow k D i_1 i * shiftPow k D j_1 j) = …
    exact sum_congr rfl fun m hm => by simp [sum_Shift_col (mem_range.1 hm), ite_and, hm]

theorem summable_shiftPow (k i j : ℕ) : Summable (shiftPow k · i j) := by
  induction j using Nat.strong_induction_on with | _ j ih
  --> ih : ∀ m < j, Summable fun x => shiftPow k x i m
  obtain ⟨t, ht⟩ := (summable_sum fun m hm => (ih m (mem_range.1 hm)).mul_right (Shift k m j)).abs
  --> t : ℝ;  ht : HasSum (fun x => |∑ i_1 ∈ range j, shiftPow k x i i_1 * Shift k i_1 j|) t
  refine .of_abs (summable_of_sum_range_le (c := (t + |shiftPow k 0 i j|) / (1 - |Pole k j|)) (by simp) fun N => ?_)
  --> N : ℕ  ⊢ ∑ i_1 ∈ range N, |shiftPow k i_1 i j| ≤ (t + |shiftPow k 0 i j|) / (1 - |Pole k j|)
  have h1 := sum_le_hasSum (range N) (by simp) ht
  --> h1 : ∑ i_1 ∈ range N, |∑ i_2 ∈ range j, shiftPow k i_1 i i_2 * Shift k i_2 j| ≤ t
  have h2 := sum_le_sum (s := range N) fun D _ =>
    abs_add_le (∑ m ∈ range j, shiftPow k D i m * Shift k m j) (shiftPow k D i j * Shift k j j)
  --> h2 : ∑ i_1 ∈ range N, |∑ m ∈ range j, shiftPow k i_1 i m * Shift k m j + shiftPow k i_1 i j * Shift k j j| ≤ ∑ i_1 ∈ range N, (|∑ m ∈ range j, shiftPow k i_1 i m * Shift k m j| + |shiftPow k i_1 i j * Shift k j j|)
  have h3 := (sum_range_succ (|shiftPow k · i j|) N).symm.trans (sum_range_succ' ..)
  --> h3 : ∑ x ∈ range N, |shiftPow k x i j| + |shiftPow k N i j| = ∑ k_1 ∈ range N, |shiftPow k (k_1 + 1) i j| + |shiftPow k 0 i j|
  simp only [← sum_range_succ, ← shiftPow.eq_2, sum_add_distrib, abs_mul, ← sum_mul] at h2
  --> h2 : ∑ x ∈ range N, |shiftPow k x.succ i j| ≤ ∑ x ∈ range N, |∑ m ∈ range j, shiftPow k x i m * Shift k m j| + (∑ i_1 ∈ range N, |shiftPow k i_1 i j|) * |Shift k j j|
  rw [show Shift k j j = Pole k j by simp [Shift]] at h2
  --> h2 : … ≤ … + … * |Pole k j|
  rw [le_div_iff₀ (sub_pos.2 abs_Pole_lt)]
  --> ⊢ (∑ i_1 ∈ range N, |shiftPow k i_1 i j|) * (1 - |Pole k j|) ≤ t + |shiftPow k 0 i j|
  linarith [abs_nonneg (shiftPow k N i j)]

theorem hasSum_tm (k i j : ℕ) : HasSum (fun D => tm k D i * tm k D j) (if i = j then 1 else 0) := by
  have H := summable_shiftPow k
  --> H : ∀ (i j : ℕ), Summable fun x => shiftPow k x i j
  refine (Summable.hasSum_iff_tendsto_nat ?_).2 ?_
  --> ⊢ Summable fun D => tm k D i * tm k D j
  · simp only [tm_eq_shiftPow]
    --> ⊢ Summable fun D => shiftPow k D 0 i * shiftPow k D 0 j
    exact ((hasSum_mul (H 0 i).hasSum (H 0 j).hasSum).summable.comp_injective (i := fun D => (D, D))
      (by simp [Injective])).congr fun _ => rfl
  --> ⊢ Filter.Tendsto (fun n => ∑ i_1 ∈ range n, tm k i_1 i * tm k i_1 j) Filter.atTop (nhds (if i = j then 1 else 0))
  have := tendsto_finsetSum (range (i + j + 1)) fun m _ => (H m i).tendsto_atTop_zero.mul (H m j).tendsto_atTop_zero
  --> this : Filter.Tendsto (fun b => ∑ c ∈ range (i + j + 1), shiftPow k b c i * shiftPow k b c j) Filter.atTop (nhds (∑ c ∈ range (i + j + 1), 0 * 0))
  simpa (disch := omega) [sum_shiftPow_col] using this.const_sub (if i = j then 1 else 0)

theorem sum_tm_sq_le (S : Finset ℕ) : ∑ j ∈ S, tm k D j ^ 2 ≤ 1 := by simp only [tm_eq_shiftPow, sum_shiftPow_sq_le]

theorem abs_tm_le : |tm k D j| ≤ 1 := tm_eq_shiftPow ▸ abs_shiftPow_le

theorem hasSum_psi (a b : Word) : HasSum (fun X => psi X a * psi X b) (if a = b then 1 else 0) := by
  simpa only [prod_mul_distrib, psi, Fintype.prod_boole, ← funext_iff] using hasSum_pi fun l => hasSum_tm (l.1 / 2) (a l) (b l)

theorem sum_psi_sq_le (S : Finset Word) : ∑ a ∈ S, psi X a ^ 2 ≤ 1 := by
  grw [show S ⊆ Fintype.piFinset fun l => S.image (· l) from fun a h => by grind]
  --> ⊢ ∑ a ∈ Fintype.piFinset fun l => image (fun x => x l) S, psi X a ^ 2 ≤ 1
  simp only [psi, ← prod_pow]
  --> ⊢ ∑ a ∈ Fintype.piFinset fun l => image (fun x => x l) S, ∏ x, tm (↑x / 2) (X x) (a x) ^ 2 ≤ 1
  rw [← prod_univ_sum _ fun (l : Leg) j => tm (l / 2) (X l) j ^ 2]
  --> ⊢ ∏ i, ∑ j ∈ image (fun x => x i) S, tm (↑i / 2) (X i) j ^ 2 ≤ 1
  exact prod_le_one (fun _ _ => by positivity) fun _ _ => sum_tm_sq_le _

theorem abs_psi_le : |psi X a| ≤ 1 := by simpa using sum_psi_sq_le (X := X) {a}

/-- Parseval for any orthonormal family, such as `hasSum_tm k` or `hasSum_psi`. -/
theorem parseval {α ι : Type*} [DecidableEq ι] {φ : α → ι → ℝ}
    (h : ∀ i j, HasSum (fun x => φ x i * φ x j) (if i = j then 1 else 0)) (S : Finset ι) (u v : ι → ℝ) :
    HasSum (fun x => (∑ i ∈ S, φ x i * u i) * ∑ i ∈ S, φ x i * v i) (∑ i ∈ S, u i * v i) := by
  simp only [sum_mul_sum, mul_mul_mul_comm _ (u _)]
  --> ⊢ HasSum (fun x => ∑ x_1 ∈ S, ∑ x_2 ∈ S, φ x x_1 * φ x x_2 * (u x_1 * v x_2)) (∑ i ∈ S, u i * v i)
  exact hasSum_sum fun i hi => by simpa [hi] using hasSum_sum (s := S) fun j _ => (h i j).mul_right (u i * v j)

theorem Block.parseval (B C : Block) :
    HasSum (fun p : Word × Word => B.pair (psi p.1) (psi p.2) * C.pair (psi p.1) (psi p.2))
      (∑ w ∈ B.support, B w * C w) := by
  simp only [pair, Finsupp.sum, sum_mul_sum]
  --> ⊢ HasSum (fun p => ∑ i ∈ B.support, ∑ j ∈ C.support, B i * psi p.1 i.1 * psi p.2 i.2 * (C j * psi p.1 j.1 * psi p.2 j.2)) (∑ w ∈ B.support, B w * C w)
  refine hasSum_sum fun w _ => ?_
  --> w : Word × Word;  x✝ : w ∈ B.support
  --> ⊢ HasSum (fun p => ∑ j ∈ C.support, B w * psi p.1 w.1 * psi p.2 w.2 * (C j * psi p.1 j.1 * psi p.2 j.2)) (B w * C w)
  rw [← C.pair_id (a := w.1) (b := w.2), pair, Finsupp.sum, mul_sum]
  --> ⊢ HasSum … (∑ i ∈ C.support, B w * (C i * Slot.id.mat w.1 i.1 * Slot.id.mat w.2 i.2))
  refine hasSum_sum fun z _ => ?_
  --> z : Word × Word;  x✝ : z ∈ C.support
  --> ⊢ HasSum (fun p => B w * psi p.1 w.1 * psi p.2 w.2 * (C z * psi p.1 z.1 * psi p.2 z.2)) (B w * (C z * Slot.id.mat w.1 z.1 * Slot.id.mat w.2 z.2))
  convert! (hasSum_mul (hasSum_psi w.1 z.1) (hasSum_psi w.2 z.2)).mul_left (B w * C z) using 1
  --> ⊢ … = fun i => B w * C z * (psi i.1 w.1 * psi i.1 z.1 * (psi i.2 w.2 * psi i.2 z.2))
  · ext; /-> ⊢ B w * psi x✝.1 w.1 * psi x✝.2 w.2 * (C z * psi x✝.1 z.1 * psi x✝.2 z.2) = B w * C z * (psi x✝.1 w.1 * psi x✝.1 z.1 * (psi x✝.2 w.2 * psi x✝.2 z.2)) -/ ring
  --> ⊢ B w * … = B w * C z * ((if w.1 = z.1 then 1 else 0) * if w.2 = z.2 then 1 else 0)
  · simp only [Slot.id_mat]; /-> ⊢ B w * ((C z * if w.1 = z.1 then 1 else 0) * if w.2 = z.2 then 1 else 0) = … -/ ring

namespace Slot

variable (s)

def legMat (l : Leg) (i j : ℕ) : ℝ := ∑ m ∈ range (i + 1), s.dnMat l i m * s.upMat l m j

def legPos (l : Leg) (D j : ℕ) : ℝ :=
  if s.Lowers l → D ≠ 0 ∧ (s.close ↔ D = 1) then tm (l / 2) (s.move (fun _ => D) l) j else 0

theorem legPos_eq (l : Leg) (D j : ℕ) : s.legPos l D j = ∑ m ∈ range (j + 1),
    (if s.Lowers l then (if D ≠ 0 ∧ (s.close ↔ m = 0) then tm (l / 2) (D - 1) m else 0) else tm (l / 2) D m) *
      s.upMat l m j := by
  have up (E : ℕ) : tm (l / 2) (E + if s.Raises l then 1 else 0) j =
      ∑ m ∈ range (j + 1), tm (l / 2) E m * s.upMat l m j := by
    unfold upMat; split_ifs
    --> h✝ : s.Raises l  ⊢ tm (↑l / 2) (E + 1) j = ∑ x ∈ range (j + 1), tm (↑l / 2) E x * Shift (↑l / 2) x j
    exacts [rfl, by simp]
  unfold legPos move
  --> ⊢ (if s.Lowers l → D ≠ 0 ∧ (s.close = true ↔ D = 1) then tm (↑l / 2) (((fun x => D) l - if s.Lowers l then 1 else 0) + if s.Raises l then 1 else 0) j else 0) = …
  rw [up]
  --> ⊢ (if … then ∑ m ∈ range (j + 1), tm (↑l / 2) … m * s.upMat l m j else 0) = …
  by_cases h : s.Lowers l
  --> h : s.Lowers l
  · simp only [eq_true h, true_implies, if_true]
    --> ⊢ (if D ≠ 0 ∧ (s.close = true ↔ D = 1) then ∑ x ∈ range (j + 1), tm (↑l / 2) (D - 1) x * s.upMat l x j else 0) = ∑ x ∈ range (j + 1), (if D ≠ 0 ∧ (s.close = true ↔ x = 0) then tm (↑l / 2) (D - 1) x else 0) * s.upMat l x j
    rw [ite_sum_zero]
    --> ⊢ (∑ x ∈ range (j + 1), if D ≠ 0 ∧ (s.close = true ↔ D = 1) then … else 0) = …
    refine sum_congr rfl fun m _ => ?_
    --> m : ℕ;  x✝ : m ∈ range (j + 1)
    --> ⊢ (if D ≠ 0 ∧ (s.close = true ↔ D = 1) then tm (↑l / 2) (D - 1) m * s.upMat l m j else 0) = (if D ≠ 0 ∧ (s.close = true ↔ m = 0) then tm (↑l / 2) (D - 1) m else 0) * s.upMat l m j
    by_cases e : tm (l / 2) (D - 1) m = 0
    --> e : tm (↑l / 2) (D - 1) m = 0
    · simp [e]
    --> e : ¬tm (↑l / 2) (D - 1) m = 0
    have := tm_ne_zero e
    --> this : D - 1 = 0 ↔ m = 0
    rw [ite_mul, zero_mul]
    --> ⊢ … = if D ≠ 0 ∧ (s.close = true ↔ m = 0) then tm (↑l / 2) (D - 1) m * s.upMat l m j else 0
    exact if_congr (and_congr_right fun _ => iff_congr .rfl (by omega)) rfl rfl
  --> h : ¬s.Lowers l
  · simp only [eq_false h, false_implies, if_true, if_false, Nat.sub_zero]

theorem hasSum_legPos (l : Leg) (D j : ℕ) : HasSum (fun i => tm (l / 2) D i * s.legMat l i j) (s.legPos l D j) := by
  have e (i : ℕ) : s.legMat l i j = ∑ m ∈ range (j + 1), s.dnMat l i m * s.upMat l m j := by
    have z {m i : ℕ} (h : m ∉ range (i + 1)) : Shift (l / 2) m i = 0 ∧ m ≠ i :=
      ⟨by_contra fun e => h (mem_range_succ_iff.2 (Shift_ne_zero e).2.1), by rintro rfl; /-> m : ℕ;  h : m ∉ range (m + 1)  ⊢ False -/ simp at h⟩
    refine (tsum_eq_sum (L := .unconditional _) fun m h => ?_).symm.trans (tsum_eq_sum fun m h => ?_)
    --> m : ℕ;  h : m ∉ range (i + 1)  ⊢ s.dnMat l i m * s.upMat l m j = 0
    · simp [dnMat, z h, (z h).2.symm]
    --> m : ℕ;  h : m ∉ range (j + 1)  ⊢ s.dnMat l i m * s.upMat l m j = 0
    · simp [upMat, z h]
  simp only [e, legPos_eq, mul_sum, ← mul_assoc]
  --> ⊢ HasSum (fun i => ∑ x ∈ range (j + 1), tm (↑l / 2) D i * s.dnMat l i x * s.upMat l x j) (∑ m ∈ range (j + 1), (if s.Lowers l then if D ≠ 0 ∧ (s.close = true ↔ m = 0) then tm (↑l / 2) (D - 1) m else 0 else tm (↑l / 2) D m) * s.upMat l m j)
  refine hasSum_sum fun m _ => .mul_right _ ?_
  --> m : ℕ;  x✝ : m ∈ range (j + 1)  ⊢ HasSum (fun i => tm (↑l / 2) D i * s.dnMat l i m) …
  unfold dnMat
  --> ⊢ HasSum (fun i => tm (↑l / 2) D i * if s.Lowers l then if s.close = true ↔ m = 0 then Shift (↑l / 2) m i else 0 else if i = m then 1 else 0) …
  by_cases h : s.Lowers l
  swap
  --> h : ¬s.Lowers l
  · simp only [if_neg h]; /-> ⊢ HasSum (fun i => tm (↑l / 2) D i * if i = m then 1 else 0) (tm (↑l / 2) D m) -/ convert hasSum_single (L := .unconditional _) m _ <;> simp +contextual
  --> h : s.Lowers l
  simp only [if_pos h]
  --> ⊢ HasSum (fun i => tm (↑l / 2) D i * …) (if D ≠ 0 ∧ (s.close = true ↔ m = 0) then tm (↑l / 2) (D - 1) m else 0)
  by_cases c : s.close ↔ m = 0
  swap
  --> c : ¬(s.close = true ↔ m = 0)
  · simp [c]
  --> c : s.close = true ↔ m = 0
  obtain _ | D := D
  --> ⊢ HasSum (fun i => tm (↑l / 2) 0 i * …) (if 0 ≠ 0 ∧ (s.close = true ↔ m = 0) then tm (↑l / 2) (0 - 1) m else 0)
  · convert hasSum_zero with i
    --> i : ℕ  ⊢ (tm (↑l / 2) 0 i * if s.close = true ↔ m = 0 then Shift (↑l / 2) m i else 0) = 0
    · by_cases i = 0 <;> simp +contextual [tm, Shift, Pole_zero, *]
    --> ⊢ (if 0 ≠ 0 ∧ (s.close = true ↔ m = 0) then tm (↑l / 2) (0 - 1) m else 0) = 0
    · simp
  --> ⊢ HasSum (fun i => tm (↑l / 2) (D + 1) i * …) (if D + 1 ≠ 0 ∧ (s.close = true ↔ m = 0) then tm (↑l / 2) (D + 1 - 1) m else 0)
  simp only [eq_true c, if_true, ne_eq, Nat.succ_ne_zero, not_false_eq_true, and_self, Nat.add_sub_cancel]
  --> ⊢ HasSum (fun i => tm (↑l / 2) (D + 1) i * Shift (↑l / 2) m i) (tm (↑l / 2) D m)
  rw [tm_pred (Nat.lt_succ_self _)]
  --> ⊢ HasSum … (∑ j ∈ range (BandHi (↑l / 2) m).succ, tm (↑l / 2) (D + 1) j * Shift (↑l / 2) m j)
  exact hasSum_sum_of_ne_finset_zero fun i hi => mul_eq_zero_of_right _ <|
    by_contra fun e => hi (mem_range_succ_iff.2 (Shift_ne_zero e).2.2)

end Slot

theorem Slot.hasSum_pos (s : Slot) (X b : Word) : HasSum (fun a => psi X a * s.mat a b) (s.pos X b) := by
  convert hasSum_pi fun l => s.hasSum_legPos l (X l) (b l)
  --> ⊢ psi X x✝ * s.mat x✝ b = ∏ l, tm (↑l / 2) (X l) (x✝ l) * s.legMat l (x✝ l) (b l)
  · exact prod_mul_distrib.symm
  --> ⊢ s.pos X b = ∏ l, s.legPos l (X l) (b l)
  simp only [legPos, Fintype.prod_ite_zero]
  --> ⊢ s.pos X b = if ∀ (i : Fin 20), s.Lowers i → X i ≠ 0 ∧ (s.close = true ↔ X i = 1) then ∏ i, tm (↑i / 2) (s.move (fun x => X i) i) (b i) else 0
  exact @if_congr _ _ _ (_) (_) _ _ _ _ ⟨by rintro h _ ⟨rfl, e⟩; exact h e, fun h e => h _ ⟨rfl, e⟩⟩ rfl rfl

theorem hasSum_half (L : List Link) (a Y : Word) : HasSum (fun b => psi Y b * coef L a b) (half L a Y) := by
  simp only [half, coef, ← Fin.sum_univ_fun_getElem, mul_sum, mul_left_comm (psi ..)]
  --> ⊢ HasSum (fun b => ∑ x, L[↑x].weight * (psi Y b * L[↑x].src.pair (L[↑x].x.mat a) (L[↑x].y.mat b))) (∑ i, L[↑i].weight * L[↑i].src.pair (L[↑i].x.mat a) (L[↑i].y.pos Y))
  exact hasSum_sum fun k _ => (Block.hasSum_right _ (Slot.hasSum_pos _ _)).mul_left _

theorem hasSum_full (L : List Link) (X Y : Word) : HasSum (fun a => psi X a * half L a Y) (full L X Y) := by
  simp only [half, full, ← Fin.sum_univ_fun_getElem, mul_sum, mul_left_comm (psi ..)]
  --> ⊢ HasSum (fun a => ∑ x, L[↑x].weight * (psi X a * L[↑x].src.pair (L[↑x].x.mat a) (L[↑x].y.pos Y))) (∑ i, L[↑i].weight * L[↑i].src.pair (L[↑i].x.pos X) (L[↑i].y.pos Y))
  exact hasSum_sum fun k _ => (Block.hasSum_left _ (Slot.hasSum_pos _ _)).mul_left _

theorem half_ne_zero (h : half L a Y ≠ 0) : ∃ b, psi Y b ≠ 0 ∧ coef L a b ≠ 0 := by
  simpa using exists_ne_zero (hasSum_half L a Y) h

theorem full_ne_zero (h : full L X Y ≠ 0) : ∃ a, psi X a ≠ 0 ∧ half L a Y ≠ 0 := by
  simpa using exists_ne_zero (hasSum_full L X Y) h

theorem full_eq_pair : full L X Y = (merge L).pair (psi X) (psi Y) :=
  (hasSum_full L X Y).unique <| (Block.hasSum_pair ..).prod_fiberwise fun a =>
    ((hasSum_half L a Y).mul_left _).congr_fun fun b => by rw [merge_apply]; /-> ⊢ coef L (a, b).1 (a, b).2 * psi X (a, b).1 * psi Y (a, b).2 = psi X a * (psi Y b * coef L a b) -/ ring

/-- `⟨f, R⟩` on one pattern. -/
theorem hasSum_pair_mul_full (B : Block) (L : List Link) :
    HasSum (fun p : Word × Word => B.pair (psi p.1) (psi p.2) * full L p.1 p.2)
      (∑ w ∈ B.support, B w * coef L w.1 w.2) := by
  simpa only [full_eq_pair, merge_apply] using B.parseval (merge L)

/-- `full` determines `coef`, so a symmetry can be proved on either side. -/
theorem hasSum_coef (L : List Link) (a b : Word) :
    HasSum (fun p : Word × Word => psi p.1 a * psi p.2 b * full L p.1 p.2) (coef L a b) := by
  simpa [Block.pair] using hasSum_pair_mul_full (.single (a, b) 1) L

theorem summable_full_sq (L : List Link) : Summable fun p : Word × Word => full L p.1 p.2 ^ 2 := by
  simpa only [sq, full_eq_pair] using (Block.parseval (merge L) (merge L)).summable

end

end W
end

section -- W.NodeDefs
/-! # Configurations, patterns, and their encodings. See notes/node.md. -/

namespace W

open Finset SD

noncomputable section

/-! ## One axis -/

/-- The coordinates on axis `d`, which is x for `d = 0` and y otherwise. -/
def coords (d : ℕ) (A : Finset Site) : Multiset ℤ := A.val.map fun z => if d = 0 then z.1 else z.2

def above (M : Multiset ℤ) (t : ℤ) : ℕ := M.countP (t ≤ ·)

def below (M : Multiset ℤ) (t : ℤ) : ℕ := M.countP (· ≤ t)

/-- The leg between the lines `a` and `a + 1`, or `0`. -/
def legAfter (M : Multiset ℤ) (a : ℤ) : ℕ :=
  if wall ≤ a then 2 * above M (a + 1) else if a < -wall ∧ below M a ≠ 0 then 2 * below M a + 1 else 0

def lengths (M : Multiset ℤ) : Word := fun l => {a | legAfter M a = l ∧ l.1 ≠ 0}.ncard

/-- Where line `t` goes in the pattern. -/
def squeeze (M : Multiset ℤ) (t : ℤ) : ℤ :=
  if wall < t then 16 - above M t else if t < -wall then below M t - 16 else t

/-- In a pattern, leg `l` lies between this line and the next. -/
def Node.edge (l : ℕ) : ℤ := if l % 2 = 0 then 15 - l / 2 else l / 2 - 16

/-- Where line `r` of a pattern goes if the legs have lengths `D`. -/
def expand (D : Word) (r : ℤ) : ℤ := max (-wall : ℤ) (min (wall : ℤ) r) +
  (∑ l : Leg, if l.1 % 2 = 0 ∧ Node.edge l < r then D l else 0 : ℕ) -
  (∑ l : Leg, if l.1 % 2 = 1 ∧ r ≤ Node.edge l then D l else 0 : ℕ)

/-! ## Patterns -/

/-- The lengths of the legs of axis `d`. -/
def len (d : ℕ) (A : Finset Site) : Word := lengths (coords d A)

def mask (d : ℕ) (A : Finset Site) : ℕ := Nat.ofBits fun l : Leg => len d A l ≠ 0

def pat (A : Finset Site) : Finset Site :=
  A.image (Prod.map (squeeze (coords 0 A)) (squeeze (coords 1 A)))

/-- The configuration with pattern `P` and lengths `X`, `Y`. -/
def stretch (P : Finset Site) (X Y : Word) : Finset Site := P.image (Prod.map (expand X) (expand Y))

/-- The patterns of degree at most 9. See `mem_pats`. -/
irreducible_def pats : Finset (Finset Site) := {P ∈ (Problem.box 15).powerset | #P ≤ 9 ∧ pat P = P}

/-- Reverses x if bit 0 of `g` is set, and y if bit 1 is. -/
def reflect (g : ℕ) (z : Site) : Site := (if g % 2 = 0 then z.1 else -z.1, if g / 2 % 2 = 0 then z.2 else -z.2)

/-! ## Encodings -/

/-- The nonzero entries of `z` are the sites of `A`, once each. -/
def Lists (z : Fin 9 → Site) (A : Finset Site) : Prop := (univ.val.map z).filter (· ≠ 0) = A.val

def site (c : ℕ) : Site := ((c / 4294967296 : ℕ) - 2147483648, (c % 4294967296 : ℕ) - 2147483648)

/-- Nine words that encode `A`. -/
def Conf (c : Fin 9 → ℕ) (A : Finset Site) : Prop := Lists (fun i => site (c i)) A

def sortKey (z : Site) : ℕ := if z = 0 then 1552 else (32 * z.1 + z.2 + 528).toNat

def packKeys (d : ℕ) (L : List ℕ) : ℕ := ∑ i : Fin 9, (if d = 0 then L.getD i 0 / 32 else L.getD i 0) % 32 * 32 ^ i.1
/-- `(p, q)` is `(code 0 P, code 1 P)`. -/
irreducible_def code (d : ℕ) (P : Finset Site) : ℕ :=
  packKeys d ((P.val + .replicate (9 - #P) 0).map sortKey).sort

/-- The slot in the low 11 bits of `l`. -/
def slotOf (l : ℕ) : Slot := ⟨Fin.ofNat 20 (l / 64 % 32), Fin.ofNat 20 (l / 2 % 32), l % 2 = 1⟩

def weightOf (m : ℕ) : ℝ := if m = 1 then √(6 / 25) else if m = 2 then -√(6 / 25) else (m - 16) / 5

/-- What the link word `l` does to axis `d`. -/
def slotOn (d l : ℕ) : Slot := if l / 2048 % 2 = d then slotOf l else .id

/-- `link` is `linkOf view`. -/
def linkOf (V : ℕ → Block) (l : ℕ) : Link := ⟨weightOf (l / 131072 % 256), slotOn 0 l, slotOn 1 l, V (l / 33554432)⟩

/-- The low 11 bits of `l` are a slot in normal form. -/
def SlotWord (l : ℕ) : Prop := l / 64 % 32 < 20 ∧ l / 2 % 32 < 20 ∧ l / 64 % 32 ≠ 1 ∧ l / 2 % 32 ≠ 1 ∧
  (l / 64 % 32 = 0 → l % 2 = 0) ∧ (l / 64 % 32 = l / 2 % 32 → l / 64 % 32 = 0 ∨ l % 2 = 1)

/-- The slot leads from a target with the open legs `m` to a source with the open legs `m'`. -/
def Slot.Joins (s : Slot) (m m' : ℕ) : Prop := (2 ≤ s.dn.1 → m.testBit s.dn) ∧
  ∀ l : Leg, m'.testBit l ↔ m.testBit l ∧ ¬(s.close ∧ s.Lowers l) ∨ s.Raises l

end

end W
end

section -- W.Legs
/-! # The geometry of one axis -/

namespace W.Node

open Finset

noncomputable section

variable {ι : Type} {S : Multiset ι} {x y : ι → ℤ} {M N : Multiset ℤ} {a b s t u v : ℤ} {D E : Word} {l : Leg}

/-- The lines that a pattern sees. -/
def Occ (M : Multiset ℤ) (t : ℤ) : Prop := t ∈ M ∨ -wall ≤ t ∧ t ≤ wall

theorem counts (M : Multiset ℤ) (t : ℤ) : below M t + above M (t + 1) = M.card ∧
    above M t = above M (t + 1) + M.count t ∧ M.count t ≤ below M t ∧ 1 ≤ wall ∧ wall ≤ 3 := by
  induction M using Multiset.induction with
  --> ⊢ below 0 t + above 0 (t + 1) = Multiset.card 0 ∧ above 0 t = above 0 (t + 1) + Multiset.count t 0 ∧ Multiset.count t 0 ≤ below 0 t ∧ 1 ≤ wall ∧ wall ≤ 3
  | empty => simp [above, below, wall_pos, wall_le]
  --> a : ℤ
  --> ih : below M t + above M (t + 1) = M.card ∧ above M t = above M (t + 1) + Multiset.count t M ∧ Multiset.count t M ≤ below M t ∧ 1 ≤ wall ∧ wall ≤ 3
  --> ⊢ below (a ::ₘ M) t + above (a ::ₘ M) (t + 1) = (a ::ₘ M).card ∧ above (a ::ₘ M) t = above (a ::ₘ M) (t + 1) + Multiset.count t (a ::ₘ M) ∧ Multiset.count t (a ::ₘ M) ≤ below (a ::ₘ M) t ∧ 1 ≤ wall ∧ wall ≤ 3
  | cons a M ih => simp only [above, below, Multiset.countP_cons, Multiset.count_cons, Multiset.card_cons] at *; /-> ih : Multiset.countP (fun x => x ≤ t) M + Multiset.countP (fun x => t + 1 ≤ x) M = M.card ∧ Multiset.countP (fun x => t ≤ x) M = Multiset.countP (fun x => t + 1 ≤ x) M + Multiset.count t M ∧ Multiset.count t M ≤ Multiset.countP (fun x => x ≤ t) M ∧ 1 ≤ wall ∧ wall ≤ 3  ⊢ (long) -/ grind

theorem counts₂ (M : Multiset ℤ) (s t : ℤ) :
    if s < t then above M t ≤ above M (s + 1) else above M (s + 1) ≤ above M (t + 1) := by
  induction M using Multiset.induction with
  --> ⊢ if s < t then above 0 t ≤ above 0 (s + 1) else above 0 (s + 1) ≤ above 0 (t + 1)
  | empty => simp [above]
  --> a : ℤ;  ih : if s < t then above M t ≤ above M (s + 1) else above M (s + 1) ≤ above M (t + 1)
  --> ⊢ if s < t then above (a ::ₘ M) t ≤ above (a ::ₘ M) (s + 1) else above (a ::ₘ M) (s + 1) ≤ above (a ::ₘ M) (t + 1)
  | cons a M ih => simp only [above, Multiset.countP_cons] at *; grind

theorem Occ.pos (h : Occ M t) : 0 < M.count t ∨ -wall ≤ t ∧ t ≤ wall := h.imp_left Multiset.count_pos.2

theorem legAfter_ne_one : legAfter M a ≠ 1 := by grind [legAfter]

theorem legAfter_le : legAfter M a / 2 ≤ M.card := by have := counts M a; /-> this : below M a + above M (a + 1) = M.card ∧ above M a = above M (a + 1) + Multiset.count a M ∧ Multiset.count a M ≤ below M a ∧ 1 ≤ wall ∧ wall ≤ 3 -/ grind [legAfter]

theorem legAfter_ne_zero : legAfter M a ≠ 0 ↔ ∃ t ∈ M, wall ≤ a ∧ a < t ∨ a < -wall ∧ t ≤ a := by
  have h1 : 0 < above M (a + 1) ↔ _ := Multiset.countP_pos
  --> h1 : 0 < above M (a + 1) ↔ ∃ a_1 ∈ M, a + 1 ≤ a_1
  have h2 : 0 < below M a ↔ _ := Multiset.countP_pos
  --> h2 : 0 < below M a ↔ ∃ a_1 ∈ M, a_1 ≤ a
  grind [legAfter]

theorem edge_lt (h : M.card ≤ 9) (ht : Occ M t) (ha : legAfter M a ≠ 0) : edge (legAfter M a) < squeeze M t ↔ a < t := by
  have := counts M a; have := counts M t; have := counts₂ M a t; have := ht.pos
  --> this✝² : below M a + above M (a + 1) = M.card ∧ above M a = above M (a + 1) + Multiset.count a M ∧ Multiset.count a M ≤ below M a ∧ 1 ≤ wall ∧ wall ≤ 3
  --> this✝¹ : below M t + above M (t + 1) = M.card ∧ above M t = above M (t + 1) + Multiset.count t M ∧ Multiset.count t M ≤ below M t ∧ 1 ≤ wall ∧ wall ≤ 3
  --> this✝ : if a < t then above M t ≤ above M (a + 1) else above M (a + 1) ≤ above M (t + 1)
  --> this : 0 < Multiset.count t M ∨ -↑wall ≤ t ∧ t ≤ ↑wall
  unfold edge squeeze legAfter at *
  --> ha : (if ↑wall ≤ a then 2 * above M (a + 1) else if a < -↑wall ∧ below M a ≠ 0 then 2 * below M a + 1 else 0) ≠ 0
  --> ⊢ (long)
  split_ifs at * <;> omega

def Gap (M : Multiset ℤ) (u v : ℤ) : Prop := Occ M u ∧ Occ M v ∧ u < v ∧ ∀ t, Occ M t → t ≤ u ∨ v ≤ t

theorem Gap.leg (h : Gap M u v) (hu : u ≤ a) (hv : a < v) : legAfter M a = legAfter M u := by
  have : below M a = below M u := Multiset.countP_congr rfl fun t ht => by have := h.2.2.2 t (.inl ht); /-> t : ℤ;  ht : t ∈ M;  this : t ≤ u ∨ v ≤ t  ⊢ (t ≤ a) = (t ≤ u) -/ grind
  have := counts M a; have := counts M u
  --> this✝ : below M a + above M (a + 1) = M.card ∧ above M a = above M (a + 1) + Multiset.count a M ∧ Multiset.count a M ≤ below M a ∧ 1 ≤ wall ∧ wall ≤ 3
  --> this : below M u + above M (u + 1) = M.card ∧ above M u = above M (u + 1) + Multiset.count u M ∧ Multiset.count u M ≤ below M u ∧ 1 ≤ wall ∧ wall ≤ 3
  have := h.2.2.2 (max (-wall) (min wall a)) (.inr (by omega))
  --> this : max (-↑wall) (min (↑wall) a) ≤ u ∨ v ≤ max (-↑wall) (min (↑wall) a)
  unfold legAfter; /-> ⊢ (if ↑wall ≤ a then 2 * above M (a + 1) else if a < -↑wall ∧ below M a ≠ 0 then 2 * below M a + 1 else 0) = if ↑wall ≤ u then 2 * above M (u + 1) else if u < -↑wall ∧ below M u ≠ 0 then 2 * below M u + 1 else 0 -/ split_ifs <;> omega

theorem exists_gap (h : legAfter M a ≠ 0) : ∃ u v, Gap M u v ∧ u ≤ a ∧ a < v := by
  obtain ⟨t, ht, h⟩ := legAfter_ne_zero.1 h
  --> t : ℤ;  ht : t ∈ M;  h : ↑wall ≤ a ∧ a < t ∨ a < -↑wall ∧ t ≤ a
  obtain ⟨u, hu, _⟩ := Int.exists_greatest_of_bdd (P := fun u => Occ M u ∧ u ≤ a) ⟨a, fun _ h => h.2⟩ ⟨min t 0, by grind [Occ]⟩
  --> u : ℤ;  hu : Occ M u ∧ u ≤ a;  right✝ : ∀ (z : ℤ), Occ M z ∧ z ≤ a → z ≤ u
  obtain ⟨v, hv, _⟩ := Int.exists_least_of_bdd (P := fun u => Occ M u ∧ a < u) ⟨a, fun _ h => h.2.le⟩ ⟨max t 0, by grind [Occ]⟩
  --> v : ℤ;  hv : Occ M v ∧ a < v;  right✝ : ∀ (z : ℤ), Occ M z ∧ a < z → v ≤ z
  exact ⟨u, v, ⟨hu.1, hv.1, by omega, by grind⟩, hu.2, hv.2⟩

theorem finite_leg (M : Multiset ℤ) (l : ℕ) : {a | legAfter M a = l ∧ l ≠ 0}.Finite := by
  refine (M.finite_toSet.biUnion fun t _ => Set.finite_uIcc 0 t).subset fun a h => ?_
  --> a : ℤ;  h : a ∈ {a | legAfter M a = l ∧ l ≠ 0}  ⊢ a ∈ ⋃ i ∈ {x | x ∈ M}, Set.uIcc 0 i
  obtain ⟨t, ht, h⟩ := legAfter_ne_zero.1 (h.1 ▸ h.2)
  --> t : ℤ;  ht : t ∈ M;  h : ↑wall ≤ a ∧ a < t ∨ a < -↑wall ∧ t ≤ a
  exact Set.mem_biUnion ht (Set.mem_uIcc.2 (by omega))

theorem lengths_ne_zero : lengths M l ≠ 0 ↔ ∃ a, legAfter M a = l ∧ l.1 ≠ 0 :=
  Nat.pos_iff_ne_zero.symm.trans (Set.ncard_pos (finite_leg M l))

theorem gap_of_lengths (h : lengths M l ≠ 0) : ∃ u v, Gap M u v ∧ legAfter M u = l ∧ l.1 ≠ 0 := by
  obtain ⟨a, e, hl⟩ := lengths_ne_zero.1 h
  --> a : ℤ;  e : legAfter M a = ↑l;  hl : ↑l ≠ 0
  obtain ⟨u, v, h, hu, hv⟩ := exists_gap (e ▸ hl)
  --> u v : ℤ;  h : Gap M u v;  hu : u ≤ a;  hv : a < v
  exact ⟨u, v, h, h.leg hu hv ▸ e, hl⟩

theorem sum_lengths (h : M.card ≤ 9) (p : ℕ → Prop) [DecidablePred p] (T : Finset ℤ)
    (hT : ∀ a, a ∈ T ↔ legAfter M a ≠ 0 ∧ p (legAfter M a)) : (∑ l : Leg, if p l then lengths M l else 0) = #T := by
  rw [card_eq_sum_card_fiberwise (f := legAfter M) (t := range 20) fun a _ => by have := @legAfter_le M a; simp; omega, sum_range]
  --> ⊢ (∑ l, if p ↑l then lengths M l else 0) = ∑ i, #({a ∈ T | legAfter M a = ↑i})
  refine sum_congr rfl fun l _ => ?_
  --> l : Leg;  x✝ : l ∈ univ  ⊢ (if p ↑l then lengths M l else 0) = #({a ∈ T | legAfter M a = ↑l})
  split_ifs
  --> h✝ : p ↑l  ⊢ lengths M l = #({a ∈ T | legAfter M a = ↑l})
  · rw [lengths, ← Set.ncard_coe_finset]; congr 1; /-> ⊢ {a | legAfter M a = ↑l ∧ ↑l ≠ 0} = ↑({a ∈ T | legAfter M a = ↑l}) -/ grind
  --> h✝ : ¬p ↑l  ⊢ 0 = #({a ∈ T | legAfter M a = ↑l})
  · rw [eq_comm, card_filter_eq_zero_iff]; /-> ⊢ ∀ x ∈ T, ¬legAfter M x = ↑l -/ grind

theorem Occ.leg (h : Occ M t) (a : ℤ) : (wall ≤ a ∧ a < t ∨ a < -wall ∧ t ≤ a → legAfter M a ≠ 0) ∧
    (legAfter M a ≠ 0 → wall ≤ a ∧ legAfter M a % 2 = 0 ∨ a < -wall ∧ legAfter M a % 2 = 1) :=
  ⟨fun e => legAfter_ne_zero.2 ⟨t, h.resolve_right (by omega), e⟩, by grind [legAfter]⟩

theorem squeeze_cases (h : M.card ≤ 9) (t : ℤ) : -wall ≤ t ∧ t ≤ wall ∧ squeeze M t = t ∨
    wall < t ∧ wall < squeeze M t ∨ t < -wall ∧ squeeze M t < -wall := by
  have := counts M t; unfold squeeze; omega

theorem Occ.abs_le (ht : Occ M t) (h : M.card ≤ 9) : -15 ≤ squeeze M t ∧ squeeze M t ≤ 15 := by
  have := counts M t; have := ht.pos; unfold squeeze; /-> this✝ : below M t + above M (t + 1) = M.card ∧ above M t = above M (t + 1) + Multiset.count t M ∧ Multiset.count t M ≤ below M t ∧ 1 ≤ wall ∧ wall ≤ 3;  this : 0 < Multiset.count t M ∨ -↑wall ≤ t ∧ t ≤ ↑wall  ⊢ (-15 ≤ if ↑wall < t then 16 - ↑(above M t) else if t < -↑wall then ↑(below M t) - 16 else t) ∧ (if ↑wall < t then 16 - ↑(above M t) else if t < -↑wall then ↑(below M t) - 16 else t) ≤ 15 -/ omega

theorem expand_squeeze (h : M.card ≤ 9) (ht : Occ M t) : expand (lengths M) (squeeze M t) = t := by
  rw [expand, sum_lengths h (fun l => l % 2 = 0 ∧ edge l < _) (Ico wall t), sum_lengths h (fun l => l % 2 = 1 ∧ _ ≤ edge l) (Ico t (-wall))]
  --> ⊢ max (-↑wall) (min (↑wall) (squeeze M t)) + ↑(#(Ico (↑wall) t)) - ↑(#(Ico t (-↑wall))) = t
  · have := squeeze_cases h t; simp only [Int.card_Ico]; /-> this : -↑wall ≤ t ∧ t ≤ ↑wall ∧ squeeze M t = t ∨ ↑wall < t ∧ ↑wall < squeeze M t ∨ t < -↑wall ∧ squeeze M t < -↑wall  ⊢ max (-↑wall) (min (↑wall) (squeeze M t)) + ↑(t - ↑wall).toNat - ↑(-↑wall - t).toNat = t -/ omega
  --> ⊢ ∀ (a : ℤ), a ∈ Ico t (-↑wall) ↔ legAfter M a ≠ 0 ∧ legAfter M a % 2 = 1 ∧ squeeze M t ≤ edge (legAfter M a)
  all_goals intro a; have := edge_lt (a := a) h ht; have := ht.leg a; rw [mem_Ico]; omega

theorem expand_sub (D : Word) (h : s ≤ t) : expand D t - expand D s = max (-wall : ℤ) (min (wall : ℤ) t) - max (-wall : ℤ) (min (wall : ℤ) s) +
    (∑ l : Leg, if s ≤ edge l ∧ edge l < t then D l else 0 : ℕ) := by
  rw [expand, expand, sub_sub_sub_comm, add_sub_add_comm, add_sub_assoc]
  --> ⊢ … + (↑(∑ l, if ↑l % 2 = 0 ∧ edge ↑l < t then D l else 0) - ↑(∑ l, if ↑l % 2 = 0 ∧ edge ↑l < s then D l else 0) - (↑(∑ l, if ↑l % 2 = 1 ∧ t ≤ edge ↑l then D l else 0) - ↑(∑ l, if ↑l % 2 = 1 ∧ s ≤ edge ↑l then D l else 0))) = max (-↑wall) (min (↑wall) t) - max (-↑wall) (min (↑wall) s) + …
  simp only [Nat.cast_sum, ← sum_sub_distrib]
  --> ⊢ … + ∑ x, (↑(if ↑x % 2 = 0 ∧ edge ↑x < t then D x else 0) - ↑(if ↑x % 2 = 0 ∧ edge ↑x < s then D x else 0) - (↑(if ↑x % 2 = 1 ∧ t ≤ edge ↑x then D x else 0) - ↑(if ↑x % 2 = 1 ∧ s ≤ edge ↑x then D x else 0))) = … + ∑ x, ↑(if s ≤ edge ↑x ∧ edge ↑x < t then D x else 0)
  congr! 2; /-> x✝ : Leg;  a✝ : x✝ ∈ univ  ⊢ ↑(if ↑x✝ % 2 = 0 ∧ edge ↑x✝ < t then D x✝ else 0) - ↑(if ↑x✝ % 2 = 0 ∧ edge ↑x✝ < s then D x✝ else 0) - (↑(if ↑x✝ % 2 = 1 ∧ t ≤ edge ↑x✝ then D x✝ else 0) - ↑(if ↑x✝ % 2 = 1 ∧ s ≤ edge ↑x✝ then D x✝ else 0)) = ↑(if s ≤ edge ↑x✝ ∧ edge ↑x✝ < t then D x✝ else 0) -/ grind

theorem expand_inside (D : Word) (h : -wall ≤ t ∧ t ≤ wall) : expand D t = t := by
  have := wall_le
  --> this : wall ≤ 3
  rw [expand, sum_eq_zero fun l _ => if_neg (by grind [edge]), sum_eq_zero fun l _ => if_neg (by grind [edge])]; /-> ⊢ max (-↑wall) (min (↑wall) t) + ↑0 - ↑0 = t -/ omega

/-- The same legs are open. -/
def Alike (D E : Word) : Prop := ∀ l, D l ≠ 0 ↔ E l ≠ 0

theorem Gap.expand (g : Gap M u v) (h : M.card ≤ 9) (hD : Alike D (lengths M)) (e : legAfter M u = l) (hl : l.1 ≠ 0) :
    expand D (squeeze M v) - expand D (squeeze M u) = D l := by
  have h1 := edge_lt h g.1 (e ▸ hl); have h2 := edge_lt h g.2.1 (e ▸ hl); have := g.2.2.1
  --> h1 : edge (legAfter M u) < squeeze M u ↔ u < u;  h2 : edge (legAfter M u) < squeeze M v ↔ u < v
  --> this : u < v
  rw [e] at h1 h2
  --> h1 : edge ↑l < squeeze M u ↔ u < u;  h2 : edge ↑l < squeeze M v ↔ u < v
  rw [expand_sub D (by omega), Fintype.sum_eq_single l, if_pos (by omega)]
  --> ⊢ max (-↑wall) (min (↑wall) (squeeze M v)) - max (-↑wall) (min (↑wall) (squeeze M u)) + ↑(D l) = ↑(D l)
  · have := squeeze_cases h u; have := squeeze_cases h v; have := (g.1.leg u).2; have := g.2.2.2 (-wall) (.inr (by omega)); /-> this✝² : -↑wall ≤ u ∧ u ≤ ↑wall ∧ squeeze M u = u ∨ ↑wall < u ∧ ↑wall < squeeze M u ∨ u < -↑wall ∧ squeeze M u < -↑wall;  this✝¹ : -↑wall ≤ v ∧ v ≤ ↑wall ∧ squeeze M v = v ∨ ↑wall < v ∧ ↑wall < squeeze M v ∨ v < -↑wall ∧ squeeze M v < -↑wall;  this✝ : legAfter M u ≠ 0 → ↑wall ≤ u ∧ legAfter M u % 2 = 0 ∨ u < -↑wall ∧ legAfter M u % 2 = 1;  this : -↑wall ≤ u ∨ v ≤ -↑wall -/ omega
  --> ⊢ ∀ (x : Leg), x ≠ l → (if squeeze M u ≤ edge ↑x ∧ edge ↑x < squeeze M v then D x else 0) = 0
  refine fun k hk => ite_eq_right_iff.2 fun H => by_contra fun n => hk (Fin.ext ?_)
  --> k : Leg;  hk : k ≠ l;  H : squeeze M u ≤ edge ↑k ∧ edge ↑k < squeeze M v;  n : ¬D k = 0  ⊢ ↑k = ↑l
  obtain ⟨a, ha, n⟩ := lengths_ne_zero.1 ((hD k).1 n)
  --> a : ℤ;  ha : legAfter M a = ↑k;  n : ↑k ≠ 0
  rw [← ha] at H n ⊢
  --> H : squeeze M u ≤ edge (legAfter M a) ∧ edge (legAfter M a) < squeeze M v;  n : legAfter M a ≠ 0
  --> ⊢ legAfter M a = ↑l
  exact e ▸ g.leg (by have := edge_lt h g.1 n; omega) ((edge_lt h g.2.1 n).1 H.2)

theorem Gap.lengths (g : Gap M u v) (h : M.card ≤ 9) (e : legAfter M u = l) (hl : l.1 ≠ 0) : v - u = lengths M l := by
  rw [← g.expand h (fun _ => .rfl) e hl, expand_squeeze h g.1, expand_squeeze h g.2.1]

theorem lengths_eq_one (h : M.card ≤ 9) (e : legAfter M a = l) (hl : l.1 ≠ 0) : lengths M l = 1 ↔ Occ M a ∧ Occ M (a + 1) := by
  obtain ⟨u, v, g, hu, hv⟩ := exists_gap (e ▸ hl)
  --> u v : ℤ;  g : Gap M u v;  hu : u ≤ a;  hv : a < v
  have := g.lengths h (g.leg hu hv ▸ e) hl
  --> this : v - u = ↑(lengths M l)
  exact ⟨fun _ => ⟨(by omega : u = a) ▸ g.1, (by omega : v = a + 1) ▸ g.2.1⟩,
    fun H => by have := g.2.2.2 _ H.1; have := g.2.2.2 _ H.2; /-> H : Occ M a ∧ Occ M (a + 1);  this✝ : a ≤ u ∨ v ≤ a;  this : a + 1 ≤ u ∨ v ≤ a + 1  ⊢ lengths M l = 1 -/ omega⟩

/-- The same order type. -/
def Like (S : Multiset ι) (x y : ι → ℤ) : Prop := ∀ j ∈ S, ∀ k ∈ S, (x j ≤ x k ↔ y j ≤ y k) ∧
  (x j = y j ∨ wall < x j ∧ wall < y j ∨ x j < -wall ∧ y j < -wall)

theorem Like.symm (h : Like S x y) : Like S y x := fun j hj k hk => by have := h j hj k hk; /-> this : (x j ≤ x k ↔ y j ≤ y k) ∧ (x j = y j ∨ ↑wall < x j ∧ ↑wall < y j ∨ x j < -↑wall ∧ y j < -↑wall)  ⊢ (y j ≤ y k ↔ x j ≤ x k) ∧ (y j = x j ∨ ↑wall < y j ∧ ↑wall < x j ∨ y j < -↑wall ∧ x j < -↑wall) -/ omega

theorem countP_map_congr {p q : ℤ → Prop} [DecidablePred p] [DecidablePred q] (h : ∀ j ∈ S, p (x j) ↔ q (y j)) :
    (S.map x).countP p = (S.map y).countP q := by rw [Multiset.countP_map, Multiset.countP_map, Multiset.filter_congr h]

theorem legAfter_congr (h : (wall ≤ a ↔ wall ≤ b) ∧ (a < -wall ↔ b < -wall)) (H : ∀ j ∈ S, x j ≤ a ↔ y j ≤ b) :
    legAfter (S.map x) a = legAfter (S.map y) b := by
  have h1 : below (S.map x) a = below (S.map y) b := countP_map_congr H
  have h2 : above (S.map x) (a + 1) = above (S.map y) (b + 1) := countP_map_congr (by grind)
  simp only [legAfter, h, h1, h2]

theorem Like.squeeze (h : Like S x y) {j : ι} (hj : j ∈ S) : squeeze (S.map x) (x j) = squeeze (S.map y) (y j) := by
  have : below (S.map x) (x j) = below (S.map y) (y j) := countP_map_congr fun k hk => (h k hk j hj).1
  have : above (S.map x) (x j) = above (S.map y) (y j) := countP_map_congr fun k hk => (h j hj k hk).1
  have := (h j hj j hj).2
  --> this : x j = y j ∨ ↑wall < x j ∧ ↑wall < y j ∨ x j < -↑wall ∧ y j < -↑wall
  unfold W.squeeze; /-> ⊢ (if ↑wall < x j then 16 - ↑(above (Multiset.map x S) (x j)) else if x j < -↑wall then ↑(below (Multiset.map x S) (x j)) - 16 else x j) = if ↑wall < y j then 16 - ↑(above (Multiset.map y S) (y j)) else if y j < -↑wall then ↑(below (Multiset.map y S) (y j)) - 16 else y j -/ omega

theorem Like.alike (h : Like S x y) : Alike (lengths (S.map x)) (lengths (S.map y)) := by
  suffices ∀ {x y l}, Like S x y → lengths (S.map x) l ≠ 0 → lengths (S.map y) l ≠ 0 from fun l => ⟨this h, this h.symm⟩
  intro x y l h n
  --> h✝ : Like S x✝ y✝;  l : Leg;  n : lengths (Multiset.map x S) l ≠ 0
  obtain ⟨u, -, ⟨hu | hu, -⟩, e, hl⟩ := gap_of_lengths n
  --> u : ℤ;  hu : u ∈ Multiset.map x S;  e : legAfter (Multiset.map x S) u = ↑l;  hl : ↑l ≠ 0
  · obtain ⟨j, hj, rfl⟩ := Multiset.mem_map.1 hu
    --> j : ι;  hj : j ∈ S;  hu : x j ∈ Multiset.map x S;  e : legAfter (Multiset.map x S) (x j) = ↑l
    exact lengths_ne_zero.2 ⟨y j, e ▸ legAfter_congr (by have := h j hj j hj; omega) fun k hk => (h k hk j hj).1.symm, hl⟩
  --> u : ℤ;  hu : -↑wall ≤ u ∧ u ≤ ↑wall;  e : legAfter (Multiset.map x S) u = ↑l;  hl : ↑l ≠ 0
  · exact lengths_ne_zero.2 ⟨u, e ▸ legAfter_congr (by simp) fun k hk => by have := h k hk k hk; omega, hl⟩

theorem like_of_lt (φ : ℤ → ℤ) (h : ∀ s t, Occ (S.map x) s → Occ (S.map x) t → s < t → φ s < φ t)
    (H : ∀ t : ℤ, -wall ≤ t ∧ t ≤ wall → φ t = t) : Like S x fun j => φ (x j) := by
  intro j hj k hk
  --> j : ι;  hj : j ∈ S;  k : ι;  hk : k ∈ S
  --> ⊢ (x j ≤ x k ↔ (fun j => φ (x j)) j ≤ (fun j => φ (x j)) k) ∧ (x j = (fun j => φ (x j)) j ∨ ↑wall < x j ∧ ↑wall < (fun j => φ (x j)) j ∨ x j < -↑wall ∧ (fun j => φ (x j)) j < -↑wall)
  have a : Occ _ _ := .inl (Multiset.mem_map_of_mem x hj)
  --> a : Occ (Multiset.map x S) (x j)
  refine ⟨(StrictMonoOn.le_iff_le (s := {t | Occ _ t}) (fun s hs t => h s t hs) a (.inl (Multiset.mem_map_of_mem x hk))).symm, ?_⟩
  --> ⊢ x j = (fun j => φ (x j)) j ∨ …
  have := h wall _ (.inr (by omega)) a; have := h _ (-wall) a (.inr (by omega))
  --> this✝ : ↑wall < x j → φ ↑wall < φ (x j);  this : x j < -↑wall → φ (x j) < φ (-↑wall)
  have := H wall; have := H (-wall); have := H (x j); dsimp only; /-> this✝¹ : -↑wall ≤ ↑wall ∧ ↑wall ≤ ↑wall → φ ↑wall = ↑wall;  this✝ : -↑wall ≤ -↑wall ∧ -↑wall ≤ ↑wall → φ (-↑wall) = -↑wall;  this : -↑wall ≤ x j ∧ x j ≤ ↑wall → φ (x j) = x j  ⊢ x j = φ (x j) ∨ ↑wall < x j ∧ ↑wall < φ (x j) ∨ x j < -↑wall ∧ φ (x j) < -↑wall -/ omega

theorem squeeze_inside (h : -wall ≤ t ∧ t ≤ wall) : squeeze M t = t := by unfold squeeze; /-> ⊢ (if ↑wall < t then 16 - ↑(above M t) else if t < -↑wall then ↑(below M t) - 16 else t) = t -/ omega

theorem Occ.between (hs : Occ M s) (ht : Occ M t) (h : M.card ≤ 9) (e : s < t) :
    -wall ≤ squeeze M s ∧ squeeze M s < wall ∧ squeeze M s < squeeze M t ∨
      legAfter M s ≠ 0 ∧ squeeze M s ≤ edge (legAfter M s) ∧ edge (legAfter M s) < squeeze M t := by
  by_cases n : legAfter M s = 0
  --> n : legAfter M s = 0
  · have := squeeze_cases h s; have := squeeze_cases h t; have := (hs.leg s).1; have := (ht.leg s).1; left; omega
  --> n : ¬legAfter M s = 0
  · have := edge_lt h hs n; have := edge_lt h ht n; /-> this✝ : edge (legAfter M s) < squeeze M s ↔ s < s;  this : edge (legAfter M s) < squeeze M t ↔ s < t -/ omega

theorem like_squeeze (h : (S.map x).card ≤ 9) : Like S x fun j => squeeze (S.map x) (x j) :=
  like_of_lt _ (fun s t hs ht e => by have := hs.between ht h e; omega) fun _ => squeeze_inside

theorem like_expand (h : (S.map x).card ≤ 9) (hD : Alike D (lengths (S.map x))) :
    Like S x fun j => expand D (squeeze (S.map x) (x j)) := by
  refine like_of_lt (fun t => expand D (squeeze _ t)) (fun s t hs ht e => sub_pos.1 ?_) fun t h => by rw [squeeze_inside h, expand_inside D h]
  --> s t : ℤ;  hs : Occ (Multiset.map x S) s;  ht : Occ (Multiset.map x S) t;  e : s < t
  --> ⊢ 0 < expand D (squeeze (Multiset.map x S) t) - expand D (squeeze (Multiset.map x S) s)
  generalize S.map x = M at *
  --> M : Multiset ℤ;  h : M.card ≤ 9;  hD : Alike D (lengths M);  hs : Occ M s;  ht : Occ M t
  --> ⊢ 0 < expand D (squeeze M t) - expand D (squeeze M s)
  obtain H | H := hs.between ht h e <;> rw [expand_sub D (by omega)]
  --> H : -↑wall ≤ squeeze M s ∧ squeeze M s < ↑wall ∧ squeeze M s < squeeze M t
  --> ⊢ 0 < max (-↑wall) (min (↑wall) (squeeze M t)) - max (-↑wall) (min (↑wall) (squeeze M s)) + ↑(∑ l, if squeeze M s ≤ edge ↑l ∧ edge ↑l < squeeze M t then D l else 0)
  · omega
  --> H : legAfter M s ≠ 0 ∧ squeeze M s ≤ edge (legAfter M s) ∧ edge (legAfter M s) < squeeze M t
  --> ⊢ 0 < max (-↑wall) (min (↑wall) (squeeze M t)) - max (-↑wall) (min (↑wall) (squeeze M s)) + ↑(∑ l, if squeeze M s ≤ edge ↑l ∧ edge ↑l < squeeze M t then D l else 0)
  let l : Leg := ⟨legAfter M s, by have := @legAfter_le M s; /-> this : legAfter M s / 2 ≤ M.card  ⊢ legAfter M s < 20 -/ omega⟩
  have := (hD l).2 (lengths_ne_zero.2 ⟨s, rfl, H.1⟩)
  --> this : D l ≠ 0
  rw [← add_sum_erase _ _ (mem_univ l), if_pos H.2]; /-> ⊢ 0 < … + ↑(D l + ∑ x ∈ univ.erase l, if squeeze M s ≤ edge ↑x ∧ edge ↑x < squeeze M t then D x else 0) -/ omega

theorem lengths_expand (h : (S.map x).card ≤ 9) (hD : Alike D (lengths (S.map x))) :
    lengths (S.map fun j => expand D (squeeze (S.map x) (x j))) = D := by
  have L := like_expand h hD
  --> L : Like S x fun j => expand D (squeeze (Multiset.map x S) (x j))
  generalize hy : (fun j => expand D (squeeze (S.map x) (x j))) = y at *
  --> y : ι → ℤ;  hy : (fun j => expand D (squeeze (Multiset.map x S) (x j))) = y;  L : Like S x y
  --> ⊢ lengths (Multiset.map y S) = D
  have H {t} (ht : Occ (S.map x) t) : expand (lengths (S.map y)) (squeeze (S.map x) t) = expand D (squeeze (S.map x) t) := by
    obtain ht | ht := ht
    --> ht : t ∈ Multiset.map x S
    · obtain ⟨j, hj, rfl⟩ := Multiset.mem_map.1 ht
      --> j : ι;  hj : j ∈ S;  ht : x j ∈ Multiset.map x S
      --> ⊢ expand (lengths (Multiset.map y S)) (squeeze (Multiset.map x S) (x j)) = expand D (squeeze (Multiset.map x S) (x j))
      rw [congrFun hy j, L.squeeze hj, expand_squeeze (by simpa using h) (.inl (Multiset.mem_map_of_mem y hj))]
    --> ht : -↑wall ≤ t ∧ t ≤ ↑wall
    · simp only [squeeze_inside ht, expand_inside _ ht]
  funext l
  --> l : Leg  ⊢ lengths (Multiset.map y S) l = D l
  by_cases n : lengths (S.map x) l = 0
  --> n : lengths (Multiset.map x S) l = 0
  · have := L.alike l; have := hD l; /-> this✝ : lengths (Multiset.map x S) l ≠ 0 ↔ lengths (Multiset.map y S) l ≠ 0;  this : D l ≠ 0 ↔ lengths (Multiset.map x S) l ≠ 0 -/ omega
  --> n : ¬lengths (Multiset.map x S) l = 0
  obtain ⟨u, v, g, e, hl⟩ := gap_of_lengths n
  --> u v : ℤ;  g : Gap (Multiset.map x S) u v;  e : legAfter (Multiset.map x S) u = ↑l;  hl : ↑l ≠ 0
  have := g.expand h hD e hl; have := g.expand h L.symm.alike e hl; have := H g.1; have := H g.2.1; omega

/-- The line of a pattern at the outer end of leg `l`. -/
def tip (l : ℕ) : ℤ := edge l + 1 - l % 2

theorem Gap.tip (g : Gap M u v) (n : legAfter M u ≠ 0) : let t := if legAfter M u % 2 = 0 then v else u
    t ∈ M ∧ squeeze M t = tip (legAfter M u) := by
  have := g.2.2.1; have := g.leg (a := v - 1) (by omega) (by omega); have := g.1; have := g.2.1
  --> this✝² : u < v;  this✝¹ : legAfter M (v - 1) = legAfter M u;  this✝ : Occ M u;  this : Occ M v
  grind [Occ, legAfter, squeeze, Node.tip, edge]

theorem lengths_iff_tip (h : M.card ≤ 9) : lengths M l ≠ 0 ↔ ∃ t ∈ M, squeeze M t = tip l := by
  refine ⟨fun n => ?_, fun ⟨t, ht, e⟩ => lengths_ne_zero.2 ⟨if 0 < t then t - 1 else t, ?_⟩⟩
  --> n : lengths M l ≠ 0  ⊢ ∃ t ∈ M, squeeze M t = tip ↑l
  · obtain ⟨u, v, g, e, hl⟩ := gap_of_lengths n
    --> u v : ℤ;  g : Gap M u v;  e : legAfter M u = ↑l;  hl : ↑l ≠ 0
    exact ⟨_, e ▸ g.tip (e ▸ hl)⟩
  --> x✝ : ∃ t ∈ M, squeeze M t = tip ↑l;  t : ℤ;  ht : t ∈ M;  e : squeeze M t = tip ↑l
  --> ⊢ legAfter M (if 0 < t then t - 1 else t) = ↑l ∧ ↑l ≠ 0
  · have := counts M t; have := Multiset.count_pos.2 ht
    --> this✝ : below M t + above M (t + 1) = M.card ∧ above M t = above M (t + 1) + Multiset.count t M ∧ Multiset.count t M ≤ below M t ∧ 1 ≤ wall ∧ wall ≤ 3
    --> this : 0 < Multiset.count t M
    grind [legAfter, squeeze, tip, edge]

theorem above_neg : above (M.map (-·)) t = below M (-t) := (countP_map_congr (by grind)).trans (congrArg _ M.map_id)

theorem below_neg : below (M.map (-·)) t = above M (-t) := (countP_map_congr (by grind)).trans (congrArg _ M.map_id)

theorem squeeze_neg : squeeze (M.map (-·)) (-t) = -squeeze M t := by
  simp only [squeeze, above_neg, below_neg, neg_neg]; /-> ⊢ (if ↑wall < -t then 16 - ↑(below M t) else if -t < -↑wall then ↑(above M t) - 16 else -t) = -if ↑wall < t then 16 - ↑(above M t) else if t < -↑wall then ↑(below M t) - 16 else t -/ omega

theorem lengths_neg : lengths (M.map (-·)) = (lengths M).mirror := by
  refine funext fun l => Set.ncard_congr' ((Equiv.subLeft (-1)).subtypeEquiv fun a => ?_)
  --> l : Leg;  a : ℤ
  --> ⊢ a ∈ {a | legAfter (Multiset.map (fun x => -x) M) a = ↑l ∧ ↑l ≠ 0} ↔ (Equiv.subLeft (-1)) a ∈ {a | legAfter M a = ↑l.mirror ∧ ↑l.mirror ≠ 0}
  simp only [Set.mem_ofPred, legAfter, above_neg, below_neg, Leg.mirror, Equiv.subLeft_apply, show -1 - a + 1 = -a by omega,
    show -(a + 1) = -1 - a by omega]
  --> ⊢ (if ↑wall ≤ a then 2 * below M (-1 - a) else if a < -↑wall ∧ above M (-a) ≠ 0 then 2 * above M (-a) + 1 else 0) = ↑l ∧ ↑l ≠ 0 ↔ (if ↑wall ≤ -1 - a then 2 * above M (-a) else if -1 - a < -↑wall ∧ below M (-1 - a) ≠ 0 then 2 * below M (-1 - a) + 1 else 0) = ↑l + 1 - ↑l % 2 * 2 ∧ ↑l + 1 - ↑l % 2 * 2 ≠ 0
  split_ifs <;> omega

end

end W.Node
end

section -- W.Geo
/-! # A configuration is a pattern and the lengths of its legs -/

namespace W

open Finset SD Node

variable {A B P : Finset Site} {X Y : Word} {d g : ℕ} {φ : Site → Site} {z : Site}

namespace Node

def proj (d : ℕ) (z : Site) : ℤ := if d = 0 then z.1 else z.2

theorem coords_eq : coords d A = A.val.map (proj d) := rfl

@[simp] theorem card_coords : (coords d A).card = #A := Multiset.card_map _ _

theorem card_coords_le (h : #A ≤ 9) (d : ℕ) : (coords d A).card ≤ 9 := card_coords.trans_le h

theorem occ_proj (h : z ∈ A) (d : ℕ) : Occ (coords d A) (proj d z) := .inl (Multiset.mem_map_of_mem _ h)

/-- `φ` keeps the order type of `A`. -/
def Keeps (A : Finset Site) (φ : Site → Site) : Prop := ∀ d, Like A.val (proj d) fun z => proj d (φ z)

theorem Keeps.inj (h : Keeps A φ) : Set.InjOn φ A := fun a ha b hb e =>
  have H (d) : proj d a = proj d b := le_antisymm ((h d a ha b hb).1.2 (by simp [e])) ((h d b hb a ha).1.2 (by simp [e]))
  Prod.ext (H 0) (H 1)

theorem Keeps.coords (h : Keeps A φ) : coords d (A.image φ) = A.val.map fun z => proj d (φ z) := by
  rw [coords_eq, image_val_of_injOn h.inj, Multiset.map_map]; /-> ⊢ Multiset.map (proj d ∘ φ) A.val = Multiset.map (fun z => proj d (φ z)) A.val -/ rfl

theorem Keeps.zero (h : Keeps A φ) (h0 : 0 ∉ A) : 0 ∉ A.image φ := fun n => by
  --> ⊢ False
  obtain ⟨a, ha, e⟩ := mem_image.1 n
  --> a : Site;  ha : a ∈ A;  e : φ a = 0
  have H (d) : proj d a = 0 := by
    have := (h d a ha a ha).2; simp only [e, show proj d 0 = 0 from ite_self _] at this; /-> this : proj d a = 0 ∨ ↑wall < proj d a ∧ ↑wall < 0 ∨ proj d a < -↑wall ∧ 0 < -↑wall -/ omega
  exact h0 ((Prod.ext (H 0) (H 1) : a = 0) ▸ ha)

theorem Keeps.pat (h : Keeps A φ) : pat (A.image φ) = pat A := by
  rw [W.pat, h.coords, h.coords, image_image]
  --> ⊢ image (Prod.map (squeeze (Multiset.map (fun z => proj 0 (φ z)) A.val)) (squeeze (Multiset.map (fun z => proj 1 (φ z)) A.val)) ∘ φ) A = W.pat A
  exact image_congr fun a ha => .symm (Prod.ext ((h 0).squeeze ha) ((h 1).squeeze ha))

theorem keeps_pat (h : #A ≤ 9) : Keeps A (Prod.map (squeeze (coords 0 A)) (squeeze (coords 1 A)))
  | 0 => like_squeeze (card_coords_le h 0)
  | _ + 1 => like_squeeze (card_coords_le h 1)

end Node

theorem pat_subset (h0 : 0 ∉ A) (h : #A ≤ 9) : pat A ⊆ Problem.box 15 := fun z hz => by
  --> ⊢ z ∈ Problem.box 15
  refine mem_box.2 ⟨fun e => (keeps_pat h).zero h0 (e ▸ hz), ?_⟩
  --> ⊢ |z.1| ≤ ↑15 ∧ |z.2| ≤ ↑15
  obtain ⟨a, ha, rfl⟩ := mem_image.1 hz
  --> a : ℤ × ℤ;  ha : a ∈ A;  hz : Prod.map (squeeze (coords 0 A)) (squeeze (coords 1 A)) a ∈ pat A
  --> ⊢ |(Prod.map (squeeze (coords 0 A)) (squeeze (coords 1 A)) a).1| ≤ ↑15 ∧ |(Prod.map (squeeze (coords 0 A)) (squeeze (coords 1 A)) a).2| ≤ ↑15
  have H (d) := abs_le.2 ((occ_proj ha d).abs_le (card_coords_le h d))
  --> H : ∀ (d : ℕ), |squeeze (coords d A) (proj d a)| ≤ 15
  exact ⟨H 0, H 1⟩

theorem mem_pats : P ∈ pats ↔ 0 ∉ P ∧ #P ≤ 9 ∧ pat P = P := by
  rw [pats_def, mem_filter, mem_powerset]
  --> ⊢ P ⊆ Problem.box 15 ∧ #P ≤ 9 ∧ pat P = P ↔ 0 ∉ P ∧ #P ≤ 9 ∧ pat P = P
  exact and_congr_left fun h => ⟨fun H n => zero_notMem_box _ (H n), fun H => h.2.ge.trans (pat_subset H h.1)⟩

theorem card_pat (h : #A ≤ 9) : #(pat A) = #A := card_image_of_injOn (keeps_pat h).inj

theorem pat_mem (h0 : 0 ∉ A) (h : #A ≤ 9) : pat A ∈ pats :=
  mem_pats.2 ⟨(keeps_pat h).zero h0, (card_pat h).trans_le h, (keeps_pat h).pat⟩

theorem fits_len (d : ℕ) (A : Finset Site) : Fits (mask d A) (len d A) := fun l => by simp [mask]

theorem mask_lt : mask d A < 2 ^ 20 := Nat.ofBits_lt_two_pow _

theorem testBit_mask {l : ℕ} (h : (mask d A).testBit l) : 2 ≤ l ∧ l < 20 ∧ l / 2 ≤ #A := by
  have hl : l < 20 := (Nat.pow_lt_pow_iff_right one_lt_two).1 ((Nat.ge_two_pow_of_testBit h).trans_lt mask_lt)
  obtain ⟨a, (rfl : _ = l), (n : legAfter _ _ ≠ 0)⟩ := lengths_ne_zero.1 ((fits_len d A ⟨l, hl⟩).2 h)
  --> a : ℤ;  h : (mask d A).testBit (legAfter (coords d A) a) = true;  hl : legAfter (coords d A) a < 20
  --> n : legAfter (coords d A) a ≠ 0
  --> ⊢ 2 ≤ legAfter (coords d A) a ∧ legAfter (coords d A) a < 20 ∧ legAfter (coords d A) a / 2 ≤ #A
  exact ⟨(Nat.two_le_iff _).2 ⟨n, legAfter_ne_one⟩, hl, legAfter_le.trans_eq card_coords⟩

theorem mask_pat (h : #A ≤ 9) : mask d (pat A) = mask d A := by
  rw [mask, len, pat, (keeps_pat h).coords]
  --> ⊢ (Nat.ofBits fun l => decide (lengths (Multiset.map (fun z => proj d (Prod.map (squeeze (coords 0 A)) (squeeze (coords 1 A)) z)) A.val) l ≠ 0)) = mask d A
  exact congrArg _ (funext fun l => decide_eq_decide.2 ((keeps_pat h d).alike l).symm)

theorem stretch_pat (h : #A ≤ 9) : stretch (pat A) (len 0 A) (len 1 A) = A := by
  rw [stretch, pat, image_image]
  --> ⊢ image (Prod.map (expand (len 0 A)) (expand (len 1 A)) ∘ Prod.map (squeeze (coords 0 A)) (squeeze (coords 1 A))) A = A
  refine (image_congr fun a ha => ?_).trans image_id
  --> a : ℤ × ℤ;  ha : a ∈ ↑A
  --> ⊢ (Prod.map (expand (len 0 A)) (expand (len 1 A)) ∘ Prod.map (squeeze (coords 0 A)) (squeeze (coords 1 A))) a = id a
  have H (d) := expand_squeeze (card_coords_le h d) (occ_proj ha d)
  --> H : ∀ (d : ℕ), expand (lengths (coords d A)) (squeeze (coords d A) (proj d a)) = proj d a
  exact Prod.ext (H 0) (H 1)

theorem Fits.alike (h : Fits (mask d A) X) : Alike X (len d A) := fun l => (h l).trans (fits_len d A l).symm

theorem Node.keeps_stretch (hP : P ∈ pats) (hX : Fits (mask 0 P) X) (hY : Fits (mask 1 P) Y) :
    Keeps P (Prod.map (expand X) (expand Y) ∘ Prod.map (squeeze (coords 0 P)) (squeeze (coords 1 P)))
  | 0 => like_expand (card_coords_le (mem_pats.1 hP).2.1 0) hX.alike
  | _ + 1 => like_expand (card_coords_le (mem_pats.1 hP).2.1 1) hY.alike

theorem stretch_spec (hP : P ∈ pats) (hX : Fits (mask 0 P) X) (hY : Fits (mask 1 P) Y) :
    0 ∉ stretch P X Y ∧ #(stretch P X Y) = #P ∧ pat (stretch P X Y) = P ∧
      len 0 (stretch P X Y) = X ∧ len 1 (stretch P X Y) = Y := by
  obtain ⟨h0, h, e⟩ := mem_pats.1 hP
  --> h0 : 0 ∉ P;  h : #P ≤ 9;  e : pat P = P
  have K := keeps_stretch hP hX hY
  --> K : Keeps P (Prod.map (expand X) (expand Y) ∘ Prod.map (squeeze (coords 0 P)) (squeeze (coords 1 P)))
  rw [← congrArg (stretch · X Y) e, show stretch (pat P) X Y = _ from image_image, len, len, K.coords, K.coords]
  exact ⟨K.zero h0, card_image_of_injOn K.inj, K.pat.trans e, lengths_expand (card_coords_le h 0) hX.alike,
    lengths_expand (card_coords_le h 1) hY.alike⟩

theorem hasSum_pattern {F : Word → Word → ℝ} {S : ℝ} (hP : P ∈ pats)
    (h0 : ∀ X Y, F X Y ≠ 0 → Fits (mask 0 P) X ∧ Fits (mask 1 P) Y) (h : HasSum (fun w : Word × Word => F w.1 w.2) S) :
    HasSum (fun A => if (0 ∉ A ∧ #A ≤ 9) ∧ pat A = P then F (len 0 A) (len 1 A) else 0) S := by
  refine (hasSum_iff_hasSum_of_ne_zero_bij (fun A => (len 0 A.1, len 1 A.1)) (fun A B e => ?_) (fun w hw => ?_) fun A => ?_).1 h
  --> A B : ↑(Function.support fun A => if (0 ∉ A ∧ #A ≤ 9) ∧ pat A = P then F (len 0 A) (len 1 A) else 0)
  --> e : (fun A => (len 0 ↑A, len 1 ↑A)) A = (fun A => (len 0 ↑A, len 1 ↑A)) B  ⊢ A = B
  · obtain ⟨⟨⟨_, a⟩, ha⟩, _⟩ := ite_ne_right_iff.1 A.2
    --> right✝ : F (len 0 ↑A) (len 1 ↑A) ≠ 0;  ha : pat ↑A = P;  left✝ : 0 ∉ ↑A;  a : #↑A ≤ 9
    obtain ⟨⟨⟨_, b⟩, hb⟩, _⟩ := ite_ne_right_iff.1 B.2
    --> right✝ : F (len 0 ↑B) (len 1 ↑B) ≠ 0;  hb : pat ↑B = P;  left✝ : 0 ∉ ↑B;  b : #↑B ≤ 9
    rw [Subtype.ext_iff, ← stretch_pat a, ← stretch_pat b, ha, hb, (Prod.mk.inj e).1, (Prod.mk.inj e).2]
  --> w : Word × Word;  hw : w ∈ Function.support fun w => F w.1 w.2
  --> ⊢ w ∈ Set.range fun A => (len 0 ↑A, len 1 ↑A)
  · have H := stretch_spec hP (h0 _ _ hw).1 (h0 _ _ hw).2
    --> H : 0 ∉ stretch P w.1 w.2 ∧ #(stretch P w.1 w.2) = #P ∧ pat (stretch P w.1 w.2) = P ∧ len 0 (stretch P w.1 w.2) = w.1 ∧ len 1 (stretch P w.1 w.2) = w.2
    exact ⟨⟨stretch P w.1 w.2, by simpa [H, mem_pats.1 hP] using hw⟩, by simp [H]⟩
  --> A : ↑(Function.support fun A => if (0 ∉ A ∧ #A ≤ 9) ∧ pat A = P then F (len 0 A) (len 1 A) else 0)
  --> ⊢ F (len 0 ↑A, len 1 ↑A).1 (len 0 ↑A, len 1 ↑A).2 = if (0 ∉ ↑A ∧ #↑A ≤ 9) ∧ pat ↑A = P then F (len 0 ↑A) (len 1 ↑A) else 0
  · rw [if_pos (ite_ne_right_iff.1 A.2).1]

/-- Sum over configurations, pattern by pattern. -/
theorem hasSum_configs {F : Finset Site → Word → Word → ℝ} {S : Finset Site → ℝ}
    (h0 : ∀ P ∈ pats, ∀ X Y, F P X Y ≠ 0 → Fits (mask 0 P) X ∧ Fits (mask 1 P) Y)
    (h : ∀ P ∈ pats, HasSum (fun w : Word × Word => F P w.1 w.2) (S P)) :
    HasSum (fun A => if 0 ∉ A ∧ #A ≤ 9 then F (pat A) (len 0 A) (len 1 A) else 0) (∑ P ∈ pats, S P) :=
  (hasSum_sum fun P hP => hasSum_pattern hP (h0 P hP) (h P hP)).congr_fun fun A => by
    --> ⊢ (if 0 ∉ A ∧ #A ≤ 9 then F (pat A) (len 0 A) (len 1 A) else 0) = ∑ i ∈ pats, if (0 ∉ A ∧ #A ≤ 9) ∧ pat A = i then F i (len 0 A) (len 1 A) else 0
    split_ifs with H <;> simp [H, pat_mem]

theorem reflect_reflect : reflect g (reflect g z) = z := by grind [reflect]

theorem reflect_injective : (reflect g).Injective := Function.Involutive.injective fun _ => reflect_reflect

@[simp] theorem reflect_zero : reflect g 0 = 0 := by simp [reflect]

theorem coords_reflect : coords d (A.image (reflect g)) =
    if (if d = 0 then g else g / 2) % 2 = 0 then coords d A else (coords d A).map (-·) := by
  rw [coords, image_val_of_injOn reflect_injective.injOn]
  --> ⊢ Multiset.map (fun z => if d = 0 then z.1 else z.2) (Multiset.map (reflect g) A.val) = …
  split_ifs <;> simp only [coords, Multiset.map_map, Function.comp, reflect, if_true, if_false, *]

theorem pat_reflect : pat (A.image (reflect g)) = (pat A).image (reflect g) := by
  simp only [pat, image_image, coords_reflect]
  --> ⊢ image (Prod.map (squeeze (if (if True then g else g / 2) % 2 = 0 then coords 0 A else Multiset.map (fun x => -x) (coords 0 A))) (squeeze (if (if 1 = 0 then g else g / 2) % 2 = 0 then coords 1 A else Multiset.map (fun x => -x) (coords 1 A))) ∘ reflect g) A = image (reflect g ∘ Prod.map (squeeze (coords 0 A)) (squeeze (coords 1 A))) A
  refine image_congr fun a _ => ?_
  --> a : Site;  x✝ : a ∈ ↑A
  --> ⊢ (Prod.map (squeeze (if (if True then g else g / 2) % 2 = 0 then coords 0 A else Multiset.map (fun x => -x) (coords 0 A))) (squeeze (if (if 1 = 0 then g else g / 2) % 2 = 0 then coords 1 A else Multiset.map (fun x => -x) (coords 1 A))) ∘ reflect g) a = (reflect g ∘ Prod.map (squeeze (coords 0 A)) (squeeze (coords 1 A))) a
  by_cases h : g % 2 = 0 <;> by_cases k : g / 2 % 2 = 0 <;> simp [reflect, Prod.map, h, k, squeeze_neg]

theorem Node.image_mem_pats (hP : P ∈ pats) (h : φ.Injective) (h0 : φ 0 = 0) (e : pat (P.image φ) = (pat P).image φ) :
    P.image φ ∈ pats := by
  rw [mem_pats] at *
  --> hP : 0 ∉ P ∧ #P ≤ 9 ∧ pat P = P  ⊢ 0 ∉ image φ P ∧ #(image φ P) ≤ 9 ∧ pat (image φ P) = image φ P
  exact ⟨h0 ▸ h.mem_finset_image.not.2 hP.1, card_image_le.trans hP.2.1, by rw [e, hP.2.2]⟩

theorem reflect_mem_pats (hP : P ∈ pats) : P.image (reflect g) ∈ pats := image_mem_pats hP reflect_injective reflect_zero pat_reflect

theorem len_reflect : len d (A.image (reflect g)) =
    if (if d = 0 then g else g / 2) % 2 = 0 then len d A else (len d A).mirror := by
  simp only [len, coords_reflect, apply_ite lengths, lengths_neg]

theorem coords_swap : coords d (A.image Prod.swap) = coords (1 - d) A := by
  rw [coords, image_val_of_injOn Prod.swap_injective.injOn]
  --> ⊢ Multiset.map (fun z => if d = 0 then z.1 else z.2) (Multiset.map Prod.swap A.val) = coords (1 - d) A
  cases d <;> simp [coords]

theorem pat_swap : pat (A.image Prod.swap) = (pat A).image Prod.swap := by simp only [pat, image_image, coords_swap]; /-> ⊢ image (Prod.map (squeeze (coords (1 - 0) A)) (squeeze (coords (1 - 1) A)) ∘ Prod.swap) A = image (Prod.swap ∘ Prod.map (squeeze (coords 0 A)) (squeeze (coords 1 A))) A -/ rfl

theorem swap_mem_pats (hP : P ∈ pats) : P.image Prod.swap ∈ pats := image_mem_pats hP Prod.swap_injective rfl pat_swap

theorem len_swap : len d (A.image Prod.swap) = len (1 - d) A := congrArg lengths coords_swap

theorem mask_swap : mask d (A.image Prod.swap) = mask (1 - d) A := by rw [mask, len_swap, mask]

end W
end

section -- W.Pat
/-! # From positions to pattern codes and back, in the program -/

namespace W

open Finset SD Numerics Node

noncomputable section

variable {A B P : Finset Site} {d n p q : ℕ} {c : Fin 9 → ℕ} {x y : Fin 9 → ℤ} {z : Fin 9 → Site} {a : Site}

theorem linkWeight_eq (m : ℕ) : linkWeight m = weightOf m := rfl

abbrev ranks (d : ℕ) (c : Fin 9 → ℕ) : ℕ := rankOf d (c 0) (c 1) (c 2) (c 3) (c 4) (c 5) (c 6) (c 7) (c 8)

namespace Node

open Lean Meta in
/-- `rfl`, left to the kernel. -/
elab "node_rfl" : tactic => Elab.Tactic.liftMetaFinishingTactic fun g => do
  g.assign (← mkEqRefl (← instantiateMVars (← g.getType)).consumeMData.appFn!.appArg!)

abbrev bag {α : Type} (x : Fin 9 → α) : Multiset α := univ.val.map x

theorem mem_bag {α : Type} {x : Fin 9 → α} {a : α} : a ∈ bag x ↔ ∃ i, x i = a := by
  simp only [Multiset.mem_map, mem_univ_val, true_and]

theorem card_bag {α : Type} (x : Fin 9 → α) : (bag x).card = 9 := Multiset.card_map _ _

theorem occ_bag (x : Fin 9 → ℤ) (i : Fin 9) : Occ (bag x) (x i) := .inl (mem_bag.2 ⟨i, rfl⟩)

theorem countP_bag {α : Type} (x : Fin 9 → α) (p : α → Prop) [DecidablePred p] : (bag x).countP p = #{i | p (x i)} :=
  Multiset.countP_map ..

def digit (p : ℕ) (i : Fin 9) : ℕ := p / 32 ^ i.1 % 32

def lane (p : ℕ) (i : Fin 9) : ℤ := digit p i - 16

def lanes (p q : ℕ) (i : Fin 9) : Site := (lane p i, lane q i)

def pack (r : Fin 9 → ℤ) : ℕ := ∑ i, (r i + 16).toNat * 32 ^ i.1

def rank (x : Fin 9 → ℤ) (i : Fin 9) : ℤ := squeeze (bag x) (x i)

def sites (z : Fin 9 → Site) : Multiset Site := (bag z).filter (· ≠ 0)

def sum9 (f : Fin 9 → ℕ) : ℕ := f 0 + f 1 + f 2 + f 3 + f 4 + f 5 + f 6 + f 7 + f 8

theorem sum9_eq : sum9 c = ∑ i, c i := by rw [Fin.sum_univ_castSucc, Fin.sum_univ_eight]; /-> ⊢ sum9 c = c (Fin.castSucc 0) + c (Fin.castSucc 1) + c (Fin.castSucc 2) + c (Fin.castSucc 3) + c (Fin.castSucc 4) + c (Fin.castSucc 5) + c (Fin.castSucc 6) + c (Fin.castSucc 7) + c (Fin.last 8) -/ rfl

theorem val9 : (0 : Fin 9).1 = 0 ∧ (1 : Fin 9).1 = 1 ∧ (2 : Fin 9).1 = 2 ∧ (3 : Fin 9).1 = 3 ∧ (4 : Fin 9).1 = 4 ∧
    (5 : Fin 9).1 = 5 ∧ (6 : Fin 9).1 = 6 ∧ (7 : Fin 9).1 = 7 ∧ (8 : Fin 9).1 = 8 := by decide

def nine : List (Fin 9) := [0, 1, 2, 3, 4, 5, 6, 7, 8]

theorem mem_nine : ∀ i, i ∈ nine := by decide

/-- Proves that a function of the program is the unrolled right-hand side. -/
macro "node_unroll" : tactic => `(tactic|
  (simp only [sum9, digit, val9, Nat.reducePow, wall_def, nine, List.foldr_cons, List.foldr_nil, List.map_cons, List.map_nil]; node_rfl))

theorem digit_lt (p : ℕ) (i : Fin 9) : digit p i < 32 := Nat.mod_lt _ (by decide)

theorem laneOf_eq (p : ℕ) (i : Fin 9) : laneOf p i = digit p i := by rw [laneOf, powTwo, pow_mul]; /-> ⊢ p / (2 ^ 5) ^ ↑i % 32 = digit p i -/ rfl

theorem digit_sum (h : ∀ i, c i < 32) : ∑ i, c i * 32 ^ i.1 < 35184372088832 ∧ digit (∑ i, c i * 32 ^ i.1) = c := by
  let f (i) : Fin 32 := ⟨c i, h i⟩
  rw [← finFunctionFinEquiv_apply f]
  --> ⊢ ↑(finFunctionFinEquiv f) < 35184372088832 ∧ digit ↑(finFunctionFinEquiv f) = c
  exact ⟨Fin.isLt _, funext fun i => by rw [digit, ← finFunctionFinEquiv_symm_apply_val, Equiv.symm_apply_apply]⟩

theorem pack_lane (h : p < 35184372088832) : pack (lane p) = p := by
  have := finFunctionFinEquiv_apply ((@finFunctionFinEquiv 32 9).symm ⟨p, h⟩)
  --> this : ↑(finFunctionFinEquiv (finFunctionFinEquiv.symm ⟨p, h⟩)) = ∑ i, ↑(finFunctionFinEquiv.symm ⟨p, h⟩ i) * 32 ^ ↑i
  simpa only [Equiv.apply_symm_apply, finFunctionFinEquiv_symm_apply_val, pack, lane, sub_add_cancel, Int.toNat_natCast, digit] using this.symm

def Small (x : Fin 9 → ℤ) : Prop := ∀ i, -15 ≤ x i ∧ x i ≤ 15

theorem Small.pack (h : Small x) : pack x < 35184372088832 ∧ lane (pack x) = x :=
  (digit_sum (c := fun i => (x i + 16).toNat) fun i => by have := h i; omega).imp_right fun e => funext fun i => by
    --> ⊢ lane (Node.pack x) i = x i
    have := h i; simp only [lane, Node.pack, e]; /-> this : -15 ≤ x i ∧ x i ≤ 15  ⊢ ↑(x i + 16).toNat - 16 = x i -/ omega

theorem small_rank (x : Fin 9 → ℤ) : Small (rank x) := fun i => (occ_bag x i).abs_le (card_bag x).le

theorem lane_rank : lane (pack (rank x)) = rank x := (small_rank x).pack.2

theorem like_rank (x : Fin 9 → ℤ) : Like univ.val x (rank x) := like_squeeze (card_bag x).le

theorem Like.rank (h : Like univ.val x y) : rank x = rank y := funext fun i => h.squeeze (mem_univ i)

theorem Like.at (h : Like univ.val x y) (j k : Fin 9) : (x j ≤ x k ↔ y j ≤ y k) ∧
    (x j = y j ∨ wall < x j ∧ wall < y j ∨ x j < -wall ∧ y j < -wall) := h j (mem_univ j) k (mem_univ k)

theorem sites_eq : sites z = ({i | z i ≠ 0} : Finset _).val.map z := Multiset.filter_map ..

theorem nodup_sites : (sites z).Nodup ↔ ∀ i j, z i ≠ 0 → z i = z j → i = j := by
  simp only [sites_eq, Multiset.nodup_map_iff_inj_on (Finset.nodup _), mem_val, mem_filter_univ]; /-> ⊢ (∀ (x : Fin 9), z x ≠ 0 → ∀ (y : Fin 9), z y ≠ 0 → z x = z y → x = y) ↔ … -/ grind

theorem bag_eq : bag z = sites z + .replicate (9 - (sites z).card) 0 := by
  have := (bag z).filter_add_not (· ≠ 0)
  --> this : Multiset.filter (fun x => x ≠ 0) (bag z) + Multiset.filter (fun a => ¬a ≠ 0) (bag z) = bag z
  simp only [not_not, Multiset.filter_eq'] at this
  --> this : Multiset.filter (fun x => x ≠ 0) (bag z) + Multiset.replicate (Multiset.count 0 (bag z)) 0 = bag z
  have e := congrArg Multiset.card this
  --> e : (Multiset.filter (fun x => x ≠ 0) (bag z) + Multiset.replicate (Multiset.count 0 (bag z)) 0).card = (bag z).card
  rw [card_bag, Multiset.card_add, Multiset.card_replicate] at e
  --> e : (Multiset.filter (fun x => x ≠ 0) (bag z)).card + Multiset.count 0 (bag z) = 9
  rw [sites, ← Nat.eq_sub_of_add_eq' e, this]

theorem lanes_eq_zero {i : Fin 9} : lanes p q i = 0 ↔ digit p i = 16 ∧ digit q i = 16 := by
  simp only [lanes, lane, Prod.mk_eq_zero]; /-> ⊢ ↑(digit p i) - 16 = 0 ∧ ↑(digit q i) - 16 = 0 ↔ digit p i = 16 ∧ digit q i = 16 -/ omega

theorem nodeDeg_eq : nodeDeg p q = (sites (lanes p q)).card := by
  rw [show nodeDeg p q = sum9 fun i => if 32 * digit p i + digit q i = 528 then 0 else 1 by node_unroll, sum9_eq, sites_eq,
    Multiset.card_map, card_val, card_filter]
  --> ⊢ (∑ i, if 32 * digit p i + digit q i = 528 then 0 else 1) = ∑ i, if lanes p q i ≠ 0 then 1 else 0
  exact sum_congr rfl fun i _ => by have := digit_lt q i; simp only [Ne, lanes_eq_zero]; /-> i : Fin 9;  x✝ : i ∈ univ;  this : digit q i < 32  ⊢ (if 32 * digit p i + digit q i = 528 then 0 else 1) = if ¬(digit p i = 16 ∧ digit q i = 16) then 1 else 0 -/ grind

end Node

namespace Lists

variable (h : Lists z A)
include h

theorem sites : sites z = A.val := h

theorem bag : bag z = A.val + .replicate (9 - #A) 0 := by rw [bag_eq, h.sites]; /-> ⊢ A.val + Multiset.replicate (9 - A.val.card) 0 = A.val + Multiset.replicate (9 - #A) 0 -/ rfl

theorem mem : a ∈ A ↔ (∃ i, z i = a) ∧ a ≠ 0 := by rw [← mem_val, ← h, Multiset.mem_filter, mem_bag]

theorem zero : 0 ∉ A := fun n => (h.mem.1 n).2 rfl

theorem card_eq : #A = #{i | z i ≠ 0} := by rw [← card_val, ← h.sites, sites_eq, Multiset.card_map, card_val]

theorem card_le : #A ≤ 9 := h.card_eq.trans_le (card_finset_fin_le _)

theorem inj : ∀ i j, z i ≠ 0 → z i = z j → i = j := nodup_sites.1 (h.sites ▸ A.2)

theorem unique (k : Lists z B) : A = B := val_inj.1 (h.symm.trans k)

theorem sum {M : Type*} [AddCommMonoid M] (F : Site → M) : ∑ a ∈ A, F a = ∑ i with z i ≠ 0, F (z i) := by
  rw [Finset.sum, ← h.sites, sites_eq, Multiset.map_map]; /-> ⊢ (Multiset.map ((fun a => F a) ∘ z) {i | z i ≠ 0}.val).sum = ∑ i with z i ≠ 0, F (z i) -/ rfl

theorem countP (d : ℕ) (p : ℤ → Prop) [DecidablePred p] (hp : ¬p 0) :
    (coords d A).countP p = (Node.bag fun i => proj d (z i)).countP p := by
  rw [show (Node.bag fun i => proj d (z i)) = (Node.bag z).map (proj d) from (Multiset.map_map (proj d) z _).symm, h.bag]
  --> ⊢ Multiset.countP p (coords d A) = Multiset.countP p (Multiset.map (proj d) (A.val + Multiset.replicate (9 - #A) 0))
  simp +contextual [coords_eq, Multiset.mem_replicate, Multiset.countP_eq_zero, proj, hp]

theorem squeeze (d : ℕ) : squeeze (coords d A) = squeeze (Node.bag fun i => proj d (z i)) := funext fun t =>
  ite_congr rfl (fun _ => by rw [above, above, h.countP _ _ (by omega)]) fun _ =>
    ite_congr rfl (fun _ => by rw [below, below, h.countP _ _ (by omega)]) fun _ => rfl

theorem legAfter (d : ℕ) : legAfter (coords d A) = legAfter (Node.bag fun i => proj d (z i)) := funext fun t =>
  ite_congr rfl (fun _ => by rw [above, above, h.countP _ _ (by omega)]) fun _ => by
    --> ⊢ (if t < -↑wall ∧ below (coords d A) t ≠ 0 then 2 * below (coords d A) t + 1 else 0) = if t < -↑wall ∧ below (Node.bag fun i => proj d (z i)) t ≠ 0 then 2 * below (Node.bag fun i => proj d (z i)) t + 1 else 0
    rw [ite_and, ite_and]; /-> ⊢ (if t < -↑wall then if below (coords d A) t ≠ 0 then 2 * below (coords d A) t + 1 else 0 else 0) = if t < -↑wall then if … then … else 0 else 0 -/ exact ite_congr rfl (fun _ => by rw [below, below, h.countP _ _ (by omega)]) fun _ => rfl

theorem len (d : ℕ) : len d A = lengths (Node.bag fun i => proj d (z i)) := by unfold W.len lengths; /-> ⊢ (fun l => {a | W.legAfter (coords d A) a = ↑l ∧ ↑l ≠ 0}.ncard) = fun l => {a | W.legAfter (Node.bag fun i => proj d (z i)) a = ↑l ∧ ↑l ≠ 0}.ncard -/ rw [h.legAfter]

theorem image {φ : Site → Site} (k : Set.InjOn φ A) (h0 : φ 0 = 0) (n : 0 ∉ A.image φ) : Lists (φ ∘ z) (A.image φ) := by
  rw [Lists, ← Multiset.map_map, ← Node.bag, h.bag, Multiset.map_add, ← image_val_of_injOn k, Multiset.filter_add,
    Multiset.filter_eq_self.2 fun a ha => ne_of_mem_of_not_mem ha n]
  --> ⊢ (Finset.image φ A).val + Multiset.filter (fun x => x ≠ 0) (Multiset.map φ (Multiset.replicate (9 - #A) 0)) = (Finset.image φ A).val
  simp +contextual [h0, Multiset.mem_replicate]

theorem map {φ : Site → Site} (k : φ.Injective) (h0 : φ 0 = 0) : Lists (φ ∘ z) (A.image φ) :=
  h.image k.injOn h0 (h0 ▸ k.mem_finset_image.not.2 h.zero)

theorem pat : Lists (fun i => (rank (z · |>.1) i, rank (z · |>.2) i)) (pat A) := by
  have K := keeps_pat h.card_le
  --> K : Keeps A (Prod.map (W.squeeze (coords 0 A)) (W.squeeze (coords 1 A)))
  have := h.image K.inj (by simp [Prod.map, squeeze_inside]) (K.zero h.zero)
  --> this : Lists (Prod.map (W.squeeze (coords 0 A)) (W.squeeze (coords 1 A)) ∘ z) (Finset.image (Prod.map (W.squeeze (coords 0 A)) (W.squeeze (coords 1 A))) A)
  rwa [← W.pat, h.squeeze, h.squeeze] at this

end Lists

/-- `p` and `q` are the digits of the pattern `P`, in any order. -/
structure Codes (p q : ℕ) (P : Finset Site) : Prop where
  mem : P ∈ pats
  lt : p < 35184372088832 ∧ q < 35184372088832
  lists : Lists (lanes p q) P

theorem Lists.codes (h : Lists (fun i => (x i, y i)) A) : Codes (pack (rank x)) (pack (rank y)) (W.pat A) :=
  ⟨pat_mem h.zero h.card_le, ⟨(small_rank _).pack.1, (small_rank _).pack.1⟩, by unfold lanes; rw [lane_rank, lane_rank]; /-> ⊢ Lists (fun i => (rank x i, rank y i)) (W.pat A) -/ exact h.pat⟩

theorem Codes.swap (h : Codes p q P) : Codes q p (P.image Prod.swap) :=
  ⟨swap_mem_pats h.mem, h.lt.symm, h.lists.map Prod.swap_injective rfl⟩

theorem Codes.rank (h : Codes p q P) : rank (lane p) = lane p := funext fun i => by
  --> ⊢ Node.rank (lane p) i = lane p i
  by_cases n : lane p i = 0
  --> n : lane p i = 0
  · exact squeeze_inside (by omega)
  --> n : ¬lane p i = 0
  obtain ⟨-, h9, e⟩ := mem_pats.1 h.mem
  --> h9 : #P ≤ 9;  e : pat P = P
  obtain ⟨a, ha, k⟩ := mem_image.1 (e.ge (h.lists.mem.2 ⟨⟨i, rfl⟩, fun e => n congr($e.1)⟩))
  --> a : ℤ × ℤ;  ha : a ∈ P;  k : Prod.map (squeeze (coords 0 P)) (squeeze (coords 1 P)) a = lanes p q i
  have := (keeps_pat h9 0).squeeze ha
  --> this : squeeze (Multiset.map (proj 0) P.val) (proj 0 a) = squeeze (Multiset.map (fun z => proj 0 (Prod.map (squeeze (coords 0 P)) (squeeze (coords 1 P)) z)) P.val) (proj 0 (Prod.map (squeeze (coords 0 P)) (squeeze (coords 1 P)) a))
  rw [← (keeps_pat h9).coords, ← pat, e, k, h.lists.squeeze] at this
  --> this : … = squeeze (bag fun i => proj 0 (lanes p q i)) (proj 0 (lanes p q i))
  exact this.symm.trans congr($k.1)

theorem Codes.small (h : Codes p q P) : Node.Small (lane p) := h.rank ▸ small_rank _

theorem Codes.len (h : Codes p q P) : len 0 P = lengths (bag (lane p)) := h.lists.len 0

namespace Node

def ins : List ℕ → ℕ → List ℕ
  | [], m => [m]
  | x :: r, m => (if m ≤ x then m else x) :: ins r (if m ≤ x then x else m)

theorem ins_spec (L : List ℕ) (m : ℕ) (h : L.Pairwise (· ≤ ·)) : (ins L m).Perm (m :: L) ∧ (ins L m).Pairwise (· ≤ ·) := by
  induction L generalizing m with
  --> h : List.Pairwise (fun x1 x2 => x1 ≤ x2) []
  --> ⊢ (ins [] m).Perm [m] ∧ List.Pairwise (fun x1 x2 => x1 ≤ x2) (ins [] m)
  | nil => simp [ins]
  | cons x r ih =>
    --> x : ℕ;  r : List ℕ
    --> ih : ∀ (m : ℕ), List.Pairwise (fun x1 x2 => x1 ≤ x2) r → (ins r m).Perm (m :: r) ∧ List.Pairwise (fun x1 x2 => x1 ≤ x2) (ins r m)
    --> h : List.Pairwise (fun x1 x2 => x1 ≤ x2) (x :: r)
    --> ⊢ (ins (x :: r) m).Perm (m :: x :: r) ∧ List.Pairwise (fun x1 x2 => x1 ≤ x2) (ins (x :: r) m)
    obtain ⟨h1, h2⟩ := ih (if m ≤ x then x else m) h.of_cons
    --> h1 : (ins r (if m ≤ x then x else m)).Perm ((if m ≤ x then x else m) :: r)
    --> h2 : List.Pairwise (fun x1 x2 => x1 ≤ x2) (ins r (if m ≤ x then x else m))
    refine ⟨(h1.cons _).trans ?_, .cons (fun a ha => by have := h1.subset ha; rw [List.pairwise_cons] at h; grind) h2⟩
    --> ⊢ ((if m ≤ x then m else x) :: (if m ≤ x then x else m) :: r).Perm (m :: x :: r)
    split_ifs; /-> h✝ : m ≤ x  ⊢ (m :: x :: r).Perm (m :: x :: r) -/ exacts [.rfl, .swap ..]

theorem foldl_ins (L : List ℕ) : L.foldl ins [] = Multiset.sort L := by
  induction L using List.reverseRecOn with
  --> ⊢ List.foldl ins [] [] = (↑[]).sort fun a b => a ≤ b
  | nil => simp
  | append_singleton L m ih =>
    --> m : ℕ;  ih : List.foldl ins [] L = (↑L).sort fun a b => a ≤ b
    --> ⊢ List.foldl ins [] (L ++ [m]) = (↑(L ++ [m])).sort fun a b => a ≤ b
    obtain ⟨h1, h2⟩ := ins_spec _ m (Multiset.pairwise_sort L _)
    --> h1 : (ins ((↑L).sort fun x1 x2 => x1 ≤ x2) m).Perm (m :: (↑L).sort fun x1 x2 => x1 ≤ x2)
    --> h2 : List.Pairwise (fun x1 x2 => x1 ≤ x2) (ins ((↑L).sort fun x1 x2 => x1 ≤ x2) m)
    rw [List.foldl_append, ih]
    --> ⊢ List.foldl ins ((↑L).sort fun a b => a ≤ b) [m] = (↑(L ++ [m])).sort fun a b => a ≤ b
    refine (h1.trans (Multiset.coe_eq_coe.1 ?_)).eq_of_pairwise' h2 (Multiset.pairwise_sort _ _)
    --> ⊢ ↑(m :: (↑L).sort fun x1 x2 => x1 ≤ x2) = ↑((↑(L ++ [m])).sort fun a b => a ≤ b)
    rw [← Multiset.cons_coe, Multiset.sort_eq, Multiset.sort_eq]
    --> ⊢ m ::ₘ ↑L = ↑(L ++ [m])
    exact Multiset.coe_eq_coe.2 (List.perm_append_singleton ..).symm

def key (p q : ℕ) (i : Fin 9) : ℕ :=
  max ((digit p i * 32 % 1024 + digit q i) % 1024) ((if (digit p i * 32 % 1024 + digit q i) % 1024 = 528 then 1 else 0) % 2 * 1552)

theorem sortCode_eq : sortCode d p q = packKeys d ((bag (lanes p q)).map sortKey).sort := by
  have : sortKey ∘ lanes p q = key p q := funext fun i => by
    --> i : Fin 9  ⊢ (sortKey ∘ lanes p q) i = key p q i
    have := digit_lt p i; have := digit_lt q i
    --> this✝ : digit p i < 32;  this : digit q i < 32
    simp only [Function.comp, sortKey, lanes_eq_zero]; simp only [lanes, lane, key]; /-> ⊢ (if digit p i = 16 ∧ digit q i = 16 then 1552 else (32 * (↑(digit p i) - 16) + (↑(digit q i) - 16) + 528).toNat) = max ((digit p i * 32 % 1024 + digit q i) % 1024) ((if (digit p i * 32 % 1024 + digit q i) % 1024 = 528 then 1 else 0) % 2 * 1552) -/ split_ifs <;> omega
  rw [Multiset.map_map, this, show (univ.val : Multiset (Fin 9)) = nine from rfl, Multiset.map_coe, ← foldl_ins, packKeys, ← sum9_eq]
  --> ⊢ sortCode d p q = sum9 fun i => (if d = 0 then (List.foldl ins [] (List.map (key p q) nine)).getD (↑i) 0 / 32 else (List.foldl ins [] (List.map (key p q) nine)).getD (↑i) 0) % 32 * 32 ^ ↑i
  let f (L : List ℕ) := if d = 0 then sum9 fun i => L.getD i 0 / 32 % 32 * 32 ^ i.1 else sum9 fun i => L.getD i 0 % 32 * 32 ^ i.1
  trans f ((nine.map (key p q)).foldl ins [])
  --> ⊢ sortCode d p q = f (List.foldl ins [] (List.map (key p q) nine))
  · unfold f key; node_unroll
  --> ⊢ f … = sum9 fun i => (if d = 0 then … / 32 else (List.foldl ins [] (List.map (key p q) nine)).getD (↑i) 0) % 32 * 32 ^ ↑i
  · by_cases h : d = 0 <;> simp only [f, h, if_true, if_false]

def unkey (k : ℕ) : Site := ((k / 32 % 32 : ℕ) - 16, (k % 32 : ℕ) - 16)

theorem code_spec (hP : P ∈ pats) : Codes (code 0 P) (code 1 P) P ∧ ∀ i, lanes (code 0 P) (code 1 P) i ≠ 0 ↔ i.1 < #P := by
  simp only [code_def]
  generalize hM : P.val + .replicate (9 - #P) 0 = M
  --> M : Multiset Site;  hM : P.val + Multiset.replicate (9 - #P) 0 = M
  --> ⊢ Codes (packKeys 0 ((Multiset.map sortKey M).sort fun a b => a ≤ b)) (packKeys 1 ((Multiset.map sortKey M).sort fun a b => a ≤ b)) P ∧ ∀ (i : Fin 9), lanes (packKeys 0 ((Multiset.map sortKey M).sort fun a b => a ≤ b)) (packKeys 1 ((Multiset.map sortKey M).sort fun a b => a ≤ b)) i ≠ 0 ↔ ↑i < #P
  have hs := Multiset.pairwise_sort (M.map sortKey) (· ≤ ·)
  --> hs : List.Pairwise (fun x1 x2 => x1 ≤ x2) ((Multiset.map sortKey M).sort fun x1 x2 => x1 ≤ x2)
  have e := Multiset.sort_eq (M.map sortKey) (· ≤ ·)
  --> e : ↑((Multiset.map sortKey M).sort fun x1 x2 => x1 ≤ x2) = Multiset.map sortKey M
  generalize (M.map sortKey).sort = L at *
  --> L : List ℕ;  hs : List.Pairwise (fun x1 x2 => x1 ≤ x2) L;  e : ↑L = Multiset.map sortKey M
  --> ⊢ Codes (packKeys 0 L) (packKeys 1 L) P ∧ ∀ (i : Fin 9), lanes (packKeys 0 L) (packKeys 1 L) i ≠ 0 ↔ ↑i < #P
  have hk : ∀ a ∈ M, unkey (sortKey a) = a ∧ (a ≠ 0 ↔ sortKey a < 1024) := fun a ha => by
    --> a : Site;  ha : a ∈ M  ⊢ unkey (sortKey a) = a ∧ (a ≠ 0 ↔ sortKey a < 1024)
    obtain ha | ha := Multiset.mem_add.1 (hM ▸ ha)
    --> ha : a ∈ P.val
    · have := mem_box.1 (mem_powerset.1 (mem_filter.1 (pats_def ▸ hP)).1 ha)
      --> this : a ≠ 0 ∧ |a.1| ≤ ↑15 ∧ |a.2| ≤ ↑15
      simp only [sortKey, Ne, this.1, if_false, not_false_iff, true_iff, abs_le] at this ⊢
      --> this : True ∧ (-↑15 ≤ a.1 ∧ a.1 ≤ ↑15) ∧ -↑15 ≤ a.2 ∧ a.2 ≤ ↑15
      --> ⊢ unkey (32 * a.1 + a.2 + 528).toNat = a ∧ (32 * a.1 + a.2 + 528).toNat < 1024
      simp only [unkey, Prod.ext_iff]; /-> ⊢ (↑((32 * a.1 + a.2 + 528).toNat / 32 % 32) - 16 = a.1 ∧ ↑((32 * a.1 + a.2 + 528).toNat % 32) - 16 = a.2) ∧ (32 * a.1 + a.2 + 528).toNat < 1024 -/ omega
    --> ha : a ∈ Multiset.replicate (9 - #P) 0
    · rw [Multiset.eq_of_mem_replicate ha]; /-> ⊢ unkey (sortKey 0) = 0 ∧ (0 ≠ 0 ↔ sortKey 0 < 1024) -/ decide
  have hl : L.length = 9 := by simpa [← hM, (mem_pats.1 hP).2.1] using congrArg Multiset.card e
  have hb : (bag fun i => L.getD i 0) = M.map sortKey := by
    rw [← e, bag, Fin.univ_val_map]
    --> ⊢ ↑(List.ofFn fun i => L.getD (↑i) 0) = ↑L
    exact congrArg _ (List.ext_getElem (by simp [hl]) fun i _ h => by rw [List.getElem_ofFn, List.getD_eq_getElem])
  have D (d) := digit_sum (c := fun i => (if d = 0 then L.getD i 0 / 32 else L.getD i 0) % 32) fun _ => Nat.mod_lt _ (by decide)
  --> D : ∀ (d : ℕ), ∑ i, (if d = 0 then L.getD (↑i) 0 / 32 else L.getD (↑i) 0) % 32 * 32 ^ ↑i < 35184372088832 ∧ digit (∑ i, (if d = 0 then L.getD (↑i) 0 / 32 else L.getD (↑i) 0) % 32 * 32 ^ ↑i) = fun i => (if d = 0 then L.getD (↑i) 0 / 32 else L.getD (↑i) 0) % 32
  have hz : lanes (packKeys 0 L) (packKeys 1 L) = unkey ∘ fun i => L.getD i.1 0 := by unfold lanes lane packKeys; rw [(D 0).2, (D 1).2]; /-> ⊢ (fun i => (↑((fun i => (if 0 = 0 then L.getD (↑i) 0 / 32 else L.getD (↑i) 0) % 32) i) - 16, ↑((fun i => (if 1 = 0 then L.getD (↑i) 0 / 32 else L.getD (↑i) 0) % 32) i) - 16)) = unkey ∘ fun i => L.getD (↑i) 0 -/ rfl
  have h : Lists (lanes (packKeys 0 L) (packKeys 1 L)) P := by
    rw [Lists, hz, ← Multiset.map_map, ← bag, hb, Multiset.map_map, Multiset.map_congr (f := unkey ∘ sortKey) rfl fun a ha => (hk a ha).1, Multiset.map_id', ← hM,
      Multiset.filter_add, Multiset.filter_eq_self.2 fun a ha => ne_of_mem_of_not_mem ha (mem_pats.1 hP).1]
    --> ⊢ P.val + Multiset.filter (fun x => x ≠ 0) (Multiset.replicate (9 - #P) 0) = P.val
    simp +contextual [Multiset.mem_replicate]
  refine ⟨⟨hP, ⟨(D 0).1, (D 1).1⟩, h⟩, fun i => ?_⟩
  --> i : Fin 9
  have H (i : Fin 9) : unkey (L.getD i 0) ≠ 0 ↔ L[i.1] < 1024 := by
    obtain ⟨a, ha, e⟩ := Multiset.mem_map.1 (hb ▸ mem_bag.2 ⟨i, rfl⟩)
    --> a : Site;  ha : a ∈ M;  e : sortKey a = L.getD (↑i) 0
    rw [← L.getD_eq_getElem 0, ← e, (hk a ha).1, (hk a ha).2]
  rw [h.card_eq, Fin.lt_card_filter_univ_iff_apply_of_imp]
  --> ⊢ ∀ (i j : Fin 9), j ≤ i → lanes (packKeys 0 L) (packKeys 1 L) i ≠ 0 → lanes (packKeys 0 L) (packKeys 1 L) j ≠ 0
  simp only [hz, Function.comp, H]
  --> ⊢ ∀ (i j : Fin 9), j ≤ i → L[↑i] < 1024 → L[↑j] < 1024
  exact fun i j h => (hs.sortedLE.getElem_le_getElem_of_le h).trans_lt

end Node

theorem codes_code (hP : P ∈ pats) : Codes (code 0 P) (code 1 P) P := (code_spec hP).1

theorem Codes.sortCode (h : Codes p q P) : sortCode d p q = code d P := by rw [sortCode_eq, h.lists.bag, code_def]

theorem Codes.nodeDeg (h : Codes p q P) : nodeDeg p q = #P := by rw [nodeDeg_eq, h.lists.sites, card_val]

theorem nodeDeg_code (hP : P ∈ pats) : nodeDeg (code 0 P) (code 1 P) = #P := (codes_code hP).nodeDeg

theorem code_swap (hP : P ∈ pats) : code d (P.image Prod.swap) = sortCode d (code 1 P) (code 0 P) := (codes_code hP).swap.sortCode.symm

theorem code_inj (hA : A ∈ pats) (hB : B ∈ pats) (h0 : code 0 A = code 0 B) (h1 : code 1 A = code 1 B) : A = B :=
  (codes_code hA).lists.unique (h0 ▸ h1 ▸ (codes_code hB).lists)

theorem Node.ofBits_eq (f : Fin n → Bool) : Nat.ofBits f = ∑ i, if f i then 2 ^ i.1 else 0 := by
  induction n with
  --> f : Fin 0 → Bool
  | zero => rfl
  --> ih : ∀ (f : Fin n → Bool), Nat.ofBits f = ∑ i, if f i = true then 2 ^ ↑i else 0
  --> f : Fin (n + 1) → Bool
  | succ n ih => rw [Nat.ofBits_succ, ih, Fin.sum_univ_succ, add_comm]; /-> ⊢ ((f 0).toNat + 2 * ∑ i, if (f ∘ Fin.succ) i = true then 2 ^ ↑i else 0) = (if f 0 = true then 2 ^ ↑0 else 0) + ∑ i, if f i.succ = true then 2 ^ ↑i.succ else 0 -/ cases f 0 <;> simp [mul_sum, pow_succ']

theorem Codes.legMask (h : Codes p q P) : legMask p = mask 0 P := by
  have e : Numerics.legMask p = ∑ d ∈ univ.image (digit p), legBit d := by
    have (s : Finset ℕ) (a) : ∑ d ∈ s ∪ {a}, legBit d = ∑ d ∈ s, legBit d + if a ∈ s then 0 else legBit a := by
      split_ifs <;> simp [*, add_comm]
    rw [show (univ : Finset (Fin 9)) = {0} ∪ {1} ∪ {2} ∪ {3} ∪ {4} ∪ {5} ∪ {6} ∪ {7} ∪ {8} by decide]
    --> ⊢ Numerics.legMask p = ∑ d ∈ image (digit p) ({0} ∪ {1} ∪ {2} ∪ {3} ∪ {4} ∪ {5} ∪ {6} ∪ {7} ∪ {8}), legBit d
    simp only [image_union, image_singleton, this, sum_singleton, mem_union, mem_singleton, or_assoc, Numerics.legMask, digit, val9, Nat.reducePow]
  have k : ∀ d ∈ univ.image (digit p), legBit d = ∑ l : Leg, if d = (tip l + 16).toNat then 2 ^ l.1 else 0 := by
    refine forall_mem_image.2 fun i _ => ?_
    --> i : Fin 9;  x✝ : i ∈ univ
    --> ⊢ legBit (digit p i) = ∑ l, if digit p i = (tip ↑l + 16).toNat then 2 ^ ↑l else 0
    have e := congrFun h.rank i; have := counts (bag (lane p)) (lane p i); have hd : lane p i = digit p i - 16 := rfl
    --> e : Node.rank (lane p) i = lane p i
    --> this : below (bag (lane p)) (lane p i) + above (bag (lane p)) (lane p i + 1) = (bag (lane p)).card ∧ above (bag (lane p)) (lane p i) = above (bag (lane p)) (lane p i + 1) + Multiset.count (lane p i) (bag (lane p)) ∧ Multiset.count (lane p i) (bag (lane p)) ≤ below (bag (lane p)) (lane p i) ∧ 1 ≤ wall ∧ wall ≤ 3
    unfold Node.rank squeeze at e; unfold legBit; rw [wall_def] at e this; rw [card_bag] at this
    --> e : (if ↑1 < lane p i then 16 - ↑(above (bag (lane p)) (lane p i)) else if lane p i < -↑1 then ↑(below (bag (lane p)) (lane p i)) - 16 else lane p i) = lane p i
    --> this : … = 9 ∧ … ∧ … ∧ 1 ≤ 1 ∧ 1 ≤ 3
    --> ⊢ (if digit p i < 16 - 1 then 2 ^ (2 * digit p i + 1) else if 16 + 1 < digit p i then 2 ^ (2 * (32 - digit p i)) else 0) = …
    split_ifs
    --> h✝ : digit p i < 16 - 1
    --> ⊢ 2 ^ (2 * digit p i + 1) = ∑ l, if digit p i = (tip ↑l + 16).toNat then 2 ^ ↑l else 0
    · rw [Fintype.sum_eq_single ⟨2 * digit p i + 1, by omega⟩] <;> grind [tip, edge]
    --> h✝¹ : ¬digit p i < 16 - 1;  h✝ : 16 + 1 < digit p i
    --> ⊢ 2 ^ (2 * (32 - digit p i)) = ∑ l, if digit p i = (tip ↑l + 16).toNat then 2 ^ ↑l else 0
    · rw [Fintype.sum_eq_single ⟨2 * (32 - digit p i), by omega⟩] <;> grind [tip, edge]
    --> h✝¹ : ¬digit p i < 16 - 1;  h✝ : ¬16 + 1 < digit p i
    --> ⊢ 0 = ∑ l, if digit p i = (tip ↑l + 16).toNat then 2 ^ ↑l else 0
    · exact (sum_eq_zero fun l _ => if_neg (by grind [tip, edge])).symm
  rw [e, sum_congr rfl k, sum_comm, mask, ofBits_eq, h.len]
  --> ⊢ (∑ y, ∑ x ∈ image (digit p) univ, if x = (tip ↑y + 16).toNat then 2 ^ ↑y else 0) = ∑ i, if decide (lengths (bag (lane p)) i ≠ 0) = true then 2 ^ ↑i else 0
  refine sum_congr rfl fun l _ => (sum_ite_eq' ..).trans (if_congr ?_ rfl rfl)
  --> l : Leg;  x✝ : l ∈ univ
  --> ⊢ (tip ↑l + 16).toNat ∈ image (digit p) univ ↔ decide (lengths (bag (lane p)) l ≠ 0) = true
  simp only [decide_eq_true_eq, lengths_iff_tip (card_bag _).le, mem_bag, exists_exists_eq_and, mem_image, mem_univ, true_and]
  --> ⊢ (∃ a, digit p a = (tip ↑l + 16).toNat) ↔ ∃ a, squeeze (bag (lane p)) (lane p a) = tip ↑l
  refine exists_congr fun i => ?_
  --> i : Fin 9  ⊢ digit p i = (tip ↑l + 16).toNat ↔ squeeze (bag (lane p)) (lane p i) = tip ↑l
  rw [← Node.rank, h.rank, lane]; /-> ⊢ digit p i = (tip ↑l + 16).toNat ↔ ↑(digit p i) - 16 = tip ↑l -/ grind [tip, edge]

theorem legMask_code (hP : P ∈ pats) : legMask (code d P) = mask d P := by
  obtain _ | d := d
  --> ⊢ legMask (code 0 P) = mask 0 P
  · exact (codes_code hP).legMask
  --> ⊢ legMask (code (d + 1) P) = mask (d + 1) P
  · rw [show code (d + 1) P = code 1 P by simp only [code_def]; rfl, (codes_code hP).swap.legMask, mask_swap]; /-> ⊢ mask (1 - 0) P = mask (d + 1) P -/ rfl

namespace Node

def coord (d c : ℕ) : ℕ := if d = 0 then c / 4294967296 else c % 4294967296

theorem ranks_eq (h : ∀ i, x i + 2147483648 = coord d (c i)) : ranks d c = pack (rank x) := by
  have : ranks d c = let x i := coord d (c i); sum9 fun i => (if 2147483648 + wall < x i then 32 - sum9 fun j => if x i ≤ x j then 1 else 0 else
      if x i < 2147483648 - wall then sum9 fun j => if x j ≤ x i then 1 else 0 else x i - 2147483632) * 32 ^ i.1 := by
    unfold coord; /-> ⊢ ranks d c = let x := fun i => if d = 0 then c i / 4294967296 else c i % 4294967296; … -/ node_unroll
  have e (i j) : coord d (c i) ≤ coord d (c j) ↔ x i ≤ x j := by grind
  simp only [this, sum9_eq, e, ← card_filter]
  --> ⊢ ∑ i, (if 2147483648 + wall < coord d (c i) then 32 - #{i_1 | x i ≤ x i_1} else if coord d (c i) < 2147483648 - wall then #{i_1 | x i_1 ≤ x i} else coord d (c i) - 2147483632) * 32 ^ ↑i = pack (rank x)
  refine sum_congr rfl fun i _ => congrArg (· * _) ?_
  --> i : Fin 9;  x✝ : i ∈ univ  ⊢ … = (rank x i + 16).toNat
  simp only [rank, squeeze, above, below, countP_bag]
  --> ⊢ … = ((if ↑wall < x i then 16 - ↑(#{i_1 | x i ≤ x i_1}) else if x i < -↑wall then ↑(#{i_1 | x i_1 ≤ x i}) - 16 else x i) + 16).toNat
  have := h i; have := wall_le; /-> this✝ : x i + 2147483648 = ↑(coord d (c i));  this : wall ≤ 3 -/ split_ifs <;> omega

def gapOf (p : Fin 9 → Prop) [DecidablePred p] (y : Fin 9 → ℕ) (b : ℕ) : ℕ :=
  let t := nine.foldr (fun i t => if p i then y i else t) 0
  if t = 0 then 0 else t - nine.foldr (fun i => max (if y i < t then y i else 0)) b

theorem gapOf_eq {p : Fin 9 → Prop} [DecidablePred p] {b : ℕ} (U V : ℕ) (h : b ≤ U ∧ U < V ∧ V - U = n) (hp : ∃ i, p i)
    (hU : (∃ i, c i = U) ∨ U = b) (hV : ∀ i, p i → c i = V) (H : ∀ i, c i < V → c i ≤ U) : gapOf p c b = n := by
  have h1 (L : List (Fin 9)) : (∃ i ∈ L, p i) → L.foldr (fun i t => if p i then c i else t) 0 = V := by induction L <;> grind
  have h2 (L : List (Fin 9)) : let m := L.foldr (fun i => max (if c i < V then c i else 0)) b
      b ≤ m ∧ m ≤ U ∧ ∀ i ∈ L, c i = U → U ≤ m := by clear h1 hU hV hp; induction L <;> grind
  simp only [gapOf, h1 nine (hp.imp fun i h => ⟨mem_nine i, h⟩), h.2.1.ne_zero, if_false]
  --> ⊢ V - List.foldr (fun i => max (if c i < V then c i else 0)) b nine = n
  rw [(h2 nine).2.1.antisymm (hU.elim (fun ⟨i, e⟩ => (h2 _).2.2 i (mem_nine i) e) (·.trans_le (h2 _).1)), h.2.2]

theorem gapOf_lengths {p : Fin 9 → Prop} [DecidablePred p] (h : ∀ i, x i + n = c i) (l : Leg)
    (hp : ∀ i, p i ↔ squeeze (bag x) (x i) = tip l) (hq : q = 2 * n) :
    gapOf p (fun i => if l.1 % 2 = 0 then c i else q - c i) (n + wall) = lengths (bag x) l := by
  have H := lengths_iff_tip (l := l) (card_bag x).le
  --> H : lengths (bag x) l ≠ 0 ↔ ∃ t ∈ bag x, squeeze (bag x) t = tip ↑l
  simp only [mem_bag, exists_exists_eq_and, ← hp] at H
  --> H : lengths (bag x) l ≠ 0 ↔ ∃ a, p a
  by_cases z : lengths (bag x) l = 0
  --> z : lengths (bag x) l = 0
  · simp only [gapOf, not_exists.1 (mt H.2 (· z)), if_false, List.foldr_fixed, if_true, z]
  --> z : ¬lengths (bag x) l = 0
  obtain ⟨u, v, g, e, hl⟩ := gap_of_lengths z
  --> u v : ℤ;  g : Gap (bag x) u v;  e : legAfter (bag x) u = ↑l;  hl : ↑l ≠ 0
  have := g.lengths (card_bag x).le e hl; have k := g.tip (e ▸ hl); have hu := (g.1.leg u).2 (e ▸ hl)
  --> this : v - u = ↑(lengths (bag x) l)
  --> k : have t := if legAfter (bag x) u % 2 = 0 then v else u; t ∈ bag x ∧ squeeze (bag x) t = tip (legAfter (bag x) u)
  --> hu : ↑wall ≤ u ∧ legAfter (bag x) u % 2 = 0 ∨ u < -↑wall ∧ legAfter (bag x) u % 2 = 1
  rw [e] at k hu
  --> k : have t := if ↑l % 2 = 0 then v else u; t ∈ bag x ∧ squeeze (bag x) t = tip ↑l
  --> hu : ↑wall ≤ u ∧ ↑l % 2 = 0 ∨ u < -↑wall ∧ ↑l % 2 = 1
  have hx (i) (hi : p i) := (expand_squeeze (card_bag x).le (occ_bag x i)).symm.trans
    (((hp i).1 hi).trans k.2.symm ▸ expand_squeeze (card_bag x).le (.inl k.1))
  --> hx : ∀ (i : Fin 9), p i → x i = if ↑l % 2 = 0 then v else u
  have G (j) := g.2.2.2 _ (occ_bag x j)
  --> G : ∀ (j : Fin 9), x j ≤ u ∨ v ≤ x j
  replace H := H.1 z; clear k
  --> H : ∃ a, p a
  obtain ⟨hu, e⟩ | ⟨hu, e⟩ := hu <;> simp only [e, one_ne_zero, if_true, if_false] at hx ⊢
  --> hu : ↑wall ≤ u;  e : ↑l % 2 = 0;  hx : ∀ (i : Fin 9), p i → x i = v
  --> ⊢ gapOf p (fun i => c i) (n + wall) = lengths (bag x) l
  · exact gapOf_eq (u + n).toNat (v + n).toNat (by omega) H (g.1.imp (fun k => (mem_bag.1 k).imp fun i => by have := h i; omega) (by omega))
      (fun i hi => by have := hx i hi; have := h i; omega) fun i => by have := G i; have := h i; /-> i : Fin 9;  this✝ : x i ≤ u ∨ v ≤ x i;  this : x i + ↑n = ↑(c i)  ⊢ c i < (v + ↑n).toNat → c i ≤ (u + ↑n).toNat -/ omega
  --> hu : u < -↑wall;  e : ↑l % 2 = 1;  hx : ∀ (i : Fin 9), p i → x i = u
  --> ⊢ gapOf p (fun i => q - c i) (n + wall) = lengths (bag x) l
  have := (g.2.2.2 (-wall) (.inr (by omega))).resolve_left hu.not_ge
  --> this : v ≤ -↑wall
  exact gapOf_eq (n - v).toNat (n - u).toNat (by omega) H (g.2.1.imp (fun k => (mem_bag.1 k).imp fun i => by have := h i; omega) (by omega))
    (fun i hi => by have := hx i hi; have := h i; omega) fun i => by have := G i; have := h i; /-> i : Fin 9;  this✝ : x i ≤ u ∨ v ≤ x i;  this : x i + ↑n = ↑(c i)  ⊢ q - c i < (↑n - u).toNat → q - c i ≤ (↑n - v).toNat -/ omega

theorem legLen_gapOf (r l : ℕ) : legLen d l r (c 0) (c 1) (c 2) (c 3) (c 4) (c 5) (c 6) (c 7) (c 8) =
    gapOf (digit r · = if l % 2 = 0 then 32 - l / 2 else l / 2)
      (fun i => if l % 2 = 0 then coord d (c i) else 4294967296 - coord d (c i)) (2147483648 + wall) := by
  rw [wall_def]; delta legLen coord
  generalize 2147483648 = N; generalize 4294967296 = K
  --> N K : ℕ  ⊢ (long)
  node_rfl

theorem legLen_eq (h : ∀ i, x i + 2147483648 = coord d (c i)) (l : Leg) :
    legLen d l (pack (rank x)) (c 0) (c 1) (c 2) (c 3) (c 4) (c 5) (c 6) (c 7) (c 8) = lengths (bag x) l := by
  refine (legLen_gapOf ..).trans (gapOf_lengths h l (fun i => ?_) rfl)
  --> i : Fin 9
  --> ⊢ (digit (pack (rank x)) i = if ↑l % 2 = 0 then 32 - ↑l / 2 else ↑l / 2) ↔ squeeze (bag x) (x i) = tip ↑l
  have := congrFun (@lane_rank x) i; rw [lane, rank] at this; unfold tip edge; /-> this : ↑(digit (pack (rank x)) i) - 16 = squeeze (bag x) (x i)  ⊢ … ↔ squeeze (bag x) (x i) = (if ↑l % 2 = 0 then 15 - ↑↑l / 2 else ↑↑l / 2 - 16) + 1 - ↑↑l % 2 -/ split_ifs <;> omega

theorem proj_site (d c : ℕ) : proj d (site c) + 2147483648 = coord d c := by grind [proj, site, coord]

theorem placeOne_eq (X : ℕ → ℕ) (i : Fin 9) : placeOne (laneOf p i) X = (expand (X ·) (lane p i) + 2147483648).toNat := by
  have (F : ℕ → ℕ) : ∑ l : Leg, F l = ∑ k ∈ range 10, (F (2 * k) + F (2 * k + 1)) := by
    rw [← sum_range]; simp only [sum_range_succ, add_assoc]; rfl
  have h1 : (∑ l : Leg, if l.1 % 2 = 0 ∧ edge l < lane p i then X l else 0) = ∑ k ∈ range 10, if 32 ≤ digit p i + k then X (2 * k) else 0 :=
    (this fun l => if l % 2 = 0 ∧ edge l < _ then X l else 0).trans (sum_congr rfl (by grind only [edge, lane]))
  have h2 : (∑ l : Leg, if l.1 % 2 = 1 ∧ lane p i ≤ edge l then X l else 0) = ∑ k ∈ range 10, if digit p i ≤ k then X (2 * k + 1) else 0 :=
    (this fun l => if l % 2 = 1 ∧ _ ≤ edge l then X l else 0).trans (sum_congr rfl (by grind only [edge, lane]))
  rw [placeOne, laneOf_eq, expand, h1, h2, lane, wall_def]; /-> ⊢ ((2147483632 + max (16 - 1) (min (16 + 1) (digit p i)) + ∑ k ∈ range 10, if 32 ≤ digit p i + k then X (2 * k) else 0) - ∑ k ∈ range 10, if digit p i ≤ k then X (2 * k + 1) else 0) = (max (-↑1) (min (↑1) (↑(digit p i) - 16)) + ↑(∑ k ∈ range 10, if 32 ≤ digit p i + k then X (2 * k) else 0) - ↑(∑ k ∈ range 10, if digit p i ≤ k then X (2 * k + 1) else 0) + 2147483648).toNat -/ omega

theorem expand_bound (D : Word) (r : ℤ) : (expand D r).natAbs ≤ 3 + ∑ l, D l := by
  have h (p : Leg → Prop) [DecidablePred p] : (∑ l, if p l then D l else 0) ≤ ∑ l, D l := sum_le_sum (by grind)
  have := h fun l => l.1 % 2 = 0 ∧ edge l < r; have := h fun l => l.1 % 2 = 1 ∧ r ≤ edge l; have := wall_le
  --> this✝¹ : (∑ l, if ↑l % 2 = 0 ∧ edge ↑l < r then D l else 0) ≤ ∑ l, D l
  --> this✝ : (∑ l, if ↑l % 2 = 1 ∧ r ≤ edge ↑l then D l else 0) ≤ ∑ l, D l;  this : wall ≤ 3
  unfold expand; /-> ⊢ (max (-↑wall) (min (↑wall) r) + ↑(∑ l, if ↑l % 2 = 0 ∧ edge ↑l < r then D l else 0) - ↑(∑ l, if ↑l % 2 = 1 ∧ r ≤ edge ↑l then D l else 0)).natAbs ≤ 3 + ∑ l, D l -/ omega

end Node

theorem Conf.codes (h : Conf c A) : Codes (ranks 0 c) (ranks 1 c) (pat A) := by
  rw [ranks_eq fun _ => proj_site .., ranks_eq fun _ => proj_site ..]; /-> ⊢ Codes (pack (rank fun x => proj 0 (site (c x)))) (pack (rank fun x => proj 1 (site (c x)))) (pat A) -/ exact Lists.codes h

theorem Conf.sortCode (h : Conf c A) : sortCode d (ranks 0 c) (ranks 1 c) = code d (pat A) := h.codes.sortCode

theorem Conf.legLen (h : Conf c A) (l : Leg) :
    legLen d l (ranks d c) (c 0) (c 1) (c 2) (c 3) (c 4) (c 5) (c 6) (c 7) (c 8) = len d A l := by
  rw [ranks_eq fun _ => proj_site .., legLen_eq fun _ => proj_site .., Lists.len h]

theorem Lists.stretch {X Y : Word} (h : Lists z P) (hP : P ∈ pats) (hX : Fits (mask 0 P) X) (hY : Fits (mask 1 P) Y) :
    Lists (Prod.map (expand X) (expand Y) ∘ z) (stretch P X Y) ∧ ∀ i, Prod.map (expand X) (expand Y) (z i) ≠ 0 ↔ z i ≠ 0 := by
  have H := stretch_spec hP hX hY
  --> H : 0 ∉ W.stretch P X Y ∧ #(W.stretch P X Y) = #P ∧ W.pat (W.stretch P X Y) = P ∧ W.len 0 (W.stretch P X Y) = X ∧ W.len 1 (W.stretch P X Y) = Y
  have h0 : Prod.map (expand X) (expand Y) 0 = 0 := by simp [Prod.map, expand_inside]
  exact ⟨h.image (injOn_of_card_image_eq H.2.1) h0 H.1, fun i =>
    ⟨mt (· ▸ h0), fun n => ne_of_mem_of_not_mem (mem_image_of_mem _ (h.mem.2 ⟨⟨i, rfl⟩, n⟩)) H.1⟩⟩

variable {X Y : ℕ → ℕ}

theorem conf_place (hP : P ∈ pats) (hX : Fits (mask 0 P) (X ·)) (hY : Fits (mask 1 P) (Y ·))
    (sX : ∑ l ∈ range 20, X l ≤ 2147483644) (sY : ∑ l ∈ range 20, Y l ≤ 2147483644) :
    Conf (place (code 0 P) (code 1 P) X Y ·) (stretch P (X ·) (Y ·)) ∧
      ∀ i < 9, place (code 0 P) (code 1 P) X Y i < 2 ^ 64 ∧
        (site (place (code 0 P) (code 1 P) X Y i) = 0 ↔ #P ≤ i) := by
  have H := (codes_code hP).lists.stretch hP hX hY
  --> H : Lists (Prod.map (expand fun x => X ↑x) (expand fun x => Y ↑x) ∘ lanes (code 0 P) (code 1 P)) (stretch P (fun x => X ↑x) fun x => Y ↑x) ∧ ∀ (i : Fin 9), Prod.map (expand fun x => X ↑x) (expand fun x => Y ↑x) (lanes (code 0 P) (code 1 P) i) ≠ 0 ↔ lanes (code 0 P) (code 1 P) i ≠ 0
  have e (p q) (i : Fin 9) : place p q X Y i < 2 ^ 64 ∧ site (place p q X Y i) = Prod.map (expand (X ·)) (expand (Y ·)) (lanes p q i) := by
    have := expand_bound (X ·) (lane p i); have := expand_bound (Y ·) (lane q i)
    --> this✝ : (expand (fun x => X ↑x) (lane p i)).natAbs ≤ 3 + ∑ l, X ↑l
    --> this : (expand (fun x => Y ↑x) (lane q i)).natAbs ≤ 3 + ∑ l, Y ↑l
    rw [sum_range] at sX sY
    --> sX : ∑ i, X ↑i ≤ 2147483644;  sY : ∑ i, Y ↑i ≤ 2147483644
    simp only [place, placeOne_eq, site, lanes, Prod.map, Prod.mk.injEq]; lia
  refine ⟨by simp only [Conf, e]; exact H.1, fun i hi => ⟨(e _ _ ⟨i, hi⟩).1, ?_⟩⟩
  --> i : ℕ;  hi : i < 9  ⊢ site (place (code 0 P) (code 1 P) X Y i) = 0 ↔ #P ≤ i
  rw [(e _ _ ⟨i, hi⟩).2, ← not_iff_not, not_le]
  --> ⊢ ¬Prod.map (expand fun x => X ↑x) (expand fun x => Y ↑x) (lanes (code 0 P) (code 1 P) ⟨i, hi⟩) = 0 ↔ i < #P
  exact (H.2 _).trans ((code_spec hP).2 _)

end

end W
end

section -- W.Slide
/-! # What a move does to one axis depends only on the order type, and on whether a leg closes -/

namespace W.Node

open Finset

noncomputable section

variable {x y : Fin 9 → ℤ} {M N : Multiset ℤ} {a b : ℤ} {D E F : Word} {c dn up m s t : ℕ} {i j : Fin 9}

def Drops (D E : Word) (dn : ℕ) : Prop := (dn < 20 ∧ dn ≠ 1) ∧ ∀ l, D l - E l = if l.1 = dn then min dn 1 else 0

def Slides (D E : Word) (dn up : ℕ) : Prop := Drops D E dn ∧ Drops E D up

def drop (D E : Word) : ℕ := ∑ l : Leg, l * (D l - E l)

def closeBit (D : Word) (dn : ℕ) : ℕ := if dn ≠ 0 ∧ D (.ofNat 20 dn) = 1 then 1 else 0

/-- The slot word `s` leads from the lengths `D` to the lengths `E`. -/
def Via (s : ℕ) (D E : Word) : Prop := ∃ dn up, Slides D E dn up ∧ s = closeBit D dn + 2 * up + 64 * dn

def revSlot (m s : ℕ) : ℕ := min (s / 2 % 32) 1 - m / 2 ^ (s / 2 % 32) % 2 + 2 * (s / 64 % 32) + 64 * (s / 2 % 32)

theorem closeBit_le (D : Word) (dn : ℕ) : closeBit D dn < 2 ∧ closeBit D dn ≤ dn := by unfold closeBit; /-> ⊢ (if dn ≠ 0 ∧ D (Fin.ofNat 20 dn) = 1 then 1 else 0) < 2 ∧ (if dn ≠ 0 ∧ D (Fin.ofNat 20 dn) = 1 then 1 else 0) ≤ dn -/ split_ifs <;> omega

theorem Drops.self (h : Drops D E dn) : D (.ofNat 20 dn) - E (.ofNat 20 dn) = min dn 1 :=
  (h.2 _).trans (if_pos (Nat.mod_eq_of_lt h.1.1))

theorem Drops.drop (h : Drops D E dn) : drop D E = dn := by
  rw [Node.drop, Fintype.sum_eq_single ⟨dn, h.1.1⟩ fun l n => by rw [h.2, if_neg (Fin.val_ne_of_ne n), mul_zero], h.2, if_pos rfl]
  --> ⊢ ↑⟨dn, ⋯⟩ * min dn 1 = dn
  cases dn <;> simp

theorem word_fields (hc : c < 2) (hu : up < 20) (hd : dn < 20) : let s := c + 2 * up + 64 * dn
    s % 2 = c ∧ s / 2 % 32 = up ∧ s / 64 % 32 = dn ∧ s < 2048 := by omega

theorem Slides.ok (h : Slides D E dn up) (hc : c < 2 ∧ c ≤ dn) : (slotOf (c + 2 * up + 64 * dn)).Ok D ↔ closeBit D dn = c := by
  have := h.1.self; have := h.1.1
  --> this✝ : D (Fin.ofNat 20 dn) - E (Fin.ofNat 20 dn) = min dn 1;  this : dn < 20 ∧ dn ≠ 1
  simp only [slotOf, Slot.Ok, word_fields hc.1 h.2.1.1 h.1.1.1, decide_eq_true_eq, closeBit]
  --> ⊢ 2 ≤ ↑(Fin.ofNat 20 dn) → D (Fin.ofNat 20 dn) ≠ 0 ∧ (c = 1 ↔ D (Fin.ofNat 20 dn) = 1) ↔ (if dn ≠ 0 ∧ D (Fin.ofNat 20 dn) = 1 then 1 else 0) = c
  have : (Fin.ofNat 20 dn).1 = dn := Nat.mod_eq_of_lt this.1
  split_ifs <;> omega

theorem Via.unique (h : Via s D E) (k : Via t D E) : s = t := by
  obtain ⟨_, _, h, rfl⟩ := h; obtain ⟨_, _, k, rfl⟩ := k
  --> h : Slides D E w✝³ w✝²;  k : Slides D E w✝¹ w✝
  --> ⊢ closeBit D w✝³ + 2 * w✝² + 64 * w✝³ = closeBit D w✝¹ + 2 * w✝ + 64 * w✝¹
  rw [h.1.drop.symm.trans k.1.drop, h.2.drop.symm.trans k.2.drop]

theorem Via.spec (h : Via s D E) : s < 2048 ∧ SlotWord s ∧ (slotOf s).Ok D ∧ (slotOf s).move D = E := by
  obtain ⟨dn, up, h, rfl⟩ := h
  --> dn up : ℕ;  h : Slides D E dn up
  --> ⊢ closeBit D dn + 2 * up + 64 * dn < 2048 ∧ SlotWord (closeBit D dn + 2 * up + 64 * dn) ∧ (slotOf (closeBit D dn + 2 * up + 64 * dn)).Ok D ∧ (slotOf (closeBit D dn + 2 * up + 64 * dn)).move D = E
  have hc := closeBit_le D dn; have h1 := h.1.1; have h2 := h.2.1
  --> hc : closeBit D dn < 2 ∧ closeBit D dn ≤ dn;  h1 : dn < 20 ∧ dn ≠ 1;  h2 : up < 20 ∧ up ≠ 1
  have e := word_fields hc.1 h2.1 h1.1
  --> e : have s := closeBit D dn + 2 * up + 64 * dn; s % 2 = closeBit D dn ∧ s / 2 % 32 = up ∧ s / 64 % 32 = dn ∧ s < 2048
  refine ⟨e.2.2.2, ?_, (h.ok hc).2 rfl, funext fun l => ?_⟩
  --> ⊢ SlotWord (closeBit D dn + 2 * up + 64 * dn)
  · simp only [SlotWord, e]; clear e
    --> ⊢ dn < 20 ∧ up < 20 ∧ dn ≠ 1 ∧ up ≠ 1 ∧ (dn = 0 → closeBit D dn = 0) ∧ (dn = up → dn = 0 ∨ closeBit D dn = 1)
    exact ⟨h1.1, h2.1, h1.2, h2.2, by omega, fun e => by subst e; have := h.1.self; have := h.2.self; /-> h : Slides D E dn dn;  h2 : dn < 20 ∧ dn ≠ 1;  this✝ : D (Fin.ofNat 20 dn) - E (Fin.ofNat 20 dn) = min dn 1;  this : E (Fin.ofNat 20 dn) - D (Fin.ofNat 20 dn) = min dn 1  ⊢ dn = 0 ∨ closeBit D dn = 1 -/ omega⟩
  --> l : Leg  ⊢ (slotOf (closeBit D dn + 2 * up + 64 * dn)).move D l = E l
  · have k1 := h.1.2 l; have k2 := h.2.2 l
    --> k1 : D l - E l = if ↑l = dn then min dn 1 else 0;  k2 : E l - D l = if ↑l = up then min up 1 else 0
    simp only [Slot.move, Slot.Lowers, Slot.Raises, slotOf, e, Fin.ext_iff, Fin.val_ofNat, Nat.mod_eq_of_lt h1.1, Nat.mod_eq_of_lt h2.1]
    --> ⊢ ((D l - if ↑l = dn ∧ 2 ≤ ↑l then 1 else 0) + if ↑l = up ∧ 2 ≤ ↑l then 1 else 0) = E l
    clear e; lia

theorem Fits.bit (h : Fits m D) (l : Leg) : m / 2 ^ l.1 % 2 = min (D l) 1 := by
  have := h l; rw [Nat.testBit_eq_decide_div_mod_eq, decide_eq_true_eq] at this; /-> this : D l ≠ 0 ↔ m / 2 ^ ↑l % 2 = 1 -/ omega

theorem Via.rev (h : Via s D E) (k : Fits m D) : Via (revSlot m s) E D := by
  obtain ⟨dn, up, h, rfl⟩ := h
  --> dn up : ℕ;  h : Slides D E dn up  ⊢ Via (revSlot m (closeBit D dn + 2 * up + 64 * dn)) E D
  refine ⟨up, dn, h.symm, ?_⟩
  --> ⊢ revSlot m (closeBit D dn + 2 * up + 64 * dn) = closeBit E up + 2 * dn + 64 * up
  have e := Fits.bit k (.ofNat 20 up); have := h.2.self
  --> e : m / 2 ^ ↑(Fin.ofNat 20 up) % 2 = min (D (Fin.ofNat 20 up)) 1
  --> this : E (Fin.ofNat 20 up) - D (Fin.ofNat 20 up) = min up 1
  rw [Fin.val_ofNat, Nat.mod_eq_of_lt h.2.1.1] at e
  --> e : m / 2 ^ up % 2 = min (D (Fin.ofNat 20 up)) 1
  simp only [revSlot, word_fields (closeBit_le D dn).1 h.2.1.1 h.1.1.1, e, add_left_inj]
  --> ⊢ min up 1 - min (D (Fin.ofNat 20 up)) 1 = closeBit E up
  unfold closeBit; /-> ⊢ min up 1 - min (D (Fin.ofNat 20 up)) 1 = if up ≠ 0 ∧ E (Fin.ofNat 20 up) = 1 then 1 else 0 -/ split_ifs <;> omega

theorem lengths_split (M : Multiset ℤ) (b : ℤ) (l : Leg) : lengths M l =
    {a | (if a = b then 0 else legAfter M a) = l ∧ l.1 ≠ 0}.ncard + if legAfter M b = l ∧ l.1 ≠ 0 then 1 else 0 := by
  rw [show {a | (if a = b then 0 else legAfter M a) = l ∧ l.1 ≠ 0} = {a | legAfter M a = l ∧ l.1 ≠ 0} \ {b} by grind]
  --> ⊢ lengths M l = ({a | legAfter M a = ↑l ∧ ↑l ≠ 0} \ {b}).ncard + if legAfter M b = ↑l ∧ ↑l ≠ 0 then 1 else 0
  split_ifs with h
  --> h : legAfter M b = ↑l ∧ ↑l ≠ 0  ⊢ lengths M l = ({a | legAfter M a = ↑l ∧ ↑l ≠ 0} \ {b}).ncard + 1
  · exact (Set.ncard_sdiff_singleton_add_one (by exact h) (finite_leg M l)).symm
  --> h : ¬(legAfter M b = ↑l ∧ ↑l ≠ 0)  ⊢ lengths M l = ({a | legAfter M a = ↑l ∧ ↑l ≠ 0} \ {b}).ncard + 0
  · exact congrArg Set.ncard (Set.sdiff_singleton_eq_self (by exact h)).symm

abbrev lens (x : Fin 9 → ℤ) : Word := lengths (bag x)

theorem legAfter_lt (x : Fin 9 → ℤ) (a : ℤ) : legAfter (bag x) a < 20 ∧ legAfter (bag x) a ≠ 1 :=
  ⟨by have := (@legAfter_le _ a).trans_eq (card_bag x); omega, legAfter_ne_one⟩

theorem slides_of (δ : ℤ) (h : ∀ t, (if t = a then 0 else legAfter (bag x) t) = if t + δ = b then 0 else legAfter (bag y) (t + δ))
    (k : legAfter (bag x) a = legAfter (bag y) b → legAfter (bag x) a = 0) :
    Slides (lens x) (lens y) (legAfter (bag x) a) (legAfter (bag y) b) := by
  have (l : Leg) : ∃ n, lens x l = n + _ ∧ lens y l = n + _ := ⟨_, lengths_split _ a l, (lengths_split _ b l).trans
    (congrArg (· + _) (Set.ncard_congr' ((Equiv.addRight δ).subtypeEquiv fun t => by simp only [Set.mem_ofPred, h]; rfl)).symm)⟩
  --> this : ∀ (l : Leg), ∃ n, (lens x l = n + if legAfter (bag x) a = ↑l ∧ ↑l ≠ 0 then 1 else 0) ∧ lens y l = n + if legAfter (bag y) b = ↑l ∧ ↑l ≠ 0 then 1 else 0
  clear h
  constructor <;> refine ⟨legAfter_lt .., fun l => ?_⟩ <;> specialize this l <;> lia

def moved (S : Fin 9 → Prop) [DecidablePred S] (b : ℤ) (x : Fin 9 → ℤ) (j : Fin 9) : ℤ := if S j then x j + (1 - b * 2) else x j

variable {S : Fin 9 → Prop} [DecidablePred S]

theorem slides_step (hb : b = 0 ∨ b = 1) (x : Fin 9 → ℤ) : Slides (lens x) (lens (moved (· = i) b x))
    (legAfter (bag x) (x i - b)) (legAfter (bag (moved (· = i) b x)) (x i - b)) := by
  refine slides_of 0 (fun t => ?_) ?_
  --> t : ℤ
  --> ⊢ (if t = x i - b then 0 else legAfter (bag x) t) = if t + 0 = x i - b then 0 else legAfter (bag (moved (fun x => x = i) b x)) (t + 0)
  · rw [add_zero]
    --> ⊢ … = if t = x i - b then 0 else legAfter (bag (moved (fun x => x = i) b x)) t
    refine ite_congr rfl (fun _ => rfl) fun n => legAfter_congr ⟨.rfl, .rfl⟩ fun j _ => ?_
    --> n : ¬t = x i - b;  j : Fin 9;  x✝ : j ∈ univ.val  ⊢ x j ≤ t ↔ moved (fun x => x = i) b x j ≤ t
    unfold moved; split_ifs with e; /-> e : (fun x => x = i) j  ⊢ x j ≤ t ↔ x j + (1 - b * 2) ≤ t -/ exacts [by rw [e]; omega, .rfl]
  --> ⊢ legAfter (bag x) (x i - b) = legAfter (bag (moved (fun x => x = i) b x)) (x i - b) → legAfter (bag x) (x i - b) = 0
  have : below (bag x) (x i - b) ≠ below (bag (moved (· = i) b x)) (x i - b) := by
    simp only [below, countP_bag, card_filter, ← add_sum_erase _ _ (mem_univ i)]
    --> ⊢ ((if x i ≤ x i - b then 1 else 0) + ∑ i_1 ∈ univ.erase i, if x i_1 ≤ x i - b then 1 else 0) ≠ (if moved (fun x => x = i) b x i ≤ x i - b then 1 else 0) + ∑ i_1 ∈ univ.erase i, if moved (fun x => x = i) b x i_1 ≤ x i - b then 1 else 0
    rw [ne_comm, sum_congr rfl fun j h => by rw [moved, if_neg (ne_of_mem_erase h)], Ne, add_left_inj, moved, if_pos rfl]
    --> ⊢ ¬(if x i + (1 - b * 2) ≤ x i - b then 1 else 0) = if x i ≤ x i - b then 1 else 0
    lia
  have := counts (bag x) (x i - b); have := counts (bag (moved (· = i) b x)) (x i - b)
  --> this✝ : below (bag x) (x i - b) + above (bag x) (x i - b + 1) = (bag x).card ∧ above (bag x) (x i - b) = above (bag x) (x i - b + 1) + Multiset.count (x i - b) (bag x) ∧ Multiset.count (x i - b) (bag x) ≤ below (bag x) (x i - b) ∧ 1 ≤ wall ∧ wall ≤ 3
  --> this : … + above (bag (moved (fun x => x = i) b x)) (x i - b + 1) = (bag (moved (fun x => x = i) b x)).card ∧ above (bag (moved (fun x => x = i) b x)) (x i - b) = above (bag (moved (fun x => x = i) b x)) (x i - b + 1) + Multiset.count (x i - b) (bag (moved (fun x => x = i) b x)) ∧ Multiset.count (x i - b) (bag (moved (fun x => x = i) b x)) ≤ below (bag (moved (fun x => x = i) b x)) (x i - b) ∧ 1 ≤ wall ∧ wall ≤ 3
  simp only [card_bag] at *
  --> this✝ : below (bag x) (x i - b) + above (bag x) (x i - b + 1) = 9 ∧ above (bag x) (x i - b) = above (bag x) (x i - b + 1) + Multiset.count (x i - b) (bag x) ∧ Multiset.count (x i - b) (bag x) ≤ below (bag x) (x i - b) ∧ 1 ≤ wall ∧ wall ≤ 3
  --> this : below (bag (moved (fun x => x = i) b x)) (x i - b) + above (bag (moved (fun x => x = i) b x)) (x i - b + 1) = 9 ∧ above (bag (moved (fun x => x = i) b x)) (x i - b) = above (bag (moved (fun x => x = i) b x)) (x i - b + 1) + Multiset.count (x i - b) (bag (moved (fun x => x = i) b x)) ∧ Multiset.count (x i - b) (bag (moved (fun x => x = i) b x)) ≤ below (bag (moved (fun x => x = i) b x)) (x i - b) ∧ 1 ≤ wall ∧ wall ≤ 3
  unfold legAfter; split_ifs <;> first | omega | simp

theorem moved_cases (h : ∀ j, ¬S j → x j = 0) (b : ℤ) (j : Fin 9) : moved S b x j = x j + (1 - b * 2) ∨ moved S b x j = 0 ∧ x j = 0 := by
  unfold moved; split_ifs with e; /-> e : S j  ⊢ x j + (1 - b * 2) = x j + (1 - b * 2) ∨ x j + (1 - b * 2) = 0 ∧ x j = 0 -/ exacts [.inl rfl, .inr ⟨h j e, h j e⟩]

theorem slides_hop (hb : b = 0 ∧ a = -wall - 1 ∨ b = 1 ∧ a = wall) (h : ∀ j, ¬S j → x j = 0) :
    Slides (lens x) (lens (moved S b x)) (legAfter (bag x) a) (legAfter (bag (moved S b x)) (-1 - a)) := by
  have := wall_pos
  --> this : 1 ≤ wall
  have z (M) {t : ℤ} (h : -wall ≤ t ∧ t < wall) : legAfter M t = 0 := (if_neg h.2.not_ge).trans (if_neg fun k => h.1.not_gt k.1)
  refine slides_of (1 - b * 2) (fun t => ?_) (by unfold legAfter; split_ifs <;> omega)
  --> t : ℤ
  --> ⊢ (if t = a then 0 else legAfter (bag x) t) = if t + (1 - b * 2) = -1 - a then 0 else legAfter (bag (moved S b x)) (t + (1 - b * 2))
  split_ifs
  --> h✝¹ : t = a;  h✝ : t + (1 - b * 2) = -1 - a  ⊢ 0 = 0
  exacts [rfl, (z _ (by omega)).symm, z _ (by omega), if k : -wall ≤ t ∧ t < wall then (z _ k).trans (z _ (by omega)).symm else
    legAfter_congr (by omega) fun j _ => by have := moved_cases h b j; /-> h✝¹ : ¬t = a;  h✝ : ¬t + (1 - b * 2) = -1 - a;  k : ¬(-↑wall ≤ t ∧ t < ↑wall);  j : Fin 9;  x✝ : j ∈ univ.val;  this : moved S b x j = x j + (1 - b * 2) ∨ moved S b x j = 0 ∧ x j = 0  ⊢ x j ≤ t ↔ moved S b x j ≤ t + (1 - b * 2) -/ omega]

theorem Like.tri (h : Like univ.val x y) (j k : Fin 9) : x j < x k ∧ y j < y k ∨ x j = x k ∧ y j = y k ∨ x k < x j ∧ y k < y j := by
  have := (h.at j k).1; have := (h.at k j).1; /-> this✝ : x j ≤ x k ↔ y j ≤ y k;  this : x k ≤ x j ↔ y k ≤ y j -/ omega

theorem Like.side (h : Like univ.val x y) (j : Fin 9) : x j = y j ∨ wall < x j ∧ wall < y j ∨ x j < -wall ∧ y j < -wall := (h.at j j).2

theorem Like.leg (h : Like univ.val x y) (hb : b = 0 ∨ b = 1) (i : Fin 9) : legAfter (bag x) (x i - b) = legAfter (bag y) (y i - b) :=
  legAfter_congr (by have := h.side i; omega) fun j _ => by have := h.tri i j; /-> this : x i < x j ∧ y i < y j ∨ x i = x j ∧ y i = y j ∨ x j < x i ∧ y j < y i  ⊢ x j ≤ x i - b ↔ y j ≤ y i - b -/ omega

theorem tight_iff (x : Fin 9 → ℤ) (a : ℤ) : Occ (bag x) a ∧ Occ (bag x) (a + 1) ↔
    if legAfter (bag x) a = 0 then -wall ≤ a ∧ a < wall else closeBit (lens x) (legAfter (bag x) a) = 1 := by
  split_ifs with e
  --> e : legAfter (bag x) a = 0  ⊢ Occ (bag x) a ∧ Occ (bag x) (a + 1) ↔ -↑wall ≤ a ∧ a < ↑wall
  · exact ⟨fun h => by have := (h.1.leg a).1; have := (h.2.leg a).1; omega, fun h => ⟨.inr (by omega), .inr (by omega)⟩⟩
  --> e : ¬legAfter (bag x) a = 0
  --> ⊢ Occ (bag x) a ∧ Occ (bag x) (a + 1) ↔ closeBit (lens x) (legAfter (bag x) a) = 1
  have k : _ = (Fin.ofNat 20 _).1 := (Nat.mod_eq_of_lt (legAfter_lt x a).1).symm
  --> k : legAfter (bag x) a = ↑(Fin.ofNat 20 (legAfter (bag x) a))
  rw [← lengths_eq_one (card_bag x).le k (k ▸ e), closeBit, Ne.ite_eq_left_iff one_ne_zero, and_iff_right e]

theorem Like.adj (h : Like univ.val x y) (hb : a = 1 ∨ a = -1) (o : Occ (bag x) (x i + a) → Occ (bag y) (y i + a)) (j : Fin 9) :
    (x j = x i + a → y j = y i + a) ∧ (-wall ≤ x i + a ∧ x i + a ≤ wall → y i = x i) := by
  constructor <;> intro e
  --> e : x j = x i + a  ⊢ y j = y i + a
  · have := h.tri i j
    --> this : x i < x j ∧ y i < y j ∨ x i = x j ∧ y i = y j ∨ x j < x i ∧ y j < y i
    obtain o | o := o (e ▸ occ_bag x j)
    --> o : y i + a ∈ bag y
    · obtain ⟨k, o⟩ := mem_bag.1 o
      --> k : Fin 9;  o : y k = y i + a
      have := h.tri i k; have := h.tri j k; /-> this✝ : x i < x k ∧ y i < y k ∨ x i = x k ∧ y i = y k ∨ x k < x i ∧ y k < y i;  this : x j < x k ∧ y j < y k ∨ x j = x k ∧ y j = y k ∨ x k < x j ∧ y k < y j -/ omega
    --> o : -↑wall ≤ y i + a ∧ y i + a ≤ ↑wall
    · have := h.side i; have := h.side j; /-> this✝ : x i = y i ∨ ↑wall < x i ∧ ↑wall < y i ∨ x i < -↑wall ∧ y i < -↑wall;  this : x j = y j ∨ ↑wall < x j ∧ ↑wall < y j ∨ x j < -↑wall ∧ y j < -↑wall -/ omega
  --> e : -↑wall ≤ x i + a ∧ x i + a ≤ ↑wall  ⊢ y i = x i
  · have := h.side i
    --> this : x i = y i ∨ ↑wall < x i ∧ ↑wall < y i ∨ x i < -↑wall ∧ y i < -↑wall
    obtain o | o := o (.inr e)
    --> o : y i + a ∈ bag y
    · obtain ⟨k, o⟩ := mem_bag.1 o
      --> k : Fin 9;  o : y k = y i + a
      have := h.tri i k; have := h.side k; /-> this✝ : x i < x k ∧ y i < y k ∨ x i = x k ∧ y i = y k ∨ x k < x i ∧ y k < y i;  this : x k = y k ∨ ↑wall < x k ∧ ↑wall < y k ∨ x k < -↑wall ∧ y k < -↑wall -/ omega
    --> o : -↑wall ≤ y i + a ∧ y i + a ≤ ↑wall
    · omega

def Twin (x x' y y' : Fin 9 → ℤ) : Prop := ∃ dn up, Slides (lens x) (lens x') dn up ∧ Slides (lens y) (lens y') dn up ∧
  (closeBit (lens x) dn = closeBit (lens y) dn → Like univ.val x' y')

theorem Like.step (h : Like univ.val x y) (hb : b = 0 ∨ b = 1) : Twin x (moved (· = i) b x) y (moved (· = i) b y) := by
  have hi : (wall ≤ x i - b ↔ wall ≤ y i - b) ∧ (x i - b < -wall ↔ y i - b < -wall) := by have := h.side i; /-> this : x i = y i ∨ ↑wall < x i ∧ ↑wall < y i ∨ x i < -↑wall ∧ y i < -↑wall -/ omega
  refine ⟨_, _, slides_step hb x, ?_, fun e j _ k _ => ?_⟩
  --> ⊢ Slides (lens y) (lens (moved (fun x => x = i) b y)) (legAfter (bag x) (x i - b)) (legAfter (bag (moved (fun x => x = i) b x)) (x i - b))
  · rw [h.leg hb, legAfter_congr hi]
    --> ⊢ Slides (lens y) (lens (moved (fun x => x = i) b y)) (legAfter (bag y) (y i - b)) (legAfter (Multiset.map ?m.99 univ.val) (y i - b))
    exacts [slides_step hb y, fun j _ => by unfold moved; split_ifs with e; /-> j : Fin 9;  x✝ : j ∈ univ.val;  e : (fun x => x = i) j  ⊢ x j + (1 - b * 2) ≤ x i - b ↔ y j + (1 - b * 2) ≤ y i - b -/ exacts [by rw [e]; omega, by have := h.tri i j; /-> e : ¬(fun x => x = i) j;  this : x i < x j ∧ y i < y j ∨ x i = x j ∧ y i = y j ∨ x j < x i ∧ y j < y i  ⊢ x j ≤ x i - b ↔ y j ≤ y i - b -/ omega]]
  --> e : closeBit (lens x) (legAfter (bag x) (x i - b)) = closeBit (lens y) (legAfter (bag x) (x i - b))
  --> j : Fin 9;  x✝¹ : j ∈ univ.val;  k : Fin 9;  x✝ : k ∈ univ.val
  --> ⊢ (moved (fun x => x = i) b x j ≤ moved (fun x => x = i) b x k ↔ moved (fun x => x = i) b y j ≤ moved (fun x => x = i) b y k) ∧ (moved (fun x => x = i) b x j = moved (fun x => x = i) b y j ∨ ↑wall < moved (fun x => x = i) b x j ∧ ↑wall < moved (fun x => x = i) b y j ∨ moved (fun x => x = i) b x j < -↑wall ∧ moved (fun x => x = i) b y j < -↑wall)
  have T (x : Fin 9 → ℤ) : Occ (bag x) (x i + (1 - b * 2)) ↔ Occ (bag x) (x i - b) ∧ Occ (bag x) (x i - b + 1) := by
    have := occ_bag x i; generalize bag x = M at *
    --> M : Multiset ℤ;  this : Occ M (x i)
    --> ⊢ Occ M (x i + (1 - b * 2)) ↔ Occ M (x i - b) ∧ Occ M (x i - b + 1)
    obtain rfl | rfl := hb <;> simp [this, sub_eq_add_neg]
  replace T : Occ (bag x) (x i + (1 - b * 2)) ↔ Occ (bag y) (y i + (1 - b * 2)) := by
    rw [T, T, tight_iff, tight_iff, e, h.leg hb]; split_ifs; /-> h✝ : legAfter (bag y) (y i - b) = 0  ⊢ -↑wall ≤ x i - b ∧ x i - b < ↑wall ↔ -↑wall ≤ y i - b ∧ y i - b < ↑wall -/ exacts [by omega, .rfl]
  have A := h.adj (by omega) T.1; have B := h.symm.adj (by omega) T.2
  --> A : ∀ (j : Fin 9), (x j = x i + (1 - b * 2) → y j = y i + (1 - b * 2)) ∧ (-↑wall ≤ x i + (1 - b * 2) ∧ x i + (1 - b * 2) ≤ ↑wall → y i = x i)
  --> B : ∀ (j : Fin 9), (y j = y i + (1 - b * 2) → x j = x i + (1 - b * 2)) ∧ (-↑wall ≤ y i + (1 - b * 2) ∧ y i + (1 - b * 2) ≤ ↑wall → x i = y i)
  clear hi e T; unfold moved
  constructor
  --> ⊢ ((if (fun x => x = i) j then x j + (1 - b * 2) else x j) ≤ if (fun x => x = i) k then x k + (1 - b * 2) else x k) ↔ (if (fun x => x = i) j then y j + (1 - b * 2) else y j) ≤ if (fun x => x = i) k then y k + (1 - b * 2) else y k
  · have := h.tri j k
    --> this : x j < x k ∧ y j < y k ∨ x j = x k ∧ y j = y k ∨ x k < x j ∧ y k < y j
    split_ifs with p q q
    --> p : (fun x => x = i) j;  q : (fun x => x = i) k
    --> ⊢ x j + (1 - b * 2) ≤ x k + (1 - b * 2) ↔ y j + (1 - b * 2) ≤ y k + (1 - b * 2)
    · omega
    --> p : (fun x => x = i) j;  q : ¬(fun x => x = i) k  ⊢ x j + (1 - b * 2) ≤ x k ↔ y j + (1 - b * 2) ≤ y k
    · subst p; have := (A k).1; have := (B k).1; omega
    --> p : ¬(fun x => x = i) j;  q : (fun x => x = i) k  ⊢ x j ≤ x k + (1 - b * 2) ↔ y j ≤ y k + (1 - b * 2)
    · subst q; have := (A j).1; have := (B j).1; omega
    --> p : ¬(fun x => x = i) j;  q : ¬(fun x => x = i) k  ⊢ x j ≤ x k ↔ y j ≤ y k
    · omega
  --> ⊢ ((if (fun x => x = i) j then x j + (1 - b * 2) else x j) = if (fun x => x = i) j then y j + (1 - b * 2) else y j) ∨ ((↑wall < if (fun x => x = i) j then x j + (1 - b * 2) else x j) ∧ ↑wall < if (fun x => x = i) j then y j + (1 - b * 2) else y j) ∨ (if (fun x => x = i) j then x j + (1 - b * 2) else x j) < -↑wall ∧ (if (fun x => x = i) j then y j + (1 - b * 2) else y j) < -↑wall
  · have := h.side j
    --> this : x j = y j ∨ ↑wall < x j ∧ ↑wall < y j ∨ x j < -↑wall ∧ y j < -↑wall
    split_ifs with p
    --> p : (fun x => x = i) j
    --> ⊢ x j + (1 - b * 2) = y j + (1 - b * 2) ∨ ↑wall < x j + (1 - b * 2) ∧ ↑wall < y j + (1 - b * 2) ∨ x j + (1 - b * 2) < -↑wall ∧ y j + (1 - b * 2) < -↑wall
    exacts [by subst p; have := (A k).2; have := (B k).2; omega, this]

theorem Like.hop (h : Like univ.val x y) (hb : b = 0 ∨ b = 1) (hx : ∀ j, ¬S j → x j = 0) : Twin x (moved S b x) y (moved S b y) := by
  have hy (j) (n : ¬S j) : y j = 0 := by have := hx j n; have := h.side j; /-> this✝ : x j = 0;  this : x j = y j ∨ ↑wall < x j ∧ ↑wall < y j ∨ x j < -↑wall ∧ y j < -↑wall -/ omega
  obtain ⟨a, ha⟩ : ∃ a : ℤ, b = 0 ∧ a = -wall - 1 ∨ b = 1 ∧ a = wall := by simpa [exists_or]
  clear hb; have := wall_pos
  --> this : 1 ≤ wall
  have k : legAfter (bag x) a = legAfter (bag y) a := legAfter_congr ⟨.rfl, .rfl⟩ fun j _ => by have := h.side j; /-> j : Fin 9;  x✝ : j ∈ univ.val;  this : x j = y j ∨ ↑wall < x j ∧ ↑wall < y j ∨ x j < -↑wall ∧ y j < -↑wall  ⊢ x j ≤ a ↔ y j ≤ a -/ omega
  refine ⟨_, _, slides_hop ha hx, ?_, fun e j _ l _ => ?_⟩
  --> ⊢ Slides (lens y) (lens (moved S b y)) (legAfter (bag x) a) (legAfter (bag (moved S b x)) (-1 - a))
  · rw [k, legAfter_congr (a := -1 - a) ⟨.rfl, .rfl⟩]
    --> ⊢ Slides (lens y) (lens (moved S b y)) (legAfter (bag y) a) (legAfter (Multiset.map ?m.142 univ.val) (-1 - a))
    exacts [slides_hop ha hy, fun j _ => by have := h.side j; unfold moved; /-> j : Fin 9;  x✝ : j ∈ univ.val;  this : x j = y j ∨ ↑wall < x j ∧ ↑wall < y j ∨ x j < -↑wall ∧ y j < -↑wall  ⊢ (if S j then x j + (1 - b * 2) else x j) ≤ -1 - a ↔ (if S j then y j + (1 - b * 2) else y j) ≤ -1 - a -/ split_ifs <;> omega]
  --> e : closeBit (lens x) (legAfter (bag x) a) = closeBit (lens y) (legAfter (bag x) a);  j : Fin 9
  --> x✝¹ : j ∈ univ.val;  l : Fin 9;  x✝ : l ∈ univ.val
  --> ⊢ (moved S b x j ≤ moved S b x l ↔ moved S b y j ≤ moved S b y l) ∧ (moved S b x j = moved S b y j ∨ ↑wall < moved S b x j ∧ ↑wall < moved S b y j ∨ moved S b x j < -↑wall ∧ moved S b y j < -↑wall)
  have T (M) : Occ M (a + b) ↔ Occ M a ∧ Occ M (a + 1) := by obtain ⟨rfl, rfl⟩ | ⟨rfl, rfl⟩ := ha <;> simp [Occ]
  replace T : Occ (bag x) (a + b) ↔ Occ (bag y) (a + b) := by rw [T, T, tight_iff, tight_iff, e, k]
  have A {x y} (h : Like univ.val x y) (T : Occ (bag x) (a + b) → Occ (bag y) (a + b)) (e : x j = a + b) : y j = a + b := by
    obtain ⟨k, o⟩ := mem_bag.1 ((T (e ▸ occ_bag x j)).resolve_right (by omega))
    --> k : Fin 9;  o : y k = a + b
    have := h.tri j k; have := h.side k; have := h.side j; /-> this✝¹ : x j < x k ∧ y j < y k ∨ x j = x k ∧ y j = y k ∨ x k < x j ∧ y k < y j;  this✝ : x k = y k ∨ ↑wall < x k ∧ ↑wall < y k ∨ x k < -↑wall ∧ y k < -↑wall;  this : x j = y j ∨ ↑wall < x j ∧ ↑wall < y j ∨ x j < -↑wall ∧ y j < -↑wall -/ omega
  have := h.side j
  --> this : x j = y j ∨ ↑wall < x j ∧ ↑wall < y j ∨ x j < -↑wall ∧ y j < -↑wall
  clear k e; unfold moved
  constructor
  --> ⊢ ((if S j then x j + (1 - b * 2) else x j) ≤ if S l then x l + (1 - b * 2) else x l) ↔ (if S j then y j + (1 - b * 2) else y j) ≤ if S l then y l + (1 - b * 2) else y l
  · split_ifs with p q q
    --> p : S j;  q : S l  ⊢ x j + (1 - b * 2) ≤ x l + (1 - b * 2) ↔ y j + (1 - b * 2) ≤ y l + (1 - b * 2)
    exacts [by simpa using (h.at j l).1, by rw [hx l q, hy l q]; omega, by rw [hx j p, hy j p]; have := h.side l; omega, (h.at j l).1]
  --> ⊢ ((if S j then x j + (1 - b * 2) else x j) = if S j then y j + (1 - b * 2) else y j) ∨ ((↑wall < if S j then x j + (1 - b * 2) else x j) ∧ ↑wall < if S j then y j + (1 - b * 2) else y j) ∨ (if S j then x j + (1 - b * 2) else x j) < -↑wall ∧ (if S j then y j + (1 - b * 2) else y j) < -↑wall
  · split_ifs; /-> h✝ : S j  ⊢ x j + (1 - b * 2) = y j + (1 - b * 2) ∨ ↑wall < x j + (1 - b * 2) ∧ ↑wall < y j + (1 - b * 2) ∨ x j + (1 - b * 2) < -↑wall ∧ y j + (1 - b * 2) < -↑wall -/ exacts [by have := A h T.1; have := A h.symm T.2; omega, this]

/-- The lanes that move `i` of a type of degree `n` moves. -/
abbrev Movers (n i : ℕ) (j : Fin 9) : Prop := j.1 = i ∨ 9 ≤ i ∧ j < n ∨ i = 10 ∧ j.1 = 8

theorem movers_step : Movers m i j ↔ j = i := by omega

theorem moved_step : moved (Movers m i) b x = moved (· = i) b x := funext fun _ => if_congr movers_step rfl rfl

theorem Like.twin (h : Like univ.val x y) (hb : b = 0 ∨ b = 1) (hx : ∀ j, ¬j.1 < m → x j = 0) (i : ℕ) :
    Twin x (moved (Movers m i) b x) y (moved (Movers m i) b y) := by
  by_cases hi : i < 9
  --> hi : i < 9
  · simpa only [moved_step (i := ⟨i, hi⟩)] using h.step hb
  --> hi : ¬i < 9
  · exact h.hop hb fun j n => hx j (by omega)

end

end W.Node
end

section -- W.Terms
/-! # The off-diagonal terms of `ham` at a configuration -/

namespace W.Node

open Finset SD

noncomputable section

variable {A B : Finset Site} {a e : Site} {z : Fin 9 → Site} {M : Type} [AddCommMonoid M] {f : Fock}

def stepTo (e a : Site) (A : Finset Site) : Finset Site := (insert (a + e) (A.erase a)).erase 0

def hopTo (e : Site) (A : Finset Site) : Finset Site := shift (-e) (A.erase (-e))

def steps (e : Site) (A : Finset Site) : Finset Site := {a ∈ insert 0 A | a + e ∉ A ∧ (a = 0 → #A < 9)}

/-- `F` gets the new configuration, and the weight code that applies if the degree doesn't change. -/
def termSum (e : Site) (A : Finset Site) (F : Finset Site → ℕ → M) : M :=
  ∑ a ∈ steps e A, F (stepTo e a A) 11 + (F (hopTo e A) 14 + if #A < 9 then F (insert e (hopTo e A)) 13 else 0)

def wcode (w n m : ℕ) : ℕ := if n = m then w else 2 - w / 4 % 2

def base (i : ℕ) : ℕ := if i < 9 then 11 else 23 - i

abbrev Legal (n i : ℕ) : Prop := (i < 8 → i < n) ∧ (i = 10 → n < 9)

theorem mem_sites : a ∈ (sites z).toFinset ↔ (∃ i, z i = a) ∧ a ≠ 0 := by
  rw [Multiset.mem_toFinset, sites, Multiset.mem_filter, mem_bag]

theorem mem_steps : a ∈ steps e A ↔ (a = 0 ∨ a ∈ A) ∧ a + e ∉ A ∧ (a = 0 → #A < 9) := by rw [steps, mem_filter, mem_insert]

theorem mem_hopTo : a + e ∈ hopTo e A ↔ a + e ≠ 0 ∧ a ∈ A := by simp [hopTo, eq_neg_iff_add_eq_zero]

theorem lanes_step {α : Type} {o : α} {z : Fin 9 → α} (inj : ∀ i j, z i ≠ o → z i = z j → i = j) (φ : α → α) (hφ : ∀ a, φ a ≠ a) (i : Fin 9) :
    let y j := if j = i then φ (z j) else z j
    ((∀ i j, y i ≠ o → y i = y j → i = j) ↔ ¬((∃ j, z j = φ (z i)) ∧ φ (z i) ≠ o)) ∧
      ∀ a, (∃ j, y j = a) ∧ a ≠ o ↔ a ≠ o ∧ (a = φ (z i) ∨ a ≠ z i ∧ (∃ j, z j = a) ∧ a ≠ o) :=
  ⟨⟨fun H ⟨⟨j, _⟩, _⟩ => by specialize H i j; grind, by grind⟩, fun a =>
    ⟨by grind, fun H => ⟨H.2.elim (fun e => ⟨i, (if_pos rfl).trans e.symm⟩) fun ⟨_, ⟨j, _⟩, _⟩ => ⟨j, by grind⟩, H.1⟩⟩⟩

theorem sum_lanes (h : Lists z A) (hz : ∀ i, z i ≠ 0 ↔ i.1 < #A) (he : e ≠ 0) (F : Finset Site → ℕ → M) :
    (∑ i ∈ range 11, let B := sites fun j => if Movers #A i j then z j + e else z j
      if Legal #A i ∧ B.Nodup then F B.toFinset (base i) else 0) = termSum e A F := by
  have inj := h.inj; have mem (a) := h.mem (a := a)
  --> inj : ∀ (i j : Fin 9), z i ≠ 0 → z i = z j → i = j
  --> mem : ∀ (a : Site), a ∈ A ↔ (∃ i, z i = a) ∧ a ≠ 0
  have hop (i) (hi : 9 ≤ i) (l : Legal #A i) : let B := sites fun j => if Movers #A i j then z j + e else z j
      B.Nodup ∧ B.toFinset = if i = 10 then insert e (hopTo e A) else hopTo e A := by
    have K {j a} (n : a + e ≠ 0) (k : (if Movers #A i j then z j + e else z j) = a + e) : z j = a ∧ (z j = 0 → i = 10 ∧ j = 8) := by
      split_ifs at k with m
      --> m : Movers (#A) i j;  k : z j + e = a + e
      exacts [⟨add_right_cancel k, fun e => by have := (hz j).not.1 (· e); omega⟩, (m (.inr (.inl ⟨hi, (hz j).1 (k ▸ n)⟩))).elim]
    refine ⟨nodup_sites.2 fun j k n E => ?_, Finset.ext ((add_right_surjective e).forall.2 fun a => ?_)⟩
    --> j k : Fin 9;  n : (if Movers (#A) i j then z j + e else z j) ≠ 0
    --> E : (if Movers (#A) i j then z j + e else z j) = if Movers (#A) i k then z k + e else z k  ⊢ j = k
    · rw [← sub_add_cancel (ite ..) e] at n
      --> n : (if Movers (#A) i j then z j + e else z j) - e + e ≠ 0
      have p := K n (sub_add_cancel ..).symm; have q := K n (E.symm.trans (sub_add_cancel ..).symm)
      --> p : z j = (if Movers (#A) i j then z j + e else z j) - e ∧ (z j = 0 → i = 10 ∧ j = 8)
      --> q : z k = (if Movers (#A) i j then z j + e else z j) - e ∧ (z k = 0 → i = 10 ∧ k = 8)
      by_cases m : z j = 0
      --> m : z j = 0
      exacts [(p.2 m).2.trans (q.2 (q.1.trans (p.1.symm.trans m))).2.symm, inj j k m (p.1.trans q.1.symm)]
    --> a : Site  ⊢ a + e ∈ (sites …).toFinset ↔ a + e ∈ …
    have : a + e ∈ (if i = 10 then insert e (hopTo e A) else hopTo e A) ↔ (i = 10 ∧ a = 0 ∨ a ∈ A) ∧ a + e ≠ 0 := by
      have : a = 0 → a + e ≠ 0 := by simp +contextual [he]
      split_ifs <;> simp only [mem_insert, mem_hopTo, add_eq_right] <;> tauto
    rw [mem_sites, this, mem]
    --> ⊢ (∃ i_1, (if Movers (#A) i i_1 then z i_1 + e else z i_1) = a + e) ∧ a + e ≠ 0 ↔ (i = 10 ∧ a = 0 ∨ (∃ i, z i = a) ∧ a ≠ 0) ∧ a + e ≠ 0
    refine and_congr_left fun n => ⟨fun ⟨j, k⟩ => ?_, ?_⟩
    --> n : a + e ≠ 0;  x✝ : ∃ i_1, (if Movers (#A) i i_1 then z i_1 + e else z i_1) = a + e;  j : Fin 9
    --> k : (if Movers (#A) i j then z j + e else z j) = a + e  ⊢ i = 10 ∧ a = 0 ∨ (∃ i, z i = a) ∧ a ≠ 0
    · obtain ⟨rfl, m⟩ := K n k
      --> m : z j = 0 → i = 10 ∧ j = 8
      --> this : (z j + e ∈ if i = 10 then insert e (hopTo e A) else hopTo e A) ↔ (i = 10 ∧ z j = 0 ∨ z j ∈ A) ∧ z j + e ≠ 0
      --> n : z j + e ≠ 0;  x✝ : ∃ i_1, (if Movers (#A) i i_1 then z i_1 + e else z i_1) = z j + e
      --> k : (if Movers (#A) i j then z j + e else z j) = z j + e
      --> ⊢ i = 10 ∧ z j = 0 ∨ (∃ i, z i = z j) ∧ z j ≠ 0
      exact (em _).imp (fun e => ⟨(m e).1, e⟩) (⟨⟨j, rfl⟩, ·⟩)
    --> n : a + e ≠ 0
    --> ⊢ i = 10 ∧ a = 0 ∨ (∃ i, z i = a) ∧ a ≠ 0 → ∃ i_1, (if Movers (#A) i i_1 then z i_1 + e else z i_1) = a + e
    rintro (⟨rfl, rfl⟩ | ⟨⟨j, rfl⟩, k⟩)
    --> hi : 9 ≤ 10;  l : Legal (#A) 10
    --> K : ∀ {j : Fin 9} {a : Site}, a + e ≠ 0 → (if Movers (#A) 10 j then z j + e else z j) = a + e → z j = a ∧ (z j = 0 → 10 = 10 ∧ j = 8)
    --> n : 0 + e ≠ 0
    --> this : (0 + e ∈ if 10 = 10 then insert e (hopTo e A) else hopTo e A) ↔ (10 = 10 ∧ 0 = 0 ∨ 0 ∈ A) ∧ 0 + e ≠ 0
    --> ⊢ ∃ i, (if Movers (#A) 10 i then z i + e else z i) = 0 + e
    · exact ⟨8, by rw [if_pos (by omega), not_not.1 ((hz 8).not.2 (by omega))]⟩
    --> j : Fin 9
    --> this : (z j + e ∈ if i = 10 then insert e (hopTo e A) else hopTo e A) ↔ (i = 10 ∧ z j = 0 ∨ z j ∈ A) ∧ z j + e ≠ 0
    --> n : z j + e ≠ 0;  k : z j ≠ 0  ⊢ ∃ i_1, (if Movers (#A) i i_1 then z i_1 + e else z i_1) = z j + e
    · exact ⟨j, if_pos (.inr (.inl ⟨hi, (hz j).1 k⟩))⟩
  rw [sum_range_succ, sum_range_succ, add_assoc, sum_range]
  --> ⊢ (∑ i, let B := sites fun j => if Movers (#A) (↑i) j then z j + e else z j; if Legal (#A) ↑i ∧ B.Nodup then F B.toFinset (base ↑i) else 0) + ((let B := sites fun j => if Movers (#A) 9 j then z j + e else z j; if Legal (#A) 9 ∧ B.Nodup then F B.toFinset (base 9) else 0) + let B := sites fun j => if Movers (#A) 10 j then z j + e else z j; if Legal (#A) 10 ∧ B.Nodup then F B.toFinset (base 10) else 0) = termSum e A F
  refine congrArg₂ _ ?_ (congrArg₂ _ ?_ ?_)
  rotate_left
  --> ⊢ … = F (hopTo e A) 14
  · have l : Legal #A 9 := by omega
    simp only [eq_true l, hop 9 le_rfl l]; /-> ⊢ (if True ∧ True then F (if 9 = 10 then insert e (hopTo e A) else hopTo e A) (base 9) else 0) = F (hopTo e A) 14 -/ rfl
  --> ⊢ (let B := …; …) = if #A < 9 then F (insert e (hopTo e A)) 13 else 0
  · by_cases l : Legal #A 10
    --> l : Legal (#A) 10
    · simp only [eq_true l, hop 10 (by omega) l, l.2 rfl]; /-> ⊢ (if True ∧ True then F (if True then insert e (hopTo e A) else hopTo e A) (base 10) else 0) = if True then F (insert e (hopTo e A)) 13 else 0 -/ rfl
    --> l : ¬Legal (#A) 10
    · exact (if_neg (l ·.1)).trans (if_neg (by omega)).symm
  --> ⊢ … = ∑ a ∈ steps e A, F (stepTo e a A) 11
  have st := lanes_step inj (· + e) (by simp [he])
  --> st : ∀ (i : Fin 9), have y := fun j => if j = i then z j + e else z j; ((∀ (i j : Fin 9), y i ≠ 0 → y i = y j → i = j) ↔ ¬((∃ j, z j = z i + e) ∧ z i + e ≠ 0)) ∧ ∀ (a : Site), (∃ j, y j = a) ∧ a ≠ 0 ↔ a ≠ 0 ∧ (a = z i + e ∨ a ≠ z i ∧ (∃ j, z j = a) ∧ a ≠ 0)
  have nd (i) : (sites fun j => if j = i then z j + e else z j).Nodup ↔ z i + e ∉ A := nodup_sites.trans ((st i).1.trans h.mem.not.symm)
  simp only [movers_step, nd]
  --> ⊢ (∑ x, if Legal (#A) ↑x ∧ z x + e ∉ A then F (sites fun j => if j = x then z j + e else z j).toFinset (base ↑x) else 0) = …
  rw [← sum_filter]; clear hop nd
  --> ⊢ ∑ a with Legal (#A) ↑a ∧ z a + e ∉ A, F (sites fun j => if j = a then z j + e else z j).toFinset (base ↑a) = …
  refine sum_nbij z (fun i => ?_) (fun i => ?_) (fun a ha => ?_) fun i _ => congrArg₂ _ (Finset.ext fun a => ?_) (if_pos i.2)
  --> i : Fin 9  ⊢ i ∈ {a | Legal (#A) ↑a ∧ z a + e ∉ A} → z i ∈ steps e A
  · rw [mem_filter_univ, mem_steps, mem (z i)]
    --> ⊢ Legal (#A) ↑i ∧ z i + e ∉ A → (z i = 0 ∨ (∃ i_1, z i_1 = z i) ∧ z i ≠ 0) ∧ z i + e ∉ A ∧ (z i = 0 → #A < 9)
    exact fun H => ⟨(em _).imp_right (⟨⟨i, rfl⟩, ·⟩), H.2, fun e => by have := (hz i).not.1 (· e); /-> he : e✝ ≠ 0;  st : ∀ (i : Fin 9), have y := fun j => if j = i then z j + e✝ else z j; (… ↔ ¬((∃ j, z j = z i + e✝) ∧ z i + e✝ ≠ 0)) ∧ ∀ (a : Site), (∃ j, y j = a) ∧ a ≠ 0 ↔ a ≠ 0 ∧ (a = z i + e✝ ∨ a ≠ z i ∧ (∃ j, z j = a) ∧ a ≠ 0);  H : Legal (#A) ↑i ∧ z i + e✝ ∉ A;  e : z i = 0;  this : ¬↑i < #A  ⊢ #A < 9 -/ omega⟩
  --> i : Fin 9
  --> ⊢ i ∈ ↑{a | Legal (#A) ↑a ∧ z a + e ∉ A} → ∀ ⦃x₂ : Fin 9⦄, x₂ ∈ ↑{a | Legal (#A) ↑a ∧ z a + e ∉ A} → z i = z x₂ → i = x₂
  · simp only [mem_coe, mem_filter_univ]
    --> ⊢ Legal (#A) ↑i ∧ z i + e ∉ A → ∀ ⦃x₂ : Fin 9⦄, Legal (#A) ↑x₂ ∧ z x₂ + e ∉ A → z i = z x₂ → i = x₂
    exact fun ⟨_, _⟩ j ⟨_, _⟩ e => if n : z i = 0 then by have := (hz i).not.1 (· n); have := (hz j).not.1 (· (e ▸ n)); omega else inj i j n e
  --> a : Site;  ha : a ∈ ↑(steps e A)  ⊢ a ∈ z '' ↑{a | Legal (#A) ↑a ∧ z a + e ∉ A}
  · obtain ⟨rfl | ha, n, l⟩ := mem_steps.1 ha
    --> ha : 0 ∈ ↑(steps e A);  n : 0 + e ∉ A;  l : 0 = 0 → #A < 9
    --> ⊢ 0 ∈ z '' ↑{a | Legal (#A) ↑a ∧ z a + e ∉ A}
    · have := not_not.1 ((hz 8).not.2 (by have := l rfl; /-> this : #A < 9  ⊢ ¬↑8 < #A -/ omega))
      --> this : z 8 = 0
      exact ⟨8, (mem_filter_univ _).2 ⟨by omega, this ▸ n⟩, this⟩
    --> ha : a ∈ A;  n : a + e ∉ A;  l : a = 0 → #A < 9
    · obtain ⟨⟨i, rfl⟩, k⟩ := h.mem.1 ha
      --> i : Fin 9;  ha✝ : z i ∈ ↑(steps e A);  ha : z i ∈ A;  n : z i + e ∉ A;  l : z i = 0 → #A < 9
      --> k : z i ≠ 0  ⊢ z i ∈ z '' ↑{a | Legal (#A) ↑a ∧ z a + e ∉ A}
      exact ⟨i, (mem_filter_univ _).2 ⟨by have := (hz i).1 k; omega, n⟩, rfl⟩
  --> i : Fin 9;  x✝ : i ∈ {a | Legal (#A) ↑a ∧ z a + e ∉ A};  a : Site
  --> ⊢ a ∈ (sites fun j => if j = i then z j + e else z j).toFinset ↔ a ∈ stepTo e (z i) A
  · simp only [mem_sites, stepTo, mem_erase, mem_insert, mem]; /-> ⊢ (∃ i_1, (if i_1 = i then z i_1 + e else z i_1) = a) ∧ a ≠ 0 ↔ a ≠ 0 ∧ (a = z i + e ∨ a ≠ z i ∧ (∃ i, z i = a) ∧ a ≠ 0) -/ exact (st i).2 a

theorem hopTo_spec (h : 0 ∉ A) : e ∉ hopTo e A ∧ wcode 14 #A #(hopTo e A) = (if -e ∈ A then 1 else 14) ∧
    wcode 13 #A #(insert e (hopTo e A)) = (if -e ∈ A then 13 else 1) ∧ #(hopTo e A) + (if -e ∈ A then 1 else 0) = #A := by
  have n : e ∉ hopTo e A := by simp [hopTo, h]
  have k : #(hopTo e A) + (if -e ∈ A then 1 else 0) = #A := by
    rw [hopTo, card_shift]; split_ifs with k; /-> k : -e ∈ A  ⊢ #(A.erase (-e)) + 1 = #A -/ exacts [card_erase_add_one k, by simp [k]]
  rw [← k]; /-> ⊢ e ∉ hopTo e A ∧ (wcode 14 … #(hopTo e A) = if -e ∈ A then 1 else 14) ∧ (wcode 13 (#(hopTo e A) + if -e ∈ A then 1 else 0) #(insert e (hopTo e A)) = if -e ∈ A then 13 else 1) ∧ (#(hopTo e A) + if -e ∈ A then 1 else 0) = #(hopTo e A) + if -e ∈ A then 1 else 0 -/ by_cases k : -e ∈ A <;> simp [wcode, n, k]

theorem stepTo_spec (h : 0 ∉ A) (he : e ≠ 0) (ha : a ∈ steps e A) :
    #(stepTo e a A) + (if a + e = 0 then 1 else 0) = #A + if a = 0 then 1 else 0 := by
  obtain ⟨rfl | ha, n, -⟩ := mem_steps.1 ha
  --> ha : 0 ∈ steps e A;  n : 0 + e ∉ A
  --> ⊢ (#(stepTo e 0 A) + if 0 + e = 0 then 1 else 0) = #A + if 0 = 0 then 1 else 0
  · simp_all [stepTo, he.symm]
  --> ha : a ∈ A;  n : a + e ∉ A
  rw [if_neg (ne_of_mem_of_not_mem ha h), ← card_erase_add_one ha]
  --> ⊢ (#(stepTo e a A) + if a + e = 0 then 1 else 0) = #(A.erase a) + 1 + 0
  split_ifs with k; /-> k : a + e = 0  ⊢ #(stepTo e a A) + 1 = #(A.erase a) + 1 + 0 -/ exacts [by simp [stepTo, k, h], by simp [stepTo, Ne.symm k, h, n]]

theorem step_symm (h : 0 ∉ A) (h9 : #A ≤ 9) (he : e ≠ 0) (ha : a ∈ steps e A) :
    a + e ∈ steps (-e) (stepTo e a A) ∧ stepTo (-e) (a + e) (stepTo e a A) = A := by
  have n : a + e ≠ a := by simpa
  have k (z : a + e = 0) : #(stepTo e a A) < 9 := by
    have := stepTo_spec h he ha; rw [if_pos z, if_neg (z ▸ n.symm)] at this; /-> this : #(stepTo e a A) + 1 = #A + 0 -/ omega
  rw [mem_steps, and_iff_left k]; rw [mem_steps] at ha; clear k
  --> ha : (a = 0 ∨ a ∈ A) ∧ a + e ∉ A ∧ (a = 0 → #A < 9)
  --> ⊢ ((a + e = 0 ∨ a + e ∈ stepTo e a A) ∧ a + e + -e ∉ stepTo e a A) ∧ stepTo (-e) (a + e) (stepTo e a A) = A
  simp only [Finset.ext_iff, stepTo, add_neg_cancel_right, mem_erase, mem_insert]
  --> ⊢ ((a + e = 0 ∨ a + e ≠ 0 ∧ (True ∨ a + e ≠ a ∧ a + e ∈ A)) ∧ ¬(a ≠ 0 ∧ (a = a + e ∨ a ≠ a ∧ a ∈ A))) ∧ ∀ (a_1 : Site), a_1 ≠ 0 ∧ (a_1 = a ∨ a_1 ≠ a + e ∧ a_1 ≠ 0 ∧ (a_1 = a + e ∨ a_1 ≠ a ∧ a_1 ∈ A)) ↔ a_1 ∈ A
  generalize a + e = b at *; clear he; generalize (0 : Site) = o at *; revert A a b o; clear e; generalize Site = α; /-> α : Type  ⊢ ∀ {A : Finset α} {a : α}, #A ≤ 9 → ∀ (b : α), b ≠ a → ∀ o ∉ A, (a = o ∨ a ∈ A) ∧ b ∉ A ∧ (a = o → #A < 9) → ((b = o ∨ b ≠ o ∧ (True ∨ b ≠ a ∧ b ∈ A)) ∧ ¬(a ≠ o ∧ (a = b ∨ a ≠ a ∧ a ∈ A))) ∧ ∀ (a_1 : α), a_1 ≠ o ∧ (a_1 = a ∨ a_1 ≠ b ∧ a_1 ≠ o ∧ (a_1 = b ∨ a_1 ≠ a ∧ a_1 ∈ A)) ↔ a_1 ∈ A -/ grind

def hits (A B : Finset Site) (w : ℕ) (C : Finset Site) (v : ℕ) : ℕ := if C = B ∧ wcode v #A #C = w then 1 else 0

theorem termSum_symm (hA : 0 ∉ A ∧ #A ≤ 9) (hB : 0 ∉ B ∧ #B ≤ 9) (he : e ≠ 0) (w : ℕ) :
    termSum e A (hits A B w) ≤ termSum (-e) B (hits B A w) := by
  refine add_le_add ?_ ?_
  --> ⊢ ∑ a ∈ steps e A, hits A B w (stepTo e a A) 11 ≤ ∑ a ∈ steps (-e) B, hits B A w (stepTo (-e) a B) 11
  · simp only [hits, ← card_filter]
    --> ⊢ #({i ∈ steps e A | stepTo e i A = B ∧ wcode 11 (#A) #(stepTo e i A) = w}) ≤ #({i ∈ steps (-e) B | stepTo (-e) i B = A ∧ wcode 11 (#B) #(stepTo (-e) i B) = w})
    refine card_le_card_of_injOn (· + e) (fun a ha => ?_) (add_left_injective e).injOn
    --> a : Site;  ha : a ∈ ↑({i ∈ steps e A | stepTo e i A = B ∧ wcode 11 (#A) #(stepTo e i A) = w})
    --> ⊢ (fun x => x + e) a ∈ ↑({i ∈ steps (-e) B | stepTo (-e) i B = A ∧ wcode 11 (#B) #(stepTo (-e) i B) = w})
    obtain ⟨k, rfl, rfl⟩ := mem_filter.1 ha
    --> k : a ∈ steps e A;  hB : 0 ∉ stepTo e a A ∧ #(stepTo e a A) ≤ 9
    --> ha : a ∈ ↑({i ∈ steps e A | stepTo e i A = stepTo e a A ∧ wcode 11 (#A) #(stepTo e i A) = wcode 11 (#A) #(stepTo e a A)})
    --> ⊢ (fun x => x + e) a ∈ ↑({i ∈ steps (-e) (stepTo e a A) | stepTo (-e) i (stepTo e a A) = A ∧ wcode 11 (#(stepTo e a A)) #(stepTo (-e) i (stepTo e a A)) = wcode 11 (#A) #(stepTo e a A)})
    have := step_symm hA.1 hA.2 he k
    --> this : a + e ∈ steps (-e) (stepTo e a A) ∧ stepTo (-e) (a + e) (stepTo e a A) = A
    exact mem_filter.2 ⟨this.1, this.2, by rw [this.2]; /-> ⊢ wcode 11 (#(stepTo e a A)) #A = wcode 11 (#A) #(stepTo e a A) -/ exact if_congr eq_comm rfl rfl⟩
  --> ⊢ (hits A B w (hopTo e A) 14 + if #A < 9 then hits A B w (insert e (hopTo e A)) 13 else 0) ≤ hits B A w (hopTo (-e) B) 14 + if #B < 9 then hits B A w (insert (-e) (hopTo (-e) B)) 13 else 0
  obtain ⟨n, a1, a2, a3⟩ := hopTo_spec (e := e) hA.1
  --> n : e ∉ hopTo e A;  a1 : wcode 14 (#A) #(hopTo e A) = if -e ∈ A then 1 else 14
  --> a2 : wcode 13 (#A) #(insert e (hopTo e A)) = if -e ∈ A then 13 else 1
  --> a3 : (#(hopTo e A) + if -e ∈ A then 1 else 0) = #A
  obtain ⟨-, b1, b2, -⟩ := hopTo_spec (e := -e) hB.1
  --> b1 : wcode 14 (#B) #(hopTo (-e) B) = if - -e ∈ B then 1 else 14
  --> b2 : wcode 13 (#B) #(insert (-e) (hopTo (-e) B)) = if - -e ∈ B then 13 else 1
  have k {B} (h : B.erase e = hopTo e A) : hopTo (-e) B = A.erase (-e) := by rw [hopTo, neg_neg, h, hopTo, shift_shift_neg]
  simp only [hits, a1, a2, b1, b2, neg_neg]; clear a1 a2 b1 b2
  --> ⊢ ((if hopTo e A = B ∧ (if -e ∈ A then 1 else 14) = w then 1 else 0) + if #A < 9 then if insert e (hopTo e A) = B ∧ (if -e ∈ A then 13 else 1) = w then 1 else 0 else 0) ≤ (if hopTo (-e) B = A ∧ (if e ∈ B then 1 else 14) = w then 1 else 0) + if #B < 9 then if insert (-e) (hopTo (-e) B) = A ∧ (if e ∈ B then 13 else 1) = w then 1 else 0 else 0
  by_cases h1 : hopTo e A = B
  --> h1 : hopTo e A = B
  · subst h1; rw [k (erase_eq_of_notMem n)]
    --> hB : 0 ∉ hopTo e A ∧ #(hopTo e A) ≤ 9
    --> ⊢ ((if hopTo e A = hopTo e A ∧ (if -e ∈ A then 1 else 14) = w then 1 else 0) + if #A < 9 then if insert e (hopTo e A) = hopTo e A ∧ (if -e ∈ A then 13 else 1) = w then 1 else 0 else 0) ≤ (if A.erase (-e) = A ∧ (if e ∈ hopTo e A then 1 else 14) = w then 1 else 0) + if #(hopTo e A) < 9 then if insert (-e) (A.erase (-e)) = A ∧ (if e ∈ hopTo e A then 13 else 1) = w then 1 else 0 else 0
    by_cases m : -e ∈ A <;> simp [m, n] at a3 ⊢; /-> m : -e ∈ A;  a3 : #(hopTo e A) + 1 = #A  ⊢ (if 1 = w then 1 else 0) ≤ if #(hopTo e A) < 9 then if 1 = w then 1 else 0 else 0 -/ rw [if_pos (c := _ < 9) (by omega)]
  --> h1 : ¬hopTo e A = B
  by_cases h2 : insert e (hopTo e A) = B
  --> h2 : insert e (hopTo e A) = B
  · subst h2; rw [k (erase_insert n)]
    --> hB : 0 ∉ insert e (hopTo e A) ∧ #(insert e (hopTo e A)) ≤ 9;  h1 : ¬hopTo e A = insert e (hopTo e A)
    --> ⊢ (long)
    by_cases m : -e ∈ A <;> simp [m, n, h1] at a3 ⊢ <;> split_ifs <;> omega
  --> h2 : ¬insert e (hopTo e A) = B
  · simp [h1, h2]

/-- What contacts along `±e` take off the diagonal, in fifths. -/
def contacts (e : Site) (A : Finset Site) : ℕ := 10 * #{a ∈ A | a + e ∈ A} + 4 * ((if e ∈ A then 1 else 0) + if -e ∈ A then 1 else 0)

def axisOp (e : Site) (f : Fock) (A : Finset Site) : ℝ :=
  stirOp e f A + tagOp √(3 / 2) (-e) f A + (stirOp (-e) f A + tagOp √(3 / 2) e f A)

theorem ham_axes : ham √(3 / 2) f A = axisOp e1 f A + axisOp e1 (act Prod.swap f) (A.image Prod.swap) := by
  simp only [axisOp, isSym_swap.stirOp_act, isSym_swap.tagOp_act, image_image_invol isSym_swap.invol, ham, ham0, sum_dirs,
    Prod.swap_neg, show e1.swap = e2 from rfl]
  --> ⊢ stirOp e1 f A + stirOp (-e1) f A + (stirOp e2 f A + stirOp (-e2) f A) + (tagOp (√(3 / 2)) e1 f A + tagOp (√(3 / 2)) (-e1) f A + (tagOp (√(3 / 2)) e2 f A + tagOp (√(3 / 2)) (-e2) f A)) = stirOp e1 f A + tagOp (√(3 / 2)) (-e1) f A + (stirOp (-e1) f A + tagOp (√(3 / 2)) e1 f A) + (stirOp e2 f A + tagOp (√(3 / 2)) (-e2) f A + (stirOp (-e2) f A + tagOp (√(3 / 2)) e2 f A))
  ring

theorem axisOp_eq (h : 0 ∉ A) (hf : DegLE 8 f) : let F B w := weightOf (wcode w #A #B) * f B
    axisOp e1 f A = termSum e1 A F + termSum (-e1) A F + (10 * #A + 4 - contacts e1 A) / 5 * f A := by
  intro F
  --> F : Finset Site → ℕ → ℝ
  --> ⊢ axisOp e1 f A = termSum e1 A F + termSum (-e1) A F + (10 * ↑(#A) + 4 - ↑(contacts e1 A)) / 5 * f A
  have hs : √(3 / 2) * √(3 / 2) = 3 / 2 := Real.mul_self_sqrt (by norm_num)
  have hc : √(6 / 25) = 2 / 5 * √(3 / 2) := (Real.sqrt_eq_iff_mul_self_eq_of_pos (by positivity)).2 (by linarith)
  have hd : 3 / (5 * √(3 / 2)) = 2 / 5 * √(3 / 2) := (div_eq_iff (by positivity)).2 (by linarith)
  unfold axisOp; generalize √(3 / 2) = s at *
  --> s : ℝ;  hs : s * s = 3 / 2;  hc : √(6 / 25) = 2 / 5 * s;  hd : 3 / (5 * s) = 2 / 5 * s
  --> ⊢ stirOp e1 f A + tagOp s (-e1) f A + (stirOp (-e1) f A + tagOp s e1 f A) = …
  have w : weightOf 1 = 2 / 5 * s ∧ weightOf 2 = -(2 / 5 * s) ∧ weightOf 11 = -1 ∧ weightOf 13 = -(3 / 5) ∧ weightOf 14 = -(2 / 5) := by
    simp only [weightOf, hc, hs]; norm_num
  let mk e := if e ∈ A then 0 else -(2 / 5 * s) * f (insert e A)
  suffices H : ∀ e ≠ 0, stirOp e f A + tagOp s (-e) f A =
      termSum e A F + mk (-e) - mk e + (#A - #{a ∈ A | a + e ∈ A} + 2 / 5 - 4 / 5 * if -e ∈ A then 1 else 0) * f A by
    --> H : ∀ (e : Site), e ≠ 0 → stirOp e f A + tagOp s (-e) f A = termSum e A F + mk (-e) - mk e + (↑(#A) - ↑(#({a ∈ A | a + e ∈ A})) + 2 / 5 - 4 / 5 * if -e ∈ A then 1 else 0) * f A
    have k : #{a ∈ A | a + e1 ∈ A} = #{a ∈ A | a + -e1 ∈ A} := card_equiv (.addRight e1) (by simp [and_comm])
    have := H (-e1) (by decide); rw [neg_neg, ← k] at this
    --> this : stirOp (-e1) f A + tagOp s e1 f A = termSum (-e1) A F + mk e1 - mk (-e1) + (↑(#A) - ↑(#({a ∈ A | a + e1 ∈ A})) + 2 / 5 - 4 / 5 * if e1 ∈ A then 1 else 0) * f A
    rw [this, H e1 e1_ne_zero, contacts]; push_cast; /-> ⊢ termSum e1 A F + mk (-e1) - mk e1 + (↑(#A) - ↑(#({a ∈ A | a + e1 ∈ A})) + 2 / 5 - 4 / 5 * if -e1 ∈ A then 1 else 0) * f A + (termSum (-e1) A F + mk e1 - mk (-e1) + (↑(#A) - ↑(#({a ∈ A | a + e1 ∈ A})) + 2 / 5 - 4 / 5 * if e1 ∈ A then 1 else 0) * f A) = termSum e1 A F + termSum (-e1) A F + (10 * ↑(#A) + 4 - (10 * ↑(#({a ∈ A | a + e1 ∈ A})) + 4 * ((if e1 ∈ A then 1 else 0) + if -e1 ∈ A then 1 else 0))) / 5 * f A -/ ring
  intro e he
  --> e : Site;  he : e ≠ 0
  obtain ⟨n, a1, a2, a3⟩ := hopTo_spec (e := e) h
  --> n : e ∉ hopTo e A;  a1 : wcode 14 (#A) #(hopTo e A) = if -e ∈ A then 1 else 14
  --> a2 : wcode 13 (#A) #(insert e (hopTo e A)) = if -e ∈ A then 13 else 1
  --> a3 : (#(hopTo e A) + if -e ∈ A then 1 else 0) = #A
  have big {B} (w) (h0 : 0 ∉ B) (n : e ∉ B) (k : #A ≤ #B + 1) : (if #A < 9 then F (insert e B) w else 0) = F (insert e B) w :=
    ite_eq_left_iff.2 fun _ => (mul_eq_zero_of_right _ (hf _ (by simp [h0, he.symm]) (by rw [card_insert_of_notMem n]; omega))).symm
  have st : ∑ a ∈ steps e A, F (stepTo e a A) 11 = mk e + (stirOp e f A +
      ∑ a ∈ A, ((if a + e ∈ A then f A else 0) - f A + if a = -e then f A - 2 / 5 * s * f (A.erase a) else 0)) := by
    rw [steps, sum_filter, sum_insert h, stirOp_eq h, ← sum_add_distrib]
    --> ⊢ ((if 0 + e ∉ A ∧ (0 = 0 → #A < 9) then F (stepTo e 0 A) 11 else 0) + ∑ x ∈ A, if x + e ∉ A ∧ (x = 0 → #A < 9) then F (stepTo e x A) 11 else 0) = mk e + ∑ x ∈ A, ((if x + e = 0 ∨ x + e ∈ A then 0 else f A - f (insert (x + e) (A.erase x))) + ((if x + e ∈ A then f A else 0) - f A + if x = -e then f A - 2 / 5 * s * f (A.erase x) else 0))
    refine congrArg₂ _ ?_ (sum_congr rfl fun a ha => ?_)
    --> ⊢ (if 0 + e ∉ A ∧ (0 = 0 → #A < 9) then F (stepTo e 0 A) 11 else 0) = mk e
    · by_cases k : e ∈ A
      --> k : e ∈ A
      · simp [mk, k]
      --> k : e ∉ A
      simp [mk, k, stepTo, h, he.symm, big 11 h k]; /-> ⊢ F (insert e A) 11 = -(2 / 5 * s * f (insert e A)) -/ simp [F, wcode, k, w]
    --> a : Site;  ha : a ∈ A
    --> ⊢ (if a + e ∉ A ∧ (a = 0 → #A < 9) then F (stepTo e a A) 11 else 0) = (if a + e = 0 ∨ a + e ∈ A then 0 else f A - f (insert (a + e) (A.erase a))) + ((if a + e ∈ A then f A else 0) - f A + if a = -e then f A - 2 / 5 * s * f (A.erase a) else 0)
    have := (card_erase_add_one ha).symm
    --> this : #A = #(A.erase a) + 1
    simp only [eq_neg_iff_add_eq_zero, ne_of_mem_of_not_mem ha h, F, this]
    --> ⊢ (if a + e ∉ A ∧ (False → #(A.erase a) + 1 < 9) then weightOf (wcode 11 (#(A.erase a) + 1) #(stepTo e a A)) * f (stepTo e a A) else 0) = … + (… + if a + e = 0 then f A - 2 / 5 * s * f (A.erase a) else 0)
    by_cases k : a + e = 0
    --> k : a + e = 0
    · simp [k, h, stepTo, wcode, w]; /-> ⊢ -(2 / 5 * s * f (A.erase a)) = -f A + (f A - 2 / 5 * s * f (A.erase a)) -/ ring
    --> k : ¬a + e = 0
    · by_cases m : a + e ∈ A <;> simp [k, Ne.symm k, m, h, stepTo, wcode, w]; /-> m : a + e ∉ A  ⊢ -f (insert (a + e) (A.erase a)) = f A - f (insert (a + e) (A.erase a)) + -f A -/ ring
  rw [termSum, st, big _ (by simp [hopTo]) n (by split_ifs at a3 <;> omega), tagOp, tagGrad_eq, if_pos (c := _ ∧ _) (by simp [h]), ← hopTo,
    sum_add_distrib, sum_sub_distrib, sum_ite_eq', ← sum_filter]
  --> ⊢ stirOp e f A + (if -e ∈ A then 3 / (5 * s) else -(2 / 5)) * (f (hopTo e A) - s * f (insert (- -e) (hopTo e A)) - (f (A.erase (-e)) - s * f (insert (-e) (A.erase (-e))))) = mk e + (stirOp e f A + (∑ a ∈ A with a + e ∈ A, f A - ∑ x ∈ A, f A + if -e ∈ A then f A - 2 / 5 * s * f (A.erase (-e)) else 0)) + (F (hopTo e A) 14 + F (insert e (hopTo e A)) 13) + mk (-e) - mk e + …
  simp only [F, a1, a2, mk, sum_const, nsmul_eq_mul, neg_neg]
  by_cases m : -e ∈ A <;> simp only [m, if_true, if_false, w, insert_erase, erase_eq_of_notMem, not_false_iff, hd]
  --> m : -e ∈ A
  --> ⊢ stirOp e f A + 2 / 5 * s * (f (hopTo e A) - s * f (insert e (hopTo e A)) - (f (A.erase (-e)) - s * f A)) = ((if e ∈ A then 0 else -(2 / 5 * s) * f (insert e A)) + (stirOp e f A + (↑(#({a ∈ A | a + e ∈ A})) * f A - ↑(#A) * f A + (f A - 2 / 5 * s * f (A.erase (-e))))) + (2 / 5 * s * f (hopTo e A) + -(3 / 5) * f (insert e (hopTo e A))) + 0 - if e ∈ A then 0 else -(2 / 5 * s) * f (insert e A)) + (… - 4 / 5 * 1) * f A
  exacts [by linear_combination 2 / 5 * (f A - f (insert e (hopTo e A))) * hs, by ring]

end

end W.Node
end

section -- W.Code
/-! # A word as a leg mask and a code: 7 bits per open leg, lowest leg first -/

namespace W

open Finset Numerics

noncomputable section

/-- The number of open legs below `l`. -/
def opens (m l : ℕ) : ℕ := Nat.count (m.testBit · = true) l

def decode (m c : ℕ) : Word := fun l => if m.testBit l then c / 128 ^ opens m l % 128 else 0

def encode (m : ℕ) (a : Word) : ℕ := ∑ l : Leg, a l * 128 ^ opens m l

def ordWord (o i : ℕ) : Word := decode (solLegs o) (solWord (solStart o + i))

structure IsMask (m : ℕ) : Prop where
  lt : m < 2 ^ 20
  mod : m % 4 = 0
  le : opens m 20 ≤ 9

/-- `c` is the code of a word that fits `m`. -/
structure IsCode (m c : ℕ) : Prop where
  lt : c < 128 ^ opens m 20
  fits : Fits m (decode m c)

variable {m c l l' n : ℕ} {a : Word}

@[simp] theorem opens_zero : opens m 0 = 0 := rfl

theorem opens_succ : opens m (l + 1) = opens m l + if m.testBit l then 1 else 0 := Nat.count_succ _ _

theorem opens_mono (h : l ≤ l') : opens m l ≤ opens m l' := Nat.count_monotone _ h

theorem opens_lt (hl : m.testBit l) (h : l < l') : opens m l < opens m l' := Nat.count_strict_mono hl h

@[to_additive]
theorem prod_opens {M : Type*} [CommMonoid M] (F : ℕ → M) (m n : ℕ) :
    ∏ l ∈ range n, (if m.testBit l then F (opens m l) else 1) = ∏ i ∈ range (opens m n), F i := by
  induction n with
  --> ⊢ (∏ l ∈ range 0, if m.testBit l = true then F (opens m l) else 1) = ∏ i ∈ range (opens m 0), F i
  | zero => rfl
  --> ih : (∏ l ∈ range n, if m.testBit l = true then F (opens m l) else 1) = ∏ i ∈ range (opens m n), F i
  --> ⊢ (∏ l ∈ range (n + 1), if m.testBit l = true then F (opens m l) else 1) = ∏ i ∈ range (opens m (n + 1)), F i
  | succ n ih => rw [prod_range_succ, ih, opens_succ]; /-> ⊢ ((∏ i ∈ range (opens m n), F i) * if m.testBit n = true then F (opens m n) else 1) = ∏ i ∈ range (opens m n + if m.testBit n = true then 1 else 0), F i -/ split_ifs <;> simp [prod_range_succ]

theorem decode_lt (m c : ℕ) (l : Leg) : decode m c l < 128 := by unfold decode; /-> ⊢ (if m.testBit ↑l = true then c / 128 ^ opens m ↑l % 128 else 0) < 128 -/ split_ifs <;> omega

theorem decode_of_not {l : Leg} (h : ¬m.testBit l) : decode m c l = 0 := if_neg h

theorem Fits.eq_zero (h : Fits m a) {l : Leg} (hl : ¬m.testBit l) : a l = 0 := by
  simpa using (h l).not.2 hl

theorem sum_digits (c n : ℕ) : ∑ i ∈ range n, c / 128 ^ i % 128 * 128 ^ i = c % 128 ^ n := by
  induction n with
  --> ⊢ ∑ i ∈ range 0, c / 128 ^ i % 128 * 128 ^ i = c % 128 ^ 0
  | zero => simp [Nat.mod_one]
  --> ih : ∑ i ∈ range n, c / 128 ^ i % 128 * 128 ^ i = c % 128 ^ n
  --> ⊢ ∑ i ∈ range (n + 1), c / 128 ^ i % 128 * 128 ^ i = c % 128 ^ (n + 1)
  | succ n ih => rw [sum_range_succ, ih, Nat.mod_pow_succ, mul_comm]

theorem encode_decode (m c : ℕ) : encode m (decode m c) = c % 128 ^ opens m 20 := by
  rw [← sum_digits, ← sum_opens, sum_range]
  --> ⊢ encode m (decode m c) = ∑ i, if m.testBit ↑i = true then c / 128 ^ opens m ↑i % 128 * 128 ^ opens m ↑i else 0
  simp only [encode, decode, ite_mul, zero_mul]

theorem IsCode.encode_decode (h : IsCode m c) : encode m (decode m c) = c := by
  rw [W.encode_decode, Nat.mod_eq_of_lt h.lt]

theorem Code.digits (a : ℕ → ℕ) (h0 : ∀ l, ¬m.testBit l → a l = 0) (h : ∀ l, a l < 128) (n : ℕ) :
    ∑ l ∈ range n, a l * 128 ^ opens m l < 128 ^ opens m n ∧
      ∀ l < n, m.testBit l → (∑ l ∈ range n, a l * 128 ^ opens m l) / 128 ^ opens m l % 128 = a l := by
  induction n with
  --> ⊢ ∑ l ∈ range 0, a l * 128 ^ opens m l < 128 ^ opens m 0 ∧ ∀ l < 0, m.testBit l = true → (∑ l ∈ range 0, a l * 128 ^ opens m l) / 128 ^ opens m l % 128 = a l
  | zero => simp
  | succ n ih =>
    --> ih : ∑ l ∈ range n, a l * 128 ^ opens m l < 128 ^ opens m n ∧ ∀ l < n, m.testBit l = true → (∑ l ∈ range n, a l * 128 ^ opens m l) / 128 ^ opens m l % 128 = a l
    --> ⊢ ∑ l ∈ range (n + 1), a l * 128 ^ opens m l < 128 ^ opens m (n + 1) ∧ ∀ l < n + 1, m.testBit l = true → (∑ l ∈ range (n + 1), a l * 128 ^ opens m l) / 128 ^ opens m l % 128 = a l
    rw [sum_range_succ]
    --> ⊢ ∑ x ∈ range n, a x * 128 ^ opens m x + a n * 128 ^ opens m n < 128 ^ opens m (n + 1) ∧ ∀ l < n + 1, m.testBit l = true → (∑ x ∈ range n, a x * 128 ^ opens m x + a n * 128 ^ opens m n) / 128 ^ opens m l % 128 = a l
    generalize ∑ l ∈ range n, a l * 128 ^ opens m l = c at ih
    --> c : ℕ;  ih : c < 128 ^ opens m n ∧ ∀ l < n, m.testBit l = true → c / 128 ^ opens m l % 128 = a l
    --> ⊢ c + a n * 128 ^ opens m n < 128 ^ opens m (n + 1) ∧ ∀ l < n + 1, m.testBit l = true → (c + a n * 128 ^ opens m n) / 128 ^ opens m l % 128 = a l
    refine ⟨?_, fun l hl hm => ?_⟩
    --> ⊢ c + a n * 128 ^ opens m n < 128 ^ opens m (n + 1)
    · rw [opens_succ]
      --> ⊢ c + a n * 128 ^ opens m n < 128 ^ (opens m n + if m.testBit n = true then 1 else 0)
      split_ifs with e
      --> e : m.testBit n = true  ⊢ c + a n * 128 ^ opens m n < 128 ^ (opens m n + 1)
      · rw [pow_succ]; /-> ⊢ c + a n * 128 ^ opens m n < 128 ^ opens m n * 128 -/ nlinarith [h n, ih.1]
      --> e : ¬m.testBit n = true  ⊢ c + a n * 128 ^ opens m n < 128 ^ (opens m n + 0)
      · simpa [h0 n e] using ih.1
    --> l : ℕ;  hl : l < n + 1;  hm : m.testBit l = true
    obtain hl | rfl := (Nat.lt_succ_iff.1 hl).lt_or_eq
    --> hl : l < n
    · obtain ⟨d, e⟩ := Nat.exists_eq_add_of_lt (opens_lt hm hl)
      --> d : ℕ;  e : opens m n = opens m l + d + 1
      rw [show a n * 128 ^ opens m n = 128 * (a n * 128 ^ d) * 128 ^ opens m l by rw [e]; /-> ⊢ a n * 128 ^ (opens m l + d + 1) = 128 * (a n * 128 ^ d) * 128 ^ opens m l -/ ring,
        Nat.add_mul_div_right _ _ (by positivity), Nat.add_mul_mod_self_left, ih.2 l hl hm]
    --> ih : c < 128 ^ opens m l ∧ ∀ l_1 < l, m.testBit l_1 = true → c / 128 ^ opens m l_1 % 128 = a l_1
    --> hl : l < l + 1  ⊢ (c + a l * 128 ^ opens m l) / 128 ^ opens m l % 128 = a l
    · rw [Nat.add_mul_div_right _ _ (by positivity), Nat.div_eq_of_lt ih.1, zero_add, Nat.mod_eq_of_lt (h l)]

theorem Code.encode (hf : Fits m a) (h : ∀ l, a l < 128) :
    encode m a < 128 ^ opens m 20 ∧ decode m (encode m a) = a := by
  have := Code.digits (m := m) (fun l => if h : l < 20 then a ⟨l, h⟩ else 0)
    (fun l hl => by split_ifs; exacts [hf.eq_zero hl, rfl]) (fun l => by split_ifs; exacts [h _, by omega]) 20
  --> this : ∑ l ∈ range 20, (if h : l < 20 then a ⟨l, h⟩ else 0) * 128 ^ opens m l < 128 ^ opens m 20 ∧ ∀ l < 20, m.testBit l = true → (∑ l ∈ range 20, (if h : l < 20 then a ⟨l, h⟩ else 0) * 128 ^ opens m l) / 128 ^ opens m l % 128 = if h : l < 20 then a ⟨l, h⟩ else 0
  simp only [sum_range, Fin.is_lt, dif_pos] at this
  --> this : ∑ x, a ⟨↑x, ⋯⟩ * 128 ^ opens m ↑x < 128 ^ opens m 20 ∧ ∀ l < 20, m.testBit l = true → (∑ x, a ⟨↑x, ⋯⟩ * 128 ^ opens m ↑x) / 128 ^ opens m l % 128 = if h : l < 20 then a ⟨l, h⟩ else 0
  refine ⟨this.1, funext fun l => ?_⟩
  --> l : Leg  ⊢ decode m (W.encode m a) l = a l
  unfold decode
  --> ⊢ (if m.testBit ↑l = true then W.encode m a / 128 ^ opens m ↑l % 128 else 0) = a l
  split_ifs with e
  --> e : m.testBit ↑l = true  ⊢ W.encode m a / 128 ^ opens m ↑l % 128 = a l
  exacts [(this.2 l l.2 e).trans (dif_pos l.2), (hf.eq_zero e).symm]

theorem decode_encode (hf : Fits m a) (h : ∀ l, a l < 128) : decode m (encode m a) = a := (Code.encode hf h).2

theorem isCode_encode (hf : Fits m a) (h : ∀ l, a l < 128) : IsCode m (encode m a) :=
  ⟨(Code.encode hf h).1, by rwa [decode_encode hf h]⟩

theorem IsCode.inj {c' : ℕ} (h : IsCode m c) (h' : IsCode m c') (e : decode m c = decode m c') : c = c' := by
  rw [← h.encode_decode, e, h'.encode_decode]

end

end W
end

section -- W.Bits
/-! # Enumerating the set bits of a word -/

namespace W

open Finset Numerics

variable {m n i j k : ℕ} {M : Type*} [AddCommMonoid M]

namespace Node

theorem byteCount_mod (h : i ≤ 8) : byteCount (m % 2 ^ i) = opens m i := by
  rw [opens, Nat.count_eq_card_filter_range, ← min_eq_right h, ← range_inter_range, card_filter, ← sum_ite_mem, min_eq_right h]
  --> ⊢ byteCount (m % 2 ^ i) = ∑ i_1 ∈ range 8, if i_1 ∈ range i then if m.testBit i_1 = true then 1 else 0 else 0
  exact sum_congr rfl fun j _ => by rw [← Nat.toNat_testBit]; /-> j : ℕ;  x✝ : j ∈ range 8  ⊢ ((m % 2 ^ i).testBit j).toNat = if j ∈ range i then if m.testBit j = true then 1 else 0 else 0 -/ simp [Bool.toNat, ite_and]

theorem byteCount_eq : byteCount (m % 256) = opens m 8 := byteCount_mod le_rfl

theorem opens_le_iff (h : m.testBit j) : opens m i ≤ opens m j ↔ i ≤ j := ⟨le_imp_le_of_lt_imp_lt (opens_lt h), opens_mono⟩

theorem byteNth_eq (h : m.testBit j) (hj : j < 8) : byteNth (m % 256 * 8 + opens m j) = j := by
  have : opens m j ≤ j := Nat.count_le _
  rw [byteNth, show (m % 256 * 8 + opens m j) / 8 = m % 2 ^ 8 by omega, Nat.mul_add_mod_of_lt (by omega)]
  --> ⊢ (∑ i ∈ range 7, if byteCount (m % 2 ^ 8 % 2 ^ (i + 1)) ≤ opens m j then 1 else 0) = j
  refine (sum_congr rfl fun i hi => ?_).trans ((by decide : ∀ j < 8, (∑ i ∈ range 7, if i + 1 ≤ j then 1 else 0) = j) j hj)
  --> i : ℕ;  hi : i ∈ range 7
  --> ⊢ (if byteCount (m % 2 ^ 8 % 2 ^ (i + 1)) ≤ opens m j then 1 else 0) = if i + 1 ≤ j then 1 else 0
  have : i + 1 ≤ 8 := Nat.succ_le_succ (mem_range.1 hi).le
  simp only [Nat.mod_mod_of_dvd _ (pow_dvd_pow 2 this), byteCount_mod this, opens_le_iff h]

theorem opens_add (m i j : ℕ) : opens m (j + i) = opens m i + opens (m / 2 ^ i) j := by
  simp only [opens, add_comm _ i, Nat.count_add, Nat.testBit_div_two_pow]

theorem highCount_eq (h : m < 2 ^ n) : highCount m = opens m n := by
  induction m using Nat.strong_induction_on with | _ m ih
  --> ih : ∀ m_1 < m, m_1 < 2 ^ n → highCount m_1 = opens m_1 n
  have z {j} : opens 0 j = 0 := by simp [opens]
  rw [highCount]; split_ifs with e
  --> e : m = 0  ⊢ 0 = opens m n
  · rw [e, z]
  --> e : ¬m = 0  ⊢ byteCount (m % 256) + highCount (m / 256) = opens m n
  · rw [ih _ (by omega) (by omega), byteCount_eq, show 256 = 2 ^ 8 from rfl, ← opens_add m 8, add_comm, opens_add, Nat.div_eq_of_lt h, z, add_zero]

theorem highNth_eq (h : m.testBit j) : highNth m (opens m j) = j := by
  induction j using Nat.strong_induction_on generalizing m with | _ j ih
  --> ih : ∀ m < j, ∀ {m_1 : ℕ}, m_1.testBit m = true → highNth m_1 (opens m_1 m) = m
  rw [highNth, if_neg (by rintro rfl; simp at h), byteCount_eq]
  --> ⊢ (if opens m j < opens m 8 then byteNth (m % 256 * 8 + opens m j) else 8 + highNth (m / 256) (opens m j - opens m 8)) = j
  split_ifs with e <;> rw [← not_le, opens_le_iff h] at e
  --> e : ¬8 ≤ j  ⊢ byteNth (m % 256 * 8 + opens m j) = j
  · exact byteNth_eq h (not_le.1 e)
  --> e : ¬¬8 ≤ j  ⊢ 8 + highNth (m / 256) (opens m j - opens m 8) = j
  obtain ⟨j, rfl⟩ := Nat.exists_eq_add_of_le' (not_not.1 e)
  --> ih : ∀ m < j + 8, ∀ {m_1 : ℕ}, m_1.testBit m = true → highNth m_1 (opens m_1 m) = m
  --> h : m.testBit (j + 8) = true;  e : ¬¬8 ≤ j + 8
  --> ⊢ 8 + highNth (m / 256) (opens m (j + 8) - opens m 8) = j + 8
  rw [opens_add, Nat.add_sub_cancel_left, add_comm]
  --> ⊢ highNth (m / 256) (opens (m / 2 ^ 8) j) + 8 = j + 8
  exact congrArg (· + 8) (ih j (by omega) ((Nat.testBit_div_two_pow ..).trans h))

theorem opens_bytes (m : ℕ) : opens m 8 + opens (m / 256) 8 = opens m 16 ∧ opens m 16 + opens (m / 65536) 8 = opens m 24 ∧
    opens m 24 + opens (m / 16777216) 8 = opens m 32 := ⟨(opens_add m 8 8).symm, (opens_add m 16 8).symm, (opens_add m 24 8).symm⟩

theorem bitCount_eq (h : m < 2 ^ n) : bitCount m = opens m n := by
  simp only [bitCount, byteCount_eq, Nat.div_one, opens_bytes, ← highCount_eq h]
  --> ⊢ (if m < 4294967296 then opens m 32 else highCount m) = highCount m
  exact ite_eq_right_iff.2 fun h => (highCount_eq h).symm

theorem nthBit_eq (h : m.testBit j) : nthBit m (opens m j) = j := by
  simp only [nthBit, byteCount_eq, opens_bytes, highNth_eq h]
  refine ite_eq_right_iff.2 fun hm => ?_
  --> hm : m < 4294967296  ⊢ (long)
  have hj : j < 32 := (Nat.pow_lt_pow_iff_right one_lt_two).1 ((Nat.ge_two_pow_of_testBit h).trans_lt hm)
  have le (m j) : opens m j ≤ j := Nat.count_le _
  let Good (i e : ℕ) := e < 2048 * i ∧ (j < i → byteNth (e % 2048) + e / 2048 = j)
  have new (i) (hi : i ≤ j) : Good (i + 8) (m / 2 ^ i % 256 * 8 + (opens m j - opens m i) % 8 + 2048 * i) := by
    obtain ⟨j, rfl⟩ := Nat.exists_eq_add_of_le' hi
    --> h : m.testBit (j + i) = true;  hj : j + i < 32;  hi : i ≤ j + i
    --> ⊢ Good (i + 8) (m / 2 ^ i % 256 * 8 + (opens m (j + i) - opens m i) % 8 + 2048 * i)
    refine ⟨by omega, fun k => ?_⟩
    --> k : j + i < i + 8
    --> ⊢ byteNth (… % 2048) + (m / 2 ^ i % 256 * 8 + (opens m (j + i) - opens m i) % 8 + 2048 * i) / 2048 = j + i
    have := le (m / 2 ^ i) j
    --> this : opens (m / 2 ^ i) j ≤ j
    rw [opens_add]
    --> ⊢ byteNth ((m / 2 ^ i % 256 * 8 + (opens m i + opens (m / 2 ^ i) j - opens m i) % 8 + 2048 * i) % 2048) + (m / 2 ^ i % 256 * 8 + (opens m i + opens (m / 2 ^ i) j - opens m i) % 8 + 2048 * i) / 2048 = j + i
    exact congrArg₂ _ ((congrArg byteNth (by omega)).trans (byteNth_eq ((Nat.testBit_div_two_pow ..).trans h) (by omega))) (by omega)
  have step (i) {e} (g : Good i e) :
      Good (i + 8) (max e ((m / 2 ^ i % 256 * 8 + (opens m j - opens m i) % 8 + 2048 * i) * ((opens m j + 64 - opens m i) / 64))) := by
    have := opens_le_iff (i := i) h; have := le m j; have := g.1
    --> this✝¹ : opens m i ≤ opens m j ↔ i ≤ j;  this✝ : opens m j ≤ j;  this : e < 2048 * i
    by_cases hi : i ≤ j
    --> hi : i ≤ j
    · rw [show (opens m j + 64 - opens m i) / 64 = 1 by omega, mul_one, max_eq_right (by omega)]; /-> ⊢ Good (i + 8) (m / 2 ^ i % 256 * 8 + (opens m j - opens m i) % 8 + 2048 * i) -/ exact new i hi
    --> hi : ¬i ≤ j
    · rw [Nat.div_eq_of_lt (b := 64) (by omega), mul_zero, Nat.max_zero]; /-> ⊢ Good (i + 8) e -/ exact ⟨by omega, fun _ => g.2 (by omega)⟩
  simpa using (step 24 (step 16 (step 8 (new 0 j.zero_le)))).2 hj

theorem testBit_sum {S : Finset ℕ} : (∑ i ∈ S, 2 ^ i).testBit j ↔ j ∈ S := by
  rw [← Nat.mem_bitIndices, ← List.mem_toFinset, toFinset_bitIndices_sum_two_pow]

/-- `nthBit` enumerates the set bits. -/
theorem sum_nthBit {S : Finset ℕ} (h : m = ∑ i ∈ S, 2 ^ i) (F : ℕ → M) : ∑ k ∈ range (bitCount m), F (nthBit m k) = ∑ j ∈ S, F j := by
  rw [bitCount_eq m.lt_two_pow_self, ← sum_opens, ← sum_filter]
  --> ⊢ ∑ a ∈ range m with m.testBit a = true, F (nthBit m (opens m a)) = ∑ j ∈ S, F j
  refine sum_congr (Finset.ext fun j => ?_) fun j hj => by rw [nthBit_eq (h ▸ testBit_sum.2 hj)]
  --> j : ℕ  ⊢ j ∈ {a ∈ range m | m.testBit a = true} ↔ j ∈ S
  rw [mem_filter, and_iff_right_of_imp fun h => mem_range.2 (j.lt_two_pow_self.trans_le (Nat.ge_two_pow_of_testBit h)), h, testBit_sum]

theorem bitCount_card {S : Finset ℕ} (h : m = ∑ i ∈ S, 2 ^ i) : bitCount m = #S := by simpa using sum_nthBit h fun _ => (1 : ℕ)

theorem nthBit_mem {S : Finset ℕ} (h : m = ∑ i ∈ S, 2 ^ i) : k < bitCount m → nthBit m k ∈ S := by
  refine fun hk => by_contra fun n => Nat.one_ne_zero ((if_neg n).symm.trans (sum_eq_zero_iff.1
    ((sum_nthBit h fun j => if j ∈ S then 0 else 1).trans (sum_eq_zero fun _ h => if_pos h)) k (mem_range.2 hk)))

theorem eq_sum_bits (h : m < 2 ^ n) : m = ∑ i ∈ range n with m.testBit i, 2 ^ i := Nat.eq_of_testBit_eq fun j => by
  --> ⊢ m.testBit j = (∑ i ∈ range n with m.testBit i = true, 2 ^ i).testBit j
  rw [Bool.eq_iff_iff, testBit_sum, mem_filter, mem_range, iff_and_self]
  --> ⊢ m.testBit j = true → j < n
  exact fun k => (Nat.pow_lt_pow_iff_right one_lt_two).1 ((Nat.ge_two_pow_of_testBit k).trans_lt h)

theorem bitCount_le (h : m < 2 ^ n) : bitCount m ≤ n := (bitCount_eq h).trans_le (Nat.count_le _)

end Node

end W
end

section -- W.Step
/-! # The moves of a pattern along x -/

namespace W.Node

open Finset SD Numerics

noncomputable section

variable {A B C P Q : Finset Site} {X Y : Word} {c k n o s t : ℕ} {x y : Fin 9 → ℤ} {M : Type} [AddCommMonoid M]

def kind (P : Finset Site) : ℕ := typeOf (code 0 P) #P

def xs (p : ℕ) (X : Word) (i : Fin 9) : ℤ := expand X (lane p i)

def rep (P : Finset Site) (c : ℕ) : Word := fun l => typeLen (kind P) c l

theorem typeCode_kind : typeCode (kind P) = code 0 P % 32 ^ #P := by
  simp only [kind, typeOf, powTwo, pow_mul, Nat.reducePow]
  --> ⊢ typeCode (if typeCode (typeGuess (code 0 P % 32 ^ #P) #P) = code 0 P % 32 ^ #P then typeGuess (code 0 P % 32 ^ #P) #P else code 0 P % 32 ^ #P + 4294967296) = code 0 P % 32 ^ #P
  split_ifs with h
  --> h : typeCode (typeGuess (code 0 P % 32 ^ #P) #P) = code 0 P % 32 ^ #P
  --> ⊢ typeCode (typeGuess (code 0 P % 32 ^ #P) #P) = code 0 P % 32 ^ #P
  · exact h
  --> h : ¬typeCode (typeGuess (code 0 P % 32 ^ #P) #P) = code 0 P % 32 ^ #P
  --> ⊢ typeCode (code 0 P % 32 ^ #P + 4294967296) = code 0 P % 32 ^ #P
  · rw [typeCode, if_neg (Nat.le_add_left ..).not_gt, Nat.add_sub_cancel]

theorem digit_mod (p : ℕ) (i : Fin 9) : digit (p % 32 ^ n) i = if i < n then digit p i else 0 := by
  unfold digit; split_ifs with h
  --> h : ↑i < n  ⊢ p % 32 ^ n / 32 ^ ↑i % 32 = p / 32 ^ ↑i % 32
  · simp only [← Nat.mod_mul_right_div_self, ← pow_succ, Nat.mod_mod_of_dvd _ (pow_dvd_pow 32 h)]
  --> h : ¬↑i < n  ⊢ p % 32 ^ n / 32 ^ ↑i % 32 = 0
  · rw [Nat.div_eq_of_lt ((Nat.mod_lt _ (by positivity)).trans_le (Nat.pow_le_pow_right (by decide) (not_lt.1 h)))]

theorem sum_powTwo (f : ℕ → ℕ) : ∑ i ∈ range 9, f i * powTwo (5 * i) = ∑ i : Fin 9, f i * 32 ^ i.1 := by
  simp only [sum_range, powTwo, pow_mul, Nat.reducePow]

theorem xs_spec {p q : ℕ} (h : Codes p q P) (hX : Fits (mask 0 P) X) : Like univ.val (lane p) (xs p X) ∧ lens (xs p X) = X := by
  have k := h.len ▸ hX.alike
  --> k : Alike X (lengths (bag (lane p)))
  simpa only [← rank.eq_1, h.rank] using! And.intro (like_expand (card_bag _).le k) (lengths_expand (card_bag _).le k)

theorem Like.eq (h : Like univ.val x y) (j k : Fin 9) : x j = x k ↔ y j = y k := by have := h.tri j k; /-> this : x j < x k ∧ y j < y k ∨ x j = x k ∧ y j = y k ∨ x k < x j ∧ y k < y j -/ omega

theorem Like.zero (h : Like univ.val x y) (j : Fin 9) : x j = 0 ↔ y j = 0 := by have := h.side j; /-> this : x j = y j ∨ ↑wall < x j ∧ ↑wall < y j ∨ x j < -↑wall ∧ y j < -↑wall -/ omega

section

variable (hP : P ∈ pats)
include hP

theorem lane_unused (i : Fin 9) (h : ¬i.1 < #P) : lanes (code 0 P) (code 1 P) i = 0 := not_not.1 (mt ((code_spec hP).2 i).1 h)

theorem laneOf_kind (i : Fin 9) : laneOf (typeCode (kind P)) i = 0 ↔ ¬i.1 < #P := by
  have := (codes_code hP).small i
  --> this : -15 ≤ lane (code 0 P) i ∧ lane (code 0 P) i ≤ 15
  rw [laneOf_eq, typeCode_kind, digit_mod, Ne.ite_eq_right_iff]; rw [lane] at this; /-> this : -15 ≤ ↑(digit (code 0 P) i) - 16 ∧ ↑(digit (code 0 P) i) - 16 ≤ 15  ⊢ digit (code 0 P) i ≠ 0 -/ omega

theorem typeLanes_kind : typeLanes (kind P) = code 0 P := by
  rw [typeLanes, sum_powTwo, ← pack_lane (codes_code hP).lt.1]
  --> ⊢ ∑ i, (if laneOf (typeCode (kind P)) ↑i = 0 then 16 else laneOf (typeCode (kind P)) ↑i) * 32 ^ ↑i = pack (lane (code 0 P))
  refine sum_congr rfl fun i _ => congrArg (· * _) ?_
  --> i : Fin 9;  x✝ : i ∈ univ  ⊢ … = (lane (code 0 P) i + 16).toNat
  simp only [laneOf_kind hP, lane, sub_add_cancel, Int.toNat_natCast]
  --> ⊢ (if ¬↑i < #P then 16 else laneOf (typeCode (kind P)) ↑i) = digit (code 0 P) i
  split_ifs with h
  --> h : ↑i < #P  ⊢ laneOf (typeCode (kind P)) ↑i = digit (code 0 P) i
  · rw [laneOf_eq, typeCode_kind, digit_mod, if_pos h]
  --> h : ¬↑i < #P  ⊢ 16 = digit (code 0 P) i
  · exact (lanes_eq_zero.1 (lane_unused hP i h)).1.symm

theorem typeLen_kind (l : ℕ) : typeLen (kind P) c l = mask 0 P / 2 ^ l % 2 * (2 - c) := by
  rw [typeLen, typeLanes_kind hP, legMask_code hP, powTwo]

theorem fits_rep (hc : c < 2) : Fits (mask 0 P) (rep P c) := fun l => by
  --> ⊢ rep P c l ≠ 0 ↔ (mask 0 P).testBit ↑l = true
  rw [rep, typeLen_kind hP, Nat.testBit_eq_decide_div_mod_eq, decide_eq_true_eq, mul_ne_zero_iff]; /-> ⊢ mask 0 P / 2 ^ ↑l % 2 ≠ 0 ∧ 2 - c ≠ 0 ↔ mask 0 P / 2 ^ ↑l % 2 = 1 -/ omega

theorem rep_le (l : Leg) : rep P c l = 0 ∨ rep P c l = 2 - c := by
  rw [rep, typeLen_kind hP]; /-> ⊢ mask 0 P / 2 ^ ↑l % 2 * (2 - c) = 0 ∨ mask 0 P / 2 ^ ↑l % 2 * (2 - c) = 2 - c -/ obtain h | h := Nat.mod_two_eq_zero_or_one (mask 0 P / 2 ^ l.1) <;> simp [h]

theorem typePos_kind (c : ℕ) (i : Fin 9) : typePos (kind P) c i = (xs (code 0 P) (rep P c) i + 2147483648).toNat := by
  refine .trans ?_ (placeOne_eq (typeLen (kind P) c) i)
  --> ⊢ typePos (kind P) c ↑i = placeOne (laneOf (code 0 P) ↑i) (typeLen (kind P) c)
  simp only [typePos, typeLanes_kind hP, placeOne]

theorem like_xs (hX : Fits (mask 0 P) X) (hY : Fits (mask 0 P) Y) : Like univ.val (xs (code 0 P) X) (xs (code 0 P) Y) := fun j _ k _ => by
  --> ⊢ (xs (code 0 P) X j ≤ xs (code 0 P) X k ↔ xs (code 0 P) Y j ≤ xs (code 0 P) Y k) ∧ (xs (code 0 P) X j = xs (code 0 P) Y j ∨ ↑wall < xs (code 0 P) X j ∧ ↑wall < xs (code 0 P) Y j ∨ xs (code 0 P) X j < -↑wall ∧ xs (code 0 P) Y j < -↑wall)
  have a := (xs_spec (codes_code hP) hX).1.at j k; have b := (xs_spec (codes_code hP) hY).1.at j k
  --> a : (lane (code 0 P) j ≤ lane (code 0 P) k ↔ xs (code 0 P) X j ≤ xs (code 0 P) X k) ∧ (lane (code 0 P) j = xs (code 0 P) X j ∨ ↑wall < lane (code 0 P) j ∧ ↑wall < xs (code 0 P) X j ∨ lane (code 0 P) j < -↑wall ∧ xs (code 0 P) X j < -↑wall)
  --> b : (lane (code 0 P) j ≤ lane (code 0 P) k ↔ xs (code 0 P) Y j ≤ xs (code 0 P) Y k) ∧ (lane (code 0 P) j = xs (code 0 P) Y j ∨ ↑wall < lane (code 0 P) j ∧ ↑wall < xs (code 0 P) Y j ∨ lane (code 0 P) j < -↑wall ∧ xs (code 0 P) Y j < -↑wall)
  exact ⟨a.1.symm.trans b.1, by replace a := a.2; replace b := b.2; omega⟩

abbrev after (P : Finset Site) (X : Word) (i b : ℕ) : Fin 9 → ℤ := moved (Movers #P i) b (xs (code 0 P) X)

theorem typeMove_kind (t : ℕ) : let D := rep P (t / 2 % 2); let y := after P D (t / 4) (t % 2)
    typeMove (kind P) t = if Legal #P (t / 4) ∧ t / 2 % 2 ≤ drop D (lens y) then
      pack (rank y) + 35184372088832 * (t / 2 % 2 + 2 * drop (lens y) D + 64 * drop D (lens y)) + 72057594037927936 * base (t / 4) else 0 := by
  intro D y
  --> D : Word;  y : Fin 9 → ℤ
  --> ⊢ typeMove (kind P) t = if Legal (#P) (t / 4) ∧ t / 2 % 2 ≤ drop D (lens y) then pack (rank y) + 35184372088832 * (t / 2 % 2 + 2 * drop (lens y) D + 64 * drop D (lens y)) + 72057594037927936 * base (t / 4) else 0
  unfold typeMove; extract_lets u c i m c0 c1 c2 c3 c4 c5 c6 c7 c8 r dn up
  --> u c i : ℕ;  m : ℕ → ℕ;  c0 c1 c2 c3 c4 c5 c6 c7 c8 r dn up : ℕ
  --> ⊢ (if i < 8 ∧ laneOf u i = 0 ∨ i = 10 ∧ laneOf u 8 ≠ 0 ∨ c = 1 ∧ dn = 0 then 0 else r + 35184372088832 * (c + 2 * up + 64 * dn) + 72057594037927936 * if i < 9 then 11 else 23 - i) = …
  have h (j : Fin 9) : y j + 2147483648 = coord 1 (m j) := by
    have : _ ≤ 3 + 20 * 2 := (expand_bound D (lane (code 0 P) j)).trans (Nat.add_le_add_left
      (sum_le_card_nsmul _ _ 2 fun l _ => by have : D l = 0 ∨ D l = _ := rep_le hP l; omega) 3)
    --> this : (expand D (lane (code 0 P) j)).natAbs ≤ 3 + 20 * 2
    simp only [m, u, c, i, y, after, moved, Movers, Ne, laneOf_kind hP, not_not, typePos_kind hP, coord, one_ne_zero, if_false, xs, D] at this ⊢
    --> this : (expand (rep P (t / 2 % 2)) (lane (code 0 P) j)).natAbs ≤ 3 + 20 * 2  ⊢ (long)
    split_ifs with h <;> clear h <;> omega
  have hr : r = _ := ranks_eq (c := (m ·)) h
  --> hr : r = pack (rank y)
  have hl (l : Leg) : legLen 1 l r c0 c1 c2 c3 c4 c5 c6 c7 c8 = lens y l := hr ▸ legLen_eq (c := (m ·)) h l
  have hd : dn = drop D (lens y) ∧ up = drop (lens y) D := by simp only [dn, up, sum_range, hl, drop, D, c, rep, and_self]
  rw [← hd.1, ← hd.2, ← hr, ← ite_not]
  --> ⊢ (if ¬(i < 8 ∧ laneOf u i = 0 ∨ …) then … else 0) = if Legal (#P) (t / 4) ∧ t / 2 % 2 ≤ dn then r + 35184372088832 * (t / 2 % 2 + 2 * up + 64 * dn) + 72057594037927936 * base (t / 4) else 0
  refine if_congr ?_ rfl rfl
  --> ⊢ ¬(i < 8 ∧ laneOf u i = 0 ∨ i = 10 ∧ laneOf u 8 ≠ 0 ∨ c = 1 ∧ dn = 0) ↔ Legal (#P) (t / 4) ∧ t / 2 % 2 ≤ dn
  have : laneOf u 8 = 0 ↔ ¬8 < #P := laneOf_kind hP 8
  have : i < 9 → (laneOf u i = 0 ↔ ¬i < #P) := fun h => laneOf_kind hP ⟨i, h⟩
  clear hr hd; clear_value dn u; omega

def mvLanes (P : Finset Site) (t : ℕ) : ℕ := typeMove (kind P) t % 35184372088832

def mvSlot (P : Finset Site) (t : ℕ) : ℕ := typeMove (kind P) t / 35184372088832 % 2048

theorem typeMove_spec (hX : Fits (mask 0 P) X) (ht : t < 44) : let x := after P X (t / 4) (t % 2); let dn := drop X (lens x)
    (typeMove (kind P) t ≠ 0 ↔ Legal #P (t / 4) ∧ t / 2 % 2 ≤ dn) ∧ (typeMove (kind P) t ≠ 0 →
      ((slotOf (mvSlot P t)).Ok X ↔ closeBit X dn = t / 2 % 2) ∧
      (closeBit X dn = t / 2 % 2 → mvLanes P t = pack (rank x) ∧ Via (mvSlot P t) X (lens x)) ∧
      (slotOf (mvSlot P t)).Ok (rep P (t / 2 % 2)) ∧ Small (lane (mvLanes P t)) ∧
      typeMove (kind P) t / 72057594037927936 = base (t / 4) ∧ typeMove (kind P) t / 2251799813685248 % 32 = dn) := by
  have hc := Nat.mod_lt (t / 2) two_pos; have hD := fits_rep hP hc; have L := xs_spec (codes_code hP) hX
  --> hc : t / 2 % 2 < 2;  hD : Fits (mask 0 P) (rep P (t / 2 % 2))
  --> L : Like univ.val (lane (code 0 P)) (xs (code 0 P) X) ∧ lens (xs (code 0 P) X) = X
  obtain ⟨dn, up, h1, h2, h3⟩ := (like_xs hP hX hD).twin (b := (t % 2 : ℕ)) (by omega)
    (fun j n => (L.1.zero j).1 congr($(lane_unused hP j n).1)) (t / 4)
  --> dn up : ℕ
  --> h1 : Slides (lens (xs (code 0 P) X)) (lens (moved (Movers (#P) (t / 4)) (↑(t % 2)) (xs (code 0 P) X))) dn up
  --> h2 : Slides (lens (xs (code 0 P) (rep P (t / 2 % 2)))) (lens (moved (Movers (#P) (t / 4)) (↑(t % 2)) (xs (code 0 P) (rep P (t / 2 % 2))))) dn up
  --> h3 : closeBit (lens (xs (code 0 P) X)) dn = closeBit (lens (xs (code 0 P) (rep P (t / 2 % 2)))) dn → Like univ.val (moved (Movers (#P) (t / 4)) (↑(t % 2)) (xs (code 0 P) X)) (moved (Movers (#P) (t / 4)) (↑(t % 2)) (xs (code 0 P) (rep P (t / 2 % 2))))
  have e := typeMove_kind hP t
  --> e : have D := rep P (t / 2 % 2); have y := after P D (t / 4) (t % 2); typeMove (kind P) t = if Legal (#P) (t / 4) ∧ t / 2 % 2 ≤ drop D (lens y) then pack (rank y) + 35184372088832 * (t / 2 % 2 + 2 * drop (lens y) D + 64 * drop D (lens y)) + 72057594037927936 * base (t / 4) else 0
  simp only [L.2, (xs_spec (codes_code hP) hD).2] at h1 h2 h3
  --> h1 : Slides X (lens (moved (Movers (#P) (t / 4)) (↑(t % 2)) (xs (code 0 P) X))) dn up
  --> h2 : Slides (rep P (t / 2 % 2)) … dn up;  h3 : closeBit X dn = closeBit (rep P (t / 2 % 2)) dn → …
  simp only [after, h1.1.drop, h2.1.drop, h2.2.drop, mvSlot, mvLanes] at e ⊢
  --> e : typeMove (kind P) t = if Legal (#P) (t / 4) ∧ t / 2 % 2 ≤ dn then pack (rank (moved (Movers (#P) (t / 4)) (↑(t % 2)) (xs (code 0 P) (rep P (t / 2 % 2))))) + 35184372088832 * (t / 2 % 2 + 2 * up + 64 * dn) + 72057594037927936 * base (t / 4) else 0
  --> ⊢ (long)
  generalize moved (Movers #P (t / 4)) _ (xs _ (rep _ _)) = y at *
  --> y : Fin 9 → ℤ;  h2 : Slides (rep P (t / 2 % 2)) (lens y) dn up;  h3 : … → Like univ.val … y
  --> e : typeMove (kind P) t = if Legal (#P) (t / 4) ∧ t / 2 % 2 ≤ dn then pack (rank y) + … + 72057594037927936 * base (t / 4) else 0
  --> ⊢ (long)
  generalize moved (Movers #P (t / 4)) _ _ = x at *
  --> x : Fin 9 → ℤ;  h1 : Slides X (lens x) dn up
  --> h3 : closeBit X dn = closeBit (rep P (t / 2 % 2)) dn → Like univ.val x y
  --> ⊢ … ∧ (typeMove (kind P) t ≠ 0 → ((slotOf (typeMove (kind P) t / 35184372088832 % 2048)).Ok X ↔ closeBit X dn = t / 2 % 2) ∧ (closeBit X dn = t / 2 % 2 → typeMove (kind P) t % 35184372088832 = pack (rank x) ∧ Via (typeMove (kind P) t / 35184372088832 % 2048) X (lens x)) ∧ (slotOf (typeMove (kind P) t / 35184372088832 % 2048)).Ok (rep P (t / 2 % 2)) ∧ Small (lane (typeMove (kind P) t % 35184372088832)) ∧ …)
  generalize typeMove _ _ = w at *
  --> w : ℕ
  --> e : w = if Legal (#P) (t / 4) ∧ t / 2 % 2 ≤ dn then pack (rank y) + 35184372088832 * (t / 2 % 2 + 2 * up + 64 * dn) + 72057594037927936 * base (t / 4) else 0
  --> ⊢ (w ≠ 0 ↔ Legal (#P) (t / 4) ∧ t / 2 % 2 ≤ dn) ∧ (w ≠ 0 → ((slotOf (w / 35184372088832 % 2048)).Ok X ↔ closeBit X dn = t / 2 % 2) ∧ (closeBit X dn = t / 2 % 2 → w % 35184372088832 = pack (rank x) ∧ Via (w / 35184372088832 % 2048) X (lens x)) ∧ (slotOf (w / 35184372088832 % 2048)).Ok (rep P (t / 2 % 2)) ∧ Small (lane (w % 35184372088832)) ∧ w / 72057594037927936 = base (t / 4) ∧ w / 2251799813685248 % 32 = dn)
  have : 0 < base (t / 4) := by unfold base; /-> ⊢ 0 < if t / 4 < 9 then 11 else 23 - t / 4 -/ split_ifs <;> omega
  split_ifs at e with H; swap
  --> H : ¬(Legal (#P) (t / 4) ∧ t / 2 % 2 ≤ dn);  e : w = 0
  · exact ⟨iff_of_false (· e) H, (absurd e ·)⟩
  --> H : Legal (#P) (t / 4) ∧ t / 2 % 2 ≤ dn
  --> e : w = pack (rank y) + 35184372088832 * (t / 2 % 2 + 2 * up + 64 * dn) + 72057594037927936 * base (t / 4)
  refine ⟨iff_of_true (by clear H; omega) H, fun _ => ?_⟩
  --> x✝ : w ≠ 0
  --> ⊢ ((slotOf (w / 35184372088832 % 2048)).Ok X ↔ closeBit X dn = t / 2 % 2) ∧ (closeBit X dn = t / 2 % 2 → w % 35184372088832 = pack (rank x) ∧ Via (w / 35184372088832 % 2048) X (lens x)) ∧ (slotOf (w / 35184372088832 % 2048)).Ok (rep P (t / 2 % 2)) ∧ Small (lane (w % 35184372088832)) ∧ w / 72057594037927936 = base (t / 4) ∧ w / 2251799813685248 % 32 = dn
  replace H := H.2
  --> H : t / 2 % 2 ≤ dn
  have b := (small_rank y).pack.1; have := h1.1.1.1; have := h1.2.1.1
  --> b : pack (rank y) < 35184372088832;  this✝ : dn < 20;  this : up < 20
  have k : closeBit (rep P (t / 2 % 2)) dn = t / 2 % 2 := by
    have := h2.1.self; have := rep_le (c := t / 2 % 2) hP (.ofNat 20 dn)
    --> this✝ : rep P (t / 2 % 2) (Fin.ofNat 20 dn) - lens y (Fin.ofNat 20 dn) = min dn 1
    --> this : rep P (t / 2 % 2) (Fin.ofNat 20 dn) = 0 ∨ rep P (t / 2 % 2) (Fin.ofNat 20 dn) = 2 - t / 2 % 2
    clear e b; unfold closeBit; /-> ⊢ (if dn ≠ 0 ∧ rep P (t / 2 % 2) (Fin.ofNat 20 dn) = 1 then 1 else 0) = t / 2 % 2 -/ split_ifs <;> omega
  rw [show w % 35184372088832 = pack (rank y) by omega, show w / 35184372088832 % 2048 = t / 2 % 2 + 2 * up + 64 * dn by omega, lane_rank]
  --> ⊢ ((slotOf (t / 2 % 2 + 2 * up + 64 * dn)).Ok X ↔ closeBit X dn = t / 2 % 2) ∧ (closeBit X dn = t / 2 % 2 → pack (rank y) = pack (rank x) ∧ Via (t / 2 % 2 + 2 * up + 64 * dn) X (lens x)) ∧ (slotOf (t / 2 % 2 + 2 * up + 64 * dn)).Ok (rep P (t / 2 % 2)) ∧ Small (rank y) ∧ …
  exact ⟨h1.ok ⟨hc, H⟩, fun m => ⟨by rw [(h3 (m.trans k.symm)).rank], dn, up, h1, by rw [m]⟩, (h2.ok ⟨hc, H⟩).2 k, small_rank y, by omega⟩

end

def patOf (p q : ℕ) : Finset Site := (sites (lanes p q)).toFinset

theorem _root_.W.Codes.patOf {p q : ℕ} (h : Codes p q P) : patOf p q = P := by rw [Node.patOf, h.lists.sites, val_toFinset]

theorem lists_toFinset {z : Fin 9 → Site} (h : (sites z).Nodup) : Lists z (sites z).toFinset := h.dedup.symm

def mvPat (P : Finset Site) (t : ℕ) : Finset Site := patOf (mvLanes P t) (code 1 P)

def mvWt (P : Finset Site) (t : ℕ) : ℕ := wcode (base (t / 4)) #P #(mvPat P t)

irreducible_def moves (P : Finset Site) : Finset ℕ :=
  {t ∈ range 44 | typeMove (kind P) t ≠ 0 ∧ (sites (lanes (mvLanes P t) (code 1 P))).Nodup}

theorem mem_moves : t ∈ moves P ↔ t < 44 ∧ typeMove (kind P) t ≠ 0 ∧ (sites (lanes (mvLanes P t) (code 1 P))).Nodup := by
  rw [moves_def, mem_filter, mem_range]

structure Arc (s : ℕ) (A B : Finset Site) : Prop where
  src : 0 ∉ A ∧ #A ≤ 9
  tgt : 0 ∉ B ∧ #B ≤ 9
  via : Via s (len 0 A) (len 0 B)
  len : len 1 B = len 1 A

theorem sum_44 (G : ℕ → ℕ → ℕ → M) : ∑ t ∈ range 44, G (t % 2) (t / 4) (t / 2 % 2) = ∑ b ∈ range 2, ∑ i ∈ range 11, ∑ c ∈ range 2, G b i c := by
  have : (range 2 ×ˢ range 11 ×ˢ range 2).val = (range 44).val.map fun t => (t % 2, t / 4, t / 2 % 2) := by decide +kernel
  simp only [← sum_product']; /-> ⊢ ∑ t ∈ range 44, G (t % 2) (t / 4) (t / 2 % 2) = ∑ x ∈ range 2 ×ˢ range 11 ×ˢ range 2, G x.1 x.2.1 x.2.2 -/ simp only [Finset.sum, this, Multiset.map_map, Function.comp]

/-- The moves that apply to a configuration are its terms. -/
theorem targets (hA : 0 ∉ A ∧ #A ≤ 9) (F : Finset Site → ℕ → M) : ∃ B : ℕ → Finset Site,
    (∀ t ∈ moves (pat A), (slotOf (mvSlot (pat A) t)).Ok (len 0 A) → Arc (mvSlot (pat A) t) A (B t) ∧ mvPat (pat A) t = pat (B t)) ∧
    ∑ t ∈ moves (pat A) with (slotOf (mvSlot (pat A) t)).Ok (len 0 A), F (B t) (base (t / 4)) = termSum e1 A F + termSum (-e1) A F := by
  have hP := pat_mem hA.1 hA.2; have hn := card_pat hA.2
  --> hP : pat A ∈ pats;  hn : #(pat A) = #A
  have hX (d) : Fits (mask d (pat A)) (len d A) := by rw [mask_pat hA.2]; /-> ⊢ Fits (mask d A) (len d A) -/ exact fits_len d A
  obtain ⟨hz, h0⟩ := (codes_code hP).lists.stretch hP (hX 0) (hX 1)
  --> hz : Lists (Prod.map (expand (len 0 A)) (expand (len 1 A)) ∘ lanes (code 0 (pat A)) (code 1 (pat A))) (stretch (pat A) (len 0 A) (len 1 A))
  --> h0 : ∀ (i : Fin 9), Prod.map (expand (len 0 A)) (expand (len 1 A)) (lanes (code 0 (pat A)) (code 1 (pat A)) i) ≠ 0 ↔ lanes (code 0 (pat A)) (code 1 (pat A)) i ≠ 0
  rw [stretch_pat hA.2] at hz
  --> hz : Lists (Prod.map (expand (len 0 A)) (expand (len 1 A)) ∘ lanes (code 0 (pat A)) (code 1 (pat A))) A
  generalize pat A = P at *
  --> P : Finset Site;  hP : P ∈ pats;  hn : #P = #A;  hX : ∀ (d : ℕ), Fits (mask d P) (len d A)
  --> hz : Lists (Prod.map (expand (len 0 A)) (expand (len 1 A)) ∘ lanes (code 0 P) (code 1 P)) A
  --> h0 : ∀ (i : Fin 9), Prod.map (expand (len 0 A)) (expand (len 1 A)) (lanes (code 0 P) (code 1 P) i) ≠ 0 ↔ lanes (code 0 P) (code 1 P) i ≠ 0
  --> ⊢ ∃ B, (∀ t ∈ moves P, (slotOf (mvSlot P t)).Ok (len 0 A) → Arc (mvSlot P t) A (B t) ∧ mvPat P t = pat (B t)) ∧ ∑ t ∈ moves P with (slotOf (mvSlot P t)).Ok (len 0 A), F (B t) (base (t / 4)) = termSum e1 A F + termSum (-e1) A F
  have C := (codes_code hP).swap
  --> C : Codes (code 1 P) (code 0 P) (image Prod.swap P)
  obtain ⟨Ly, hy⟩ := xs_spec (X := len 1 A) C (by rw [mask_swap]; /-> ⊢ Fits (mask (1 - 0) P) (len 1 A) -/ exact hX 1)
  --> Ly : Like univ.val (lane (code 1 P)) (xs (code 1 P) (len 1 A))
  --> hy : lens (xs (code 1 P) (len 1 A)) = len 1 A
  have ry := Ly.rank.symm.trans C.rank
  --> ry : rank (xs (code 1 P) (len 1 A)) = lane (code 1 P)
  let S (i b) := sites fun j => (after P (len 0 A) i b j, xs (code 1 P) (len 1 A) j)
  have nd (i b) : (sites (lanes (pack (rank (after P (len 0 A) i b))) (code 1 P))).Nodup ↔ (S i b).Nodup := by
    simp only [S, nodup_sites, lanes, lane_rank, Ne, Prod.mk_eq_zero, Prod.mk.injEq, Ly.eq, Ly.zero, ← (like_rank _).eq, ← (like_rank _).zero]
  refine ⟨fun t => (S (t / 4) (t % 2)).toFinset, fun t ht ok => ?_, ?_⟩
  --> t : ℕ;  ht : t ∈ moves P;  ok : (slotOf (mvSlot P t)).Ok (len 0 A)
  --> ⊢ Arc (mvSlot P t) A ((fun t => (S (t / 4) (t % 2)).toFinset) t) ∧ mvPat P t = pat ((fun t => (S (t / 4) (t % 2)).toFinset) t)
  · obtain ⟨ht, n, k⟩ := mem_moves.1 ht
    --> ht : t < 44;  n : typeMove (kind P) t ≠ 0;  k : (sites (lanes (mvLanes P t) (code 1 P))).Nodup
    obtain ⟨h1, h2, -⟩ := (typeMove_spec hP (hX 0) ht).2 n
    --> h1 : (slotOf (mvSlot P t)).Ok (len 0 A) ↔ closeBit (len 0 A) (drop (len 0 A) (lens (after P (len 0 A) (t / 4) (t % 2)))) = t / 2 % 2
    --> h2 : closeBit (len 0 A) (drop (len 0 A) (lens (after P (len 0 A) (t / 4) (t % 2)))) = t / 2 % 2 → mvLanes P t = pack (rank (after P (len 0 A) (t / 4) (t % 2))) ∧ Via (mvSlot P t) (len 0 A) (lens (after P (len 0 A) (t / 4) (t % 2)))
    obtain ⟨e, v⟩ := h2 (h1.1 ok)
    --> e : mvLanes P t = pack (rank (after P (len 0 A) (t / 4) (t % 2)))
    --> v : Via (mvSlot P t) (len 0 A) (lens (after P (len 0 A) (t / 4) (t % 2)))
    rw [e, nd] at k
    --> k : (S (t / 4) (t % 2)).Nodup
    have L := lists_toFinset k
    --> L : Lists (fun j => (after P (len 0 A) (t / 4) (t % 2) j, xs (code 1 P) (len 1 A) j)) (sites fun j => (after P (len 0 A) (t / 4) (t % 2) j, xs (code 1 P) (len 1 A) j)).toFinset
    refine ⟨⟨hA, ⟨L.zero, L.card_le⟩, by rw [L.len]; simpa only [lens, proj, if_true] using v, (L.len 1).trans hy⟩, ?_⟩
    --> ⊢ mvPat P t = pat ((fun t => (S (t / 4) (t % 2)).toFinset) t)
    rw [← L.codes.patOf, ry, pack_lane C.lt.1, mvPat, e]
  --> ⊢ ∑ t ∈ moves P with (slotOf (mvSlot P t)).Ok (len 0 A), F ((fun t => (S (t / 4) (t % 2)).toFinset) t) (base (t / 4)) = termSum e1 A F + termSum (-e1) A F
  let G (b i) := if Legal #P i ∧ (S i b).Nodup then F (S i b).toFinset (base i) else 0
  have hG (b : ℕ) : ∑ i ∈ range 11, G b i = termSum (1 - b * 2, 0) A F := by
    rw [← sum_lanes hz (fun i => by rw [← hn]; exact (h0 i).trans ((code_spec hP).2 i)) (by rw [Ne, Prod.mk_eq_zero]; omega), ← hn]
    --> ⊢ ∑ i ∈ range 11, G b i = ∑ i ∈ range 11, have B := sites fun j => if Movers (#P) i j then (Prod.map (expand (len 0 A)) (expand (len 1 A)) ∘ lanes (code 0 P) (code 1 P)) j + (1 - ↑b * 2, 0) else (Prod.map (expand (len 0 A)) (expand (len 1 A)) ∘ lanes (code 0 P) (code 1 P)) j; if Legal (#P) i ∧ B.Nodup then F B.toFinset (base i) else 0
    refine sum_congr rfl fun i _ => congrArg (fun z => if _ ∧ (sites z).Nodup then F (sites z).toFinset _ else 0) (funext fun j => ?_)
    --> i : ℕ;  x✝ : i ∈ range 11;  j : Fin 9  ⊢ (after P (len 0 A) i b j, xs (code 1 P) (len 1 A) j) = …
    unfold after moved; split_ifs; /-> h✝ : Movers (#P) i j  ⊢ (xs (code 0 P) (len 0 A) j + (1 - ↑b * 2), xs (code 1 P) (len 1 A) j) = … -/ exacts [Prod.ext rfl (add_zero _).symm, rfl]
  rw [moves_def, filter_filter, sum_filter]
  --> ⊢ (∑ a ∈ range 44, if (typeMove (kind P) a ≠ 0 ∧ (sites (lanes (mvLanes P a) (code 1 P))).Nodup) ∧ (slotOf (mvSlot P a)).Ok (len 0 A) then F (… a) (base (a / 4)) else 0) = termSum e1 A F + termSum (-e1) A F
  refine (sum_congr rfl fun t ht => ?_).trans ((sum_44 fun b i c =>
    if closeBit (len 0 A) (drop (len 0 A) (lens (after P (len 0 A) i b))) = c then G b i else 0).trans ?_)
  --> t : ℕ;  ht : t ∈ range 44
  --> ⊢ (if (typeMove (kind P) t ≠ 0 ∧ (sites (lanes (mvLanes P t) (code 1 P))).Nodup) ∧ (slotOf (mvSlot P t)).Ok (len 0 A) then F (… t) (base (t / 4)) else 0) = if closeBit (len 0 A) (drop (len 0 A) (lens (after P (len 0 A) (t / 4) (t % 2)))) = t / 2 % 2 then G (t % 2) (t / 4) else 0
  · obtain ⟨h1, h2⟩ := typeMove_spec hP (hX 0) (mem_range.1 ht)
    --> h1 : typeMove (kind P) t ≠ 0 ↔ Legal (#P) (t / 4) ∧ t / 2 % 2 ≤ drop (len 0 A) (lens (after P (len 0 A) (t / 4) (t % 2)))
    refine (if_congr ⟨fun ⟨⟨n, k⟩, ok⟩ => ?_, fun ⟨e, l, k⟩ => ?_⟩ rfl rfl).trans (ite_and ..)
    --> x✝ : (typeMove (kind P) t ≠ 0 ∧ (sites (lanes (mvLanes P t) (code 1 P))).Nodup) ∧ (slotOf (mvSlot P t)).Ok (len 0 A)
    --> n : typeMove (kind P) t ≠ 0;  k : (sites (lanes (mvLanes P t) (code 1 P))).Nodup
    --> ok : (slotOf (mvSlot P t)).Ok (len 0 A)  ⊢ … ∧ Legal (#P) (t / 4) ∧ (S (t / 4) (t % 2)).Nodup
    · rw [(h2 n).1] at ok; rw [((h2 n).2.1 ok).1, nd] at k
      --> k : (S (t / 4) (t % 2)).Nodup
      --> ok : closeBit (len 0 A) (drop (len 0 A) (lens (after P (len 0 A) (t / 4) (t % 2)))) = t / 2 % 2
      exact ⟨ok, (h1.1 n).1, k⟩
    --> x✝ : closeBit (len 0 A) (drop (len 0 A) (lens (after P (len 0 A) (t / 4) (t % 2)))) = t / 2 % 2 ∧ Legal (#P) (t / 4) ∧ (S (t / 4) (t % 2)).Nodup
    --> e : closeBit (len 0 A) (drop (len 0 A) (lens (after P (len 0 A) (t / 4) (t % 2)))) = t / 2 % 2
    --> l : Legal (#P) (t / 4);  k : (S (t / 4) (t % 2)).Nodup
    --> ⊢ (typeMove (kind P) t ≠ 0 ∧ (sites (lanes (mvLanes P t) (code 1 P))).Nodup) ∧ (slotOf (mvSlot P t)).Ok (len 0 A)
    · have n := h1.2 ⟨l, e.ge.trans (closeBit_le ..).2⟩
      --> n : typeMove (kind P) t ≠ 0
      rw [(h2 n).1, ((h2 n).2.1 e).1, nd]; /-> ⊢ (typeMove (kind P) t ≠ 0 ∧ (S (t / 4) (t % 2)).Nodup) ∧ closeBit (len 0 A) (drop (len 0 A) (lens (after P (len 0 A) (t / 4) (t % 2)))) = t / 2 % 2 -/ exact ⟨⟨n, k⟩, e⟩
  --> ⊢ (∑ b ∈ range 2, ∑ i ∈ range 11, ∑ c ∈ range 2, if closeBit (len 0 A) (drop (len 0 A) (lens (after P (len 0 A) i b))) = c then G b i else 0) = termSum e1 A F + termSum (-e1) A F
  · simp only [sum_ite_eq, mem_range, closeBit_le, if_true, hG]
    --> ⊢ ∑ x ∈ range 2, termSum (1 - ↑x * 2, 0) A F = termSum e1 A F + termSum (-e1) A F
    rw [sum_range_succ, sum_range_one]; /-> ⊢ termSum (1 - ↑0 * 2, 0) A F + termSum (1 - ↑1 * 2, 0) A F = termSum e1 A F + termSum (-e1) A F -/ rfl

theorem arc_of_mem (hP : P ∈ pats) (ht : t ∈ moves P) : ∃ A B, P = pat A ∧ Arc (mvSlot P t) A B ∧ mvPat P t = pat B := by
  obtain ⟨h0, hn, e, hX, -⟩ := stretch_spec hP (fits_rep hP (Nat.mod_lt (t / 2) two_pos)) (fits_len 1 P)
  --> h0 : 0 ∉ stretch P (rep P (t / 2 % 2)) (len 1 P)
  --> hn : #(stretch P (rep P (t / 2 % 2)) (len 1 P)) = #P
  --> e : pat (stretch P (rep P (t / 2 % 2)) (len 1 P)) = P
  --> hX : len 0 (stretch P (rep P (t / 2 % 2)) (len 1 P)) = rep P (t / 2 % 2)
  obtain ⟨B, h, -⟩ := targets (M := ℕ) ⟨h0, hn.trans_le (mem_pats.1 hP).2.1⟩ 0
  --> B : ℕ → Finset Site
  --> h : ∀ t_1 ∈ moves (pat (stretch P (rep P (t / 2 % 2)) (len 1 P))), (slotOf (mvSlot (pat (stretch P (rep P (t / 2 % 2)) (len 1 P))) t_1)).Ok (len 0 (stretch P (rep P (t / 2 % 2)) (len 1 P))) → Arc (mvSlot (pat (stretch P (rep P (t / 2 % 2)) (len 1 P))) t_1) (stretch P (rep P (t / 2 % 2)) (len 1 P)) (B t_1) ∧ mvPat (pat (stretch P (rep P (t / 2 % 2)) (len 1 P))) t_1 = pat (B t_1)
  rw [e, hX] at h
  --> h : ∀ t_1 ∈ moves P, (slotOf (mvSlot P t_1)).Ok (rep P (t / 2 % 2)) → Arc (mvSlot P t_1) … (B t_1) ∧ mvPat P t_1 = pat (B t_1)
  exact ⟨_, _, e.symm, h t ht ((typeMove_spec hP (fits_len 0 P) (mem_moves.1 ht).1).2 (mem_moves.1 ht).2.1).2.2.1⟩

theorem codes_mv (hP : P ∈ pats) (ht : t ∈ moves P) : Codes (mvLanes P t) (code 1 P) (mvPat P t) := by
  obtain ⟨A, B, -, h, e⟩ := arc_of_mem hP ht
  --> A B : Finset Site;  h : Arc (mvSlot P t) A B;  e : mvPat P t = pat B
  exact ⟨e ▸ pat_mem h.tgt.1 h.tgt.2, ⟨Nat.mod_lt _ (by decide), (codes_code hP).lt.2⟩, lists_toFinset (mem_moves.1 ht).2.2⟩

theorem Arc.rev (h : Arc s A B) : Arc (revSlot (mask 0 (pat A)) s) B A :=
  ⟨h.tgt, h.src, h.via.rev (by rw [mask_pat h.src.2]; exact fits_len 0 A), h.len.symm⟩

theorem Arc.unique (h : Arc s A B) (k : Arc t A C) : B = C ↔ pat B = pat C ∧ s = t :=
  ⟨by rintro rfl; exact ⟨rfl, h.via.unique k.via⟩, fun e => by
    --> ⊢ B = C
    rw [← stretch_pat h.tgt.2, e.1, ← h.via.spec.2.2.2, e.2, k.via.spec.2.2.2, h.len, ← k.len, stretch_pat k.tgt.2]⟩

irreducible_def arcs : Multiset (Finset Site × Finset Site × ℕ × ℕ) :=
  pats.val.bind fun P => (moves P).val.map fun t => (P, mvPat P t, mvSlot P t, mvWt P t)

theorem sum_arcs (F : _ → M) : (arcs.map F).sum = ∑ P ∈ pats, ∑ t ∈ moves P, F (P, mvPat P t, mvSlot P t, mvWt P t) := by
  simp only [arcs_def, Multiset.map_bind, Multiset.sum_bind, Multiset.map_map, Function.comp, Finset.sum]

theorem Arc.count (h : Arc s A B) (w : ℕ) : arcs.count (pat A, pat B, s, w) = termSum e1 A (hits A B w) + termSum (-e1) A (hits A B w) := by
  obtain ⟨C, k, e⟩ := targets h.src (hits A B w)
  --> C : ℕ → Finset Site
  --> k : ∀ t ∈ moves (pat A), (slotOf (mvSlot (pat A) t)).Ok (W.len 0 A) → Arc (mvSlot (pat A) t) A (C t) ∧ mvPat (pat A) t = pat (C t)
  --> e : ∑ t ∈ moves (pat A) with (slotOf (mvSlot (pat A) t)).Ok (W.len 0 A), hits A B w (C t) (base (t / 4)) = termSum e1 A (hits A B w) + termSum (-e1) A (hits A B w)
  rw [← e, ← arcs.sum_map_singleton, sum_arcs, sum_filter]
  --> ⊢ Multiset.count (pat A, pat B, s, w) (∑ P ∈ pats, ∑ t ∈ moves P, {(P, mvPat P t, mvSlot P t, mvWt P t)}) = ∑ a ∈ moves (pat A), if (slotOf (mvSlot (pat A) a)).Ok (W.len 0 A) then hits A B w (C a) (base (a / 4)) else 0
  simp only [Multiset.count_sum', Multiset.count_singleton, Prod.mk.injEq]
  --> ⊢ (∑ x ∈ pats, ∑ x_1 ∈ moves x, if pat A = x ∧ pat B = mvPat x x_1 ∧ s = mvSlot x x_1 ∧ w = mvWt x x_1 then 1 else 0) = …
  rw [sum_eq_single_of_mem _ (pat_mem h.src.1 h.src.2) fun P _ n => sum_eq_zero fun _ _ => if_neg (n ·.1.symm)]
  --> ⊢ (∑ x ∈ moves (pat A), if pat A = pat A ∧ pat B = mvPat (pat A) x ∧ s = mvSlot (pat A) x ∧ w = mvWt (pat A) x then 1 else 0) = …
  refine sum_congr rfl fun t ht => .symm (ite_eq_iff'.2 ⟨fun ok => if_congr ?_ rfl rfl, fun n => .symm (if_neg (by exact fun e => n (e.2.2.1 ▸ h.via.spec.2.2.1)))⟩)
  --> t : ℕ;  ht : t ∈ moves (pat A);  ok : (slotOf (mvSlot (pat A) t)).Ok (W.len 0 A)
  --> ⊢ C t = B ∧ wcode (base (t / 4)) (#A) #(C t) = w ↔ pat A = pat A ∧ pat B = mvPat (pat A) t ∧ s = mvSlot (pat A) t ∧ w = mvWt (pat A) t
  obtain ⟨k, e⟩ := k t ht ok
  --> k : Arc (mvSlot (pat A) t) A (C t);  e : mvPat (pat A) t = pat (C t)
  simp only [eq_comm (b := B), eq_comm (b := w), h.unique k, mvWt, e, card_pat k.src.2, card_pat k.tgt.2, true_and, and_assoc]

/-- Every move has its reverse. -/
theorem sum_moves_rev (F : Finset Site → Finset Site → ℕ → ℕ → M) : ∑ P ∈ pats, ∑ t ∈ moves P, F P (mvPat P t) (mvSlot P t) (mvWt P t) =
    ∑ P ∈ pats, ∑ t ∈ moves P, F (mvPat P t) P (revSlot (mask 0 P) (mvSlot P t)) (mvWt P t) := by
  let r (a : Finset Site × Finset Site × ℕ × ℕ) := (a.2.1, a.1, revSlot (mask 0 a.1) a.2.2.1, a.2.2.2)
  have : arcs = arcs.map r := by
    refine Multiset.eq_of_le_of_card_le (Multiset.le_iff_count.2 fun a => ?_) (Multiset.card_map ..).le
    --> a : Finset Site × Finset Site × ℕ × ℕ
    --> ⊢ Multiset.count a arcs ≤ Multiset.count a (Multiset.map r arcs)
    by_cases ha : a ∈ arcs; swap
    --> ha : a ∉ arcs
    · simp [ha]
    --> ha : a ∈ arcs
    simp only [arcs_def, Multiset.mem_bind, Multiset.mem_map] at ha
    --> ha : ∃ a_1 ∈ pats.val, ∃ a_2 ∈ (moves a_1).val, (a_1, mvPat a_1 a_2, mvSlot a_1 a_2, mvWt a_1 a_2) = a
    obtain ⟨P, hP, t, ht, rfl⟩ := ha
    --> P : Finset Site;  hP : P ∈ pats.val;  t : ℕ;  ht : t ∈ (moves P).val
    --> ⊢ Multiset.count (P, mvPat P t, mvSlot P t, mvWt P t) arcs ≤ Multiset.count (P, mvPat P t, mvSlot P t, mvWt P t) (Multiset.map r arcs)
    obtain ⟨A, B, rfl, h, e⟩ := arc_of_mem hP ht
    --> A B : Finset Site;  hP : pat A ∈ pats.val;  ht : t ∈ (moves (pat A)).val
    --> h : Arc (mvSlot (pat A) t) A B;  e : mvPat (pat A) t = pat B
    --> ⊢ Multiset.count (pat A, mvPat (pat A) t, mvSlot (pat A) t, mvWt (pat A) t) arcs ≤ Multiset.count (pat A, mvPat (pat A) t, mvSlot (pat A) t, mvWt (pat A) t) (Multiset.map r arcs)
    rw [e, h.count]
    --> ⊢ termSum e1 A (hits A B (mvWt (pat A) t)) + termSum (-e1) A (hits A B (mvWt (pat A) t)) ≤ Multiset.count (pat A, pat B, mvSlot (pat A) t, mvWt (pat A) t) (Multiset.map r arcs)
    generalize mvWt _ _ = w; generalize mvSlot _ _ = s at *
    --> w s : ℕ;  h : Arc s A B
    --> ⊢ termSum e1 A (hits A B w) + termSum (-e1) A (hits A B w) ≤ Multiset.count (pat A, pat B, s, w) (Multiset.map r arcs)
    have := add_le_add (termSum_symm h.src h.tgt e1_ne_zero w) (termSum_symm h.src h.tgt (neg_ne_zero.2 e1_ne_zero) w)
    --> this : termSum e1 A (hits A B w) + termSum (-e1) A (hits A B w) ≤ termSum (-e1) B (hits B A w) + termSum (- -e1) B (hits B A w)
    rw [neg_neg, add_comm (termSum _ B _), ← h.rev.count, Multiset.count_eq_card_filter_eq] at this
    --> this : … ≤ (Multiset.filter (fun x => (pat B, pat A, revSlot (mask 0 (pat A)) s, w) = x) arcs).card
    rw [Multiset.count_map]
    --> ⊢ … ≤ (Multiset.filter (fun a => (pat A, pat B, s, w) = r a) arcs).card
    refine this.trans (Multiset.card_le_card (Multiset.monotone_filter_right _ ?_))
    --> ⊢ ∀ (b : Finset Site × Finset Site × ℕ × ℕ), (pat B, pat A, revSlot (mask 0 (pat A)) s, w) = b → (pat A, pat B, s, w) = r b
    rintro _ rfl; /-> ⊢ (pat A, pat B, s, w) = r (pat B, pat A, revSlot (mask 0 (pat A)) s, w) -/ simp only [r, h.rev.rev.via.unique h.via]
  have := congrArg (fun S => (S.map fun a => F a.1 a.2.1 a.2.2.1 a.2.2.2).sum) this
  --> this : (Multiset.map (fun a => F a.1 a.2.1 a.2.2.1 a.2.2.2) arcs).sum = (Multiset.map (fun a => F a.1 a.2.1 a.2.2.1 a.2.2.2) (Multiset.map r arcs)).sum
  simpa only [Multiset.map_map, sum_arcs, Function.comp, r] using this

/-- The moves that keep (`o = 0`) or change (`o = 1`) the digits. -/
irreducible_def kinds (k o : ℕ) : Finset ℕ :=
  {t ∈ range 44 | typeMove k t ≠ 0 ∧ (if typeMove k t % 35184372088832 = typeLanes k then 0 else 1) = o}

theorem typeMask_eq (k o : ℕ) : typeMask k o = ∑ t ∈ kinds k o, 2 ^ t := by simp only [typeMask, kinds_def, sum_filter, powTwo]

theorem sum_kinds (k : ℕ) (F : ℕ → M) : ∑ t ∈ kinds k 0, F t + ∑ t ∈ kinds k 1, F t = ∑ t ∈ range 44 with typeMove k t ≠ 0, F t := by
  simp only [kinds_def, ← filter_filter, Nat.zero_ne_one.ite_eq_left_iff, Nat.zero_ne_one.ite_eq_right_iff, sum_filter_add_sum_filter_not]

theorem kinds_le (k : ℕ) : bitCount (typeMask k 0) + bitCount (typeMask k 1) ≤ 44 := by
  simp only [bitCount_card (typeMask_eq ..), card_eq_sum_ones, sum_kinds]
  --> ⊢ ∑ x ∈ range 44 with typeMove k x ≠ 0, 1 ≤ 44
  exact (sum_le_sum_of_subset (filter_subset ..)).trans (by simp)

theorem typeTab_head (k : ℕ) : typeTab (64 * k) % 64 = bitCount (typeMask k 0) ∧ typeTab (64 * k) / 64 % 64 = bitCount (typeMask k 1) ∧
    typeTab (64 * k) / 4096 = ∑ i : Fin 9, (if laneOf (typeCode k) i = 0 then 0 else typePos k 1 i - 2147483632) * 32 ^ i.1 := by
  simp only [typeTab, Nat.mul_mod_right, Nat.mul_div_cancel_left k (by decide : 0 < 64), if_true, sum_powTwo]
  have := kinds_le k; /-> this : bitCount (typeMask k 0) + bitCount (typeMask k 1) ≤ 44  ⊢ (long) -/ omega

theorem typeTab_legs (k : ℕ) : digit (typeTab (64 * k + 1)) = fun i => typeMove k (4 * i.1 + 2) / 2251799813685248 % 32 := by
  simp only [typeTab, show (64 * k + 1) / 64 = k ∧ (64 * k + 1) % 64 = 1 by omega, one_ne_zero, if_false, if_true, sum_powTwo]
  --> ⊢ digit (∑ i, … * 32 ^ ↑i) = fun i => typeMove k (4 * ↑i + 2) / 2251799813685248 % 32
  exact (digit_sum fun _ => Nat.mod_lt _ (by decide)).2

theorem typeTab_self (h : t < bitCount (typeMask k 0)) (e : n = 64 * k + 2 + t) : typeTab n = typeMove k (nthBit (typeMask k 0) t) := by
  have := kinds_le k
  --> this : bitCount (typeMask k 0) + bitCount (typeMask k 1) ≤ 44
  simp only [typeTab, show n / 64 = k ∧ n % 64 = 2 + t ∧ 2 + t ≠ 0 ∧ 2 + t ≠ 1 by omega, if_false, add_lt_add_iff_left, h, if_true, Nat.add_sub_cancel_left]

theorem typeOther_eq (h : t < bitCount (typeMask k 1)) : typeOther k t = typeMove k (nthBit (typeMask k 1) t) := by
  have := kinds_le k
  --> this : bitCount (typeMask k 0) + bitCount (typeMask k 1) ≤ 44
  rw [typeOther, (typeTab_head k).1]; generalize e : _ + t = n
  --> n : ℕ;  e : 64 * k + 2 + bitCount (typeMask k 0) + t = n
  --> ⊢ typeTab n = typeMove k (nthBit (typeMask k 1) t)
  simp only [typeTab, show n / 64 = k ∧ n % 64 = 2 + (bitCount (typeMask k 0) + t) by omega, Nat.add_sub_cancel_left]
  rw [if_neg, if_neg, if_neg, if_pos] <;> omega

end

end W.Node
end

section -- W.Dir
/-! # The directory -/

namespace W

open Finset SD Numerics Node

noncomputable section

variable {P : Finset Site} {p q r s d g k u : ℕ} {i j : Fin 9}

namespace Node

theorem newton {K : Type} [Field K] {x y : Fin 9 → K} (hK : ∀ k < 8, ((k + 1 : ℕ) : K) ≠ 0)
    (h : ∀ k < 9, ∑ i, x i ^ k = ∑ i, y i ^ k) (h9 : ∏ i, x i = ∏ i, y i) : bag x = bag y := by
  have e (k) (hk : k ≤ 9) : (bag x).esymm k = (bag y).esymm k := by
    induction k using Nat.strong_induction_on with | _ k ih
    --> ih : ∀ m < k, m ≤ 9 → (bag x).esymm m = (bag y).esymm m
    obtain rfl | hk := hk.eq_or_lt
    --> ih : ∀ m < 9, m ≤ 9 → (bag x).esymm m = (bag y).esymm m;  hk : 9 ≤ 9
    --> ⊢ (bag x).esymm 9 = (bag y).esymm 9
    · simpa only [esymm_map_val, show powersetCard 9 (univ : Finset (Fin 9)) = {univ} from powersetCard_self univ, sum_singleton]
    --> hk : k < 9
    obtain _ | k := k
    --> ih : ∀ m < 0, m ≤ 9 → (bag x).esymm m = (bag y).esymm m;  hk✝ : 0 ≤ 9;  hk : 0 < 9
    --> ⊢ (bag x).esymm 0 = (bag y).esymm 0
    · simp only [esymm_map_val, powersetCard_zero, sum_singleton, prod_empty]
    --> ih : ∀ m < k + 1, m ≤ 9 → (bag x).esymm m = (bag y).esymm m;  hk✝ : k + 1 ≤ 9;  hk : k + 1 < 9
    --> ⊢ (bag x).esymm (k + 1) = (bag y).esymm (k + 1)
    have N (x : Fin 9 → K) := congrArg (MvPolynomial.aeval x) (MvPolynomial.mul_esymm_eq_sum (Fin 9) K (k + 1))
    --> N : ∀ (x : Fin 9 → K), (MvPolynomial.aeval x) (↑(k + 1) * MvPolynomial.esymm (Fin 9) K (k + 1)) = (MvPolynomial.aeval x) ((-1) ^ (k + 1 + 1) * ∑ a ∈ HasAntidiagonal.antidiagonal (k + 1) with a.1 < k + 1, (-1) ^ a.1 * MvPolynomial.esymm (Fin 9) K a.1 * MvPolynomial.psum (Fin 9) K a.2)
    simp only [map_mul, map_natCast, map_sum, map_pow, map_neg, _root_.map_one, MvPolynomial.aeval_esymm_eq_multiset_esymm, MvPolynomial.psum, MvPolynomial.aeval_X] at N
    --> N : ∀ (x : Fin 9 → K), ↑(k + 1) * (Multiset.map x univ.val).esymm (k + 1) = (-1) ^ (k + 1 + 1) * ∑ x_1 ∈ … with x_1.1 < k + 1, (-1) ^ x_1.1 * (Multiset.map x univ.val).esymm x_1.1 * ∑ x_2, x x_2 ^ x_1.2
    refine mul_left_cancel₀ (hK k (by omega)) ((N x).trans (.trans (congrArg _ (sum_congr rfl fun a ha => ?_)) (N y).symm))
    --> a : ℕ × ℕ;  ha : a ∈ {a ∈ HasAntidiagonal.antidiagonal (k + 1) | a.1 < k + 1}
    --> ⊢ (-1) ^ a.1 * (Multiset.map x univ.val).esymm a.1 * ∑ x_1, x x_1 ^ a.2 = (-1) ^ a.1 * (Multiset.map y univ.val).esymm a.1 * ∑ x, y x ^ a.2
    rw [mem_filter, HasAntidiagonal.mem_antidiagonal] at ha
    --> ha : a.1 + a.2 = k + 1 ∧ a.1 < k + 1
    rw [ih _ ha.2 (by omega), h _ (by omega)]
  rw [← Polynomial.roots_multiset_prod_X_sub_C (bag x), ← Polynomial.roots_multiset_prod_X_sub_C (bag y)]
  --> ⊢ (Multiset.map (fun a => Polynomial.X - Polynomial.C a) (bag x)).prod.roots = (Multiset.map (fun a => Polynomial.X - Polynomial.C a) (bag y)).prod.roots
  simp +contextual only [Multiset.prod_X_sub_X_eq_sum_esymm, card_bag, fun k h => e k (mem_range_succ_iff.1 h)]

def spot (p q : ℕ) (i : Fin 9) : ℕ := (digit p i + digit q i * 32 % 1024) % 1024

theorem spot_eq : spot p q i = digit p i + 32 * digit q i := by have := digit_lt p i; have := digit_lt q i; unfold spot; /-> this✝ : digit p i < 32;  this : digit q i < 32  ⊢ (digit p i + digit q i * 32 % 1024) % 1024 = digit p i + 32 * digit q i -/ omega

theorem spot_zero : spot p q i = 528 ↔ lanes p q i = 0 := by have := digit_lt p i; rw [spot_eq, lanes_eq_zero]; /-> this : digit p i < 32  ⊢ digit p i + 32 * digit q i = 528 ↔ digit p i = 16 ∧ digit q i = 16 -/ omega

theorem spot_inj : spot p q i = spot p q j ↔ lanes p q i = lanes p q j := by
  have := digit_lt p i; have := digit_lt p j; simp only [spot_eq, lanes, lane, Prod.mk.injEq]; /-> this✝ : digit p i < 32;  this : digit p j < 32  ⊢ digit p i + 32 * digit q i = digit p j + 32 * digit q j ↔ ↑(digit p i) - 16 = ↑(digit p j) - 16 ∧ ↑(digit q i) - 16 = ↑(digit q j) - 16 -/ omega

theorem hashOf_eq : hashOf k p q = ∑ i, siteHash (spot p q i + if k = 0 then 0 else if k = 1 then 1024 else 2048) := by
  simp only [← sum9_eq, hashOf, sum9, spot, digit, val9, Nat.reducePow]; split_ifs <;> rfl

theorem hash_congr (h : sites (lanes p q) = sites (lanes r s)) : hashOf k p q = hashOf k r s := by
  have (p q) (F : ℕ → ℕ) : ∑ i, F (spot p q i) = ((bag (lanes p q)).map fun a => F (a.1 + 32 * a.2 + 528).toNat).sum := by
    rw [Multiset.map_map]; /-> ⊢ ∑ i, F (spot p q i) = (Multiset.map ((fun a => F (a.1 + 32 * a.2 + 528).toNat) ∘ lanes p q) univ.val).sum -/ exact sum_congr rfl fun i _ => congrArg F (by simp only [spot_eq, lanes, lane]; /-> i : Fin 9;  x✝ : i ∈ univ  ⊢ digit p i + 32 * digit q i = (↑(digit p i) - 16 + 32 * (↑(digit q i) - 16) + 528).toNat -/ omega)
  rw [hashOf_eq, hashOf_eq, this p q fun s => siteHash (s + _), bag_eq, h, ← bag_eq, this r s fun s => siteHash (s + _)]

theorem hash_deg : hashOf 0 p q % 16 = (sites (lanes p q)).card := by
  rw [sites_eq, Multiset.card_map, card_val, ← Nat.mod_eq_of_lt ((card_finset_fin_le _).trans_lt (by decide : 9 < 16))]
  --> ⊢ hashOf 0 p q % 16 = #{i | lanes p q i ≠ 0} % 16
  simp only [hashOf_eq, if_true, add_zero, siteHash, show ∀ i, spot p q i < 1024 from fun _ => Nat.mod_lt _ (by decide),
    sum_add_distrib, ← mul_sum, Nat.mul_add_mod, spot_zero, card_filter, ite_not]

def hashByte (w : ℕ × ℕ × ℕ) (s : ℕ) : ℕ := (w.2.2 * sitePower s (w.1 + 1) w.2.1 + 15) % 31

def bytesA : List (ℕ × ℕ × ℕ) := [(0, 0, 1), (2, 0, 1), (4, 0, 1), (6, 0, 1), (0, 1, 1), (2, 1, 30), (4, 1, 1), (6, 1, 30)]

def bytesB : List (ℕ × ℕ × ℕ) := [(1, 0, 1), (5, 0, 1), (1, 1, 1), (5, 1, 1), (3, 1, 1), (7, 1, 1), (3, 0, 1), (7, 0, 1)]

def hashWord (L : List (ℕ × ℕ × ℕ)) (s : ℕ) : ℕ := L.foldr (hashByte · s + 256 * ·) 0

theorem siteHash_eq (h : s < 1024) : siteHash (s + 1024) = hashWord bytesA s ∧ siteHash (s + 2048) = hashWord bytesB s := by
  have : ¬s + 1024 < 1024 ∧ s + 1024 < 2048 ∧ ¬s + 2048 < 1024 ∧ ¬s + 2048 < 2048 ∧ (s + 1024) % 1024 = s ∧ (s + 2048) % 1024 = s := by omega
  simp -implicitDefEqProofs only [siteHash, this, if_true, if_false, hashWord, bytesA, bytesB, List.foldr_cons, List.foldr_nil, hashByte]
  constructor <;> ring

theorem bytes_inj (h : lanes p q i = 0) (k : lanes r s j = 0) {L} (e : ∑ i, hashWord L (spot p q i) = ∑ i, hashWord L (spot r s i)) :
    ∀ w ∈ L, ∑ i, hashByte w (spot p q i) = ∑ i, hashByte w (spot r s i) := by
  induction L with
  --> e : ∑ i, hashWord [] (spot p q i) = ∑ i, hashWord [] (spot r s i)
  --> ⊢ ∀ w ∈ [], ∑ i, hashByte w (spot p q i) = ∑ i, hashByte w (spot r s i)
  | nil => nofun
  | cons w L ih =>
    --> w : ℕ × ℕ × ℕ
    --> ih : ∑ i, hashWord L (spot p q i) = ∑ i, hashWord L (spot r s i) → ∀ w ∈ L, ∑ i, hashByte w (spot p q i) = ∑ i, hashByte w (spot r s i)
    --> e : ∑ i, hashWord (w :: L) (spot p q i) = ∑ i, hashWord (w :: L) (spot r s i)
    --> ⊢ ∀ w_1 ∈ w :: L, ∑ i, hashByte w_1 (spot p q i) = ∑ i, hashByte w_1 (spot r s i)
    have b {p q i} (h : lanes p q i = 0) : ∑ i, hashByte w (spot p q i) ≤ 15 + 8 * 30 := by
      have : sitePower 528 (w.1 + 1) w.2.1 = 0 := by rw [sitePower, if_neg w.1.succ_ne_zero]; /-> ⊢ (sitePower 528 (w.1 + 1 - 1) w.2.1 * (528 % 32 + 15) + (30 - 29 * w.2.1) * sitePower 528 (w.1 + 1 - 1) (1 - w.2.1) * (528 / 32 + 15)) % 31 = 0 -/ omega
      rw [Fin.sum_univ_succAbove _ i, spot_zero.2 h]
      --> ⊢ hashByte w 528 + ∑ i_1, hashByte w (spot p q (i.succAbove i_1)) ≤ 15 + 8 * 30
      refine add_le_add ?_ (sum_le_card_nsmul _ _ 30 fun _ _ => Nat.le_of_lt_succ (Nat.mod_lt _ (by decide)))
      --> ⊢ hashByte w 528 ≤ 15
      rw [hashByte, this, mul_zero]; /-> ⊢ (0 + 15) % 31 ≤ 15 -/ decide
    simp only [hashWord, List.foldr_cons, sum_add_distrib, ← mul_sum] at e ih
    --> ih : ∑ i, List.foldr (fun x1 x2 => hashByte x1 (spot p q i) + 256 * x2) 0 L = ∑ i, List.foldr (fun x1 x2 => hashByte x1 (spot r s i) + 256 * x2) 0 L → …
    --> e : ∑ x, hashByte w (spot p q x) + 256 * ∑ i, List.foldr (fun x1 x2 => hashByte x1 (spot p q i) + 256 * x2) 0 L = ∑ x, hashByte w (spot r s x) + 256 * ∑ i, List.foldr (fun x1 x2 => hashByte x1 (spot r s i) + 256 * x2) 0 L
    have := b h; have := b k
    --> this✝ : ∑ i, hashByte w (spot p q i) ≤ 15 + 8 * 30;  this : ∑ i, hashByte w (spot r s i) ≤ 15 + 8 * 30
    exact List.forall_mem_cons.2 ⟨by omega, ih (by omega)⟩

def gauss (a : Site) : QuadraticAlgebra (ZMod 31) 30 0 := ⟨a.1, a.2⟩

theorem gauss_pow : gauss (lanes p q i) ^ k = ⟨sitePower (spot p q i) k 0, sitePower (spot p q i) k 1⟩ := by
  have h : spot p q i % 32 = digit p i ∧ spot p q i / 32 = digit q i := by have := digit_lt p i; rw [spot_eq]; /-> this : digit p i < 32  ⊢ (digit p i + 32 * digit q i) % 32 = digit p i ∧ (digit p i + 32 * digit q i) / 32 = digit q i -/ omega
  induction k with
  --> ⊢ gauss (lanes p q i) ^ 0 = { re := ↑(sitePower (spot p q i) 0 0), im := ↑(sitePower (spot p q i) 0 1) }
  | zero => rw [sitePower, if_pos rfl, sitePower]; /-> ⊢ gauss (lanes p q i) ^ 0 = { re := ↑(1 - 0), im := ↑(if 0 = 0 then 1 - 1 else (sitePower (spot p q i) (0 - 1) 1 * (spot p q i % 32 + 15) + (30 - 29 * 1) * sitePower (spot p q i) (0 - 1) (1 - 1) * (spot p q i / 32 + 15)) % 31) } -/ rfl
  | succ k ih =>
    --> ih : gauss (lanes p q i) ^ k = { re := ↑(sitePower (spot p q i) k 0), im := ↑(sitePower (spot p q i) k 1) }
    --> ⊢ gauss (lanes p q i) ^ (k + 1) = { re := ↑(sitePower (spot p q i) (k + 1) 0), im := ↑(sitePower (spot p q i) (k + 1) 1) }
    rw [pow_succ, ih, sitePower.eq_1 _ (k + 1), sitePower.eq_1 _ (k + 1), gauss, QuadraticAlgebra.mk_mul_mk]
    simp only [k.succ_ne_zero, if_false, ZMod.natCast_mod, h, lanes, lane]; push_cast
    simp only [sub_eq_add_neg, show (-16 : ZMod 31) = 15 from rfl]; exact congrArg₂ _ (by ring) (by ring)

theorem hash_inj (h : Node.Small (lane p) ∧ Node.Small (lane q)) (k : Node.Small (lane r) ∧ Node.Small (lane s))
    (h9 : (sites (lanes p q)).card < 9) (k9 : (sites (lanes r s)).card < 9) (a : hashOf 1 p q = hashOf 1 r s) (b : hashOf 2 p q = hashOf 2 r s) :
    bag (lanes p q) = bag (lanes r s) := by
  have Z {z} (h : (sites z).card < 9) : ∃ i, z i = 0 :=
    mem_bag.1 (bag_eq ▸ Multiset.mem_add.2 (.inr (Multiset.mem_replicate.2 ⟨Nat.sub_ne_zero_of_lt h, rfl⟩)))
  obtain ⟨i, hi⟩ := Z h9; obtain ⟨j, hj⟩ := Z k9
  --> i : Fin 9;  hi : lanes p q i = 0;  j : Fin 9;  hj : lanes r s j = 0
  have B {p q} (h : Node.Small (lane p) ∧ Node.Small (lane q)) :
      bag (lanes p q) = (bag fun i => gauss (lanes p q i)).map fun z => (z.re.valMinAbs, z.im.valMinAbs) := by
    have {x : ℤ} (h : -15 ≤ x ∧ x ≤ 15) : x = (x : ZMod 31).valMinAbs := ((ZMod.valMinAbs_spec ..).2 ⟨rfl, by omega, by omega⟩).symm
    rw [Multiset.map_map]; /-> ⊢ bag (lanes p q) = Multiset.map (… ∘ fun i => gauss (lanes p q i)) univ.val -/ exact Multiset.map_congr rfl fun i _ => Prod.ext (this (h.1 i)) (this (h.2 i))
  have W (p q i) := siteHash_eq (s := spot p q i) (Nat.mod_lt _ (by decide))
  --> W : ∀ (p q : ℕ) (i : Fin 9), siteHash (spot p q i + 1024) = hashWord bytesA (spot p q i) ∧ siteHash (spot p q i + 2048) = hashWord bytesB (spot p q i)
  simp only [hashOf_eq, Nat.reduceEqDiff, if_true, if_false, W] at a b
  --> a : ∑ x, hashWord bytesA (spot p q x) = ∑ x, hashWord bytesA (spot r s x)
  --> b : ∑ x, hashWord bytesB (spot p q x) = ∑ x, hashWord bytesB (spot r s x)
  have : Fact (∀ r : ZMod 31, r ^ 2 ≠ 30 + 0 * r) := ⟨by decide⟩
  have ch : ∀ k < 8, ((k + 1 : ℕ) : QuadraticAlgebra (ZMod 31) 30 0) ≠ 0 := by decide
  have E (k) (hk : k < 8) (c) (hc : c < 2) : ∑ i, (sitePower (spot p q i) (k + 1) c : ZMod 31) = ∑ i, ↑(sitePower (spot r s i) (k + 1) c) := by
    obtain ⟨⟨_, _, m⟩, hw, rfl, rfl, n⟩ := (by decide : ∀ k < 8, ∀ c < 2, ∃ w ∈ bytesA ++ bytesB, k = w.1 ∧ c = w.2.1 ∧ (w.2.2 : ZMod 31) ≠ 0) k hk c hc
    --> m : ℕ;  hw : (k, c, m) ∈ bytesA ++ bytesB;  n : ↑(k, c, m).2.2 ≠ 0
    have := congrArg (Nat.cast (R := ZMod 31)) ((List.mem_append.1 hw).elim (bytes_inj hi hj a _) (bytes_inj hi hj b _))
    --> this : ↑(∑ i, hashByte (k, c, m) (spot p q i)) = ↑(∑ i, hashByte (k, c, m) (spot r s i))
    simp only [hashByte, Nat.cast_sum, ZMod.natCast_mod, Nat.cast_add, Nat.cast_mul, sum_add_distrib, ← mul_sum] at this
    --> this : ↑m * ∑ i, ↑(sitePower (spot p q i) (k + 1) c) + ∑ x, ↑15 = ↑m * ∑ i, ↑(sitePower (spot r s i) (k + 1) c) + ∑ x, ↑15
    have _ : Fact (Nat.Prime 31) := ⟨by decide⟩
    exact mul_left_cancel₀ n (add_right_cancel this)
  rw [B h, B k]
  --> ⊢ Multiset.map (fun z => (z.re.valMinAbs, z.im.valMinAbs)) (bag fun i => gauss (lanes p q i)) = Multiset.map (fun z => (z.re.valMinAbs, z.im.valMinAbs)) (bag fun i => gauss (lanes r s i))
  have : Fact (Nat.Prime 31) := ⟨by decide⟩
  refine congrArg _ (newton ch (fun k hk => ?_) ((prod_eq_zero (mem_univ i) (congrArg gauss hi)).trans (prod_eq_zero (mem_univ j) (congrArg gauss hj)).symm))
  --> k : ℕ;  hk : k < 9  ⊢ ∑ i, gauss (lanes p q i) ^ k = ∑ i, gauss (lanes r s i) ^ k
  obtain _ | k := k
  --> k : Small (lane r) ∧ Small (lane s);  hk : 0 < 9
  --> ⊢ ∑ i, gauss (lanes p q i) ^ 0 = ∑ i, gauss (lanes r s i) ^ 0
  · simp only [pow_zero]
  --> hk : k + 1 < 9  ⊢ ∑ i, gauss (lanes p q i) ^ (k + 1) = ∑ i, gauss (lanes r s i) ^ (k + 1)
  have S (f : Fin 9 → QuadraticAlgebra (ZMod 31) 30 0) : ∑ i, f i = ⟨∑ i, (f i).re, ∑ i, (f i).im⟩ :=
    QuadraticAlgebra.ext (map_sum (QuadraticAlgebra.reₗ ..) f univ) (map_sum (QuadraticAlgebra.imₗ ..) f univ)
  rw [S, S]; /-> ⊢ { re := ∑ i, (gauss (lanes p q i) ^ (k + 1)).re, im := ∑ i, (gauss (lanes p q i) ^ (k + 1)).im } = { re := ∑ i, (gauss (lanes r s i) ^ (k + 1)).re, im := ∑ i, (gauss (lanes r s i) ^ (k + 1)).im } -/ simp only [gauss_pow, E k (by omega) 0 two_pos, E k (by omega) 1 one_lt_two]

theorem isNodup_iff : isNodup p q = 1 ↔ (sites (lanes p q)).Nodup := by
  trans ∀ i ∈ nine, spot p q i = 528 ∨ ∀ j ∈ nine, j.1 < i → spot p q j ≠ spot p q i
  --> ⊢ isNodup p q = 1 ↔ ∀ i ∈ nine, spot p q i = 528 ∨ ∀ j ∈ nine, ↑j < ↑i → spot p q j ≠ spot p q i
  · simp only [isNodup, Nat.one_ne_zero.ite_eq_left_iff, nine, List.forall_mem_cons, val9, Nat.reduceLT, List.not_mem_nil, false_imp_iff, true_imp_iff,
      implies_true, and_true, or_true, true_and]
    simp only [spot, digit, val9, Nat.reducePow]
  --> ⊢ (∀ i ∈ nine, spot p q i = 528 ∨ ∀ j ∈ nine, ↑j < ↑i → spot p q j ≠ spot p q i) ↔ (sites (lanes p q)).Nodup
  simp only [mem_nine, true_imp_iff, Ne, spot_inj, spot_zero, nodup_sites, or_iff_not_imp_left]
  --> ⊢ (∀ (i : Fin 9), ¬lanes p q i = 0 → ∀ (j : Fin 9), ↑j < ↑i → ¬lanes p q j = lanes p q i) ↔ ∀ (i j : Fin 9), ¬lanes p q i = 0 → lanes p q i = lanes p q j → i = j
  exact ⟨fun h i j n e => le_antisymm (not_lt.1 (h i n j · e.symm)) (not_lt.1 (h j (e ▸ n) i · e)),
    fun h i n j k e => k.ne' (congrArg _ (h i j n e.symm))⟩

theorem of_isType (h : isType p = 1) : pack (rank (lane p)) = p := by
  rw [← ranks_eq (d := 1) (c := (digit p · + 2147483632)) fun i => by have := digit_lt p i; rw [coord, if_neg one_ne_zero, lane]; /-> i : Fin 9;  this : digit p i < 32  ⊢ ↑(digit p i) - 16 + 2147483648 = ↑((digit p i + 2147483632) % 4294967296) -/ omega]
  --> ⊢ (ranks 1 fun x => digit p x + 2147483632) = p
  simpa only [isType, Nat.one_ne_zero.ite_eq_left_iff, ranks, digit, val9, Nat.reducePow] using h

def find (f a b : ℕ) : ℕ := if f % 16 < 9 then checkRec (dirSlot (f + 0) a b) a b (f % 16) else 68719476736

theorem findView_eq : findView p q = find (hashOf 0 p q) (hashOf 1 p q) (hashOf 2 p q) := by
  simp only [findView, hashOf, Nat.reduceEqDiff, if_true, if_false]; rfl

theorem checkRec_eq {a b n : ℕ} : checkRec r a b n =
    if r / 8 < patCount ∧ recPart 1 r = a ∧ recPart 2 r = b then 16 * recPart 0 r + n else 68719476736 := by
  simp only [checkRec, recPart, Nat.reduceEqDiff, if_true, if_false]

def tr (d : ℕ) (P : Finset Site) : Finset Site := if d = 0 then P else P.image Prod.swap

theorem swap_swap (P : Finset Site) : (P.image Prod.swap).image Prod.swap = P := image_image_invol isSym_swap.invol P

theorem tr_tr : tr d (tr d P) = P := by unfold tr; split_ifs; /-> h✝ : d = 0  ⊢ P = P -/ exacts [rfl, swap_swap P]

theorem card_tr : #(tr d P) = #P := by unfold tr; split_ifs; /-> h✝ : d = 0  ⊢ #P = #P -/ exacts [rfl, isSym_swap.card]

theorem tr_mem (h : P ∈ pats) (d : ℕ) : tr d P ∈ pats := by unfold tr; split_ifs; /-> h✝ : d = 0  ⊢ P ∈ pats -/ exacts [h, swap_mem_pats h]

theorem tr_zero : tr 0 P = P := rfl

theorem tr_one : tr 1 P = P.image Prod.swap := rfl

def flipBy (g p : ℕ) : ℕ := if g % 2 = 0 then p else 36319351833632 - p

end Node

theorem Codes.flip (h : Codes p q P) (g : ℕ) : flipBy g p < 35184372088832 ∧ lane (flipBy g p) = fun i => if g % 2 = 0 then lane p i else -lane p i := by
  unfold flipBy; split_ifs
  --> h✝ : g % 2 = 0  ⊢ p < 35184372088832 ∧ lane p = fun i => lane p i
  · exact ⟨h.lt.1, rfl⟩
  --> h✝ : ¬g % 2 = 0
  --> ⊢ 36319351833632 - p < 35184372088832 ∧ lane (36319351833632 - p) = fun i => -lane p i
  have : pack (-lane p ·) + pack (lane p) = 36319351833632 := sum_add_distrib.symm.trans <| (sum_congr rfl fun i _ =>
    (add_mul ..).symm.trans (congrArg (· * _) (by have := h.small i; beta_reduce; omega))).trans (rfl : ∑ i : Fin 9, 32 * 32 ^ i.1 = _)
  rw [← this, pack_lane h.lt.1, Nat.add_sub_cancel]
  --> ⊢ (pack fun x => -lane p x) < 35184372088832 ∧ lane (pack fun x => -lane p x) = fun i => -lane p i
  exact Small.pack fun i => by have := h.small i; beta_reduce; /-> i : Fin 9;  this : -15 ≤ lane p i ∧ lane p i ≤ 15  ⊢ -15 ≤ -lane p i ∧ -lane p i ≤ 15 -/ omega

theorem Codes.reflect (h : Codes p q P) (g : ℕ) : Codes (flipBy g p) (flipBy (g / 2) q) (P.image (reflect g)) :=
  ⟨reflect_mem_pats h.mem, ⟨(h.flip _).1, (h.swap.flip _).1⟩, by
    --> ⊢ Lists (lanes (flipBy g p) (flipBy (g / 2) q)) (image (W.reflect g) P)
    unfold lanes; rw [(h.flip _).2, (h.swap.flip _).2]; /-> ⊢ Lists (fun i => ((fun i => if g % 2 = 0 then lane p i else -lane p i) i, (fun i => if g / 2 % 2 = 0 then lane q i else -lane q i) i)) (image (W.reflect g) P) -/ exact h.lists.map reflect_injective reflect_zero⟩

/-- The pattern of a view. -/
irreducible_def viewPat (u : ℕ) : Finset Site := (tr (u / 4 % 2) (patOf (patWord (2 * (u / 16))) (patWord (2 * (u / 16) + 1)))).image (reflect u)

def viewOf (P : Finset Site) : ℕ := nodeView (code 0 P) (code 1 P)

/-- `u` with its mirror bits changed by `g`. -/
def turnView (u g : ℕ) : ℕ := 4 * (u / 4) + 2 * ((u / 2 + g / 2) % 2) + (u + g) % 2

theorem turnView_bits (u g : ℕ) : turnView u g / 4 = u / 4 ∧ turnView u g / 16 = u / 16 ∧
    (turnView u g % 2 = 0 ↔ (u % 2 = 0 ↔ g % 2 = 0)) ∧ (turnView u g / 2 % 2 = 0 ↔ (u / 2 % 2 = 0 ↔ g / 2 % 2 = 0)) := by
  simp only [← Nat.even_iff, ← Nat.even_add]; simp only [Nat.even_iff, turnView]; /-> ⊢ (4 * (u / 4) + 2 * ((u / 2 + g / 2) % 2) + (u + g) % 2) / 4 = u / 4 ∧ (4 * (u / 4) + 2 * ((u / 2 + g / 2) % 2) + (u + g) % 2) / 16 = u / 16 ∧ (4 * (u / 4) + 2 * ((u / 2 + g / 2) % 2) + (u + g) % 2 + (u + g)) % 2 = 0 ∧ ((4 * (u / 4) + 2 * ((u / 2 + g / 2) % 2) + (u + g) % 2) / 2 + (u / 2 + g / 2)) % 2 = 0 -/ omega

theorem viewPat_turn : viewPat (turnView u g) = (viewPat u).image (reflect g) := by
  simp only [viewPat_def, turnView_bits, image_image]
  --> ⊢ image (reflect (turnView u g)) (tr (u / 4 % 2) (patOf (patWord (2 * (u / 16))) (patWord (2 * (u / 16) + 1)))) = image (reflect g ∘ reflect u) (tr (u / 4 % 2) (patOf (patWord (2 * (u / 16))) (patWord (2 * (u / 16) + 1))))
  have (p q : Prop) [Decidable p] [Decidable q] (x : ℤ) : (if p ↔ q then x else -x) = if q then (if p then x else -x) else -if p then x else -x := by
    by_cases p <;> by_cases q <;> simp [*]
  exact image_congr fun a _ => by simp only [Function.comp, reflect, turnView_bits, this]

theorem viewPat_eq : viewPat u = (viewPat (4 * (u / 4))).image (reflect u) :=
  (congrArg viewPat (by unfold turnView; omega)).trans viewPat_turn

theorem twinView_bits (u : ℕ) : twinView u / 8 = u / 8 ∧ twinView u / 16 = u / 16 ∧ twinView u / 4 % 2 = 1 - u / 4 % 2 ∧
    twinView u % 2 = u / 2 % 2 ∧ twinView u / 2 % 2 = u % 2 := by
  have h : ∀ a < 8, twinView a < 8 ∧ twinView a / 4 % 2 = 1 - a / 4 % 2 ∧ twinView a % 2 = a / 2 % 2 ∧ twinView a / 2 % 2 = a % 2 := by decide
  have m (u : ℕ) : u % 8 / 4 % 2 = u / 4 % 2 ∧ u % 8 / 2 % 2 = u / 2 % 2 ∧ u % 8 % 2 = u % 2 := by omega
  have e : twinView u = u - u % 8 + twinView (u % 8) := by simp only [twinView, m, Nat.mod_mod, Nat.sub_self, zero_add, add_assoc]
  obtain ⟨k, h⟩ := h _ (Nat.mod_lt u (by decide))
  --> k : twinView (u % 8) < 8
  --> h : twinView (u % 8) / 4 % 2 = 1 - u % 8 / 4 % 2 ∧ twinView (u % 8) % 2 = u % 8 / 2 % 2 ∧ twinView (u % 8) / 2 % 2 = u % 8 % 2
  revert h; rw [show twinView (u % 8) = twinView u % 8 by omega]; simp only [m]
  --> h : ∀ a < 8, twinView a < 8 ∧ twinView a / 4 % 2 = 1 - a / 4 % 2 ∧ twinView a % 2 = a / 2 % 2 ∧ twinView a / 2 % 2 = a % 2
  --> ⊢ … → twinView u / 8 = u / 8 ∧ twinView u / 16 = u / 16 ∧ twinView u / 4 % 2 = 1 - u / 4 % 2 ∧ twinView u % 2 = u / 2 % 2 ∧ twinView u / 2 % 2 = u % 2
  exact .intro (by omega) ∘ .intro (by omega)

theorem viewPat_twin : viewPat (twinView u) = (viewPat u).image Prod.swap := by
  obtain h | h := (u / 4).mod_two_eq_zero_or_one <;>
    simp only [viewPat_def, twinView_bits, h, Nat.reduceSub, tr_zero, tr_one, image_image] <;>
    exact image_congr fun a _ => by simp only [Function.comp, reflect, twinView_bits, Prod.swap]

theorem viewPat_congr {v : ℕ} (h : u / 16 = v / 16 ∧ u % 8 = v % 8) : viewPat u = viewPat v := by
  rw [viewPat_def, viewPat_def]; unfold reflect
  --> ⊢ image (fun z => (if u % 2 = 0 then z.1 else -z.1, if u / 2 % 2 = 0 then z.2 else -z.2)) (tr (u / 4 % 2) (patOf (patWord (2 * (u / 16))) (patWord (2 * (u / 16) + 1)))) = image (fun z => (if v % 2 = 0 then z.1 else -z.1, if v / 2 % 2 = 0 then z.2 else -z.2)) (tr (v / 4 % 2) (patOf (patWord (2 * (v / 16))) (patWord (2 * (v / 16) + 1))))
  simp only [h, show u / 4 % 2 = v / 4 % 2 ∧ u / 2 % 2 = v / 2 % 2 ∧ u % 2 = v % 2 by omega]

theorem Lists.nodeView (h : Lists (lanes p q) P) (hP : P ∈ pats) : nodeView p q = viewOf P := by
  simp only [viewOf, Numerics.nodeView, findView_eq, hash_congr (h.sites.trans (codes_code hP).lists.sites.symm)]

theorem Codes.nodeView (h : Codes p q P) : nodeView p q = viewOf P := h.lists.nodeView h.mem

variable [Checked]

theorem Node.codes_word (h : k < patCount) : ∃ P, Codes (patWord (2 * k)) (patWord (2 * k + 1)) P ∧ #P ≤ 8 ∧
    ∃ t < 2, ∀ g ∈ range 8, viewFound (16 * k + g) t = 1 := by
  have := pat_valid k h
  --> this : patValid k = 1
  simp only [patValid, Nat.one_ne_zero.ite_eq_left_iff, prod_eq_one_iff] at this
  --> this : isType (patWord (2 * k)) = 1 ∧ isType (patWord (2 * k + 1)) = 1 ∧ isNodup (patWord (2 * k)) (patWord (2 * k + 1)) = 1 ∧ nodeDeg (patWord (2 * k)) (patWord (2 * k + 1)) ≤ 8 ∧ ∀ i ∈ range 8, viewFound (16 * k + i) (selfView (16 * k + 4) / 4 % 2) = 1
  obtain ⟨a, b, c, d, e⟩ := this
  --> a : isType (patWord (2 * k)) = 1;  b : isType (patWord (2 * k + 1)) = 1
  --> c : isNodup (patWord (2 * k)) (patWord (2 * k + 1)) = 1
  --> d : nodeDeg (patWord (2 * k)) (patWord (2 * k + 1)) ≤ 8
  --> e : ∀ i ∈ range 8, viewFound (16 * k + i) (selfView (16 * k + 4) / 4 % 2) = 1
  have := (lists_toFinset (isNodup_iff.1 c)).codes
  --> this : Codes (pack (rank (lane (patWord (2 * k))))) (pack (rank (lane (patWord (2 * k + 1))))) (pat (sites (lanes (patWord (2 * k)) (patWord (2 * k + 1)))).toFinset)
  rw [of_isType a, of_isType b] at this
  --> this : Codes (patWord (2 * k)) (patWord (2 * k + 1)) …
  exact ⟨_, this, this.nodeDeg ▸ d, _, Nat.mod_lt _ two_pos, e⟩

theorem nodeDeg_patWord (h : u < 16 * patCount) : nodeDeg (patWord (2 * (u / 16))) (patWord (2 * (u / 16) + 1)) = #(viewPat u) := by
  obtain ⟨P, h, -⟩ := codes_word (Nat.div_lt_of_lt_mul h)
  --> P : Finset Site;  h : Codes (patWord (2 * (u / 16))) (patWord (2 * (u / 16) + 1)) P
  rw [viewPat_def, card_image_of_injective _ reflect_injective, card_tr, h.patOf, h.nodeDeg]

theorem codes_view (h : u < 16 * patCount) : Codes (viewLanes 0 u) (viewLanes 1 u) (viewPat u) := by
  obtain ⟨P, h, -⟩ := codes_word (Nat.div_lt_of_lt_mul h)
  --> P : Finset Site;  h : Codes (patWord (2 * (u / 16))) (patWord (2 * (u / 16) + 1)) P
  simp only [viewPat_def, h.patOf, viewLanes, if_true, one_ne_zero, if_false, ← flipBy.eq_1, add_zero, ← Nat.mod_add_mod (u / 4) 2 1]
  --> ⊢ Codes (flipBy u (patWord (2 * (u / 16) + u / 4 % 2))) (flipBy (u / 2) (patWord (2 * (u / 16) + (u / 4 % 2 + 1) % 2))) (image (reflect u) (tr (u / 4 % 2) P))
  obtain e | e := (u / 4).mod_two_eq_zero_or_one <;> rw [e]
  --> e : u / 4 % 2 = 0
  --> ⊢ Codes (flipBy u (patWord (2 * (u / 16) + 0))) (flipBy (u / 2) (patWord (2 * (u / 16) + (0 + 1) % 2))) (image (reflect u) (tr 0 P))
  exacts [h.reflect u, h.swap.reflect u]

theorem viewPat_mem (h : u < 16 * patCount) : viewPat u ∈ pats ∧ #(viewPat u) ≤ 8 := by
  obtain ⟨P, k, _, -⟩ := codes_word (Nat.div_lt_of_lt_mul h)
  --> P : Finset Site;  k : Codes (patWord (2 * (u / 16))) (patWord (2 * (u / 16) + 1)) P;  left✝ : #P ≤ 8
  exact ⟨(codes_view h).mem, by rwa [← nodeDeg_patWord h, k.nodeDeg]⟩

theorem viewCode_eq (h : u < 16 * patCount) : viewCode d u = code d (viewPat u) := (codes_view h).sortCode

theorem Node.found (h : u < 16 * patCount) (k : Lists (lanes p q) (viewPat u)) :
    (selfView u = viewOf (viewPat u) ∧ viewOf (viewPat u) / 16 = u / 16) ∧ dirPass (hashOf 0 p q) = 1 := by
  obtain ⟨-, -, -, t, ht, e⟩ := codes_word (Nat.div_lt_of_lt_mul h)
  --> t : ℕ;  ht : t < 2;  e : ∀ g ∈ range 8, viewFound (16 * (u / 16) + g) t = 1
  specialize e (u % 8) (mem_range.2 (by omega))
  --> e : viewFound (16 * (u / 16) + u % 8) t = 1
  have c := codes_view (u := 16 * (u / 16) + u % 8) (by omega)
  --> c : Codes (viewLanes 0 (16 * (u / 16) + u % 8)) (viewLanes 1 (16 * (u / 16) + u % 8)) (viewPat (16 * (u / 16) + u % 8))
  rw [viewPat_congr (v := u) (by omega)] at c
  --> c : Codes (viewLanes 0 (16 * (u / 16) + u % 8)) (viewLanes 1 (16 * (u / 16) + u % 8)) (viewPat u)
  simp only [viewFound, Nat.one_ne_zero.ite_eq_left_iff, c.nodeView, hash_congr (c.lists.sites.trans k.sites.symm)] at e
  --> e : viewOf (viewPat u) / 4 = (16 * (u / 16) + u % 8) / 16 * 4 + (16 * (u / 16) + u % 8) / 4 % 2 * t ∧ dirPass (hashOf 0 p q) = 1 ∧ selfView (16 * (u / 16) + u % 8) = viewOf (viewPat u)
  refine ⟨⟨.trans ?_ e.2.2, by have := e.1; interval_cases t <;> omega⟩, e.2.1⟩
  --> ⊢ selfView u = selfView (16 * (u / 16) + u % 8)
  simp only [selfView, show (16 * (u / 16) + u % 8) / 16 = u / 16 ∧ (16 * (u / 16) + u % 8) % 8 = u % 8 by omega]

theorem selfView_eq (h : u < 16 * patCount) : selfView u = viewOf (viewPat u) := (found h (codes_view h).lists).1.1

theorem viewOf_viewPat (h : u < 16 * patCount) : viewOf (viewPat u) / 16 = u / 16 := (found h (codes_view h).lists).1.2

theorem viewOf_ne (h : u < 16 * patCount) : viewOf (viewPat u) ≠ 4294967296 := by have := viewOf_viewPat h; have := patCount_le; /-> this✝ : viewOf (viewPat u) / 16 = u / 16;  this : 0 < patCount ∧ patCount ≤ 67108864 -/ omega

theorem Node.findView_spec (hp : Node.Small (lane p)) (hq : Node.Small (lane q)) (h : findView p q ≠ 68719476736) :
    nodeView p q < 16 * patCount ∧ nodeView p q % 16 < 8 ∧ Lists (lanes p q) (viewPat (nodeView p q)) ∧ findView p q % 16 = #(viewPat (nodeView p q)) := by
  simp only [nodeView, findView_eq, find, checkRec_eq, ← ite_and, hash_deg] at h ⊢
  --> h : (if (sites (lanes p q)).card < 9 ∧ dirSlot (hashOf 0 p q + 0) (hashOf 1 p q) (hashOf 2 p q) / 8 < patCount ∧ recPart 1 (dirSlot (hashOf 0 p q + 0) (hashOf 1 p q) (hashOf 2 p q)) = hashOf 1 p q ∧ recPart 2 (dirSlot (hashOf 0 p q + 0) (hashOf 1 p q) (hashOf 2 p q)) = hashOf 2 p q then 16 * recPart 0 (dirSlot (hashOf 0 p q + 0) (hashOf 1 p q) (hashOf 2 p q)) + (sites (lanes p q)).card else 68719476736) ≠ 68719476736
  --> ⊢ (long)
  generalize dirSlot _ _ _ = r at *
  --> r : ℕ
  --> h : (if (sites (lanes p q)).card < 9 ∧ r / 8 < patCount ∧ recPart 1 r = hashOf 1 p q ∧ recPart 2 r = hashOf 2 p q then 16 * recPart 0 r + (sites (lanes p q)).card else 68719476736) ≠ 68719476736
  --> ⊢ (long)
  replace h := (ite_ne_right_iff.1 h).1
  --> h : (sites (lanes p q)).card < 9 ∧ r / 8 < patCount ∧ recPart 1 r = hashOf 1 p q ∧ recPart 2 r = hashOf 2 p q
  --> ⊢ (long)
  have v := rec_valid r (by omega)
  --> v : recValid r = 1  ⊢ (long)
  simp only [recValid, Nat.one_ne_zero.ite_eq_left_iff, h.2.2] at v
  --> v : recPart 0 r < 16 * patCount ∧ recPart 0 r % 16 < 8 ∧ hashOf 1 p q = hashOf 1 (viewLanes 0 (recPart 0 r)) (viewLanes 1 (recPart 0 r)) ∧ hashOf 2 p q = hashOf 2 (viewLanes 0 (recPart 0 r)) (viewLanes 1 (recPart 0 r))
  --> ⊢ (long)
  rw [if_pos h, Nat.mul_add_mod, Nat.mod_eq_of_lt (h.1.trans (by decide)), Nat.mul_add_div (by decide), Nat.div_eq_of_lt (by omega), add_zero]
  --> ⊢ recPart 0 r < 16 * patCount ∧ recPart 0 r % 16 < 8 ∧ Lists (lanes p q) (viewPat (recPart 0 r)) ∧ (sites (lanes p q)).card = #(viewPat (recPart 0 r))
  have c := codes_view v.1
  --> c : Codes (viewLanes 0 (recPart 0 r)) (viewLanes 1 (recPart 0 r)) (viewPat (recPart 0 r))
  have : Lists (lanes p q) (viewPat (recPart 0 r)) := (congrArg _ (hash_inj ⟨hp, hq⟩ ⟨c.small, c.swap.small⟩ h.1
    (by rw [c.lists.sites]; exact Nat.lt_succ_of_le (viewPat_mem v.1).2) v.2.2.1 v.2.2.2)).trans c.lists
  exact ⟨v.1, v.2.1, this, congrArg _ this⟩

theorem viewOf_spec (hP : P ∈ pats) (h : viewOf P ≠ 4294967296) :
    viewOf P < 16 * patCount ∧ viewOf P % 16 < 8 ∧ viewPat (viewOf P) = P := by
  have c := codes_code hP
  --> c : Codes (code 0 P) (code 1 P) P
  have := findView_spec c.small c.swap.small fun e => h (by rw [viewOf, nodeView, e])
  --> this : nodeView (code 0 P) (code 1 P) < 16 * patCount ∧ nodeView (code 0 P) (code 1 P) % 16 < 8 ∧ Lists (lanes (code 0 P) (code 1 P)) (viewPat (nodeView (code 0 P) (code 1 P))) ∧ findView (code 0 P) (code 1 P) % 16 = #(viewPat (nodeView (code 0 P) (code 1 P)))
  exact ⟨this.1, this.2.1, this.2.2.1.unique c.lists⟩

theorem Node.viewOf_image {φ : Site → Site} (k : φ.Involutive) (h : ∀ u, ∃ v, v / 16 = u / 16 ∧ viewPat v = (viewPat u).image φ)
    (hP : P ∈ pats) (hQ : P.image φ ∈ pats) : viewOf (P.image φ) = 4294967296 ↔ viewOf P = 4294967296 := by
  have {P} (hP : P ∈ pats) (n : viewOf P ≠ 4294967296) : viewOf (P.image φ) ≠ 4294967296 := by
    obtain ⟨a, -, b⟩ := viewOf_spec hP n; obtain ⟨v, c, d⟩ := h (viewOf P)
    --> a : viewOf P < 16 * patCount;  b : viewPat (viewOf P) = P;  v : ℕ;  c : v / 16 = viewOf P / 16
    --> d : viewPat v = image φ (viewPat (viewOf P))
    rw [← b, ← d]; /-> ⊢ viewOf (viewPat v) ≠ 4294967296 -/ exact viewOf_ne (by omega)
  exact not_iff_not.1 ⟨fun n => image_image_invol k P ▸ this hQ n, this hP⟩

theorem viewOf_reflect (hP : P ∈ pats) : viewOf (P.image (reflect g)) = 4294967296 ↔ viewOf P = 4294967296 :=
  viewOf_image (fun _ => reflect_reflect) (fun u => ⟨_, (turnView_bits u g).2.1, viewPat_turn⟩) hP (reflect_mem_pats hP)

theorem viewOf_swap (hP : P ∈ pats) : viewOf (P.image Prod.swap) = 4294967296 ↔ viewOf P = 4294967296 :=
  viewOf_image isSym_swap.invol (fun u => ⟨_, (twinView_bits u).2.1, viewPat_twin⟩) hP (swap_mem_pats hP)

end

end W
end

section -- W.Touch
/-! # Neighbouring particles -/

namespace W.Node

open Finset SD Numerics

noncomputable section

variable {A P : Finset Site} {X : Word} {x y : Fin 9 → ℤ} {i j : Fin 9}

theorem Like.leg' (h : Like univ.val x y) : legAfter (bag x) (x i) = legAfter (bag y) (y i) := by simpa only [sub_zero] using h.leg (.inl rfl) i

theorem Like.succ (h : Like univ.val x y) (e : x j = x i + 1) :
    y j = y i + 1 ↔ (legAfter (bag y) (y i) ≠ 0 → closeBit (lens y) (legAfter (bag y) (y i)) = 1) := by
  have T {x : Fin 9 → ℤ} (e : x j = x i + 1) := ite_prop_iff_and.1 ((tight_iff x (x i)).1 ⟨occ_bag x i, e ▸ occ_bag x j⟩)
  --> T : ∀ {x : Fin 9 → ℤ}, x j = x i + 1 → (legAfter (bag x) (x i) = 0 → -↑wall ≤ x i ∧ x i < ↑wall) ∧ (¬legAfter (bag x) (x i) = 0 → closeBit (lens x) (legAfter (bag x) (x i)) = 1)
  refine ⟨(T · |>.2), fun k => (h.adj (.inl rfl) (fun _ => ((tight_iff ..).2 (ite_prop_iff_and.2 ⟨fun z => ?_, k⟩)).2) j).1 e⟩
  --> k : legAfter (bag y) (y i) ≠ 0 → closeBit (lens y) (legAfter (bag y) (y i)) = 1
  --> x✝ : Occ (bag x) (x i + 1);  z : legAfter (bag y) (y i) = 0  ⊢ -↑wall ≤ y i ∧ y i < ↑wall
  have := (T e).1 (h.leg'.trans z); have := h.side i; /-> this✝ : -↑wall ≤ x i ∧ x i < ↑wall;  this : x i = y i ∨ ↑wall < x i ∧ ↑wall < y i ∨ x i < -↑wall ∧ y i < -↑wall -/ omega

def blockLeg (P : Finset Site) (i : Fin 9) : ℕ := legAfter (bag (lane (code 0 P))) (lane (code 0 P) i)

def Touch (P : Finset Site) (X : Word) (i : Fin 9) : Prop :=
  i < #P ∧ ∃ j : Fin 9, j < #P ∧ lane (code 1 P) j = lane (code 1 P) i ∧ xs (code 0 P) X j = xs (code 0 P) X i + 1

instance : Decidable (Touch P X i) := Classical.dec _

irreducible_def blocked (P : Finset Site) : Finset (Fin 9) := {i | Touch P (rep P 1) i ∧ blockLeg P i ≠ 0}

irreducible_def loss (P : Finset Site) : ℕ :=
  10 * #{i | Touch P (rep P 1) i ∧ blockLeg P i = 0} + 4 * ((if e1 ∈ P then 1 else 0) + if -e1 ∈ P then 1 else 0)

theorem loss_le (P : Finset Site) : loss P ≤ 10 * #P + 8 := by
  have : #{i | Touch P (rep P 1) i ∧ blockLeg P i = 0} ≤ #(range #P) :=
    card_le_card_of_injOn _ (fun i h => mem_range.2 (mem_filter.1 h).2.1.1) Fin.val_injective.injOn
  rw [card_range] at this; rw [loss_def]; /-> this : #{i | Touch P (rep P 1) i ∧ blockLeg P i = 0} ≤ #P  ⊢ 10 * #{i | Touch P (rep P 1) i ∧ blockLeg P i = 0} + 4 * ((if e1 ∈ P then 1 else 0) + if -e1 ∈ P then 1 else 0) ≤ 10 * #P + 8 -/ split_ifs <;> omega

theorem blockLeg_open (hP : P ∈ pats) (n : blockLeg P i ≠ 0) : (mask 0 P).testBit (Fin.ofNat 20 (blockLeg P i)) := by
  have k : blockLeg P i = (Fin.ofNat 20 _).1 := (Nat.mod_eq_of_lt (legAfter_lt ..).1).symm
  --> k : blockLeg P i = ↑(Fin.ofNat 20 (legAfter (bag (lane (code 0 P))) (lane (code 0 P) i)))
  rw [← fits_len, (codes_code hP).len]; /-> ⊢ lengths (bag (lane (code 0 P))) (Fin.ofNat 20 (blockLeg P i)) ≠ 0 -/ exact lengths_ne_zero.2 ⟨_, k, k ▸ n⟩

theorem touch_iff (hP : P ∈ pats) (hX : Fits (mask 0 P) X) :
    Touch P X i ↔ Touch P (rep P 1) i ∧ (blockLeg P i ≠ 0 → closeBit X (blockLeg P i) = 1) := by
  have hD := fits_rep hP one_lt_two
  --> hD : Fits (mask 0 P) (rep P 1)
  have S {X Y j} (hX : Fits (mask 0 P) X) (hY : Fits (mask 0 P) Y) (e : xs (code 0 P) X j = _) :
      xs (code 0 P) Y j = xs (code 0 P) Y i + 1 ↔ (blockLeg P i ≠ 0 → closeBit Y (blockLeg P i) = 1) :=
    ((like_xs hP hX hY).succ e).trans (by have := xs_spec (codes_code hP) hY; /-> hX✝ : Fits (mask 0 P) X✝;  Y : Word;  j : Fin 9;  hY : Fits (mask 0 P) Y;  e : xs (code 0 P) X j = xs (code 0 P) X i + 1;  this : Like univ.val (lane (code 0 P)) (xs (code 0 P) Y) ∧ lens (xs (code 0 P) Y) = Y  ⊢ legAfter (bag (xs (code 0 P) Y)) (xs (code 0 P) Y i) ≠ 0 → closeBit (lens (xs (code 0 P) Y)) (legAfter (bag (xs (code 0 P) Y)) (xs (code 0 P) Y i)) = 1 ↔ blockLeg P i ≠ 0 → closeBit Y (blockLeg P i) = 1 -/ rw [this.2, ← this.1.leg', blockLeg])
  refine ⟨fun ⟨a, j, b, c, e⟩ => ⟨⟨a, j, b, c, (S hX hD e).2 fun n => if_pos ⟨n, ?_⟩⟩, (S hX hX e).1 e⟩,
    fun ⟨⟨a, j, b, c, e⟩, k⟩ => ⟨a, j, b, c, (S hD hX e).2 k⟩⟩
  --> x✝ : Touch P X i;  a : ↑i < #P;  j : Fin 9;  b : ↑j < #P;  c : lane (code 1 P) j = lane (code 1 P) i
  --> e : xs (code 0 P) X j = xs (code 0 P) X i + 1;  n : blockLeg P i ≠ 0
  --> ⊢ rep P 1 (Fin.ofNat 20 (blockLeg P i)) = 1
  exact (rep_le hP _).resolve_left ((hD _).2 (blockLeg_open hP n))

theorem Like.near (h : Like univ.val x y) {a : ℤ} (ha : -1 ≤ a ∧ a ≤ 1) : y j = a ↔ x j = a := by have := h.side j; have := wall_pos; /-> this✝ : x j = y j ∨ ↑wall < x j ∧ ↑wall < y j ∨ x j < -↑wall ∧ y j < -↑wall;  this : 1 ≤ wall -/ omega

theorem contacts_eq (hA : 0 ∉ A ∧ #A ≤ 9) :
    contacts e1 A = loss (pat A) + 10 * ∑ i ∈ blocked (pat A), closeBit (len 0 A) (blockLeg (pat A) i) := by
  have hP := pat_mem hA.1 hA.2
  --> hP : pat A ∈ pats
  have hX (d) : Fits (mask d (pat A)) (len d A) := by rw [mask_pat hA.2]; exact fits_len d A
  have C := codes_code hP
  --> C : Codes (code 0 (pat A)) (code 1 (pat A)) (pat A)
  obtain ⟨hz, h0⟩ := C.lists.stretch hP (hX 0) (hX 1)
  --> hz : Lists (Prod.map (expand (len 0 A)) (expand (len 1 A)) ∘ lanes (code 0 (pat A)) (code 1 (pat A))) (stretch (pat A) (len 0 A) (len 1 A))
  --> h0 : ∀ (i : Fin 9), Prod.map (expand (len 0 A)) (expand (len 1 A)) (lanes (code 0 (pat A)) (code 1 (pat A)) i) ≠ 0 ↔ lanes (code 0 (pat A)) (code 1 (pat A)) i ≠ 0
  rw [stretch_pat hA.2] at hz
  --> hz : Lists (Prod.map (expand (len 0 A)) (expand (len 1 A)) ∘ lanes (code 0 (pat A)) (code 1 (pat A))) A
  generalize pat A = P at *
  --> P : Finset Site;  hP : P ∈ pats;  hX : ∀ (d : ℕ), Fits (mask d P) (len d A)
  --> C : Codes (code 0 P) (code 1 P) P
  --> hz : Lists (Prod.map (expand (len 0 A)) (expand (len 1 A)) ∘ lanes (code 0 P) (code 1 P)) A
  --> h0 : ∀ (i : Fin 9), Prod.map (expand (len 0 A)) (expand (len 1 A)) (lanes (code 0 P) (code 1 P) i) ≠ 0 ↔ lanes (code 0 P) (code 1 P) i ≠ 0
  --> ⊢ contacts e1 A = loss P + 10 * ∑ i ∈ blocked P, closeBit (len 0 A) (blockLeg P i)
  have Lx := (xs_spec C (hX 0)).1; have Ly := (xs_spec (X := len 1 A) C.swap (by rw [mask_swap]; exact hX 1)).1
  --> Lx : Like univ.val (lane (code 0 P)) (xs (code 0 P) (len 0 A))
  --> Ly : Like univ.val (lane (code 1 P)) (xs (code 1 P) (len 1 A))
  have m (a : Site) (h : (-1 ≤ a.1 ∧ a.1 ≤ 1) ∧ -1 ≤ a.2 ∧ a.2 ≤ 1) : a ∈ A ↔ a ∈ P := by
    simp only [hz.mem, C.lists.mem, Prod.ext_iff]
    --> ⊢ (∃ i, ((Prod.map (expand (len 0 A)) (expand (len 1 A)) ∘ lanes (code 0 P) (code 1 P)) i).1 = a.1 ∧ ((Prod.map (expand (len 0 A)) (expand (len 1 A)) ∘ lanes (code 0 P) (code 1 P)) i).2 = a.2) ∧ a ≠ 0 ↔ (∃ i, (lanes (code 0 P) (code 1 P) i).1 = a.1 ∧ (lanes (code 0 P) (code 1 P) i).2 = a.2) ∧ a ≠ 0
    exact and_congr_left' (exists_congr fun _ => (Lx.near h.1).and (Ly.near h.2))
  have : #{a ∈ A | a + e1 ∈ A} = #{i | Touch P (len 0 A) i} := by
    rw [card_filter, hz.sum, ← card_filter, filter_filter]
    --> ⊢ #{a | (Prod.map (expand (len 0 A)) (expand (len 1 A)) ∘ lanes (code 0 P) (code 1 P)) a ≠ 0 ∧ (Prod.map (expand (len 0 A)) (expand (len 1 A)) ∘ lanes (code 0 P) (code 1 P)) a + e1 ∈ A} = #{i | Touch P (len 0 A) i}
    refine congrArg card (filter_congr fun i _ => ((h0 i).trans ((code_spec hP).2 i)).and ?_)
    --> i : Fin 9;  x✝ : i ∈ univ
    --> ⊢ … i + e1 ∈ A ↔ ∃ j, ↑j < #P ∧ lane (code 1 P) j = lane (code 1 P) i ∧ xs (code 0 P) (len 0 A) j = xs (code 0 P) (len 0 A) i + 1
    rw [hz.mem, ← exists_and_right]
    --> ⊢ (∃ x, … x = (Prod.map (expand (len 0 A)) (expand (len 1 A)) ∘ lanes (code 0 P) (code 1 P)) i + e1 ∧ (Prod.map (expand (len 0 A)) (expand (len 1 A)) ∘ lanes (code 0 P) (code 1 P)) i + e1 ≠ 0) ↔ …
    refine exists_congr fun j => (and_congr_right fun e => by rw [← e]).trans ?_
    --> j : Fin 9  ⊢ … j = … ∧ … j ≠ 0 ↔ …
    rw [Ly.eq, ← (h0 j).trans ((code_spec hP).2 j), and_comm, Prod.ext_iff, and_comm (a := _ = _), Prod.snd_add, show e1.2 = 0 from rfl, add_zero]; rfl
  simp only [contacts, this, loss_def, m e1 (by decide), m (-e1) (by decide), touch_iff hP (hX 0), blocked_def]
  --> ⊢ 10 * #{x | Touch P (rep P 1) x ∧ (blockLeg P x ≠ 0 → closeBit (len 0 A) (blockLeg P x) = 1)} + 4 * ((if e1 ∈ P then 1 else 0) + if -e1 ∈ P then 1 else 0) = 10 * #{i | Touch P (rep P 1) i ∧ blockLeg P i = 0} + 4 * ((if e1 ∈ P then 1 else 0) + if -e1 ∈ P then 1 else 0) + 10 * ∑ x with Touch P (rep P 1) x ∧ blockLeg P x ≠ 0, closeBit (len 0 A) (blockLeg P x)
  rw [add_right_comm, ← mul_add, card_filter, card_filter, sum_filter, ← sum_add_distrib, sum_congr rfl fun i _ => ?_]
  --> i : Fin 9;  x✝ : i ∈ univ
  --> ⊢ (if Touch P (rep P 1) i ∧ (blockLeg P i ≠ 0 → closeBit (len 0 A) (blockLeg P i) = 1) then 1 else 0) = (if … then 1 else 0) + if Touch P (rep P 1) i ∧ blockLeg P i ≠ 0 then closeBit (len 0 A) (blockLeg P i) else 0
  have := (closeBit_le (len 0 A) (blockLeg P i)).1
  --> this : closeBit (len 0 A) (blockLeg P i) < 2
  by_cases t : Touch P (rep P 1) i <;> simp only [t, true_and, false_and, if_false, add_zero]; /-> t : Touch P (rep P 1) i  ⊢ (if blockLeg P i ≠ 0 → … then 1 else 0) = (if blockLeg P i = 0 then 1 else 0) + if blockLeg P i ≠ 0 then closeBit (len 0 A) (blockLeg P i) else 0 -/ split_ifs <;> omega

theorem legs_kind (hP : P ∈ pats) (hi : i < #P) : digit (typeTab (64 * kind P + 1)) i = blockLeg P i := by
  have L := xs_spec (codes_code hP) (fits_len 0 P)
  --> L : Like univ.val (lane (code 0 P)) (xs (code 0 P) (len 0 P)) ∧ lens (xs (code 0 P) (len 0 P)) = len 0 P
  have e := (slides_step (i := i) (.inl rfl) (xs (code 0 P) (len 0 P))).1.drop
  --> e : drop (lens (xs (code 0 P) (len 0 P))) (lens (moved (fun x => x = i) 0 (xs (code 0 P) (len 0 P)))) = legAfter (bag (xs (code 0 P) (len 0 P))) (xs (code 0 P) (len 0 P) i - 0)
  rw [L.2, sub_zero, ← L.1.leg', ← blockLeg] at e
  --> e : drop (len 0 P) (lens (moved (fun x => x = i) 0 (xs (code 0 P) (len 0 P)))) = blockLeg P i
  have := typeMove_spec (t := 4 * i + 2) hP (fits_len 0 P) (by omega)
  simp only [show (4 * i.1 + 2) / 4 = i ∧ (4 * i.1 + 2) % 2 = 0 ∧ (4 * i.1 + 2) / 2 % 2 = 1 by omega] at this
  simp only [after, moved_step, Nat.cast_zero, e] at this
  rw [typeTab_legs]
  --> ⊢ (fun i => typeMove (kind P) (4 * ↑i + 2) / 2251799813685248 % 32) i = blockLeg P i
  by_cases n : typeMove (kind P) (4 * i + 2) = 0
  --> n : typeMove (kind P) (4 * ↑i + 2) = 0
  exacts [by replace := mt (fun h => this.1.2 ⟨by omega, h⟩) (· n); beta_reduce; omega, (this.2 n).2.2.2.2.2]

theorem pairWord_unroll (k v : ℕ) : pairWord k v = let s := spot (typeTab (64 * k) / 4096) v
    (sum9 fun i => (sum9 fun j => if j.1 = i then 0 else if s j = (s i + 1) % 2048 then 1 else 0) % 1099511627776 *
      (2 ^ i.1 + (32 - digit (typeTab (64 * k + 1)) i) / 32 * (5120 - 2 ^ i.1) % 8192) +
      2048 * if (s i + 1521) % 2048 % 2 + (s i + 1521) % 2048 / 4 = 0 then 1 else 0) % 1099511627776 := by
  simp only [sum9, val9, Nat.reduceEqDiff, ↓reduceIte, add_zero, zero_add, Nat.reducePow, Nat.reduceSub]
  simp only [pairWord, Nat.add_mod_mod, Nat.mod_add_mod, spot, digit, val9, Nat.reducePow]

theorem pairWord_eq (hP : P ∈ pats) : pairWord (kind P) (code 1 P) % 512 = ∑ i ∈ blocked P, 2 ^ i.1 ∧ pairWord (kind P) (code 1 P) / 512 = loss P := by
  have C := codes_code hP; have L := (xs_spec C (fits_rep hP one_lt_two)).1
  --> C : Codes (code 0 P) (code 1 P) P;  L : Like univ.val (lane (code 0 P)) (xs (code 0 P) (rep P 1))
  have b (i) : -13 ≤ xs (code 0 P) (rep P 1) i ∧ xs (code 0 P) (rep P 1) i ≤ 13 := by
    have h (c) (hc : c < 2) (p : Leg → Prop) [DecidablePred p] : (∑ l : Leg, if l.1 % 2 = c ∧ p l then rep P 1 l else 0) ≤ 10 := by
      simp only [ite_and]; rw [← sum_filter]
      --> ⊢ (∑ a with ↑a % 2 = c, if p a then rep P 1 a else 0) ≤ 10
      exact (sum_le_card_nsmul _ _ 1 fun l _ => by have := rep_le (c := 1) hP l; split_ifs <;> omega).trans (by revert c; /-> ⊢ ∀ c < 2, #{a | ↑a % 2 = c} • 1 ≤ 10 -/ decide)
    have := h 0 two_pos (edge · < lane (code 0 P) i); have := h 1 one_lt_two (lane (code 0 P) i ≤ edge ·); have := wall_le
    --> this✝¹ : (∑ l, if ↑l % 2 = 0 ∧ edge ↑l < lane (code 0 P) i then rep P 1 l else 0) ≤ 10
    --> this✝ : (∑ l, if ↑l % 2 = 1 ∧ lane (code 0 P) i ≤ edge ↑l then rep P 1 l else 0) ≤ 10
    --> this : wall ≤ 3
    unfold xs expand; /-> ⊢ -13 ≤ max (-↑wall) (min (↑wall) (lane (code 0 P) i)) + ↑(∑ l, if ↑l % 2 = 0 ∧ edge ↑l < lane (code 0 P) i then rep P 1 l else 0) - ↑(∑ l, if ↑l % 2 = 1 ∧ lane (code 0 P) i ≤ edge ↑l then rep P 1 l else 0) ∧ max (-↑wall) (min (↑wall) (lane (code 0 P) i)) + ↑(∑ l, if ↑l % 2 = 0 ∧ edge ↑l < lane (code 0 P) i then rep P 1 l else 0) - ↑(∑ l, if ↑l % 2 = 1 ∧ lane (code 0 P) i ≤ edge ↑l then rep P 1 l else 0) ≤ 13 -/ omega
  have D : digit (typeTab (64 * kind P) / 4096) = fun i => if i.1 < #P then (xs (code 0 P) (rep P 1) i + 16).toNat else 0 := by
    simp only [typeTab_head, laneOf_kind hP, ite_not, typePos_kind hP, show ∀ x : ℤ, (x + 2147483648).toNat - 2147483632 = (x + 16).toNat by omega]
    --> ⊢ digit (∑ x, (if ↑x < #P then (xs (code 0 P) (rep P 1) x + 16).toNat else 0) * 32 ^ ↑x) = …
    exact (digit_sum fun i => by have := b i; split_ifs <;> omega).2
  have e := pairWord_unroll (kind P) (code 1 P)
  --> e : pairWord (kind P) (code 1 P) = have s := spot (typeTab (64 * kind P) / 4096) (code 1 P); (sum9 fun i => (sum9 fun j => if ↑j = ↑i then 0 else if s j = (s i + 1) % 2048 then 1 else 0) % 1099511627776 * (2 ^ ↑i + (32 - digit (typeTab (64 * kind P + 1)) i) / 32 * (5120 - 2 ^ ↑i) % 8192) + 2048 * if (s i + 1521) % 2048 % 2 + (s i + 1521) % 2048 / 4 = 0 then 1 else 0) % 1099511627776
  extract_lets s at e
  --> s : Fin 9 → ℕ;  e : pairWord (kind P) (code 1 P) = …
  have S (i) : s i = _ := spot_eq
  --> S : ∀ (i : Fin 9), s i = digit (typeTab (64 * kind P) / 4096) i + 32 * digit (code 1 P) i
  simp only [D] at S; clear_value s; clear D
  --> S : ∀ (i : Fin 9), s i = (if ↑i < #P then (xs (code 0 P) (rep P 1) i + 16).toNat else 0) + 32 * digit (code 1 P) i
  have T (i j : Fin 9) : s j = (s i + 1) % 2048 ↔ i < #P ∧ j < #P ∧ lane (code 1 P) j = lane (code 1 P) i ∧ xs (code 0 P) (rep P 1) j = xs (code 0 P) (rep P 1) i + 1 := by
    have := b i; have := b j; have := digit_lt (code 1 P) i
    --> this✝¹ : -13 ≤ xs (code 0 P) (rep P 1) i ∧ xs (code 0 P) (rep P 1) i ≤ 13
    --> this✝ : -13 ≤ xs (code 0 P) (rep P 1) j ∧ xs (code 0 P) (rep P 1) j ≤ 13
    --> this : digit (code 1 P) i < 32
    rw [Nat.mod_eq_of_lt (by rw [S]; split_ifs <;> omega), S, S, lane, lane]; /-> ⊢ (if ↑j < #P then (xs (code 0 P) (rep P 1) j + 16).toNat else 0) + 32 * digit (code 1 P) j = (if ↑i < #P then (xs (code 0 P) (rep P 1) i + 16).toNat else 0) + 32 * digit (code 1 P) i + 1 ↔ ↑i < #P ∧ ↑j < #P ∧ ↑(digit (code 1 P) j) - 16 = ↑(digit (code 1 P) i) - 16 ∧ … -/ split_ifs <;> omega
  have U (i : Fin 9) : (∑ j : Fin 9, if j.1 = i then 0 else if s j = (s i + 1) % 2048 then 1 else 0) = if Touch P (rep P 1) i then 1 else 0 := by
    simp only [T, Fin.val_inj]; split_ifs with t
    --> t : Touch P (rep P 1) i
    --> ⊢ (∑ x, if x = i then 0 else if ↑i < #P ∧ ↑x < #P ∧ lane (code 1 P) x = lane (code 1 P) i ∧ xs (code 0 P) (rep P 1) x = xs (code 0 P) (rep P 1) i + 1 then 1 else 0) = 1
    · obtain ⟨hi, j, hj⟩ := t
      --> hi : ↑i < #P;  j : Fin 9
      --> hj : ↑j < #P ∧ lane (code 1 P) j = lane (code 1 P) i ∧ xs (code 0 P) (rep P 1) j = xs (code 0 P) (rep P 1) i + 1
      rw [Fintype.sum_eq_single j fun k n => ?_, if_pos (c := _ ∧ _) ⟨hi, hj⟩, if_neg (by rintro rfl; /-> hi : ↑j < #P;  hj : ↑j < #P ∧ lane (code 1 P) j = lane (code 1 P) j ∧ xs (code 0 P) (rep P 1) j = xs (code 0 P) (rep P 1) j + 1  ⊢ False -/ simp at hj)]
      --> k : Fin 9;  n : k ≠ j
      --> ⊢ (if k = i then 0 else if ↑i < #P ∧ ↑k < #P ∧ lane (code 1 P) k = lane (code 1 P) i ∧ xs (code 0 P) (rep P 1) k = xs (code 0 P) (rep P 1) i + 1 then 1 else 0) = 0
      rw [if_neg (c := _ ∧ _), ite_self]
      --> ⊢ ¬(↑i < #P ∧ …)
      exact fun ⟨_, hk⟩ => n (C.lists.inj k j (((code_spec hP).2 k).2 hk.1) (Prod.ext ((L.eq ..).2 (hk.2.2.trans hj.2.2.symm)) (hk.2.1.trans hj.2.1.symm)))
    --> t : ¬Touch P (rep P 1) i
    --> ⊢ (∑ x, if x = i then 0 else if ↑i < #P ∧ ↑x < #P ∧ lane (code 1 P) x = lane (code 1 P) i ∧ xs (code 0 P) (rep P 1) x = xs (code 0 P) (rep P 1) i + 1 then 1 else 0) = 0
    · exact sum_eq_zero fun j _ => ite_eq_left_iff.2 fun _ => if_neg fun h => t ⟨h.1, j, h.2⟩
  have V (i) : (if (s i + 1521) % 2048 % 2 + (s i + 1521) % 2048 / 4 = 0 then 1 else 0) = let a := lanes (code 0 P) (code 1 P) i
      if a ≠ 0 then (if a = e1 then 1 else 0) + if a = -e1 then 1 else 0 else 0 := by
    have := b i; have := digit_lt (code 1 P) i; clear e
    --> this✝ : -13 ≤ xs (code 0 P) (rep P 1) i ∧ xs (code 0 P) (rep P 1) i ≤ 13
    --> this : digit (code 1 P) i < 32
    have k (s) (h : s < 1024) : (s + 1521) % 2048 % 2 + (s + 1521) % 2048 / 4 = 0 ↔ s = 529 ∨ s = 527 := by clear U T S b; lia
    simp only [k (s i) (by rw [S]; split_ifs <;> omega), (code_spec hP).2]
    --> ⊢ (if s i = 529 ∨ s i = 527 then 1 else 0) = if ↑i < #P then (if lanes (code 0 P) (code 1 P) i = e1 then 1 else 0) + if lanes (code 0 P) (code 1 P) i = -e1 then 1 else 0 else 0
    simp only [S, lanes, e1, Prod.neg_mk, Prod.mk.injEq, ← L.near (a := 1) (by decide), ← L.near (a := -1) (by decide)]
    --> ⊢ (if (if ↑i < #P then (xs (code 0 P) (rep P 1) i + 16).toNat else 0) + 32 * digit (code 1 P) i = 529 ∨ (if ↑i < #P then (xs (code 0 P) (rep P 1) i + 16).toNat else 0) + 32 * digit (code 1 P) i = 527 then 1 else 0) = if ↑i < #P then (if xs (code 0 P) (rep P 1) i = 1 ∧ lane (code 1 P) i = 0 then 1 else 0) + if xs (code 0 P) (rep P 1) i = -1 ∧ lane (code 1 P) i = -0 then 1 else 0 else 0
    unfold lane; clear k U T S b; /-> ⊢ … = if ↑i < #P then (if xs (code 0 P) (rep P 1) i = 1 ∧ ↑(digit (code 1 P) i) - 16 = 0 then 1 else 0) + if xs (code 0 P) (rep P 1) i = -1 ∧ ↑(digit (code 1 P) i) - 16 = -0 then 1 else 0 else 0 -/ lia
  have W (i : Fin 9) : (if Touch P (rep P 1) i then 1 else 0) % 1099511627776 * (2 ^ i.1 + (32 - digit (typeTab (64 * kind P + 1)) i) / 32 * (5120 - 2 ^ i.1) % 8192) =
      (if Touch P (rep P 1) i ∧ blockLeg P i ≠ 0 then 2 ^ i.1 else 0) + 5120 * if Touch P (rep P 1) i ∧ blockLeg P i = 0 then 1 else 0 := by
    by_cases t : Touch P (rep P 1) i <;> simp only [t, true_and, false_and, if_false, if_true, Nat.zero_mod, zero_mul, mul_zero, add_zero]
    --> t : Touch P (rep P 1) i
    --> ⊢ 1 % 1099511627776 * … = (if blockLeg P i ≠ 0 then 2 ^ ↑i else 0) + 5120 * if blockLeg P i = 0 then 1 else 0
    have : blockLeg P i < 20 := (legAfter_lt ..).1
    rw [legs_kind hP t.1]; generalize blockLeg P i = g at *; clear t; revert g i; /-> ⊢ ∀ (i : Fin 9), ∀ g < 20, 1 % 1099511627776 * (2 ^ ↑i + (32 - g) / 32 * (5120 - 2 ^ ↑i) % 8192) = (if g ≠ 0 then 2 ^ ↑i else 0) + 5120 * if g = 0 then 1 else 0 -/ decide +kernel
  simp only [sum9_eq, U, V, W, sum_add_distrib, ← mul_sum] at e
  --> e : pairWord (kind P) (code 1 P) = (((∑ x, if Touch P (rep P 1) x ∧ blockLeg P x ≠ 0 then 2 ^ ↑x else 0) + 5120 * ∑ i, if Touch P (rep P 1) i ∧ blockLeg P i = 0 then 1 else 0) + 2048 * ∑ i, if lanes (code 0 P) (code 1 P) i ≠ 0 then (if lanes (code 0 P) (code 1 P) i = e1 then 1 else 0) + if lanes (code 0 P) (code 1 P) i = -e1 then 1 else 0 else 0) % 1099511627776
  simp only [← sum_filter, ← card_eq_sum_ones, ← blocked_def, ← C.lists.sum fun a => (if a = e1 then 1 else 0) + if a = -e1 then 1 else 0] at e
  --> e : pairWord (kind P) (code 1 P) = (∑ x ∈ blocked P, 2 ^ ↑x + 5120 * #{a | Touch P (rep P 1) a ∧ blockLeg P a = 0} + 2048 * ∑ a ∈ P, ((if a = e1 then 1 else 0) + if a = -e1 then 1 else 0)) % 1099511627776
  simp only [sum_add_distrib, sum_ite_eq'] at e
  --> e : pairWord (kind P) (code 1 P) = (… + 2048 * ((if e1 ∈ P then 1 else 0) + if -e1 ∈ P then 1 else 0)) % 1099511627776
  have : ∑ i ∈ blocked P, 2 ^ i.1 < 512 := (sum_le_sum_of_subset (subset_univ _)).trans_lt (by decide)
  have := loss_def P; have := loss_le P; have := C.lists.card_le
  --> this✝¹ : loss P = 10 * #{i | Touch P (rep P 1) i ∧ blockLeg P i = 0} + 4 * ((if e1 ∈ P then 1 else 0) + if -e1 ∈ P then 1 else 0)
  --> this✝ : loss P ≤ 10 * #P + 8;  this : #P ≤ 9
  rw [Nat.mod_eq_of_lt (by omega)] at e; /-> e : pairWord (kind P) (code 1 P) = … + … -/ omega

end

end W.Node
end

section -- W.Node
/-! # The directory, and the link words of a node -/

namespace W

open Finset SD Numerics Node

noncomputable section

/-- The table `lk` of the macro `links`. -/
def linkWords (m : ℕ) (P : Finset Site) : List ℕ :=
  (List.range (nodeCount m (code 0 P) (code 1 P))).map (nodeLink m (code 0 P) (code 1 P))

structure InLink (P : Finset Site) (l : ℕ) : Prop where
  slot : SlotWord l
  view_lt : l / 33554432 < 16 * patCount
  cls : l / 4096 % 32 = 2 * #(viewPat (l / 33554432)) + l / 33554432 / 8 % 2
  joins : ∀ d < 2, (slotOn d l).Joins (mask d P) (mask d (viewPat (l / 33554432)))

variable {A B P Q : Finset Site} {a b d j k l m n p q r s t u v w : ℕ} {M : Type} [AddCommMonoid M]

namespace Node

def bitSum (m : ℕ) (F : ℕ → M) : M := ∑ k ∈ range (bitCount m), F (nthBit m k)

theorem bitSum_add (h : a < 2 ^ n) (F : ℕ → M) : bitSum (a + 2 ^ n * b) F = bitSum a F + bitSum b fun t => F (n + t) := by
  have ha := eq_sum_bits h; have hb := eq_sum_bits b.lt_two_pow_self
  --> ha : a = ∑ i ∈ range n with a.testBit i = true, 2 ^ i
  --> hb : b = ∑ i ∈ range b with b.testBit i = true, 2 ^ i
  have (S : Finset ℕ) : Disjoint {i ∈ range n | a.testBit i} (S.map (addLeftEmbedding n)) := by simp [disjoint_right]
  rw [bitSum, bitSum, bitSum, sum_nthBit ha, sum_nthBit hb (F <| n + ·), sum_nthBit (S := disjUnion _ _ (this {i ∈ range b | b.testBit i}))] <;>
    simp only [sum_disjUnion, sum_map, addLeftEmbedding_apply, pow_add, ← mul_sum, ← ha, ← hb]

theorem powTwo_sub_one : powTwo n - 1 = ∑ i ∈ range n, 2 ^ i := by simp [Nat.geomSum_eq, powTwo]

theorem bitSum_bit (p : Prop) [Decidable p] (F : ℕ → M) : bitSum (if p then 1 else 0) F = if p then F 0 else 0 := by
  split_ifs; /-> h✝ : p  ⊢ bitSum 1 F = F 0 -/ exacts [(sum_nthBit (S := {0}) rfl F).trans (sum_singleton ..), sum_nthBit (S := ∅) rfl F]

theorem bitSum_ite (p : Prop) [Decidable p] (F : ℕ → M) : bitSum (if p then a else 0) F = if p then bitSum a F else 0 := by
  split_ifs; /-> h✝ : p  ⊢ bitSum a F = bitSum a F -/ exacts [rfl, bitSum_bit False F]

theorem bitSum_sum {c : ℕ → ℕ} (h : ∀ t, c t < 2) (F : ℕ → M) :
    bitSum (∑ t ∈ range n, c t * powTwo t) F = ∑ t ∈ range n, if c t = 1 then F t else 0 := by
  rw [← sum_filter, bitSum, sum_nthBit]; rw [sum_filter]
  --> ⊢ ∑ t ∈ range n, c t * powTwo t = ∑ a ∈ range n, if c a = 1 then 2 ^ a else 0
  exact sum_congr rfl fun t _ => by have := h t; /-> t : ℕ;  x✝ : t ∈ range n;  this : c t < 2  ⊢ c t * powTwo t = if c t = 1 then 2 ^ t else 0 -/ interval_cases c t <;> simp [powTwo]

theorem bitSum_keep (g : ℕ → ℕ) (F : ℕ → M) :
    bitSum (powTwo n - 1 - ∑ j ∈ range n, if g j = 0 then powTwo j else 0) F = ∑ j ∈ range n, if g j ≠ 0 then F j else 0 := by
  rw [← sum_filter, ← sum_filter, bitSum, sum_nthBit]
  --> ⊢ powTwo n - 1 - ∑ a ∈ range n with g a = 0, powTwo a = ∑ i ∈ range n with g i ≠ 0, 2 ^ i
  rw [powTwo_sub_one, ← sum_filter_add_sum_filter_not _ (g · = 0)]; /-> ⊢ ∑ x ∈ range n with g x = 0, 2 ^ x + ∑ x ∈ range n with ¬g x = 0, 2 ^ x - … = ∑ i ∈ range n with g i ≠ 0, 2 ^ i -/ exact Nat.add_sub_cancel_left ..

theorem trueMode_lt (n : ℕ) : trueMode n < 2 := by unfold trueMode; /-> ⊢ (if n ≤ CacheDeg then 1 else 0) < 2 -/ split_ifs <;> decide

theorem bitSum_own (F : ℕ → M) : bitSum (ownMask d m k n u p) F = if u ≠ 4294967296 then (if d = 0 ∧ trueMode n = 1 then F 0 else 0) +
    if m = trueMode n then (if d = 0 then F 1 else 0) + (bitSum (p % 512) (fun i => F (2 + i)) + ∑ j ∈ range (bitCount (typeMask k 0)), F (11 + j)) else 0 else 0 := by
  have : ownMask d m k n u p = if u ≠ 4294967296 then (if d = 0 ∧ trueMode n = 1 then 1 else 0) +
      2 ^ 1 * if m = trueMode n then (if d = 0 then 1 else 0) + 2 ^ 1 * (p % 512 + 2 ^ 9 * (powTwo (bitCount (typeMask k 0)) - 1)) else 0 else 0 := by
    have := trueMode_lt n
    --> this : trueMode n < 2
    rw [ownMask, (typeTab_head k).1, ite_not]; generalize powTwo _ - 1 = x
    --> x : ℕ
    --> ⊢ (if u = 4294967296 then 0 else (1 - d) * trueMode n + if m = trueMode n then 2 * (1 - d) + 4 * (p % 512) + 2048 * x else 0) = if u = 4294967296 then 0 else … + 2 ^ 1 * if m = trueMode n then (if d = 0 then 1 else 0) + 2 ^ 1 * (p % 512 + 2 ^ 9 * x) else 0
    exact if_congr .rfl rfl (by obtain _ | d := d <;> simp only [Nat.reduceSubDiff, Nat.zero_sub, Nat.reduceSub, zero_mul, one_mul] <;> lia)
  have h (p : Prop) [Decidable p] : (if p then 1 else 0) < 2 ^ 1 := by split_ifs <;> decide
  simp only [this, ↓bitSum_bit, bitSum_ite, bitSum_add (h _), bitSum_add (show p % 512 < 2 ^ 9 by omega), ← add_assoc (G := ℕ), Nat.reduceAdd]
  --> ⊢ (if u ≠ 4294967296 then … + if m = trueMode n then (if d = 0 then F 1 else 0) + ((bitSum (p % 512) fun t => F (2 + t)) + bitSum (powTwo (bitCount (typeMask k 0)) - 1) fun t => F (11 + t)) else 0 else 0) = if u ≠ 4294967296 then (if d = 0 ∧ trueMode n = 1 then F 0 else 0) + … else 0
  rw [bitSum.eq_1 (_ - _), sum_nthBit powTwo_sub_one fun t => F (11 + t)]

theorem bitSum_pass (F : ℕ → M) : bitSum (passMask k v) F =
    ∑ j ∈ range (bitCount (typeMask k 1)), if dirPass (hashOf 0 (typeOther k j % 35184372088832) v) = 1 then F j else 0 := by
  have h (w) : hashOf 0 (w % 35184372088832) v = hashOf 0 w v := by
    simp only [hashOf_eq, spot, show 35184372088832 = 32 ^ 9 from rfl, digit_mod, Fin.is_lt, if_true]
  have e (f : ℕ → ℕ) (n) (h : n < 45) : ∑ t ∈ range n, f t =
      ∑ i ∈ range ((n + 6) / 7 % 8), ∑ j ∈ range ((if i % 8 * 7 % 64 + 7 < n then 7 else n - i % 8 * 7) % 8), f ((i % 8 * 7 % 64 + j % 8) % 64) := by
    have : List.range n = (List.range ((n + 6) / 7 % 8)).flatMap fun i =>
      (List.range ((if i % 8 * 7 % 64 + 7 < n then 7 else n - i % 8 * 7) % 8)).map fun j => (i % 8 * 7 % 64 + j % 8) % 64 := by revert n; /-> h : ∀ (w : ℕ), hashOf 0 (w % 35184372088832) v = hashOf 0 w v  ⊢ ∀ n < 45, … -/ decide +kernel
    simp only [Finset.sum, range_val, Multiset.range]
    --> ⊢ (Multiset.map (fun t => f t) ↑(List.range n)).sum = (Multiset.map (fun i => (Multiset.map (fun j => f ((i % 8 * 7 % 64 + j % 8) % 64)) ↑(List.range …)).sum) ↑(List.range ((n + 6) / 7 % 8))).sum
    simp only [this, ← Multiset.coe_bind, ← Multiset.map_coe, Multiset.map_bind, Multiset.sum_bind, Multiset.map_map, Function.comp]
  rw [← bitSum_sum fun _ => by rw [dirPass]; exact Nat.mod_lt _ two_pos, e _ _ (by have := kinds_le k; /-> this : bitCount (typeMask k 0) + bitCount (typeMask k 1) ≤ 44  ⊢ bitCount (typeMask k 1) < 45 -/ omega)]
  --> ⊢ bitSum (passMask k v) F = bitSum (∑ i ∈ range ((bitCount (typeMask k 1) + 6) / 7 % 8), ∑ j ∈ range ((if i % 8 * 7 % 64 + 7 < bitCount (typeMask k 1) then 7 else bitCount (typeMask k 1) - i % 8 * 7) % 8), dirPass (hashOf 0 (typeOther k ((i % 8 * 7 % 64 + j % 8) % 64) % 35184372088832) v) * powTwo ((i % 8 * 7 % 64 + j % 8) % 64)) F
  simp only [h]; /-> ⊢ bitSum (passMask k v) F = bitSum (∑ x ∈ …, ∑ x_1 ∈ range ((if x % 8 * 7 % 64 + 7 < bitCount (typeMask k 1) then 7 else bitCount (typeMask k 1) - x % 8 * 7) % 8), dirPass (hashOf 0 (typeOther k ((x % 8 * 7 % 64 + x_1 % 8) % 64)) v) * powTwo ((x % 8 * 7 % 64 + x_1 % 8) % 64)) F -/ simp only [passMask, typeTab_head, typeOther, dirPass, hashOf, if_true, add_zero, Nat.mod_mod]

/-- The sum over the links of one axis, as the macro lists them. -/
def axisSum (d m k v n u loss : ℕ) (F : ℕ → M) : M :=
  bitSum (ownMask d m k n u (if u = 4294967296 then 0 else pairWord k v)) (fun t => F (ownLink d m k n loss t + 33554432 * u)) +
  bitSum (if m = trueMode n then passMask k v else 0) fun t => if otherLink d k v n t ≠ 0 then F (otherLink d k v n t) else 0

theorem sum_cat (F G : ℕ → M) : (∑ j ∈ range (a + b), if j < a then F j else G j) = ∑ j ∈ range a, F j + ∑ j ∈ range b, G (a + j) := by
  rw [sum_range_add, sum_ite_of_true fun _ => mem_range.1, sum_ite_of_false (by simp)]

theorem sum_nodeLink (m p q : ℕ) (F : ℕ → ℕ → M) :
    ∑ j ∈ range (nodeCount m p q), F (if j < nodeCountX m p q then 0 else 1) (nodeLink m p q j) =
    let n := nodeDeg p q; let u := nodeView p q; let k := typeOf (sortCode 0 q p) n
    axisSum 0 m (typeOf p n) q n u ((if u = 4294967296 then 0 else pairWord (typeOf p n) q) / 512 +
      (if u = 4294967296 then 0 else pairWord k (sortCode 1 q p)) / 512) (F 0) + axisSum 1 m k (sortCode 1 q p) n u 0 (F 1) := by
  delta nodeCount nodeCountX nodeLink; extract_lets n u r a b f g c e w h i p' q' s t cs x y z lk
  --> n u r a b f g c e : ℕ;  w : ℕ → ℕ;  h i p' q' s t cs x y z : ℕ;  lk : ℕ → ℕ
  --> ⊢ ∑ j ∈ range z, F (if j < x then 0 else 1) (lk j) = axisSum 0 m (typeOf p n) q n u (… + (if u = 4294967296 then 0 else pairWord b (sortCode 1 q p)) / 512) (F 0) + axisSum 1 m b (sortCode 1 q p) n u 0 (F 1)
  simp only [lk, apply_ite₂ F]; rw [show z = x + (bitCount t + bitCount i) from add_assoc .., sum_cat]
  --> ⊢ ∑ j ∈ range x, F 0 (if j < cs then ownLink 0 m a n (p' / 512 + q' / 512) (nthBit s j) + 33554432 * u else w (nthBit h (j - cs))) + ∑ j ∈ range (bitCount t + bitCount i), F 1 (if x + j < y then ownLink 1 m b n 0 (nthBit t (x + j - x)) + 33554432 * u else w (c + nthBit i (x + j - y))) = …
  simp only [apply_ite (F _), y, add_lt_add_iff_left, Nat.add_sub_add_left, x, sum_cat, Nat.add_sub_cancel_left]
  --> ⊢ ∑ j ∈ range cs, F 0 (… + 33554432 * u) + ∑ x ∈ range (bitCount h), F 0 (w (nthBit h x)) + (∑ j ∈ range (bitCount t), F 1 (ownLink 1 m b n 0 (nthBit t j) + 33554432 * u) + ∑ x ∈ range (bitCount i), F 1 (w (c + nthBit i x))) = …
  refine congrArg₂ _ (congrArg _ ((bitSum_keep w fun j => F 0 (w j)).trans ?_)) (congrArg _ ((bitSum_keep (w <| c + ·) fun j => F 1 (w (c + j))).trans ?_))
  --> ⊢ (∑ j ∈ range c, if w j ≠ 0 then F 0 (w j) else 0) = bitSum (if m = trueMode n then passMask (typeOf p n) q else 0) fun t => if otherLink 0 (typeOf p n) q n t ≠ 0 then F 0 (otherLink 0 (typeOf p n) q n t) else 0
  · exact sum_congr rfl fun j hj => by rw [show w j = _ from if_pos (mem_range.1 hj)]
  --> ⊢ (∑ j ∈ range e, if w (c + j) ≠ 0 then F 1 (w (c + j)) else 0) = bitSum (if m = trueMode n then passMask b (sortCode 1 q p) else 0) fun t => if otherLink 1 b (sortCode 1 q p) n t ≠ 0 then F 1 (otherLink 1 b (sortCode 1 q p) n t) else 0
  · exact sum_congr rfl fun j _ => by rw [show w (c + j) = _ from if_neg (by simp), Nat.add_sub_cancel_left]

theorem axisSum_le : axisSum d m k v n u l (fun _ => 1) ≤ 55 := by
  have h (p) : bitSum (p % 512) (fun _ => 1) ≤ 9 := by simpa [bitSum] using bitCount_le (n := 9) (Nat.mod_lt p (by decide))
  --> h : ∀ (p : ℕ), (bitSum (p % 512) fun x => 1) ≤ 9
  have i (p : Prop) [Decidable p] (a : ℕ) : (if p then a else 0) ≤ a := by split_ifs <;> simp
  rw [axisSum, bitSum_own, bitSum_ite, bitSum_pass]
  refine (add_le_add ((i ..).trans (add_le_add (i ..) ((i ..).trans (add_le_add (i ..) (add_le_add (h _) le_rfl)))))
    ((i ..).trans (sum_le_sum fun _ _ => (i ..).trans (i ..)))).trans ?_
  --> ⊢ 1 + (1 + (9 + ∑ j ∈ range (bitCount (typeMask k 0)), 1)) + ∑ i ∈ range (bitCount (typeMask k 1)), 1 ≤ 55
  have := kinds_le k; simp only [← card_eq_sum_ones, card_range]; /-> this : bitCount (typeMask k 0) + bitCount (typeMask k 1) ≤ 44  ⊢ 1 + (1 + (9 + bitCount (typeMask k 0))) + bitCount (typeMask k 1) ≤ 55 -/ omega

theorem field_eq (x y : ℕ) (e : l = x + a * (w + b * y)) (hx : x < a) (hw : w < b) : l / a % b = w := by
  rw [e, Nat.add_mul_div_left _ _ hx.pos, Nat.div_eq_of_lt hx, zero_add, Nat.add_mul_mod_self_left, Nat.mod_eq_of_lt hw]

theorem axisSum_axis (h : d < 2) : axisSum d m k v n u l (fun l => if l / 2048 % 2 = d then 0 else 1) = 0 := by
  have a (t : ℕ) : (ownLink d m k n l t + 33554432 * u) / 2048 % 2 = d := by
    simp only [ownLink, laneOf]; generalize _ / powTwo _ = x; split_ifs
    --> x : ℕ;  h✝ : 11 ≤ t
    --> ⊢ (2048 * d + 8192 * n + (typeTab (64 * k + 1 + (t - 10)) / 35184372088832 % 2048 + 131072 * (typeTab (64 * k + 1 + (t - 10)) / 72057594037927936)) + 33554432 * u) / 2048 % 2 = d
    iterate 3 omega
    --> x : ℕ;  h✝² : ¬11 ≤ t;  h✝¹ : ¬t = 1;  h✝ : ¬t = 0
    --> ⊢ (2048 * d + 8192 * n + (786433 + 66 * (x % 32)) + 33554432 * u) / 2048 % 2 = d
    exact field_eq (1 + 66 * (x % 32)) (2 * n + 192 + 8192 * u) (by ring) (by omega) h
  have b (t : ℕ) (e : otherLink d k v n t ≠ 0) : otherLink d k v n t / 2048 % 2 = d := by
    simp only [otherLink] at e ⊢; rw [if_neg (ite_ne_left_iff.1 e).1]; clear e; omega
  simp +contextual only [axisSum, bitSum, a, b, Ne, not_false_iff, if_true, ite_self, sum_const_zero, add_zero]

end Node

theorem nodeCountX_le : nodeCountX m p q ≤ nodeCount m p q := by
  delta nodeCountX nodeCount; extract_lets; /-> lkw✝ lk✝ : ℕ → ℕ  ⊢ lkx✝ ≤ lkn✝ -/ exact le_add_right le_self_add

theorem nodeCount_le : nodeCount m p q ≤ 110 := by
  simpa using (sum_nodeLink (M := ℕ) m p q fun _ _ => 1).trans_le (add_le_add axisSum_le axisSum_le)

theorem nodeLink_axis (h : k < nodeCount m p q) :
    nodeLink m p q k / 2048 % 2 = if k < nodeCountX m p q then 0 else 1 := by
  have := sum_nodeLink m p q fun d l => if l / 2048 % 2 = d then 0 else 1
  simp only [axisSum_axis two_pos, axisSum_axis one_lt_two, add_zero, sum_eq_zero_iff, Nat.zero_ne_one.ite_eq_left_iff] at this
  --> this : ∀ i ∈ range (nodeCount m p q), nodeLink m p q i / 2048 % 2 = if i < nodeCountX m p q then 0 else 1
  exact this k (mem_range.2 h)

namespace Node

/-- The link word with axis `d`, slot `s`, weight code `w`, and the source of kind `r` on `Q`. -/
def word (d s w r : ℕ) (Q : Finset Site) : ℕ := s + 2048 * d + 4096 * (2 * #Q + r) + 131072 * w + 33554432 * (viewOf Q + 8 * r)

def sideSum (P : Finset Site) (F : ℕ → ℕ → Finset Site → M) : M :=
  ∑ i ∈ blocked P, F (1 + 2 * blockLeg P i + 64 * blockLeg P i) 6 P + ∑ t ∈ moves P, F (mvSlot P t) (mvWt P t) (mvPat P t)

/-- The sum over the links of a node, from listed sources or not. -/
def linkSum (m : ℕ) (P : Finset Site) (F : ℕ → ℕ → ℕ → ℕ → Finset Site → M) : M :=
  (if trueMode #P = 1 then F 0 0 (21 - 10 * m) 1 P else 0) + if m = trueMode #P then
    F 0 0 (24 + 20 * #P - (loss P + loss (tr 1 P))) 0 P + (sideSum P (F 0 · · 0) + sideSum (tr 1 P) fun s w Q => F 1 s w 0 (tr 1 Q)) else 0

def onWords (F : ℕ → M) (d s w r : ℕ) (Q : Finset Site) : M := if viewOf Q = 4294967296 then 0 else F (word d s w r Q)

theorem termWeight_eq : termWeight w n m = wcode (w / 72057594037927936) n m := by rw [wcode, Nat.div_div_eq_div_mul, termWeight]

theorem mvWt_lt (h : t ∈ moves P) : 0 < mvWt P t ∧ mvWt P t < 256 := by
  have := (mem_moves.1 h).1; unfold mvWt wcode base; /-> this : t < 44  ⊢ (0 < if #P = #(mvPat P t) then if t / 4 < 9 then 11 else 23 - t / 4 else 2 - (if t / 4 < 9 then 11 else 23 - t / 4) / 4 % 2) ∧ (if #P = #(mvPat P t) then if t / 4 < 9 then 11 else 23 - t / 4 else 2 - (if t / 4 < 9 then 11 else 23 - t / 4) / 4 % 2) < 256 -/ split_ifs <;> omega

theorem sum_moves (hP : P ∈ pats) {F G H : ℕ → M}
    (h0 : ∀ t ∈ moves P, mvPat P t = P → F (typeMove (kind P) t) = H t)
    (h1 : ∀ t < 44, typeMove (kind P) t ≠ 0 → G (typeMove (kind P) t) = if t ∈ moves P then H t else 0) :
    bitSum (typeMask (kind P) 0) (F <| typeMove (kind P) ·) + ∑ j ∈ range (bitCount (typeMask (kind P) 1)), G (typeOther (kind P) j) = ∑ t ∈ moves P, H t := by
  have : moves P ⊆ {t ∈ range 44 | typeMove (kind P) t ≠ 0} := by rw [moves_def, ← filter_filter]; /-> ⊢ {t ∈ … | (sites (lanes (mvLanes P t) (code 1 P))).Nodup} ⊆ {t ∈ range 44 | typeMove (kind P) t ≠ 0} -/ exact filter_subset ..
  rw [← inter_eq_right.2 this, ← sum_ite_mem, ← sum_kinds, ← sum_nthBit (typeMask_eq ..), ← sum_nthBit (typeMask_eq ..)]
  --> ⊢ … = (∑ k ∈ range (bitCount (typeMask (kind P) 0)), if nthBit (typeMask (kind P) 0) k ∈ moves P then H (nthBit (typeMask (kind P) 0) k) else 0) + ∑ k ∈ range (bitCount (typeMask (kind P) 1)), if nthBit (typeMask (kind P) 1) k ∈ moves P then H (nthBit (typeMask (kind P) 1) k) else 0
  refine congrArg₂ _ ?_ ?_ <;> refine sum_congr rfl fun j hj => ?_ <;> have k := nthBit_mem (typeMask_eq ..) (mem_range.1 hj) <;>
    rw [kinds_def, mem_filter, mem_range] at k
  --> j : ℕ;  hj : j ∈ range (bitCount (typeMask (kind P) 0))
  --> k : nthBit (typeMask (kind P) 0) j < 44 ∧ typeMove (kind P) (nthBit (typeMask (kind P) 0) j) ≠ 0 ∧ (if typeMove (kind P) (nthBit (typeMask (kind P) 0) j) % 35184372088832 = typeLanes (kind P) then 0 else 1) = 0
  --> ⊢ (fun x => F (typeMove (kind P) x)) (nthBit (typeMask (kind P) 0) j) = if nthBit (typeMask (kind P) 0) j ∈ moves P then H (nthBit (typeMask (kind P) 0) j) else 0
  · generalize nthBit _ _ = t at *
    --> t : ℕ
    --> k : t < 44 ∧ typeMove (kind P) t ≠ 0 ∧ (if typeMove (kind P) t % 35184372088832 = typeLanes (kind P) then 0 else 1) = 0
    --> ⊢ (fun x => F (typeMove (kind P) x)) t = if t ∈ moves P then H t else 0
    rw [Nat.zero_ne_one.ite_eq_left_iff, typeLanes_kind hP, ← mvLanes] at k
    --> k : t < 44 ∧ typeMove (kind P) t ≠ 0 ∧ mvLanes P t = code 0 P
    have m := mem_moves.2 ⟨k.1, k.2.1, by rw [k.2.2, (codes_code hP).lists.sites]; /-> ⊢ P.val.Nodup -/ exact P.2⟩
    --> m : t ∈ moves P
    rw [if_pos m]; /-> ⊢ (fun x => F (typeMove (kind P) x)) t = H t -/ exact h0 t m (by rw [mvPat, k.2.2, (codes_code hP).patOf])
  --> j : ℕ;  hj : j ∈ range (bitCount (typeMask (kind P) 1))
  --> k : nthBit (typeMask (kind P) 1) j < 44 ∧ typeMove (kind P) (nthBit (typeMask (kind P) 1) j) ≠ 0 ∧ (if typeMove (kind P) (nthBit (typeMask (kind P) 1) j) % 35184372088832 = typeLanes (kind P) then 0 else 1) = 1
  --> ⊢ G (typeOther (kind P) j) = if nthBit (typeMask (kind P) 1) j ∈ moves P then H (nthBit (typeMask (kind P) 1) j) else 0
  · rw [typeOther_eq (mem_range.1 hj), h1 _ k.1 k.2.1]

theorem mask_tr (h : d < 2) : mask 0 (tr d P) = mask d P ∧ mask 1 (tr d P) = mask (1 - d) P := by
  interval_cases d <;> simp only [tr_zero, tr_one, mask_swap, Nat.reduceSub, and_self]

theorem joins_of {s : Slot} {X : Word} (h : Fits m X) (k : Fits n (s.move X)) (ok : s.Ok X) : s.Joins m n := by
  refine ⟨fun e => (h _).1 (ok e).1, fun l => ?_⟩
  --> l : Leg  ⊢ n.testBit ↑l = true ↔ m.testBit ↑l = true ∧ ¬(s.close = true ∧ s.Lowers l) ∨ s.Raises l
  rw [← h, ← k, Slot.move]
  --> ⊢ ((X l - if s.Lowers l then 1 else 0) + if s.Raises l then 1 else 0) ≠ 0 ↔ X l ≠ 0 ∧ ¬(s.close = true ∧ s.Lowers l) ∨ s.Raises l
  by_cases r : s.Raises l
  --> r : s.Raises l
  · simp only [eq_true r]; /-> ⊢ ((X l - if s.Lowers l then 1 else 0) + if True then 1 else 0) ≠ 0 ↔ … ∨ True -/ simp
  --> r : ¬s.Raises l
  by_cases e : s.Lowers l
  --> e : s.Lowers l
  · have := e.1 ▸ ok (e.1 ▸ e.2); simp only [eq_true e, eq_false r, this.2]; simp; /-> this : X l ≠ 0 ∧ (s.close = true ↔ X l = 1)  ⊢ ¬X l - 1 = 0 ↔ ¬X l = 0 ∧ ¬X l = 1 -/ omega
  --> e : ¬s.Lowers l
  · simp only [eq_false e, eq_false r]; /-> ⊢ ((X l - if False then 1 else 0) + if False then 1 else 0) ≠ 0 ↔ X l ≠ 0 ∧ ¬(s.close = true ∧ False) ∨ False -/ simp

theorem joins_id : Slot.id.Joins m m := by simp +contextual [Slot.Joins, Slot.id]

/-- The slot and the weight code are well formed, for a link along x from `Q` to `P`. -/
structure Good (P : Finset Site) (s w : ℕ) (Q : Finset Site) : Prop where
  lt : s < 2048 ∧ w < 256
  mem : Q ∈ pats
  slot : SlotWord s
  joins : (slotOf s).Joins (mask 0 P) (mask 0 Q)
  mask : mask 1 Q = mask 1 P

theorem good_mv (hP : P ∈ pats) (ht : t ∈ moves P) : Good P (mvSlot P t) (mvWt P t) (mvPat P t) := by
  obtain ⟨A, B, rfl, h, e⟩ := arc_of_mem hP ht
  --> A B : Finset Site;  hP : pat A ∈ pats;  ht : t ∈ moves (pat A);  h : Arc (mvSlot (pat A) t) A B
  --> e : mvPat (pat A) t = pat B  ⊢ Good (pat A) (mvSlot (pat A) t) (mvWt (pat A) t) (mvPat (pat A) t)
  obtain ⟨a, b, c, d⟩ := h.via.spec
  --> a : mvSlot (pat A) t < 2048;  b : SlotWord (mvSlot (pat A) t)
  --> c : (slotOf (mvSlot (pat A) t)).Ok (len 0 A)
  --> d : (slotOf (mvSlot (pat A) t)).move (len 0 A) = len 0 B
  refine ⟨⟨a, (mvWt_lt ht).2⟩, (codes_mv hP ht).mem, b, ?_, ?_⟩ <;> rw [e, mask_pat h.src.2, mask_pat h.tgt.2]
  --> ⊢ (slotOf (mvSlot (pat A) t)).Joins (mask 0 A) (mask 0 B)
  exacts [joins_of (fits_len 0 A) (by rw [d]; exact fits_len 0 B) c, by rw [mask, h.len, mask]]

theorem sideSum_congr (hP : P ∈ pats) {F G : _ → _ → _ → M} (h : ∀ s w Q, Good P s w Q → F s w Q = G s w Q) : sideSum P F = sideSum P G := by
  refine congrArg₂ (· + ·) (sum_congr rfl fun i hi => h _ _ _ ?_) (sum_congr rfl fun t ht => h _ _ _ (good_mv hP ht))
  --> i : Fin 9;  hi : i ∈ blocked P  ⊢ Good P (1 + 2 * blockLeg P i + 64 * blockLeg P i) 6 P
  have n := (mem_filter.1 (blocked_def P ▸ hi)).2.2; have o := blockLeg_open hP n
  --> n : blockLeg P i ≠ 0;  o : (mask 0 P).testBit ↑(Fin.ofNat 20 (blockLeg P i)) = true
  have b : blockLeg P i < 20 ∧ blockLeg P i ≠ 1 := legAfter_lt ..
  have e := word_fields one_lt_two b.1 b.1
  --> e : have s := 1 + 2 * blockLeg P i + 64 * blockLeg P i; s % 2 = 1 ∧ s / 2 % 32 = blockLeg P i ∧ s / 64 % 32 = blockLeg P i ∧ s < 2048
  refine ⟨⟨e.2.2.2, by decide⟩, hP, ?_, ?_, rfl⟩ <;> simp only [SlotWord, slotOf, e]
  --> ⊢ blockLeg P i < 20 ∧ blockLeg P i < 20 ∧ blockLeg P i ≠ 1 ∧ blockLeg P i ≠ 1 ∧ (blockLeg P i = 0 → 1 = 0) ∧ (True → blockLeg P i = 0 ∨ True)
  · simp [b, n]
  --> ⊢ { dn := Fin.ofNat 20 (blockLeg P i), up := Fin.ofNat 20 (blockLeg P i), close := decide True }.Joins (mask 0 P) (mask 0 P)
  · exact ⟨fun _ => o, fun l => ⟨fun k => (em' _).imp_left fun n => ⟨k, (n ·.2)⟩, (·.elim (·.1) (·.1 ▸ o))⟩⟩

theorem linkSum_congr (hP : P ∈ pats) {F G : _ → _ → _ → _ → _ → M}
    (h : ∀ d < 2, ∀ r < 2, ∀ s w Q, Good (tr d P) s w (tr d Q) → F d s w r Q = G d s w r Q) : linkSum m P F = linkSum m P G := by
  have k {r w} (hr : r < 2) (hw : w < 256) := h 0 two_pos r hr 0 w P ⟨⟨by decide, hw⟩, hP, by simp [SlotWord], joins_id, rfl⟩
  --> k : ∀ {r w : ℕ}, r < 2 → w < 256 → F 0 0 w r P = G 0 0 w r P
  have := (mem_pats.1 hP).2.1
  --> this : #P ≤ 9
  rw [linkSum, k one_lt_two (by omega), k two_pos (by omega), sideSum_congr hP (h 0 two_pos 0 two_pos),
    sideSum_congr (tr_mem hP 1) fun s w Q g => h 1 one_lt_two 0 two_pos s w (tr 1 Q) (by rwa [tr_tr]), linkSum]

theorem Good.fields (g : Good P s w (tr d Q)) (hd : d < 2) (hr : r < 2) : let l := word d s w r Q
    Q ∈ pats ∧ SlotWord l ∧ l / 33554432 = viewOf Q + 8 * r ∧ l / 131072 % 256 = w ∧ l / 4096 % 32 = 2 * #Q + r ∧
      ∀ a, slotOn a l = if d = a then slotOf s else .id := by
  intro l
  --> l : ℕ
  --> ⊢ Q ∈ pats ∧ SlotWord l ∧ l / 33554432 = viewOf Q + 8 * r ∧ l / 131072 % 256 = w ∧ l / 4096 % 32 = 2 * #Q + r ∧ ∀ (a : ℕ), slotOn a l = if d = a then slotOf s else Slot.id
  have hQ : Q ∈ pats := by simpa only [tr_tr] using tr_mem g.mem d
  have := (mem_pats.1 hQ).2.1; have := g.lt; have : l = _ := word.eq_1 ..
  --> this✝¹ : #Q ≤ 9;  this✝ : s < 2048 ∧ w < 256
  --> this : l = s + 2048 * d + 4096 * (2 * #Q + r) + 131072 * w + 33554432 * (viewOf Q + 8 * r)
  clear_value l
  have e : l / 64 % 32 = s / 64 % 32 ∧ l / 2 % 32 = s / 2 % 32 ∧ l % 2 = s % 2 ∧ l / 2048 % 2 = d ∧
      l / 33554432 = viewOf Q + 8 * r ∧ l / 4096 % 32 = 2 * #Q + r ∧ l / 131072 % 256 = w := by
    refine ⟨?_, ?_, ?_, ?_, ?_, ?_, field_eq (s + 2048 * d + 4096 * (2 * #Q + r)) (viewOf Q + 8 * r) ?_ ?_ ?_⟩ <;> omega
  simp only [SlotWord, slotOn, slotOf, e, hQ, true_and, implies_true, and_true]; /-> ⊢ s / 64 % 32 < 20 ∧ s / 2 % 32 < 20 ∧ s / 64 % 32 ≠ 1 ∧ s / 2 % 32 ≠ 1 ∧ (s / 64 % 32 = 0 → s % 2 = 0) ∧ (s / 64 % 32 = s / 2 % 32 → s / 64 % 32 = 0 ∨ s % 2 = 1) -/ exact g.slot

variable [Checked]

theorem viewOf_tr (hP : P ∈ pats) : viewOf (tr d P) = 4294967296 ↔ viewOf P = 4294967296 := by
  unfold tr; split_ifs; /-> h✝ : d = 0  ⊢ viewOf P = 4294967296 ↔ viewOf P = 4294967296 -/ exacts [.rfl, viewOf_swap hP]

theorem pass_of_listed (h : Codes p q P) (n : viewOf P ≠ 4294967296) : dirPass (hashOf 0 p q) = 1 :=
  have k := viewOf_spec h.mem n
  (found k.1 (by rw [k.2.2]; exact h.lists)).2

theorem findView_codes (h : Codes p q P) : findView p q = if viewOf P = 4294967296 then 68719476736 else 16 * viewOf P + #P := by
  have e := h.nodeView; rw [nodeView] at e
  --> e : findView p q / 16 = viewOf P
  by_cases n : findView p q = 68719476736
  --> n : findView p q = 68719476736
  · rw [← e, n, if_pos rfl]
  --> n : ¬findView p q = 68719476736
  obtain ⟨a, -, b, c⟩ := findView_spec h.small h.swap.small n
  --> a : nodeView p q < 16 * patCount;  b : Lists (lanes p q) (viewPat (nodeView p q))
  --> c : findView p q % 16 = #(viewPat (nodeView p q))
  rw [b.unique h.lists] at c; rw [h.nodeView] at a
  --> a : viewOf P < 16 * patCount;  c : findView p q % 16 = #P
  have := patCount_le; /-> this : 0 < patCount ∧ patCount ≤ 67108864 -/ rw [if_neg] <;> omega

theorem sum_side (hP : P ∈ pats) (F : ℕ → M) : let G t := F (ownLink d m (kind P) #P l t + 33554432 * viewOf (tr d P))
    (if viewOf (tr d P) = 4294967296 then 0 else bitSum (pairWord (kind P) (code 1 P) % 512) (fun i => G (2 + i)) +
      ∑ j ∈ range (bitCount (typeMask (kind P) 0)), G (11 + j)) +
    bitSum (passMask (kind P) (code 1 P)) (fun t => if otherLink d (kind P) (code 1 P) #P t ≠ 0 then F (otherLink d (kind P) (code 1 P) #P t) else 0) =
    sideSum P fun s w Q => onWords F d s w 0 (tr d Q) := by
  intro G
  --> G : ℕ → M
  --> ⊢ ((if viewOf (tr d P) = 4294967296 then 0 else (bitSum (pairWord (kind P) (code 1 P) % 512) fun i => G (2 + i)) + ∑ j ∈ range (bitCount (typeMask (kind P) 0)), G (11 + j)) + bitSum (passMask (kind P) (code 1 P)) fun t => if otherLink d (kind P) (code 1 P) (#P) t ≠ 0 then F (otherLink d (kind P) (code 1 P) (#P) t) else 0) = sideSum P fun s w Q => onWords F d s w 0 (tr d Q)
  let O (w) := let x := if d = 0 then findView (w % 35184372088832) (code 1 P) else findView (code 1 P) (w % 35184372088832)
    if x = 68719476736 then 0 else w / 35184372088832 % 2048 + 2048 * d + 8192 * (x % 16) + 131072 * termWeight w #P (x % 16) + 33554432 * (x / 16)
  have S {t} (ht : t < 44) (n) := ((typeMove_spec hP (fits_len 0 P) ht).2 n).2.2.2
  --> S : ∀ {t : ℕ}, t < 44 → typeMove (kind P) t ≠ 0 → Small (lane (mvLanes P t)) ∧ typeMove (kind P) t / 72057594037927936 = base (t / 4) ∧ typeMove (kind P) t / 2251799813685248 % 32 = drop (len 0 P) (lens (after P (len 0 P) (t / 4) (t % 2)))
  rw [sideSum, ← sum_moves hP (F := fun w => onWords F d (w / 35184372088832 % 2048) (w / 72057594037927936) 0 (tr d P))
    (G := fun w => if dirPass (hashOf 0 (w % 35184372088832) (code 1 P)) = 1 then if O w ≠ 0 then F (O w) else 0 else 0), bitSum_pass, ← add_assoc]
  · simp only [O, otherLink, onWords]
    refine congrArg (· + _) ?_
    --> ⊢ … = (∑ i ∈ blocked P, if viewOf (tr d P) = 4294967296 then 0 else F (word d (1 + 2 * blockLeg P i + 64 * blockLeg P i) 6 0 (tr d P))) + bitSum (typeMask (kind P) 0) fun x => if viewOf (tr d P) = 4294967296 then 0 else F (word d (typeMove (kind P) x / 35184372088832 % 2048) (typeMove (kind P) x / 72057594037927936) 0 (tr d P))
    split_ifs
    --> h✝ : viewOf (tr d P) = 4294967296  ⊢ 0 = ∑ x ∈ blocked P, 0 + bitSum (typeMask (kind P) 0) fun x => 0
    · simp only [bitSum, sum_const_zero, add_zero]
    --> h✝ : ¬viewOf (tr d P) = 4294967296
    --> ⊢ … = ∑ x ∈ blocked P, F (word d (1 + 2 * blockLeg P x + 64 * blockLeg P x) 6 0 (tr d P)) + bitSum (typeMask (kind P) 0) fun x => …
    rw [bitSum, sum_nthBit ((pairWord_eq hP).1.trans (sum_map _ Fin.valEmbedding _).symm) fun i => G (2 + i), sum_map]
    --> ⊢ ∑ x ∈ blocked P, G (2 + Fin.valEmbedding x) + … = …
    refine congrArg₂ _ ?_ ?_ <;> refine sum_congr rfl fun i hi => congrArg F ?_ <;> simp only [ownLink, word, card_tr, Fin.valEmbedding_apply]
    --> i : Fin 9;  hi : i ∈ blocked P  ⊢ (long)
    · rw [if_neg, if_neg, if_neg, show 2 + i.1 - 10 = 0 by omega, Nat.add_sub_cancel_left, laneOf_eq, legs_kind hP (mem_filter.1 (blocked_def P ▸ hi)).2.1.1] <;> omega
    --> i : ℕ;  hi : i ∈ range (bitCount (typeMask (kind P) 0))  ⊢ (long)
    · rw [if_pos, typeTab_self (mem_range.1 hi)] <;> omega
  --> ⊢ ∀ t ∈ moves P, mvPat P t = P → onWords F d (typeMove (kind P) t / 35184372088832 % 2048) (typeMove (kind P) t / 72057594037927936) 0 (tr d P) = onWords F d (mvSlot P t) (mvWt P t) 0 (tr d (mvPat P t))
  · intro t ht e
    --> t : ℕ;  ht : t ∈ moves P;  e : mvPat P t = P
    rw [mvWt, e, wcode, if_pos rfl, (S (mem_moves.1 ht).1 (mem_moves.1 ht).2.1).2.1, mvSlot]
  --> ⊢ ∀ t < 44, typeMove (kind P) t ≠ 0 → (if dirPass (hashOf 0 (typeMove (kind P) t % 35184372088832) (code 1 P)) = 1 then if O (typeMove (kind P) t) ≠ 0 then F (O (typeMove (kind P) t)) else 0 else 0) = if t ∈ moves P then onWords F d (mvSlot P t) (mvWt P t) 0 (tr d (mvPat P t)) else 0
  intro t ht n
  --> t : ℕ;  ht : t < 44;  n : typeMove (kind P) t ≠ 0
  simp only [O, termWeight_eq, (S ht n).2.1, ← mvLanes.eq_1, ← mvSlot.eq_1]
  by_cases h : t ∈ moves P
  --> h : t ∈ moves P  ⊢ (long)
  · have c := codes_mv hP h
    --> c : Codes (mvLanes P t) (code 1 P) (mvPat P t)  ⊢ (long)
    have : (if d = 0 then findView (mvLanes P t) (code 1 P) else findView (code 1 P) (mvLanes P t)) =
        if viewOf (tr d (mvPat P t)) = 4294967296 then 68719476736 else 16 * viewOf (tr d (mvPat P t)) + #(tr d (mvPat P t)) := by
      by_cases e : d = 0 <;> simp only [tr, e, if_true, if_false, findView_codes c, findView_codes c.swap]
    rw [this, if_pos h, onWords, word, card_tr]; clear this
    by_cases e : viewOf (tr d (mvPat P t)) = 4294967296 <;> simp only [e, if_true, if_false, Ne, not_true, ite_self]
    --> e : ¬viewOf (tr d (mvPat P t)) = 4294967296  ⊢ (long)
    rw [if_pos (pass_of_listed c (mt (viewOf_tr c.mem).2 e))]
    generalize viewOf _ = u at e
    --> u : ℕ;  e : ¬u = 4294967296  ⊢ (long)
    have := c.lists.card_le; have := (mvWt_lt h).1
    --> this✝ : #(mvPat P t) ≤ 9;  this : 0 < mvWt P t  ⊢ (long)
    simp only [show 16 * u + #(mvPat P t) ≠ 68719476736 ∧ (16 * u + #(mvPat P t)) % 16 = #(mvPat P t) ∧ (16 * u + #(mvPat P t)) / 16 = u by omega, if_false, ← mvWt.eq_1]
    --> ⊢ (if ¬mvSlot P t + 2048 * d + 8192 * #(mvPat P t) + 131072 * mvWt P t + 33554432 * u = 0 then F (mvSlot P t + 2048 * d + 8192 * #(mvPat P t) + 131072 * mvWt P t + 33554432 * u) else 0) = F (mvSlot P t + 2048 * d + 4096 * (2 * #(mvPat P t) + 0) + 131072 * mvWt P t + 33554432 * (u + 8 * 0))
    exact (if_pos (by omega)).trans (congrArg F (by omega))
  --> h : t ∉ moves P  ⊢ (long)
  have a := (S ht n).1; have b := (codes_code hP).swap.small
  --> a : Small (lane (mvLanes P t));  b : Small (lane (code 1 P))  ⊢ (long)
  have k {Q} (L : Lists (lanes (mvLanes P t) (code 1 P)) Q) := h (mem_moves.2 ⟨ht, n, L.sites ▸ Q.2⟩)
  --> k : ∀ {Q : Finset Site}, Lists (lanes (mvLanes P t) (code 1 P)) Q → False  ⊢ (long)
  simp only [of_not_not fun n => k (findView_spec a b n).2.2.1, of_not_not fun n => k ((findView_spec b a n).2.2.1.map Prod.swap_injective rfl),
    h, ite_self, if_true, if_false, Ne, not_true]

theorem sum_linkWords (hP : P ∈ pats) (F : ℕ → M) : ((linkWords m P).map F).sum = linkSum m P (onWords F) := by
  rw [linkWords, List.map_map, ← List.sum_toFinset _ List.nodup_range, List.toFinset_range]
  --> ⊢ (range (nodeCount m (code 0 P) (code 1 P))).sum (F ∘ nodeLink m (code 0 P) (code 1 P)) = linkSum m P (onWords F)
  refine (sum_nodeLink _ _ _ fun _ => F).trans ?_
  have a := sum_side (d := 0) (m := m) (l := loss P + loss (tr 1 P)) hP F; have b := sum_side (d := 1) (m := m) (l := 0) (tr_mem hP 1) F
  simp only [tr_zero, tr_tr, card_tr] at a b
  have e : typeOf (code 0 (tr 1 P)) #P = kind (tr 1 P) := by rw [kind, card_tr]
  simp only [nodeDeg_code hP, ← code_swap hP, ← tr_one, e, ← kind.eq_1, ← viewOf.eq_1, axisSum, bitSum_own, bitSum_ite, linkSum, ← a, ← b]
  clear a b e
  by_cases h : viewOf P = 4294967296 <;> simp only [onWords, h, if_true, if_false, Ne, not_true, not_false_iff, zero_add, ite_self, true_and, false_and,
    one_ne_zero, (pairWord_eq hP).2, (pairWord_eq (tr_mem hP 1)).2]
  --> h : viewOf P = 4294967296  ⊢ (long)
  · exact ite_add_zero.symm
  --> h : ¬viewOf P = 4294967296  ⊢ (long)
  have (l : ℕ) : ownLink 0 m (kind P) #P l 0 + 33554432 * viewOf P = word 0 0 (21 - 10 * m) 1 P ∧
      ownLink 0 m (kind P) #P l 1 + 33554432 * viewOf P = word 0 0 (24 + 20 * #P - l) 0 P := by
    simp only [ownLink, word, Nat.reduceLeDiff, zero_ne_one, if_true, if_false]; /-> ⊢ 2048 * 0 + 8192 * #P + (268439552 + 131072 * (21 - 10 * m)) + 33554432 * viewOf P = 0 + 2048 * 0 + 4096 * (2 * #P + 1) + 131072 * (21 - 10 * m) + 33554432 * (viewOf P + 8 * 1) ∧ 2048 * 0 + 8192 * #P + 131072 * (24 + 20 * #P - l) + 33554432 * viewOf P = 0 + 2048 * 0 + 4096 * (2 * #P + 0) + 131072 * (24 + 20 * #P - l) + 33554432 * (viewOf P + 8 * 0) -/ constructor <;> ring
  simp only [this]
  by_cases k : m = trueMode #P <;> simp only [k, if_true, if_false, add_assoc, add_zero]

end Node

theorem inLink_of_mem [Checked] (hP : P ∈ pats) (h : l ∈ linkWords m P) : InLink P l := by
  classical
  suffices ((linkWords m P).map fun l => if InLink P l then 0 else 1).sum = 0 by
    --> this : (List.map (fun l => if InLink P l then 0 else 1) (linkWords m P)).sum = 0
    simpa using List.sum_eq_zero_iff.1 this _ (List.mem_map_of_mem h)
  rw [sum_linkWords hP, linkSum_congr hP (G := 0)]
  --> ⊢ linkSum m P 0 = 0
  · simp only [linkSum, Node.sideSum, Pi.zero_apply, sum_const_zero, add_zero, ite_self]
  --> ⊢ ∀ d < 2, ∀ r < 2, ∀ (s w : ℕ) (Q : Finset Site), Good (tr d P) s w (tr d Q) → onWords … d s w r Q = 0 d s w r Q
  refine fun d hd r hr s w Q g => ite_eq_left_iff.2 fun n => if_pos ?_
  --> d : ℕ;  hd : d < 2;  r : ℕ;  hr : r < 2;  s w : ℕ;  Q : Finset Site;  g : Good (tr d P) s w (tr d Q)
  --> n : ¬viewOf Q = 4294967296  ⊢ InLink P (word d s w r Q)
  obtain ⟨hQ, hs, e⟩ := g.fields hd hr
  --> hQ : Q ∈ pats;  hs : SlotWord (word d s w r Q)
  --> e : word d s w r Q / 33554432 = viewOf Q + 8 * r ∧ word d s w r Q / 131072 % 256 = w ∧ word d s w r Q / 4096 % 32 = 2 * #Q + r ∧ ∀ (a : ℕ), slotOn a (word d s w r Q) = if d = a then slotOf s else Slot.id
  obtain ⟨a, b, c⟩ := viewOf_spec hQ n
  --> a : viewOf Q < 16 * patCount;  b : viewOf Q % 16 < 8;  c : viewPat (viewOf Q) = Q
  replace c := (viewPat_congr (u := viewOf Q + 8 * r) (by omega)).trans c
  --> c : viewPat (viewOf Q + 8 * r) = Q
  refine ⟨hs, ?_, ?_, fun a ha => ?_⟩ <;> simp only [e, c] <;> clear e
  --> ⊢ viewOf Q + 8 * r < 16 * patCount
  iterate 2 omega
  --> a : ℕ;  ha : a < 2  ⊢ (if d = a then slotOf s else Slot.id).Joins (mask a P) (mask a Q)
  have j := g.joins; have k := g.mask
  --> j : (slotOf s).Joins (mask 0 (tr d P)) (mask 0 (tr d Q));  k : mask 1 (tr d Q) = mask 1 (tr d P)
  simp only [mask_tr hd] at j k
  --> j : (slotOf s).Joins (mask d P) (mask d Q);  k : mask (1 - d) Q = mask (1 - d) P
  split_ifs with e
  --> e : d = a  ⊢ (slotOf s).Joins (mask a P) (mask a Q)
  exacts [e ▸ j, by rw [show a = 1 - d by omega, k]; /-> e : ¬d = a  ⊢ Slot.id.Joins (mask (1 - d) P) (mask (1 - d) P) -/ exact joins_id]

end

end W
end

section -- W.Store
/-! # The stored blocks and their views -/

namespace W

open Finset Numerics

noncomputable section

/-- In units of `UnitOf (blockClass B)`. Entries beyond the ends of the orders are ignored. -/
def entry (B i j : ℕ) : ℤ := rowVal (blockRow B i) j - 4611686018427387904

def viewLen (d u : ℕ) : ℕ := ordLen (viewSide d u / 2)

/-- The word of row (`d = 0`) or column (`d = 1`) number `i`. -/
def viewWord (d u i : ℕ) : Word :=
  if viewSide d u % 2 = 0 then ordWord (viewSide d u / 2) i else (ordWord (viewSide d u / 2) i).mirror

def viewUnit (u : ℕ) : ℝ := (-1) ^ u * UnitOf (blockClass (u / 4))

irreducible_def view (u : ℕ) : Block := ∑ i ∈ range (viewLen 0 u), ∑ j ∈ range (viewLen 1 u),
  .single (viewWord 0 u i, viewWord 1 u j) (viewUnit u * entry (u / 4) i j)

def stored (B : ℕ) : Block := view (4 * B)

variable {B c d i j r u : ℕ} {a b : Word} {w : Word × Word}

theorem rowVal_of_le (h : r % 65536 ≤ j) : rowVal r j = 4611686018427387904 := if_neg h.not_gt

theorem rowVal_lt : rowVal r j < 2 ^ 64 := by
  have h (p q : Prop) [Decidable p] [Decidable q] (x y : ℕ) : (if p then if q ∧ x ≤ 18446744073709551615 then x else
      4611686018427355136 + y % 65536 else 4611686018427387904) < 2 ^ 64 := by split_ifs <;> omega
  exact h ..

theorem blockRow_of_le (h : blockRows B ≤ i) : blockRow B i = 0 := if_neg h.not_gt

theorem entry_ne_zero (h : entry B i j ≠ 0) : i < blockRows B ∧ j < blockRow B i % 65536 := by
  have : j < blockRow B i % 65536 := not_le.1 fun e => h (by rw [entry, rowVal_of_le e]; /-> e : blockRow B i % 65536 ≤ j  ⊢ ↑4611686018427387904 - 4611686018427387904 = 0 -/ rfl)
  exact ⟨not_le.1 fun e => by simp [blockRow_of_le e] at this, this⟩

theorem UnitOf_pos : 0 < UnitOf c := by unfold UnitOf; /-> ⊢ 0 < 1 / 2 ^ solUnit c -/ positivity

theorem UnitOf_le : UnitOf c ≤ 1 := div_le_one_of_le₀ (one_le_pow₀ one_le_two) (by positivity)

theorem abs_viewUnit : |viewUnit u| = UnitOf (blockClass (u / 4)) := by simp [viewUnit, abs_of_pos UnitOf_pos]

theorem view_pair (u : ℕ) (F G : Word → ℝ) : (view u).pair F G = viewUnit u *
    ∑ i ∈ range (viewLen 0 u), F (viewWord 0 u i) * ∑ j ∈ range (viewLen 1 u), entry (u / 4) i j * G (viewWord 1 u j) := by
  have (B : Block) : B.pair F G = Finsupp.linearCombination ℝ (fun w : Word × Word => F w.1 * G w.2) B := by
    simp only [Block.pair, Finsupp.linearCombination_apply, smul_eq_mul, mul_assoc]
  simp only [this, view_def, map_sum, Finsupp.linearCombination_single, smul_eq_mul, mul_sum]
  --> ⊢ ∑ x ∈ range (viewLen 0 u), ∑ x_1 ∈ range (viewLen 1 u), viewUnit u * ↑(entry (u / 4) x x_1) * (F (viewWord 0 u x) * G (viewWord 1 u x_1)) = ∑ x ∈ range (viewLen 0 u), ∑ i ∈ range (viewLen 1 u), viewUnit u * (F (viewWord 0 u x) * (↑(entry (u / 4) x i) * G (viewWord 1 u i)))
  exact sum_congr rfl fun i _ => sum_congr rfl fun j _ => by ring

theorem view_apply : view u (a, b) = ∑ i ∈ range (viewLen 0 u), ∑ j ∈ range (viewLen 1 u),
    if viewWord 0 u i = a ∧ viewWord 1 u j = b then viewUnit u * entry (u / 4) i j else 0 := by
  simp only [view_def, Finsupp.finsetSum_apply, Finsupp.single_apply, Prod.mk.injEq]

theorem view_ne_zero (h : view u (a, b) ≠ 0) :
    ∃ i < viewLen 0 u, ∃ j < viewLen 1 u, viewWord 0 u i = a ∧ viewWord 1 u j = b ∧ entry (u / 4) i j ≠ 0 := by
  obtain ⟨i, hi, h⟩ := exists_ne_zero_of_sum_ne_zero (view_apply ▸ h)
  --> i : ℕ;  hi : i ∈ range (viewLen 0 u)
  --> h : (∑ j ∈ range (viewLen 1 u), if viewWord 0 u i = a ∧ viewWord 1 u j = b then viewUnit u * ↑(entry (u / 4) i j) else 0) ≠ 0
  obtain ⟨j, hj, h⟩ := exists_ne_zero_of_sum_ne_zero h
  --> j : ℕ;  hj : j ∈ range (viewLen 1 u)
  --> h : (if viewWord 0 u i = a ∧ viewWord 1 u j = b then viewUnit u * ↑(entry (u / 4) i j) else 0) ≠ 0
  obtain ⟨e, h⟩ := ite_ne_right_iff.1 h
  --> e : viewWord 0 u i = a ∧ viewWord 1 u j = b;  h : viewUnit u * ↑(entry (u / 4) i j) ≠ 0
  exact ⟨i, mem_range.1 hi, j, mem_range.1 hj, e.1, e.2, Int.cast_ne_zero.1 (right_ne_zero_of_mul h)⟩

/-- W.Words proves the hypothesis. -/
theorem view_word (h : ∀ d, Set.InjOn (viewWord d u) (Set.Iio (viewLen d u))) (hi : i < viewLen 0 u) (hj : j < viewLen 1 u) :
    view u (viewWord 0 u i, viewWord 1 u j) = viewUnit u * entry (u / 4) i j := by
  rw [view_apply, sum_eq_single_of_mem i (mem_range.2 hi), sum_eq_single_of_mem j (mem_range.2 hj), if_pos ⟨rfl, rfl⟩]
  --> ⊢ ∀ b ∈ range (viewLen 1 u), b ≠ j → (if viewWord 0 u i = viewWord 0 u i ∧ viewWord 1 u b = viewWord 1 u j then viewUnit u * ↑(entry (u / 4) i b) else 0) = 0
  · exact fun k hk e => if_neg fun H => e (h 1 (mem_range.1 hk) hj H.2)
  --> ⊢ ∀ b ∈ range (viewLen 0 u), b ≠ i → (∑ j_1 ∈ range (viewLen 1 u), if viewWord 0 u b = viewWord 0 u i ∧ viewWord 1 u j_1 = viewWord 1 u j then viewUnit u * ↑(entry (u / 4) b j_1) else 0) = 0
  · exact fun k hk e => sum_eq_zero fun _ _ => if_neg fun H => e (h 0 (mem_range.1 hk) hi H.1)

theorem viewSide_div : viewSide d u / 2 = solOrder (2 * (u / 4 / 4) + (u / 4 + d) % 2) := by
  rw [viewSide, Nat.div_div_eq_div_mul]; norm_num1; /-> ⊢ (2 * solOrder (2 * (u / 16) + (u / 4 + d) % 2) + (if d = 0 then u else u / 2) % 2) / 2 = solOrder (2 * (u / 16) + (u / 4 + d) % 2) -/ omega

theorem viewSide_mod : viewSide d u % 2 = (if d = 0 then u else u / 2) % 2 := by rw [viewSide]; /-> ⊢ (2 * solOrder (2 * (u / 16) + (u / 4 + d) % 2) + (if d = 0 then u else u / 2) % 2) % 2 = (if d = 0 then u else u / 2) % 2 -/ omega

theorem view_eq_stored : view u (a, b) =
    (-1) ^ u * stored (u / 4) (if u % 2 = 0 then a else a.mirror, if u / 2 % 2 = 0 then b else b.mirror) := by
  have h (p : Prop) [Decidable p] (x a : Word) : (if p then x else x.mirror) = a ↔ x = if p then a else a.mirror := by
    split_ifs
    --> h✝ : p  ⊢ x = a ↔ x = a
    exacts [.rfl, Function.Involutive.eq_iff Word.mirror_mirror]
  have e : 4 * (u / 4) / 4 = u / 4 ∧ 4 * (u / 4) % 2 = 0 ∧ 4 * (u / 4) / 2 % 2 = 0 := by omega
  simp only [stored, view_apply, viewLen, viewWord, viewUnit, viewSide_div, viewSide_mod, e, if_true, one_ne_zero, if_false, h,
    mul_sum, mul_ite, mul_zero, pow_mul, show (-1 : ℝ) ^ 4 = 1 by norm_num, one_pow, one_mul, mul_assoc]

/-- W.Words proves the hypothesis. -/
theorem abs_view_le_of (h : ∀ d, Set.InjOn (viewWord d u) (Set.Iio (viewLen d u))) : |view u w| ≤ 2 ^ 64 := by
  obtain ⟨a, b⟩ := w
  --> a b : Word  ⊢ |(view u) (a, b)| ≤ 2 ^ 64
  by_cases e : view u (a, b) = 0
  --> e : (view u) (a, b) = 0
  · simp [e]
  --> e : ¬(view u) (a, b) = 0
  obtain ⟨i, hi, j, hj, rfl, rfl, -⟩ := view_ne_zero e
  --> i : ℕ;  hi : i < viewLen 0 u;  j : ℕ;  hj : j < viewLen 1 u
  --> e : ¬(view u) (viewWord 0 u i, viewWord 1 u j) = 0
  --> ⊢ |(view u) (viewWord 0 u i, viewWord 1 u j)| ≤ 2 ^ 64
  rw [view_word h hi hj, abs_mul, abs_viewUnit]
  --> ⊢ UnitOf (blockClass (u / 4)) * |↑(entry (u / 4) i j)| ≤ 2 ^ 64
  refine (mul_le_of_le_one_left (abs_nonneg _) UnitOf_le).trans ?_
  --> ⊢ |↑(entry (u / 4) i j)| ≤ 2 ^ 64
  have := @rowVal_lt j (blockRow (u / 4) i)
  --> this : rowVal (blockRow (u / 4) i) j < 2 ^ 64
  exact_mod_cast (by rw [entry, abs_le]; omega : |entry (u / 4) i j| ≤ 2 ^ 64)

end

end W
end

section -- W.Words
/-! # Look-up in orders. A side is `o = 2 * order + mirror`. -/

namespace W

open Finset Numerics

noncomputable section

def sideWord (o i : ℕ) : Word := if o % 2 = 0 then ordWord (o / 2) i else (ordWord (o / 2) i).mirror

abbrev listRank (z u : ℕ) : ℕ := TrieList (z / 68719476736 + 2 * u) % 262144

abbrev listRest (z u : ℕ) : ℕ := TrieList (z / 68719476736 + 2 * u + 1)

variable {m c l n o i j p q w x z : ℕ}

theorem LegCount_mod : LegCount (m % 2 ^ l) = opens m l := by
  have h (m : ℕ) : LegCount m = LegCount (m / 2) + m % 2 := by
    rw [LegCount]; split_ifs with h; /-> h : m = 0  ⊢ 0 = LegCount (m / 2) + m % 2 -/ exacts [by rw [h, LegCount]; rfl, rfl]
  induction l generalizing m with
  --> ⊢ LegCount (m % 2 ^ 0) = opens m 0
  | zero => rw [pow_zero, Nat.mod_one, LegCount]; /-> ⊢ (if 0 = 0 then 0 else LegCount (0 / 2) + 0 % 2) = opens m 0 -/ rfl
  | succ l ih =>
    --> ih : ∀ {m : ℕ}, LegCount (m % 2 ^ l) = opens m l  ⊢ LegCount (m % 2 ^ (l + 1)) = opens m (l + 1)
    rw [h, pow_succ', Nat.mod_mul_right_div_self, ih, Nat.mod_mul_right_mod]
    --> ⊢ opens (m / 2) l + m % 2 = opens m (l + 1)
    simp only [opens, Nat.count_succ', Nat.testBit_succ, Nat.testBit_zero]
    --> ⊢ Nat.count (fun x => (m / 2).testBit x = true) l + m % 2 = Nat.count (fun x => (m / 2).testBit x = true) l + if decide (m % 2 = 1) = true then 1 else 0
    grind

theorem LegCount_eq (h : m < 2 ^ 20) : LegCount m = opens m 20 := by rw [← LegCount_mod, Nat.mod_eq_of_lt h]

theorem LegPlace_eq (hm : IsMask m) (hl : l ≤ 20) : LegPlace (6 * m + l) = 128 ^ opens m l := by
  have := hm.mod
  --> this : m % 4 = 0
  rw [LegPlace, show (6 * m + l) / 24 * 4 = m by omega, show (6 * m + l) % 24 = l by omega, LegCount_mod,
    min_eq_right ((opens_mono hl).trans hm.le)]

theorem LegPlace_succ (hm : IsMask m) (l : Leg) : LegPlace (6 * m + (l + 1)) = LegPlace (6 * m + l) ↔ ¬m.testBit l := by
  simp [LegPlace_eq hm l.2, LegPlace_eq hm l.2.le, opens_succ]

theorem legLetter_eq (hm : IsMask m) (l : Leg) : legLetter m c l = decode m c l := by
  simp only [legLetter, LegPlace_succ hm, ite_not]
  --> ⊢ (if m.testBit ↑l = true then c / LegPlace (6 * m + ↑l) % 128 else 0) = decode m c l
  rw [LegPlace_eq hm l.2.le, decode]

theorem lt_solOrders (h : i < ordLen o) : o < solOrders := by_contra fun e => by simp [ordLen, e] at h

theorem Words.ite_one {P : Prop} [Decidable P] : (if P then 1 else 0) = 1 ↔ P := by simp

open Words

variable [Checked]

theorem opens_sideMask (h : o / 2 < solOrders) : opens (sideMask o) 20 ≤ 8 :=
  (LegCount_eq (Nat.mod_lt _ (by norm_num))).ge.trans (side_ok o (by omega)).2.1

theorem isMask_sideMask (h : o / 2 < solOrders) : IsMask (sideMask o) :=
  ⟨Nat.mod_lt _ (by norm_num), (side_ok o (by omega)).1, Nat.le_succ_of_le (opens_sideMask h)⟩

theorem ordLen_lt (o : ℕ) : ordLen o < 262144 := by
  by_cases h : o < solOrders
  --> h : o < solOrders
  · simpa using (side_ok (2 * o) (by omega)).2.2.1
  --> h : ¬o < solOrders
  · simp [ordLen, h]

theorem sideMask_even (h : o / 2 < solOrders) (e : o % 2 = 0) : sideMask o = solLegs (o / 2) :=
  (side_ok o (by omega)).2.2.2.1.resolve_left (by omega)

theorem testBit_sideMask (h : o / 2 < solOrders) (l : Leg) :
    (sideMask o).testBit l = (solLegs (o / 2)).testBit (if o % 2 = 0 then l else l.mirror) := by
  split_ifs with e
  --> e : o % 2 = 0  ⊢ (sideMask o).testBit ↑l = (solLegs (o / 2)).testBit ↑l
  · rw [sideMask_even h e]
  --> e : ¬o % 2 = 0  ⊢ (sideMask o).testBit ↑l = (solLegs (o / 2)).testBit ↑l.mirror
  rw [Nat.testBit_eq_decide_div_mod_eq, (side_ok o (by omega)).2.2.2.2 l l.2, ← Nat.testBit_eq_decide_div_mod_eq,
    sideMask_even (by omega) (by omega)]
  --> ⊢ (solLegs ((o + 1 - o % 2 * 2) / 2)).testBit (↑l + 1 - ↑l % 2 * 2) = (solLegs (o / 2)).testBit ↑l.mirror
  congr 2; /-> ⊢ (o + 1 - o % 2 * 2) / 2 = o / 2 -/ omega

section

variable (h : i < ordLen (o / 2))
include h

theorem Words.good : sideCode o i < 128 ^ opens (sideMask o) 20 ∧
    (o % 2 = 0 → decode (sideMask o) (sideCode o i) = ordWord (o / 2) i) ∧ ordRank o (sideCode o i) = i ∧
    (∀ l, let x := decode (sideMask o) (sideCode o i) l
      x = decode (sideMask (o + 1 - o % 2 * 2)) (sideCode (o + 1 - o % 2 * 2) i) l.mirror ∧
        (¬(sideMask o).testBit l ∨ 0 < x ∧ x < 127 ∧ x < letterCount (l / 2))) ∧
    ∀ e, ∀ w < 2, e + w ≤ opens (sideMask o) 20 → listGood o i (128 ^ e) w = 1 := by
  have ho := lt_solOrders h
  --> ho : o / 2 < solOrders
  have hm := isMask_sideMask ho
  --> hm : IsMask (sideMask o)
  obtain ⟨h1, h2, h3, h4, h5⟩ := ite_one.1 (word_ok o (by omega) i h)
  --> h1 : sideCode o i < LegPlace (6 * sideMask o + 20)
  --> h2 : o % 2 = 1 ∨ sideCode o i = solWord (solStart (o / 2) + i);  h3 : ordRank o (sideCode o i) = i
  --> h4 : ∀ l < 20, codeGood (sideMask o) (sideCode o i) (sideMask (o + 1 - o % 2 * 2)) (sideCode (o + 1 - o % 2 * 2) i) l = 1
  --> h5 : ∀ l < 2 * LegCount (sideMask o) + 1, listGood o i (128 ^ (l / 2)) (l % 2) = 1
  refine ⟨h1.trans_eq (LegPlace_eq hm le_rfl), fun e => ?_, h3, fun l => ?_, fun e w hw he => ?_⟩
  --> e : o % 2 = 0  ⊢ decode (sideMask o) (sideCode o i) = ordWord (o / 2) i
  · rw [h2.resolve_left (by omega), sideMask_even ho e, ordWord]
  --> l : Leg
  --> ⊢ let x := decode (sideMask o) (sideCode o i) l; x = decode (sideMask (o + 1 - o % 2 * 2)) (sideCode (o + 1 - o % 2 * 2) i) l.mirror ∧ (¬(sideMask o).testBit ↑l = true ∨ 0 < x ∧ x < 127 ∧ x < letterCount (↑l / 2))
  · rw [← legLetter_eq hm, ← legLetter_eq (isMask_sideMask (by omega)), ← LegPlace_succ hm]
    --> ⊢ let x := legLetter (sideMask o) (sideCode o i) ↑l; x = legLetter (sideMask (o + 1 - o % 2 * 2)) (sideCode (o + 1 - o % 2 * 2) i) ↑l.mirror ∧ (LegPlace (6 * sideMask o + (↑l + 1)) = LegPlace (6 * sideMask o + ↑l) ∨ …)
    exact ite_one.1 (h4 l l.2)
  --> e w : ℕ;  hw : w < 2;  he : e + w ≤ opens (sideMask o) 20
  · convert h5 (2 * e + w) (by rw [LegCount_eq hm.lt]; omega) using 3 <;> omega

theorem decode_sideCode : decode (sideMask o) (sideCode o i) = sideWord o i := by
  unfold sideWord
  --> ⊢ decode (sideMask o) (sideCode o i) = if o % 2 = 0 then ordWord (o / 2) i else (ordWord (o / 2) i).mirror
  split_ifs with e
  --> e : o % 2 = 0  ⊢ decode (sideMask o) (sideCode o i) = ordWord (o / 2) i
  · exact (good h).2.1 e
  --> e : ¬o % 2 = 0  ⊢ decode (sideMask o) (sideCode o i) = (ordWord (o / 2) i).mirror
  ext l
  --> l : Leg  ⊢ decode (sideMask o) (sideCode o i) l = (ordWord (o / 2) i).mirror l
  have : (o + 1 - o % 2 * 2) / 2 = o / 2 := by omega
  rw [((good h).2.2.2.1 l).1, (good (this ▸ h)).2.1 (by omega), this, Word.mirror]

theorem isCode_sideCode : IsCode (sideMask o) (sideCode o i) :=
  ⟨(good h).1, fun l => ⟨not_imp_comm.1 decode_of_not, fun e => (((good h).2.2.2.1 l).2.neg_resolve_left e).1.ne'⟩⟩

theorem fits_sideWord : Fits (sideMask o) (sideWord o i) := decode_sideCode h ▸ (isCode_sideCode h).fits

theorem sideWord_lt {l : Leg} (hl : sideWord o i l ≠ 0) : sideWord o i l < 127 ∧ sideWord o i l < letterCount (l / 2) :=
  decode_sideCode h ▸ (((good h).2.2.2.1 l).2.neg_resolve_left ((fits_sideWord h l).1 hl)).2

theorem ordRank_eq : ordRank o c = i ↔ sideCode o i = c := by
  refine ⟨fun e => ?_, fun e => e ▸ (good h).2.2.1⟩
  --> e : ordRank o c = i  ⊢ sideCode o i = c
  simp only [ordRank] at e
  --> e : (if trieNode o c 1 / 256 % 262144 < 262143 ∧ SideCode (SideInfo o / 1048576 + trieNode o c 1 / 256 % 262144) = c then trieNode o c 1 / 256 % 262144 else 262143) = i
  split_ifs at e with H
  --> H : trieNode o c 1 / 256 % 262144 < 262143 ∧ SideCode (SideInfo o / 1048576 + trieNode o c 1 / 256 % 262144) = c
  --> e : trieNode o c 1 / 256 % 262144 = i
  · exact e ▸ H.2
  --> H : ¬(trieNode o c 1 / 256 % 262144 < 262143 ∧ SideCode (SideInfo o / 1048576 + trieNode o c 1 / 256 % 262144) = c)
  --> e : 262143 = i
  · have := ordLen_lt (o / 2); /-> this : ordLen (o / 2) < 262144 -/ omega

theorem sideWord_inj (hj : j < ordLen (o / 2)) (e : sideWord o i = sideWord o j) : i = j := by
  rw [← decode_sideCode h, ← decode_sideCode hj] at e
  --> e : decode (sideMask o) (sideCode o i) = decode (sideMask o) (sideCode o j)
  rw [← (ordRank_eq h).2 ((isCode_sideCode h).inj (isCode_sideCode hj) e), ordRank_eq hj]

end

variable {M : Type*} [AddCommMonoid M]

theorem sum_ordRank (hn : n ≤ ordLen (o / 2)) (F : ℕ → M) :
    ∑ i ∈ range n, (if sideCode o i = c then F i else 0) = if ordRank o c < n then F (ordRank o c) else 0 := by
  simp only [← mem_range, ← sum_ite_eq]
  --> ⊢ (∑ i ∈ range n, if sideCode o i = c then F i else 0) = ∑ x ∈ range n, if ordRank o c = x then F x else 0
  exact sum_congr rfl fun i hi => if_congr (ordRank_eq ((mem_range.1 hi).trans_le hn)).symm rfl rfl

abbrev listCut (z n : ℕ) : ℕ := listFind (z / 262144 % 262144) (z / 68719476736) n

/-- Sums `F rank rest` over the part of the list `z` below `n`. -/
def listSum (z n : ℕ) (F : ℕ → ℕ → M) : M := ∑ u ∈ range (listCut z n), F (listRank z u) (listRest z u)

omit [Checked] in
theorem listHalve_spec (k s n : ℕ) :
    listHalve k s n ≤ k ∧ ∀ c ≤ k, (∀ u < k, TrieList (s + 2 * u) % 262144 < n ↔ u < c) → listHalve k s n = c := by
  induction k using Nat.strong_induction_on generalizing s with | _ k ih
  --> ih : ∀ m < k, ∀ (s : ℕ), listHalve m s n ≤ m ∧ ∀ c ≤ m, (∀ u < m, TrieList (s + 2 * u) % 262144 < n ↔ u < c) → listHalve m s n = c
  rw [listHalve]
  dsimp only
  generalize e : (k - k / 2) * (if TrieList (s + k / 2 * 2) % 262144 < n then 1 else 0) = h
  --> h : ℕ;  e : ((k - k / 2) * if TrieList (s + k / 2 * 2) % 262144 < n then 1 else 0) = h
  --> ⊢ (if k < 2 then h else h + listHalve (k / 2) (s + 2 * h) n) ≤ k ∧ ∀ c ≤ k, … → (if k < 2 then h else h + listHalve (k / 2) (s + 2 * h) n) = c
  rw [mul_boole, mul_comm] at e
  --> e : (if TrieList (s + 2 * (k / 2)) % 262144 < n then k - k / 2 else 0) = h
  have hk : h ≤ k - k / 2 := by split at e <;> omega
  constructor
  --> ⊢ (if k < 2 then h else h + listHalve (k / 2) (s + 2 * h) n) ≤ k
  · split; /-> h✝ : k < 2  ⊢ h ≤ k -/ exacts [by omega, by have := (ih (k / 2) (by omega) (s + 2 * h)).1; /-> h✝ : ¬k < 2;  this : listHalve (k / 2) (s + 2 * h) n ≤ k / 2  ⊢ h + listHalve (k / 2) (s + 2 * h) n ≤ k -/ omega]
  --> ⊢ ∀ c ≤ k, (∀ u < k, TrieList (s + 2 * u) % 262144 < n ↔ u < c) → (if k < 2 then h else h + listHalve (k / 2) (s + 2 * h) n) = c
  intro c hc H
  --> c : ℕ;  hc : c ≤ k;  H : ∀ u < k, TrieList (s + 2 * u) % 262144 < n ↔ u < c
  have : h ≤ c ∧ c ≤ h + k / 2 := by have := H (k / 2); clear ih H; /-> this : k / 2 < k → (TrieList (s + 2 * (k / 2)) % 262144 < n ↔ k / 2 < c) -/ grind
  split
  --> h✝ : k < 2  ⊢ h = c
  · omega
  --> h✝ : ¬k < 2  ⊢ h + listHalve (k / 2) (s + 2 * h) n = c
  rw [(ih (k / 2) (by omega) _).2 (c - h) (by omega) fun u _ => by rw [add_assoc, ← mul_add, H] <;> omega]
  --> ⊢ h + (c - h) = c
  omega

omit [Checked] in
theorem listFind_spec (k s n : ℕ) :
    listFind k s n ≤ k ∧ ∀ c ≤ k, (∀ u < k, TrieList (s + 2 * u) % 262144 < n ↔ u < c) → listFind k s n = c := by
  have e (x) : ((if n ≤ 262144 then n else 262144) + 262143 - x % 262144) / 262144 = if x % 262144 < n then 1 else 0 := by split_ifs <;> omega
  simp only [listFind, e]
  simp only [← min_def]
  refine iteInduction (motive := fun x => x ≤ k ∧ ∀ c ≤ k, (∀ u < k, TrieList (s + 2 * u) % 262144 < n ↔ u < c) → x = c) (fun _ => listHalve_spec k s n) fun h => ⟨min_le_left .., fun c hc H => ?_⟩
  --> h : ¬(k / 8 * if TrieList (s + 2 * min 7 (k - 1)) % 262144 < n then 1 else 0) ≠ 0;  c : ℕ;  hc : c ≤ k
  --> H : ∀ u < k, TrieList (s + 2 * u) % 262144 < n ↔ u < c  ⊢ (long)
  obtain rfl | h0 := eq_or_ne k 0
  --> h : ¬(0 / 8 * if TrieList (s + 2 * min 7 (0 - 1)) % 262144 < n then 1 else 0) ≠ 0;  hc : c ≤ 0
  --> H : ∀ u < 0, TrieList (s + 2 * u) % 262144 < n ↔ u < c  ⊢ (long)
  · simp [Nat.le_zero.1 hc]
  --> h0 : k ≠ 0  ⊢ (long)
  have (u : ℕ) : TrieList (s + 2 * min u (k - 1)) % 262144 < n ↔ u < c ∨ c = k := (H _ (by omega)).trans (by omega)
  simp only [this] at h ⊢
  --> h : ¬(k / 8 * if 7 < c ∨ c = k then 1 else 0) ≠ 0
  --> ⊢ min k (((4 * if 3 < c ∨ c = k then 1 else 0) + 2 * if (4 * if 3 < c ∨ c = k then 1 else 0) + 1 < c ∨ c = k then 1 else 0) + if ((4 * if 3 < c ∨ c = k then 1 else 0) + 2 * if (4 * if 3 < c ∨ c = k then 1 else 0) + 1 < c ∨ c = k then 1 else 0) < c ∨ c = k then 1 else 0) = c
  clear * - h hc
  grind

theorem Words.sum_list (h : listSound o q c z = 1)
    (H : ∀ i < n, sideCode o i % q = c → ∃ u < z / 262144 % 262144, listRank z u = i) (F : ℕ → ℕ → M) :
    ∑ i ∈ range n, (if sideCode o i % q = c then F i (sideCode o i / q) else 0) = listSum z n F := by
  obtain ⟨hc, h⟩ := ite_one.1 h
  --> hc : c < q
  --> h : ∀ u < z / 262144 % 262144, (z / 262144 % 262144 ≤ u + 1 ∨ TrieList (z / 68719476736 + 2 * u) % 262144 < TrieList (z / 68719476736 + 2 * (u + 1)) % 262144) ∧ sideCode o (TrieList (z / 68719476736 + 2 * u) % 262144) = c + q * TrieList (z / 68719476736 + 2 * u + 1)
  unfold listSum listCut
  --> ⊢ … = ∑ u ∈ range (listFind (z / 262144 % 262144) (z / 68719476736) n), F (listRank z u) (listRest z u)
  generalize z / 262144 % 262144 = k at *
  --> k : ℕ;  H : ∀ i < n, sideCode o i % q = c → ∃ u < k, listRank z u = i
  --> h : ∀ u < k, (k ≤ u + 1 ∨ …) ∧ …
  --> ⊢ … = ∑ u ∈ range (listFind k (z / 68719476736) n), F (listRank z u) (listRest z u)
  have mono {u v : ℕ} (e : u < v) (hv : v < k) : listRank z u < listRank z v := by
    induction v, e using Nat.le_induction with
    --> hv : u.succ < k  ⊢ listRank z u < listRank z u.succ
    | base => exact (h u (by omega)).1.resolve_left (by omega)
    --> hmn✝ : u.succ ≤ v;  ih : v < k → listRank z u < listRank z v;  hv : v + 1 < k
    --> ⊢ listRank z u < listRank z (v + 1)
    | succ v _ ih => exact (ih (by omega)).trans ((h v (by omega)).1.resolve_left (by omega))
  have code {u : ℕ} (hu : u < k) := (Nat.div_mod_unique (Nat.zero_lt_of_lt hc)).2 ⟨(h u hu).2.symm, hc⟩
  --> code : ∀ {u : ℕ}, u < k → sideCode o (TrieList (z / 68719476736 + 2 * u) % 262144) / q = TrieList (z / 68719476736 + 2 * u + 1) ∧ sideCode o (TrieList (z / 68719476736 + 2 * u) % 262144) % q = c
  obtain ⟨t, ht, e⟩ : ∃ t ≤ k, ∀ u < k, listRank z u < n ↔ u < t := by
    refine ⟨Nat.find (p := fun u => u = k ∨ n ≤ listRank z u) ⟨k, .inl rfl⟩, Nat.find_le (.inl rfl), fun u hu => ?_⟩
    --> u : ℕ;  hu : u < k  ⊢ listRank z u < n ↔ u < Nat.find ⋯
    rw [Nat.lt_find_iff]
    --> ⊢ listRank z u < n ↔ ∀ m ≤ u, ¬(m = k ∨ n ≤ listRank z m)
    exact ⟨fun _ v _ => by have := @mono v u; clear h H code; grind, fun h => by have := h u le_rfl; /-> h : ∀ m ≤ u, ¬(m = k ∨ n ≤ listRank z m);  this : ¬(u = k ∨ n ≤ listRank z u)  ⊢ listRank z u < n -/ omega⟩
  rw [(listFind_spec ..).2 t ht e, ← sum_filter]
  --> ⊢ ∑ a ∈ range n with sideCode o a % q = c, F a (sideCode o a / q) = ∑ u ∈ range t, F (listRank z u) (listRest z u)
  refine (sum_bij (fun u _ => listRank z u) ?_ ?_ ?_ ?_).symm <;> simp only [mem_filter, mem_range]
  --> ⊢ ∀ a < t, listRank z a < n ∧ sideCode o (listRank z a) % q = c
  · exact fun u hu => ⟨(e u (by omega)).2 hu, (code (by omega)).2⟩
  --> ⊢ ∀ a₁ < t, ∀ a₂ < t, listRank z a₁ = listRank z a₂ → a₁ = a₂
  · intro u hu v hv e
    --> u : ℕ;  hu : u < t;  v : ℕ;  hv : v < t;  e : listRank z u = listRank z v  ⊢ u = v
    have := @mono u v; have := @mono v u; /-> this✝ : u < v → v < k → listRank z u < listRank z v;  this : v < u → u < k → listRank z v < listRank z u -/ omega
  --> ⊢ ∀ (b : ℕ), b < n ∧ sideCode o b % q = c → ∃ a, ∃ (_ : a < t), listRank z a = b
  · intro i hi
    --> i : ℕ;  hi : i < n ∧ sideCode o i % q = c  ⊢ ∃ a, ∃ (_ : a < t), listRank z a = i
    obtain ⟨u, hu, rfl⟩ := H i hi.1 hi.2
    --> u : ℕ;  hu : u < k;  hi : listRank z u < n ∧ sideCode o (listRank z u) % q = c
    --> ⊢ ∃ a, ∃ (_ : a < t), listRank z a = listRank z u
    exact ⟨u, (e u hu).1 hi.1, rfl⟩
  --> ⊢ ∀ a < t, F (listRank z a) (listRest z a) = F (listRank z a) (sideCode o (listRank z a) / q)
  · exact fun u hu => congrArg _ (code (by omega)).1.symm

theorem sum_ordNode (hn : n ≤ ordLen (o / 2)) (g : Leg) (c x : ℕ) (F : ℕ → ℕ → M) :
    ∑ i ∈ range n, (if sideCode o i % 128 ^ opens (sideMask o) g = c ∧ sideWord o i g = x then
      F i (sideCode o i / 128 ^ opens (sideMask o) (g + 1)) else 0) =
    if x < ordNode o g c n % 256 then listSum (TrieSpan (ordNode o g c n / 67108864 + x)) n F else 0 := by
  obtain rfl | h0 := n.eq_zero_or_pos
  --> hn : 0 ≤ ordLen (o / 2)
  --> ⊢ (∑ i ∈ range 0, …) = if x < ordNode o (↑g) c 0 % 256 then listSum (TrieSpan (ordNode o (↑g) c 0 / 67108864 + x)) 0 F else 0
  · simp [ordNode]
  --> h0 : n > 0
  have hm := isMask_sideMask (lt_solOrders (h0.trans_le hn))
  --> hm : IsMask (sideMask o)
  set p := 128 ^ opens (sideMask o) g
  --> ⊢ (∑ i ∈ range n, if sideCode o i % p = c ∧ sideWord o i g = x then … else 0) = …
  obtain ⟨w, hw⟩ : ∃ w, (if (sideMask o).testBit g then 1 else 0) = w := ⟨_, rfl⟩
  have ho : opens (sideMask o) (g + 1) = opens (sideMask o) g + w := hw ▸ opens_succ
  have G {i : ℕ} (hi : i < n) := ite_one.1 (show listGood o i p w = 1 from
    (good (hi.trans_le hn)).2.2.2.2 _ w (by split_ifs at hw <;> omega) (ho ▸ opens_mono g.2))
  have hx {i : ℕ} (hi : i < n) : sideWord o i g = sideCode o i % (p * 128 ^ w) / p := by
    rw [← decode_sideCode (hi.trans_le hn), Nat.mod_mul_right_div_self, decode, ← hw]
    --> ⊢ (if (sideMask o).testBit ↑g = true then sideCode o i / 128 ^ opens (sideMask o) ↑g % 128 else 0) = sideCode o i / p % 128 ^ if (sideMask o).testBit ↑g = true then 1 else 0
    split_ifs
    --> h✝ : (sideMask o).testBit ↑g = true
    --> ⊢ sideCode o i / 128 ^ opens (sideMask o) ↑g % 128 = sideCode o i / p % 128 ^ 1
    exacts [rfl, (Nat.mod_one _).symm]
  have e : ordNode o g c n =
      let f := trieNode o c w; if f / 256 % 262144 < n ∧ sideCode o (f / 256 % 262144) % p = c then nodeTrim f n else 0 := by
    simp only [ordNode, ← sideMask.eq_1, LegPlace_succ hm, ite_not, hw]
    --> ⊢ (if trieNode o c w / 256 % 262144 < n ∧ SideCode (SideInfo o / 1048576 + trieNode o c w / 256 % 262144) % LegPlace (6 * sideMask o + ↑g) = c then nodeTrim (trieNode o c w + 0) n else 0) = if trieNode o c w / 256 % 262144 < n ∧ sideCode o (trieNode o c w / 256 % 262144) % p = c then nodeTrim (trieNode o c w) n else 0
    rw [LegPlace_eq hm g.2.le]; /-> ⊢ (if trieNode o c w / 256 % 262144 < n ∧ … % 128 ^ opens (sideMask o) ↑g = c then nodeTrim (trieNode o c w + 0) n else 0) = … -/ rfl
  rw [ho, pow_add, e]
  --> ⊢ (∑ i ∈ range n, if … then F i (sideCode o i / (128 ^ opens (sideMask o) ↑g * 128 ^ w)) else 0) = if x < (let f := trieNode o c w; if f / 256 % 262144 < n ∧ sideCode o (f / 256 % 262144) % p = c then nodeTrim f n else 0) % 256 then listSum (TrieSpan ((let f := trieNode o c w; if f / 256 % 262144 < n ∧ sideCode o (f / 256 % 262144) % p = c then nodeTrim f n else 0) / 67108864 + x)) n F else 0
  have hp : 0 < p := by positivity
  clear e
  generalize ef : trieNode o c w = f
  --> f : ℕ;  ef : trieNode o c w = f
  --> ⊢ … = if x < (let f := f; …) % 256 then listSum (TrieSpan ((let f := f; …) / 67108864 + x)) n F else 0
  obtain ⟨t1, t2⟩ : nodeTrim f n / 67108864 = f / 67108864 ∧ (nodeTrim f n = f ∨
      nodeTrim f n % 256 < f % 256 ∧ n ≤ TrieSpan (f / 67108864 + nodeTrim f n % 256) % 262144) := by
    clear * -; simp only [nodeTrim]; grind
  have S (H : f / 256 % 262144 < n ∧ sideCode o (f / 256 % 262144) % p = c) :=
    ((by simpa only [H.2, ef] using (G H.1).2.2.2.2.2 : f / 256 % 262144 < f / 256 % 262144 ∨ f / 256 % 262144 = f / 256 % 262144 ∧ ∀ y < f % 256,
      listSound o (p * 128 ^ w) (c + p * y) (TrieSpan (f / 67108864 + y)) = 1 ∧
      TrieSpan (f / 67108864 + (y - 1)) % 262144 ≤ TrieSpan (f / 67108864 + y) % 262144).resolve_left (lt_irrefl _)).2
  --> S : f / 256 % 262144 < n ∧ sideCode o (f / 256 % 262144) % p = c → ∀ y < f % 256, listSound o (p * 128 ^ w) (c + p * y) (TrieSpan (f / 67108864 + y)) = 1 ∧ TrieSpan (f / 67108864 + (y - 1)) % 262144 ≤ TrieSpan (f / 67108864 + y) % 262144
  by_cases H : (f / 256 % 262144 < n ∧ sideCode o (f / 256 % 262144) % p = c) ∧ x < nodeTrim f n % 256
  swap
  --> H : ¬((f / 256 % 262144 < n ∧ sideCode o (f / 256 % 262144) % p = c) ∧ x < nodeTrim f n % 256)
  · rw [if_neg (by dsimp only; /-> ⊢ ¬x < (if f / 256 % 262144 < n ∧ sideCode o (f / 256 % 262144) % p = c then nodeTrim f n else 0) % 256 -/ split_ifs <;> omega)]
    --> ⊢ (∑ i ∈ range n, if sideCode o i % p = c ∧ sideWord o i g = x then F i (sideCode o i / (128 ^ opens (sideMask o) ↑g * 128 ^ w)) else 0) = 0
    refine sum_eq_zero fun i hi => if_neg ?_
    --> i : ℕ;  hi : i ∈ range n  ⊢ ¬(sideCode o i % p = c ∧ sideWord o i g = x)
    rw [mem_range] at hi
    --> hi : i < n
    rintro ⟨rfl, ex⟩
    --> ex : sideWord o i g = x;  ef : trieNode o (sideCode o i % p) w = f
    --> S : f / 256 % 262144 < n ∧ sideCode o (f / 256 % 262144) % p = sideCode o i % p → ∀ y < f % 256, listSound o (p * 128 ^ w) (sideCode o i % p + p * y) (TrieSpan (f / 67108864 + y)) = 1 ∧ …
    --> H : ¬((f / 256 % 262144 < n ∧ sideCode o (f / 256 % 262144) % p = sideCode o i % p) ∧ x < nodeTrim f n % 256)
    --> ⊢ False
    have := G hi
    rw [← hx hi, ex, ef] at this
    obtain ⟨h1, h2, -, -, h3, h4⟩ := this
    --> h1 : sideCode o (f / 256 % 262144) % p = sideCode o i % p;  h2 : x < f % 256
    --> h3 : TrieSpan (f / 67108864 + x) % 262144 ≤ i
    --> h4 : f / 256 % 262144 < i ∨ f / 256 % 262144 = i ∧ ∀ y < f % 256, listSound o (p * 128 ^ w) (sideCode o i % p + p * y) (TrieSpan (f / 67108864 + y)) = 1 ∧ TrieSpan (f / 67108864 + (y - 1)) % 262144 ≤ TrieSpan (f / 67108864 + y) % 262144
    have h4 : f / 256 % 262144 < n := by obtain h | ⟨h, -⟩ := h4 <;> omega
    have (y : ℕ) (hy : y ≤ x) : TrieSpan (f / 67108864 + y) % 262144 ≤ i :=
      Nat.decreasingInduction (fun y _ h => (S ⟨h4, h1⟩ (y + 1) (by omega)).2.trans h) h3 hy
    have := this (nodeTrim f n % 256)
    --> this : nodeTrim f n % 256 ≤ x → TrieSpan (f / 67108864 + nodeTrim f n % 256) % 262144 ≤ i
    omega
  --> H : (f / 256 % 262144 < n ∧ sideCode o (f / 256 % 262144) % p = c) ∧ x < nodeTrim f n % 256
  have key {i : ℕ} (hi : i < n) : sideCode o i % p = c ∧ sideWord o i g = x ↔ sideCode o i % (p * 128 ^ w) = c + p * x := by
    rw [hx hi, ← Nat.mod_mul_right_mod _ p (128 ^ w), and_comm, Nat.div_mod_unique hp, eq_comm]
    --> ⊢ sideCode o i % (p * 128 ^ w) = c + p * x ∧ c < p ↔ sideCode o i % (p * 128 ^ w) = c + p * x
    exact and_iff_left (H.1.2 ▸ Nat.mod_lt _ hp)
  simp only [if_pos H.1, if_pos H.2, t1]
  --> ⊢ … = listSum (TrieSpan (f / 67108864 + x)) n F
  rw [← sum_list (S H.1 x (by omega)).1]
  --> ⊢ … = ∑ i ∈ range n, if sideCode o i % (p * 128 ^ w) = c + p * x then F i (sideCode o i / (p * 128 ^ w)) else 0
  · exact sum_congr rfl fun i hi => if_congr (key (mem_range.1 hi)) rfl rfl
  --> ⊢ ∀ i < n, sideCode o i % (p * 128 ^ w) = c + p * x → ∃ u < TrieSpan (f / 67108864 + x) / 262144 % 262144, listRank (TrieSpan (f / 67108864 + x)) u = i
  intro i hi e
  --> i : ℕ;  hi : i < n;  e : sideCode o i % (p * 128 ^ w) = c + p * x
  obtain ⟨rfl, rfl⟩ := (key hi).2 e
  --> ef : trieNode o (sideCode o i % p) w = f
  --> S : f / 256 % 262144 < n ∧ sideCode o (f / 256 % 262144) % p = sideCode o i % p → ∀ y < f % 256, listSound o (p * 128 ^ w) (sideCode o i % p + p * y) (TrieSpan (f / 67108864 + y)) = 1 ∧ …
  --> H : (f / 256 % 262144 < n ∧ sideCode o (f / 256 % 262144) % p = sideCode o i % p) ∧ sideWord o i g < nodeTrim f n % 256
  --> key : ∀ {i_1 : ℕ}, i_1 < n → (sideCode o i_1 % p = sideCode o i % p ∧ sideWord o i_1 g = sideWord o i g ↔ sideCode o i_1 % (p * 128 ^ w) = sideCode o i % p + p * sideWord o i g)
  --> e : sideCode o i % (p * 128 ^ w) = sideCode o i % p + p * sideWord o i g
  --> ⊢ ∃ u < TrieSpan (f / 67108864 + sideWord o i g) / 262144 % 262144, listRank (TrieSpan (f / 67108864 + sideWord o i g)) u = i
  subst f
  --> t1 : nodeTrim (trieNode o (sideCode o i % p) w) n / 67108864 = trieNode o (sideCode o i % p) w / 67108864
  --> t2 : nodeTrim (trieNode o (sideCode o i % p) w) n = trieNode o (sideCode o i % p) w ∨ nodeTrim (trieNode o (sideCode o i % p) w) n % 256 < trieNode o (sideCode o i % p) w % 256 ∧ n ≤ TrieSpan (trieNode o (sideCode o i % p) w / 67108864 + nodeTrim (trieNode o (sideCode o i % p) w) n % 256) % 262144
  --> H : (trieNode o (sideCode o i % p) w / 256 % 262144 < n ∧ sideCode o (trieNode o (sideCode o i % p) w / 256 % 262144) % p = sideCode o i % p) ∧ sideWord o i g < nodeTrim (trieNode o (sideCode o i % p) w) n % 256
  --> ⊢ ∃ u < TrieSpan (trieNode o (sideCode o i % p) w / 67108864 + sideWord o i g) / 262144 % 262144, listRank (TrieSpan (trieNode o (sideCode o i % p) w / 67108864 + sideWord o i g)) u = i
  exact hx hi ▸ ⟨_, (G hi).2.2.1, (G hi).2.2.2.1⟩

end

end W
end

section -- W.Links
/-! # The trial function, and `ham` of it in terms of links -/

namespace W

open Finset SD Numerics Node

noncomputable section

def link : ℕ → Link := linkOf view

def links (m : ℕ) (P : Finset Site) : List Link := (linkWords m P).map link

def blockOf (P : Finset Site) : Block := if viewOf P = 4294967296 then 0 else view (viewOf P)

/-- The trial function `f`. -/
def trial : Fock := fun A => if 0 ∉ A ∧ #A ≤ 9 then (blockOf (pat A)).pair (psi (len 0 A)) (psi (len 1 A)) else 0

/-- `R_m`. -/
def hamPart (m : ℕ) : Fock := fun A => if 0 ∉ A ∧ #A ≤ 9 then full (links m (pat A)) (len 0 A) (len 1 A) else 0

/-- The share of a pattern in `⟨f, R_m⟩`. -/
def patDot (m : ℕ) (P : Finset Site) : ℝ := (blockOf P).sum fun w c => c * coef (links m P) w.1 w.2

variable [Checked] {A P : Finset Site} {B d g l m u : ℕ} {a b X Y : Word}

theorem viewSide_ok (hu : u < 16 * patCount) : viewSide d u / 2 < solOrders ∧ sideMask (viewSide d u) = legMask (viewLanes d u) := by
  have := order_ok (2 * (u / 16) + (u / 4 + d) % 2) (by omega) ((if d = 0 then u else u / 2) % 2) (by omega)
  --> this : solOrder (2 * (u / 16) + (u / 4 + d) % 2) < solOrders ∧ sideMask (2 * solOrder (2 * (u / 16) + (u / 4 + d) % 2) + (if d = 0 then u else u / 2) % 2) = legMask (if (if d = 0 then u else u / 2) % 2 % 2 = 0 then patWord (2 * (u / 16) + (u / 4 + d) % 2) else 36319351833632 - patWord (2 * (u / 16) + (u / 4 + d) % 2))
  rw [Nat.mod_mod] at this
  --> this : … ∧ … = legMask (if (if d = 0 then u else u / 2) % 2 = 0 then … else …)
  exact this.imp_left (by unfold viewSide; /-> ⊢ solOrder (2 * (u / 16) + (u / 4 + d) % 2) < solOrders → (2 * solOrder (2 * (u / 16) + (u / 4 + d) % 2) + (if d = 0 then u else u / 2) % 2) / 2 < solOrders -/ omega)

theorem sideMask_viewSide (hu : u < 16 * patCount) (hd : d < 2) :
    viewSide d u / 2 < solOrders ∧ sideMask (viewSide d u) = mask d (viewPat u) := by
  refine (viewSide_ok hu).imp_right (·.trans ?_)
  --> x✝ : sideMask (viewSide d u) = legMask (viewLanes d u)
  --> ⊢ legMask (viewLanes d u) = mask d (viewPat u)
  interval_cases d; /-> hd : 0 < 2;  x✝ : sideMask (viewSide 0 u) = legMask (viewLanes 0 u)  ⊢ legMask (viewLanes 0 u) = mask 0 (viewPat u) -/ exacts [(codes_view hu).legMask, (codes_view hu).swap.legMask.trans mask_swap]

theorem blockClass_eq (hu : u < 16 * patCount) : blockClass (u / 4) = 2 * #(viewPat u) + u / 8 % 2 := by
  simp only [blockClass, Nat.div_div_eq_div_mul, Nat.reduceMul, nodeDeg_patWord hu]

theorem isMask_mask (h : #A ≤ 9) : IsMask (mask d A) := by
  refine ⟨mask_lt, Nat.zero_of_testBit_eq_false fun l => Bool.eq_false_iff.2 fun e => ?_, ?_⟩
  --> l : ℕ;  e : (mask d A % 4).testBit l = true  ⊢ False
  · rw [Nat.testBit_mod_two_pow _ 2, Bool.and_eq_true] at e
    --> e : decide (l < 2) = true ∧ (mask d A).testBit l = true
    exact (testBit_mask e.2).1.not_gt (of_decide_eq_true e.1)
  --> ⊢ opens (mask d A) 20 ≤ 9
  rw [opens, Nat.count_eq_card_filter_range]
  --> ⊢ #({x ∈ range 20 | (mask d A).testBit x = true}) ≤ 9
  refine (card_le_card_of_injOn (t := A.image fun a => squeeze (coords d A) (proj d a)) tip (fun l hl => ?_) fun l hl k hk => ?_).trans (card_image_le.trans h)
  --> l : ℕ;  hl : l ∈ ↑({x ∈ range 20 | (mask d A).testBit x = true})
  --> ⊢ tip l ∈ ↑(image (fun a => squeeze (coords d A) (proj d a)) A)
  · obtain ⟨hl, e⟩ := mem_filter.1 hl
    --> hl : l ∈ range 20;  e : (mask d A).testBit l = true
    obtain ⟨t, ht, e⟩ := (lengths_iff_tip (card_coords_le h d)).1 ((fits_len d A ⟨l, mem_range.1 hl⟩).2 e)
    --> t : ℤ;  ht : t ∈ coords d A;  e : squeeze (coords d A) t = tip ↑⟨l, ⋯⟩
    obtain ⟨a, ha, rfl⟩ := Multiset.mem_map.1 ht
    --> a : Site;  ha : a ∈ A.val;  ht : (if d = 0 then a.1 else a.2) ∈ coords d A
    --> e : squeeze (coords d A) (if d = 0 then a.1 else a.2) = tip ↑⟨l, ⋯⟩
    exact mem_image.2 ⟨a, ha, e⟩
  --> l : ℕ;  hl : l ∈ ↑({x ∈ range 20 | (mask d A).testBit x = true});  k : ℕ
  --> hk : k ∈ ↑({x ∈ range 20 | (mask d A).testBit x = true})  ⊢ tip l = tip k → l = k
  · have := mem_range.1 (mem_filter.1 hl).1; have := mem_range.1 (mem_filter.1 hk).1
    --> this✝ : l < 20;  this : k < 20
    unfold tip edge; /-> ⊢ (if l % 2 = 0 then 15 - ↑l / 2 else ↑l / 2 - 16) + 1 - ↑l % 2 = (if k % 2 = 0 then 15 - ↑k / 2 else ↑k / 2 - 16) + 1 - ↑k % 2 → l = k -/ split_ifs <;> omega

theorem fits_of_view (hu : u < 16 * patCount) (h : view u (a, b) ≠ 0) :
    Fits (mask 0 (viewPat u)) a ∧ Fits (mask 1 (viewPat u)) b := by
  obtain ⟨i, hi, j, hj, rfl, rfl, -⟩ := view_ne_zero h
  --> i : ℕ;  hi : i < viewLen 0 u;  j : ℕ;  hj : j < viewLen 1 u
  --> h : (view u) (viewWord 0 u i, viewWord 1 u j) ≠ 0
  --> ⊢ Fits (mask 0 (viewPat u)) (viewWord 0 u i) ∧ Fits (mask 1 (viewPat u)) (viewWord 1 u j)
  rw [← (sideMask_viewSide hu two_pos).2, ← (sideMask_viewSide hu one_lt_two).2]
  --> ⊢ Fits (sideMask (viewSide 0 u)) (viewWord 0 u i) ∧ Fits (sideMask (viewSide 1 u)) (viewWord 1 u j)
  exact ⟨fits_sideWord hi, fits_sideWord hj⟩

namespace Node

def mir (g : ℕ) (a : Word) : Word := if g % 2 = 0 then a else a.mirror

theorem mir_mir : (mir g).Involutive := fun a => by unfold mir; /-> ⊢ (if g % 2 = 0 then if g % 2 = 0 then a else a.mirror else (if g % 2 = 0 then a else a.mirror).mirror) = a -/ split_ifs <;> simp

theorem psi_mir : psi (mir g X) (mir g a) = psi X a := by unfold mir; /-> ⊢ psi (if g % 2 = 0 then X else X.mirror) (if g % 2 = 0 then a else a.mirror) = psi X a -/ split_ifs <;> simp

theorem view_turn : view (turnView u g) (mir g a, mir (g / 2) b) = (-1) ^ g * view u (a, b) := by
  have (p : Prop) [Decidable p] (g a) : (if p ↔ g % 2 = 0 then mir g a else (mir g a).mirror) = if p then a else a.mirror := by
    by_cases p <;> by_cases g % 2 = 0 <;> simp only [mir, *] <;> simp
  simp only [view_eq_stored, turnView_bits, this, neg_one_pow_eq_ite, Nat.even_iff]
  --> ⊢ (if u % 2 = 0 ↔ g % 2 = 0 then 1 else -1) * (stored (u / 4)) (if u % 2 = 0 then a else a.mirror, if u / 2 % 2 = 0 then b else b.mirror) = (if g % 2 = 0 then 1 else -1) * ((if u % 2 = 0 then 1 else -1) * (stored (u / 4)) (if u % 2 = 0 then a else a.mirror, if u / 2 % 2 = 0 then b else b.mirror))
  by_cases h : u % 2 = 0 <;> by_cases k : g % 2 = 0 <;> simp only [h, k] <;> simp

theorem view_sym {v : ℕ} (hu : u < 16 * patCount) (h4 : u % 4 = 0) (e : u / 8 = v / 8) (h : viewPat u = viewPat v) (n : view u (a, b) ≠ 0) :
    view v (a, b) = view u (a, b) := by
  obtain rfl | ne := eq_or_ne v u; /-> hu : v < 16 * patCount;  h4 : v % 4 = 0;  e : v / 8 = v / 8;  h : viewPat v = viewPat v;  n : (view v) (a, b) ≠ 0  ⊢ (view v) (a, b) = (view v) (a, b) -/ rfl
  --> ne : v ≠ u
  have hv : v < 16 * patCount := by omega
  obtain ⟨i, hi, j, hj, rfl, rfl, z⟩ := view_ne_zero n
  --> i : ℕ;  hi : i < viewLen 0 u;  j : ℕ;  hj : j < viewLen 1 u;  z : entry (u / 4) i j ≠ 0
  --> n : (view u) (viewWord 0 u i, viewWord 1 u j) ≠ 0
  --> ⊢ (view v) (viewWord 0 u i, viewWord 1 u j) = (view u) (viewWord 0 u i, viewWord 1 u j)
  obtain ⟨hr, hc⟩ := entry_ne_zero z
  --> hr : i < blockRows (u / 4);  hc : j < blockRow (u / 4) i % 65536
  have k := (sym_ok (u / 4) (by omega)).resolve_left hr.ne_zero
  --> k : symBlock (u / 4) = 0
  simp only [symBlock, symFaults, sum_eq_zero_iff, ite_eq_right_iff, mem_range, Nat.zero_ne_one.ite_eq_left_iff] at k
  specialize k (v % 8) (by omega)
  rw [show 4 * (u / 4) = u by omega, show u / 4 / 2 * 8 + v % 8 = v by omega, selfView_eq hu, selfView_eq hv, h] at k
  obtain ⟨ki, kj, k⟩ := (k ⟨ne, rfl⟩ i hr j hc).resolve_right (by unfold entry at z; /-> z : ↑(rowVal (blockRow (u / 4) i) j) - 4611686018427387904 ≠ 0  ⊢ ¬rowVal (blockRow (u / 4) i) j = 4611686018427387904 -/ omega)
  --> ki : symRank 0 u v i < ordLen (viewSide 0 v / 2);  kj : symRank 1 u v j < ordLen (viewSide 1 v / 2)
  --> k : v % 2 = 0 ∧ rowVal (blockRow (u / 4) i) j = rowVal (blockRow (v / 4) (symRank 0 u v i)) (symRank 1 u v j) ∨ v % 2 = 1 ∧ rowVal (blockRow (u / 4) i) j + rowVal (blockRow (v / 4) (symRank 0 u v i)) (symRank 1 u v j) = 9223372036854775808
  have W {d i} (hd : d < 2) (hi : i < ordLen (viewSide d u / 2)) (k : symRank d u v i < ordLen (viewSide d v / 2)) :
      viewWord d v (symRank d u v i) = viewWord d u i := by
    refine (decode_sideCode k).symm.trans (.trans ?_ (decode_sideCode hi))
    --> ⊢ decode (sideMask (viewSide d v)) (sideCode (viewSide d v) (symRank d u v i)) = decode (sideMask (viewSide d u)) (sideCode (viewSide d u) i)
    rw [(ordRank_eq k).1 (if_pos hi).symm, (sideMask_viewSide hu hd).2, (sideMask_viewSide hv hd).2, h]
  have I (u d) : Set.InjOn (viewWord d u) (Set.Iio (viewLen d u)) := fun _ h _ => sideWord_inj h
  rw [view_word (I u) hi hj, ← W two_pos hi ki, ← W one_lt_two hj kj, view_word (I v) ki kj, viewUnit, viewUnit, blockClass_eq hu, blockClass_eq hv, h, e,
    mul_right_comm, mul_right_comm (_ ^ u), neg_one_pow_eq_pow_mod_two, neg_one_pow_eq_pow_mod_two u, show u % 2 = 0 by omega]
  --> ⊢ (-1) ^ (v % 2) * ↑(entry (v / 4) (symRank 0 u v i) (symRank 1 u v j)) * UnitOf (2 * #(viewPat v) + v / 8 % 2) = (-1) ^ 0 * ↑(entry (u / 4) i j) * UnitOf (2 * #(viewPat v) + v / 8 % 2)
  refine congrArg (· * _) ?_
  --> ⊢ (-1) ^ (v % 2) * ↑(entry (v / 4) (symRank 0 u v i) (symRank 1 u v j)) = (-1) ^ 0 * ↑(entry (u / 4) i j)
  obtain ⟨p, k⟩ | ⟨p, k⟩ := k <;> rw [p, entry, entry] <;> rify at k ⊢ <;> linarith

end Node

theorem view_eq_view {v : ℕ} (hu : u < 16 * patCount) (hv : v < 16 * patCount) (e : u / 8 % 2 = v / 8 % 2)
    (h : viewPat u = viewPat v) : view u = view v := by
  replace e : u / 8 = v / 8 := by have := h ▸ viewOf_viewPat hu; have := viewOf_viewPat hv; /-> this✝ : viewOf (viewPat v) / 16 = u / 16;  this : viewOf (viewPat v) / 16 = v / 16 -/ omega
  have {u v a b} (hu : u < 16 * patCount) (e : u / 8 = v / 8) (h : viewPat u = viewPat v) (n : view u (a, b) ≠ 0) : view v (a, b) = view u (a, b) := by
    have := (turnView_bits u u).1; have := (turnView_bits v u).1
    --> this✝ : turnView u u / 4 = u / 4;  this : turnView v u / 4 = v / 4
    simpa [view_turn, viewPat_turn, h, n] using view_sym (u := turnView u u) (v := turnView v u) (a := mir u a) (b := mir (u / 2) b)
      (by omega) (by unfold turnView; omega) (by omega)
  refine Finsupp.ext fun w => by_contra fun n => ?_
  --> w : Word × Word;  n : ¬(view u) w = (view v) w  ⊢ False
  obtain k | k := Ne.ne_or_ne 0 n
  --> k : (view u) w ≠ 0
  exacts [n (this hu e h k).symm, n (this hv e.symm h.symm k)]

def Node.source (r : ℕ) (Q : Finset Site) : Block := if viewOf Q = 4294967296 then 0 else view (viewOf Q + 8 * r)

theorem Node.source_viewPat {r : ℕ} (hu : u < 16 * patCount) (h : u / 8 % 2 = r) : source r (viewPat u) = view u := by
  obtain ⟨a, b, c⟩ := viewOf_spec (viewPat_mem hu).1 (viewOf_ne hu)
  --> a : viewOf (viewPat u) < 16 * patCount;  b : viewOf (viewPat u) % 16 < 8
  --> c : viewPat (viewOf (viewPat u)) = viewPat u
  rw [source, if_neg (viewOf_ne hu), view_eq_view (by omega) hu (by omega) ((viewPat_congr (by omega)).trans c)]

theorem blockOf_viewPat (hu : u < 16 * patCount) (h : u % 16 < 8) : blockOf (viewPat u) = view u := source_viewPat (r := 0) hu (by omega)

def twinLink (l : ℕ) : Link := ⟨weightOf (l / 131072 % 256), slotOn 1 l, slotOn 0 l, view (twinView (l / 33554432))⟩

theorem Node.sum_links (hP : P ∈ pats) (U V : Slot → Slot → Word → ℝ) (f : ℕ → ℕ) (S : ℕ → Finset Site → Block)
    (h : ∀ r < 2, ∀ Q ∈ pats, S r Q = if viewOf Q = 4294967296 then 0 else view (f (viewOf Q + 8 * r))) :
    ((linkWords m P).map fun l => weightOf (l / 131072 % 256) * (view (f (l / 33554432))).pair (U (slotOn 0 l) (slotOn 1 l)) (V (slotOn 0 l) (slotOn 1 l))).sum =
      linkSum m P fun d s w r Q => let t a := if d = a then slotOf s else .id; weightOf w * (S r Q).pair (U (t 0) (t 1)) (V (t 0) (t 1)) := by
  refine (sum_linkWords hP _).trans (linkSum_congr hP fun d hd r hr s w Q g => ?_)
  --> d : ℕ;  hd : d < 2;  r : ℕ;  hr : r < 2;  s w : ℕ;  Q : Finset Site;  g : Good (tr d P) s w (tr d Q)
  --> ⊢ onWords … d s w r Q = …
  obtain ⟨hQ, e⟩ := g.fields hd hr
  --> hQ : Q ∈ pats
  --> e : SlotWord (word d s w r Q) ∧ word d s w r Q / 33554432 = viewOf Q + 8 * r ∧ word d s w r Q / 131072 % 256 = w ∧ word d s w r Q / 4096 % 32 = 2 * #Q + r ∧ ∀ (a : ℕ), slotOn a (word d s w r Q) = if d = a then slotOf s else Slot.id
  simp only [onWords, e, h r hr Q hQ]
  by_cases n : viewOf Q = 4294967296 <;> simp only [n, if_true, if_false, Block.pair, Finsupp.sum_zero_index, mul_zero]

theorem coef_swap (hP : P ∈ pats) : coef (links m (P.image Prod.swap)) b a = coef ((linkWords m P).map twinLink) b a := by
  simp only [coef, links, List.map_map]
  --> ⊢ (List.map ((fun k => k.weight * k.src.pair (k.x.mat b) (k.y.mat a)) ∘ link) (linkWords m (image Prod.swap P))).sum = (List.map ((fun k => k.weight * k.src.pair (k.x.mat b) (k.y.mat a)) ∘ twinLink) (linkWords m P)).sum
  refine (sum_links (tr_mem hP 1) (fun x _ => x.mat b) (fun _ y => y.mat a) (·) source fun _ _ _ _ => rfl).trans
    (.trans ?_ (sum_links hP (fun _ y => y.mat b) (fun x _ => x.mat a) twinView (fun r Q => source r (tr 1 Q)) fun r hr Q hQ => ?_).symm)
  --> ⊢ (linkSum m (tr 1 P) fun d s w r Q => have t := fun a => if d = a then slotOf s else Slot.id; weightOf w * (source r Q).pair ((t 0).mat b) ((t 1).mat a)) = linkSum m P fun d s w r Q => have t := fun a => if d = a then slotOf s else Slot.id; weightOf w * (source r (tr 1 Q)).pair ((t 1).mat b) ((t 0).mat a)
  · simp only [linkSum, tr_tr, card_tr, if_true, if_false, zero_ne_one, one_ne_zero, show slotOf 0 = .id from rfl]
    rw [add_comm (loss P), add_comm (sideSum P _)]
  --> r : ℕ;  hr : r < 2;  Q : Finset Site;  hQ : Q ∈ pats
  --> ⊢ source r (tr 1 Q) = if viewOf Q = 4294967296 then 0 else view (twinView (viewOf Q + 8 * r))
  refine ite_congr (propext (viewOf_tr hQ)) (fun _ => rfl) fun n => ?_
  --> n : ¬viewOf Q = 4294967296  ⊢ view (viewOf (tr 1 Q) + 8 * r) = view (twinView (viewOf Q + 8 * r))
  obtain ⟨_, _, p⟩ := viewOf_spec hQ n; obtain ⟨_, _, q⟩ := viewOf_spec (tr_mem hQ 1) (mt (viewOf_tr hQ).1 n)
  --> left✝³ : viewOf Q < 16 * patCount;  left✝² : viewOf Q % 16 < 8;  p : viewPat (viewOf Q) = Q
  --> left✝¹ : viewOf (tr 1 Q) < 16 * patCount;  left✝ : viewOf (tr 1 Q) % 16 < 8
  --> q : viewPat (viewOf (tr 1 Q)) = tr 1 Q
  have := (twinView_bits (viewOf Q + 8 * r)).1
  --> this : twinView (viewOf Q + 8 * r) / 8 = (viewOf Q + 8 * r) / 8
  refine view_eq_view (by omega) (by omega) (by omega) ?_
  --> ⊢ viewPat (viewOf (tr 1 Q) + 8 * r) = viewPat (twinView (viewOf Q + 8 * r))
  rw [viewPat_twin, (viewPat_congr (u := viewOf Q + 8 * r) (by omega)).trans p]
  --> ⊢ viewPat (viewOf (tr 1 Q) + 8 * r) = image Prod.swap Q
  exact (viewPat_congr (by omega)).trans q

theorem degLE_trial : DegLE 8 trial := fun A h n => ite_eq_right_iff.2 fun k => by
  --> ⊢ (blockOf (pat A)).pair (psi (len 0 A)) (psi (len 1 A)) = 0
  rw [blockOf, if_pos (by_contra fun e => ?_)]; /-> ⊢ Block.pair 0 (psi (len 0 A)) (psi (len 1 A)) = 0 -/ exact Finsupp.sum_zero_index
  --> e : ¬viewOf (pat A) = 4294967296  ⊢ False
  obtain ⟨a, -, c⟩ := viewOf_spec (pat_mem h k.2) e
  --> a : viewOf (pat A) < 16 * patCount;  c : viewPat (viewOf (pat A)) = pat A
  exact n.not_ge (by simpa only [c, card_pat k.2] using (viewPat_mem a).2)

theorem fits_of_blockOf (hP : P ∈ pats) (h : (blockOf P).pair (psi X) (psi Y) ≠ 0) : Fits (mask 0 P) X ∧ Fits (mask 1 P) Y := by
  obtain ⟨⟨a, b⟩, -, h⟩ := exists_ne_zero_of_sum_ne_zero h
  --> a b : Word;  h : (fun w c => c * psi X w.1 * psi Y w.2) (a, b) ((blockOf P) (a, b)) ≠ 0
  simp only [mul_ne_zero_iff, blockOf] at h
  --> h : ((if viewOf P = 4294967296 then 0 else view (viewOf P)) (a, b) ≠ 0 ∧ psi X a ≠ 0) ∧ psi Y b ≠ 0
  split_ifs at h with n
  --> n : viewOf P = 4294967296;  h : (0 (a, b) ≠ 0 ∧ psi X a ≠ 0) ∧ psi Y b ≠ 0
  · exact (h.1.1 rfl).elim
  --> n : ¬viewOf P = 4294967296;  h : ((view (viewOf P)) (a, b) ≠ 0 ∧ psi X a ≠ 0) ∧ psi Y b ≠ 0
  have k := viewOf_spec hP n
  --> k : viewOf P < 16 * patCount ∧ viewOf P % 16 < 8 ∧ viewPat (viewOf P) = P
  simpa only [fits_iff_of_psi h.1.2, fits_iff_of_psi h.2, k.2.2] using fits_of_view k.1 h.1.1

theorem adm_trial : Adm √(3 / 2) trial := by
  refine .of_deg degLE_trial ((hasSum_configs (F := fun P X Y => (blockOf P).pair (psi X) (psi Y) * (blockOf P).pair (psi X) (psi Y))
    (fun _ hP _ _ h => fits_of_blockOf hP (left_ne_zero_of_mul h)) fun P _ => Block.parseval ..).summable.congr fun A => ?_)
  --> A : Finset Site
  --> ⊢ (if 0 ∉ A ∧ #A ≤ 9 then (blockOf (pat A)).pair (psi (len 0 A)) (psi (len 1 A)) * (blockOf (pat A)).pair (psi (len 0 A)) (psi (len 1 A)) else 0) = if 0 ∈ A then 0 else wt √(3 / 2) ^ #A * trial A ^ 2
  rw [wt_eq_one (Real.sq_sqrt (by norm_num)), one_pow, one_mul, sq, trial]
  --> ⊢ … = if 0 ∈ A then 0 else (if 0 ∉ A ∧ #A ≤ 9 then (blockOf (pat A)).pair (psi (len 0 A)) (psi (len 1 A)) else 0) * if 0 ∉ A ∧ #A ≤ 9 then (blockOf (pat A)).pair (psi (len 0 A)) (psi (len 1 A)) else 0
  by_cases h : 0 ∈ A <;> by_cases k : #A ≤ 9 <;> simp [h, k]

theorem Node.isSym_reflect (g : ℕ) : IsSym (reflect g) := by
  refine ⟨fun _ => reflect_reflect, ?_, ?_, ?_⟩ <;> unfold reflect <;> by_cases h : g % 2 = 0 <;> by_cases k : g / 2 % 2 = 0 <;> simp only [h, k, if_true, if_false]
  --> h : g % 2 = 0;  k : g / 2 % 2 = 0  ⊢ ∀ (x y : Site), True
  all_goals first | decide | simp +contextual [mem_box, add_comm, Prod.ext_iff]

def Node.storedFn (r : ℕ) : Fock := fun A => if 0 ∉ A ∧ #A ≤ 9 then (source r (pat A)).pair (psi (len 0 A)) (psi (len 1 A)) else 0

theorem Node.storedFn_reflect (hm : m < 2) : storedFn m (A.image (reflect g)) = (-1) ^ g * storedFn m A := by
  simp only [storedFn, (isSym_reflect g).zero_mem, (isSym_reflect g).card, pat_reflect, len_reflect, if_true, one_ne_zero, if_false, ← mir.eq_1, mul_ite, mul_zero]
  --> ⊢ (if 0 ∉ A ∧ #A ≤ 9 then (source m (image (reflect g) (pat A))).pair (psi (mir g (len 0 A))) (psi (mir (g / 2) (len 1 A))) else 0) = if 0 ∉ A ∧ #A ≤ 9 then (-1) ^ g * (source m (pat A)).pair (psi (len 0 A)) (psi (len 1 A)) else 0
  refine ite_congr rfl (fun h => ?_) fun _ => rfl
  --> h : 0 ∉ A ∧ #A ≤ 9
  --> ⊢ (source m (image (reflect g) (pat A))).pair (psi (mir g (len 0 A))) (psi (mir (g / 2) (len 1 A))) = (-1) ^ g * (source m (pat A)).pair (psi (len 0 A)) (psi (len 1 A))
  have hP := pat_mem h.1 h.2
  --> hP : pat A ∈ pats
  by_cases n : viewOf (pat A) = 4294967296
  --> n : viewOf (pat A) = 4294967296
  · simp only [source, viewOf_reflect hP, n, if_true, Block.pair, Finsupp.sum_zero_index, mul_zero]
  --> n : ¬viewOf (pat A) = 4294967296
  obtain ⟨a, b, c⟩ := viewOf_spec hP n
  --> a : viewOf (pat A) < 16 * patCount;  b : viewOf (pat A) % 16 < 8
  --> c : viewPat (viewOf (pat A)) = pat A
  have := (turnView_bits (viewOf (pat A) + 8 * m) g).1
  --> this : turnView (viewOf (pat A) + 8 * m) g / 4 = (viewOf (pat A) + 8 * m) / 4
  rw [← c, viewPat_congr (v := viewOf (pat A) + 8 * m) (by omega), ← viewPat_turn, source_viewPat (by omega) (by omega), source_viewPat (by omega) (by omega)]
  --> ⊢ (view (turnView (viewOf (pat A) + 8 * m) g)).pair (psi (mir g (len 0 A))) (psi (mir (g / 2) (len 1 A))) = (-1) ^ g * (view (viewOf (pat A) + 8 * m)).pair (psi (len 0 A)) (psi (len 1 A))
  refine ((((@mir_mir _ g).toPerm _).prodCongr ((@mir_mir _ (g / 2)).toPerm _)).hasSum_iff.2 (Block.hasSum_pair ..)).unique
    (((Block.hasSum_pair ..).mul_left _).congr_fun fun w => ?_)
  --> w : Word × Word
  --> ⊢ ((fun w => … w * psi (mir g (len 0 A)) w.1 * psi (mir (g / 2) (len 1 A)) w.2) ∘ ⇑(Equiv.prodCongr (Function.Involutive.toPerm (mir g) ⋯) (Function.Involutive.toPerm (mir (g / 2)) ⋯))) w = (-1) ^ g * ((view (viewOf (pat A) + 8 * m)) w * psi (len 0 A) w.1 * psi (len 1 A) w.2)
  simp only [Function.comp, Equiv.prodCongr_apply, Function.Involutive.coe_toPerm, Prod.map, view_turn, psi_mir, mul_assoc]

theorem eigen_trial (g : ℕ) : Eigen (reflect g) ((-1) ^ g) trial := fun _ _ => storedFn_reflect two_pos

theorem par_trial : Par e1 trial := par_e1.2 ⟨by simpa using! eigen_trial 1, by simpa using! eigen_trial 2⟩

theorem Node.axisOp_side {f : Fock} (hf : DegLE 8 f) (hA : 0 ∉ A ∧ #A ≤ 9) (Φ : Finset Site → (Word → ℝ) → (Word → ℝ) → ℝ) (h0 : ∀ Q v, Φ Q 0 v = 0)
    (h : ∀ B, 0 ∉ B ∧ #B ≤ 9 → f B = Φ (pat B) (psi (len 0 B)) (psi (len 1 B))) : axisOp e1 f A =
      sideSum (pat A) (fun s w Q => weightOf w * Φ Q ((slotOf s).pos (len 0 A)) (psi (len 1 A))) + (10 * #A + 4 - loss (pat A)) / 5 * f A := by
  have p (Q) (s : Slot) (X v) : Φ Q (s.pos X) v = if s.Ok X then Φ Q (psi (s.move X)) v else 0 := by unfold Slot.pos; split_ifs; /-> h✝ : s.Ok X  ⊢ Φ Q (fun b => psi (s.move X) b) v = Φ Q (psi (s.move X)) v -/ exacts [rfl, h0 ..]
  let F (B w) := weightOf (wcode w #A #B) * f B
  obtain ⟨B, k, e⟩ := targets hA F
  --> B : ℕ → Finset Site
  --> k : ∀ t ∈ moves (pat A), (slotOf (mvSlot (pat A) t)).Ok (len 0 A) → Arc (mvSlot (pat A) t) A (B t) ∧ mvPat (pat A) t = pat (B t)
  --> e : ∑ t ∈ moves (pat A) with (slotOf (mvSlot (pat A) t)).Ok (len 0 A), F (B t) (base (t / 4)) = termSum e1 A F + termSum (-e1) A F
  have : sideSum (pat A) (fun s w Q => weightOf w * Φ Q ((slotOf s).pos (len 0 A)) (psi (len 1 A))) =
      ∑ i ∈ blocked (pat A), closeBit (len 0 A) (blockLeg (pat A) i) * (-2 * f A) + (termSum e1 A F + termSum (-e1) A F) := by
    refine congrArg₂ (· + ·) (sum_congr rfl fun i hi => ?_) (((sum_congr rfl fun t ht => ?_).trans (sum_filter ..).symm).trans e)
    --> i : Fin 9;  hi : i ∈ blocked (pat A)
    --> ⊢ (fun s w Q => …) (1 + 2 * blockLeg (pat A) i + 64 * blockLeg (pat A) i) 6 (pat A) = …
    · have n := (mem_filter.1 (blocked_def _ ▸ hi)).2.2
      --> n : blockLeg (pat A) i ≠ 0
      have b : blockLeg (pat A) i < 20 ∧ blockLeg (pat A) i ≠ 1 := legAfter_lt ..
      have : 2 ≤ (Fin.ofNat 20 (blockLeg (pat A) i)).1 := by rw [Fin.val_ofNat]; /-> ⊢ 2 ≤ blockLeg (pat A) i % 20 -/ omega
      simp only [slotOf, word_fields one_lt_two b.1 b.1, closeBit]; rw [p]
      --> ⊢ (weightOf 6 * if { dn := Fin.ofNat 20 (blockLeg (pat A) i), up := Fin.ofNat 20 (blockLeg (pat A) i), close := decide True }.Ok (len 0 A) then Φ (pat A) (psi ({ dn := Fin.ofNat 20 (blockLeg (pat A) i), up := Fin.ofNat 20 (blockLeg (pat A) i), close := decide True }.move (len 0 A))) (psi (len 1 A)) else 0) = ↑(if blockLeg (pat A) i ≠ 0 ∧ len 0 A (Fin.ofNat 20 (blockLeg (pat A) i)) = 1 then 1 else 0) * (-2 * f A)
      generalize Fin.ofNat 20 _ = l at *
      --> l : Fin 20;  this : 2 ≤ ↑l
      --> ⊢ (weightOf 6 * if { dn := l, up := l, close := decide True }.Ok (len 0 A) then Φ (pat A) (psi ({ dn := l, up := l, close := decide True }.move (len 0 A))) (psi (len 1 A)) else 0) = ↑(if blockLeg (pat A) i ≠ 0 ∧ len 0 A l = 1 then 1 else 0) * (-2 * f A)
      by_cases c : len 0 A l = 1
      --> c : len 0 A l = 1
      · rw [show Slot.move _ (len 0 A) = len 0 A from funext fun j => by by_cases e : j = l <;> simp [Slot.move, Slot.Lowers, Slot.Raises, e, c, this]]
        --> ⊢ (weightOf 6 * if … then Φ (pat A) (psi (len 0 A)) (psi (len 1 A)) else 0) = …
        norm_num [Slot.Ok, c, n, h A hA, weightOf]
      --> c : ¬len 0 A l = 1
      · simp [Slot.Ok, c, this]
    --> t : ℕ;  ht : t ∈ moves (pat A)
    --> ⊢ (fun s w Q => …) (mvSlot (pat A) t) (mvWt (pat A) t) (mvPat (pat A) t) = if (slotOf (mvSlot (pat A) t)).Ok (len 0 A) then F (B t) (base (t / 4)) else 0
    · simp only [p, mul_ite, mul_zero]
      --> ⊢ (if … then weightOf (mvWt (pat A) t) * Φ (mvPat (pat A) t) (psi ((slotOf (mvSlot (pat A) t)).move (len 0 A))) (psi (len 1 A)) else 0) = if (slotOf (mvSlot (pat A) t)).Ok (len 0 A) then F (B t) (base (t / 4)) else 0
      refine ite_congr rfl (fun ok => ?_) fun _ => rfl
      --> ok : (slotOf (mvSlot (pat A) t)).Ok (len 0 A)  ⊢ … = F (B t) (base (t / 4))
      obtain ⟨k, e⟩ := k t ht ok
      --> k : Arc (mvSlot (pat A) t) A (B t);  e : mvPat (pat A) t = pat (B t)
      rw [mvWt, e, card_pat k.src.2, card_pat k.tgt.2, k.via.spec.2.2.2, ← k.len, ← h _ k.tgt]
  rw [this, axisOp_eq hA.1 hf, contacts_eq hA, ← sum_mul]; push_cast; /-> ⊢ ((termSum e1 A fun B w => weightOf (wcode w (#A) #B) * f B) + termSum (-e1) A fun B w => weightOf (wcode w (#A) #B) * f B) + (10 * ↑(#A) + 4 - (↑(loss (pat A)) + 10 * ∑ x ∈ blocked (pat A), ↑(closeBit (len 0 A) (blockLeg (pat A) x)))) / 5 * f A = (∑ i ∈ blocked (pat A), ↑(closeBit (len 0 A) (blockLeg (pat A) i))) * (-2 * f A) + (termSum e1 A F + termSum (-e1) A F) + … -/ ring

theorem Node.hamPart_eq (h : 0 ∉ A ∧ #A ≤ 9) : hamPart m A = linkSum m (pat A) fun d s w r Q =>
    let t a := if d = a then slotOf s else .id; weightOf w * (source r Q).pair ((t 0).pos (len 0 A)) ((t 1).pos (len 1 A)) :=
  (if_pos h).trans <| (congrArg _ List.map_map).trans <|
    sum_links (m := m) (pat_mem h.1 h.2) (fun x _ => x.pos (len 0 A)) (fun _ y => y.pos (len 1 A)) (·) source fun _ _ _ _ => rfl

theorem hamPart_add : hamPart 0 A + hamPart 1 A = ham √(3 / 2) trial A := by
  by_cases h0 : 0 ∈ A
  --> h0 : 0 ∈ A
  · simp [hamPart, h0, ham_of_zero_mem h0]
  --> h0 : 0 ∉ A
  obtain h | h := lt_or_ge 9 #A
  --> h : 9 < #A
  · have k (x) : A ≠ {x} := by rintro rfl; /-> h0 : 0 ∉ {x};  h : 9 < #{x}  ⊢ False -/ simp at h
    simpa [hamPart, h.not_ge, resid, SD.src, k, eq_comm] using resid_of_degLE (s := √(3 / 2)) (e := e1) degLE_trial h
  --> h : #A ≤ 9
  have S {B : Finset Site} (h : 0 ∉ B ∧ #B ≤ 9) : 0 ∉ B.image Prod.swap ∧ #(B.image Prod.swap) ≤ 9 := by rwa [isSym_swap.zero_mem, isSym_swap.card]
  rw [ham_axes, axisOp_side degLE_trial ⟨h0, h⟩ (fun Q => (blockOf Q).pair) (by simp [Block.pair]) fun _ h => if_pos h,
    axisOp_side (f := act Prod.swap trial) (fun B h k => degLE_trial _ (isSym_swap.zero_mem.not.2 h) (k.trans_eq isSym_swap.card.symm)) (S ⟨h0, h⟩)
      (fun Q u v => (blockOf (tr 1 Q)).pair v u) (by simp [Block.pair]) fun B h => by rw [act, trial, if_pos (S h), pat_swap, len_swap, len_swap, tr_one]]
  have w : weightOf (24 + 20 * #A - (loss (pat A) + loss (tr 1 (pat A)))) = (8 + 20 * #A - (loss (pat A) + loss (tr 1 (pat A)))) / 5 := by
    have := add_le_add (loss_le (pat A)) (loss_le (tr 1 (pat A))); rw [card_tr, card_pat h] at this
    --> this : loss (pat A) + loss (tr 1 (pat A)) ≤ 10 * #A + 8 + (10 * #A + 8)
    rw [weightOf, if_neg (by omega), if_neg (by omega), Nat.cast_sub (by omega)]; push_cast; /-> ⊢ (24 + 20 * ↑(#A) - … - 16) / 5 = (8 + 20 * ↑(#A) - (↑(loss (pat A)) + ↑(loss (tr 1 (pat A))))) / 5 -/ ring
  have v : weightOf (21 - 10 * 1) = -weightOf (21 - 10 * 0) := by norm_num [weightOf]
  simp only [hamPart_eq ⟨h0, h⟩, linkSum, card_pat h, w, v, pat_swap, len_swap, act, swap_swap, isSym_swap.card, trial, h0, h, not_false_iff, and_self, if_true, if_false, zero_ne_one, one_ne_zero,
    show slotOf 0 = .id from rfl, Slot.id_pos, show source 0 = blockOf from rfl, Nat.reduceSub]
  have := trueMode_lt #A
  --> this : trueMode #A < 2  ⊢ (long)
  interval_cases trueMode #A <;> simp only [if_true, if_false, zero_ne_one, one_ne_zero, tr_one] <;> ring

theorem hamPart_reflect (hm : m < 2) : hamPart m (A.image (reflect g)) = (-1) ^ g * hamPart m A := by
  have S := isSym_reflect g
  --> S : IsSym (reflect g)
  by_cases h : 0 ∉ A ∧ #A ≤ 9; swap
  --> h : ¬(0 ∉ A ∧ #A ≤ 9)
  · simp only [hamPart, S.zero_mem, S.card, h, if_false, mul_zero]
  --> h : 0 ∉ A ∧ #A ≤ 9
  have c {m} (n : m ≠ trueMode #A) : hamPart m (A.image (reflect g)) = (-1) ^ g * hamPart m A := by
    have := storedFn_reflect (A := A) (g := g) one_lt_two
    --> this : storedFn 1 (image (reflect g) A) = (-1) ^ g * storedFn 1 A
    simp only [storedFn, S.zero_mem, S.card, if_pos h] at this
    --> this : (source 1 (pat (image (reflect g) A))).pair (psi (len 0 (image (reflect g) A))) (psi (len 1 (image (reflect g) A))) = (-1) ^ g * (source 1 (pat A)).pair (psi (len 0 A)) (psi (len 1 A))
    rw [hamPart_eq h, hamPart_eq (by rwa [S.zero_mem, S.card])]
    --> ⊢ (linkSum m (pat (image (reflect g) A)) fun d s w r Q => have t := fun a => if d = a then slotOf s else Slot.id; weightOf w * (source r Q).pair ((t 0).pos (len 0 (image (reflect g) A))) ((t 1).pos (len 1 (image (reflect g) A)))) = (-1) ^ g * linkSum m (pat A) fun d s w r Q => have t := fun a => if d = a then slotOf s else Slot.id; weightOf w * (source r Q).pair ((t 0).pos (len 0 A)) ((t 1).pos (len 1 A))
    simp only [linkSum, card_pat h.2, card_pat (S.card.trans_le h.2), S.card, n, if_false, show slotOf 0 = .id from rfl, ite_self, Slot.id_pos, this]
    --> ⊢ (if trueMode #A = 1 then weightOf (21 - 10 * m) * ((-1) ^ g * (source 1 (pat A)).pair (psi (len 0 A)) (psi (len 1 A))) else 0) + 0 = (-1) ^ g * ((if trueMode #A = 1 then weightOf (21 - 10 * m) * (source 1 (pat A)).pair (psi (len 0 A)) (psi (len 1 A)) else 0) + 0)
    split_ifs <;> ring
  have e := (eigen_trial g).ham (s := √(3 / 2)) S A h.1
  --> e : ham (√(3 / 2)) trial (image (reflect g) A) = (-1) ^ g * ham (√(3 / 2)) trial A
  rw [← hamPart_add, ← hamPart_add] at e
  --> e : hamPart 0 (image (reflect g) A) + hamPart 1 (image (reflect g) A) = (-1) ^ g * (hamPart 0 A + hamPart 1 A)
  obtain n | ⟨rfl, n⟩ | ⟨rfl, n⟩ : m ≠ trueMode #A ∨ m = 0 ∧ 1 ≠ trueMode #A ∨ m = 1 ∧ 0 ≠ trueMode #A := by omega
  exacts [c n, by linear_combination e - c n, by linear_combination e - c n]

theorem hasSum_patDot' (m : ℕ) (c : Finset Site → ℝ) : HasSum (fun A => c (pat A) * (trial A * hamPart m A)) (∑ P ∈ pats, c P * patDot m P) := by
  refine (hasSum_configs (F := fun P X Y => c P * ((blockOf P).pair (psi X) (psi Y) * full (links m P) X Y))
    (fun _ hP _ _ h => fits_of_blockOf hP (left_ne_zero_of_mul (right_ne_zero_of_mul h))) fun P _ => (hasSum_pair_mul_full ..).mul_left _).congr_fun fun A => ?_
  --> A : Finset Site
  --> ⊢ c (pat A) * (trial A * hamPart m A) = if 0 ∉ A ∧ #A ≤ 9 then c (pat A) * ((blockOf (pat A)).pair (psi (len 0 A)) (psi (len 1 A)) * full (links m (pat A)) (len 0 A) (len 1 A)) else 0
  rw [trial, hamPart]; /-> ⊢ c (pat A) * ((if 0 ∉ A ∧ #A ≤ 9 then … else 0) * if 0 ∉ A ∧ #A ≤ 9 then … else 0) = if 0 ∉ A ∧ #A ≤ 9 then c (pat A) * ((blockOf (pat A)).pair (psi (len 0 A)) (psi (len 1 A)) * full (links m (pat A)) (len 0 A) (len 1 A)) else 0 -/ split_ifs <;> simp only [mul_zero]

theorem hasSum_patDot (m : ℕ) (c : ℕ → ℝ) :
    HasSum (fun A => c #A * (trial A * hamPart m A)) (∑ P ∈ pats, c #P * patDot m P) := (hasSum_patDot' m (c #·)).congr_fun fun A => by
  --> ⊢ c #A * (trial A * hamPart m A) = c #(pat A) * (trial A * hamPart m A)
  by_cases h : #A ≤ 9; /-> h : #A ≤ 9 -/ exacts [by rw [card_pat h], by simp [trial, h]]

theorem patDot_reflect (hP : P ∈ pats) :
    patDot 0 (P.image (reflect g)) + patDot 1 (P.image (reflect g)) = patDot 0 P + patDot 1 P := by
  have H {P} (hP : P ∈ pats) : HasSum (fun A => (if pat A = P then 1 else 0) * (trial A * ham √(3 / 2) trial A)) (patDot 0 P + patDot 1 P) := by
    have (m : ℕ) := hasSum_patDot' m (if · = P then 1 else 0)
    --> this : ∀ (m : ℕ), HasSum (fun A => (if pat A = P then 1 else 0) * (trial A * hamPart m A)) (∑ P_1 ∈ pats, (if P_1 = P then 1 else 0) * patDot m P_1)
    simpa only [← mul_add, hamPart_add, boole_mul _ (patDot _ _), sum_ite_eq', hP, if_true] using (this 0).add (this 1)
  have S := isSym_reflect g
  --> S : IsSym (reflect g)
  refine (S.sets.hasSum_iff.2 (H (reflect_mem_pats hP))).unique ((H hP).congr_fun fun A => ?_)
  --> A : Finset Site
  --> ⊢ ((fun A => (if pat A = image (reflect g) P then 1 else 0) * (trial A * ham (√(3 / 2)) trial A)) ∘ ⇑S.sets) A = (if pat A = P then 1 else 0) * (trial A * ham (√(3 / 2)) trial A)
  simp only [Function.comp, S.sets_apply, pat_reflect, image_inj reflect_injective]
  --> ⊢ (if pat A = P then 1 else 0) * (trial (image (reflect g) A) * ham (√(3 / 2)) trial (image (reflect g) A)) = …
  by_cases h : 0 ∈ A
  --> h : 0 ∈ A
  · simp only [ham_of_zero_mem, S.zero_mem, h, mul_zero]
  --> h : 0 ∉ A
  · rw [eigen_trial g A h, (eigen_trial g).ham S A h, mul_mul_mul_comm, ← mul_pow]; /-> ⊢ (if pat A = P then 1 else 0) * ((-1 * -1) ^ g * (trial A * ham (√(3 / 2)) trial A)) = … -/ norm_num

end

end W
end

section -- W.Hits
/-! # The nonzero entries in a row of `Slot.mat` -/

namespace W

open Finset Numerics Function

noncomputable section

def kindOf (s l : ℕ) : ℕ := if l < 2 then 0 else
  if s / 64 % 32 = l then (if s / 2 % 32 = l then 4 else 1 + s % 2) else if s / 2 % 32 = l then 3 else 0

abbrev stepRow (κ l x : ℕ) : ℕ := x + 128 * (κ + 5 * l)

variable {s m n c x j b t u h κ : ℕ} {l : Leg}

theorem kindOf_lt (s l : ℕ) : kindOf s l < 5 := by unfold kindOf; /-> ⊢ (if l < 2 then 0 else if s / 64 % 32 = l then if s / 2 % 32 = l then 4 else 1 + s % 2 else if s / 2 % 32 = l then 3 else 0) < 5 -/ split_ifs <;> omega

theorem SlotWord.fields (hs : SlotWord s) (l : Leg) : ((slotOf s).Lowers l ↔ s / 64 % 32 = l ∧ 2 ≤ l.1) ∧
    ((slotOf s).Raises l ↔ s / 2 % 32 = l ∧ 2 ≤ l.1) ∧ ((slotOf s).close ↔ s % 2 = 1) := by
  simp [slotOf, Slot.Lowers, Slot.Raises, Fin.ext_iff, Nat.mod_eq_of_lt hs.1, Nat.mod_eq_of_lt hs.2.1, @eq_comm _ l.1]

theorem SlotWord.kind (hs : SlotWord s) (l : Leg) : ((slotOf s).Lowers l ↔ kindOf s l % 3 ≠ 0) ∧
    ((slotOf s).Raises l ↔ 3 ≤ kindOf s l) ∧ (kindOf s l % 3 ≠ 0 → ((slotOf s).close ↔ kindOf s l ≠ 1)) := by
  simp only [hs.fields l, kindOf]
  have := hs.2.2.2.2.2
  --> this : s / 64 % 32 = s / 2 % 32 → s / 64 % 32 = 0 ∨ s % 2 = 1  ⊢ (long)
  split_ifs <;> omega

theorem stepMat_eq (hκ : κ < 5) (hx : x < 128) (hj : j < 128) (l : ℕ) : stepMat (128 * stepRow κ l x + j) =
    if κ = 0 then (if x = j then 1 else 0) else if κ = 3 then Shift (l / 2) x j else
    if κ = 4 then Shift (l / 2) 0 x * Shift (l / 2) 0 j else if κ = if j = 0 then 2 else 1 then Shift (l / 2) j x else 0 := by
  generalize e : 128 * stepRow κ l x + j = t
  --> t : ℕ;  e : 128 * stepRow κ l x + j = t  ⊢ stepMat t = …
  have : t % 128 = j ∧ t / 128 % 128 = x ∧ t / 16384 % 5 = κ ∧ t / 81920 = l := by unfold stepRow at e; /-> e : 128 * (x + 128 * (κ + 5 * l)) + j = t -/ omega
  simp [stepMat, this]

theorem legMat_eq_stepMat (hs : SlotWord s) (hx : x < 128) (hj : j < 128) :
    (slotOf s).legMat l x j = stepMat (128 * stepRow (kindOf s l) l x + j) := by
  obtain ⟨h1, h2, h3⟩ := hs.kind l
  --> h1 : (slotOf s).Lowers l ↔ kindOf s ↑l % 3 ≠ 0;  h2 : (slotOf s).Raises l ↔ 3 ≤ kindOf s ↑l
  --> h3 : kindOf s ↑l % 3 ≠ 0 → ((slotOf s).close = true ↔ kindOf s ↑l ≠ 1)
  have := kindOf_lt s l
  --> this : kindOf s ↑l < 5
  simp only [stepMat_eq this hx hj, Slot.legMat, Slot.dnMat, Slot.upMat, h1, h2]
  generalize kindOf s l = κ at *
  --> κ : ℕ;  h1 : (slotOf s).Lowers l ↔ κ % 3 ≠ 0;  h2 : (slotOf s).Raises l ↔ 3 ≤ κ
  --> h3 : κ % 3 ≠ 0 → ((slotOf s).close = true ↔ κ ≠ 1);  this : κ < 5
  --> ⊢ (∑ x_1 ∈ range (x + 1), (if κ % 3 ≠ 0 then if (slotOf s).close = true ↔ x_1 = 0 then Shift (↑l / 2) x_1 x else 0 else if x = x_1 then 1 else 0) * if 3 ≤ κ then Shift (↑l / 2) x_1 j else if x_1 = j then 1 else 0) = if κ = 0 then if x = j then 1 else 0 else if κ = 3 then Shift (↑l / 2) x j else if κ = 4 then Shift (↑l / 2) 0 x * Shift (↑l / 2) 0 j else if κ = if j = 0 then 2 else 1 then Shift (↑l / 2) j x else 0
  interval_cases κ <;> simp at h3 <;> simp +contextual [h3, Shift_of_lt] <;> grind [Shift_of_lt]

def Hits.put (p c t : ℕ) : ℕ :=
  c % p + p * (t % 128 + (if t % 128 = 0 then 1 else 128) * if t / 128 % 128 = 0 then c / p else c / p / 128)

theorem opens_congr {g : ℕ} (h : ∀ k < g, n.testBit k = m.testBit k) : opens n g = opens m g := by
  induction g with
  --> h : ∀ k < 0, n.testBit k = m.testBit k  ⊢ opens n 0 = opens m 0
  | zero => rfl
  --> ih : (∀ k < g, n.testBit k = m.testBit k) → opens n g = opens m g
  --> h : ∀ k < g + 1, n.testBit k = m.testBit k  ⊢ opens n (g + 1) = opens m (g + 1)
  | succ g ih => rw [opens_succ, opens_succ, ih fun k _ => h k (by omega), h g (by omega)]

theorem digit_mod {i e : ℕ} (h : i < e) : c % 128 ^ e / 128 ^ i % 128 = c / 128 ^ i % 128 := by
  rw [← Nat.mod_mul_right_div_self, ← Nat.mod_mul_right_div_self, ← pow_succ, Nat.mod_mod_of_dvd _ (pow_dvd_pow _ h)]

theorem Hits.put_spec (hc : IsCode m c) (hx : t / 128 % 128 = decode m c l) (hn : Fits n (update (decode m c) l (t % 128))) :
    opens n l = opens m l ∧ IsCode n (put (128 ^ opens m l) c t) ∧
      decode n (put (128 ^ opens m l) c t) = update (decode m c) l (t % 128) := by
  have hb (k : ℕ) (hk : k < 20) (e : k ≠ l) : n.testBit k = m.testBit k := by
    rw [Bool.eq_iff_iff, ← hn ⟨k, hk⟩, ← hc.fits ⟨k, hk⟩, update_of_ne (Fin.ne_of_val_ne e)]
  have lo {k : ℕ} (h : k ≤ l) : opens n k = opens m k := opens_congr fun i _ => hb i (by omega) (by omega)
  obtain ⟨hd, hr⟩ := (Nat.div_mod_unique (a := put (128 ^ opens m l) c t) (by positivity)).2
    ⟨rfl, Nat.mod_lt c (by positivity : 0 < 128 ^ opens m l)⟩
  --> hd : put (128 ^ opens m ↑l) c t / 128 ^ opens m ↑l = t % 128 + (if t % 128 = 0 then 1 else 128) * if t / 128 % 128 = 0 then c / 128 ^ opens m ↑l else c / 128 ^ opens m ↑l / 128
  --> hr : put (128 ^ opens m ↑l) c t % 128 ^ opens m ↑l = c % 128 ^ opens m ↑l
  generalize put _ c t = e at *
  --> e : ℕ;  hd : e / 128 ^ opens m ↑l = …;  hr : e % 128 ^ opens m ↑l = c % 128 ^ opens m ↑l
  --> ⊢ opens n ↑l = opens m ↑l ∧ IsCode n e ∧ decode n e = update (decode m c) l (t % 128)
  have h1 := hn l
  --> h1 : update (decode m c) l (t % 128) l ≠ 0 ↔ n.testBit ↑l = true
  rw [update_self] at h1
  --> h1 : t % 128 ≠ 0 ↔ n.testBit ↑l = true
  have hi {k : ℕ} (h : l < k) (hk : k ≤ 20) : e / 128 ^ opens n k = c / 128 ^ opens m k := by
    induction k, h using Nat.le_induction <;> simp only [opens_succ, pow_add, ← Nat.div_div_eq_div_mul]
    --> hk : (↑l).succ ≤ 20
    --> ⊢ (e / 128 ^ opens n ↑l / 128 ^ if n.testBit ↑l = true then 1 else 0) = c / 128 ^ opens m ↑l / 128 ^ if m.testBit ↑l = true then 1 else 0
    case base => simp only [lo le_rfl, hd, hx, ← h1, ← hc.fits l]; clear * -; /-> ⊢ ((t % 128 + (if t % 128 = 0 then 1 else 128) * if decode m c l = 0 then c / 128 ^ opens m ↑l else c / 128 ^ opens m ↑l / 128) / 128 ^ if t % 128 ≠ 0 then 1 else 0) = c / 128 ^ opens m ↑l / 128 ^ if decode m c l ≠ 0 then 1 else 0 -/ grind
    --> hmn✝ : (↑l).succ ≤ n✝;  a✝ : n✝ ≤ 20 → e / 128 ^ opens n n✝ = c / 128 ^ opens m n✝;  hk : n✝ + 1 ≤ 20
    --> ⊢ (e / 128 ^ opens n n✝ / 128 ^ if n.testBit n✝ = true then 1 else 0) = c / 128 ^ opens m n✝ / 128 ^ if m.testBit n✝ = true then 1 else 0
    case succ k _ ih => rw [ih (by omega), hb k hk (by omega)]
  suffices h : decode n e = _ from ⟨lo le_rfl, ⟨Nat.lt_of_div_eq_zero (by positivity)
    ((hi l.2 le_rfl).trans (Nat.div_eq_of_lt hc.lt)), h ▸ hn⟩, h⟩
  --> ⊢ decode n e = update (decode m c) l (t % 128)
  ext k
  --> k : Leg  ⊢ decode n e k = update (decode m c) l (t % 128) k
  obtain h | rfl | h := lt_trichotomy k l
  --> h : k < l
  · rw [update_of_ne h.ne, decode, decode, hb k k.2 (Nat.ne_of_lt h), lo h.le]
    --> ⊢ (if m.testBit ↑k = true then e / 128 ^ opens m ↑k % 128 else 0) = if m.testBit ↑k = true then c / 128 ^ opens m ↑k % 128 else 0
    split_ifs with b
    --> b : m.testBit ↑k = true  ⊢ e / 128 ^ opens m ↑k % 128 = c / 128 ^ opens m ↑k % 128
    · rw [← digit_mod (opens_lt b h), hr, digit_mod (opens_lt b h)]
    --> b : ¬m.testBit ↑k = true  ⊢ 0 = 0
    · rfl
  --> hx : t / 128 % 128 = decode m c k;  hn : Fits n (update (decode m c) k (t % 128))
  --> hb : ∀ k_1 < 20, k_1 ≠ ↑k → n.testBit k_1 = m.testBit k_1
  --> lo : ∀ {k_1 : ℕ}, k_1 ≤ ↑k → opens n k_1 = opens m k_1
  --> hd : e / 128 ^ opens m ↑k = t % 128 + (if t % 128 = 0 then 1 else 128) * if t / 128 % 128 = 0 then c / 128 ^ opens m ↑k else c / 128 ^ opens m ↑k / 128
  --> hr : e % 128 ^ opens m ↑k = c % 128 ^ opens m ↑k;  h1 : t % 128 ≠ 0 ↔ n.testBit ↑k = true
  --> hi : ∀ {k_1 : ℕ}, ↑k < k_1 → k_1 ≤ 20 → e / 128 ^ opens n k_1 = c / 128 ^ opens m k_1
  --> ⊢ decode n e k = update (decode m c) k (t % 128) k
  · simp only [update_self, decode, ← h1, lo le_rfl, hd]; clear * -; /-> ⊢ (if t % 128 ≠ 0 then (t % 128 + (if t % 128 = 0 then 1 else 128) * if t / 128 % 128 = 0 then c / 128 ^ opens m ↑k else c / 128 ^ opens m ↑k / 128) % 128 else 0) = t % 128 -/ grind
  --> h : l < k
  · rw [update_of_ne h.ne', decode, decode, hb k k.2 (Nat.ne_of_gt h), hi h k.2.le]

theorem Hits.hitCode_eq (hm : IsMask m) (hn : IsMask n) (hc : IsCode m c) {k : Leg} (hk : k ≠ l) {ι v : ℕ} (hκ : κ < 5) (hι : ι < 5)
    (hu : u / 128 = stepRow κ l (decode m c l)) (hv : v / 128 = stepRow ι k (decode m c k))
    (hf : Fits n (update (update (decode m c) l (u % 128)) k (v % 128))) : IsCode n (hitCode m n c (u + 2097152 * v)) ∧
      decode n (hitCode m n c (u + 2097152 * v)) = update (update (decode m c) l (u % 128)) k (v % 128) := by
  have := decode_lt m c l
  --> this : decode m c l < 128
  have := decode_lt m c k
  --> this : decode m c k < 128
  unfold stepRow at hu hv
  --> hu : u / 128 = decode m c l + 128 * (κ + 5 * ↑l);  hv : v / 128 = decode m c k + 128 * (ι + 5 * ↑k)
  obtain ⟨-, h1, h2⟩ := put_spec (l := l) (t := u) (n := .ofBits (update (decode m c) l (u % 128) · ≠ 0)) hc (by omega)
    (by simp [Fits])
  --> h1 : IsCode (Nat.ofBits fun x => decide (update (decode m c) l (u % 128) x ≠ 0)) (put (128 ^ opens m ↑l) c u)
  --> h2 : decode (Nat.ofBits fun x => decide (update (decode m c) l (u % 128) x ≠ 0)) (put (128 ^ opens m ↑l) c u) = update (decode m c) l (u % 128)
  obtain ⟨e, h3⟩ := put_spec (l := k) (t := v) (n := n) h1 (by rw [h2, update_of_ne hk]; omega) (by rwa [h2])
  --> e : opens n ↑k = opens (Nat.ofBits fun x => decide (update (decode m c) l (u % 128) x ≠ 0)) ↑k
  --> h3 : IsCode n (put (128 ^ opens (Nat.ofBits fun x => decide (update (decode m c) l (u % 128) x ≠ 0)) ↑k) (put (128 ^ opens m ↑l) c u) v) ∧ decode n (put (128 ^ opens (Nat.ofBits fun x => decide (update (decode m c) l (u % 128) x ≠ 0)) ↑k) (put (128 ^ opens m ↑l) c u) v) = update (decode (Nat.ofBits fun x => decide (update (decode m c) l (u % 128) x ≠ 0)) (put (128 ^ opens m ↑l) c u)) k (v % 128)
  rw [h2, ← e, ← LegPlace_eq hm l.2.le, ← LegPlace_eq hn k.2.le] at h3
  --> h3 : IsCode n (put (LegPlace (6 * n + ↑k)) (put (LegPlace (6 * m + ↑l)) c u) v) ∧ decode n (put (LegPlace (6 * n + ↑k)) (put (LegPlace (6 * m + ↑l)) c u) v) = update (update (decode m c) l (u % 128)) k (v % 128)
  have : (u + 2097152 * v) % 2097152 = u ∧ (u + 2097152 * v) / 2097152 = v ∧ u / 81920 = l ∧ v / 81920 = k := by omega
  simpa only [hitCode, this, put] using h3

theorem sum_range_mul {M : Type*} [AddCommMonoid M] (F : ℕ → ℕ → M) (m n : ℕ) :
    ∑ h ∈ range (m * n), F (h % m) (h / m) = ∑ u ∈ range m, ∑ v ∈ range n, F u v := by
  rw [sum_comm]
  --> ⊢ ∑ h ∈ range (m * n), F (h % m) (h / m) = ∑ y ∈ range n, ∑ x ∈ range m, F x y
  induction n with
  --> ⊢ ∑ h ∈ range (m * 0), F (h % m) (h / m) = ∑ y ∈ range 0, ∑ x ∈ range m, F x y
  | zero => rfl
  | succ n ih =>
    --> ih : ∑ h ∈ range (m * n), F (h % m) (h / m) = ∑ y ∈ range n, ∑ x ∈ range m, F x y
    --> ⊢ ∑ h ∈ range (m * (n + 1)), F (h % m) (h / m) = ∑ y ∈ range (n + 1), ∑ x ∈ range m, F x y
    rw [mul_add_one, sum_range_add, ih, sum_range_succ]
    --> ⊢ ∑ y ∈ range n, ∑ x ∈ range m, F x y + ∑ x ∈ range m, F ((m * n + x) % m) ((m * n + x) / m) = ∑ x ∈ range n, ∑ x_1 ∈ range m, F x_1 x + ∑ x ∈ range m, F x n
    refine congrArg _ (sum_congr rfl fun u hu => ?_)
    --> u : ℕ;  hu : u ∈ range m  ⊢ F ((m * n + u) % m) ((m * n + u) / m) = F u n
    rw [mem_range] at hu
    --> hu : u < m
    simp only [(Nat.div_mod_unique (by omega)).2 ⟨add_comm u (m * n), hu⟩]

variable [Checked]

/-- The steps of row `b`. -/
abbrev stepAt (b u : ℕ) : ℕ := 128 * b + StepBand b % 128 + u

theorem StepBand_spec (hb : b < 12800) (hj : j < 128) : StepBand b < 16384 ∧ StepBand b % 128 + StepBand b / 128 ≤ 128 ∧
    if j < StepBand b % 128 ∨ StepBand b % 128 + StepBand b / 128 ≤ j then stepMat (128 * b + j) = 0 else
      if b / 128 % 5 = 2 ∨ b / 128 % 5 < 2 ∧ b % 128 = 0 then j = 0 else j ≠ 0 := by
  have := step_ok (128 * b + j) (by omega)
  --> this : stepGood ((128 * b + j) / 128) ((128 * b + j) % 128) = 1
  rw [show (128 * b + j) / 128 = b by omega, show (128 * b + j) % 128 = j by omega] at this
  --> this : stepGood b j = 1
  exact Words.ite_one.1 this

theorem stepMat_eq_sum (hb : b < 12800) (hj : j < 128) : stepMat (128 * b + j) =
    ∑ u ∈ range (StepBand b / 128), if stepAt b u % 128 = j then stepMat (stepAt b u) else 0 := by
  obtain ⟨-, h1, h2⟩ := StepBand_spec hb hj
  --> h1 : StepBand b % 128 + StepBand b / 128 ≤ 128
  --> h2 : if j < StepBand b % 128 ∨ StepBand b % 128 + StepBand b / 128 ≤ j then stepMat (128 * b + j) = 0 else if b / 128 % 5 = 2 ∨ b / 128 % 5 < 2 ∧ b % 128 = 0 then j = 0 else j ≠ 0
  unfold stepAt
  --> ⊢ stepMat (128 * b + j) = ∑ u ∈ range (StepBand b / 128), if (128 * b + StepBand b % 128 + u) % 128 = j then stepMat (128 * b + StepBand b % 128 + u) else 0
  split at h2
  --> h✝ : j < StepBand b % 128 ∨ StepBand b % 128 + StepBand b / 128 ≤ j;  h2 : stepMat (128 * b + j) = 0
  · rw [h2, sum_eq_zero fun u hu => if_neg (by rw [mem_range] at hu; /-> u : ℕ;  hu : u < StepBand b / 128  ⊢ ¬(128 * b + StepBand b % 128 + u) % 128 = j -/ omega)]
  --> h✝ : ¬(j < StepBand b % 128 ∨ StepBand b % 128 + StepBand b / 128 ≤ j)
  --> h2 : if b / 128 % 5 = 2 ∨ b / 128 % 5 < 2 ∧ b % 128 = 0 then j = 0 else j ≠ 0
  rw [sum_eq_single_of_mem (j - StepBand b % 128) (mem_range.2 (by omega))
    fun u hu _ => if_neg (by rw [mem_range] at hu; omega), if_pos (by omega)]
  --> ⊢ stepMat (128 * b + j) = stepMat (128 * b + StepBand b % 128 + (j - StepBand b % 128))
  exact congrArg _ (by omega)

theorem stepRow_lt (hκ : κ < 5) (l : Leg) (hx : x < 128) : stepRow κ l x < 12800 := by unfold stepRow; /-> ⊢ x + 128 * (κ + 5 * ↑l) < 12800 -/ omega

theorem stepAt_div (hb : b < 12800) (hu : u < StepBand b / 128) : stepAt b u / 128 = b := by
  have := (StepBand_spec hb (j := 0) (by omega)).2.1
  --> this : StepBand b % 128 + StepBand b / 128 ≤ 128
  unfold stepAt; /-> ⊢ (128 * b + StepBand b % 128 + u) / 128 = b -/ omega

theorem stepAt_ne_zero (hs : SlotWord s) (hx : x < 128) (hu : u < StepBand (stepRow (kindOf s l) l x) / 128) :
    stepAt (stepRow (kindOf s l) l x) u % 128 ≠ 0 ↔
      x ≠ 0 ∧ ¬((slotOf s).close ∧ (slotOf s).Lowers l) ∨ (slotOf s).Raises l := by
  have hκ := kindOf_lt s l
  --> hκ : kindOf s ↑l < 5
  obtain ⟨h1, h2, h3⟩ := hs.kind l
  --> h1 : (slotOf s).Lowers l ↔ kindOf s ↑l % 3 ≠ 0;  h2 : (slotOf s).Raises l ↔ 3 ≤ kindOf s ↑l
  --> h3 : kindOf s ↑l % 3 ≠ 0 → ((slotOf s).close = true ↔ kindOf s ↑l ≠ 1)
  rw [h1, h2, and_congr_left h3]
  --> ⊢ … ↔ x ≠ 0 ∧ ¬(kindOf s ↑l ≠ 1 ∧ kindOf s ↑l % 3 ≠ 0) ∨ 3 ≤ kindOf s ↑l
  clear h1 h2 h3
  have hb := stepRow_lt hκ l hx
  --> hb : stepRow (kindOf s ↑l) (↑l) x < 12800
  generalize e : stepRow _ _ _ = b at *
  --> b : ℕ;  e : stepRow (kindOf s ↑l) (↑l) x = b;  hu : u < StepBand b / 128;  hb : b < 12800
  --> ⊢ stepAt b u % 128 ≠ 0 ↔ x ≠ 0 ∧ ¬(kindOf s ↑l ≠ 1 ∧ kindOf s ↑l % 3 ≠ 0) ∨ 3 ≤ kindOf s ↑l
  have : b / 128 % 5 = kindOf s l ∧ b % 128 = x := by unfold stepRow at e; /-> e : x + 128 * (kindOf s ↑l + 5 * ↑l) = b -/ omega
  obtain ⟨-, h1, h2⟩ := StepBand_spec hb (Nat.mod_lt (stepAt b u) (by omega))
  --> h1 : StepBand b % 128 + StepBand b / 128 ≤ 128
  --> h2 : if stepAt b u % 128 < StepBand b % 128 ∨ StepBand b % 128 + StepBand b / 128 ≤ stepAt b u % 128 then stepMat (128 * b + stepAt b u % 128) = 0 else if b / 128 % 5 = 2 ∨ b / 128 % 5 < 2 ∧ b % 128 = 0 then stepAt b u % 128 = 0 else stepAt b u % 128 ≠ 0
  rw [if_neg (by unfold stepAt; omega), this.1, this.2] at h2
  --> h2 : if kindOf s ↑l = 2 ∨ kindOf s ↑l < 2 ∧ x = 0 then stepAt b u % 128 = 0 else stepAt b u % 128 ≠ 0
  split at h2 <;> omega

section

variable (hs : SlotWord s) (hm : IsMask m) (hn : IsMask n) (hj : (slotOf s).Joins m n) (hc : IsCode m c)
include hs hm hn hj hc

theorem hits_spec : let z := hitList s m c
    (∀ h < z / 562949953421312, IsCode n (hitCode m n c (hitAt z h))) ∧
    Set.InjOn (fun h => hitCode m n c (hitAt z h)) (Set.Iio (z / 562949953421312)) ∧
    ∀ b : Word, (∀ l, b l < 128) → (slotOf s).mat (decode m c) b =
      ∑ h ∈ range (z / 562949953421312), if decode n (hitCode m n c (hitAt z h)) = b then hitWeight (hitAt z h) else 0 := by
  intro z
  --> z : ℕ
  --> ⊢ (∀ h < z / 562949953421312, IsCode n (hitCode m n c (hitAt z h))) ∧ Set.InjOn (fun h => hitCode m n c (hitAt z h)) (Set.Iio (z / 562949953421312)) ∧ ∀ (b : Word), (∀ (l : Leg), b l < 128) → (slotOf s).mat (decode m c) b = ∑ h ∈ range (z / 562949953421312), if decode n (hitCode m n c (hitAt z h)) = b then hitWeight (hitAt z h) else 0
  obtain ⟨l, el⟩ : ∃ l : Leg, s / 64 % 32 = l := ⟨⟨_, hs.1⟩, rfl⟩
  obtain ⟨k, ek⟩ : ∃ k : Leg, s / 2 % 32 = l ∧ 1 = k.1 ∨ s / 2 % 32 ≠ l ∧ s / 2 % 32 = k :=
    (em _).elim (⟨1, .inl ⟨·, rfl⟩⟩) (⟨⟨_, hs.2.1⟩, .inr ⟨·, rfl⟩⟩)
  have hk : k ≠ l := Fin.ne_of_val_ne (by have := hs.2.2.1; /-> this : s / 64 % 32 ≠ 1  ⊢ ↑k ≠ ↑l -/ omega)
  have h0 {i : Leg} (h1 : i ≠ k) (h2 : i ≠ l) : kindOf s i = 0 := by unfold kindOf; /-> ⊢ (if ↑i < 2 then 0 else if s / 64 % 32 = ↑i then if s / 2 % 32 = ↑i then 4 else 1 + s % 2 else if s / 2 % 32 = ↑i then 3 else 0) = 0 -/ grind
  set a := decode m c
  --> ⊢ … ∧ … ∧ ∀ (b : Word), (∀ (l : Leg), b l < 128) → (slotOf s).mat a b = …
  let B (l : Leg) := stepRow (kindOf s l) l (a l)
  have hB (l : Leg) : B l < 12800 := stepRow_lt (kindOf_lt ..) l (decode_lt ..)
  let N (l : Leg) := StepBand (B l) / 128
  have hN : N l < 128 := Nat.div_lt_of_lt_mul (StepBand_spec (hB l) (j := 0) (by omega)).1
  have ez : z = stepAt (B l) 0 + 2097152 * stepAt (B k) 0 + 4398046511104 * N l + 562949953421312 * (N l * N k) := by
    simp only [z, N, B, a, hitList, el, ite_eq_iff.2 ek, legLetter_eq hm, stepAt, stepRow, kindOf, add_zero]
  obtain ⟨e1, e2, e3⟩ : z % 4398046511104 = stepAt (B l) 0 + 2097152 * stepAt (B k) 0 ∧ z / 4398046511104 % 128 = N l ∧
      z / 562949953421312 = N l * N k := by
    have (l : Leg) : stepAt (B l) 0 < 2097152 := by have := hB l; unfold stepAt; /-> this : B l < 12800  ⊢ 128 * B l + StepBand (B l) % 128 + 0 < 2097152 -/ omega
    have h1 := this l; have h2 := this k; clear el ek; /-> h1 : stepAt (B l) 0 < 2097152;  h2 : stepAt (B k) 0 < 2097152 -/ omega
  have eh (h : ℕ) : hitAt z h = stepAt (B l) (h % N l) + 2097152 * stepAt (B k) (h / N l) := by
    simp only [hitAt, e1, e2, stepAt]; /-> ⊢ 128 * B l + StepBand (B l) % 128 + 0 + 2097152 * (128 * B k + StepBand (B k) % 128 + 0) + h % N l + 2097152 * (h / N l) = 128 * B l + StepBand (B l) % 128 + h % N l + 2097152 * (128 * B k + StepBand (B k) % 128 + h / N l) -/ ring
  have lt {h : ℕ} (hh : h < N l * N k) : h % N l < N l ∧ h / N l < N k :=
    ⟨Nat.mod_lt _ (Nat.pos_of_lt_mul_right hh), Nat.div_lt_of_lt_mul hh⟩
  have H {h : ℕ} (hh : h < N l * N k) := Hits.hitCode_eq hm hn hc hk (kindOf_lt ..) (kindOf_lt ..)
    (stepAt_div (hB l) (lt hh).1) (stepAt_div (hB k) (lt hh).2) fun i => by
      --> h : ℕ;  hh : h < N l * N k;  i : Leg
      --> ⊢ update (update (decode m c) l (stepAt (stepRow (kindOf s ↑l) (↑l) (decode m c l)) (h % N l) % 128)) k (stepAt (stepRow (kindOf s ↑k) (↑k) (decode m c k)) (h / N l) % 128) i ≠ 0 ↔ n.testBit ↑i = true
      rw [hj.2, ← hc.fits, update_apply, update_apply]
      --> ⊢ (if i = k then … % 128 else if i = l then stepAt (stepRow (kindOf s ↑l) (↑l) (decode m c l)) (h % N l) % 128 else decode m c i) ≠ 0 ↔ decode m c i ≠ 0 ∧ ¬((slotOf s).close = true ∧ (slotOf s).Lowers i) ∨ (slotOf s).Raises i
      split_ifs with h1 h2
      --> h1 : i = k
      --> ⊢ stepAt (stepRow (kindOf s ↑k) (↑k) (decode m c k)) (h / N l) % 128 ≠ 0 ↔ decode m c i ≠ 0 ∧ ¬((slotOf s).close = true ∧ (slotOf s).Lowers i) ∨ (slotOf s).Raises i
      · subst i; /-> ⊢ … ↔ decode m c k ≠ 0 ∧ ¬((slotOf s).close = true ∧ (slotOf s).Lowers k) ∨ (slotOf s).Raises k -/ exact stepAt_ne_zero hs (decode_lt ..) (lt hh).2
      --> h1 : ¬i = k;  h2 : i = l
      --> ⊢ stepAt (stepRow (kindOf s ↑l) (↑l) (decode m c l)) (h % N l) % 128 ≠ 0 ↔ decode m c i ≠ 0 ∧ ¬((slotOf s).close = true ∧ (slotOf s).Lowers i) ∨ (slotOf s).Raises i
      · subst i; /-> h1 : ¬l = k  ⊢ … ↔ decode m c l ≠ 0 ∧ ¬((slotOf s).close = true ∧ (slotOf s).Lowers l) ∨ (slotOf s).Raises l -/ exact stepAt_ne_zero hs (decode_lt ..) (lt hh).1
      --> h1 : ¬i = k;  h2 : ¬i = l
      --> ⊢ decode m c i ≠ 0 ↔ decode m c i ≠ 0 ∧ ¬((slotOf s).close = true ∧ (slotOf s).Lowers i) ∨ (slotOf s).Raises i
      · simp only [hs.kind i, h0 h1 h2]; /-> ⊢ decode m c i ≠ 0 ↔ decode m c i ≠ 0 ∧ ¬((slotOf s).close = true ∧ 0 % 3 ≠ 0) ∨ 3 ≤ 0 -/ simp
  simp only [e3, eh]
  refine ⟨fun h hh => (H hh).1, fun h hh h' hh' e => ?_, fun b hb => ?_⟩
  --> h : ℕ;  hh : h ∈ Set.Iio (N l * N k);  h' : ℕ;  hh' : h' ∈ Set.Iio (N l * N k)
  --> e : (fun h => hitCode m n c (stepAt (B l) (h % N l) + 2097152 * stepAt (B k) (h / N l))) h = (fun h => hitCode m n c (stepAt (B l) (h % N l) + 2097152 * stepAt (B k) (h / N l))) h'
  --> ⊢ h = h'
  · have e := (H hh).2.symm.trans ((congrArg _ e).trans (H hh').2)
    --> e : update (update (decode m c) l (stepAt (stepRow (kindOf s ↑l) (↑l) (decode m c l)) (h % N l) % 128)) k (stepAt (stepRow (kindOf s ↑k) (↑k) (decode m c k)) (h / N l) % 128) = update (update (decode m c) l (stepAt (stepRow (kindOf s ↑l) (↑l) (decode m c l)) (h' % N l) % 128)) k (stepAt (stepRow (kindOf s ↑k) (↑k) (decode m c k)) (h' / N l) % 128)
    have inj {i : Leg} {u v : ℕ} (hu : u < N i) (hv : v < N i) (e : stepAt (B i) u % 128 = stepAt (B i) v % 128) : u = v :=
      Nat.add_left_cancel (Nat.ext_div_mod ((stepAt_div (hB i) hu).trans (stepAt_div (hB i) hv).symm) e)
    exact Nat.ext_div_mod (inj (lt hh).2 (lt hh').2 (by simpa using congrFun e k))
      (inj (lt hh).1 (lt hh').1 (by simpa [hk.symm] using congrFun e l))

  --> b : Word;  hb : ∀ (l : Leg), b l < 128
  --> ⊢ (slotOf s).mat a b = ∑ x ∈ range (N l * N k), if decode n (hitCode m n c (stepAt (B l) (x % N l) + 2097152 * stepAt (B k) (x / N l))) = b then hitWeight (stepAt (B l) (x % N l) + 2097152 * stepAt (B k) (x / N l)) else 0
  have e : (slotOf s).mat a b = (slotOf s).legMat l (a l) (b l) * (slotOf s).legMat k (a k) (b k) *
      ∏ i ∈ (univ.erase l).erase k, if a i = b i then 1 else 0 := by
    rw [mul_assoc, prod_congr rfl (g := fun i => (slotOf s).legMat i (a i) (b i)) fun i hi => ?_,
      mul_prod_erase _ (fun i => (slotOf s).legMat i (a i) (b i)) (by simpa)]
    --> ⊢ (slotOf s).mat a b = (slotOf s).legMat l (a l) (b l) * ∏ x ∈ univ.erase l, (slotOf s).legMat x (a x) (b x)
    · exact (mul_prod_erase _ (fun i => (slotOf s).legMat i (a i) (b i)) (mem_univ l)).symm
    --> i : Leg;  hi : i ∈ (univ.erase l).erase k
    --> ⊢ (if a i = b i then 1 else 0) = (slotOf s).legMat i (a i) (b i)
    rw [legMat_eq_stepMat hs (decode_lt ..) (hb i), stepMat_eq (kindOf_lt ..) (decode_lt ..) (hb i), h0 (ne_of_mem_erase hi)
      (ne_of_mem_erase (mem_of_mem_erase hi)), if_pos rfl]
  simp only [e, legMat_eq_stepMat hs (decode_lt m c _) (hb _), a, prod_boole]
  --> ⊢ (stepMat (128 * stepRow (kindOf s ↑l) (↑l) (decode m c l) + b l) * stepMat (128 * stepRow (kindOf s ↑k) (↑k) (decode m c k) + b k) * if ∀ i ∈ (univ.erase l).erase k, decode m c i = b i then 1 else 0) = …
  rw [stepMat_eq_sum (hB l) (hb l), stepMat_eq_sum (hB k) (hb k), sum_mul_sum, ← sum_range_mul, sum_mul]
  --> ⊢ (∑ i ∈ range (StepBand (B l) / 128 * (StepBand (B k) / 128)), ((if stepAt (B l) (i % (StepBand (B l) / 128)) % 128 = b l then stepMat (stepAt (B l) (i % (StepBand (B l) / 128))) else 0) * if stepAt (B k) (i / (StepBand (B l) / 128)) % 128 = b k then stepMat (stepAt (B k) (i / (StepBand (B l) / 128))) else 0) * …) = …
  refine sum_congr rfl fun h hh => ?_
  --> h : ℕ;  hh : h ∈ range (N l * N k)  ⊢ (long)
  rw [mem_range] at hh
  --> hh : h < N l * N k  ⊢ (long)
  have : stepAt (B l) (h % N l) < 2097152 := by have h1 := stepAt_div (hB l) (lt hh).1; have := hB l; clear * - h1 this; /-> h1 : stepAt (B l) (h % N l) / 128 = B l;  this : B l < 12800 -/ omega
  rw [(H hh).2, ite_zero_mul_ite_zero, ite_zero_mul_ite_zero, mul_one, hitWeight]
  simp only [(Nat.div_mod_unique (by norm_num)).2 ⟨rfl, this⟩]
  refine @if_congr _ _ _ (_) (_) _ _ _ _ ?_ rfl rfl
  --> ⊢ ((stepAt (B l) (h % (StepBand (B l) / 128)) % 128 = b l ∧ stepAt (B k) (h / (StepBand (B l) / 128)) % 128 = b k) ∧ …) ↔ update (update (decode m c) l (stepAt (stepRow (kindOf s ↑l) (↑l) (decode m c l)) (h % N l) % 128)) k (stepAt (stepRow (kindOf s ↑k) (↑k) (decode m c k)) (h / N l) % 128) = b
  simp only [funext_iff, update_apply, mem_erase, mem_univ, N]
  --> ⊢ (… ∧ ∀ (i : Leg), i ≠ k ∧ i ≠ l ∧ True → decode m c i = b i) ↔ ∀ (x : Leg), (if x = k then stepAt … (h / (StepBand (B l) / 128)) % 128 else if x = l then stepAt (stepRow (kindOf s ↑l) (↑l) (decode m c l)) (h % (StepBand (B l) / 128)) % 128 else decode m c x) = b x
  clear * - hk; grind

theorem mat_eq_sum_hits {e : ℕ} (he : IsCode n e) : (slotOf s).mat (decode m c) (decode n e) =
    ∑ h ∈ range (hitList s m c / 562949953421312),
      if e = hitCode m n c (hitAt (hitList s m c) h) then hitWeight (hitAt (hitList s m c) h) else 0 := by
  obtain ⟨h1, -, h2⟩ := hits_spec hs hm hn hj hc
  --> h1 : ∀ h < hitList s m c / 562949953421312, IsCode n (hitCode m n c (hitAt (hitList s m c) h))
  --> h2 : ∀ (b : Word), (∀ (l : Leg), b l < 128) → (slotOf s).mat (decode m c) b = ∑ h ∈ range (hitList s m c / 562949953421312), if decode n (hitCode m n c (hitAt (hitList s m c) h)) = b then hitWeight (hitAt (hitList s m c) h) else 0
  exact (h2 _ (decode_lt n e)).trans <| sum_congr rfl fun h hh =>
    if_congr ⟨fun E => he.inj (h1 h (mem_range.1 hh)) E.symm, fun E => E ▸ rfl⟩ rfl rfl

end

theorem sum_mat {o : ℕ} (ho : o / 2 < solOrders) (hs : SlotWord s) (hm : IsMask m) (hj : (slotOf s).Joins m (sideMask o))
    (hc : IsCode m c) {F : ℕ → ℝ} (h0 : ∀ i, F i ≠ 0 → i < ordLen (o / 2)) :
    ∑ i ∈ range (ordLen (o / 2)), (slotOf s).mat (decode m c) (sideWord o i) * F i = ∑ h ∈ range (hitList s m c / 562949953421312),
      hitWeight (hitAt (hitList s m c) h) * F (ordRank o (hitCode m (sideMask o) c (hitAt (hitList s m c) h))) := by
  rw [sum_congr rfl fun i hi => by rw [← decode_sideCode (mem_range.1 hi),
    mat_eq_sum_hits hs hm (isMask_sideMask ho) hj hc (isCode_sideCode (mem_range.1 hi)), sum_mul], sum_comm]
  --> ⊢ ∑ y ∈ …, ∑ x ∈ range (ordLen (o / 2)), (if sideCode o x = hitCode m (sideMask o) c (hitAt (hitList s m c) y) then hitWeight (hitAt (hitList s m c) y) else 0) * F x = ∑ h ∈ range (hitList s m c / 562949953421312), …
  simp only [ite_mul, zero_mul, sum_ordRank le_rfl]
  --> ⊢ (∑ x ∈ …, if ordRank o (hitCode m (sideMask o) c (hitAt (hitList s m c) x)) < ordLen (o / 2) then hitWeight (hitAt (hitList s m c) x) * F (ordRank o (hitCode m (sideMask o) c (hitAt (hitList s m c) x))) else 0) = …
  exact sum_congr rfl fun h _ => ite_eq_left_iff.2 fun h => by rw [not_imp_comm.1 (h0 _) h, mul_zero]
end

end W
end

section -- W.Sheet
/-! # Sheets, and coefficients as sums over hits -/

namespace W

open Finset SD Numerics Node

noncomputable section

abbrev twin (b : ℕ) : ℕ := b + 1 - b % 2 * 2

abbrev lines (b : ℕ) : ℕ := SheetAt b % 65536

abbrev lineLen (b i : ℕ) : ℕ := sheetRow b i % 4294967296

abbrev sheet (b i j : ℕ) : ℕ := sheetCell (sheetRow b i) j

abbrev Tidy (x : ℕ) : Prop := x % 4294967296 < 33554432 ∧ x < 144115188075855872 ∨ 1152921504606846976 ≤ x

/-- Row `a` of the slot's matrix, applied to a function of the ranks in side `o`. -/
def overHits (s m a o : ℕ) (F : ℕ → ℝ) : ℝ :=
  ∑ h ∈ range (hitList s m a / 562949953421312), hitWeight (hitAt (hitList s m a) h) * F (hitRank o m a (hitAt (hitList s m a) h))

/-- The macro `onAxis("linkCoef", l)`. -/
def axisCoef (l lane mx my a b : ℕ) : ℝ := if l / 2048 % 2 = 0 then linkCoef l lane mx a b else linkCoef l (1 - lane) my b a

def laneCoef (m : ℕ) (P : Finset Site) (lane : ℕ) (A B : Word) : ℝ :=
  if lane = 0 then coef (links m P) A B else coef (links m (P.image Prod.swap)) B A

def viewSum (u lane : ℕ) (Φ : Word → Word → ℝ) : ℝ :=
  if lane = 0 then (view u).sum fun w c => c * Φ w.1 w.2 else (view (twinView u)).sum fun w c => c * Φ w.2 w.1

/-- `InLink`, in the frame where the link is along x and the masks are `m` and `n`. -/
structure OnLine (l m n : ℕ) : Prop where
  block : linkBlock l < 4 * patCount
  slot : SlotWord (l % 2048)
  joins : (slotOf (l % 2048)).Joins m (sideMask (lineSide l))
  cross : sideMask (crossSide l) = n

variable {P : Finset Site} {a b h i j l m n o s u x lane : ℕ} {F : ℕ → ℝ}

theorem twin_twin : twin (twin b) = b := by unfold twin; /-> ⊢ b + 1 - b % 2 * 2 + 1 - (b + 1 - b % 2 * 2) % 2 * 2 = b -/ omega

theorem twin_lt (h : b < 4 * n) : twin b < 4 * n := by unfold twin; /-> ⊢ b + 1 - b % 2 * 2 < 4 * n -/ omega

theorem sheetRow_eq : sheetRow b i = if i < lines b then SheetRow (SheetAt b / 65536 % 4294967296 + i) else 0 := rfl

theorem lt_lines (h : j < lineLen b i) : i < lines b := by_contra fun e => by simp [lineLen, sheetRow_eq, e] at h

theorem cellVal_zero : cellVal 72057594054705152 lane = 4611686018427387904 := by simp [cellVal]

theorem cellReal_zero : cellReal 72057594054705152 lane = 0 := by simp [cellReal, cellVal_zero]

theorem cellReal_small (h : x < 1152921504606846976) :
    cellReal x lane = (if lane = 0 then x % 4294967296 else x / 4294967296 : ℕ) - 16777216 := by
  rw [cellReal, cellVal, if_pos h, Nat.cast_add]; /-> ⊢ … + ↑4611686018410610688 - 4611686018427387904 = ↑(if lane = 0 then x % 4294967296 else x / 4294967296) - 16777216 -/ ring

theorem lt_lineLen (h : cellReal (sheet b i j) lane ≠ 0) : j < lineLen b i :=
  by_contra fun e => h (by rw [sheet, sheetCell, if_neg e, cellReal_zero])

theorem lineSide_div : lineSide l / 2 = blockOrder (linkBlock l) := by unfold lineSide; /-> ⊢ (2 * blockOrder (linkBlock l) + (if l / 2048 % 2 = 0 then l / 33554432 else l / 67108864) % 2) / 2 = blockOrder (linkBlock l) -/ omega

theorem crossSide_div : crossSide l / 2 = blockOrder (twin (linkBlock l)) := by unfold crossSide twin; /-> ⊢ (2 * blockOrder (linkBlock l + 1 - linkBlock l % 2 * 2) + (if l / 2048 % 2 = 0 then l / 67108864 else l / 33554432) % 2) / 2 = blockOrder (linkBlock l + 1 - linkBlock l % 2 * 2) -/ omega

theorem linkBlock_lt (h : l / 33554432 < 16 * n) : linkBlock l < 4 * n := by unfold linkBlock; /-> ⊢ (if l / 2048 % 2 = 0 then l / 134217728 else l / 134217728 + 1 - l / 134217728 % 2 * 2) < 4 * n -/ lia

theorem twinView_spec : twinView u / 4 = twin (u / 4) ∧ twinView (twinView u) = u ∧ blockClass (twin (u / 4)) = blockClass (u / 4) ∧
    viewSide 0 (twinView u) = viewSide 1 u ∧ viewSide 1 (twinView u) = viewSide 0 u := by
  have h := twinView_bits
  --> h : ∀ (u : ℕ), twinView u / 8 = u / 8 ∧ twinView u / 16 = u / 16 ∧ twinView u / 4 % 2 = 1 - u / 4 % 2 ∧ twinView u % 2 = u / 2 % 2 ∧ twinView u / 2 % 2 = u % 2
  have e (u) : twinView u / 4 = twin (u / 4) := by
    rw [← Nat.div_add_mod (_ / 4) 2, Nat.div_div_eq_div_mul, (h u).1, (h u).2.2.1, twin]; /-> ⊢ 2 * (u / 8) + (1 - u / 4 % 2) = u / 4 + 1 - u / 4 % 2 * 2 -/ omega
  have k (b) : twin b / 2 = b / 2 ∧ twin b / 4 = b / 4 ∧ twin b % 2 = (b + 1) % 2 ∧ (twin b + 1) % 2 = b % 2 := by unfold twin; /-> ⊢ (b + 1 - b % 2 * 2) / 2 = b / 2 ∧ (b + 1 - b % 2 * 2) / 4 = b / 4 ∧ (b + 1 - b % 2 * 2) % 2 = (b + 1) % 2 ∧ (b + 1 - b % 2 * 2 + 1) % 2 = b % 2 -/ omega
  refine ⟨e u, Nat.ext_div_mod (n := 2 * 2) (by rw [e, e, twin_twin]) (by simp only [Nat.mod_mul, h]), ?_⟩
  --> ⊢ blockClass (twin (u / 4)) = blockClass (u / 4) ∧ viewSide 0 (twinView u) = viewSide 1 u ∧ viewSide 1 (twinView u) = viewSide 0 u
  simp only [blockClass, viewSide, e, h, k, add_zero, if_true, one_ne_zero, if_false, and_self]

theorem backSlot_spec (hs : SlotWord s) (hj : (slotOf s).Joins m n) : SlotWord (backSlot s m) ∧ (slotOf (backSlot s m)).Joins n m ∧
    ∀ l, kindOf (backSlot s m) l = if kindOf s l = 3 then (if m.testBit l then 1 else 2) else if kindOf s l % 4 = 0 then kindOf s l else 3 := by
  have e : backSlot s m / 64 % 32 = s / 2 % 32 ∧ backSlot s m / 2 % 32 = s / 64 % 32 ∧
      (backSlot s m % 2 = 1 ↔ s / 2 % 32 ≠ 0 ∧ (s / 2 % 32 = s / 64 % 32 ∨ ¬m.testBit (s / 2 % 32))) := by
    simp (disch := lia) only [backSlot, word_fields _ hs.1 hs.2.1, powTwo, Nat.testBit_eq_decide_div_mod_eq]; /-> ⊢ True ∧ True ∧ ((if s / 2 % 32 = 0 then 0 else if s / 2 % 32 = s / 64 % 32 then 1 else 1 - m / 2 ^ (s / 2 % 32) % 2) = 1 ↔ s / 2 % 32 ≠ 0 ∧ (s / 2 % 32 = s / 64 % 32 ∨ ¬decide (m / 2 ^ (s / 2 % 32) % 2 = 1) = true)) -/ grind
  have k : SlotWord (backSlot s m) := by unfold SlotWord at *; grind
  have d : (slotOf s).dn.1 = s / 64 % 32 := Nat.mod_eq_of_lt hs.1
  have d' : (slotOf (backSlot s m)).dn.1 = _ / 64 % 32 := Nat.mod_eq_of_lt k.1
  --> d' : ↑(slotOf (backSlot s m)).dn = backSlot s m / 64 % 32
  have := hj.1
  --> this : 2 ≤ ↑(slotOf s).dn → m.testBit ↑(slotOf s).dn = true
  refine ⟨k, ?_, by unfold kindOf; grind (splits := 30)⟩
  --> ⊢ (slotOf (backSlot s m)).Joins n m
  simp only [Slot.Joins, hj.2, k.fields, hs.fields, (k.fields 0).2.2, (hs.fields 0).2.2]
  grind

variable [Checked]

/-- A hit with nonzero weight is also a hit of the reverse slot. -/
theorem hits_back (hs : SlotWord s) (hm : IsMask m) (hn : IsMask n) (hj : (slotOf s).Joins m n) (ha : IsCode m a)
    (hh : h < hitList s m a / 562949953421312) (hw : hitWeight (hitAt (hitList s m a) h) ≠ 0) (e : hitCode m n a (hitAt (hitList s m a) h) = b) :
    ∃ k < hitList (backSlot s m) n b / 562949953421312, hitCode n m b (hitAt (hitList (backSlot s m) n b) k) = a := by
  obtain ⟨hb, inj, -⟩ := hits_spec hs hm hn hj ha
  --> hb : ∀ h < hitList s m a / 562949953421312, IsCode n (hitCode m n a (hitAt (hitList s m a) h))
  --> inj : Set.InjOn (fun h => hitCode m n a (hitAt (hitList s m a) h)) (Set.Iio (hitList s m a / 562949953421312))
  replace hb : IsCode n b := e ▸ hb h hh
  obtain ⟨ks, kj, k⟩ := backSlot_spec hs hj
  --> ks : SlotWord (backSlot s m);  kj : (slotOf (backSlot s m)).Joins n m
  --> k : ∀ (l : ℕ), kindOf (backSlot s m) l = if kindOf s l = 3 then if m.testBit l = true then 1 else 2 else if kindOf s l % 4 = 0 then kindOf s l else 3
  have H : (slotOf s).mat (decode m a) (decode n b) ≠ 0 := by
    rwa [mat_eq_sum_hits hs hm hn hj ha hb, sum_eq_single_of_mem h (mem_range.2 hh), if_pos e.symm]
    --> ⊢ ∀ b_1 ∈ range (hitList s m a / 562949953421312), b_1 ≠ h → (if b = hitCode m n a (hitAt (hitList s m a) b_1) then hitWeight (hitAt (hitList s m a) b_1) else 0) = 0
    exact fun k hk n => if_neg fun E => n (inj hh (mem_range.1 hk) (e.trans E)).symm
  replace H : (slotOf (backSlot s m)).mat (decode n b) (decode m a) ≠ 0 := prod_ne_zero_iff.2 fun l hl => by
    --> l : Leg;  hl : l ∈ univ
    --> ⊢ ∑ m_1 ∈ range (decode n b l + 1), (slotOf (backSlot s m)).dnMat l (decode n b l) m_1 * (slotOf (backSlot s m)).upMat l m_1 (decode m a l) ≠ 0
    have H := prod_ne_zero_iff.1 H l hl
    --> H : ∑ m_1 ∈ range (decode m a l + 1), (slotOf s).dnMat l (decode m a l) m_1 * (slotOf s).upMat l m_1 (decode n b l) ≠ 0
    rw [← Slot.legMat, legMat_eq_stepMat ‹_› (decode_lt ..) (decode_lt ..), stepMat_eq (kindOf_lt ..) (decode_lt ..) (decode_lt ..)] at H ⊢
    --> H : (if kindOf s ↑l = 0 then if decode m a l = decode n b l then 1 else 0 else if kindOf s ↑l = 3 then Shift (↑l / 2) (decode m a l) (decode n b l) else if kindOf s ↑l = 4 then Shift (↑l / 2) 0 (decode m a l) * Shift (↑l / 2) 0 (decode n b l) else if kindOf s ↑l = if decode n b l = 0 then 2 else 1 then Shift (↑l / 2) (decode n b l) (decode m a l) else 0) ≠ 0
    --> ⊢ (if kindOf (backSlot s m) ↑l = 0 then if decode n b l = decode m a l then 1 else 0 else if kindOf (backSlot s m) ↑l = 3 then Shift (↑l / 2) (decode n b l) (decode m a l) else if kindOf (backSlot s m) ↑l = 4 then Shift (↑l / 2) 0 (decode n b l) * Shift (↑l / 2) 0 (decode m a l) else if kindOf (backSlot s m) ↑l = if decode m a l = 0 then 2 else 1 then Shift (↑l / 2) (decode m a l) (decode n b l) else 0) ≠ 0
    have f := ha.fits l; have := kindOf_lt s l
    --> f : decode m a l ≠ 0 ↔ m.testBit ↑l = true;  this : kindOf s ↑l < 5
    rw [k]; clear * - H f this; grind (splits := 30)
  rw [mat_eq_sum_hits ks hn hm kj hb ha] at H
  --> H : (∑ h ∈ range (hitList (backSlot s m) n b / 562949953421312), if a = hitCode n m b (hitAt (hitList (backSlot s m) n b) h) then hitWeight (hitAt (hitList (backSlot s m) n b) h) else 0) ≠ 0
  obtain ⟨k, hk, H⟩ := exists_ne_zero_of_sum_ne_zero H
  --> k : ℕ;  hk : k ∈ range (hitList (backSlot s m) n b / 562949953421312)
  --> H : (if a = hitCode n m b (hitAt (hitList (backSlot s m) n b) k) then hitWeight (hitAt (hitList (backSlot s m) n b) k) else 0) ≠ 0
  exact ⟨k, mem_range.1 hk, (ite_ne_right_iff.1 H).1.symm⟩

section

variable (hb : b < 4 * patCount)
include hb

theorem blockOrder_eq : blockOrder b = solOrder (2 * (b / 4) + b % 2) := (sheet_ok b hb).1

theorem lines_le : lines b ≤ ordLen (blockOrder b) ∧ lines b ≤ OrdMost (blockOrder b) := le_min_iff.1 (sheet_ok b hb).2.1

theorem sheet_spec (i j : ℕ) : let v := rowVal (blockRow b i) j
    (j < lineLen b i → i < lineLen (twin b) j ∧ sheetRow b i / 4294967296 + j < ArenaLast) ∧ Tidy (sheet b i j) ∧
    cellVal (sheet b i j) 0 = v ∧ (cellVal (sheet (twin b) j i) 1 = v ∨ ¬j < lineLen b i ∧ v = 4611686018427387904) := by
  by_cases h : j < max (blockRow b i % 65536) (lineLen b i)
  --> h : j < max (blockRow b i % 65536) (lineLen b i)
  · have := (sheet_ok b hb).2.2 i <| lt_max_iff.2 <| (lt_max_iff.1 h).symm.imp lt_lines fun h => not_le.1 fun e => by simp [blockRow_of_le e] at h
    --> this : sheetFault b i = 0
    simp only [sheetFault, Nat.add_eq_zero_iff, sum_eq_zero_iff, mem_range, Nat.zero_ne_one.ite_eq_left_iff, Nat.sub_eq_zero_iff_le] at this
    obtain ⟨p, q, r, s⟩ := this.1 j h
    --> p : i < (if j < SheetAt (b + 1 - b % 2 * 2) % 65536 then SheetRow (SheetAt (b + 1 - b % 2 * 2) / 65536 % 4294967296 + j) else 0) % 4294967296 ∨ sheetRow b i % 4294967296 ≤ j
    --> q : (if j < sheetRow b i % 4294967296 then Arena (sheetRow b i / 4294967296 + j) else 72057594054705152) % 4294967296 < 33554432 ∧ (if j < sheetRow b i % 4294967296 then Arena (sheetRow b i / 4294967296 + j) else 72057594054705152) < 144115188075855872 ∨ 1152921504606846976 ≤ if j < sheetRow b i % 4294967296 then Arena (sheetRow b i / 4294967296 + j) else 72057594054705152
    exact ⟨fun h => ⟨p.resolve_right h.not_ge, this.2.trans_lt' (Nat.add_lt_add_left h _)⟩, q, r, .inl s⟩
  --> h : ¬j < max (blockRow b i % 65536) (lineLen b i)
  · rw [lt_max_iff, not_or] at h
    --> h : ¬j < blockRow b i % 65536 ∧ ¬j < lineLen b i
    rw [rowVal_of_le (not_lt.1 h.1), sheet, sheetCell, if_neg h.2]
    --> ⊢ let v := 4611686018427387904; … ∧ Tidy 72057594054705152 ∧ cellVal 72057594054705152 0 = v ∧ …
    exact ⟨h.2.elim, by decide, cellVal_zero, .inr ⟨h.2, rfl⟩⟩

theorem lt_twin : i < lineLen (twin b) j ↔ j < lineLen b i :=
  ⟨fun h => @twin_twin b ▸ ((sheet_spec (twin_lt hb) j i).1 h).1, fun h => ((sheet_spec hb i j).1 h).1⟩

theorem lineLen_le : lineLen b i ≤ lines (twin b) := le_of_forall_lt fun _ h => lt_lines ((lt_twin hb).2 h)

theorem lt_ordLen (h : cellReal (sheet b i j) lane ≠ 0) : i < ordLen (blockOrder b) ∧ j < ordLen (blockOrder (twin b)) :=
  ⟨(lt_lines (lt_lineLen h)).trans_le (lines_le hb).1, (lt_lineLen h).trans_le ((lineLen_le hb).trans (lines_le (twin_lt hb)).1)⟩

theorem cellReal_sheet : cellReal (sheet b i j) 0 = entry b i j ∧ cellReal (sheet b i j) 1 = entry (twin b) j i := by
  have := (sheet_spec (twin_lt hb) j i).2.2.2
  --> this : cellVal (sheet (twin (twin b)) i j) 1 = rowVal (blockRow (twin b) j) i ∨ ¬i < lineLen (twin b) j ∧ rowVal (blockRow (twin b) j) i = 4611686018427387904
  rw [twin_twin, lt_twin hb, or_iff_left_of_imp fun h => by rw [h.2, sheet, sheetCell, if_neg h.1, cellVal_zero]] at this
  --> this : cellVal (sheet b i j) 1 = rowVal (blockRow (twin b) j) i
  simp [cellReal, entry, this, (sheet_spec hb i j).2.2.1]

end

theorem viewSide_eq (hu : u < 16 * patCount) :
    viewSide 0 u = 2 * blockOrder (u / 4) + u % 2 ∧ viewSide 1 u = 2 * blockOrder (twin (u / 4)) + u / 2 % 2 := by
  have : u / 4 / 4 = u / 16 ∧ twin (u / 4) / 4 = u / 16 ∧ twin (u / 4) % 2 = (u / 4 + 1) % 2 ∧ u / 4 < 4 * patCount := by unfold twin; /-> ⊢ u / 4 / 4 = u / 16 ∧ (u / 4 + 1 - u / 4 % 2 * 2) / 4 = u / 16 ∧ (u / 4 + 1 - u / 4 % 2 * 2) % 2 = (u / 4 + 1) % 2 ∧ u / 4 < 4 * patCount -/ omega
  simp only [blockOrder_eq, twin_lt, this]; /-> ⊢ viewSide 0 u = 2 * solOrder (2 * (u / 16) + u / 4 % 2) + u % 2 ∧ viewSide 1 u = 2 * solOrder (2 * (u / 16) + (u / 4 + 1) % 2) + u / 2 % 2 -/ exact ⟨rfl, rfl⟩

/-- With `b = 4 * id`, the orders of a listed pattern. -/
theorem blockOrder_spec (hb : b < 4 * patCount) : blockOrder b < solOrders ∧
    sideMask (2 * blockOrder b) = mask 0 (viewPat (4 * b)) ∧ sideMask (2 * blockOrder (twin b)) = mask 1 (viewPat (4 * b)) := by
  obtain ⟨hu, e⟩ : 4 * b < 16 * patCount ∧ 4 * b % 2 = 0 ∧ 4 * b / 2 % 2 = 0 := by omega
  simpa [viewSide_eq hu, e, and_assoc] using And.intro (sideMask_viewSide hu two_pos) (sideMask_viewSide hu one_lt_two).2

theorem linkCoef_eq (h : linkBlock l < 4 * patCount) : linkCoef l lane m a b = (-1) ^ (if lane = 0 then lineSide l else crossSide l) * linkUnit l *
    overHits (l % 2048) m a (lineSide l) fun i => cellReal (sheet (linkBlock l) i (ordRank (crossSide l) b)) lane := by
  have (x : ℕ) (w : ℝ) : (if x = 72057594054705152 then 0 else w * cellReal x lane) = w * cellReal x lane := by simp +contextual [cellReal_zero]
  simp only [linkCoef, this, neg_one_pow_eq_ite, Nat.even_iff, ite_mul, one_mul, neg_one_mul]
  refine ite_eq_left_iff.2 fun e => ?_
  --> e : ¬ordRank (crossSide l) b < SheetAt (linkBlock l + 1 - linkBlock l % 2 * 2) % 65536  ⊢ (long)
  rw [sum_eq_zero fun _ _ => mul_eq_zero_of_right _ (by_contra fun n => e ((lt_lineLen n).trans_le (lineLen_le h)))]; /-> ⊢ 0 = if (if lane = 0 then lineSide l else crossSide l) % 2 = 0 then linkUnit l * 0 else -linkUnit l * 0 -/ simp

theorem viewSum_eq (hu : u < 16 * patCount) (hl : lane < 2) (Φ : Word → Word → ℝ) : viewSum u lane Φ = (-1) ^ viewSide lane u * UnitOf (blockClass (u / 4)) *
    ∑ i ∈ range (viewLen 0 u), ∑ j ∈ range (viewLen 1 u), Φ (sideWord (viewSide 0 u) i) (sideWord (viewSide 1 u) j) * cellReal (sheet (u / 4) i j) lane := by
  have (u) (Φ : Word × Word → ℝ) : ((view u).sum fun w c => c * Φ w) = (-1) ^ viewSide 0 u * UnitOf (blockClass (u / 4)) *
      ∑ i ∈ range (viewLen 0 u), ∑ j ∈ range (viewLen 1 u), Φ (sideWord (viewSide 0 u) i, sideWord (viewSide 1 u) j) * entry (u / 4) i j := by
    refine (Finsupp.linearCombination_apply ℝ _).symm.trans ?_
    --> ⊢ (Finsupp.linearCombination ℝ Φ) (view u) = …
    simp only [view_def, map_sum, Finsupp.linearCombination_single, mul_sum, neg_one_pow_eq_pow_mod_two (viewSide ..), viewSide_mod, if_true]
    --> ⊢ ∑ x ∈ range (viewLen 0 u), ∑ x_1 ∈ range (viewLen 1 u), (viewUnit u * ↑(entry (u / 4) x x_1)) • Φ (viewWord 0 u x, viewWord 1 u x_1) = ∑ x ∈ range (viewLen 0 u), ∑ i ∈ range (viewLen 1 u), (-1) ^ (u % 2) * UnitOf (blockClass (u / 4)) * (Φ (sideWord (viewSide 0 u) x, sideWord (viewSide 1 u) i) * ↑(entry (u / 4) x i))
    rw [← neg_one_pow_eq_pow_mod_two]
    --> ⊢ … = ∑ x ∈ range (viewLen 0 u), ∑ i ∈ range (viewLen 1 u), (-1) ^ u * UnitOf (blockClass (u / 4)) * …
    exact sum_congr rfl fun i _ => sum_congr rfl fun j _ => (mul_right_comm ..).trans (mul_assoc ..)
  have hb : u / 4 < 4 * patCount := by omega
  interval_cases lane <;> simp only [viewSum, this, cellReal_sheet hb, viewLen, twinView_spec, if_true]
  --> hl : 1 < 2  ⊢ (long)
  rw [if_neg one_ne_zero, sum_comm]

theorem sum_id_mat (hb : IsCode (sideMask o) b) (h0 : ∀ i, F i ≠ 0 → i < ordLen (o / 2)) :
    ∑ i ∈ range (ordLen (o / 2)), Slot.id.mat (decode (sideMask o) b) (sideWord o i) * F i = F (ordRank o b) := by
  refine (sum_congr rfl fun i hi => ?_).trans ((sum_ordRank le_rfl F).trans (ite_eq_left_iff.2 fun h => (not_imp_comm.1 (h0 _) h).symm))
  --> i : ℕ;  hi : i ∈ range (ordLen (o / 2))
  --> ⊢ Slot.id.mat (decode (sideMask o) b) (sideWord o i) * F i = if sideCode o i = b then F i else 0
  rw [Slot.id_mat, boole_mul, ← decode_sideCode (mem_range.1 hi)]
  --> ⊢ (if decode (sideMask o) b = decode (sideMask o) (sideCode o i) then F i else 0) = if sideCode o i = b then F i else 0
  exact if_congr ⟨fun e => (isCode_sideCode (mem_range.1 hi)).inj hb e.symm, (· ▸ rfl)⟩ rfl rfl

theorem viewSum_mat (hu : u < 16 * patCount) (hl : lane < 2) (hs : SlotWord s) (hm : IsMask m) (hj : (slotOf s).Joins m (sideMask (viewSide 0 u)))
    (e : sideMask (viewSide 1 u) = n) (ha : IsCode m a) (hb : IsCode n b) :
    viewSum u lane (fun A B => (slotOf s).mat (decode m a) A * Slot.id.mat (decode n b) B) = (-1) ^ viewSide lane u * UnitOf (blockClass (u / 4)) *
      overHits s m a (viewSide 0 u) fun i => cellReal (sheet (u / 4) i (ordRank (viewSide 1 u) b)) lane := by
  subst e
  --> hb : IsCode (sideMask (viewSide 1 u)) b
  --> ⊢ (viewSum u lane fun A B => (slotOf s).mat (decode m a) A * Slot.id.mat (decode (sideMask (viewSide 1 u)) b) B) = …
  have k {i j} := @lt_ordLen (u / 4) i j lane _ (by omega)
  --> k : ∀ {i j : ℕ}, cellReal (sheet (u / 4) i j) lane ≠ 0 → i < ordLen (blockOrder (u / 4)) ∧ j < ordLen (blockOrder (twin (u / 4)))
  have e : blockOrder (u / 4) = viewSide 0 u / 2 ∧ blockOrder (twin (u / 4)) = viewSide 1 u / 2 := by have := viewSide_eq hu; /-> this : viewSide 0 u = 2 * blockOrder (u / 4) + u % 2 ∧ viewSide 1 u = 2 * blockOrder (twin (u / 4)) + u / 2 % 2 -/ omega
  simp only [e] at k
  --> k : ∀ {i j : ℕ}, … → i < ordLen (viewSide 0 u / 2) ∧ j < ordLen (viewSide 1 u / 2)
  simp only [viewSum_eq hu hl, mul_assoc (Slot.mat ..), ← mul_sum, viewLen, sum_id_mat hb fun _ h => (k h).2]
  --> ⊢ … * ∑ i ∈ range (ordLen (viewSide 0 u / 2)), (slotOf s).mat (decode m a) (sideWord (viewSide 0 u) i) * … = (-1) ^ viewSide lane u * UnitOf (blockClass (u / 4)) * overHits s m a (viewSide 0 u) fun i => cellReal (sheet (u / 4) i (ordRank (viewSide 1 u) b)) lane
  rw [sum_mat (sideMask_viewSide hu two_pos).1 hs hm hj ha fun _ h => (k h).1]; /-> ⊢ … * ∑ h ∈ range (hitList s m a / 562949953421312), hitWeight (hitAt (hitList s m a) h) * cellReal (sheet (u / 4) (ordRank (viewSide 0 u) (hitCode m (sideMask (viewSide 0 u)) a (hitAt (hitList s m a) h))) (ordRank (viewSide 1 u) b)) lane = … -/ rfl

theorem lineView_spec (hu : l / 33554432 < 16 * patCount) : let u := if l / 2048 % 2 = 0 then l / 33554432 else twinView (l / 33554432)
    linkBlock l = u / 4 ∧ lineSide l = viewSide 0 u ∧ crossSide l = viewSide 1 u := by
  split_ifs with h <;> simp only [twinView_spec, viewSide_eq hu] <;>
    simp only [lineSide, crossSide, linkBlock, h, if_true, if_false, Nat.div_div_eq_div_mul, Nat.reduceMul, ← twin.eq_1, twin_twin, and_self]

theorem slotOf_mod : slotOf (l % 2048) = slotOf l ∧ (SlotWord (l % 2048) ↔ SlotWord l) := by
  simp only [slotOf, SlotWord, show l % 2048 / 64 % 32 = l / 64 % 32 ∧ l % 2048 / 2 % 32 = l / 2 % 32 ∧ l % 2048 % 2 = l % 2 by omega, and_self]

theorem InLink.onLine (h : InLink P l) : OnLine l (mask (l / 2048 % 2) P) (mask (1 - l / 2048 % 2) P) := by
  have k (d) (hd : d < 2) (e : l / 2048 % 2 ≠ d) : mask d (viewPat (l / 33554432)) = mask d P := congrArg Nat.ofBits <| funext fun i => by
    --> d : ℕ;  hd : d < 2;  e : l / 2048 % 2 ≠ d;  i : Leg
    --> ⊢ decide (len d (viewPat (l / 33554432)) i ≠ 0) = decide (len d P i ≠ 0)
    simpa [slotOn, e, Slot.id_lowers, Slot.id_raises, mask, not_iff_not] using (h.joins d hd).2 i
  have := h.joins _ (Nat.mod_lt (l / 2048) two_pos)
  --> this : (slotOn (l / 2048 % 2) l).Joins (mask (l / 2048 % 2) P) (mask (l / 2048 % 2) (viewPat (l / 33554432)))
  rw [slotOn, if_pos rfl] at this
  --> this : (slotOf l).Joins (mask (l / 2048 % 2) P) (mask (l / 2048 % 2) (viewPat (l / 33554432)))
  refine ⟨linkBlock_lt h.view_lt, slotOf_mod.2.2 h.slot, ?_, ?_⟩ <;> obtain e | e := (l / 2048).mod_two_eq_zero_or_one <;>
    simp [lineView_spec h.view_lt, e, k, twinView_spec, slotOf_mod, sideMask_viewSide h.view_lt, e ▸ this]

theorem InLink.linkUnit_eq (h : InLink P l) : linkUnit l = weightOf (l / 131072 % 256) * UnitOf (blockClass (l / 33554432 / 4)) := by
  have := (viewPat_mem h.view_lt).2
  --> this : #(viewPat (l / 33554432)) ≤ 8
  rw [linkUnit, LinkUnit, Nat.mod_mul_right_mod _ 32 256, Nat.mod_mul_right_div_self _ 32 256, h.cls, if_pos (by omega), blockClass_eq h.view_lt, Nat.div_div_eq_div_mul]; /-> ⊢ linkWeight (l / (4096 * 32) % 256) * UnitOf (2 * #(viewPat (l / 33554432)) + l / 33554432 / 8 % 2) = weightOf (l / 131072 % 256) * UnitOf (2 * #(viewPat (l / 33554432)) + l / 33554432 / 8 % 2) -/ rfl

theorem InLink.axisCoef_eq (h : InLink P l) (hP : #P ≤ 9) (ha : IsCode (mask 0 P) a) (hb : IsCode (mask 1 P) b) (hl : lane < 2) :
    axisCoef l lane (mask 0 P) (mask 1 P) a b = weightOf (l / 131072 % 256) *
      viewSum (l / 33554432) lane fun A B => (slotOn 0 l).mat (decode (mask 0 P) a) A * (slotOn 1 l).mat (decode (mask 1 P) b) B := by
  obtain ⟨k, s, j, c⟩ := h.onLine
  --> k : linkBlock l < 4 * patCount;  s : SlotWord (l % 2048)
  --> j : (slotOf (l % 2048)).Joins (mask (l / 2048 % 2) P) (sideMask (lineSide l))
  --> c : sideMask (crossSide l) = mask (1 - l / 2048 % 2) P
  simp only [axisCoef, linkCoef_eq k, h.linkUnit_eq, slotOn, ← (@slotOf_mod l _).1]
  obtain e | e := (l / 2048).mod_two_eq_zero_or_one <;> simp only [lineView_spec h.view_lt, e, if_true, if_false, zero_ne_one, one_ne_zero] at k j c ⊢
  --> e : l / 2048 % 2 = 0;  k : l / 33554432 / 4 < 4 * patCount
  --> j : (slotOf (l % 2048)).Joins (mask 0 P) (sideMask (viewSide 0 (l / 33554432)))
  --> c : sideMask (viewSide 1 (l / 33554432)) = mask (1 - 0) P  ⊢ (long)
  · rw [viewSum_mat h.view_lt hl s (isMask_mask hP) j c ha hb]
    interval_cases lane <;> simp only [if_true, one_ne_zero, if_false] <;> ring
  --> e : l / 2048 % 2 = 1;  k : twinView (l / 33554432) / 4 < 4 * patCount
  --> j : (slotOf (l % 2048)).Joins (mask 1 P) (sideMask (viewSide 0 (twinView (l / 33554432))))
  --> c : sideMask (viewSide 1 (twinView (l / 33554432))) = mask (1 - 1) P  ⊢ (long)
  have := viewSum_mat (lane := 1 - lane) (by omega) (by omega) s (isMask_mask hP) j c hb ha
  interval_cases lane <;> simp only [viewSum, twinView_spec, mul_comm (Slot.id.mat ..), Nat.reduceSub, if_true, one_ne_zero, if_false] at this ⊢ <;> rw [this] <;> ring

theorem sum_axisCoef {lk : ℕ → ℕ} (hP : P ∈ pats) (e : (List.range n).map lk = linkWords m P) (ha : IsCode (mask 0 P) a) (hb : IsCode (mask 1 P) b) (hl : lane < 2) :
    ∑ k ∈ range n, axisCoef (lk k) lane (mask 0 P) (mask 1 P) a b = laneCoef m P lane (decode (mask 0 P) a) (decode (mask 1 P) b) := by
  trans ((linkWords m P).map (axisCoef · lane (mask 0 P) (mask 1 P) a b)).sum
  --> ⊢ … = (List.map (fun x => axisCoef x lane (mask 0 P) (mask 1 P) a b) (linkWords m P)).sum
  · rw [← e, List.map_map]; /-> ⊢ … = (List.map (… ∘ lk) (List.range n)).sum -/ rfl
  --> ⊢ (List.map (fun x => axisCoef x lane (mask 0 P) (mask 1 P) a b) (linkWords m P)).sum = …
  rw [List.map_congr_left fun l h => (inLink_of_mem hP h).axisCoef_eq (mem_pats.1 hP).2.1 ha hb hl, laneCoef, coef_swap hP]
  --> ⊢ (List.map (fun l => weightOf (l / 131072 % 256) * viewSum (l / 33554432) lane fun A B => (slotOn 0 l).mat (decode (mask 0 P) a) A * (slotOn 1 l).mat (decode (mask 1 P) b) B) (linkWords m P)).sum = if lane = 0 then coef (links m P) (decode (mask 0 P) a) (decode (mask 1 P) b) else coef (List.map twinLink (linkWords m P)) (decode (mask 1 P) b) (decode (mask 0 P) a)
  split_ifs with h <;> simp only [viewSum, h, if_true, if_false, coef, links, List.map_map, Block.pair, mul_assoc, Function.comp_def, link, linkOf, twinLink]
  --> h : ¬lane = 0  ⊢ (long)
  simp only [mul_comm ((slotOn 0 _).mat ..)]

theorem home_spec (hi : i < patCount) (hb : b / 4 = i ∧ b % 2 = 0) :
    viewSide 0 (16 * i) = 2 * blockOrder b ∧ viewSide 1 (16 * i) = 2 * blockOrder (b + 1) ∧ 16 * i / 4 = 4 * i ∧ blockClass (4 * i) = 2 * #(viewPat (16 * i)) := by
  have e : 16 * i < 16 * patCount ∧ b < 4 * patCount ∧ b + 1 < 4 * patCount ∧ (b + 1) / 4 = i ∧ 16 * i / 4 = 4 * i ∧ 16 * i / 2 = 8 * i ∧ 16 * i / 8 = 2 * i := by omega
  simpa [viewSide, blockOrder_eq, e, hb, Nat.add_mod, Nat.mul_mod] using blockClass_eq e.1

theorem patDot_eq (hu : u < patCount) (hb : b / 4 = u ∧ b % 2 = 0) (e : viewPat (16 * u) = P) : patDot m P + patDot m (P.image Prod.swap) = UnitOf (2 * #P) *
    ∑ i ∈ range (ordLen (blockOrder b)), ∑ j ∈ range (ordLen (blockOrder (b + 1))), ∑ lane ∈ range 2,
      cellReal (sheet (4 * u) i j) lane * laneCoef m P lane (sideWord (2 * blockOrder b) i) (sideWord (2 * blockOrder (b + 1)) j) := by
  have h : 16 * u < 16 * patCount := by omega
  trans viewSum (16 * u) 0 (laneCoef m P 0) + viewSum (16 * u) 1 (laneCoef m P 1)
  --> ⊢ … = viewSum (16 * u) 0 (laneCoef m P 0) + viewSum (16 * u) 1 (laneCoef m P 1)
  · have := (twinView_bits (16 * u)).1
    --> this : twinView (16 * u) / 8 = 16 * u / 8
    rw [viewSum, viewSum, ← blockOf_viewPat h (by omega), ← blockOf_viewPat (by omega) (by omega), viewPat_twin, e]; /-> ⊢ … = (if 0 = 0 then Finsupp.sum (blockOf P) fun w c => c * laneCoef m P 0 w.1 w.2 else Finsupp.sum (blockOf (image Prod.swap P)) fun w c => c * laneCoef m P 0 w.2 w.1) + if 1 = 0 then Finsupp.sum (blockOf P) fun w c => c * laneCoef m P 1 w.1 w.2 else Finsupp.sum (blockOf (image Prod.swap P)) fun w c => c * laneCoef m P 1 w.2 w.1 -/ rfl
  --> ⊢ viewSum (16 * u) 0 (laneCoef m P 0) + viewSum (16 * u) 1 (laneCoef m P 1) = …
  simp [viewSum_eq h, viewLen, home_spec hu hb, e, sum_range_succ, sum_add_distrib, mul_add, mul_comm (cellReal ..)]

end

end W
end

section -- W.Flat
/-! # A ragged double loop as a single one -/

namespace W.Flat

open Finset

variable (E : Flat) {k h t : ℕ}

theorem at_add (e : E.at t = E.p (E.m - k)) (hk : k < E.m) (hh : h ≤ E.c k) :
    E.at (t + h) = if h < E.c k then k + E.m * h else E.p (E.m - (k + 1)) := by
  induction h with
  --> hh : 0 ≤ E.c k  ⊢ E.at (t + 0) = if 0 < E.c k then k + E.m * 0 else E.p (E.m - (k + 1))
  | zero => rw [add_zero, e, p, Nat.sub_sub_self hk.le]; /-> ⊢ (if E.m - k = 0 then E.m else if E.c k = 0 then E.p (E.m - k - 1) else k) = … -/ grind
  | succ h ih =>
    --> ih : h ≤ E.c k → E.at (t + h) = if h < E.c k then k + E.m * h else E.p (E.m - (k + 1))
    --> hh : h + 1 ≤ E.c k
    --> ⊢ E.at (t + (h + 1)) = if h + 1 < E.c k then k + E.m * (h + 1) else E.p (E.m - (k + 1))
    rw [← add_assoc, «at», Nat.add_sub_cancel, ih (by omega), if_pos (show h < E.c k from hh)]
    --> ⊢ (if t + h + 1 = 0 then E.p E.m else if (k + E.m * h) / E.m + 1 < E.c ((k + E.m * h) % E.m) then k + E.m * h + E.m else E.p (E.m - ((k + E.m * h) % E.m + 1))) = …
    simp only [(Nat.div_mod_unique (by omega)).2 ⟨rfl, hk⟩]
    --> ⊢ (if t + h + 1 = 0 then E.p E.m else if h + 1 < E.c k then k + E.m * h + E.m else E.p (E.m - (k + 1))) = …
    simp [mul_add, add_assoc]

theorem at_sum (hk : k ≤ E.m) : E.at (∑ i ∈ range k, E.c i) = E.p (E.m - k) := by
  induction k with
  --> hk : 0 ≤ E.m  ⊢ E.at (∑ i ∈ range 0, E.c i) = E.p (E.m - 0)
  | zero => rw [«at»]; /-> ⊢ (if ∑ i ∈ range 0, E.c i = 0 then E.p E.m else if E.at (∑ i ∈ range 0, E.c i - 1) / E.m + 1 < E.c (E.at (∑ i ∈ range 0, E.c i - 1) % E.m) then E.at (∑ i ∈ range 0, E.c i - 1) + E.m else E.p (E.m - (E.at (∑ i ∈ range 0, E.c i - 1) % E.m + 1))) = E.p (E.m - 0) -/ rfl
  --> ih : k ≤ E.m → E.at (∑ i ∈ range k, E.c i) = E.p (E.m - k);  hk : k + 1 ≤ E.m
  --> ⊢ E.at (∑ i ∈ range (k + 1), E.c i) = E.p (E.m - (k + 1))
  | succ k ih => rw [sum_range_succ, E.at_add (ih (by omega)) hk le_rfl, if_neg (lt_irrefl _)]

theorem sum {M : Type*} [AddCommMonoid M] (F : ℕ → ℕ → M) :
    ∑ k ∈ range E.m, ∑ h ∈ range (E.c k), F k h = ∑ t ∈ range E.n, F (E.at t % E.m) (E.at t / E.m) := by
  suffices ∀ j ≤ E.m, ∑ k ∈ range j, ∑ h ∈ range (E.c k), F k h =
    ∑ t ∈ range (∑ k ∈ range j, E.c k), F (E.at t % E.m) (E.at t / E.m) from this _ le_rfl
  --> ⊢ ∀ j ≤ E.m, ∑ k ∈ range j, ∑ h ∈ range (E.c k), F k h = ∑ t ∈ range (∑ k ∈ range j, E.c k), F (E.at t % E.m) (E.at t / E.m)
  intro k hk
  --> k : ℕ;  hk : k ≤ E.m
  --> ⊢ ∑ k ∈ range k, ∑ h ∈ range (E.c k), F k h = ∑ t ∈ range (∑ k ∈ range k, E.c k), F (E.at t % E.m) (E.at t / E.m)
  induction k with
  --> hk : 0 ≤ E.m
  --> ⊢ ∑ k ∈ range 0, ∑ h ∈ range (E.c k), F k h = ∑ t ∈ range (∑ k ∈ range 0, E.c k), F (E.at t % E.m) (E.at t / E.m)
  | zero => rfl
  | succ k ih =>
    --> ih : k ≤ E.m → ∑ k ∈ range k, ∑ h ∈ range (E.c k), F k h = ∑ t ∈ range (∑ k ∈ range k, E.c k), F (E.at t % E.m) (E.at t / E.m)
    --> hk : k + 1 ≤ E.m
    --> ⊢ ∑ k ∈ range (k + 1), ∑ h ∈ range (E.c k), F k h = ∑ t ∈ range (∑ k ∈ range (k + 1), E.c k), F (E.at t % E.m) (E.at t / E.m)
    rw [sum_range_succ, sum_range_succ, sum_range_add, ih (by omega)]
    --> ⊢ ∑ t ∈ range (∑ k ∈ range k, E.c k), F (E.at t % E.m) (E.at t / E.m) + ∑ h ∈ range (E.c k), F k h = ∑ x ∈ range (∑ x ∈ range k, E.c x), F (E.at x % E.m) (E.at x / E.m) + ∑ x ∈ range (E.c k), F (E.at (∑ x ∈ range k, E.c x + x) % E.m) (E.at (∑ x ∈ range k, E.c x + x) / E.m)
    refine congrArg _ (sum_congr rfl fun h hh => ?_)
    --> h : ℕ;  hh : h ∈ range (E.c k)
    --> ⊢ F k h = F (E.at (∑ x ∈ range k, E.c x + h) % E.m) (E.at (∑ x ∈ range k, E.c x + h) / E.m)
    rw [mem_range] at hh
    --> hh : h < E.c k
    simp only [E.at_add (E.at_sum (by omega)) hk hh.le, if_pos hh, (Nat.div_mod_unique (by omega)).2 ⟨rfl, hk⟩]

theorem mem (ht : t < E.n) : E.at t % E.m < E.m ∧ E.at t / E.m < E.c (E.at t % E.m) := by
  have := E.sum fun k h => if k < E.m ∧ h < E.c k then 0 else 1
  --> this : (∑ k ∈ range E.m, ∑ h ∈ range (E.c k), if k < E.m ∧ h < E.c k then 0 else 1) = ∑ t ∈ range E.n, if E.at t % E.m < E.m ∧ E.at t / E.m < E.c (E.at t % E.m) then 0 else 1
  rw [sum_eq_zero (by simp +contextual), eq_comm, sum_eq_zero_iff] at this
  --> this : ∀ i ∈ range E.n, (if E.at i % E.m < E.m ∧ E.at i / E.m < E.c (E.at i % E.m) then 0 else 1) = 0
  simpa using this t (mem_range.2 ht)

end W.Flat
end

section -- W.Tm
/-! # Powers of the shift -/

namespace W

open Finset Numerics

variable {k D E e i j n : ℕ}

theorem sum_serial (F : ℕ → ℝ) : ∑ a ∈ range (((n + 6) / 7 + 6) / 7), ∑ b ∈ range (min 7 ((n + 6) / 7 - 7 * a)),
    ∑ c ∈ range (min 7 (n - 7 * (7 * a + b))), F (7 * (7 * a + b) + c) = ∑ i ∈ range n, F i := by
  have h (F : ℕ → ℝ) (n q) : ∑ a ∈ range q, ∑ b ∈ range (min 7 (n - 7 * a)), F (7 * a + b) = ∑ i ∈ range (min n (7 * q)), F i := by
    induction q with
    --> ⊢ ∑ a ∈ range 0, ∑ b ∈ range (min 7 (n - 7 * a)), F (7 * a + b) = ∑ i ∈ range (min n (7 * 0)), F i
    | zero => simp
    | succ q ih =>
      --> ih : ∑ a ∈ range q, ∑ b ∈ range (min 7 (n - 7 * a)), F (7 * a + b) = ∑ i ∈ range (min n (7 * q)), F i
      --> ⊢ ∑ a ∈ range (q + 1), ∑ b ∈ range (min 7 (n - 7 * a)), F (7 * a + b) = ∑ i ∈ range (min n (7 * (q + 1))), F i
      rw [sum_range_succ, ih, show min n (7 * (q + 1)) = min n (7 * q) + min 7 (n - 7 * q) by omega, sum_range_add]
      --> ⊢ ∑ i ∈ range (min n (7 * q)), F i + ∑ b ∈ range (min 7 (n - 7 * q)), F (7 * q + b) = ∑ x ∈ range (min n (7 * q)), F x + ∑ x ∈ range (min 7 (n - 7 * q)), F (min n (7 * q) + x)
      exact congrArg _ (sum_congr rfl fun b h => by rw [mem_range] at h; /-> b : ℕ;  h : b < min 7 (n - 7 * q)  ⊢ F (7 * q + b) = F (min n (7 * q) + b) -/ rw [min_eq_right (by omega)])
  rw [h fun a => ∑ b ∈ range (min 7 (n - 7 * a)), F (7 * a + b), h, min_eq_left (by omega)]

theorem shiftPow_add_offset {A B : ℕ → ℝ} (hA : ∀ m ≤ j, A m = shiftPow k D i m) (hB : ∀ m, B m = shiftPow k E m j) :
    ∑ m ∈ range (j + 1 - i), A (i + m) * B (i + m) = shiftPow k (D + E) i j := by
  rw [shiftPow_add j.lt_succ_self, ← sum_Ico_eq_sum_range fun m => A m * B m]
  --> ⊢ ∑ k ∈ Ico i (j + 1), A k * B k = ∑ m ∈ range j.succ, shiftPow k D i m * shiftPow k E m j
  exact sum_subset_zero_on_sdiff (by grind) (fun m h => by rw [shiftPow_of_lt (by grind), zero_mul]) (by grind)

theorem ShiftPow_eq (h : j < letterCount k) : ShiftPow k e i j = shiftPow k (2 ^ e) i j := by
  induction e using Nat.strong_induction_on generalizing i j with | _ e ih
  --> ih : ∀ m < e, ∀ {i j : ℕ}, j < letterCount k → ShiftPow k m i j = shiftPow k (2 ^ m) i j
  rw [ShiftPow]
  --> ⊢ (if j < i ∨ letterCount k ≤ j then 0 else if e = 0 then Shift k i j else ∑ s2 ∈ range (((j + 1 - i + 6) / 7 + 6) / 7), ∑ s1 ∈ range (min 7 ((j + 1 - i + 6) / 7 - 7 * s2)), ∑ s0 ∈ range (min 7 (j + 1 - i - 7 * (7 * s2 + s1))), ShiftPow k (e - 1) i (i + (7 * (7 * s2 + s1) + s0)) * ShiftPow k (e - 1) (i + (7 * (7 * s2 + s1) + s0)) j) = shiftPow k (2 ^ e) i j
  split_ifs with h1 h2
  --> h1 : j < i ∨ letterCount k ≤ j  ⊢ 0 = shiftPow k (2 ^ e) i j
  · rw [shiftPow_of_lt (by omega)]
  --> h1 : ¬(j < i ∨ letterCount k ≤ j);  h2 : e = 0  ⊢ Shift k i j = shiftPow k (2 ^ e) i j
  · rw [h2, pow_zero, shiftPow_one]
  --> h1 : ¬(j < i ∨ letterCount k ≤ j);  h2 : ¬e = 0  ⊢ … = shiftPow k (2 ^ e) i j
  · rw [sum_serial fun m => ShiftPow k _ i (i + m) * ShiftPow k _ (i + m) j, shiftPow_add_offset (fun m _ => ih (e - 1) (by omega) (by omega)) fun m => ih (e - 1) (by omega) (i := m) h,
      Nat.two_pow_pred_add_two_pow_pred (by omega)]

theorem topBit_eq : topBit n = Nat.log2 n := by
  fun_induction topBit n <;> rw [Nat.log2_def] <;> grind

theorem TmTab_eq (h : j < letterCount k) : TmTab k D j = tm k D j := by
  induction D using Nat.strong_induction_on generalizing j with | _ D ih
  --> ih : ∀ m < D, ∀ {j : ℕ}, j < letterCount k → TmTab k m j = tm k m j
  rw [TmTab, if_neg h.not_ge]
  --> ⊢ (if D = 0 then ↑(if j = 0 then 1 else 0) else ∑ s2 ∈ range (((j + 1 + 6) / 7 + 6) / 7), ∑ s1 ∈ range (min 7 ((j + 1 + 6) / 7 - 7 * s2)), ∑ s0 ∈ range (min 7 (j + 1 - 7 * (7 * s2 + s1))), TmTab k (min (D - 2 ^ topBit D) (D - 1)) (7 * (7 * s2 + s1) + s0) * ShiftPow k (topBit D) (7 * (7 * s2 + s1) + s0) j) = tm k D j
  by_cases h0 : D = 0
  --> h0 : D = 0
  · simp [h0, tm]
  --> h0 : ¬D = 0
  have := Nat.log2_self_le h0
  --> this : 2 ^ D.log2 ≤ D
  have := Nat.two_pow_pos D.log2
  --> this : 0 < 2 ^ D.log2
  rw [if_neg h0, topBit_eq, min_eq_left (by omega)]
  --> ⊢ ∑ s2 ∈ range (((j + 1 + 6) / 7 + 6) / 7), ∑ s1 ∈ …, ∑ s0 ∈ …, TmTab k (D - 2 ^ D.log2) (7 * (7 * s2 + s1) + s0) * ShiftPow k D.log2 (7 * (7 * s2 + s1) + s0) j = tm k D j
  conv_rhs => rw [← Nat.sub_add_cancel ‹_ ≤ D›, tm_add j.lt_succ_self]
  --> ⊢ … = ∑ i ∈ range j.succ, tm k (D - 2 ^ D.log2) i * shiftPow k (2 ^ D.log2) i j
  rw [sum_serial fun i => TmTab k _ i * ShiftPow k _ i j]
  --> ⊢ ∑ i ∈ range (j + 1), TmTab k (D - 2 ^ D.log2) i * ShiftPow k D.log2 i j = …
  exact sum_congr rfl fun i hi => by rw [ih _ (by omega) (by grind), ShiftPow_eq h]

end W
end

section -- W.Fix
/-! # Fixed-point numbers, and the basis functions in fixed point -/

namespace W

open Finset Numerics

variable {x y s t k j D a b c n p q : ℕ} {v w e f : ℝ}

structure Apx (n : ℕ) (v e : ℝ) : Prop where
  lo : v - e ≤ n
  hi : n ≤ v + e

namespace Apx

theorem abs (h : Apx x v e) : |x - v| ≤ e := abs_le.2 ⟨by linarith [h.1], by linarith [h.2]⟩

theorem of_abs (h : |x - v| ≤ e) : Apx x v e := by constructor <;> linarith [abs_le.1 h]

theorem refl (x : ℕ) : Apx x x 0 := of_abs (by simp)

theorem move (h : Apx x v e) {d : ℝ} (hd : |v - w| ≤ d) (he : e + d ≤ f) : Apx x w f := by
  constructor <;> linarith [abs_le.1 hd, h.1, h.2]

theorem mono (h : Apx x v e) (hv : v = w) (he : e ≤ f) : Apx x w f := of_abs (hv ▸ h.abs.trans he)

theorem add (h : Apx x v e) (h' : Apx y w f) : Apx (x + y) (v + w) (e + f) := by
  constructor <;> push_cast <;> linarith [h.1, h.2, h'.1, h'.2]

theorem sub (h : Apx x v e) (h' : Apx y w f) (H : w ≤ v) : Apx (x - y) (v - w) (e + f) := by
  obtain l | l := le_total y x <;> have := Nat.cast_le (α := ℝ).2 l <;> constructor <;>
    simp only [Nat.cast_sub l, Nat.sub_eq_zero_of_le l, Nat.cast_zero] <;> linarith [h.1, h.2, h'.1, h'.2]

theorem floor (x k : ℕ) : Apx (x / k) (x / k - 1 / 2) (1 / 2) := by
  have := Nat.lt_floor_add_one (x / k : ℝ)
  --> this : ↑x / ↑k < ↑⌊↑x / ↑k⌋₊ + 1
  rw [Nat.floor_div_eq_div] at this
  --> this : ↑x / ↑k < ↑(x / k) + 1
  constructor <;> linarith [Nat.cast_div_le (α := ℝ) (m := x) (n := k)]

theorem div (h : Apx x v e) (k : ℕ) : Apx (x / k) (v / k) (e / k + 1) :=
  ((floor x k).move (w := x / k) (d := 1 / 2) (by norm_num) le_rfl).move (d := e / k)
    (by grw [← sub_div, abs_div, Nat.abs_cast, h.abs]) (by linarith)

theorem sum {x : ℕ → ℕ} {v e : ℕ → ℝ} (h : ∀ i < n, Apx (x i) (v i) (e i)) :
    Apx (∑ i ∈ range n, x i) (∑ i ∈ range n, v i) (∑ i ∈ range n, e i) := by
  induction n with
  --> h : ∀ i < 0, Apx (x i) (v i) (e i)
  --> ⊢ Apx (∑ i ∈ range 0, x i) (∑ i ∈ range 0, v i) (∑ i ∈ range 0, e i)
  | zero => simpa using refl 0
  --> ih : (∀ i < n, Apx (x i) (v i) (e i)) → Apx (∑ i ∈ range n, x i) (∑ i ∈ range n, v i) (∑ i ∈ range n, e i)
  --> h : ∀ i < n + 1, Apx (x i) (v i) (e i)
  --> ⊢ Apx (∑ i ∈ range (n + 1), x i) (∑ i ∈ range (n + 1), v i) (∑ i ∈ range (n + 1), e i)
  | succ n ih => simpa only [sum_range_succ] using (ih fun i _ => h i (by omega)).add (h n (by omega))

end Apx

def mulHi (x y : ℕ) : ℕ := x / 4294967296 % 4294967296 * (y / 4294967296 % 4294967296) +
  (x / 4294967296 % 4294967296 * (y % 4294967296) / 4294967296 + x % 4294967296 * (y / 4294967296 % 4294967296) / 4294967296)

/-- The magnitude `m` with the sign `(-1) ^ s` is within `e` of `2 ^ 64 * v`. -/
structure Near (m s : ℕ) (v e : ℝ) : Prop where
  lt : m < 2 ^ 64
  le : |v| ≤ 1
  err : |(-1) ^ s * m - 2 ^ 64 * v| ≤ e

theorem mulHi_spec (x y : ℕ) : 2 ^ 64 * mulHi x y ≤ x % 2 ^ 64 * (y % 2 ^ 64) ∧ x % 2 ^ 64 * (y % 2 ^ 64) < 2 ^ 64 * (mulHi x y + 3) := by
  have h (x : ℕ) : x % 2 ^ 64 = 4294967296 * (x / 4294967296 % 4294967296) + x % 4294967296 := by omega
  have e (H a b c d : ℕ) : (H * a + b) * (H * c + d) = H * (H * (a * c) + a * d + b * c) + b * d := by ring
  have : x % 4294967296 * (y % 4294967296) < 4294967296 * 4294967296 := Nat.mul_lt_mul'' (by omega) (by omega)
  rw [h, h, e, mulHi]
  omega

theorem mulHi_lt : mulHi x y < 2 ^ 64 :=
  Nat.lt_of_mul_lt_mul_left ((mulHi_spec x y).1.trans_lt (Nat.mul_lt_mul'' (by omega) (by omega)))

theorem mulHi_le : mulHi x y * 2 ^ 64 ≤ x * y := by grw [mul_comm, (mulHi_spec x y).1, Nat.mod_le, Nat.mod_le]

theorem lt_mulHi (hx : x < 2 ^ 64) (hy : y < 2 ^ 64) : x * y < (mulHi x y + 3) * 2 ^ 64 := by
  simpa only [Nat.mod_eq_of_lt hx, Nat.mod_eq_of_lt hy, mul_comm] using (mulHi_spec x y).2

theorem apx_mulHi (hx : x < 2 ^ 64) (hy : y < 2 ^ 64) : Apx (mulHi x y) (x * y / 2 ^ 64 - 3 / 2) (3 / 2) := by
  have h := lt_mulHi hx hy
  --> h : x * y < (mulHi x y + 3) * 2 ^ 64
  have := @mulHi_le x y
  --> this : mulHi x y * 2 ^ 64 ≤ x * y
  rify at h this
  --> h : ↑x * ↑y < (↑(mulHi x y) + 3) * 2 ^ 64;  this : ↑(mulHi x y) * 2 ^ 64 ≤ ↑x * ↑y
  constructor <;> linarith

theorem Near.mul (h : Near x s v e) (h' : Near y t w f) : Near (mulHi x y) (s + t) (v * w) (e + |v| * f + 3) := by
  refine ⟨mulHi_lt, by grw [abs_mul, h.2, h'.2, one_mul], ?_⟩
  --> ⊢ |(-1) ^ (s + t) * ↑(mulHi x y) - 2 ^ 64 * (v * w)| ≤ e + |v| * f + 3
  have ⟨h1, h2⟩ := apx_mulHi h.1 h'.1
  --> h1 : ↑x * ↑y / 2 ^ 64 - 3 / 2 - 3 / 2 ≤ ↑(mulHi x y)
  --> h2 : ↑(mulHi x y) ≤ ↑x * ↑y / 2 ^ 64 - 3 / 2 + 3 / 2
  have h3 : |mulHi x y - x * y / (2 ^ 64 : ℝ)| ≤ 3 := abs_le.2 ⟨by linarith, by linarith⟩
  have h4 : |y / (2 ^ 64 : ℝ)| ≤ 1 := by rw [abs_of_nonneg (by positivity), div_le_one (by positivity)]; /-> ⊢ ↑y ≤ 2 ^ 64 -/ exact_mod_cast h'.1.le
  rw [show (-1) ^ (s + t) * mulHi x y - 2 ^ 64 * (v * w) = (-1) ^ t * ((-1) ^ s * x - 2 ^ 64 * v) * (y / 2 ^ 64) +
    v * ((-1) ^ t * y - 2 ^ 64 * w) + (-1) ^ (s + t) * (mulHi x y - x * y / 2 ^ 64) by ring]
  --> ⊢ |(-1) ^ t * ((-1) ^ s * ↑x - 2 ^ 64 * v) * (↑y / 2 ^ 64) + v * ((-1) ^ t * ↑y - 2 ^ 64 * w) + (-1) ^ (s + t) * (↑(mulHi x y) - ↑x * ↑y / 2 ^ 64)| ≤ e + |v| * f + 3
  grw [abs_add_three]
  --> ⊢ |…| + |v * ((-1) ^ t * ↑y - 2 ^ 64 * w)| + |…| ≤ e + |v| * f + 3
  simp only [abs_mul, abs_neg_one_pow, one_mul]
  --> ⊢ |(-1) ^ s * ↑x - 2 ^ 64 * v| * |↑y / 2 ^ 64| + |v| * |(-1) ^ t * ↑y - 2 ^ 64 * w| + |↑(mulHi x y) - ↑x * ↑y / 2 ^ 64| ≤ e + |v| * f + 3
  grw [h3, h4, h.3, h'.3, mul_one]

theorem Near.mono (h : Near x s v e) (hs : s % 2 = t % 2) (he : e ≤ f) : Near x t v f :=
  ⟨h.1, h.2, by grw [neg_one_pow_eq_pow_mod_two, ← hs, ← neg_one_pow_eq_pow_mod_two, h.3, he]⟩

theorem Near.nonneg (h : Near x s v e) : 0 ≤ e := (abs_nonneg _).trans h.3

theorem Near.mul' (h : Near x s v e) (h' : Near y t w f) : Near (mulHi x y) (s + t) (v * w) (e + f + 3) :=
  (h.mul h').mono rfl (by nlinarith [h.2, h'.nonneg])

theorem Near.pack (h : Near x s v e) : Near (x / 2 * 2 + s % 2) (x / 2 * 2 + s % 2) v (e + 1) := by
  refine .mono (s := s) ⟨by have := h.1; omega, h.2, ?_⟩ (by omega) le_rfl
  --> ⊢ |(-1) ^ s * ↑(x / 2 * 2 + s % 2) - 2 ^ 64 * v| ≤ e + 1
  grw [abs_sub_le _ ((-1) ^ s * (x : ℝ)), h.3, ← mul_sub, abs_mul, abs_neg_one_pow, one_mul, add_comm e, add_le_add_iff_right]
  --> ⊢ |↑(x / 2 * 2 + s % 2) - ↑x| ≤ 1
  exact_mod_cast (by rw [abs_le]; omega : |((x / 2 * 2 + s % 2 : ℕ) - x : ℤ)| ≤ 1)

theorem near_zero : Near 0 s 0 0 := by constructor <;> simp

theorem near_one : Near 18446744073709551614 0 1 2 := by constructor <;> norm_num

theorem floorOf_eq (h : v < 2 ^ 64 - 1) : floorOf v = ⌊v⌋₊ := by
  have H (n a : ℕ) (h1 : a ≤ ⌊v⌋₊) (h2 : ⌊v⌋₊ < a + 2 ^ n) : floorIn (2 ^ n / 2) a v = ⌊v⌋₊ := by
    induction n generalizing a with
    --> h2 : ⌊v⌋₊ < a + 2 ^ 0  ⊢ floorIn (2 ^ 0 / 2) a v = ⌊v⌋₊
    | zero => rw [floorIn, if_pos (by rfl)]; /-> ⊢ a = ⌊v⌋₊ -/ omega
    | succ n ih =>
      --> ih : ∀ a ≤ ⌊v⌋₊, ⌊v⌋₊ < a + 2 ^ n → floorIn (2 ^ n / 2) a v = ⌊v⌋₊;  h2 : ⌊v⌋₊ < a + 2 ^ (n + 1)
      --> ⊢ floorIn (2 ^ (n + 1) / 2) a v = ⌊v⌋₊
      simp only [floorIn.eq_1 (2 ^ n), show 2 ^ (n + 1) / 2 = 2 ^ n by omega, if_neg n.two_pow_pos.ne', ← Nat.floor_lt' (show a + 2 ^ n ≠ 0 by omega)]
      --> ⊢ floorIn (2 ^ n / 2) (if ⌊v⌋₊ < a + 2 ^ n then a else a + 2 ^ n) v = ⌊v⌋₊
      split_ifs <;> apply ih <;> omega
  have e (n : ℕ) (h : v < 2 ^ (n + 1)) : floorIn (2 ^ n) 0 v = ⌊v⌋₊ := by
    simpa [pow_succ] using H (n + 1) 0 (Nat.zero_le _) ((Nat.floor_lt' (by simp)).2 (by simpa))
  rw [floorOf]
  --> ⊢ (if v < 1 then 0 else floorIn (2 ^ if v < 4294967296 then if v < 65536 then if v < 256 then 7 else 15 else if v < 16777216 then 23 else 31 else if v < 281474976710656 then if v < 1099511627776 then 39 else 47 else if v < 72057594037927936 then 55 else 63) 0 v) = ⌊v⌋₊
  split_ifs with h1
  --> h1 : v < 1  ⊢ 0 = ⌊v⌋₊
  · exact (Nat.floor_eq_zero.2 h1).symm
  --> h1 : ¬v < 1;  h✝² : v < 4294967296;  h✝¹ : v < 65536;  h✝ : v < 256  ⊢ floorIn (2 ^ 7) 0 v = ⌊v⌋₊
  all_goals exact e _ (lt_of_lt_of_le ‹_› (by norm_num))

theorem apx_roundOff (h : |v| ≤ 1) : Apx (roundOff (9223372036854775808 * v)) (2 ^ 63 * (1 + v)) 0.5001 ∧
    (roundOff (9223372036854775808 * v) < 2 ^ 63 → roundOff (9223372036854775808 * v) ≤ 2 ^ 63 * (1 + v) + 1 / 2) := by
  obtain ⟨w, rfl⟩ : ∃ w, v = w / 9223372036854775808 := ⟨9223372036854775808 * v, by ring⟩
  --> ⊢ Apx (roundOff (9223372036854775808 * (w / 9223372036854775808))) (2 ^ 63 * (1 + w / 9223372036854775808)) 0.5001 ∧ (roundOff (9223372036854775808 * (w / 9223372036854775808)) < 2 ^ 63 → ↑(roundOff (9223372036854775808 * (w / 9223372036854775808))) ≤ 2 ^ 63 * (1 + w / 9223372036854775808) + 1 / 2)
  rw [abs_div, Nat.abs_ofNat] at h
  --> h : |w| / 9223372036854775808 ≤ 1
  rw [mul_div_cancel₀ _ (by norm_num), roundOff, floorOf_eq (by linarith)]
  have h1 := Nat.floor_le (a := |w| + 0.5001) (by positivity)
  --> h1 : ↑⌊|w| + 0.5001⌋₊ ≤ |w| + 0.5001  ⊢ (long)
  have h2 := Nat.lt_floor_add_one (|w| + 0.5001)
  --> h2 : |w| + 0.5001 < ↑⌊|w| + 0.5001⌋₊ + 1  ⊢ (long)
  generalize ⌊|w| + 0.5001⌋₊ = a at *
  --> a : ℕ;  h1 : ↑a ≤ |w| + 0.5001;  h2 : |w| + 0.5001 < ↑a + 1
  --> ⊢ Apx (if a = 0 then 9223372036854775808 else if w < 0 then 9223372036854775808 - a else 9223372036854775808 + a) … 0.5001 ∧ ((if a = 0 then 9223372036854775808 else if w < 0 then 9223372036854775808 - a else 9223372036854775808 + a) < 2 ^ 63 → ↑(if a = 0 then 9223372036854775808 else if w < 0 then 9223372036854775808 - a else 9223372036854775808 + a) ≤ …)
  have h3 : a < 9223372036854775809 := by rify; /-> ⊢ ↑a < 9223372036854775809 -/ linarith
  split_ifs <;> subst_vars <;> refine ⟨⟨?_, ?_⟩, fun _ => ?_⟩ <;> (try first | omega | rw [Nat.cast_sub (by omega)]) <;> push_cast at * <;>
    cases abs_cases w <;> linarith

theorem Apx.offFix (h : Apx x (2 ^ 63 * (1 + v)) e) (hv : 2 ^ 63 * |v| + e < 2 ^ 63) (he : 2 * e ≤ f)
    (hf : x < 2 ^ 63 → x ≤ 2 ^ 63 * (1 + v) + (f - 1) / 2) : Near (offFix x) (offFix x) v f := by
  have ⟨h1, h2⟩ := h
  --> h1 : 2 ^ 63 * (1 + v) - e ≤ ↑x;  h2 : ↑x ≤ 2 ^ 63 * (1 + v) + e
  have : x < 2 ^ 64 := by rify; /-> ⊢ ↑x < 2 ^ 64 -/ linarith [le_abs_self v]
  generalize hy : Numerics.offFix x = y
  --> y : ℕ;  hy : Numerics.offFix x = y  ⊢ Near y y v f
  obtain ⟨h3, H⟩ : y < 2 ^ 64 ∧ (y % 2 = 1 ∧ y + 1 + 2 * x = 2 ^ 64 ∨ y % 2 = 0 ∧ 2 ^ 64 + y = 2 * x) := by
    unfold Numerics.offFix at hy; /-> hy : (if x < 9223372036854775808 then 2 * (9223372036854775808 - x) - 1 else 2 * (x - 9223372036854775808)) = y -/ split_ifs at hy <;> omega
  refine ⟨h3, by linarith, ?_⟩
  --> ⊢ |(-1) ^ y * ↑y - 2 ^ 64 * v| ≤ f
  obtain ⟨p, H⟩ | ⟨p, H⟩ := H <;> rw [neg_one_pow_eq_pow_mod_two, p, abs_le] <;> (try specialize hf (by omega)) <;>
    rify at H <;> constructor <;> linarith

theorem near_toFix (h : |v| ≤ 1 - 1 / 2 ^ 62) : Near (toFix v) (toFix v) v 2 :=
  have H := apx_roundOff (v := v) (by linarith)
  H.1.offFix (by linarith) (by norm_num) fun e => by linarith [H.2 e]

theorem Scale_pos : 0 < Scale a := by unfold Scale; /-> ⊢ 0 < (7 / 8) ^ a / (7 / 8) ^ 256 -/ positivity

theorem Scale_mul (h : a + b = s + 256) : Scale a * Scale b = Scale s := by
  rw [Scale, Scale, Scale, div_mul_div_comm, ← pow_add, h, pow_add, mul_div_mul_right _ _ (by positivity)]

theorem Scale_one : Scale 256 = 1 := div_self (by positivity)

theorem Scale_anti (h : a ≤ b) : Scale b ≤ Scale a :=
  div_le_div_of_nonneg_right (pow_le_pow_of_le_one (by norm_num) (by norm_num) h) (by positivity)

theorem LogTab_le : LogTab n ≤ k ↔ n < 2 ^ k := by
  fun_induction LogTab n generalizing k with
  --> ⊢ 0 ≤ k ↔ 0 < 2 ^ k
  | case1 => simp
  --> h : ¬n = 0;  ih : ∀ {k : ℕ}, LogTab (n / 2) ≤ k ↔ n / 2 < 2 ^ k  ⊢ LogTab (n / 2) + 1 ≤ k ↔ n < 2 ^ k
  | case2 n h ih => cases k <;> grind

theorem bitLen_le : bitLen n ≤ k ↔ n < 2 ^ k := by
  unfold bitLen
  --> ⊢ (if n < 65536 then LogTab n else LogTab (n / 65536) + 16) ≤ k ↔ n < 2 ^ k
  split_ifs
  --> h✝ : n < 65536  ⊢ LogTab n ≤ k ↔ n < 2 ^ k
  · exact LogTab_le
  --> h✝ : ¬n < 65536  ⊢ LogTab (n / 65536) + 16 ≤ k ↔ n < 2 ^ k
  obtain h | h := lt_or_ge k 16
  --> h : k < 16
  · have := Nat.pow_le_pow_right two_pos h.le; /-> this : 2 ^ k ≤ 2 ^ 16 -/ omega
  --> h : 16 ≤ k
  obtain ⟨k, rfl⟩ := Nat.exists_eq_add_of_le h
  --> h : 16 ≤ 16 + k  ⊢ LogTab (n / 65536) + 16 ≤ 16 + k ↔ n < 2 ^ (16 + k)
  have := @LogTab_le k (n / 65536)
  --> this : LogTab (n / 65536) ≤ k ↔ n / 65536 < 2 ^ k
  rw [pow_add]; /-> ⊢ LogTab (n / 65536) + 16 ≤ 16 + k ↔ n < 2 ^ 16 * 2 ^ k -/ omega

theorem tmExp_lt : tmExp t < 256 := Nat.mod_lt _ (by norm_num)

theorem TmNear_eq : TmNear t = tmFix t := rfl

noncomputable def tmScale (k D : ℕ) : ℝ := Scale (tmExp (10 * D + k) + 255)

namespace Fix

open W.Basis

/-- What the earlier letters feed into letter `j`, ... -/
noncomputable def feed (k j D : ℕ) : ℝ := ∑ i ∈ range j, tm k D i * cosine k i * carry k i j

/-- ... and the response of a pole `μ` to it. -/
noncomputable def echo (k j : ℕ) (μ : ℝ) : ℕ → ℝ
  | 0 => if j = 0 then 1 else 0
  | D + 1 => μ * echo k j μ D + feed k j D

theorem tm_eq_echo : tm k D j = cosine k j * echo k j (Pole k j) D := by
  induction D with
  --> ⊢ tm k 0 j = cosine k j * echo k j (Pole k j) 0
  | zero => simp +contextual [tm, echo, cosine, Pole_zero]
  | succ D ih =>
    --> ih : tm k D j = cosine k j * echo k j (Pole k j) D
    --> ⊢ tm k (D + 1) j = cosine k j * echo k j (Pole k j) (D + 1)
    rw [tm, sum_range_succ_comm, ih, echo, mul_add, feed, mul_sum]
    --> ⊢ cosine k j * echo k j (Pole k j) D * Shift k j j + ∑ x ∈ range j, tm k D x * Shift k x j = cosine k j * (Pole k j * echo k j (Pole k j) D) + ∑ i ∈ range j, cosine k j * (tm k D i * cosine k i * carry k i j)
    simp only [Shift_eq, carry_of_le le_rfl]
    --> ⊢ cosine k j * echo k j (Pole k j) D * ((if True then Pole k j else 0) + cosine k j * cosine k j * 0) + ∑ x ∈ range j, tm k D x * ((if x = j then Pole k x else 0) + cosine k x * cosine k j * carry k x j) = …
    exact congrArg₂ _ (by grind) (sum_congr rfl (by grind))

theorem binomial (h : |v| ≤ 1) (x q : ℕ) : |v ^ x - ∑ p ∈ range q, x.choose p * (v - 1) ^ p| ≤ x.choose q * |v - 1| ^ q := by
  induction x generalizing q with
  --> ⊢ |v ^ 0 - ∑ p ∈ range q, ↑(Nat.choose 0 p) * (v - 1) ^ p| ≤ ↑(Nat.choose 0 q) * |v - 1| ^ q
  | zero => cases q <;> simp [sum_range_succ']
  | succ x ih =>
    --> ih : ∀ (q : ℕ), |v ^ x - ∑ p ∈ range q, ↑(x.choose p) * (v - 1) ^ p| ≤ ↑(x.choose q) * |v - 1| ^ q
    --> ⊢ |v ^ (x + 1) - ∑ p ∈ range q, ↑((x + 1).choose p) * (v - 1) ^ p| ≤ ↑((x + 1).choose q) * |v - 1| ^ q
    obtain _ | q := q
    --> ⊢ |v ^ (x + 1) - ∑ p ∈ range 0, ↑((x + 1).choose p) * (v - 1) ^ p| ≤ ↑((x + 1).choose 0) * |v - 1| ^ 0
    · simpa using pow_le_one₀ (abs_nonneg _) h
    --> ⊢ |v ^ (x + 1) - ∑ p ∈ range (q + 1), ↑((x + 1).choose p) * (v - 1) ^ p| ≤ ↑((x + 1).choose (q + 1)) * |v - 1| ^ (q + 1)
    calc _ = |v ^ x - ∑ p ∈ range (q + 1), x.choose p * (v - 1) ^ p + (v ^ x - ∑ p ∈ range q, x.choose p * (v - 1) ^ p) * (v - 1)| := by
          simp only [sum_range_succ', Nat.choose_succ_succ', Nat.cast_add, add_mul, sum_add_distrib, pow_succ, ← mul_assoc, ← sum_mul, Nat.choose_zero_right]
          --> ⊢ |v ^ x * v - ((∑ i ∈ range q, ↑(x.choose i) * (v - 1) ^ i) * (v - 1) + (∑ i ∈ range q, ↑(x.choose (i + 1)) * (v - 1) ^ i) * (v - 1) + ↑1 * (v - 1) ^ 0)| = |v ^ x - ((∑ i ∈ range q, ↑(x.choose (i + 1)) * (v - 1) ^ i) * (v - 1) + ↑1 * (v - 1) ^ 0) + …|
          congr 1; /-> ⊢ v ^ x * v - ((∑ i ∈ range q, ↑(x.choose i) * (v - 1) ^ i) * (v - 1) + (∑ i ∈ range q, ↑(x.choose (i + 1)) * (v - 1) ^ i) * (v - 1) + ↑1 * (v - 1) ^ 0) = v ^ x - ((∑ i ∈ range q, ↑(x.choose (i + 1)) * (v - 1) ^ i) * (v - 1) + ↑1 * (v - 1) ^ 0) + (v ^ x - ∑ p ∈ range q, ↑(x.choose p) * (v - 1) ^ p) * (v - 1) -/ ring
      _ ≤ _ := by grw [abs_add_le, abs_mul, ih, ih, Nat.choose_succ_succ']; push_cast; apply le_of_eq; /-> ⊢ ↑(x.choose (q + 1)) * |v - 1| ^ (q + 1) + ↑(x.choose q) * |v - 1| ^ q * |v - 1| = (↑(x.choose q) + ↑(x.choose (q + 1))) * |v - 1| ^ (q + 1) -/ ring

theorem newton {c : ℕ → ℝ} {h : ℕ} (hy : y * h ≤ 2 ^ 31) (hc : ∑ p ∈ range (n + 1), |c p| ≤ 1)
    (H : ∀ p ≤ n, CellCoef (t + p) = roundOff (9223372036854775808 * c p))
    (hv : v = ∑ p ∈ range (n + 1), c p * (y.descFactorial p * (h / 2 ^ 32) ^ p)) :
    |v| ≤ ∑ p ∈ range (n + 1), |c p| ∧ Apx (newtonSum n t (y * h) h) (2 ^ 63 * (1 + v)) 2.0002 := by
  induction n using Nat.strong_induction_on generalizing c y t v with | _ n ih
  --> ih : ∀ m < n, ∀ {y t : ℕ} {v : ℝ} {c : ℕ → ℝ}, y * h ≤ 2 ^ 31 → ∑ p ∈ range (m + 1), |c p| ≤ 1 → (∀ p ≤ m, CellCoef (t + p) = roundOff (9223372036854775808 * c p)) → v = ∑ p ∈ range (m + 1), c p * (↑(y.descFactorial p) * (↑h / 2 ^ 32) ^ p) → |v| ≤ ∑ p ∈ range (m + 1), |c p| ∧ Apx (newtonSum m t (y * h) h) (2 ^ 63 * (1 + v)) 2.0002
  rw [sum_range_succ'] at hc hv ⊢
  --> hc : ∑ k ∈ range n, |c (k + 1)| + |c 0| ≤ 1
  --> hv : v = ∑ k ∈ range n, c (k + 1) * (↑(y.descFactorial (k + 1)) * (↑h / 2 ^ 32) ^ (k + 1)) + c 0 * (↑(y.descFactorial 0) * (↑h / 2 ^ 32) ^ 0)
  --> ⊢ |v| ≤ ∑ k ∈ range n, |c (k + 1)| + |c 0| ∧ Apx (newtonSum n t (y * h) h) (2 ^ 63 * (1 + v)) 2.0002
  obtain ⟨w, hw⟩ : ∃ w, w = ∑ p ∈ range n, c (p + 1) * ((y - 1).descFactorial p * (h / 2 ^ 32) ^ p) := ⟨_, rfl⟩
  replace hv : v = w * (y * h : ℕ) / 2 ^ 32 + c 0 := by
    rw [hv, hw, sum_mul, sum_div]
    --> ⊢ ∑ k ∈ range n, c (k + 1) * (↑(y.descFactorial (k + 1)) * (↑h / 2 ^ 32) ^ (k + 1)) + c 0 * (↑(y.descFactorial 0) * (↑h / 2 ^ 32) ^ 0) = ∑ i ∈ range n, c (i + 1) * (↑((y - 1).descFactorial i) * (↑h / 2 ^ 32) ^ i) * ↑(y * h) / 2 ^ 32 + c 0
    refine congrArg₂ _ (sum_congr rfl fun p _ => ?_) (by simp)
    --> p : ℕ;  x✝ : p ∈ range n
    --> ⊢ c (p + 1) * (↑(y.descFactorial (p + 1)) * (↑h / 2 ^ 32) ^ (p + 1)) = c (p + 1) * (↑((y - 1).descFactorial p) * (↑h / 2 ^ 32) ^ p) * ↑(y * h) / 2 ^ 32
    cases y
    --> hy : 0 * h ≤ 2 ^ 31
    --> hv : v = ∑ k ∈ range n, c (k + 1) * (↑(Nat.descFactorial 0 (k + 1)) * (↑h / 2 ^ 32) ^ (k + 1)) + c 0 * (↑(Nat.descFactorial 0 0) * (↑h / 2 ^ 32) ^ 0)
    --> hw : w = ∑ p ∈ range n, c (p + 1) * (↑((0 - 1).descFactorial p) * (↑h / 2 ^ 32) ^ p)
    --> ⊢ c (p + 1) * (↑(Nat.descFactorial 0 (p + 1)) * (↑h / 2 ^ 32) ^ (p + 1)) = c (p + 1) * (↑((0 - 1).descFactorial p) * (↑h / 2 ^ 32) ^ p) * ↑(0 * h) / 2 ^ 32
    · simp
    --> hy : (n✝ + 1) * h ≤ 2 ^ 31
    --> hv : v = ∑ k ∈ range n, c (k + 1) * (↑((n✝ + 1).descFactorial (k + 1)) * (↑h / 2 ^ 32) ^ (k + 1)) + c 0 * (↑((n✝ + 1).descFactorial 0) * (↑h / 2 ^ 32) ^ 0)
    --> hw : w = ∑ p ∈ range n, c (p + 1) * (↑((n✝ + 1 - 1).descFactorial p) * (↑h / 2 ^ 32) ^ p)
    --> ⊢ c (p + 1) * (↑((n✝ + 1).descFactorial (p + 1)) * (↑h / 2 ^ 32) ^ (p + 1)) = c (p + 1) * (↑((n✝ + 1 - 1).descFactorial p) * (↑h / 2 ^ 32) ^ p) * ↑((n✝ + 1) * h) / 2 ^ 32
    rw [Nat.succ_descFactorial_succ]; push_cast; /-> ⊢ c (p + 1) * ((↑n✝ + 1) * ↑(n✝.descFactorial p) * (↑h / 2 ^ 32) ^ (p + 1)) = c (p + 1) * (↑(n✝.descFactorial p) * (↑h / 2 ^ 32) ^ p) * ((↑n✝ + 1) * ↑h) / 2 ^ 32 -/ ring
  have h0 := abs_nonneg (c 0)
  --> h0 : 0 ≤ |c 0|
  obtain ⟨h1, h2⟩ : |w| ≤ ∑ p ∈ range n, |c (p + 1)| ∧ (n ≠ 0 → Apx (newtonSum (n - 1) (t + 1) ((y - 1) * h) h) (2 ^ 63 * (1 + w)) 2.0002) := by
    obtain _ | n := n
    --> ih : ∀ m < 0, ∀ {y t : ℕ} {v : ℝ} {c : ℕ → ℝ}, y * h ≤ 2 ^ 31 → ∑ p ∈ range (m + 1), |c p| ≤ 1 → (∀ p ≤ m, CellCoef (t + p) = roundOff (9223372036854775808 * c p)) → v = ∑ p ∈ range (m + 1), c p * (↑(y.descFactorial p) * (↑h / 2 ^ 32) ^ p) → |v| ≤ ∑ p ∈ range (m + 1), |c p| ∧ Apx (newtonSum m t (y * h) h) (2 ^ 63 * (1 + v)) 2.0002
    --> hc : ∑ k ∈ range 0, |c (k + 1)| + |c 0| ≤ 1
    --> H : ∀ p ≤ 0, CellCoef (t + p) = roundOff (9223372036854775808 * c p)
    --> hw : w = ∑ p ∈ range 0, c (p + 1) * (↑((y - 1).descFactorial p) * (↑h / 2 ^ 32) ^ p)
    --> ⊢ |w| ≤ ∑ p ∈ range 0, |c (p + 1)| ∧ (0 ≠ 0 → Apx (newtonSum (0 - 1) (t + 1) ((y - 1) * h) h) (2 ^ 63 * (1 + w)) 2.0002)
    · simp [hw]
    --> ih : ∀ m < n + 1, …;  hc : ∑ k ∈ range (n + 1), |c (k + 1)| + |c 0| ≤ 1
    --> H : ∀ p ≤ n + 1, CellCoef (t + p) = roundOff (9223372036854775808 * c p)
    --> hw : w = ∑ p ∈ range (n + 1), c (p + 1) * (↑((y - 1).descFactorial p) * (↑h / 2 ^ 32) ^ p)
    --> ⊢ |w| ≤ ∑ p ∈ range (n + 1), |c (p + 1)| ∧ (n + 1 ≠ 0 → Apx (newtonSum (n + 1 - 1) (t + 1) ((y - 1) * h) h) (2 ^ 63 * (1 + w)) 2.0002)
    exact (ih n (by omega) (by grw [Nat.sub_le, hy]) (by linarith) (fun p _ => by rw [← H _ (by omega)]; ring_nf) hw).imp_right fun h _ => h
  rw [Nat.sub_one_mul] at h2
  --> h2 : n ≠ 0 → Apx (newtonSum (n - 1) (t + 1) (y * h - h) h) (2 ^ 63 * (1 + w)) 2.0002
  generalize y * h = x at *
  --> x : ℕ;  hy : x ≤ 2 ^ 31;  hv : v = w * ↑x / 2 ^ 32 + c 0
  --> h2 : n ≠ 0 → Apx (newtonSum (n - 1) (t + 1) (x - h) h) (2 ^ 63 * (1 + w)) 2.0002
  --> ⊢ |v| ≤ ∑ k ∈ range n, |c (k + 1)| + |c 0| ∧ Apx (newtonSum n t x h) (2 ^ 63 * (1 + v)) 2.0002
  rify at hy
  --> hy : ↑x ≤ 2 ^ 31
  have h3 : |v| ≤ |w| + |c 0| := by grw [hv, abs_add_le, abs_div, abs_mul, Nat.abs_cast, hy]; norm_num; /-> ⊢ |w| * 2147483648 / 4294967296 ≤ |w| -/ linarith [abs_nonneg w]
  refine ⟨by linarith, ?_⟩
  --> ⊢ Apx (newtonSum n t x h) (2 ^ 63 * (1 + v)) 2.0002
  rw [newtonSum]
  generalize ha : (if n = 0 ∨ x = 0 then 9223372036854775808 else newtonSum (n - 1) (t + 1) (x - h) h) = a
  --> a : ℕ;  ha : (if n = 0 ∨ x = 0 then 9223372036854775808 else newtonSum (n - 1) (t + 1) (x - h) h) = a
  --> ⊢ (long)
  have h4 : |(a - 2 ^ 63 * (1 + w)) * x| ≤ 2.0002 * 2147483648 := by
    split_ifs at ha with e <;> subst ha
    --> e : n = 0 ∨ x = 0  ⊢ |(↑9223372036854775808 - 2 ^ 63 * (1 + w)) * ↑x| ≤ 2.0002 * 2147483648
    · obtain rfl | rfl := e <;> norm_num [hw]
    --> e : ¬(n = 0 ∨ x = 0)
    --> ⊢ |(↑(newtonSum (n - 1) (t + 1) (x - h) h) - 2 ^ 63 * (1 + w)) * ↑x| ≤ 2.0002 * 2147483648
    · grw [abs_mul, Nat.abs_cast, hy, (h2 (by omega)).abs]; /-> ⊢ 2.0002 * 2 ^ 31 ≤ 2.0002 * 2147483648 -/ norm_num
  have h5 := apx_roundOff (v := c 0) (by linarith [abs_nonneg w])
  --> h5 : Apx (roundOff (9223372036854775808 * c 0)) (2 ^ 63 * (1 + c 0)) 0.5001 ∧ (roundOff (9223372036854775808 * c 0) < 2 ^ 63 → ↑(roundOff (9223372036854775808 * c 0)) ≤ 2 ^ 63 * (1 + c 0) + 1 / 2)
  --> ⊢ (long)
  rw [← H 0 (by omega), add_zero] at h5
  --> h5 : Apx (CellCoef t) (2 ^ 63 * (1 + c 0)) 0.5001 ∧ (CellCoef t < 2 ^ 63 → ↑(CellCoef t) ≤ 2 ^ 63 * (1 + c 0) + 1 / 2)
  --> ⊢ (long)
  dsimp only
  --> ⊢ Apx (CellCoef t + (a / 4294967296 * x + (2147483648 + a % 4294967296 * x) / 4294967296 - 2147483648 * x) - (2147483648 * x - (a / 4294967296 * x + (2147483648 + a % 4294967296 * x) / 4294967296))) (2 ^ 63 * (1 + v)) 2.0002
  generalize hb : a / 4294967296 * x + (2147483648 + a % 4294967296 * x) / 4294967296 = b
  --> b : ℕ;  hb : a / 4294967296 * x + (2147483648 + a % 4294967296 * x) / 4294967296 = b
  --> ⊢ Apx (CellCoef t + (b - 2147483648 * x) - (2147483648 * x - b)) (2 ^ 63 * (1 + v)) 2.0002
  have h6 : Apx b (2 ^ 31 * (1 + w) * x) 1.5001 := by
    have : a * x = 4294967296 * (a / 4294967296 * x) + a % 4294967296 * x := by rw [← mul_assoc, ← add_mul, Nat.div_add_mod]
    have : 2 ^ 32 * b ≤ 2 ^ 31 + a * x ∧ a * x ≤ 2 ^ 31 + 2 ^ 32 * b := by omega
    rify at this
    --> this : 2 ^ 32 * ↑b ≤ 2 ^ 31 + ↑a * ↑x ∧ ↑a * ↑x ≤ 2 ^ 31 + 2 ^ 32 * ↑b
    constructor <;> linarith [abs_le.1 h4]
  rw [show ∀ c d : ℕ, c + (b - d) - (d - b) = c + b - d by omega]
  --> ⊢ Apx (CellCoef t + b - 2147483648 * x) (2 ^ 63 * (1 + v)) 2.0002
  exact ((h5.1.add h6).sub (.refl _) (by push_cast; linarith [neg_abs_le v])).mono (by push_cast; linarith) (by norm_num)

theorem start_add_lt (hj : j < letterCount k) (h : k < n) : LetterStart k + j < LetterStart n :=
  lt_of_lt_of_le (by rw [sum_range_succ, LetterStart]; omega) (sum_le_sum_of_subset (range_mono (Nat.add_one_le_of_lt h)))

theorem basis_eq (hk : k < 10) (hj : j < letterCount k) : LetterBasis (LetterStart k + j) = k := by
  rw [LetterBasis, ← card_filter]
  --> ⊢ #({i ∈ range 10 | LetterStart (i + 1) ≤ LetterStart k + j}) = k
  convert card_range k
  --> ⊢ {i ∈ range 10 | LetterStart (i + 1) ≤ LetterStart k + j} = range k
  ext i
  --> i : ℕ  ⊢ i ∈ {i ∈ range 10 | LetterStart (i + 1) ≤ LetterStart k + j} ↔ i ∈ range k
  have := start_add_lt hj (n := i + 1)
  --> this : k < i + 1 → LetterStart k + j < LetterStart (i + 1)
  have (h : i + 1 ≤ k) : LetterStart (i + 1) ≤ LetterStart k := sum_le_sum_of_subset (range_mono h)
  grind

theorem order_le (c g : ℕ) : PoleOrder c g ≤ 20 := by
  suffices ∀ p, poleOrder p c g ≤ 20 from this 20
  intro p; /-> p : ℕ -/ fun_induction poleOrder p c g <;> omega

theorem le_orderMax (h : j < n) : PoleOrder c (s + j) ≤ orderMax n c s := by fun_induction orderMax n c s <;> grind

theorem cell (hD : D < 2 ^ 32) (h : bitLen (D / 128) = n) : n ≤ 25 ∧ lenCell D < 1728 ∧ lenCell D / 64 - 1 = n ∧
    cellStart (lenCell D) + D % 2 ^ n = D ∧ (D < 128 ∧ n = 0 ∧ lenCell D = D ∨ 128 ≤ D ∧ 128 ≤ lenCell D) := by
  have H (k : ℕ) : n ≤ k ↔ D / 128 < 2 ^ k := h ▸ bitLen_le
  have := H 25
  --> this : n ≤ 25 ↔ D / 128 < 2 ^ 25
  have := H 0
  --> this : n ≤ 0 ↔ D / 128 < 2 ^ 0
  have := H n
  --> this : n ≤ n ↔ D / 128 < 2 ^ n
  have : D / 2 ^ n < 128 := Nat.div_lt_of_lt_mul (by omega)
  have : n = 0 ∧ D / 2 ^ n = D ∨ n ≠ 0 ∧ 64 ≤ D / 2 ^ n := by
    obtain _ | n := n
    --> h : bitLen (D / 128) = 0;  H : ∀ (k : ℕ), 0 ≤ k ↔ D / 128 < 2 ^ k;  this✝² : 0 ≤ 25 ↔ D / 128 < 2 ^ 25
    --> this✝¹ this✝ : 0 ≤ 0 ↔ D / 128 < 2 ^ 0;  this : D / 2 ^ 0 < 128
    --> ⊢ 0 = 0 ∧ D / 2 ^ 0 = D ∨ 0 ≠ 0 ∧ 64 ≤ D / 2 ^ 0
    · simp
    --> h : bitLen (D / 128) = n + 1;  H : ∀ (k : ℕ), n + 1 ≤ k ↔ D / 128 < 2 ^ k
    --> this✝² : n + 1 ≤ 25 ↔ D / 128 < 2 ^ 25;  this✝¹ : n + 1 ≤ 0 ↔ D / 128 < 2 ^ 0
    --> this✝ : n + 1 ≤ n + 1 ↔ D / 128 < 2 ^ (n + 1);  this : D / 2 ^ (n + 1) < 128
    --> ⊢ n + 1 = 0 ∧ D / 2 ^ (n + 1) = D ∨ n + 1 ≠ 0 ∧ 64 ≤ D / 2 ^ (n + 1)
    have := H n
    --> this : n + 1 ≤ n ↔ D / 128 < 2 ^ n
    rw [Nat.le_div_iff_mul_le (by positivity)]; /-> ⊢ n + 1 = 0 ∧ D / 2 ^ (n + 1) = D ∨ n + 1 ≠ 0 ∧ 64 * 2 ^ (n + 1) ≤ D -/ omega
  have e : lenCell D = 64 * n + D / 2 ^ n := by rw [lenCell, h, CellWidth]
  have := Nat.div_add_mod' D (2 ^ n)
  --> this : D / 2 ^ n * 2 ^ n + D % 2 ^ n = D
  generalize D / 2 ^ n = q at *
  --> q : ℕ;  this✝¹ : q < 128;  this✝ : n = 0 ∧ q = D ∨ n ≠ 0 ∧ 64 ≤ q;  e : lenCell D = 64 * n + q
  --> this : q * 2 ^ n + D % 2 ^ n = D
  have e' : lenCell D / 64 - 1 = n := by omega
  rw [cellStart, e', CellWidth, show lenCell D - 64 * n = q by omega]
  --> ⊢ n ≤ 25 ∧ lenCell D < 1728 ∧ n = n ∧ q * 2 ^ n + D % 2 ^ n = D ∧ …
  omega

theorem desc_le (h : y ≤ n) (p : ℕ) : |y.descFactorial p / (n : ℝ) ^ p| ≤ 1 := by
  rw [abs_of_nonneg (by positivity)]
  --> ⊢ ↑(y.descFactorial p) / ↑n ^ p ≤ 1
  grw [Nat.descFactorial_le_pow, h, Nat.cast_pow, div_self_le_one]

variable [Checked]

theorem feed_succ : feed k (j + 1) D = (1 - Pole k j ^ 2) * echo k j (Pole k j) D + -Pole k j * feed k j D := by
  rw [feed, sum_range_succ_comm, tm_eq_echo, ← cosine_sq, feed, mul_sum]
  --> ⊢ cosine k j * echo k j (Pole k j) D * cosine k j * carry k j (j + 1) + ∑ x ∈ range j, tm k D x * cosine k x * carry k x (j + 1) = cosine k j ^ 2 * echo k j (Pole k j) D + ∑ i ∈ range j, -Pole k j * (tm k D i * cosine k i * carry k i j)
  simp only [carry_succ]
  --> ⊢ ((… * if True then 1 else -Pole k j * carry k j j) + ∑ x ∈ range j, tm k D x * cosine k x * if x = j then 1 else -Pole k j * carry k x j) = …
  exact congrArg₂ _ (by grind) (sum_congr rfl (by grind))

theorem echo_succ : (v - Pole k j) * echo k (j + 1) v D = (1 - Pole k j * v) * echo k j v D - (1 - Pole k j ^ 2) * echo k j (Pole k j) D := by
  induction D with
  --> ⊢ (v - Pole k j) * echo k (j + 1) v 0 = (1 - Pole k j * v) * echo k j v 0 - (1 - Pole k j ^ 2) * echo k j (Pole k j) 0
  | zero => simp +contextual [echo, Pole_zero]
  --> ih : (v - Pole k j) * echo k (j + 1) v D = (1 - Pole k j * v) * echo k j v D - (1 - Pole k j ^ 2) * echo k j (Pole k j) D
  --> ⊢ (v - Pole k j) * echo k (j + 1) v (D + 1) = (1 - Pole k j * v) * echo k j v (D + 1) - (1 - Pole k j ^ 2) * echo k j (Pole k j) (D + 1)
  | succ D ih => simp only [echo, feed_succ]; /-> ⊢ (v - Pole k j) * (v * echo k (j + 1) v D + ((1 - Pole k j ^ 2) * echo k j (Pole k j) D + -Pole k j * feed k j D)) = (1 - Pole k j * v) * (v * echo k j v D + feed k j D) - (1 - Pole k j ^ 2) * (Pole k j * echo k j (Pole k j) D + feed k j D) -/ linear_combination v * ih

theorem echo_eq (hk : k < 10) (hj : j < letterCount k) (hD : j < D) (h : ∀ i < j, Pole k i = 0 ∨ Pole k i ≠ v) : echo k j v D =
    (∏ m ∈ range j, (1 - Pole k m * v) / (v - Pole k m)) * v ^ D + ∑ i ∈ range j, PoleProd k i j / (Pole k i - v) * Pole k i ^ D := by
  induction j generalizing v D with
  --> hj : 0 < letterCount k;  hD : 0 < D;  h : ∀ i < 0, Pole k i = 0 ∨ Pole k i ≠ v
  --> ⊢ echo k 0 v D = (∏ m ∈ range 0, (1 - Pole k m * v) / (v - Pole k m)) * v ^ D + ∑ i ∈ range 0, PoleProd k i 0 / (Pole k i - v) * Pole k i ^ D
  | zero => clear hD; induction D <;> simp [echo, feed, pow_succ', *]
  | succ j ih =>
    --> ih : ∀ {D : ℕ} {v : ℝ}, j < letterCount k → j < D → (∀ i < j, Pole k i = 0 ∨ Pole k i ≠ v) → echo k j v D = (∏ m ∈ range j, (1 - Pole k m * v) / (v - Pole k m)) * v ^ D + ∑ i ∈ range j, PoleProd k i j / (Pole k i - v) * Pole k i ^ D
    --> hj : j + 1 < letterCount k;  hD : j + 1 < D;  h : ∀ i < j + 1, Pole k i = 0 ∨ Pole k i ≠ v
    --> ⊢ echo k (j + 1) v D = (∏ m ∈ range (j + 1), (1 - Pole k m * v) / (v - Pole k m)) * v ^ D + ∑ i ∈ range (j + 1), PoleProd k i (j + 1) / (Pole k i - v) * Pole k i ^ D
    have hj' : j < letterCount k := by omega
    have hp := pole_ne.1 k hk j hj'
    --> hp : ∀ i < j, Pole k i = 0 ∨ Pole k i ≠ Pole k j
    have h1 (i) (hi : i ∈ range j) : PoleProd k i (j + 1) = PoleProd k i j * ((1 - Pole k j * Pole k i) / (Pole k i - Pole k j)) := by
      simp only [PoleProd, prod_range_succ, hj.not_ge, hj'.not_ge, if_neg (mem_range.1 hi).ne', ite_mul, zero_mul, mul_assoc]
    have h2 (i) (h : Pole k i = 0) : PoleProd k i j = 0 := if_pos (.inl h)
    rw [sum_range_succ, prod_range_succ]
    --> ⊢ echo k (j + 1) v D = (∏ x ∈ range j, (1 - Pole k x * v) / (v - Pole k x)) * ((1 - Pole k j * v) / (v - Pole k j)) * v ^ D + (∑ x ∈ range j, PoleProd k x (j + 1) / (Pole k x - v) * Pole k x ^ D + PoleProd k j (j + 1) / (Pole k j - v) * Pole k j ^ D)
    obtain rfl | e := eq_or_ne v (Pole k j)
    --> h : ∀ i < j + 1, Pole k i = 0 ∨ Pole k i ≠ Pole k j
    --> ⊢ echo k (j + 1) (Pole k j) D = (∏ x ∈ range j, (1 - Pole k x * Pole k j) / (Pole k j - Pole k x)) * ((1 - Pole k j * Pole k j) / (Pole k j - Pole k j)) * Pole k j ^ D + (∑ x ∈ range j, PoleProd k x (j + 1) / (Pole k x - Pole k j) * Pole k x ^ D + PoleProd k j (j + 1) / (Pole k j - Pole k j) * Pole k j ^ D)
    · obtain _ | D := D
      --> hD : j + 1 < 0
      --> ⊢ echo k (j + 1) (Pole k j) 0 = … * Pole k j ^ 0 + (∑ x ∈ range j, … * Pole k x ^ 0 + … * Pole k j ^ 0)
      · omega
      --> hD : j + 1 < D + 1
      --> ⊢ echo k (j + 1) (Pole k j) (D + 1) = … * Pole k j ^ (D + 1) + (∑ x ∈ range j, … * Pole k x ^ (D + 1) + … * Pole k j ^ (D + 1))
      have e : Pole k j = 0 := by simpa using h j (by omega)
      rw [echo, feed_succ, ih hj' (by omega) hp]
      --> ⊢ Pole k j * echo k (j + 1) (Pole k j) D + ((1 - Pole k j ^ 2) * ((∏ m ∈ range j, (1 - Pole k m * Pole k j) / (Pole k j - Pole k m)) * Pole k j ^ D + ∑ i ∈ range j, PoleProd k i j / (Pole k i - Pole k j) * Pole k i ^ D) + -Pole k j * feed k j D) = …
      simp [e, show D ≠ 0 by omega]
      --> ⊢ ∑ x ∈ range j, PoleProd k x j / Pole k x * Pole k x ^ D = ∑ x ∈ range j, PoleProd k x (j + 1) / Pole k x * Pole k x ^ (D + 1)
      refine sum_congr rfl fun i hi => ?_
      --> i : ℕ;  hi : i ∈ range j
      --> ⊢ PoleProd k i j / Pole k i * Pole k i ^ D = PoleProd k i (j + 1) / Pole k i * Pole k i ^ (D + 1)
      simp [h1 i hi, e, pow_succ]
      --> ⊢ … = PoleProd k i j * (Pole k i)⁻¹ / Pole k i * (Pole k i ^ D * Pole k i)
      by_cases e : Pole k i = 0 <;> [simp [e]; field_simp]
    --> e : v ≠ Pole k j
    rw [← sub_ne_zero] at e
    --> e : v - Pole k j ≠ 0
    have h3 : PoleProd k j (j + 1) * Pole k j ^ D = (1 - Pole k j ^ 2) * (∏ m ∈ range j, (1 - Pole k m * Pole k j) / (Pole k j - Pole k m)) * Pole k j ^ D := by
      rw [PoleProd, prod_range_succ, prod_ite_of_false fun m h => (mem_range.1 h).ne]
      --> ⊢ (if Pole k j = 0 ∨ letterCount k ≤ j + 1 then 0 else (1 - Pole k j ^ 2) * ((∏ x ∈ range j, (1 - Pole k x * Pole k j) / (Pole k j - Pole k x)) * if j = j then 1 else (1 - Pole k j * Pole k j) / (Pole k j - Pole k j))) * Pole k j ^ D = …
      by_cases e : Pole k j = 0 <;> simp [e, hj.not_ge, show D ≠ 0 by omega]
    have h4 : (v - Pole k j) * ∑ i ∈ range j, PoleProd k i (j + 1) / (Pole k i - v) * Pole k i ^ D =
        (1 - Pole k j * v) * ∑ i ∈ range j, PoleProd k i j / (Pole k i - v) * Pole k i ^ D -
        (1 - Pole k j ^ 2) * ∑ i ∈ range j, PoleProd k i j / (Pole k i - Pole k j) * Pole k i ^ D := by
      simp only [mul_sum, ← sum_sub_distrib]
      --> ⊢ ∑ i ∈ range j, (v - Pole k j) * (… * Pole k i ^ D) = ∑ x ∈ range j, ((1 - Pole k j * v) * (PoleProd k x j / (Pole k x - v) * Pole k x ^ D) - (1 - Pole k j ^ 2) * (PoleProd k x j / (Pole k x - Pole k j) * Pole k x ^ D))
      refine sum_congr rfl fun i hi => ?_
      --> i : ℕ;  hi : i ∈ range j
      --> ⊢ … = (1 - Pole k j * v) * (PoleProd k i j / (Pole k i - v) * Pole k i ^ D) - (1 - Pole k j ^ 2) * (PoleProd k i j / (Pole k i - Pole k j) * Pole k i ^ D)
      rw [h1 i hi]
      --> ⊢ (v - Pole k j) * (PoleProd k i j * ((1 - Pole k j * Pole k i) / (Pole k i - Pole k j)) / (Pole k i - v) * Pole k i ^ D) = …
      rw [mem_range] at hi
      --> hi : i < j
      by_cases e : Pole k i = 0
      --> e : Pole k i = 0
      · simp [h2 i e]
      --> e : ¬Pole k i = 0
      have := sub_ne_zero.2 ((h i (by omega)).resolve_left e)
      --> this : Pole k i - v ≠ 0
      have := sub_ne_zero.2 ((hp i hi).resolve_left e)
      --> this : Pole k i - Pole k j ≠ 0
      field_simp; /-> ⊢ (v - Pole k j) * PoleProd k i j * (1 - Pole k j * Pole k i) = PoleProd k i j * ((Pole k i - Pole k j) * (1 - v * Pole k j) - (Pole k i - v) * (1 - Pole k j ^ 2)) -/ ring
    rw [← mul_right_inj' e, echo_succ, mul_add, mul_add, h4, ih hj' (by omega) hp, ih hj' (by omega) fun i _ => h i (by omega),
      div_mul_eq_mul_div, h3, ← neg_sub v]
    linear_combination ((1 - Pole k j ^ 2) * (∏ m ∈ range j, (1 - Pole k m * Pole k j) / (Pole k j - Pole k m)) * Pole k j ^ D) * mul_inv_cancel₀ (neg_ne_zero.2 e) -
      ((1 - Pole k j * v) * (∏ m ∈ range j, (1 - Pole k m * v) / (v - Pole k m)) * v ^ D) * mul_inv_cancel₀ e

theorem tm_eq_sum (hk : k < 10) (hj : j < letterCount k) (hD : j < D) : tm k D j = ∑ i ∈ range (j + 1), Residue k j i * Pole k i ^ D := by
  rw [tm_eq_echo, echo_eq hk hj hD (pole_ne.1 k hk j hj), sum_range_succ_comm, mul_add, mul_sum, cosine]
  --> ⊢ √(1 - Pole k j ^ 2) * ((∏ m ∈ range j, (1 - Pole k m * Pole k j) / (Pole k j - Pole k m)) * Pole k j ^ D) + ∑ i ∈ range j, √(1 - Pole k j ^ 2) * (PoleProd k i j / (Pole k i - Pole k j) * Pole k i ^ D) = Residue k j j * Pole k j ^ D + ∑ x ∈ range j, Residue k j x * Pole k x ^ D
  have h : D ≠ 0 := by omega
  refine congrArg₂ _ ?_ (sum_congr rfl fun i hi => ?_)
  --> ⊢ … = Residue k j j * Pole k j ^ D
  · rw [Residue, PoleProd, prod_ite_of_false fun m h => (mem_range.1 h).ne]
    --> ⊢ … = (if j < j ∨ Pole k j = 0 ∨ letterCount k ≤ j then 0 else (√(1 - Pole k j ^ 2) * if Pole k j = 0 ∨ letterCount k ≤ j then 0 else (1 - Pole k j ^ 2) * ∏ x ∈ range j, (1 - Pole k x * Pole k j) / (Pole k j - Pole k x)) / if j = j then 1 - Pole k j ^ 2 else Pole k j - Pole k j) * Pole k j ^ D
    have : 1 - Pole k j ^ 2 ≠ 0 := (sub_pos.2 ((sq_lt_one_iff_abs_lt_one _).2 abs_Pole_lt)).ne'
    by_cases e : Pole k j = 0 <;> simp [e, hj.not_ge, h, mul_div_assoc √_, mul_assoc, this]
  --> i : ℕ;  hi : i ∈ range j
  --> ⊢ √(1 - Pole k j ^ 2) * (PoleProd k i j / (Pole k i - Pole k j) * Pole k i ^ D) = Residue k j i * Pole k i ^ D
  · by_cases e : Pole k i = 0 <;> simp [Residue, e, hj.not_ge, h, (mem_range.1 hi).not_gt, (mem_range.1 hi).ne, mul_div_assoc, mul_assoc]

theorem letterCount_le (hk : k < 10) : letterCount k ≤ 128 := by
  have := pole_ne.2
  --> this : LetterMax ≤ 128
  simp only [LetterMax, max_le_iff] at this
  --> this : letterCount 0 ≤ 128 ∧ letterCount 1 ≤ 128 ∧ letterCount 2 ≤ 128 ∧ letterCount 3 ≤ 128 ∧ letterCount 4 ≤ 128 ∧ letterCount 5 ≤ 128 ∧ letterCount 6 ≤ 128 ∧ letterCount 7 ≤ 128 ∧ letterCount 8 ≤ 128 ∧ letterCount 9 ≤ 128 ∧ 1 ≤ 128
  interval_cases k <;> omega

theorem cell_err (hk : k < 10) (hD : D < 2 ^ 32) (hj : j < letterCount k) (hn : bitLen (D / 128) = n) :
    |tm k D j - ∑ p ∈ range 14, cellCoef (lenCell D) (LetterStart k + j) p / 2 ^ p * ((D % 2 ^ n).descFactorial p / (2 ^ n : ℕ) ^ p)| ≤
      cellRest (lenCell D) (LetterStart k + j) := by
  obtain ⟨-, -, h1, h2, h3⟩ := cell hD hn
  --> h1 : lenCell D / 64 - 1 = n;  h2 : cellStart (lenCell D) + D % 2 ^ n = D
  --> h3 : D < 128 ∧ n = 0 ∧ lenCell D = D ∨ 128 ≤ D ∧ 128 ≤ lenCell D
  have hy' := Nat.mod_lt D n.two_pow_pos
  --> hy' : D % 2 ^ n < 2 ^ n
  have hy := hy'.le
  --> hy : D % 2 ^ n ≤ 2 ^ n
  have split (F : ℕ → ℝ) : |tm k D j - ∑ p ∈ range 14, F p| ≤ ∑ p ∈ range 6, |F (14 + p)| + |tm k D j - ∑ p ∈ range 20, F p| := by
    grw [sum_range_add F 14 6, ← abs_sum_le_sum_abs, ← abs_add_le]; ring_nf; /-> ⊢ |tm k D j - ∑ p ∈ range 14, F p| ≤ |tm k D j - ∑ p ∈ range 14, F p| -/ rfl
  refine (split _).trans (add_le_add (sum_le_sum fun p _ => ?_) ?_)
  --> p : ℕ;  x✝ : p ∈ range 6
  --> ⊢ |cellCoef (lenCell D) (LetterStart k + j) (14 + p) / 2 ^ (14 + p) * (↑((D % 2 ^ n).descFactorial (14 + p)) / ↑(2 ^ n) ^ (14 + p))| ≤ |cellCoef (lenCell D) (LetterStart k + j) (14 + p)| / ↑(2 ^ (14 + p))
  · grw [abs_mul, desc_le hy]; /-> ⊢ |cellCoef (lenCell D) (LetterStart k + j) (14 + p) / 2 ^ (14 + p)| * 1 ≤ |cellCoef (lenCell D) (LetterStart k + j) (14 + p)| / ↑(2 ^ (14 + p)) -/ simp [abs_div]
  simp only [cellCoef, basis_eq hk hj, Nat.add_sub_cancel_left]
  obtain ⟨h3, rfl, e⟩ | ⟨h3, e⟩ := h3
  --> h3 : D < 128;  e : lenCell D = D;  hn : bitLen (D / 128) = 0;  h1 : lenCell D / 64 - 1 = 0
  --> h2 : cellStart (lenCell D) + D % 2 ^ 0 = D;  hy' : D % 2 ^ 0 < 2 ^ 0;  hy : D % 2 ^ 0 ≤ 2 ^ 0
  --> ⊢ (long)
  · simp [e, h3, CellOrder, Nat.one_le_iff_ne_zero, ite_div, TmTab_eq hj]
  --> h3 : 128 ≤ D;  e : 128 ≤ lenCell D  ⊢ (long)
  generalize lenCell D = c at *
  --> c : ℕ;  h1 : c / 64 - 1 = n;  h2 : cellStart c + D % 2 ^ n = D;  e : 128 ≤ c  ⊢ (long)
  generalize D % 2 ^ n = y at *
  --> y : ℕ;  hy' : y < 2 ^ n;  hy : y ≤ 2 ^ n;  h2 : cellStart c + y = D  ⊢ (long)
  have := letterCount_le hk
  --> this : letterCount k ≤ 128  ⊢ (long)
  have h4 (p : ℕ) (F : ℕ → ℝ) : (if CellOrder c (LetterStart k + j) ≤ p then 0 else (2 ^ p : ℕ) * ∑ i ∈ range (j + 1), if p < PoleOrder c (LetterStart k + i) then F i else 0) /
      2 ^ p * (y.descFactorial p / (2 ^ n : ℕ) ^ p) = (∑ i ∈ range (j + 1), if p ∈ range (PoleOrder c (LetterStart k + i)) then F i else 0) * (y.descFactorial p / (2 ^ n : ℕ) ^ p) := by
    simp only [CellOrder, if_neg e.not_gt, basis_eq hk hj, Nat.add_sub_cancel_left, h1, CellWidth, min_le_iff, ite_or]
    --> ⊢ (if 2 ^ n ≤ p then 0 else if orderMax (j + 1) c (LetterStart k) ≤ p then 0 else …) / 2 ^ p * … = …
    split_ifs with h h
    --> h : 2 ^ n ≤ p  ⊢ 0 / 2 ^ p * … = …
    · simp [Nat.descFactorial_of_lt (hy'.trans_le h)]
    --> h✝ : ¬2 ^ n ≤ p;  h : orderMax (j + 1) c (LetterStart k) ≤ p  ⊢ 0 / 2 ^ p * … = …
    · rw [zero_div, sum_eq_zero fun i hi => if_neg (mem_range.not.2 ((le_orderMax (mem_range.1 hi)).trans h).not_gt)]
    --> h✝ : ¬2 ^ n ≤ p;  h : ¬orderMax (j + 1) c (LetterStart k) ≤ p  ⊢ (↑(2 ^ p) * …) / 2 ^ p * … = …
    · simp
  simp only [if_neg e.not_gt, h4, sum_mul, ite_zero_mul]
  --> ⊢ |tm k D j - ∑ x ∈ range 20, ∑ x_1 ∈ range (j + 1), if x ∈ range (PoleOrder c (LetterStart k + x_1)) then Residue k j x_1 * PolePow c (LetterStart k + x_1) * PoleTerm (c / 64) (LetterStart k + x_1) x * (↑(y.descFactorial x) / ↑(2 ^ n) ^ x) else 0| ≤ ∑ x ∈ range (j + 1), |Residue k j x * PolePow c (LetterStart k + x) * PoleTerm (c / 64) (LetterStart k + x) (PoleOrder c (LetterStart k + x))|
  grw [sum_comm, tm_eq_sum hk hj (by omega), ← sum_sub_distrib, abs_sum_le_sum_abs]
  --> ⊢ ∑ i ∈ range (j + 1), |Residue k j i * Pole k i ^ D - ∑ x ∈ range 20, if x ∈ range (PoleOrder c (LetterStart k + i)) then Residue k j i * PolePow c (LetterStart k + i) * PoleTerm (c / 64) (LetterStart k + i) x * … else 0| ≤ …
  refine sum_le_sum fun i hi => ?_
  --> i : ℕ;  hi : i ∈ range (j + 1)
  --> ⊢ … ≤ |Residue k j i * PolePow c (LetterStart k + i) * PoleTerm (c / 64) (LetterStart k + i) (PoleOrder c (LetterStart k + i))|
  rw [sum_ite_mem, inter_eq_right.2 (range_mono (order_le _ _))]
  --> ⊢ |Residue k j i * Pole k i ^ D - ∑ i_1 ∈ …, … * PoleTerm (c / 64) (LetterStart k + i) i_1 * (↑(y.descFactorial i_1) / ↑(2 ^ n) ^ i_1)| ≤ …
  generalize PoleOrder _ _ = q
  --> q : ℕ
  --> ⊢ |Residue k j i * Pole k i ^ D - ∑ i_1 ∈ range q, …| ≤ |… * PoleTerm (c / 64) (LetterStart k + i) q|
  simp only [PolePow, PoleTerm, basis_eq hk (j := i) (by grind), Nat.add_sub_cancel_left, h1, CellWidth]
  --> ⊢ |Residue k j i * Pole k i ^ D - ∑ x ∈ range q, Residue k j i * Pole k i ^ cellStart c * ((↑(2 ^ n) * (Pole k i - 1)) ^ x / ↑x.factorial) * (↑(y.descFactorial x) / ↑(2 ^ n) ^ x)| ≤ |Residue k j i * Pole k i ^ cellStart c * ((↑(2 ^ n) * (Pole k i - 1)) ^ q / ↑q.factorial)|
  have h5 (p : ℕ) : ((2 ^ n : ℕ) * (Pole k i - 1)) ^ p / p.factorial * (y.descFactorial p / (2 ^ n : ℕ) ^ p) = y.choose p * (Pole k i - 1) ^ p := by
    rw [Nat.descFactorial_eq_factorial_mul_choose, mul_pow, Nat.cast_mul]; /-> ⊢ ↑(2 ^ n) ^ p * (Pole k i - 1) ^ p / ↑p.factorial * (↑p.factorial * ↑(y.choose p) / ↑(2 ^ n) ^ p) = ↑(y.choose p) * (Pole k i - 1) ^ p -/ field_simp
  simp only [← h2, pow_add, mul_assoc, h5, ← mul_sum, ← mul_sub, abs_mul]
  --> ⊢ |Residue k j i| * (|Pole k i ^ cellStart c| * |Pole k i ^ y - ∑ i_1 ∈ range q, ↑(y.choose i_1) * (Pole k i - 1) ^ i_1|) ≤ |Residue k j i| * (|Pole k i ^ cellStart c| * |(↑(2 ^ n) * (Pole k i - 1)) ^ q / ↑q.factorial|)
  gcongr _ * (_ * ?_)
  --> ⊢ |Pole k i ^ y - ∑ i_1 ∈ range q, ↑(y.choose i_1) * (Pole k i - 1) ^ i_1| ≤ |(↑(2 ^ n) * (Pole k i - 1)) ^ q / ↑q.factorial|
  grw [binomial abs_Pole_lt.le, ← Nat.abs_cast, ← abs_pow, ← abs_mul, ← h5, abs_mul, desc_le hy, mul_one]

end Fix

open W.Fix in
theorem near_tmFix [Checked] (hk : k < 10) (hD : D < 2 ^ 32) (hj : j < letterCount k) (ht : t = 1280 * D + 128 * k + j) :
    Near (tmFix t) (tmFix t) (tm k D j / tmScale k D) 6 := by
  have := letterCount_le hk
  --> this : letterCount k ≤ 128
  have e : t / 1280 = D ∧ t / 128 % 10 = k ∧ t % 128 = j ∧ (10 * D + k) / 10 = D := by omega
  simp only [tmFix, e, if_pos hj, CellWidth]
  --> ⊢ Near (offFix (newtonSum 13 (14 * (LetterStart 10 * lenCell D + (LetterStart k + j))) (D % 2 ^ bitLen (D / 128) * (2147483648 / 2 ^ bitLen (D / 128))) (2147483648 / 2 ^ bitLen (D / 128)))) (offFix (newtonSum 13 (14 * (LetterStart 10 * lenCell D + (LetterStart k + j))) (D % 2 ^ bitLen (D / 128) * (2147483648 / 2 ^ bitLen (D / 128))) (2147483648 / 2 ^ bitLen (D / 128)))) (tm k D j / tmScale k D) 6
  generalize hn : bitLen (D / 128) = n
  --> n : ℕ;  hn : bitLen (D / 128) = n
  --> ⊢ Near (offFix (newtonSum 13 … (D % 2 ^ n * (2147483648 / 2 ^ n)) (2147483648 / 2 ^ n))) (offFix (newtonSum 13 … (D % 2 ^ n * (2147483648 / 2 ^ n)) (2147483648 / 2 ^ n))) (tm k D j / tmScale k D) 6
  obtain ⟨h1, h2, -, -, h3⟩ := cell hD hn
  --> h1 : n ≤ 25;  h2 : lenCell D < 1728;  h3 : D < 128 ∧ n = 0 ∧ lenCell D = D ∨ 128 ≤ D ∧ 128 ≤ lenCell D
  have h4 := cell_err hk hD hj hn
  --> h4 : |tm k D j - ∑ p ∈ range 14, cellCoef (lenCell D) (LetterStart k + j) p / 2 ^ p * (↑((D % 2 ^ n).descFactorial p) / ↑(2 ^ n) ^ p)| ≤ cellRest (lenCell D) (LetterStart k + j)
  have hg := start_add_lt hj hk
  --> hg : LetterStart k + j < LetterStart 10
  have h5 := cellSize_le _ h2 _ hg
  --> h5 : CellSize (lenCell D) (LetterStart k + j) ≤ Scale (CellExp (10 * lenCell D + LetterBasis (LetterStart k + j)) + 255)
  have hS : Scale (CellExp (10 * lenCell D + LetterBasis (LetterStart k + j)) + 255) = tmScale k D := by
    rw [basis_eq hk hj, tmScale, tmExp, e.2.2.2]; congr 3; /-> ⊢ 10 * lenCell D + k = if 10 * D + k < 1280 then 10 * D + k else 10 * lenCell D + (10 * D + k) % 10 -/ split_ifs <;> omega
  have h0 : 0 < tmScale k D := Scale_pos
  generalize tmScale k D = S, lenCell D = c, LetterStart k + j = g at *
  --> S : ℝ;  c g : ℕ;  h2 : c < 1728;  h3 : D < 128 ∧ n = 0 ∧ c = D ∨ 128 ≤ D ∧ 128 ≤ c
  --> h4 : |tm k D j - ∑ p ∈ range 14, cellCoef c g p / 2 ^ p * …| ≤ cellRest c g;  hg : g < LetterStart 10
  --> h5 : CellSize c g ≤ Scale (CellExp (10 * c + LetterBasis g) + 255)
  --> hS : Scale (CellExp (10 * c + LetterBasis g) + 255) = S;  h0 : 0 < S
  --> ⊢ Near (offFix (newtonSum 13 (14 * (LetterStart 10 * c + g)) (D % 2 ^ n * (2147483648 / 2 ^ n)) (2147483648 / 2 ^ n))) (offFix (newtonSum 13 (14 * (LetterStart 10 * c + g)) (D % 2 ^ n * (2147483648 / 2 ^ n)) (2147483648 / 2 ^ n))) (tm k D j / S) 6
  have hw : 2 ^ n ∣ 2147483648 := pow_dvd_pow 2 (show n ≤ 31 by omega)
  have h6 := (abs_nonneg _).trans h4
  --> h6 : 0 ≤ cellRest c g
  have h7 : 0 ≤ ∑ p ∈ range 14, |cellCoef c g p| := by positivity
  rw [hS, CellSize] at h5
  --> h5 : 1.001 * (∑ p ∈ range 14, |cellCoef c g p| + 18446744073709551616 * cellRest c g) ≤ S
  have h8 : ∑ p ∈ range 14, |cellCoef c g p / S| ≤ 0.9995 := by
    simp only [abs_div, abs_of_pos h0, ← sum_div, div_le_iff₀ h0]; /-> ⊢ ∑ i ∈ range 14, |cellCoef c g i| ≤ 0.9995 * S -/ linarith
  generalize hv : ∑ p ∈ range 14, cellCoef c g p / 2 ^ p * ((D % 2 ^ n).descFactorial p / (2 ^ n : ℕ) ^ p) = v at h4
  --> v : ℝ
  --> hv : ∑ p ∈ range 14, cellCoef c g p / 2 ^ p * (↑((D % 2 ^ n).descFactorial p) / ↑(2 ^ n) ^ p) = v
  --> h4 : |tm k D j - v| ≤ cellRest c g
  obtain ⟨h9, H⟩ := newton (n := 13) (t := 14 * (LetterStart 10 * c + g)) (y := D % 2 ^ n) (h := 2147483648 / 2 ^ n) (v := v / S)
    (by grw [Nat.mod_lt D n.two_pow_pos, Nat.mul_div_le]; rfl) (h8.trans (by norm_num))
    (fun p hp => by simp only [CellCoef, Nat.mul_add_div (Nat.zero_lt_of_lt hg), Nat.mul_add_div (show 0 < 14 by omega), Nat.mul_add_mod,
      Nat.div_eq_of_lt, Nat.mod_eq_of_lt, hg, show p < 14 by omega, add_zero, hS]; /-> p : ℕ;  hp : p ≤ 13  ⊢ (if CellOrder c g ≤ p then 9223372036854775808 else roundOff (9223372036854775808 * (cellCoef c g p / S))) = roundOff (9223372036854775808 * (cellCoef c g p / S)) -/ exact ite_eq_right_iff.2 fun h => by norm_num [cellCoef, h, roundOff, floorOf])
    (by rw [← hv, sum_div, Nat.cast_div_charZero hw, show ((2147483648 : ℕ) / (2 ^ n : ℕ) / 2 ^ 32 : ℝ) = 2⁻¹ / (2 ^ n : ℕ) by ring]
        --> ⊢ ∑ i ∈ range 14, cellCoef c g i / 2 ^ i * (↑((D % 2 ^ n).descFactorial i) / ↑(2 ^ n) ^ i) / S = ∑ p ∈ range (13 + 1), cellCoef c g p / S * (↑((D % 2 ^ n).descFactorial p) * (2⁻¹ / ↑(2 ^ n)) ^ p)
        exact sum_congr rfl fun p _ => by rw [div_pow, inv_pow]; /-> p : ℕ;  x✝ : p ∈ range (13 + 1)  ⊢ cellCoef c g p / 2 ^ p * (↑((D % 2 ^ n).descFactorial p) / ↑(2 ^ n) ^ p) / S = cellCoef c g p / S * (↑((D % 2 ^ n).descFactorial p) * ((2 ^ p)⁻¹ / ↑(2 ^ n) ^ p)) -/ ring)
  --> h9 : |v / S| ≤ ∑ p ∈ range (13 + 1), |cellCoef c g p / S|
  --> H : Apx (newtonSum 13 (14 * (LetterStart 10 * c + g)) (D % 2 ^ n * (2147483648 / 2 ^ n)) (2147483648 / 2 ^ n)) (2 ^ 63 * (1 + v / S)) 2.0002
  have h10 : |v / S - tm k D j / S| ≤ 0.9995 / 2 ^ 64 := by rw [← sub_div, abs_div, abs_sub_comm, abs_of_pos h0, div_le_iff₀ h0]; /-> ⊢ |tm k D j - v| ≤ 0.9995 / 2 ^ 64 * S -/ linarith
  refine Apx.offFix (e := 2.5) ?_ ?_ (by norm_num) fun _ => by linarith [abs_le.1 h10, H.2]
  --> ⊢ Apx … (2 ^ 63 * (1 + tm k D j / S)) 2.5
  · constructor <;> linarith [abs_le.1 h10, H.1, H.2]
  --> ⊢ 2 ^ 63 * |tm k D j / S| + 2.5 < 2 ^ 63
  · linarith [abs_sub_abs_le_abs_sub (tm k D j / S) (v / S), abs_sub_comm (tm k D j / S) (v / S)]

end W
end

section -- W.Fixed
/-! # Fixed-point numbers that carry their own sign -/

namespace W

open Finset Numerics

abbrev Fixed (x : ℕ) (v e : ℝ) : Prop := Near x x v e

variable {x y a b : ℕ} {v w e f : ℝ}

theorem fixMul_eq : fixMul x y = mulHi x y / 2 * 2 + (x + y) % 2 := by rw [Nat.add_mod x]; /-> ⊢ fixMul x y = mulHi x y / 2 * 2 + (x % 2 + y % 2) % 2 -/ rfl

theorem Near.fixMul (h : Fixed x v e) (h' : Fixed y w f) : Fixed (fixMul x y) (v * w) (e + f + 3 + 1) :=
  fixMul_eq ▸ (h.mul' h').pack

theorem lt_cast_div (a b : ℕ) : (a / b : ℝ) < (a / b : ℕ) + 1 := Nat.floor_div_eq_div (K := ℝ) a b ▸ Nat.lt_floor_add_one _

def clamp (y : ℕ) : ℕ := if y ≤ 18446744073709551615 then y else 18446744073709551615

theorem clamp_lt : clamp y < 2 ^ 64 := by unfold clamp; /-> ⊢ (if y ≤ 18446744073709551615 then y else 18446744073709551615) < 2 ^ 64 -/ split <;> omega

theorem Apx.clamp (h : Apx y (2 ^ 63 * (1 + v)) e) (hv : |v| ≤ 1) (he : 1 ≤ e) : Apx (clamp y) (2 ^ 63 * (1 + v)) e := by
  rw [W.clamp, ← min_def]
  --> ⊢ Apx (min y 18446744073709551615) (2 ^ 63 * (1 + v)) e
  constructor <;> push_cast
  --> ⊢ 2 ^ 63 * (1 + v) - e ≤ min (↑y) 18446744073709551615
  exacts [le_min h.1 (by linarith [le_abs_self v]), min_le_of_left_le h.2]

/-- The product of two numbers with an offset. -/
def offMul (x y : ℕ) : ℕ := 2305843009213693952 + mulHi x y / 4 - (x / 8 + y / 8)

theorem Apx.trunc (h : |(x - y : ℝ) - v| ≤ e) (hv : 0 ≤ v) : Apx (x - y) v e :=
  ((Apx.of_abs (v := y + v) (sub_sub (x : ℝ) y v ▸ h)).sub (.refl y) (by simpa)).mono (by simp) (by simp)

theorem Apx.offMul (h : Apx x (2 ^ 63 * (1 + v)) e) (h' : Apx y (2 ^ 63 * (1 + w)) f) (hx : x < 2 ^ 64) (hy : y < 2 ^ 64) (H : |v * w| ≤ 1) :
    Apx (offMul x y) (2 ^ 60 * (1 + v * w)) ((e + |v| * f) / 8 + 2) := by
  have h1 := abs_le.1 (norm_mul_le_of_le (α := ℝ) h.abs (show |y / 2 ^ 63 - (1 : ℝ)| ≤ 1 by rify at hy; rw [abs_le]; /-> hy : ↑y < 2 ^ 64  ⊢ -1 ≤ ↑y / 2 ^ 63 - 1 ∧ ↑y / 2 ^ 63 - 1 ≤ 1 -/ constructor <;> linarith))
  --> h1 : -(e * 1) ≤ (↑x - 2 ^ 63 * (1 + v)) * (↑y / 2 ^ 63 - 1) ∧ (↑x - 2 ^ 63 * (1 + v)) * (↑y / 2 ^ 63 - 1) ≤ e * 1
  have h2 := abs_le.1 (norm_mul_le_of_le (α := ℝ) (le_refl |v|) h'.abs)
  --> h2 : -(|v| * f) ≤ v * (↑y - 2 ^ 63 * (1 + w)) ∧ v * (↑y - 2 ^ 63 * (1 + w)) ≤ |v| * f
  obtain ⟨⟨_, _⟩, ⟨_, _⟩, ⟨_, _⟩, _, _⟩ : _ ∧ _ ∧ _ ∧ _ := ⟨apx_mulHi hx hy, floor (mulHi x y) 4, floor x 8, floor y 8⟩
  --> lo✝³ : ↑x * ↑y / 2 ^ 64 - 3 / 2 - 3 / 2 ≤ ↑(mulHi x y)
  --> hi✝³ : ↑(mulHi x y) ≤ ↑x * ↑y / 2 ^ 64 - 3 / 2 + 3 / 2
  --> lo✝² : ↑(mulHi x y) / ↑4 - 1 / 2 - 1 / 2 ≤ ↑(mulHi x y / 4)
  --> hi✝² : ↑(mulHi x y / 4) ≤ ↑(mulHi x y) / ↑4 - 1 / 2 + 1 / 2
  --> lo✝¹ : ↑x / ↑8 - 1 / 2 - 1 / 2 ≤ ↑(x / 8);  hi✝¹ : ↑(x / 8) ≤ ↑x / ↑8 - 1 / 2 + 1 / 2
  --> lo✝ : ↑y / ↑8 - 1 / 2 - 1 / 2 ≤ ↑(y / 8);  hi✝ : ↑(y / 8) ≤ ↑y / ↑8 - 1 / 2 + 1 / 2
  refine trunc (abs_le.2 ?_) (by linarith [abs_le.1 H])
  --> ⊢ -((e + |v| * f) / 8 + 2) ≤ ↑(2305843009213693952 + mulHi x y / 4) - ↑(x / 8 + y / 8) - 2 ^ 60 * (1 + v * w) ∧ ↑(2305843009213693952 + mulHi x y / 4) - ↑(x / 8 + y / 8) - 2 ^ 60 * (1 + v * w) ≤ (e + |v| * f) / 8 + 2
  push_cast at *
  --> hx : x < 18446744073709551616;  hy : y < 18446744073709551616
  --> lo✝² : ↑(mulHi x y) / 4 - 1 / 2 - 1 / 2 ≤ ↑(mulHi x y / 4)
  --> hi✝² : ↑(mulHi x y / 4) ≤ ↑(mulHi x y) / 4 - 1 / 2 + 1 / 2;  lo✝¹ : ↑x / 8 - 1 / 2 - 1 / 2 ≤ ↑(x / 8)
  --> hi✝¹ : ↑(x / 8) ≤ ↑x / 8 - 1 / 2 + 1 / 2;  lo✝ : ↑y / 8 - 1 / 2 - 1 / 2 ≤ ↑(y / 8)
  --> hi✝ : ↑(y / 8) ≤ ↑y / 8 - 1 / 2 + 1 / 2
  --> ⊢ -((e + |v| * f) / 8 + 2) ≤ 2305843009213693952 + ↑(mulHi x y / 4) - (↑(x / 8) + ↑(y / 8)) - 2 ^ 60 * (1 + v * w) ∧ 2305843009213693952 + ↑(mulHi x y / 4) - (↑(x / 8) + ↑(y / 8)) - 2 ^ 60 * (1 + v * w) ≤ (e + |v| * f) / 8 + 2
  constructor <;> linarith

/-- The product of a number with an offset and a weight. -/
def weigh (y x : ℕ) : ℕ := mulHi (if x % 2 = 0 then clamp y else 18446744073709551615 - clamp y) x

theorem Apx.weigh {r : ℝ} (h : Apx y (2 ^ 63 * (1 + v)) e) (hv : |v| ≤ r) (hr : r ≤ 1) (hx : Fixed x w f) :
    Apx (weigh y x) ((x / 2 : ℕ) + 2 ^ 63 * (w * v)) (3 + (e + 1) * (x / 2 ^ 64) + f * r / 2) := by
  unfold W.weigh
  --> ⊢ Apx (mulHi (if x % 2 = 0 then W.clamp y else 18446744073709551615 - W.clamp y) x) (↑(x / 2) + 2 ^ 63 * (w * v)) …
  generalize ez : ite (x % 2 = 0) (W.clamp y) _ = z
  --> z : ℕ;  ez : (if x % 2 = 0 then W.clamp y else 18446744073709551615 - W.clamp y) = z
  --> ⊢ Apx (mulHi z x) (↑(x / 2) + 2 ^ 63 * (w * v)) (3 + (e + 1) * (↑x / 2 ^ 64) + f * r / 2)
  have : z < 2 ^ 64 ∧ |z - 2 ^ 63 * (1 + (-1) ^ x * v)| ≤ e + 1 := by
    have := abs_le.1 (hv.trans hr)
    --> this : -1 ≤ v ∧ v ≤ 1
    simp only [← ez, neg_one_pow_eq_ite, Nat.even_iff, W.clamp, abs_le]
    split_ifs with _ H H <;> refine ⟨by omega, ?_, ?_⟩ <;> push_cast [H] <;> rify at H <;> linarith [h.1, h.2]
  have h1 := abs_le.1 (norm_mul_le_of_le (α := ℝ) this.2 x.abs_cast.le)
  --> h1 : -((e + 1) * ↑x) ≤ (↑z - 2 ^ 63 * (1 + (-1) ^ x * v)) * ↑x ∧ (↑z - 2 ^ 63 * (1 + (-1) ^ x * v)) * ↑x ≤ (e + 1) * ↑x
  have h2 := abs_le.1 (norm_mul_le_of_le (α := ℝ) hx.3 hv)
  --> h2 : -(f * r) ≤ ((-1) ^ x * ↑x - 2 ^ 64 * w) * v ∧ ((-1) ^ x * ↑x - 2 ^ 64 * w) * v ≤ f * r
  obtain ⟨⟨_, _⟩, _, _⟩ := And.intro (apx_mulHi this.1 hx.1) (floor x 2)
  --> lo✝¹ : ↑z * ↑x / 2 ^ 64 - 3 / 2 - 3 / 2 ≤ ↑(mulHi z x)
  --> hi✝¹ : ↑(mulHi z x) ≤ ↑z * ↑x / 2 ^ 64 - 3 / 2 + 3 / 2;  lo✝ : ↑x / ↑2 - 1 / 2 - 1 / 2 ≤ ↑(x / 2)
  --> hi✝ : ↑(x / 2) ≤ ↑x / ↑2 - 1 / 2 + 1 / 2
  push_cast at *
  --> this : z < 18446744073709551616 ∧ |↑z - 2 ^ 63 * (1 + (-1) ^ x * v)| ≤ e + 1
  --> lo✝ : ↑x / 2 - 1 / 2 - 1 / 2 ≤ ↑(x / 2);  hi✝ : ↑(x / 2) ≤ ↑x / 2 - 1 / 2 + 1 / 2
  constructor <;> linarith

theorem fixed_unitFix (h : |v| ≤ 1) : Fixed (unitFix v) v 8 := by
  unfold unitFix
  --> ⊢ Fixed (if v = 0 then 0 else toFix (0.9999999999999999997 * v)) v 8
  split_ifs with H
  --> H : v = 0  ⊢ Fixed 0 v 8
  · exact H ▸ near_zero.mono rfl (by norm_num)
  --> H : ¬v = 0  ⊢ Fixed (toFix (0.9999999999999999997 * v)) v 8
  have h' := abs_le.1 h
  --> h' : -1 ≤ v ∧ v ≤ 1
  obtain ⟨h1, -, h2⟩ := near_toFix (v := 0.9999999999999999997 * v) (abs_le.2 ⟨by linarith, by linarith⟩)
  --> h1 : toFix (0.9999999999999999997 * v) < 2 ^ 64
  --> h2 : |(-1) ^ toFix (0.9999999999999999997 * v) * ↑(toFix (0.9999999999999999997 * v)) - 2 ^ 64 * (0.9999999999999999997 * v)| ≤ 2
  rw [abs_le] at h2
  --> h2 : -2 ≤ … ∧ (-1) ^ toFix (0.9999999999999999997 * v) * ↑(toFix (0.9999999999999999997 * v)) - 2 ^ 64 * (0.9999999999999999997 * v) ≤ 2
  exact ⟨h1, h, abs_le.2 ⟨by linarith, by linarith⟩⟩

theorem fixed_RatioFix (n : ℕ) : Fixed (RatioFix n) ((7 / 8) ^ (n + 1)) 2 := near_toFix <| by
  --> ⊢ |(7 / 8) ^ (n + 1)| ≤ 1 - 1 / 2 ^ 62
  rw [abs_pow]
  --> ⊢ |7 / 8| ^ (n + 1) ≤ 1 - 1 / 2 ^ 62
  exact (pow_le_of_le_one (abs_nonneg _) (by norm_num) n.succ_ne_zero).trans (by norm_num)

theorem fixed_ConstFix (i : ℕ) : Fixed (ConstFix i) (constOf i / Scale (ConstExp i)) 8 := by
  have h (m : ℕ) (hm : m < 256) : |linkWeight m| ≤ 99 := by
    have : |√(6 / 25)| ≤ 99 := by rw [abs_of_nonneg (Real.sqrt_nonneg _), Real.sqrt_le_iff]; /-> ⊢ 0 ≤ 99 ∧ 6 / 25 ≤ 99 ^ 2 -/ norm_num
    have h : (m : ℝ) < 256 := mod_cast hm
    unfold linkWeight
    --> ⊢ |if m = 1 then √(6 / 25) else if m = 2 then -√(6 / 25) else (↑m - 16) / 5| ≤ 99
    split_ifs
    --> h✝ : m = 1  ⊢ |√(6 / 25)| ≤ 99
    exacts [this, by rwa [abs_neg], abs_le.2 ⟨by linarith [m.cast_nonneg (α := ℝ)], by linarith⟩]
  have h : |constOf i| ≤ 99 := by
    unfold constOf SignedWeight
    --> ⊢ |if i < 512 then if i < 256 then linkWeight i else -linkWeight (i - 256) else 1 / 2 ^ (i - 512)| ≤ 99
    split_ifs with _ H
    --> _ : i < 512;  H : i < 256  ⊢ |linkWeight i| ≤ 99
    · exact h _ H
    --> _ : i < 512;  H : ¬i < 256  ⊢ |(-linkWeight (i - 256))| ≤ 99
    · rw [abs_neg]; /-> ⊢ |linkWeight (i - 256)| ≤ 99 -/ exact h _ (by omega)
    --> _ : ¬i < 512  ⊢ |1 / 2 ^ (i - 512)| ≤ 99
    · rw [abs_of_pos (by positivity)]; /-> ⊢ 1 / 2 ^ (i - 512) ≤ 99 -/ exact (div_le_self zero_le_one (one_le_pow₀ one_le_two)).trans (by norm_num)
  refine fixed_unitFix ?_
  --> ⊢ |constOf i / Scale (ConstExp i)| ≤ 1
  rw [abs_div, abs_of_pos Scale_pos, div_le_one Scale_pos, ConstExp]
  --> ⊢ |constOf i| ≤ Scale (fitScale (1.001 * |constOf i|) 1200)
  generalize 1200 = n
  --> n : ℕ  ⊢ |constOf i| ≤ Scale (fitScale (1.001 * |constOf i|) n)
  fun_induction fitScale
  --> ⊢ |constOf i| ≤ Scale 0
  · exact h.trans (by rw [Scale, pow_mul _ 16 16]; /-> ⊢ 99 ≤ (7 / 8) ^ 0 / ((7 / 8) ^ 16) ^ 16 -/ norm_num)
  --> h✝¹ : ¬x✝ = 0;  h✝ : 1.001 * |constOf i| < Scale x✝  ⊢ |constOf i| ≤ Scale x✝
  · linarith [abs_nonneg (constOf i)]
  --> h✝¹ : ¬x✝ = 0;  h✝ : ¬1.001 * |constOf i| < Scale x✝
  --> ih1✝ : |constOf i| ≤ Scale (fitScale (1.001 * |constOf i|) (x✝ - 1))
  --> ⊢ |constOf i| ≤ Scale (fitScale (1.001 * |constOf i|) (x✝ - 1))
  · assumption

variable [Checked]

theorem fixed_StepFix (t : ℕ) : Fixed (StepFix t) (stepMat t) 8 := fixed_unitFix <| by
  --> ⊢ |stepMat t| ≤ 1
  simp only [stepMat]
  --> ⊢ |if t / 16384 % 5 = 0 then ↑(if t / 128 % 128 = t % 128 then 1 else 0) else if t / 16384 % 5 = 3 then Shift (t / 81920 / 2) (t / 128 % 128) (t % 128) else if t / 16384 % 5 = 4 then Shift (t / 81920 / 2) 0 (t / 128 % 128) * Shift (t / 81920 / 2) 0 (t % 128) else if t / 16384 % 5 = if t % 128 = 0 then 2 else 1 then Shift (t / 81920 / 2) (t % 128) (t / 128 % 128) else 0| ≤ 1
  split_ifs <;> simp [abs_Shift_le, mul_le_one₀]

theorem hitWeight_plain : hitWeight 171798691840 = 1 := by simp [hitWeight, stepMat]

theorem hitCode_plain : hitCode a b x 171798691840 = x := by simp [hitCode, Nat.mod_add_div]

theorem Near.hitMul (h : Fixed x v e) (t : ℕ) : Fixed (hitMul x t) (v * hitWeight t) (e + 24) := by
  unfold Numerics.hitMul
  --> ⊢ Fixed (if t = 171798691840 then x else Numerics.fixMul (Numerics.fixMul x (StepFix (t % 2097152))) (StepFix (t / 2097152))) (v * hitWeight t) (e + 24)
  split_ifs with H
  --> H : t = 171798691840  ⊢ Fixed x (v * hitWeight t) (e + 24)
  · simpa [H, hitWeight_plain] using h.mono rfl (by simp)
  --> H : ¬t = 171798691840  ⊢ Fixed (Numerics.fixMul … (StepFix (t / 2097152))) (v * hitWeight t) (e + 24)
  rw [hitWeight, ← mul_assoc]
  --> ⊢ Fixed … (v * stepMat (t % 2097152) * stepMat (t / 2097152)) (e + 24)
  exact ((h.fixMul (fixed_StepFix _)).fixMul (fixed_StepFix _)).mono rfl (by linarith)

end W
end

section -- W.Row
/-! # Lists of hits, and the ports through which they read -/

namespace W.Chart

open Finset Numerics

noncomputable section

def Weighs (v : ℕ) (X : ℝ) : Prop := 256 ≤ v ∧ v ≤ 1099511627520 ∧ |v - 2 ^ 39 - 2 ^ 35 * X| ≤ 0.63

/-- `X t * CellUnit` is the weight of hit `t` in the list of word `w`. -/
def Weights (X : ℕ → ℝ) (w : ℕ) : Prop :=
  ∀ g < ListAt (w + 1) - ListAt w, ∀ u < 8, let t := 8 * (ListAt w + g) + u; Weighs (ListHit t / 256 % 1099511627776) (X t)

def moveCoef (t m a : ℕ) (F : ℕ → ℝ) : ℝ := linkUnit (MoveLink t) * overHits (MoveLink t % 2048) m a (MoveLink t / 33554432) F

/-- Word `w` has the order `o` and the code `b`. -/
def IsCol (w o b : ℕ) : Prop := w < 524288 ∧ ∀ k < 8, CrossRank (8 * w + k) = 4294967552 * min (ordRank (CrossSide (8 * o + k)) b) 65535

def portRow (p r : ℕ) : ℕ := let d := if r < p / 281474976710656 then SheetRow (p / 65536 % 4294967296 + r) else 0
  4294967296 * (d / 4294967296) + 256 * (8388608 - d % 8388608) + p / 1024 % 8

def gather (w r : ℕ) : ℕ := let s := r + CrossRank (8 * (w % 524288) % 1099511627776 + r % 256)
  let t := s / 4294967296 + s % 4294967296 / 2147483648 * 2147483648 % 4294967296
  Arena (if t ≤ ArenaLast then t else ArenaLast)

def portVal (w lane p r : ℕ) : ℝ := (-1) ^ (if lane = 0 then p / 256 else p / 512) * cellReal (gather w (portRow p r)) lane

variable (C : Chart) {a b c d e h i k l m n o p r t v w B lane : ℕ} {F : ℕ → ℝ}

def real (h : ℕ) : ℝ := linkUnit (MoveLink (C.move h)) / CellUnit (chartDeg C.c) * hitWeight (C.hit h)

theorem _root_.W.CellUnit_pos : 0 < CellUnit n := by have := @UnitOf_pos (2 * n); unfold CellUnit; /-> this : 0 < UnitOf (2 * n)  ⊢ 0 < 8388608 * UnitOf (2 * n) / ↑(5 * (rowMul n + 1)) -/ positivity

theorem unpack (h : a < m) : (a + m * b) / m = b ∧ (a + m * b) % m = a := (Nat.div_mod_unique h.pos).2 ⟨rfl, h⟩

theorem near_sum {f : ℕ → ℕ} {z s e : ℝ} (h : ∀ i < n, |f i - z - s * F i| ≤ e) : |(∑ i ∈ range n, f i : ℕ) - n * z - s * ∑ i ∈ range n, F i| ≤ n * e := by
  simpa [mul_sum] using (abs_sum_le_sum_abs ..).trans (sum_le_sum fun i hi => h i (mem_range.1 hi))

theorem sum_blocks {M : Type} [AddCommMonoid M] (F : ℕ → M) : ∑ g ∈ range n, ∑ u ∈ range m, F (m * g + u) = ∑ k ∈ range (m * n), F k := by
  induction n with
  --> ⊢ ∑ g ∈ range 0, ∑ u ∈ range m, F (m * g + u) = ∑ k ∈ range (m * 0), F k
  | zero => rfl
  --> ih : ∑ g ∈ range n, ∑ u ∈ range m, F (m * g + u) = ∑ k ∈ range (m * n), F k
  --> ⊢ ∑ g ∈ range (n + 1), ∑ u ∈ range m, F (m * g + u) = ∑ k ∈ range (m * (n + 1)), F k
  | succ n ih => rw [sum_range_succ, ih, mul_add_one, sum_range_add]

theorem Weighs.sign {X : ℝ} (h : Weighs v X) (s : ℕ) : Weighs (if s % 2 = 0 then v else 1099511627776 - v) ((-1) ^ s * X) := by
  obtain e | e := s.mod_two_eq_zero_or_one <;> rw [neg_one_pow_eq_pow_mod_two, e]
  --> e : s % 2 = 0  ⊢ Weighs (if 0 = 0 then v else 1099511627776 - v) ((-1) ^ 0 * X)
  · simpa
  --> e : s % 2 = 1  ⊢ Weighs (if 1 = 0 then v else 1099511627776 - v) ((-1) ^ 1 * X)
  obtain ⟨a, b, h⟩ := h
  --> a : 256 ≤ v;  b : v ≤ 1099511627520;  h : |↑v - 2 ^ 39 - 2 ^ 35 * X| ≤ 0.63
  rw [if_neg one_ne_zero]
  --> ⊢ Weighs (1099511627776 - v) ((-1) ^ 1 * X)
  refine ⟨by omega, by omega, h.trans_eq' ?_⟩
  --> ⊢ |↑v - 2 ^ 39 - 2 ^ 35 * X| = |↑(1099511627776 - v) - 2 ^ 39 - 2 ^ 35 * ((-1) ^ 1 * X)|
  rw [Nat.cast_sub (by omega), ← abs_neg]; /-> ⊢ |(-(↑v - 2 ^ 39 - 2 ^ 35 * X))| = |↑1099511627776 - ↑v - 2 ^ 39 - 2 ^ 35 * ((-1) ^ 1 * X)| -/ ring_nf

variable [Checked]

theorem near_value (hu : C.unit h ≠ 0) : |C.value h - 2 ^ 52 - 2 ^ 48 * C.real h| ≤ 1.008 := by
  have k := (ite_ne_right_iff.1 hu).1
  --> k : |LinkUnit (MoveLink (C.move h) / 4096 % 8192) / CellUnit (chartDeg C.c) / 16| < 999 / 1000
  obtain ⟨lt, -, e⟩ := (fixed_unitFix (k.le.trans (by norm_num))).hitMul (C.hit h)
  --> lt : hitMul (unitFix (LinkUnit (MoveLink (C.move h) / 4096 % 8192) / CellUnit (chartDeg C.c) / 16)) (C.hit h) < 2 ^ 64
  --> e : |(-1) ^ hitMul (unitFix (LinkUnit (MoveLink (C.move h) / 4096 % 8192) / CellUnit (chartDeg C.c) / 16)) (C.hit h) * ↑(hitMul (unitFix (LinkUnit (MoveLink (C.move h) / 4096 % 8192) / CellUnit (chartDeg C.c) / 16)) (C.hit h)) - 2 ^ 64 * (LinkUnit (MoveLink (C.move h) / 4096 % 8192) / CellUnit (chartDeg C.c) / 16 * hitWeight (C.hit h))| ≤ 8 + 24
  rw [value, show C.unit h = _ from if_pos k, real, linkUnit]
  generalize hitMul .. = x at *
  --> x : ℕ;  lt : x < 2 ^ 64;  e : |(-1) ^ x * ↑x - …| ≤ 8 + 24
  --> ⊢ |↑(if x % 2 = 0 then 4503599627370496 + x / 4096 else 4503599627370496 - x / 4096) - 2 ^ 52 - 2 ^ 48 * (LinkUnit (MoveLink (C.move h) / 4096 % 8192) / CellUnit (chartDeg C.c) * hitWeight (C.hit h))| ≤ 1.008
  generalize ev : ite (x % 2 = 0) (_ : ℕ) _ = v
  --> v : ℕ;  ev : (if x % 2 = 0 then 4503599627370496 + x / 4096 else 4503599627370496 - x / 4096) = v
  --> ⊢ |↑v - 2 ^ 52 - …| ≤ 1.008
  have : x % 2 = 0 ∧ 4096 * v ≤ 2 ^ 64 + x ∧ 2 ^ 64 + x ≤ 4096 * v + 4096 ∨ x % 2 = 1 ∧ 2 ^ 64 ≤ 4096 * v + x ∧ 4096 * v + x ≤ 2 ^ 64 + 4096 := by
    split_ifs at ev <;> omega
  obtain ⟨p, k⟩ | ⟨p, k⟩ := this <;> rw [neg_one_pow_eq_pow_mod_two, p, abs_le] at e <;> rify at k <;> exact abs_le.2 ⟨by linarith, by linarith⟩

theorem weighs (hu : ∀ h < C.flat.n, C.unit h ≠ 0) (e : C.weighed k = 0) :
    Weighs (C.weighed_v k) (∑ h ∈ range C.flat.n, if C.pos h = k then C.real h else 0) := by
  have := near_sum (f := C.weighed_term k) (F := fun h => if C.pos h = k then C.real h else 0) (z := 2 ^ 52) (s := 2 ^ 48) (e := 1.008) fun h hh => by
    --> h : ℕ;  hh : h < ?m.23
    --> ⊢ |↑(C.weighed_term k h) - 2 ^ 52 - 2 ^ 48 * if C.pos h = k then C.real h else 0| ≤ 1.008
    rw [weighed_term, Nat.div_one]; split; /-> h✝ : C.pos h = k  ⊢ |↑(C.value h) - 2 ^ 52 - 2 ^ 48 * C.real h| ≤ 1.008 -/ exacts [C.near_value (hu h hh), by norm_num]
  --> this : |↑(∑ i ∈ range C.flat.n, C.weighed_term k i) - ↑C.flat.n * 2 ^ 52 - 2 ^ 48 * ∑ i ∈ range C.flat.n, if C.pos i = k then C.real i else 0| ≤ ↑C.flat.n * 1.008
  delta weighed at e; simp only [Nat.add_eq_zero_iff, Nat.sub_eq_zero_iff_le] at e
  --> e : ((C.weighed_x k + C.flat.n ≤ C.weighed_y k + 5120 ∧ C.weighed_y k + C.flat.n ≤ C.weighed_x k + 5120) ∧ 256 ≤ C.weighed_v k) ∧ C.weighed_v k ≤ 1099511627520
  refine ⟨e.1.2, e.2, ?_⟩
  --> ⊢ |↑(C.weighed_v k) - 2 ^ 39 - 2 ^ 35 * ∑ h ∈ range C.flat.n, if C.pos h = k then C.real h else 0| ≤ 0.63
  replace e := e.1.1
  --> e : C.weighed_x k + C.flat.n ≤ C.weighed_y k + 5120 ∧ C.weighed_y k + C.flat.n ≤ C.weighed_x k + 5120
  rw [abs_le] at this ⊢; delta weighed_x weighed_y at e; rify at e; push_cast at this
  --> e : ∑ x ∈ range C.flat.n, ↑(C.weighed_term k x) + 4503599627370496 + ↑C.flat.n ≤ 8192 * ↑(C.weighed_v k) + 4503599627370496 * ↑C.flat.n + 5120 ∧ 8192 * ↑(C.weighed_v k) + 4503599627370496 * ↑C.flat.n + ↑C.flat.n ≤ ∑ x ∈ range C.flat.n, ↑(C.weighed_term k x) + 4503599627370496 + 5120
  --> this : (-(↑C.flat.n * 1.008) ≤ ∑ x ∈ range C.flat.n, ↑(C.weighed_term k x) - ↑C.flat.n * 2 ^ 52 - …) ∧ (∑ x ∈ range C.flat.n, ↑(C.weighed_term k x) - ↑C.flat.n * 2 ^ 52 - 2 ^ 48 * ∑ i ∈ range C.flat.n, if C.pos i = k then C.real i else 0) ≤ ↑C.flat.n * 1.008
  --> ⊢ (-0.63 ≤ …) ∧ (↑(C.weighed_v k) - 2 ^ 39 - 2 ^ 35 * ∑ h ∈ range C.flat.n, if C.pos h = k then C.real h else 0) ≤ 0.63
  constructor <;> linarith

/-- The list of a word stands for all the moves of its chart. -/
theorem spec (h : listFault C.c C.i = 0) : ∃ X, Weights X C.w ∧
    ∀ G : ℕ → ℕ → ℝ, (∀ t < C.rawm, ∀ r ≥ OrdMost (MoveLink (C.first + t) / 33554432 / 2), G (MovePort (C.first + t)) r = 0) →
      ∑ t ∈ range C.rawm, moveCoef (C.first + t) C.m C.a (G (MovePort (C.first + t))) = CellUnit (chartDeg C.c) *
        ∑ g ∈ range (ListAt (C.w + 1) - ListAt C.w), ∑ u ∈ range 8, let t := 8 * (ListAt C.w + g) + u; X t * G (ListHit t % 256) (ListHit t / 281474976710656) := by
  replace h : C.result = 0 := (eq ..).symm.trans h
  simp only [result, Nat.add_eq_zero_iff, sum_eq_zero_iff, mem_range, placed, Nat.zero_ne_one.ite_eq_left_iff] at h
  --> h : (∀ i < C.flat.n, C.unit i ≠ 0 ∧ if C.pos i < C.n then ListHit (C.at + C.pos i) % 256 = MovePort (C.move i) ∧ ListHit (C.at + C.pos i) / 281474976710656 = hitRank (MoveLink (C.move i) / 33554432) C.m C.a (C.hit i) else OrdMost (MoveLink (C.move i) / 33554432 / 2) ≤ hitRank (MoveLink (C.move i) / 33554432) C.m C.a (C.hit i)) ∧ ∀ i < C.n, C.weighed i = 0
  use fun t => ∑ h ∈ range C.flat.n, if C.at + C.pos h = t then C.real h else 0
  --> ⊢ Weights (fun t => ∑ h ∈ range C.flat.n, if C.at + C.pos h = t then C.real h else 0) C.w ∧ ∀ (G : ℕ → ℕ → ℝ), … → … = CellUnit (chartDeg C.c) * ∑ g ∈ …, ∑ u ∈ range 8, let t := 8 * (ListAt C.w + g) + u; (fun t => ∑ h ∈ range C.flat.n, if C.at + C.pos h = t then C.real h else 0) t * …
  simp only [Weights, mul_add, add_assoc, ← at.eq_1, add_right_inj]
  refine ⟨fun g hg u hu => C.weighs (h.1 · · |>.1) (h.2 _ (by unfold n; omega)), fun G hG => ?_⟩
  --> G : ℕ → ℕ → ℝ
  --> hG : ∀ t < C.rawm, ∀ r ≥ OrdMost (MoveLink (C.first + t) / 33554432 / 2), G (MovePort (C.first + t)) r = 0
  --> ⊢ … = CellUnit (chartDeg C.c) * ∑ x ∈ …, ∑ x_1 ∈ range 8, (∑ x_2 ∈ range C.flat.n, if C.pos x_2 = 8 * x + x_1 then C.real x_2 else 0) * G (ListHit (C.at + (8 * x + x_1)) % 256) (ListHit (C.at + (8 * x + x_1)) / 281474976710656)
  rw [sum_blocks fun k => (∑ h ∈ _, if C.pos h = k then C.real h else 0) * G (ListHit (C.at + k) % _) (ListHit (C.at + k) / _)]
  --> ⊢ … = CellUnit (chartDeg C.c) * ∑ k ∈ range (8 * (ListAt (C.w + 1) - ListAt C.w)), (∑ h ∈ range C.flat.n, if C.pos h = k then C.real h else 0) * G (ListHit (C.at + k) % 256) (ListHit (C.at + k) / 281474976710656)
  simp only [sum_mul, ite_mul, zero_mul]
  --> ⊢ … = CellUnit (chartDeg C.c) * ∑ x ∈ …, ∑ x_1 ∈ range C.flat.n, if C.pos x_1 = x then C.real x_1 * G (ListHit (C.at + x) % 256) (ListHit (C.at + x) / 281474976710656) else 0
  rw [sum_comm, mul_sum]
  --> ⊢ … = ∑ i ∈ range C.flat.n, CellUnit (chartDeg C.c) * ∑ x ∈ …, if C.pos i = x then C.real i * … else 0
  refine (sum_congr rfl fun t _ => ?_).trans ((C.flat.sum fun t h => let l := MoveLink (C.first + t); let x := hitAt (C.hits t) h
    linkUnit l * (hitWeight x * G (MovePort (C.first + t)) (hitRank (l / 33554432) C.m C.a x))).trans (sum_congr rfl fun t ht => ?_))
  --> t : ℕ;  x✝ : t ∈ range C.rawm
  --> ⊢ … = ∑ h ∈ range (C.flat.c t), let l := MoveLink (C.first + t); let x := hitAt (C.hits t) h; linkUnit l * (hitWeight x * G (MovePort (C.first + t)) (hitRank (l / 33554432) C.m C.a x))
  · simp only [flat, rawc, hits, ← mul_sum, moveCoef]
    split_ifs with e; swap; /-> e : ¬MoveLink (C.first + t) / 131072 % 256 = 16  ⊢ (long) -/ rfl
    --> e : MoveLink (C.first + t) / 131072 % 256 = 16
    --> ⊢ linkUnit (MoveLink (C.first + t)) * overHits (MoveLink (C.first + t) % 2048) C.m C.a (MoveLink (C.first + t) / 33554432) (G (MovePort (C.first + t))) = linkUnit (MoveLink (C.first + t)) * ∑ x ∈ range (0 / 562949953421312), hitWeight (hitAt 0 x) * G (MovePort (C.first + t)) (hitRank (MoveLink (C.first + t) / 33554432) C.m C.a (hitAt 0 x))
    simp [linkUnit, LinkUnit, Nat.mod_mul_right_div_self _ 32 256, Nat.div_div_eq_div_mul, e, linkWeight]
  --> t : ℕ;  ht : t ∈ range C.flat.n
  --> ⊢ (let l := MoveLink (C.first + C.flat.at t % C.flat.m); let x := hitAt (C.hits (C.flat.at t % C.flat.m)) (C.flat.at t / C.flat.m); linkUnit l * (hitWeight x * G (MovePort (C.first + C.flat.at t % C.flat.m)) (hitRank (l / 33554432) C.m C.a x))) = CellUnit (chartDeg C.c) * ∑ x ∈ …, if C.pos t = x then C.real t * … else 0
  simp only [sum_ite_eq, mem_range, ← n.eq_1] at ht ⊢
  --> ht : t < C.flat.n  ⊢ (long)
  have k := (h.1 t ht).2
  --> k : if C.pos t < C.n then ListHit (C.at + C.pos t) % 256 = MovePort (C.move t) ∧ ListHit (C.at + C.pos t) / 281474976710656 = hitRank (MoveLink (C.move t) / 33554432) C.m C.a (C.hit t) else OrdMost (MoveLink (C.move t) / 33554432 / 2) ≤ hitRank (MoveLink (C.move t) / 33554432) C.m C.a (C.hit t)
  --> ⊢ (long)
  split_ifs at k ⊢
  --> h✝ : C.pos t < C.n
  --> k : ListHit (C.at + C.pos t) % 256 = MovePort (C.move t) ∧ ListHit (C.at + C.pos t) / 281474976710656 = hitRank (MoveLink (C.move t) / 33554432) C.m C.a (C.hit t)
  --> ⊢ linkUnit (MoveLink (C.first + C.flat.at t % C.flat.m)) * (hitWeight (hitAt (C.hits (C.flat.at t % C.flat.m)) (C.flat.at t / C.flat.m)) * G … (hitRank (MoveLink (C.first + C.flat.at t % C.flat.m) / 33554432) C.m C.a (hitAt (C.hits (C.flat.at t % C.flat.m)) (C.flat.at t / C.flat.m)))) = CellUnit (chartDeg C.c) * (C.real t * G (ListHit (C.at + C.pos t) % 256) (ListHit (C.at + C.pos t) / 281474976710656))
  · rw [k.1, k.2, real, mul_assoc, ← mul_assoc (CellUnit _), mul_div_cancel₀ _ CellUnit_pos.ne']; /-> ⊢ … = linkUnit (MoveLink (C.move t)) * (hitWeight (C.hit t) * G (MovePort (C.move t)) (hitRank (MoveLink (C.move t) / 33554432) C.m C.a (C.hit t))) -/ rfl
  --> h✝ : ¬C.pos t < C.n
  --> k : OrdMost (MoveLink (C.move t) / 33554432 / 2) ≤ hitRank (MoveLink (C.move t) / 33554432) C.m C.a (C.hit t)
  --> ⊢ linkUnit (MoveLink (C.first + C.flat.at t % C.flat.m)) * (hitWeight (hitAt (C.hits (C.flat.at t % C.flat.m)) (C.flat.at t / C.flat.m)) * G … (hitRank (MoveLink (C.first + C.flat.at t % C.flat.m) / 33554432) C.m C.a (hitAt (C.hits (C.flat.at t % C.flat.m)) (C.flat.at t / C.flat.m)))) = CellUnit (chartDeg C.c) * 0
  · rw [hG _ (C.flat.mem ht).1 _ (by exact k)]; /-> ⊢ … * (… * 0) = CellUnit (chartDeg C.c) * 0 -/ simp

theorem sum_BitNth (hm : m < 256) (he : e < 8) (h : e = 0 ∨ m < 128) (hF : ∀ u < 8, m / 2 ^ u % 2 = 0 → F u = 0) :
    ∑ k ∈ range (byteCount m + e), F (BitNth (16 * m + k) % 8) = ∑ u ∈ range 8, F u := by
  rw [← sum_fiberwise_of_maps_to' (t := range 8) fun _ _ => mem_range.2 (Nat.mod_lt _ (by decide))]
  --> ⊢ ∑ j ∈ range 8, ∑ i ∈ range (byteCount m + e) with BitNth (16 * m + i) % 8 = j, F j = ∑ u ∈ range 8, F u
  refine sum_congr rfl fun u hu => ?_
  --> u : ℕ;  hu : u ∈ range 8  ⊢ ∑ i ∈ range (byteCount m + e) with BitNth (16 * m + i) % 8 = u, F u = F u
  rw [mem_range] at hu
  --> hu : u < 8
  obtain k | k := BitNth_ok m hm e he u hu
  --> k : m / 2 ^ u % 2 = 0
  · simp [hF u hu k]
  --> k : (∑ k ∈ range (byteCount m + e * (1 - m / 128)), if BitNth (16 * m + k) % 8 = u then 1 else 0) = 1
  rw [show e * (1 - m / 128) = e by obtain h | h := h <;> simp [h, Nat.div_eq_of_lt]] at k
  --> k : (∑ k ∈ range (byteCount m + e), if BitNth (16 * m + k) % 8 = u then 1 else 0) = 1
  rw [sum_const, card_filter, k, one_smul]

theorem IsCol.gather_eq (hw : IsCol w o b) (hc : c < 8) (hd : d % 4294967296 < 65536) (h : ∀ j < d % 4294967296, d / 4294967296 + j < ArenaLast) :
    gather w (4294967296 * (d / 4294967296) + 256 * (8388608 - d % 8388608) + c) = sheetCell d (ordRank (CrossSide (8 * o + c)) b) := by
  rw [show d % 8388608 = d % 4294967296 by omega, sheetCell]
  --> ⊢ gather w (4294967296 * (d / 4294967296) + 256 * (8388608 - d % 4294967296) + c) = if ordRank (CrossSide (8 * o + c)) b < d % 4294967296 then Arena (d / 4294967296 + ordRank (CrossSide (8 * o + c)) b) else 72057594054705152
  generalize d % _ = n at *; generalize d / _ = a at *
  --> n : ℕ;  hd : n < 65536;  a : ℕ;  h : ∀ j < n, a + j < ArenaLast
  --> ⊢ gather w (4294967296 * a + 256 * (8388608 - n) + c) = if ordRank (CrossSide (8 * o + c)) b < n then Arena (a + ordRank (CrossSide (8 * o + c)) b) else 72057594054705152
  obtain ⟨hw, e⟩ := hw
  --> hw : w < 524288
  --> e : ∀ k < 8, CrossRank (8 * w + k) = 4294967552 * min (ordRank (CrossSide (8 * o + k)) b) 65535
  unfold gather
  --> ⊢ (have s := … + c + CrossRank (8 * (w % 524288) % 1099511627776 + (4294967296 * a + 256 * (8388608 - n) + c) % 256); have t := s / 4294967296 + s % 4294967296 / 2147483648 * 2147483648 % 4294967296; Arena (if t ≤ ArenaLast then t else ArenaLast)) = …
  extract_lets s t
  --> s t : ℕ
  --> ⊢ Arena (if t ≤ ArenaLast then t else ArenaLast) = if ordRank (CrossSide (8 * o + c)) b < n then Arena (a + ordRank (CrossSide (8 * o + c)) b) else 72057594054705152
  have : s = _ + CrossRank _ := rfl
  --> this : s = 4294967296 * a + 256 * (8388608 - n) + c + CrossRank (8 * (w % 524288) % 1099511627776 + (4294967296 * a + 256 * (8388608 - n) + c) % 256)
  rw [show 8 * (w % 524288) % 1099511627776 + (4294967296 * a + 256 * (8388608 - n) + c) % 256 = 8 * w + c by omega, e c hc] at this
  --> this : s = 4294967296 * a + 256 * (8388608 - n) + c + 4294967552 * min (ordRank (CrossSide (8 * o + c)) b) 65535
  generalize ordRank .. = j at *
  --> j : ℕ;  this : s = 4294967296 * a + 256 * (8388608 - n) + c + 4294967552 * min j 65535
  --> ⊢ Arena (if t ≤ ArenaLast then t else ArenaLast) = if j < n then Arena (a + j) else 72057594054705152
  clear_value s
  have e : s / 4294967296 = a + min j 65535 ∧ s % 4294967296 = 256 * (8388608 - n + min j 65535) + c := (Nat.div_mod_unique (by decide)).2 (by omega)
  have := ArenaLast_ok
  --> this : ArenaLast < 2147483648 ∧ Arena ArenaLast = 72057594054705152
  by_cases k : j < n
  --> k : j < n
  · rw [show t = a + j by simp only [t, e]; omega, if_pos (h j k).le, if_pos k]
  --> k : ¬j < n
  · rw [if_neg k, if_neg (by simp only [t, e]; omega), this.2]

theorem IsCol.gather_zero (hw : IsCol w o b) (h : p / 281474976710656 ≤ r) : gather w (portRow p r) = 72057594054705152 := by
  rw [portRow, if_neg h.not_gt, hw.gather_eq (by omega) (by decide) (by simp)]; /-> ⊢ sheetCell 0 (ordRank (CrossSide (8 * o + p / 1024 % 8)) b) = 72057594054705152 -/ simp [sheetCell]

theorem IsCol.portVal_zero (hw : IsCol w o b) (h : p / 281474976710656 ≤ r) : portVal w lane p r = 0 := by
  rw [portVal, hw.gather_zero h, cellReal_zero, mul_zero]

theorem IsCol.gather_port (hw : IsCol w o b) (hB : B < 4 * patCount) (h : p / 281474976710656 = lines B ∧ p / 65536 % 4294967296 = SheetAt B / 65536 % 4294967296) :
    gather w (portRow p r) = sheet B r (ordRank (CrossSide (8 * o + p / 1024 % 8)) b) := by
  rw [portRow, h.1, h.2, ← sheetRow_eq]
  --> ⊢ gather w (4294967296 * (sheetRow B r / 4294967296) + 256 * (8388608 - sheetRow B r % 8388608) + p / 1024 % 8) = …
  exact hw.gather_eq (by omega) ((lineLen_le hB).trans_lt (Nat.mod_lt _ (by decide))) fun j h => ((sheet_spec hB r j).1 h).2

theorem portWord_fields (h : portWord l t d o ≠ 0) (hd : d < 2) : portWord l t d o % 128 = 0 ∧ l / 2048 % 2 = d ∧
    (MoveLink t % 2048 = l % 2048 ∧ MoveLink t / 4096 % 8192 = l / 4096 % 8192 ∧ MoveLink t / 33554432 = lineSide l) ∧ ∀ p, p / 128 = portWord l t d o / 128 →
    (p / 281474976710656 = lines (linkBlock l) ∧ p / 65536 % 4294967296 = SheetAt (linkBlock l) / 65536 % 4294967296) ∧
    CrossSide (8 * o + p / 1024 % 8) = crossSide l ∧ p / 256 % 2 = lineSide l % 2 ∧ p / 512 % 2 = crossSide l % 2 := by
  have k := (ite_ne_right_iff.1 h).1
  obtain rfl := k.1
  --> h : portWord l t (l / 2048 % 2) o ≠ 0;  hd : l / 2048 % 2 < 2
  --> ⊢ portWord l t (l / 2048 % 2) o % 128 = 0 ∧ l / 2048 % 2 = l / 2048 % 2 ∧ … ∧ ∀ (p : ℕ), p / 128 = portWord l t (l / 2048 % 2) o / 128 → …
  obtain ⟨c, hc, e, f, g⟩ : ∃ c < 8, l % 33554432 + 33554432 * lineSide l = MoveLink t + 2048 * (l / 2048 % 2) ∧ CrossSide (8 * o + c) = crossSide l ∧ portWord l t (l / 2048 % 2) o =
      128 + 256 * (lineSide l % 2) + 512 * (crossSide l % 2) + 1024 * c + 65536 * (SheetAt (linkBlock l) / 65536 % 4294967296) + 281474976710656 * lines (linkBlock l) :=
    ⟨_, by clear k h; dsimp only; split_ifs <;> omega, k.2.1, k.2.2, (if_pos k).trans (by simp only [lineSide, crossSide, Nat.mul_add_mod, Nat.mod_mod]; rfl)⟩
  clear k h; rw [g]; clear g
  --> ⊢ (128 + 256 * (lineSide l % 2) + 512 * (crossSide l % 2) + 1024 * c + 65536 * (SheetAt (linkBlock l) / 65536 % 4294967296) + 281474976710656 * lines (linkBlock l)) % 128 = 0 ∧ l / 2048 % 2 = l / 2048 % 2 ∧ … ∧ ∀ (p : ℕ), p / 128 = (128 + 256 * (lineSide l % 2) + 512 * (crossSide l % 2) + 1024 * c + 65536 * (SheetAt (linkBlock l) / 65536 % 4294967296) + 281474976710656 * lines (linkBlock l)) / 128 → …
  refine ⟨by omega, rfl, ?_, fun p hp => ?_⟩
  --> ⊢ MoveLink t % 2048 = l % 2048 ∧ MoveLink t / 4096 % 8192 = l / 4096 % 8192 ∧ MoveLink t / 33554432 = lineSide l
  · rw [← Nat.mod_mul_right_div_self l, ← Nat.mod_mul_right_mod l 2048 16384]
    --> ⊢ MoveLink t % 2048 = l % (2048 * 16384) % 2048 ∧ MoveLink t / 4096 % 8192 = l % (4096 * 8192) / 4096 ∧ MoveLink t / 33554432 = lineSide l
    omega
  --> p : ℕ
  --> hp : p / 128 = (128 + 256 * (lineSide l % 2) + 512 * (crossSide l % 2) + 1024 * c + 65536 * (SheetAt (linkBlock l) / 65536 % 4294967296) + 281474976710656 * lines (linkBlock l)) / 128
  have : p / 256 = lineSide l % 2 + 2 * (crossSide l % 2 + 2 * (c + 64 * (SheetAt (linkBlock l) / 65536 % 4294967296 + 4294967296 * lines (linkBlock l)))) := by omega
  rw [← p.div_div_eq_div_mul 65536 4294967296, ← p.div_div_eq_div_mul 1024 64, ← p.div_div_eq_div_mul 512 2, ← p.div_div_eq_div_mul 256 2, this,
    ← Nat.mod_mul_right_mod _ 8 8]
  simp only [unpack (Nat.mod_lt _ two_pos), unpack (m := 64) (hc.trans (by decide)), Nat.reduceMul, Nat.mod_eq_of_lt hc, f, and_true]
  --> ⊢ (… + 4294967296 * lines (linkBlock l)) / 4294967296 = lines (linkBlock l) ∧ (SheetAt (linkBlock l) / 65536 % 4294967296 + 4294967296 * lines (linkBlock l)) % 4294967296 = SheetAt (linkBlock l) / 65536 % 4294967296
  exact unpack (Nat.mod_lt _ (by decide))

theorem portWord_spec (h : portWord l t d o ≠ 0) (hd : d < 2) (hl : linkBlock l < 4 * patCount) (hp : p / 128 = portWord l t d o / 128) (hw : IsCol w o b) :
    p / 281474976710656 ≤ OrdMost (MoveLink t / 33554432 / 2) ∧ linkCoef l lane m a b = moveCoef t m a (portVal w lane p) := by
  obtain ⟨-, -, e, k⟩ := portWord_fields h hd
  --> e : MoveLink t % 2048 = l % 2048 ∧ MoveLink t / 4096 % 8192 = l / 4096 % 8192 ∧ MoveLink t / 33554432 = lineSide l
  --> k : ∀ (p : ℕ), p / 128 = portWord l t d o / 128 → (p / 281474976710656 = lines (linkBlock l) ∧ p / 65536 % 4294967296 = SheetAt (linkBlock l) / 65536 % 4294967296) ∧ CrossSide (8 * o + p / 1024 % 8) = crossSide l ∧ p / 256 % 2 = lineSide l % 2 ∧ p / 512 % 2 = crossSide l % 2
  obtain ⟨k, f⟩ := k p hp
  --> k : p / 281474976710656 = lines (linkBlock l) ∧ p / 65536 % 4294967296 = SheetAt (linkBlock l) / 65536 % 4294967296
  --> f : CrossSide (8 * o + p / 1024 % 8) = crossSide l ∧ p / 256 % 2 = lineSide l % 2 ∧ p / 512 % 2 = crossSide l % 2
  refine ⟨by rw [k.1, e.2.2, lineSide_div]; exact (lines_le hl).2, ?_⟩
  --> ⊢ linkCoef l lane m a b = moveCoef t m a (portVal w lane p)
  rw [linkCoef_eq hl, moveCoef, linkUnit, linkUnit, e.1, e.2.1, e.2.2, neg_one_pow_eq_pow_mod_two, apply_ite (· % 2), ← f.2.1, ← f.2.2, ← apply_ite (· % 2), ← neg_one_pow_eq_pow_mod_two]
  --> ⊢ (((-1) ^ if lane = 0 then p / 256 else p / 512) * LinkUnit (l / 4096 % 8192) * overHits (l % 2048) m a (lineSide l) fun i => cellReal (sheet (linkBlock l) i (ordRank (crossSide l) b)) lane) = LinkUnit (l / 4096 % 8192) * overHits (l % 2048) m a (lineSide l) (portVal w lane p)
  simp only [overHits, portVal, hw.gather_port hl k, mul_sum, f.1]
  exact sum_congr rfl fun _ _ => by ring

end

end W.Chart
end

section -- W.Compact
/-! # The slots of a line hold every hit that can be nonzero exactly once -/

namespace W.Batch

open Finset Numerics Chart

noncomputable section

variable (E : Batch) {a b i l n s t w : ℕ}

/-- The port of hit `t`, if those of its axis start at `b`. -/
def via (b t : ℕ) : ℕ := E.port (b + ListHit t % 256)

def group (t : ℕ) : ℕ := if t < E.gx then E.ax + t else E.ay + (t - E.gx)

def base (t : ℕ) : ℕ := (if t < E.gx then 0 else E.nx) % 256

def cum (t : ℕ) : ℕ := if t = 0 then 0 else E.run (t - 1) / 68719476736

def state (k : ℕ) : ℕ := E.slot k % 68719476736

/-- The hit in slot `k`. -/
def held (k : ℕ) : ℕ := 8 * E.group (E.state k / 4096) + BitNth (E.state k % 4096) % 8

/-- The `c` slots from `k` on stand for the `n` groups from `s` on. -/
structure Packs (b s n k c : ℕ) : Prop where
  mem : ∀ i < c, E.base (E.state (k + i) / 4096) = b ∧ ∃ g < n, ∃ u < 8, E.held (k + i) = 8 * (s + g) + u
  sum : ∀ F : ℕ → ℝ, (∀ t, E.via b t ≤ ListHit t → F t = 0) → ∑ i ∈ range c, F (E.held (k + i)) = ∑ g ∈ range n, ∑ u ∈ range 8, F (8 * (s + g) + u)

/-- Line `l` is word `w`, and its ports start at `b`. -/
def IsLine (l w b : ℕ) : Prop := l < E.rows ∧ w = E.wx + l ∧ b = 0 ∨ ¬l < E.rows ∧ w = E.wy + (l - E.rows) ∧ b = E.nx

theorem slot_eq (k : ℕ) : let p := if k = 0 then 4096 * E.groups else E.state (k - 1)
    E.state k = (if p % 16 = 0 then E.run (p / 4096 - 1) else p - 1) % 68719476736 ∧ E.slot k / 68719476736 = E.held k := by
  have R := slot.eq_def E k
  --> R : E.slot k = have prev := if k = 0 then 4096 * E.groups else E.slot (k - 1) % 68719476736; have more := (prev % 16 + 15) / 16; have s := ((prev - more) * more + E.run (prev / 4096 - 1) % 68719476736 * (1 - more)) % 68719476736; have t := s / 4096; have g := if t < E.gx then E.ax + t else E.ay + (t - E.gx); have base := (if t < E.gx then 0 else E.nx) % 256; s + 68719476736 * (8 * g + BitNth (s % 4096) % 8)
  extract_lets p c s at R
  --> p c s : ℕ;  R : E.slot k = s + 68719476736 * (8 * g✝ + BitNth (s % 4096) % 8)
  obtain ⟨a, b⟩ := (Nat.div_mod_unique (c := s) (by decide)).2 ⟨R.symm, Nat.mod_lt _ (by decide)⟩
  --> a : E.slot k / 68719476736 = 8 * g✝ + BitNth (s % 4096) % 8;  b : E.slot k % 68719476736 = s
  refine ⟨b.trans (?_ : _ = (if p % 16 = 0 then E.run (p / 4096 - 1) else p - 1) % _), by rw [a, held, state, b]; /-> ⊢ 8 * g✝ + BitNth (s % 4096) % 8 = 8 * E.group (s / 4096) + BitNth (s % 4096) % 8 -/ rfl⟩
  --> ⊢ s = (if p % 16 = 0 then E.run (p / 4096 - 1) else p - 1) % 68719476736
  split_ifs
  --> h✝ : p % 16 = 0  ⊢ s = E.run (p / 4096 - 1) % 68719476736
  exacts [by simp [s, show c = 0 by omega], by simp [s, show c = 1 by omega]]

variable [Checked]

theorem run_spec (t : ℕ) : ∃ m < 256, ∃ n < 16,
    E.run t = (if n = 0 then (if t = 0 then 0 else E.run (t - 1)) else (E.cum t + n) * 68719476736 + (n - 1 + 16 * m + 4096 * t)) ∧
    ∀ F : ℕ → ℝ, (∀ u, E.via (E.base t) (8 * E.group t + u) ≤ ListHit (8 * E.group t + u) → F u = 0) →
      ∑ k ∈ range n, F (BitNth (16 * m + k) % 8) = ∑ u ∈ range 8, F u := by
  have R := run.eq_def E t
  extract_lets prev g b f e stop m8 kept m7 m6 m5 m4 m3 m2 m1 m c n new at R
  --> prev g b f e stop m8 : ℕ;  kept : ℕ → ℕ → ℕ;  m7 m6 m5 m4 m3 m2 m1 m c n new : ℕ
  --> R : E.run t = if n = 0 then prev else new
  let Bits (k m : ℕ) := m < 2 ^ k ∧ ∀ u < k, m / 2 ^ u % 2 = kept (8 * g + (8 + u - k)) 0
  have S {k m} (h : Bits k m) (hk : k < 8 := by decide) : Bits (k + 1) ((2 * m % 1099511627776 + kept (e - k) 0) % 1099511627776) := by
    have : kept (e - k) 0 < 2 := by simp only [kept]; /-> ⊢ (if ListHit (e - k) < E.port (b + ListHit (e - k) % 256) then 1 else 0) < 2 -/ split <;> decide
    have := Nat.pow_le_pow_right two_pos hk.le; have := h.1
    --> this✝ : 2 ^ k ≤ 2 ^ 8;  this : m < 2 ^ k
    rw [Nat.mod_add_mod, Nat.mod_eq_of_lt (by omega)]
    --> ⊢ Bits (k + 1) (2 * m + kept (e - k) 0)
    refine ⟨by omega, ?_⟩
    --> ⊢ ∀ u < k + 1, (2 * m + kept (e - k) 0) / 2 ^ u % 2 = kept (8 * g + (8 + u - (k + 1))) 0
    rintro (_ | u) hu
    --> hu : 0 < k + 1  ⊢ (2 * m + kept (e - k) 0) / 2 ^ 0 % 2 = kept (8 * g + (8 + 0 - (k + 1))) 0
    · rw [show 8 * g + _ = e - k by simp [e, f]; omega]; /-> ⊢ (2 * m + kept (e - k) 0) / 2 ^ 0 % 2 = kept (e - k) 0 -/ omega
    --> u : ℕ;  hu : u + 1 < k + 1
    --> ⊢ (2 * m + kept (e - k) 0) / 2 ^ (u + 1) % 2 = kept (8 * g + (8 + (u + 1) - (k + 1))) 0
    · rw [pow_succ', ← Nat.div_div_eq_div_mul, show (_ + _) / 2 = m by omega, h.2 u (by omega), ← add_assoc, Nat.add_sub_add_right]
  obtain ⟨hm, B⟩ : Bits 8 m := S (S (S (S (S (S (S (S (k := 0) (m := 0) ⟨one_pos, nofun⟩)))))))
  clear_value m; clear S
  have hc : byteCount m ≤ 8 := sum_le_card_nsmul _ _ 1 fun _ _ => by omega
  obtain ⟨d, hd, k, en⟩ : ∃ d < 8, (d = 0 ∨ m < 128) ∧ n = (byteCount m + d) % 16 := ⟨_, by split <;> omega, by split <;> omega, Nat.mod_add_mod ..⟩
  refine ⟨m, hm, n, by omega, ?_, fun F hF => ?_⟩
  --> ⊢ E.run t = …
  · rw [R, show E.cum t = prev / 68719476736 by simp [cum, prev, ite_div]]
  --> F : ℕ → ℝ
  --> hF : ∀ (u : ℕ), E.via (E.base t) (8 * E.group t + u) ≤ ListHit (8 * E.group t + u) → F u = 0
  rw [en, Nat.mod_eq_of_lt (by omega)]
  --> ⊢ ∑ k ∈ range (byteCount m + d), F (BitNth (16 * m + k) % 8) = ∑ u ∈ range 8, F u
  exact sum_BitNth hm hd k fun u hu e => hF u (by simpa [B u hu, kept] using! e)

theorem cum_succ : E.cum (t + 1) = E.run t / 68719476736 := if_neg t.succ_ne_zero

def Reached (t : ℕ) : Prop := E.cum t ≤ E.slots ∧ (E.cum t ≠ 0 → E.state (E.slots - E.cum t) = E.run (t - 1) % 68719476736)

theorem slot_step (ht : t < 16777216) (h : E.Reached (t + 1)) : E.Reached t ∧ ∃ n, E.cum (t + 1) = E.cum t + n ∧
    E.Packs (E.base t) (E.group t) 1 (E.slots - E.cum (t + 1)) n := by
  obtain ⟨m, hm, n, hn, R, S⟩ := E.run_spec t
  --> m : ℕ;  hm : m < 256;  n : ℕ;  hn : n < 16
  --> R : E.run t = if n = 0 then if t = 0 then 0 else E.run (t - 1) else (E.cum t + n) * 68719476736 + (n - 1 + 16 * m + 4096 * t)
  --> S : ∀ (F : ℕ → ℝ), (∀ (u : ℕ), E.via (E.base t) (8 * E.group t + u) ≤ ListHit (8 * E.group t + u) → F u = 0) → ∑ k ∈ range n, F (BitNth (16 * m + k) % 8) = ∑ u ∈ range 8, F u
  have e : E.cum (t + 1) = E.cum t + n ∧ (n ≠ 0 → E.run t % 68719476736 = n - 1 + 16 * m + 4096 * t) := by
    rw [cum_succ, R]; by_cases z : n = 0; /-> z : n = 0  ⊢ (if n = 0 then if t = 0 then 0 else E.run (t - 1) else (E.cum t + n) * 68719476736 + (n - 1 + 16 * m + 4096 * t)) / 68719476736 = E.cum t + n ∧ (n ≠ 0 → (if n = 0 then if t = 0 then 0 else E.run (t - 1) else (E.cum t + n) * 68719476736 + (n - 1 + 16 * m + 4096 * t)) % 68719476736 = n - 1 + 16 * m + 4096 * t) -/ simp [z, cum, ite_div]
    --> z : ¬n = 0
    --> ⊢ (if n = 0 then if t = 0 then 0 else E.run (t - 1) else (E.cum t + n) * 68719476736 + (n - 1 + 16 * m + 4096 * t)) / 68719476736 = E.cum t + n ∧ (n ≠ 0 → (if n = 0 then if t = 0 then 0 else E.run (t - 1) else (E.cum t + n) * 68719476736 + (n - 1 + 16 * m + 4096 * t)) % 68719476736 = n - 1 + 16 * m + 4096 * t)
    rw [if_neg z]; /-> ⊢ ((E.cum t + n) * 68719476736 + (n - 1 + 16 * m + 4096 * t)) / 68719476736 = E.cum t + n ∧ (n ≠ 0 → ((E.cum t + n) * 68719476736 + (n - 1 + 16 * m + 4096 * t)) % 68719476736 = n - 1 + 16 * m + 4096 * t) -/ omega
  have next (k) : E.state (k + 1) = if E.state k % 16 = 0 then E.run (E.state k / 4096 - 1) % 68719476736 else E.state k - 1 := by
    have : E.state k < _ := Nat.mod_lt _ (by decide)
    --> this : E.state k < 68719476736
    simp only [(E.slot_eq (k + 1)).1, Nat.add_one_ne_zero, if_false, Nat.add_sub_cancel]
    --> ⊢ (if E.state k % 16 = 0 then E.run (E.state k / 4096 - 1) else E.state k - 1) % 68719476736 = …
    split <;> omega
  rw [Reached, e.1, Nat.add_sub_cancel] at h
  --> h : E.cum t + n ≤ E.slots ∧ (E.cum t + n ≠ 0 → E.state (E.slots - (E.cum t + n)) = E.run t % 68719476736)
  have I (i) (hi : i < n) : E.state (E.slots - (E.cum t + n) + i) = 16 * m + (n - 1 - i) + 4096 * t := by
    induction i with
    --> hi : 0 < n  ⊢ E.state (E.slots - (E.cum t + n) + 0) = 16 * m + (n - 1 - 0) + 4096 * t
    | zero => rw [add_zero]; /-> ⊢ E.state (E.slots - (E.cum t + n)) = 16 * m + (n - 1 - 0) + 4096 * t -/ omega
    --> ih : i < n → E.state (E.slots - (E.cum t + n) + i) = 16 * m + (n - 1 - i) + 4096 * t;  hi : i + 1 < n
    --> ⊢ E.state (E.slots - (E.cum t + n) + (i + 1)) = 16 * m + (n - 1 - (i + 1)) + 4096 * t
    | succ i ih => rw [← add_assoc, next, ih (by omega), if_neg] <;> omega
  have D {i} := unpack (b := t) (show 16 * m + (n - 1 - i) < 4096 by omega)
  --> D : ∀ {i : ℕ}, (16 * m + (n - 1 - i) + 4096 * t) / 4096 = t ∧ (16 * m + (n - 1 - i) + 4096 * t) % 4096 = 16 * m + (n - 1 - i)
  refine ⟨⟨by omega, fun z => ?_⟩, n, e.1, fun i hi => ?_, fun F hF => ?_⟩
  --> z : E.cum t ≠ 0  ⊢ E.state (E.slots - E.cum t) = E.run (t - 1) % 68719476736
  · obtain _ | n := n
    --> h : E.cum t + 0 ≤ E.slots ∧ (E.cum t + 0 ≠ 0 → E.state (E.slots - (E.cum t + 0)) = E.run t % 68719476736)
    --> hn : 0 < 16
    --> R : E.run t = if 0 = 0 then if t = 0 then 0 else E.run (t - 1) else (E.cum t + 0) * 68719476736 + (0 - 1 + 16 * m + 4096 * t)
    --> S : ∀ (F : ℕ → ℝ), … → ∑ k ∈ range 0, F (BitNth (16 * m + k) % 8) = ∑ u ∈ range 8, F u
    --> e : E.cum (t + 1) = E.cum t + 0 ∧ (0 ≠ 0 → E.run t % 68719476736 = 0 - 1 + 16 * m + 4096 * t)
    --> I : ∀ i < 0, E.state (E.slots - (E.cum t + 0) + i) = 16 * m + (0 - 1 - i) + 4096 * t
    --> D : ∀ {i : ℕ}, (16 * m + (0 - 1 - i) + 4096 * t) / 4096 = t ∧ (16 * m + (0 - 1 - i) + 4096 * t) % 4096 = 16 * m + (0 - 1 - i)
    · rw [← add_zero (E.cum t), h.2 z, R, if_pos rfl, if_neg (ite_ne_left_iff.1 z).1]
    --> h : E.cum t + (n + 1) ≤ E.slots ∧ (E.cum t + (n + 1) ≠ 0 → E.state (E.slots - (E.cum t + (n + 1))) = E.run t % 68719476736)
    --> hn : n + 1 < 16
    --> R : E.run t = if n + 1 = 0 then if t = 0 then 0 else E.run (t - 1) else (E.cum t + (n + 1)) * 68719476736 + (n + 1 - 1 + 16 * m + 4096 * t)
    --> S : ∀ (F : ℕ → ℝ), … → ∑ k ∈ range (n + 1), F (BitNth (16 * m + k) % 8) = ∑ u ∈ range 8, F u
    --> e : E.cum (t + 1) = E.cum t + (n + 1) ∧ (n + 1 ≠ 0 → E.run t % 68719476736 = n + 1 - 1 + 16 * m + 4096 * t)
    --> I : ∀ i < n + 1, E.state (E.slots - (E.cum t + (n + 1)) + i) = 16 * m + (n + 1 - 1 - i) + 4096 * t
    --> D : ∀ {i : ℕ}, (16 * m + (n + 1 - 1 - i) + 4096 * t) / 4096 = t ∧ (16 * m + (n + 1 - 1 - i) + 4096 * t) % 4096 = 16 * m + (n + 1 - 1 - i)
    rw [show E.slots - E.cum t = E.slots - (E.cum t + (n + 1)) + n + 1 by omega, next, I n n.lt_succ_self, D.1, if_pos (by omega)]
  --> i : ℕ;  hi : i < n
  --> ⊢ E.base (E.state (E.slots - E.cum (t + 1) + i) / 4096) = E.base t ∧ ∃ g < 1, ∃ u < 8, E.held (E.slots - E.cum (t + 1) + i) = 8 * (E.group t + g) + u
  · simp [held, e.1, I i hi, D.1, Nat.mod_lt]
  --> F : ℕ → ℝ;  hF : ∀ (t_1 : ℕ), E.via (E.base t) t_1 ≤ ListHit t_1 → F t_1 = 0
  --> ⊢ ∑ i ∈ range n, F (E.held (E.slots - E.cum (t + 1) + i)) = ∑ g ∈ range 1, ∑ u ∈ range 8, F (8 * (E.group t + g) + u)
  · rw [sum_range_one, add_zero, ← S _ fun _ => hF _, eq_comm, ← sum_range_reflect]
    --> ⊢ ∑ j ∈ range n, F (8 * E.group t + BitNth (16 * m + (n - 1 - j)) % 8) = …
    exact sum_congr rfl fun i hi => by rw [held, e.1, I i (mem_range.1 hi), D.1, D.2]

theorem slots_spec (hg : E.groups < 16777216) (h : a + n ≤ E.groups) (e : ∀ g < n, E.group (a + g) = s + g ∧ E.base (a + g) = b) :
    ∃ c, E.cum (a + n) = E.cum a + c ∧ E.Packs b s n (E.slots - E.cum (a + n)) c := by
  have R {t} (h : t ≤ E.groups) : E.Reached t := Nat.decreasingInduction (fun t ht h => (E.slot_step (by omega) h).1)
    ⟨le_rfl, fun _ => by rw [show E.slots - E.cum E.groups = 0 from Nat.sub_self _, (E.slot_eq 0).1]; simp [Nat.mul_mod]⟩ h
  induction n with
  --> h : a + 0 ≤ E.groups;  e : ∀ g < 0, E.group (a + g) = s + g ∧ E.base (a + g) = b
  --> ⊢ ∃ c, E.cum (a + 0) = E.cum a + c ∧ E.Packs b s 0 (E.slots - E.cum (a + 0)) c
  | zero => exact ⟨0, rfl, nofun, fun _ _ => rfl⟩
  | succ n ih =>
    --> ih : a + n ≤ E.groups → (∀ g < n, E.group (a + g) = s + g ∧ E.base (a + g) = b) → ∃ c, E.cum (a + n) = E.cum a + c ∧ E.Packs b s n (E.slots - E.cum (a + n)) c
    --> h : a + (n + 1) ≤ E.groups;  e : ∀ g < n + 1, E.group (a + g) = s + g ∧ E.base (a + g) = b
    --> ⊢ ∃ c, E.cum (a + (n + 1)) = E.cum a + c ∧ E.Packs b s (n + 1) (E.slots - E.cum (a + (n + 1))) c
    obtain ⟨c, hc, p⟩ := ih (by omega) fun g hg => e g (by omega)
    --> c : ℕ;  hc : E.cum (a + n) = E.cum a + c;  p : E.Packs b s n (E.slots - E.cum (a + n)) c
    rw [← add_assoc] at h ⊢
    --> h : a + n + 1 ≤ E.groups
    --> ⊢ ∃ c, E.cum (a + n + 1) = E.cum a + c ∧ E.Packs b s (n + 1) (E.slots - E.cum (a + n + 1)) c
    obtain ⟨d, hd, q⟩ := (E.slot_step (by omega) (R h)).2
    --> d : ℕ;  hd : E.cum (a + n + 1) = E.cum (a + n) + d
    --> q : E.Packs (E.base (a + n)) (E.group (a + n)) 1 (E.slots - E.cum (a + n + 1)) d
    simp only [e n n.lt_succ_self] at q
    --> q : E.Packs b (s + n) 1 (E.slots - E.cum (a + n + 1)) d
    rw [show E.slots - _ = E.slots - E.cum (a + n + 1) + d by have := (R h).1; omega] at p
    --> p : E.Packs b s n (E.slots - E.cum (a + n + 1) + d) c
    refine ⟨d + c, by omega, fun i hi => ?_, fun F hF => ?_⟩
    --> i : ℕ;  hi : i < d + c
    --> ⊢ E.base (E.state (E.slots - E.cum (a + n + 1) + i) / 4096) = b ∧ ∃ g < n + 1, ∃ u < 8, E.held (E.slots - E.cum (a + n + 1) + i) = 8 * (s + g) + u
    · obtain k | ⟨i, rfl⟩ := (lt_or_ge i d).imp_right Nat.exists_eq_add_of_le
      --> k : i < d
      · exact (q.1 i k).imp_right fun h => ⟨n, by simpa using h⟩
      --> hi : d + i < d + c
      --> ⊢ E.base (E.state (E.slots - E.cum (a + n + 1) + (d + i)) / 4096) = b ∧ ∃ g < n + 1, ∃ u < 8, E.held (E.slots - E.cum (a + n + 1) + (d + i)) = 8 * (s + g) + u
      · exact add_assoc _ d i ▸ (p.1 i (by omega)).imp_right (.imp fun _ => .imp_left Nat.lt_succ_of_lt)
    --> F : ℕ → ℝ;  hF : ∀ (t : ℕ), E.via b t ≤ ListHit t → F t = 0
    --> ⊢ ∑ i ∈ range (d + c), F (E.held (E.slots - E.cum (a + n + 1) + i)) = ∑ g ∈ range (n + 1), ∑ u ∈ range 8, F (8 * (s + g) + u)
    · rw [sum_range_add, q.2 F hF, sum_range_one, sum_range_succ _ n, ← p.2 F hF, add_comm]
      --> ⊢ ∑ x ∈ range c, F (E.held (E.slots - E.cum (a + n + 1) + (d + x))) + ∑ u ∈ range 8, F (8 * (s + n + 0) + u) = ∑ i ∈ range c, F (E.held (E.slots - E.cum (a + n + 1) + d + i)) + ∑ u ∈ range 8, F (8 * (s + n) + u)
      simp only [add_assoc, add_zero]

theorem line_spec (hg : E.nx < 256 ∧ E.groups < 16777216) (h : E.IsLine l w b) (hz : E.line l < 137438953472) :
    E.Packs b (ListAt w) (ListAt (w + 1) - ListAt w) (E.line l / 32) (8 * (E.line l % 32)) := by
  have k := (ite_ne_right_iff.1 hz.ne).1
  --> k : E.line_a l ≤ ListAt (E.line_w l) ∧ (E.line_u l ≤ if l < E.rows then E.gx else E.groups) ∧ E.line_n l % 8 = 0 ∧ E.line_n l < 256
  obtain ⟨rfl, h, e⟩ : w = E.line_w l ∧ E.line_u l ≤ E.groups ∧ ∀ g < ListAt (w + 1) - ListAt w, E.group (E.line_t l + g) = ListAt w + g ∧ E.base (E.line_t l + g) = b := by
    obtain ⟨h, rfl, rfl⟩ | ⟨h, rfl, rfl⟩ := h <;> simp only [line_w, line_u, line_t, line_a, group, base, groups, h, if_true, if_false, true_and] at k ⊢ <;>
      exact ⟨by omega, fun g hg => by split <;> omega⟩
  --> ⊢ E.Packs b (ListAt (E.line_w l)) (ListAt (E.line_w l + 1) - ListAt (E.line_w l)) (E.line l / 32) (8 * (E.line l % 32))
  obtain ⟨c, hc, p⟩ := E.slots_spec hg.2 h e
  --> c : ℕ
  --> hc : E.cum (E.line_t l + (ListAt (E.line_w l + 1) - ListAt (E.line_w l))) = E.cum (E.line_t l) + c
  --> p : E.Packs b (ListAt (E.line_w l)) (ListAt (E.line_w l + 1) - ListAt (E.line_w l)) (E.slots - E.cum (E.line_t l + (ListAt (E.line_w l + 1) - ListAt (E.line_w l)))) c
  obtain rfl : E.line_n l = c := Nat.sub_eq_of_eq_add' hc
  have : E.line l = _ := if_pos k
  --> this : E.line l = 32 * (E.slots - E.line_end l) + E.line_n l / 8
  rwa [show E.line l / 32 = E.slots - E.line_end l by omega, show 8 * _ = E.line_n l by omega]

end

end W.Batch
end

section -- W.Quick
/-! # The two integer kernels, for one axis -/

namespace W.Batch

open Finset Numerics Chart

noncomputable section

set_option allowUnsafeReducibility true
attribute [local irreducible] Nat.add Nat.sub Nat.mul

variable (E : Batch) {b c g j k l n s v w x z lane zoom : ℕ} {X : ℕ → ℝ}

def term (X : ℕ → ℝ) (b j lane t : ℕ) : ℝ := X t * portVal j lane (E.via b t) (ListHit t / 281474976710656)

def total (X : ℕ → ℝ) (w b j lane : ℕ) : ℝ := ∑ g ∈ range (ListAt (w + 1) - ListAt w), ∑ u ∈ range 8, E.term X b j lane (8 * (ListAt w + g) + u)

/-- What the kernels need to know about the cells in column `j`. -/
def Reads (j : ℕ) : Prop := (∃ o b, IsCol j o b) ∧ ∀ t r, Tidy (gather j (portRow (E.port t) r))

def pick (lane x : ℕ) : ℕ := if lane = 0 then x % 4294967296 else x / 4294967296

def dot (w x : ℕ → ℕ) (s : ℕ) : ℕ := ∑ u ∈ range 8, w u * x u + (1442277780732510208 -
  (2147483648 * (s % 268435456) % 1152921504606846976 + 16777216 * ((∑ u ∈ range 8, w u) % 1099511627776) % 1152921504606846976) % 2305843009213693952)

def chunk (w x : ℕ → ℕ) : ℕ := let s := ∑ u ∈ range 8, x u
  let a lane := dot (fun u => pick lane (w u)) (fun u => pick lane (x u)) (if lane = 0 then s else s / 4294967296)
  if s < 1152921504606846976 ∧ a 0 / 2251799813685248 = 512 ∧ a 1 / 2251799813685248 = 512 then
    (32 * (a 0 / 134217728 % 16777216) % 1099511627776 + 17179869184 * (a 1 / 134217728 % 16777216) % 1152921504606846976) % 1152921504606846976 else 1

def pick16 (lane x : ℕ) : ℕ := (if lane = 0 then x else x / 65536) % 65536

def dot16 (w x : ℕ → ℕ) : ℕ := ∑ u ∈ range 8, w u * x u + (1154610354534219776 -
  (2147483648 * (∑ u ∈ range 8, x u) % 72057594037927936 + 32768 * (∑ u ∈ range 8, w u) % 72057594037927936) % 144115188075855872)

def chunk16 (w x : ℕ → ℕ) : ℕ :=
  let a lane := dot16 (fun u => pick lane (w u)) (fun u => pick16 lane (x u)) / 134217728 % 16777216
  let f u := pick16 0 (x u)
  if f 7 ⊓ (f 6 ⊓ (f 5 ⊓ (f 4 ⊓ (f 3 ⊓ (f 2 ⊓ (f 1 ⊓ f 0)))))) ≠ 0 then (32 * a 0 % 1099511627776 + 17179869184 * a 1 % 1152921504606846976) % 1152921504606846976 else 1

def gather16 (w r : ℕ) : ℕ := let s := r + CrossRank (8 * (w % 524288) % 1099511627776 + r % 256)
  let t := s / 8589934592 + s % 4294967296 / 2147483648 * 2147483648 % 4294967296
  let x := Narrow (if t ≤ NarrowLast then t else NarrowLast)
  if s / 4294967296 % 2 = 0 then x else x / 4294967296

def Widens (x y : ℕ) : Prop := pick16 0 x ≠ 0 → y = 71916856566317056 + pick16 0 x + 4294967296 * pick16 1 x

def ChunkOk (X : ℕ → ℝ) (x : ℕ → ℕ) (lane y : ℕ) : Prop := y = 1 ∨ ∃ a : ℕ → ℕ, y = 32 * (a 0 + 536870912 * a 1) ∧ a 0 < 16777216 ∧
  |a lane - 2 ^ 23 - 1 * ∑ u ∈ range 8, X u * cellReal (x u) lane| ≤ 1.005

def scaled (x lane zoom : ℕ) : ℕ := min (cellVal x lane - 4611686016279904256) 4294967296 * zoom - 2147483648 * (zoom - 1)

theorem flag_sum {α : Type} [Inhabited α] {f : ℕ → ℕ} {φ : α → ℕ} {R : ℕ → α → Prop} (hn : n < k) (e : (∑ i ∈ range n, f i) % k = 0)
    (h : ∀ i < n, f i = 1 ∨ ∃ a, f i = k * φ a ∧ R i a) : ∃ a : ℕ → α, ∑ i ∈ range n, f i = k * ∑ i ∈ range n, φ (a i) ∧ ∀ i < n, R i (a i) := by
  have := sum_le_card_nsmul (range n) (f · % k) 1 fun i hi => by obtain e | ⟨a, e, -⟩ := h i (mem_range.1 hi) <;> simp [e, Nat.mod_le]
  --> this : ∑ x ∈ range n, f x % k ≤ #(range n) • 1
  rw [sum_nat_mod, Nat.mod_eq_of_lt (this.trans_lt (by simpa)), sum_eq_zero_iff] at e
  --> e : ∀ i ∈ range n, f i % k = 0
  choose! a e h using fun i hi => (h i hi).resolve_left fun z => by have := e i (mem_range.2 hi); /-> i : ℕ;  hi : i < n;  z : f i = 1;  this : f i % k = 0  ⊢ False -/ rw [z, Nat.mod_eq_of_lt] at this <;> omega
  --> a : ℕ → α;  e : ∀ i < n, f i = k * φ (a i);  h : ∀ i < n, R i (a i)
  exact ⟨a, mul_sum _ _ k ▸ sum_congr rfl fun i hi => e i (mem_range.1 hi), h⟩

theorem dot_spec {w x : ℕ → ℕ} (hs : s % 268435456 = ∑ u ∈ range 8, x u) (hx : ∀ u < 8, x u < 33554432)
    (hw : ∀ u < 8, w u < 4294967296 ∧ |w u - 2 ^ 31 - 2 ^ 27 * X u| ≤ 0.505) (h : dot w x s / 2251799813685248 = 512) :
    |(dot w x s / 134217728 % 16777216 : ℕ) - 2 ^ 23 - 1 * ∑ u ∈ range 8, X u * (x u - 16777216)| ≤ 1.005 := by
  have e := near_sum (f := fun u => w u * x u) (F := fun u => 2 ^ 31 * x u + 2 ^ 24 * w u + 2 ^ 27 * (X u * (x u - 16777216))) (z := -2 ^ 55) (s := 1)
    (e := 0.505 * 2 ^ 24) fun u hu => by
      --> u : ℕ;  hu : u < ?m.187
      --> ⊢ |↑(w u * x u) - -2 ^ 55 - 1 * (2 ^ 31 * ↑(x u) + 2 ^ 24 * ↑(w u) + 2 ^ 27 * (X u * (↑(x u) - 16777216)))| ≤ 0.505 * 2 ^ 24
      have := And.intro (hx u hu) (x u).zero_le; rify at this
      --> hu : u < 8;  this : ↑(x u) < 33554432 ∧ 0 ≤ ↑(x u)
      refine (mul_le_mul (hw u hu).2 (abs_le (a := (x u - 2 ^ 24 : ℝ)).2 ⟨by linarith, by linarith⟩) (abs_nonneg _) (by norm_num)).trans_eq' ?_
      --> ⊢ |↑(w u) - 2 ^ 31 - 2 ^ 27 * X u| * |↑(x u) - 2 ^ 24| = …
      rw [← abs_mul]; push_cast; /-> ⊢ |(↑(w u) - 2 ^ 31 - 2 ^ 27 * X u) * (↑(x u) - 2 ^ 24)| = |↑(w u) * ↑(x u) - -2 ^ 55 - …| -/ ring_nf
  --> e : |↑(∑ i ∈ range 8, w i * x i) - ↑8 * -2 ^ 55 - 1 * ∑ i ∈ range 8, (2 ^ 31 * ↑(x i) + 2 ^ 24 * ↑(w i) + 2 ^ 27 * (X i * (↑(x i) - 16777216)))| ≤ ↑8 * (0.505 * 2 ^ 24)
  have W : _ ≤ 8 * _ := sum_le_card_nsmul (range 8) w _ fun u hu => (hw u (mem_range.1 hu)).1.le
  --> W : (range 8).sum w ≤ 8 * 4294967296
  simp only [sum_add_distrib, ← mul_sum, ← Nat.cast_sum, abs_le] at e ⊢
  --> e : -(↑8 * (0.505 * 2 ^ 24)) ≤ … - 1 * (2 ^ 31 * ↑(∑ x_1 ∈ range 8, x x_1) + 2 ^ 24 * ↑(∑ x ∈ range 8, w x) + 2 ^ 27 * ∑ i ∈ range 8, X i * (↑(x i) - 16777216)) ∧ ↑(∑ i ∈ range 8, w i * x i) - ↑8 * -2 ^ 55 - 1 * (2 ^ 31 * ↑(∑ x_1 ∈ range 8, x x_1) + 2 ^ 24 * ↑(∑ x ∈ range 8, w x) + 2 ^ 27 * ∑ i ∈ range 8, X i * (↑(x i) - 16777216)) ≤ ↑8 * (0.505 * 2 ^ 24)
  --> ⊢ -1.005 ≤ … ∧ ↑(dot w x s / 134217728 % 16777216) - 2 ^ 23 - 1 * ∑ u ∈ range 8, X u * (↑(x u) - 16777216) ≤ 1.005
  generalize ed : dot w x s = d at *
  --> d : ℕ;  ed : dot w x s = d;  h : d / 2251799813685248 = 512
  --> ⊢ -1.005 ≤ ↑(d / 134217728 % 16777216) - 2 ^ 23 - … ∧ ↑(d / 134217728 % 16777216) - 2 ^ 23 - … ≤ 1.005
  delta dot at ed
  --> ed : ∑ u ∈ range 8, w u * x u + (1442277780732510208 - (2147483648 * (s % 268435456) % 1152921504606846976 + 16777216 * ((∑ u ∈ range 8, w u) % 1099511627776) % 1152921504606846976) % 2305843009213693952) = d
  generalize ∑ u ∈ range 8, w u * x u = a, ∑ u ∈ range 8, w u = b, ∑ u ∈ range 8, x u = c, eq : d / _ % _ = q at *
  --> a b c q : ℕ;  eq : d / 134217728 % 16777216 = q;  hs : s % 268435456 = c;  W : b ≤ 8 * 4294967296
  --> e : -(↑8 * (0.505 * 2 ^ 24)) ≤ ↑a - ↑8 * -2 ^ 55 - 1 * (2 ^ 31 * ↑c + 2 ^ 24 * ↑b + …) ∧ ↑a - ↑8 * -2 ^ 55 - 1 * (2 ^ 31 * ↑c + 2 ^ 24 * ↑b + …) ≤ ↑8 * (0.505 * 2 ^ 24)
  --> ed : a + (1442277780732510208 - (… + 16777216 * (b % 1099511627776) % 1152921504606846976) % 2305843009213693952) = d
  --> ⊢ -1.005 ≤ ↑q - 2 ^ 23 - … ∧ ↑q - 2 ^ 23 - … ≤ 1.005
  rw [hs, Nat.mod_eq_of_lt (a := b), Nat.mod_eq_of_lt (a := _ * b), Nat.mod_eq_of_lt (a := _ * c), Nat.mod_eq_of_lt] at ed <;> try omega
  --> ed : a + (1442277780732510208 - (2147483648 * c + 16777216 * b)) = d
  have : d + 2 ^ 31 * c + 2 ^ 24 * b = a + 1442277780732510208 ∧ 2 ^ 27 * q + 2 ^ 60 ≤ d ∧ d ≤ 2 ^ 27 * (q + 1) + 2 ^ 60 := ⟨by omega, by clear ed; /-> ⊢ 2 ^ 27 * q + 2 ^ 60 ≤ d ∧ d ≤ 2 ^ 27 * (q + 1) + 2 ^ 60 -/ omega⟩
  rify at this e
  --> e : -(8 * (0.505 * 2 ^ 24)) ≤ ↑a - 8 * -2 ^ 55 - … ∧ ↑a - 8 * -2 ^ 55 - … ≤ 8 * (0.505 * 2 ^ 24)
  --> this : ↑d + 2 ^ 31 * ↑c + 2 ^ 24 * ↑b = ↑a + 1442277780732510208 ∧ 2 ^ 27 * ↑q + 2 ^ 60 ≤ ↑d ∧ ↑d ≤ 2 ^ 27 * (↑q + 1) + 2 ^ 60
  constructor <;> linarith

theorem chunk_spec {w x : ℕ → ℕ} (hl : lane < 2) (hx : ∀ u, Tidy (x u)) (hw : ∀ u < 8, pick lane (w u) < 4294967296 ∧ |pick lane (w u) - 2 ^ 31 - 2 ^ 27 * X u| ≤ 0.505) :
    ChunkOk X x lane (chunk w x) := by
  refine (em _).imp_right fun h => ?_
  --> h : ¬chunk w x = 1
  --> ⊢ ∃ a, chunk w x = 32 * (a 0 + 536870912 * a 1) ∧ a 0 < 16777216 ∧ |↑(a lane) - 2 ^ 23 - 1 * ∑ u ∈ range 8, X u * cellReal (x u) lane| ≤ 1.005
  replace h := (ite_ne_right_iff.1 h).1
  --> h : ∑ u ∈ range 8, x u < 1152921504606846976 ∧ (fun lane => dot (fun u => pick lane (w u)) (fun u => pick lane (x u)) (if lane = 0 then ∑ u ∈ range 8, x u else (∑ u ∈ range 8, x u) / 4294967296)) 0 / 2251799813685248 = 512 ∧ (fun lane => dot (fun u => pick lane (w u)) (fun u => pick lane (x u)) (if lane = 0 then ∑ u ∈ range 8, x u else (∑ u ∈ range 8, x u) / 4294967296)) 1 / 2251799813685248 = 512
  have k {u} (hu : u < 8) := (single_le_sum (fun u _ => (x u).zero_le) (mem_range.2 hu)).trans_lt h.1
  --> k : ∀ {u : ℕ}, u < 8 → x u < 1152921504606846976
  have p (lane u) (hu : u < 8) : pick lane (x u) < 33554432 := by have := (hx u).resolve_right (k hu).not_ge; unfold pick; /-> this : x u % 4294967296 < 33554432 ∧ x u < 144115188075855872  ⊢ (if lane = 0 then x u % 4294967296 else x u / 4294967296) < 33554432 -/ split <;> omega
  have S (lane) : _ ≤ 8 * 33554431 := sum_le_card_nsmul (range 8) _ _ fun u hu => Nat.le_sub_one_of_lt (p lane u (mem_range.1 hu))
  --> S : ∀ (lane : ℕ), ∑ u ∈ range 8, pick lane (x u) ≤ 8 * 33554431
  delta chunk; extract_lets s a
  --> s : ℕ;  a : ℕ → ℕ
  --> ⊢ ∃ a_1, (if s < 1152921504606846976 ∧ a 0 / 2251799813685248 = 512 ∧ a 1 / 2251799813685248 = 512 then (32 * (a 0 / 134217728 % 16777216) % 1099511627776 + 17179869184 * (a 1 / 134217728 % 16777216) % 1152921504606846976) % 1152921504606846976 else 1) = 32 * (a_1 0 + 536870912 * a_1 1) ∧ a_1 0 < 16777216 ∧ |↑(a_1 lane) - 2 ^ 23 - …| ≤ 1.005
  have e : s = ∑ u ∈ range 8, pick 0 (x u) + 4294967296 * ∑ u ∈ range 8, pick 1 (x u) := by simp [s, pick, mul_sum, ← sum_add_distrib, Nat.mod_add_div]
  refine ⟨(a · / 134217728 % 16777216), (if_pos h).trans (by clear * -; dsimp only; omega), Nat.mod_lt _ (by decide), ?_⟩
  --> ⊢ |↑((fun x => a x / 134217728 % 16777216) lane) - 2 ^ 23 - …| ≤ 1.005
  rw [sum_congr rfl fun u hu => by rw [cellReal_small (k (mem_range.1 hu))]]
  --> ⊢ |… - 1 * ∑ u ∈ range 8, X u * (↑(if lane = 0 then x u % 4294967296 else x u / 4294967296) - 16777216)| ≤ 1.005
  have := S 0; have := S 1
  --> this✝ : ∑ u ∈ range 8, pick 0 (x u) ≤ 8 * 33554431;  this : ∑ u ∈ range 8, pick 1 (x u) ≤ 8 * 33554431
  interval_cases lane
  --> hl : 0 < 2
  --> hw : ∀ u < 8, pick 0 (w u) < 4294967296 ∧ |↑(pick 0 (w u)) - 2 ^ 31 - 2 ^ 27 * X u| ≤ 0.505
  --> ⊢ |↑(… 0) - 2 ^ 23 - 1 * ∑ u ∈ range 8, X u * (↑(if 0 = 0 then x u % 4294967296 else x u / 4294967296) - 16777216)| ≤ 1.005
  exacts [dot_spec (by rw [if_pos rfl]; clear h; omega) (p 0) hw h.2.1, dot_spec (by rw [if_neg one_ne_zero]; clear h; omega) (p 1) hw h.2.2]

theorem dot16_spec {w x : ℕ → ℕ} (hx : ∀ u, x u < 65536) (hw : ∀ u < 8, w u < 4294967296 ∧ |w u - 2 ^ 31 - 2 ^ 27 * X u| ≤ 0.505) :
    |(dot16 w x / 134217728 % 16777216 : ℕ) - 2 ^ 23 - 1 * ∑ u ∈ range 8, X u * ((16744448 + x u : ℕ) - 16777216)| ≤ 1.005 := by
  have W := sum_le_card_nsmul (range 8) w _ fun u hu => (hw u (mem_range.1 hu)).1.le
  --> W : (range 8).sum w ≤ #(range 8) • 4294967296
  have S := sum_le_card_nsmul (range 8) x _ fun u _ => (hx u).le
  --> S : (range 8).sum x ≤ #(range 8) • 65536
  have B (u) (hu : u ∈ range 8) : 2 ^ 31 * x u + 2 ^ 15 * w u ≤ 2 ^ 47 + w u * x u ∧ w u * x u ≤ 2 ^ 31 * x u + 2 ^ 15 * w u := by
    have a := (hw u (mem_range.1 hu)).1.le; have b := (hx u).le
    --> a : w u ≤ 4294967296;  b : x u ≤ 65536
    have := mul_add_mul_le_mul_add_mul a b; have := Nat.mul_le_mul_right (x u) a; have := Nat.mul_le_mul_left (w u) b
    --> this✝¹ : w u * 65536 + 4294967296 * x u ≤ w u * x u + 4294967296 * 65536
    --> this✝ : w u * x u ≤ 4294967296 * x u;  this : w u * x u ≤ w u * 65536
    clear W S; lia
  have lo := sum_le_sum (B · · |>.1); have hi := sum_le_sum (B · · |>.2)
  --> lo : ∑ i ∈ range 8, (2 ^ 31 * x i + 2 ^ 15 * w i) ≤ ∑ i ∈ range 8, (2 ^ 47 + w i * x i)
  --> hi : ∑ i ∈ range 8, w i * x i ≤ ∑ i ∈ range 8, (2 ^ 31 * x i + 2 ^ 15 * w i)
  suffices h : _ ∧ dot w (16744448 + x ·) (∑ u ∈ range 8, (16744448 + x u)) = dot16 w x ∧ dot16 w x / 2251799813685248 = 512 by
    --> h : ?m.394 ∧ dot w (fun x_1 => 16744448 + x x_1) (∑ u ∈ range 8, (16744448 + x u)) = dot16 w x ∧ dot16 w x / 2251799813685248 = 512
    obtain ⟨k, e, h⟩ := h; rw [← e] at h ⊢; /-> k : ?m.394;  e : dot w (fun x_1 => 16744448 + x x_1) (∑ u ∈ range 8, (16744448 + x u)) = dot16 w x;  h : dot w (fun x_1 => 16744448 + x x_1) (∑ u ∈ range 8, (16744448 + x u)) / 2251799813685248 = 512  ⊢ |↑(dot w (fun x_1 => 16744448 + x x_1) (∑ u ∈ range 8, (16744448 + x u)) / 134217728 % 16777216) - 2 ^ 23 - …| ≤ 1.005 -/ exact dot_spec k (fun u _ => by have := hx u; clear * - this; omega) hw h
  --> ⊢ (∑ u ∈ range 8, (16744448 + x u)) % 268435456 = ∑ u ∈ range 8, (16744448 + x u) ∧ dot w (fun x_1 => 16744448 + x x_1) (∑ u ∈ range 8, (16744448 + x u)) = dot16 w x ∧ dot16 w x / 2251799813685248 = 512
  delta dot dot16
  simp only [mul_add, sum_add_distrib, ← mul_sum, ← sum_mul, sum_const, card_range, smul_eq_mul, mul_comm _ 16744448] at W S lo hi ⊢
  --> W : (range 8).sum w ≤ 8 * 4294967296;  S : (range 8).sum x ≤ 8 * 65536
  --> lo : 2 ^ 31 * ∑ i ∈ range 8, x i + 2 ^ 15 * ∑ i ∈ range 8, w i ≤ 8 * 2 ^ 47 + ∑ x_1 ∈ range 8, w x_1 * x x_1
  --> hi : ∑ i ∈ range 8, w i * x i ≤ 2 ^ 31 * ∑ i ∈ range 8, x i + 2 ^ 15 * ∑ i ∈ range 8, w i  ⊢ (long)
  generalize ∑ u ∈ range 8, w u * x u = a, ∑ u ∈ range 8, w u = b, ∑ u ∈ range 8, x u = c at *
  --> a b c : ℕ;  W : b ≤ 8 * 4294967296;  S : c ≤ 8 * 65536;  lo : 2 ^ 31 * c + 2 ^ 15 * b ≤ 8 * 2 ^ 47 + a
  --> hi : a ≤ 2 ^ 31 * c + 2 ^ 15 * b  ⊢ (long)
  clear * - W S lo hi
  simp (disch := lia) only [Nat.mod_eq_of_lt]; /-> ⊢ True ∧ 16744448 * b + a + (1442277780732510208 - (2147483648 * (16744448 * 8 + c) + 16777216 * b)) = a + (1154610354534219776 - (2147483648 * c + 32768 * b)) ∧ (a + (1154610354534219776 - (2147483648 * c + 32768 * b))) / 2251799813685248 = 512 -/ lia

theorem chunk16_spec {w x y : ℕ → ℕ} (hx : ∀ u, Widens (x u) (y u)) (hw : ∀ u < 8, pick lane (w u) < 4294967296 ∧ |pick lane (w u) - 2 ^ 31 - 2 ^ 27 * X u| ≤ 0.505) :
    ChunkOk X y lane (chunk16 w x) := by
  have p (l x) : pick16 l x < 65536 := Nat.mod_lt _ (by decide)
  have K := dot16_spec (fun u => p lane (x u)) hw
  --> K : |↑((dot16 (fun u => pick lane (w u)) fun u => pick16 lane (x u)) / 134217728 % 16777216) - 2 ^ 23 - 1 * ∑ u ∈ range 8, X u * (↑(16744448 + pick16 lane (x u)) - 16777216)| ≤ 1.005
  delta chunk16; extract_lets a f; split; swap; /-> a f : ℕ → ℕ;  h✝ : ¬min (f 7) (min (f 6) (min (f 5) (min (f 4) (min (f 3) (min (f 2) (min (f 1) (f 0))))))) ≠ 0  ⊢ ChunkOk X y lane 1 -/ exact .inl rfl
  --> a f : ℕ → ℕ
  --> h✝ : min (f 7) (min (f 6) (min (f 5) (min (f 4) (min (f 3) (min (f 2) (min (f 1) (f 0))))))) ≠ 0
  --> ⊢ ChunkOk X y lane ((32 * a 0 % 1099511627776 + 17179869184 * a 1 % 1152921504606846976) % 1152921504606846976)
  have A (l) : a l < 16777216 := Nat.mod_lt _ (by decide)
  refine .inr ⟨a, by clear_value a; have := A 0; have := A 1; lia, A 0, ?_⟩
  --> ⊢ |↑(a lane) - 2 ^ 23 - 1 * ∑ u ∈ range 8, X u * cellReal (y u) lane| ≤ 1.005
  rw [sum_congr rfl fun u hu => congrArg (X u * ·) ?_]; /-> ⊢ |↑(a lane) - 2 ^ 23 - 1 * ∑ u ∈ range 8, X u * ?m.192 u| ≤ 1.005 -/ exact K
  --> u : ℕ;  hu : u ∈ range 8  ⊢ cellReal (y u) lane = ↑(16744448 + pick16 lane (x u)) - 16777216
  have e := hx u (by rename_i h; rw [mem_range] at hu; simp only [ne_eq, Nat.min_eq_zero_iff, not_or, f] at h; /-> hu : u < 8;  h : ¬pick16 0 (x 7) = 0 ∧ ¬pick16 0 (x 6) = 0 ∧ ¬pick16 0 (x 5) = 0 ∧ ¬pick16 0 (x 4) = 0 ∧ ¬pick16 0 (x 3) = 0 ∧ ¬pick16 0 (x 2) = 0 ∧ ¬pick16 0 (x 1) = 0 ∧ ¬pick16 0 (x 0) = 0  ⊢ pick16 0 (x u) ≠ 0 -/ interval_cases u <;> simp only [h, ne_eq, not_false_eq_true])
  --> e : y u = 71916856566317056 + pick16 0 (x u) + 4294967296 * pick16 1 (x u)
  have := p 0 (x u); have := p 1 (x u)
  --> this✝ : pick16 0 (x u) < 65536;  this : pick16 1 (x u) < 65536
  rw [cellReal_small (by lia), sub_left_inj, Nat.cast_inj, show pick16 lane (x u) = if lane = 0 then pick16 0 (x u) else pick16 1 (x u) from apply_ite (· % 65536) ..]
  --> ⊢ (if lane = 0 then y u % 4294967296 else y u / 4294967296) = 16744448 + if lane = 0 then pick16 0 (x u) else pick16 1 (x u)
  split <;> lia

theorem chunk_eq (hz : z < 137438953472) (hc : c < 32) : let t u := 2 * (z / 32 + (8 * c + (7 - u)))
    E.broad_chunk z j c = chunk (E.hit <| t · + 1) (gather j <| E.hit <| t ·) ∧ E.narrow_chunk z j c = chunk16 (E.hit <| t · + 1) (gather16 j <| E.hit <| t ·) := by
  intro t
  --> t : ℕ → ℕ
  --> ⊢ (E.broad_chunk z j c = chunk (fun x => E.hit (t x + 1)) fun x => gather j (E.hit (t x))) ∧ E.narrow_chunk z j c = chunk16 (fun x => E.hit (t x + 1)) fun x => gather16 j (E.hit (t x))
  delta broad_chunk narrow_chunk; extract_lets +onlyGivenNames e
  --> e : ℕ  ⊢ (long)
  have : e = 2 * (z / 32) + 16 * c + 15 := by simp (disch := omega) only [e, Nat.mod_eq_of_lt]; /-> ⊢ (4 * (z / 32) + 32 * c + 31) / 2 = 2 * (z / 32) + 16 * c + 15 -/ omega
  have (u) (hu : u < 8) : e - 2 * u = t u + 1 ∧ e - (2 * u + 1) = t u := by unfold t; /-> ⊢ e - 2 * u = 2 * (z / 32 + (8 * c + (7 - u))) + 1 ∧ e - (2 * u + 1) = 2 * (z / 32 + (8 * c + (7 - u))) -/ omega
  have g (a) : E.narrow_get z j a 2 = E.hit a ∧ E.narrow_get z j a 0 = gather16 j (E.hit a) ∧ E.broad_get z j a = gather j a := ⟨rfl, rfl, rfl⟩
  simp only [this, g, Nat.reduceLT, chunk, chunk16, pick, pick16]; delta dot dot16
  simp only [sum_range_succ, sum_range_zero, Nat.mod_add_mod, if_true, one_ne_zero, if_false, zero_add, true_and]

theorem hit_spec (e : E.base (E.state k / 4096) = b) : let p := E.via b (E.held k); let w := pick lane (E.hit (2 * k + 1))
    E.hit (2 * k) = portRow p (ListHit (E.held k) / 281474976710656) ∧ ∀ X, Weighs (ListHit (E.held k) / 256 % 1099511627776) X →
      w < 4294967296 ∧ |w - 2 ^ 31 - 2 ^ 27 * (X * (-1) ^ if lane = 0 then p / 256 else p / 512)| ≤ 0.505 := by
  subst e
  --> ⊢ let p := E.via (E.base (E.state k / 4096)) (E.held k); …
  intro p w
  --> p w : ℕ
  --> ⊢ E.hit (2 * k) = portRow p (ListHit (E.held k) / 281474976710656) ∧ ∀ (X : ℝ), Weighs (ListHit (E.held k) / 256 % 1099511627776) X → w < 4294967296 ∧ |↑w - 2 ^ 31 - 2 ^ 27 * (X * (-1) ^ if lane = 0 then p / 256 else p / 512)| ≤ 0.505
  refine ⟨by rw [hit, Nat.mul_mod_right, Nat.mul_div_right _ two_pos]; simp only [(E.slot_eq k).2]; rfl, fun X => ?_⟩
  --> X : ℝ
  have e : let w := (ListHit (E.held k) / 256 % 1099511627776 + 128) / 256 % 4294967296; let f s := if s % 2 = 0 then w else (4294967296 - w) % 4294967296
    E.hit (2 * k + 1) = f (p / 256) + 4294967296 * f (p / 512) := by rw [hit, Nat.mul_add_mod, show (2 * k + 1) / 2 = k by omega]; simp only [(E.slot_eq k).2]; rfl
  generalize _ % 1099511627776 = v at *
  --> v : ℕ;  e : let w := (v + 128) / 256 % 4294967296; …  ⊢ Weighs v X → …
  extract_lets u f at e
  --> u : ℕ;  f : ℕ → ℕ;  e : E.hit (2 * k + 1) = f (p / 256) + 4294967296 * f (p / 512)
  have D := (Nat.div_mod_unique (by decide)).2 ⟨e.symm, by unfold f; /-> ⊢ (if p / 256 % 2 = 0 then u else (4294967296 - u) % 4294967296) < 4294967296 -/ split <;> omega⟩
  --> D : E.hit (2 * k + 1) / 4294967296 = f (p / 512) ∧ E.hit (2 * k + 1) % 4294967296 = f (p / 256)
  rw [show w = f (if lane = 0 then p / 256 else p / 512) by rw [apply_ite f, ← D.1, ← D.2]; /-> ⊢ w = if lane = 0 then E.hit (2 * k + 1) % 4294967296 else E.hit (2 * k + 1) / 4294967296 -/ rfl]
  --> ⊢ Weighs v X → f (if lane = 0 then p / 256 else p / 512) < 4294967296 ∧ |↑(f (if lane = 0 then p / 256 else p / 512)) - 2 ^ 31 - …| ≤ 0.505
  generalize ite (lane = 0) .. = s
  --> s : ℕ  ⊢ Weighs v X → f s < 4294967296 ∧ |↑(f s) - 2 ^ 31 - 2 ^ 27 * (X * (-1) ^ s)| ≤ 0.505
  clear D e; intro ⟨a, b, h⟩
  --> a : 256 ≤ v;  b : v ≤ 1099511627520;  h : |↑v - 2 ^ 39 - 2 ^ 35 * X| ≤ 0.63
  obtain ⟨a, ⟨e, k⟩ | ⟨e, k⟩⟩ : f s < 4294967296 ∧ (s % 2 = 0 ∧ 256 * f s ≤ v + 128 ∧ v ≤ 256 * f s + 128 ∨
    s % 2 = 1 ∧ 256 * f s + v ≤ 2 ^ 40 + 128 ∧ 2 ^ 40 ≤ 256 * f s + v + 128) := by unfold f; /-> ⊢ (if s % 2 = 0 then u else (4294967296 - u) % 4294967296) < 4294967296 ∧ (s % 2 = 0 ∧ (256 * if s % 2 = 0 then u else (4294967296 - u) % 4294967296) ≤ v + 128 ∧ v ≤ (256 * if s % 2 = 0 then u else (4294967296 - u) % 4294967296) + 128 ∨ s % 2 = 1 ∧ (256 * if s % 2 = 0 then u else (4294967296 - u) % 4294967296) + v ≤ 2 ^ 40 + 128 ∧ 2 ^ 40 ≤ (256 * if s % 2 = 0 then u else (4294967296 - u) % 4294967296) + v + 128) -/ split <;> omega
  all_goals rw [neg_one_pow_eq_pow_mod_two, e]; rify at k; rw [abs_le] at h ⊢; exact ⟨a, by linarith, by linarith⟩

theorem sum_sevens (f : ℕ → ℕ) (h : n < 32) : ∑ t ∈ range n, f t =
    ∑ i ∈ range ((n + 6) / 7 % 8), ∑ j ∈ range ((if i % 8 * 7 % 64 + 7 < n then 7 else n - i % 8 * 7) % 8), f (i % 8 * 7 % 64 + j % 8) := by
  have k : (n + 6) / 7 % 8 < 6 := by omega
  conv_lhs => rw [show n = min n (7 * ((n + 6) / 7 % 8)) by omega]
  --> ⊢ ∑ t ∈ range (min n (7 * ((n + 6) / 7 % 8))), f t = …
  generalize (n + 6) / 7 % 8 = m at *
  --> m : ℕ;  k : m < 6  ⊢ ∑ t ∈ range (min n (7 * m)), f t = ∑ i ∈ range m, …
  induction m with | zero => simp | succ m ih => ?_
  --> ih : m < 6 → ∑ t ∈ range (min n (7 * m)), f t = ∑ i ∈ range m, ∑ j ∈ range ((if i % 8 * 7 % 64 + 7 < n then 7 else n - i % 8 * 7) % 8), f (i % 8 * 7 % 64 + j % 8)
  --> k : m + 1 < 6  ⊢ ∑ t ∈ range (min n (7 * (m + 1))), f t = ∑ i ∈ range (m + 1), …
  rw [sum_range_succ, ← ih (by omega), show m % 8 = m by omega, show m * 7 % 64 = 7 * m by omega]
  --> ⊢ … = ∑ t ∈ range (min n (7 * m)), f t + ∑ j ∈ range ((if 7 * m + 7 < n then 7 else n - m * 7) % 8), f (7 * m + j % 8)
  generalize e : ite (_ < n) 7 _ % 8 = l
  --> l : ℕ;  e : (if 7 * m + 7 < n then 7 else n - m * 7) % 8 = l
  --> ⊢ ∑ t ∈ range (min n (7 * (m + 1))), f t = ∑ t ∈ range (min n (7 * m)), f t + ∑ j ∈ range l, f (7 * m + j % 8)
  rw [show min n (7 * (m + 1)) = min n (7 * m) + l by split at e <;> omega, sum_range_add]
  --> ⊢ ∑ x ∈ range (min n (7 * m)), f x + ∑ x ∈ range l, f (min n (7 * m) + x) = …
  exact congrArg _ (sum_congr rfl fun j hj => congrArg f (by rw [mem_range] at hj; /-> j : ℕ;  hj : j < l  ⊢ min n (7 * m) + j = 7 * m + j % 8 -/ split at e <;> omega))

theorem scaled_spec (h : 0 < scaled x lane zoom ∧ scaled x lane zoom < 4294967296) : scaled x lane zoom = 2 ^ 31 + zoom * cellReal x lane := by
  delta scaled cellReal at *
  --> h : 0 < min (cellVal x lane - 4611686016279904256) 4294967296 * zoom - 2147483648 * (zoom - 1) ∧ min (cellVal x lane - 4611686016279904256) 4294967296 * zoom - 2147483648 * (zoom - 1) < 4294967296
  --> ⊢ ↑(min (cellVal x lane - 4611686016279904256) 4294967296 * zoom - 2147483648 * (zoom - 1)) = 2 ^ 31 + ↑zoom * (↑(cellVal x lane) - 4611686018427387904)
  obtain _ | z := zoom; /-> h : 0 < … * 0 - 2147483648 * (0 - 1) ∧ … * 0 - 2147483648 * (0 - 1) < 4294967296  ⊢ ↑(… * 0 - 2147483648 * (0 - 1)) = 2 ^ 31 + ↑0 * … -/ simp at h
  --> z : ℕ
  --> h : 0 < … * (z + 1) - 2147483648 * (z + 1 - 1) ∧ … * (z + 1) - 2147483648 * (z + 1 - 1) < 4294967296
  --> ⊢ ↑(… * (z + 1) - 2147483648 * (z + 1 - 1)) = 2 ^ 31 + ↑(z + 1) * …
  generalize e : min (_ : ℕ) _ = u at *
  --> u : ℕ;  e : min (cellVal x lane - 4611686016279904256) 4294967296 = u
  --> h : 0 < u * (z + 1) - 2147483648 * (z + 1 - 1) ∧ u * (z + 1) - 2147483648 * (z + 1 - 1) < 4294967296
  --> ⊢ ↑(u * (z + 1) - 2147483648 * (z + 1 - 1)) = 2 ^ 31 + ↑(z + 1) * (↑(cellVal x lane) - 4611686018427387904)
  rw [Nat.add_sub_cancel] at *
  --> h : 0 < u * (z + 1) - 2147483648 * z ∧ u * (z + 1) - 2147483648 * z < 4294967296
  --> ⊢ ↑(u * (z + 1) - 2147483648 * z) = 2 ^ 31 + ↑(z + 1) * (↑(cellVal x lane) - 4611686018427387904)
  have : u ≠ 0 ∧ u ≠ 4294967296 := by constructor <;> rintro rfl <;> omega
  rw [Nat.cast_sub (by omega), show cellVal x lane = u + 4611686016279904256 by omega]; push_cast; /-> ⊢ ↑u * (↑z + 1) - 2147483648 * ↑z = 2 ^ 31 + (↑z + 1) * (↑u + 4611686016279904256 - 4611686018427387904) -/ ring

theorem live_spec {X : ℝ} (h : Weighs v X) : let g := scaled x lane zoom
    let y := if 0 < g ∧ g < 4294967296 then (v / 1024 * g + v % 1024 * g / 1024 + 2305843009213710336 - (536870912 * g + 2097152 * v)) / 32768 * 512 else 1
    y = 1 ∨ ∃ a, y = 512 * a ∧ |a - 2 ^ 45 - 1024 * X * (zoom * cellReal x lane)| ≤ 41.25 := by
  intro g
  --> g : ℕ
  --> ⊢ let y := if 0 < g ∧ g < 4294967296 then (v / 1024 * g + v % 1024 * g / 1024 + 2305843009213710336 - (536870912 * g + 2097152 * v)) / 32768 * 512 else 1; y = 1 ∨ ∃ a, y = 512 * a ∧ |↑a - 2 ^ 45 - 1024 * X * (↑zoom * cellReal x lane)| ≤ 41.25
  split_ifs with k; swap; /-> k : ¬(0 < g ∧ g < 4294967296)  ⊢ have y := 1; y = 1 ∨ ∃ a, y = 512 * a ∧ |↑a - 2 ^ 45 - 1024 * X * (↑zoom * cellReal x lane)| ≤ 41.25 -/ exact .inl rfl
  --> k : 0 < g ∧ g < 4294967296  ⊢ have y := …; …
  refine .inr ⟨_, mul_comm .., ?_⟩
  --> ⊢ |↑(… / 32768) - 2 ^ 45 - …| ≤ 41.25
  rw [← sub_eq_of_eq_add' (a := (g : ℝ)) (scaled_spec k)]
  --> ⊢ |… - 1024 * X * (↑g - 2 ^ 31)| ≤ 41.25
  clear_value g
  obtain ⟨-, hv, h⟩ := h; have hg := k.2
  --> hv : v ≤ 1099511627520;  h : |↑v - 2 ^ 39 - 2 ^ 35 * X| ≤ 0.63;  hg : g < 4294967296
  have e : v * g = 1024 * (v / 1024 * g) + v % 1024 * g := by rw [← mul_assoc, ← add_mul, Nat.div_add_mod]
  have : 2 ^ 39 * g + 2 ^ 31 * v ≤ v * g + 2 ^ 71 := by nlinarith only [hv, hg, (v * g).zero_le]
  generalize eq : _ / 32768 = q
  --> q : ℕ
  --> eq : (v / 1024 * g + v % 1024 * g / 1024 + 2305843009213710336 - (536870912 * g + 2097152 * v)) / 32768 = q
  --> ⊢ |↑q - 2 ^ 45 - 1024 * X * (↑g - 2 ^ 31)| ≤ 41.25
  have : 0 ≤ g ∧ 2 ^ 25 * q + 2 ^ 39 * g + 2 ^ 31 * v ≤ v * g + 2 ^ 71 + 2 ^ 24 ∧ v * g + 2 ^ 71 ≤ 2 ^ 25 * q + 2 ^ 39 * g + 2 ^ 31 * v + 17000000 := by omega
  rify at this hg; rw [abs_le] at h ⊢
  --> h : -0.63 ≤ ↑v - 2 ^ 39 - 2 ^ 35 * X ∧ ↑v - 2 ^ 39 - 2 ^ 35 * X ≤ 0.63
  --> this : 0 ≤ ↑g ∧ 2 ^ 25 * ↑q + 2 ^ 39 * ↑g + 2 ^ 31 * ↑v ≤ ↑v * ↑g + 2 ^ 71 + 2 ^ 24 ∧ ↑v * ↑g + 2 ^ 71 ≤ 2 ^ 25 * ↑q + 2 ^ 39 * ↑g + 2 ^ 31 * ↑v + 17000000
  --> hg : ↑g < 4294967296
  --> ⊢ -41.25 ≤ ↑q - 2 ^ 45 - 1024 * X * (↑g - 2 ^ 31) ∧ ↑q - 2 ^ 45 - 1024 * X * (↑g - 2 ^ 31) ≤ 41.25
  constructor <;> nlinarith only [this, hg, h]

variable [Checked] {E}

theorem Reads.term_zero (H : E.Reads j) (h : E.via b k ≤ ListHit k) : E.term X b j lane k = 0 :=
  have ⟨_, _, H⟩ := H.1; mul_eq_zero_of_right _ (H.portVal_zero (Nat.div_le_div_right h))

theorem gather_widens : Widens (gather16 j k) (gather j k) := by
  delta gather16 gather; dsimp only; generalize k + CrossRank _ = s
  --> s : ℕ  ⊢ (long)
  generalize hf : s % 4294967296 / 2147483648 * 2147483648 % 4294967296 = f
  --> f : ℕ;  hf : s % 4294967296 / 2147483648 * 2147483648 % 4294967296 = f
  --> ⊢ Widens (if s / 4294967296 % 2 = 0 then Narrow (if s / 8589934592 + f ≤ NarrowLast then s / 8589934592 + f else NarrowLast) else Narrow (if s / 8589934592 + f ≤ NarrowLast then s / 8589934592 + f else NarrowLast) / 4294967296) (Arena (if s / 4294967296 + f ≤ ArenaLast then s / 4294967296 + f else ArenaLast))
  obtain ⟨h, Z⟩ := ArenaLast_ok; have L : ArenaLast = 2 * NarrowLast + 1 := rfl
  --> h : ArenaLast < 2147483648;  Z : Arena ArenaLast = 72057594054705152
  replace hf : f = 0 ∨ 2147483648 ≤ f := by clear * - hf; omega
  rw [show s / 8589934592 = s / 4294967296 / 2 by simp [Nat.div_div_eq_div_mul]]; generalize s / 4294967296 = t
  --> t : ℕ
  --> ⊢ Widens (if t % 2 = 0 then Narrow (if t / 2 + f ≤ NarrowLast then t / 2 + f else NarrowLast) else Narrow (if t / 2 + f ≤ NarrowLast then t / 2 + f else NarrowLast) / 4294967296) (Arena (if t + f ≤ ArenaLast then t + f else ArenaLast))
  by_cases e : t / 2 + f ≤ NarrowLast
  --> e : t / 2 + f ≤ NarrowLast
  · obtain rfl : f = 0 := by omega
    --> ⊢ Widens (if t % 2 = 0 then Narrow (if t / 2 + 0 ≤ NarrowLast then t / 2 + 0 else NarrowLast) else Narrow (if t / 2 + 0 ≤ NarrowLast then t / 2 + 0 else NarrowLast) / 4294967296) (Arena (if t + 0 ≤ ArenaLast then t + 0 else ArenaLast))
    rw [if_pos e, if_pos (c := _ ≤ _) (by omega), add_zero, add_zero]
    --> ⊢ Widens (if t % 2 = 0 then Narrow (t / 2) else Narrow (t / 2) / 4294967296) (Arena t)
    delta Widens; simp only [pick16, if_true, one_ne_zero, if_false]; /-> ⊢ … % 65536 ≠ 0 → Arena t = 71916856566317056 + (if t % 2 = 0 then Narrow (t / 2) else Narrow (t / 2) / 4294967296) % 65536 + 4294967296 * ((if t % 2 = 0 then Narrow (t / 2) else Narrow (t / 2) / 4294967296) / 65536 % 65536) -/ exact (if_neg ·)
  --> e : ¬t / 2 + f ≤ NarrowLast
  · rw [if_neg e, if_neg (c := _ ≤ _) (by omega), Z, Narrow_ok]; /-> ⊢ Widens (if t % 2 = 0 then 9223512776490647552 else 9223512776490647552 / 4294967296) 72057594054705152 -/ split <;> exact fun _ => by simp [pick16]

theorem quick_spec (H : E.Reads j) (hX : Weights X w) (hl : lane < 2) (h : E.quick z j ≠ 0)
    (P : z < 137438953472 → E.Packs b (ListAt w) (ListAt (w + 1) - ListAt w) (z / 32) (8 * (z % 32))) :
    |(if lane = 0 then E.quick z j / 32 % 536870912 else E.quick z j / 17179869184 : ℕ) - 2 ^ 28 - E.total X w b j lane| ≤ (E.quick z j % 32 : ℕ) * (1.005 : ℝ) := by
  replace h := (ite_ne_right_iff.1 h).1
  --> h : E.quick_y z j % 32 = 0 ∧ z < 137438953472
  have e : E.quick z j = _ := if_pos h
  --> e : E.quick z j = E.quick_y z j + E.quick_n z j + 144115188344291328 * (32 - E.quick_n z j)
  have hn : z % 32 < 32 := Nat.mod_lt _ (by decide)
  specialize P h.2
  --> P : E.Packs b (ListAt w) (ListAt (w + 1) - ListAt w) (z / 32) (8 * (z % 32))
  have W (c) (hc : c < z % 32) (u) (_ : u < 8) := have m := P.1 (8 * c + (7 - u)) (by clear e h; /-> c : ℕ;  hc : c < z % 32;  u : ℕ;  x✝ : u < 8  ⊢ 8 * c + (7 - u) < 8 * (z % 32) -/ omega)
    (E.hit_spec (lane := lane) m.1).2 (X (E.held (z / 32 + (8 * c + (7 - u))))) (have ⟨g, hg, u, hu, e⟩ := m.2; e ▸ hX g hg u hu)
  --> W : ∀ c < z % 32, ∀ u < 8, pick lane (E.hit (2 * (z / 32 + (8 * c + (7 - u))) + 1)) < 4294967296 ∧ |↑(pick lane (E.hit (2 * (z / 32 + (8 * c + (7 - u))) + 1))) - 2 ^ 31 - 2 ^ 27 * (X (E.held (z / 32 + (8 * c + (7 - u)))) * (-1) ^ if lane = 0 then E.via b (E.held (z / 32 + (8 * c + (7 - u)))) / 256 else E.via b (E.held (z / 32 + (8 * c + (7 - u)))) / 512)| ≤ 0.505
  have y : E.quick_y z j = ∑ c ∈ range (z % 32), if E.narrow z j % 32 = 0 then E.narrow_chunk z j c else E.broad_chunk z j c := by
    rw [sum_ite_irrel, sum_sevens _ hn]; /-> ⊢ E.quick_y z j = if E.narrow z j % 32 = 0 then ∑ i ∈ range ((z % 32 + 6) / 7 % 8), ∑ j_1 ∈ range ((if i % 8 * 7 % 64 + 7 < z % 32 then 7 else z % 32 - i % 8 * 7) % 8), E.narrow_chunk z j (i % 8 * 7 % 64 + j_1 % 8) else ∑ x ∈ range (z % 32), E.broad_chunk z j x -/ rfl
  delta quick_n at e; rw [y] at e h; clear y
  --> h : (∑ c ∈ range (z % 32), if E.narrow z j % 32 = 0 then E.narrow_chunk z j c else E.broad_chunk z j c) % 32 = 0 ∧ z < 137438953472
  --> e : E.quick z j = (∑ c ∈ range (z % 32), if E.narrow z j % 32 = 0 then E.narrow_chunk z j c else E.broad_chunk z j c) + z % 32 + 144115188344291328 * (32 - z % 32)
  obtain ⟨a, y, K⟩ := flag_sum hn h.1 fun c hc => have k := E.chunk_eq (j := j) h.2 (hc.trans hn)
    iteInduction (motive := ChunkOk _ (fun u => gather j (E.hit (2 * (z / 32 + (8 * c + (7 - u)))))) lane) (fun _ => k.2 ▸ chunk16_spec (fun _ => gather_widens) (W c hc))
      fun _ => k.1 ▸ chunk_spec hl (fun u => (E.hit_spec (lane := 0) rfl).1 ▸ H.2 ..) (W c hc)
  --> a : ℕ → ℕ → ℕ
  --> y : (∑ i ∈ range (z % 32), if E.narrow z j % 32 = 0 then E.narrow_chunk z j i else E.broad_chunk z j i) = 32 * ∑ i ∈ range (z % 32), (a i 0 + 536870912 * a i 1)
  --> K : ∀ i < z % 32, a i 0 < 16777216 ∧ |↑(a i lane) - 2 ^ 23 - 1 * ∑ u ∈ range 8, (X (E.held (z / 32 + (8 * i + (7 - u)))) * (-1) ^ if lane = 0 then E.via b (E.held (z / 32 + (8 * i + (7 - u)))) / 256 else E.via b (E.held (z / 32 + (8 * i + (7 - u)))) / 512) * cellReal ((fun u => gather j (E.hit (2 * (z / 32 + (8 * i + (7 - u)))))) u) lane| ≤ 1.005
  have A := sum_le_card_nsmul _ _ _ fun c hc => (K c (mem_range.1 hc)).1.le
  --> A : ∑ c ∈ range (z % 32), a c 0 ≤ #(range (z % 32)) • 16777216
  rw [card_range, smul_eq_mul] at A
  --> A : ∑ c ∈ range (z % 32), a c 0 ≤ z % 32 * 16777216
  rw [y, sum_add_distrib, ← mul_sum] at e
  --> e : E.quick z j = 32 * (∑ x ∈ range (z % 32), a x 0 + 536870912 * ∑ i ∈ range (z % 32), a i 1) + z % 32 + 144115188344291328 * (32 - z % 32)
  have : E.quick z j % 32 = z % 32 ∧ (if lane = 0 then E.quick z j / 32 % 536870912 else E.quick z j / 17179869184) + 2 ^ 23 * (z % 32) = ∑ c ∈ range (z % 32), a c lane + 2 ^ 28 := by
    clear h y K; generalize z % 32 = n at *
    --> n : ℕ;  P : E.Packs b (ListAt w) (ListAt (w + 1) - ListAt w) (z / 32) (8 * n);  hn : n < 32
    --> W : ∀ c < n, ∀ u < 8, pick lane (E.hit (2 * (z / 32 + (8 * c + (7 - u))) + 1)) < 4294967296 ∧ |↑(pick lane (E.hit (2 * (z / 32 + (8 * c + (7 - u))) + 1))) - 2 ^ 31 - 2 ^ 27 * (X (E.held (z / 32 + (8 * c + (7 - u)))) * (-1) ^ if lane = 0 then E.via b (E.held (z / 32 + (8 * c + (7 - u)))) / 256 else E.via b (E.held (z / 32 + (8 * c + (7 - u)))) / 512)| ≤ 0.505
    --> e : E.quick z j = 32 * (∑ x ∈ range n, a x 0 + 536870912 * ∑ i ∈ range n, a i 1) + n + 144115188344291328 * (32 - n)
    --> A : ∑ c ∈ range n, a c 0 ≤ n * 16777216
    --> ⊢ E.quick z j % 32 = n ∧ … + 2 ^ 23 * n = ∑ c ∈ range n, a c lane + 2 ^ 28
    rw [← Nat.div_div_eq_div_mul _ 32 536870912, show E.quick z j = n + 32 * (∑ c ∈ range n, a c 0 + 2 ^ 23 * (32 - n) + 536870912 * (∑ c ∈ range n, a c 1 + 2 ^ 23 * (32 - n))) by omega,
      (unpack hn).1, (unpack hn).2]
    --> ⊢ n = n ∧ (if lane = 0 then (∑ c ∈ range n, a c 0 + 2 ^ 23 * (32 - n) + 536870912 * (∑ c ∈ range n, a c 1 + 2 ^ 23 * (32 - n))) % 536870912 else (∑ c ∈ range n, a c 0 + 2 ^ 23 * (32 - n) + 536870912 * (∑ c ∈ range n, a c 1 + 2 ^ 23 * (32 - n))) / 536870912) + 2 ^ 23 * n = ∑ c ∈ range n, a c lane + 2 ^ 28
    clear e; interval_cases lane <;> simp only [if_true, one_ne_zero, if_false, true_and] <;> omega
  rw [this.1, total, ← P.2 _ fun _ => H.term_zero, ← sum_blocks, sum_congr rfl fun _ _ => (sum_range_reflect _ 8).symm]
  --> ⊢ |… - ∑ x ∈ range (z % 32), ∑ j_1 ∈ range 8, E.term X b j lane (E.held (z / 32 + (8 * x + (8 - 1 - j_1))))| ≤ ↑(z % 32) * 1.005
  refine (near_sum (f := (a · lane)) (z := 2 ^ 23) (s := 1) (F := fun c => ∑ u ∈ range 8, E.term X b j lane (E.held (z / 32 + (8 * c + (7 - u))))) fun c hc => ?_).trans_eq' (congrArg _ ?_)
  --> c : ℕ;  hc : c < z % 32
  --> ⊢ |↑(a c lane) - 2 ^ 23 - 1 * ∑ u ∈ range 8, E.term X b j lane (E.held (z / 32 + (8 * c + (7 - u))))| ≤ 1.005
  · refine (K c hc).2.trans_eq' (congrArg (|_ - 1 * ·|) (sum_congr rfl fun u _ => ?_))
    --> u : ℕ;  x✝ : u ∈ range 8
    --> ⊢ (X … * (-1) ^ if lane = 0 then E.via b (E.held (z / 32 + (8 * c + (7 - u)))) / 256 else E.via b (E.held (z / 32 + (8 * c + (7 - u)))) / 512) * cellReal ((fun u => gather j (E.hit (2 * (z / 32 + (8 * c + (7 - u)))))) u) lane = E.term X b j lane (E.held (z / 32 + (8 * c + (7 - u))))
    beta_reduce; rw [(E.hit_spec (lane := 0) (P.1 _ (by clear * - hc; omega)).1).1, mul_assoc]; /-> ⊢ … * (((-1) ^ …) * cellReal (gather j (portRow (E.via b …) (ListHit (E.held (z / 32 + (8 * c + (7 - u)))) / 281474976710656))) lane) = E.term X b j lane (E.held (z / 32 + (8 * c + (7 - u)))) -/ rfl
  --> ⊢ ↑(∑ i ∈ range (z % 32), a i lane) - ↑(z % 32) * 2 ^ 23 - 1 * ∑ i ∈ range (z % 32), ∑ u ∈ range 8, E.term X b j lane (E.held (z / 32 + (8 * i + (7 - u)))) = …
  have := congrArg (Nat.cast (R := ℝ)) this.2
  --> this : ↑(… + 2 ^ 23 * (z % 32)) = ↑(∑ c ∈ range (z % 32), a c lane + 2 ^ 28)
  simp only [Nat.cast_add, Nat.cast_mul, Nat.cast_pow, Nat.cast_ofNat] at this
  --> this : ↑… + 2 ^ 23 * ↑(z % 32) = ↑(∑ c ∈ range (z % 32), a c lane) + 2 ^ 28
  linear_combination -this

theorem wide_spec (H : E.Reads j) (hX : Weights X w) (hb : b < 256) (h : E.wide w b j lane zoom < 1152921504606846976) :
    |E.wide w b j lane zoom - 2 ^ 54 - 1024 * zoom * E.total X w b j lane| ≤ (E.slop w : ℝ) := by
  replace h := (ite_ne_right_iff.1 h.ne).1
  --> h : E.wide_y w b j lane zoom % 512 = 0 ∧ E.wide_n w b j lane zoom < 64
  have e : E.wide w b j lane zoom = _ := if_pos h
  --> e : E.wide w b j lane zoom = E.wide_y w b j lane zoom / 512 + 281474976710656 * (64 - E.wide_n w b j lane zoom)
  obtain ⟨n, en⟩ : ∃ n, ListAt (w + 1) - ListAt w = n ∧ E.wide_n w b j lane zoom = n := ⟨_, rfl, rfl⟩
  simp only [slop, total, Weights, en] at h e hX ⊢
  --> h : E.wide_y w b j lane zoom % 512 = 0 ∧ n < 64
  --> e : E.wide w b j lane zoom = E.wide_y w b j lane zoom / 512 + 281474976710656 * (64 - n)
  --> hX : ∀ g < n, ∀ u < 8, Weighs (ListHit (8 * (ListAt w + g) + u) / 256 % 1099511627776) (X (8 * (ListAt w + g) + u))
  --> ⊢ |↑(E.wide w b j lane zoom) - 2 ^ 54 - 1024 * ↑zoom * ∑ x ∈ range n, ∑ u ∈ range 8, E.term X b j lane (8 * (ListAt w + x) + u)| ≤ ↑(330 * n)
  have y : E.wide_y w b j lane zoom = ∑ t ∈ range (8 * n), E.wide_group_term w b j lane zoom 0 (ListHit (8 * ListAt w + t)) := by
    rw [← sum_blocks]
    --> ⊢ E.wide_y w b j lane zoom = ∑ g ∈ range n, ∑ u ∈ range 8, E.wide_group_term w b j lane zoom 0 (ListHit (8 * ListAt w + (8 * g + u)))
    refine sum_congr (congrArg _ (by omega)) fun g _ => ?_
    --> g : ℕ;  x✝ : g ∈ range n  ⊢ E.wide_group w b j lane zoom g = …
    rw [← sum_blocks (m := 4) (n := 2)]
    --> ⊢ E.wide_group w b j lane zoom g = ∑ g_1 ∈ range 2, ∑ u ∈ range 4, E.wide_group_term w b j lane zoom 0 (ListHit (8 * ListAt w + (8 * g + (4 * g_1 + u))))
    simp only [← add_assoc _ (8 * g), ← mul_add]; /-> ⊢ E.wide_group w b j lane zoom g = ∑ x ∈ range 2, ∑ x_1 ∈ range 4, E.wide_group_term w b j lane zoom 0 (ListHit (8 * (ListAt w + g) + (4 * x + x_1))) -/ rfl
  rw [y] at e h; clear y
  --> h : (∑ t ∈ range (8 * n), E.wide_group_term w b j lane zoom 0 (ListHit (8 * ListAt w + t))) % 512 = 0 ∧ n < 64
  --> e : E.wide w b j lane zoom = (∑ t ∈ range (8 * n), E.wide_group_term w b j lane zoom 0 (ListHit (8 * ListAt w + t))) / 512 + 281474976710656 * (64 - n)
  obtain ⟨a, y, K⟩ := flag_sum (φ := (·)) (R := fun t (a : ℕ) => |a - 2 ^ 45 - 1024 * zoom * E.term X b j lane (8 * ListAt w + t)| ≤ 41.25) (by omega) h.1 fun t ht => by
    --> t : ℕ;  ht : t < 8 * n
    --> ⊢ E.wide_group_term w b j lane zoom 0 (ListHit (8 * ListAt w + t)) = 1 ∨ ∃ a, E.wide_group_term w b j lane zoom 0 (ListHit (8 * ListAt w + t)) = 512 * a ∧ |↑a - 2 ^ 45 - 1024 * ↑zoom * E.term X b j lane (8 * ListAt w + t)| ≤ 41.25
    clear e h
    rw [wide_group_term, wide_group_base, Nat.mod_eq_of_lt hb]
    split_ifs with k; swap
    --> k : ¬ListHit (8 * ListAt w + t) < E.port (b + ListHit (8 * ListAt w + t) % 256)
    --> ⊢ 18014398509481984 = 1 ∨ ∃ a, 18014398509481984 = 512 * a ∧ …
    · exact .inr ⟨2 ^ 45, by norm_num [H.term_zero (not_lt.1 k)]⟩
    --> k : ListHit (8 * ListAt w + t) < E.port (b + ListHit (8 * ListAt w + t) % 256)
    --> ⊢ E.wide_group_live w b j lane zoom 0 (ListHit (8 * ListAt w + t)) (E.port (b + ListHit (8 * ListAt w + t) % 256)) = 1 ∨ ∃ a, E.wide_group_live w b j lane zoom 0 (ListHit (8 * ListAt w + t)) (E.port (b + ListHit (8 * ListAt w + t) % 256)) = 512 * a ∧ …
    have := hX (t / 8) (by omega) (t % 8) (by omega)
    --> this : Weighs (ListHit (8 * (ListAt w + t / 8) + t % 8) / 256 % 1099511627776) (X (8 * (ListAt w + t / 8) + t % 8))
    rw [mul_add, add_assoc, Nat.div_add_mod] at this
    --> this : Weighs (ListHit (8 * ListAt w + t) / 256 % 1099511627776) (X (8 * ListAt w + t))
    refine (live_spec (x := gather j (portRow (E.via b _) _)) (Weighs.sign this _)).imp_right (.imp fun a => .imp_right (·.trans_eq' (congrArg _ ?_)))
    --> a : ℕ
    --> x✝ : |↑a - 2 ^ 45 - 1024 * (((-1) ^ if lane = 0 then E.port (b + ListHit (8 * ListAt w + t) % 256) / 256 else E.port (b + ListHit (8 * ListAt w + t) % 256) / 512) * X (8 * ListAt w + t)) * (↑zoom * cellReal (gather j (portRow (E.via b (8 * ListAt w + t)) (ListHit (8 * ListAt w + t) / 281474976710656))) lane)| ≤ 41.25
    --> ⊢ ↑a - 2 ^ 45 - 1024 * (((-1) ^ if lane = 0 then E.port … / 256 else E.port … / 512) * X (8 * ListAt w + t)) * (↑zoom * cellReal (gather j (portRow (E.via b (8 * ListAt w + t)) (ListHit (8 * ListAt w + t) / 281474976710656))) lane) = …
    rw [term, portVal, via]; ring
  --> a : ℕ → ℕ
  --> y : ∑ i ∈ range (8 * n), E.wide_group_term w b j lane zoom 0 (ListHit (8 * ListAt w + i)) = 512 * ∑ i ∈ range (8 * n), a i
  --> K : ∀ i < 8 * n, |↑(a i) - 2 ^ 45 - 1024 * ↑zoom * E.term X b j lane (8 * ListAt w + i)| ≤ 41.25
  have : E.wide w b j lane zoom + 2 ^ 48 * n = ∑ i ∈ range (8 * n), a i + 2 ^ 54 := by omega
  replace K := near_sum K
  --> K : |↑(∑ i ∈ range (8 * n), a i) - ↑(8 * n) * 2 ^ 45 - 1024 * ↑zoom * ∑ i ∈ range (8 * n), …| ≤ ↑(8 * n) * 41.25
  simp only [mul_add, add_assoc, sum_blocks (E.term X b j lane <| 8 * ListAt w + ·)]
  --> ⊢ |↑(E.wide w b j lane zoom) - 2 ^ 54 - 1024 * ↑zoom * ∑ k ∈ range (8 * n), E.term X b j lane (8 * ListAt w + k)| ≤ ↑(330 * n)
  rify at this; push_cast at K ⊢; rw [abs_le] at K ⊢
  --> this : ↑(E.wide w b j lane zoom) + 2 ^ 48 * ↑n = ∑ x ∈ range (8 * n), ↑(a x) + 2 ^ 54
  --> K : -(8 * ↑n * 41.25) ≤ ∑ x ∈ range (8 * n), ↑(a x) - 8 * ↑n * 2 ^ 45 - … ∧ ∑ x ∈ range (8 * n), ↑(a x) - 8 * ↑n * 2 ^ 45 - 1024 * ↑zoom * ∑ i ∈ range (8 * n), E.term X b j lane (8 * ListAt w + i) ≤ 8 * ↑n * 41.25
  --> ⊢ -(330 * ↑n) ≤ … ∧ ↑(E.wide w b j lane zoom) - 2 ^ 54 - 1024 * ↑zoom * ∑ k ∈ range (8 * n), E.term X b j lane (8 * ListAt w + k) ≤ 330 * ↑n
  constructor <;> linarith only [K, this]

end

end W.Batch
end

section -- W.Batch
/-! # `BATCH` encloses the coefficients of a listed node. The results are `Ok.cell`, `Ok.bound`, `Ok.fine` and `coefAt_eq`. -/

namespace W.Batch

open Finset SD Numerics Chart

noncomputable section

set_option allowUnsafeReducibility true
attribute [local irreducible] Nat.add Nat.sub Nat.mul

variable (E : Batch) {P : Finset Site} {b c d i j k l m o t w z zx zy lane zoom : ℕ} {X : ℕ → ℝ}

structure Ok (P : Finset Site) (m : ℕ) : Prop where
  job : E.job / 2 < patCount
  pat : viewPat (16 * (E.job / 2)) = P
  links : (List.range E.lkn).map E.lk = linkWords m P
  bad : E.bad = 0

def linkAt (i j lane l : ℕ) : ℝ := axisCoef l lane (sideMask (2 * E.ox)) (sideMask (2 * E.oy)) (sideCode (2 * E.ox) i) (sideCode (2 * E.oy) j)

def coefAt (i j lane : ℕ) : ℝ := ∑ k ∈ range E.lkn, E.linkAt i j lane (E.lk k)

/-- Link `k`, without its share in `dw`. -/
def rest (k : ℕ) : ℕ := E.lk k - 131072 * if k < 2 then E.diag (E.lk k) else 0

def axis (z w b j lane zoom : ℕ) : ℕ :=
  if z = 0 then E.wide w b j lane zoom else 1024 * (if lane = 0 then z / 32 % 536870912 else z / 17179869184) + 18014123631575040

def rad (z w : ℕ) : ℕ := if z = 0 then E.slop w else 1030 * (z % 32)

def mid (zx zy i j lane zoom : ℕ) : ℕ := let g := scaled (sheet (E.job / 2 * 4) i j) lane zoom
  if 0 < g ∧ g < 4294967296 then E.axis zx (E.wx + i) 0 (E.wy + j) lane zoom + E.axis zy (E.wy + j) E.nx (E.wx + i) (1 - lane) zoom +
    (E.dw * g + 4611686018427387904 - 2147483648 * E.dw) / 8192 else 1152921504606846976

def Calls (zx zy i j zoom : ℕ) : Prop := zx = 0 ∧ zy = 0 ∧ 0 < zoom ∨
  zx = (if i < E.rows then E.quick (E.line i) (E.wy + j) else 0) ∧ zy = (if j < E.cols then E.quick (E.line (E.rows + j)) (E.wx + i) else 0) ∧ zoom = 1

variable {E} [Checked]

theorem orders (h : E.job / 2 < patCount) (e : viewPat (16 * (E.job / 2)) = P) :
    (E.ox < solOrders ∧ sideMask (2 * E.ox) = mask 0 P) ∧ E.oy < solOrders ∧ sideMask (2 * E.oy) = mask 1 P := by
  have k {d} := sideMask_viewSide (d := d) (u := 16 * (E.job / 2)) (by omega)
  --> k : ∀ {d : ℕ}, d < 2 → viewSide d (16 * (E.job / 2)) / 2 < solOrders ∧ sideMask (viewSide d (16 * (E.job / 2))) = mask d (viewPat (16 * (E.job / 2)))
  simpa [home_spec (b := 2 * E.job) h (by omega), e] using! And.intro (k two_pos) (k one_lt_two)

theorem linkAt_diag (h : E.job / 2 < patCount) (hi : i < ordLen E.ox) (hj : j < ordLen E.oy) (hd : d < 9) (hw : w < 256) :
    E.linkAt i j lane (8192 * d + 131072 * w + 536870912 * (E.job / 2)) = weightOf w * UnitOf (2 * d) * cellReal (sheet (E.job / 2 * 4) i j) lane := by
  generalize e : (_ + _ : ℕ) = l
  --> l : ℕ;  e : 8192 * d + 131072 * w + 536870912 * (E.job / 2) = l
  --> ⊢ E.linkAt i j lane l = weightOf w * UnitOf (2 * d) * cellReal (sheet (E.job / 2 * 4) i j) lane
  replace e : l % 2048 = 0 ∧ l / 2048 % 2 = 0 ∧ l / 4096 % 8192 = 2 * d + 32 * w ∧ l / 33554432 = 16 * (E.job / 2) := by
    refine ⟨by omega, by omega, ?_, by omega⟩
    --> ⊢ l / 4096 % 8192 = 2 * d + 32 * w
    rw [show l / 4096 = 2 * d + 32 * w + 8192 * (16 * (E.job / 2)) by omega, (unpack (by omega)).2]
  have hu : l / 33554432 < 16 * patCount := by omega
  have ho := (orders h rfl).1.1
  --> ho : E.ox < solOrders
  rw [← E.ox.mul_div_right two_pos] at hi ho; rw [← E.oy.mul_div_right two_pos] at hj
  --> hi : i < ordLen (2 * E.ox / 2);  hj : j < ordLen (2 * E.oy / 2);  ho : 2 * E.ox / 2 < solOrders
  have s := home_spec (b := 2 * E.job) h (by omega)
  --> s : viewSide 0 (16 * (E.job / 2)) = 2 * blockOrder (2 * E.job) ∧ viewSide 1 (16 * (E.job / 2)) = 2 * blockOrder (2 * E.job + 1) ∧ 16 * (E.job / 2) / 4 = 4 * (E.job / 2) ∧ blockClass (4 * (E.job / 2)) = 2 * #(viewPat (16 * (E.job / 2)))
  have z (i) (n : cellReal (sheet (E.job / 2 * 4) i j) lane ≠ 0) : i < ordLen (2 * E.ox / 2) := by
    simpa [ox, ← s.1, (home_spec (b := E.job / 2 * 4) h (by omega)).1] using (lt_ordLen (by omega) n).1
  have := (sum_mat (s := 0) ho (by simp [SlotWord]) (isMask_sideMask ho) Node.joins_id (isCode_sideCode hi) z).symm.trans (sum_id_mat (isCode_sideCode hi) z)
  rw [(ordRank_eq hi).2 rfl] at this
  --> this : ∑ h ∈ range (hitList 0 (sideMask (2 * E.ox)) (sideCode (2 * E.ox) i) / 562949953421312), hitWeight (hitAt (hitList 0 (sideMask (2 * E.ox)) (sideCode (2 * E.ox) i)) h) * cellReal (sheet (E.job / 2 * 4) (ordRank (2 * E.ox) (hitCode (sideMask (2 * E.ox)) (sideMask (2 * E.ox)) (sideCode (2 * E.ox) i) (hitAt (hitList 0 (sideMask (2 * E.ox)) (sideCode (2 * E.ox) i)) h))) j) lane = cellReal (sheet (E.job / 2 * 4) i j) lane
  rw [linkAt, axisCoef, if_pos e.2.1, linkCoef_eq (linkBlock_lt hu), ← this, linkUnit, LinkUnit]
  simp only [lineView_spec hu, e, if_true, s, unpack (show 2 * d < 32 by omega), ← ox.eq_1, ← oy.eq_1, (ordRank_eq hj).2 rfl, ← mul_ite, pow_mul, mul_comm 4]
  rw [neg_one_sq, one_pow, one_mul, if_pos (by omega)]; rfl

namespace Ok

variable (H : E.Ok P m)
include H

theorem mem : P ∈ pats := H.pat ▸ (viewPat_mem (by have := H.job; omega)).1

theorem link (h : k < E.lkn) : InLink P (E.lk k) := inLink_of_mem H.mem (H.links ▸ List.mem_map_of_mem (List.mem_range.2 h))

theorem checks : E.deg ≠ 0 ∧ chartDeg E.cy = E.deg ∧ E.port E.moves % 128 = E.lkn ∧ E.dw < 2147483648 ∧ E.nx < 256 ∧ E.groups < 16777216 :=
  (ite_ne_right_iff.1 (H.bad.trans_ne Nat.zero_ne_one)).1

theorem port_succ (t : ℕ) : let k := E.port t % 128
    let p := portWord (E.rest k) (if t < E.nx then E.fx + t else E.fy + (t - E.nx)) (if t < E.nx then 0 else 1) (if t < E.nx then E.oy else E.ox)
    E.port (t + 1) = k ∨ linkBlock (E.rest k) < 4 * patCount ∧ p ≠ 0 ∧ E.port (t + 1) / 128 = p / 128 ∧ E.port (t + 1) % 128 = k + 1 := by
  intro k p
  --> k p : ℕ
  --> ⊢ E.port (t + 1) = k ∨ linkBlock (E.rest k) < 4 * patCount ∧ p ≠ 0 ∧ E.port (t + 1) / 128 = p / 128 ∧ E.port (t + 1) % 128 = k + 1
  have e : E.port (t + 1) = if k < E.lkn ∧ p ≠ 0 then p + (k + 1) else k := by
    rw [port]; by_cases h : k < E.lkn <;> simp [k, p, rest, h]
  have : E.lkn ≤ 110 := nodeCount_le.trans_eq' (by simpa [linkWords] using congrArg List.length H.links.symm)
  split_ifs at e with h; swap; /-> h : ¬(k < E.lkn ∧ p ≠ 0);  e : E.port (t + 1) = k -/ exact .inl e
  --> h : k < E.lkn ∧ p ≠ 0;  e : E.port (t + 1) = p + (k + 1)
  have := (portWord_fields h.2 (by split <;> decide)).1
  --> this : portWord (E.rest k) (if t < E.nx then E.fx + t else E.fy + (t - E.nx)) (if t < E.nx then 0 else 1) (if t < E.nx then E.oy else E.ox) % 128 = 0
  exact .inr ⟨linkBlock_lt ((Nat.div_le_div_right (Nat.sub_le ..)).trans_lt (H.link h.1).view_lt), h.2, by omega⟩

theorem reads (hw : IsCol w o b) : E.Reads w := by
  refine ⟨⟨_, _, hw⟩, fun t r => ?_⟩
  --> t r : ℕ  ⊢ Tidy (gather w (portRow (E.port t) r))
  by_cases h : E.port t < 128
  --> h : E.port t < 128
  · rw [hw.gather_zero (by omega)]; /-> ⊢ Tidy 72057594054705152 -/ decide
  --> h : ¬E.port t < 128
  obtain _ | t := t
  --> h : ¬E.port 0 < 128  ⊢ Tidy (gather w (portRow (E.port 0) r))
  · rw [port] at h; simp at h
  --> h : ¬E.port (t + 1) < 128  ⊢ Tidy (gather w (portRow (E.port (t + 1)) r))
  obtain ⟨hl, n, e, -⟩ := (H.port_succ t).resolve_left (by omega)
  --> hl : linkBlock (E.rest (E.port t % 128)) < 4 * patCount
  --> n : portWord (E.rest (E.port t % 128)) (if t < E.nx then E.fx + t else E.fy + (t - E.nx)) (if t < E.nx then 0 else 1) (if t < E.nx then E.oy else E.ox) ≠ 0
  --> e : E.port (t + 1) / 128 = portWord (E.rest (E.port t % 128)) (if t < E.nx then E.fx + t else E.fy + (t - E.nx)) (if t < E.nx then 0 else 1) (if t < E.nx then E.oy else E.ox) / 128
  rw [hw.gather_port hl ((portWord_fields n (by split <;> decide)).2.2.2 _ e).1]
  --> ⊢ Tidy (sheet (linkBlock (E.rest (E.port t % 128))) r (ordRank (CrossSide (8 * o + E.port (t + 1) / 1024 % 8)) b))
  exact (sheet_spec hl ..).2.1

theorem chart (hc : c = E.cx ∧ o = E.ox ∨ c = E.cy ∧ o = E.oy) (hi : i < ordLen o) :
    listFault c i = 0 ∧ IsCol (ListBase c + i) o (sideCode (2 * o) i) ∧ c / 2 = o := by
  have := orders H.job H.pat
  --> this : (E.ox < solOrders ∧ sideMask (2 * E.ox) = mask 0 P) ∧ E.oy < solOrders ∧ sideMask (2 * E.oy) = mask 1 P
  obtain ⟨rfl, h, e⟩ : c / 2 = o ∧ c < 2 * solOrders ∧ chartDeg c = E.deg := by
    obtain ⟨rfl, rfl⟩ | ⟨rfl, rfl⟩ := hc <;> simp only [H.checks, deg] <;> simp only [cx, cy, and_true] <;> omega
  --> ⊢ listFault c i = 0 ∧ IsCol (ListBase c + i) (c / 2) (sideCode (2 * (c / 2)) i) ∧ c / 2 = c / 2
  simpa [IsCol] using list_ok c h i (by rwa [e, if_neg H.checks.1])

/-- The links that the moves of one axis match add up to that axis' list. -/
theorem sum_ports (C : Chart) (hC : listFault C.c C.i = 0) (hw : IsCol w o c) (hA : (d, C.c, o, b) = (0, E.cx, E.oy, 0) ∨ (d, C.c, o, b) = (1, E.cy, E.ox, E.nx))
    {F : ℕ → ℝ} (hF : ∀ l, l / 2048 % 2 = d → F l = linkCoef l lane C.m C.a c) : ∃ X, Weights X C.w ∧
    ∑ k ∈ range (E.port (b + C.rawm) % 128), F (E.rest k) = ∑ k ∈ range (E.port b % 128), F (E.rest k) + CellUnit (chartDeg C.c) * E.total X C.w b w lane := by
  have S (t) (ht : t < C.rawm) : let p := E.port (b + MovePort (C.first + t)); p / 281474976710656 ≤ OrdMost (MoveLink (C.first + t) / 33554432 / 2) ∧
      ∑ k ∈ range (E.port (b + t + 1) % 128), F (E.rest k) = ∑ k ∈ range (E.port (b + t) % 128), F (E.rest k) + moveCoef (C.first + t) C.m C.a (portVal w lane p) := by
    intro p
    --> p : ℕ
    --> ⊢ p / 281474976710656 ≤ OrdMost (MoveLink (C.first + t) / 33554432 / 2) ∧ ∑ k ∈ range (E.port (b + t + 1) % 128), F (E.rest k) = ∑ k ∈ range (E.port (b + t) % 128), F (E.rest k) + moveCoef (C.first + t) C.m C.a (portVal w lane p)
    obtain ⟨hd, hm, e⟩ : d < 2 ∧ b + t < E.moves ∧ (if b + t < E.nx then E.fx + (b + t) else E.fy + (b + t - E.nx)) = C.first + t ∧ (if b + t < E.nx then 0 else 1) = d ∧
        (if b + t < E.nx then E.oy else E.ox) = o ∧ (if b + t < E.nx then MovePort (E.fx + (b + t)) else E.nx + MovePort (E.fy + (b + t - E.nx))) = b + MovePort (C.first + t) := by
      clear * - hA ht; obtain h | h := hA <;> simp_all [rawm, first, moves, nx, fx, fy, Nat.lt_add_right, -ite_eq_left_iff]
    have k := Nat.zero_ne_one.ite_eq_left_iff.1 (sum_eq_zero_iff.1 ((if_pos H.checks).symm.trans H.bad) _ (mem_range.2 hm))
    --> k : E.port (b + t + 1) / 128 = E.port (if b + t < E.nx then MovePort (E.fx + (b + t)) else E.nx + MovePort (E.fy + (b + t - E.nx))) / 128
    have := H.port_succ (b + t)
    --> this : have k := E.port (b + t) % 128; have p := portWord (E.rest k) (if b + t < E.nx then E.fx + (b + t) else E.fy + (b + t - E.nx)) (if b + t < E.nx then 0 else 1) (if b + t < E.nx then E.oy else E.ox); E.port (b + t + 1) = k ∨ linkBlock (E.rest k) < 4 * patCount ∧ p ≠ 0 ∧ E.port (b + t + 1) / 128 = p / 128 ∧ E.port (b + t + 1) % 128 = k + 1
    simp only [e] at k this
    --> k : E.port (b + t + 1) / 128 = E.port (b + MovePort (C.first + t)) / 128
    --> this : E.port (b + t + 1) = E.port (b + t) % 128 ∨ linkBlock (E.rest (E.port (b + t) % 128)) < 4 * patCount ∧ portWord (E.rest (E.port (b + t) % 128)) (C.first + t) d o ≠ 0 ∧ E.port (b + t + 1) / 128 = portWord (E.rest (E.port (b + t) % 128)) (C.first + t) d o / 128 ∧ E.port (b + t + 1) % 128 = E.port (b + t) % 128 + 1
    obtain e | ⟨hl, n, e, f⟩ := this
    --> e : E.port (b + t + 1) = E.port (b + t) % 128
    · have : p / 281474976710656 = 0 := by omega
      simp [this, e, moveCoef, overHits, hw.portVal_zero]
    --> hl : linkBlock (E.rest (E.port (b + t) % 128)) < 4 * patCount
    --> n : portWord (E.rest (E.port (b + t) % 128)) (C.first + t) d o ≠ 0
    --> e : E.port (b + t + 1) / 128 = portWord (E.rest (E.port (b + t) % 128)) (C.first + t) d o / 128
    --> f : E.port (b + t + 1) % 128 = E.port (b + t) % 128 + 1
    rw [f, sum_range_succ, hF _ (portWord_fields n hd).2.1, add_right_inj]
    --> ⊢ … ∧ linkCoef (E.rest (E.port (b + t) % 128)) lane C.m C.a c = …
    exact portWord_spec n hd hl (k.symm.trans e) hw
  refine (C.spec hC).imp fun X => .imp_right fun h => ?_
  --> X : ℕ → ℝ
  --> h : ∀ (G : ℕ → ℕ → ℝ), (∀ t < C.rawm, ∀ r ≥ OrdMost (MoveLink (C.first + t) / 33554432 / 2), G (MovePort (C.first + t)) r = 0) → ∑ t ∈ range C.rawm, moveCoef (C.first + t) C.m C.a (G (MovePort (C.first + t))) = CellUnit (chartDeg C.c) * ∑ g ∈ range (ListAt (C.w + 1) - ListAt C.w), ∑ u ∈ range 8, have t := 8 * (ListAt C.w + g) + u; X t * G (ListHit t % 256) (ListHit t / 281474976710656)
  --> ⊢ ∑ k ∈ range (E.port (b + C.rawm) % 128), F (E.rest k) = ∑ k ∈ range (E.port b % 128), F (E.rest k) + CellUnit (chartDeg C.c) * E.total X C.w b w lane
  refine .trans ?_ (congrArg _ (h (fun q => portVal w lane (E.port (b + q))) fun t ht r hr => hw.portVal_zero ((S t ht).1.trans hr)))
  --> ⊢ … = … + ∑ t ∈ range C.rawm, moveCoef (C.first + t) C.m C.a (portVal w lane (E.port (b + MovePort (C.first + t))))
  generalize C.rawm = n at S
  --> n : ℕ
  --> S : ∀ t < n, let p := E.port (b + MovePort (C.first + t)); p / 281474976710656 ≤ OrdMost (MoveLink (C.first + t) / 33554432 / 2) ∧ ∑ k ∈ range (E.port (b + t + 1) % 128), F (E.rest k) = ∑ k ∈ range (E.port (b + t) % 128), F (E.rest k) + moveCoef (C.first + t) C.m C.a (portVal w lane p)
  --> ⊢ ∑ k ∈ range (E.port (b + n) % 128), F (E.rest k) = … + ∑ t ∈ range n, …
  induction n with
  --> S : ∀ t < 0, let p := E.port (b + MovePort (C.first + t)); p / 281474976710656 ≤ OrdMost (MoveLink (C.first + t) / 33554432 / 2) ∧ ∑ k ∈ range (E.port (b + t + 1) % 128), F (E.rest k) = ∑ k ∈ range (E.port (b + t) % 128), F (E.rest k) + moveCoef (C.first + t) C.m C.a (portVal w lane p)
  --> ⊢ ∑ k ∈ range (E.port (b + 0) % 128), F (E.rest k) = … + ∑ t ∈ range 0, …
  | zero => simp
  --> S : ∀ t < n + 1, …
  --> ⊢ ∑ k ∈ range (E.port (b + (n + 1)) % 128), F (E.rest k) = … + ∑ t ∈ range (n + 1), …
  | succ n ih => rw [← add_assoc, (S n n.lt_succ_self).2, ih fun t ht => S t (by omega), sum_range_succ, add_assoc]

theorem axis (R : E.Reads j) (hX : Weights X w) (hl : lane < 2) (hb : b < 256) (hz : z ≠ 0 → zoom = 1 ∧ E.IsLine l w b ∧ z = E.quick (E.line l) j)
    (h : E.axis z w b j lane zoom < 1152921504606846976) : |E.axis z w b j lane zoom - 2 ^ 54 - 1024 * zoom * E.total X w b j lane| ≤ (E.rad z w : ℝ) := by
  delta Batch.axis rad at *
  --> h : (if z = 0 then E.wide w b j lane zoom else (1024 * if lane = 0 then z / 32 % 536870912 else z / 17179869184) + 18014123631575040) < 1152921504606846976
  --> ⊢ |↑(if z = 0 then E.wide w b j lane zoom else (1024 * if lane = 0 then z / 32 % 536870912 else z / 17179869184) + 18014123631575040) - 2 ^ 54 - 1024 * ↑zoom * E.total X w b j lane| ≤ ↑(if z = 0 then E.slop w else 1030 * (z % 32))
  by_cases e : z = 0 <;> simp only [e, if_true, if_false] at h ⊢
  --> e : z = 0;  h : E.wide w b j lane zoom < 1152921504606846976
  --> ⊢ |↑(E.wide w b j lane zoom) - 2 ^ 54 - 1024 * ↑zoom * E.total X w b j lane| ≤ ↑(E.slop w)
  · exact wide_spec R hX hb h
  --> e : ¬z = 0
  --> h : (1024 * if lane = 0 then z / 32 % 536870912 else z / 17179869184) + 18014123631575040 < 1152921504606846976
  --> ⊢ |↑(… + 18014123631575040) - 2 ^ 54 - 1024 * ↑zoom * E.total X w b j lane| ≤ ↑(1030 * (z % 32))
  obtain ⟨rfl, L, k⟩ := hz e
  --> hz : z ≠ 0 → 1 = 1 ∧ E.IsLine l w b ∧ z = E.quick (E.line l) j;  L : E.IsLine l w b
  --> k : z = E.quick (E.line l) j  ⊢ |… - 1024 * ↑1 * E.total X w b j lane| ≤ ↑(1030 * (z % 32))
  have := quick_spec R hX hl (k ▸ e) (E.line_spec H.checks.2.2.2.2 L)
  --> this : |↑(if lane = 0 then E.quick (E.line l) j / 32 % 536870912 else E.quick (E.line l) j / 17179869184) - 2 ^ 28 - E.total X w b j lane| ≤ ↑(E.quick (E.line l) j % 32) * 1.005
  rw [← k, abs_le] at this
  --> this : -(↑(z % 32) * 1.005) ≤ ↑(if lane = 0 then z / 32 % 536870912 else z / 17179869184) - 2 ^ 28 - E.total X w b j lane ∧ ↑(if lane = 0 then z / 32 % 536870912 else z / 17179869184) - 2 ^ 28 - E.total X w b j lane ≤ ↑(z % 32) * 1.005
  generalize ite (lane = 0) .. = v at *
  --> v : ℕ;  h : 1024 * v + 18014123631575040 < 1152921504606846976
  --> this : -(↑(z % 32) * 1.005) ≤ ↑v - 2 ^ 28 - E.total X w b j lane ∧ ↑v - 2 ^ 28 - E.total X w b j lane ≤ ↑(z % 32) * 1.005
  --> ⊢ |↑(1024 * v + 18014123631575040) - 2 ^ 54 - 1024 * ↑1 * E.total X w b j lane| ≤ ↑(1030 * (z % 32))
  push_cast; /-> ⊢ |1024 * ↑v + 18014123631575040 - 2 ^ 54 - 1024 * 1 * E.total X w b j lane| ≤ 1030 * ↑(z % 32) -/ exact abs_le.2 ⟨by linarith, by linarith⟩

variable (hi : i < ordLen E.ox) (hj : j < ordLen E.oy)
include hi hj

theorem linkAt_rest (h : k < E.lkn) : E.linkAt i j lane (E.lk k) =
    E.linkAt i j lane (E.rest k) + (if k < 2 then E.diag (E.lk k) else 0 : ℕ) * (UnitOf (2 * E.deg) / 5 * cellReal (sheet (E.job / 2 * 4) i j) lane) := by
  delta rest
  --> ⊢ E.linkAt i j lane (E.lk k) = E.linkAt i j lane (E.lk k - 131072 * if k < 2 then E.diag (E.lk k) else 0) + …
  generalize e : ite (k < 2) _ _ = x
  --> x : ℕ;  e : (if k < 2 then E.diag (E.lk k) else 0) = x
  --> ⊢ E.linkAt i j lane (E.lk k) = E.linkAt i j lane (E.lk k - 131072 * x) + ↑x * …
  obtain rfl | n := eq_or_ne x 0; /-> e : (if k < 2 then E.diag (E.lk k) else 0) = 0  ⊢ E.linkAt i j lane (E.lk k) = E.linkAt i j lane (E.lk k - 131072 * 0) + ↑0 * … -/ simp
  --> n : x ≠ 0
  have := (H.link h).cls; have := (viewPat_mem (H.link h).view_lt).2
  --> this✝ : E.lk k / 4096 % 32 = 2 * #(viewPat (E.lk k / 33554432)) + E.lk k / 33554432 / 8 % 2
  --> this : #(viewPat (E.lk k / 33554432)) ≤ 8
  obtain ⟨f, g, e⟩ : E.lk k % 131072 = 8192 * E.deg ∧ E.lk k / 33554432 = E.job / 2 * 16 ∧ E.lk k / 131072 % 256 - 16 = x := by
    delta diag at e; /-> e : (if k < 2 then if E.lk k % 131072 = 8192 * E.deg ∧ E.lk k / 33554432 = E.job / 2 * 16 then E.lk k / 131072 % 256 - 16 else 0 else 0) = x -/ split_ifs at e <;> tauto
  obtain ⟨hd, hx, e⟩ : E.deg < 9 ∧ x + 16 < 256 ∧ E.lk k = 8192 * E.deg + 131072 * (x + 16) + 536870912 * (E.job / 2) := by
    refine ⟨by clear g e; omega, by omega, ?_⟩
    --> ⊢ E.lk k = 8192 * E.deg + 131072 * (x + 16) + 536870912 * (E.job / 2)
    rw [← Nat.div_div_eq_div_mul _ 131072 256] at g; clear * - f g e n; /-> g : E.lk k / 131072 / 256 = E.job / 2 * 16 -/ omega
  rw [show E.lk k - _ = 8192 * E.deg + 131072 * 16 + 536870912 * (E.job / 2) by omega, e, linkAt_diag H.job hi hj hd hx, linkAt_diag H.job hi hj hd (by decide)]
  --> ⊢ weightOf (x + 16) * UnitOf (2 * E.deg) * … = weightOf 16 * UnitOf (2 * E.deg) * cellReal (sheet (E.job / 2 * 4) i j) lane + ↑x * (UnitOf (2 * E.deg) / 5 * cellReal (sheet (E.job / 2 * 4) i j) lane)
  simp [weightOf]; /-> ⊢ ↑x / 5 * UnitOf (2 * E.deg) * … = … -/ ring

theorem coefAt_eq (hl : lane < 2) : E.coefAt i j lane = laneCoef m P lane (sideWord (2 * E.ox) i) (sideWord (2 * E.oy) j) := by
  obtain ⟨⟨-, x⟩, -, y⟩ := orders H.job H.pat
  --> x : sideMask (2 * E.ox) = mask 0 P;  y : sideMask (2 * E.oy) = mask 1 P
  rw [coefAt, ← decode_sideCode (by simpa), ← decode_sideCode (by simpa)]
  --> ⊢ ∑ k ∈ range E.lkn, E.linkAt i j lane (E.lk k) = laneCoef m P lane (decode (sideMask (2 * E.ox)) (sideCode (2 * E.ox) i)) (decode (sideMask (2 * E.oy)) (sideCode (2 * E.oy) j))
  simp only [linkAt, x, y]
  --> ⊢ ∑ k ∈ range E.lkn, axisCoef (E.lk k) lane (mask 0 P) (mask 1 P) (sideCode (2 * E.ox) i) (sideCode (2 * E.oy) j) = laneCoef m P lane (decode (mask 0 P) (sideCode (2 * E.ox) i)) (decode (mask 1 P) (sideCode (2 * E.oy) j))
  exact sum_axisCoef H.mem H.links (x ▸ isCode_sideCode (by simpa)) (y ▸ isCode_sideCode (by simpa)) hl

theorem mid (hl : lane < 2) (hz : E.Calls zx zy i j zoom) (h : E.mid zx zy i j lane zoom < 1152921504606846976) :
    |E.mid zx zy i j lane zoom - 36591746972385280 - 1024 * zoom * (E.coefAt i j lane / CellUnit E.deg)| ≤ ((E.rad zx (E.wx + i) + E.rad zy (E.wy + j) + 1 : ℕ) : ℝ) := by
  obtain ⟨fx, cx, ex⟩ := H.chart (.inl ⟨rfl, rfl⟩) hi
  --> fx : listFault E.cx i = 0;  cx : IsCol (ListBase E.cx + i) E.ox (sideCode (2 * E.ox) i)
  --> ex : E.cx / 2 = E.ox
  obtain ⟨fy, cy, ey⟩ := H.chart (.inr ⟨rfl, rfl⟩) hj
  --> fy : listFault E.cy j = 0;  cy : IsCol (ListBase E.cy + j) E.oy (sideCode (2 * E.oy) j)
  --> ey : E.cy / 2 = E.oy
  obtain ⟨X, hX, x⟩ := H.sum_ports ⟨E.cx, i⟩ fx cy (.inl rfl) (lane := lane) (F := E.linkAt i j lane) fun l e => by rw [Chart.m, a, ex]; /-> l : ℕ;  e : l / 2048 % 2 = 0  ⊢ E.linkAt i j lane l = linkCoef l lane (sideMask (2 * E.ox)) (sideCode (2 * E.ox) { c := E.cx, i := i }.i) (sideCode (2 * E.oy) j) -/ exact if_pos e
  --> X : ℕ → ℝ;  hX : Weights X { c := E.cx, i := i }.w
  --> x : ∑ k ∈ range (E.port (0 + { c := E.cx, i := i }.rawm) % 128), E.linkAt i j lane (E.rest k) = ∑ k ∈ range (E.port 0 % 128), E.linkAt i j lane (E.rest k) + CellUnit (chartDeg { c := E.cx, i := i }.c) * E.total X { c := E.cx, i := i }.w 0 (ListBase E.cy + j) lane
  obtain ⟨Y, hY, y⟩ := H.sum_ports ⟨E.cy, j⟩ fy cx (.inr rfl) (lane := 1 - lane) (F := E.linkAt i j lane) fun l e => by rw [Chart.m, a, ey]; /-> l : ℕ;  e : l / 2048 % 2 = 1  ⊢ E.linkAt i j lane l = linkCoef l (1 - lane) (sideMask (2 * E.oy)) (sideCode (2 * E.oy) { c := E.cy, i := j }.i) (sideCode (2 * E.ox) i) -/ exact if_neg (by omega)
  --> Y : ℕ → ℝ;  hY : Weights Y { c := E.cy, i := j }.w
  --> y : ∑ k ∈ range (E.port (E.nx + { c := E.cy, i := j }.rawm) % 128), E.linkAt i j lane (E.rest k) = ∑ k ∈ range (E.port E.nx % 128), E.linkAt i j lane (E.rest k) + CellUnit (chartDeg { c := E.cy, i := j }.c) * E.total Y { c := E.cy, i := j }.w E.nx (ListBase E.cx + i) (1 - lane)
  obtain ⟨-, d, n, hd, hn, -⟩ := H.checks
  --> d : chartDeg E.cy = E.deg;  n : E.port E.moves % 128 = E.lkn;  hd : E.dw < 2147483648
  --> hn : E.nx < 256
  have e : E.coefAt i j lane / CellUnit E.deg = E.total X (E.wx + i) 0 (E.wy + j) lane + E.total Y (E.wy + j) E.nx (E.wx + i) (1 - lane) +
      E.dw * cellReal (sheet (E.job / 2 * 4) i j) lane / 2 ^ 23 := by
    rw [zero_add, show E.port 0 = 0 by rw [port]; simp] at x
    --> x : ∑ k ∈ range (E.port { c := E.cx, i := i }.rawm % 128), E.linkAt i j lane (E.rest k) = ∑ k ∈ range (0 % 128), E.linkAt i j lane (E.rest k) + …
    erw [n, x, d] at y
    --> y : ∑ k ∈ range E.lkn, E.linkAt i j lane (E.rest k) = ∑ k ∈ range (0 % 128), E.linkAt i j lane (E.rest k) + CellUnit (chartDeg { c := E.cx, i := i }.c) * E.total X { c := E.cx, i := i }.w 0 (ListBase E.cy + j) lane + CellUnit E.deg * …
    rw [div_eq_iff CellUnit_pos.ne', coefAt, sum_congr rfl fun k hk => H.linkAt_rest hi hj (mem_range.1 hk), sum_add_distrib, y, ← sum_mul, ← Nat.cast_sum, ← sum_filter,
      show {k ∈ range E.lkn | k < 2} = range (min E.lkn 2) by ext; simp, add_mul]
    refine congrArg₂ _ (by simp [Chart.w, wx, wy, deg]; ring) ?_
    --> ⊢ ↑(∑ a ∈ range (min E.lkn 2), E.diag (E.lk a)) * (UnitOf (2 * E.deg) / 5 * …) = ↑E.dw * cellReal (sheet (E.job / 2 * 4) i j) lane / 2 ^ 23 * CellUnit E.deg
    rw [dw, CellUnit]; push_cast; field_simp; /-> ⊢ (∑ x ∈ range (min E.lkn 2), ↑(E.diag (E.lk x))) * UnitOf (2 * E.deg) * … * 2 ^ 23 = (∑ x ∈ range (min E.lkn 2), ↑(E.diag (E.lk x))) * UnitOf (2 * E.deg) * … * 8388608 -/ ring
  have k := (ite_ne_right_iff.1 h.ne).1
  --> k : 0 < scaled (sheet (E.job / 2 * 4) i j) lane zoom ∧ scaled (sheet (E.job / 2 * 4) i j) lane zoom < 4294967296
  rw [show E.mid .. = _ from if_pos k] at h ⊢
  --> h : E.axis zx (E.wx + i) 0 (E.wy + j) lane zoom + E.axis zy (E.wy + j) E.nx (E.wx + i) (1 - lane) zoom + (E.dw * scaled (sheet (E.job / 2 * 4) i j) lane zoom + 4611686018427387904 - 2147483648 * E.dw) / 8192 < 1152921504606846976
  --> ⊢ |↑(E.axis zx (E.wx + i) 0 (E.wy + j) lane zoom + E.axis zy (E.wy + j) E.nx (E.wx + i) (1 - lane) zoom + (E.dw * scaled (sheet (E.job / 2 * 4) i j) lane zoom + 4611686018427387904 - 2147483648 * E.dw) / 8192) - 36591746972385280 - …| ≤ …
  replace x := H.axis (z := zx) (l := i) (zoom := zoom) (w := E.wx + i) (j := E.wy + j) (H.reads cy) hX hl (b := 0) (by decide) (by clear * - hz; unfold Calls IsLine at *; grind) (by omega)
  --> x : |↑(E.axis zx (E.wx + i) 0 (E.wy + j) lane zoom) - 2 ^ 54 - 1024 * ↑zoom * E.total X (E.wx + i) 0 (E.wy + j) lane| ≤ ↑(E.rad zx (E.wx + i))
  replace y := H.axis (z := zy) (l := E.rows + j) (zoom := zoom) (w := E.wy + j) (j := E.wx + i) (lane := 1 - lane) (H.reads cx) hY (by omega) hn (by clear * - hz; unfold Calls IsLine at *; grind) (by omega)
  --> y : |↑(E.axis zy (E.wy + j) E.nx (E.wx + i) (1 - lane) zoom) - 2 ^ 54 - 1024 * ↑zoom * E.total Y (E.wy + j) E.nx (E.wx + i) (1 - lane)| ≤ ↑(E.rad zy (E.wy + j))
  replace k := scaled_spec k
  --> k : ↑(scaled (sheet (E.job / 2 * 4) i j) lane zoom) = 2 ^ 31 + ↑zoom * cellReal (sheet (E.job / 2 * 4) i j) lane
  generalize scaled .. = g at *; generalize eq : _ / 8192 = q
  --> g : ℕ;  h : … + (E.dw * g + 4611686018427387904 - 2147483648 * E.dw) / 8192 < 1152921504606846976
  --> k : ↑g = 2 ^ 31 + ↑zoom * cellReal (sheet (E.job / 2 * 4) i j) lane;  q : ℕ
  --> eq : (E.dw * g + 4611686018427387904 - 2147483648 * E.dw) / 8192 = q
  --> ⊢ |↑(… + q) - 36591746972385280 - …| ≤ …
  have : 8192 * q + 2 ^ 31 * E.dw ≤ E.dw * g + 2 ^ 62 ∧ E.dw * g + 2 ^ 62 ≤ 8192 * (q + 1) + 2 ^ 31 * E.dw := by clear * - eq hd; omega
  rify at this; rw [k] at this; rw [e]; rw [abs_le] at x y ⊢; push_cast
  --> x : -↑(E.rad zx (E.wx + i)) ≤ … ∧ ↑(E.axis zx (E.wx + i) 0 (E.wy + j) lane zoom) - 2 ^ 54 - 1024 * ↑zoom * E.total X (E.wx + i) 0 (E.wy + j) lane ≤ ↑(E.rad zx (E.wx + i))
  --> y : -↑(E.rad zy (E.wy + j)) ≤ … ∧ ↑(E.axis zy (E.wy + j) E.nx (E.wx + i) (1 - lane) zoom) - 2 ^ 54 - 1024 * ↑zoom * E.total Y (E.wy + j) E.nx (E.wx + i) (1 - lane) ≤ ↑(E.rad zy (E.wy + j))
  --> this : 8192 * ↑q + 2 ^ 31 * ↑E.dw ≤ ↑E.dw * (2 ^ 31 + ↑zoom * cellReal (sheet (E.job / 2 * 4) i j) lane) + 2 ^ 62 ∧ ↑E.dw * (2 ^ 31 + ↑zoom * cellReal (sheet (E.job / 2 * 4) i j) lane) + 2 ^ 62 ≤ 8192 * (↑q + 1) + 2 ^ 31 * ↑E.dw
  --> ⊢ (long)
  constructor <;> linarith only [x, y, this]

theorem size (hl : lane < 2) (hz : E.Calls zx zy i j zoom) (h : E.size zx zy i j lane zoom ≠ 0) :
    |E.coefAt i j lane| ≤ E.size zx zy i j lane zoom / 1024 * CellUnit E.deg := by
  have e : E.size zx zy i j lane zoom = let y := E.mid zx zy i j lane zoom
      if y < 1152921504606846976 then (y - 36591746972385280 + (36591746972385280 - y) + (E.rad zx (E.wx + i) + E.rad zy (E.wy + j) + 1)) / zoom + 1 else 0 := rfl
  replace h := (ite_ne_right_iff.1 (e ▸ h)).1
  --> h : E.mid zx zy i j lane zoom < 1152921504606846976
  have k := abs_le.1 (H.mid hi hj hl hz h)
  --> k : -↑(E.rad zx (E.wx + i) + E.rad zy (E.wy + j) + 1) ≤ ↑(E.mid zx zy i j lane zoom) - 36591746972385280 - 1024 * ↑zoom * (E.coefAt i j lane / CellUnit E.deg) ∧ ↑(E.mid zx zy i j lane zoom) - 36591746972385280 - 1024 * ↑zoom * (E.coefAt i j lane / CellUnit E.deg) ≤ ↑(E.rad zx (E.wx + i) + E.rad zy (E.wy + j) + 1)
  have z : 0 < zoom := by obtain h | h := hz <;> simp only [h.2.2, one_pos]
  generalize E.mid .. = y, E.rad .. + _ + 1 = r, E.size .. = s at *
  --> y r s : ℕ;  e : s = let y := y; if y < 1152921504606846976 then (… + r) / zoom + 1 else 0
  --> h : y < 1152921504606846976;  k : -↑r ≤ ↑y - 36591746972385280 - … ∧ ↑y - 36591746972385280 - … ≤ ↑r
  --> ⊢ |E.coefAt i j lane| ≤ ↑s / 1024 * CellUnit E.deg
  have := (Nat.lt_mul_div_succ _ z).trans_eq (congrArg _ (e.trans (if_pos h)).symm)
  --> this : y - 36591746972385280 + (36591746972385280 - y) + r < zoom * s
  replace : y + r ≤ zoom * s + 36591746972385280 ∧ 36591746972385280 + r ≤ zoom * s + y := by omega
  rify at this z
  --> this : ↑y + ↑r ≤ ↑zoom * ↑s + 36591746972385280 ∧ 36591746972385280 + ↑r ≤ ↑zoom * ↑s + ↑y
  --> z : 0 < ↑zoom
  rw [← div_le_iff₀ CellUnit_pos, ← abs_of_pos CellUnit_pos, ← abs_div, abs_le]
  --> ⊢ -(↑s / 1024) ≤ E.coefAt i j lane / CellUnit E.deg ∧ E.coefAt i j lane / CellUnit E.deg ≤ ↑s / 1024
  constructor <;> refine le_of_mul_le_mul_left ?_ z <;> linarith only [this, k]

theorem bound (hl : lane < 2) (h : E.bound i j lane ≠ 0) : |E.coefAt i j lane| ≤ E.bound i j lane * CellUnit E.deg := by
  have e : E.bound i j lane = (E.size (ite ..) (ite ..) i j lane 1 + 1023) / 1024 := rfl
  refine (H.size hi hj hl (.inr ⟨rfl, rfl, rfl⟩) (by omega)).trans (mul_le_mul_of_nonneg_right ?_ CellUnit_pos.le)
  --> ⊢ ↑(E.size (if i < E.rows then E.quick (E.line i) (E.wy + j) else 0) (if j < E.cols then E.quick (E.line (E.rows + j)) (E.wx + i) else 0) i j lane 1) / 1024 ≤ ↑(E.bound i j lane)
  rw [div_le_iff₀ (by norm_num)]; norm_cast; /-> ⊢ E.size … … i j lane 1 ≤ E.bound i j lane * 1024 -/ omega

theorem fine (hl : lane < 2) : E.fine i j lane ≠ 0 → |E.coefAt i j lane| ≤ E.fine i j lane / 1024 * CellUnit E.deg := by
  rw [Batch.fine]; split_ifs <;> exact H.size hi hj hl (.inl (by decide))

theorem cell (hl : lane < 2) (e : E.cell i j = c) (h : c ≠ 0) :
    |(if lane = 0 then c / 256 % 268435456 else c / 68719476736 : ℕ) - 134217728 - E.coefAt i j lane / CellUnit E.deg| ≤ ((c % 256 : ℕ) : ℝ) := by
  obtain ⟨zx, zy, hz, k⟩ : ∃ zx zy, E.Calls zx zy i j 1 ∧ c = let a l := (E.mid zx zy i j l 1 + 512) / 1024 - 35733993684992
      let e := (E.rad zx (E.wx + i) + E.rad zy (E.wy + j) + 1 + 1535) / 1024
      if 0 < a 0 ∧ a 0 < 268435456 ∧ 0 < a 1 ∧ a 1 < 268435456 ∧ e < 256 then e + 256 * a 0 + 68719476736 * a 1 else 0 := ⟨_, _, .inr ⟨rfl, rfl, rfl⟩, e.symm⟩
  have M := H.mid hi hj hl hz
  --> M : E.mid zx zy i j lane 1 < 1152921504606846976 → |↑(E.mid zx zy i j lane 1) - 36591746972385280 - 1024 * ↑1 * (E.coefAt i j lane / CellUnit E.deg)| ≤ ↑(E.rad zx (E.wx + i) + E.rad zy (E.wy + j) + 1)
  generalize E.mid zx zy i j = y, E.rad .. + _ + 1 = r at *
  --> y : ℕ → ℕ → ℕ;  r : ℕ
  --> k : c = let a := fun l => (y l 1 + 512) / 1024 - 35733993684992; let e := (r + 1535) / 1024; …
  --> M : y lane 1 < 1152921504606846976 → |↑(y lane 1) - 36591746972385280 - …| ≤ ↑r
  extract_lets a d at k
  --> a : ℕ → ℕ;  d : ℕ
  --> k : c = if 0 < a 0 ∧ a 0 < 268435456 ∧ 0 < a 1 ∧ a 1 < 268435456 ∧ d < 256 then d + 256 * a 0 + 68719476736 * a 1 else 0
  replace h := (ite_ne_right_iff.1 (k ▸ h)).1
  --> h : 0 < a 0 ∧ a 0 < 268435456 ∧ 0 < a 1 ∧ a 1 < 268435456 ∧ d < 256
  rw [if_pos h] at k
  --> k : c = d + 256 * a 0 + 68719476736 * a 1
  rw [← c.div_div_eq_div_mul 256 268435456, show c = d + 256 * (a 0 + 268435456 * a 1) by omega]
  --> ⊢ |↑(if lane = 0 then (d + 256 * (a 0 + 268435456 * a 1)) / 256 % 268435456 else (d + 256 * (a 0 + 268435456 * a 1)) / 256 / 268435456) - 134217728 - E.coefAt i j lane / CellUnit E.deg| ≤ ↑((d + 256 * (a 0 + 268435456 * a 1)) % 256)
  simp only [unpack h.2.1, unpack h.2.2.2.2]
  --> ⊢ |↑(if lane = 0 then a 0 else a 1) - 134217728 - E.coefAt i j lane / CellUnit E.deg| ≤ ↑d
  obtain ⟨e, p⟩ : (if lane = 0 then a 0 else a 1) = a lane ∧ 0 < a lane := by interval_cases lane <;> simp [h]
  obtain ⟨l, k⟩ : y lane 1 < 1152921504606846976 ∧ r + 512 ≤ 1024 * d ∧ 1024 * (a lane + 35733993684992) ≤ y lane 1 + 512 ∧ y lane 1 ≤ 1024 * (a lane + 35733993684992) + 512 := by
    have : a lane < 268435456 := by interval_cases lane <;> simp [h]
    clear * - this p; unfold a at *; /-> p : 0 < (y lane 1 + 512) / 1024 - 35733993684992;  this : (y lane 1 + 512) / 1024 - 35733993684992 < 268435456  ⊢ y lane 1 < 1152921504606846976 ∧ r + 512 ≤ 1024 * d ∧ 1024 * ((y lane 1 + 512) / 1024 - 35733993684992 + 35733993684992) ≤ y lane 1 + 512 ∧ y lane 1 ≤ 1024 * ((y lane 1 + 512) / 1024 - 35733993684992 + 35733993684992) + 512 -/ omega
  rify at k; rw [e, abs_le]; replace M := abs_le.1 (M l); push_cast at M
  --> k : ↑r + 512 ≤ 1024 * ↑d ∧ 1024 * (↑(a lane) + 35733993684992) ≤ ↑(y lane 1) + 512 ∧ ↑(y lane 1) ≤ 1024 * (↑(a lane) + 35733993684992) + 512
  --> M : -↑r ≤ ↑(y lane 1) - 36591746972385280 - 1024 * 1 * … ∧ ↑(y lane 1) - 36591746972385280 - 1024 * 1 * (E.coefAt i j lane / CellUnit E.deg) ≤ ↑r
  --> ⊢ -↑d ≤ ↑(a lane) - 134217728 - E.coefAt i j lane / CellUnit E.deg ∧ ↑(a lane) - 134217728 - E.coefAt i j lane / CellUnit E.deg ≤ ↑d
  constructor <;> linarith only [k, M]

end Ok

end

end W.Batch
end

section -- W.Bet
/-!
# Bets

The test is a product of independent nonnegative factors with expectations at most `exp (-x)`, where the `x` add up to the
quantity to be bounded. A factor that is only evaluated at some rate needs the stronger, linear bound `1 - x / rate`.
-/

namespace W

open Finset Pr

structure Bet (Y : Draw → ℝ) (c : ℝ) : Prop where
  simple : Simple Y
  nonneg : ∀ d, 0 ≤ Y d
  le : E Y ≤ c

def Wins (Y : Draw → ℝ) (x : ℝ) : Prop := Bet Y (Real.exp (-x))

/-- `Y` answers for `x` if it is called with probability `ρ`, or exactly once for `1 < ρ`. -/
structure Serves (Y : Draw → ℝ) (ρ x : ℝ) : Prop where
  sure : 1 < ρ → Wins Y x
  lin : ρ ≤ 1 → ∃ t, x ≤ ρ * t ∧ (ρ ≠ 0 → Bet Y (1 - t))

def Enough (ρ ν : ℝ) : Prop := ρ ≤ 1 → ν ≤ ρ

/-- The event `A` has probability `c`, and is independent of part `j`. -/
def Coin (j : ℕ) (A : Draw → Prop) (c : ℝ) : Prop := ∃ I : Draw → ℝ, Simple I ∧ (∀ d, A d ∧ I d = 1 ∨ ¬A d ∧ I d = 0) ∧
  ∀ Y : Draw → ℝ, Simple Y → E (fun d => I d * Y (part d j)) = c * E Y

/-- Item `k` owns the ticket `r`, if `k < n`, and otherwise none does. -/
def Finds (w : ℕ → ℝ) (n : ℕ) (r : ℝ) (k : ℕ) : Prop := ∀ i ≤ n, k < i ↔ r < ∑ j ∈ range i, w j

variable {X Y Z : Draw → ℝ} {F : ℕ → Draw → ℝ} {A B : Draw → Prop} {b c x y ρ ν : ℝ} {j n N U : ℕ} {t : ℕ → ℝ} {w : ℕ → ℕ}

theorem Coin.none (h : ∀ d, ¬A d) : Coin j A 0 := ⟨_, .const 0, by simpa, by simp⟩

theorem Coin.int (h : n ≤ N) : Coin j (randint · j N < n) (n / N) := by
  obtain rfl | hN := N.eq_zero_or_pos
  --> h : n ≤ 0  ⊢ Coin j (fun x => randint x j 0 < n) (↑n / ↑0)
  · simpa using Coin.none (by omega)
  --> hN : N > 0
  refine ⟨fun d => if randint d j N < n then 1 else 0, by simple, by grind, fun Y hY => ?_⟩
  --> Y : Draw → ℝ;  hY : Simple Y
  --> ⊢ (E fun d => (fun d => if randint d j N < n then 1 else 0) d * Y (part d j)) = ↑n / ↑N * E Y
  rw [E_cond_randint j N hN]
  --> ⊢ (∑ k ∈ range N, E fun d => (if k < n then 1 else 0) * Y (part d j)) / ↑N = ↑n / ↑N * E Y
  simp only [E_const_mul, E_part j Y, ← sum_mul, sum_boole, show {k ∈ range N | k < n} = range n by grind, card_range]
  --> ⊢ ↑n * E Y / ↑N = ↑n / ↑N * E Y
  ring

theorem Coin.real (h0 : 0 ≤ c) (h : c ≤ b) : Coin j (uniform · j * b < c) (c / b) := by
  obtain rfl | hb := (h0.trans h).eq_or_lt
  --> h : c ≤ 0  ⊢ Coin j (fun x => uniform x j * 0 < c) (c / 0)
  · simpa using Coin.none fun _ => h.not_gt
  --> hb : 0 < b
  refine ⟨fun d => coin d j (c / b), by simple, fun d => by simp [coin, lt_div_iff₀ hb, lt_or_ge], fun Y hY => ?_⟩
  --> Y : Draw → ℝ;  hY : Simple Y
  --> ⊢ (E fun d => (fun d => ↑(coin d j (c / b))) d * Y (part d j)) = c / b * E Y
  rw [E_cond_coin j (c / b) (by positivity) (div_le_one_of_le₀ h hb.le)]
  --> ⊢ ((c / b * E fun d => ↑1 * Y (part d j)) + (1 - c / b) * E fun d => ↑0 * Y (part d j)) = c / b * E Y
  simp [E_part j Y]

theorem Finds.scan {α : Type} [LT α] [Sub α] [DecidableLT α] (φ : α → ℝ) {w : ℕ → α} (f : ℕ → α → ℕ → ℕ)
    (h : ∀ e r k, f e r k = if r < w k then k else if e < 2 then k + 1 else f (e - 1) (r - w k) (k + 1))
    (hφ : ∀ a b, (a < b ↔ φ a < φ b) ∧ (¬a < b → φ (a - b) = φ a - φ b)) (hw : ∀ i, 0 ≤ φ (w i)) (r : α) (hr : 0 ≤ φ r) :
    Finds (φ <| w ·) n (φ r) (f n r 0) := by
  intro i hi
  --> i : ℕ;  hi : i ≤ n  ⊢ f n r 0 < i ↔ φ r < ∑ j ∈ range i, (fun x => φ (w x)) j
  have m {a b} (h : a ≤ b) := sum_le_sum_of_subset_of_nonneg (range_mono h) fun i _ _ => hw i
  --> m : ∀ {a b : ℕ}, a ≤ b → ∑ i ∈ range a, φ (w i) ≤ ∑ i ∈ range b, φ (w i)
  suffices ∀ e k r, k + e = n → 0 ≤ φ r → (f e r k < i ↔ φ r + ∑ j ∈ range k, φ (w j) < ∑ j ∈ range i, φ (w j)) by
    --> this : ∀ (e k : ℕ) (r : α), k + e = n → 0 ≤ φ r → (f e r k < i ↔ φ r + ∑ j ∈ range k, φ (w j) < ∑ j ∈ range i, φ (w j))
    simpa [hr] using this n 0 r
  intro e
  --> e : ℕ
  --> ⊢ ∀ (k : ℕ) (r : α), k + e = n → 0 ≤ φ r → (f e r k < i ↔ φ r + ∑ j ∈ range k, φ (w j) < ∑ j ∈ range i, φ (w j))
  induction e using Nat.strong_induction_on with | _ e ih => ?_
  --> ih : ∀ m < e, ∀ (k : ℕ) (r : α), k + m = n → 0 ≤ φ r → (f m r k < i ↔ φ r + ∑ j ∈ range k, φ (w j) < ∑ j ∈ range i, φ (w j))
  intro k r hk hr
  --> hr✝ : 0 ≤ φ r✝;  k : ℕ;  hk : k + e = n
  --> ⊢ f e r k < i ↔ φ r + ∑ j ∈ range k, φ (w j) < ∑ j ∈ range i, φ (w j)
  have a := @m i k
  --> a : i ≤ k → ∑ i ∈ range i, φ (w i) ≤ ∑ i ∈ range k, φ (w i)
  have b := @m (k + 1) i
  --> b : k + 1 ≤ i → ∑ i ∈ range (k + 1), φ (w i) ≤ ∑ i ∈ range i, φ (w i)
  have := hw k
  --> this : 0 ≤ φ (w k)
  have := sum_range_succ (φ <| w ·) k
  --> this : ∑ x ∈ range (k + 1), φ (w x) = ∑ x ∈ range k, φ (w x) + φ (w k)
  have c := hφ r (w k)
  --> c : (r < w k ↔ φ r < φ (w k)) ∧ (¬r < w k → φ (r - w k) = φ r - φ (w k))
  replace ih := (ih (e - 1) · (k + 1) (r - w k))
  --> ih : e - 1 < e → k + 1 + (e - 1) = n → 0 ≤ φ (r - w k) → (f (e - 1) (r - w k) (k + 1) < i ↔ φ (r - w k) + ∑ j ∈ range (k + 1), φ (w j) < ∑ j ∈ range i, φ (w j))
  rw [h]
  --> ⊢ (if r < w k then k else if e < 2 then k + 1 else f (e - 1) (r - w k) (k + 1)) < i ↔ …
  clear h hφ m hw
  by_cases i = k + 1 <;> grind only

theorem Finds.natScan (f : ℕ → ℕ → ℕ → ℕ)
    (h : ∀ e r k, f e r k = if r < w k then k else if e < 2 then k + 1 else f (e - 1) (r - w k) (k + 1)) (r : ℕ) :
    Finds (w ·) n r (f n r 0) := scan Nat.cast f h (by simp +contextual) (by simp) r (by simp)

theorem Finds.search {r : ℕ} (f : ℕ → ℕ) (h : ∀ z, f z = if z = 0 then r + 1 else if f (z - 1) = 0 then 0 else f (z - 1) - w (z - 1)) :
    Finds (w ·) n r (∑ z ∈ range n, min (f (z + 1)) 1) := by
  have e (z) : f z = r + 1 - ∑ j ∈ range z, w j := by
    induction z with rw [h]
    --> ⊢ (if 0 = 0 then r + 1 else if f (0 - 1) = 0 then 0 else f (0 - 1) - w (0 - 1)) = r + 1 - ∑ j ∈ range 0, w j
    | zero => rfl
    --> ih : f z = r + 1 - ∑ j ∈ range z, w j
    --> ⊢ (if z + 1 = 0 then r + 1 else if f (z + 1 - 1) = 0 then 0 else f (z + 1 - 1) - w (z + 1 - 1)) = r + 1 - ∑ j ∈ range (z + 1), w j
    | succ z ih => clear h; grind [sum_range_succ]
  suffices ∑ z ∈ range n, min (f (z + 1)) 1 ≤ n ∧ ∀ i ≤ n, ∑ z ∈ range n, min (f (z + 1)) 1 < i ↔ r < ∑ j ∈ range i, w j from
    fun i hi => (this.2 i hi).trans (by rw [← Nat.cast_sum, Nat.cast_lt])
  induction n with
  --> ⊢ ∑ z ∈ range 0, min (f (z + 1)) 1 ≤ 0 ∧ ∀ i ≤ 0, ∑ z ∈ range 0, min (f (z + 1)) 1 < i ↔ r < ∑ j ∈ range i, w j
  | zero => simp
  | succ n ih =>
    --> ih : ∑ z ∈ range n, min (f (z + 1)) 1 ≤ n ∧ ∀ i ≤ n, ∑ z ∈ range n, min (f (z + 1)) 1 < i ↔ r < ∑ j ∈ range i, w j
    --> ⊢ ∑ z ∈ range (n + 1), min (f (z + 1)) 1 ≤ n + 1 ∧ ∀ i ≤ n + 1, ∑ z ∈ range (n + 1), min (f (z + 1)) 1 < i ↔ r < ∑ j ∈ range i, w j
    have := e (n + 1)
    --> this : f (n + 1) = r + 1 - ∑ j ∈ range (n + 1), w j
    have := sum_range_succ w n
    --> this : ∑ x ∈ range (n + 1), w x = ∑ x ∈ range n, w x + w n
    have := ih.2 n le_rfl
    --> this : ∑ z ∈ range n, min (f (z + 1)) 1 < n ↔ r < ∑ j ∈ range n, w j
    rw [sum_range_succ]
    --> ⊢ ∑ x ∈ range n, min (f (x + 1)) 1 + min (f (n + 1)) 1 ≤ n + 1 ∧ ∀ i ≤ n + 1, ∑ x ∈ range n, min (f (x + 1)) 1 + min (f (n + 1)) 1 < i ↔ r < ∑ j ∈ range i, w j
    refine ⟨by omega, fun i hi => ?_⟩
    --> i : ℕ;  hi : i ≤ n + 1
    obtain rfl | _ := hi.eq_or_lt
    --> hi : n + 1 ≤ n + 1
    --> ⊢ ∑ x ∈ range n, min (f (x + 1)) 1 + min (f (n + 1)) 1 < n + 1 ↔ r < ∑ j ∈ range (n + 1), w j
    exacts [by omega, by have := ih.2 i; /-> hi : i ≤ n + 1;  h✝ : i < n + 1;  this : i ≤ n → (∑ z ∈ range n, min (f (z + 1)) 1 < i ↔ r < ∑ j ∈ range i, w j)  ⊢ ∑ x ∈ range n, min (f (x + 1)) 1 + min (f (n + 1)) 1 < i ↔ r < ∑ j ∈ range i, w j -/ omega]

namespace Bet

theorem one : Bet (fun _ => 1) (1 - 0) := ⟨.const 1, by simp, by simp⟩

theorem mono (h : Bet Y c) (H : c ≤ b) : Bet Y b := ⟨h.1, h.2, h.3.trans H⟩

theorem wins (h : Bet Y (1 - x)) (H : y ≤ x) : Wins Y y := h.mono (by grw [← H, Real.one_sub_le_exp_neg])

theorem part (h : Bet Y c) (i : ℕ) : Bet (fun d => Y (part d i)) c :=
  ⟨.comp_part _ _ h.1, fun _ => h.2 _, (E_part i Y h.1).trans_le h.3⟩

theorem affine (h : Bet Y c) (hx : 0 ≤ x) (hb : 0 ≤ b) : Bet (fun d => x + b * Y d) (x + b * c) := by
  obtain ⟨h1, h2, h3⟩ := h
  --> h1 : Simple Y;  h2 : ∀ (d : Draw), 0 ≤ Y d;  h3 : E Y ≤ c
  exact ⟨by simple, fun d => by positivity [h2 d], by rw [E_add, E_const, E_const_mul]; /-> ⊢ x + b * E Y ≤ x + b * c -/ grw [h3]⟩

theorem step (hX : Bet X (1 - x)) (hA : Coin j A c) (hB : Coin j B (c + ρ)) (h0 : 0 ≤ ρ) (hY : ρ ≠ 0 → Bet Y (1 - y))
    (h : ∀ d, (A d ↔ B d) ∧ Z d = X d ∨ ¬A d ∧ B d ∧ ρ ≠ 0 ∧ X d = 1 ∧ Z d = Y (Chance.part d j)) : Bet Z (1 - (x + ρ * y)) := by
  by_cases e : ρ = 0
  --> e : ρ = 0
  · simpa [e, show Z = X from funext fun d => ((h d).resolve_right (·.2.2.1 e)).2]
  --> e : ¬ρ = 0
  obtain ⟨⟨I, _, hI, a⟩, ⟨J, _, hJ, b⟩, ⟨_, x1, x2⟩, y0, y1, y2⟩ := And.intro hA (And.intro hB (And.intro hX (hY e)))
  --> I : Draw → ℝ;  left✝¹ : Simple I;  hI : ∀ (d : Draw), A d ∧ I d = 1 ∨ ¬A d ∧ I d = 0
  --> a : ∀ (Y : Draw → ℝ), Simple Y → (E fun d => I d * Y (Chance.part d j)) = c * E Y;  J : Draw → ℝ
  --> left✝ : Simple J;  hJ : ∀ (d : Draw), B d ∧ J d = 1 ∨ ¬B d ∧ J d = 0
  --> b : ∀ (Y : Draw → ℝ), Simple Y → (E fun d => J d * Y (Chance.part d j)) = (c + ρ) * E Y
  --> simple✝ : Simple X;  x1 : ∀ (d : Draw), 0 ≤ X d;  x2 : E X ≤ 1 - x;  y0 : Simple Y
  --> y1 : ∀ (d : Draw), 0 ≤ Y d;  y2 : E Y ≤ 1 - y
  have p (d) : 0 ≤ Z d := by obtain h | h := h d <;> simp only [h, x1, y1]
  obtain rfl : Z = fun d => X d + (J d * (Y (Chance.part d j) - 1) - I d * (Y (Chance.part d j) - 1)) := by
    ext d; /-> d : Draw  ⊢ Z d = X d + (J d * (Y (Chance.part d j) - 1) - I d * (Y (Chance.part d j) - 1)) -/ obtain a | a := hI d <;> obtain b | b := hJ d <;> have := h d <;> simp [a, b] at this <;> simp [a, b, this]
  --> ⊢ Bet (fun d => X d + (J d * (Y (Chance.part d j) - 1) - I d * (Y (Chance.part d j) - 1))) (1 - (x + ρ * y))
  refine ⟨by simple, p, ?_⟩
  --> ⊢ (E fun d => X d + (J d * (Y (Chance.part d j) - 1) - I d * (Y (Chance.part d j) - 1))) ≤ 1 - (x + ρ * y)
  rw [E_add, E_sub, a _ (y0.map (· - 1)), b _ (y0.map (· - 1)), E_sub, E_const]
  --> ⊢ E X + ((c + ρ) * (E Y - 1) - c * (E Y - 1)) ≤ 1 - (x + ρ * y)
  nlinarith

theorem coin [DecidablePred A] (hY : ρ ≠ 0 → Bet Y (1 - y)) (hA : Coin j A ρ) (h0 : 0 ≤ ρ) (h : ∀ d, A d → ρ ≠ 0) :
    Bet (fun d => if A d then Y (Chance.part d j) else 1) (1 - ρ * y) :=
  zero_add (ρ * y) ▸ one.step (.none fun _ => not_false) (by rwa [zero_add]) h0 hY fun d => by by_cases e : A d <;> simp [e, h d]

theorem pick {w : ℕ → ℝ} {R : Draw → ℝ} {ξ : Draw → ℕ} (hb : 0 < b) (hw : ∀ i, 0 ≤ w i) (hf : ∀ d, Finds w n (R d) (ξ d))
    (hC : ∀ i ≤ n, Coin j (R · < ∑ k ∈ range i, w k) ((∑ k ∈ range i, w k) / b)) (H : ∀ i < n, w i ≠ 0 → Bet (F i) (1 - t i)) :
    Bet (fun d => if ξ d < n then F (ξ d) (Chance.part d j) else 1) (1 - ∑ i ∈ range n, w i / b * t i) := by
  induction n with
  --> hf : ∀ (d : Draw), Finds w 0 (R d) (ξ d)
  --> hC : ∀ i ≤ 0, Coin j (fun x => R x < ∑ k ∈ range i, w k) ((∑ k ∈ range i, w k) / b)
  --> H : ∀ i < 0, w i ≠ 0 → Bet (F i) (1 - t i)
  --> ⊢ Bet (fun d => if ξ d < 0 then F (ξ d) (Chance.part d j) else 1) (1 - ∑ i ∈ range 0, w i / b * t i)
  | zero => exact one
  | succ n ih =>
    --> ih : (∀ (d : Draw), Finds w n (R d) (ξ d)) → (∀ i ≤ n, Coin j (fun x => R x < ∑ k ∈ range i, w k) ((∑ k ∈ range i, w k) / b)) → (∀ i < n, w i ≠ 0 → Bet (F i) (1 - t i)) → Bet (fun d => if ξ d < n then F (ξ d) (Chance.part d j) else 1) (1 - ∑ i ∈ range n, w i / b * t i)
    --> hf : ∀ (d : Draw), Finds w (n + 1) (R d) (ξ d)
    --> hC : ∀ i ≤ n + 1, Coin j (fun x => R x < ∑ k ∈ range i, w k) ((∑ k ∈ range i, w k) / b)
    --> H : ∀ i < n + 1, w i ≠ 0 → Bet (F i) (1 - t i)
    --> ⊢ Bet (fun d => if ξ d < n + 1 then F (ξ d) (Chance.part d j) else 1) (1 - ∑ i ∈ range (n + 1), w i / b * t i)
    have h := hC _ le_rfl
    --> h : Coin j (fun x => R x < ∑ k ∈ range (n + 1), w k) ((∑ k ∈ range (n + 1), w k) / b)
    rw [sum_range_succ] at h ⊢
    --> h : Coin j (fun x => R x < ∑ x ∈ range n, w x + w n) ((∑ x ∈ range n, w x + w n) / b)
    --> ⊢ Bet … (1 - (∑ x ∈ range n, w x / b * t x + w n / b * t n))
    refine (ih (fun d i h => hf d i h.step) (fun i h => hC i h.step) fun i h => H i (by omega)).step (hC n n.le_succ) (add_div _ _ b ▸ h)
      (by positivity [hw n]) (fun h => H n n.lt_succ_self (left_ne_zero_of_mul h)) fun d => ?_
    --> d : Draw
    --> ⊢ ((R d < ∑ k ∈ range n, w k ↔ R d < ∑ x ∈ range n, w x + w n) ∧ (if ξ d < n + 1 then F (ξ d) (Chance.part d j) else 1) = if ξ d < n then F (ξ d) (Chance.part d j) else 1) ∨ ¬R d < ∑ k ∈ range n, w k ∧ R d < ∑ x ∈ range n, w x + w n ∧ w n / b ≠ 0 ∧ (if ξ d < n then F (ξ d) (Chance.part d j) else 1) = 1 ∧ (if ξ d < n + 1 then F (ξ d) (Chance.part d j) else 1) = F n (Chance.part d j)
    have h := And.intro (hf d n) (hf d (n + 1))
    --> h : (n ≤ n + 1 → (ξ d < n ↔ R d < ∑ j ∈ range n, w j)) ∧ (n + 1 ≤ n + 1 → (ξ d < n + 1 ↔ R d < ∑ j ∈ range (n + 1), w j))
    rw [sum_range_succ, div_ne_zero_iff] at *
    --> h : … ∧ (n + 1 ≤ n + 1 → (ξ d < n + 1 ↔ R d < ∑ x ∈ range n, w x + w n))
    --> ⊢ … ∨ ¬R d < ∑ k ∈ range n, w k ∧ R d < ∑ x ∈ range n, w x + w n ∧ (w n ≠ 0 ∧ b ≠ 0) ∧ …
    generalize ξ d = k, R d = r at *
    --> k : ℕ;  r : ℝ
    --> h : (n ≤ n + 1 → (k < n ↔ r < ∑ j ∈ range n, w j)) ∧ (n + 1 ≤ n + 1 → (k < n + 1 ↔ r < ∑ x ∈ range n, w x + w n))
    --> ⊢ ((r < ∑ k ∈ range n, w k ↔ r < ∑ x ∈ range n, w x + w n) ∧ (if k < n + 1 then F k (Chance.part d j) else 1) = if k < n then F k (Chance.part d j) else 1) ∨ ¬r < ∑ k ∈ range n, w k ∧ r < ∑ x ∈ range n, w x + w n ∧ (w n ≠ 0 ∧ b ≠ 0) ∧ (if k < n then F k (Chance.part d j) else 1) = 1 ∧ (if k < n + 1 then F k (Chance.part d j) else 1) = F n (Chance.part d j)
    obtain e | rfl | e := lt_trichotomy k n <;> generalize F k _ = z <;> clear ih hf hC H hw <;> grind only

theorem serves (h : Bet Y (1 - x)) (hρ : ρ ≤ 1) : Serves Y ρ (ρ * x) := ⟨(hρ.not_gt · |>.elim), fun _ => ⟨x, le_rfl, fun _ => h⟩⟩

end Bet

namespace Wins

theorem const (h : 0 ≤ c) (H : c ≤ Real.exp (-x)) : Wins (fun _ => c) x := ⟨.const c, fun _ => h, by simpa⟩

theorem zero : Wins (fun _ => 0) x := const le_rfl (Real.exp_nonneg _)

theorem of_le (h : Wins Y x) (H : y ≤ x) : Wins Y y := h.mono (by gcongr)

theorem ite {p : Prop} {_ : Decidable p} (h : p → Wins X c) (H : ¬p → Wins Y c) : Wins (fun d => if p then X d else Y d) c := by
  split_ifs with e
  --> e : p  ⊢ Wins (fun d => X d) c
  exacts [h e, H e]

theorem mul (hX : Wins X x) (hY : Wins Y y) (p : ℕ → Prop) (u : Slots p X := by uses) (v : Slots (¬p ·) Y := by uses) :
    Wins (fun d => X d * Y d) (x + y) := by
  refine ⟨by have := hX.1; have := hY.1; simple, fun _ => mul_nonneg (hX.2 _) (hY.2 _), ?_⟩
  --> ⊢ (E fun d => X d * Y d) ≤ Real.exp (-(x + y))
  rw [E_mul p u v hX.1 hY.1, neg_add, Real.exp_add]
  --> ⊢ E X * E Y ≤ Real.exp (-x) * Real.exp (-y)
  exact mul_le_mul hX.3 hY.3 (E_nonneg hY.2) (Real.exp_nonneg _)

theorem pair (hX : Wins X x) (hY : Wins Y y) : Wins (fun d => X (part d 0) * Y (part d 1)) (x + y) := mul (hX.part 0) (hY.part 1) (· = 0)

theorem slots (h : ∀ i < n, Wins (F i) (t i)) (u : ∀ i, Slots (· = i) (F i) := by uses) :
    Wins (fun d => ∏ i ∈ range n, F i d) (∑ i ∈ range n, t i) := by
  simp only [← mem_range] at h
  --> h : ∀ i ∈ range n, Wins (F i) (t i)
  refine ⟨.prod _ _ _ fun i hi => (h i hi).1, fun d => prod_nonneg fun i hi => (h i hi).2 d, ?_⟩
  --> ⊢ (E fun d => ∏ i ∈ range n, F i d) ≤ Real.exp (-∑ i ∈ range n, t i)
  rw [E_prod (fun i _ => u i) fun i hi => (h i hi).1, ← sum_neg_distrib, Real.exp_sum]
  --> ⊢ ∏ i ∈ range n, E (F i) ≤ ∏ x ∈ range n, Real.exp (-t x)
  exact prod_le_prod (fun i hi => E_nonneg (h i hi).2) fun i hi => (h i hi).3

theorem prod (h : ∀ i < n, Wins (F i) (t i)) : Wins (fun d => ∏ i ∈ range n, F i (part d i)) (∑ i ∈ range n, t i) :=
  slots fun i hi => (h i hi).part i

open MeasureTheory in
theorem le_of_passes (h : Wins Y x) (hA : (1 : ℝ) / 10 ^ 9 < law.real {d | A d}) (hb : ∀ d, A d → 1000000000 * Real.exp (-b) ≤ Y d) : x ≤ b := by
  have := (mul_meas_ge_le_integral_of_nonneg (.of_forall h.2) h.1.integrable (1000000000 * Real.exp (-b))).trans h.3
  --> this : 1000000000 * Real.exp (-b) * law.real {x | 1000000000 * Real.exp (-b) ≤ Y x} ≤ Real.exp (-x)
  grw [← measureReal_mono (s₁ := {d | A d}) (s₂ := {d | _ ≤ Y d}) hb, ← hA] at this
  --> this : 1000000000 * Real.exp (-b) * (1 / 10 ^ 9) < Real.exp (-x)
  exact le_of_neg_le_neg (Real.exp_le_exp.1 (by linarith))

end Wins

theorem Enough.min (h : Enough ρ ν) (H : ν ≤ c) : Enough (min ρ c) ν := by grind [Enough]

theorem Enough.nonneg (h : Enough ρ ν) (H : 0 ≤ ν) : 0 ≤ ρ := by grind [Enough]

namespace Serves

theorem of_le (h : Serves Y ρ x) (H : y ≤ x) : Serves Y ρ y := ⟨(h.1 · |>.of_le H), (h.2 · |>.imp fun _ => .imp_left H.trans)⟩

theorem thin [DecidablePred A] (h : Serves Y ν x) (h0 : 0 ≤ ν) (hρ : Enough ρ ν) (hC : ν ≤ min ρ 1 → Coin j A (ν / min ρ 1))
    (hA : ∀ d, (1 < ν → A d) ∧ (A d → ν ≠ 0)) : Serves (fun d => if A d then Y (part d j) else 1) ρ x := by
  obtain e | e := lt_or_ge 1 ν
  --> e : 1 < ν
  · simp only [(hA _).1 e]
    --> ⊢ Serves (fun d => if True then Y (part d j) else 1) ρ x
    exact ⟨fun _ => (h.1 e).part j, by grind [Enough]⟩
  --> e : ν ≤ 1
  obtain ⟨t, ht, H⟩ := h.2 e
  --> t : ℝ;  ht : x ≤ ν * t;  H : ν ≠ 0 → Bet Y (1 - t)
  have l := hρ.min e (min_le_right ..)
  --> l : ν ≤ min ρ 1
  have B := Bet.coin (H ∘ left_ne_zero_of_mul) (hC l) (div_nonneg h0 (h0.trans l)) fun d e => div_ne_zero ((hA d).2 e) (by grind)
  --> B : Bet (fun d => if A d then Y (part d j) else 1) (1 - ν * (min ρ 1)⁻¹ * t)
  refine ⟨fun e => B.wins (by simpa [e.le]), fun e => ⟨_, ht.trans_eq ?_, fun _ => B⟩⟩
  --> e : ρ ≤ 1  ⊢ ν * t = ρ * (ν * (min ρ 1)⁻¹ * t)
  rw [min_eq_left e, ← div_eq_mul_inv, ← mul_assoc, mul_div_cancel_of_imp' (by grind)]

theorem real (h : Serves Y ν x) (h0 : 0 ≤ ν) (hρ : Enough ρ ν) : Serves (fun d => if uniform d 0 * min ρ 1 < ν then Y (part d 0) else 1) ρ x :=
  have H := le_min (hρ.nonneg h0) zero_le_one
  h.thin h0 hρ (.real h0) fun d => ⟨(mul_le_one₀ (d _).2.2 H (min_le_right ..)).trans_lt, fun e => ((mul_nonneg (d _).2.1 H).trans_lt e).ne'⟩

variable (hU : 0 < U)
include hU

theorem int (h : Serves Y (n / U) x) (H : n ≤ N) : Serves (fun d => if randint d j (min N U) < n then Y (part d j) else 1) (N / U) x := by
  have u : (0 : ℝ) < U := mod_cast hU
  refine h.thin (by positivity) (fun _ => by gcongr) ?_ fun d => ?_
  --> ⊢ ↑n / ↑U ≤ min (↑N / ↑U) 1 → Coin j (fun d => randint d j (min N U) < n) (↑n / ↑U / min (↑N / ↑U) 1)
  · rw [← div_self u.ne', min_div_div_right u.le, div_div_div_cancel_right₀ u.ne', div_le_div_iff_of_pos_right u, ← Nat.cast_min, Nat.cast_le]
    --> ⊢ n ≤ min N U → Coin j (fun d => randint d j (min N U) < n) (↑n / ↑(min N U))
    exact .int
  --> d : Draw  ⊢ (1 < ↑n / ↑U → randint d j (min N U) < n) ∧ (randint d j (min N U) < n → ↑n / ↑U ≠ 0)
  · have := randint_le d j (min N U)
    --> this : randint d j (min N U) ≤ min N U - 1
    simp [one_lt_div u]
    --> ⊢ (U < n → randint d j (min N U) < n) ∧ (randint d j (min N U) < n → ¬n = 0 ∧ ¬U = 0)
    omega

theorem play (h : Serves Y (n / U) x) (j : ℕ) : Wins (fun d => if randint d j U < n then Y (part d j) else 1) x := by
  simpa using (h.int (j := j) (N := U + (n + 1)) hU (by omega)).1 ((one_lt_div (mod_cast hU)).2 (mod_cast by omega))

theorem group {f : ℕ → ℕ} (H : ∀ i < n, Serves (F i) (w i / U) (t i)) (hf : ∀ r : ℕ, Finds (w ·) n r (f r)) (hN : N ≤ U → ∑ i ∈ range n, w i ≤ N) :
    Serves (fun d => let k := if U < N then 0 else f (randint d 0 N)
      if U < N then ∏ i ∈ range n, if randint d i U < w i then F i (part d i) else 1 else if k < n then F k (part d 0) else 1)
      (N / U) (∑ i ∈ range n, t i) := by
  have u {n : ℕ} : (n / U : ℝ) ≤ 1 ↔ n ≤ U := by simp [div_le_one, hU]
  constructor <;> intro e
  --> e : 1 < ↑N / ↑U  ⊢ Wins … (∑ i ∈ range n, t i)
  · simp only [lt_iff_lt_of_le_iff_le u |>.1 e, if_true]
    --> ⊢ Wins (fun d => ∏ i ∈ range n, if randint d i U < w i then F i (part d i) else 1) (∑ i ∈ range n, t i)
    exact .slots fun i hi => (H i hi).play hU i
  --> e : ↑N / ↑U ≤ 1  ⊢ ∃ t_1, ∑ i ∈ range n, t i ≤ ↑N / ↑U * t_1 ∧ (↑N / ↑U ≠ 0 → Bet … (1 - t_1))
  rw [u] at e
  --> e : N ≤ U
  have l (i) (h : i < n) : w i ≤ N := (single_le_sum (by simp) (mem_range.2 h)).trans (hN e)
  choose! s hs H using fun i h => (H i h).2 (u.2 ((l i h).trans e))
  --> s : ℕ → ℝ;  hs : ∀ i < n, t i ≤ ↑(w i) / ↑U * s i;  H : ∀ i < n, ↑(w i) / ↑U ≠ 0 → Bet (F i) (1 - s i)
  simp only [e.not_gt, if_false]
  --> ⊢ ∃ t_1, ∑ i ∈ range n, t i ≤ ↑N / ↑U * t_1 ∧ (↑N / ↑U ≠ 0 → Bet (fun d => if f (randint d 0 N) < n then F (f (randint d 0 N)) (part d 0) else 1) (1 - t_1))
  refine ⟨_, ?_, fun h => .pick (b := N) (by simpa [pos_iff_ne_zero, hU.ne'] using h) (by simp) (fun _ => hf _) (fun i h => ?_) fun i h e => H i h (by positivity)⟩
  --> ⊢ ∑ i ∈ range n, t i ≤ ↑N / ↑U * ∑ i ∈ range n, ↑(w i) / ↑N * s i
  · rw [mul_sum]
    --> ⊢ ∑ i ∈ range n, t i ≤ ∑ i ∈ range n, ↑N / ↑U * (↑(w i) / ↑N * s i)
    refine sum_le_sum fun i h => (hs i (mem_range.1 h)).trans_eq ?_
    --> i : ℕ;  h : i ∈ range n  ⊢ ↑(w i) / ↑U * s i = ↑N / ↑U * (↑(w i) / ↑N * s i)
    rw [← mul_assoc, div_mul_eq_mul_div (N : ℝ), mul_div_cancel_of_imp' (mod_cast by grind)]
  --> h✝ : ↑N / ↑U ≠ 0;  i : ℕ;  h : i ≤ n
  --> ⊢ Coin 0 (fun x => ↑(randint x 0 N) < ∑ k ∈ range i, ↑(w k)) ((∑ k ∈ range i, ↑(w k)) / ↑N)
  · exact_mod_cast Coin.int ((sum_le_sum_of_subset (range_mono h)).trans (hN e))

end Serves

end W
end

section -- W.Bulk
/-! # Sums along rows, and the norms of blocks -/

namespace W.Bulk

open Finset Numerics

noncomputable section

variable {b c e h i j k m n p q s t w N : ℕ} {G : ℝ → ℕ → ℝ}

theorem sum_chunks {M : Type} [AddCommMonoid M] (f : ℕ → M) (h : n ≤ k * N) :
    ∑ i ∈ range N, ∑ j ∈ range (min k (n - k * i)), f (k * i + j) = ∑ j ∈ range n, f j := by
  conv_rhs => rw [← min_eq_left h]
  --> ⊢ ∑ i ∈ range N, ∑ j ∈ range (min k (n - k * i)), f (k * i + j) = ∑ j ∈ range (min n (k * N)), f j
  clear h
  induction N with
  --> ⊢ ∑ i ∈ range 0, ∑ j ∈ range (min k (n - k * i)), f (k * i + j) = ∑ j ∈ range (min n (k * 0)), f j
  | zero => simp
  | succ N ih =>
    --> ih : ∑ i ∈ range N, ∑ j ∈ range (min k (n - k * i)), f (k * i + j) = ∑ j ∈ range (min n (k * N)), f j
    --> ⊢ ∑ i ∈ range (N + 1), ∑ j ∈ range (min k (n - k * i)), f (k * i + j) = ∑ j ∈ range (min n (k * (N + 1))), f j
    rw [sum_range_succ, ih, show min n (k * (N + 1)) = min n (k * N) + min k (n - k * N) by rw [mul_add]; omega, sum_range_add]
    --> ⊢ ∑ j ∈ range (min n (k * N)), f j + ∑ j ∈ range (min k (n - k * N)), f (k * N + j) = ∑ x ∈ range (min n (k * N)), f x + ∑ x ∈ range (min k (n - k * N)), f (min n (k * N) + x)
    congr! 3; /-> a✝ : x✝ ∈ range (min k (n - k * N))  ⊢ k * N + x✝ = min n (k * N) + x✝ -/ grind

def digit (w i : ℕ) : ℕ := w / 65536 ^ i % 65536

def quadSum (w : ℕ) (G : ℝ → ℕ → ℝ) (j : ℕ) : ℝ := ∑ i ∈ range 4, G (digit w i - 32768) (j + i)

def rowAt (t : ℕ) : ℕ := stRow t / 4294967296

def headLen (t : ℕ) : ℕ := stRow t / 65536 % 65536

def quads (t : ℕ) : ℕ := (stRow t % 65536 - headLen t) / 4

def headSum (p n : ℕ) (G : ℝ → ℕ → ℝ) : ℝ := ∑ j ∈ range n, G (stData (p + j) - 2 ^ 62) j

def bodySum (t : ℕ) (G : ℝ → ℕ → ℝ) : ℝ := ∑ q ∈ range (quads t), quadSum (stData (rowAt t + headLen t + q)) G (headLen t + 4 * q)

protected def lineSum (b i : ℕ) (G : ℝ → ℕ → ℝ) : ℝ := ∑ j ∈ range (blockCols b), G (entry b i j) j

abbrev mag (e : ℝ) (_ : ℕ) : ℝ := |e|

theorem digit_lt (w i : ℕ) : digit w i < 65536 := Nat.mod_lt _ (by norm_num)

theorem quads_le (t : ℕ) : quads t < 16384 := by unfold quads; /-> ⊢ (stRow t % 65536 - headLen t) / 4 < 16384 -/ omega

theorem rowVal_eq {r : ℕ} (hj : j < r % 65536) (hp : r / 4294967296 = p) (hh : r / 65536 % 65536 = h)
    (H : j < h → stData (p + j) < 2 ^ 64) : ((rowVal r j - 4611686018427387904 : ℤ) : ℝ) =
      if j < h then (stData (p + j) : ℝ) - 2 ^ 62 else (digit (stData (p + h + (j - h) / 4)) ((j - h) % 4) : ℝ) - 32768 := by
  have e : (j + 3 * (if j ≤ h then j else h) % 262144) % 262144 = if j < h then 4 * j else 4 * h + (j - h) := by split_ifs <;> omega
  simp only [rowVal, if_pos hj, if_pos hj.le, hp, hh, e]
  by_cases l : j < h
  --> l : j < h  ⊢ (long)
  · norm_num [l, show stData (p + j) ≤ 18446744073709551615 by omega]
  --> l : ¬j < h  ⊢ (long)
  simp only [l, false_and, if_false]
  --> ⊢ ↑(↑(4611686018427355136 + (if (4 * h + (j - h)) % 2 = 0 then if (4 * h + (j - h)) / 2 % 2 = 0 then stData (p + (4 * h + (j - h)) / 4) else stData (p + (4 * h + (j - h)) / 4) / 4294967296 else (if (4 * h + (j - h)) / 2 % 2 = 0 then stData (p + (4 * h + (j - h)) / 4) else stData (p + (4 * h + (j - h)) / 4) / 4294967296) / 65536) % 65536) - 4611686018427387904) = …
  generalize j - h = k
  --> k : ℕ
  --> ⊢ ↑(↑(4611686018427355136 + (if (4 * h + k) % 2 = 0 then if (4 * h + k) / 2 % 2 = 0 then stData (p + (4 * h + k) / 4) else stData (p + (4 * h + k) / 4) / 4294967296 else (if (4 * h + k) / 2 % 2 = 0 then stData (p + (4 * h + k) / 4) else stData (p + (4 * h + k) / 4) / 4294967296) / 65536) % 65536) - 4611686018427387904) = ↑(digit (stData (p + h + k / 4)) (k % 4)) - 32768
  rw [show p + (4 * h + k) / 4 = p + h + k / 4 by omega, show (4 * h + k) % 2 = k % 4 % 2 by omega, show (4 * h + k) / 2 % 2 = k % 4 / 2 by omega]
  --> ⊢ ↑(↑(4611686018427355136 + (if k % 4 % 2 = 0 then if k % 4 / 2 = 0 then stData (p + h + k / 4) else stData (p + h + k / 4) / 4294967296 else (if k % 4 / 2 = 0 then stData (p + h + k / 4) else stData (p + h + k / 4) / 4294967296) / 65536) % 65536) - 4611686018427387904) = …
  have := k.mod_lt four_pos
  --> this : k % 4 < 4
  generalize stData _ = w
  --> w : ℕ
  --> ⊢ ↑(↑(4611686018427355136 + (if k % 4 % 2 = 0 then if k % 4 / 2 = 0 then w else w / 4294967296 else (if k % 4 / 2 = 0 then w else w / 4294967296) / 65536) % 65536) - 4611686018427387904) = ↑(digit w (k % 4)) - 32768
  have (x y : ℕ) (h : x = y) : (((4611686018427355136 + x : ℕ) - 4611686018427387904 : ℤ) : ℝ) = y - 32768 := by rw [h]; push_cast; /-> ⊢ 4611686018427355136 + ↑y - 4611686018427387904 = ↑y - 32768 -/ ring
  apply this
  --> ⊢ … = digit w (k % 4)
  interval_cases k % 4 <;> simp [digit, Nat.div_div_eq_div_mul]

theorem cast_headAbs : (headAbs w : ℝ) = |(w : ℝ) - 2 ^ 62| := by
  exact_mod_cast (by unfold headAbs; cases abs_cases ((w : ℤ) - 2 ^ 62) <;> omega : (headAbs w : ℤ) = |(w : ℤ) - 2 ^ 62|)

theorem cast_headMass : (headMass p n : ℝ) = headSum p n mag := by simp only [headMass, Nat.cast_sum, cast_headAbs, headSum]

theorem sum_four {M : Type} [AddCommMonoid M] (f : ℕ → M) : ∑ i ∈ range 4, f i = f 0 + f 1 + f 2 + f 3 := by simp [sum_range_succ]

theorem digits (w : ℕ) : w / 1 % 65536 = digit w 0 ∧ w / 65536 % 65536 = digit w 1 ∧ w / 4294967296 % 65536 = digit w 2 ∧
    w / 281474976710656 % 65536 = digit w 3 := by simp [digit]

theorem cast_bodyMass : (bodyMass p n : ℝ) = ∑ q ∈ range n, quadSum (stData (p + q)) mag 0 := by
  have (a : ℕ) : (if 65536 - a ≤ a then a else 65536 - a) = 32768 + (a - 32768 : ℤ).natAbs := by split_ifs <;> omega
  have : bodyMass p n = ∑ q ∈ range n, (131072 + ∑ i ∈ range 4, (digit (stData (p + q)) i - 32768 : ℤ).natAbs) - 131072 * n := by
    simp only [bodyMass, this, digits, sum_four]
    exact congrArg (· - _) (sum_congr rfl fun _ _ => by ring)
  simp [this, sum_add_distrib, mul_comm, quadSum]

theorem quadSum_le : quadSum w mag j ≤ 2 ^ 17 :=
  (sum_le_card_nsmul _ _ 32768 fun i _ => abs_le.2 ⟨by simp, by grw [digit_lt]; norm_num⟩).trans (by norm_num)

theorem bodySum_le : bodySum t mag ≤ 2 ^ 31 := by
  grw [bodySum, sum_le_card_nsmul _ _ _ fun _ _ => quadSum_le, card_range, nsmul_eq_mul, quads_le]; /-> ⊢ ↑16384 * 2 ^ 17 ≤ 2 ^ 31 -/ norm_num

theorem bodySum_mag : bodySum t mag = bodyMass (rowAt t + headLen t) (quads t) := cast_bodyMass.symm

theorem RowInfo_eq {r : ℕ} (e : RowInfo t = r) : r = 2 * rowSum t + 1 ∨ (headLen t = 0 ∧ r / 2 % 2048 = quads t ∧ r / 34359738368 = rowAt t) ∧
    r % 4096 = 2 * quads t ∧ r / 4096 % 8388608 + rowSum t = 4194304 + 131072 * quads t := by
  simp only [RowInfo, ← rowAt.eq_1, ← headLen.eq_1, ← quads.eq_1] at e
  --> e : (if headLen t = 0 ∧ quads t < 2048 ∧ 0 < 4194304 + 131072 * quads t - rowSum t ∧ 4194304 + 131072 * quads t - rowSum t < 8388608 then 2 * quads t + 4096 * (4194304 + 131072 * quads t - rowSum t) + 34359738368 * rowAt t else 2 * rowSum t + 1) = r
  generalize hz : _ - rowSum t = z at e
  --> z : ℕ;  hz : 4194304 + 131072 * quads t - rowSum t = z
  --> e : (if headLen t = 0 ∧ quads t < 2048 ∧ 0 < z ∧ z < 8388608 then 2 * quads t + 4096 * z + 34359738368 * rowAt t else 2 * rowSum t + 1) = r
  split_ifs at e
  --> h✝ : headLen t = 0 ∧ quads t < 2048 ∧ 0 < z ∧ z < 8388608
  --> e : 2 * quads t + 4096 * z + 34359738368 * rowAt t = r
  · rw [show r / 4096 = z + 8388608 * rowAt t by omega, Nat.add_mul_mod_self_left]
    --> ⊢ r = 2 * rowSum t + 1 ∨ … ∧ r % 4096 = 2 * quads t ∧ z % 8388608 + rowSum t = 4194304 + 131072 * quads t
    exact .inr (by omega)
  --> h✝ : ¬(headLen t = 0 ∧ quads t < 2048 ∧ 0 < z ∧ z < 8388608);  e : 2 * rowSum t + 1 = r
  · exact .inl e.symm

theorem RowSum_eq_rowSum : RowSum t = rowSum t := by
  rw [RowSum]
  --> ⊢ (if RowInfo t % 2 = 0 then 4194304 + 65536 * (RowInfo t % 4096) - RowInfo t / 4096 % 8388608 else RowInfo t / 2) = rowSum t
  obtain h | ⟨-, h⟩ := RowInfo_eq (t := t) rfl <;> split <;> omega

theorem RowSum_eq (t : ℕ) : RowSum t % 4294967296 = ∑ q ∈ range (quads t), ∑ i ∈ range 4, digit (stData (rowAt t + headLen t + q)) i ∧
    RowSum t / 4294967296 = min (headMass (rowAt t) (headLen t)) 1073741824 := by
  have := sum_le_card_nsmul (range (quads t)) _ _ fun q _ => sum_le_card_nsmul (range 4) _ _ fun i _ => (digit_lt (stData (rowAt t + headLen t + q)) i).le
  --> this : ∑ q ∈ range (quads t), (range 4).sum (digit (stData (rowAt t + headLen t + q))) ≤ #(range (quads t)) • #(range 4) • 65536
  simp only [RowSum_eq_rowSum, rowSum, ← rowAt.eq_1, ← headLen.eq_1, ← quads.eq_1]
  simp only [digits, sum_four, card_range, smul_eq_mul] at this ⊢
  --> this : ∑ x ∈ range (quads t), (digit (stData (rowAt t + headLen t + x)) 0 + digit (stData (rowAt t + headLen t + x)) 1 + digit (stData (rowAt t + headLen t + x)) 2 + digit (stData (rowAt t + headLen t + x)) 3) ≤ quads t * (4 * 65536)
  --> ⊢ (long)
  have := quads_le t
  --> this : quads t < 16384  ⊢ (long)
  omega

theorem rowHead_eq : rowHead t = headMass (rowAt t) (headLen t) := by
  have := (RowSum_eq t).2
  --> this : RowSum t / 4294967296 = min (headMass (rowAt t) (headLen t)) 1073741824
  simp only [rowHead, HeadTab, ite_self]
  --> ⊢ (if RowSum t < 4611686018427387904 then RowSum t / 4294967296 else headInfo t 1) = headMass (rowAt t) (headLen t)
  split_ifs
  --> h✝ : RowSum t < 4611686018427387904  ⊢ RowSum t / 4294967296 = headMass (rowAt t) (headLen t)
  exacts [by omega, rfl]

theorem le_headMass (h : j < n) (p : ℕ) : headAbs (stData (p + j)) ≤ headMass p n :=
  single_le_sum_of_canonicallyOrdered (f := fun j => headAbs (stData (p + j))) (mem_range.2 h)

theorem rowTop_spec (t : ℕ) : rowTop t ≤ headLen t / 4 ∧ ∀ j, rowTop t ≤ j / 4 → j / 4 < headLen t / 4 → headAbs (stData (rowAt t + j)) < 2 ^ 30 := by
  simp only [rowTop, HeadTab, ite_self, headInfo, if_true, ← rowAt.eq_1, ← headLen.eq_1]
  --> ⊢ (if RowSum t < 4611686018427387904 then 0 else topQuads (headLen t / 4) (rowAt t)) ≤ headLen t / 4 ∧ ∀ (j : ℕ), (if RowSum t < 4611686018427387904 then 0 else topQuads (headLen t / 4) (rowAt t)) ≤ j / 4 → …
  split_ifs
  --> h✝ : RowSum t < 4611686018427387904
  --> ⊢ 0 ≤ headLen t / 4 ∧ ∀ (j : ℕ), 0 ≤ j / 4 → j / 4 < headLen t / 4 → headAbs (stData (rowAt t + j)) < 2 ^ 30
  · refine ⟨by omega, fun j _ _ => ?_⟩
    --> j : ℕ;  x✝¹ : 0 ≤ j / 4;  x✝ : j / 4 < headLen t / 4
    have := (RowSum_eq t).2
    --> this : RowSum t / 4294967296 = min (headMass (rowAt t) (headLen t)) 1073741824
    have := le_headMass (show j < headLen t by omega) (rowAt t)
    --> this : headAbs (stData (rowAt t + j)) ≤ headMass (rowAt t) (headLen t)
    omega
  --> h✝ : ¬RowSum t < 4611686018427387904
  --> ⊢ topQuads (headLen t / 4) (rowAt t) ≤ headLen t / 4 ∧ ∀ (j : ℕ), topQuads (headLen t / 4) (rowAt t) ≤ j / 4 → …
  generalize headLen t / 4 = n
  --> n : ℕ  ⊢ topQuads n (rowAt t) ≤ n ∧ ∀ (j : ℕ), topQuads n (rowAt t) ≤ j / 4 → j / 4 < n → …
  fun_induction topQuads n (rowAt t) with
  | case2 n _ h ih =>
    --> h✝ : ¬n = 0;  h : smallQuad (rowAt t) (n - 1) = 1
    --> ih : topQuads (n - 1) (rowAt t) ≤ n - 1 ∧ ∀ (j : ℕ), topQuads (n - 1) (rowAt t) ≤ j / 4 → j / 4 < n - 1 → headAbs (stData (rowAt t + j)) < 2 ^ 30
    --> ⊢ topQuads (n - 1) (rowAt t) ≤ n ∧ ∀ (j : ℕ), topQuads (n - 1) (rowAt t) ≤ j / 4 → …
    refine ⟨by omega, fun j h1 _ => (lt_or_ge (j / 4) (n - 1)).elim (ih.2 j h1) fun _ => ?_⟩
    --> j : ℕ;  h1 : topQuads (n - 1) (rowAt t) ≤ j / 4;  x✝¹ : j / 4 < n;  x✝ : n - 1 ≤ j / 4
    have := sum_eq_zero_iff.1 (ite_ne_right_iff.1 (h.trans_ne one_ne_zero)).1.1 (j % 4) (by grind)
    --> this : headAbs (stData (rowAt t + (4 * (n - 1) + j % 4))) / 1073741824 = 0
    rw [show 4 * (n - 1) + j % 4 = j by omega] at this
    --> this : headAbs (stData (rowAt t + j)) / 1073741824 = 0
    omega
  | _ => exact ⟨by omega, by omega⟩

theorem shiftOf_le : shiftOf m ≤ e ↔ 2 ^ 31 + m < 2 ^ 32 * 2 ^ e := by rw [shiftOf, bitLen_le]; /-> ⊢ (2147483648 + m) / 4294967296 < 2 ^ e ↔ 2 ^ 31 + m < 2 ^ 32 * 2 ^ e -/ omega

theorem shiftOf_mono (h : m ≤ n) : shiftOf m ≤ shiftOf n := shiftOf_le.2 (by grw [h]; /-> ⊢ 2 ^ 31 + n < 2 ^ 32 * 2 ^ shiftOf n -/ exact shiftOf_le.1 le_rfl)

theorem shiftOf_small (h : m < 2 ^ 31) : shiftOf m = 0 := Nat.le_zero.1 (shiftOf_le.2 (by omega))

theorem shiftOf_body (h : headLen t = 0) : shiftOf (rowHead t) = 0 := shiftOf_small (by simp [rowHead_eq, h, headMass])

theorem rowMass_le (hi : i < blockRows b) : rowMass (firstRow b + i) ≤ BlockMass b :=
  single_le_sum_of_canonicallyOrdered (f := fun i => rowMass (firstRow b + i)) (mem_range.2 hi)

theorem rowHead_le (hi : i < blockRows b) : rowHead (firstRow b + i) ≤ BlockMass b := le_add_self.trans (rowMass_le hi)

theorem wide_spec (hw : w = if min (BlockMass b) 67108864 ≤ 33554432 then 0 else blockWide b) :
    w ≤ blockRows b ∧ ∀ i < blockRows b, w ≤ i → rowMass (firstRow b + i) ≤ 33554432 := by
  simp only [hw, blockWide, WideTab, if_true, inf_le_iff, Nat.reduceLeDiff, or_false]
  --> ⊢ (if BlockMass b ≤ 33554432 then 0 else if b < WideLimit then if BlockMass b ≤ 33554432 then 0 else wideRows (blockRows b) (firstRow b) else blockRows b) ≤ blockRows b ∧ ∀ i < blockRows b, (if BlockMass b ≤ 33554432 then 0 else if b < WideLimit then if BlockMass b ≤ 33554432 then 0 else wideRows (blockRows b) (firstRow b) else blockRows b) ≤ i → rowMass (firstRow b + i) ≤ 33554432
  split_ifs with h
  --> h : BlockMass b ≤ 33554432
  --> ⊢ 0 ≤ blockRows b ∧ ∀ i < blockRows b, 0 ≤ i → rowMass (firstRow b + i) ≤ 33554432
  · exact ⟨by omega, fun i hi _ => (rowMass_le hi).trans h⟩
  --> h : ¬BlockMass b ≤ 33554432;  h✝ : b < WideLimit
  --> ⊢ wideRows (blockRows b) (firstRow b) ≤ blockRows b ∧ ∀ i < blockRows b, wideRows (blockRows b) (firstRow b) ≤ i → rowMass (firstRow b + i) ≤ 33554432
  · clear hw
    generalize blockRows b = n
    --> n : ℕ
    --> ⊢ wideRows n (firstRow b) ≤ n ∧ ∀ i < n, wideRows n (firstRow b) ≤ i → rowMass (firstRow b + i) ≤ 33554432
    fun_induction wideRows n (firstRow b) <;> grind
  --> h : ¬BlockMass b ≤ 33554432;  h✝ : ¬b < WideLimit
  --> ⊢ blockRows b ≤ blockRows b ∧ ∀ i < blockRows b, blockRows b ≤ i → rowMass (firstRow b + i) ≤ 33554432
  · exact ⟨le_rfl, by omega⟩

theorem sum_rowErr : ∑ i ∈ range (blockRows b), (rowErr (firstRow b + i) : ℝ) + BlockMass b * s / 2 ^ 20 ≤ blockErr b (min (BlockMass b) 67108864) s := by
  have h : ∑ i ∈ range (blockRows b), rowErr (firstRow b + i) ≤ BlockMass b := sum_le_sum fun _ _ => le_self_add
  have : ∑ i ∈ range (blockRows b), rowErr (firstRow b + i) + (BlockMass b / 1048576 + 1) * s ≤ blockErr b (min (BlockMass b) 67108864) s := by
    simp only [blockErr, WideTab, one_ne_zero, if_false]
    --> ⊢ … ≤ if min (BlockMass b) 67108864 ≤ 33554432 then min (BlockMass b) 67108864 + (min (BlockMass b) 67108864 / 1048576 + 1) * s else (if b < WideLimit then if BlockMass b ≤ 33554432 then 0 else ∑ i ∈ range (blockRows b), rowErr (firstRow b + i) else BlockMass b) + (BlockMass b / 1048576 + 1) * s
    split_ifs <;> first | omega | rw [min_eq_left] <;> omega
  push_cast [← Nat.cast_le (α := ℝ)] at this
  --> this : ∑ x ∈ range (blockRows b), ↑(rowErr (firstRow b + x)) + (↑(BlockMass b / 1048576) + 1) * ↑s ≤ ↑(blockErr b (min (BlockMass b) 67108864) s)
  nlinarith [(Apx.floor (BlockMass b) 1048576).1, s.cast_nonneg (α := ℝ)]

theorem BlockInfo_eq_zero : BlockInfo (b * 2) = 0 ↔ blockRows b = 0 := by simp +contextual [BlockInfo]

variable [Checked] (hb : b < 4 * patCount)
include hb

theorem BlockMass_lt : BlockMass b < 2 ^ 62 := (block_ok b hb).elim (fun h => by simp [BlockMass, h]) (·.1)

theorem row_good (hi : i < blockRows b) (ht : firstRow b + i = t) :
    headLen t % 4 = 0 ∧ stRow t % 65536 = headLen t + 4 * quads t ∧ stRow t % 65536 ≤ blockCols b := by
  have := (ite_ne_right_iff.1 ((((block_ok b hb).resolve_left (by omega)).2.2.1 i hi).trans_ne one_ne_zero)).1
  --> this : stRow (firstRow b + i) % 4 = 0 ∧ stRow (firstRow b + i) / 65536 % 4 = 0 ∧ stRow (firstRow b + i) / 65536 % 65536 ≤ stRow (firstRow b + i) % 65536 ∧ stRow (firstRow b + i) % 65536 ≤ blockCols b
  rw [quads, headLen, ← ht]; /-> ⊢ stRow (firstRow b + i) / 65536 % 65536 % 4 = 0 ∧ stRow (firstRow b + i) % 65536 = stRow (firstRow b + i) / 65536 % 65536 + 4 * ((stRow (firstRow b + i) % 65536 - stRow (firstRow b + i) / 65536 % 65536) / 4) ∧ stRow (firstRow b + i) % 65536 ≤ blockCols b -/ omega

omit hb in
theorem sum_entry (hG : ∀ j, G 0 j = 0) (hp : blockRow b i / 4294967296 = p) (hh : blockRow b i / 65536 % 65536 = h)
    (hc : blockRow b i % 65536 = h + 4 * c) (hN : h + 4 * c ≤ N) (H : headMass p h < 2 ^ 62) :
    ∑ j ∈ range N, G (entry b i j) j = headSum p h G + ∑ q ∈ range c, quadSum (stData (p + h + q)) G (h + 4 * q) := by
  have e {j : ℕ} (hj : j < h + 4 * c) := rowVal_eq (hc ▸ hj) hp hh fun l => by have := le_headMass l p; unfold headAbs at this; /-> j : ℕ;  hj : j < h + 4 * c;  l : j < h;  this : stData (p + j) - 4611686018427387904 + (4611686018427387904 - stData (p + j)) ≤ headMass p h  ⊢ stData (p + j) < 2 ^ 64 -/ omega
  --> e : ∀ {j : ℕ}, j < h + 4 * c → ↑(↑(rowVal (blockRow b i) j) - 4611686018427387904) = if j < h then ↑(stData (p + j)) - 2 ^ 62 else ↑(digit (stData (p + h + (j - h) / 4)) ((j - h) % 4)) - 32768
  rw [← Basis.sum_range_eq (fun j h => hc ▸ (entry_ne_zero fun e => h (by simp [e, hG])).2) hN, sum_range_add, ← sum_chunks _ (le_refl (4 * c))]
  --> ⊢ ∑ x ∈ range h, G (↑(entry b i x)) x + ∑ i_1 ∈ range c, ∑ j ∈ range (min 4 (4 * c - 4 * i_1)), G (↑(entry b i (h + (4 * i_1 + j)))) (h + (4 * i_1 + j)) = …
  refine congrArg₂ _ (sum_congr rfl fun j hj => ?_) (sum_congr rfl fun q hq => sum_congr (by grind) fun j hj => ?_)
  --> j : ℕ;  hj : j ∈ range h  ⊢ G (↑(entry b i j)) j = G (↑(stData (p + j)) - 2 ^ 62) j
  · rw [entry, e (by grind), if_pos (by grind)]
  --> q : ℕ;  hq : q ∈ range c;  j : ℕ;  hj : j ∈ range 4
  --> ⊢ G (↑(entry b i (h + (4 * q + j)))) (h + (4 * q + j)) = G (↑(digit (stData (p + h + q)) j) - 32768) (h + 4 * q + j)
  · rw [entry, e (by grind), if_neg (by omega), Nat.add_sub_cancel_left, show (4 * q + j) / 4 = q by grind, show (4 * q + j) % 4 = j by grind, add_assoc h]

theorem BlockInfo_eq (h : blockRows b ≠ 0) : BlockInfo (b * 2) % 4294967296 = blockRows b + 65536 * viewSide 0 (4 * b) ∧
    BlockInfo (b * 2) / 4294967296 = blockWords b + 65536 * viewSide 1 (4 * b) ∧
    BlockInfo (b * 2 + 1) % 4294967296 = firstRow b ∧ BlockInfo (b * 2 + 1) / 4294967296 = min (BlockMass b) 67108864 := by
  have := ((block_ok b hb).resolve_left h).2.2.2.2.2
  --> this : blockRows b < 65536 ∧ firstRow b < 2147483648 ∧ viewSide 0 (4 * b) < 65536
  simp only [BlockInfo, show b * 2 / 2 = b ∧ (b * 2 + 1) / 2 = b ∧ b * 2 % 2 = 0 ∧ ¬(b * 2 + 1) % 2 = 0 by omega, h, if_true, if_false]
  omega

theorem lt_cols (h : entry b i j ≠ 0) : j < blockCols b := by
  have ⟨hi, hj⟩ := entry_ne_zero h
  --> hi : i < blockRows b;  hj : j < blockRow b i % 65536
  exact hj.trans_le ((show blockRow b i = _ from if_pos hi) ▸ (row_good hb hi rfl).2.2)

theorem sum_long (hi : i < blockRows b) (ht : firstRow b + i = t) (hG : ∀ j, G 0 j = 0) :
    Bulk.lineSum b i G = headSum (rowAt t) (headLen t) G + bodySum t G := by
  have e : blockRow b i = stRow t := ht ▸ if_pos hi
  have := row_good hb hi ht
  --> this : headLen t % 4 = 0 ∧ stRow t % 65536 = headLen t + 4 * quads t ∧ stRow t % 65536 ≤ blockCols b
  exact sum_entry hG (by rw [e, rowAt]) (by rw [e, headLen]) (by omega) (by omega) (by grw [← rowHead_eq, ← ht, rowHead_le hi]; /-> ⊢ BlockMass b < 2 ^ 62 -/ exact BlockMass_lt hb)

theorem long_mag (hi : i < blockRows b) : Bulk.lineSum b i mag ≤ rowMass (firstRow b + i) := by
  rw [sum_long hb hi rfl fun _ => abs_zero, ← cast_headMass, ← rowHead_eq, bodySum_mag, rowMass, Nat.cast_add, add_comm]
  --> ⊢ ↑(bodyMass (rowAt (firstRow b + i) + headLen (firstRow b + i)) (quads (firstRow b + i))) + ↑(rowHead (firstRow b + i)) ≤ ↑(rowErr (firstRow b + i)) + ↑(rowHead (firstRow b + i))
  gcongr; /-> ⊢ bodyMass … (quads (firstRow b + i)) ≤ rowErr (firstRow b + i) -/ exact le_self_add

theorem sum_mag : ∑ i ∈ range (blockRows b), Bulk.lineSum b i mag ≤ BlockMass b := by
  rw [BlockMass, Nat.cast_sum]
  --> ⊢ ∑ i ∈ range (blockRows b), Bulk.lineSum b i mag ≤ ∑ x ∈ range (blockRows b), ↑(rowMass (firstRow b + x))
  exact sum_le_sum fun i hi => long_mag hb (mem_range.1 hi)

end

end W.Bulk
end

section -- W.Tilt
/-! # Weights on one axis, whose leg `l` has the class `c l` -/

namespace W

open Finset Numerics

noncomputable def wpos (c : ℕ → ℕ) (X : Word) : ℝ := ∏ l : Leg, omegaAt (c l) (l / 2) (X l)

noncomputable def wbar (c : ℕ → ℕ) (a : Word) : ℝ := ∏ l : Leg, omegaBar (c l) (l / 2) (a l)

variable {b c k i j n r D E N : ℕ} {u : ℕ → ℝ}

noncomputable def synth (k n : ℕ) (u : ℕ → ℝ) (D : ℕ) : ℝ := ∑ i ∈ range n, tm k D i * u i

theorem synth_pad (h : n ≤ N) : synth k N (fun i => if i < n then u i else 0) D = synth k n u D :=
  (sum_subset_zero_on_sdiff (by grind) (by grind) (by grind)).symm

theorem Tilt.sq_sum (x : ℕ → ℝ) (n : ℕ) : (∑ i ∈ range n, x i) ^ 2 =
    ∑ j ∈ range n, ∑ i ∈ range n, if i ≤ j then x i * x j * (if i = j then 1 else 2) else 0 := by
  apply mul_left_cancel₀ (two_ne_zero' ℝ)
  --> ⊢ 2 * (∑ i ∈ range n, x i) ^ 2 = 2 * …
  nth_rw 2 [two_mul]
  --> ⊢ 2 * (∑ i ∈ range n, x i) ^ 2 = (∑ j ∈ range n, …) + ∑ j ∈ range n, ∑ i ∈ range n, if i ≤ j then x i * x j * if i = j then 1 else 2 else 0
  nth_rw 1 [sum_comm]
  --> ⊢ 2 * (∑ i ∈ range n, x i) ^ 2 = (∑ y ∈ range n, ∑ x_1 ∈ range n, if y ≤ x_1 then x y * x x_1 * if y = x_1 then 1 else 2 else 0) + …
  rw [sq, sum_mul_sum]
  --> ⊢ 2 * ∑ i ∈ range n, ∑ j ∈ range n, x i * x j = …
  simp only [mul_sum, ← sum_add_distrib]
  --> ⊢ ∑ x_1 ∈ range n, ∑ i ∈ range n, 2 * (x x_1 * x i) = ∑ x_1 ∈ range n, ∑ x_2 ∈ range n, ((if x_1 ≤ x_2 then x x_1 * x x_2 * if x_1 = x_2 then 1 else 2 else 0) + if x_2 ≤ x_1 then x x_2 * x x_1 * if x_2 = x_1 then 1 else 2 else 0)
  congr! 2
  --> a✝¹ : x✝¹ ∈ range n;  a✝ : x✝ ∈ range n
  --> ⊢ 2 * (x x✝¹ * x x✝) = (if x✝¹ ≤ x✝ then x x✝¹ * x x✝ * if x✝¹ = x✝ then 1 else 2 else 0) + if x✝ ≤ x✝¹ then x x✝ * x x✝¹ * if x✝ = x✝¹ then 1 else 2 else 0
  grind

theorem BinEdge_zero : BinEdge 0 = 1 := by rw [BinEdge]; /-> ⊢ (if 0 = 0 then 1 else BinEdge (0 - 1) + 2 ^ binLog (0 - 1)) = 1 -/ rfl

theorem BinEdge_succ : BinEdge (b + 1) = BinEdge b + 2 ^ binLog b := by rw [BinEdge]; /-> ⊢ (if b + 1 = 0 then 1 else BinEdge (b + 1 - 1) + 2 ^ binLog (b + 1 - 1)) = BinEdge b + 2 ^ binLog b -/ rfl

theorem BinEdge_strictMono : StrictMono BinEdge := strictMono_nat_of_lt_succ (by simp [BinEdge_succ])

theorem BinEdge_pos (b : ℕ) : 0 < BinEdge b := BinEdge_zero.ge.trans (BinEdge_strictMono.monotone b.zero_le)

theorem le_binFrom (h : D ≠ 0) : b ≤ binFrom 0 D ↔ b ≤ binCount ∧ BinEdge b ≤ D := by
  suffices ∀ a ≤ binCount, BinEdge a ≤ D → (b ≤ binFrom a D ↔ b ≤ binCount ∧ BinEdge b ≤ D) from
    this 0 (by simp) (by rw [BinEdge_zero]; /-> this : ∀ a ≤ binCount, BinEdge a ≤ D → (b ≤ binFrom a D ↔ b ≤ binCount ∧ BinEdge b ≤ D)  ⊢ 1 ≤ D -/ omega)
  intro a
  --> a : ℕ  ⊢ a ≤ binCount → BinEdge a ≤ D → (b ≤ binFrom a D ↔ b ≤ binCount ∧ BinEdge b ≤ D)
  have := fun a b => @BinEdge_strictMono.le_iff_le _ _ _ _ _ a b
  --> this : ∀ (a b : ℕ), BinEdge a ≤ BinEdge b ↔ a ≤ b
  fun_induction binFrom a D <;> grind

theorem binFrom_le (h : D ≠ 0) : binFrom 0 D ≤ binCount := ((le_binFrom h).1 le_rfl).1

theorem binFrom_eq (hb : b ≤ binCount) (hi : i < 2 ^ binLog b) : binFrom 0 (BinEdge b + i) = b := by
  have h := (Nat.add_pos_left (BinEdge_pos b) i).ne'
  --> h : BinEdge b + i ≠ 0
  have := @le_binFrom b _ h
  --> this : b ≤ binFrom 0 (BinEdge b + i) ↔ b ≤ binCount ∧ BinEdge b ≤ BinEdge b + i
  have := BinEdge_succ ▸ @le_binFrom (b + 1) _ h
  --> this : b + 1 ≤ binFrom 0 (BinEdge b + i) ↔ b + 1 ≤ binCount ∧ BinEdge b + 2 ^ binLog b ≤ BinEdge b + i
  omega

theorem omegaAt_min : omegaAt (min c lastClass) = omegaAt c := by ext; /-> ⊢ omegaAt (min c lastClass) x✝¹ x✝ = omegaAt c x✝¹ x✝ -/ simp [omegaAt, binOmega]

theorem omegaBar_min : omegaBar (min c lastClass) = omegaBar c := by ext; /-> ⊢ omegaBar (min c lastClass) x✝¹ x✝ = omegaBar c x✝¹ x✝ -/ simp [omegaBar, OmegaMax, binOmega]

theorem omegaAt_bounded (c k : ℕ) : ∃ M, ∀ D, omegaAt c k D ≤ M := by
  obtain ⟨M, h⟩ := ((Iic binCount).image (binOmega c k)).exists_le
  --> M : ℝ;  h : ∀ i ∈ image (binOmega c k) (Iic binCount), i ≤ M
  exact ⟨max 1 M, fun D => by have := @binFrom_le D; have := h (binOmega c k (binFrom 0 D)); /-> D : ℕ;  this✝ : D ≠ 0 → binFrom 0 D ≤ binCount;  this : binOmega c k (binFrom 0 D) ∈ image (binOmega c k) (Iic binCount) → binOmega c k (binFrom 0 D) ≤ M  ⊢ omegaAt c k D ≤ max 1 M -/ grind [omegaAt]⟩

variable [Checked]

theorem binOmega_pos (h : b ≤ binCount) : 0 < binOmega c k b := omegaData_pos _ (by omega) _ (by omega) _ (by omega)

theorem omegaAt_pos (c k D : ℕ) : 0 < omegaAt c k D := by
  unfold omegaAt
  --> ⊢ 0 < if D = 0 then 1 else binOmega c k (binFrom 0 D)
  split_ifs with h
  --> h : D = 0  ⊢ 0 < 1
  exacts [one_pos, binOmega_pos (binFrom_le h)]

theorem omegaAt_le (h : D ≠ 0) : omegaAt c k D ≤ OmegaMax c k :=
  (if_neg h).trans_le (single_le_sum (fun _ h => (binOmega_pos (mem_range_succ_iff.1 h)).le) (mem_range_succ_iff.2 (binFrom_le h)))

theorem wpos_pos (c : ℕ → ℕ) (X : Word) : 0 < wpos c X := prod_pos fun _ _ => omegaAt_pos ..

theorem wpos_bounded (c : ℕ → ℕ) : ∃ M, ∀ X, wpos c X ≤ M := by
  choose M h using omegaAt_bounded
  --> M : ℕ → ℕ → ℝ;  h : ∀ (c k D : ℕ), omegaAt c k D ≤ M c k
  exact ⟨_, fun X => prod_le_prod (fun _ _ => (omegaAt_pos ..).le) fun l _ => h (c l) (l / 2) _⟩

theorem hasSum_tm_tail (hi : i ≤ j) : HasSum (fun D => if E ≤ D then tm k D i * tm k D j else 0)
    (∑ m ∈ range (i + 1), shiftPow k E m i * shiftPow k E m j) := by
  rw [Basis.sum_range_eq (n := j + 1) (fun m => by have := @shiftPow_of_lt k E m i; grind) (by omega),
    sum_shiftPow_col (by omega) (by omega), sum_congr rfl fun D h => (if_pos (h := Nat.decLt D E) (e := 0) (mem_range.1 h)).symm]
  --> ⊢ HasSum … ((if i = j then 1 else 0) - ∑ D ∈ range E, if D < E then tm k D i * tm k D j else 0)
  exact ((hasSum_tm k i j).sub (Basis.hasSum_range (by grind))).congr_fun (by grind)

section
variable (hk : k < 10) (hj : j < letterCount k) (hi : i ≤ j)
include hk hj hi

theorem tri_decode : TriBasis (TriRow k j + i) = k ∧ TriLetter (TriRow k j + i) = j := tri_eq k hk j hj i (by omega)

theorem EdgePow_eq : EdgePow b (TriRow k j + i) = shiftPow k (BinEdge b) i j := by
  induction b generalizing j with (rw [EdgePow]; simp only [tri_decode hk hj hi, Nat.add_sub_cancel_left])
  --> ⊢ (if True then Shift k i j else ∑ x ∈ range (((j + 1 - i + 6) / 7 + 6) / 7), ∑ x_1 ∈ range (min 7 ((j + 1 - i + 6) / 7 - 7 * x)), ∑ x_2 ∈ range (min 7 (j + 1 - i - 7 * (7 * x + x_1))), EdgePow (0 - 1) (TriRow k (i + (7 * (7 * x + x_1) + x_2)) + i) * ShiftPow k (binLog (0 - 1)) (i + (7 * (7 * x + x_1) + x_2)) j) = shiftPow k (BinEdge 0) i j
  | zero => simp [BinEdge_zero, shiftPow_one]
  | succ b ih =>
    --> ih : ∀ {j : ℕ}, j < letterCount k → i ≤ j → EdgePow b (TriRow k j + i) = shiftPow k (BinEdge b) i j
    --> ⊢ (if b + 1 = 0 then Shift k i j else ∑ x ∈ range (((j + 1 - i + 6) / 7 + 6) / 7), ∑ x_1 ∈ range (min 7 ((j + 1 - i + 6) / 7 - 7 * x)), ∑ x_2 ∈ range (min 7 (j + 1 - i - 7 * (7 * x + x_1))), EdgePow (b + 1 - 1) (TriRow k (i + (7 * (7 * x + x_1) + x_2)) + i) * ShiftPow k (binLog (b + 1 - 1)) (i + (7 * (7 * x + x_1) + x_2)) j) = shiftPow k (BinEdge (b + 1)) i j
    rw [BinEdge_succ, ← shiftPow_add_offset (fun _ _ => rfl) fun _ => ShiftPow_eq hj]
    --> ⊢ … = ∑ m ∈ range (j + 1 - i), shiftPow k (BinEdge b) i (i + m) * ShiftPow k (binLog b) (i + m) j
    rw [if_neg b.add_one_ne_zero, sum_serial fun m => EdgePow _ (TriRow k (i + m) + i) * ShiftPow k _ (i + m) j]
    --> ⊢ ∑ i_1 ∈ range (j + 1 - i), EdgePow (b + 1 - 1) (TriRow k (i + i_1) + i) * ShiftPow k (binLog (b + 1 - 1)) (i + i_1) j = …
    exact sum_congr rfl fun m _ => congrArg (· * _) (ih (by grind) (by simp))

theorem hasSum_tailGram (b : ℕ) :
    HasSum (fun D => if D ≠ 0 ∧ b ≤ binFrom 0 D then tm k D i * tm k D j else 0) (tailGram b (TriRow k j + i)) := by
  have := BinEdge_pos b
  --> this : 0 < BinEdge b
  simp only [tailGram, tri_decode hk hj hi, Nat.add_sub_cancel_left, and_congr_right le_binFrom]
  --> ⊢ HasSum (fun D => if D ≠ 0 ∧ b ≤ binCount ∧ BinEdge b ≤ D then tm k D i * tm k D j else 0) (if binCount < b then 0 else ∑ x ∈ range (i + 1), EdgePow b (TriRow k i + x) * EdgePow b (TriRow k j + x))
  split_ifs
  --> h✝ : binCount < b
  --> ⊢ HasSum (fun D => if D ≠ 0 ∧ b ≤ binCount ∧ BinEdge b ≤ D then tm k D i * tm k D j else 0) 0
  · exact hasSum_zero.congr_fun (by grind)
  --> h✝ : ¬binCount < b  ⊢ HasSum … (∑ x ∈ range (i + 1), …)
  rw [sum_congr rfl fun m _ => by rw [EdgePow_eq hk (by omega) (by grind), EdgePow_eq hk hj (by grind)]]
  --> ⊢ HasSum … (∑ m ∈ range (i + 1), shiftPow k (BinEdge b) m i * shiftPow k (BinEdge b) m j)
  exact (hasSum_tm_tail hi).congr_fun (by grind)

theorem hasSum_binGram (b : ℕ) :
    HasSum (fun D => if D ≠ 0 ∧ binFrom 0 D = b then tm k D i * tm k D j else 0) (BinGram b (TriRow k j + i)) :=
  ((hasSum_tailGram hk hj hi b).sub (hasSum_tailGram hk hj hi (b + 1))).congr_fun (by grind)

theorem hasSum_omegaAt (c : ℕ) (hr : r ≤ binCount) :
    HasSum (fun D => if BinEdge r ≤ D then omegaAt c k D * (tm k D i * tm k D j) else 0) (gramFrom c k r (TriRow k j + i)) := by
  simp only [gramFrom, ← sum_Ico_eq_sum_range fun b => binOmega c k b * BinGram b (TriRow k j + i)]
  --> ⊢ HasSum … (∑ k_1 ∈ Ico r (max r (min (flatBin (min c lastClass) (min k 9)) binCount)), binOmega c k k_1 * BinGram k_1 (TriRow k j + i) + binOmega c k (max r (min (flatBin (min c lastClass) (min k 9)) binCount)) * tailGram (max r (min (flatBin (min c lastClass) (min k 9)) binCount)) (TriRow k j + i))
  refine ((hasSum_sum fun b _ => (hasSum_binGram hk hj hi b).mul_left _).add ((hasSum_tailGram hk hj hi _).mul_left _)).congr_fun fun D => ?_
  --> D : ℕ
  --> ⊢ (if BinEdge r ≤ D then … else 0) = (∑ i_1 ∈ …, binOmega c k i_1 * if D ≠ 0 ∧ binFrom 0 D = i_1 then tm k D i * tm k D j else 0) + … * if D ≠ 0 ∧ max r … ≤ binFrom 0 D then tm k D i * tm k D j else 0
  by_cases h : D = 0
  --> h : D = 0
  · simp [h, (BinEdge_pos r).ne']
  --> h : ¬D = 0
  have := And.intro (@le_binFrom r _ h) (binFrom_le h)
  --> this : (r ≤ binFrom 0 D ↔ r ≤ binCount ∧ BinEdge r ≤ D) ∧ binFrom 0 D ≤ binCount
  simp only [omegaAt, h, if_false, ne_eq, not_false_eq_true, true_and, mul_ite, mul_zero, sum_ite_eq, mem_Ico, binOmega]
  clear * - this hr; grind

end

theorem hasSum_gram (hk : k < 10) (hn : n ≤ letterCount k) (c : ℕ) (x : ℕ → ℝ) : HasSum (fun D => if 1 ≤ D then omegaAt c k D * synth k n x D ^ 2 else 0)
    (∑ j ∈ range n, ∑ i ∈ range n, x j * (if i ≤ j then ClassGram c (TriRow k j + i) * (if i = j then 1 else 2 : ℕ) else 0) * x i) := by
  simp only [synth, Tilt.sq_sum, mul_sum, ite_sum_zero]
  --> ⊢ HasSum (fun D => ∑ x_1 ∈ range n, ∑ x_2 ∈ range n, if 1 ≤ D then omegaAt c k D * if x_2 ≤ x_1 then tm k D x_2 * x x_2 * (tm k D x_1 * x x_1) * if x_2 = x_1 then 1 else 2 else 0 else 0) …
  refine hasSum_sum fun j hj => hasSum_sum fun i _ => ?_
  --> j : ℕ;  hj : j ∈ range n;  i : ℕ;  x✝ : i ∈ range n
  --> ⊢ HasSum (fun D => if 1 ≤ D then omegaAt c k D * if i ≤ j then tm k D i * x i * (tm k D j * x j) * if i = j then 1 else 2 else 0 else 0) (… * x i)
  have hj := (mem_range.1 hj).trans_le hn
  --> hj : j < letterCount k
  by_cases hi : i ≤ j
  --> hi : i ≤ j
  · have := hasSum_omegaAt hk hj hi c binCount.zero_le
    --> this : HasSum (fun D => if BinEdge 0 ≤ D then omegaAt c k D * (tm k D i * tm k D j) else 0) (gramFrom c k 0 (TriRow k j + i))
    simp only [ClassGram, tri_decode hk hj hi, BinEdge_zero, hi, if_true] at this ⊢
    --> this : HasSum (fun D => if 1 ≤ D then omegaAt c k D * (tm k D i * tm k D j) else 0) (gramFrom c k 0 (TriRow k j + i))
    --> ⊢ HasSum (fun D => if 1 ≤ D then omegaAt c k D * (tm k D i * x i * (tm k D j * x j) * if i = j then 1 else 2) else 0) (x j * (gramFrom c k 0 (TriRow k j + i) * ↑(if i = j then 1 else 2)) * x i)
    exact (((this.mul_right _).mul_left _).mul_right _).congr_fun fun D => by push_cast; /-> D : ℕ  ⊢ (if 1 ≤ D then … else 0) = x j * ((if 1 ≤ D then omegaAt c k D * (tm k D i * tm k D j) else 0) * if i = j then 1 else 2) * x i -/ split <;> ring
  --> hi : ¬i ≤ j
  · simp [hi]

theorem slack_mul_le (hk : k < 10) (hn : n ≤ letterCount k) (u : ℕ → ℝ) :
    1.001 * ∑ D ∈ Ico 1 N, omegaAt c k D * synth k n u D ^ 2 ≤ ∑ i ∈ range n, omegaBar c k i * u i ^ 2 := by
  simp only [← synth_pad hn]
  --> ⊢ 1.001 * ∑ x ∈ Ico 1 N, omegaAt c k x * synth k (letterCount k) (fun i => if i < n then u i else 0) x ^ 2 ≤ …
  set x := fun i => if i < n then u i else 0
  --> ⊢ 1.001 * ∑ x_1 ∈ Ico 1 N, omegaAt c k x_1 * synth k (letterCount k) x x_1 ^ 2 ≤ …
  rw [sum_subset_zero_on_sdiff (g := fun i => omegaBar c k i * x i ^ 2) (range_mono hn) (by grind) (by grind),
    ← omegaAt_min, ← omegaBar_min]
  --> ⊢ 1.001 * ∑ x_1 ∈ Ico 1 N, omegaAt (min c lastClass) k x_1 * synth k (letterCount k) x x_1 ^ 2 ≤ ∑ i ∈ range (letterCount k), omegaBar (min c lastClass) k i * x i ^ 2
  have h := omegaBar_psd (min c lastClass) (by omega) k hk x
  clear_value x
  generalize min c lastClass = c at h
  --> ⊢ 1.001 * ∑ x_1 ∈ Ico 1 N, omegaAt c k x_1 * synth k (letterCount k) x x_1 ^ 2 ≤ ∑ i ∈ range (letterCount k), omegaBar c k i * x i ^ 2
  have h2 := sum_le_hasSum (Ico 1 N) (fun D _ => by have := omegaAt_pos c k D; positivity) (hasSum_gram hk le_rfl c x)
  --> h2 : (∑ i ∈ Ico 1 N, if 1 ≤ i then omegaAt c k i * synth k (letterCount k) x i ^ 2 else 0) ≤ ∑ j ∈ range (letterCount k), ∑ i ∈ range (letterCount k), (x j * if i ≤ j then ClassGram c (TriRow k j + i) * ↑(if i = j then 1 else 2) else 0) * x i
  rw [sum_ite_of_true (by grind)] at h2
  --> h2 : ∑ x_1 ∈ Ico 1 N, omegaAt c k x_1 * synth k (letterCount k) x x_1 ^ 2 ≤ …
  simp only [mul_sub, sub_mul, sum_sub_distrib, sub_nonneg, mul_left_comm _ (1.001 : ℝ), mul_assoc (1.001 : ℝ), ← mul_sum] at h
  --> h : 1.001 * ∑ i ∈ range (letterCount k), ∑ i_1 ∈ range (letterCount k), (x i * if i_1 ≤ i then ClassGram c (TriRow k i + i_1) * ↑(if i_1 = i then 1 else 2) else 0) * x i_1 ≤ ∑ x_1 ∈ range (letterCount k), ∑ x_2 ∈ range (letterCount k), (x x_1 * if x_2 = x_1 then omegaBar c k x_1 else 0) * x x_2
  refine (mul_le_mul_of_nonneg_left h2 (by norm_num)).trans (h.trans (sum_le_sum fun j hj => ?_))
  --> j : ℕ;  hj : j ∈ range (letterCount k)
  --> ⊢ ∑ x_1 ∈ range (letterCount k), (x j * if x_1 = j then omegaBar c k j else 0) * x x_1 ≤ omegaBar c k j * x j ^ 2
  simp [hj]
  --> ⊢ x j * omegaBar c k j * x j ≤ omegaBar c k j * x j ^ 2
  linarith

theorem omegaBar_pos (hk : k < 10) : 0 < omegaBar c k i := by
  obtain rfl | h0 := eq_or_ne i 0
  --> ⊢ 0 < omegaBar c k 0
  · simp [omegaBar]
  --> h0 : i ≠ 0
  by_cases h : i < letterCount k
  --> h : i < letterCount k
  · obtain ⟨D, hD⟩ := Basis.exists_ne_zero (hasSum_tm k i i) (by simp)
    --> D : ℕ;  hD : tm k D i * tm k D i ≠ 0
    have h1 := slack_mul_le (N := D + 1) (c := c) hk le_rfl fun m => if m = i then 1 else 0
    --> h1 : 1.001 * ∑ D ∈ Ico 1 (D + 1), omegaAt c k D * synth k (letterCount k) (fun m => if m = i then 1 else 0) D ^ 2 ≤ ∑ i_1 ∈ range (letterCount k), omegaBar c k i_1 * (if i_1 = i then 1 else 0) ^ 2
    have := tm_ne_zero (left_ne_zero_of_mul hD)
    --> this : D = 0 ↔ i = 0
    simp [synth, h] at h1
    --> h1 : 1.001 * ∑ x ∈ Ico 1 (D + 1), omegaAt c k x * tm k x i ^ 2 ≤ omegaBar c k i
    exact h1.trans_lt' <| mul_pos (by norm_num) <| sum_pos'
      (fun _ _ => mul_nonneg (omegaAt_pos ..).le (sq_nonneg _))
      ⟨D, by grind, mul_pos (omegaAt_pos ..) (sq_pos_iff.2 (left_ne_zero_of_mul hD))⟩
  --> h : ¬i < letterCount k
  · simpa [omegaBar, h0, h] using (omegaAt_pos c k 1).trans_le (omegaAt_le one_ne_zero)

theorem sum_omegaAt_le (hk : k < 10) (hn : letterCount k ≤ n) (u : ℕ → ℝ) :
    ∑ D ∈ Ico 1 N, omegaAt c k D * synth k n u D ^ 2 ≤ ∑ i ∈ range n, omegaBar c k i * u i ^ 2 := by
  let v (i) := if i < letterCount k ∨ i = 0 then 0 else u i
  have w (D) := (omegaAt_pos c k D).le
  --> w : ∀ (D : ℕ), 0 ≤ omegaAt c k D
  have h1 := slack_mul_le (N := N) (c := c) hk le_rfl u
  --> h1 : 1.001 * ∑ D ∈ Ico 1 N, omegaAt c k D * synth k (letterCount k) u D ^ 2 ≤ ∑ i ∈ range (letterCount k), omegaBar c k i * u i ^ 2
  have h2 := mul_le_mul_of_nonneg_left (sum_le_hasSum (Ico 1 N) (fun _ _ => mul_self_nonneg _)
    (parseval (hasSum_tm k) (range n) v v)) ((w 1).trans (omegaAt_le one_ne_zero))
  --> h2 : OmegaMax c k * ∑ i ∈ Ico 1 N, (∑ i_1 ∈ range n, tm k i i_1 * v i_1) * ∑ i_1 ∈ range n, tm k i i_1 * v i_1 ≤ OmegaMax c k * ∑ i ∈ range n, v i * v i
  trans 1.001 * ∑ D ∈ Ico 1 N, omegaAt c k D * synth k (letterCount k) u D ^ 2 +
    1001 * (OmegaMax c k * ∑ D ∈ Ico 1 N, synth k n v D * synth k n v D)
  --> ⊢ … ≤ 1.001 * ∑ D ∈ Ico 1 N, omegaAt c k D * synth k (letterCount k) u D ^ 2 + 1001 * (OmegaMax c k * ∑ D ∈ Ico 1 N, synth k n v D * synth k n v D)
  · simp only [mul_sum, ← sum_add_distrib]
    --> ⊢ … ≤ ∑ x ∈ Ico 1 N, (1.001 * (omegaAt c k x * synth k (letterCount k) u x ^ 2) + 1001 * (OmegaMax c k * (synth k n v x * synth k n v x)))
    refine sum_le_sum fun D hD => ?_
    --> D : ℕ;  hD : D ∈ Ico 1 N
    --> ⊢ omegaAt c k D * synth k n u D ^ 2 ≤ 1.001 * (omegaAt c k D * synth k (letterCount k) u D ^ 2) + 1001 * (OmegaMax c k * (synth k n v D * synth k n v D))
    have h0 : D ≠ 0 := by grind
    rw [show synth k n u D = synth k (letterCount k) u D + synth k n v D by
      rw [← synth_pad hn]; simp only [synth, ← sum_add_distrib]; congr! 1; /-> a✝ : x✝ ∈ range n  ⊢ tm k D x✝ * u x✝ = (tm k D x✝ * if x✝ < letterCount k then u x✝ else 0) + tm k D x✝ * v x✝ -/ grind [tm_letter_zero]]
    --> ⊢ omegaAt c k D * (synth k (letterCount k) u D + synth k n v D) ^ 2 ≤ …
    linear_combination (synth k (letterCount k) u D - 1000 * synth k n v D) ^ 2 / 1000 * w D +
      1001 * synth k n v D ^ 2 * @omegaAt_le c k D _ h0
  --> ⊢ 1.001 * ∑ D ∈ Ico 1 N, omegaAt c k D * synth k (letterCount k) u D ^ 2 + 1001 * (OmegaMax c k * ∑ D ∈ Ico 1 N, synth k n v D * synth k n v D) ≤ …
  · simp only [synth] at h1 ⊢
    --> h1 : 1.001 * ∑ D ∈ Ico 1 N, omegaAt c k D * (∑ i ∈ range (letterCount k), tm k D i * u i) ^ 2 ≤ …
    --> ⊢ 1.001 * ∑ D ∈ Ico 1 N, omegaAt c k D * (∑ i ∈ range (letterCount k), tm k D i * u i) ^ 2 + 1001 * (OmegaMax c k * ∑ D ∈ Ico 1 N, (∑ i ∈ range n, tm k D i * v i) * ∑ i ∈ range n, tm k D i * v i) ≤ …
    grw [h1, h2, ← inter_eq_right.2 (range_mono hn), ← sum_ite_mem]
    --> ⊢ (∑ i ∈ range n, if i ∈ range (letterCount k) then omegaBar c k i * u i ^ 2 else 0) + 1001 * (OmegaMax c k * ∑ i ∈ range n, v i * v i) ≤ …
    simp only [mul_sum, ← sum_add_distrib]
    --> ⊢ ∑ x ∈ range n, ((if x ∈ range (letterCount k) then omegaBar c k x * u x ^ 2 else 0) + 1001 * (OmegaMax c k * (v x * v x))) ≤ …
    refine sum_le_sum fun i _ => ?_
    --> i : ℕ;  x✝ : i ∈ range n
    --> ⊢ (if i ∈ range (letterCount k) then omegaBar c k i * u i ^ 2 else 0) + 1001 * (OmegaMax c k * (v i * v i)) ≤ omegaBar c k i * u i ^ 2
    simp only [v, omegaBar, mem_range, ite_or]
    split_ifs <;> linarith [sq_nonneg (u i)]

theorem wbar_pos (c : ℕ → ℕ) (a : Word) : 0 < wbar c a := prod_pos fun _ _ => omegaBar_pos (by omega)

end W
end

section -- W.Grid
/-! # The basis on the bins -/

namespace W.Grid

open Finset Numerics

variable {b c k i n s D N : ℕ}

theorem sum_bins (r : ℕ) (f : ℕ → ℝ) : ∑ b ∈ range r, ∑ s ∈ range (2 ^ binLog b), f (BinEdge b + s) = ∑ D ∈ Ico 1 (BinEdge r), f D := by
  rw [sum_Ico_eq_sub _ (BinEdge_pos r)]
  --> ⊢ … = ∑ k ∈ range (BinEdge r), f k - ∑ k ∈ range (Nat.succ 0), f k
  induction r with
  --> ⊢ ∑ b ∈ range 0, … = ∑ k ∈ range (BinEdge 0), f k - ∑ k ∈ range (Nat.succ 0), f k
  | zero => simp [BinEdge_zero]
  --> ih : ∑ b ∈ range r, ∑ s ∈ range (2 ^ binLog b), f (BinEdge b + s) = ∑ k ∈ range (BinEdge r), f k - ∑ k ∈ range (Nat.succ 0), f k
  --> ⊢ ∑ b ∈ range (r + 1), … = ∑ k ∈ range (BinEdge (r + 1)), f k - ∑ k ∈ range (Nat.succ 0), f k
  | succ r ih => rw [sum_range_succ, ih, BinEdge_succ, sum_range_add _ (BinEdge r), sub_add_eq_add_sub]

theorem reach_le : GridReach c k n ≤ binCount := by rw [GridReach]; /-> ⊢ (if n = 0 then 0 else min (max (GridReach c k (n - 1)) (reachData c k (n - 1))) binCount) ≤ binCount -/ split <;> omega

theorem reach_mono : Monotone (GridReach c k) := monotone_nat_of_le_succ fun n => by rw [GridReach.eq_1 c k (n + 1)]; /-> ⊢ GridReach c k n ≤ if n + 1 = 0 then 0 else min (max (GridReach c k (n + 1 - 1)) (reachData c k (n + 1 - 1))) binCount -/ simp [reach_le]

variable [Checked]

theorem len_lt (hb : b < binCount) (hs : s < 2 ^ binLog b) : BinEdge b + s < 2147483648 := by
  have := (BinEdge_succ ▸ BinEdge_strictMono.monotone hb).trans binEdge_le
  --> this : BinEdge b + 2 ^ binLog b ≤ 2147483648
  omega

theorem abs_le_size (hk : k < 10) (hi : i < letterCount k) (hD : D < 2 ^ 32) : |tm k D i| ≤ CellSize (lenCell D) (LetterStart k + i) := by
  have h := Fix.cell_err hk hD hi rfl
  --> h : |tm k D i - ∑ p ∈ range 14, cellCoef (lenCell D) (LetterStart k + i) p / 2 ^ p * (↑((D % 2 ^ bitLen (D / 128)).descFactorial p) / ↑(2 ^ bitLen (D / 128)) ^ p)| ≤ cellRest (lenCell D) (LetterStart k + i)
  have h0 := (abs_nonneg _).trans h
  --> h0 : 0 ≤ cellRest (lenCell D) (LetterStart k + i)
  grw [← abs_sub_abs_le_abs_sub, abs_sum_le_sum_abs, sum_le_sum (g := fun p => |cellCoef (lenCell D) (LetterStart k + i) p|)] at h
  --> h : |tm k D i| - ∑ i_1 ∈ range 14, |cellCoef (lenCell D) (LetterStart k + i) i_1| ≤ …
  · rw [CellSize]; /-> ⊢ |tm k D i| ≤ 1.001 * (∑ p ∈ range 14, |cellCoef (lenCell D) (LetterStart k + i) p| + 18446744073709551616 * cellRest (lenCell D) (LetterStart k + i)) -/ linarith [abs_nonneg (tm k D i)]
  --> h : |tm k D i| - ∑ i_1 ∈ range 14, |cellCoef (lenCell D) (LetterStart k + i) i_1 / 2 ^ i_1 * (↑(… i_1) / ↑(2 ^ bitLen (D / 128)) ^ i_1)| ≤ …
  --> ⊢ ∀ i_1 ∈ range 14, |cellCoef (lenCell D) (LetterStart k + i) i_1 / 2 ^ i_1 * (↑((D % 2 ^ bitLen (D / 128)).descFactorial i_1) / ↑(2 ^ bitLen (D / 128)) ^ i_1)| ≤ |cellCoef (lenCell D) (LetterStart k + i) i_1|
  intro p _
  --> p : ℕ;  a✝ : p ∈ range 14
  --> ⊢ |cellCoef (lenCell D) (LetterStart k + i) p / 2 ^ p * (↑(… p) / ↑(2 ^ bitLen (D / 128)) ^ p)| ≤ |cellCoef (lenCell D) (LetterStart k + i) p|
  grw [abs_mul, Fix.desc_le (Nat.mod_lt _ (by simp)).le, mul_one, abs_div]
  --> ⊢ |cellCoef (lenCell D) (LetterStart k + i) p| / |2 ^ p| ≤ |cellCoef (lenCell D) (LetterStart k + i) p|
  exact div_le_self (abs_nonneg _) (by simpa using one_le_pow₀ one_le_two)

theorem abs_le_sup (hk : k < 10) (hi : i < letterCount k) (hb : b < binCount) (hs : s < 2 ^ binLog b) :
    |tm k (BinEdge b + s) i| ≤ SupUnit k b * SupFix (128 * (128 * k + b) + i) := by
  have hD : _ < 2 ^ 32 := (len_lt hb hs).trans (by simp)
  --> hD : BinEdge b + s < 2 ^ 32
  obtain ⟨-, h1, h2, h3, -⟩ := Fix.cell hD rfl
  --> h1 : lenCell (BinEdge b + s) < 1728
  --> h2 : lenCell (BinEdge b + s) / 64 - 1 = bitLen ((BinEdge b + s) / 128)
  --> h3 : cellStart (lenCell (BinEdge b + s)) + (BinEdge b + s) % 2 ^ bitLen ((BinEdge b + s) / 128) = BinEdge b + s
  have := Nat.mod_lt (BinEdge b + s) (bitLen ((BinEdge b + s) / 128)).two_pow_pos
  --> this : (BinEdge b + s) % 2 ^ bitLen ((BinEdge b + s) / 128) < 2 ^ bitLen ((BinEdge b + s) / 128)
  obtain h | h | h := supFix_ok b hb _ h1
  --> h : cellStart (lenCell (BinEdge b + s)) + CellWidth (lenCell (BinEdge b + s) / 64 - 1) ≤ BinEdge b
  · rw [h2, CellWidth] at h; /-> h : cellStart (lenCell (BinEdge b + s)) + 2 ^ bitLen ((BinEdge b + s) / 128) ≤ BinEdge b -/ omega
  --> h : BinEdge (b + 1) ≤ cellStart (lenCell (BinEdge b + s))
  · rw [BinEdge_succ] at h; /-> h : BinEdge b + 2 ^ binLog b ≤ cellStart (lenCell (BinEdge b + s)) -/ omega
  --> h : ∀ k < 10, ∀ i < letterCount k, CellSize (lenCell (BinEdge b + s)) (LetterStart k + i) ≤ SupUnit k b * ↑(SupFix (128 * (128 * k + b) + i))
  · exact (abs_le_size hk hi hD).trans (h k hk i hi)

theorem tail_le (hk : k < 10) (hc : c ≤ lastClass) (hn : n ≤ letterCount k) (hi : i < n) :
    ∑ D ∈ Ico (BinEdge (GridReach c k n)) N, omegaAt c k D * tm k D i ^ 2 ≤ omegaBar c k i / 2 ^ 40 := by
  have h := sum_le_hasSum (Ico (BinEdge (GridReach c k n)) N) (fun D _ => ite_nonneg (mul_nonneg (omegaAt_pos ..).le (mul_self_nonneg _)) le_rfl)
    (hasSum_omegaAt hk (hi.trans_le hn) le_rfl c (@reach_le c k (i + 1)))
  --> h : (∑ i_1 ∈ Ico (BinEdge (GridReach c k n)) N, if BinEdge (GridReach c k (i + 1)) ≤ i_1 then omegaAt c k i_1 * (tm k i_1 i * tm k i_1 i) else 0) ≤ gramFrom c k (GridReach c k (i + 1)) (TriRow k i + i)
  rw [sum_ite_of_true fun D h => (BinEdge_strictMono.monotone (reach_mono hi)).trans (mem_Ico.1 h).1] at h
  --> h : ∑ x ∈ Ico (BinEdge (GridReach c k n)) N, omegaAt c k x * (tm k x i * tm k x i) ≤ …
  simp only [sq]
  --> ⊢ ∑ x ∈ Ico (BinEdge (GridReach c k n)) N, omegaAt c k x * (tm k x i * tm k x i) ≤ omegaBar c k i / 2 ^ 40
  linarith [gridReach_ok c (by omega) k hk i (by omega)]

end W.Grid
end

section -- W.Cells
/-! # The density of a gate bounds the square of its fibre -/

namespace W.Cells

open Finset Numerics Grid

noncomputable section

variable (C : Cells)

def signed (v : ℕ) : ℝ := (-1) ^ v * (v / 2 : ℕ)

def Near (u : ℕ → ℝ) : Prop := 0 < C.fbs ∧ ∀ i, if i < C.fbn then |u i / C.fbs - signed (C.fbv i)| ≤ C.fbe i else u i = 0

def form (x : ℕ → ℝ) : ℕ → ℝ := synth C.gk C.gn fun i => x i * BarInv (C.grow + i)

def wt (D : ℕ) : ℝ := omegaAt C.gc C.gk D / 2 ^ 80

def mass (x : ℕ → ℝ) (E N : ℕ) : ℝ := ∑ D ∈ Ico E N, C.wt D * C.form x D ^ 2

def digit (i : ℕ) : ℝ := signed (C.gx i)

def tickets (b : ℕ) : ℕ := C.gamp b (C.gsup b 0) / C.gratio + 1

def dens (b D : ℕ) : ℝ := BinArea C.gc C.gk b * C.form C.digit D ^ 2 + C.tickets b

def value (δ : ℕ → ℝ) (D : ℕ) : ℝ := C.gscale * C.form (C.digit + δ) D

structure Ok : Prop where
  k : C.gk < 10
  c : C.gc ≤ lastClass
  sharp : C.gsharp ≠ 0

structure Sharp (δ : ℕ → ℝ) : Prop extends C.Ok where
  err : ∀ i < C.gn, |δ i| ≤ C.gr i

variable {C} {u x y δ : ℕ → ℝ} {b i j s t D N : ℕ} {M : ℝ}

theorem abs_signed : |signed i| = (i / 2 : ℕ) := by simp [signed]

theorem gn_le : C.gn ≤ letterCount C.gk := by grind [gn]

theorem form_add : C.form (x + y) D = C.form x D + C.form y D := by simp [form, synth, add_mul, mul_add, sum_add_distrib]

theorem form_mul : C.form (M * x ·) D = M * C.form x D := by simp only [form, synth, mul_sum]; congr! 1; /-> a✝ : x✝ ∈ range C.gn  ⊢ tm C.gk D x✝ * (M * x x✝ * ↑(BarInv (C.grow + x✝))) = M * (tm C.gk D x✝ * (x x✝ * ↑(BarInv (C.grow + x✝)))) -/ ring

theorem tickets_pos (C : Cells) (b : ℕ) : 0 < C.tickets b := Nat.succ_pos _

theorem gcum_zero : C.gcum 0 = 0 := by rw [gcum, if_pos rfl]

theorem gcum_succ (b : ℕ) : C.gcum (b + 1) = C.gcum b + C.tickets b := by rw [gcum]; /-> ⊢ (if b + 1 = 0 then 0 else C.gcum (b + 1 - 1) + (C.gamp (b + 1 - 1) (C.gsup (b + 1 - 1) 0) / C.gratio + 1)) = C.gcum b + C.tickets b -/ simp [tickets]

theorem sum_gfind (F : ℕ → ℝ) : ∑ u ∈ range C.gtotal, F (C.gfind u) = ∑ b ∈ range C.gbins, C.tickets b * F b := by
  have {j s} (hj : j < C.gbins) (hs : s < C.tickets j) : C.gfind (C.gcum j + s) = j := by
    have H : Monotone C.gcum := monotone_nat_of_le_succ (by simp [gcum_succ])
    refine (card_filter _ _).symm.trans ((congrArg card (Finset.ext fun i => ?_)).trans (card_range j))
    --> i : ℕ  ⊢ i ∈ {i ∈ range C.gbins | C.gcum (i + 1) ≤ C.gcum j + s} ↔ i ∈ range j
    have := @H (i + 1) j
    --> this : i + 1 ≤ j → C.gcum (i + 1) ≤ C.gcum j
    have := @H (j + 1) (i + 1)
    --> this : j + 1 ≤ i + 1 → C.gcum (j + 1) ≤ C.gcum (i + 1)
    have := C.gcum_succ j
    --> this : C.gcum (j + 1) = C.gcum j + C.tickets j
    grind
  rw [gtotal, Pr.sum_range_cum _ _ gcum_zero fun j _ => gcum_succ j]
  --> ⊢ ∑ i ∈ range C.gbins, ∑ v ∈ range (C.tickets i), F (C.gfind (C.gcum i + v)) = …
  exact sum_congr rfl fun j hj => by rw [sum_congr rfl fun s hs => by rw [this (mem_range.1 hj) (mem_range.1 hs)]]; /-> j : ℕ;  hj : j ∈ range C.gbins  ⊢ ∑ s ∈ range (C.tickets j), F j = ↑(C.tickets j) * F j -/ simp

theorem le_floor (a : ℕ) (h : 0 < b := by simp) : a ≤ b * (a / b + 1) := (Nat.lt_mul_div_succ a h).le

theorem Ok.tests (h : C.Ok) : 0 < C.gtotal ∧ C.geta < C.gmass ∧ C.gzero ≤ 18446744073709551615 ∧
    ((C.gquad + C.geta) / 1073741824 + 1) * C.gnorm < C.gspare * C.gspare := (ite_ne_right_iff.1 h.sharp).1

theorem Ok.gn_eq (h : C.Ok) : C.gn = C.fbn := if_pos <| by_contra fun e => h.tests.1.ne' <| by
  --> ⊢ C.gtotal = 0
  rw [gtotal, gbins, gn, if_neg e, GridReach, if_pos rfl, gcum_zero]

theorem gwide_eq : C.gwide = C.gscale ^ 2 * (1 + C.gratio / C.gboost ^ 2) := by
  have : 0 < C.gboost := Nat.succ_pos _
  push_cast [gwide]; /-> ⊢ C.gscale * C.gscale * (↑C.gboost * ↑C.gboost + ↑C.gratio) / (↑C.gboost * ↑C.gboost) = … -/ field

theorem Near.scale_pos (h : C.Near u) : 0 < C.gscale := by have := h.1; unfold gscale gdown gup; /-> this : 0 < C.fbs  ⊢ 0 < C.fbs * ↑((∑ gi ∈ range C.gn, (C.fbv gi / 2 + C.fbe gi) * (9223372036854775808 / (∑ gi ∈ range C.gn, (C.fbv gi / 2 + C.fbe gi) + 2) + 1) / BarInv (C.grow + gi)) / 8388608 + 1) / ↑(9223372036854775808 / (∑ gi ∈ range C.gn, (C.fbv gi / 2 + C.fbe gi) + 2) + 1) -/ positivity

theorem Near.sq_le (h : C.Near u) (i : ℕ) : u i ^ 2 ≤ (C.fbs * (if i < C.fbn then C.fbv i / 2 + C.fbe i else 0 : ℕ)) ^ 2 := by
  have H := h.2 i
  --> H : if i < C.fbn then |u i / C.fbs - signed (C.fbv i)| ≤ ↑(C.fbe i) else u i = 0
  split_ifs at H ⊢
  --> h✝ : i < C.fbn;  H : |u i / C.fbs - signed (C.fbv i)| ≤ ↑(C.fbe i)
  --> ⊢ u i ^ 2 ≤ (C.fbs * ↑(C.fbv i / 2 + C.fbe i)) ^ 2
  · grw [← abs_sub_abs_le_abs_sub, abs_signed, sub_le_iff_le_add', abs_div, abs_of_pos h.1, div_le_iff₀' h.1] at H
    --> H : |u i| ≤ C.fbs * (↑(C.fbv i / 2) + ↑(C.fbe i))
    grw [← sq_abs, H, Nat.cast_add]
  --> h✝ : ¬i < C.fbn;  H : u i = 0  ⊢ u i ^ 2 ≤ (C.fbs * ↑0) ^ 2
  · simp [H]

variable [Checked]

theorem wt_pos (C : Cells) (D : ℕ) : 0 < C.wt D := div_pos (omegaAt_pos ..) (by simp)

theorem mass_nonneg : 0 ≤ C.mass x D N := sum_nonneg fun _ _ => mul_nonneg (wt_pos ..).le (sq_nonneg _)

theorem area_eq (hb : b < C.gbins) (hs : s < 2 ^ binLog b) : BinArea C.gc C.gk b = C.wt (BinEdge b + s) * 2 ^ binLog b := by
  rw [wt, omegaAt, if_neg (Nat.add_pos_left (BinEdge_pos b) s).ne', binFrom_eq (hb.le.trans reach_le) hs, BinArea]
  --> ⊢ binOmega C.gc C.gk b * ↑(2 ^ binLog b) / 1099511627776 / 1099511627776 = binOmega C.gc C.gk b / 2 ^ 80 * 2 ^ binLog b
  push_cast; /-> ⊢ binOmega C.gc C.gk b * 2 ^ binLog b / 1099511627776 / 1099511627776 = … -/ ring

theorem area_pos (hb : b < C.gbins) : 0 < BinArea C.gc C.gk b := area_eq hb (Nat.two_pow_pos _) ▸ mul_pos (wt_pos ..) (by simp)

namespace Ok

variable (h : C.Ok)
include h

theorem inv (hi : i < C.gn) : 0 < BarInv (C.grow + i) ∧ omegaBar C.gc C.gk i = 2 ^ 80 / (BarInv (C.grow + i) : ℝ) ^ 2 := by
  have hi := hi.trans_le gn_le
  --> hi : i < letterCount C.gk
  have H := barInv_ok (C.grow + i) (by have := Fix.letterCount_le h.k; have := h.k; have := h.c; unfold grow; /-> this✝¹ : letterCount C.gk ≤ 128;  this✝ : C.gk < 10;  this : C.gc ≤ lastClass  ⊢ 128 * (10 * C.gc + C.gk) + i < 1280 * (lastClass + 1) -/ omega)
  --> H : 0 < BarInv (C.grow + i) ∧ ((C.grow + i) % 128 ≠ 0 ∨ BarInv (C.grow + i) = 1099511627776)
  refine ⟨H.1, ?_⟩
  --> ⊢ omegaBar C.gc C.gk i = 2 ^ 80 / ↑(BarInv (C.grow + i)) ^ 2
  rw [omegaBar, min_eq_left h.c, ← grow, if_pos hi]
  --> ⊢ (if i = 0 then 1 else (1099511627776 / ↑(BarInv (C.grow + i))) ^ 2) = 2 ^ 80 / ↑(BarInv (C.grow + i)) ^ 2
  split
  --> h✝ : i = 0  ⊢ 1 = 2 ^ 80 / ↑(BarInv (C.grow + i)) ^ 2
  · rw [H.2.resolve_left (by unfold grow; omega)]; /-> ⊢ 1 = 2 ^ 80 / ↑1099511627776 ^ 2 -/ norm_num
  --> h✝ : ¬i = 0  ⊢ (1099511627776 / ↑(BarInv (C.grow + i))) ^ 2 = 2 ^ 80 / ↑(BarInv (C.grow + i)) ^ 2
  · ring

theorem mass_le : C.mass x 1 N ≤ ∑ i ∈ range C.gn, x i ^ 2 := by
  have H := slack_mul_le (c := C.gc) (N := N) h.k gn_le fun i => x i * BarInv (C.grow + i)
  --> H : 1.001 * ∑ D ∈ Ico 1 N, omegaAt C.gc C.gk D * synth C.gk C.gn (fun i => x i * ↑(BarInv (C.grow + i))) D ^ 2 ≤ ∑ i ∈ range C.gn, omegaBar C.gc C.gk i * (x i * ↑(BarInv (C.grow + i))) ^ 2
  rw [sum_congr (s₁ := range _) (g := fun i => 2 ^ 80 * x i ^ 2) rfl fun i hi => by
    --> i : ℕ;  hi : i ∈ range C.gn
    --> ⊢ omegaBar C.gc C.gk i * (x i * ↑(BarInv (C.grow + i))) ^ 2 = 2 ^ 80 * x i ^ 2
    obtain ⟨_, e⟩ := h.inv (mem_range.1 hi); rw [e]; field, ← mul_sum] at H
  --> H : … ≤ 2 ^ 80 * ∑ i ∈ range C.gn, x i ^ 2
  have := @mass_nonneg C x 1 N _
  --> this : 0 ≤ C.mass x 1 N
  simp only [mass, form, wt, div_mul_eq_mul_div, ← sum_div] at this ⊢
  --> this : 0 ≤ (∑ i ∈ Ico 1 N, omegaAt C.gc C.gk i * synth C.gk C.gn (fun i => x i * ↑(BarInv (C.grow + i))) i ^ 2) / 2 ^ 80
  --> ⊢ (∑ i ∈ Ico 1 N, omegaAt C.gc C.gk i * synth C.gk C.gn (fun i => x i * ↑(BarInv (C.grow + i))) i ^ 2) / 2 ^ 80 ≤ ∑ i ∈ range C.gn, x i ^ 2
  linarith

theorem tail_le (H : ∑ i ∈ range C.gn, |x i| ≤ M) : C.mass x (BinEdge C.gbins) N ≤ M ^ 2 / 2 ^ 40 := by
  refine (sum_le_sum fun D _ => mul_le_mul_of_nonneg_left (sum_sq_le_sum_mul_sum_of_sq_le_mul (range C.gn)
    (r := fun i => tm C.gk D i * (x i * BarInv (C.grow + i))) (g := fun i => |x i| * BarInv (C.grow + i) ^ 2 * tm C.gk D i ^ 2) (fun i _ => abs_nonneg (x i)) (fun _ _ => by positivity)
    fun i _ => le_of_eq (by ring_nf; rw [sq_abs]; ring)) (C.wt_pos D).le).trans ?_
  --> ⊢ ∑ i ∈ Ico (BinEdge C.gbins) N, C.wt i * ((∑ i ∈ range C.gn, |x i|) * ∑ i_1 ∈ range C.gn, |x i_1| * ↑(BarInv (C.grow + i_1)) ^ 2 * tm C.gk i i_1 ^ 2) ≤ M ^ 2 / 2 ^ 40
  grw [← H, sq (∑ _ ∈ _, _), mul_div_assoc, sum_div]
  --> ⊢ … ≤ (∑ x_1 ∈ range C.gn, |x x_1|) * ∑ i ∈ range C.gn, |x i| / 2 ^ 40
  simp only [mul_left_comm (C.wt _), ← mul_sum]
  --> ⊢ (∑ i ∈ range C.gn, |x i|) * ∑ i ∈ Ico (BinEdge C.gbins) N, C.wt i * … ≤ (∑ i ∈ range C.gn, |x i|) * ∑ i ∈ range C.gn, |x i| / 2 ^ 40
  gcongr _ * ?_
  --> ⊢ … ≤ ∑ i ∈ range C.gn, |x i| / 2 ^ 40
  simp only [mul_sum, sum_comm (t := range _)]
  --> ⊢ ∑ y ∈ range C.gn, ∑ x_1 ∈ Ico (BinEdge C.gbins) N, C.wt x_1 * (|x y| * ↑(BarInv (C.grow + y)) ^ 2 * tm C.gk x_1 y ^ 2) ≤ ∑ i ∈ range C.gn, |x i| / 2 ^ 40
  refine sum_le_sum fun i hi => ?_
  --> i : ℕ;  hi : i ∈ range C.gn
  --> ⊢ ∑ x_1 ∈ Ico (BinEdge C.gbins) N, C.wt x_1 * (|x i| * ↑(BarInv (C.grow + i)) ^ 2 * tm C.gk x_1 i ^ 2) ≤ |x i| / 2 ^ 40
  obtain ⟨_, e⟩ := h.inv (mem_range.1 hi)
  --> left✝ : 0 < BarInv (C.grow + i);  e : omegaBar C.gc C.gk i = 2 ^ 80 / ↑(BarInv (C.grow + i)) ^ 2
  simp only [mul_left_comm (C.wt _), ← mul_sum]
  --> ⊢ |x i| * ↑(BarInv (C.grow + i)) ^ 2 * ∑ i_1 ∈ Ico (BinEdge C.gbins) N, C.wt i_1 * tm C.gk i_1 i ^ 2 ≤ |x i| / 2 ^ 40
  simp only [wt, div_mul_eq_mul_div, ← sum_div]
  --> ⊢ |x i| * ↑(BarInv (C.grow + i)) ^ 2 * ((∑ i_1 ∈ Ico (BinEdge C.gbins) N, omegaAt C.gc C.gk i_1 * tm C.gk i_1 i ^ 2) / 2 ^ 80) ≤ |x i| / 2 ^ 40
  grw [gbins, Grid.tail_le h.k h.c gn_le (mem_range.1 hi), e]
  --> ⊢ |x i| * ↑(BarInv (C.grow + i)) ^ 2 * (2 ^ 80 / ↑(BarInv (C.grow + i)) ^ 2 / 2 ^ 40 / 2 ^ 80) ≤ |x i| / 2 ^ 40
  exact le_of_eq (by field)

theorem quad : ∃ Q, HasSum (fun D => if 1 ≤ D then C.wt D * C.form C.digit D ^ 2 else 0) Q ∧ Apx C.gquad Q (C.geta - C.gsize ^ 2 / 2 ^ 40) := by
  let a (i) : ℝ := (C.gx i / 2 : ℕ)
  let x (i) := C.digit i * BarInv (C.grow + i)
  let G (j i) := x j * (if i ≤ j then ClassGram C.gc (TriRow C.gk j + i) * (if i = j then 1 else 2 : ℕ) else 0) * x i
  let P (j i) := if i ≤ j then a i * a j * (if i = j then 1 else 2) else 0
  have hs : ∑ i ∈ range C.gn, a i = C.gsize := (Nat.cast_sum ..).symm
  have H : HasSum (fun D => if 1 ≤ D then C.wt D * C.form C.digit D ^ 2 else 0) ((∑ j ∈ range C.gn, ∑ i ∈ range C.gn, G j i) / 2 ^ 80) :=
    ((hasSum_gram h.k gn_le C.gc x).div_const _).congr_fun fun D => by simp only [wt, form, x]; /-> D : ℕ  ⊢ (if 1 ≤ D then omegaAt C.gc C.gk D / 2 ^ 80 * synth C.gk C.gn (fun i => C.digit i * ↑(BarInv (C.grow + i))) D ^ 2 else 0) = (if 1 ≤ D then omegaAt C.gc C.gk D * synth C.gk C.gn (fun i => C.digit i * ↑(BarInv (C.grow + i))) D ^ 2 else 0) / 2 ^ 80 -/ split <;> ring
  have L (j) (hj : j < C.gn) : Apx (C.gline j) (∑ i ∈ range C.gn, 2 ^ 14 * (P j i + G j i / 2 ^ 80)) (a j * (C.gsize / 8388608 + 1)) := by
    let v (i) := if C.gx i % 2 = C.gx j % 2 then gramValue C.gc C.gk j i else (549755813888 : ℕ) - gramValue C.gc C.gk j i
    have m {n v e} (h : Apx n v e) (i) : Apx (C.gx i / 2 * n) (a i * v) (a i * e) := .of_abs <| by
      --> n : ℕ;  v e : ℝ;  h : Apx n v e;  i : ℕ  ⊢ |↑(C.gx i / 2 * n) - a i * v| ≤ a i * e
      grw [Nat.cast_mul, ← mul_sub, abs_mul, h.abs, Nat.abs_cast]
    refine (m ((Apx.sum (v := fun i => a i * v i) (e := (a · * 1)) fun i hi => m ?_ i).div _) j).mono ?_ ?_
    --> i : ℕ;  hi : i < j + 1
    --> ⊢ Apx (if C.gx i % 2 = C.gline_gy j % 2 then GramFix (C.gline_gat j + i) else 549755813888 - GramFix (C.gline_gat j + i)) (v i) 1
    · obtain ⟨h1, h2⟩ := gramFix_ok _ (Nat.lt_succ_of_le h.c) _ h.k j (hj.trans_le gn_le) i hi
      --> h1 : |↑(GramFix (C.gc * TriRow 10 0 + TriRow C.gk j + i)) - gramValue C.gc C.gk j i| ≤ 1
      --> h2 : GramFix (C.gc * TriRow 10 0 + TriRow C.gk j + i) ≤ 549755813888
      unfold v gline_gy gline_gat
      --> ⊢ Apx (if C.gx i % 2 = C.gx j % 2 then GramFix (C.gc * TriRow 10 0 + TriRow C.gk j + i) else 549755813888 - GramFix (C.gc * TriRow 10 0 + TriRow C.gk j + i)) (if C.gx i % 2 = C.gx j % 2 then gramValue C.gc C.gk j i else ↑549755813888 - gramValue C.gc C.gk j i) 1
      split
      --> h✝ : C.gx i % 2 = C.gx j % 2
      --> ⊢ Apx (GramFix (C.gc * TriRow 10 0 + TriRow C.gk j + i)) (gramValue C.gc C.gk j i) 1
      exacts [.of_abs h1, .of_abs (by rwa [Nat.cast_sub h2, sub_sub_sub_cancel_left, abs_sub_comm])]
    --> ⊢ a j * ((∑ i ∈ range (j + 1), a i * v i) / ↑8388608) = ∑ i ∈ range C.gn, 2 ^ 14 * (P j i + G j i / 2 ^ 80)
    · rw [sum_div, mul_sum]
      --> ⊢ ∑ i ∈ range (j + 1), a j * (a i * v i / ↑8388608) = ∑ i ∈ range C.gn, 2 ^ 14 * (P j i + G j i / 2 ^ 80)
      refine sum_subset_zero_on_sdiff (range_mono hj) (fun i hi => by simp [P, G, show ¬i ≤ j by clear * - hi; grind]) fun i hi => ?_
      --> i : ℕ;  hi : i ∈ range (j + 1)  ⊢ a j * (a i * v i / ↑8388608) = 2 ^ 14 * (P j i + G j i / 2 ^ 80)
      simp only [v, P, G, x, a, mem_range_succ_iff.1 hi, digit, signed, gramValue, grow, neg_one_pow_eq_ite, Nat.even_iff, if_true]
      split_ifs <;> first | subst_vars; omega | push_cast; ring
    --> ⊢ a j * ((∑ i ∈ range (j + 1), a i * 1) / ↑8388608 + 1) ≤ a j * (↑C.gsize / 8388608 + 1)
    · simp only [mul_one, ← hs, Nat.cast_ofNat]
      --> ⊢ a j * ((∑ x ∈ range (j + 1), a x) / 8388608 + 1) ≤ a j * ((∑ x ∈ range C.gn, a x) / 8388608 + 1)
      gcongr; /-> ⊢ j + 1 ≤ C.gn -/ exact hj
  have L := (Apx.sum L).div 16384
  --> L : Apx ((∑ i ∈ range C.gn, C.gline i) / 16384) ((∑ i ∈ range C.gn, ∑ i_1 ∈ range C.gn, 2 ^ 14 * (P i i_1 + G i i_1 / 2 ^ 80)) / ↑16384) ((∑ i ∈ range C.gn, a i * (↑C.gsize / 8388608 + 1)) / ↑16384 + 1)
  simp only [← mul_sum, ← sum_mul, sum_add_distrib, ← sum_div, P, ← Tilt.sq_sum, hs] at L
  --> L : Apx … (2 ^ 14 * (↑C.gsize ^ 2 + (∑ i ∈ range C.gn, ∑ i_1 ∈ range C.gn, G i i_1) / 2 ^ 80) / ↑16384) (↑C.gsize * (↑C.gsize / 8388608 + 1) / ↑16384 + 1)
  have := H.nonneg fun D => by have := C.wt_pos D; /-> D : ℕ;  this : 0 < C.wt D  ⊢ 0 ≤ if 1 ≤ D then C.wt D * C.form C.digit D ^ 2 else 0 -/ positivity
  --> this : 0 ≤ (∑ j ∈ range C.gn, ∑ i ∈ range C.gn, G j i) / 2 ^ 80
  refine ⟨_, H, (L.sub (.refl _) (by push_cast; linarith)).mono (by push_cast; ring) ?_⟩
  --> ⊢ ↑C.gsize * (↑C.gsize / 8388608 + 1) / ↑16384 + 1 + 0 ≤ ↑C.geta - ↑C.gsize ^ 2 / 2 ^ 40
  have h1 := (Apx.floor (C.gsize * C.gsize) 68719476736).1
  --> h1 : ↑(C.gsize * C.gsize) / ↑68719476736 - 1 / 2 - 1 / 2 ≤ ↑(C.gsize * C.gsize / 68719476736)
  have h2 := (Apx.floor C.gsize 16384).1
  --> h2 : ↑C.gsize / ↑16384 - 1 / 2 - 1 / 2 ≤ ↑(C.gsize / 16384)
  push_cast [geta] at h1 h2 ⊢
  --> h2 : ↑C.gsize / 16384 - 1 / 2 - 1 / 2 ≤ ↑(C.gsize / 16384)
  --> h1 : ↑C.gsize * ↑C.gsize / 68719476736 - 1 / 2 - 1 / 2 ≤ ↑(C.gsize * C.gsize / 68719476736)
  --> ⊢ ↑C.gsize * (↑C.gsize / 8388608 + 1) / 16384 + 1 + 0 ≤ ↑(C.gsize * C.gsize / 68719476736) + ↑(C.gsize / 16384) + 3 - ↑C.gsize ^ 2 / 2 ^ 40
  linarith [sq_nonneg (C.gsize : ℝ)]

theorem digit_le : C.mass C.digit 1 N ≤ C.gquad + C.geta := by
  obtain ⟨Q, H, e⟩ := h.quad
  --> Q : ℝ;  H : HasSum (fun D => if 1 ≤ D then C.wt D * C.form C.digit D ^ 2 else 0) Q
  --> e : Apx C.gquad Q (↑C.geta - ↑C.gsize ^ 2 / 2 ^ 40)
  have := sum_le_hasSum (Ico 1 N) (fun D _ => by have := C.wt_pos D; positivity) H
  --> this : (∑ i ∈ Ico 1 N, if 1 ≤ i then C.wt i * C.form C.digit i ^ 2 else 0) ≤ Q
  rw [sum_ite_of_true fun _ h => (mem_Ico.1 h).1] at this
  --> this : ∑ x ∈ Ico 1 N, C.wt x * C.form C.digit x ^ 2 ≤ Q
  exact this.trans (by linarith [e.1, sq_nonneg (C.gsize : ℝ)])

theorem le_digit : C.gquad - C.geta ≤ C.mass C.digit 1 (BinEdge C.gbins) := by
  obtain ⟨Q, H, e⟩ := h.quad
  --> Q : ℝ;  H : HasSum (fun D => if 1 ≤ D then C.wt D * C.form C.digit D ^ 2 else 0) Q
  --> e : Apx C.gquad Q (↑C.geta - ↑C.gsize ^ 2 / 2 ^ 40)
  suffices Q ≤ C.mass C.digit 1 (BinEdge C.gbins) + C.gsize ^ 2 / 2 ^ 40 by linarith [e.2]
  refine le_of_tendsto H.tendsto_sum_nat ((Filter.eventually_ge_atTop (BinEdge C.gbins)).mono fun N hN => ?_)
  --> N : ℕ;  hN : BinEdge C.gbins ≤ N
  --> ⊢ (∑ i ∈ range N, if 1 ≤ i then C.wt i * C.form C.digit i ^ 2 else 0) ≤ …
  grw [← h.tail_le (x := C.digit) (N := N) (by simp [digit, abs_signed, gsize]), mass, mass, sum_Ico_consecutive _ (BinEdge_pos _) hN,
    ← sum_filter, range_eq_Ico, Ico_filter_le]
  --> ⊢ ∑ a ∈ Ico (max 0 1) N, C.wt a * C.form C.digit a ^ 2 ≤ ∑ i ∈ Ico (Nat.succ 0) N, C.wt i * C.form C.digit i ^ 2
  rfl

theorem dot (hD : D < 2147483648) : |(C.gdot D - C.gzero) * tmScale C.gk D - C.form C.digit D| ≤ C.gerr * tmScale C.gk D := by
  have h0 : 0 < tmScale C.gk D := Scale_pos
  have hz := h.tests.2.2.1
  --> hz : C.gzero ≤ 18446744073709551615
  have H (i) (hi : i < C.gn) : Apx (C.gdot_gterm D i) (C.gcoef i + tm C.gk D i * (C.digit i * BarInv (C.grow + i)) / tmScale C.gk D)
      (3 + C.gcoef i * (6 / 2 ^ 64)) := by
    have n := near_tmFix (D := D) (t := C.gdot_gat D + i) h.k (by omega) (hi.trans_le gn_le) rfl
    --> n : W.Near (tmFix (C.gdot_gat D + i)) (tmFix (C.gdot_gat D + i)) (tm C.gk D i / tmScale C.gk D) 6
    have hu : C.gcoef i ≤ C.gzero := single_le_sum (by simp) (mem_range.2 hi)
    simp only [gdot_gterm, TmNear_eq, add_zero, ite_self, ← mulHi.eq_1, digit, signed, mul_assoc, ← Nat.cast_mul, ← gcoef.eq_1, mul_div_right_comm]
    --> ⊢ Apx (C.gcoef i + mulHi (C.gcoef i) (tmFix (C.gdot_gat D + i)) - 2 * (mulHi (C.gcoef i) (tmFix (C.gdot_gat D + i)) * ((C.gx i % 2 + tmFix (C.gdot_gat D + i) % 2) % 2))) (↑(C.gcoef i) + tm C.gk D i / tmScale C.gk D * ((-1) ^ C.gx i * ↑(C.gcoef i))) (3 + ↑(C.gcoef i) * (6 / 2 ^ 64))
    generalize tmFix _ = v, C.gcoef i = u at *
    --> v u : ℕ;  n : W.Near v v (tm C.gk D i / tmScale C.gk D) 6;  hu : u ≤ C.gzero
    --> ⊢ Apx (u + mulHi u v - 2 * (mulHi u v * ((C.gx i % 2 + v % 2) % 2))) (↑u + tm C.gk D i / tmScale C.gk D * ((-1) ^ C.gx i * ↑u)) (3 + ↑u * (6 / 2 ^ 64))
    obtain ⟨h1, h2⟩ := apx_mulHi (x := u) (by omega) n.1
    --> h1 : ↑u * ↑v / 2 ^ 64 - 3 / 2 - 3 / 2 ≤ ↑(mulHi u v)
    --> h2 : ↑(mulHi u v) ≤ ↑u * ↑v / 2 ^ 64 - 3 / 2 + 3 / 2
    have : mulHi u v ≤ u := Nat.le_of_mul_le_mul_right (mulHi_le.trans (Nat.mul_le_mul_left _ n.1.le)) (by simp)
    obtain ⟨h3, h4⟩ := abs_le.1 (norm_mul_le_of_le (α := ℝ) (u.abs_cast (R := ℝ)).le n.3)
    --> h3 : -(↑u * 6) ≤ ↑u * ((-1) ^ v * ↑v - 2 ^ 64 * (tm C.gk D i / tmScale C.gk D))
    --> h4 : ↑u * ((-1) ^ v * ↑v - 2 ^ 64 * (tm C.gk D i / tmScale C.gk D)) ≤ ↑u * 6
    rw [neg_one_pow_eq_pow_mod_two] at h3 h4 ⊢
    --> h3 : -(↑u * 6) ≤ ↑u * ((-1) ^ (v % 2) * ↑v - 2 ^ 64 * (tm C.gk D i / tmScale C.gk D))
    --> h4 : ↑u * ((-1) ^ (v % 2) * ↑v - 2 ^ 64 * (tm C.gk D i / tmScale C.gk D)) ≤ ↑u * 6
    --> ⊢ Apx … (↑u + tm C.gk D i / tmScale C.gk D * ((-1) ^ (C.gx i % 2) * ↑u)) (3 + ↑u * (6 / 2 ^ 64))
    obtain e | e := v.mod_two_eq_zero_or_one <;> obtain e' | e' := (C.gx i).mod_two_eq_zero_or_one <;> simp only [e, e'] at h3 h4 ⊢ <;>
      constructor <;> rw [Nat.cast_sub (by omega)] <;> push_cast <;> linarith only [h1, h2, h3, h4]
  have H := (Apx.sum H).abs
  --> H : |↑(∑ i ∈ range C.gn, C.gdot_gterm D i) - ∑ i ∈ range C.gn, …| ≤ ∑ i ∈ range C.gn, (3 + ↑(C.gcoef i) * (6 / 2 ^ 64))
  simp only [sum_add_distrib, ← sum_div, ← sum_mul, ← Nat.cast_sum, ← gzero.eq_1, ← sub_sub, sub_div' h0.ne', abs_div, abs_of_pos h0, div_le_iff₀ h0] at H
  --> H : |(… - ↑C.gzero) * tmScale C.gk D - ∑ i ∈ range C.gn, …| ≤ (∑ x ∈ range C.gn, 3 + ↑C.gzero * (6 / 2 ^ 64)) * tmScale C.gk D
  refine H.trans (mul_le_mul_of_nonneg_right ?_ h0.le)
  --> ⊢ ∑ x ∈ range C.gn, 3 + ↑C.gzero * (6 / 2 ^ 64) ≤ ↑C.gerr
  grw [hz]; /-> ⊢ ∑ x ∈ range C.gn, 3 + ↑18446744073709551615 * (6 / 2 ^ 64) ≤ ↑C.gerr -/ norm_num [gerr, mul_comm]

theorem split (H : C.Near u) : ∃ δ, C.Sharp δ ∧ ∀ i < C.gn, u i = C.gscale * (C.digit i + δ i) * BarInv (C.grow + i) := by
  have := H.scale_pos
  --> this : 0 < C.gscale
  refine ⟨fun i => u i / C.gscale / BarInv (C.grow + i) - C.digit i, ⟨h, fun i hi => ?_⟩, fun i hi => by have := (h.inv hi).1; /-> i : ℕ;  hi : i < C.gn;  this : 0 < BarInv (C.grow + i)  ⊢ u i = C.gscale * (C.digit i + (fun i => u i / C.gscale / ↑(BarInv (C.grow + i)) - C.digit i) i) * ↑(BarInv (C.grow + i)) -/ field⟩
  --> i : ℕ;  hi : i < C.gn  ⊢ |u i / C.gscale / ↑(BarInv (C.grow + i)) - C.digit i| ≤ ↑(C.gr i)
  have H := H.2 i
  --> H : if i < C.fbn then |u i / C.fbs - signed (C.fbv i)| ≤ ↑(C.fbe i) else u i = 0
  rw [if_pos (h.gn_eq ▸ hi)] at H
  --> H : |u i / C.fbs - signed (C.fbv i)| ≤ ↑(C.fbe i)
  obtain ⟨m, hm⟩ : ∃ m, BarInv (C.grow + i) * C.gdown = m := ⟨_, rfl⟩
  have e : C.gx i / 2 = C.fbv i / 2 * C.gup / m ∧ C.gx i % 2 = C.fbv i % 2 := by rw [gx, hm]; /-> ⊢ (2 * (C.fbv i / 2 * C.gup / m) + C.fbv i % 2) / 2 = C.fbv i / 2 * C.gup / m ∧ (2 * (C.fbv i / 2 * C.gup / m) + C.fbv i % 2) % 2 = C.fbv i % 2 -/ omega
  obtain ⟨h1, h2⟩ := abs_le.1 (norm_mul_le_of_le (α := ℝ) H (abs_of_nonneg (a := (C.gup / m : ℝ)) (by positivity)).le)
  --> h1 : -(↑(C.fbe i) * (↑C.gup / ↑m)) ≤ (u i / C.fbs - signed (C.fbv i)) * (↑C.gup / ↑m)
  --> h2 : (u i / C.fbs - signed (C.fbv i)) * (↑C.gup / ↑m) ≤ ↑(C.fbe i) * (↑C.gup / ↑m)
  obtain ⟨h3, h4⟩ := Apx.floor (C.fbv i / 2 * C.gup) m
  --> h3 : ↑(C.fbv i / 2 * C.gup) / ↑m - 1 / 2 - 1 / 2 ≤ ↑(C.fbv i / 2 * C.gup / m)
  --> h4 : ↑(C.fbv i / 2 * C.gup / m) ≤ ↑(C.fbv i / 2 * C.gup) / ↑m - 1 / 2 + 1 / 2
  have h5 := (Apx.floor ((C.fbv i / 2 + C.fbe i) * C.gup) m).1
  --> h5 : ↑((C.fbv i / 2 + C.fbe i) * C.gup) / ↑m - 1 / 2 - 1 / 2 ≤ ↑((C.fbv i / 2 + C.fbe i) * C.gup / m)
  have h6 := Nat.mono_cast (α := ℝ) (e.1 ▸ show _ ≤ C.gr i + C.gx i / 2 from le_tsub_add)
  --> h6 : ↑((C.fbv i / 2 + C.fbe i) * C.gup / (BarInv (C.grow + i) * C.gdown) + 1) ≤ ↑(C.gr i + C.fbv i / 2 * C.gup / m)
  rw [show u i / C.gscale / BarInv (C.grow + i) = u i / C.fbs * (C.gup / m) by push_cast [gscale, ← hm, div_div_eq_mul_div]; /-> ⊢ u i * ↑C.gup / (C.fbs * ↑C.gdown) / ↑(BarInv (C.grow + i)) = u i / C.fbs * (↑C.gup / (↑(BarInv (C.grow + i)) * ↑C.gdown)) -/ ring,
    digit, signed, neg_one_pow_eq_pow_mod_two, e.1, e.2, ← neg_one_pow_eq_pow_mod_two, abs_le]
  --> ⊢ -↑(C.gr i) ≤ u i / C.fbs * (↑C.gup / ↑m) - (-1) ^ C.fbv i * ↑(C.fbv i / 2 * C.gup / m) ∧ u i / C.fbs * (↑C.gup / ↑m) - (-1) ^ C.fbv i * ↑(C.fbv i / 2 * C.gup / m) ≤ ↑(C.gr i)
  obtain e | e := neg_one_pow_eq_or ℝ (C.fbv i) <;> push_cast [signed, e, hm, mul_div_assoc] at h1 h2 h3 h4 h5 h6 ⊢ <;> constructor <;> linarith only [h1, h2, h3, h4, h5, h6]

variable (hb : b < C.gbins) (hs : s < 2 ^ binLog b)
include hb hs

theorem sup (a : ℕ → ℕ) (H : ∀ i < C.gn, |x i| ≤ a i) (e : ∀ i < C.gn, C.gz (t + i) = a i * (BarInv (C.grow + i) / 256 + 1) / 1048576 + 1) :
    |C.form x (BinEdge b + s)| ≤ C.gsup b t * SupUnit C.gk b * 268435456 := by
  simp only [form, synth, gsup, Nat.cast_sum, sum_mul]
  --> ⊢ |∑ x_1 ∈ range C.gn, tm C.gk (BinEdge b + s) x_1 * (x x_1 * ↑(BarInv (C.grow + x_1)))| ≤ ∑ i ∈ range C.gn, ↑(C.gsup_gterm b t i) * SupUnit C.gk b * 268435456
  refine norm_sum_le_of_le (E := ℝ) _ fun i hi => ?_
  --> i : ℕ;  hi : i ∈ range C.gn  ⊢ ‖tm C.gk (BinEdge b + s) i * (x i * ↑(BarInv (C.grow + i)))‖ ≤ …
  rw [mem_range] at hi
  --> hi : i < C.gn
  have : a i * BarInv (C.grow + i) ≤ 268435456 * C.gz (t + i) := by grw [le_floor (b := 256) (BarInv _), e i hi, mul_left_comm]; /-> ⊢ 256 * (a i * (BarInv (C.grow + i) / 256 + 1)) ≤ 268435456 * (a i * (BarInv (C.grow + i) / 256 + 1) / 1048576 + 1) -/ omega
  grw [Real.norm_eq_abs, abs_mul, abs_mul, H i hi, Nat.abs_cast, ← Nat.cast_mul, this, abs_le_sup h.k (hi.trans_le gn_le) (hb.trans_le reach_le) hs]
  --> ⊢ SupUnit C.gk b * ↑(SupFix (128 * (128 * C.gk + b) + i)) * ↑(268435456 * C.gz (t + i)) ≤ …
  push_cast [gsup_gterm, gsup_gat]; /-> ⊢ … * (268435456 * ↑(C.gz (t + i))) ≤ ↑(C.gz (t + i)) * ↑(SupFix (128 * (128 * C.gk + b) + i)) * SupUnit C.gk b * 268435456 -/ linarith

theorem amp (H : ∀ i < C.gn, |x i| ≤ (C.gx i / 2 + C.gboost * C.gr i : ℕ)) :
    BinArea C.gc C.gk b * C.form x (BinEdge b + s) ^ 2 ≤ C.gratio * C.tickets b := by
  have := area_pos hb
  --> this : 0 < BinArea C.gc C.gk b
  have h1 := rootFix_ok _ (Nat.lt_succ_of_le h.c) _ h.k b (hb.trans_le (reach_mono gn_le))
  --> h1 : binOmega C.gc C.gk b * ↑(2 ^ binLog b) * (4294967296 * SupUnit C.gk b) ^ 2 ≤ ↑(RootFix (128 * (10 * C.gc + C.gk) + b)) ^ 2
  grw [← sq_abs, h.sup (t := 0) hb hs _ H (by simp +contextual [gz]), ← Nat.cast_mul, tickets, ← le_floor (b := C.gratio) _ (Nat.succ_pos _)]
  --> ⊢ BinArea C.gc C.gk b * (↑(C.gsup b 0) * SupUnit C.gk b * 268435456) ^ 2 ≤ ↑(C.gamp b (C.gsup b 0))
  simp only [gamp, BinArea, grow]
  --> ⊢ binOmega C.gc C.gk b * ↑(2 ^ binLog b) / 1099511627776 / 1099511627776 * … ≤ ↑(((C.gsup b 0 / 16384 + 1) * RootFix (128 * (10 * C.gc + C.gk) + b) / 1073741824 + 1) * ((C.gsup b 0 / 16384 + 1) * RootFix (128 * (10 * C.gc + C.gk) + b) / 1073741824 + 1))
  generalize C.gsup b 0 = a, RootFix _ = r at *
  --> a r : ℕ;  h1 : binOmega C.gc C.gk b * ↑(2 ^ binLog b) * (4294967296 * SupUnit C.gk b) ^ 2 ≤ ↑r ^ 2
  --> ⊢ … * (↑a * SupUnit C.gk b * 268435456) ^ 2 ≤ ↑(((a / 16384 + 1) * r / 1073741824 + 1) * ((a / 16384 + 1) * r / 1073741824 + 1))
  have h2 : a * r ≤ 2 ^ 44 * ((a / 16384 + 1) * r / 1073741824 + 1) := by nth_grw 1 [le_floor (b := 16384) a]; rw [mul_assoc]; /-> ⊢ 16384 * ((a / 16384 + 1) * r) ≤ 2 ^ 44 * ((a / 16384 + 1) * r / 1073741824 + 1) -/ omega
  have h2 := Nat.mono_cast (α := ℝ) (Nat.pow_le_pow_left h2 2)
  --> h2 : ↑((a * r) ^ 2) ≤ ↑((2 ^ 44 * ((a / 16384 + 1) * r / 1073741824 + 1)) ^ 2)
  push_cast at h1 h2 ⊢
  --> h1 : binOmega C.gc C.gk b * 2 ^ binLog b * (4294967296 * SupUnit C.gk b) ^ 2 ≤ ↑r ^ 2
  --> h2 : (↑a * ↑r) ^ 2 ≤ (17592186044416 * (↑((a / 16384 + 1) * r / 1073741824) + 1)) ^ 2
  --> ⊢ binOmega C.gc C.gk b * 2 ^ binLog b / 1099511627776 / 1099511627776 * … ≤ (↑((a / 16384 + 1) * r / 1073741824) + 1) * (↑((a / 16384 + 1) * r / 1073741824) + 1)
  linear_combination (a ^ 2 * h1 + h2) / 2 ^ 88

theorem dense (hD : D = BinEdge b + s) : C.gdense b D (natDist (C.gdot D) C.gzero - C.gerr) ∈ Set.Ioc 0 (C.dens b D) ∧
    C.dens b D ≤ C.gdense b D (natDist (C.gdot D) C.gzero + C.gerr) := by
  have := area_pos hb
  --> this : 0 < BinArea C.gc C.gk b
  have := C.tickets_pos b
  --> this : 0 < C.tickets b
  have h0 : 0 < tmScale C.gk D := Scale_pos
  have H := abs_le.1 ((abs_abs_sub_abs_le _ _).trans (h.dot (hD ▸ len_lt (hb.trans_le reach_le) hs)))
  --> H : -(↑C.gerr * tmScale C.gk D) ≤ |(↑(C.gdot D) - ↑C.gzero) * tmScale C.gk D| - |C.form C.digit D| ∧ |(↑(C.gdot D) - ↑C.gzero) * tmScale C.gk D| - |C.form C.digit D| ≤ ↑C.gerr * tmScale C.gk D
  rw [abs_mul, abs_of_pos h0, show |(C.gdot D - C.gzero : ℝ)| = natDist (C.gdot D) C.gzero by
    norm_cast; rw [Int.subNatNat_eq_coe, natDist]; clear * -; grind] at H
  --> H : -(↑C.gerr * tmScale C.gk D) ≤ ↑(natDist (C.gdot D) C.gzero) * tmScale C.gk D - |C.form C.digit D| ∧ ↑(natDist (C.gdot D) C.gzero) * tmScale C.gk D - |C.form C.digit D| ≤ ↑C.gerr * tmScale C.gk D
  simp only [gdense, dens, gcum_succ, Nat.add_sub_cancel_left, ← tmScale.eq_1, ← sq, ← sq_abs (C.form _ _)]
  --> ⊢ BinArea C.gc C.gk b * (↑… * tmScale C.gk D) ^ 2 + ↑(C.tickets b) ∈ Set.Ioc 0 (BinArea C.gc C.gk b * |C.form C.digit D| ^ 2 + ↑(C.tickets b)) ∧ BinArea C.gc C.gk b * |C.form C.digit D| ^ 2 + ↑(C.tickets b) ≤ BinArea C.gc C.gk b * (↑… * tmScale C.gk D) ^ 2 + ↑(C.tickets b)
  generalize natDist _ _ = a at *
  --> a : ℕ
  --> H : -(↑C.gerr * tmScale C.gk D) ≤ ↑a * tmScale C.gk D - |C.form C.digit D| ∧ ↑a * tmScale C.gk D - |C.form C.digit D| ≤ ↑C.gerr * tmScale C.gk D
  --> ⊢ BinArea C.gc C.gk b * (↑(a - C.gerr) * tmScale C.gk D) ^ 2 + ↑(C.tickets b) ∈ … ∧ … ≤ BinArea C.gc C.gk b * (↑(a + C.gerr) * tmScale C.gk D) ^ 2 + ↑(C.tickets b)
  refine ⟨⟨by positivity, ?_⟩, ?_⟩ <;> gcongr _ * ?_ ^ 2 + _
  --> ⊢ ↑(a - C.gerr) * tmScale C.gk D ≤ |C.form C.digit D|
  · obtain e | e := le_total a C.gerr <;> simp [e]; /-> e : C.gerr ≤ a  ⊢ (↑a - ↑C.gerr) * tmScale C.gk D ≤ |C.form C.digit D| -/ linarith
  --> ⊢ |C.form C.digit D| ≤ ↑(a + C.gerr) * tmScale C.gk D
  · push_cast; /-> ⊢ |C.form C.digit D| ≤ (↑a + ↑C.gerr) * tmScale C.gk D -/ linarith

end Ok

namespace Sharp

variable (h : C.Sharp δ)
include h

theorem room : C.mass (C.digit + δ) 1 N ≤ C.groom ∧ 0 < C.groom := by
  have h0 := h.tests.2.2.2
  --> h0 : ((C.gquad + C.geta) / 1073741824 + 1) * C.gnorm < C.gspare * C.gspare
  have h1 : C.mass δ 1 N ≤ C.gnorm := h.mass_le.trans <| by
    --> ⊢ ∑ i ∈ range C.gn, δ i ^ 2 ≤ ↑C.gnorm
    push_cast [gnorm, ← sq]
    --> ⊢ ∑ i ∈ range C.gn, δ i ^ 2 ≤ ∑ x ∈ range C.gn, ↑(C.gr x) ^ 2
    exact sum_le_sum fun i hi => by grw [← sq_abs, h.err i (mem_range.1 hi)]
  have h2 : ∑ D ∈ Ico 1 N, C.wt D * C.form C.digit D * C.form δ D ≤ 32768 * C.gspare := by
    have w (x D) (_ : D ∈ Ico 1 N) := mul_nonneg (C.wt_pos D).le (sq_nonneg (C.form x D))
    --> w : ∀ (x : ℕ → ℝ), ∀ D ∈ Ico 1 N, 0 ≤ C.wt D * C.form x D ^ 2
    refine le_of_sq_le_sq ((sum_sq_le_sum_mul_sum_of_sq_le_mul _ (w C.digit) (w δ) fun _ _ => le_of_eq (by ring)).trans <|
      (mul_le_mul h.digit_le h1 mass_nonneg (by positivity)).trans ?_) (by positivity)
    --> ⊢ (↑C.gquad + ↑C.geta) * ↑C.gnorm ≤ (32768 * ↑C.gspare) ^ 2
    norm_cast
    --> ⊢ (C.gquad + C.geta) * C.gnorm ≤ (32768 * C.gspare) ^ 2
    grw [le_floor (b := 1073741824) (_ + _)]; /-> ⊢ 1073741824 * ((C.gquad + C.geta) / 1073741824 + 1) * C.gnorm ≤ (32768 * C.gspare) ^ 2 -/ linarith
  have h3 : 65536 * C.gspare + C.gquad + C.geta + C.gnorm ≤ C.groom ∧ 0 < C.groom := by
    have := left_ne_zero_of_mul (Nat.ne_zero_of_lt h0); unfold gspare at this ⊢; /-> this : (C.groom - (C.gquad + C.geta + C.gnorm)) / 65536 ≠ 0  ⊢ 65536 * ((C.groom - (C.gquad + C.geta + C.gnorm)) / 65536) + C.gquad + C.geta + C.gnorm ≤ C.groom ∧ 0 < C.groom -/ omega
  refine ⟨?_, h3.2⟩
  --> ⊢ C.mass (C.digit + δ) 1 N ≤ ↑C.groom
  trans C.mass C.digit 1 N + C.mass δ 1 N + 2 * ∑ D ∈ Ico 1 N, C.wt D * C.form C.digit D * C.form δ D
  --> ⊢ C.mass (C.digit + δ) 1 N ≤ C.mass C.digit 1 N + C.mass δ 1 N + 2 * ∑ D ∈ Ico 1 N, C.wt D * C.form C.digit D * C.form δ D
  · simp only [mass, mul_sum, ← sum_add_distrib, form_add]
    --> ⊢ ∑ x ∈ Ico 1 N, C.wt x * (C.form C.digit x + C.form δ x) ^ 2 ≤ ∑ x ∈ Ico 1 N, (C.wt x * C.form C.digit x ^ 2 + C.wt x * C.form δ x ^ 2 + 2 * (C.wt x * C.form C.digit x * C.form δ x))
    exact sum_le_sum fun _ _ => le_of_eq (by ring)
  --> ⊢ C.mass C.digit 1 N + C.mass δ 1 N + 2 * ∑ D ∈ Ico 1 N, C.wt D * C.form C.digit D * C.form δ D ≤ ↑C.groom
  · grw [h.digit_le, h1, h2, ← h3.1]; push_cast; /-> ⊢ ↑C.gquad + ↑C.geta + ↑C.gnorm + 2 * (32768 * ↑C.gspare) ≤ 65536 * ↑C.gspare + ↑C.gquad + ↑C.geta + ↑C.gnorm -/ linarith

theorem tail : C.mass (C.digit + δ) (BinEdge C.gbins) N ≤ C.gtail := by
  have := (Apx.floor ((C.gsize + C.gnoise) * (C.gsize + C.gnoise)) 1099511627776).1
  --> this : ↑((C.gsize + C.gnoise) * (C.gsize + C.gnoise)) / ↑1099511627776 - 1 / 2 - 1 / 2 ≤ ↑((C.gsize + C.gnoise) * (C.gsize + C.gnoise) / 1099511627776)
  refine (h.tail_le (M := C.gsize + C.gnoise) ?_).trans (by push_cast [gtail] at *; /-> this : (↑C.gsize + ↑C.gnoise) * (↑C.gsize + ↑C.gnoise) / 1099511627776 - 1 / 2 - 1 / 2 ≤ …  ⊢ (↑C.gsize + ↑C.gnoise) ^ 2 / 2 ^ 40 ≤ ↑((C.gsize + C.gnoise) * (C.gsize + C.gnoise) / 1099511627776) + 1 -/ linarith)
  --> ⊢ ∑ i ∈ range C.gn, |(C.digit + δ) i| ≤ ↑C.gsize + ↑C.gnoise
  push_cast [gsize, gnoise, ← sum_add_distrib]
  --> ⊢ ∑ i ∈ range C.gn, |(C.digit + δ) i| ≤ ∑ x ∈ range C.gn, (↑(C.gx x / 2) + ↑(C.gr x))
  exact sum_le_sum fun i hi => norm_add_le_of_le (E := ℝ) abs_signed.le (h.err i (mem_range.1 hi))

variable (hb : b < C.gbins) (hs : s < 2 ^ binLog b) (hD : D = BinEdge b + s)
include hb hs hD

theorem sq_le : C.value δ D ^ 2 ≤ C.gwide / BinArea C.gc C.gk b * C.dens b D := by
  have h0 := area_pos hb
  --> h0 : 0 < BinArea C.gc C.gk b
  have : 0 < C.gboost := Nat.succ_pos _
  have hr : 0 < C.gratio := Nat.succ_pos _
  have H := h.amp (x := (C.gboost * δ ·)) hb hs fun i hi => by grw [abs_mul, h.err i hi]; /-> i : ℕ;  hi : i < C.gn  ⊢ |↑C.gboost| * ↑(C.gr i) ≤ ↑(C.gx i / 2 + C.gboost * C.gr i) -/ simp
  --> H : BinArea C.gc C.gk b * C.form (fun x => ↑C.gboost * δ x) (BinEdge b + s) ^ 2 ≤ ↑C.gratio * ↑(C.tickets b)
  rw [form_mul, ← hD, ← div_le_iff₀' (by positivity)] at H
  --> H : BinArea C.gc C.gk b * (↑C.gboost * C.form δ D) ^ 2 / ↑C.gratio ≤ ↑(C.tickets b)
  grw [value, form_add, gwide_eq, dens, ← H]
  --> ⊢ (C.gscale * (C.form C.digit D + C.form δ D)) ^ 2 ≤ C.gscale ^ 2 * (1 + ↑C.gratio / ↑C.gboost ^ 2) / BinArea C.gc C.gk b * (BinArea C.gc C.gk b * C.form C.digit D ^ 2 + BinArea C.gc C.gk b * (↑C.gboost * C.form δ D) ^ 2 / ↑C.gratio)
  exact (le_add_of_nonneg_right (b := (C.gscale * (C.gratio * C.form C.digit D / C.gboost - C.gboost * C.form δ D)) ^ 2 / C.gratio)
    (by positivity)).trans_eq (by field)

theorem near (h0 : 0 < C.gscale) : |C.value δ D - C.gscale * ((C.gdot D - C.gzero) * tmScale C.gk D)| ≤
    C.gscale * (C.gerr * tmScale C.gk D + C.gsup b C.gn * SupUnit C.gk b * 268435456) := by
  subst hD
  --> ⊢ |C.value δ (BinEdge b + s) - C.gscale * ((↑(C.gdot (BinEdge b + s)) - ↑C.gzero) * tmScale C.gk (BinEdge b + s))| ≤ C.gscale * (↑C.gerr * tmScale C.gk (BinEdge b + s) + …)
  grw [← h.dot (len_lt (hb.trans_le reach_le) hs), ← h.sup hb hs _ h.err (by simp [gz]), abs_sub_comm (_ * _), ← abs_add_le,
    value, form_add, ← mul_sub, abs_mul, abs_of_pos h0, sub_add_eq_add_sub]

end Sharp

end

end W.Cells
end

section -- W.Chain
/-! # Products of letters, and weights -/

namespace W.Vecs

open Finset Numerics

variable {a b c e g i m n o s : ℕ} {R : ℕ → ℕ} {f : ℕ → ℝ} {r w : ℝ}

theorem abs_linkWeight_le (h : m < 256) : |linkWeight m| ≤ 99 := by
  have : |√(6 / 25)| ≤ 99 := by rw [abs_of_nonneg (Real.sqrt_nonneg _), Real.sqrt_le_iff]; norm_num
  rify at h
  --> h : ↑m < 256
  unfold linkWeight
  --> ⊢ |if m = 1 then √(6 / 25) else if m = 2 then -√(6 / 25) else (↑m - 16) / 5| ≤ 99
  split_ifs
  --> h✝ : m = 1  ⊢ |√(6 / 25)| ≤ 99
  exacts [this, by rwa [abs_neg], abs_le.2 ⟨by linarith [m.cast_nonneg (α := ℝ)], by linarith⟩]

theorem LogUp_spec (h : i < 512) : LogUp i ≤ 50 ∧ upSize i < Scale (256 - LogUp i) := by
  have h1 : upSize i < Scale 206 := by
    refine lt_trans (b := 256) ?_ (by norm_num [Scale])
    --> ⊢ upSize i < 256
    unfold upSize
    --> ⊢ (if i < 256 then ↑i - 1e-4 else 1.002 * |linkWeight (i - 256)|) < 256
    split_ifs with e
    --> e : i < 256  ⊢ ↑i - 1e-4 < 256
    exacts [by rify at e; linarith, by linarith [abs_linkWeight_le (m := i - 256) (by omega)]]
  have (e) (he : 206 ≤ e) : fitScale (upSize i) e ≤ e ∧ 206 ≤ fitScale (upSize i) e ∧ upSize i < Scale (fitScale (upSize i) e) := by
    fun_induction fitScale (upSize i) e <;> grind
  obtain ⟨h2, h3, h4⟩ := this 256 (by omega)
  --> h2 : fitScale (upSize i) 256 ≤ 256;  h3 : 206 ≤ fitScale (upSize i) 256
  --> h4 : upSize i < Scale (fitScale (upSize i) 256)
  rw [LogUp, Nat.sub_sub_self h2]
  --> ⊢ 256 - fitScale (upSize i) 256 ≤ 50 ∧ upSize i < Scale (fitScale (upSize i) 256)
  exact ⟨by omega, h4⟩

theorem near_WeightFix (hm : m < 256) (hn : 1 ≤ n ∧ n < 256) (h : g + LogUp n + LogUp (256 + m) ≤ e) (hw : w = linkWeight m * (Scale e / Scale g))
    (ha : a = WeightFix (m + 256 * e - 256 * g)) : Near a a w 2 ∧ n * |w| ≤ 0.999 := by
  have ⟨h1, h2⟩ := @LogUp_spec n (by omega)
  --> h1 : LogUp n ≤ 50;  h2 : upSize n < Scale (256 - LogUp n)
  have ⟨h3, h4⟩ := @LogUp_spec (256 + m) (by omega)
  --> h3 : LogUp (256 + m) ≤ 50;  h4 : upSize (256 + m) < Scale (256 - LogUp (256 + m))
  rw [upSize, if_pos hn.2] at h2
  --> h2 : ↑n - 1e-4 < Scale (256 - LogUp n)
  rw [upSize, if_neg (by omega), Nat.add_sub_cancel_left] at h4
  --> h4 : 1.002 * |linkWeight m| < Scale (256 - LogUp (256 + m))
  rw [← eq_div_of_mul_eq Scale_pos.ne' (@Scale_mul e (256 + (e - g)) g (by omega))] at hw
  --> hw : w = linkWeight m * Scale (256 + (e - g))
  have P (e) := (@Scale_pos e).le
  --> P : ∀ (e : ℕ), 0 ≤ Scale e
  have h5 : (n - 0.0001) * (1.002 * |w|) ≤ 1 := by
    grw [h2, hw, abs_mul, ← mul_assoc 1.002, h4, abs_of_pos Scale_pos, Scale_anti (show 256 + (LogUp n + LogUp (256 + m)) ≤ 256 + (e - g) by omega),
      @Scale_mul (256 + LogUp n) (_ - LogUp (_ + _)) _ (by omega), @Scale_mul 256 _ _ (by omega), Scale_one] <;> apply P
  have h6 : |w| ≤ n * |w| := le_mul_of_one_le_left (abs_nonneg _) (mod_cast hn.1)
  simp only [ha, WeightFix, show (m + 256 * e - 256 * g) % 256 = m ∧ (m + 256 * e - 256 * g) / 256 = e - g ∧ LogUp (256 + m) ≤ e - g by omega, if_true, ← hw]
  --> ⊢ Near (toFix w) (toFix w) w 2 ∧ ↑n * |w| ≤ 0.999
  exact ⟨near_toFix (by linarith), by linarith⟩

/-- The word `c` has `m` legs, whose letters have the values `f` in the rows `R` of `tmFix`. -/
structure Legs (R : ℕ → ℕ) (c m : ℕ) (f : ℕ → ℝ) : Prop where
  le : m ≤ 8
  zero : ∀ g < 8, R g = 0 ↔ m ≤ g
  near : ∀ g < m, let x := tmFix (128 * R g + c / 128 ^ g % 128); Near x x (f g) 6

theorem Legs.abs_le (H : Legs R c m f) : |∏ g ∈ range m, f g| ≤ 1 := by
  rw [abs_prod]; /-> ⊢ ∏ x ∈ range m, |f x| ≤ 1 -/ exact prod_le_one (by simp) fun g hg => (H.3 g (mem_range.1 hg)).2

theorem Legs.signed (H : Legs R c m f) (ho : o = 2 ^ 63 ∨ 2 ^ 63 * |w| + 50 ≤ o) (hs : s < 2) (h : Near a (s + 1) (w * ∏ g ∈ range m, f g) (2 + 10 * m)) :
    Apx (o - a / 2 + a * s) (o + 2 ^ 63 * (w * ∏ g ∈ range m, f g)) (2 + 5 * m) := by
  have ⟨h1, h2⟩ := Apx.floor a 2
  --> h1 : ↑a / ↑2 - 1 / 2 - 1 / 2 ≤ ↑(a / 2);  h2 : ↑(a / 2) ≤ ↑a / ↑2 - 1 / 2 + 1 / 2
  have h3 := _root_.abs_le.1 h.3
  --> h3 : -(2 + 10 * ↑m) ≤ (-1) ^ (s + 1) * ↑a - 2 ^ 64 * (w * ∏ g ∈ range m, f g) ∧ (-1) ^ (s + 1) * ↑a - 2 ^ 64 * (w * ∏ g ∈ range m, f g) ≤ 2 + 10 * ↑m
  have h4 := _root_.abs_le.1 (show |w * ∏ g ∈ range m, f g| ≤ |w| by grw [abs_mul, H.abs_le, mul_one])
  --> h4 : -|w| ≤ w * ∏ g ∈ range m, f g ∧ w * ∏ g ∈ range m, f g ≤ |w|
  have h5 : (m : ℝ) ≤ 8 := mod_cast H.1
  push_cast at h1 h2
  --> h1 : ↑a / 2 - 1 / 2 - 1 / 2 ≤ ↑(a / 2);  h2 : ↑(a / 2) ≤ ↑a / 2 - 1 / 2 + 1 / 2
  rw [pow_succ] at h3
  --> h3 : -(2 + 10 * ↑m) ≤ (-1) ^ s * -1 * ↑a - 2 ^ 64 * (w * ∏ g ∈ range m, f g) ∧ (-1) ^ s * -1 * ↑a - 2 ^ 64 * (w * ∏ g ∈ range m, f g) ≤ 2 + 10 * ↑m
  have : a / 2 ≤ o := ho.elim (by have := h.1; omega) fun _ => (Nat.cast_le (α := ℝ)).1 (by interval_cases s <;> linarith)
  constructor <;> push_cast [this] <;> interval_cases s <;> push_cast <;> linarith

noncomputable def letter (b c i : ℕ) : ℕ := TmNear ((128 * (b / 65536 ^ i % 65536) % 8388608 + c / 128 ^ i % 128) % 8388608)

noncomputable def veiled (b c i a : ℕ) : ℕ := TmNear ((128 * (b / 65536 ^ i % 65536) % 8388608 + (c / 128 ^ i % 128 + 128 * (a % 4294967296) % 1099511627776) % 128) % 8388608)

theorem veiled_eq : veiled b c i a = letter b c i := by rw [veiled, letter]; generalize c / _ = c, b / _ = b; /-> ⊢ TmNear ((128 * (b % 65536) % 8388608 + (c % 128 + 128 * (a % 4294967296) % 1099511627776) % 128) % 8388608) = TmNear ((128 * (b % 65536) % 8388608 + c % 128) % 8388608) -/ exact congrArg _ (by omega)

noncomputable def walk (o b c : ℕ) : ℕ → ℕ → ℕ → ℕ → ℕ
  | 0, _, a, s => o - a / 2 + a * (s % 2)
  | n + 1, i, a, s => if 128 * (b / 65536 ^ i % 65536) % 8388608 = 0 then o - a / 2 + a * (s % 2) else
    walk o b c n (i + 1) (mulHi a (veiled b c i a)) ((s + veiled b c i a % 4294967296) % 1099511627776)

structure Packs (b : ℕ) (R : ℕ → ℕ) : Prop where
  zero : R 4 = 0
  eq : ∀ g < 4, b / 65536 ^ g % 65536 = R g
  pos : ¬∀ g < 8, R g = 0

theorem Packs.letter (h : Packs b R) (hi : i < 4) : letter b c i = tmFix (128 * R i + c / 128 ^ i % 128) := by
  rw [Vecs.letter, TmNear_eq, ← h.2 i hi]; /-> ⊢ tmFix ((128 * (b / 65536 ^ i % 65536) % 8388608 + c / 128 ^ i % 128) % 8388608) = tmFix (128 * (b / 65536 ^ i % 65536) + c / 128 ^ i % 128) -/ exact congrArg _ (by omega)

theorem Legs.walk (H : Legs R c m f) (hb : Packs b R) (ho : o = 2 ^ 63 ∨ 2 ^ 63 * |w| + 50 ≤ o) (hs : n + i = 4 ∧ i ≤ m)
    (h : Near a (s + 1) (w * ∏ g ∈ range i, f g) (2 + 10 * i)) : Apx (walk o b c n i a s) (o + 2 ^ 63 * (w * ∏ g ∈ range m, f g)) (2 + 5 * m) := by
  have h4 := (H.2 4 (by omega)).1 hb.1
  --> h4 : m ≤ 4
  have (x : ℕ) : 128 * (x % 65536) % 8388608 = 0 ↔ x % 65536 = 0 := by omega
  have last {a s} (h : Near a (s + 1) _ _) := H.signed (s := s % 2) ho (by omega) (h.mono (by omega) le_rfl)
  --> last : ∀ {a s : ℕ}, Near a (s + 1) (w * ∏ g ∈ range m, f g) (2 + 10 * ↑m) → Apx (o - a / 2 + a * (s % 2)) (↑o + 2 ^ 63 * (w * ∏ g ∈ range m, f g)) (2 + 5 * ↑m)
  fun_induction Vecs.walk with
  --> hs : 0 + i = 4 ∧ i ≤ m
  --> ⊢ Apx (o - a / 2 + a * (s % 2)) (↑o + 2 ^ 63 * (w * ∏ g ∈ range m, f g)) (2 + 5 * ↑m)
  | case1 i a s => exact last (by rwa [show m = i by omega])
  | case2 n i a s e =>
    --> e : 128 * (b / 65536 ^ i % 65536) % 8388608 = 0;  hs : n.succ + i = 4 ∧ i ≤ m
    --> ⊢ Apx (o - a / 2 + a * (s % 2)) (↑o + 2 ^ 63 * (w * ∏ g ∈ range m, f g)) (2 + 5 * ↑m)
    rw [this, hb.2 i (by omega), H.2 i (by omega)] at e
    --> e : m ≤ i
    exact last (by rwa [show m = i by omega])
  | case3 n i a s e ih =>
    --> e : ¬128 * (b / 65536 ^ i % 65536) % 8388608 = 0
    --> ih : n + (i + 1) = 4 ∧ i + 1 ≤ m → Near (mulHi a (veiled b c i a)) ((s + veiled b c i a % 4294967296) % 1099511627776 + 1) (w * ∏ g ∈ range (i + 1), f g) (2 + 10 * ↑(i + 1)) → Apx (Vecs.walk o b c n (i + 1) (mulHi a (veiled b c i a)) ((s + veiled b c i a % 4294967296) % 1099511627776)) (↑o + 2 ^ 63 * (w * ∏ g ∈ range m, f g)) (2 + 5 * ↑m)
    --> hs : n.succ + i = 4 ∧ i ≤ m
    --> ⊢ Apx (Vecs.walk o b c n (i + 1) (mulHi a (veiled b c i a)) ((s + veiled b c i a % 4294967296) % 1099511627776)) … (2 + 5 * ↑m)
    rw [this, hb.2 i (by omega), H.2 i (by omega)] at e
    --> e : ¬m ≤ i
    refine ih (by omega) ?_
    --> ⊢ Near (mulHi a (veiled b c i a)) ((s + veiled b c i a % 4294967296) % 1099511627776 + 1) (w * ∏ g ∈ range (i + 1), f g) (2 + 10 * ↑(i + 1))
    rw [prod_range_succ, ← mul_assoc, veiled_eq, hb.letter (by omega)]
    --> ⊢ Near (mulHi a (tmFix (128 * R i + c / 128 ^ i % 128))) ((s + tmFix (128 * R i + c / 128 ^ i % 128) % 4294967296) % 1099511627776 + 1) ((w * ∏ x ∈ range i, f x) * f i) (2 + 10 * ↑(i + 1))
    exact (h.mul' (H.3 i (by omega))).mono (by omega) (by push_cast; /-> ⊢ 2 + 10 * ↑i + 6 + 3 ≤ 2 + 10 * (↑i + 1) -/ linarith)

theorem Legs.first (H : Legs R c m f) (hb : Packs b R) : 1 ≤ m ∧ Near (letter b c 0) (letter b c 0) (∏ g ∈ range 1, f g) 6 := by
  have : 0 < m := Nat.pos_of_ne_zero fun e => hb.3 fun g hg => (H.2 g hg).2 (by omega)
  rw [hb.letter four_pos, prod_range_one]
  --> ⊢ 1 ≤ m ∧ Near (tmFix (128 * R 0 + c / 128 ^ 0 % 128)) (tmFix (128 * R 0 + c / 128 ^ 0 % 128)) (f 0) 6
  exact ⟨this, H.3 0 this⟩

theorem Legs.step (H : Legs R c m f) (h : Near a a (w * ∏ g ∈ range (min i m), f g) (2 + 10 * (min i m : ℕ))) (hi : i < 8 := by decide) :
    let y := legMul a (R i) (c / powTwo (7 * i)); Near y y (w * ∏ g ∈ range (min (i + 1) m), f g) (2 + 10 * (min (i + 1) m : ℕ)) := by
  simp only [legMul, H.2 i hi, TmNear_eq, add_zero, ite_self, ← mulHi.eq_1, ← Nat.add_mod, powTwo, pow_mul]
  --> ⊢ Near (if m ≤ i then a else mulHi a (tmFix (128 * R i + c / (2 ^ 7) ^ i % 128)) / 2 * 2 + (a + tmFix (128 * R i + c / (2 ^ 7) ^ i % 128)) % 2) (if m ≤ i then a else mulHi a (tmFix (128 * R i + c / (2 ^ 7) ^ i % 128)) / 2 * 2 + (a + tmFix (128 * R i + c / (2 ^ 7) ^ i % 128)) % 2) … (2 + 10 * ↑(min (i + 1) m))
  split_ifs with e
  --> e : m ≤ i  ⊢ Near a a (w * ∏ g ∈ range (min (i + 1) m), f g) (2 + 10 * ↑(min (i + 1) m))
  · rwa [show min (i + 1) m = min i m by omega]
  --> e : ¬m ≤ i  ⊢ Near (… + …) (… + …) … (2 + 10 * ↑(min (i + 1) m))
  rw [min_eq_left (by omega)] at h ⊢
  --> h : Near a a (w * ∏ g ∈ range i, f g) (2 + 10 * ↑i)
  --> ⊢ Near … … (w * ∏ g ∈ range (i + 1), f g) (2 + 10 * ↑(i + 1))
  rw [prod_range_succ, ← mul_assoc]
  --> ⊢ Near … … ((w * ∏ x ∈ range i, f x) * f i) (2 + 10 * ↑(i + 1))
  exact (h.mul' (H.3 i (by omega))).pack.mono rfl (by push_cast; /-> ⊢ 2 + 10 * ↑i + 6 + 3 + 1 ≤ 2 + 10 * (↑i + 1) -/ linarith)

theorem step_eq {E : Vecs} : E.step b c a i = legMul a (E.base b i) c := by
  let F (r) := let t := 128 * r + c % 128; if t < 20971520 then TmNear t else tmFix (t + 0)
  have (r s : ℕ) : (let t := 128 * r + c % 128; if r < 163840 then TmNear t else if s < E.fars ∧ E.frow s = r then E.far (128 * s + c % 128) else tmFix (t + 0)) = F r := by
    simp +contextual [F, far, Nat.mul_add_div, TmNear_eq]
  have := congrArg (fun x => if E.base b i = 0 then a else mulHi a x / 2 * 2 + (a % 2 + x % 2) % 2)
    (this (E.base b i) (b / 2048 % 2 * 12 + (SideLeg (b / 281474976710656 * 8 + i) + 2) % 4 * 3 + E.base b i / 10 % 3))
  exact this

theorem base_zero {E : Vecs} (h : SideLeg (b / 281474976710656 * 8 + i) = 0) : E.base b i = 0 := by rw [base, if_pos h]

theorem Legs.slow {E : Vecs} (H : Legs (E.base b) c m f) (ho : 2 ^ 63 * |w| + 50 ≤ o) (h : Near a a w 2) :
    Apx (E.slow b c a o) (o + 2 ^ 63 * (w * ∏ g ∈ range m, f g)) (2 + 5 * m) := by
  have h3 := H.step (H.step (H.step (i := 0) (a := a) (w := w) (by simpa using h)))
  --> h3 : have y := legMul (legMul (legMul a (E.base b 0) (c / powTwo (7 * 0))) (E.base b (0 + 1)) (c / powTwo (7 * (0 + 1)))) (E.base b (0 + 1 + 1)) (c / powTwo (7 * (0 + 1 + 1))); Near y y (w * ∏ g ∈ range (min (0 + 1 + 1 + 1) m), f g) (2 + 10 * ↑(min (0 + 1 + 1 + 1) m))
  have h8 := H.step (H.step (H.step (H.step (H.step h3))))
  simp only [Vecs.slow, step_eq, powTwo, Nat.reduceMul, Nat.reducePow, Nat.reduceAdd, min_eq_right H.1] at h3 h8 ⊢
  --> h3 : Near (legMul (legMul (legMul a (E.base b 0) (c / 1)) (E.base b 1) (c / 128)) (E.base b 2) (c / 16384)) (legMul (legMul (legMul a (E.base b 0) (c / 1)) (E.base b 1) (c / 128)) (E.base b 2) (c / 16384)) (w * ∏ g ∈ range (min 3 m), f g) (2 + 10 * ↑(min 3 m))
  --> ⊢ (long)
  refine H.signed (.inr ho) (Nat.mod_lt _ two_pos) (.mono ?_ ((by omega : ∀ y, y % 2 = ((1 + y % 2) % 2 + 1) % 2) _) le_rfl)
  split_ifs with e
  --> e : SideLeg (b / 281474976710656 * 8 + 3) = 0
  --> ⊢ Near (legMul (legMul (legMul a (E.base b 0) (c / 1)) (E.base b 1) (c / 128)) (E.base b 2) (c / 16384)) (legMul (legMul (legMul a (E.base b 0) (c / 1)) (E.base b 1) (c / 128)) (E.base b 2) (c / 16384)) (w * ∏ g ∈ range m, f g) (2 + 10 * ↑m)
  · rw [min_eq_right ((H.2 3 (by omega)).1 (base_zero e))] at h3; /-> h3 : Near … … (w * ∏ g ∈ range m, f g) (2 + 10 * ↑m) -/ exact h3
  --> e : ¬SideLeg (b / 281474976710656 * 8 + 3) = 0  ⊢ (long)
  · exact h8

theorem walk_lt (ho : o = 2 ^ 63) (ha : a + s % 2 < 2 ^ 64) : walk o b c n i a s < 2 ^ 64 := by
  fun_induction walk with
  | case3 n i a s e ih =>
    --> e : ¬128 * (b / 65536 ^ i % 65536) % 8388608 = 0
    --> ih : mulHi a (veiled b c i a) + (s + veiled b c i a % 4294967296) % 1099511627776 % 2 < 2 ^ 64 → walk o b c n (i + 1) (mulHi a (veiled b c i a)) ((s + veiled b c i a % 4294967296) % 1099511627776) < 2 ^ 64
    --> ⊢ walk o b c n (i + 1) (mulHi a (veiled b c i a)) ((s + veiled b c i a % 4294967296) % 1099511627776) < 2 ^ 64
    refine ih ?_
    --> ⊢ mulHi a (veiled b c i a) + (s + veiled b c i a % 4294967296) % 1099511627776 % 2 < 2 ^ 64
    rw [veiled_eq]
    --> ⊢ mulHi a (letter b c i) + (s + letter b c i % 4294967296) % 1099511627776 % 2 < 2 ^ 64
    have := (mulHi_spec a (letter b c i)).1.trans (Nat.mul_le_mul (n₂ := 2 ^ 64 - 1) (m₂ := 2 ^ 64 - 1) (by omega) (by omega))
    --> this : 2 ^ 64 * mulHi a (letter b c i) ≤ (2 ^ 64 - 1) * (2 ^ 64 - 1)
    clear * - this; omega
  | _ => rename ℕ => s; obtain e | e := s.mod_two_eq_zero_or_one <;> rw [e] <;> omega

end W.Vecs
end

section -- W.Codes
namespace W

open Classical in
noncomputable irreducible_def codes (m : ℕ) : Finset ℕ := {c ∈ Finset.range (128 ^ opens m 20) | IsCode m c}

theorem mem_codes {m c : ℕ} : c ∈ codes m ↔ IsCode m c := by simpa [codes_def] using IsCode.lt

end W
end

section -- W.Log
/-! # Logarithms rounded up, and tickets -/

namespace W

open Finset Numerics

noncomputable def ex (x : ℝ) : ℝ := Real.exp (x / 32)

variable {x y ν : ℝ} {a b k n N U : ℕ} {w : ℕ → ℕ}

theorem ex_pos (x : ℝ) : 0 < ex x := Real.exp_pos _

open Lean Qq Mathlib.Meta.Positivity in
@[positivity ex _] def evalEx : PositivityExt where eval {u α} _ p e :=
  match p with
  | none => pure .none
  | some _ => do
    match u, α, e with
    | 0, ~q(ℝ), ~q(ex $a) => assertInstancesCommute; pure (.positive q(ex_pos $a))
    | _, _, _ => throwError "not ex"

theorem ex_add (x y : ℝ) : ex (x + y) = ex x * ex y := by rw [ex, add_div, Real.exp_add]; /-> ⊢ Real.exp (x / 32) * Real.exp (y / 32) = ex x * ex y -/ rfl

theorem ex_sub (x y : ℝ) : ex (x - y) = ex x / ex y := by rw [ex, sub_div, Real.exp_sub]; /-> ⊢ Real.exp (x / 32) / Real.exp (y / 32) = ex x / ex y -/ rfl

theorem ex_sq (x : ℝ) : ex x ^ 2 = ex (2 * x) := by rw [sq, two_mul, ex_add]

@[gcongr] theorem ex_le (h : x ≤ y) : ex x ≤ ex y := by unfold ex; /-> ⊢ Real.exp (x / 32) ≤ Real.exp (y / 32) -/ gcongr

@[simp] theorem ex_zero : ex 0 = 1 := by simp [ex]

@[push_cast] theorem ExpTab_eq (n : ℕ) : ExpTab n = ex n := rfl

theorem sub_le_cast_sub (a b : ℕ) : (a - b : ℝ) ≤ (a - b : ℕ) := sub_le_iff_le_add.2 (mod_cast le_tsub_add)

theorem cast_dist (a b : ℕ) : (max a b - min a b : ℕ) = |(a - b : ℝ)| := by simp [max_sub_min_eq_abs']

theorem le_of_steps {α : Type} [Preorder α] (f : ℕ → α) (h : ∀ k < n, f k ≤ f (k + 1)) (ha : a ≤ b) (hb : b ≤ n) : f a ≤ f b := by
  induction ha with
  --> hb : a ≤ n  ⊢ f a ≤ f a
  | refl => rfl
  --> a✝ : a.le m✝;  ih : m✝ ≤ n → f a ≤ f m✝;  hb : m✝.succ ≤ n  ⊢ f a ≤ f m✝.succ
  | step _ ih => exact (ih (by omega)).trans (h _ hb)

theorem ragged (f : ℕ → ℕ) (h : ∀ i < n, f (i + 1) = f i + w i) : (∀ k < f n - f 0, ∃ i < n, ∃ h < w i, f 0 + k = f i + h) ∧
    ∀ F : ℕ → ℝ, ∑ k ∈ range (f n - f 0), F (f 0 + k) = ∑ i ∈ range n, ∑ h ∈ range (w i), F (f i + h) := by
  induction n with
  --> h : ∀ i < 0, f (i + 1) = f i + w i
  --> ⊢ (∀ k < f 0 - f 0, ∃ i < 0, ∃ h < w i, f 0 + k = f i + h) ∧ ∀ (F : ℕ → ℝ), ∑ k ∈ range (f 0 - f 0), F (f 0 + k) = ∑ i ∈ range 0, ∑ h ∈ range (w i), F (f i + h)
  | zero => simp
  | succ n ih =>
    --> ih : (∀ i < n, f (i + 1) = f i + w i) → (∀ k < f n - f 0, ∃ i < n, ∃ h < w i, f 0 + k = f i + h) ∧ ∀ (F : ℕ → ℝ), ∑ k ∈ range (f n - f 0), F (f 0 + k) = ∑ i ∈ range n, ∑ h ∈ range (w i), F (f i + h)
    --> h : ∀ i < n + 1, f (i + 1) = f i + w i
    --> ⊢ (∀ k < f (n + 1) - f 0, ∃ i < n + 1, ∃ h < w i, f 0 + k = f i + h) ∧ ∀ (F : ℕ → ℝ), ∑ k ∈ range (f (n + 1) - f 0), F (f 0 + k) = ∑ i ∈ range (n + 1), ∑ h ∈ range (w i), F (f i + h)
    have := le_of_steps f (fun k e => le_self_add.trans (h k e).ge) n.zero_le n.le_succ
    --> this : f 0 ≤ f n
    obtain ⟨h, e⟩ := Nat.forall_lt_succ_right.1 h
    --> h : ∀ m < n, f (m + 1) = f m + w m;  e : f (n + 1) = f n + w n
    rw [e, Nat.sub_add_comm this]
    --> ⊢ (∀ k < f n - f 0 + w n, …) ∧ ∀ (F : ℕ → ℝ), ∑ k ∈ range (f n - f 0 + w n), F (f 0 + k) = …
    refine ⟨fun k hk => Nat.exists_lt_succ_right.2 ((lt_or_ge k _).imp ((ih h).1 k) fun _ => ⟨f 0 + k - f n, by omega⟩), fun F => ?_⟩
    --> F : ℕ → ℝ
    simp [sum_range_add, (ih h).2, ← add_assoc, this]

def fine (t : ℕ) : ℕ := min t 2199023255552 * 4194304

theorem sum_fine (h : fine (∑ i ∈ range n, w i) < 2 ^ 63) : ∑ i ∈ range n, fine (w i) ≤ fine (∑ i ∈ range n, w i) := by
  have := sum_le_sum (s := range n) fun i _ => min_le_left (w i) 2199023255552
  --> this : ∑ i ∈ range n, min (w i) 2199023255552 ≤ ∑ i ∈ range n, w i
  simp only [fine, ← sum_mul] at h ⊢
  --> h : min (∑ i ∈ range n, w i) 2199023255552 * 4194304 < 2 ^ 63
  --> ⊢ (∑ i ∈ range n, min (w i) 2199023255552) * 4194304 ≤ min (∑ i ∈ range n, w i) 2199023255552 * 4194304
  omega

/-- The macro `loop`. -/
theorem loop_eq (S : ℕ → ℕ → ℕ) (h : ∀ a n, S a n = ∑ k ∈ range (n % 8), S (a + k) 1) (a n : ℕ) :
    (n < 8 → S a n = ∑ k ∈ range n, S (a + k) 1) ∧ ∑ k ∈ range ((n + 6) / 7), S (a + 7 * k) (min 7 (n - 7 * k)) = ∑ k ∈ range n, S (a + k) 1 :=
  ⟨fun e => by rw [h, Nat.mod_eq_of_lt e], (sum_congr rfl fun k _ => by rw [h, Nat.mod_eq_of_lt (by omega)]; simp only [add_assoc]).trans
    (Bulk.sum_chunks (k := 7) _ (by omega))⟩

theorem loop_sum (S : ℕ → ℕ → ℕ) (h : ∀ a n, S a n = ∑ k ∈ range (n % 8), S (a + k) 1) :
    (if n < 8 then S a n else ∑ k ∈ range ((n + 6) / 7), S (a + 7 * k) (min 7 (n - 7 * k))) = ∑ k ∈ range n, S (a + k) 1 :=
  ite_eq_iff'.2 ((loop_eq S h a n).imp_right fun h _ => h)

theorem scaleUp_eq (h : scaleUp a b < 2 ^ 63) : a < 2 ^ 46 ∧ ∀ n ≤ a, scaleUp n b = n * PowTab b := by grind [scaleUp, PowLim]

theorem scaleUp_le : scaleUp a b ≤ 2 ^ 63 := by
  unfold scaleUp
  --> ⊢ (if b < 1400 ∧ a < PowLim b then a * PowTab b else 9223372036854775808) ≤ 2 ^ 63
  split_ifs with h
  --> h : b < 1400 ∧ a < PowLim b  ⊢ a * PowTab b ≤ 2 ^ 63
  exacts [Nat.mul_le_of_le_div _ _ _ (h.2.le.trans (min_le_right ..)), le_rfl]

theorem sum_scaleUp (h : scaleUp a b < 2 ^ 63) (H : ∑ i ∈ range n, w i ≤ a) : ∑ i ∈ range n, scaleUp (w i) b ≤ scaleUp a b := by
  replace h := (scaleUp_eq h).2
  --> h : ∀ n ≤ a, scaleUp n b = n * PowTab b
  grw [sum_congr rfl fun i hi => h _ ((single_le_sum (by simp) hi).trans H), h a le_rfl, ← sum_mul, H]

variable [Checked]

theorem le_PowTab (n : ℕ) : ex n ≤ PowTab n := by
  by_cases h : n < 1400
  --> h : n < 1400
  · exact (PowTab_ok.1 n h).1
  --> h : ¬n < 1400
  rw [PowTab, if_neg h, ex, ← Real.le_log_iff_exp_le (by positivity)]
  --> ⊢ ↑n / 32 ≤ Real.log ↑(2 ^ n)
  simp only [Nat.cast_pow, Real.log_pow, Nat.cast_ofNat]
  --> ⊢ ↑n / 32 ≤ ↑n * Real.log 2
  nlinarith [Real.log_two_gt_d9, n.cast_nonneg (α := ℝ)]

theorem le_PowTab_sub (a b : ℕ) : ex (a - b) ≤ PowTab (a - b) := by grw [sub_le_cast_sub, le_PowTab]

theorem le_logUp (n : ℕ) : n ≤ ex (logUp n) := by
  refine iteInduction (motive := fun i : ℕ => n ≤ ex i) (fun h => ?_) fun _ => ?_
  · exact le_of_add_le_add_right (le_trans (mod_cast h.2) (PowTab_ok.1 _ h.1).2)
  --> ⊢ ↑n ≤ ex ↑(32 * n)
  · exact le_trans (by simp) (Real.add_one_le_exp _)

theorem enough_scaleUp (hU : 0 < U ∧ U < 2 ^ 63) (h : a < 2 ^ 46 → ν * U ≤ a * ex b) : Enough (scaleUp a b / U) ν := by
  have u : (0 : ℝ) < U := mod_cast hU.1
  rw [Enough, div_le_one u, le_div_iff₀ u, Nat.cast_le]
  --> ⊢ scaleUp a b ≤ U → ν * ↑U ≤ ↑(scaleUp a b)
  intro e
  --> e : scaleUp a b ≤ U
  have := scaleUp_eq (e.trans_lt hU.2)
  --> this : a < 2 ^ 46 ∧ ∀ n ≤ a, scaleUp n b = n * PowTab b
  grw [this.2 a le_rfl, h this.1, le_PowTab, Nat.cast_mul]

end W
end

section -- W.Mass
/-! # Masses of suffixes of lines -/

namespace W.Mass

open Finset Numerics

noncomputable section

attribute [local irreducible] Nat.add Nat.sub Nat.mul

abbrev col (t : ℕ) : ℕ := ColWord t % 262144

structure Layer (cb n : ℕ) : Prop where
  lt : ∀ p < n, col (cb + p) < n ∧ ColPos (cb + col (cb + p)) = p
  le : ∀ k ≤ n, ColReach (cb + k) ≤ n
  find : ∀ k ≤ n, ∀ j < k, ∃ p < ColReach (cb + k), col (cb + p) = j

def item (t lane row : ℕ) : ℕ :=
  let x := sheetCell row (col t); let a := x % 4294967296; let b := x / 4294967296; let g := if lane = 0 then a else b; let f := max g 16777216 - min g 16777216
  if (a * a + b * b + 562949953421312 - 33554432 * (a + b)) / 8388608 < ColWord t / 262144 % 8388608 then f * f * (ColWord t / 2199023255552) else 70368744177664

def tail (cb row a : ℕ) : ℕ := ∑ k ∈ Ico a (ColReach (cb + row % 4294967296)), massSome (cb + k) 1 row

def Bounds (x c : ℕ) : Prop := c = 1023 ∨ x < PowTab c

def word (z i : ℕ) : ℕ := MassTab (z / 65536 + min i (z % 65536))

variable {a b c i k n o t u y cb row : ℕ}

theorem itemTickets_eq : itemTickets k y row a = scaleUp (item (a + k / 2) (k % 2) row) y := rfl

theorem square (a b : ℕ) : let f g := (max g 16777216 - min g 16777216) * (max g 16777216 - min g 16777216)
    a * a + b * b + 562949953421312 - 33554432 * (a + b) = f a + f b :=
  Nat.sub_eq_of_eq_add <| Nat.cast_injective (R := ℝ) <| by simp only [Nat.cast_add, Nat.cast_mul, cast_dist, abs_mul_abs_self]; /-> ⊢ ↑a * ↑a + ↑b * ↑b + ↑562949953421312 = (↑a - ↑16777216) * (↑a - ↑16777216) + (↑b - ↑16777216) * (↑b - ↑16777216) + ↑33554432 * (↑a + ↑b) -/ ring

theorem item_eq (h : item t k row < 2 ^ 46) : item t k row = cellReal (sheetCell row (col t)) k ^ 2 * (ColWord t / 2199023255552 : ℕ) := by
  simp only [item, square] at h ⊢
  generalize sheetCell _ _ = x at *
  --> x : ℕ  ⊢ (long)
  have e := ite_ne_right_iff.1 h.ne |>.1
  --> e : ((max (x % 4294967296) 16777216 - min (x % 4294967296) 16777216) * (max (x % 4294967296) 16777216 - min (x % 4294967296) 16777216) + (max (x / 4294967296) 16777216 - min (x / 4294967296) 16777216) * (max (x / 4294967296) 16777216 - min (x / 4294967296) 16777216)) / 8388608 < ColWord t / 262144 % 8388608
  --> ⊢ (long)
  rw [if_pos e, Nat.cast_mul, Nat.cast_mul, cast_dist, abs_mul_abs_self, sq, cellReal_small, Nat.cast_ofNat]
  --> ⊢ x < 1152921504606846976
  have := @Nat.mul_self_lt_mul_self_iff (max (x / 4294967296) 16777216 - min (x / 4294967296) 16777216) 8388608
  --> this : (max (x / 4294967296) 16777216 - min (x / 4294967296) 16777216) * (max (x / 4294967296) 16777216 - min (x / 4294967296) 16777216) < 8388608 * 8388608 ↔ max (x / 4294967296) 16777216 - min (x / 4294967296) 16777216 < 8388608
  clear h
  lia

theorem redo {f g : ℕ → ℕ} (h : a < c → ∀ k < n, f k < b → f k = g k) :
    (if ∑ k ∈ range n, f k < b ∧ a < c then ∑ k ∈ range n, f k else ∑ k ∈ range n, g k) = ∑ k ∈ range n, g k :=
  ite_eq_right_iff.2 fun e => sum_congr rfl fun k hk => h e.2 k (mem_range.1 hk) ((single_le_sum (fun _ _ => Nat.zero_le _) hk).trans_lt e.1)

theorem narrow_square (h : y % 65536 ≠ 0) (e : y = if t % 2 = 0 then Narrow (t / 2) else Narrow (t / 2) / 4294967296) :
    let f (a b : ℕ) := a * a + b * b + 562949953421312 - 33554432 * (a + b)
    let g (a b : ℕ) := (a * a + b * b + (10737418240 - 65536 * ((a + b) % 131072) % 8589934592)) % 4294967296
    f (Arena t % 4294967296) (Arena t / 4294967296) = g (y % 65536) (y / 65536 % 65536) := by
  have : Arena t = 71916856566317056 + y % 65536 + 4294967296 * (y / 65536 % 65536) := by subst e; /-> h : (if t % 2 = 0 then Narrow (t / 2) else Narrow (t / 2) / 4294967296) % 65536 ≠ 0  ⊢ Arena t = 71916856566317056 + (if t % 2 = 0 then Narrow (t / 2) else Narrow (t / 2) / 4294967296) % 65536 + 4294967296 * ((if t % 2 = 0 then Narrow (t / 2) else Narrow (t / 2) / 4294967296) / 65536 % 65536) -/ exact if_neg h
  clear e h
  rw [show Arena t % 4294967296 = 16744448 + y % 65536 by lia, show Arena t / 4294967296 = 16744448 + y / 65536 % 65536 by lia]
  --> ⊢ let f := …; let g := …; f (16744448 + y % 65536) (16744448 + y / 65536 % 65536) = g (y % 65536) (y / 65536 % 65536)
  clear this
  have B (y : ℕ) : y % 65536 < 65536 ∧ y % 65536 * (y % 65536) ≤ 65536 * (y % 65536) ∧ 65536 * (y % 65536) ≤ y % 65536 * (y % 65536) + 1073741824 := by
    have := two_mul_le_add_sq (y % 65536) 32768; rw [sq (y % _)] at this
    --> this : 2 * (y % 65536) * 32768 ≤ y % 65536 * (y % 65536) + 32768 ^ 2
    exact ⟨by lia, Nat.mul_le_mul_right _ (by lia), by lia⟩
  have A := B y; specialize B (y / 65536)
  --> B : y / 65536 % 65536 < 65536 ∧ y / 65536 % 65536 * (y / 65536 % 65536) ≤ 65536 * (y / 65536 % 65536) ∧ 65536 * (y / 65536 % 65536) ≤ y / 65536 % 65536 * (y / 65536 % 65536) + 1073741824
  --> A : y % 65536 < 65536 ∧ y % 65536 * (y % 65536) ≤ 65536 * (y % 65536) ∧ 65536 * (y % 65536) ≤ y % 65536 * (y % 65536) + 1073741824
  generalize y % _ = a, y / _ % _ = b at *
  --> a b : ℕ;  B : b < 65536 ∧ b * b ≤ 65536 * b ∧ 65536 * b ≤ b * b + 1073741824
  --> A : a < 65536 ∧ a * a ≤ 65536 * a ∧ 65536 * a ≤ a * a + 1073741824
  --> ⊢ let f := …; let g := …; f (16744448 + a) (16744448 + b) = g a b
  simp only [add_mul_self_eq]; generalize a * a = c, b * b = d at *; /-> c d : ℕ;  B : b < 65536 ∧ d ≤ 65536 * b ∧ 65536 * b ≤ d + 1073741824;  A : a < 65536 ∧ c ≤ 65536 * a ∧ 65536 * a ≤ c + 1073741824  ⊢ 16744448 * 16744448 + 2 * 16744448 * a + c + (16744448 * 16744448 + 2 * 16744448 * b + d) + 562949953421312 - 33554432 * (16744448 + a + (16744448 + b)) = (c + d + …) % 4294967296 -/ lia

variable [Checked]

theorem massSome_eq (a n : ℕ) : massSome a n row = ∑ k ∈ range (n % 8), ∑ l ∈ range 2, item (a + k) l row := by
  simp only [massSome]
  rw [redo fun ha k hk h => ?_]; swap
  --> ha : a < 4294967296;  k : ℕ;  hk : k < n % 8  ⊢ (long)
  · rw [Nat.mod_eq_of_lt ha, Nat.mod_eq_of_lt (hk.trans (n.mod_lt (by decide)))] at h ⊢
    rw [← ArenaLast_ok.2, ← apply_ite Arena]
    generalize ColWord _ = w at *; generalize ite (w % 262144 < row % 4294967296) _ ArenaLast = t at *
    --> w t : ℕ  ⊢ (long)
    replace h := (ite_ne_right_iff.1 h.ne).1
    --> h : (if t % 2 = 0 then Narrow (t / 2) else Narrow (t / 2) / 4294967296) % 65536 ≠ 0 ∧ w / 134217728 % 16384 ≠ 0
    --> ⊢ (long)
    have := narrow_square h.1 rfl; dsimp only at this
    rw [if_pos h, this]; replace h := h.2; clear this
    --> h : w / 134217728 % 16384 ≠ 0  ⊢ (long)
    generalize _ + (10737418240 - _) = s
    --> s : ℕ
    --> ⊢ s % 4294967296 * (w / 2199023255552) = if s % 4294967296 / 8388608 < w / 262144 % 8388608 then s % 4294967296 * (w / 2199023255552) else 140737488355328
    exact (if_pos (by clear * - h; omega)).symm
  simp only [item, sheetCell, square, sum_ite_irrel, col]
  refine sum_congr rfl fun k _ => if_congr .rfl ?_ (by simp)
  --> k : ℕ;  x✝ : k ∈ range (n % 8)  ⊢ (long)
  simp only [sum_range_succ _ 1, sum_range_one, if_true, one_ne_zero, if_false, add_mul]

theorem isLoop (row a n : ℕ) : massSome a n row = ∑ k ∈ range (n % 8), massSome (a + k) 1 row := by simp [massSome_eq]

theorem sum_pairs {M : Type} [AddCommMonoid M] (F : ℕ → ℕ → M) : ∑ k ∈ range (2 * n), F (a + k / 2) (k % 2) = ∑ k ∈ range n, ∑ l ∈ range 2, F (a + k) l :=
  (W.sum_range_mul (fun l k => F (a + k) l) 2 n).trans sum_comm

theorem sum_items (hn : n < 8) (h : scaleUp (massSome a n row) y < 2 ^ 63) : ∑ k ∈ range (2 * n), itemTickets k y row a ≤ scaleUp (massSome a n row) y :=
  sum_scaleUp h ((sum_pairs (item · · row)).trans_le (by rw [massSome_eq, Nat.mod_eq_of_lt hn]))

theorem sum_chunks (h : scaleUp t y < 2 ^ 63) (H : tail cb row a ≤ t) : let n := ColReach (cb + row % 4294967296) - a
    ∑ k ∈ range ((n + 6) / 7), chunkTickets k y row (cb + a) n ≤ scaleUp t y :=
  sum_scaleUp h ((loop_eq (massSome · · row) (isLoop row) ..).2.trans_le (by simpa only [tail, sum_Ico_eq_sum_range, add_assoc] using H))

theorem layer (ho : o < solOrders) (hu : u < colPlanes o) : Layer (colBase o u) (ordLen o) := by
  obtain ⟨h, -, H⟩ := ColWord_ok o ho u hu
  --> h : ColReach (colBase o u + ordLen o) ≤ ordLen o
  --> H : ∀ j < ordLen o, colGood (colBase o u) (ordLen o) j = 1
  simp only [colGood, Words.ite_one] at H
  --> H : ∀ j < ordLen o, ColWord (colBase o u + j) % 262144 < ordLen o ∧ ColPos (colBase o u + ColWord (colBase o u + j) % 262144) = j ∧ ColWord (colBase o u + ColPos (colBase o u + j)) % 262144 = j ∧ ColPos (colBase o u + j) < ColReach (colBase o u + (j + 1)) ∧ ColReach (colBase o u + j) ≤ ColReach (colBase o u + (j + 1))
  have m {a b} := le_of_steps (a := a) (b := b) (ColReach <| colBase o u + ·) fun k h => (H k h).2.2.2.2
  --> m : ∀ {a b : ℕ}, a ≤ b → b ≤ ordLen o → ColReach (colBase o u + a) ≤ ColReach (colBase o u + b)
  exact ⟨fun p h => (H p h).imp_right (·.1), fun k e => (m e le_rfl).trans h,
    fun k e j l => have := (H j (by omega)).2.2; ⟨_, this.2.1.trans_le (m l e), this.1⟩⟩

theorem bounds_zero (h : ColReach (cb + row % 4294967296) ≤ a) : Bounds (tail cb row a) c :=
  .inr (by simpa [tail, h] using (ex_pos _).trans_le (le_PowTab c))

theorem massPack_spec (h : ∀ k < n, CutStart (c + k) ≤ CutStart (c + (k + 1))) (hk : k ≤ n) :
    Bounds (tail cb row (CutStart (c + k))) (massPack n c row cb (ColReach (cb + row % 4294967296)) / 1024 ^ k % 1024) := by
  induction n using Nat.strong_induction_on generalizing c k with | _ n ih => ?_
  --> ih : ∀ m < n, ∀ {c k : ℕ}, (∀ k < m, CutStart (c + k) ≤ CutStart (c + (k + 1))) → k ≤ m → Bounds (tail cb row (CutStart (c + k))) (massPack m c row cb (ColReach (cb + row % 4294967296)) / 1024 ^ k % 1024)
  set R := ColReach _
  --> ⊢ Bounds (tail cb row (CutStart (c + k))) (massPack n c row cb R / 1024 ^ k % 1024)
  rw [massPack]
  dsimp only
  generalize (LogHint _ + _) = g
  --> g : ℕ  ⊢ (long)
  generalize hi : ite (n = 0) R _ = i
  --> i : ℕ;  hi : (if n = 0 then R else min (CutStart (c + 1)) R) = i
  --> ⊢ Bounds (tail cb row (CutStart (c + k))) (((1024 * if n ≠ 0 ∧ i < R then massPack (n - 1) (c + 1) row cb R else 0) + if g < 1020 ∧ (if i - CutStart c < 8 then massSome (cb + CutStart c) (i - CutStart c) row else massSum (cb + CutStart c) (i - CutStart c) row) + PowTab ((if n ≠ 0 ∧ i < R then massPack (n - 1) (c + 1) row cb R else 0) % 1024) < PowTab g then g else 1023) / 1024 ^ k % 1024)
  generalize hr : ite (n ≠ 0 ∧ i < R) _ 0 = r
  --> r : ℕ;  hr : (if n ≠ 0 ∧ i < R then massPack (n - 1) (c + 1) row cb R else 0) = r
  --> ⊢ Bounds (tail cb row (CutStart (c + k))) ((1024 * r + if g < 1020 ∧ … + PowTab (r % 1024) < PowTab g then g else 1023) / 1024 ^ k % 1024)
  have H (k) (hk : k < n) : Bounds (tail cb row (CutStart (c + (k + 1)))) (r / 1024 ^ k % 1024) := by
    split at hr <;> subst r
    --> h✝ : n ≠ 0 ∧ i < R
    --> ⊢ Bounds (tail cb row (CutStart (c + (k + 1)))) (massPack (n - 1) (c + 1) row cb R / 1024 ^ k % 1024)
    · simpa only [add_assoc, add_comm 1] using @ih (n - 1) (by omega) (c + 1) k (fun k _ => by simpa only [add_assoc, add_comm 1] using h (k + 1) (by omega)) (by omega)
    --> h✝ : ¬(n ≠ 0 ∧ i < R)  ⊢ Bounds (tail cb row (CutStart (c + (k + 1)))) (0 / 1024 ^ k % 1024)
    · exact bounds_zero (le_trans (by grind only [min_def]) (le_of_steps (CutStart <| c + ·) h (Nat.le_add_left 1 k) hk))
  rw [massSum, loop_sum (massSome · · row) (isLoop row)]
  --> ⊢ Bounds (tail cb row (CutStart (c + k))) ((1024 * r + if g < 1020 ∧ ∑ k ∈ range (i - CutStart c), massSome (cb + CutStart c + k) 1 row + PowTab (r % 1024) < PowTab g then g else 1023) / 1024 ^ k % 1024)
  generalize hz : @ite _ _ (_) g 1023 = z
  --> z : ℕ
  --> hz : (if g < 1020 ∧ ∑ k ∈ range (i - CutStart c), massSome (cb + CutStart c + k) 1 row + PowTab (r % 1024) < PowTab g then g else 1023) = z
  --> ⊢ Bounds (tail cb row (CutStart (c + k))) ((1024 * r + z) / 1024 ^ k % 1024)
  obtain _ | k := k
  swap
  --> hk : k + 1 ≤ n
  --> ⊢ Bounds (tail cb row (CutStart (c + (k + 1)))) ((1024 * r + z) / 1024 ^ (k + 1) % 1024)
  · rw [pow_succ', ← Nat.div_div_eq_div_mul, show (1024 * r + z) / 1024 = r by split at hz <;> omega]
    --> ⊢ Bounds (tail cb row (CutStart (c + (k + 1)))) (r / 1024 ^ k % 1024)
    exact H k hk
  --> hk : 0 ≤ n  ⊢ Bounds (tail cb row (CutStart (c + 0))) ((1024 * r + z) / 1024 ^ 0 % 1024)
  split at hz
  swap
  --> h✝ : ¬(g < 1020 ∧ ∑ k ∈ range (i - CutStart c), massSome (cb + CutStart c + k) 1 row + PowTab (r % 1024) < PowTab g)
  --> hz : 1023 = z
  · exact .inl (by omega)
  --> h✝ : g < 1020 ∧ ∑ k ∈ range (i - CutStart c), massSome (cb + CutStart c + k) 1 row + PowTab (r % 1024) < PowTab g
  --> hz : g = z
  rename_i e
  --> e : g < 1020 ∧ ∑ k ∈ range (i - CutStart c), massSome (cb + CutStart c + k) 1 row + PowTab (r % 1024) < PowTab g
  have B : Bounds (tail cb row i) (r % 1024) := by
    split at hr
    --> h✝ : n ≠ 0 ∧ i < R;  hr : massPack (n - 1) (c + 1) row cb R = r
    · simpa [show i = CutStart (c + 1) by split at hi <;> omega] using H 0 (by omega)
    --> h✝ : ¬(n ≠ 0 ∧ i < R);  hr : 0 = r
    · exact bounds_zero (by split at hi <;> omega)
  have : tail cb row (CutStart c) ≤ ∑ k ∈ range (i - CutStart c), massSome (cb + CutStart c + k) 1 row + tail cb row i := by
    simp only [add_assoc, ← sum_Ico_eq_sum_range (fun k => massSome (cb + k) 1 row), tail, ← sum_union (Ico_disjoint_Ico_consecutive ..)]
    --> ⊢ ∑ k ∈ Ico (CutStart c) (ColReach (cb + row % 4294967296)), massSome (cb + k) 1 row ≤ ∑ k ∈ Ico (CutStart c) i ∪ Ico i (ColReach (cb + row % 4294967296)), massSome (cb + k) 1 row
    exact sum_le_sum_of_subset Ico_subset_Ico_union_Ico
  have := PowTab_ok.2 g e.1
  --> this : PowTab g ≤ PowTab 1023
  rw [show (1024 * r + z) / 1024 ^ 0 % 1024 = g by omega, add_zero]
  --> ⊢ Bounds (tail cb row (CutStart c)) g
  exact .inr (by obtain B | B := B <;> [rw [B] at e; skip] <;> omega)

theorem digit_spec (hb : b < 4 * patCount) (hi : i < lines b) (ho : o = blockOrder (twin b)) (hu : u < colPlanes o) (hk : k ≤ 5) :
    Bounds (tail (colBase o u) (sheetRow b i) (CutStart (colCuts o u + k))) (word (massPlane (massBase b) u) i / 1024 ^ k % 1024) := by
  obtain ⟨h, e⟩ := Nat.add_eq_zero_iff.1 ((MassTab_ok b hb).resolve_left hi.ne_zero u (ho ▸ hu))
  --> h : slotSum 0 (massPlane (massBase b) u % 65536 + 1) b (u + 256 * b) (massPlane (massBase b) u) (colBase (blockOrder (b + 1 - b % 2 * 2)) u) (CutStart (colCuts (blockOrder (b + 1 - b % 2 * 2)) u)) = 0
  --> e : u / 256 = 0
  rw [slotSum, (loop_eq (slotSome · · _ _ _ _ _) (by simp only [slotSome, Nat.one_mod, sum_range_one, add_zero, implies_true]) ..).2, sum_eq_zero_iff] at h
  --> h : ∀ i ∈ range …, slotSome (0 + i) 1 b (u + 256 * b) (massPlane (massBase b) u) … … = 0
  simp only [slotSome, Nat.one_mod, sum_range_one, add_zero, zero_add, mem_range] at h
  --> h : ∀ i < massPlane (massBase b) u % 65536 + 1, (if i < massPlane (massBase b) u % 65536 then if massKey (massPlane (massBase b) u / 65536 + i) = i + 65536 * (u + 256 * b) then 0 else 1 else ColReach (colBase (blockOrder (b + 1 - b % 2 * 2)) u + sheetRow b i % 4294967296) - CutStart …) = 0
  have m := (ColWord_ok o (ho ▸ (blockOrder_spec (twin_lt hb)).1) u hu).2.1
  --> m : ∑ k ∈ range 5, (CutStart (colCuts o u + k) - CutStart (colCuts o u + (k + 1))) = 0
  simp only [sum_eq_zero_iff, mem_range, Nat.sub_eq_zero_iff_le] at m
  --> m : ∀ i < 5, CutStart (colCuts o u + i) ≤ CutStart (colCuts o u + (i + 1))
  subst ho
  --> hu : u < colPlanes (blockOrder (twin b))
  --> m : ∀ i < 5, CutStart (colCuts (blockOrder (twin b)) u + i) ≤ CutStart (colCuts (blockOrder (twin b)) u + (i + 1))
  --> ⊢ Bounds (tail (colBase (blockOrder (twin b)) u) (sheetRow b i) (CutStart (colCuts (blockOrder (twin b)) u + k))) …
  by_cases l : i < massPlane (massBase b) u % 65536
  --> l : i < massPlane (massBase b) u % 65536
  · have s := Nat.zero_ne_one.ite_eq_left_iff.1 ((if_pos l).symm.trans (h i l.step))
    --> s : massKey (massPlane (massBase b) u / 65536 + i) = i + 65536 * (u + 256 * b)
    have f {i n} (h : i < n) (x) := (Nat.div_mod_unique (d := x) h.pos).2 ⟨rfl, h⟩
    --> f : ∀ {i n : ℕ}, i < n → ∀ (x : ℕ), (i + n * x) / n = x ∧ (i + n * x) % n = i
    simp only [word, min_eq_left l.le, MassTab, s, f (show i < 65536 by omega), f (show u < 256 by omega)]
    --> ⊢ Bounds … (massWord b u i / 1024 ^ k % 1024)
    exact massPack_spec m hk
  --> l : ¬i < massPlane (massBase b) u % 65536
  have c := (lineLen_le (i := massPlane (massBase b) u % 65536) hb).trans (lines_le (twin_lt hb)).1
  --> c : lineLen b (massPlane (massBase b) u % 65536) ≤ ordLen (blockOrder (twin b))
  refine bounds_zero (le_trans ?_ ((Nat.le_of_sub_eq_zero ((if_neg (lt_irrefl _)).symm.trans (h _ (Nat.lt_add_one _)))).trans
    (by simpa using le_of_steps (CutStart <| _ + ·) m k.zero_le hk)))
  --> ⊢ ColReach (colBase (blockOrder (twin b)) u + sheetRow b i % 4294967296) ≤ ColReach (colBase (blockOrder (b + 1 - b % 2 * 2)) u + sheetRow b (massPlane (massBase b) u % 65536) % 4294967296)
  exact le_of_steps (ColReach <| _ + ·) (fun k h => (Words.ite_one.1 ((ColWord_ok _ (blockOrder_spec (twin_lt hb)).1 u hu).2.2 k h)).2.2.2.2)
    (le_of_forall_lt fun j h => (lt_twin hb).1 ((not_lt.1 l).trans_lt ((lt_twin hb).2 h))) c

end

end W.Mass
end

section -- W.Level
/-! # The weights of the starts -/

namespace W

open Finset Numerics SD

noncomputable section

/-- The total length of the legs between the wall and leg `l`. -/
def innerLen (X : Word) (l : ℕ) : ℕ := ∑ k : Leg, if l < k ∧ k % 2 = l % 2 then X k else 0

def keep (j m : ℕ) (X : Word) : ℝ := ∏ l : Leg, if X l = 0 then 1 else legKeep j m l (innerLen X l) (X l)

def axisWeight (j m : ℕ) (X : Word) : ℝ := wpos (legClass j m) X * keep j m X

def startWeight (j m : ℕ) (A : Finset Site) : ℝ :=
  estTilt j m (code 0 (pat A)) (code 1 (pat A)) *
    (axisWeight j (mask 0 A) (len 0 A) * axisWeight j (mask 1 A) (len 1 A))

def levels (n : ℕ) : Finset ℕ := Ico (levelStart n) (levelStart (n + 1))

theorem legKeep_pos (j m l x D : ℕ) : 0 < legKeep j m l x D := one_div_pos.2 (lt_max_of_lt_left one_pos)

theorem legKeep_le_one (j m l x D : ℕ) : legKeep j m l x D ≤ 1 := div_le_self zero_le_one (le_max_left ..)

theorem expStep_pos (i : ℕ) : 0 < expStep i := Real.exp_pos _

theorem expStep_add (a b : ℕ) : expStep (a + b) = expStep a * expStep b := by simp [expStep, add_div, Real.exp_add]

theorem levelTilt_nonneg (j m : ℕ) : 0 ≤ levelTilt j m := mul_nonneg (abs_nonneg _) (expStep_pos _).le

theorem estTilt_nonneg (j m p q : ℕ) : 0 ≤ estTilt j m p q := by unfold estTilt levelTilt expStep; /-> ⊢ 0 ≤ |levelScale j| * Real.exp (↑(modeLog (levelDeg j) m + 2 * levelDeg j * levelLog j 1) / 256) * Real.exp (↑(maskLog j (legMask p) + maskLog j (legMask q)) / 256) / Real.exp (↑(wallLoss j p + wallLoss j q) / 256) -/ positivity

theorem estTilt_le (j m p q : ℕ) :
    estTilt j m p q ≤ levelTilt j m * (expStep (maskLog j (legMask p)) * expStep (maskLog j (legMask q))) :=
  expStep_add .. ▸ div_le_self (mul_nonneg (levelTilt_nonneg ..) (expStep_pos _).le) (Real.one_le_exp (by positivity))

end
end W
end

section -- W.Gate
/-! # One gate -/

namespace W.Gate

open Finset Numerics Pr

noncomputable section

/-- The ratio that outcome `o` will earn, at least, if length `D` is worth `V D`. -/
def worth (unit : ℝ) (V : ℕ → ℝ) (o : ℕ) : ℝ :=
  if o % 8589934592 < 2 then (o % 8589934592 : ℕ) else V (o / 8589934592) / (unit * capReal (o % 8589934592))

def Tags (q : ℕ) (cap v : ℝ) : Prop := q ≠ 0 → |v - tagMid q (tagStep cap)| ≤ tagRad q (tagStep cap)

def Holds (unit : ℝ) (c : ℕ) (v : ℝ) : Prop := v ^ 2 ≤ unit * capReal c ∧ Tags (c / 16384) (unit * capReal c) v

structure Pays (unit : ℝ) (V B : ℕ → ℝ) (X : Draw → ℕ) (t : ℝ) : Prop where
  good : ∀ d, 2 ≤ X d % 8589934592 → X d / 8589934592 ∈ Ico 1 2147483648 ∧ Holds unit (X d % 8589934592) (B (X d / 8589934592))
  le : t ≤ E fun d => worth unit V (X d)

variable {unit wish f k s t p x y z : ℝ} {V B u δ φ : ℕ → ℝ} {X Y : Draw → ℕ} {j m g r c a b n D N : ℕ} {C : Cells}

namespace Pays

theorem of_le (h : Pays unit V B X s) (hs : t ≤ s) : Pays unit V B X t := ⟨h.1, hs.trans h.2⟩

theorem zero : Pays unit V B (fun _ => 0) 0 := ⟨by simp, by simp [worth]⟩

theorem one : Pays unit V B (fun _ => 1) 1 := ⟨by simp, by simp [worth]⟩

theorem part (h : Pays unit V B X t) (i : ℕ) (s : Simple X := by simple) : Pays unit V B (fun d => X (part d i)) t :=
  ⟨fun _ => h.1 _, h.2.trans (E_part i fun d => worth unit V (X d)).ge⟩

theorem coin (i : ℕ) (hX : Pays unit V B X s) (hY : Pays unit V B Y t) (h0 : 0 ≤ p) (h1 : p ≤ 1)
    (uX : Uses (· ≠ i) (fun _ => True) X := by uses) (uY : Uses (· ≠ i) (fun _ => True) Y := by uses)
    (sX : Simple X := by simple) (sY : Simple Y := by simple) :
    Pays unit V B (fun d => if uniform d i < p then X d else Y d) (p * s + (1 - p) * t) := by
  refine ⟨fun d => by split; exacts [hX.1 d, hY.1 d], ?_⟩
  --> ⊢ p * s + (1 - p) * t ≤ E fun d => worth unit V (if uniform d i < p then X d else Y d)
  simp only [uniform_lt]
  --> ⊢ p * s + (1 - p) * t ≤ E fun d => worth unit V (if Pr.coin d i p = 1 then X d else Y d)
  rw [E_cond_coin i p (F := fun a d => worth unit V (if a = 1 then X d else Y d)) h0 h1
    (hF := fun a d e H => by simp [uX d e H, uY d e H])]
  --> ⊢ p * s + (1 - p) * t ≤ (p * E fun d => worth unit V (if 1 = 1 then X d else Y d)) + (1 - p) * E fun d => worth unit V (if 0 = 1 then X d else Y d)
  have := sub_nonneg.2 h1
  --> this : 0 ≤ 1 - p
  grw [hX.2, hY.2]
  --> ⊢ ((p * E fun d => worth unit V (X d)) + (1 - p) * E fun d => worth unit V (Y d)) ≤ …
  simp

theorem giveUp (h0 : 0 ≤ p) (h : t ≤ p) (h1 : t ≤ 1) : Pays unit V B (fun d => if uniform d 0 < p then 1 else 0) t := by
  obtain e | e := le_or_gt p 1
  --> e : p ≤ 1
  · exact (coin 0 .one .zero h0 e).of_le (by simpa)
  --> e : 1 < p
  · simpa [fun d => (Chance.uniform_mem d 0).2.trans_lt e] using one.of_le h1

end Pays

theorem first {S X : ℕ → Draw → ℕ} (h : ∀ t d, S t d = if t = 0 then 0 else if S (t - 1) d = 0 then X t (part d (t - 1)) else S (t - 1) d)
    (hX : ∀ t, Simple (X t)) : Chain (fun t a d => if a = 0 then X (t + 1) (part d t) else a) 0 S where
  zero := h 0
  succ t := h (t + 1)

theorem batch (C : Cells) (n : ℕ) : Chain (fun t a d => if a = 0 then C.gtry (part d t) else a) 0 fun t d => C.gbatch_gfirst d n t :=
  first (X := fun _ => C.gtry) (fun _ _ => Cells.gbatch_gfirst.eq_1 ..) (by unfold Cells.gtry; simp only [Cells.gtest, uniform_lt]; simple)

theorem batches (C : Cells) : Chain (fun t a d => if a = 0 then C.gbatch (part d t) (powTwo (4 * (t + 1) + 1)) else a) 0 fun t d => C.gsearch_gfound d t :=
  first (X := fun t d => C.gbatch d (powTwo (4 * t + 1))) (fun _ _ => Cells.gsearch_gfound.eq_1 ..) fun _ => (batch ..).simple _

instance : Simple C.gsearch := (batches C).simple 5

instance : Simple (gateCap · k unit wish f x y) := by simp only [gateCap, uniform_lt]; /-> ⊢ Simple fun x_1 => if y < unit * capReal (capCode (min (f / k) wish * x / unit) % 16382 + 2) ∧ k * (unit * capReal (capCode (min (f / k) wish * x / unit) % 16382 + 2)) / (f * x) < 1 then if coin x_1 0 (k * (unit * capReal (capCode (min (f / k) wish * x / unit) % 16382 + 2)) / (f * x)) = 1 then capCode (min (f / k) wish * x / unit) % 16382 + 2 else 0 else 1 -/ simple

def post (T : ℕ → ℕ) (D c : ℕ) : ℕ := if c < 2 then c else c + 16384 * T c + 8589934592 * D

def tag (C : Cells) (n D : ℕ) (unit : ℝ) (c : ℕ) : ℕ := if n = 0 then 0 else gateTag (C.gscale * ((C.gdot D - C.gzero) * tmScale C.gk D))
  (C.gscale * (C.gerr * tmScale C.gk D + C.gsup (binFrom 0 D) C.gn * SupUnit C.gk (binFrom 0 D) * 268435456)) (tagStep (unit * capReal c))

def low (C : Cells) (b D : ℕ) : ℝ := C.gdense b D (natDist (C.gdot D) C.gzero - C.gerr)

def high (C : Cells) (b D : ℕ) : ℝ := C.gdense b D (natDist (C.gdot D) C.gzero + C.gerr)

theorem gend_eq (h : binFrom 0 D = b) (d : Draw) : C.gend d k unit wish f n D = post (tag C n D unit) D
    (if uniform d 0 < low C b D * (C.gmass - C.geta : ℕ) / (high C b D * C.gupper) then
      gateCap (part d 0) k unit wish f (C.gwide / BinArea C.gc C.gk b * low C b D) (C.gwide / BinArea C.gc C.gk b * high C b D) else 1) := by subst h; /-> ⊢ C.gend d k unit wish f n D = post (tag C n D unit) D (if uniform d 0 < low C (binFrom 0 D) D * ↑(C.gmass - C.geta) / (high C (binFrom 0 D) D * ↑C.gupper) then gateCap (part d 0) k unit wish f (C.gwide / BinArea C.gc C.gk (binFrom 0 D) * low C (binFrom 0 D) D) (C.gwide / BinArea C.gc C.gk (binFrom 0 D) * high C (binFrom 0 D) D) else 1) -/ rfl

instance : Simple (C.gend · k unit wish f n D) := by simp only [gend_eq rfl, uniform_lt]; /-> ⊢ Simple fun x => post (tag C n D unit) D (if coin x 0 (low C (binFrom 0 D) D * ↑(C.gmass - C.geta) / (high C (binFrom 0 D) D * ↑C.gupper)) = 1 then gateCap (part x 0) k unit wish f (C.gwide / BinArea C.gc C.gk (binFrom 0 D) * low C (binFrom 0 D) D) (C.gwide / BinArea C.gc C.gk (binFrom 0 D) * high C (binFrom 0 D) D) else 1) -/ simple

instance : Simple (C.gplay · j m g r n unit wish a x) := by simp only [Cells.gplay, uniform_lt]; simple

theorem capped {T : ℕ → ℕ} (hD : D ∈ Ico 1 2147483648) (hB : B D ^ 2 ≤ y) (hT : ∀ c, T c < 524288 ∧ Tags (T c) (unit * capReal c) (B D))
    (hk : 0 < k) (hx : 0 < f * x) (h1 : t ≤ 1) (h2 : t ≤ k * V D / (f * x)) : Pays unit V B (fun d => post T D (gateCap d k unit wish f x y)) t := by
  simp only [gateCap]
  --> ⊢ Pays unit V B (fun d => post T D (if y < unit * capReal (capCode (min (f / k) wish * x / unit) % 16382 + 2) ∧ k * (unit * capReal (capCode (min (f / k) wish * x / unit) % 16382 + 2)) / (f * x) < 1 then if uniform d 0 < k * (unit * capReal (capCode (min (f / k) wish * x / unit) % 16382 + 2)) / (f * x) then capCode (min (f / k) wish * x / unit) % 16382 + 2 else 0 else 1)) t
  generalize e : capCode _ % 16382 + 2 = c
  --> c : ℕ;  e : capCode (min (f / k) wish * x / unit) % 16382 + 2 = c
  --> ⊢ Pays unit V B (fun d => post T D (if y < unit * capReal c ∧ k * (unit * capReal c) / (f * x) < 1 then if uniform d 0 < k * (unit * capReal c) / (f * x) then c else 0 else 1)) t
  obtain ⟨o, ho⟩ : ∃ o, post T D c % 8589934592 = o := ⟨_, rfl⟩
  have hc : o % 16384 = c % 16384 ∧ o / 16384 = T c ∧ post T D c / 8589934592 = D ∧ ¬o < 2 := by
    have := (hT c).1
    --> this : T c < 524288
    rw [post, if_neg (by omega)] at ho ⊢; /-> ho : (c + 16384 * T c + 8589934592 * D) % 8589934592 = o  ⊢ o % 16384 = c % 16384 ∧ o / 16384 = T c ∧ (c + 16384 * T c + 8589934592 * D) / 8589934592 = D ∧ ¬o < 2 -/ omega
  have e : capReal o = capReal c := congrArg CapTab hc.1
  split_ifs with h
  --> h : y < unit * capReal c ∧ k * (unit * capReal c) / (f * x) < 1
  --> ⊢ Pays unit V B (fun d => post T D (if uniform d 0 < k * (unit * capReal c) / (f * x) then c else 0)) t
  · have := ((sq_nonneg _).trans hB).trans_lt h.1
    --> this : 0 < unit * capReal c
    simp only [apply_ite (post T D)]
    --> ⊢ Pays unit V B (fun d => if uniform d 0 < k * (unit * capReal c) / (f * x) then post T D c else post T D 0) t
    refine (Pays.coin 0 (X := fun _ => post T D c) ⟨fun _ _ => by simp only [Holds, ho, e, hc]; exact ⟨hD, hB.trans h.1.le, (hT c).2⟩, le_rfl⟩ .zero
      (by positivity) h.2.le).of_le (h2.trans_eq ?_)
    --> ⊢ k * V D / (f * x) = (k * (unit * capReal c) / (f * x) * E fun d => worth unit V (post T D c)) + (1 - k * (unit * capReal c) / (f * x)) * 0
    simp only [E_const, worth, ho, e, hc, if_false]
    --> ⊢ k * V D / (f * x) = k * (unit * capReal c) / (f * x) * (V D / (unit * capReal c)) + …
    generalize unit * capReal c = y at *
    --> hB : B D ^ 2 ≤ y✝;  h : y✝ < y ∧ k * y / (f * x) < 1;  this : 0 < y
    --> ⊢ k * V D / (f * x) = k * y / (f * x) * (V D / y) + (1 - k * y / (f * x)) * 0
    field
  --> h : ¬(y < unit * capReal c ∧ k * (unit * capReal c) / (f * x) < 1)
  --> ⊢ Pays unit V B (fun d => post T D 1) t
  · exact Pays.one.of_le h1

def avg (C : Cells) (F : ℕ → ℕ → ℝ) : ℝ := ∑ b ∈ range C.gbins, ∑ s ∈ range (2 ^ binLog b), F b (BinEdge b + s) / 2 ^ binLog b

theorem avg_sub (F G : ℕ → ℕ → ℝ) : avg C (fun b D => x * F b D - y * G b D) = x * avg C F - y * avg C G := by
  simp only [avg, mul_sum, sub_div, mul_div_assoc, sum_sub_distrib]

def Fair (C : Cells) (φ : ℕ → ℝ) (X : Draw → ℕ) : Prop :=
  (∀ d, X d = 0 ∨ ∃ b < C.gbins, ∃ s < 2 ^ binLog b, X d = BinEdge b + s) ∧ φ 0 ≤ E fun d => φ (X d)

theorem Fair.first {S X : ℕ → Draw → ℕ} (H : ∀ t, Simple (X t) ∧ Fair C φ (X t)) (h : Chain (fun t a d => if a = 0 then X t (part d t) else a) 0 S) :
    Simple (S n) ∧ Fair C φ (S n) :=
  ⟨h.simple n, h.inv (fun _ a => a = 0 ∨ ∃ b < C.gbins, ∃ s < 2 ^ binLog b, a = BinEdge b + s) n (.inl rfl) fun t _ a h d => by split; /-> h✝ : a = 0  ⊢ X t (part d t) = 0 ∨ ∃ b < C.gbins, ∃ s < 2 ^ binLog b, X t (part d t) = BinEdge b + s -/ exacts [(H t).2.1 _, h],
    h.le_E (fun _ _ => True) (fun _ => φ) n trivial (by simp) fun t _ a _ => by
      --> ⊢ φ a ≤ E fun d => φ (if a = 0 then X t (part d t) else a)
      split
      --> h✝ : a = 0  ⊢ φ a ≤ E fun d => φ (X t (part d t))
      · exact ‹a = 0› ▸ (H t).2.2.trans (E_part t _ ((H t).1.map φ)).ge
      --> h✝ : ¬a = 0  ⊢ φ a ≤ E fun d => φ a
      · simp⟩

def Encloses (C : Cells) (u : ℕ → ℝ) : Prop := C.fbok ≠ 0 → C.Near u

def share (C : Cells) (i : ℕ) : ℝ := if i < C.gn then ((C.gx i / 2 - C.gr i) * BarInv (C.grow + i) : ℕ) ^ 2 / 2 ^ 80 / C.groom else 0

def total (j m g r N : ℕ) (V : ℕ → ℝ) : ℝ :=
  ∑ D ∈ Ico 1 N, omegaAt (legClass j m g) (g / 2) D * (legKeep j m g r D * V D)

theorem keep_le (h : x ≤ y ^ 2) : legKeep j m g r D * x ≤ y ^ 2 := by
  have := legKeep_pos j m g r D
  --> this : 0 < legKeep j m g r D
  grw [h, legKeep_le_one, one_mul]

variable [Checked]

theorem avg_area (F : ℕ → ℝ) : avg C (BinArea C.gc C.gk · * F ·) = ∑ D ∈ Ico 1 (BinEdge C.gbins), C.wt D * F D := by
  rw [← Grid.sum_bins]
  --> ⊢ … = ∑ b ∈ range C.gbins, ∑ s ∈ range (2 ^ binLog b), C.wt (BinEdge b + s) * F (BinEdge b + s)
  exact sum_congr rfl fun b hb => sum_congr rfl fun s hs => by simp only [Cells.area_eq (mem_range.1 hb) (mem_range.1 hs)]; /-> b : ℕ;  hb : b ∈ range C.gbins;  s : ℕ;  hs : s ∈ range (2 ^ binLog b)  ⊢ C.wt (BinEdge b + s) * 2 ^ binLog b * F (BinEdge b + s) / 2 ^ binLog b = … -/ field

theorem avg_dens : avg C C.dens = C.mass C.digit 1 (BinEdge C.gbins) + C.gtotal := by
  simp only [avg, Cells.dens, add_div, sum_add_distrib]
  --> ⊢ ∑ x ∈ range C.gbins, ∑ x_1 ∈ range (2 ^ binLog x), BinArea C.gc C.gk x * C.form C.digit (BinEdge x + x_1) ^ 2 / 2 ^ binLog x + ∑ x ∈ range C.gbins, ∑ x_1 ∈ range (2 ^ binLog x), ↑(C.tickets x) / 2 ^ binLog x = …
  exact congrArg₂ _ (avg_area (C.form C.digit · ^ 2)) (by simpa [mul_div_cancel₀] using (C.sum_gfind fun _ => 1).symm)

theorem fair_try (h : C.Ok) (h0 : φ 0 = 0) {F : ℕ → ℕ → ℝ} (hF : 0 ≤ avg C F)
    (H : ∀ b < C.gbins, ∀ s < 2 ^ binLog b, ∀ D, D = BinEdge b + s → ∀ x, C.dens b D ≤ x → x ≤ high C b D → F b D ≤ x * φ D) : Fair C φ C.gtry := by
  have t := h.tests.1
  --> t : 0 < C.gtotal
  have s (b D) : Simple (C.gtest · b D) := by simp only [Cells.gtest, uniform_lt]; /-> ⊢ Simple fun x => if coin x 2 (C.gdense b D (natDist (C.gdot D) C.gzero + C.gerr) / ↑((C.gratio + 1) * (C.gcum (b + 1) - C.gcum b))) = 1 then D else 0 -/ simple
  refine ⟨fun d => (ite_eq_or_eq ..).symm.imp_right fun e => ⟨_, ?_, _, Chance.randint_lt _ _ (Nat.two_pow_pos _), e⟩, ?_⟩
  --> d : Draw
  --> e : C.gtry d = BinEdge (C.gfind (randint d 0 C.gtotal)) + randint d 1 (2 ^ binLog (C.gfind (randint d 0 C.gtotal)))
  --> ⊢ C.gfind (randint d 0 C.gtotal) < C.gbins
  · have := C.sum_gfind fun b => if ¬b < C.gbins then 1 else 0
    --> this : (∑ u ∈ range C.gtotal, if ¬C.gfind u < C.gbins then 1 else 0) = ∑ b ∈ range C.gbins, ↑(C.tickets b) * if ¬b < C.gbins then 1 else 0
    rw [sum_eq_zero (s := range C.gbins) (by simp +contextual), sum_boole] at this
    --> this : ↑(#({x ∈ range C.gtotal | ¬C.gfind x < C.gbins})) = 0
    simp at this
    --> this : ∀ ⦃x : ℕ⦄, x < C.gtotal → C.gfind x < C.gbins
    exact this (Chance.randint_lt _ _ t)
  --> ⊢ φ 0 ≤ E fun d => φ (C.gtry d)
  rw [h0, E_cond_randint 0 _ (F := fun u d => φ (C.gtest d (C.gfind u) (BinEdge (C.gfind u) + randint d 1 (2 ^ binLog (C.gfind u))))) t
    (by rintro d _ rfl; rfl) (by unfold Cells.gtest; uses) (by unfold Cells.gtry; /-> ⊢ Simple fun d => φ (have gb := C.gfind (randint d 0 C.gtotal); C.gtest d gb (BinEdge gb + randint d 1 (powTwo (binLog gb)))) -/ simple),
    C.sum_gfind fun b => E fun d => φ (C.gtest d b (BinEdge b + randint d 1 (2 ^ binLog b)))]
  --> ⊢ 0 ≤ (∑ b ∈ range C.gbins, ↑(C.tickets b) * E fun d => φ (C.gtest d b (BinEdge b + randint d 1 (2 ^ binLog b)))) / ↑C.gtotal
  refine div_nonneg ((div_nonneg hF (C.gratio + 1).cast_nonneg).trans ((sum_div ..).trans_le (sum_le_sum fun b hb => ?_))) (by simp)
  --> b : ℕ;  hb : b ∈ range C.gbins
  --> ⊢ (∑ s ∈ range (2 ^ binLog b), F b (BinEdge b + s) / 2 ^ binLog b) / ↑(C.gratio + 1) ≤ …
  rw [E_cond_randint 1 (2 ^ binLog b) (F := fun s d => φ (C.gtest d b (BinEdge b + s))) (hF := by unfold Cells.gtest; uses), sum_div, sum_div, mul_sum]
  --> ⊢ ∑ i ∈ range (2 ^ binLog b), F b (BinEdge b + i) / 2 ^ binLog b / ↑(C.gratio + 1) ≤ ∑ i ∈ range (2 ^ binLog b), ↑(C.tickets b) * ((E fun d => φ (C.gtest d b (BinEdge b + i))) / ↑(2 ^ binLog b))
  refine sum_le_sum fun s hs => ?_
  --> s : ℕ;  hs : s ∈ range (2 ^ binLog b)
  --> ⊢ F b (BinEdge b + s) / 2 ^ binLog b / ↑(C.gratio + 1) ≤ ↑(C.tickets b) * ((E fun d => φ (C.gtest d b (BinEdge b + s))) / ↑(2 ^ binLog b))
  rw [mem_range] at hb hs
  --> hb : b < C.gbins;  hs : s < 2 ^ binLog b
  have := C.tickets_pos b
  --> this : 0 < C.tickets b
  obtain ⟨⟨h1, h2⟩, h3⟩ := h.dense hb hs rfl
  --> h3 : C.dens b (BinEdge b + s) ≤ C.gdense b (BinEdge b + s) (natDist (C.gdot (BinEdge b + s)) C.gzero + C.gerr)
  --> h1 : 0 < C.gdense b (BinEdge b + s) (natDist (C.gdot (BinEdge b + s)) C.gzero - C.gerr)
  --> h2 : C.gdense b (BinEdge b + s) (natDist (C.gdot (BinEdge b + s)) C.gzero - C.gerr) ≤ C.dens b (BinEdge b + s)
  have h4 := h.amp (x := C.digit) hb hs fun i _ => Cells.abs_signed.trans_le (Nat.mono_cast le_self_add)
  --> h4 : BinArea C.gc C.gk b * C.form C.digit (BinEdge b + s) ^ 2 ≤ ↑C.gratio * ↑(C.tickets b)
  have H := H b hb s hs _ rfl
  --> H : ∀ (x : ℝ), C.dens b (BinEdge b + s) ≤ x → x ≤ high C b (BinEdge b + s) → F b (BinEdge b + s) ≤ x * φ (BinEdge b + s)
  simp only [Cells.gtest, Cells.gcum_succ, Nat.add_sub_cancel_left, ← high.eq_1] at h3 ⊢
  --> h3 : C.dens b (BinEdge b + s) ≤ high C b (BinEdge b + s)
  --> ⊢ … ≤ ↑(C.tickets b) * ((E fun d => φ (if uniform d 2 < high C b (BinEdge b + s) / ↑((C.gratio + 1) * C.tickets b) then BinEdge b + s else 0)) / ↑(2 ^ binLog b))
  have := h1.trans_le (h2.trans h3)
  --> this : 0 < high C b (BinEdge b + s)
  obtain e | e := le_or_gt (high C b (BinEdge b + s) / ((C.gratio + 1) * C.tickets b : ℕ)) 1
  --> e : high C b (BinEdge b + s) / ↑((C.gratio + 1) * C.tickets b) ≤ 1
  · simp only [uniform_lt]
    --> ⊢ … ≤ ↑(C.tickets b) * ((E fun d => φ (if coin d 2 (high C b (BinEdge b + s) / ↑((C.gratio + 1) * C.tickets b)) = 1 then BinEdge b + s else 0)) / ↑(2 ^ binLog b))
    grw [E_coin 2 (fun a => φ (if a = 1 then _ else 0)) (by positivity) e, H _ h3 le_rfl]
    --> ⊢ high C b (BinEdge b + s) * φ (BinEdge b + s) / 2 ^ binLog b / ↑(C.gratio + 1) ≤ ↑(C.tickets b) * ((high C b (BinEdge b + s) / ↑((C.gratio + 1) * C.tickets b) * φ (if 1 = 1 then BinEdge b + s else 0) + (1 - high C b (BinEdge b + s) / ↑((C.gratio + 1) * C.tickets b)) * φ (if 0 = 1 then BinEdge b + s else 0)) / ↑(2 ^ binLog b))
    exact le_of_eq (by simp [h0]; /-> ⊢ … / (↑C.gratio + 1) = ↑(C.tickets b) * (high C b (BinEdge b + s) / ((↑C.gratio + 1) * ↑(C.tickets b)) * φ (BinEdge b + s) / 2 ^ binLog b) -/ field)
  --> e : 1 < high C b (BinEdge b + s) / ↑((C.gratio + 1) * C.tickets b)
  · simp only [fun d => (Chance.uniform_mem d 2).2.trans_lt e, if_true, E_const]
    --> ⊢ F b (BinEdge b + s) / 2 ^ binLog b / ↑(C.gratio + 1) ≤ ↑(C.tickets b) * (φ (BinEdge b + s) / ↑(2 ^ binLog b))
    grw [H _ (by push_cast [Cells.dens]; linarith) ((one_lt_div (by positivity)).1 e).le]
    --> ⊢ ↑((C.gratio + 1) * C.tickets b) * φ (BinEdge b + s) / 2 ^ binLog b / ↑(C.gratio + 1) ≤ …
    exact le_of_eq (by push_cast; /-> ⊢ (↑C.gratio + 1) * ↑(C.tickets b) * φ (BinEdge b + s) / 2 ^ binLog b / (↑C.gratio + 1) = ↑(C.tickets b) * (φ (BinEdge b + s) / 2 ^ binLog b) -/ field)

/-- The loss of the accepted length. -/
theorem search (h : C.Ok) {L : ℕ → ℕ → ℝ} (Y : ℕ → Draw → ℕ) (sY : ∀ D, Simple (Y D))
    (H : ∀ b < C.gbins, ∀ s < 2 ^ binLog b, ∀ D, D = BinEdge b + s → 0 ≤ L b D ∧ Pays unit V B (Y D) (1 - (C.gmass - C.geta : ℕ) * L b D / high C b D)) :
    Pays unit V B (fun d => let n := C.gsearch (part d 0) + 1; if n < 2 then n else Y (n - 1) (part d 1)) (1 - avg C L) := by
  have h0 : 0 ≤ avg C L := sum_nonneg fun b hb => sum_nonneg fun s hs => div_nonneg (H b (mem_range.1 hb) s (mem_range.1 hs) _ rfl).1 (by simp)
  let φ (D) := if D = 0 then 0 else (E fun d => worth unit V (Y D d)) - (1 - avg C L)
  have F : Fair C φ C.gtry := by
    refine fair_try h rfl (F := fun b D => avg C L * C.dens b D - (C.gmass - C.geta : ℕ) * L b D) ?_ fun b hb s hs D hD x h1 h2 => ?_
    --> ⊢ 0 ≤ avg C fun b D => avg C L * C.dens b D - ↑(C.gmass - C.geta) * L b D
    · grw [avg_sub, avg_dens, ← h.le_digit, Nat.cast_sub h.tests.2.1.le]; push_cast [Cells.gmass]; /-> ⊢ 0 ≤ avg C L * (↑C.gquad - ↑C.geta + ↑C.gtotal) - (↑C.gquad + ↑C.gtotal - ↑C.geta) * avg C L -/ linarith
    --> b : ℕ;  hb : b < C.gbins;  s : ℕ;  hs : s < 2 ^ binLog b;  D : ℕ;  hD : D = BinEdge b + s;  x : ℝ
    --> h1 : C.dens b D ≤ x;  h2 : x ≤ high C b D
    --> ⊢ avg C L * C.dens b D - ↑(C.gmass - C.geta) * L b D ≤ x * φ D
    obtain ⟨l, P⟩ := H b hb s hs D hD
    --> l : 0 ≤ L b D;  P : Pays unit V B (Y D) (1 - ↑(C.gmass - C.geta) * L b D / high C b D)
    have x0 := (h.dense hb hs hD).1.elim (·.trans_le <| ·.trans h1)
    --> x0 : 0 < x
    have := x0.trans_le h2
    --> this : 0 < high C b D
    grw [show φ D = _ from if_neg (hD ▸ (Nat.add_pos_left (BinEdge_pos b) s).ne'), ← P.2, h1]
    --> ⊢ avg C L * x - ↑(C.gmass - C.geta) * L b D ≤ x * (1 - ↑(C.gmass - C.geta) * L b D / high C b D - (1 - avg C L))
    linear_combination (C.gmass - C.geta : ℕ) * L b D * div_le_one_of_le₀ h2 this.le
  have F : Fair C φ C.gsearch := (Fair.first (X := fun t d => C.gbatch d (powTwo (4 * (t + 1) + 1))) (fun _ => Fair.first
    (fun _ => ⟨by unfold Cells.gtry; simp only [Cells.gtest, uniform_lt]; simple, F⟩) (batch ..)) (batches C)).2
  simp only [Nat.add_sub_cancel, Nat.succ_lt_succ_iff, Nat.lt_one_iff]
  --> ⊢ Pays unit V B (fun d => if C.gsearch (part d 0) = 0 then C.gsearch (part d 0) + 1 else Y (C.gsearch (part d 0)) (part d 1)) (1 - avg C L)
  refine ⟨fun d => ?_, ?_⟩
  --> d : Draw  ⊢ (long)
  · split_ifs with e
    --> e : C.gsearch (part d 0) = 0
    --> ⊢ 2 ≤ (C.gsearch (part d 0) + 1) % 8589934592 → (C.gsearch (part d 0) + 1) / 8589934592 ∈ Ico 1 2147483648 ∧ Holds unit ((C.gsearch (part d 0) + 1) % 8589934592) (B ((C.gsearch (part d 0) + 1) / 8589934592))
    · simp [e]
    --> e : ¬C.gsearch (part d 0) = 0
    --> ⊢ 2 ≤ Y (C.gsearch (part d 0)) (part d 1) % 8589934592 → Y (C.gsearch (part d 0)) (part d 1) / 8589934592 ∈ Ico 1 2147483648 ∧ Holds unit (Y (C.gsearch (part d 0)) (part d 1) % 8589934592) (B (Y (C.gsearch (part d 0)) (part d 1) / 8589934592))
    obtain ⟨b, hb, s, hs, e⟩ := (F.1 _).resolve_left e
    --> b : ℕ;  hb : b < C.gbins;  s : ℕ;  hs : s < 2 ^ binLog b;  e : C.gsearch (part d 0) = BinEdge b + s
    exact (H b hb s hs _ e).2.1 _
  --> ⊢ 1 - avg C L ≤ E fun d => worth unit V (if C.gsearch (part d 0) = 0 then C.gsearch (part d 0) + 1 else Y (C.gsearch (part d 0)) (part d 1))
  rw [E_cond_part 0 C.gsearch (F := fun D d => worth unit V (if D = 0 then D + 1 else Y D (part d 1))), ← sub_nonneg,
    ← E_const (1 - _), ← E_sub ((inferInstance : Simple C.gsearch).map fun D => E fun d => worth unit V (if D = 0 then D + 1 else Y D (part d 1)))]
  --> ⊢ 0 ≤ E fun d => (E fun d_1 => worth unit V (if C.gsearch d = 0 then C.gsearch d + 1 else Y (C.gsearch d) (part d_1 1))) - (1 - avg C L)
  refine F.2.trans (E_mono fun d => ?_)
  --> d : Draw  ⊢ φ (C.gsearch d) ≤ …
  by_cases e : C.gsearch d = 0
  --> e : C.gsearch d = 0
  · simpa [φ, e, worth]
  --> e : ¬C.gsearch d = 0
  · simp only [φ, e, if_false, E_part 1 _ ((sY _).map (worth unit V)), le_rfl]

def loss (C : Cells) (f : ℝ) (G : ℕ → ℝ) (b D : ℕ) : ℝ := 1 / C.gupper * C.dens b D - 1 / (f * C.gwide * C.gupper) * (BinArea C.gc C.gk b * G D)

theorem ending (h : C.Sharp δ) (h0 : 0 < C.gscale) (hf : 1 ≤ f) (hb : b < C.gbins) (hs : a < 2 ^ binLog b) (hD : D = BinEdge b + a) {G : ℕ → ℝ}
    (hk : 0 < k) (hG : G D = k * V D) (hV : G D ≤ B D ^ 2) (hB : B D = C.value δ D) :
    0 ≤ loss C f G b D ∧ Pays unit V B (C.gend · k unit wish f n D) (1 - (C.gmass - C.geta : ℕ) * loss C f G b D / high C b D) := by
  obtain ⟨⟨(l0 : 0 < low C b D), (h1 : low C b D ≤ _)⟩, (h2 : _ ≤ high C b D)⟩ := h.dense hb hs hD
  --> h2 : C.dens b D ≤ high C b D;  l0 : 0 < low C b D;  h1 : low C b D ≤ C.dens b D
  have d0 := l0.trans_le h1
  --> d0 : 0 < C.dens b D
  have := d0.trans_le h2
  --> this : 0 < high C b D
  have := Cells.area_pos hb
  --> this : 0 < BinArea C.gc C.gk b
  have : 0 < C.gwide := by rw [Cells.gwide_eq]; /-> ⊢ 0 < C.gscale ^ 2 * (1 + ↑C.gratio / ↑C.gboost ^ 2) -/ positivity
  have : 0 < C.gupper := Nat.succ_pos _
  have h3 := hB ▸ h.sq_le hb hs hD
  --> h3 : B D ^ 2 ≤ C.gwide / BinArea C.gc C.gk b * C.dens b D
  have l : 0 ≤ loss C f G b D := by grw [loss, hV, h3, ← hf]; /-> ⊢ 0 ≤ 1 / ↑C.gupper * C.dens b D - 1 / (1 * C.gwide * ↑C.gupper) * (BinArea C.gc C.gk b * (C.gwide / BinArea C.gc C.gk b * C.dens b D)) -/ exact le_of_eq (by field)
  have e := hD ▸ binFrom_eq (hb.le.trans Grid.reach_le) hs
  --> e : binFrom 0 D = b
  simp only [gend_eq e, apply_ite (post _ _)]
  --> ⊢ 0 ≤ loss C f G b D ∧ Pays unit V B (fun x => if uniform x 0 < low C b D * ↑(C.gmass - C.geta) / (high C b D * ↑C.gupper) then post (tag C n D unit) D (gateCap (part x 0) k unit wish f (C.gwide / BinArea C.gc C.gk b * low C b D) (C.gwide / BinArea C.gc C.gk b * high C b D)) else post (tag C n D unit) D 1) …
  refine ⟨l, (Pays.coin 0 ((capped (t := 1 - C.gupper * loss C f G b D / low C b D) (T := tag C n D unit) (D := D) (B := B)
    (hD ▸ mem_Ico.2 ⟨le_add_right (BinEdge_pos b), Grid.len_lt (hb.trans_le Grid.reach_le) hs⟩) (by grw [h3, h2]) (fun c => ?_) hk (by positivity)
    (sub_le_self _ (by positivity)) ?_).part 0) .one (by positivity) (div_le_one_of_le₀ ?_ (by positivity))).of_le (le_of_eq (by field))⟩
  --> c : ℕ  ⊢ tag C n D unit c < 524288 ∧ Tags (tag C n D unit c) (unit * capReal c) (B D)
  · simp only [tag, gateTag, e]
    split_ifs with _ H
    --> _ : n = 0  ⊢ 0 < 524288 ∧ Tags 0 (unit * capReal c) (B D)
    exacts [by simp [Tags], ⟨by omega, fun _ => by grw [← H, ← h.near hb hs hD h0, hB, add_comm |_|]; exact abs_sub_le (G := ℝ) ..⟩, by simp [Tags]]
  --> ⊢ 1 - ↑C.gupper * loss C f G b D / low C b D ≤ k * V D / (f * (C.gwide / BinArea C.gc C.gk b * low C b D))
  · grw [loss, ← h1, hG]; /-> ⊢ 1 - ↑C.gupper * (1 / ↑C.gupper * low C b D - 1 / (f * C.gwide * ↑C.gupper) * (BinArea C.gc C.gk b * (k * V D))) / low C b D ≤ … -/ exact le_of_eq (by field)
  --> ⊢ low C b D * ↑(C.gmass - C.geta) ≤ high C b D * ↑C.gupper
  · grw [h1, h2]; gcongr; unfold Cells.gupper; /-> ⊢ C.gmass - C.geta ≤ C.gmass + C.geta + C.gtail -/ omega

theorem total_le (h : ∀ D ≠ 0, V D ≤ u D ^ 2) :
    total j m g r N V ≤ ∑ D ∈ Ico 1 N, omegaAt (legClass j m g) (g / 2) D * u D ^ 2 :=
  sum_le_sum fun D _ => mul_le_mul_of_nonneg_left (keep_le (h D (by grind))) (omegaAt_pos ..).le

variable (hk : C.gk = g / 2) (hc : C.gc = min (legClass j m g) lastClass) (hN : BinEdge binCount ≤ N) (hV : ∀ D ≠ 0, V D ≤ B D ^ 2)
include hk hc hN hV

theorem play (h : Encloses C u) (hx : 0 < x) (ha : u a ^ 2 ≤ x) (ht : t ≤ u a ^ 2)
    (H : C.Near u → C.gsharp ≠ 0 → t = share C a * total j m g r N V ∧ ∃ δ, C.Sharp δ ∧ ∀ D ≠ 0, B D = C.value δ D) :
    Pays unit V B (C.gplay · j m g r n unit wish a x) (t / x) := by
  have t1 := div_le_one_of_le₀ (ht.trans ha) hx.le
  --> t1 : t / x ≤ 1
  unfold Cells.gplay
  extract_lets p f
  --> p f : ℝ
  --> ⊢ Pays unit V B (fun x_1 => have glen := if C.gsharp = 1 ∧ uniform x_1 0 < f * p then C.gsearch (part x_1 0) + 1 else 0; if C.fbok = 0 ∨ f < 1 then 1 else if C.gsharp = 0 then if uniform x_1 0 < (C.fbs * ↑(if a < C.fbn then C.fbv a / 2 + C.fbe a else 0)) ^ 2 / x then 1 else 0 else if glen < 2 then glen else C.gend (part x_1 1) (legKeep j m g r (glen - 1)) unit wish f n (glen - 1)) (t / x)
  generalize hy : (if a < C.fbn then _ else 0 : ℕ) = y
  --> y : ℕ;  hy : (if a < C.fbn then C.fbv a / 2 + C.fbe a else 0) = y
  --> ⊢ Pays unit V B (fun x_1 => have glen := …; if C.fbok = 0 ∨ f < 1 then 1 else if C.gsharp = 0 then if uniform x_1 0 < (C.fbs * ↑y) ^ 2 / x then 1 else 0 else …) (t / x)
  split_ifs with ok s
  --> ok : C.fbok = 0 ∨ f < 1
  --> ⊢ Pays unit V B (fun x => have glen := if C.gsharp = 1 ∧ uniform x 0 < f * p then C.gsearch (part x 0) + 1 else 0; 1) (t / x)
  · exact Pays.one.of_le t1
  --> ok : ¬(C.fbok = 0 ∨ f < 1);  s : C.gsharp = 0  ⊢ Pays unit V B (fun x_1 => have glen := …; …) (t / x)
  all_goals push Not at ok; have h := h ok.1
  --> ok : C.fbok ≠ 0 ∧ 1 ≤ f;  h : C.Near u
  · exact .giveUp (by positivity) (by grw [ht, h.sq_le, hy]) t1
  --> s : ¬C.gsharp = 0;  ok : C.fbok ≠ 0 ∧ 1 ≤ f;  h : C.Near u
  --> ⊢ Pays unit V B (fun x => have glen := if C.gsharp = 1 ∧ uniform x 0 < f * p then C.gsearch (part x 0) + 1 else 0; if glen < 2 then glen else C.gend (part x 1) (legKeep j m g r (glen - 1)) unit wish f n (glen - 1)) (t / x)
  obtain ⟨rfl, δ, S, hB⟩ := H h s
  --> ht : share C a * total j m g r N V ≤ u a ^ 2
  --> H : C.Near u → C.gsharp ≠ 0 → share C a * total j m g r N V = share C a * total j m g r N V ∧ …
  --> t1 : share C a * total j m g r N V / x ≤ 1;  δ : ℕ → ℝ;  S : C.Sharp δ
  --> hB : ∀ (D : ℕ), D ≠ 0 → B D = C.value δ D  ⊢ Pays unit V B … (share C a * total j m g r N V / x)
  have s : C.gsharp = 1 := (ite_eq_or_eq ..).resolve_right s
  have hf := ok.2
  --> hf : 1 ≤ f
  have h0 := h.scale_pos
  --> h0 : 0 < C.gscale
  have hw : C.gscale ^ 2 ≤ C.gwide := C.gwide_eq ▸ le_mul_of_one_le_right (sq_nonneg _) (le_add_of_nonneg_right (by positivity))
  have := (pow_pos h0 2).trans_le hw
  --> this : 0 < C.gwide
  have : 0 < C.gupper := Nat.succ_pos _
  have : 0 ≤ share C a := by unfold share; /-> ⊢ 0 ≤ if a < C.gn then ↑((C.gx a / 2 - C.gr a) * BarInv (C.grow + a)) ^ 2 / 2 ^ 80 / ↑C.groom else 0 -/ positivity
  have hp : p = share C a * 2 ^ 80 * C.gupper * C.gwide / x := by simp only [p, s, share, and_true]; /-> ⊢ (if a < C.gn then ↑((C.gx a / 2 - C.gr a) * BarInv (C.grow + a)) ^ 2 * ↑C.gupper * C.gwide / (↑C.groom * x) else 0) = (if a < C.gn then ↑((C.gx a / 2 - C.gr a) * BarInv (C.grow + a)) ^ 2 / 2 ^ 80 / ↑C.groom else 0) * 2 ^ 80 * ↑C.gupper * C.gwide / x -/ split <;> ring
  have p0 : 0 ≤ p := by rw [hp]; /-> ⊢ 0 ≤ share C a * 2 ^ 80 * ↑C.gupper * C.gwide / x -/ positivity
  have p1 : f * p ≤ 1 := by linarith [(le_div_iff₀ (by positivity)).1 (show f ≤ _ from min_le_right _ _)]
  clear_value f p
  let G (D) := legKeep j m g r D * V D
  have P := search (unit := unit) (V := V) (B := B) (L := loss C f G) S.1 (fun D d => C.gend d (legKeep j m g r D) unit wish f n D) inferInstance fun b hb s hs D hD =>
    have := hD ▸ (Nat.add_pos_left (BinEdge_pos b) s).ne'
    ending S h0 hf hb hs hD (legKeep_pos ..) rfl (keep_le (hV D this)) (hB D this)
  --> P : Pays unit V B (fun d => have n_1 := C.gsearch (part d 0) + 1; if n_1 < 2 then n_1 else C.gend (part d 1) (legKeep j m g r (n_1 - 1)) unit wish f n (n_1 - 1)) (1 - avg C (loss C f G))
  convert (Pays.coin 0 P .zero (by positivity) p1).of_le _ using 2 with d
  --> d : Draw
  --> ⊢ (have glen := if C.gsharp = 1 ∧ uniform d 0 < f * p then C.gsearch (part d 0) + 1 else 0; if glen < 2 then glen else C.gend (part d 1) (legKeep j m g r (glen - 1)) unit wish f n (glen - 1)) = if uniform d 0 < f * p then have n_1 := C.gsearch (part d 0) + 1; if n_1 < 2 then n_1 else C.gend (part d 1) (legKeep j m g r (n_1 - 1)) unit wish f n (n_1 - 1) else 0
  · by_cases e : uniform d 0 < f * p <;> simp only [e, s, true_and, if_true, if_false, two_pos]
  --> ⊢ share C a * total j m g r N V / x ≤ f * p * (1 - avg C (loss C f G)) + (1 - f * p) * 0
  have T : ∑ D ∈ Ico (BinEdge C.gbins) N, C.wt D * G D ≤ f * C.gwide * C.gtail := by
    grw [← hf, ← hw, ← S.tail (N := N), Cells.mass, mul_sum]
    --> ⊢ … ≤ ∑ i ∈ Ico (BinEdge C.gbins) N, 1 * C.gscale ^ 2 * (C.wt i * C.form (C.digit + δ) i ^ 2)
    refine sum_le_sum fun D hD => ?_
    --> D : ℕ;  hD : D ∈ Ico (BinEdge C.gbins) N
    --> ⊢ C.wt D * G D ≤ 1 * C.gscale ^ 2 * (C.wt D * C.form (C.digit + δ) D ^ 2)
    have e := ((BinEdge_pos _).trans_le (mem_Ico.1 hD).1).ne'
    --> e : D ≠ 0
    exact (mul_le_mul_of_nonneg_left (keep_le (hV D e)) (C.wt_pos D).le).trans_eq (by rw [hB D e, Cells.value]; /-> ⊢ C.wt D * (C.gscale * C.form (C.digit + δ) D) ^ 2 = 1 * C.gscale ^ 2 * (C.wt D * C.form (C.digit + δ) D ^ 2) -/ ring)
  have e : total j m g r N V = 2 ^ 80 * ∑ D ∈ Ico 1 N, C.wt D * G D := by
    simp only [total, mul_sum, Cells.wt, hk, hc, omegaAt_min, G]; congr! 1; /-> a✝ : x✝ ∈ Ico 1 N  ⊢ omegaAt (legClass j m g) (g / 2) x✝ * (legKeep j m g r x✝ * V x✝) = 2 ^ 80 * (omegaAt (legClass j m g) (g / 2) x✝ / 2 ^ 80 * (legKeep j m g r x✝ * V x✝)) -/ ring
  unfold loss
  --> ⊢ share C a * total j m g r N V / x ≤ f * p * (1 - avg C fun b D => 1 / ↑C.gupper * C.dens b D - 1 / (f * C.gwide * ↑C.gupper) * (BinArea C.gc C.gk b * G D)) + (1 - f * p) * 0
  grw [avg_sub, avg_dens, avg_area, S.digit_le, e, ← sum_Ico_consecutive _ (BinEdge_pos C.gbins) ((BinEdge_strictMono.monotone Grid.reach_le).trans hN), T, hp,
    show (C.gtail : ℝ) = C.gupper - (C.gquad + C.geta + C.gtotal) by push_cast [Cells.gupper, Cells.gmass]; /-> ⊢ ↑C.gtail = ↑C.gquad + ↑C.gtotal + ↑C.geta + ↑C.gtail - (↑C.gquad + ↑C.geta + ↑C.gtotal) -/ ring]
  --> ⊢ share C a * (2 ^ 80 * (∑ i ∈ Ico (Nat.succ 0) (BinEdge C.gbins), C.wt i * G i + f * C.gwide * (↑C.gupper - (↑C.gquad + ↑C.geta + ↑C.gtotal)))) / x ≤ f * (share C a * 2 ^ 80 * ↑C.gupper * C.gwide / x) * (1 - (1 / ↑C.gupper * (↑C.gquad + ↑C.geta + ↑C.gtotal) - 1 / (f * C.gwide * ↑C.gupper) * ∑ D ∈ Ico 1 (BinEdge C.gbins), C.wt D * G D)) + (1 - f * (share C a * 2 ^ 80 * ↑C.gupper * C.gwide / x)) * 0
  exact le_of_eq (by field)

/-- The worth of a fibre of lengths can be shared out among its letters. -/
theorem exists_share (hg : g < 20) (r : ℕ) (hK : letterCount (g / 2) ≤ N) (hu : ∀ i, u i ≠ 0 → i < N)
    (hB : ∀ D ≠ 0, B D = synth (g / 2) N u D) (ht : t = total j m g r N V) :
    ∃ s : ℕ → ℝ, t ≤ ∑ i ∈ range N, omegaBar (legClass j m g) (g / 2) i * (s i * t) ∧ ∀ i, s i * t ≤ u i ^ 2 ∧ (u i = 0 → s i = 0) ∧
      (Encloses C u → ∀ n unit wish x, 0 < x → u i ^ 2 ≤ x → Pays unit V B (C.gplay · j m g r n unit wish i x) (s i * t / x)) := by
  have k : C.gk < 10 := by omega
  have h1 := ht.trans_le (total_le fun D h => hB D h ▸ hV D h)
  --> h1 : t ≤ ∑ D ∈ Ico 1 N, omegaAt (legClass j m g) (g / 2) D * synth (g / 2) N u D ^ 2
  rw [← omegaAt_min] at h1
  --> h1 : t ≤ ∑ D ∈ Ico 1 N, omegaAt (min (legClass j m g) lastClass) (g / 2) D * synth (g / 2) N u D ^ 2
  rw [← omegaBar_min]
  --> ⊢ ∃ s, t ≤ ∑ i ∈ range N, omegaBar (min (legClass j m g) lastClass) (g / 2) i * (s i * t) ∧ …
  simp only [← hk, ← hc] at h1 hB hK ⊢
  --> h1 : t ≤ ∑ x ∈ Ico 1 N, omegaAt C.gc C.gk x * synth C.gk N u x ^ 2
  --> hB : ∀ (D : ℕ), D ≠ 0 → B D = synth C.gk N u D;  hK : letterCount C.gk ≤ N
  --> ⊢ ∃ s, t ≤ ∑ x ∈ range N, omegaBar C.gc C.gk x * (s x * t) ∧ …
  by_cases h : C.Near u ∧ C.gsharp ≠ 0
  --> h : C.Near u ∧ C.gsharp ≠ 0
  · have ok : C.Ok := ⟨k, by omega, h.2⟩
    obtain ⟨δ, S, h2⟩ := ok.split h.1
    --> δ : ℕ → ℝ;  S : C.Sharp δ
    --> h2 : ∀ i < C.gn, u i = C.gscale * (C.digit i + δ i) * ↑(BarInv (C.grow + i))
    have e (D) : synth C.gk N u D = C.value δ D := by
      rw [Cells.value, Cells.form, synth, synth, mul_sum]
      --> ⊢ ∑ i ∈ range N, tm C.gk D i * u i = ∑ i ∈ range C.gn, C.gscale * (tm C.gk D i * ((C.digit + δ) i * ↑(BarInv (C.grow + i))))
      exact (sum_subset_zero_on_sdiff (range_mono (C.gn_le.trans hK)) (fun i hi => by have := ok.gn_eq ▸ h.1.2 i; clear * - this hi; /-> i : ℕ;  hi : i ∈ range N \ range C.gn;  this : if i < C.gn then |u i / C.fbs - Cells.signed (C.fbv i)| ≤ ↑(C.fbe i) else u i = 0  ⊢ tm C.gk D i * u i = 0 -/ grind)
        fun i hi => by rw [h2 i (mem_range.1 hi), Pi.add_apply]; ring).symm
    simp only [e] at h1 hB
    --> h1 : t ≤ ∑ x ∈ Ico 1 N, omegaAt C.gc C.gk x * C.value δ x ^ 2
    --> hB : ∀ (D : ℕ), D ≠ 0 → B D = C.value δ D
    obtain ⟨h3, h0⟩ := S.room (N := N)
    --> h3 : C.mass (C.digit + δ) 1 N ≤ ↑C.groom;  h0 : 0 < C.groom
    have s := h.1.scale_pos
    --> s : 0 < C.gscale
    have h4 : t ≤ 2 ^ 80 * C.gscale ^ 2 * C.groom := by
      grw [h1, ← h3, Cells.mass, mul_sum]; /-> ⊢ ∑ x ∈ Ico 1 N, omegaAt C.gc C.gk x * C.value δ x ^ 2 ≤ ∑ i ∈ Ico 1 N, 2 ^ 80 * C.gscale ^ 2 * (C.wt i * C.form (C.digit + δ) i ^ 2) -/ exact sum_le_sum fun D _ => le_of_eq (by rw [Cells.value, Cells.wt]; /-> D : ℕ;  x✝ : D ∈ Ico 1 N  ⊢ omegaAt C.gc C.gk D * (C.gscale * C.form (C.digit + δ) D) ^ 2 = 2 ^ 80 * C.gscale ^ 2 * (omegaAt C.gc C.gk D / 2 ^ 80 * C.form (C.digit + δ) D ^ 2) -/ ring)
    refine ⟨share C, le_of_eq ?_, fun i => ?_⟩
    --> ⊢ t = ∑ x ∈ range N, omegaBar C.gc C.gk x * (share C x * t)
    · rw [← sum_subset_zero_on_sdiff (f := fun i => ((C.gx i / 2 - C.gr i) * (C.gx i / 2 - C.gr i) : ℕ) * (t / C.groom)) (range_mono (C.gn_le.trans hK))
        (by simp +contextual [share, -not_lt]) fun i hi => ?_, ← sum_mul, ← Nat.cast_sum, ← Cells.groom]
      --> ⊢ t = ↑C.groom * (t / ↑C.groom)
      · field
      --> i : ℕ;  hi : i ∈ range C.gn
      --> ⊢ ↑((C.gx i / 2 - C.gr i) * (C.gx i / 2 - C.gr i)) * (t / ↑C.groom) = omegaBar C.gc C.gk i * (share C i * t)
      obtain ⟨_, e⟩ := ok.inv (mem_range.1 hi)
      --> left✝ : 0 < BarInv (C.grow + i);  e : omegaBar C.gc C.gk i = 2 ^ 80 / ↑(BarInv (C.grow + i)) ^ 2
      push_cast [e, share, mem_range.1 hi, if_true]; /-> ⊢ ↑(C.gx i / 2 - C.gr i) * ↑(C.gx i / 2 - C.gr i) * (t / ↑C.groom) = 2 ^ 80 / ↑(BarInv (C.grow + i)) ^ 2 * ((↑(C.gx i / 2 - C.gr i) * ↑(BarInv (C.grow + i))) ^ 2 / 2 ^ 80 / ↑C.groom * t) -/ field
    --> i : ℕ
    --> ⊢ share C i * t ≤ u i ^ 2 ∧ (u i = 0 → share C i = 0) ∧ (Encloses C u → ∀ (n : ℕ) (unit wish x : ℝ), 0 < x → u i ^ 2 ≤ x → Pays unit V B … (share C i * t / x))
    have l : 0 ≤ share C i := by unfold share; /-> ⊢ 0 ≤ if i < C.gn then ↑((C.gx i / 2 - C.gr i) * BarInv (C.grow + i)) ^ 2 / 2 ^ 80 / ↑C.groom else 0 -/ positivity
    have h5 : share C i * (2 ^ 80 * C.gscale ^ 2 * C.groom) ≤ u i ^ 2 := by
      unfold share
      --> ⊢ (if i < C.gn then ↑((C.gx i / 2 - C.gr i) * BarInv (C.grow + i)) ^ 2 / 2 ^ 80 / ↑C.groom else 0) * (2 ^ 80 * C.gscale ^ 2 * ↑C.groom) ≤ u i ^ 2
      split_ifs with hi
      --> hi : i < C.gn  ⊢ … * (2 ^ 80 * C.gscale ^ 2 * ↑C.groom) ≤ u i ^ 2
      · have : (C.gx i / 2 - C.gr i : ℕ) ≤ |C.digit i + δ i| := by
          obtain e | e := le_total (C.gx i / 2) (C.gr i)
          --> e : C.gx i / 2 ≤ C.gr i
          · simp [e]
          --> e : C.gr i ≤ C.gx i / 2
          · grw [Nat.cast_sub e, ← S.err i hi, ← Cells.abs_signed, abs_sub_abs_le_abs_add, Cells.digit]
        grw [Nat.cast_mul, this, mul_pow, sq_abs, h2 i hi]; /-> ⊢ (C.digit i + δ i) ^ 2 * ↑(BarInv (C.grow + i)) ^ 2 / 2 ^ 80 / ↑C.groom * (2 ^ 80 * C.gscale ^ 2 * ↑C.groom) ≤ (C.gscale * (C.digit i + δ i) * ↑(BarInv (C.grow + i))) ^ 2 -/ exact le_of_eq (by field)
      --> hi : ¬i < C.gn  ⊢ 0 * (2 ^ 80 * C.gscale ^ 2 * ↑C.groom) ≤ u i ^ 2
      · simp [sq_nonneg]
    have : share C i * t ≤ u i ^ 2 := by grw [h4, h5]
    exact ⟨this, fun e => l.antisymm' (nonpos_of_mul_nonpos_left (h5.trans (by simp [e])) (by positivity)), fun H _ _ _ x hx ha =>
      play hk hc hN hV H hx ha this fun _ _ => ⟨by rw [ht], δ, S, hB⟩⟩
  --> h : ¬(C.Near u ∧ C.gsharp ≠ 0)
  obtain ⟨Z, e⟩ : ∃ Z, ∑ i ∈ range N, omegaBar C.gc C.gk i * u i ^ 2 = Z := ⟨_, rfl⟩
  have h0 : 0 ≤ Z := e ▸ sum_nonneg fun _ _ => mul_nonneg (omegaBar_pos k).le (sq_nonneg _)
  grw [sum_omegaAt_le k hK, e] at h1
  --> h1 : t ≤ Z
  have (i : ℕ) : u i ^ 2 / Z * t ≤ u i ^ 2 := by linear_combination u i ^ 2 * div_le_one_of_le₀ h1 h0
  refine ⟨(u · ^ 2 / Z), ?_, fun i => ⟨this i, by simp +contextual, fun H _ _ _ x hx ha =>
    play hk hc hN hV H hx ha (this i) fun H e => (h ⟨H, e⟩).elim⟩⟩
  --> ⊢ t ≤ ∑ x ∈ range N, omegaBar C.gc C.gk x * ((fun x => u x ^ 2 / Z) x * t)
  simp only [← mul_assoc, ← sum_mul, ← mul_div_assoc, ← sum_div, e]
  --> ⊢ t ≤ Z / Z * t
  obtain rfl | e := eq_or_ne Z 0
  --> h1 : t ≤ 0;  e : ∑ i ∈ range N, omegaBar C.gc C.gk i * u i ^ 2 = 0;  h0 : 0 ≤ 0
  --> this : ∀ (i : ℕ), u i ^ 2 / 0 * t ≤ u i ^ 2  ⊢ t ≤ 0 / 0 * t
  · simpa using h1
  --> e : Z ≠ 0
  · simp [e]

end

end W.Gate
end

section -- W.Run
/-! # The gates of one axis, from leg 19 down to leg 0

A state is a cap code and a word. `M g Z` is the residual when the legs below `g` hold letters. -/

namespace W.Run

open Finset Numerics Pr Function Gate

noncomputable section

variable (C : Leg → Word → Cells) (M : ℕ → Word → ℝ) (j m : ℕ) (fine : ℕ → ℕ) (unit wish : ℝ)

def step (g : Leg) (s : ℕ × Word) (d : Draw) : ℕ × Word :=
  if s.1 < 2 ∨ s.2 g = 0 then (s.1, update s.2 g 0) else
    let o := (C g (update s.2 g 1)).gplay d j m g (innerLen (update s.2 g 1) g) (fine g) unit wish (s.2 g) (unit * capReal s.1)
    (o % 8589934592, update s.2 g (o / 8589934592))

def run : ℕ → ℕ × Word → Draw → ℕ × Word
  | 0, s, _ => s
  | g + 1, s, d => run g (step C j m fine unit wish (.ofNat 20 g) s (part d g)) d

def weight (g : ℕ) (Z : Word) : ℝ := ∏ l : Leg, if l < g then omegaBar (legClass j m l) (l / 2) (Z l) else
  omegaAt (legClass j m l) (l / 2) (Z l) * if Z l = 0 then 1 else legKeep j m l (innerLen Z l) (Z l)

def fibre (g : Leg) (Z : Word) (i : ℕ) : ℝ := if i = 0 then 0 else M (g + 1) (update Z g i)

def Live (g : ℕ) (Z : Word) : Prop := Fits m Z ∧ ∀ l : Leg, Z l < if l < g then 128 else 2147483648

def Sound : Prop := ∀ (g : Leg) Z, Live m (g + 1) Z → Z g = 1 → Encloses (C g Z) (fibre M g Z)

structure Backs (g : ℕ) (V : Word → ℝ) (φ : ℕ × Word → ℝ) : Prop where
  dead : ∀ c < 2, ∀ Z, (c : ℕ) ≤ φ (c, Z)
  live : ∀ c Z, ¬c < 2 → Live m g Z → Holds unit c (M g Z) → V Z / (unit * capReal c) ≤ φ (c, Z)

structure Setup (N : ℕ) (S : Finset Word) : Prop where
  basis : ∀ g Z, (C g Z).gk = g / 2
  cls : ∀ g Z, (C g Z).gc = min (legClass j m g) lastClass
  hasSum : ∀ (g : Leg) Z, HasSum (fun i => tm (g / 2) (Z g) i * M (g + 1) (update Z g i)) (M g Z)
  lt : ∀ Z, M 20 Z ≠ 0 → ∀ l, Z l < N
  le : 2147483648 ≤ N
  mem : ∀ Z, Z ∈ S ↔ Fits m Z ∧ ∀ l, Z l < N

variable {C M j m fine unit wish} {g : Leg} {i n N : ℕ} {s : ℕ × Word} {Z : Word} {S : Finset Word} {V : Word → ℝ}

instance : Simple (step C j m fine unit wish g s ·) := by unfold step; /-> ⊢ Simple fun x => if s.1 < 2 ∨ s.2 g = 0 then (s.1, update s.2 g 0) else have o := (C g (update s.2 g 1)).gplay x j m (↑g) (innerLen (update s.2 g 1) ↑g) (fine ↑g) unit wish (s.2 g) (unit * capReal s.1); (o % 8589934592, update s.2 g (o / 8589934592)) -/ simple

instance : Simple (run C j m fine unit wish n s ·) := by induction n generalizing s <;> simp only [run] <;> simple

theorem run_congr {d e : Draw} (h : ∀ i < n, part d i = part e i) : run C j m fine unit wish n s d = run C j m fine unit wish n s e := by
  induction n generalizing s with
  --> h : ∀ i < 0, part d i = part e i  ⊢ run C j m fine unit wish 0 s d = run C j m fine unit wish 0 s e
  | zero => rfl
  --> ih : ∀ {s : ℕ × Word}, (∀ i < n, part d i = part e i) → run C j m fine unit wish n s d = run C j m fine unit wish n s e
  --> h : ∀ i < n + 1, part d i = part e i
  --> ⊢ run C j m fine unit wish (n + 1) s d = run C j m fine unit wish (n + 1) s e
  | succ n ih => rw [run, run, h n (by simp), ih fun i hi => h i (by omega)]

theorem exists_cube (m N : ℕ) : ∃ S : Finset Word, ∀ Z, Z ∈ S ↔ Fits m Z ∧ ∀ l, Z l < N :=
  ((Set.Finite.pi' fun _ => Set.finite_Iio N).inter_of_right {Z | Fits m Z}).exists_finset

theorem weight_zero : weight j m 0 = axisWeight j m := by
  ext; /-> x✝ : Word  ⊢ weight j m 0 x✝ = axisWeight j m x✝ -/ simp only [weight, axisWeight, wpos, keep, Nat.not_lt_zero, if_false, prod_mul_distrib]

theorem weight_top : weight j m 20 = wbar (legClass j m) := by ext; /-> x✝ : Word  ⊢ weight j m 20 x✝ = wbar (legClass j m) x✝ -/ simp only [weight, wbar, Fin.is_lt, if_true]

theorem Setup.lt_of_lt (h : Setup C M j m N S) (hn : n ≤ 20) (hg : g < n) (h0 : M n Z ≠ 0) : Z g < N := by
  induction hn using Nat.decreasingInduction generalizing Z with
  --> hg : ↑g < 20;  h0 : M 20 Z ≠ 0
  | self => exact h.lt Z h0 g
  | of_succ n hn ih =>
    --> hn : n < 20;  ih : ∀ {Z : Word}, ↑g < n + 1 → M (n + 1) Z ≠ 0 → Z g < N
    obtain ⟨i, hi⟩ := Basis.exists_ne_zero (h.hasSum ⟨n, hn⟩ Z) h0
    --> i : ℕ;  hi : tm (↑⟨n, hn⟩ / 2) (Z ⟨n, hn⟩) i * M (↑⟨n, hn⟩ + 1) (update Z ⟨n, hn⟩ i) ≠ 0
    exact (ih (by omega) (right_ne_zero_of_mul hi)).trans_eq' (update_of_ne (Fin.ne_of_lt hg) ..)

theorem Setup.sum_eq (h : Setup C M j m N S) (hg : m.testBit g) (F : Word → ℝ) :
    ∑ Z ∈ S, F Z = ∑ Z ∈ S with Z g = 1, ∑ i ∈ Ico 1 N, F (update Z g i) := by
  rw [← sum_product']
  --> ⊢ ∑ Z ∈ S, F Z = ∑ x ∈ {Z ∈ S | Z g = 1} ×ˢ Ico 1 N, F (update x.1 g x.2)
  apply sum_nbij' (fun Z => (update Z g 1, Z g)) (fun p => update p.1 g p.2) <;> simp [h.mem, Fits, update_apply] <;> grind

variable [Checked]

theorem factor_pos (c r i : ℕ) (l : Leg) : 0 < if l < n then omegaBar c (l / 2) i else
    omegaAt c (l / 2) i * if i = 0 then 1 else legKeep j m l r i :=
  ite_pos (omegaBar_pos (by omega)) (mul_pos (omegaAt_pos ..) (ite_pos one_pos (legKeep_pos ..)))

theorem weight_pos (j m n : ℕ) (Z : Word) : 0 < weight j m n Z := prod_pos fun _ _ => factor_pos ..

theorem weight_update (j m : ℕ) (g : Leg) (Z : Word) : ∃ r > 0, ∀ i,
    weight j m g (update Z g i) = r * (omegaAt (legClass j m g) (g / 2) i * if i = 0 then 1 else legKeep j m g (innerLen Z g) i) ∧
    weight j m (g + 1) (update Z g i) = r * omegaBar (legClass j m g) (g / 2) i := by
  refine ⟨_, prod_pos (s := univ.erase g) fun l _ => @factor_pos j m g _ (legClass j m l) (innerLen Z l) (Z l) l, fun i => ?_⟩
  --> i : ℕ  ⊢ (long)
  have (l : ℕ) (h : g ≤ l) : innerLen (update Z g i) l = innerLen Z l := sum_congr rfl fun k _ => by grind
  simp only [weight, ← prod_erase_mul _ _ (mem_univ g)]
  constructor <;> refine congrArg₂ _ (prod_congr rfl fun l hl => ?_) (by simp [this]) <;>
    obtain e | e := (Fin.val_ne_of_ne (ne_of_mem_erase hl)).lt_or_gt <;>
    simp (disch := omega) only [update_of_ne (ne_of_mem_erase hl), if_pos, if_neg, this]

theorem Setup.share (h : Setup C M j m N S) (hV : ∀ D ≠ 0, V (update Z g D) ≤ M g (update Z g D) ^ 2) : ∃ U : ℕ → ℝ,
    ∑ i ∈ Ico 1 N, weight j m g (update Z g i) * V (update Z g i) ≤ ∑ i ∈ Ico 1 N, weight j m (g + 1) (update Z g i) * U i ∧
    ∀ i, U i ≤ fibre M g Z i ^ 2 ∧ (Encloses (C g Z) (fibre M g Z) → ∀ n unit wish x, 0 < x → fibre M g Z i ^ 2 ≤ x →
      Pays unit (fun D => V (update Z g D)) (fun D => M g (update Z g D))
        ((C g Z).gplay · j m g (innerLen Z g) n unit wish i x) (U i / x)) := by
  have hu (i) (hi : fibre M g Z i ≠ 0) : i < N := by simpa using h.lt_of_lt g.2 g.1.lt_succ_self (ite_ne_left_iff.1 hi).2.symm
  obtain ⟨s, h1, h2⟩ := exists_share (h.basis g Z) (h.cls g Z) (binEdge_le.trans h.le) hV g.2 (innerLen Z g)
    (by have := Fix.letterCount_le (k := g / 2); have := h.le; omega) hu (fun D hD =>
      (h.hasSum g _).unique <| (Basis.hasSum_range fun i h => hu i (right_ne_zero_of_mul h)).congr_fun fun i => by
        --> D : ℕ;  hD : D ≠ 0;  i : ℕ
        --> ⊢ tm (↑g / 2) (update Z g D g) i * M (↑g + 1) (update (update Z g D) g i) = tm (↑g / 2) D i * fibre M g Z i
        simp +contextual [fibre, tm_letter_zero, hD]) rfl
  --> s : ℕ → ℝ
  --> h1 : (total j m (↑g) (innerLen Z ↑g) N fun D => V (update Z g D)) ≤ ∑ i ∈ range N, omegaBar (legClass j m ↑g) (↑g / 2) i * (s i * total j m (↑g) (innerLen Z ↑g) N fun D => V (update Z g D))
  refine ⟨_, ?_, fun i => ⟨(h2 i).1, (h2 i).2.2⟩⟩
  --> ⊢ … ≤ ∑ i ∈ Ico 1 N, weight j m (↑g + 1) (update Z g i) * (s i * total j m (↑g) (innerLen Z ↑g) N fun D => V (update Z g D))
  obtain ⟨r, hr, e⟩ := weight_update j m g Z
  --> r : ℝ;  hr : r > 0
  --> e : ∀ (i : ℕ), weight j m (↑g) (update Z g i) = r * (omegaAt (legClass j m ↑g) (↑g / 2) i * if i = 0 then 1 else legKeep j m (↑g) (innerLen Z ↑g) i) ∧ weight j m (↑g + 1) (update Z g i) = r * omegaBar (legClass j m ↑g) (↑g / 2) i
  rw [sum_range_eq_add_Ico _ (Nat.zero_lt_of_lt h.le), (h2 0).2.1 (if_pos rfl), zero_mul, mul_zero, zero_add] at h1
  --> h1 : … ≤ ∑ x ∈ Ico 1 N, omegaBar (legClass j m ↑g) (↑g / 2) x * (s x * …)
  simp only [e, mul_assoc, ← mul_sum]
  --> ⊢ r * ∑ i ∈ Ico 1 N, omegaAt (legClass j m ↑g) (↑g / 2) i * ((if i = 0 then 1 else legKeep j m (↑g) (innerLen Z ↑g) i) * V (update Z g i)) ≤ r * ∑ i ∈ Ico 1 N, omegaBar (legClass j m ↑g) (↑g / 2) i * …
  exact mul_le_mul_of_nonneg_left (h1.trans_eq' (sum_congr rfl fun i hi => by rw [if_neg (Nat.ne_zero_of_lt (mem_Ico.1 hi).1)])) hr.le

theorem Setup.step (h : Setup C M j m N S) (hV : ∀ Z, Fits m Z → V Z ≤ M g Z ^ 2) : ∃ U : Word → ℝ,
    (∀ Z, Fits m Z → U Z ≤ M (g + 1) Z ^ 2) ∧ ∑ Z ∈ S, weight j m g Z * V Z ≤ ∑ Z ∈ S, weight j m (g + 1) Z * U Z ∧
    ∀ fine unit wish φ, Sound C M m → 0 < unit → Backs M m unit g V φ → ∀ c Z, ¬c < 2 → Live m (g + 1) Z →
      Holds unit c (M (g + 1) Z) → U Z / (unit * capReal c) ≤ E fun d => φ (step C j m fine unit wish g (c, Z) d) := by
  by_cases hg : m.testBit g
  swap
  --> hg : ¬m.testBit ↑g = true
  · have z {Z} (hZ : Fits m Z) : Z g = 0 := by simpa [hg] using hZ g
    have e {Z} (hZ : Fits m Z) : M g Z = M (g + 1) Z := by
      rw [← (h.hasSum g Z).tsum_eq, tsum_eq_single (Z g), update_eq_self] <;> simp +contextual [z hZ, tm]
    refine ⟨V, fun Z hZ => e hZ ▸ hV Z hZ, sum_le_sum fun Z hZ => ?_, fun fine unit wish φ _ _ H c Z hc hZ hM => ?_⟩
    --> Z : Word;  hZ : Z ∈ S  ⊢ weight j m (↑g) Z * V Z ≤ weight j m (↑g + 1) Z * V Z
    · obtain ⟨r, -, e⟩ := weight_update j m g Z
      --> r : ℝ
      --> e : ∀ (i : ℕ), weight j m (↑g) (update Z g i) = r * (omegaAt (legClass j m ↑g) (↑g / 2) i * if i = 0 then 1 else legKeep j m (↑g) (innerLen Z ↑g) i) ∧ weight j m (↑g + 1) (update Z g i) = r * omegaBar (legClass j m ↑g) (↑g / 2) i
      rw [← update_eq_self g Z, (e _).1, (e _).2]
      --> ⊢ r * (omegaAt (legClass j m ↑g) (↑g / 2) (Z g) * if Z g = 0 then 1 else legKeep j m (↑g) (innerLen Z ↑g) (Z g)) * V (update Z g (Z g)) ≤ r * omegaBar (legClass j m ↑g) (↑g / 2) (Z g) * V (update Z g (Z g))
      simp [z ((h.mem Z).1 hZ).1, omegaAt, omegaBar]
    --> fine : ℕ → ℕ;  unit wish : ℝ;  φ : ℕ × Word → ℝ;  x✝¹ : Sound C M m;  x✝ : 0 < unit
    --> H : Backs M m unit (↑g) V φ;  c : ℕ;  Z : Word;  hc : ¬c < 2;  hZ : Live m (↑g + 1) Z
    --> hM : Holds unit c (M (↑g + 1) Z)
    --> ⊢ V Z / (unit * capReal c) ≤ E fun d => φ (Run.step C j m fine unit wish g (c, Z) d)
    · have z := z hZ.1
      --> z : Z g = 0
      simpa [Run.step, z, z ▸ update_eq_self g Z] using H.live c Z hc ⟨hZ.1, fun l => by have := hZ.2 l; grind⟩ (e hZ.1 ▸ hM)
  --> hg : m.testBit ↑g = true
  have f {Z i} (hZ : Fits m Z) (hi : i ≠ 0) : Fits m (update Z g i) := fun l => by have := hZ l; /-> Z : Word;  i : ℕ;  hZ : Fits m Z;  hi : i ≠ 0;  l : Leg;  this : Z l ≠ 0 ↔ m.testBit ↑l = true  ⊢ update Z g i l ≠ 0 ↔ m.testBit ↑l = true -/ grind
  choose! U h1 h2 h3 using fun Z hZ => h.share fun D hD => hV _ (@f Z D hZ hD)
  --> U : Word → ℕ → ℝ
  --> h1 : ∀ (Z : Word), Fits m Z → ∑ i ∈ Ico 1 N, weight j m (↑g) (update Z g i) * V (update Z g i) ≤ ∑ i ∈ Ico 1 N, weight j m (↑g + 1) (update Z g i) * U Z i
  --> h2 : ∀ (Z : Word), Fits m Z → ∀ (i : ℕ), U Z i ≤ fibre M g Z i ^ 2
  --> h3 : ∀ (Z : Word), Fits m Z → ∀ (i : ℕ), Encloses (C g Z) (fibre M g Z) → ∀ (n : ℕ) (unit wish x : ℝ), 0 < x → fibre M g Z i ^ 2 ≤ x → Pays unit (fun D => V (update Z g D)) (fun D => M (↑g) (update Z g D)) (fun x_1 => (C g Z).gplay x_1 j m (↑g) (innerLen Z ↑g) n unit wish i x) (U Z i / x)
  have e {Z} (hZ : Fits m Z) : fibre M g (update Z g 1) (Z g) = M (g + 1) Z := by simp [fibre, (hZ g).2 hg]
  refine ⟨fun Z => U (update Z g 1) (Z g), fun Z hZ => e hZ ▸ h2 _ (f hZ one_ne_zero) _, ?_, fun fine unit wish φ hC hu H c Z hc hZ hM => ?_⟩
  --> ⊢ ∑ Z ∈ S, weight j m (↑g) Z * V Z ≤ ∑ Z ∈ S, weight j m (↑g + 1) Z * (fun Z => U (update Z g 1) (Z g)) Z
  · rw [h.sum_eq hg, h.sum_eq hg]
    --> ⊢ ∑ Z ∈ S with Z g = 1, ∑ i ∈ Ico 1 N, weight j m (↑g) (update Z g i) * V (update Z g i) ≤ ∑ Z ∈ S with Z g = 1, ∑ i ∈ Ico 1 N, weight j m (↑g + 1) (update Z g i) * (fun Z => U (update Z g 1) (Z g)) (update Z g i)
    refine sum_le_sum fun Z hZ => ?_
    --> Z : Word;  hZ : Z ∈ {Z ∈ S | Z g = 1}
    --> ⊢ ∑ i ∈ Ico 1 N, weight j m (↑g) (update Z g i) * V (update Z g i) ≤ ∑ i ∈ Ico 1 N, weight j m (↑g + 1) (update Z g i) * (fun Z => U (update Z g 1) (Z g)) (update Z g i)
    rw [mem_filter, h.mem] at hZ
    --> hZ : (Fits m Z ∧ ∀ (l : Leg), Z l < N) ∧ Z g = 1
    simpa [(update_eq_self_iff (f := Z)).2 hZ.2.symm] using h1 Z hZ.1.1
  --> fine : ℕ → ℕ;  unit wish : ℝ;  φ : ℕ × Word → ℝ;  hC : Sound C M m;  hu : 0 < unit
  --> H : Backs M m unit (↑g) V φ;  c : ℕ;  Z : Word;  hc : ¬c < 2;  hZ : Live m (↑g + 1) Z
  --> hM : Holds unit c (M (↑g + 1) Z)  ⊢ (fun Z => U (update Z g 1) (Z g)) Z / (unit * capReal c) ≤ …
  have f1 := f hZ.1 one_ne_zero
  --> f1 : Fits m (update Z g 1)
  have P := h3 _ f1 (Z g) (hC g _ ⟨f1, fun l => by have := hZ.2 l; clear * - this; grind⟩ (by simp)) (fine g) unit wish (unit * capReal c)
    (mul_pos hu (Real.exp_pos _)) (e hZ.1 ▸ hM.1)
  --> P : Pays unit (fun D => V (update (update Z g 1) g D)) (fun D => M (↑g) (update (update Z g 1) g D)) (fun x => (C g (update Z g 1)).gplay x j m (↑g) (innerLen (update Z g 1) ↑g) (fine ↑g) unit wish (Z g) (unit * capReal c)) (U (update Z g 1) (Z g) / (unit * capReal c))
  simp only [Run.step, hc, (hZ.1 g).2 hg, or_self, if_false]
  --> ⊢ U (update Z g 1) (Z g) / (unit * capReal c) ≤ E fun d => φ ((C g (update Z g 1)).gplay d j m (↑g) (innerLen (update Z g 1) ↑g) (fine ↑g) unit wish (Z g) (unit * capReal c) % 8589934592, update Z g ((C g (update Z g 1)).gplay d j m (↑g) (innerLen (update Z g 1) ↑g) (fine ↑g) unit wish (Z g) (unit * capReal c) / 8589934592))
  refine P.2.trans (E_mono fun d => ?_)
  --> d : Draw
  --> ⊢ worth unit (fun D => V (update (update Z g 1) g D)) ((C g (update Z g 1)).gplay d j m (↑g) (innerLen (update Z g 1) ↑g) (fine ↑g) unit wish (Z g) (unit * capReal c)) ≤ …
  have := P.1 d
  generalize Cells.gplay _ d _ _ _ _ _ _ _ _ _ = o at *
  --> o : ℕ
  --> this : 2 ≤ o % 8589934592 → o / 8589934592 ∈ Ico 1 2147483648 ∧ Holds unit (o % 8589934592) (M (↑g) (update (update Z g 1) g (o / 8589934592)))
  --> ⊢ worth unit (fun D => V (update (update Z g 1) g D)) o ≤ φ (o % 8589934592, update Z g (o / 8589934592))
  unfold worth
  --> ⊢ (if o % 8589934592 < 2 then ↑(o % 8589934592) else … (o / 8589934592) / (unit * capReal (o % 8589934592))) ≤ …
  split_ifs with ho
  --> ho : o % 8589934592 < 2  ⊢ ↑(o % 8589934592) ≤ φ (o % 8589934592, update Z g (o / 8589934592))
  · exact H.dead _ ho _
  --> ho : ¬o % 8589934592 < 2
  --> ⊢ (fun D => V (update (update Z g 1) g D)) (o / 8589934592) / (unit * capReal (o % 8589934592)) ≤ φ (o % 8589934592, update Z g (o / 8589934592))
  obtain ⟨h4, h5⟩ := this (not_lt.1 ho)
  --> h4 : o / 8589934592 ∈ Ico 1 2147483648
  --> h5 : Holds unit (o % 8589934592) (M (↑g) (update (update Z g 1) g (o / 8589934592)))
  simp only [mem_Ico, update_idem] at h4 h5 ⊢
  --> h4 : 1 ≤ o / 8589934592 ∧ o / 8589934592 < 2147483648
  --> h5 : Holds unit (o % 8589934592) (M (↑g) (update Z g (o / 8589934592)))
  --> ⊢ V (update Z g (o / 8589934592)) / (unit * capReal (o % 8589934592)) ≤ …
  exact H.live _ _ ho ⟨f hZ.1 (by omega), fun l => by have := And.intro (hZ.2 l) h4.2; clear * - this; grind⟩ h5

theorem Setup.run (h : Setup C M j m N S) (hV : ∀ Z, Fits m Z → V Z ≤ M 0 Z ^ 2) (hn : n ≤ 20) : ∃ U : Word → ℝ,
    (∀ Z, Fits m Z → U Z ≤ M n Z ^ 2) ∧ ∑ Z ∈ S, weight j m 0 Z * V Z ≤ ∑ Z ∈ S, weight j m n Z * U Z ∧
    ∀ fine unit wish φ, Sound C M m → 0 < unit → Backs M m unit 0 V φ →
      Backs M m unit n U fun s => E fun d => φ (run C j m fine unit wish n s d) := by
  induction n with
  --> hn : 0 ≤ 20
  --> ⊢ ∃ U, (∀ (Z : Word), Fits m Z → U Z ≤ M 0 Z ^ 2) ∧ ∑ Z ∈ S, weight j m 0 Z * V Z ≤ ∑ Z ∈ S, weight j m 0 Z * U Z ∧ ∀ (fine : ℕ → ℕ) (unit wish : ℝ) (φ : ℕ × Word → ℝ), Sound C M m → 0 < unit → Backs M m unit 0 V φ → Backs M m unit 0 U fun s => E fun d => φ (Run.run C j m fine unit wish 0 s d)
  | zero => exact ⟨V, hV, le_rfl, by simp [Run.run]⟩
  | succ n ih =>
    --> ih : n ≤ 20 → ∃ U, (∀ (Z : Word), Fits m Z → U Z ≤ M n Z ^ 2) ∧ ∑ Z ∈ S, weight j m 0 Z * V Z ≤ ∑ Z ∈ S, weight j m n Z * U Z ∧ ∀ (fine : ℕ → ℕ) (unit wish : ℝ) (φ : ℕ × Word → ℝ), Sound C M m → 0 < unit → Backs M m unit 0 V φ → Backs M m unit n U fun s => E fun d => φ (Run.run C j m fine unit wish n s d)
    --> hn : n + 1 ≤ 20
    --> ⊢ ∃ U, (∀ (Z : Word), Fits m Z → U Z ≤ M (n + 1) Z ^ 2) ∧ ∑ Z ∈ S, weight j m 0 Z * V Z ≤ ∑ Z ∈ S, weight j m (n + 1) Z * U Z ∧ ∀ (fine : ℕ → ℕ) (unit wish : ℝ) (φ : ℕ × Word → ℝ), Sound C M m → 0 < unit → Backs M m unit 0 V φ → Backs M m unit (n + 1) U fun s => E fun d => φ (Run.run C j m fine unit wish (n + 1) s d)
    obtain ⟨U, h1, h2, h3⟩ := ih (by omega)
    --> U : Word → ℝ;  h1 : ∀ (Z : Word), Fits m Z → U Z ≤ M n Z ^ 2
    --> h2 : ∑ Z ∈ S, weight j m 0 Z * V Z ≤ ∑ Z ∈ S, weight j m n Z * U Z
    --> h3 : ∀ (fine : ℕ → ℕ) (unit wish : ℝ) (φ : ℕ × Word → ℝ), Sound C M m → 0 < unit → Backs M m unit 0 V φ → Backs M m unit n U fun s => E fun d => φ (Run.run C j m fine unit wish n s d)
    obtain ⟨U', h4, h5, h6⟩ := h.step (g := ⟨n, hn⟩) h1
    --> U' : Word → ℝ;  h4 : ∀ (Z : Word), Fits m Z → U' Z ≤ M (↑⟨n, hn⟩ + 1) Z ^ 2
    --> h5 : ∑ Z ∈ S, weight j m (↑⟨n, hn⟩) Z * U Z ≤ ∑ Z ∈ S, weight j m (↑⟨n, hn⟩ + 1) Z * U' Z
    --> h6 : ∀ (fine : ℕ → ℕ) (unit wish : ℝ) (φ : ℕ × Word → ℝ), Sound C M m → 0 < unit → Backs M m unit (↑⟨n, hn⟩) U φ → ∀ (c : ℕ) (Z : Word), ¬c < 2 → Live m (↑⟨n, hn⟩ + 1) Z → Holds unit c (M (↑⟨n, hn⟩ + 1) Z) → U' Z / (unit * capReal c) ≤ E fun d => φ (Run.step C j m fine unit wish ⟨n, hn⟩ (c, Z) d)
    refine ⟨U', h4, h2.trans h5, fun fine unit wish φ hC hu H => ?_⟩
    --> fine : ℕ → ℕ;  unit wish : ℝ;  φ : ℕ × Word → ℝ;  hC : Sound C M m;  hu : 0 < unit
    --> H : Backs M m unit 0 V φ
    --> ⊢ Backs M m unit (n + 1) U' fun s => E fun d => φ (Run.run C j m fine unit wish (n + 1) s d)
    have H := h3 fine unit wish φ hC hu H
    --> H : Backs M m unit n U fun s => E fun d => φ (Run.run C j m fine unit wish n s d)
    have (s : ℕ × Word) := E_cond_part n (Run.step C j m fine unit wish ⟨n, hn⟩ s) (F := fun a e => φ (Run.run C j m fine unit wish n a e))
      (fun d _ e => congrArg (fun a => φ (Run.run C j m fine unit wish n a d)) e) fun a d e H => congrArg φ (run_congr fun i hi => H.2 i hi.ne)
    --> this : ∀ (s : ℕ × Word), (E fun d => φ (Run.run C j m fine unit wish n (Run.step C j m fine unit wish ⟨n, hn⟩ s (part d n)) d)) = E fun d => E fun e => φ (Run.run C j m fine unit wish n (Run.step C j m fine unit wish ⟨n, hn⟩ s d) e)
    simp only [Run.run, show Fin.ofNat 20 n = ⟨n, hn⟩ from Fin.ext (Nat.mod_eq_of_lt hn), this]
    --> ⊢ Backs M m unit (n + 1) U' fun s => E fun d => E fun e => φ (Run.run C j m fine unit wish n (Run.step C j m fine unit wish ⟨n, hn⟩ s d) e)
    exact ⟨fun c hc Z => by simpa only [Run.step, hc, true_or, if_true, E_const] using H.dead c hc _, h6 fine unit wish _ hC hu H⟩

end

end W.Run
end

section -- W.Mixed
/-! # Between coefficients and values: legs below a cut hold letters, the others lengths -/

namespace W

open Finset Numerics Function

noncomputable section

namespace Slot

variable (s : Slot)

def mix (g : ℕ) (Z b : Word) : ℝ := ∏ l : Leg, if l.1 < g then s.legMat l (Z l) (b l) else s.legPos l (Z l) (b l)

theorem mix_top : s.mix 20 = s.mat := by
  ext a b; /-> a b : Word  ⊢ s.mix 20 a b = s.mat a b -/ exact prod_congr rfl fun l _ => if_pos l.2

theorem mix_zero : s.mix 0 = s.pos := by
  ext D b
  --> D b : Word  ⊢ s.mix 0 D b = s.pos D b
  simp only [mix, Nat.not_lt_zero, if_false, legPos, Fintype.prod_ite_zero]
  --> ⊢ (if ∀ (i : Leg), s.Lowers i → D i ≠ 0 ∧ (s.close = true ↔ D i = 1) then ∏ i, tm (↑i / 2) (s.move (fun x => D i) i) (b i) else 0) = s.pos D b
  exact @if_congr _ _ _ (_) (_) _ _ _ _ ⟨fun h e => h _ ⟨rfl, e⟩, by rintro h _ ⟨rfl, e⟩; exact h e⟩ rfl rfl

variable [Checked]

theorem hasSum_mix (g : Leg) (Z b : Word) :
    HasSum (fun j => tm (g / 2) (Z g) j * s.mix (g + 1) (update Z g j) b) (s.mix g Z b) := by
  simp only [mix, ← mul_prod_erase _ _ (mem_univ g), lt_irrefl, if_false, lt_add_one, if_true, update_self, ← mul_assoc]
  --> ⊢ HasSum (fun j => tm (↑g / 2) (Z g) j * s.legMat g j (b g) * ∏ l ∈ univ.erase g, if ↑l < ↑g + 1 then s.legMat l (update Z g j l) (b l) else s.legPos l (update Z g j l) (b l)) (s.legPos g (Z g) (b g) * ∏ l ∈ univ.erase g, if ↑l < ↑g then s.legMat l (Z l) (b l) else s.legPos l (Z l) (b l))
  refine ((s.hasSum_legPos g (Z g) (b g)).mul_right _).congr_fun fun j => congrArg _ (prod_congr rfl fun l hl => ?_)
  --> j : ℕ;  l : Leg;  hl : l ∈ univ.erase g
  --> ⊢ (if ↑l < ↑g + 1 then s.legMat l (update Z g j l) (b l) else s.legPos l (update Z g j l) (b l)) = …
  have := ne_of_mem_erase hl
  --> this : l ≠ g
  rw [update_of_ne this]
  --> ⊢ (if ↑l < ↑g + 1 then s.legMat l (Z l) (b l) else s.legPos l (Z l) (b l)) = …
  have := Fin.val_ne_of_ne this
  --> this : ↑l ≠ ↑g
  split_ifs <;> first | rfl | omega

end Slot

def mixed (L : List Link) (gx gy : ℕ) (X Y : Word) : ℝ :=
  (L.map fun k => k.weight * k.src.pair (k.x.mix gx X) (k.y.mix gy Y)).sum

variable (L : List Link) (g : Leg) (n : ℕ) (X Y : Word)

theorem mixed_coef : mixed L 20 20 = coef L := by ext; /-> x✝¹ x✝ : Word  ⊢ mixed L 20 20 x✝¹ x✝ = coef L x✝¹ x✝ -/ simp only [mixed, coef, Slot.mix_top]

theorem mixed_half : mixed L 20 0 = half L := by ext; /-> x✝¹ x✝ : Word  ⊢ mixed L 20 0 x✝¹ x✝ = half L x✝¹ x✝ -/ simp only [mixed, half, Slot.mix_top, Slot.mix_zero]

theorem mixed_full : mixed L 0 0 = full L := by ext; /-> x✝¹ x✝ : Word  ⊢ mixed L 0 0 x✝¹ x✝ = full L x✝¹ x✝ -/ simp only [mixed, full, Slot.mix_zero]

variable [Checked]

theorem hasSum_mixed_x :
    HasSum (fun j => tm (g / 2) (X g) j * mixed L (g + 1) n (update X g j) Y) (mixed L g n X Y) := by
  simp only [mixed, ← Fin.sum_univ_fun_getElem, Block.pair, Finsupp.sum, mul_sum]
  --> ⊢ HasSum (fun j => ∑ x, ∑ i ∈ L[↑x].src.support, tm (↑g / 2) (X g) j * (L[↑x].weight * (L[↑x].src i * L[↑x].x.mix (↑g + 1) (update X g j) i.1 * L[↑x].y.mix n Y i.2))) (∑ i, ∑ i_1 ∈ L[↑i].src.support, L[↑i].weight * (L[↑i].src i_1 * L[↑i].x.mix (↑g) X i_1.1 * L[↑i].y.mix n Y i_1.2))
  refine hasSum_sum fun k _ => hasSum_sum fun w _ => ?_
  --> k : Fin L.length;  x✝¹ : k ∈ univ;  w : Word × Word;  x✝ : w ∈ L[↑k].src.support
  --> ⊢ HasSum (fun j => tm (↑g / 2) (X g) j * (L[↑k].weight * (L[↑k].src w * L[↑k].x.mix (↑g + 1) (update X g j) w.1 * L[↑k].y.mix n Y w.2))) (L[↑k].weight * (L[↑k].src w * L[↑k].x.mix (↑g) X w.1 * L[↑k].y.mix n Y w.2))
  exact ((((L[k.1].x.hasSum_mix g X w.1).mul_left _).mul_right _).mul_left _).congr_fun fun j => by ring

theorem hasSum_mixed_y :
    HasSum (fun j => tm (g / 2) (Y g) j * mixed L n (g + 1) X (update Y g j)) (mixed L n g X Y) := by
  simp only [mixed, ← Fin.sum_univ_fun_getElem, Block.pair, Finsupp.sum, mul_sum]
  --> ⊢ HasSum (fun j => ∑ x, ∑ i ∈ L[↑x].src.support, tm (↑g / 2) (Y g) j * (L[↑x].weight * (L[↑x].src i * L[↑x].x.mix n X i.1 * L[↑x].y.mix (↑g + 1) (update Y g j) i.2))) (∑ i, ∑ i_1 ∈ L[↑i].src.support, L[↑i].weight * (L[↑i].src i_1 * L[↑i].x.mix n X i_1.1 * L[↑i].y.mix (↑g) Y i_1.2))
  refine hasSum_sum fun k _ => hasSum_sum fun w _ => ?_
  --> k : Fin L.length;  x✝¹ : k ∈ univ;  w : Word × Word;  x✝ : w ∈ L[↑k].src.support
  --> ⊢ HasSum (fun j => tm (↑g / 2) (Y g) j * (L[↑k].weight * (L[↑k].src w * L[↑k].x.mix n X w.1 * L[↑k].y.mix (↑g + 1) (update Y g j) w.2))) (L[↑k].weight * (L[↑k].src w * L[↑k].x.mix n X w.1 * L[↑k].y.mix (↑g) Y w.2))
  exact (((L[k.1].y.hasSum_mix g Y w.2).mul_left _).mul_left _).congr_fun fun j => by ring

/-- A closed leg needs no gate. -/
theorem mixed_skip_x (h : X g = 0) : mixed L g n X Y = mixed L (g + 1) n X Y := by
  rw [← (hasSum_mixed_x L g n X Y).tsum_eq, tsum_eq_single (X g), update_eq_self] <;> simp +contextual [h, tm]

theorem mixed_skip_y (h : Y g = 0) : mixed L n g X Y = mixed L n (g + 1) X Y := by
  rw [← (hasSum_mixed_y L g n X Y).tsum_eq, tsum_eq_single (Y g), update_eq_self] <;> simp +contextual [h, tm]

end

end W
end

section -- W.Cut
/-! # The legs below a gate, and those above it -/

namespace W.Cut

open Finset Numerics Function

def low (g : ℕ) (a : Word) : Word := fun l => if l < g then a l else 0

variable {g m n c e s l o j x : ℕ} {a Z : Word}

theorem opens_mod : opens (m % 2 ^ g) l = opens m (min l g) := by
  induction l with
  --> ⊢ opens (m % 2 ^ g) 0 = opens m (min 0 g)
  | zero => simp
  | succ l ih =>
    --> ih : opens (m % 2 ^ g) l = opens m (min l g)  ⊢ opens (m % 2 ^ g) (l + 1) = opens m (min (l + 1) g)
    obtain h | h := lt_or_ge l g
    --> h : l < g
    · simp [opens_succ, ih, h, h.le]
    --> h : g ≤ l
    · simp [opens_succ, ih, h, h.not_gt, Nat.le_add_right_of_le h]

theorem opens_div : opens m g + opens (m / 2 ^ g) l = opens m (g + l) := by
  simp [opens, Nat.count_add _ g, Nat.testBit_div_two_pow, fun x => add_comm x g]

theorem isMask (h : IsMask m) : IsMask (m % 2 ^ g) := by
  refine ⟨(Nat.mod_le ..).trans_lt h.lt, ?_, opens_mod.trans_le ((opens_mono (min_le_left ..)).trans h.le)⟩
  --> ⊢ m % 2 ^ g % 4 = 0
  have := h.mod
  --> this : m % 4 = 0
  obtain _ | _ | g := g
  --> ⊢ m % 2 ^ 0 % 4 = 0
  exacts [by omega, by omega, by rwa [Nat.mod_mod_of_dvd _ ⟨2 ^ g, by ring⟩]]

theorem fits (h : Fits m a) : Fits (m % 2 ^ g) (low g a) := fun l => by simp [low, ← h l]

theorem isCode (h : IsCode m c) (hg : g ≤ 20) :
    IsCode (m % 2 ^ g) (c % 128 ^ opens m g) ∧ decode (m % 2 ^ g) (c % 128 ^ opens m g) = low g (decode m c) := by
  suffices e : decode _ _ = _ from ⟨⟨by rw [opens_mod, min_eq_right hg]; exact Nat.mod_lt _ (by positivity), e ▸ fits h.fits⟩, e⟩
  --> ⊢ decode (m % 2 ^ g) (c % 128 ^ opens m g) = low g (decode m c)
  ext l
  --> l : Leg  ⊢ decode (m % 2 ^ g) (c % 128 ^ opens m g) l = low g (decode m c) l
  simp +contextual [decode, low, ite_and, opens_mod, le_of_lt, digit_mod, opens_lt]

theorem slotWord (h : SlotWord s) :
    SlotWord (cutSlot g s) ∧ ∀ l, kindOf (cutSlot g s) l = if l < g then kindOf s l else 0 := by
  have : cutSlot g s / 64 % 32 = (if s / 64 % 32 < g then s / 64 % 32 else 0) ∧ cutSlot g s / 2 % 32 =
      (if s / 2 % 32 < g then s / 2 % 32 else 0) ∧ cutSlot g s % 2 = if s / 64 % 32 < g then s % 2 else 0 := by
    unfold cutSlot; /-> ⊢ (((if s / 64 % 32 < g then s / 64 % 32 * 64 + s % 2 else 0) + if s / 2 % 32 < g then s / 2 % 32 * 2 else 0) / 64 % 32 = …) ∧ (((if s / 64 % 32 < g then s / 64 % 32 * 64 + s % 2 else 0) + if s / 2 % 32 < g then s / 2 % 32 * 2 else 0) / 2 % 32 = …) ∧ ((if s / 64 % 32 < g then s / 64 % 32 * 64 + s % 2 else 0) + if s / 2 % 32 < g then s / 2 % 32 * 2 else 0) % 2 = … -/ split_ifs <;> omega
  simp only [SlotWord, kindOf, this] at *
  --> h : s / 64 % 32 < 20 ∧ s / 2 % 32 < 20 ∧ s / 64 % 32 ≠ 1 ∧ s / 2 % 32 ≠ 1 ∧ (s / 64 % 32 = 0 → s % 2 = 0) ∧ (s / 64 % 32 = s / 2 % 32 → s / 64 % 32 = 0 ∨ s % 2 = 1)
  --> this : True ∧ True ∧ True  ⊢ (long)
  generalize s / 64 % 32 = a, s / 2 % 32 = b, s % 2 = c at *
  --> a b c : ℕ;  h : a < 20 ∧ b < 20 ∧ a ≠ 1 ∧ b ≠ 1 ∧ (a = 0 → c = 0) ∧ (a = b → a = 0 ∨ c = 1)  ⊢ (long)
  exact ⟨by grind, by grind⟩

theorem joins_iff (h : SlotWord s) : (slotOf s).Joins m n ↔
    ∀ l : Leg, (kindOf s l % 3 ≠ 0 → m.testBit l) ∧ (n.testBit l ↔ m.testBit l ∧ kindOf s l ≠ 2 ∨ 3 ≤ kindOf s l) := by
  rw [forall_and]
  --> ⊢ (slotOf s).Joins m n ↔ (∀ (x : Leg), kindOf s ↑x % 3 ≠ 0 → m.testBit ↑x = true) ∧ ∀ (x : Leg), n.testBit ↑x = true ↔ m.testBit ↑x = true ∧ kindOf s ↑x ≠ 2 ∨ 3 ≤ kindOf s ↑x
  refine and_congr (by simp only [← (h.kind _).1]; simp) (forall_congr' fun l => iff_congr .rfl ?_)
  --> l : Leg
  --> ⊢ m.testBit ↑l = true ∧ ¬((slotOf s).close = true ∧ (slotOf s).Lowers l) ∨ (slotOf s).Raises l ↔ m.testBit ↑l = true ∧ kindOf s ↑l ≠ 2 ∨ 3 ≤ kindOf s ↑l
  obtain ⟨h1, h2, h3⟩ := h.kind l
  --> h1 : (slotOf s).Lowers l ↔ kindOf s ↑l % 3 ≠ 0;  h2 : (slotOf s).Raises l ↔ 3 ≤ kindOf s ↑l
  --> h3 : kindOf s ↑l % 3 ≠ 0 → ((slotOf s).close = true ↔ kindOf s ↑l ≠ 1)
  have := kindOf_lt s l
  --> this : kindOf s ↑l < 5
  rw [h1, h2, and_congr_left h3]
  --> ⊢ m.testBit ↑l = true ∧ ¬(kindOf s ↑l ≠ 1 ∧ kindOf s ↑l % 3 ≠ 0) ∨ 3 ≤ kindOf s ↑l ↔ …
  clear * - this; grind

theorem mix_eq (s : Slot) (g : Leg) (b : Word) : s.mix (g + 1) (update Z g j) b =
    (∏ l : Leg, if l < g.1 then s.legMat l (Z l) (b l) else 1) * s.legMat g j (b g) *
      ∏ l : Leg, if g.1 < l then s.legPos l (Z l) (b l) else 1 := by
  rw [← Fintype.prod_ite_eq' g fun l => s.legMat l j (b l), ← prod_mul_distrib, ← prod_mul_distrib]
  --> ⊢ s.mix (↑g + 1) (update Z g j) b = ∏ x, ((if ↑x < ↑g then s.legMat x (Z x) (b x) else 1) * if x = g then s.legMat x j (b x) else 1) * if ↑g < ↑x then s.legPos x (Z x) (b x) else 1
  exact prod_congr rfl fun l _ => by grind

variable [Checked]

theorem prod_low (hs : SlotWord s) (hm : IsMask m) (hn : IsMask n) (hj : (slotOf s).Joins m n) (hg : g ≤ 20)
    (hc : IsCode (m % 2 ^ g) c) (hZ : decode (m % 2 ^ g) c = low g Z) (he : IsCode n e) :
    ∏ l : Leg, (if l < g then (slotOf s).legMat l (Z l) (decode n e l) else 1) = let z := hitList (cutSlot g s) (m % 2 ^ g) c
      ∑ h ∈ range (z / 562949953421312),
        if e % 128 ^ opens n g = hitCode (m % 2 ^ g) (n % 2 ^ g) c (hitAt z h) then hitWeight (hitAt z h) else 0 := by
  obtain ⟨h1, h2⟩ := slotWord (g := g) hs
  --> h1 : SlotWord (cutSlot g s);  h2 : ∀ (l : ℕ), kindOf (cutSlot g s) l = if l < g then kindOf s l else 0
  refine .trans (prod_congr rfl fun l _ => ?_) (mat_eq_sum_hits h1 (isMask hm) (isMask hn) ?_ hc (isCode he hg).1)
  --> l : Leg;  x✝ : l ∈ univ
  --> ⊢ (if ↑l < g then … else 1) = ∑ m_1 ∈ range (decode (m % 2 ^ g) c l + 1), (slotOf (cutSlot g s)).dnMat l (decode (m % 2 ^ g) c l) m_1 * (slotOf (cutSlot g s)).upMat l m_1 (decode (n % 2 ^ g) (e % 128 ^ opens n g) l)
  · have := decode_lt (m % 2 ^ g) c l
    --> this : decode (m % 2 ^ g) c l < 128
    rw [← Slot.legMat, legMat_eq_stepMat h1 this (decode_lt ..), (isCode he hg).2, h2]
    --> ⊢ … = stepMat (128 * stepRow (if ↑l < g then kindOf s ↑l else 0) (↑l) (decode (m % 2 ^ g) c l) + low g (decode n e) l)
    simp only [hZ, low] at this ⊢
    --> this : (if ↑l < g then Z l else 0) < 128
    --> ⊢ … = stepMat (128 * stepRow (if ↑l < g then kindOf s ↑l else 0) (↑l) (if ↑l < g then Z l else 0) + if ↑l < g then decode n e l else 0)
    split_ifs at this ⊢
    --> h✝ : ↑l < g;  this : Z l < 128
    --> ⊢ (slotOf s).legMat l (Z l) (decode n e l) = stepMat (128 * stepRow (kindOf s ↑l) (↑l) (Z l) + decode n e l)
    exacts [legMat_eq_stepMat hs this (decode_lt ..), (stepMat_eq (κ := 0) (by omega) this this _).symm]
  --> ⊢ (slotOf (cutSlot g s)).Joins (m % 2 ^ g) (n % 2 ^ g)
  · refine (joins_iff h1).2 fun l => ?_
    --> l : Leg
    --> ⊢ (kindOf (cutSlot g s) ↑l % 3 ≠ 0 → (m % 2 ^ g).testBit ↑l = true) ∧ ((n % 2 ^ g).testBit ↑l = true ↔ (m % 2 ^ g).testBit ↑l = true ∧ kindOf (cutSlot g s) ↑l ≠ 2 ∨ 3 ≤ kindOf (cutSlot g s) ↑l)
    have := (joins_iff hs).1 hj l
    --> this : (kindOf s ↑l % 3 ≠ 0 → m.testBit ↑l = true) ∧ (n.testBit ↑l = true ↔ m.testBit ↑l = true ∧ kindOf s ↑l ≠ 2 ∨ 3 ≤ kindOf s ↑l)
    simp only [h2, Nat.testBit_mod_two_pow]
    --> ⊢ ((if ↑l < g then kindOf s ↑l else 0) % 3 ≠ 0 → (decide (↑l < g) && m.testBit ↑l) = true) ∧ ((decide (↑l < g) && n.testBit ↑l) = true ↔ (decide (↑l < g) && m.testBit ↑l) = true ∧ (if ↑l < g then kindOf s ↑l else 0) ≠ 2 ∨ 3 ≤ if ↑l < g then kindOf s ↑l else 0)
    clear * - this; grind

theorem sideLeg_opens (ho : o / 2 < solOrders) (hl : l < 20) (h : (sideMask o).testBit l) :
    SideLeg (8 * o + opens (sideMask o) l) = l := by
  have := (opens_lt h hl).trans_le (opens_sideMask ho)
  --> this : opens (sideMask o) l < 8
  have b (m l : ℕ) : m / 2 ^ l % 2 = 1 ↔ m.testBit l := by simp [Nat.testBit_eq_decide_div_mod_eq]
  simp only [SideLeg, (Nat.div_mod_unique (by omega)).2 ⟨add_comm _ (8 * o), this⟩, LegCount_mod, b]
  --> ⊢ (∑ x ∈ range 20, if (sideMask o).testBit x = true ∧ opens (sideMask o) x = opens (sideMask o) l then x else 0) = l
  rw [sum_eq_single_of_mem l (mem_range.2 hl) fun k _ e => if_neg fun H => e (Nat.count_injective H.1 h H.2), if_pos ⟨h, rfl⟩]

theorem exists_leg (h : e < opens m n - opens m g) : ∃ l < n, g ≤ l ∧ m.testBit l ∧ opens m g + e = opens m l := by
  induction n with
  --> h : e < opens m 0 - opens m g  ⊢ ∃ l < 0, g ≤ l ∧ m.testBit l = true ∧ opens m g + e = opens m l
  | zero => simp at h
  --> ih : e < opens m n - opens m g → ∃ l < n, g ≤ l ∧ m.testBit l = true ∧ opens m g + e = opens m l
  --> h : e < opens m (n + 1) - opens m g
  --> ⊢ ∃ l < n + 1, g ≤ l ∧ m.testBit l = true ∧ opens m g + e = opens m l
  | succ n ih => have := @opens_mono m (n + 1) g; rw [opens_succ] at *; /-> h : e < (opens m n + if m.testBit n = true then 1 else 0) - opens m g;  this : n + 1 ≤ g → (opens m n + if m.testBit n = true then 1 else 0) ≤ opens m g -/ grind

theorem prod_high (ho : o / 2 < solOrders) (F : ℕ → ℕ → ℝ) :
    ∏ i ∈ range (opens (sideMask o) 20 - opens (sideMask o) g), F (SideLeg (8 * o + (opens (sideMask o) g + i))) (opens (sideMask o) g + i) =
      ∏ l : Leg, if g ≤ l ∧ (sideMask o).testBit l then F l (opens (sideMask o) l) else 1 := by
  rw [← prod_filter]
  --> ⊢ … = ∏ a with g ≤ ↑a ∧ (sideMask o).testBit ↑a = true, F (↑a) (opens (sideMask o) ↑a)
  refine (prod_bij (fun (l : Leg) _ => opens (sideMask o) l - opens (sideMask o) g) ?_ ?_ ?_ ?_).symm <;>
    simp only [mem_filter_univ, mem_range]
  --> ⊢ ∀ (a : Leg), … → opens (sideMask o) ↑a - opens (sideMask o) g < opens (sideMask o) 20 - opens (sideMask o) g
  · exact fun l h => Nat.sub_lt_sub_right (opens_mono h.1) (opens_lt h.2 l.2)
  --> ⊢ ∀ (a₁ : Leg), g ≤ ↑a₁ ∧ (sideMask o).testBit ↑a₁ = true → ∀ (a₂ : Leg), g ≤ ↑a₂ ∧ (sideMask o).testBit ↑a₂ = true → opens (sideMask o) ↑a₁ - opens (sideMask o) g = opens (sideMask o) ↑a₂ - opens (sideMask o) g → a₁ = a₂
  · exact fun l h k H e => Fin.ext (Nat.count_injective (p := ((sideMask o).testBit ·)) h.2 H.2 (tsub_inj_left (opens_mono h.1) (opens_mono H.1) e))
  --> ⊢ ∀ b < opens (sideMask o) 20 - opens (sideMask o) g, ∃ a, ∃ (_ : …), opens (sideMask o) ↑a - opens (sideMask o) g = b
  · intro i hi
    --> i : ℕ;  hi : i < opens (sideMask o) 20 - opens (sideMask o) g
    --> ⊢ ∃ a, ∃ (_ : g ≤ ↑a ∧ (sideMask o).testBit ↑a = true), opens (sideMask o) ↑a - opens (sideMask o) g = i
    obtain ⟨l, h1, h2, h3, h4⟩ := exists_leg hi
    --> l : ℕ;  h1 : l < 20;  h2 : g ≤ l;  h3 : (sideMask o).testBit l = true
    --> h4 : opens (sideMask o) g + i = opens (sideMask o) l
    exact ⟨⟨l, h1⟩, ⟨h2, h3⟩, Nat.sub_eq_of_eq_add' h4.symm⟩
  --> ⊢ ∀ (a : Leg), … → F (↑a) (opens (sideMask o) ↑a) = F (SideLeg (8 * o + (opens (sideMask o) g + (opens (sideMask o) ↑a - opens (sideMask o) g)))) (opens (sideMask o) g + (opens (sideMask o) ↑a - opens (sideMask o) g))
  · intro l h
    --> l : Leg;  h : g ≤ ↑l ∧ (sideMask o).testBit ↑l = true
    --> ⊢ F (↑l) (opens (sideMask o) ↑l) = F (SideLeg (8 * o + (opens (sideMask o) g + (opens (sideMask o) ↑l - opens (sideMask o) g)))) (opens (sideMask o) g + (opens (sideMask o) ↑l - opens (sideMask o) g))
    rw [Nat.add_sub_cancel' (opens_mono h.1), sideLeg_opens ho l.2 h.2]

theorem le_of_legMat {s : Slot} {g : Leg} (h : s.legMat g j x ≠ 0) : j ≤ BandHi (g / 2) x ∧ (¬s.Lowers g → j ≤ x) := by
  obtain ⟨m, -, h⟩ := exists_ne_zero_of_sum_ne_zero h
  --> m : ℕ;  h : s.dnMat g j m * s.upMat g m x ≠ 0
  obtain ⟨h1, h2⟩ := mul_ne_zero_iff.1 h
  --> h1 : s.dnMat g j m ≠ 0;  h2 : s.upMat g m x ≠ 0
  have := (Slot.upMat_ne_zero h2).1
  --> this : m ≤ x
  refine ⟨(Slot.dnMat_ne_zero h1).2.trans (BandHi_mono this), fun e => ?_⟩
  --> e : ¬s.Lowers g  ⊢ j ≤ x
  rw [Slot.dnMat, if_neg e] at h1
  --> h1 : (if j = m then 1 else 0) ≠ 0
  exact (ite_ne_right_iff.1 h1).1 ▸ this

end W.Cut
end

section -- W.Stem
/-! # The words of a source that start with a given stem -/

namespace W.Fibre

open Finset Numerics Function

noncomputable section

variable (E : Fibre) (δ : ℕ → ℝ) (k c i : ℕ)

def slot : ℕ := E.par (k * 4)

def side : ℕ := E.slot k / 17179869184

def count : ℕ := E.slot k / 131072 % 131072

def lift : ℕ := E.slot k / 2048 % 64

def raw : ℕ := if E.gaxis = 0 then E.evd (E.addr k + i) else rowVal (E.addr k) i + 4611686018427387904

def slip : ℝ := max (|(E.raw k i - 2 ^ 63) * 2 ^ E.lift k - 2 ^ 63 * δ i| - 1) 0

/-- Source `k` has the mantissa `v` and the entries `δ`. -/
structure Source (v : ℝ) : Prop where
  slot : SlotWord (E.slot k)
  side : E.side k / 2 < solOrders
  joins : (slotOf (E.slot k)).Joins E.legmask (sideMask (E.side k))
  count : E.count k ≤ ordLen (E.side k / 2)
  mant : Fixed (E.par (k * 4 + 1)) v 44
  mass : ∑ i ∈ range (E.count k), |δ i| ≤ 1
  err : ∑ i ∈ range (E.count k), E.slip δ k i ≤ E.par (k * 4 + 3)

structure Ok : Prop where
  lt : E.gg < 20
  mask : IsMask E.legmask
  fits : Fits E.legmask (E.gcur ·)
  small : ∀ l : Leg, E.gcur l < if l < E.gg + 1 then 128 else 2147483648

abbrev below : ℕ := opens (sideMask (E.side k)) (E.gg + 1)

abbrev depth : ℕ := opens (sideMask (E.side k)) 20 - E.below k

abbrev legOf : ℕ := SideLeg (8 * E.side k + (E.below k + i))

abbrev moved : ℕ := E.gcur i + (if E.slot k / 2 % 32 = i then 1 else 0) - if E.slot k / 64 % 32 = i then 1 else 0

def unit : ℝ := tmScale (E.legOf k i / 2) (E.moved k (E.legOf k i))

def factor : ℝ := tm (E.legOf k i / 2) (E.moved k (E.legOf k i)) (c / 128 ^ i % 128) / E.unit k i

def rest : ℕ := sideCode (E.side k) i / 128 ^ E.below k

def val : ℝ := δ i * ∏ r ∈ range (E.depth k), E.factor k (E.rest k i) r

def stem : ℕ := hitCode E.mask (sideMask (E.side k) % E.low) E.code (hitAt (E.hits k / 8) i)

def row : ℕ := E.base (E.slot k) (E.skip (E.slot k) + i)

def src : ℕ := E.term i / 65536

variable {E δ k c i} {t x y j a b m w : ℕ} {v : ℝ} {f : ℕ → ℝ}

/-- The words of source `k` that start like hit `h` and have the letter `x` at the gate. -/
def Ok.words (H : E.Ok) (k h x : ℕ) : Finset ℕ :=
  {i ∈ range (E.count k) | sideCode (E.side k) i % 128 ^ opens (sideMask (E.side k)) E.gg = E.stem k h ∧ sideWord (E.side k) i ⟨_, H.lt⟩ = x}

theorem hits_eq : E.hits k = if E.slot k = 0 ∨ E.gg < E.slot k / 64 % 32 ∧ E.slot k % 2 ≠ if E.gcur (E.slot k / 64 % 32) = 1 then 1 else 0 then 0 else
    kindOf (E.slot k) E.gg + 8 * hitList (cutSlot E.gg (E.slot k)) E.mask E.code :=
  if_congr .rfl rfl (congrArg (_ + 8 * ·) (ite_eq_right_iff.2 fun h => (congrArg (hitList · _ _) h).symm))

theorem hit_plain (h : i < x / 4503599627370496) (e : x / 8 = 567519798624256) : hitAt (x / 8) i = 171798691840 := by
  simp [hitAt, e, show i = 0 by omega]

theorem legs_spec (Z : ∀ g < 8, E.row (E.src t) g = 0 ↔ m ≤ g) :
    E.legs t / 281474976710656 = E.par (E.src t * 4 + 2) + 248 + ∑ j ∈ range 8, legExp (E.row (E.src t) j) ∧
      (E.legs t % 281474976710656 ≠ 0 → Vecs.Packs (E.legs t % 281474976710656) (E.row (E.src t))) := by
  have z (i j) (h : E.row (E.src t) i = 0) (e : i < j ∧ j < 8 := by decide) := (Z j e.2).2 (((Z i (by omega)).1 h).trans e.1.le)
  --> z : ∀ (i j : ℕ), E.row (E.src t) i = 0 → autoParam (i < j ∧ j < 8) legs_spec._auto_1_1 → E.row (E.src t) j = 0
  have e (i j) (hi : i < j ∧ j < 8) := ite_eq_right_iff.2 fun h => (z i j h hi).symm
  --> e : ∀ (i j : ℕ), i < j ∧ j < 8 → (if E.row (E.src t) i = 0 then 0 else E.row (E.src t) j) = E.row (E.src t) j
  unfold legs
  dsimp only
  simp +decide only [← src.eq_1, ← slot.eq_1, ← row.eq_1, show ∀ k, E.base (E.slot k) (E.skip (E.slot k)) = E.row k 0 from fun _ => rfl, e, Nat.reduceLT, LegExp]
  generalize E.row _ = R at *
  --> R : ℕ → ℕ;  Z : ∀ g < 8, R g = 0 ↔ m ≤ g
  --> z : ∀ (i j : ℕ), R i = 0 → autoParam (i < j ∧ j < 8) legs_spec._auto_1_1 → R j = 0
  --> e : ∀ (i j : ℕ), i < j ∧ j < 8 → (if R i = 0 then 0 else R j) = R j  ⊢ (long)
  clear e Z
  split_ifs with h
  --> h : R 3 = 0 ∧ R 0 < 65536 ∧ R 1 < 65536 ∧ R 2 < 65536  ⊢ (long)
  · have z := fun j e => z 3 j h.1 e
    --> z : ∀ (j : ℕ), 3 < j ∧ j < 8 → R j = 0  ⊢ (long)
    refine ⟨?_, fun e => ⟨z 4 (by decide), fun g hg => by interval_cases g <;> omega, fun H => e (by simp [H])⟩⟩
    --> ⊢ (281474976710656 * E.par (E.src t * 4 + 2) + (R 0 + 65536 * R 1 + 4294967296 * R 2 + 281474976710656 * (253 + legExp (R 0) + legExp (R 1) + legExp (R 2)))) / 281474976710656 = E.par (E.src t * 4 + 2) + 248 + ∑ x ∈ range 8, legExp (R x)
    simp +decide only [sum_range_succ, sum_range_zero, z, h.1, show legExp 0 = 1 from rfl]; /-> ⊢ … = E.par (E.src t * 4 + 2) + 248 + (0 + legExp (R 0) + legExp (R 1) + legExp (R 2) + 1 + 1 + 1 + 1 + 1) -/ omega
  --> h : ¬(R 3 = 0 ∧ R 0 < 65536 ∧ R 1 < 65536 ∧ R 2 < 65536)  ⊢ (long)
  · exact ⟨by omega, fun _ => by omega⟩

theorem recall_eq : E.recall t c = E.slow (E.slot (E.src t)) c := by
  refine ite_eq_left_iff.2 fun h => ?_
  --> h : ¬(if c < 128 ∧ t < E.fars then E.memo (128 * t + c) else 0) = 0
  --> ⊢ (if c < 128 ∧ t < E.fars then E.memo (128 * t + c) else 0) = E.slow (E.par (E.term t / 65536 * 4)) c
  obtain ⟨h1, h2⟩ := ite_ne_right_iff.1 h
  --> h1 : c < 128 ∧ t < E.fars;  h2 : E.memo (128 * t + c) ≠ 0
  refine (if_pos h1).trans ((if_pos (ite_ne_right_iff.1 h2).1).trans ?_)
  --> ⊢ E.slow (E.par (E.term ((128 * t + c) / 128) / 65536 * 4)) ((128 * t + c) % 128) = …
  rw [Nat.mul_add_mod, Nat.mod_eq_of_lt h1.1, Nat.mul_add_div (by simp), Nat.div_eq_of_lt h1.1]; /-> ⊢ E.slow (E.par (E.term (t + 0) / 65536 * 4)) c = E.slow (E.par (E.term t / 65536 * 4)) c -/ rfl

theorem apx_word (hk : E.src t = k) (L : Vecs.Legs (E.row k) c m f) (hc : ∀ r < m, 128 ^ r ≤ c) (hb : b ≠ 0 → Vecs.Packs b (E.row k)) :
    Apx (E.chunk_one_word t a j w (E.slot k) b c) (2 ^ 63 * (1 + ∏ r ∈ range m, f r)) 42 := by
  refine .mono (v := (9223372036854775808 : ℕ) + 2 ^ 63 * (1 * ∏ r ∈ range m, f r)) (e := 2 + 5 * m) ?_ (by push_cast; ring) (by grw [L.1]; /-> ⊢ 2 + 5 * ↑8 ≤ 42 -/ norm_num)
  --> ⊢ Apx … (↑9223372036854775808 + 2 ^ 63 * (1 * ∏ r ∈ range m, f r)) (2 + 5 * ↑m)
  change Apx (if b = 0 then if c = 0 then 18446744073709551614 else E.recall (t / 1) (c / 1) else
    Vecs.walk 9223372036854775808 b c 3 1 (Vecs.letter b c 0) ((1 + Vecs.letter b c 0 % 2) % 2)) _ _
  --> ⊢ Apx (if b = 0 then if c = 0 then 18446744073709551614 else E.recall (t / 1) (c / 1) else Vecs.walk 9223372036854775808 b c 3 1 (Vecs.letter b c 0) ((1 + Vecs.letter b c 0 % 2) % 2)) … (2 + 5 * ↑m)
  split_ifs with h e
  --> h : b = 0;  e : c = 0
  --> ⊢ Apx 18446744073709551614 (↑9223372036854775808 + 2 ^ 63 * (1 * ∏ r ∈ range m, f r)) (2 + 5 * ↑m)
  · obtain rfl : m = 0 := by have := hc 0; /-> this : 0 < m → 128 ^ 0 ≤ c -/ omega
    --> ⊢ Apx 18446744073709551614 (↑9223372036854775808 + 2 ^ 63 * (1 * ∏ r ∈ range 0, f r)) (2 + 5 * ↑0)
    constructor <;> norm_num
  --> h : b = 0;  e : ¬c = 0
  --> ⊢ Apx (E.recall (t / 1) (c / 1)) (↑9223372036854775808 + 2 ^ 63 * (1 * ∏ r ∈ range m, f r)) (2 + 5 * ↑m)
  · have e (y i) (hi : i < 8) : E.slow_step (E.slot k) c y i = legMul y (E.row k i) (c / powTwo (7 * i)) := ite_eq_right_iff.2 fun h =>
      (if_pos ((L.2 i hi).2 (not_lt.1 fun e => (hc i e).not_gt (h.trans_eq (pow_mul ..))))).symm
    simp only [recall_eq, hk, slow, Nat.div_one, e, Nat.reduceLT]
    have h := L.step <| L.step <| L.step <| L.step <| L.step <| L.step <| L.step <| L.step (i := 0) (a := 18446744073709551614) (w := 1) (by simpa using near_one.mono (by simp) le_rfl)
    simp only [Nat.reduceAdd, min_eq_right L.1] at h
    exact L.signed (.inl rfl) (Nat.mod_lt _ two_pos) (h.mono ((by omega : ∀ y, y % 2 = ((1 + y % 2) % 2 + 1) % 2) _) le_rfl)
  --> h : ¬b = 0
  --> ⊢ Apx (Vecs.walk 9223372036854775808 b c 3 1 (Vecs.letter b c 0) ((1 + Vecs.letter b c 0 % 2) % 2)) … (2 + 5 * ↑m)
  · obtain ⟨h1, h2⟩ := L.first (hb h)
    --> h1 : 1 ≤ m;  h2 : Near (Vecs.letter b c 0) (Vecs.letter b c 0) (∏ g ∈ range 1, f g) 6
    exact L.walk (hb h) (.inl rfl) (by omega) (by rw [one_mul]; /-> ⊢ Near (Vecs.letter b c 0) ((1 + Vecs.letter b c 0 % 2) % 2 + 1) (∏ g ∈ range 1, f g) (2 + 10 * ↑1) -/ exact h2.mono (by omega) (by norm_num))

theorem one_eq : E.chunk_one t a m w =
    offMul (clamp (E.chunk_one_z0 t a m w)) (clamp (E.chunk_one_word t a m w (E.slot (E.src t)) (E.legs t % 281474976710656) (TrieList (w + 1)))) := by
  rw [chunk_one, offMul, mulHi, chunk_one_z, chunk_one_x, clamp, clamp, chunk_one_x0, chunk_e, chunk_j, chunk_p, slot, src]

theorem entry_eq : E.chunk_one_z0 t a m w = (E.raw (E.src t) (TrieList w % 262144) - (9223372036854775808 - 2 ^ (63 - E.lift (E.src t)))) * 2 ^ E.lift (E.src t) := by
  have (r : ℕ) : E.chunk_one_stored t a m w r = rowVal r (E.chunk_one_i t a m w) + 4611686018427387904 := by rw [chunk_one_stored, rowVal]
  rw [chunk_one_z0, this, chunk_one_i, chunk_zero, chunk_up, chunk_ad, chunk_e, chunk_j, raw, lift, slot, src, powTwo, powTwo]

variable [Checked]

namespace Source

section

variable (S : E.Source δ k v) (H : E.Ok)
include S

theorem depth_le : E.depth k ≤ 8 := (Nat.sub_le ..).trans (opens_sideMask S.side)

theorem legOf_spec (hi : i < E.depth k) :
    E.legOf k i < 20 ∧ (sideMask (E.side k)).testBit (E.legOf k i) ∧ opens (sideMask (E.side k)) (E.legOf k i) = E.below k + i := by
  obtain ⟨l, h1, -, h2, h3⟩ := Cut.exists_leg hi
  --> l : ℕ;  h1 : l < 20;  h2 : (sideMask (E.side k)).testBit l = true
  --> h3 : opens (sideMask (E.side k)) (E.gg + 1) + i = opens (sideMask (E.side k)) l
  simp [legOf, h3, Cut.sideLeg_opens S.side h1 h2, h1, h2]

theorem row_eq (i : ℕ) : E.row k i = (if i < E.depth k then 10 * E.moved k (E.legOf k i) + E.legOf k i / 2 else 0) ∧ (E.row k i = 0 ↔ E.depth k ≤ i) := by
  have h := opens_sideMask S.side
  --> h : opens (sideMask (E.side k)) 20 ≤ 8
  have hm := isMask_sideMask S.side
  --> hm : IsMask (sideMask (E.side k))
  simp only [row, base, show E.skip (E.slot k) = E.below k by rw [below, ← LegCount_mod, pow_succ']; rfl, ← side.eq_1]
  by_cases hi : i < E.depth k
  --> hi : i < E.depth k  ⊢ (long)
  · have : 2 ≤ E.legOf k i := not_lt.1 fun e => by simpa [e, hm.mod, S.legOf_spec hi] using Nat.testBit_mod_two_pow (sideMask (E.side k)) 2 (E.legOf k i)
    simp (disch := omega) only [depth, legOf, moved, if_pos, if_neg] at *
    --> hi : i < opens (sideMask (E.side k)) 20 - E.below k
    --> this : 2 ≤ SideLeg (8 * E.side k + (E.below k + i))
    --> ⊢ True ∧ (10 * ((E.gcur (SideLeg (8 * E.side k + (E.below k + i))) + if E.slot k / 2 % 32 = SideLeg (8 * E.side k + (E.below k + i)) then 1 else 0) - if E.slot k / 64 % 32 = SideLeg (8 * E.side k + (E.below k + i)) then 1 else 0) + SideLeg (8 * E.side k + (E.below k + i)) / 2 = 0 ↔ opens (sideMask (E.side k)) 20 - E.below k ≤ i)
    simp (disch := omega) only [if_pos, if_neg, true_and]; /-> ⊢ 10 * ((E.gcur (SideLeg (8 * E.side k + (E.below k + i))) + if E.slot k / 2 % 32 = SideLeg (8 * E.side k + (E.below k + i)) then 1 else 0) - if E.slot k / 64 % 32 = SideLeg (8 * E.side k + (E.below k + i)) then 1 else 0) + SideLeg (8 * E.side k + (E.below k + i)) / 2 = 0 ↔ opens (sideMask (E.side k)) 20 - E.below k ≤ i -/ omega
  --> hi : ¬i < E.depth k  ⊢ (long)
  · rw [ite_eq_right_iff.2 fun h : E.below k + i < 8 => (split_ok (8 * E.side k + (E.below k + i)) (by have := S.side; omega)).2.resolve_left ?_]
    --> ⊢ ((if 0 = 0 then 0 else 10 * ((E.gcur 0 + if E.slot k / 2 % 32 = 0 then 1 else 0) - if E.slot k / 64 % 32 = 0 then 1 else 0) + 0 / 2) = …) ∧ ((if 0 = 0 then 0 else 10 * ((E.gcur 0 + if E.slot k / 2 % 32 = 0 then 1 else 0) - if E.slot k / 64 % 32 = 0 then 1 else 0) + 0 / 2) = 0 ↔ E.depth k ≤ i)
    · simp only [hi, if_true, if_false, not_lt.1 hi, and_self]
    --> h : E.below k + i < 8
    --> ⊢ ¬(8 * E.side k + (E.below k + i)) % 8 < LegCount (sideMask ((8 * E.side k + (E.below k + i)) / 8))
    rw [Nat.mul_add_div (by simp), Nat.div_eq_of_lt h, add_zero, LegCount_eq hm.lt]; unfold depth at hi; /-> hi : ¬i < opens (sideMask (E.side k)) 20 - E.below k  ⊢ ¬(8 * E.side k + (E.below k + i)) % 8 < opens (sideMask (E.side k)) 20 -/ omega

include H

theorem legs (hi : i < E.count k) :
    Vecs.Legs (E.row k) (E.rest k i) (E.depth k) (E.factor k (E.rest k i)) ∧ ∀ r < E.depth k, 128 ^ r ≤ E.rest k i := by
  suffices h : ∀ r < E.depth k, _ ∧ _ from ⟨⟨S.depth_le, fun g _ => (S.row_eq g).2, fun r hr => (h r hr).1⟩, fun r hr => (h r hr).2⟩
  --> ⊢ ∀ r < E.depth k, (let x := tmFix (128 * E.row k r + E.rest k i / 128 ^ r % 128); Near x x (E.factor k (E.rest k i) r) 6) ∧ 128 ^ r ≤ E.rest k i
  intro r hr
  --> r : ℕ;  hr : r < E.depth k
  have hi := hi.trans_le S.count
  --> hi : i < ordLen (E.side k / 2)
  obtain ⟨h1, h2, h3⟩ := S.legOf_spec hr
  --> h1 : E.legOf k r < 20;  h2 : (sideMask (E.side k)).testBit (E.legOf k r) = true
  --> h3 : opens (sideMask (E.side k)) (E.legOf k r) = E.below k + r
  have h4 := (fits_sideWord hi ⟨_, h1⟩).2 h2
  --> h4 : sideWord (E.side k) i ⟨E.legOf k r, h1⟩ ≠ 0
  have h5 := (sideWord_lt hi h4).2
  --> h5 : sideWord (E.side k) i ⟨E.legOf k r, h1⟩ < letterCount (↑⟨E.legOf k r, h1⟩ / 2)
  simp only [← decode_sideCode hi, decode, h2, h3, pow_add, ← Nat.div_div_eq_div_mul, if_true] at h4 h5
  --> h4 : sideCode (E.side k) i / 128 ^ E.below k / 128 ^ r % 128 ≠ 0
  --> h5 : sideCode (E.side k) i / 128 ^ E.below k / 128 ^ r % 128 < letterCount (E.legOf k r / 2)
  exact ⟨near_tmFix (by omega) (by have := H.small ⟨_, h1⟩; unfold moved; clear * - this; grind) h5 (by rw [(S.row_eq r).1, if_pos hr]; /-> ⊢ 128 * (10 * E.moved k (E.legOf k r) + E.legOf k r / 2) + E.rest k i / 128 ^ r % 128 = 1280 * E.moved k (E.legOf k r) + 128 * (E.legOf k r / 2) + E.rest k i / 128 ^ r % 128 -/ ring),
    not_lt.1 fun e => h4 (by rw [← rest, Nat.div_eq_of_lt e])⟩

theorem val_le (hi : i < E.count k) : |E.val δ k i| ≤ |δ i| := by grw [val, abs_mul, (S.legs H hi).1.abs_le, mul_one]

theorem prod_high (hi : i < ordLen (E.side k / 2)) :
    ∏ l : Leg, (if E.gg < l then (slotOf (E.slot k)).legPos l (E.gcur l) (sideWord (E.side k) i l) else 1) =
      if E.gg < E.slot k / 64 % 32 ∧ E.slot k % 2 ≠ if E.gcur (E.slot k / 64 % 32) = 1 then 1 else 0 then 0 else
        (∏ r ∈ range (E.depth k), E.unit k r) * ∏ r ∈ range (E.depth k), E.factor k (sideCode (E.side k) i / 128 ^ E.below k) r := by
  have h1 := S.slot.2.2.imp id And.left
  --> h1 : E.slot k / 64 % 32 ≠ 1 ∧ E.slot k / 2 % 32 ≠ 1
  refine eq_ite_iff.2 ((em _).imp (fun h => ⟨h, prod_eq_zero (mem_univ ⟨_, S.slot.1⟩) ?_⟩) fun h => ⟨h, ?_⟩)
  --> h : E.gg < E.slot k / 64 % 32 ∧ E.slot k % 2 ≠ if E.gcur (E.slot k / 64 % 32) = 1 then 1 else 0
  --> ⊢ (if E.gg < ↑⟨E.slot k / 64 % 32, ⋯⟩ then (slotOf (E.slot k)).legPos ⟨E.slot k / 64 % 32, ⋯⟩ (E.gcur ↑⟨E.slot k / 64 % 32, ⋯⟩) (sideWord (E.side k) i ⟨E.slot k / 64 % 32, ⋯⟩) else 1) = 0
  · refine (if_pos h.1).trans (if_neg ?_)
    --> ⊢ ¬((slotOf (E.slot k)).Lowers ⟨E.slot k / 64 % 32, ⋯⟩ → E.gcur ↑⟨E.slot k / 64 % 32, ⋯⟩ ≠ 0 ∧ ((slotOf (E.slot k)).close = true ↔ E.gcur ↑⟨E.slot k / 64 % 32, ⋯⟩ = 1))
    simp only [S.slot.fields ⟨_, S.slot.1⟩]
    --> ⊢ ¬(True ∧ 2 ≤ E.slot k / 64 % 32 → E.gcur (E.slot k / 64 % 32) ≠ 0 ∧ (E.slot k % 2 = 1 ↔ E.gcur (E.slot k / 64 % 32) = 1))
    clear * - h h1; grind
  --> h : ¬(E.gg < E.slot k / 64 % 32 ∧ E.slot k % 2 ≠ if E.gcur (E.slot k / 64 % 32) = 1 then 1 else 0)
  --> ⊢ (∏ l, if E.gg < ↑l then (slotOf (E.slot k)).legPos l (E.gcur ↑l) (sideWord (E.side k) i l) else 1) = (∏ r ∈ range (E.depth k), E.unit k r) * ∏ r ∈ range (E.depth k), E.factor k (sideCode (E.side k) i / 128 ^ E.below k) r
  rw [← prod_mul_distrib]
  --> ⊢ … = ∏ x ∈ range (E.depth k), E.unit k x * E.factor k … x
  refine .trans (prod_congr rfl fun l _ => ?_) <| (Cut.prod_high (g := E.gg + 1) S.side
    fun l e => tm (l / 2) (E.moved k l) (sideCode (E.side k) i / 128 ^ e % 128)).symm.trans (prod_congr rfl fun r _ => ?_)
  swap
  --> r : ℕ;  x✝ : r ∈ range (E.depth k)
  --> ⊢ tm (SideLeg (8 * E.side k + (opens (sideMask (E.side k)) (E.gg + 1) + r)) / 2) (E.moved k (SideLeg (8 * E.side k + (opens (sideMask (E.side k)) (E.gg + 1) + r)))) (sideCode (E.side k) i / 128 ^ (opens (sideMask (E.side k)) (E.gg + 1) + r) % 128) = E.unit k r * E.factor k … r
  · rw [factor, mul_div_cancel₀ _ (by exact Scale_pos.ne'), pow_add, Nat.div_div_eq_div_mul]
  --> l : Leg;  x✝ : l ∈ univ
  --> ⊢ (if E.gg < ↑l then … else 1) = if E.gg + 1 ≤ ↑l ∧ (sideMask (E.side k)).testBit ↑l = true then tm (↑l / 2) (E.moved k ↑l) (sideCode (E.side k) i / 128 ^ opens (sideMask (E.side k)) ↑l % 128) else 1
  have h2 := S.joins.2 l
  --> h2 : (sideMask (E.side k)).testBit ↑l = true ↔ E.legmask.testBit ↑l = true ∧ ¬((slotOf (E.slot k)).close = true ∧ (slotOf (E.slot k)).Lowers l) ∨ (slotOf (E.slot k)).Raises l
  have h3 := ((Cut.joins_iff S.slot).1 S.joins l).1
  --> h3 : kindOf (E.slot k) ↑l % 3 ≠ 0 → E.legmask.testBit ↑l = true
  rw [← (S.slot.kind l).1] at h3
  --> h3 : (slotOf (E.slot k)).Lowers l → E.legmask.testBit ↑l = true
  simp only [← decode_sideCode hi, decode, Slot.legPos, Slot.move, S.slot.fields l, moved, ← H.fits l] at h2 h3 ⊢
  --> h2 : … ↔ E.gcur ↑l ≠ 0 ∧ ¬(E.slot k % 2 = 1 ∧ E.slot k / 64 % 32 = ↑l ∧ 2 ≤ ↑l) ∨ E.slot k / 2 % 32 = ↑l ∧ 2 ≤ ↑l
  --> h3 : E.slot k / 64 % 32 = ↑l ∧ 2 ≤ ↑l → E.gcur ↑l ≠ 0  ⊢ (long)
  have : tm (l / 2) 0 0 = 1 := rfl
  clear * - h h1 h2 h3 this
  generalize E.slot k / 64 % 32 = a, E.slot k / 2 % 32 = b, E.slot k % 2 = c, _ % 128 = x, l.1 / 2 = n at *
  --> a b c x n : ℕ;  h1 : a ≠ 1 ∧ b ≠ 1;  h : ¬(E.gg < a ∧ c ≠ if E.gcur a = 1 then 1 else 0)
  --> h2 : (sideMask (E.side k)).testBit ↑l = true ↔ E.gcur ↑l ≠ 0 ∧ ¬(c = 1 ∧ a = ↑l ∧ 2 ≤ ↑l) ∨ b = ↑l ∧ 2 ≤ ↑l
  --> h3 : a = ↑l ∧ 2 ≤ ↑l → E.gcur ↑l ≠ 0;  this : tm n 0 0 = 1
  --> ⊢ (if E.gg < ↑l then if a = ↑l ∧ 2 ≤ ↑l → E.gcur ↑l ≠ 0 ∧ (c = 1 ↔ E.gcur ↑l = 1) then tm n ((E.gcur ↑l - if a = ↑l ∧ 2 ≤ ↑l then 1 else 0) + if b = ↑l ∧ 2 ≤ ↑l then 1 else 0) (if … then x else 0) else 0 else 1) = if E.gg + 1 ≤ ↑l ∧ (sideMask (E.side k)).testBit ↑l = true then tm n ((E.gcur ↑l + if b = ↑l then 1 else 0) - if a = ↑l then 1 else 0) x else 1
  grind (splits := 30)

theorem sum_mix (h0 : E.slot k ≠ 0) (j : ℕ) :
    ∑ i ∈ range (E.count k), (slotOf (E.slot k)).mix (E.gg + 1) (update (E.gcur ·) ⟨_, H.lt⟩ j) (sideWord (E.side k) i) * δ i =
    ∑ h ∈ range (E.hits k / 4503599627370496), (∏ r ∈ range (E.depth k), E.unit k r) * (hitWeight (hitAt (E.hits k / 8) h) *
      ∑ x ∈ range 128, (slotOf (E.slot k)).legMat ⟨_, H.lt⟩ j x * ∑ i ∈ H.words k h x, E.val δ k i) := by
  simp only [Ok.words, sum_filter, mul_sum, sum_comm (t := range (E.count k))]
  --> ⊢ … = ∑ y ∈ range (E.count k), ∑ x ∈ range (E.hits k / 4503599627370496), ∑ i ∈ range 128, … * (hitWeight (hitAt (E.hits k / 8) x) * ((slotOf (E.slot k)).legMat ⟨E.gg, ⋯⟩ j i * if sideCode (E.side k) y % 128 ^ opens (sideMask (E.side k)) E.gg = E.stem k x ∧ sideWord (E.side k) y ⟨E.gg, ⋯⟩ = i then E.val δ k y else 0))
  refine sum_congr rfl fun i hi => ?_
  --> i : ℕ;  hi : i ∈ range (E.count k)
  --> ⊢ … = ∑ x ∈ range (E.hits k / 4503599627370496), ∑ i_1 ∈ range 128, … * (hitWeight (hitAt (E.hits k / 8) x) * ((slotOf (E.slot k)).legMat ⟨E.gg, ⋯⟩ j i_1 * if sideCode (E.side k) i % … = E.stem k x ∧ sideWord (E.side k) i ⟨E.gg, ⋯⟩ = i_1 then E.val δ k i else 0))
  have hi := (mem_range.1 hi).trans_le S.count
  --> hi : i < ordLen (E.side k / 2)
  have hf := Cut.fits (g := E.gg) H.fits
  --> hf : Fits (E.legmask % 2 ^ E.gg) (Cut.low E.gg fun x => E.gcur ↑x)
  have hl (l : Leg) : Cut.low E.gg (E.gcur ·) l < 128 := by have := H.small l; unfold Cut.low; clear * - this; /-> this : E.gcur ↑l < if ↑l < E.gg + 1 then 128 else 2147483648  ⊢ (if ↑l < E.gg then (fun x => E.gcur ↑x) l else 0) < 128 -/ grind
  have hc : E.code = encode (E.legmask % 2 ^ E.gg) (Cut.low E.gg (E.gcur ·)) := by
    simp only [encode, Cut.low, ite_mul, zero_mul, ← LegPlace_eq (Cut.isMask H.mask) (Fin.is_lt _).le]
    --> ⊢ E.code = ∑ x, if ↑x < E.gg then E.gcur ↑x * LegPlace (6 * (E.legmask % 2 ^ E.gg) + ↑x) else 0
    rw [← sum_range fun i => if i < E.gg then E.gcur i * LegPlace (6 * (E.legmask % 2 ^ E.gg) + i) else 0, ← sum_filter]
    --> ⊢ E.code = ∑ a ∈ range 20 with a < E.gg, E.gcur a * LegPlace (6 * (E.legmask % 2 ^ E.gg) + a)
    exact sum_congr (by have := H.lt; clear * - this; grind) fun _ _ => rfl
  have := Cut.prod_low S.slot H.mask (isMask_sideMask S.side) S.joins H.lt.le (isCode_encode hf hl) (decode_encode hf hl) (isCode_sideCode hi)
  rw [decode_sideCode hi, ← hc] at this
  --> this : (∏ l, if ↑l < E.gg then (slotOf (E.slot k)).legMat l (E.gcur ↑l) (sideWord (E.side k) i l) else 1) = have z := hitList (cutSlot E.gg (E.slot k)) (E.legmask % 2 ^ E.gg) E.code; ∑ h ∈ range (z / 562949953421312), if sideCode (E.side k) i % 128 ^ opens (sideMask (E.side k)) E.gg = hitCode (E.legmask % 2 ^ E.gg) (sideMask (E.side k) % 2 ^ E.gg) E.code (hitAt z h) then hitWeight (hitAt z h) else 0
  rw [Cut.mix_eq _ ⟨_, H.lt⟩, this, S.prod_high H hi]
  have hx := decode_sideCode hi ▸ decode_lt (sideMask (E.side k)) (sideCode (E.side k) i) ⟨_, H.lt⟩
  --> hx : sideWord (E.side k) i ⟨E.gg, ⋯⟩ < 128  ⊢ (long)
  simp only [stem, hits_eq, h0, false_or, mask, low, powTwo]
  generalize ite (E.gcur _ = 1) 1 0 = b
  --> b : ℕ  ⊢ (long)
  split
  --> h✝ : E.gg < E.slot k / 64 % 32 ∧ E.slot k % 2 ≠ b  ⊢ (long)
  · simp
  --> h✝ : ¬(E.gg < E.slot k / 64 % 32 ∧ E.slot k % 2 ≠ b)  ⊢ (long)
  have e (z) : (kindOf (E.slot k) E.gg + 8 * z) / 8 = z ∧ (kindOf (E.slot k) E.gg + 8 * z) / 4503599627370496 = z / 562949953421312 := by
    have := kindOf_lt (E.slot k) E.gg; clear * - this; /-> this : kindOf (E.slot k) E.gg < 5 -/ omega
  simp only [sum_mul, mul_ite, mul_zero, ite_and, sum_ite_irrel, sum_ite_eq, mem_range, hx, if_true, sum_const_zero, val, rest, e]
  exact sum_congr rfl fun h _ => by split <;> ring

end

variable (S : E.Source δ (E.src t) v) (H : E.Ok)
include S

theorem scale (h : E.common ≤ E.legs t / 281474976710656) : (7 / 8) ^ E.par (E.src t * 4 + 2) * ∏ r ∈ range (E.depth (E.src t)), E.unit (E.src t) r =
    (7 / 8) ^ 768 * (E.s / 32) * (7 / 8) ^ (E.legs t / 281474976710656 - E.common + 1) := by
  have := S.depth_le
  --> this : E.depth (E.src t) ≤ 8
  have e := (legs_spec fun g _ => (S.row_eq g).2).1
  --> e : E.legs t / 281474976710656 = E.par (E.src t * 4 + 2) + 248 + ∑ j ∈ range 8, legExp (E.row (E.src t) j)
  rw [← sum_range_add_sum_Ico _ this, sum_congr rfl fun i hi => by rw [legExp, if_neg ((S.row_eq i).2.not.2 (mem_range.1 hi).not_ge), (S.row_eq i).1, if_pos (mem_range.1 hi)],
    sum_const_nat (s := Ico _ _) (m := 1) fun i hi => by exact if_pos ((S.row_eq i).2.2 (mem_Ico.1 hi).1), Nat.card_Ico] at e
  --> e : E.legs t / 281474976710656 = E.par (E.src t * 4 + 2) + 248 + (∑ i ∈ range (E.depth (E.src t)), tmExp (10 * E.moved (E.src t) (E.legOf (E.src t) i) + E.legOf (E.src t) i / 2) + (8 - E.depth (E.src t)) * 1)
  simp only [unit, tmScale, s, Scale, mul_div_cancel_right₀ _ (OfNat.ofNat_ne_zero (R := ℝ) 32)]
  --> ⊢ (7 / 8) ^ E.par (E.src t * 4 + 2) * ∏ r ∈ range (E.depth (E.src t)), (7 / 8) ^ (tmExp (10 * E.moved (E.src t) (E.legOf (E.src t) r) + E.legOf (E.src t) r / 2) + 255) / (7 / 8) ^ 256 = (7 / 8) ^ 768 * ((7 / 8) ^ E.common / (7 / 8) ^ 256 / ((7 / 8) ^ 1025 / (7 / 8) ^ 256)) * …
  generalize e : (7 / 8 : ℝ) = r
  --> r : ℝ;  e : 7 / 8 = r
  --> ⊢ r ^ E.par (E.src t * 4 + 2) * ∏ r_1 ∈ range (E.depth (E.src t)), r ^ (tmExp (10 * E.moved (E.src t) (E.legOf (E.src t) r_1) + E.legOf (E.src t) r_1 / 2) + 255) / r ^ 256 = r ^ 768 * (r ^ E.common / r ^ 256 / (r ^ 1025 / r ^ 256)) * r ^ …
  have hr : r ≠ 0 := by norm_num [← e]
  simp only [prod_div_distrib, prod_pow_eq_pow_sum, sum_add_distrib, sum_const, card_range, smul_eq_mul]
  --> ⊢ r ^ E.par (E.src t * 4 + 2) * (r ^ (∑ x ∈ range (E.depth (E.src t)), tmExp (10 * E.moved (E.src t) (E.legOf (E.src t) x) + E.legOf (E.src t) x / 2) + E.depth (E.src t) * 255) / r ^ (E.depth (E.src t) * 256)) = …
  simp only [← zpow_natCast, ← zpow_sub₀ hr, ← zpow_add₀ hr]
  --> ⊢ r ^ (↑(E.par (E.src t * 4 + 2)) + (↑… - ↑(E.depth (E.src t) * 256))) = r ^ (↑768 + (↑E.common - ↑256 - (↑1025 - ↑256)) + ↑…)
  exact congrArg _ (by omega)

include H

theorem apx_one (hi : i < E.count (E.src t)) (ha : TrieList w % 262144 = i) (hc : TrieList (w + 1) = E.rest (E.src t) i) :
    Apx (E.chunk_one t a m w) (2 ^ 60 * (1 + E.val δ (E.src t) i)) ((E.slip δ (E.src t) i + 1 + |δ i| * 42) / 8 + 2) := by
  have h := (single_le_sum (f := (|δ ·|)) (by simp) (mem_range.2 hi)).trans S.mass
  --> h : |δ i| ≤ 1
  obtain ⟨L, h1⟩ := S.legs H hi
  --> L : Vecs.Legs (E.row (E.src t)) (E.rest (E.src t) i) (E.depth (E.src t)) (E.factor (E.src t) (E.rest (E.src t) i))
  --> h1 : ∀ r < E.depth (E.src t), 128 ^ r ≤ E.rest (E.src t) i
  rw [one_eq, entry_eq, ha, hc]
  --> ⊢ Apx (offMul (clamp ((E.raw (E.src t) i - (9223372036854775808 - 2 ^ (63 - E.lift (E.src t)))) * 2 ^ E.lift (E.src t))) (clamp (E.chunk_one_word t a m w (E.slot (E.src t)) (E.legs t % 281474976710656) (E.rest (E.src t) i)))) … …
  refine .offMul (.clamp ?_ h (by simp [slip])) ((apx_word rfl L h1 (legs_spec L.2).2).clamp L.abs_le (by simp)) clamp_lt clamp_lt ((S.val_le H hi).trans h)
  --> ⊢ Apx … (2 ^ 63 * (1 + δ i)) (E.slip δ (E.src t) i + 1)
  rw [Nat.sub_mul]
  --> ⊢ Apx (E.raw (E.src t) i * 2 ^ E.lift (E.src t) - … * 2 ^ E.lift (E.src t)) (2 ^ 63 * (1 + δ i)) (E.slip δ (E.src t) i + 1)
  refine .trunc (sub_le_iff_le_add.1 (le_max_of_le_left (le_of_eq (congrArg (|·| - 1) ?_)))) (by linarith [abs_le.1 h])
  --> ⊢ ↑(E.raw (E.src t) i * 2 ^ E.lift (E.src t)) - ↑(… * 2 ^ E.lift (E.src t)) - 2 ^ 63 * (1 + δ i) = (↑(E.raw (E.src t) i) - 2 ^ 63) * 2 ^ E.lift (E.src t) - 2 ^ 63 * δ i
  rw [Nat.cast_mul (_ - _), Nat.cast_sub (n := 9223372036854775808) (Nat.pow_le_pow_right two_pos (Nat.sub_le ..))]
  --> ⊢ … - (↑9223372036854775808 - ↑(2 ^ (63 - E.lift (E.src t)))) * ↑(2 ^ E.lift (E.src t)) - 2 ^ 63 * (1 + δ i) = …
  push_cast
  --> ⊢ ↑(E.raw (E.src t) i) * 2 ^ E.lift (E.src t) - (9223372036854775808 - 2 ^ (63 - E.lift (E.src t))) * 2 ^ E.lift (E.src t) - 2 ^ 63 * (1 + δ i) = …
  linear_combination pow_sub_mul_pow (2 : ℝ) (show E.lift (E.src t) ≤ 63 by unfold lift; /-> ⊢ E.slot (E.src t) / 2048 % 64 ≤ 63 -/ omega)

end Source

end

end W.Fibre
end

section -- W.Fibre
/-! # The fibre of a list of sources over one leg -/

namespace W.Fibre

open Finset Numerics Function

noncomputable section

variable (E : Fibre) (t : ℕ)

def nth : ℕ := E.term t % 65536

def kind : ℕ := E.hits (E.src t) % 8

def size : ℕ := E.first (t + 1) - E.first t

def cellSum (F : ℕ → ℕ → ℝ) : ℝ := ∑ i ∈ range (E.size (t % 5)), F (E.first (t % 5) + i) (t / 5)

def ratio : ℝ := (7 / 8) ^ (E.legs t / 281474976710656 - E.common + 1)

def gateMat (j u : ℕ) : ℝ := stepMat (128 * stepRow (u % 5) (2 * (E.gg / 2)) j + u / 5)

/-- Term `t` adds `A x` to the letter `x`. `Φ` is the part of its error that is only known in total. -/
structure Adds (A Φ : ℕ → ℝ) : Prop where
  pos : ∀ x, 0 ≤ Φ x
  le : ∀ x, |A x| ≤ ((E.weight t / 2 : ℕ) + 64) / 2 ^ 63
  apx : ∀ a n x i, a + i = t → Apx (E.values_each a n x i) ((E.weight t / 2 : ℕ) + 2 ^ 63 * A x) (E.errors_each a n x i / 200 + Φ x)
  total : ∑ x ∈ range 128, (Φ x + 4 * |A x|) ≤ E.ratios_each 1 E.common t / 1048576

variable {E t} {a b i j k m x y κ : ℕ} {δ : ℕ → ℝ} {v : ℝ} {A Φ : ℕ → ℕ → ℝ}

theorem first_zero : E.first 0 = 0 := by rw [first, if_pos rfl]

theorem first_succ : E.first (κ + 1) = E.first κ + E.size κ := by rw [size, first]; /-> ⊢ (if κ + 1 = 0 then 0 else E.first (κ + 1 - 1) + E.counts / powTwo (12 * (κ + 1 - 1)) % 4096) = E.first κ + ((if κ + 1 = 0 then 0 else E.first (κ + 1 - 1) + E.counts / powTwo (12 * (κ + 1 - 1)) % 4096) - E.first κ) -/ simp

theorem first_mono : Monotone E.first := monotone_nat_of_le_succ (by simp [first_succ])

theorem sum_cellSum (F : ℕ → ℕ → ℝ) : ∑ u ∈ range 640, E.cellSum u F = ∑ t ∈ range E.terms, ∑ x ∈ range 128, F t x := by
  rw [terms, Pr.sum_range_cum _ _ first_zero fun _ _ => first_succ]
  --> ⊢ ∑ u ∈ range 640, E.cellSum u F = ∑ i ∈ range 5, ∑ v ∈ range (E.size i), ∑ x ∈ range 128, F (E.first i + v) x
  exact (sum_range_mul (fun κ x => ∑ i ∈ range (E.size κ), F (E.first κ + i) x) 5 128).trans (sum_congr rfl fun _ _ => sum_comm)

theorem nodeStat_spec {f e : ℕ} (h : nodeStat a f e k κ = b) (ha : a / 256 % 256 ≤ 128) : b % 256 = f % 256 ∧ b / 256 % 256 ≤ 128 ∧
    a / 256 % 256 ≤ b / 256 % 256 ∧ b / 65536 % 8192 ≤ a / 65536 % 8192 ∧ (f % 256 ≠ 0 → b / 536870912 = f / 67108864 ∧
      b / 65536 % 8192 ≤ e ∧ min (if κ % 3 = 0 then f % 256 else BandHi k (f % 256 - 1) + 1) 128 ≤ b / 256 % 256) := by
  unfold nodeStat at h
  --> h : (if f % 256 = 0 then a % 536870912 / 256 * 256 else f % 256 + 256 * min (max (a / 256 % 256) (if κ % 3 = 0 then f % 256 else BandHi k (f % 256 - 1) + 1)) 128 + 65536 * min (a / 65536 % 8192) e + 536870912 * (f / 67108864)) = b
  generalize ite (κ % 3 = 0) (f % 256) _ = y at *
  --> y : ℕ
  --> h : (if f % 256 = 0 then a % 536870912 / 256 * 256 else f % 256 + 256 * min (max (a / 256 % 256) y) 128 + 65536 * min (a / 65536 % 8192) e + 536870912 * (f / 67108864)) = b
  --> ⊢ b % 256 = f % 256 ∧ b / 256 % 256 ≤ 128 ∧ a / 256 % 256 ≤ b / 256 % 256 ∧ b / 65536 % 8192 ≤ a / 65536 % 8192 ∧ (f % 256 ≠ 0 → b / 536870912 = f / 67108864 ∧ b / 65536 % 8192 ≤ e ∧ min y 128 ≤ b / 256 % 256)
  split_ifs at h with z
  --> z : f % 256 = 0;  h : a % 536870912 / 256 * 256 = b
  · have : b % 256 = 0 ∧ b / 256 % 256 = a / 256 % 256 ∧ b / 65536 % 8192 = a / 65536 % 8192 := by omega
    simp [this, z, ha]
  --> z : ¬f % 256 = 0
  --> h : f % 256 + 256 * min (max (a / 256 % 256) y) 128 + 65536 * min (a / 65536 % 8192) e + 536870912 * (f / 67108864) = b
  have {p q r s} (h : p % 256 + 256 * q + 65536 * r + 536870912 * s = b) (_ : q ≤ 128) (_ : r < 8192) :
    b % 256 = p % 256 ∧ b / 256 % 256 = q ∧ b / 65536 % 8192 = r ∧ b / 536870912 = s := by clear ha z; omega
  simp [this h (by simp) (by omega), ha]

theorem node_succ : nodeStat (E.node t) (E.find (E.term t)) (E.legs t / 281474976710656) (E.gg / 2) (if t + 1 ≤ E.first 1 then 0 else E.kind t) = E.node (t + 1) := by
  rw [node.eq_1 E (t + 1), if_neg t.add_one_ne_zero]; /-> ⊢ … = nodeStat (E.node (t + 1 - 1)) (E.find (E.term (t + 1 - 1))) (E.legs (t + 1 - 1) / 281474976710656) (E.gg / 2) (if t + 1 ≤ E.first 1 then 0 else E.hits (E.term (t + 1 - 1) / 65536) % 8) -/ rfl

theorem node_le : E.node t / 256 % 256 ≤ 128 := by
  induction t with
  --> ⊢ E.node 0 / 256 % 256 ≤ 128
  | zero => rw [node]; /-> ⊢ (if 0 = 0 then 524288000 else nodeStat (E.node (0 - 1)) (E.find (E.term (0 - 1))) (E.legs (0 - 1) / 281474976710656) (E.gg / 2) (if 0 ≤ E.first 1 then 0 else E.hits (E.term (0 - 1) / 65536) % 8)) / 256 % 256 ≤ 128 -/ simp
  --> ih : E.node t / 256 % 256 ≤ 128  ⊢ E.node (t + 1) / 256 % 256 ≤ 128
  | succ t ih => exact (nodeStat_spec node_succ ih).2.1

theorem node_mono (h : t ≤ k) : E.node t / 256 % 256 ≤ E.node k / 256 % 256 ∧ E.node k / 65536 % 8192 ≤ E.node t / 65536 % 8192 := by
  induction k, h using Nat.le_induction with
  --> ⊢ E.node t / 256 % 256 ≤ E.node t / 256 % 256 ∧ E.node t / 65536 % 8192 ≤ E.node t / 65536 % 8192
  | base => simp
  --> ih : E.node t / 256 % 256 ≤ E.node k / 256 % 256 ∧ E.node k / 65536 % 8192 ≤ E.node t / 65536 % 8192
  --> ⊢ E.node t / 256 % 256 ≤ E.node (k + 1) / 256 % 256 ∧ E.node (k + 1) / 65536 % 8192 ≤ E.node t / 65536 % 8192
  | succ k _ ih => obtain ⟨-, -, h1, h2, -⟩ := nodeStat_spec (@node_succ E k) node_le; /-> h1 : E.node k / 256 % 256 ≤ E.node (k + 1) / 256 % 256;  h2 : E.node (k + 1) / 65536 % 8192 ≤ E.node k / 65536 % 8192 -/ omega

theorem apx_chunks {V e : ℕ → ℝ} (H : ∀ w < k, ∀ b m, Apx (E.chunk_one t b m (a + 2 * w)) (2 ^ 60 * (1 + V w)) (e w)) (hV : ∑ w ∈ range k, |V w| ≤ 1) :
    Apx (if k < 8 then 1152921504606846976 + E.chunk t a k - 1152921504606846976 * k else E.long t a k) (2 ^ 60 * (1 + ∑ w ∈ range k, V w)) (∑ w ∈ range k, e w) := by
  let I (y k) := Apx y (2 ^ 60 * (1 + ∑ w ∈ range k, V w)) (∑ w ∈ range k, e w)
  have h0 : I 1152921504606846976 0 := by constructor <;> norm_num
  have step {y b} (m) (h : I y b) (hm : m < 8 ∧ b + m ≤ k) : I (y + E.chunk t (a + 2 * b) m - 1152921504606846976 * m) (b + m) := by
    have := (abs_sum_le_sum_abs V _).trans ((sum_le_sum_of_subset_of_nonneg (range_mono hm.2) (by simp)).trans hV)
    --> this : |∑ i ∈ range (b + m), V i| ≤ 1
    have h := (h.add (.sum (n := m) fun w _ => H (b + w) (by omega) (a + 2 * b) m)).abs
    --> h : |↑(y + ∑ i ∈ range m, E.chunk_one t (a + 2 * b) m (a + 2 * (b + i))) - (2 ^ 60 * (1 + ∑ w ∈ range b, V w) + ∑ i ∈ range m, 2 ^ 60 * (1 + V (b + i)))| ≤ ∑ w ∈ range b, e w + ∑ i ∈ range m, e (b + i)
    refine .trunc (le_of_eq_of_le (congrArg _ ?_) (sum_range_add e .. ▸ h)) (by linarith [abs_le.1 this])
    --> ⊢ ↑(y + E.chunk t (a + 2 * b) m) - ↑(1152921504606846976 * m) - 2 ^ 60 * (1 + ∑ w ∈ range (b + m), V w) = ↑(y + ∑ i ∈ range m, E.chunk_one t (a + 2 * b) m (a + 2 * (b + i))) - (2 ^ 60 * (1 + ∑ w ∈ range b, V w) + ∑ i ∈ range m, 2 ^ 60 * (1 + V (b + i)))
    simp [chunk, Nat.mod_eq_of_lt hm.1, mul_add, add_assoc, sum_range_add, sum_add_distrib, ← mul_sum]; /-> ⊢ ↑y + ∑ x ∈ range m, ↑(E.chunk_one t (a + 2 * b) m (a + (2 * b + 2 * x))) - 1152921504606846976 * ↑m - (2 ^ 60 + (2 ^ 60 * ∑ w ∈ range b, V w + 2 ^ 60 * ∑ x ∈ range m, V (b + x))) = ↑y + ∑ x ∈ range m, ↑(E.chunk_one t (a + 2 * b) m (a + (2 * b + 2 * x))) - (2 ^ 60 + (2 ^ 60 * ∑ w ∈ range b, V w + (↑m * 2 ^ 60 + 2 ^ 60 * ∑ x ∈ range m, V (b + x)))) -/ ring
  split_ifs with h
  --> h : k < 8
  --> ⊢ Apx (1152921504606846976 + E.chunk t a k - 1152921504606846976 * k) (2 ^ 60 * (1 + ∑ w ∈ range k, V w)) (∑ w ∈ range k, e w)
  · simpa using step k h0 (by omega)
  --> h : ¬k < 8  ⊢ Apx (E.long t a k) (2 ^ 60 * (1 + ∑ w ∈ range k, V w)) (∑ w ∈ range k, e w)
  suffices ∀ c ≤ (k + 6) / 7, I (E.long_run t a k c) (min (7 * c) k) from (congrArg (I _) (by omega)).mp (this _ le_rfl)
  --> ⊢ ∀ c ≤ (k + 6) / 7, I (E.long_run t a k c) (min (7 * c) k)
  intro c hc
  --> c : ℕ;  hc : c ≤ (k + 6) / 7
  induction c with rw [long_run]
  --> hc : 0 ≤ (k + 6) / 7
  --> ⊢ I (if 0 = 0 then 1152921504606846976 else E.long_run t a k (0 - 1) + E.chunk t (a + 14 * (0 - 1)) (min 7 (k - 7 * (0 - 1))) - 1152921504606846976 * min 7 (k - 7 * (0 - 1))) (min (7 * 0) k)
  | zero => simpa
  | succ c ih =>
    --> ih : c ≤ (k + 6) / 7 → I (E.long_run t a k c) (min (7 * c) k);  hc : c + 1 ≤ (k + 6) / 7
    --> ⊢ I (if c + 1 = 0 then 1152921504606846976 else E.long_run t a k (c + 1 - 1) + E.chunk t (a + 14 * (c + 1 - 1)) (min 7 (k - 7 * (c + 1 - 1))) - 1152921504606846976 * min 7 (k - 7 * (c + 1 - 1))) (min (7 * (c + 1)) k)
    rw [if_neg c.add_one_ne_zero, Nat.add_sub_cancel]
    --> ⊢ I (E.long_run t a k c + E.chunk t (a + 14 * c) (min 7 (k - 7 * c)) - 1152921504606846976 * min 7 (k - 7 * c)) (min (7 * (c + 1)) k)
    convert step (min 7 (k - 7 * c)) (ih (by omega)) (by omega) using 1
    --> ⊢ … - … = E.long_run t a k c + E.chunk t (a + 2 * min (7 * c) k) (min 7 (k - 7 * c)) - 1152921504606846976 * min 7 (k - 7 * c)
    exacts [by rw [show 2 * min (7 * c) k = 14 * c by omega], by omega]

theorem gateMat_eq (hκ : κ < 5) (hj : j < 128) (hx : x < 128) (h : i % 5 = κ) (e : i / 5 = x) : E.gateMat j i = stepMat (128 * stepRow κ E.gg j + x) := by
  simp [gateMat, h, e, stepMat_eq hκ hj hx]

theorem gateMat_ne_zero (h0 : j ≠ 0) (hj : j < 128) (hi : i < 640) (h : E.gateMat j i ≠ 0) : BandLo (E.gg / 2) j ≤ i / 5 ∧ i / 5 ≤ BandHi (E.gg / 2) j := by
  rw [gateMat, stepMat_eq (by omega) hj (by omega), Nat.mul_div_right _ two_pos] at h
  --> h : (if i % 5 = 0 then if j = i / 5 then 1 else 0 else if i % 5 = 3 then Shift (E.gg / 2) j (i / 5) else if i % 5 = 4 then Shift (E.gg / 2) 0 j * Shift (E.gg / 2) 0 (i / 5) else if i % 5 = if i / 5 = 0 then 2 else 1 then Shift (E.gg / 2) (i / 5) j else 0) ≠ 0
  rw [BandLo_le_iff]
  --> ⊢ j ≤ BandHi (E.gg / 2) (i / 5) ∧ i / 5 ≤ BandHi (E.gg / 2) j
  generalize E.gg / 2 = k, i / 5 = x, i % 5 = κ at *
  --> k x κ : ℕ
  --> h : (if κ = 0 then if j = x then 1 else 0 else if κ = 3 then Shift k j x else if κ = 4 then Shift k 0 j * Shift k 0 x else if κ = if x = 0 then 2 else 1 then Shift k x j else 0) ≠ 0
  --> ⊢ j ≤ BandHi k x ∧ x ≤ BandHi k j
  have := @Shift_ne_zero k; have := lt_BandHi k; have (i : ℕ) := BandHi_mono (k := k) i.zero_le
  --> this✝¹ : ∀ {i j : ℕ}, Shift k i j ≠ 0 → j ≠ 0 ∧ i ≤ j ∧ j ≤ BandHi k i
  --> this✝ : ∀ (i : ℕ), i < BandHi k i;  this : ∀ (i : ℕ), BandHi k 0 ≤ BandHi k i
  grind

variable (ok : E.ok ≠ 0)
include ok

theorem sorted (hκ : κ < 5) (hi : i < E.size κ) (e : E.first κ + i = t) : t < E.terms ∧
    E.src t < E.srcs ∧ E.kind t = κ ∧ E.nth t < E.hits (E.src t) / 4503599627370496 ∧ (i = 0 ∨ E.term t < E.term (E.first κ + (i - 1))) := by
  subst e
  --> ⊢ E.first κ + i < E.terms ∧ E.src (E.first κ + i) < E.srcs ∧ E.kind (E.first κ + i) = κ ∧ E.nth (E.first κ + i) < E.hits (E.src (E.first κ + i)) / 4503599627370496 ∧ (i = 0 ∨ E.term (E.first κ + i) < E.term (E.first κ + (i - 1)))
  exact ⟨(first_succ ▸ first_mono hκ).trans_lt' (by omega), (zero_ne_one' ℕ).ite_eq_left_iff.1 <| sum_eq_zero_iff.1
    (Nat.eq_zero_of_add_eq_zero_right (sum_eq_zero_iff.1 (ite_ne_right_iff.1 ok).1.2 κ (mem_range.2 hκ))) i (mem_range.2 hi)⟩

theorem valid (ht : t < E.terms) : E.src t < E.srcs ∧ E.nth t < E.hits (E.src t) / 4503599627370496 ∧
    E.kind t < 5 ∧ ∃ i < E.size (E.kind t), E.first (E.kind t) + i = t := by
  obtain ⟨κ, h1, h2⟩ := Nat.exists_not_and_succ_of_not_zero_of_exists (p := (t < E.first ·)) (by simp [first_zero]) ⟨5, ht⟩
  --> κ : ℕ;  h1 : ¬t < E.first κ;  h2 : t < E.first (κ + 1)
  have hκ := first_mono.reflect_lt ((not_lt.1 h1).trans_lt ht)
  --> hκ : κ < 5
  rw [first_succ] at h2
  --> h2 : t < E.first κ + E.size κ
  obtain ⟨-, h3, rfl, h4, -⟩ := sorted (i := t - E.first κ) (t := t) ok hκ (by omega) (by omega)
  --> h3 : E.src t < E.srcs;  h1 : ¬t < E.first (E.kind t);  h2 : t < E.first (E.kind t) + E.size (E.kind t)
  --> hκ : E.kind t < 5;  h4 : E.nth t < E.hits (E.src t) / 4503599627370496
  exact ⟨h3, h4, hκ, t - E.first (E.kind t), by omega⟩

theorem sum_terms (F : ℕ → ℕ → ℝ) : ∑ k ∈ range E.srcs, ∑ h ∈ range (E.hits k / 4503599627370496), F k h = ∑ t ∈ range E.terms, F (E.src t) (E.nth t) := by
  have inj : Set.InjOn (fun t => (⟨E.src t, E.nth t⟩ : Σ _, ℕ)) (range E.terms) := fun a ha b hb e => by
    --> a : ℕ;  ha : a ∈ ↑(range E.terms);  b : ℕ;  hb : b ∈ ↑(range E.terms)
    --> e : (fun t => ⟨E.src t, E.nth t⟩) a = (fun t => ⟨E.src t, E.nth t⟩) b  ⊢ a = b
    have e : E.term a = E.term b := by simp [src, nth] at e; /-> e : E.term a / 65536 = E.term b / 65536 ∧ E.term a % 65536 = E.term b % 65536 -/ omega
    obtain ⟨-, -, hκ, i, hi, ha⟩ := valid ok (mem_range.1 ha)
    --> hκ : E.kind a < 5;  i : ℕ;  hi : i < E.size (E.kind a);  ha : E.first (E.kind a) + i = a
    obtain ⟨-, -, -, j, hj, hb⟩ := valid ok (mem_range.1 hb)
    --> j : ℕ;  hj : j < E.size (E.kind b);  hb : E.first (E.kind b) + j = b
    rw [show E.kind b = E.kind a by simp only [kind, src, e]] at hj hb
    --> hj : j < E.size (E.kind a);  hb : E.first (E.kind a) + j = b
    generalize E.kind a = κ at *
    --> κ : ℕ;  hκ : κ < 5;  hi : i < E.size κ;  ha : E.first κ + i = a;  hj : j < E.size κ
    --> hb : E.first κ + j = b
    have := (strictAntiOn_Iic_of_succ_lt (ψ := fun i => E.term (E.first κ + i)) (n := max i j) fun m _ =>
      (sorted (i := m + 1) ok hκ (by omega) rfl).2.2.2.2.resolve_left (by simp)).injOn (le_max_left i j) (le_max_right i j) (by simp only [ha, hb, e])
    --> this : i = j
    omega
  --> inj : Set.InjOn (fun t => ⟨E.src t, E.nth t⟩) ↑(range E.terms)
  rw [sum_sigma', ← eq_of_subset_of_card_le (image_subset_iff.2 ?_ : _ ⊆ Finset.sigma _ _) ((card_image_of_injOn inj).ge.trans' ?_), sum_image inj]
  --> ⊢ ∀ x ∈ range E.terms, ⟨E.src x, E.nth x⟩ ∈ (range E.srcs).sigma fun k => range (E.hits k / 4503599627370496)
  · simp +contextual [valid ok]
  --> ⊢ #((range E.srcs).sigma fun k => range (E.hits k / 4503599627370496)) ≤ #(range E.terms)
  · simp [(ite_ne_right_iff.1 ok).1.1, tally, tally_each, powTwo]

variable [Checked]

theorem term_spec (ht : t < E.terms) : E.slot (E.src t) ≠ 0 ∧ kindOf (E.slot (E.src t)) E.gg = E.kind t ∧
    ordNode (E.side (E.src t)) E.gg (E.stem (E.src t) (E.nth t)) (E.count (E.src t)) = E.find (E.term t) := by
  have h := (valid ok ht).2.1
  --> h : E.nth t < E.hits (E.src t) / 4503599627370496
  have h0 := (ite_ne_left_iff.1 (hits_eq ▸ show E.hits (E.src t) ≠ 0 by omega)).1
  --> h0 : ¬(E.slot (E.src t) = 0 ∨ E.gg < E.slot (E.src t) / 64 % 32 ∧ E.slot (E.src t) % 2 ≠ if E.gcur (E.slot (E.src t) / 64 % 32) = 1 then 1 else 0)
  have := kindOf_lt (E.slot (E.src t)) E.gg
  --> this : kindOf (E.slot (E.src t)) E.gg < 5
  exact ⟨fun e => h0 (.inl e), by rw [kind, hits_eq, if_neg h0]; omega, congrArg (ordNode _ _ · _) <| .symm <|
    ite_eq_right_iff.2 fun e => ((congrArg _ (hit_plain h e)).trans hitCode_plain).symm⟩

namespace Source

variable (S : E.Source δ (E.src t) v) (H : E.Ok) (ht : t < E.terms)
include S ht

theorem sum_words : ∃ z k, k ≤ z / 262144 % 262144 ∧ (k ≠ 0 → x < E.node (t + 1) % 256) ∧
    (if x < E.node (t + 1) % 256 then TrieSpan (E.node (t + 1) / 536870912 + x) else 0) = z ∧ (if z / 262144 % 262144 = 0 then 0 else listCut z (E.count (E.src t))) = k ∧
    ∀ F : ℕ → ℕ → ℝ, ∑ i ∈ H.words (E.src t) (E.nth t) x, F i (E.rest (E.src t) i) = ∑ w ∈ range k, F (listRank z w) (listRest z w) := by
  have le (z) : listCut z (E.count (E.src t)) ≤ _ := (listFind_spec ..).1
  --> le : ∀ (z : ℕ), listCut z (E.count (E.src t)) ≤ z / 262144 % 262144
  have h0 := Nat.le_zero.1 (le 0)
  --> h0 : listCut 0 (E.count (E.src t)) = 0
  obtain ⟨h1, -, -, -, h2⟩ := nodeStat_spec (@node_succ E t) node_le
  --> h1 : E.node (t + 1) % 256 = E.find (E.term t) % 256
  --> h2 : E.find (E.term t) % 256 ≠ 0 → E.node (t + 1) / 536870912 = E.find (E.term t) / 67108864 ∧ E.node (t + 1) / 65536 % 8192 ≤ E.legs t / 281474976710656 ∧ min (if (if t + 1 ≤ E.first 1 then 0 else E.kind t) % 3 = 0 then E.find (E.term t) % 256 else BandHi (E.gg / 2) (E.find (E.term t) % 256 - 1) + 1) 128 ≤ E.node (t + 1) / 256 % 256
  refine ⟨_, _, le _, not_imp_comm.1 fun h => by rwa [if_neg h], rfl, ite_eq_right_iff.2 fun h => (Nat.le_zero.1 ((le _).trans h.le)).symm,
    fun F => ((sum_filter ..).trans (sum_ordNode S.count ⟨_, H.lt⟩ _ x F)).trans ?_⟩
  --> F : ℕ → ℕ → ℝ  ⊢ (long)
  simp only [term_spec ok ht, h1]
  --> ⊢ (if x < E.find (E.term t) % 256 then listSum (TrieSpan (E.find (E.term t) / 67108864 + x)) (E.count (E.src t)) F else 0) = ∑ x_1 ∈ range (listCut (if x < E.find (E.term t) % 256 then … else 0) (E.count (E.src t))), F (listRank (if x < E.find (E.term t) % 256 then TrieSpan (E.node (t + 1) / 536870912 + x) else 0) x_1) (listRest (if x < E.find (E.term t) % 256 then TrieSpan (E.node (t + 1) / 536870912 + x) else 0) x_1)
  split_ifs with h
  --> h : x < E.find (E.term t) % 256
  --> ⊢ … = ∑ x_1 ∈ range (listCut (TrieSpan (E.node (t + 1) / 536870912 + x)) (E.count (E.src t))), F (listRank (TrieSpan (E.node (t + 1) / 536870912 + x)) x_1) (listRest (TrieSpan (E.node (t + 1) / 536870912 + x)) x_1)
  exacts [by rw [(h2 h.ne_zero).1, listSum], by rw [h0, sum_range_zero]]

theorem lt_n (hi : i ∈ H.words (E.src t) (E.nth t) x) : E.node (t + 1) % 256 ≠ 0 ∧ E.common ≤ E.legs t / 281474976710656 ∧
    x < E.n ∧ ∀ j, (slotOf (E.slot (E.src t))).legMat ⟨_, H.lt⟩ j x ≠ 0 → j < E.n := by
  obtain ⟨z, k, -, h, -, -, e⟩ := S.sum_words ok H ht (x := x)
  --> z k : ℕ;  h : k ≠ 0 → x < E.node (t + 1) % 256
  --> e : ∀ (F : ℕ → ℕ → ℝ), ∑ i ∈ H.words (E.src t) (E.nth t) x, F i (E.rest (E.src t) i) = ∑ w ∈ range k, F (listRank z w) (listRest z w)
  have h := h fun h => by simpa [h, ne_empty_of_mem hi] using e fun _ _ => 1
  --> h : x < E.node (t + 1) % 256
  obtain ⟨e, -, -, -, h2⟩ := nodeStat_spec (@node_succ E t) node_le
  --> e : E.node (t + 1) % 256 = E.find (E.term t) % 256
  --> h2 : E.find (E.term t) % 256 ≠ 0 → E.node (t + 1) / 536870912 = E.find (E.term t) / 67108864 ∧ E.node (t + 1) / 65536 % 8192 ≤ E.legs t / 281474976710656 ∧ min (if (if t + 1 ≤ E.first 1 then 0 else E.kind t) % 3 = 0 then E.find (E.term t) % 256 else BandHi (E.gg / 2) (E.find (E.term t) % 256 - 1) + 1) 128 ≤ E.node (t + 1) / 256 % 256
  obtain ⟨-, h2, h3⟩ := h2 (e ▸ h.ne_zero)
  --> h2 : E.node (t + 1) / 65536 % 8192 ≤ E.legs t / 281474976710656
  --> h3 : min (if (if t + 1 ≤ E.first 1 then 0 else E.kind t) % 3 = 0 then E.find (E.term t) % 256 else BandHi (E.gg / 2) (E.find (E.term t) % 256 - 1) + 1) 128 ≤ E.node (t + 1) / 256 % 256
  refine ⟨h.ne_zero, (Nat.sub_le ..).trans ((node_mono ht).2.trans h2), ?_⟩
  --> ⊢ x < E.n ∧ ∀ (j : ℕ), (slotOf (E.slot (E.src t))).legMat ⟨E.gg, ⋯⟩ j x ≠ 0 → j < E.n
  replace h3 : _ ≤ E.n := h3.trans (node_mono ht).1
  --> h3 : min (if (if t + 1 ≤ E.first 1 then 0 else E.kind t) % 3 = 0 then E.find (E.term t) % 256 else BandHi (E.gg / 2) (E.find (E.term t) % 256 - 1) + 1) 128 ≤ E.n
  obtain ⟨hi, -, hx⟩ := mem_filter.1 hi
  --> hi : i ∈ range (E.count (E.src t));  hx : sideWord (E.side (E.src t)) i ⟨E.gg, ⋯⟩ = x
  have h1 : x < 127 := by have := hx ▸ sideWord_lt ((mem_range.1 hi).trans_le S.count) (l := ⟨_, H.lt⟩); /-> this : x ≠ 0 → x < 127 ∧ x < letterCount (↑⟨E.gg, ⋯⟩ / 2) -/ omega
  obtain ⟨-, -, -, i, -, hi⟩ := valid ok ht
  --> hi✝¹ : i✝ ∈ H.words (E.src t) (E.nth t) x;  hi✝ : i✝ ∈ range (E.count (E.src t))
  --> hx : sideWord (E.side (E.src t)) i✝ ⟨E.gg, ⋯⟩ = x;  hi : E.first (E.kind t) + i = t
  rw [ite_eq_right_iff.2 fun h : t + 1 ≤ _ => (Nat.lt_one_iff.1 ((@first_mono E).reflect_lt (by omega))).symm, ← e] at h3
  --> h3 : min (if E.kind t % 3 = 0 then E.node (t + 1) % 256 else BandHi (E.gg / 2) (E.node (t + 1) % 256 - 1) + 1) 128 ≤ E.n
  have := BandHi_mono (k := E.gg / 2) (Nat.le_sub_one_of_lt h)
  --> this : BandHi (E.gg / 2) x ≤ BandHi (E.gg / 2) (E.node (t + 1) % 256 - 1)
  have := lt_BandHi (E.gg / 2) x
  --> this : x < BandHi (E.gg / 2) x
  have := BandHi_le (k := E.gg / 2) h1 (by simp [Pole])
  --> this : BandHi (E.gg / 2) x ≤ 127
  refine ⟨by split at h3 <;> omega, fun j hj => ?_⟩
  --> j : ℕ;  hj : (slotOf (E.slot (E.src t))).legMat ⟨E.gg, ⋯⟩ j x ≠ 0
  have := Cut.le_of_legMat hj
  --> this : j ≤ BandHi (↑⟨E.gg, ⋯⟩ / 2) x ∧ (¬(slotOf (E.slot (E.src t))).Lowers ⟨E.gg, ⋯⟩ → j ≤ x)
  simp only [(S.slot.kind _).1, term_spec ok ht] at this
  --> this : j ≤ BandHi (E.gg / 2) x ∧ (¬E.kind t % 3 ≠ 0 → j ≤ x)
  split at h3 <;> omega

theorem apx_values {W f R : ℝ} (hw : Fixed (E.weight t) W f) (hR : E.weight t / 2 ^ 64 ≤ R) (ha : a + i = t) :
    Apx (E.values_each a m x i) ((E.weight t / 2 : ℕ) + 2 ^ 63 * (W * ∑ i ∈ H.words (E.src t) (E.nth t) x, E.val δ (E.src t) i))
      (E.errors_each a m x i / 200 + ∑ i ∈ H.words (E.src t) (E.nth t) x, (R * E.slip δ (E.src t) i + (f / 2 + 42 * R) * |δ i|)) := by
  obtain ⟨z, k, le, -, hz, hk, e⟩ := S.sum_words ok H ht (x := x)
  --> z k : ℕ;  le : k ≤ z / 262144 % 262144
  --> hz : (if x < E.node (t + 1) % 256 then TrieSpan (E.node (t + 1) / 536870912 + x) else 0) = z
  --> hk : (if z / 262144 % 262144 = 0 then 0 else listCut z (E.count (E.src t))) = k
  --> e : ∀ (F : ℕ → ℕ → ℝ), ∑ i ∈ H.words (E.src t) (E.nth t) x, F i (E.rest (E.src t) i) = ∑ w ∈ range k, F (listRank z w) (listRest z w)
  have h (w) (hw : w < k) : listRank z w < E.count (E.src t) ∧ listRest z w = E.rest (E.src t) (listRank z w) := by
    have := e fun i c => if ¬(i < E.count (E.src t) ∧ c = E.rest (E.src t) i) then 1 else 0
    --> this : (∑ i ∈ H.words (E.src t) (E.nth t) x, if ¬(i < E.count (E.src t) ∧ E.rest (E.src t) i = E.rest (E.src t) i) then 1 else 0) = ∑ w ∈ range k, if ¬(listRank z w < E.count (E.src t) ∧ listRest z w = E.rest (E.src t) (listRank z w)) then 1 else 0
    rw [sum_eq_zero (by simp +contextual [Ok.words]), sum_boole, eq_comm, Nat.cast_eq_zero, card_filter_eq_zero_iff] at this
    --> this : ∀ x ∈ range k, ¬¬(listRank z x < E.count (E.src t) ∧ listRest z x = E.rest (E.src t) (listRank z x))
    exact not_not.1 (this w (mem_range.2 hw))
  have e (F : ℕ → ℝ) := e fun i _ => F i
  --> e : ∀ (F : ℕ → ℝ), ∑ i ∈ H.words (E.src t) (E.nth t) x, F i = ∑ w ∈ range k, F (listRank z w)
  have h1 := (e (|δ ·|)).ge.trans ((sum_le_sum_of_subset_of_nonneg (filter_subset ..) (by simp)).trans S.mass)
  --> h1 : ∑ w ∈ range k, |δ (listRank z w)| ≤ 1
  have h2 := sum_le_sum fun w hw => S.val_le H (h w (mem_range.1 hw)).1
  --> h2 : ∑ i ∈ range k, |E.val δ (E.src t) (listRank z i)| ≤ ∑ i ∈ range k, |δ (listRank z i)|
  have h3 := apx_chunks (fun w hw _ _ => S.apx_one H (h w hw).1 rfl (h w hw).2) (h2.trans h1)
  --> h3 : Apx (if k < 8 then 1152921504606846976 + E.chunk t (z / 68719476736) k - 1152921504606846976 * k else E.long t (z / 68719476736) k) (2 ^ 60 * (1 + ∑ w ∈ range k, E.val δ (E.src t) (listRank z w))) (∑ w ∈ range k, ((E.slip δ (E.src t) (listRank z w) + 1 + |δ (listRank z w)| * 42) / 8 + 2))
  generalize hy : ite (k < 8) _ _ = y at h3
  --> y : ℕ
  --> hy : (if k < 8 then 1152921504606846976 + E.chunk t (z / 68719476736) k - 1152921504606846976 * k else E.long t (z / 68719476736) k) = y
  --> h3 : Apx y (2 ^ 60 * (1 + ∑ w ∈ range k, E.val δ (E.src t) (listRank z w))) (∑ w ∈ range k, ((E.slip δ (E.src t) (listRank z w) + 1 + |δ (listRank z w)| * 42) / 8 + 2))
  have : E.values_each a m x i = if k = 0 then E.weight t / 2 else weigh (8 * y) (E.weight t) := by
    simp only [values_each, values_each_cell, values_each_k, Nat.div_one]; subst hy hk hz ha; rfl
  rw [this, show E.errors_each a m x i = z / 262144 % 262144 * (E.weight t / 4503599627370496 + 2) + 1024 by subst hz ha; rfl, e, e]
  --> ⊢ Apx (if k = 0 then E.weight t / 2 else weigh (8 * y) (E.weight t)) (↑(E.weight t / 2) + 2 ^ 63 * (W * ∑ w ∈ range k, E.val δ (E.src t) (listRank z w))) (↑(z / 262144 % 262144 * (E.weight t / 4503599627370496 + 2) + 1024) / 200 + ∑ w ∈ range k, (R * E.slip δ (E.src t) (listRank z w) + (f / 2 + 42 * R) * |δ (listRank z w)|))
  clear this hy hz hk
  split_ifs with h0
  --> h0 : k = 0  ⊢ Apx (E.weight t / 2) … …
  · exact (Apx.refl _).mono (by simp [h0]) (by rw [h0, sum_range_zero]; /-> ⊢ 0 ≤ ↑(z / 262144 % 262144 * (E.weight t / 4503599627370496 + 2) + 1024) / 200 + 0 -/ positivity)
  --> h0 : ¬k = 0  ⊢ Apx (weigh (8 * y) (E.weight t)) … …
  refine (Apx.weigh (.of_abs (le_of_eq_of_le (congrArg _ (by push_cast; ring)) (norm_mul_le_of_le (α := ℝ) (Nat.abs_ofNat (R := ℝ) 8).le h3.abs)))
    ((abs_sum_le_sum_abs ..).trans h2) h1 hw).mono rfl ?_
  --> ⊢ 3 + (OfNat.ofNat 8 * ∑ w ∈ range k, ((E.slip δ (E.src t) (listRank z w) + 1 + |δ (listRank z w)| * 42) / 8 + 2) + 1) * (↑(E.weight t) / 2 ^ 64) + (f * ∑ i ∈ range k, |δ (listRank z i)|) / 2 ≤ … + …
  have p : 0 ≤ ∑ w ∈ range k, E.slip δ (E.src t) (listRank z w) := sum_nonneg fun _ _ => le_max_right ..
  have w0 := (E.weight t).cast_nonneg (α := ℝ)
  --> w0 : 0 ≤ ↑(E.weight t)
  simp only [sum_add_distrib, ← sum_div, ← sum_mul, ← mul_sum, sum_const, card_range, nsmul_eq_mul]
  --> ⊢ 3 + (OfNat.ofNat 8 * ((∑ x ∈ range k, E.slip δ (E.src t) (listRank z x) + ↑k * 1 + (∑ i ∈ range k, |δ (listRank z i)|) * 42) / 8 + ↑k * 2) + 1) * (↑(E.weight t) / 2 ^ 64) + … ≤ … + (R * ∑ x ∈ range k, E.slip δ (E.src t) (listRank z x) + (f / 2 + 42 * R) * ∑ i ∈ range k, |δ (listRank z i)|)
  grw [← le, ← hR]
  --> ⊢ … ≤ ↑(k * (E.weight t / 4503599627370496 + 2) + 1024) / 200 + (↑(E.weight t) / 2 ^ 64 * … + (f / 2 + 42 * (↑(E.weight t) / 2 ^ 64)) * ∑ i ∈ range k, |δ (listRank z i)|)
  have := mul_le_mul_of_nonneg_left (lt_cast_div (E.weight t) 4503599627370496).le k.cast_nonneg
  --> this : ↑k * (↑(E.weight t) / ↑4503599627370496) ≤ ↑k * (↑(E.weight t / 4503599627370496) + 1)
  push_cast at this ⊢
  --> this : ↑k * (↑(E.weight t) / 4503599627370496) ≤ ↑k * (↑(E.weight t / 4503599627370496) + 1)
  --> ⊢ … ≤ (↑k * (↑(E.weight t / 4503599627370496) + 2) + 1024) / 200 + …
  linarith [k.cast_nonneg (α := ℝ), mul_le_mul_of_nonneg_left (Nat.one_le_cast_iff_ne_zero.2 h0) w0]

theorem adds : ∃ Φ, E.Adds t (fun x => E.ratio t * (v * hitWeight (hitAt (E.hits (E.src t) / 8) (E.nth t))) *
    ∑ i ∈ H.words (E.src t) (E.nth t) x, E.val δ (E.src t) i) Φ := by
  by_cases h0 : E.node (t + 1) % 256 = 0
  --> h0 : E.node (t + 1) % 256 = 0
  · simp only [fun x => sum_eq_zero (f := E.val δ (E.src t)) fun i hi => ((S.lt_n (x := x) ok H ht hi).1 h0).elim, mul_zero]
    --> ⊢ ∃ Φ, E.Adds t (fun x => 0) Φ
    refine ⟨0, by simp, fun _ => by rw [abs_zero]; positivity, fun a n x i e => (Apx.refl _).mono ?_ ?_, by simp; /-> ⊢ 0 ≤ ↑(E.ratios_each 1 E.common t) / 1048576 -/ positivity⟩
    --> a n x i : ℕ;  e : a + i = t  ⊢ ↑(E.values_each a n x i) = ↑(E.weight t / 2) + 2 ^ 63 * 0
    exacts [by simp [values_each, values_each_k, values_each_m, values_each_z, values_each_f, values_each_w, e, h0], by simp; /-> ⊢ 0 ≤ ↑(E.errors_each a n x i) / 200 -/ positivity]
  --> h0 : ¬E.node (t + 1) % 256 = 0
  have hr : Fixed _ (E.ratio t) 2 := fixed_RatioFix _
  --> hr : Fixed (RatioFix (E.legs t / 281474976710656 - E.common)) (E.ratio t) 2
  have hm := S.mant.hitMul (hitAt (E.hits (E.src t) / 8) (E.nth t))
  --> hm : Fixed (hitMul (E.par (E.src t * 4 + 1)) (hitAt (E.hits (E.src t) / 8) (E.nth t))) (v * hitWeight (hitAt (E.hits (E.src t) / 8) (E.nth t))) (44 + 24)
  have e : E.weight t = fixMul _ (hitMul (E.par (E.src t * 4 + 1)) (hitAt (E.hits (E.src t) / 8) (E.nth t))) := (if_neg h0).trans <|
    congrArg _ (ite_eq_right_iff.2 fun e => (if_pos (hit_plain (valid ok ht).2.1 e)).symm)
  --> e : E.weight t = fixMul (RatioFix (E.legs t / 281474976710656 - E.common)) (hitMul (E.par (E.src t * 4 + 1)) (hitAt (E.hits (E.src t) / 8) (E.nth t)))
  have hw : Fixed (E.weight t) _ _ := e ▸ fixMul_eq ▸ (hr.mul hm).pack
  --> hw : Fixed (E.weight t) (E.ratio t * (v * hitWeight (hitAt (E.hits (E.src t) / 8) (E.nth t)))) (2 + |E.ratio t| * (44 + 24) + 3 + 1)
  have e' := ratios_each.eq_1 E 1 E.common t
  --> e' : E.ratios_each 1 E.common t = min (E.node (t + 1) % 256) 1 * ((E.par (E.term t / 65536 * 4 + 3) * 1 + 80) * (RatioFix (E.legs t / 281474976710656 - E.common) / 17592186044416 + 2) + 8388608)
  generalize RatioFix _ = r, hitMul _ _ = m, E.ratio t * _ = W at *
  --> r m : ℕ;  W : ℝ;  hr : Fixed r (E.ratio t) 2
  --> hm : Fixed m (v * hitWeight (hitAt (E.hits (E.src t) / 8) (E.nth t))) (44 + 24)
  --> e : E.weight t = fixMul r m;  hw : Fixed (E.weight t) W (2 + |E.ratio t| * (44 + 24) + 3 + 1)
  --> e' : E.ratios_each 1 E.common t = min (E.node (t + 1) % 256) 1 * (… * (r / 17592186044416 + 2) + 8388608)
  --> ⊢ ∃ Φ, E.Adds t (fun x => W * ∑ i ∈ H.words (E.src t) (E.nth t) x, E.val δ (E.src t) i) Φ
  obtain ⟨R, hR⟩ : ∃ R : ℝ, R = ((r / 17592186044416 : ℕ) + 2) / 2 ^ 20 := ⟨_, rfl⟩
  have R0 : 0 ≤ R := by rw [hR]; /-> ⊢ 0 ≤ (↑(r / 17592186044416) + 2) / 2 ^ 20 -/ positivity
  have h1 : E.weight t ≤ r + 1 := by have := mulHi_le.trans (Nat.mul_le_mul_left r hm.1.le); rw [e, fixMul_eq]; /-> this : mulHi r m * 2 ^ 64 ≤ r * 2 ^ 64  ⊢ mulHi r m / 2 * 2 + (r + m) % 2 ≤ r + 1 -/ omega
  have h2 := (abs_sub_abs_le_abs_sub ..).trans ((abs_sub_comm ..).trans_le hr.err)
  --> h2 : |2 ^ 64 * E.ratio t| - |(-1) ^ r * ↑r| ≤ 2
  have h3 := lt_cast_div r 17592186044416
  --> h3 : ↑r / ↑17592186044416 < ↑(r / 17592186044416) + 1
  norm_num at h2 h3
  --> h2 : 18446744073709551616 * |E.ratio t| ≤ 2 + ↑r
  --> h3 : ↑r / 17592186044416 < ↑(r / 17592186044416) + 1
  rify at h1
  --> h1 : ↑(E.weight t) ≤ ↑r + 1
  replace hw := hw.mono rfl (f := 6 + 68 * R) (by linarith)
  --> hw : Near (E.weight t) (E.weight t) W (6 + 68 * R)
  have p (i) : 0 ≤ E.slip δ (E.src t) i := le_max_right ..
  have le (x) := norm_sum_le_of_le (E := ℝ) (H.words (E.src t) (E.nth t) x) fun i hi => S.val_le H (mem_range.1 (mem_of_mem_filter i hi))
  --> le : ∀ (x : ℕ), ‖∑ b ∈ H.words (E.src t) (E.nth t) x, E.val δ (E.src t) b‖ ≤ ∑ b ∈ H.words (E.src t) (E.nth t) x, |δ b|
  simp only [Real.norm_eq_abs] at le
  --> le : ∀ (x : ℕ), |…| ≤ …
  refine ⟨_, fun x => sum_nonneg fun i _ => by have := p i; positivity, fun x => ?_, fun _ _ _ _ => S.apx_values ok H ht (R := R) hw (by linarith), ?_⟩
  --> x : ℕ
  --> ⊢ |W * ∑ i ∈ H.words (E.src t) (E.nth t) x, E.val δ (E.src t) i| ≤ (↑(E.weight t / 2) + 64) / 2 ^ 63
  · have h := (abs_sub_abs_le_abs_sub ..).trans ((abs_sub_comm ..).trans_le hw.err)
    --> h : |2 ^ 64 * W| - |(-1) ^ E.weight t * ↑(E.weight t)| ≤ 6 + 68 * R
    have := lt_cast_div (E.weight t) 2
    --> this : ↑(E.weight t) / ↑2 < ↑(E.weight t / 2) + 1
    have := (Apx.floor r 17592186044416).2
    --> this : ↑(r / 17592186044416) ≤ ↑r / ↑17592186044416 - 1 / 2 + 1 / 2
    have : (r : ℝ) < 2 ^ 64 := mod_cast hr.1
    grw [abs_mul, le, Ok.words, sum_le_sum_of_subset_of_nonneg (filter_subset ..) (by simp), S.mass]
    --> ⊢ |W| * 1 ≤ (↑(E.weight t / 2) + 64) / 2 ^ 63
    norm_num at h; push_cast at *; /-> this✝¹ : ↑(E.weight t) / 2 < ↑(E.weight t / 2) + 1;  this✝ : ↑(r / 17592186044416) ≤ ↑r / 17592186044416 - 1 / 2 + 1 / 2;  h : 18446744073709551616 * |W| ≤ 6 + 68 * R + ↑(E.weight t) -/ linarith
  --> ⊢ ∑ x ∈ range 128, (∑ i ∈ H.words (E.src t) (E.nth t) x, (R * E.slip δ (E.src t) i + ((6 + 68 * R) / 2 + 42 * R) * |δ i|) + 4 * |…|) ≤ ↑(E.ratios_each 1 E.common t) / 1048576
  trans ∑ x ∈ range 128, ∑ i ∈ H.words (E.src t) (E.nth t) x, (R * E.slip δ (E.src t) i + (7 + 76 * R) * |δ i|)
  --> ⊢ … ≤ ∑ x ∈ range 128, ∑ i ∈ H.words (E.src t) (E.nth t) x, (R * E.slip δ (E.src t) i + (7 + 76 * R) * |δ i|)
  · refine sum_le_sum fun x _ => ?_
    --> x : ℕ;  x✝ : x ∈ range 128
    --> ⊢ ∑ i ∈ H.words (E.src t) (E.nth t) x, (R * E.slip δ (E.src t) i + ((6 + 68 * R) / 2 + 42 * R) * |δ i|) + 4 * |W * ∑ i ∈ H.words (E.src t) (E.nth t) x, E.val δ (E.src t) i| ≤ ∑ i ∈ H.words (E.src t) (E.nth t) x, (R * E.slip δ (E.src t) i + (7 + 76 * R) * |δ i|)
    grw [abs_mul, le, hw.le]; simp only [sum_add_distrib, ← mul_sum]; /-> ⊢ R * ∑ i ∈ H.words (E.src t) (E.nth t) x, E.slip δ (E.src t) i + ((6 + 68 * R) / 2 + 42 * R) * ∑ i ∈ H.words (E.src t) (E.nth t) x, |δ i| + 4 * (1 * ∑ i ∈ H.words (E.src t) (E.nth t) x, |δ i|) ≤ R * ∑ i ∈ H.words (E.src t) (E.nth t) x, E.slip δ (E.src t) i + (7 + 76 * R) * ∑ i ∈ H.words (E.src t) (E.nth t) x, |δ i| -/ linarith
  --> ⊢ ∑ x ∈ range 128, ∑ i ∈ H.words (E.src t) (E.nth t) x, (R * E.slip δ (E.src t) i + (7 + 76 * R) * |δ i|) ≤ …
  simp only [Ok.words, ← filter_filter, sum_fiberwise_eq_sum_filter]
  --> ⊢ ∑ i ∈ {a ∈ range (E.count (E.src t)) | sideCode (E.side (E.src t)) a % 128 ^ opens (sideMask (E.side (E.src t))) E.gg = E.stem (E.src t) (E.nth t)} with sideWord (E.side (E.src t)) i ⟨E.gg, ⋯⟩ ∈ range 128, … ≤ …
  grw [filter_filter, sum_le_sum_of_subset_of_nonneg (filter_subset ..) fun i _ _ => by have := p i; /-> i : ℕ;  x✝¹ : i ∈ range (E.count (E.src t));  x✝ : i ∉ {a ∈ range (E.count (E.src t)) | sideCode (E.side (E.src t)) a % 128 ^ opens (sideMask (E.side (E.src t))) E.gg = E.stem (E.src t) (E.nth t) ∧ sideWord (E.side (E.src t)) a ⟨E.gg, ⋯⟩ ∈ range 128};  this : 0 ≤ E.slip δ (E.src t) i  ⊢ 0 ≤ R * E.slip δ (E.src t) i + (7 + 76 * R) * |δ i| -/ positivity,
    sum_add_distrib, ← mul_sum, ← mul_sum, S.mass, S.err, e', min_eq_right (Nat.pos_of_ne_zero h0)]
  --> ⊢ R * ↑(E.par (E.src t * 4 + 3)) + (7 + 76 * R) * 1 ≤ ↑(1 * ((E.par (E.term t / 65536 * 4 + 3) * 1 + 80) * (r / 17592186044416 + 2) + 8388608)) / 1048576
  subst hR; push_cast [src]; /-> R0 : 0 ≤ (↑(r / 17592186044416) + 2) / 2 ^ 20;  hw : Near (E.weight t) (E.weight t) W (6 + 68 * ((↑(r / 17592186044416) + 2) / 2 ^ 20))  ⊢ (↑(r / 17592186044416) + 2) / 2 ^ 20 * ↑(E.par (E.term t / 65536 * 4 + 3)) + (7 + 76 * ((↑(r / 17592186044416) + 2) / 2 ^ 20)) * 1 ≤ 1 * ((↑(E.par (E.term t / 65536 * 4 + 3)) * 1 + 80) * (↑(r / 17592186044416) + 2) + 8388608) / 1048576 -/ linarith

end Source

variable (T : ∀ t < E.terms, E.Adds t (A t) (Φ t))
include T

theorem apx_acc (u : ℕ) : |E.cellSum u A| ≤ 1 ∧ Apx (E.acc (2 * u)) (2 ^ 63 * (1 + E.cellSum u A)) (E.acc (2 * u + 1) - 13 + E.cellSum u Φ) := by
  have e : 2 * u / 2 = u ∧ (2 * u + 1) / 2 = u ∧ 2 * u / 10 = u / 5 ∧ (2 * u + 1) / 10 = u / 5 ∧ ¬2 * u % 2 = 1 ∧ (2 * u + 1) % 2 = 1 := by omega
  simp only [acc, e, if_true, if_false, ← size.eq_1, cellSum]
  have hκ : u % 5 < 5 := by omega
  generalize u % 5 = κ, u / 5 = x at *
  --> κ x : ℕ;  e : 2 * u / 2 = u ∧ (2 * u + 1) / 2 = u ∧ 2 * u / 10 = x ∧ (2 * u + 1) / 10 = x ∧ …
  --> hκ : κ < 5
  --> ⊢ |∑ i ∈ range (E.size κ), A (E.first κ + i) x| ≤ 1 ∧ Apx (if E.size κ = 0 then 9223372036854775808 else offsetDiff (E.values (E.first κ) (E.size κ) x) (E.bias κ)) (2 ^ 63 * (1 + ∑ i ∈ range (E.size κ), A (E.first κ + i) x)) (↑(E.errors (E.first κ) (E.size κ) x / 200 + 14) - 13 + ∑ i ∈ range (E.size κ), Φ (E.first κ + i) x)
  replace T {i} (hi) := T _ (sorted (i := i) ok hκ hi rfl).1
  --> T : ∀ {i : ℕ}, i < E.size κ → E.Adds (E.first κ + i) (A (E.first κ + i)) (Φ (E.first κ + i))
  have h1 := (Apx.sum fun i hi => (T hi).apx _ (E.size κ) x i rfl).abs
  --> h1 : |↑(∑ i ∈ range (E.size κ), E.values_each (E.first κ) (E.size κ) x i) - ∑ i ∈ range (E.size κ), (↑(E.weight (E.first κ + i) / 2) + 2 ^ 63 * A (E.first κ + i) x)| ≤ ∑ i ∈ range (E.size κ), (↑(E.errors_each (E.first κ) (E.size κ) x i) / 200 + Φ (E.first κ + i) x)
  have h2 := norm_sum_le_of_le (E := ℝ) _ fun i hi => (T (mem_range.1 hi)).le x
  --> h2 : ‖∑ b ∈ range (E.size κ), A (E.first κ + b) x‖ ≤ ∑ b ∈ range (E.size κ), (↑(E.weight (E.first κ + b) / 2) + 64) / 2 ^ 63
  have h3 : E.bias κ + 64 * E.size κ ≤ 2 ^ 63 := by
    have := sum_eq_zero_iff.1 (ite_ne_right_iff.1 ok).1.2 κ (mem_range.2 hκ)
    --> this : E.faults κ + (E.bias κ + 64 * E.terms) / 9223372036854775808 = 0
    have : _ ≤ E.terms := first_succ ▸ first_mono hκ
    --> this : E.first κ + E.size κ ≤ E.terms
    omega
  have h4 := lt_cast_div (E.errors (E.first κ) (E.size κ) x) 200
  --> h4 : ↑(E.errors (E.first κ) (E.size κ) x) / ↑200 < ↑(E.errors (E.first κ) (E.size κ) x / 200) + 1
  have h5 := sum_nonneg fun i hi => (T (mem_range.1 hi)).pos x
  --> h5 : 0 ≤ ∑ i ∈ range (E.size κ), Φ (E.first κ + i) x
  simp only [← sum_div, sum_add_distrib, ← mul_sum, ← Nat.cast_sum, ← errors.eq_1, ← values.eq_1, sum_const, card_range, nsmul_eq_mul, Real.norm_eq_abs, abs_le,
    show ∑ i ∈ range (E.size κ), E.weight (E.first κ + i) / 2 = E.bias κ from rfl] at h1 h2
  --> h1 : -(↑(E.errors (E.first κ) (E.size κ) x) / 200 + ∑ x_1 ∈ range (E.size κ), Φ (E.first κ + x_1) x) ≤ ↑(E.values (E.first κ) (E.size κ) x) - (↑(E.bias κ) + 2 ^ 63 * ∑ i ∈ range (E.size κ), A (E.first κ + i) x) ∧ ↑(E.values (E.first κ) (E.size κ) x) - (↑(E.bias κ) + 2 ^ 63 * ∑ i ∈ range (E.size κ), A (E.first κ + i) x) ≤ ↑(E.errors (E.first κ) (E.size κ) x) / 200 + ∑ x_1 ∈ range (E.size κ), Φ (E.first κ + x_1) x
  --> h2 : -((↑(E.bias κ) + ↑(E.size κ) * 64) / 2 ^ 63) ≤ … ∧ ∑ b ∈ range (E.size κ), A (E.first κ + b) x ≤ (↑(E.bias κ) + ↑(E.size κ) * 64) / 2 ^ 63
  rify at h3 h4
  --> h4 : ↑(E.errors (E.first κ) (E.size κ) x) / 200 < ↑(E.errors (E.first κ) (E.size κ) x / 200) + 1
  --> h3 : ↑(E.bias κ) + 64 * ↑(E.size κ) ≤ 2 ^ 63
  refine ⟨abs_le.2 ⟨by linarith, by linarith⟩, ?_⟩
  --> ⊢ Apx (if E.size κ = 0 then 9223372036854775808 else offsetDiff (E.values (E.first κ) (E.size κ) x) (E.bias κ)) (2 ^ 63 * (1 + ∑ i ∈ range (E.size κ), A (E.first κ + i) x)) (↑(E.errors (E.first κ) (E.size κ) x / 200 + 14) - 13 + ∑ i ∈ range (E.size κ), Φ (E.first κ + i) x)
  split_ifs with h
  --> h : E.size κ = 0  ⊢ Apx 9223372036854775808 … …
  · exact .of_abs (by norm_num [h]; /-> ⊢ 13 ≤ ↑(E.errors (E.first κ) 0 x / 200) + 14 -/ linarith [(E.errors (E.first κ) 0 x / 200).cast_nonneg (α := ℝ)])
  --> h : ¬E.size κ = 0  ⊢ Apx (offsetDiff (E.values (E.first κ) (E.size κ) x) (E.bias κ)) … …
  rw [show ∀ x y, offsetDiff x y = 2 ^ 63 + x - y by unfold offsetDiff; /-> ⊢ ∀ (x y : ℕ), 9223372036854775808 + (x - y) - (y - x) = 2 ^ 63 + x - y -/ omega]
  --> ⊢ Apx (2 ^ 63 + E.values (E.first κ) (E.size κ) x - E.bias κ) … …
  exact .trunc (by push_cast [abs_le]; constructor <;> linarith) (by linarith)

theorem apx_out (h0 : j ≠ 0) (hj : j < 128) (hA : ∀ t < E.terms, ∀ x, A t x ≠ 0 → x < E.n) :
    |∑ u ∈ range 640, 2 ^ 59 * (E.gateMat j u * E.cellSum u A) - (-1 : ℝ) ^ E.v j * (E.v j / 2 : ℕ)| ≤ E.e j := by
  let w (u) := GateStep (640 * (128 * (E.gg / 2) + j) + u)
  let F (u) := E.cellSum u fun t x => Φ t x + 4 * |A t x|
  let s := Ico (5 * BandLo (E.gg / 2) j) (5 * min (BandHi (E.gg / 2) j + 1) E.n)
  have hs : s ⊆ range 640 := fun u h => by have : E.n ≤ 128 := node_le; have := mem_Ico.1 h; rw [mem_range]; /-> u : ℕ;  h : u ∈ s;  this : 5 * BandLo (E.gg / 2) j ≤ u ∧ u < 5 * min (BandHi (E.gg / 2) j + 1) E.n  ⊢ u < 640 -/ omega
  have lt {u i} (hi : i ∈ range (E.size (u % 5))) := (sorted ok (by omega) (mem_range.1 hi) rfl).1
  --> lt : ∀ {u i : ℕ}, i ∈ range (E.size (u % 5)) → E.first (u % 5) + i < E.terms
  have e (b) : E.gather j b = ∑ u ∈ s, if b = 0 then w u / 32 else if b = 1 then weigh (E.acc (2 * u)) (w u) / 16 else min (w u) 1 * (E.acc (2 * u + 1) + 16) := by
    trans ∑ u ∈ s, if b = 0 then w u / 32 else if w u = 0 then 0 else if b = 1 then weigh (E.acc (2 * u)) (w u) / 16 else E.acc (2 * u + 1) + 16
    --> ⊢ E.gather j b = ∑ u ∈ s, if b = 0 then w u / 32 else if w u = 0 then 0 else if b = 1 then weigh (E.acc (2 * u)) (w u) / 16 else E.acc (2 * u + 1) + 16
    · rw [sum_Ico_eq_sum_range]; /-> ⊢ E.gather j b = ∑ k ∈ range (5 * min (BandHi (E.gg / 2) j + 1) E.n - 5 * BandLo (E.gg / 2) j), if b = 0 then w (5 * BandLo (E.gg / 2) j + k) / 32 else if w (5 * BandLo (E.gg / 2) j + k) = 0 then 0 else if b = 1 then weigh (E.acc (2 * (5 * BandLo (E.gg / 2) j + k))) (w (5 * BandLo (E.gg / 2) j + k)) / 16 else E.acc (2 * (5 * BandLo (E.gg / 2) j + k) + 1) + 16 -/ rfl
    --> ⊢ (∑ u ∈ s, if b = 0 then w u / 32 else if w u = 0 then 0 else if b = 1 then weigh (E.acc (2 * u)) (w u) / 16 else E.acc (2 * u + 1) + 16) = …
    · exact sum_congr rfl fun u _ => by cases w u <;> simp [weigh, mulHi]
  have p (u) : 0 ≤ E.cellSum u Φ := sum_nonneg fun i hi => (T _ (lt hi)).pos _
  have f (u) : E.cellSum u Φ + 4 * |E.cellSum u A| ≤ F u := by simp only [F, cellSum, sum_add_distrib, ← mul_sum]; /-> ⊢ ∑ i ∈ range (E.size (u % 5)), Φ (E.first (u % 5) + i) (u / 5) + 4 * |∑ i ∈ range (E.size (u % 5)), A (E.first (u % 5) + i) (u / 5)| ≤ ∑ i ∈ range (E.size (u % 5)), Φ (E.first (u % 5) + i) (u / 5) + 4 * ∑ i ∈ range (E.size (u % 5)), |A (E.first (u % 5) + i) (u / 5)| -/ grw [abs_sum_le_sum_abs]
  have h1 : ∑ u ∈ s, F u ≤ E.fixed + 1 := by
    grw [sum_le_sum_of_subset_of_nonneg hs fun u _ _ => by grw [← f, ← p]; positivity, sum_cellSum, sum_le_sum fun t ht => (T t (mem_range.1 ht)).total,
      fixed, Nat.cast_succ, ← lt_cast_div, ratios, Nat.cast_sum, sum_div]; /-> ⊢ ∑ i ∈ range E.terms, ↑(E.ratios_each 1 E.common i) / 1048576 ≤ ∑ i ∈ range E.terms, ↑(E.ratios_each 1 E.common i) / ↑1048576 + 1 -/ simp
  have : (-1 : ℝ) ^ E.v j * (E.v j / 2 : ℕ) = E.gather j 1 - E.gather j 0 := by
    simp only [Fibre.v, if_neg h0]
    --> ⊢ ((-1) ^ if E.gather j 1 < E.gather j 0 then 2 * (E.gather j 0 - E.gather j 1) + 1 else 2 * (E.gather j 1 - E.gather j 0)) * ↑((if E.gather j 1 < E.gather j 0 then 2 * (E.gather j 0 - E.gather j 1) + 1 else 2 * (E.gather j 1 - E.gather j 0)) / 2) = ↑(E.gather j 1) - ↑(E.gather j 0)
    split_ifs with h
    --> h : E.gather j 1 < E.gather j 0
    --> ⊢ (-1) ^ (2 * (E.gather j 0 - E.gather j 1) + 1) * ↑((2 * (E.gather j 0 - E.gather j 1) + 1) / 2) = ↑(E.gather j 1) - ↑(E.gather j 0)
    exacts [by simp [Nat.mul_add_div, pow_succ, h.le], by simp [not_lt.1 h]]
  rw [this, ← sum_subset hs fun u hu h => by_contra fun e => h ?_]
  swap
  --> u : ℕ;  hu : u ∈ range 640;  h : u ∉ s;  e : ¬2 ^ 59 * (E.gateMat j u * E.cellSum u A) = 0  ⊢ u ∈ s
  · obtain ⟨h1, h2⟩ := mul_ne_zero_iff.1 (right_ne_zero_of_mul e)
    --> h1 : E.gateMat j u ≠ 0;  h2 : E.cellSum u A ≠ 0
    obtain ⟨i, hi, h⟩ := exists_ne_zero_of_sum_ne_zero h2
    --> i : ℕ;  hi : i ∈ range (E.size (u % 5));  h : A (E.first (u % 5) + i) (u / 5) ≠ 0
    have := And.intro (hA _ (lt hi) _ h) (gateMat_ne_zero h0 hj (mem_range.1 hu) h1)
    --> this : u / 5 < E.n ∧ BandLo (E.gg / 2) j ≤ u / 5 ∧ u / 5 ≤ BandHi (E.gg / 2) j
    rw [mem_Ico]; /-> ⊢ 5 * BandLo (E.gg / 2) j ≤ u ∧ u < 5 * min (BandHi (E.gg / 2) j + 1) E.n -/ omega
  --> ⊢ |∑ x ∈ s, 2 ^ 59 * (E.gateMat j x * E.cellSum x A) - (↑(E.gather j 1) - ↑(E.gather j 0))| ≤ ↑(E.e j)
  refine le_trans (b := (E.gather j 2 + ∑ u ∈ s, F u - 1) / 16 + 1 / 16) ?_ (by
    --> ⊢ (↑(E.gather j 2) + ∑ u ∈ s, F u - 1) / 16 + 1 / 16 ≤ ↑(E.e j)
    have := Nat.mono_cast (α := ℝ) (show E.gather j 2 + E.fixed + 1 ≤ 16 * E.e j by rw [Fibre.e, if_neg h0]; omega); push_cast at this; /-> this : ↑(E.gather j 2) + ↑E.fixed + 1 ≤ 16 * ↑(E.e j) -/ linarith)
  --> ⊢ … ≤ (↑(E.gather j 2) + ∑ u ∈ s, F u - 1) / 16 + 1 / 16
  simp +decide only [← add_div, sub_add_cancel, e, if_true, if_false, Nat.cast_sum, ← sum_add_distrib, ← sum_sub_distrib, sum_div]
  --> ⊢ |∑ x ∈ s, (… - (↑(weigh (E.acc (2 * x)) (w x) / 16) - ↑(w x / 32)))| ≤ ∑ i ∈ s, (↑(min (w i) 1 * (E.acc (2 * i + 1) + 16)) + F i) / 16
  refine norm_sum_le_of_le (E := ℝ) _ fun u hu => ?_
  --> u : ℕ;  hu : u ∈ s
  --> ⊢ ‖2 ^ 59 * (E.gateMat j u * E.cellSum u A) - (↑(weigh (E.acc (2 * u)) (w u) / 16) - ↑(w u / 32))‖ ≤ (↑(min (w u) 1 * (E.acc (2 * u + 1) + 16)) + F u) / 16
  have hw : Fixed (w u) (E.gateMat j u) 8 := by
    obtain ⟨t, e⟩ : ∃ t, 640 * (128 * (E.gg / 2) + j) + u = t := ⟨_, rfl⟩
    have : t / 640 % 128 = j ∧ t % 5 = u % 5 ∧ t / 81920 = E.gg / 2 ∧ t % 640 = u := by have := mem_range.1 (hs hu); clear * - this e hj; /-> this : u < 640 -/ omega
    simpa only [w, e, GateStep, this, gateMat, stepRow, ← mul_assoc, Nat.reduceMul] using fixed_StepFix _
  obtain ⟨h1, h2⟩ := apx_acc ok T u
  --> h1 : |E.cellSum u A| ≤ 1
  --> h2 : Apx (E.acc (2 * u)) (2 ^ 63 * (1 + E.cellSum u A)) (↑(E.acc (2 * u + 1)) - 13 + E.cellSum u Φ)
  obtain ⟨⟨_, _⟩, ⟨_, _⟩, ⟨_, _⟩, ⟨_, _⟩, _, _⟩ : _ ∧ _ ∧ _ ∧ _ ∧ _ := ⟨h2.weigh le_rfl h1 hw, Apx.floor (weigh (E.acc (2 * u)) (w u)) 16, Apx.floor (w u) 32, Apx.floor (w u) 2,
    abs_le.1 (norm_mul_le_of_le (α := ℝ) hw.3 (le_refl |E.cellSum u A|))⟩
  --> lo✝³ : ↑(w u / 2) + 2 ^ 63 * (E.gateMat j u * E.cellSum u A) - (3 + (↑(E.acc (2 * u + 1)) - 13 + E.cellSum u Φ + 1) * (↑(w u) / 2 ^ 64) + 8 * |E.cellSum u A| / 2) ≤ ↑(weigh (E.acc (2 * u)) (w u))
  --> hi✝³ : ↑(weigh (E.acc (2 * u)) (w u)) ≤ ↑(w u / 2) + 2 ^ 63 * (E.gateMat j u * E.cellSum u A) + (3 + (↑(E.acc (2 * u + 1)) - 13 + E.cellSum u Φ + 1) * (↑(w u) / 2 ^ 64) + 8 * |E.cellSum u A| / 2)
  --> lo✝² : ↑(weigh (E.acc (2 * u)) (w u)) / ↑16 - 1 / 2 - 1 / 2 ≤ ↑(weigh (E.acc (2 * u)) (w u) / 16)
  --> hi✝² : ↑(weigh (E.acc (2 * u)) (w u) / 16) ≤ ↑(weigh (E.acc (2 * u)) (w u)) / ↑16 - 1 / 2 + 1 / 2
  --> lo✝¹ : ↑(w u) / ↑32 - 1 / 2 - 1 / 2 ≤ ↑(w u / 32);  hi✝¹ : ↑(w u / 32) ≤ ↑(w u) / ↑32 - 1 / 2 + 1 / 2
  --> lo✝ : ↑(w u) / ↑2 - 1 / 2 - 1 / 2 ≤ ↑(w u / 2);  hi✝ : ↑(w u / 2) ≤ ↑(w u) / ↑2 - 1 / 2 + 1 / 2
  --> left✝ : -(8 * |E.cellSum u A|) ≤ ((-1) ^ w u * ↑(w u) - 2 ^ 64 * E.gateMat j u) * E.cellSum u A
  --> right✝ : ((-1) ^ w u * ↑(w u) - 2 ^ 64 * E.gateMat j u) * E.cellSum u A ≤ 8 * |E.cellSum u A|
  have := mul_le_of_le_one_right (add_nonneg ((abs_nonneg _).trans h2.abs) zero_le_one) (div_le_one_of_le₀ (a := (w u : ℝ)) (b := 2 ^ 64) (mod_cast hw.1.le) (by simp))
  --> this : (↑(E.acc (2 * u + 1)) - 13 + E.cellSum u Φ + 1) * (↑(w u) / 2 ^ 64) ≤ ↑(E.acc (2 * u + 1)) - 13 + E.cellSum u Φ + 1
  obtain e | e := (w u).eq_zero_or_pos
  --> e : w u = 0
  · simp only [e, show ∀ y, weigh y 0 = 0 by simp [weigh, mulHi], Nat.zero_div, Nat.zero_min, zero_mul, Nat.cast_zero] at *
    --> hw : Fixed 0 (E.gateMat j u) 8;  lo✝³ : 0 + … - (3 + … * (0 / 2 ^ 64) + 8 * |E.cellSum u A| / 2) ≤ 0
    --> hi✝³ : 0 ≤ 0 + … + (3 + … * (0 / 2 ^ 64) + 8 * |E.cellSum u A| / 2)
    --> lo✝² : 0 / ↑16 - 1 / 2 - 1 / 2 ≤ 0;  hi✝² : 0 ≤ 0 / ↑16 - 1 / 2 + 1 / 2
    --> lo✝¹ : 0 / ↑32 - 1 / 2 - 1 / 2 ≤ 0;  hi✝¹ : 0 ≤ 0 / ↑32 - 1 / 2 + 1 / 2
    --> lo✝ : 0 / ↑2 - 1 / 2 - 1 / 2 ≤ 0;  hi✝ : 0 ≤ 0 / ↑2 - 1 / 2 + 1 / 2
    --> left✝ : -(8 * |E.cellSum u A|) ≤ ((-1) ^ 0 * 0 - 2 ^ 64 * E.gateMat j u) * E.cellSum u A
    --> right✝ : ((-1) ^ 0 * 0 - 2 ^ 64 * E.gateMat j u) * E.cellSum u A ≤ 8 * |E.cellSum u A|
    --> this : (↑(E.acc (2 * u + 1)) - 13 + E.cellSum u Φ + 1) * (0 / 2 ^ 64) ≤ ↑(E.acc (2 * u + 1)) - 13 + E.cellSum u Φ + 1
    --> e : True  ⊢ ‖2 ^ 59 * (E.gateMat j u * E.cellSum u A) - (0 - 0)‖ ≤ (0 + F u) / 16
    exact abs_le.2 ⟨by linarith [f u, p u], by linarith [f u, p u]⟩
  --> e : w u > 0
  · rw [min_eq_right e]; push_cast at *
    --> lo✝² : ↑(weigh (E.acc (2 * u)) (w u)) / 16 - 1 / 2 - 1 / 2 ≤ ↑(weigh (E.acc (2 * u)) (w u) / 16)
    --> hi✝² : ↑(weigh (E.acc (2 * u)) (w u) / 16) ≤ ↑(weigh (E.acc (2 * u)) (w u)) / 16 - 1 / 2 + 1 / 2
    --> lo✝¹ : ↑(w u) / 32 - 1 / 2 - 1 / 2 ≤ ↑(w u / 32);  hi✝¹ : ↑(w u / 32) ≤ ↑(w u) / 32 - 1 / 2 + 1 / 2
    --> lo✝ : ↑(w u) / 2 - 1 / 2 - 1 / 2 ≤ ↑(w u / 2);  hi✝ : ↑(w u / 2) ≤ ↑(w u) / 2 - 1 / 2 + 1 / 2
    --> ⊢ … ≤ (1 * (↑(E.acc (2 * u + 1)) + 16) + F u) / 16
    exact abs_le.2 ⟨by linarith [f u, p u], by linarith [f u, p u]⟩

omit T in
theorem Ok.spec (H : E.Ok) {δ : ℕ → ℕ → ℝ} {v : ℕ → ℝ} (S : ∀ k < E.srcs, E.slot k ≠ 0 → E.Source (δ k) k (v k)) {u : ℝ} (hj : j ≠ 0)
    (hu : (7 / 8) ^ 768 * E.s * u = ∑ k ∈ range E.srcs, 2 ^ 64 * v k * (7 / 8) ^ E.par (k * 4 + 2) * ∑ i ∈ range (E.count k),
      (slotOf (E.slot k)).mix (E.gg + 1) (update (E.gcur ·) ⟨_, H.lt⟩ j) (sideWord (E.side k) i) * δ k i) :
    if j < E.n then |u - (-1) ^ E.v j * (E.v j / 2 : ℕ)| ≤ E.e j else u = 0 := by
  have e (k) (hk : k < E.srcs) := (em' _).elim ((S k hk ·|>.sum_mix H ‹_› j)) fun h => by simp [hits_eq, count, h]
  --> e : ∀ k < E.srcs, ∑ i ∈ range (E.count k), (slotOf (E.slot k)).mix (E.gg + 1) (update (fun x => E.gcur ↑x) ⟨E.gg, ⋯⟩ j) (sideWord (E.side k) i) * δ k i = ∑ h ∈ range (E.hits k / 4503599627370496), (∏ r ∈ range (E.depth k), E.unit k r) * (hitWeight (hitAt (E.hits k / 8) h) * ∑ x ∈ range 128, (slotOf (E.slot k)).legMat ⟨E.gg, ⋯⟩ j x * ∑ i ∈ H.words k h x, E.val (δ k) k i)
  rw [sum_congr rfl fun k hk => by rw [e k (mem_range.1 hk), mul_sum], sum_terms ok] at hu
  --> hu : (7 / 8) ^ 768 * E.s * u = ∑ t ∈ range E.terms, 2 ^ 64 * v (E.src t) * (7 / 8) ^ E.par (E.src t * 4 + 2) * ((∏ r ∈ range (E.depth (E.src t)), E.unit (E.src t) r) * (hitWeight (hitAt (E.hits (E.src t) / 8) (E.nth t)) * ∑ x ∈ range 128, (slotOf (E.slot (E.src t))).legMat ⟨E.gg, ⋯⟩ j x * ∑ i ∈ H.words (E.src t) (E.nth t) x, E.val (δ (E.src t)) (E.src t) i))
  clear e
  replace S {t} (ht : t < E.terms) := S _ (valid ok ht).1 (term_spec ok ht).1
  --> S : ∀ {t : ℕ}, t < E.terms → E.Source (δ (E.src t)) (E.src t) (v (E.src t))
  choose! Φ T using fun t ht => (@S t ht).adds ok H ht
  --> Φ : ℕ → ℕ → ℝ
  --> T : ∀ t < E.terms, E.Adds t (fun x => E.ratio t * (v (E.src t) * hitWeight (hitAt (E.hits (E.src t) / 8) (E.nth t))) * ∑ i ∈ H.words (E.src t) (E.nth t) x, E.val (δ (E.src t)) (E.src t) i) (Φ t)
  let A (t x) := E.ratio t * (v (E.src t) * hitWeight (hitAt (E.hits (E.src t) / 8) (E.nth t))) * ∑ i ∈ H.words (E.src t) (E.nth t) x, E.val (δ (E.src t)) (E.src t) i
  have hA {t x} (ht : t < E.terms) (h : A t x ≠ 0) := (exists_ne_zero_of_sum_ne_zero (right_ne_zero_of_mul h)).elim fun i h => ((S ht).lt_n ok H ht h.1).2.2
  --> hA : ∀ {t x : ℕ}, t < E.terms → A t x ≠ 0 → x < E.n ∧ ∀ (j : ℕ), (slotOf (E.slot (E.src t))).legMat ⟨E.gg, ⋯⟩ j x ≠ 0 → j < E.n
  obtain rfl : u = ∑ t ∈ range E.terms, ∑ x ∈ range 128, 2 ^ 59 * ((slotOf (E.slot (E.src t))).legMat ⟨_, H.lt⟩ j x * A t x) := by
    refine mul_left_cancel₀ (by unfold s Scale; positivity) (hu.trans ?_)
    --> ⊢ ∑ t ∈ range E.terms, 2 ^ 64 * v (E.src t) * (7 / 8) ^ E.par (E.src t * 4 + 2) * ((∏ r ∈ range (E.depth (E.src t)), E.unit (E.src t) r) * (hitWeight (hitAt (E.hits (E.src t) / 8) (E.nth t)) * ∑ x ∈ range 128, … * ∑ i ∈ H.words (E.src t) (E.nth t) x, E.val (δ (E.src t)) (E.src t) i)) = (7 / 8) ^ 768 * E.s * ∑ t ∈ range E.terms, ∑ x ∈ range 128, 2 ^ 59 * ((slotOf (E.slot (E.src t))).legMat ⟨E.gg, ⋯⟩ j x * A t x)
    simp only [A, mul_sum]
    have (a b c d e f g s m : ℝ) (h : b * c = f * (s / 32) * g) : 2 ^ 64 * a * b * (c * (d * (m * e))) = f * s * (2 ^ 59 * (m * (g * (a * d) * e))) := by
      linear_combination 2 ^ 64 * a * d * e * m * h
    refine sum_congr rfl fun t ht => sum_congr rfl fun x _ => sum_congr rfl fun i hi => this _ _ _ _ _ _ _ _ _ ?_
    --> t : ℕ;  ht : t ∈ range E.terms;  x : ℕ;  x✝ : x ∈ range 128;  i : ℕ
    --> hi : i ∈ H.words (E.src t) (E.nth t) x
    --> ⊢ (7 / 8) ^ E.par (E.src t * 4 + 2) * ∏ r ∈ range (E.depth (E.src t)), E.unit (E.src t) r = (7 / 8) ^ 768 * (E.s / 32) * E.ratio t
    rw [mem_range] at ht
    --> ht : t < E.terms
    exact (S ht).scale ((S ht).lt_n ok H ht hi).2.1
  --> hu : (7 / 8) ^ 768 * E.s * ∑ t ∈ range E.terms, ∑ x ∈ range 128, 2 ^ 59 * (… * A t x) = ∑ t ∈ range E.terms, 2 ^ 64 * v (E.src t) * (7 / 8) ^ E.par (E.src t * 4 + 2) * ((∏ r ∈ range (E.depth (E.src t)), E.unit (E.src t) r) * (hitWeight (hitAt (E.hits (E.src t) / 8) (E.nth t)) * ∑ x ∈ range 128, (slotOf (E.slot (E.src t))).legMat ⟨E.gg, ⋯⟩ j x * …))
  --> ⊢ if j < E.n then |∑ t ∈ range E.terms, ∑ x ∈ range 128, 2 ^ 59 * ((slotOf (E.slot (E.src t))).legMat ⟨E.gg, ⋯⟩ j x * A t x) - (-1) ^ E.v j * ↑(E.v j / 2)| ≤ ↑(E.e j) else ∑ t ∈ range E.terms, ∑ x ∈ range 128, 2 ^ 59 * ((slotOf (E.slot (E.src t))).legMat ⟨E.gg, ⋯⟩ j x * A t x) = 0
  clear hu
  split_ifs with hn
  swap
  --> hn : ¬j < E.n
  --> ⊢ ∑ t ∈ range E.terms, ∑ x ∈ range 128, 2 ^ 59 * ((slotOf (E.slot (E.src t))).legMat ⟨E.gg, ⋯⟩ j x * A t x) = 0
  · exact sum_eq_zero fun t ht => sum_eq_zero fun x _ => mul_eq_zero_of_right _ <| by_contra fun h =>
      hn ((hA (mem_range.1 ht) (right_ne_zero_of_mul h)).2 j (left_ne_zero_of_mul h))
  --> hn : j < E.n
  --> ⊢ |∑ t ∈ range E.terms, ∑ x ∈ range 128, 2 ^ 59 * ((slotOf (E.slot (E.src t))).legMat ⟨E.gg, ⋯⟩ j x * A t x) - (-1) ^ E.v j * ↑(E.v j / 2)| ≤ ↑(E.e j)
  replace hn := hn.trans_le node_le
  --> hn : j < 128
  refine le_of_eq_of_le (congrArg (|· - _|) ?_) (apx_out (A := A) ok T hj hn fun t ht x h => (hA ht h).1)
  --> ⊢ … = ∑ u ∈ range 640, 2 ^ 59 * (E.gateMat j u * E.cellSum u A)
  simp only [← sum_cellSum, cellSum, mul_sum]
  --> ⊢ ∑ u ∈ range 640, ∑ x ∈ range (E.size (u % 5)), 2 ^ 59 * ((slotOf (E.slot (E.src (E.first (u % 5) + x)))).legMat ⟨E.gg, ⋯⟩ j (u / 5) * A (E.first (u % 5) + x) (u / 5)) = ∑ x ∈ range 640, ∑ i ∈ range (E.size (x % 5)), 2 ^ 59 * (E.gateMat j x * A (E.first (x % 5) + i) (x / 5))
  refine sum_congr rfl fun u hu => sum_congr rfl fun i hi => ?_
  --> u : ℕ;  hu : u ∈ range 640;  i : ℕ;  hi : i ∈ range (E.size (u % 5))
  --> ⊢ 2 ^ 59 * ((slotOf (E.slot (E.src (E.first (u % 5) + i)))).legMat ⟨E.gg, ⋯⟩ j (u / 5) * A (E.first (u % 5) + i) (u / 5)) = 2 ^ 59 * (E.gateMat j u * A (E.first (u % 5) + i) (u / 5))
  rw [mem_range] at hu hi
  --> hu : u < 640;  hi : i < E.size (u % 5)
  obtain ⟨ht, -, e, -⟩ := sorted ok (by omega) hi rfl
  --> ht : E.first (u % 5) + i < E.terms;  e : E.kind (E.first (u % 5) + i) = u % 5
  rw [legMat_eq_stepMat (S ht).slot hn (by omega), (term_spec ok ht).2.1, e, gateMat_eq (by omega) hn (by omega) rfl rfl]

end

end W.Fibre
end

section -- W.Kern
/-! # The kernels that multiply a row by a vector -/

namespace W.Vecs

open Finset Numerics W.Bulk

noncomputable section

variable {E : Vecs} {b c i j k m n p t u v w x dm : ℕ} {X : ℕ → ℕ}

/-- The number that a word of `vec` stands for, ... -/
def num (x : ℕ) : ℝ := x / 2 ^ 63 - 1

abbrev times (E : Vecs) (v : ℕ) (e : ℝ) (j : ℕ) : ℝ := e * num (E.vec (4 * v + j))

/-- ... and what the body sees of it. -/
abbrev rough (E : Vecs) (v : ℕ) (e : ℝ) (j : ℕ) : ℝ := e * ((E.vec (4 * v + j) / 1048576 : ℕ) / 2 ^ 43 - 1)

theorem abs_num_le (h : x < 2 ^ 64) : |num x| ≤ 1 := by
  rify at h; rw [num, abs_le]; /-> h : ↑x < 2 ^ 64  ⊢ -1 ≤ ↑x / 2 ^ 63 - 1 ∧ ↑x / 2 ^ 63 - 1 ≤ 1 -/ constructor <;> linarith [x.cast_nonneg (α := ℝ)]

theorem ahead_eq : (if n ≤ x + n then x + n else n) = x + n := if_pos le_add_self

theorem ahead_eq' (h : k < 256) : (let y := (x + x) / 2 + n + k % 256; if n ≤ y then y else n) = x + k + n := by
  dsimp only; /-> ⊢ (if n ≤ (x + x) / 2 + n + k % 256 then (x + x) / 2 + n + k % 256 else n) = x + k + n -/ split <;> omega

theorem ite_step {p : Prop} [Decidable p] : (if p then x + u else x) = x + if p then u else 0 := by split <;> rfl

theorem apx_chunks {x : ℕ → ℕ} (Q : ℕ → ℕ) (k m : ℕ) (hc : c ≤ k * n) (ht : t ≤ m * n)
    (h : ∀ j < n, Apx (x j) ((∑ q ∈ range (min k (c - k * j)), Q (k * j + q) : ℕ) / dm) (min m (t - m * j) : ℕ)) :
    Apx (∑ j ∈ range n, x j) ((∑ q ∈ range c, Q q : ℕ) / dm) t := by
  refine (Apx.sum h).mono (by rw [← sum_div, ← Nat.cast_sum, sum_chunks _ hc]) (le_of_eq ?_)
  --> ⊢ ∑ i ∈ range n, ↑(min m (t - m * i)) = ↑t
  simpa using sum_chunks (fun _ => (1 : ℝ)) ht

theorem sum_min (f : ℕ → ℕ) : ∑ i ∈ range (min k m), f i = ∑ i ∈ range k, if i < m then f i else 0 := by
  rw [← sum_filter]; congr 1; ext; /-> ⊢ a✝ ∈ range (min k m) ↔ a✝ ∈ {a ∈ range k | a < m} -/ simp

theorem quadDot_eq (X : ℕ → ℕ) (h : ∀ i < 4, X i < 2 ^ 44) : quadDot w (X 0) (X 1) (X 2) (X 3) = ∑ i ∈ range 4, digit w i * X i := by
  have (i) (hi : i < 4) := Nat.mul_lt_mul'' (digit_lt w i) (h i hi)
  --> this : ∀ i < 4, digit w i * X i < 65536 * 2 ^ 44
  simp only [Nat.forall_lt_succ_right] at this
  --> this : ((((∀ m < 0, digit w m * X m < 65536 * 2 ^ 44) ∧ digit w 0 * X 0 < 65536 * 2 ^ 44) ∧ digit w 1 * X 1 < 65536 * 2 ^ 44) ∧ digit w 2 * X 2 < 65536 * 2 ^ 44) ∧ digit w 3 * X 3 < 65536 * 2 ^ 44
  have e (x : ℕ) : let y := 4294967296 * x % 1125899906842624
      ((if 4294967296 ≤ y then y else 4294967296) - (4294967296 - w / 4294967296 % 4294967296)) / 65536 % 65536 = digit w 3 := by
    clear * -; simp only [← Bulk.digits]; /-> ⊢ ((if 4294967296 ≤ 4294967296 * x % 1125899906842624 then 4294967296 * x % 1125899906842624 else 4294967296) - …) / 65536 % 65536 = w / 281474976710656 % 65536 -/ split <;> omega
  have f : w % 65536 = digit w 0 ∧ w % 4294967296 / 65536 = digit w 1 ∧ w / 4294967296 % 4294967296 % 65536 = digit w 2 := by clear * -; simp only [← Bulk.digits]; /-> ⊢ w % 65536 = w / 1 % 65536 ∧ w % 4294967296 / 65536 = w / 65536 % 65536 ∧ w / 4294967296 % 4294967296 % 65536 = w / 4294967296 % 65536 -/ omega
  simp only [quadDot, e, f, Bulk.digits, sum_four]
  --> ⊢ ((digit w 3 * X 3 % 1152921504606846976 + digit w 2 * X 2 % 1152921504606846976) % 2305843009213693952 + (digit w 1 * X 1 % 1152921504606846976 + digit w 0 * X 0 % 1152921504606846976) % 2305843009213693952) % 4611686018427387904 = digit w 0 * X 0 + digit w 1 * X 1 + digit w 2 * X 2 + digit w 3 * X 3
  clear e f
  simp (disch := omega) only [Nat.mod_eq_of_lt]; /-> ⊢ digit w 3 * X 3 + digit w 2 * X 2 + (digit w 1 * X 1 + digit w 0 * X 0) = … -/ ring

theorem rough_eq : 2 ^ 31 * quadSum w (E.rough v) j = (∑ i ∈ range 4, digit w i * (E.vec (4 * v + j + i) / 1048576) : ℕ) / 4096 + 2 ^ 48 -
    2 ^ 31 * (∑ i ∈ range 4, digit w i : ℕ) - 8 * (∑ i ∈ range 4, E.vec (4 * v + j + i) / 1048576 : ℕ) := by
  simp only [quadSum, sum_four, rough, add_assoc (4 * v)]; push_cast; ring

theorem rough_le (h : ∀ i < 4, E.vec (4 * v + (j + i)) < 2 ^ 64) : |quadSum w (E.rough v) j| ≤ quadSum w mag j := by
  refine (abs_sum_le_sum_abs _ _).trans (sum_le_sum fun i hi => ?_)
  --> i : ℕ;  hi : i ∈ range 4
  --> ⊢ |E.rough v (↑(digit w i) - 32768) (j + i)| ≤ mag (↑(digit w i) - 32768) (j + i)
  have := abs_num_le ((Nat.div_mul_le_self _ 1048576).trans_lt (h i (mem_range.1 hi)))
  --> this : |num (E.vec (4 * v + (j + i)) / 1048576 * 1048576)| ≤ 1
  rw [abs_mul]
  --> ⊢ |↑(digit w i) - 32768| * |↑(E.vec (4 * v + (j + i)) / 1048576) / 2 ^ 43 - 1| ≤ mag (↑(digit w i) - 32768) (j + i)
  exact mul_le_of_le_one_right (abs_nonneg _) (this.trans_eq' (by rw [num]; push_cast; /-> ⊢ |… * 1048576 / 2 ^ 63 - 1| = |↑(E.vec (4 * v + (j + i)) / 1048576) / 2 ^ 43 - 1| -/ ring_nf))

theorem rough_sub : |quadSum w (E.rough v) j - quadSum w (E.times v) j| ≤ quadSum w mag j / 2 ^ 43 := by
  simp only [quadSum, ← sum_sub_distrib, sum_div]
  --> ⊢ |∑ x ∈ range 4, (E.rough v (↑(digit w x) - 32768) (j + x) - E.times v (↑(digit w x) - 32768) (j + x))| ≤ ∑ i ∈ range 4, mag (↑(digit w i) - 32768) (j + i) / 2 ^ 43
  refine (abs_sum_le_sum_abs _ _).trans (sum_le_sum fun i hi => ?_)
  --> i : ℕ;  hi : i ∈ range 4
  --> ⊢ |E.rough v (↑(digit w i) - 32768) (j + i) - E.times v (↑(digit w i) - 32768) (j + i)| ≤ …
  rw [← mul_sub, abs_mul, div_eq_mul_inv (mag ..), num]
  --> ⊢ |↑(digit w i) - 32768| * |↑(E.vec (4 * v + (j + i)) / 1048576) / 2 ^ 43 - 1 - (↑(E.vec (4 * v + (j + i))) / 2 ^ 63 - 1)| ≤ mag (↑(digit w i) - 32768) (j + i) * (2 ^ 43)⁻¹
  have ⟨h1, h2⟩ := Apx.floor (E.vec (4 * v + (j + i))) 1048576
  --> h1 : ↑(E.vec (4 * v + (j + i))) / ↑1048576 - 1 / 2 - 1 / 2 ≤ ↑(E.vec (4 * v + (j + i)) / 1048576)
  --> h2 : ↑(E.vec (4 * v + (j + i)) / 1048576) ≤ ↑(E.vec (4 * v + (j + i))) / ↑1048576 - 1 / 2 + 1 / 2
  push_cast at h1 h2
  --> h1 : ↑(E.vec (4 * v + (j + i))) / 1048576 - 1 / 2 - 1 / 2 ≤ ↑(E.vec (4 * v + (j + i)) / 1048576)
  --> h2 : ↑(E.vec (4 * v + (j + i)) / 1048576) ≤ ↑(E.vec (4 * v + (j + i))) / 1048576 - 1 / 2 + 1 / 2
  exact mul_le_mul_of_nonneg_left (abs_le.2 ⟨by linarith, by linarith⟩) (abs_nonneg _)

def quad (E : Vecs) (p u q : ℕ) : ℕ := ∑ i ∈ range 4, digit (stData (p + q)) i * (E.vec (u + 4 * q + i) / 1048576)

theorem apx_digits7 (hc : c ≤ 56) (h : ∀ j < 4 * c, E.vec (u + j) < 2 ^ 64) :
    Apx (E.digits7 p u c) ((∑ q ∈ range c, E.quad p u q : ℕ) / (4096 : ℕ)) ((c + 3) / 4 : ℕ) := by
  rw [digits7]
  --> ⊢ Apx (∑ j ∈ range ((c % 64 + 7) / 8 % 8), E.digits7_piece p u c (j % 8)) … ↑((c + 3) / 4)
  refine apx_chunks _ 8 2 (by omega) (by omega) fun j hj => ?_
  --> j : ℕ;  hj : j < (c % 64 + 7) / 8 % 8
  --> ⊢ Apx (E.digits7_piece p u c (j % 8)) (↑(∑ q ∈ range (min 8 (c - 8 * j)), E.quad p u (8 * j + q)) / ↑4096) ↑(min 2 ((c + 3) / 4 - 2 * j))
  let Q (q) := let v := E.digits7_piece_v7 p u c j; let V i := E.vec ((if 32 ≤ v then v else 32) - (32 - 4 * q - i)) / 1048576
    quadDot (stData (E.digits7_piece_p7 p u c j - (7 - q))) (V 0) (V 1) (V 2) (V 3)
  have h1 (q) (hq : q ∈ range (min 8 (c - 8 * j))) : E.quad p u (8 * j + q) = Q q := by
    rw [mem_range] at hq
    --> hq : q < min 8 (c - 8 * j)
    rw [quad, ← quadDot_eq _ fun i hi => by have := h (4 * (8 * j + q) + i) (by omega); rw [add_assoc]; /-> i : ℕ;  hi : i < 4;  this : E.vec (u + (4 * (8 * j + q) + i)) < 2 ^ 64  ⊢ E.vec (u + (4 * (8 * j + q) + i)) / 1048576 < 2 ^ 44 -/ omega]
    --> ⊢ quadDot (stData (p + (8 * j + q))) (E.vec (u + 4 * (8 * j + q) + 0) / 1048576) (E.vec (u + 4 * (8 * j + q) + 1) / 1048576) (E.vec (u + 4 * (8 * j + q) + 2) / 1048576) (E.vec (u + 4 * (8 * j + q) + 3) / 1048576) = Q q
    have e (i) (h : i < 4) : u + 4 * (8 * j + q) + i = u + j * 32 + 32 - (32 - 4 * q - i) := by omega
    simp (disch := decide) only [e, show p + (8 * j + q) = p + j * 8 + 7 - (7 - q) by omega, Q, ahead_eq,
      show E.digits7_piece_v7 p u c j = u + j * 32 + 32 from ahead_eq' (by omega), show E.digits7_piece_p7 p u c j = p + j * 8 + 7 from ahead_eq' (by omega)]
  have h0 : Q 0 = E.digits7_piece_quad0 p u c j 0 ∧ Q 1 = E.digits7_piece_quad1 p u c j 0 ∧ Q 2 = E.digits7_piece_quad2 p u c j 0 ∧ Q 3 = E.digits7_piece_quad3 p u c j 0 ∧
      Q 4 = E.digits7_piece_quad4 p u c j 0 ∧ Q 5 = E.digits7_piece_quad5 p u c j 0 ∧ Q 6 = E.digits7_piece_quad6 p u c j 0 ∧ Q 7 = E.digits7_piece_quad7 p u c j 0 := by
    simp only [Q, quadDot, Nat.reduceMul, Nat.reduceSub, digits7_piece_g0, digits7_piece_quad0, digits7_piece_quad1, digits7_piece_quad2, digits7_piece_quad3,
      digits7_piece_quad4, digits7_piece_quad5, digits7_piece_quad6, digits7_piece_quad7, true_and]
    rfl
  let G (g) := Q g + ∑ q ∈ range 3, if g + 67 - q < 127 - (63 - c % 64) - j * 8 % 64 then Q (g + 3 - q) else 0
  have h2 : E.digits7_piece p u c j = G 0 / 4096 + if 68 < 127 - (63 - c % 64) - j * 8 % 64 then G 4 / 4096 else 0 := by
    simp only [digits7_piece, digits7_piece_group0, digits7_piece_group4, ite_step, G, sum_range_succ, sum_range_zero, zero_add, ← add_assoc, Nat.reduceAdd, Nat.reduceSub, h0]
    rfl
  have h3 : ∑ q ∈ range (min 8 (c - 8 * j)), Q q = G 0 + if 68 < 127 - (63 - c % 64) - j * 8 % 64 then G 4 else 0 := by
    have (q) (h : 64 ≤ q ∧ q < 72) : q < 127 - (63 - c % 64) - j * 8 % 64 ↔ q - 64 < min 8 (c - 8 * j) := by omega
    simp (disch := decide) only [G, sum_range_succ, sum_range_zero, this]
    obtain ⟨h1, h2⟩ : 0 < min 8 (c - 8 * j) ∧ min 8 (c - 8 * j) ≤ 8 := by omega
    clear * - h1 h2; clear_value Q
    interval_cases min 8 (c - 8 * j) <;> simp [sum_range_succ] <;> omega
  rw [Nat.mod_eq_of_lt (by omega), sum_congr rfl h1, h2, h3]
  --> ⊢ Apx (G 0 / 4096 + if 68 < 127 - (63 - c % 64) - j * 8 % 64 then G 4 / 4096 else 0) (↑(G 0 + if 68 < 127 - (63 - c % 64) - j * 8 % 64 then G 4 else 0) / ↑4096) ↑(min 2 ((c + 3) / 4 - 2 * j))
  clear * - hj hc; clear_value G
  split_ifs
  --> h✝ : 68 < 127 - (63 - c % 64) - j * 8 % 64
  --> ⊢ Apx (G 0 / 4096 + G 4 / 4096) (↑(G 0 + G 4) / ↑4096) ↑(min 2 ((c + 3) / 4 - 2 * j))
  · exact (((Apx.refl _).div _).add ((Apx.refl _).div _)).mono (by simp [add_div]) (by rw [min_eq_left (by omega)]; /-> ⊢ 0 / ↑4096 + 1 + (0 / ↑4096 + 1) ≤ ↑2 -/ norm_num)
  --> h✝ : ¬68 < 127 - (63 - c % 64) - j * 8 % 64
  --> ⊢ Apx (G 0 / 4096 + 0) (↑(G 0 + 0) / ↑4096) ↑(min 2 ((c + 3) / 4 - 2 * j))
  · exact ((Apx.refl _).div _).mono rfl (by rw [zero_div]; norm_cast; /-> ⊢ 0 + 1 ≤ min 2 ((c + 3) / 4 - 2 * j) -/ omega)

theorem unroll_eq : E.digits p u c = E.digits8 p u c ∧ E.head p u c dm = E.head8 p u c dm := by
  obtain rfl | h := c.eq_zero_or_pos
  --> ⊢ E.digits p u 0 = E.digits8 p u 0 ∧ E.head p u 0 dm = E.head8 p u 0 dm
  · simp [digits, digits8, digits7, head, head8, head7]
  --> h : c > 0
  have e (a b n : ℕ) (h : (c + a) / b = n) : range ((c + a) / b) = range n := congrArg _ h
  simp only [digits, head, Nat.div_one]
  constructor <;> split_ifs <;> simp (disch := omega) only [digits8, head8, e _ _ 1, e _ _ 2, e _ _ 3] <;>
    simp (disch := omega) only [sum_range_succ, sum_range_zero, zero_add, Nat.reduceMul, min_eq_left, min_eq_right]

theorem apx_digits (h : ∀ j < 4 * c, E.vec (u + j) < 2 ^ 64) : Apx (E.digits p u c) ((∑ q ∈ range c, E.quad p u q : ℕ) / (4096 : ℕ)) ((c + 3) / 4 : ℕ) := by
  rw [(unroll_eq (dm := 0)).1, digits8]
  --> ⊢ Apx (∑ j ∈ range ((c + 55) / 56), E.digits7 (p + 56 * j) (u + 224 * j) (min 56 (c - 56 * j))) … ↑((c + 3) / 4)
  refine apx_chunks _ 56 14 (by omega) (by omega) fun j hj => (apx_digits7 inf_le_left fun i _ => add_assoc u .. ▸ h _ (by omega)).mono ?_ (Nat.cast_le.2 (by omega))
  --> j : ℕ;  hj : j < (c + 55) / 56
  --> ⊢ ↑(∑ q ∈ range (min 56 (c - 56 * j)), E.quad (p + 56 * j) (u + 224 * j) q) / ↑4096 = ↑(∑ q ∈ range (min 56 (c - 56 * j)), E.quad p u (56 * j + q)) / ↑4096
  simp only [quad, mul_add, ← mul_assoc, add_assoc, Nat.reduceMul]

theorem cum_succ (h : ∀ i < 4, E.vec (4 * c + i) < 2 ^ 64) : E.cum (c + 1) = E.cum c + 8 * ∑ i ∈ range 4, E.vec (4 * c + i) / 1048576 := by
  rw [cum]
  simp only [Nat.forall_lt_succ_right] at h
  --> h : ((((∀ m < 0, E.vec (4 * c + m) < 2 ^ 64) ∧ E.vec (4 * c + 0) < 2 ^ 64) ∧ E.vec (4 * c + 1) < 2 ^ 64) ∧ E.vec (4 * c + 2) < 2 ^ 64) ∧ E.vec (4 * c + 3) < 2 ^ 64
  --> ⊢ (long)
  simp (disch := omega) only [ahead_eq, Nat.add_sub_cancel c, Nat.add_sub_assoc, Nat.reduceSub, Nat.mod_eq_of_lt, sum_four, if_neg, add_assoc]

theorem cum_add (h : ∀ j < 4 * c, E.vec (4 * w + j) < 2 ^ 64) :
    E.cum (w + c) = E.cum w + 8 * ∑ q ∈ range c, ∑ i ∈ range 4, E.vec (4 * w + 4 * q + i) / 1048576 := by
  induction c with
  --> h : ∀ j < 4 * 0, E.vec (4 * w + j) < 2 ^ 64
  --> ⊢ E.cum (w + 0) = E.cum w + 8 * ∑ q ∈ range 0, ∑ i ∈ range 4, E.vec (4 * w + 4 * q + i) / 1048576
  | zero => rfl
  | succ c ih =>
    --> ih : (∀ j < 4 * c, E.vec (4 * w + j) < 2 ^ 64) → E.cum (w + c) = E.cum w + 8 * ∑ q ∈ range c, ∑ i ∈ range 4, E.vec (4 * w + 4 * q + i) / 1048576
    --> h : ∀ j < 4 * (c + 1), E.vec (4 * w + j) < 2 ^ 64
    --> ⊢ E.cum (w + (c + 1)) = E.cum w + 8 * ∑ q ∈ range (c + 1), ∑ i ∈ range 4, E.vec (4 * w + 4 * q + i) / 1048576
    rw [← add_assoc, cum_succ fun i _ => by rw [mul_add, add_assoc]; exact h _ (by omega), ih fun j _ => h j (by omega), sum_range_succ _ c, mul_add, mul_add, add_assoc]

theorem apx_body (h4 : headLen t % 4 = 0) (h : ∀ j < headLen t + 4 * quads t, E.vec (4 * v + j) < 2 ^ 64) :
    Apx (E.body t v) (2 ^ 63 + 2 ^ 31 * bodySum t (E.times v)) (bodySum t mag / 4096 + ((quads t + 3) / 4 : ℕ)) := by
  have e : 4 * (v + headLen t / 4) = 4 * v + headLen t := by omega
  have h' (j) (hj : j < 4 * quads t) : E.vec (4 * (v + headLen t / 4) + j) < 2 ^ 64 := by rw [e, add_assoc]; /-> ⊢ E.vec (4 * v + (headLen t + j)) < 2 ^ 64 -/ exact h _ (by omega)
  have h1 : |bodySum t (E.rough v)| ≤ bodySum t mag := (abs_sum_le_sum_abs _ _).trans (sum_le_sum fun q hq => rough_le fun i _ => h _ (by grind))
  have h2 : |bodySum t (E.rough v) - bodySum t (E.times v)| ≤ bodySum t mag / 2 ^ 43 := by
    simp only [bodySum, ← sum_sub_distrib, sum_div]
    --> ⊢ |∑ x ∈ range (quads t), (quadSum (stData (rowAt t + headLen t + x)) (E.rough v) (headLen t + 4 * x) - quadSum (stData (rowAt t + headLen t + x)) (E.times v) (headLen t + 4 * x))| ≤ ∑ i ∈ range (quads t), quadSum (stData (rowAt t + headLen t + i)) mag (headLen t + 4 * i) / 2 ^ 43
    exact (abs_sum_le_sum_abs _ _).trans (sum_le_sum fun q hq => rough_sub)
  have h3 : 2 ^ 31 * bodySum t (E.rough v) = _ := mul_sum ..
  --> h3 : 2 ^ 31 * bodySum t (E.rough v) = ∑ i ∈ range (quads t), 2 ^ 31 * quadSum (stData (rowAt t + headLen t + i)) (E.rough v) (headLen t + 4 * i)
  simp only [rough_eq, sum_sub_distrib, sum_add_distrib, ← sum_div, ← add_assoc (4 * v)] at h3
  --> h3 : 2 ^ 31 * bodySum t (E.rough v) = (∑ i ∈ range (quads t), ↑(∑ x ∈ range 4, digit (stData (rowAt t + headLen t + i)) x * (E.vec (4 * v + headLen t + 4 * i + x) / 1048576))) / 4096 + ∑ x ∈ range (quads t), 2 ^ 48 - ∑ x ∈ range (quads t), 2 ^ 31 * ↑(∑ i ∈ range 4, digit (stData (rowAt t + headLen t + x)) i) - ∑ x ∈ range (quads t), 8 * ↑(∑ x_1 ∈ range 4, E.vec (4 * v + headLen t + 4 * x + x_1) / 1048576)
  simp only [← mul_sum, ← Nat.cast_sum, sum_const, card_range, nsmul_eq_mul] at h3
  --> h3 : 2 ^ 31 * bodySum t (E.rough v) = ↑(∑ x ∈ range (quads t), ∑ x_1 ∈ range 4, digit (stData (rowAt t + headLen t + x)) x_1 * (… / 1048576)) / 4096 + ↑(quads t) * 2 ^ 48 - 2 ^ 31 * ↑(∑ x ∈ range (quads t), ∑ i ∈ range 4, digit (stData (rowAt t + headLen t + x)) i) - 8 * ↑(∑ x ∈ range (quads t), ∑ x_1 ∈ range 4, E.vec (4 * v + headLen t + 4 * x + x_1) / 1048576)
  have h5 := apx_digits h' (p := rowAt t + headLen t)
  --> h5 : Apx (E.digits (rowAt t + headLen t) (4 * (v + headLen t / 4)) (quads t)) (↑(∑ q ∈ range (quads t), E.quad (rowAt t + headLen t) (4 * (v + headLen t / 4)) q) / ↑4096) ↑((quads t + 3) / 4)
  simp only [quad, e] at h5
  --> h5 : Apx (E.digits (rowAt t + headLen t) (4 * v + headLen t) (quads t)) (↑(∑ q ∈ range (quads t), ∑ x ∈ range 4, digit (stData (rowAt t + headLen t + q)) x * (E.vec (4 * v + headLen t + 4 * q + x) / 1048576)) / ↑4096) ↑((quads t + 3) / 4)
  have h6 := sum_le_card_nsmul (range (quads t)) _ _ fun q _ => sum_le_card_nsmul (range 4) _ _ fun i _ => (digit_lt (stData (rowAt t + headLen t + q)) i).le
  --> h6 : ∑ q ∈ range (quads t), (range 4).sum (digit (stData (rowAt t + headLen t + q))) ≤ #(range (quads t)) • #(range 4) • 65536
  simp only [card_range, smul_eq_mul, ← (RowSum_eq t).1] at h3 h6
  --> h3 : 2 ^ 31 * bodySum t (E.rough v) = … - 2 ^ 31 * ↑(RowSum t % 4294967296) - …
  --> h6 : RowSum t % 4294967296 ≤ quads t * (4 * 65536)
  simp only [body, ← rowAt.eq_1, ← headLen.eq_1, ← quads.eq_1, cum_add h', Nat.add_sub_cancel_left, add_zero, e]
  --> ⊢ Apx (9223372036854775808 + 281474976710656 * quads t - 2147483648 * (RowSum t % 4294967296) + E.digits (rowAt t + headLen t) (4 * v + headLen t) (quads t) - 8 * ∑ x ∈ range (quads t), ∑ x_1 ∈ range 4, E.vec (4 * v + headLen t + 4 * x + x_1) / 1048576) … …
  have := quads_le t
  --> this : quads t < 16384
  have := @bodySum_le t
  --> this : bodySum t mag ≤ 2 ^ 31
  rw [abs_le] at h1 h2
  --> h1 : -bodySum t mag ≤ bodySum t (E.rough v) ∧ bodySum t (E.rough v) ≤ bodySum t mag
  --> h2 : -(bodySum t mag / 2 ^ 43) ≤ … ∧ bodySum t (E.rough v) - bodySum t (E.times v) ≤ bodySum t mag / 2 ^ 43
  generalize ∑ q ∈ range (quads t), ∑ i ∈ range 4, E.vec _ / 1048576 = C, RowSum t % 4294967296 = S at *
  --> C S : ℕ;  h3 : 2 ^ 31 * bodySum t (E.rough v) = … - 2 ^ 31 * ↑S - 8 * ↑C
  --> h6 : S ≤ quads t * (4 * 65536)  ⊢ Apx (… - 2147483648 * S + … - 8 * C) … …
  refine ((((Apx.refl _).sub (.refl _) (Nat.cast_le.2 (by omega))).add h5).sub (.refl _) ?_).move (d := bodySum t mag / 4096) (abs_le.2 ⟨?_, ?_⟩) ?_ <;>
    push_cast at h3 ⊢ <;> linarith

def line (E : Vecs) (r v u : ℕ) : ℕ :=
  let c := r / 2 % 2048
  (if c ≤ 56 then E.digits7 (r / 34359738368) (4 * v / 1) (c / 1) else E.digits (r / 34359738368) (4 * v / 1) (c / 1)) + 2147483648 * (r / 4096 % 8388608) + (u + E.cum v) - E.cum (v + c)

theorem line_eq (h : RowInfo t % 2 = 0) (hu : u + w = 9214364837600034816) : E.line (RowInfo t) v u = E.full t v - w := by
  have h1 (p v c) : (if c ≤ 56 then E.digits7 p v c else E.digits p v c) = E.digits p v c := ite_eq_right_iff.2 fun h => by simp [digits, h]
  have h2 : E.cum v ≤ E.cum (v + quads t) := monotone_nat_of_le_succ (fun c => by rw [cum.eq_1 E (c + 1)]; simp) le_self_add
  obtain ⟨e1, e2⟩ := (RowInfo_eq (t := t) rfl).resolve_left (by omega)
  --> e1 : headLen t = 0 ∧ RowInfo t / 2 % 2048 = quads t ∧ RowInfo t / 34359738368 = rowAt t
  --> e2 : RowInfo t % 4096 = 2 * quads t ∧ RowInfo t / 4096 % 8388608 + rowSum t = 4194304 + 131072 * quads t
  simp only [line, Nat.div_one, h1, full, body, ← rowAt.eq_1, ← headLen.eq_1, ← quads.eq_1]
  simp only [e1, RowSum_eq_rowSum, if_true, Nat.zero_div, add_zero]
  --> ⊢ E.digits (rowAt t) (4 * v) (quads t) + 2147483648 * (RowInfo t / 4096 % 8388608) + (u + E.cum v) - E.cum (v + quads t) = 9223372036854775808 + 281474976710656 * quads t - 2147483648 * (rowSum t % 4294967296) + E.digits (rowAt t) (4 * v) (quads t) - (E.cum (v + quads t) - E.cum v) - w
  clear * - h2 hu e2
  rw [Nat.mod_eq_of_lt (a := rowSum t)] <;> omega

def flip (w x : ℕ) : ℕ := if w < 4611686018427387904 then 18446744073709551615 - x else x

abbrev lifted (E : Vecs) (p v j : ℕ) : ℝ := |(stData (p + j) : ℝ) - 2 ^ 62| + E.times v (stData (p + j) - 2 ^ 62) j

theorem apx_flip (h : x < 2 ^ 64) : Apx (headAbs w * flip w x) (2 ^ 63 * (|(w : ℝ) - 2 ^ 62| + (w - 2 ^ 62) * num x)) (headAbs w) := by
  unfold flip num
  --> ⊢ Apx (headAbs w * if w < 4611686018427387904 then 18446744073709551615 - x else x) (2 ^ 63 * (|↑w - 2 ^ 62| + (↑w - 2 ^ 62) * (↑x / 2 ^ 63 - 1))) ↑(headAbs w)
  split_ifs with e <;> rify at e <;> constructor <;> push_cast [cast_headAbs, show x ≤ 18446744073709551615 by omega] <;>
    (first | rw [abs_of_nonneg (by linarith)] | rw [abs_of_neg (by linarith)]) <;> linarith

theorem headDot_eq (U X : ℕ → ℕ) (h : ∀ i < 4, headAbs (U i) < 2 ^ 30 ∧ X i < 2 ^ 64) :
    headDot (U 0) (U 1) (U 2) (U 3) (X 0) (X 1) (X 2) (X 3) = (∑ i ∈ range 4, headAbs (U i) * flip (U i) (X i)) / 4294967296 := by
  have h1 (i) (hi : i < 4) : (if U i % 4294967296 ≤ (4294967296 - U i % 4294967296) % 4294967296 then U i % 4294967296 else (4294967296 - U i % 4294967296) % 4294967296) % 1073741824 = headAbs (U i) ∧
      (if headAbs (U i) = U i % 4294967296 then X i else 18446744073709551615 - X i) = flip (U i) (X i) := by
    have := h i hi
    --> this : headAbs (U i) < 2 ^ 30 ∧ X i < 2 ^ 64
    have := headAbs.eq_1 (U i)
    --> this : headAbs (U i) = U i - 4611686018427387904 + (4611686018427387904 - U i)
    rw [flip]
    --> ⊢ … ∧ … = if U i < 4611686018427387904 then 18446744073709551615 - X i else X i
    split_ifs <;> omega
  have h2 (i) (hi : i < 4) : let m := headAbs (U i); let z := flip (U i) (X i)
      m * (z / 4294967296) < 2 ^ 30 * 2 ^ 32 ∧ m * (z % 4294967296) < 2 ^ 30 * 2 ^ 32 ∧ m * z = 4294967296 * (m * (z / 4294967296)) + m * (z % 4294967296) := by
    have ⟨h, _⟩ := h i hi
    --> h : headAbs (U i) < 2 ^ 30;  right✝ : X i < 2 ^ 64
    exact ⟨Nat.mul_lt_mul'' h (by unfold flip; split_ifs <;> omega), Nat.mul_lt_mul'' h (by omega), by rw [mul_left_comm, ← mul_add, Nat.div_add_mod]⟩
  simp only [Nat.forall_lt_succ_right] at h1 h2
  simp only [headDot, h1, sum_four]
  clear h1
  simp (disch := omega) only [Nat.mod_eq_of_lt (a := _ * _), Nat.mod_eq_of_lt (a := _ + _)]
  omega

theorem apx_head (h : ∀ j < 4 * c, headAbs (stData (p + (4 * k + j))) < 2 ^ 30 ∧ E.vec (4 * v + (4 * k + j)) < 2 ^ 64) :
    Apx (E.head (p + 4 * k) (4 * v + 4 * k) c dm) (2 ^ 31 * (∑ j ∈ range (4 * c), E.lifted p v (4 * k + j)) / dm) (((c + 1) / 2 : ℕ) + 2 * c / dm) := by
  let Q (q) := (∑ i ∈ range 4, headAbs (stData (p + (4 * k + (4 * q + i)))) * flip (stData (p + (4 * k + (4 * q + i)))) (E.vec (4 * v + (4 * k + (4 * q + i))))) / 4294967296
  have h1 : Apx (E.head (p + 4 * k) (4 * v + 4 * k) c dm) ((∑ q ∈ range c, Q q : ℕ) / dm) ((c + 1) / 2 : ℕ) := by
    simp only [unroll_eq.2, head8, head7]
    --> ⊢ Apx (∑ j ∈ range ((c + 13) / 14), ∑ j_1 ∈ range ((min 14 (c - 14 * j) % 64 + 1) / 2 % 8), E.head7_piece (p + 4 * k + 56 * j) (4 * v + 4 * k + 56 * j) (min 14 (c - 14 * j)) dm (j_1 % 8)) (↑(∑ q ∈ range c, Q q) / ↑dm) ↑((c + 1) / 2)
    have e (x : ℕ) : (min 14 x % 64 + 1) / 2 % 8 = (min 14 x + 1) / 2 := by simp (disch := omega) only [Nat.mod_eq_of_lt]
    refine apx_chunks _ 14 7 (by omega) (by omega) fun a ha => apx_chunks _ 2 1 (by rw [e]; omega) (by rw [e]; omega) fun j hj => ?_
    --> a : ℕ;  ha : a < (c + 13) / 14;  j : ℕ;  hj : j < (min 14 (c - 14 * a) % 64 + 1) / 2 % 8
    --> ⊢ Apx (E.head7_piece (p + 4 * k + 56 * a) (4 * v + 4 * k + 56 * a) (min 14 (c - 14 * a)) dm (j % 8)) (↑(∑ q ∈ range (min 2 (min 14 (c - 14 * a) - 2 * j)), Q (14 * a + (2 * j + q))) / ↑dm) ↑(min 1 (min 7 ((c + 1) / 2 - 7 * a) - 1 * j))
    rw [e] at hj
    --> hj : j < (min 14 (c - 14 * a) + 1) / 2
    refine .mono (e := 0 / dm + 1) ?_ rfl (by rw [zero_div]; norm_cast; /-> ⊢ 0 + 1 ≤ min 1 (min 7 ((c + 1) / 2 - 7 * a) - 1 * j) -/ omega)
    --> ⊢ Apx … … (0 / ↑dm + 1)
    refine (congrArg (Apx · _ _) ?_).mpr ((Apx.refl _).div dm)
    --> ⊢ E.head7_piece (p + 4 * k + 56 * a) (4 * v + 4 * k + 56 * a) (min 14 (c - 14 * a)) dm (j % 8) = … / dm
    rw [sum_congr rfl fun q hq => (headDot_eq _ _ fun i hi => h (4 * (14 * a + (2 * j + q)) + i) (by rw [mem_range] at hq; omega)).symm,
      sum_min, sum_range_succ, sum_range_one, if_pos (by omega), Nat.mod_eq_of_lt (a := j) (by omega), ← ite_step]
    have e (T : ℕ → ℕ) (n p q i : ℕ) (h : q < 2 ∧ i < 4 ∧ 7 ≤ n) : T (p + (4 * k + (4 * (14 * a + (2 * j + q)) + i))) =
        T ((let y := p + 4 * k + 56 * a; let x := (y + y) / 2 + n + j * 8 % 256; if n ≤ x then x else n) - (n - 4 * q - i)) := by
      refine congrArg T (.trans ?_ (congrArg (· - _) (ahead_eq' (by omega)).symm)); clear * - h; /-> ⊢ p + (4 * k + (4 * (14 * a + (2 * j + q)) + i)) = p + 4 * k + 56 * a + j * 8 + n - (n - 4 * q - i) -/ omega
    simp (disch := decide) only [e stData 7, e E.vec 8,
      show 1 < min 14 (c - 14 * a) - 2 * j ↔ 65 < 127 - (63 - min 14 (c - 14 * a) % 64) - j * 2 % 64 by omega]
    rfl
  have h2 : Apx (∑ q ∈ range c, Q q) (2 ^ 31 * ∑ j ∈ range (4 * c), E.lifted p v (4 * k + j)) (∑ q ∈ range c, 2) := by
    rw [← sum_chunks _ (le_refl (4 * c)), mul_sum]
    --> ⊢ Apx (∑ q ∈ range c, Q q) (∑ i ∈ range c, 2 ^ 31 * ∑ j ∈ range (min 4 (4 * c - 4 * i)), E.lifted p v (4 * k + (4 * i + j))) (∑ q ∈ range c, 2)
    refine .sum fun q hq => ((Apx.sum fun i hi => (apx_flip (h _ (by omega)).2).mono rfl (Nat.cast_le.2 (h _ (by omega)).1.le)).div _).mono ?_ (by norm_num)
    --> q : ℕ;  hq : q < c
    --> ⊢ (∑ i ∈ range 4, 2 ^ 63 * (|↑(stData (p + (4 * k + (4 * q + i)))) - 2 ^ 62| + (↑(stData (p + (4 * k + (4 * q + i)))) - 2 ^ 62) * num (E.vec (4 * v + (4 * k + (4 * q + i)))))) / ↑4294967296 = 2 ^ 31 * ∑ j ∈ range (min 4 (4 * c - 4 * q)), E.lifted p v (4 * k + (4 * q + j))
    rw [min_eq_left (by omega), ← mul_sum]; /-> ⊢ (2 ^ 63 * ∑ i ∈ range 4, …) / ↑4294967296 = 2 ^ 31 * ∑ j ∈ range 4, E.lifted p v (4 * k + (4 * q + j)) -/ ring
  refine h1.move ?_ le_rfl
  --> ⊢ |↑(∑ q ∈ range c, Q q) / ↑dm - (2 ^ 31 * ∑ j ∈ range (4 * c), E.lifted p v (4 * k + j)) / ↑dm| ≤ 2 * ↑c / ↑dm
  grw [← sub_div, abs_div, h2.abs]
  --> ⊢ (∑ q ∈ range c, 2) / |↑dm| ≤ 2 * ↑c / ↑dm
  simp [mul_comm]

theorem apx_top (h : ∀ j < c, E.vec (4 * v + j) < 2 ^ 64) (h4 : c % 4 = 0) (hc : c ≤ 65536) (hm : headMass p c * u ≤ 2 ^ 63) :
    Apx (E.top p (4 * v) c (2 * u)) (u * ∑ j ∈ range c, E.lifted p v j) 3 := by
  have h1 (a z : ℕ) : Apx (524288 * (a / 4294967296 * (z / 4294967296)) + (a / 4294967296 * (z % 4294967296) / 8192 +
      (a % 4294967296 * (z / 4294967296) + a % 4294967296 * (z % 4294967296) / 4294967296) / 8192)) ((a * z : ℕ) / 2 ^ 45) 3 := by
    have (H a b c d : ℕ) : (H * a + b) * (H * c + d) = H * (H * (a * c) + a * d + b * c) + b * d := by ring
    specialize this 4294967296 (a / 4294967296) (a % 4294967296) (z / 4294967296) (z % 4294967296)
    --> this : (4294967296 * (a / 4294967296) + a % 4294967296) * (4294967296 * (z / 4294967296) + z % 4294967296) = 4294967296 * (4294967296 * (a / 4294967296 * (z / 4294967296)) + a / 4294967296 * (z % 4294967296) + a % 4294967296 * (z / 4294967296)) + a % 4294967296 * (z % 4294967296)
    simp only [Nat.div_add_mod] at this
    --> this : a * z = 4294967296 * (4294967296 * (a / 4294967296 * (z / 4294967296)) + a / 4294967296 * (z % 4294967296) + a % 4294967296 * (z / 4294967296)) + a % 4294967296 * (z % 4294967296)
    generalize hx : 524288 * _ + _ = x
    --> x : ℕ
    --> hx : 524288 * (a / 4294967296 * (z / 4294967296)) + (a / 4294967296 * (z % 4294967296) / 8192 + (a % 4294967296 * (z / 4294967296) + a % 4294967296 * (z % 4294967296) / 4294967296) / 8192) = x
    --> ⊢ Apx x (↑(a * z) / 2 ^ 45) 3
    have : 2 ^ 45 * x ≤ a * z ∧ a * z ≤ 2 ^ 45 * (x + 3) := by omega
    rify at this
    --> this : 2 ^ 45 * ↑x ≤ ↑a * ↑z ∧ ↑a * ↑z ≤ 2 ^ 45 * (↑x + 3)
    constructor <;> push_cast <;> linarith
  have h2 (f : ℕ → ℕ) : ∑ j ∈ range c, f j = ∑ q ∈ range (c / 4), ∑ j ∈ range 4, f (4 * q + j) :=
    (sum_chunks (k := 4) f (by omega)).symm.trans (sum_congr rfl fun q hq => by rw [min_eq_left (by rw [mem_range] at hq; /-> f : ℕ → ℕ;  q : ℕ;  hq : q < c / 4  ⊢ 4 ≤ c - 4 * q -/ omega)])
  rw [show E.top p (4 * v) c (2 * u) = ∑ j ∈ range c, E.top1 p (4 * v) 0 (2 * u) j + (∑ j ∈ range c, E.top1 p (4 * v) 1 (2 * u) j) / 524288 by
    simp only [h2, top, top4, top1, sum_four, add_assoc, one_ne_zero, if_true, if_false], ← Nat.mul_add_div (by norm_num), mul_sum, ← sum_add_distrib]
  --> ⊢ Apx ((∑ x ∈ range c, (524288 * E.top1 p (4 * v) 0 (2 * u) x + E.top1 p (4 * v) 1 (2 * u) x)) / 524288) … 3
  have e (w : ℕ) : (if 9223372036854775808 - w ≤ w then w else 9223372036854775808 - w) - 4611686018427387904 = headAbs w := by
    unfold headAbs; /-> ⊢ … = w - 4611686018427387904 + (4611686018427387904 - w) -/ split_ifs <;> omega
  simp only [top1, one_ne_zero, if_true, if_false, e, ← flip.eq_1]
  refine ((Apx.sum fun j hj => (h1 (2 * u * headAbs (stData (p + j))) (flip (stData (p + j)) (E.vec (4 * v + j)))).move
    (w := 524288 * u * E.lifted p v j) (d := u / 2 ^ 44 * headAbs (stData (p + j))) ?_ le_rfl).div _).mono ?_ ?_
  --> j : ℕ;  hj : j < c
  --> ⊢ |↑(2 * u * headAbs (stData (p + j)) * flip (stData (p + j)) (E.vec (4 * v + j))) / 2 ^ 45 - 524288 * ↑u * E.lifted p v j| ≤ ↑u / 2 ^ 44 * ↑(headAbs (stData (p + j)))
  · have ⟨h1, h2⟩ := apx_flip (w := stData (p + j)) (h j hj)
    --> h1 : 2 ^ 63 * (|↑(stData (p + j)) - 2 ^ 62| + (↑(stData (p + j)) - 2 ^ 62) * num (E.vec (4 * v + j))) - ↑(headAbs (stData (p + j))) ≤ ↑(headAbs (stData (p + j)) * flip (stData (p + j)) (E.vec (4 * v + j)))
    --> h2 : ↑(headAbs (stData (p + j)) * flip (stData (p + j)) (E.vec (4 * v + j))) ≤ 2 ^ 63 * (|↑(stData (p + j)) - 2 ^ 62| + (↑(stData (p + j)) - 2 ^ 62) * num (E.vec (4 * v + j))) + ↑(headAbs (stData (p + j)))
    rw [abs_le]
    --> ⊢ -(↑u / 2 ^ 44 * ↑(headAbs (stData (p + j)))) ≤ … ∧ ↑(2 * u * headAbs (stData (p + j)) * flip (stData (p + j)) (E.vec (4 * v + j))) / 2 ^ 45 - 524288 * ↑u * E.lifted p v j ≤ …
    push_cast [lifted, times] at *
    --> h : ∀ j < c, E.vec (4 * v + j) < 18446744073709551616;  hm : headMass p c * u ≤ 9223372036854775808
    --> h1✝ : ∀ (a z : ℕ), Apx (524288 * (a / 4294967296 * (z / 4294967296)) + (a / 4294967296 * (z % 4294967296) / 8192 + (a % 4294967296 * (z / 4294967296) + a % 4294967296 * (z % 4294967296) / 4294967296) / 8192)) (↑a * ↑z / 2 ^ 45) 3
    --> h1 : … ≤ ↑(headAbs (stData (p + j))) * ↑(flip (stData (p + j)) (E.vec (4 * v + j)))
    --> h2 : ↑(headAbs (stData (p + j))) * ↑(flip (stData (p + j)) (E.vec (4 * v + j))) ≤ …
    --> ⊢ … ≤ 2 * ↑u * ↑(headAbs (stData (p + j))) * ↑(flip (stData (p + j)) (E.vec (4 * v + j))) / 2 ^ 45 - 524288 * ↑u * (|↑(stData (p + j)) - 2 ^ 62| + (↑(stData (p + j)) - 2 ^ 62) * num (E.vec (4 * v + j))) ∧ 2 * ↑u * ↑(headAbs (stData (p + j))) * ↑(flip (stData (p + j)) (E.vec (4 * v + j))) / 2 ^ 45 - 524288 * ↑u * (|↑(stData (p + j)) - 2 ^ 62| + (↑(stData (p + j)) - 2 ^ 62) * num (E.vec (4 * v + j))) ≤ …
    exact ⟨by linear_combination u / 2 ^ 44 * h1, by linear_combination u / 2 ^ 44 * h2⟩
  --> ⊢ (∑ i ∈ range c, 524288 * ↑u * E.lifted p v i) / ↑524288 = ↑u * ∑ j ∈ range c, E.lifted p v j
  · rw [← mul_sum]; /-> ⊢ (524288 * ↑u * ∑ i ∈ range c, E.lifted p v i) / ↑524288 = ↑u * ∑ j ∈ range c, E.lifted p v j -/ ring
  --> ⊢ (∑ i ∈ range c, (3 + ↑u / 2 ^ 44 * ↑(headAbs (stData (p + i))))) / ↑524288 + 1 ≤ 3
  · rify [headMass] at hm hc
    --> hm : (∑ x ∈ range c, ↑(headAbs (stData (p + x)))) * ↑u ≤ 2 ^ 63;  hc : ↑c ≤ 65536
    simp only [sum_add_distrib, ← mul_sum, sum_const, card_range, nsmul_eq_mul]; push_cast; /-> ⊢ (↑c * 3 + ↑u / 2 ^ 44 * ∑ i ∈ range c, ↑(headAbs (stData (p + i)))) / 524288 + 1 ≤ 3 -/ linarith

variable [Checked] (hb : b < 4 * patCount) (h : ∀ j < blockCols b, E.vec (4 * v + j) < 2 ^ 64)
include hb h

theorem apx_long (hi : i < blockRows b) : Apx (E.full (firstRow b + i) v) (2 ^ 63 + 2 ^ 31 * Bulk.lineSum b i (E.times v) / 2 ^ shiftOf (rowHead (firstRow b + i)))
    ((rowErr (firstRow b + i) / 4096 - 3) / 2 ^ shiftOf (rowHead (firstRow b + i))) := by
  have h0 := (rowHead_le hi).trans_lt (BlockMass_lt hb)
  --> h0 : rowHead (firstRow b + i) < 2 ^ 62
  obtain ⟨h4, h1, h2⟩ := row_good hb hi rfl
  --> h4 : headLen (firstRow b + i) % 4 = 0
  --> h1 : stRow (firstRow b + i) % 65536 = headLen (firstRow b + i) + 4 * quads (firstRow b + i)
  --> h2 : stRow (firstRow b + i) % 65536 ≤ blockCols b
  rw [sum_long hb hi rfl fun _ => zero_mul _]
  --> ⊢ Apx (E.full (firstRow b + i) v) (2 ^ 63 + 2 ^ 31 * (headSum (rowAt (firstRow b + i)) (headLen (firstRow b + i)) (E.times v) + bodySum (firstRow b + i) (E.times v)) / …) …
  generalize firstRow b + i = t at *
  --> t : ℕ;  h0 : rowHead t < 2 ^ 62;  h4 : headLen t % 4 = 0
  --> h1 : stRow t % 65536 = headLen t + 4 * quads t;  h2 : stRow t % 65536 ≤ blockCols b
  --> ⊢ Apx (E.full t v) (2 ^ 63 + 2 ^ 31 * (headSum (rowAt t) (headLen t) (E.times v) + bodySum t (E.times v)) / 2 ^ shiftOf (rowHead t)) ((↑(rowErr t) / 4096 - 3) / 2 ^ shiftOf (rowHead t))
  have hB := apx_body h4 fun j _ => h j (by omega)
  --> hB : Apx (E.body t v) (2 ^ 63 + 2 ^ 31 * bodySum t (E.times v)) (bodySum t mag / 4096 + ↑((quads t + 3) / 4))
  simp only [full, rowErr, dot, ← rowAt.eq_1, ← headLen.eq_1, ← quads.eq_1, powTwo]
  by_cases e : headLen t = 0
  --> e : headLen t = 0  ⊢ (long)
  · simp only [if_pos e, shiftOf_body e]
    --> ⊢ Apx (E.body t v) (2 ^ 63 + … / 2 ^ 0) ((↑(bodyMass (rowAt t + headLen t) (quads t) + 4096 * (3 + (quads t + 3) / 4 + 0)) / 4096 - 3) / 2 ^ 0)
    exact hB.mono (by simp [e, headSum]) (by push_cast [bodySum_mag]; /-> ⊢ ↑(bodyMass (rowAt t + headLen t) (quads t)) / 4096 + ↑((quads t + 3) / 4) ≤ ((↑(bodyMass (rowAt t + headLen t) (quads t)) + 4096 * (3 + ↑((quads t + 3) / 4) + 0)) / 4096 - 3) / 2 ^ 0 -/ linarith)
  --> e : ¬headLen t = 0  ⊢ (long)
  simp only [if_neg e]
  have hm := shiftOf_le.1 (le_refl (shiftOf (rowHead t)))
  --> hm : 2 ^ 31 + rowHead t < 2 ^ 32 * 2 ^ shiftOf (rowHead t)  ⊢ (long)
  have hu : 2147483648 / 2 ^ shiftOf (rowHead t) * 2 ^ shiftOf (rowHead t) = 2 ^ 31 := Nat.div_mul_cancel (pow_dvd_pow (n := 31) 2 (shiftOf_le.2 (by omega)))
  have hd := (shiftOf (rowHead t)).two_pow_pos
  --> hd : 0 < 2 ^ shiftOf (rowHead t)  ⊢ (long)
  rw [show (2 : ℝ) ^ shiftOf (rowHead t) = (2 ^ shiftOf (rowHead t) : ℕ) by simp]
  generalize 2 ^ shiftOf (rowHead t) = dm at *
  --> dm : ℕ;  hm : 2 ^ 31 + rowHead t < 2 ^ 32 * dm;  hu : 2147483648 / dm * dm = 2 ^ 31;  hd : 0 < dm
  --> ⊢ (long)
  generalize 2147483648 / dm = u at *
  --> u : ℕ;  hu : u * dm = 2 ^ 31  ⊢ (long)
  obtain ⟨hk, hs⟩ := rowTop_spec t
  --> hk : rowTop t ≤ headLen t / 4
  --> hs : ∀ (j : ℕ), rowTop t ≤ j / 4 → j / 4 < headLen t / 4 → headAbs (stData (rowAt t + j)) < 2 ^ 30
  --> ⊢ (long)
  generalize rowTop t = k at *
  --> k : ℕ;  hk : k ≤ headLen t / 4
  --> hs : ∀ (j : ℕ), k ≤ j / 4 → j / 4 < headLen t / 4 → headAbs (stData (rowAt t + j)) < 2 ^ 30
  --> ⊢ Apx ((9223372036854775808 - 4294967296 * u + E.body t v / dm - rowHead t * u + if k = 0 then 0 else E.top (rowAt t) (4 * v) (4 * k) (2 * u)) + E.head (rowAt t + 4 * k) (4 * v + 4 * k) (headLen t / 4 - k) dm) (2 ^ 63 + … / ↑dm) ((↑(bodyMass (rowAt t + headLen t) (quads t) + 4096 * (3 + (quads t + 3) / 4 + (headLen t + ((headLen t / 4 - k + 1) / 2 + 5) * dm))) / 4096 - 3) / ↑dm)
  generalize hc : headLen t / 4 - k = c
  --> c : ℕ;  hc : headLen t / 4 - k = c
  --> ⊢ Apx (… + E.head (rowAt t + 4 * k) (4 * v + 4 * k) c dm) … ((↑(… + 4096 * (3 + (quads t + 3) / 4 + (headLen t + ((c + 1) / 2 + 5) * dm))) / 4096 - 3) / ↑dm)
  have e : headLen t = 4 * k + 4 * c := by omega
  have hT : Apx (if k = 0 then 0 else E.top (rowAt t) (4 * v) (4 * k) (2 * u)) (u * ∑ j ∈ range (4 * k), E.lifted (rowAt t) v j) 3 := by
    split_ifs with e
    --> e : k = 0  ⊢ Apx 0 (↑u * ∑ j ∈ range (4 * k), E.lifted (rowAt t) v j) 3
    · exact .of_abs (by simp [e])
    --> e : ¬k = 0
    --> ⊢ Apx (E.top (rowAt t) (4 * v) (4 * k) (2 * u)) (↑u * ∑ j ∈ range (4 * k), E.lifted (rowAt t) v j) 3
    have : headMass (rowAt t) (4 * k) ≤ rowHead t := rowHead_eq ▸ sum_le_sum_of_subset (range_mono (by omega))
    exact apx_top (fun j _ => h j (by omega)) (by omega) (by omega) (by nlinarith only [this, hm, hu])
  have hH := apx_head (c := c) (k := k) (dm := dm) fun j _ => ⟨hs _ (by omega) (by omega), h _ (by omega)⟩
  --> hH : Apx (E.head (rowAt t + 4 * k) (4 * v + 4 * k) c dm) ((2 ^ 31 * ∑ j ∈ range (4 * c), E.lifted (rowAt t) v (4 * k + j)) / ↑dm) (↑((c + 1) / 2) + 2 * ↑c / ↑dm)
  have hS : ∑ j ∈ range (4 * k), E.lifted (rowAt t) v j = rowHead t + headSum (rowAt t) (headLen t) (E.times v) - ∑ j ∈ range (4 * c), E.lifted (rowAt t) v (4 * k + j) := by
    rw [eq_sub_iff_add_eq, ← sum_range_add, ← e, rowHead_eq, cast_headMass]; /-> ⊢ ∑ x ∈ range (headLen t), E.lifted (rowAt t) v x = headSum (rowAt t) (headLen t) mag + … -/ exact sum_add_distrib
  have h3 : |bodySum t (E.times v)| ≤ 2 ^ 31 := by
    refine ((abs_sum_le_sum_abs _ _).trans (sum_le_sum fun q hq => (abs_sum_le_sum_abs _ _).trans (sum_le_sum fun i hi => ?_))).trans bodySum_le
    --> hi✝ : i✝ < blockRows b;  q : ℕ;  hq : q ∈ range (quads t);  hi : i ∈ range 4
    --> ⊢ |E.times v (↑(digit (stData (rowAt t + headLen t + q)) i) - 32768) (headLen t + 4 * q + i)| ≤ mag (↑(digit (stData (rowAt t + headLen t + q)) i) - 32768) (headLen t + 4 * q + i)
    rw [mem_range] at hq hi
    --> hq : q < quads t;  hi : i < 4  ⊢ … ≤ (fun i => …) i
    grw [abs_mul, abs_num_le (h _ (by omega)), mul_one]
  have h5 : (2 ^ 31 + rowHead t) * u ≤ 2 ^ 63 ∧ u ≤ 2 ^ 31 := by constructor <;> nlinarith only [hm, hu, hd]
  rify at hd hu h5 e
  --> hd : 0 < ↑dm;  hu : ↑u * ↑dm = 2 ^ 31;  h5 : (2 ^ 31 + ↑(rowHead t)) * ↑u ≤ 2 ^ 63 ∧ ↑u ≤ 2 ^ 31
  --> e : ↑(headLen t) = 4 * ↑k + 4 * ↑c
  have hi (x : ℝ) : x / dm = x * u / 2 ^ 31 := by rw [div_eq_iff hd.ne']; /-> ⊢ x = x * ↑u / 2 ^ 31 * ↑dm -/ linear_combination -x / 2 ^ 31 * hu
  have := u.cast_nonneg (α := ℝ)
  --> this : 0 ≤ ↑u
  refine ((((((Apx.refl _).sub (.refl _) ?_).add (hB.div dm)).sub (.refl _) ?_).add hT).add hH).mono ?_ ?_ <;> push_cast [hi, hS, ← bodySum_mag]
  --> ⊢ 4294967296 * ↑u ≤ 9223372036854775808
  · linarith
  --> ⊢ ↑(rowHead t) * ↑u ≤ 9223372036854775808 - 4294967296 * ↑u + (2 ^ 63 + 2 ^ 31 * bodySum t (E.times v)) * ↑u / 2 ^ 31
  · nlinarith only [abs_le.1 h3, h5, this]
  --> ⊢ 9223372036854775808 - 4294967296 * ↑u + (2 ^ 63 + 2 ^ 31 * bodySum t (E.times v)) * ↑u / 2 ^ 31 - ↑(rowHead t) * ↑u + ↑u * (↑(rowHead t) + … - ∑ j ∈ range (4 * c), E.lifted (rowAt t) v (4 * k + j)) + (2 ^ 31 * ∑ j ∈ range (4 * c), E.lifted (rowAt t) v (4 * k + j)) * ↑u / 2 ^ 31 = 2 ^ 63 + 2 ^ 31 * (headSum (rowAt t) (headLen t) (E.times v) + bodySum t (E.times v)) * ↑u / 2 ^ 31
  · ring
  --> ⊢ 0 + 0 + ((bodySum t mag / 4096 + ↑((quads t + 3) / 4)) * ↑u / 2 ^ 31 + 1) + 0 + 3 + (↑((c + 1) / 2) + 2 * ↑c * ↑u / 2 ^ 31) ≤ ((bodySum t mag + 4096 * (3 + ↑((quads t + 3) / 4) + (↑(headLen t) + (↑((c + 1) / 2) + 5) * ↑dm))) / 4096 - 3) * ↑u / 2 ^ 31
  · rw [e]
    --> ⊢ … ≤ ((bodySum t mag + 4096 * (3 + ↑((quads t + 3) / 4) + (4 * ↑k + 4 * ↑c + (↑((c + 1) / 2) + 5) * ↑dm))) / 4096 - 3) * ↑u / 2 ^ 31
    linear_combination -(((c + 1) / 2 : ℕ) + 5) / 2 ^ 31 * hu + (by positivity : (0 : ℝ) ≤ (4 * k + 2 * c) * u / 2 ^ 31)

end

end W.Vecs
end

section -- W.Split
/-! # A word as a product over its open legs -/

namespace W

open Finset Numerics

variable [Checked] {o i g l : ℕ}

theorem LegCount_side (o : ℕ) : LegCount (sideMask o) = opens (sideMask o) 20 := LegCount_eq (Nat.mod_lt _ (by norm_num))

theorem SideLeg_opens (ho : o / 2 < solOrders) (hl : l < 20) (h : (sideMask o).testBit l) : SideLeg (8 * o + opens (sideMask o) l) = l := by
  have := (opens_lt h hl).trans_le (opens_sideMask ho)
  --> this : opens (sideMask o) l < 8
  rw [SideLeg, show (8 * o + _) / 8 = o by omega, Nat.mul_add_mod, Nat.mod_eq_of_lt this]
  --> ⊢ (∑ l_1 ∈ range 20, if sideMask o / 2 ^ l_1 % 2 = 1 ∧ LegCount (sideMask o % 2 ^ l_1) = opens (sideMask o) l then l_1 else 0) = l
  have e (l : ℕ) : sideMask o / 2 ^ l % 2 = 1 ↔ (sideMask o).testBit l := by simp [Nat.testBit_eq_decide_div_mod_eq]
  simp only [LegCount_mod, e]
  --> ⊢ (∑ x ∈ range 20, if (sideMask o).testBit x = true ∧ opens (sideMask o) x = opens (sideMask o) l then x else 0) = l
  rw [sum_eq_single_of_mem l (mem_range.2 hl) fun k _ hk => if_neg fun H => hk (Nat.count_injective H.1 h H.2), if_pos ⟨h, rfl⟩]

theorem SideLeg_spec (ho : o / 2 < solOrders) (hg : g < LegCount (sideMask o)) :
    ∃ l : Leg, SideLeg (8 * o + g) = l ∧ 2 ≤ l.1 ∧ (sideMask o).testBit l ∧ opens (sideMask o) l = g := by
  have H (n : ℕ) : g < opens (sideMask o) n → ∃ l < n, (sideMask o).testBit l ∧ opens (sideMask o) l = g := by
    induction n <;> grind [opens_succ, opens_zero]
  obtain ⟨l, hl, h, rfl⟩ := H 20 (LegCount_side o ▸ hg)
  --> l : ℕ;  hl : l < 20;  h : (sideMask o).testBit l = true
  --> hg : opens (sideMask o) l < LegCount (sideMask o)
  --> H : ∀ (n : ℕ), opens (sideMask o) l < opens (sideMask o) n → ∃ l_1 < n, (sideMask o).testBit l_1 = true ∧ opens (sideMask o) l_1 = opens (sideMask o) l
  --> ⊢ ∃ l_1, SideLeg (8 * o + opens (sideMask o) l) = ↑l_1 ∧ 2 ≤ ↑l_1 ∧ (sideMask o).testBit ↑l_1 = true ∧ opens (sideMask o) ↑l_1 = opens (sideMask o) l
  refine ⟨⟨l, hl⟩, SideLeg_opens ho hl h, not_lt.1 fun (e : l < 2) => ?_, h, rfl⟩
  --> e : l < 2  ⊢ False
  have := (isMask_sideMask ho).mod
  --> this : sideMask o % 4 = 0
  interval_cases l <;> simp [Nat.testBit_eq_decide_div_mod_eq] at h <;> omega

theorem sideCode_digit_lt (hi : i < ordLen (o / 2)) (hg : g < LegCount (sideMask o)) :
    sideCode o i / 128 ^ g % 128 < letterCount (SideLeg (8 * o + g) / 2) := by
  obtain ⟨l, e, -, h, rfl⟩ := SideLeg_spec (lt_solOrders hi) hg
  --> l : Leg;  h : (sideMask o).testBit ↑l = true;  hg : opens (sideMask o) ↑l < LegCount (sideMask o)
  --> e : SideLeg (8 * o + opens (sideMask o) ↑l) = ↑l
  --> ⊢ sideCode o i / 128 ^ opens (sideMask o) ↑l % 128 < letterCount (SideLeg (8 * o + opens (sideMask o) ↑l) / 2)
  have := (sideWord_lt hi ((fits_sideWord hi l).2 h)).2
  --> this : sideWord o i l < letterCount (↑l / 2)
  rwa [← decode_sideCode hi, decode, if_pos h, ← congrArg (· / 2) e] at this

theorem psi_sideWord (hi : i < ordLen (o / 2)) (D : ℕ → ℕ) (hD : Fits (sideMask o) (D ·)) : psi (D ·) (sideWord o i) =
    ∏ g ∈ range (LegCount (sideMask o)), tm (SideLeg (8 * o + g) / 2) (D (SideLeg (8 * o + g))) (sideCode o i / 128 ^ g % 128) := by
  rw [LegCount_side, ← prod_opens, prod_range, ← decode_sideCode hi]
  --> ⊢ psi (fun x => D ↑x) (decode (sideMask o) (sideCode o i)) = ∏ i_1, if (sideMask o).testBit ↑i_1 = true then tm (SideLeg (8 * o + opens (sideMask o) ↑i_1) / 2) (D (SideLeg (8 * o + opens (sideMask o) ↑i_1))) (sideCode o i / 128 ^ opens (sideMask o) ↑i_1 % 128) else 1
  refine prod_congr rfl fun l _ => ?_
  --> l : Leg;  x✝ : l ∈ univ
  --> ⊢ tm (↑l / 2) ((fun x => D ↑x) l) (decode (sideMask o) (sideCode o i) l) = if (sideMask o).testBit ↑l = true then tm (SideLeg (8 * o + opens (sideMask o) ↑l) / 2) (D (SideLeg (8 * o + opens (sideMask o) ↑l))) (sideCode o i / 128 ^ opens (sideMask o) ↑l % 128) else 1
  unfold decode
  --> ⊢ tm (↑l / 2) ((fun x => D ↑x) l) (if (sideMask o).testBit ↑l = true then … % 128 else 0) = if (sideMask o).testBit ↑l = true then tm (SideLeg (8 * o + opens (sideMask o) ↑l) / 2) (D (SideLeg (8 * o + opens (sideMask o) ↑l))) (sideCode o i / 128 ^ opens (sideMask o) ↑l % 128) else 1
  split_ifs with h
  --> h : (sideMask o).testBit ↑l = true
  --> ⊢ tm (↑l / 2) ((fun x => D ↑x) l) … = tm (SideLeg (8 * o + opens (sideMask o) ↑l) / 2) (D (SideLeg (8 * o + opens (sideMask o) ↑l))) (sideCode o i / 128 ^ opens (sideMask o) ↑l % 128)
  · rw [SideLeg_opens (lt_solOrders hi) l.2 h]
  --> h : ¬(sideMask o).testBit ↑l = true  ⊢ tm (↑l / 2) ((fun x => D ↑x) l) 0 = 1
  · simp [hD.eq_zero h, tm]

end W
end

section -- W.Rag
/-! # Tables with a run of entries for each item -/

namespace W.Rag

variable {R : Rag} {c j k o : ℕ} (hn : R.n ≤ 128) (hs : ∀ k, R.size k < 65536)
include hn

theorem end_succ (hk : k < R.n) : R.end (k + 1) / 256 = R.end k / 256 + (R.size k + 7) / 8 ∧
    R.end (k + 1) % 256 = if R.size k = 0 then R.end k % 256 else k := by
  rw [«end»]
  simp only [Nat.add_sub_cancel, k.succ_ne_zero, if_false]
  --> ⊢ (if R.size k = 0 then R.end k else k + 256 * (R.end k / 256 + (R.size k + 7) / 8)) / 256 = R.end k / 256 + (R.size k + 7) / 8 ∧ (if R.size k = 0 then R.end k else k + 256 * (R.end k / 256 + (R.size k + 7) / 8)) % 256 = …
  split_ifs <;> omega

theorem find (S : ℕ → Prop) (h : ∀ k < R.n, S k → R.size k = 0 → k ≠ 0 ∧ S (k - 1)) (hk : k < R.n) (hS : S k) :
    S (R.lead k) ∧ R.lead k < R.n ∧ R.size (R.lead k) ≠ 0 ∧ R.end (R.lead k + 1) / 256 = R.end (k + 1) / 256 := by
  induction k using Nat.strong_induction_on with | _ k ih
  --> ih : ∀ m < k, m < R.n → S m → S (R.lead m) ∧ R.lead m < R.n ∧ R.size (R.lead m) ≠ 0 ∧ R.end (R.lead m + 1) / 256 = R.end (m + 1) / 256
  obtain ⟨h1, h2⟩ := end_succ hn hk
  --> h1 : R.end (k + 1) / 256 = R.end k / 256 + (R.size k + 7) / 8
  --> h2 : R.end (k + 1) % 256 = if R.size k = 0 then R.end k % 256 else k
  rw [lead, h2]
  --> ⊢ S (if R.size k = 0 then R.end k % 256 else k) ∧ (if R.size k = 0 then R.end k % 256 else k) < R.n ∧ R.size (if R.size k = 0 then R.end k % 256 else k) ≠ 0 ∧ R.end ((if R.size k = 0 then R.end k % 256 else k) + 1) / 256 = R.end (k + 1) / 256
  split_ifs with e
  --> e : R.size k = 0
  --> ⊢ S (R.end k % 256) ∧ R.end k % 256 < R.n ∧ R.size (R.end k % 256) ≠ 0 ∧ R.end (R.end k % 256 + 1) / 256 = R.end (k + 1) / 256
  · obtain ⟨h0, h⟩ := h k hk hS e
    --> h0 : k ≠ 0;  h : S (k - 1)
    simpa [lead, Nat.sub_one_add_one h0, h1, e] using ih (k - 1) (by omega) (by omega) h
  --> e : ¬R.size k = 0  ⊢ S k ∧ k < R.n ∧ R.size k ≠ 0 ∧ R.end (k + 1) / 256 = R.end (k + 1) / 256
  · exact ⟨hS, hk, e, rfl⟩

include hs

theorem end_le (h : j ≤ k) (hk : k ≤ R.n) : R.end j / 256 ≤ R.end k / 256 ∧ R.end k / 256 ≤ R.end j / 256 + 8192 * k ∧
    (R.end k = R.end j ∨ ∃ i < k, R.size i ≠ 0 ∧ R.end i = R.end j) := by
  induction k, h using Nat.le_induction with
  --> hk : j ≤ R.n
  --> ⊢ R.end j / 256 ≤ R.end j / 256 ∧ R.end j / 256 ≤ R.end j / 256 + 8192 * j ∧ (R.end j = R.end j ∨ ∃ i < j, R.size i ≠ 0 ∧ R.end i = R.end j)
  | base => simp
  | succ k _ ih =>
    --> ih : k ≤ R.n → R.end j / 256 ≤ R.end k / 256 ∧ R.end k / 256 ≤ R.end j / 256 + 8192 * k ∧ (R.end k = R.end j ∨ ∃ i < k, R.size i ≠ 0 ∧ R.end i = R.end j)
    --> hk : k + 1 ≤ R.n
    --> ⊢ R.end j / 256 ≤ R.end (k + 1) / 256 ∧ R.end (k + 1) / 256 ≤ R.end j / 256 + 8192 * (k + 1) ∧ (R.end (k + 1) = R.end j ∨ ∃ i < k + 1, R.size i ≠ 0 ∧ R.end i = R.end j)
    obtain ⟨h1, h2, h3⟩ := ih (by omega)
    --> h1 : R.end j / 256 ≤ R.end k / 256;  h2 : R.end k / 256 ≤ R.end j / 256 + 8192 * k
    --> h3 : R.end k = R.end j ∨ ∃ i < k, R.size i ≠ 0 ∧ R.end i = R.end j
    obtain ⟨h4, h5⟩ := end_succ hn hk
    --> h4 : R.end (k + 1) / 256 = R.end k / 256 + (R.size k + 7) / 8
    --> h5 : R.end (k + 1) % 256 = if R.size k = 0 then R.end k % 256 else k
    refine ⟨by omega, by have := hs k; omega, h3.elim (fun h => ?_) fun ⟨i, _, h⟩ => .inr ⟨i, by omega, h⟩⟩
    --> h : R.end k = R.end j  ⊢ R.end (k + 1) = R.end j ∨ ∃ i < k + 1, R.size i ≠ 0 ∧ R.end i = R.end j
    split_ifs at h5 with e
    --> e : R.size k = 0;  h5 : R.end (k + 1) % 256 = R.end k % 256
    exacts [.inl (by omega), .inr ⟨k, by omega, e, h⟩]

theorem item_eq (hk : k < R.n) : R.at k + 8 * (R.end k / 256 + (R.size k + 7) / 8) = 8 * R.room ∧ R.room ≤ 1048576 ∧ R.item k % 256 = k ∧
    R.item k / 256 % 16777216 = R.at k + R.size k ∧ R.item k / 4294967296 = (R.addr k + 4294967296 - R.at k) % 4294967296 := by
  have h1 := (end_le hn hs (show k + 1 ≤ _ from hk) le_rfl).1
  --> h1 : R.end (k + 1) / 256 ≤ R.end R.n / 256
  have h2 := (end_le hn hs R.n.zero_le le_rfl).2.1
  --> h2 : R.end R.n / 256 ≤ R.end 0 / 256 + 8192 * R.n
  have h3 := (end_succ hn hk).1
  --> h3 : R.end (k + 1) / 256 = R.end k / 256 + (R.size k + 7) / 8
  rw [show R.end 0 = 0 by rw [«end»]; rfl] at h2
  --> h2 : R.end R.n / 256 ≤ 0 / 256 + 8192 * R.n
  have := «at».eq_1 R k
  --> this : R.at k = 8 * (R.room - R.end (k + 1) / 256)
  simp only [item, room] at this ⊢
  --> this : R.at k = 8 * (R.end R.n / 256 - R.end (k + 1) / 256)
  --> ⊢ … = 8 * (R.end R.n / 256) ∧ R.end R.n / 256 ≤ 1048576 ∧ (k + 256 * (R.at k + R.size k) + 4294967296 * ((R.addr k + 4294967296 - R.at k) % 4294967296)) % 256 = k ∧ (k + 256 * (R.at k + R.size k) + 4294967296 * ((R.addr k + 4294967296 - R.at k) % 4294967296)) / 256 % 16777216 = R.at k + R.size k ∧ (k + 256 * (R.at k + R.size k) + 4294967296 * ((R.addr k + 4294967296 - R.at k) % 4294967296)) / 4294967296 = …
  omega

theorem own_eq (hk : k < R.n) (h1 : R.at k ≤ 8 * c) (h2 : 8 * c < R.at k + R.size k) : R.own c = R.item k := by
  induction c using Nat.strong_induction_on generalizing k with | _ c ih
  --> ih : ∀ m < c, ∀ {k : ℕ}, k < R.n → R.at k ≤ 8 * m → 8 * m < R.at k + R.size k → R.own m = R.item k
  obtain ⟨h3, -, -, h4, -⟩ := item_eq hn hs hk
  --> h3 : R.at k + 8 * (R.end k / 256 + (R.size k + 7) / 8) = 8 * R.room
  --> h4 : R.item k / 256 % 16777216 = R.at k + R.size k
  rw [own]
  --> ⊢ (if 8 * c < (if c = 0 then R.n else R.own (c - 1)) / 256 % 16777216 then if c = 0 then R.n else R.own (c - 1) else R.item (R.end ((if c = 0 then R.n else R.own (c - 1)) % 256) % 256)) = R.item k
  obtain h1 | h1 := h1.lt_or_eq
  --> h1 : R.at k < 8 * c
  · rw [if_neg (show c ≠ 0 by omega), ih (c - 1) (by omega) hk (by omega) (by omega), h4, if_pos h2]
  --> h1 : R.at k = 8 * c
  obtain ⟨h5, h6⟩ := end_succ hn hk
  --> h5 : R.end (k + 1) / 256 = R.end k / 256 + (R.size k + 7) / 8
  --> h6 : R.end (k + 1) % 256 = if R.size k = 0 then R.end k % 256 else k
  rw [if_neg (by omega)] at h6
  --> h6 : R.end (k + 1) % 256 = k
  obtain e | ⟨i, hi, h0, e⟩ := (end_le hn hs (show k + 1 ≤ _ from hk) le_rfl).2.2
  --> e : R.end R.n = R.end (k + 1)
  · rw [room, e] at h3
    --> h3 : R.at k + 8 * (R.end k / 256 + (R.size k + 7) / 8) = 8 * (R.end (k + 1) / 256)
    rw [if_pos (show c = 0 by omega), if_neg (by omega), Nat.mod_eq_of_lt (a := R.n) (by omega), e, h6]
  --> i : ℕ;  hi : i < R.n;  h0 : R.size i ≠ 0;  e : R.end i = R.end (k + 1)
  · obtain ⟨g3, -, g2, g4, -⟩ := item_eq hn hs hi
    --> g3 : R.at i + 8 * (R.end i / 256 + (R.size i + 7) / 8) = 8 * R.room;  g2 : R.item i % 256 = i
    --> g4 : R.item i / 256 % 16777216 = R.at i + R.size i
    rw [e] at g3
    --> g3 : R.at i + 8 * (R.end (k + 1) / 256 + (R.size i + 7) / 8) = 8 * R.room
    rw [if_neg (show c ≠ 0 by omega), ih (c - 1) (by omega) hi (by omega) (by omega), g4, if_neg (by omega), g2, e, h6]

theorem own_spec (hk : k < R.n) (hj : j < (R.size k + 7) / 8 * 8) (ha : R.addr k < 2147483648) : let o := R.own ((R.at k + j) / 8)
    (R.at k + j) / 8 < R.room ∧ o % 256 = k ∧ (R.at k + j < o / 256 % 16777216 ↔ j < R.size k) ∧ (o / 4294967296 + (R.at k + j)) % 4294967296 = R.addr k + j := by
  obtain ⟨h1, h2, h⟩ := item_eq hn hs hk
  --> h1 : R.at k + 8 * (R.end k / 256 + (R.size k + 7) / 8) = 8 * R.room;  h2 : R.room ≤ 1048576
  --> h : R.item k % 256 = k ∧ R.item k / 256 % 16777216 = R.at k + R.size k ∧ R.item k / 4294967296 = (R.addr k + 4294967296 - R.at k) % 4294967296
  rw [own_eq hn hs hk (by omega) (by omega)]
  --> ⊢ let o := R.item k; …
  simp only [h, true_and]
  --> ⊢ (R.at k + j) / 8 < R.room ∧ (R.at k + j < R.at k + R.size k ↔ j < R.size k) ∧ ((R.addr k + 4294967296 - R.at k) % 4294967296 + (R.at k + j)) % 4294967296 = R.addr k + j
  clear h; omega

end W.Rag
end

section -- W.Vecs
/-! # The word vectors of a list of links -/

namespace W.Vecs

open Finset Numerics W.Bulk

noncomputable section

variable {E : Vecs} {P : Finset SD.Site} {c d e g i j k m p s t x N : ℕ} {w : ℝ} {f : ℕ → ℝ}

def word (E : Vecs) (d : ℕ) : Word := fun l => E.len (20 * d + l)

structure Ok (E : Vecs) (P : Finset SD.Site) : Prop where
  count : E.lkn ≤ 128
  axes : E.axes = 1 ∨ E.axes = 2
  link : ∀ k < E.lkn, InLink P (E.lk k)
  fits : ∀ d < 2, 1 < E.axes + d → Fits (mask d P) (E.word d) ∧ ∀ l, E.word d l + 1 < 2 ^ 32

def Live (E : Vecs) (x : ℕ) : Prop := (1 < E.axes + x / 2048 % 2 → (slotOf x).Ok (E.word (x / 2048 % 2))) ∧ blockRows (x / 33554432 / 4) ≠ 0

theorem slotOf_val (h : SlotWord x) : (slotOf x).dn.1 = x / 64 % 32 ∧ (slotOf x).up.1 = x / 2 % 32 ∧ ((slotOf x).close ↔ x % 2 = 1) :=
  ⟨Nat.mod_eq_of_lt h.1, Nat.mod_eq_of_lt h.2.1, decide_eq_true_iff⟩

theorem key_pos (h : SlotWord (E.lk k)) (hk : k < E.lkn) : 0 < E.key k ↔ E.Live (E.lk k) := by
  have (p : Prop) [Decidable p] (x : ℕ) : 0 < (if p then 0 else 128 * (x + 1) + k) ↔ ¬p := by split_ifs <;> simp [*]
  simp only [key, this, Live, Slot.Ok, word, slotOf_val h, ite_eq_left_iff, BlockInfo_eq_zero, Nat.div_div_eq_div_mul]
  have := h.2.2.1
  --> this : E.lk k / 64 % 32 ≠ 1  ⊢ (long)
  grind

theorem key_mod (h : 0 < E.key k) : E.key k % 128 = k % 128 ∧ k < E.lkn := by
  rw [key] at h ⊢
  have := (ite_ne_left_iff.1 h.ne').1
  exact ⟨by rw [if_neg this, Nat.mul_add_mod], not_le.1 fun e => this (if_pos (.inl e))⟩

theorem sum_scan (h : E.lkn ≤ 128) (F : ℕ → ℕ) {Q : ℕ → ℕ} (hF : ∀ j, F j ≤ j + 1) (hQ : ∀ i, Q i = (∑ c ∈ range 19, F (19 * i + c)) % 1099511627776) :
    ∑ i ∈ range (E.parts % 8), Q i = ∑ j ∈ range (19 * E.parts), F j := by
  have : E.parts < 8 := by unfold parts; /-> ⊢ (E.lkn + 18) / 19 < 8 -/ omega
  rw [← sum_chunks F le_rfl, Nat.mod_eq_of_lt this]
  --> ⊢ ∑ i ∈ range E.parts, Q i = ∑ i ∈ range E.parts, ∑ j ∈ range (min 19 (19 * E.parts - 19 * i)), F (19 * i + j)
  refine sum_congr rfl fun i hi => ?_
  --> i : ℕ;  hi : i ∈ range E.parts  ⊢ Q i = ∑ j ∈ range (min 19 (19 * E.parts - 19 * i)), F (19 * i + j)
  rw [mem_range] at hi
  --> hi : i < E.parts
  rw [hQ, min_eq_left (by omega), Nat.mod_eq_of_lt ((sum_le_card_nsmul _ _ 999 fun c hc => (hF _).trans (by rw [mem_range] at hc; omega)).trans_lt (by simp))]

theorem pos_eq (h : E.lkn ≤ 128) : E.pos k = if E.key k = 0 ∧ k ≠ E.lkn then 128 else #{j ∈ range E.lkn | E.key k < E.key j} := by
  have : E.pos_x k = E.key k := by have := @key_mod E k; unfold pos_x; /-> this : 0 < E.key k → E.key k % 128 = k % 128 ∧ k < E.lkn  ⊢ (if k < E.lkn then E.key k else 0) = E.key k -/ grind
  rw [pos, sum_scan h (fun j => if E.key k < E.key j then 1 else 0) (by grind), this, ← card_filter]
  --> ⊢ (if E.key k = 0 ∧ k ≠ E.lkn then 128 else #({i ∈ range (19 * E.parts) | E.key k < E.key i})) = …
  · exact congrArg (ite _ _ #·) (by ext j; have := @key_mod E j; simp only [mem_filter, mem_range, parts]; /-> j : ℕ;  this : 0 < E.key j → E.key j % 128 = j % 128 ∧ j < E.lkn  ⊢ j < 19 * ((E.lkn + 18) / 19) ∧ E.key k < E.key j ↔ j < E.lkn ∧ E.key k < E.key j -/ omega)
  --> ⊢ ∀ (i : ℕ), E.pos_piece k i = (∑ c ∈ range 19, if E.key k < E.key (19 * i + c) then 1 else 0) % 1099511627776
  · simp +decide only [pos_piece, this, ahead_eq, Nat.add_sub_assoc, Nat.reduceSub, Nat.mod_add_mod, sum_range_succ, sum_range_zero, implies_true]

theorem n_eq (h : E.lkn ≤ 128) : E.n = #{j ∈ range E.lkn | 0 < E.key j} := by
  simp [n, pos_eq h, Nat.eq_zero_of_not_pos fun e => (key_mod (E := E) e).2.false]

theorem sorted (h : E.lkn ≤ 128) {S : Finset ℕ} (hS : S = {j ∈ range E.lkn | 0 < E.key j}) :
    S.image E.pos = range E.n ∧ Set.InjOn E.pos S ∧ ∀ k ∈ S, E.l (E.pos k) = E.lk k := by
  have h0 {k} : k ∈ S ↔ 0 < E.key k := by simpa [hS] using fun e => (key_mod (E := E) (k := k) e).2
  have h1 {j x} (e : x < E.key j) : E.pos j < #{i ∈ range E.lkn | x < E.key i} := by
    rw [pos_eq h, if_neg (by omega), card_filter, card_filter]
    --> ⊢ (∑ i ∈ range E.lkn, if E.key j < E.key i then 1 else 0) < ∑ i ∈ range E.lkn, if x < E.key i then 1 else 0
    exact sum_lt_sum (by grind) ⟨j, mem_range.2 (key_mod e.pos).2, by simp [e]⟩
  have h2 {j k} (hk : k ∈ S) (e : E.pos j = E.pos k) : j = k := by
    rw [h0] at hk
    --> hk : 0 < E.key k
    have g := h1 hk
    --> g : E.pos k < #({i ∈ range E.lkn | 0 < E.key i})
    have := (card_filter_le (range E.lkn) (0 < E.key ·)).trans_eq (card_range _)
    --> this : #({x ∈ range E.lkn | 0 < E.key x}) ≤ E.lkn
    have hj := (pos_eq (k := j) h).trans (if_neg fun H => by rw [pos_eq h, if_pos H] at e; /-> e : 128 = E.pos k;  H : E.key j = 0 ∧ j ≠ E.lkn  ⊢ False -/ omega)
    --> hj : E.pos j = #({j_1 ∈ range E.lkn | E.key j < E.key j_1})
    have : E.key j = E.key k := le_antisymm (not_lt.1 fun l => (h1 l).ne (by rw [e, pos_eq h, if_neg (by omega)])) (not_lt.1 fun l => (h1 l).ne (e ▸ hj))
    have := key_mod hk; have := @key_mod E j; /-> this✝ : E.key k % 128 = k % 128 ∧ k < E.lkn;  this : 0 < E.key j → E.key j % 128 = j % 128 ∧ j < E.lkn -/ omega
  have h3 : Set.InjOn E.pos S := fun j hj k hk => h2 hk
  refine ⟨eq_of_subset_of_card_le (image_subset_iff.2 fun j hj => mem_range.2 (n_eq h ▸ h1 (h0.1 hj))) ?_, h3, fun k hk => ?_⟩
  --> ⊢ #(range E.n) ≤ #(image E.pos S)
  · rw [card_image_of_injOn h3, card_range, hS, n_eq h]
  --> k : ℕ;  hk : k ∈ S
  have := key_mod (h0.1 hk)
  --> this : E.key k % 128 = k % 128 ∧ k < E.lkn
  rw [l, sum_scan h (fun j => if E.pos j = E.pos k then j else 0) (fun _ => by split <;> omega),
    sum_eq_single_of_mem k (by rw [mem_range, parts]; omega) fun j _ e => if_neg (mt (h2 hk) e), if_pos rfl]
  --> ⊢ ∀ (i : ℕ), E.l_piece (E.pos k) i = (∑ c ∈ range 19, if E.pos (19 * i + c) = E.pos k then 19 * i + c else 0) % 1099511627776
  simp +decide only [l_piece, ahead_eq, Nat.add_sub_assoc, Nat.reduceSub, Nat.mod_add_mod, sum_range_succ, sum_range_zero, implies_true]

theorem Ok.live (H : E.Ok P) (hk : k < E.n) : InLink P (E.l k) ∧ E.Live (E.l k) := by
  obtain ⟨h1, -, h2⟩ := sorted H.1 rfl
  --> h1 : image E.pos ({j ∈ range E.lkn | 0 < E.key j}) = range E.n
  --> h2 : ∀ k ∈ {j ∈ range E.lkn | 0 < E.key j}, E.l (E.pos k) = E.lk k
  obtain ⟨j, hj, rfl⟩ := mem_image.1 (h1 ▸ mem_range.2 hk)
  --> j : ℕ;  hj : j ∈ {j ∈ range E.lkn | 0 < E.key j};  hk : E.pos j < E.n
  --> ⊢ InLink P (E.l (E.pos j)) ∧ E.Live (E.l (E.pos j))
  have h := (mem_filter.1 hj).2
  --> h : 0 < E.key j
  have := H.link j (key_mod h).2
  --> this : InLink P (E.lk j)
  exact h2 j hj ▸ ⟨this, (key_pos this.1 (key_mod h).2).1 h⟩

theorem Ok.sum_sorted (H : E.Ok P) (h : ∀ x, f x ≠ 0 → E.Live x) : ∑ k ∈ range E.lkn, f (E.lk k) = ∑ k ∈ range E.n, f (E.l k) := by
  obtain ⟨h1, h2, h3⟩ := sorted H.1 rfl
  --> h1 : image E.pos ({j ∈ range E.lkn | 0 < E.key j}) = range E.n
  --> h2 : Set.InjOn E.pos ↑({j ∈ range E.lkn | 0 < E.key j})
  --> h3 : ∀ k ∈ {j ∈ range E.lkn | 0 < E.key j}, E.l (E.pos k) = E.lk k
  rw [← h1, sum_image h2, sum_congr rfl fun k hk => congrArg f (h3 k hk),
    sum_filter_of_ne fun k hk e => (key_pos (H.link k (mem_range.1 hk)).1 (mem_range.1 hk)).2 (h _ e)]

theorem Ok.size (H : E.Ok P) : E.n ≤ 128 ∧ (E.axes = 1 ∧ E.axes * E.n = E.n ∨ E.axes = 2 ∧ E.axes * E.n = 2 * E.n) :=
  ⟨by grw [n_eq H.1, card_filter_le, card_range, H.1], by obtain h | h := H.2 <;> simp [h]⟩

def atom (E : Vecs) (x : ℕ) : Word → ℝ := (slotOf x).pos (E.word (x / 2048 % 2))

def side (E : Vecs) (s : ℕ) : ℕ := E.term s / 281474976710656

def words (E : Vecs) (s : ℕ) : ℕ := E.term s / 4294967296 % 65536

def weight (E : Vecs) (s : ℕ) : ℕ := E.term s / 131072 % 256

def count (E : Vecs) (s : ℕ) : ℕ := E.run s / 16777216 % 256

def least (E : Vecs) (s : ℕ) : ℕ := E.run s / 4294967296 - LogUp (E.count s)

def plain (E : Vecs) (s : ℕ) : ℕ := if E.count s = 1 then E.legs s else 0

def block (E : Vecs) (k : ℕ) : ℕ := E.l k / 134217728

theorem block_eq : E.l k / 33554432 / 4 = E.block k := Nat.div_div_eq_div_mul ..

def Join (E : Vecs) (k : ℕ) : Prop := k ≠ 0 ∧ k < E.n ∧ E.l (k - 1) / 33554432 = E.l k / 33554432 ∧ E.l (k - 1) / 2048 % 2 = E.l k / 2048 % 2

instance : DecidablePred E.Join := fun _ => Classical.dec _

/-- The function on words that term `s` stands for, together with those that it is added to. -/
def total (E : Vecs) (s : ℕ) (b : Word) : ℝ := ∑ i ∈ range (E.count s), linkWeight (E.weight (s - i)) * E.atom (E.term (s - i)) b

def value (E : Vecs) (s c : ℕ) : ℕ := let x := letter (E.plain s) c 0
  if E.plain s = 0 then E.mix (E.run s / 1) (s / 1) (c / 1) else walk 9223372036854775808 (E.plain s) c 3 1 x ((1 + x % 2) % 2)

def ideal (E : Vecs) (s j : ℕ) : ℝ := let b := sideWord (E.side s) j
  if j < ordLen (E.side s / 2) then if E.plain s = 0 then E.total s b / Scale (E.least s) else E.atom (E.term s) b / Scale (E.expo (E.term s)) else 0

def amp (E : Vecs) (s : ℕ) : ℝ := linkWeight (E.unit s % 256) * Scale (E.unit s / 256 % 65536)

structure Holds (E : Vecs) (s j x : ℕ) : Prop where
  lt : x < 2 ^ 64
  le : |E.ideal s j| ≤ 1
  err : Apx x (2 ^ 63 + 2 ^ 63 * E.ideal s j) (E.unit s / 16777216 : ℕ)

theorem Holds.abs (h : E.Holds s j x) : |num x - E.ideal s j| ≤ (E.unit s / 16777216 : ℕ) / 2 ^ 63 := by
  rw [num, abs_le]; /-> ⊢ -(↑(E.unit s / 16777216) / 2 ^ 63) ≤ ↑x / 2 ^ 63 - 1 - E.ideal s j ∧ ↑x / 2 ^ 63 - 1 - E.ideal s j ≤ ↑(E.unit s / 16777216) / 2 ^ 63 -/ constructor <;> linarith [h.3.1, h.3.2]

def dotY (E : Vecs) (k i : ℕ) : ℝ := Bulk.lineSum (E.block k) i fun e j => e * E.ideal (E.rag.lead k) j

theorem at_div : 4 * (E.rag.at k / 4) = E.rag.at k := by rw [Rag.at]; /-> ⊢ 4 * (8 * (E.rag.room - E.rag.end (k + 1) / 256) / 4) = 8 * (E.rag.room - E.rag.end (k + 1) / 256) -/ omega

theorem weight_one : linkWeight 21 = 1 := by norm_num [linkWeight]

theorem signed_eq (h : m < 256) : SignedWeight (m + x % 2 * 256) = linkWeight m * (-1) ^ x := by
  rw [neg_one_pow_eq_pow_mod_two]
  --> ⊢ SignedWeight (m + x % 2 * 256) = linkWeight m * (-1) ^ (x % 2)
  obtain e | e := x.mod_two_eq_zero_or_one <;> simp [SignedWeight, e, h]

theorem sum_runs (p : ℕ → Prop) [DecidablePred p] (T : ℕ → ℝ) (h : ∀ k < N, T k = f k + if k ≠ 0 ∧ p k then T (k - 1) else 0) (hp : ¬p N) :
    ∑ k ∈ range N, f k = ∑ k ∈ range N, if p (k + 1) then 0 else T k := by
  suffices ∑ k ∈ range N, f k = (∑ k ∈ range N, if p (k + 1) then 0 else T k) + if N ≠ 0 ∧ p N then T (N - 1) else 0 by simpa [hp]
  clear hp
  induction N with
  --> h : ∀ k < 0, T k = f k + if k ≠ 0 ∧ p k then T (k - 1) else 0
  --> ⊢ ∑ k ∈ range 0, f k = (∑ k ∈ range 0, if p (k + 1) then 0 else T k) + if 0 ≠ 0 ∧ p 0 then T (0 - 1) else 0
  | zero => simp
  --> ih : (∀ k < N, T k = f k + if k ≠ 0 ∧ p k then T (k - 1) else 0) → ∑ k ∈ range N, f k = (∑ k ∈ range N, if p (k + 1) then 0 else T k) + if N ≠ 0 ∧ p N then T (N - 1) else 0
  --> h : ∀ k < N + 1, T k = f k + if k ≠ 0 ∧ p k then T (k - 1) else 0
  --> ⊢ ∑ k ∈ range (N + 1), f k = (∑ k ∈ range (N + 1), if p (k + 1) then 0 else T k) + if N + 1 ≠ 0 ∧ p (N + 1) then T (N + 1 - 1) else 0
  | succ N ih => rw [sum_range_succ, sum_range_succ, ih fun k _ => h k (by omega)]; specialize h N; clear ih; /-> h : N < N + 1 → T N = f N + if N ≠ 0 ∧ p N then T (N - 1) else 0  ⊢ ((∑ k ∈ range N, if p (k + 1) then 0 else T k) + if N ≠ 0 ∧ p N then T (N - 1) else 0) + f N = ((∑ x ∈ range N, if p (x + 1) then 0 else T x) + if p (N + 1) then 0 else T N) + … -/ grind

theorem pair_add (B : Block) (F G K : Word → ℝ) (x y : ℝ) : B.pair (fun b => x * F b + y * G b) K = x * B.pair F K + y * B.pair G K ∧
    B.pair K (fun b => x * F b + y * G b) = x * B.pair K F + y * B.pair K G := by
  simp only [Block.pair, Finsupp.sum, mul_sum, ← sum_add_distrib]
  --> ⊢ ∑ x_1 ∈ B.support, B x_1 * (x * F x_1.1 + y * G x_1.1) * K x_1.2 = ∑ x_1 ∈ B.support, (x * (B x_1 * F x_1.1 * K x_1.2) + y * (B x_1 * G x_1.1 * K x_1.2)) ∧ ∑ x_1 ∈ B.support, B x_1 * K x_1.1 * (x * F x_1.2 + y * G x_1.2) = ∑ x_1 ∈ B.support, (x * (B x_1 * K x_1.1 * F x_1.2) + y * (B x_1 * K x_1.1 * G x_1.2))
  constructor <;> exact sum_congr rfl fun _ _ => by ring

theorem pair_live {F G : Word → ℝ} (h : (view x).pair F G ≠ 0) : (∃ a, F a ≠ 0) ∧ (∃ b, G b ≠ 0) ∧ blockRows (x / 4) ≠ 0 := by
  obtain ⟨⟨a, b⟩, -, h⟩ := exists_ne_zero_of_sum_ne_zero h
  --> a b : Word;  h : (fun w c => c * F w.1 * G w.2) (a, b) ((view x) (a, b)) ≠ 0
  simp only [mul_ne_zero_iff] at h
  --> h : ((view x) (a, b) ≠ 0 ∧ F a ≠ 0) ∧ G b ≠ 0
  obtain ⟨i, -, j, -, -, -, e⟩ := view_ne_zero h.1.1
  --> i j : ℕ;  e : entry (x / 4) i j ≠ 0
  exact ⟨⟨a, h.1.2⟩, ⟨b, h.2⟩, (entry_ne_zero e).1.ne_bot⟩

theorem legs_eq (h : E.legs s ≠ 0) : Packs (E.legs s) (E.base (E.term s)) := by
  let G (i) := let x := E.term s / 281474976710656 * 8 + 4; SideLeg ((if 4 ≤ x then x else 4) - (4 - i))
  let F (x g : ℕ) := if g = 0 then 0 else 10 * (E.len (20 * (x / 2048 % 2) + g) + (if g = x / 2 % 32 then 1 else 0) - if g = x / 64 % 32 then 1 else 0) + g / 2
  let R (i) := F (E.term s) (G i)
  have h1 (i) (h : i ≤ 4) : R i = E.base (E.term s) i := by
    have (x : ℕ) : (if 4 ≤ x + 4 then x + 4 else 4) - (4 - i) = x + i := by rw [ahead_eq]; /-> ⊢ x + 4 - (4 - i) = x + i -/ omega
    have := congrArg (F (E.term s) <| SideLeg ·) (this (E.term s / 281474976710656 * 8))
    --> this : F (E.term s) (SideLeg ((if 4 ≤ E.term s / 281474976710656 * 8 + 4 then E.term s / 281474976710656 * 8 + 4 else 4) - (4 - i))) = F (E.term s) (SideLeg (E.term s / 281474976710656 * 8 + i))
    exact this
  have e : E.legs s = if G 4 = 0 ∧ R 0 < 65536 ∧ R 1 < 65536 ∧ R 2 < 65536 ∧ R 3 < 65536 then R 0 + 65536 * R 1 + (4294967296 * R 2 + 281474976710656 * R 3) else 0 := rfl
  have h2 : G 4 = 0 → R 4 = 0 := (if_pos ·)
  clear_value R G
  obtain ⟨h3, h4⟩ := ite_ne_right_iff.1 (e.symm.trans_ne h)
  --> h3 : G 4 = 0 ∧ R 0 < 65536 ∧ R 1 < 65536 ∧ R 2 < 65536 ∧ R 3 < 65536
  --> h4 : R 0 + 65536 * R 1 + (4294967296 * R 2 + 281474976710656 * R 3) ≠ 0
  rw [e, if_pos h3]
  --> ⊢ Packs (R 0 + 65536 * R 1 + (4294967296 * R 2 + 281474976710656 * R 3)) (E.base (E.term s))
  clear e h
  refine ⟨h1 4 le_rfl ▸ h2 h3.1, fun g hg => ?_, fun e => h4 (by simp [h1, e])⟩
  --> g : ℕ;  hg : g < 4
  --> ⊢ (R 0 + 65536 * R 1 + (4294967296 * R 2 + 281474976710656 * R 3)) / 65536 ^ g % 65536 = E.base (E.term s) g
  rw [← h1 g hg.le]
  --> ⊢ (R 0 + 65536 * R 1 + (4294967296 * R 2 + 281474976710656 * R 3)) / 65536 ^ g % 65536 = R g
  interval_cases g <;> omega

theorem fits_move {s : Slot} {D : Word} (h : s.Joins m k) (ok : s.Ok D) (hD : Fits m D) : Fits k (s.move D) := fun l => by
  --> ⊢ s.move D l ≠ 0 ↔ k.testBit ↑l = true
  rw [h.2, ← hD, Slot.move]; /-> ⊢ ((D l - if s.Lowers l then 1 else 0) + if s.Raises l then 1 else 0) ≠ 0 ↔ D l ≠ 0 ∧ ¬(s.close = true ∧ s.Lowers l) ∨ s.Raises l -/ grind

variable [Checked] (H : E.Ok P)
include H

theorem Ok.block_lt (hk : k < E.n) : E.block k < 4 * patCount ∧ blockRows (E.block k) ≠ 0 :=
  block_eq ▸ ⟨by have := (H.live hk).1.2; omega, (H.live hk).2.2⟩

theorem Ok.info (hk : k < E.n) : type_of% (BlockInfo_eq (H.block_lt hk).1 (H.block_lt hk).2) := BlockInfo_eq (H.block_lt hk).1 (H.block_lt hk).2

theorem Ok.shape (hk : k < E.n) : let b := E.block k; blockRows b ≤ viewLen 0 (E.l k / 33554432) ∧ blockRows b < 65536 ∧ firstRow b < 2147483648 ∧
    blockWords b = min (blockCols b) (viewLen 1 (E.l k / 33554432)) ∧ blockCols b ≤ (blockWords b + 7) / 8 * 8 ∧ 0 < blockWords b ∧ blockWords b < 65536 := by
  have := (block_ok _ (H.block_lt hk).1).resolve_left (H.block_lt hk).2
  --> this : BlockMass (E.block k) < 4611686018427387904 ∧ blockRows (E.block k) ≤ ordLen (viewSide 0 (4 * E.block k) / 2) ∧ (∀ i < blockRows (E.block k), rowGood (stRow (firstRow (E.block k) + i)) (blockCols (E.block k)) = 1) ∧ blockCols (E.block k) ≤ (blockWords (E.block k) + 7) / 8 * 8 ∧ 0 < blockWords (E.block k) ∧ blockRows (E.block k) < 65536 ∧ firstRow (E.block k) < 2147483648 ∧ viewSide 0 (4 * E.block k) < 65536
  have h : blockCols (E.block k) < 65536 := by simp only [blockCols]; /-> ⊢ (if stBlock (E.block k) % 262144 = 0 then 0 else stRow (stBlock (E.block k) / 68719476736) % 65536) < 65536 -/ split <;> omega
  simp only [viewLen, blockWords, viewSide_div, Nat.mul_div_cancel_left _ four_pos, block_eq, true_and] at this ⊢
  --> this : … ∧ blockRows (E.block k) ≤ ordLen (solOrder (2 * (E.block k / 4) + (E.block k + 0) % 2)) ∧ … ∧ blockCols (E.block k) ≤ (min (blockCols (E.block k)) (ordLen (solOrder (2 * (E.block k / 4) + (E.block k + 1) % 2))) + 7) / 8 * 8 ∧ 0 < min (blockCols (E.block k)) (ordLen (solOrder (2 * (E.block k / 4) + (E.block k + 1) % 2))) ∧ …
  --> ⊢ (long)
  omega

structure Term (E : Vecs) (k d s : ℕ) : Prop where
  side : E.side s = viewSide d (E.l k / 33554432)
  words : E.words s = if d = 1 then blockWords (E.block k) else blockRows (E.block k)
  low : E.term s % 33554432 = if E.l k / 2048 % 2 = d then E.l k % 33554432 else 2752512 + 2048 * d
  join : E.term s / 33554432 % 2 = 1 ↔ E.l k / 2048 % 2 = d ∧ E.Join k
  still : E.term s / 67108864 % 2 = 1 ↔ E.l k / 2048 % 2 ≠ d
  next : E.term s / 134217728 % 2 = 1 ↔ E.Join (k + 1)

theorem Ok.term (hk : k < E.n) (h : d = 1 ∧ s = k ∨ d = 0 ∧ s = E.n + k := by simp) : E.Term k d s := by
  have h1 := H.info hk
  --> h1 : BlockInfo (E.block k * 2) % 4294967296 = blockRows (E.block k) + 65536 * viewSide 0 (4 * E.block k) ∧ BlockInfo (E.block k * 2) / 4294967296 = blockWords (E.block k) + 65536 * viewSide 1 (4 * E.block k) ∧ BlockInfo (E.block k * 2 + 1) % 4294967296 = firstRow (E.block k) ∧ BlockInfo (E.block k * 2 + 1) / 4294967296 = min (BlockMass (E.block k)) 67108864
  have h2 : (if d = 1 then blockWords (E.block k) else blockRows (E.block k)) < 65536 ∧ d < 2 := by have := H.shape hk; dsimp only at this; /-> this : blockRows (E.block k) ≤ viewLen 0 (E.l k / 33554432) ∧ blockRows (E.block k) < 65536 ∧ firstRow (E.block k) < 2147483648 ∧ blockWords (E.block k) = min (blockCols (E.block k)) (viewLen 1 (E.l k / 33554432)) ∧ blockCols (E.block k) ≤ (blockWords (E.block k) + 7) / 8 * 8 ∧ 0 < blockWords (E.block k) ∧ blockWords (E.block k) < 65536 -/ split <;> omega
  have h3 : viewSide 0 (E.l k / 33554432) = viewSide 0 (4 * E.block k) + E.l k / 33554432 % 2 ∧
      viewSide 1 (E.l k / 33554432) = viewSide 1 (4 * E.block k) + E.l k / 67108864 % 2 := by
    simp +decide only [viewSide, ← block_eq, Nat.mul_div_cancel_left _ four_pos, show ∀ u, 4 * (u / 4) / 16 = u / 16 by omega, if_true, if_false]
    clear * -; omega
  have e : E.term s = (if E.l k / 2048 % 2 = d then E.l k % 33554432 + if E.Join k then 33554432 else 0 else 69861376 + 2048 * d) + (if E.Join (k + 1) then 134217728 else 0) +
      4294967296 * ((if d = 1 then blockWords (E.block k) else blockRows (E.block k)) + 65536 * viewSide d (E.l k / 33554432)) := by
    obtain ⟨rfl, e⟩ | ⟨rfl, e⟩ := h <;> by_cases a : k + 1 < E.n <;> simp [Vecs.term, a, e, hk, Join, ← block.eq_1, h1, h3] <;> ring
  clear * - e h2
  have (w y : ℕ) (hw : w < 65536) (hy : y < 4294967296) (e : E.term s = y + 4294967296 * (w + 65536 * viewSide d (E.l k / 33554432))) :
      E.side s = viewSide d (E.l k / 33554432) ∧ E.words s = w := by unfold side words; clear * - e hw hy; /-> ⊢ E.term s / 281474976710656 = viewSide d (E.l k / 33554432) ∧ E.term s / 4294967296 % 65536 = w -/ omega
  obtain ⟨h1, h3⟩ := this _ _ h2.1 (by split_ifs <;> omega) e
  --> h1 : E.side s = viewSide d (E.l k / 33554432)
  --> h3 : E.words s = if d = 1 then blockWords (E.block k) else blockRows (E.block k)
  replace h2 := h2.2
  --> h2 : d < 2
  generalize _ + 65536 * viewSide _ _ = z at e
  --> z : ℕ;  e : E.term s = … + 4294967296 * z
  have (a b c : Prop) [Decidable a] [Decidable b] [Decidable c] (x t : ℕ)
      (e : t = (if a then x % 33554432 + if b then 33554432 else 0 else 69861376 + 2048 * d) + (if c then 134217728 else 0) + 4294967296 * z) :
      t % 33554432 = (if a then x % 33554432 else 2752512 + 2048 * d) ∧ (t / 33554432 % 2 = 1 ↔ a ∧ b) ∧ (t / 67108864 % 2 = 1 ↔ ¬a) ∧ (t / 134217728 % 2 = 1 ↔ c) := by
    clear * - e h2
    by_cases ha : a <;> by_cases hb : b <;> by_cases hc : c <;> simp [ha, hb, hc] at e ⊢ <;> omega
  obtain ⟨a, b, c, d⟩ := this _ _ _ _ _ e
  --> this✝ : ∀ (w y : ℕ), w < 65536 → y < 4294967296 → E.term s = y + 4294967296 * (w + 65536 * viewSide d✝ (E.l k / 33554432)) → E.side s = viewSide d✝ (E.l k / 33554432) ∧ E.words s = w
  --> h1 : E.side s = viewSide d✝ (E.l k / 33554432)
  --> h3 : E.words s = if d✝ = 1 then blockWords (E.block k) else blockRows (E.block k);  h2 : d✝ < 2
  --> e : E.term s = ((if E.l k / 2048 % 2 = d✝ then … else 69861376 + 2048 * d✝) + …) + 4294967296 * z
  --> this : ∀ (a b c : Prop) [inst : Decidable a] [inst_1 : Decidable b] [inst_2 : Decidable c] (x t : ℕ), t = ((if a then … else 69861376 + 2048 * d✝) + if c then 134217728 else 0) + 4294967296 * z → (t % 33554432 = if a then x % 33554432 else 2752512 + 2048 * d✝) ∧ …
  --> a : E.term s % 33554432 = if E.l k / 2048 % 2 = d✝ then E.l k % 33554432 else 2752512 + 2048 * d✝
  --> b : E.term s / 33554432 % 2 = 1 ↔ E.l k / 2048 % 2 = d✝ ∧ E.Join k
  --> c : E.term s / 67108864 % 2 = 1 ↔ ¬E.l k / 2048 % 2 = d✝
  --> d : E.term s / 134217728 % 2 = 1 ↔ E.Join (k + 1)  ⊢ E.Term k d✝ s
  exact ⟨h1, h3, a, b, c, d⟩

omit [Checked] H in
theorem Term.fields (T : E.Term k d s) (hd : d < 2) (h : SlotWord (E.l k)) : SlotWord (E.term s) ∧ slotOf (E.term s) = slotOn d (E.l k) ∧
    E.term s / 2048 % 2 = d ∧ E.weight s = if E.l k / 2048 % 2 = d then E.l k / 131072 % 256 else 21 := by
  have (x y : ℕ) (h : x % 33554432 = y % 33554432) : x / 64 % 32 = y / 64 % 32 ∧ x / 2 % 32 = y / 2 % 32 ∧ x % 2 = y % 2 ∧
    x / 2048 % 2 = y / 2048 % 2 ∧ x / 131072 % 256 = y / 131072 % 256 := by omega
  have e := T.low
  --> e : E.term s % 33554432 = if E.l k / 2048 % 2 = d then E.l k % 33554432 else 2752512 + 2048 * d
  unfold slotOn SlotWord slotOf weight
  split_ifs at e ⊢ with a
  --> a : E.l k / 2048 % 2 = d;  e : E.term s % 33554432 = E.l k % 33554432  ⊢ (long)
  · simpa only [this _ _ e, a, and_true]
  --> a : ¬E.l k / 2048 % 2 = d;  e : E.term s % 33554432 = 2752512 + 2048 * d  ⊢ (long)
  · simp only [this (E.term s) (2752512 + 2048 * d) (by omega)]
    interval_cases d <;> exact ⟨by decide, rfl, rfl, rfl⟩

section

variable (hs : s < E.axes * E.n)
include hs

theorem Ok.exists_term : ∃ k d, k < E.n ∧ (d = 1 ∧ s = k ∨ d = 0 ∧ s = E.n + k) ∧ d < 2 ∧ 1 < E.axes + d := by
  have := H.size
  --> this : E.n ≤ 128 ∧ (E.axes = 1 ∧ E.axes * E.n = E.n ∨ E.axes = 2 ∧ E.axes * E.n = 2 * E.n)
  by_cases e : s < E.n
  --> e : s < E.n
  exacts [⟨s, 1, by omega⟩, ⟨s - E.n, 0, by omega⟩]

theorem Ok.slot : E.side s / 2 < solOrders ∧ SlotWord (E.term s) ∧ ∃ d, E.term s / 2048 % 2 = d ∧
    1 < E.axes + d ∧ (slotOf (E.term s)).Ok (E.word d) ∧ (slotOf (E.term s)).Joins (mask d P) (sideMask (E.side s)) := by
  obtain ⟨k, d, hk, h, hd, h1⟩ := H.exists_term hs
  --> k d : ℕ;  hk : k < E.n;  h : d = 1 ∧ s = k ∨ d = 0 ∧ s = E.n + k;  hd : d < 2;  h1 : 1 < E.axes + d
  obtain ⟨L, ok, -⟩ := H.live hk
  --> L : InLink P (E.l k)
  --> ok : 1 < E.axes + E.l k / 2048 % 2 → (slotOf (E.l k)).Ok (E.word (E.l k / 2048 % 2))
  obtain ⟨h3, h4⟩ := sideMask_viewSide L.2 hd
  --> h3 : viewSide d (E.l k / 33554432) / 2 < solOrders
  --> h4 : sideMask (viewSide d (E.l k / 33554432)) = mask d (viewPat (E.l k / 33554432))
  obtain ⟨h5, e, h6, -⟩ := (H.term hk h).fields hd L.1
  --> h5 : SlotWord (E.term s);  e : slotOf (E.term s) = slotOn d (E.l k);  h6 : E.term s / 2048 % 2 = d
  rw [(H.term hk h).side, e, h4]
  --> ⊢ viewSide d (E.l k / 33554432) / 2 < solOrders ∧ SlotWord (E.term s) ∧ ∃ d_1, E.term s / 2048 % 2 = d_1 ∧ 1 < E.axes + d_1 ∧ (slotOn d (E.l k)).Ok (E.word d_1) ∧ (slotOn d (E.l k)).Joins (mask d_1 P) (mask d (viewPat (E.l k / 33554432)))
  refine ⟨h3, h5, d, h6, h1, ?_, L.joins d hd⟩
  --> ⊢ (slotOn d (E.l k)).Ok (E.word d)
  unfold slotOn
  --> ⊢ (if E.l k / 2048 % 2 = d then slotOf (E.l k) else Slot.id).Ok (E.word d)
  split_ifs with e
  --> e : E.l k / 2048 % 2 = d  ⊢ (slotOf (E.l k)).Ok (E.word d)
  exacts [e ▸ ok (by omega), nofun]

theorem Ok.legs : LegCount (sideMask (E.side s)) ≤ 8 := LegCount_side _ ▸ opens_sideMask (H.slot hs).1

theorem Ok.leg_eq_zero (hg : g < 8) : (SideLeg (8 * E.side s + g) = 0 ↔ LegCount (sideMask (E.side s)) ≤ g) ∧
    (E.base (E.term s) g = 0 ↔ LegCount (sideMask (E.side s)) ≤ g) := by
  have ho := (H.slot hs).1
  --> ho : E.side s / 2 < solOrders
  simp only [base, ← side.eq_1, mul_comm _ 8]
  --> ⊢ … ∧ ((if SideLeg (8 * E.side s + g) = 0 then 0 else 10 * ((E.len (20 * (E.term s / 2048 % 2) + SideLeg (8 * E.side s + g)) + if SideLeg (8 * E.side s + g) = E.term s / 2 % 32 then 1 else 0) - if SideLeg (8 * E.side s + g) = E.term s / 64 % 32 then 1 else 0) + SideLeg (8 * E.side s + g) / 2) = 0 ↔ LegCount (sideMask (E.side s)) ≤ g)
  obtain h | h := lt_or_ge g (LegCount (sideMask (E.side s)))
  --> h : g < LegCount (sideMask (E.side s))
  · obtain ⟨l, e, hl, -⟩ := SideLeg_spec ho h
    --> l : Leg;  e : SideLeg (8 * E.side s + g) = ↑l;  hl : 2 ≤ ↑l
    split <;> omega
  --> h : LegCount (sideMask (E.side s)) ≤ g
  · have := (split_ok (8 * E.side s + g) (by omega)).2
    --> this : (8 * E.side s + g) % 8 < LegCount (sideMask ((8 * E.side s + g) / 8)) ∨ SideLeg (8 * E.side s + g) = 0
    rw [show (8 * E.side s + g) / 8 = E.side s by omega] at this
    --> this : (8 * E.side s + g) % 8 < LegCount (sideMask (E.side s)) ∨ SideLeg (8 * E.side s + g) = 0
    simp [this.resolve_left (by omega), h]

theorem Ok.factors (hj : j < ordLen (E.side s / 2)) : ∃ f : ℕ → ℝ, Legs (E.base (E.term s)) (sideCode (E.side s) j) (LegCount (sideMask (E.side s))) f ∧
    E.atom (E.term s) (sideWord (E.side s) j) = Scale (E.expo (E.term s)) * ∏ g ∈ range (LegCount (sideMask (E.side s))), f g := by
  obtain ⟨ho, hx, d, hd, h1, ok, J⟩ := H.slot hs
  --> ho : E.side s / 2 < solOrders;  hx : SlotWord (E.term s);  d : ℕ;  hd : E.term s / 2048 % 2 = d
  --> h1 : 1 < E.axes + d;  ok : (slotOf (E.term s)).Ok (E.word d)
  --> J : (slotOf (E.term s)).Joins (mask d P) (sideMask (E.side s))
  obtain ⟨hF, h2⟩ := H.fits d (by omega) h1
  --> hF : Fits (mask d P) (E.word d);  h2 : ∀ (l : Leg), E.word d l + 1 < 2 ^ 32
  have h8 := H.legs hs
  --> h8 : LegCount (sideMask (E.side s)) ≤ 8
  have h0 (g) (hg : g < 8) := (H.leg_eq_zero hs hg).2
  --> h0 : ∀ g < 8, E.base (E.term s) g = 0 ↔ LegCount (sideMask (E.side s)) ≤ g
  obtain ⟨D, hD⟩ : ∃ D : ℕ → ℕ, (fun l : Leg => D l) = (slotOf (E.term s)).move (E.word d) := ⟨fun g => Slot.move _ _ (Fin.ofNat 20 g), by simp; /-> ⊢ (fun l => Slot.move (?m.129 ↑l) (?m.130 ↑l) l) = (slotOf (E.term s)).move (E.word d) -/ rfl⟩
  have h3 (g) (hg : g < LegCount (sideMask (E.side s))) : let l := SideLeg (8 * E.side s + g)
      l / 2 < 10 ∧ D l < 2 ^ 32 ∧ E.base (E.term s) g = 10 * D l + l / 2 := by
    obtain ⟨l, e, hl, -⟩ := SideLeg_spec ho hg
    --> l : Leg;  e : SideLeg (8 * E.side s + g) = ↑l;  hl : 2 ≤ ↑l
    have := And.intro (h2 l) (show (slotOf (E.term s)).dn = l → E.word d l ≠ 0 by unfold Slot.Ok at ok; /-> ok : 2 ≤ ↑(slotOf (E.term s)).dn → E.word d (slotOf (E.term s)).dn ≠ 0 ∧ ((slotOf (E.term s)).close = true ↔ E.word d (slotOf (E.term s)).dn = 1) -/ grind)
    --> this : E.word d l + 1 < 2 ^ 32 ∧ ((slotOf (E.term s)).dn = l → E.word d l ≠ 0)
    simp only [base, ← side.eq_1, mul_comm _ 8, e, hd, congrFun hD l, Slot.move, Slot.Lowers, Slot.Raises,
      Fin.ext_iff, slotOf_val hx, hl, and_true, word] at this ⊢
    --> this : E.len (20 * d + ↑l) + 1 < 2 ^ 32 ∧ (E.term s / 64 % 32 = ↑l → E.len (20 * d + ↑l) ≠ 0)
    --> ⊢ ↑l / 2 < 10 ∧ ((E.len (20 * d + ↑l) - if ↑l = E.term s / 64 % 32 then 1 else 0) + if ↑l = E.term s / 2 % 32 then 1 else 0) < 2 ^ 32 ∧ (if ↑l = 0 then 0 else 10 * ((E.len (20 * d + ↑l) + if ↑l = E.term s / 2 % 32 then 1 else 0) - if ↑l = E.term s / 64 % 32 then 1 else 0) + ↑l / 2) = 10 * ((E.len (20 * d + ↑l) - if ↑l = E.term s / 64 % 32 then 1 else 0) + if ↑l = E.term s / 2 % 32 then 1 else 0) + ↑l / 2
    exact ⟨by omega, by split_ifs <;> omega, by split_ifs <;> omega⟩
  refine ⟨_, ⟨h8, h0, fun g hg => near_tmFix (h3 g hg).1 (h3 g hg).2.1 (sideCode_digit_lt hj hg) (by rw [(h3 g hg).2.2]; ring)⟩, ?_⟩
  --> ⊢ … = Scale (E.expo (E.term s)) * ∏ g ∈ …, tm (SideLeg (8 * E.side s + g) / 2) (D (SideLeg (8 * E.side s + g))) (sideCode (E.side s) j / 128 ^ g % 128) / tmScale (SideLeg (8 * E.side s + g) / 2) (D (SideLeg (8 * E.side s + g)))
  have h4 (e : ℕ → ℕ) (c) (hc : c ≤ 8) : Scale (256 - c + ∑ g ∈ range c, e g) = ∏ g ∈ range c, Scale (e g + 255) := by
    induction c with
    --> hc : 0 ≤ 8  ⊢ Scale (256 - 0 + ∑ g ∈ range 0, e g) = ∏ g ∈ range 0, Scale (e g + 255)
    | zero => exact Scale_one
    --> ih : c ≤ 8 → Scale (256 - c + ∑ g ∈ range c, e g) = ∏ g ∈ range c, Scale (e g + 255);  hc : c + 1 ≤ 8
    --> ⊢ Scale (256 - (c + 1) + ∑ g ∈ range (c + 1), e g) = ∏ g ∈ range (c + 1), Scale (e g + 255)
    | succ c ih => rw [prod_range_succ, ← ih (by omega), sum_range_succ, Scale_mul]; /-> ⊢ 256 - c + ∑ g ∈ range c, e g + (e c + 255) = 256 - (c + 1) + (∑ x ∈ range c, e x + e c) + 256 -/ omega
  rw [atom, Slot.pos, hd, if_pos ok, ← hD, psi_sideWord hj D (hD ▸ fits_move J ok hF), expo, h4 _ _ le_rfl,
    ← prod_subset (range_mono h8) fun g a b => by rw [legExp, if_pos ((h0 g (mem_range.1 a)).2 (by simpa using b)), Scale_one], ← prod_mul_distrib]
  --> ⊢ ∏ g ∈ …, … = ∏ x ∈ range (LegCount (sideMask (E.side s))), Scale (legExp (E.base (E.term s) x) + 255) * (tm (SideLeg (8 * E.side s + x) / 2) (D (SideLeg (8 * E.side s + x))) (sideCode (E.side s) j / 128 ^ x % 128) / tmScale (SideLeg (8 * E.side s + x) / 2) (D (SideLeg (8 * E.side s + x))))
  refine prod_congr rfl fun g hg => ?_
  --> g : ℕ;  hg : g ∈ range (LegCount (sideMask (E.side s)))
  --> ⊢ … = Scale (legExp (E.base (E.term s) g) + 255) * (tm (SideLeg (8 * E.side s + g) / 2) (D (SideLeg (8 * E.side s + g))) (sideCode (E.side s) j / 128 ^ g % 128) / tmScale (SideLeg (8 * E.side s + g) / 2) (D (SideLeg (8 * E.side s + g))))
  rw [mem_range] at hg
  --> hg : g < LegCount (sideMask (E.side s))
  rw [legExp, if_neg (by rw [h0] <;> omega), (h3 g hg).2.2]
  --> ⊢ … = Scale (tmExp (10 * D (SideLeg (8 * E.side s + g)) + SideLeg (8 * E.side s + g) / 2) + 255) * …
  exact (mul_div_cancel₀ _ Scale_pos.ne').symm

theorem Ok.run_eq (hx : x = if s ≠ 0 ∧ E.term s / 33554432 % 2 = 1 then E.run (s - 1) else 281474976710656) (h : x / 16777216 % 256 < 255) :
    248 ≤ E.expo (E.term s) ∧ E.expo (E.term s) ≤ 3000 ∧ E.run s % 16777216 = E.weight s + 256 * E.expo (E.term s) ∧
    E.count s = x / 16777216 % 256 + 1 ∧ E.run s / 4294967296 = min (x / 4294967296) (E.expo (E.term s) - LogUp (256 + E.weight s)) := by
  have : E.expo (E.term s) ≤ 3000 := by grw [expo, sum_le_card_nsmul _ _ 256 fun _ _ => by unfold legExp; split; exacts [by omega, tmExp_lt.le]]; /-> ⊢ 248 + #(range 8) • 256 ≤ 3000 -/ simp
  refine ⟨le_self_add, this, ?_⟩
  --> ⊢ E.run s % 16777216 = E.weight s + 256 * E.expo (E.term s) ∧ E.count s = x / 16777216 % 256 + 1 ∧ E.run s / 4294967296 = min (x / 4294967296) (E.expo (E.term s) - LogUp (256 + E.weight s))
  rw [Vecs.count, run, ← hx, ← weight, Nat.div_one, (ite_eq_left_iff (p := E.legs s = 0)).2 fun h => ?_]
  · have w : E.weight s < 256 := Nat.mod_lt _ (by omega)
    clear * - this h w
    generalize min (x / _) _ = a, x / 16777216 % 256 = b at *
    --> a b : ℕ;  h : b < 255
    --> ⊢ (… + 16777216 * (b + 1) + 4294967296 * a) % 16777216 = E.weight s + 256 * E.expo (E.term s) ∧ (E.weight s + 256 * E.expo (E.term s) + 16777216 * (b + 1) + 4294967296 * a) / 16777216 % 256 = b + 1 ∧ (E.weight s + 256 * E.expo (E.term s) + 16777216 * (b + 1) + 4294967296 * a) / 4294967296 = a
    omega
  --> h : ¬E.legs s = 0
  --> ⊢ 252 + LegExp (E.legs s / 1 % 65536) + LegExp (E.legs s / 65536 % 65536) + LegExp (E.legs s / 4294967296 % 65536) + LegExp (E.legs s / 281474976710656 % 65536) = E.expo (E.term s)
  obtain ⟨h1, h2, -⟩ := legs_eq h
  --> h1 : E.base (E.term s) 4 = 0;  h2 : ∀ g < 4, E.legs s / 65536 ^ g % 65536 = E.base (E.term s) g
  have (g) (h : 4 ≤ g ∧ g < 8) : legExp (E.base (E.term s) g) = 1 :=
    if_pos ((H.leg_eq_zero hs h.2).2.2 (((H.leg_eq_zero hs (by omega)).2.1 h1).trans h.1))
  simp [expo, sum_range_succ, this, ← h2, LegExp]; /-> ⊢ 252 + legExp (E.legs s % 65536) + legExp (E.legs s / 65536 % 65536) + legExp (E.legs s / 4294967296 % 65536) + legExp … = 248 + (legExp (E.legs s % 65536) + legExp (E.legs s / 65536 % 65536) + legExp (E.legs s / 4294967296 % 65536) + legExp (E.legs s / 281474976710656 % 65536) + 1 + 1 + 1 + 1) -/ ring

theorem Ok.run_spec : E.count s ≤ s + 1 ∧ (E.n ≤ s → E.n + E.count s ≤ s + 1) ∧ 198 ≤ E.run s / 4294967296 ∧
    E.count s = (if s ≠ 0 ∧ E.term s / 33554432 % 2 = 1 then E.count (s - 1) else 0) + 1 ∧ ∀ k ≤ s, s < k + E.count s → E.side k = E.side s ∧
    E.run k % 16777216 = E.weight k + 256 * E.expo (E.term k) ∧ E.run s / 4294967296 + LogUp (256 + E.weight k) ≤ E.expo (E.term k) ∧ E.expo (E.term k) ≤ 3000 := by
  induction s using Nat.strong_induction_on with | _ s ih
  --> ih : ∀ m < s, m < E.axes * E.n → E.count m ≤ m + 1 ∧ (E.n ≤ m → E.n + E.count m ≤ m + 1) ∧ 198 ≤ E.run m / 4294967296 ∧ E.count m = (if m ≠ 0 ∧ E.term m / 33554432 % 2 = 1 then E.count (m - 1) else 0) + 1 ∧ ∀ k ≤ m, m < k + E.count m → E.side k = E.side m ∧ E.run k % 16777216 = E.weight k + 256 * E.expo (E.term k) ∧ E.run m / 4294967296 + LogUp (256 + E.weight k) ≤ E.expo (E.term k) ∧ E.expo (E.term k) ≤ 3000
  have := (@LogUp_spec (256 + E.weight s) (by unfold weight; omega)).1
  --> this : LogUp (256 + E.weight s) ≤ 50
  split_ifs with e
  --> e : s ≠ 0 ∧ E.term s / 33554432 % 2 = 1
  --> ⊢ E.count s ≤ s + 1 ∧ (E.n ≤ s → E.n + E.count s ≤ s + 1) ∧ 198 ≤ E.run s / 4294967296 ∧ E.count s = E.count (s - 1) + 1 ∧ …
  · obtain ⟨h1, h2, h3, -, h4⟩ := ih (s - 1) (by omega) (by omega)
    --> h1 : E.count (s - 1) ≤ s - 1 + 1;  h2 : E.n ≤ s - 1 → E.n + E.count (s - 1) ≤ s - 1 + 1
    --> h3 : 198 ≤ E.run (s - 1) / 4294967296
    --> h4 : ∀ k ≤ s - 1, s - 1 < k + E.count (s - 1) → E.side k = E.side (s - 1) ∧ E.run k % 16777216 = E.weight k + 256 * E.expo (E.term k) ∧ E.run (s - 1) / 4294967296 + LogUp (256 + E.weight k) ≤ E.expo (E.term k) ∧ E.expo (E.term k) ≤ 3000
    obtain ⟨h5, h6⟩ : E.side (s - 1) = E.side s ∧ s ≠ E.n ∧ E.count (s - 1) < 255 := by
      obtain ⟨k, d, hk, h, -⟩ := H.exists_term hs
      --> k d : ℕ;  hk : k < E.n;  h : d = 1 ∧ s = k ∨ d = 0 ∧ s = E.n + k
      obtain ⟨-, h0, -, e, -⟩ := (H.term hk h).join.1 e.2
      --> h0 : k ≠ 0;  e : E.l (k - 1) / 33554432 = E.l k / 33554432
      rw [(H.term hk h).side, (H.term (k := k - 1) (d := d) (by omega) (by omega)).side, e]
      --> ⊢ viewSide d (E.l k / 33554432) = viewSide d (E.l k / 33554432) ∧ s ≠ E.n ∧ E.count (s - 1) < 255
      have := H.size.1; /-> this : E.n ≤ 128 -/ omega
    have := H.run_eq hs (if_pos e).symm h6.2
    --> this : 248 ≤ E.expo (E.term s) ∧ E.expo (E.term s) ≤ 3000 ∧ E.run s % 16777216 = E.weight s + 256 * E.expo (E.term s) ∧ E.count s = E.run (s - 1) / 16777216 % 256 + 1 ∧ E.run s / 4294967296 = min (E.run (s - 1) / 4294967296) (E.expo (E.term s) - LogUp (256 + E.weight s))
    rw [← Vecs.count] at this
    --> this : 248 ≤ E.expo (E.term s) ∧ E.expo (E.term s) ≤ 3000 ∧ … ∧ E.count s = E.count (s - 1) + 1 ∧ …
    refine ⟨by omega, by omega, by omega, by omega, fun k h _ => ?_⟩
    --> k : ℕ;  h : k ≤ s;  x✝ : s < k + E.count s
    obtain rfl | h := h.eq_or_lt
    --> ih : ∀ m < k, m < E.axes * E.n → E.count m ≤ m + 1 ∧ (E.n ≤ m → E.n + E.count m ≤ m + 1) ∧ 198 ≤ E.run m / 4294967296 ∧ E.count m = (if m ≠ 0 ∧ E.term m / 33554432 % 2 = 1 then E.count (m - 1) else 0) + 1 ∧ ∀ k ≤ m, m < k + E.count m → E.side k = E.side m ∧ E.run k % 16777216 = E.weight k + 256 * E.expo (E.term k) ∧ E.run m / 4294967296 + LogUp (256 + E.weight k) ≤ E.expo (E.term k) ∧ E.expo (E.term k) ≤ 3000
    --> hs : k < E.axes * E.n;  this✝ : LogUp (256 + E.weight k) ≤ 50
    --> e : k ≠ 0 ∧ E.term k / 33554432 % 2 = 1;  h1 : E.count (k - 1) ≤ k - 1 + 1
    --> h2 : E.n ≤ k - 1 → E.n + E.count (k - 1) ≤ k - 1 + 1;  h3 : 198 ≤ E.run (k - 1) / 4294967296
    --> h4 : ∀ k_1 ≤ k - 1, k - 1 < k_1 + E.count (k - 1) → E.side k_1 = E.side (k - 1) ∧ E.run k_1 % 16777216 = E.weight k_1 + 256 * E.expo (E.term k_1) ∧ E.run (k - 1) / 4294967296 + LogUp (256 + E.weight k_1) ≤ E.expo (E.term k_1) ∧ E.expo (E.term k_1) ≤ 3000
    --> h5 : E.side (k - 1) = E.side k;  h6 : k ≠ E.n ∧ E.count (k - 1) < 255
    --> this : 248 ≤ E.expo (E.term k) ∧ E.expo (E.term k) ≤ 3000 ∧ E.run k % 16777216 = E.weight k + 256 * E.expo (E.term k) ∧ E.count k = E.count (k - 1) + 1 ∧ E.run k / 4294967296 = min (E.run (k - 1) / 4294967296) (E.expo (E.term k) - LogUp (256 + E.weight k))
    --> h : k ≤ k;  x✝ : k < k + E.count k
    --> ⊢ E.side k = E.side k ∧ … ∧ E.run k / 4294967296 + LogUp (256 + E.weight k) ≤ E.expo (E.term k) ∧ E.expo (E.term k) ≤ 3000
    exacts [by omega, by have := h4 k (by omega) (by omega); omega]
  --> e : ¬(s ≠ 0 ∧ E.term s / 33554432 % 2 = 1)
  --> ⊢ E.count s ≤ s + 1 ∧ (E.n ≤ s → E.n + E.count s ≤ s + 1) ∧ 198 ≤ E.run s / 4294967296 ∧ E.count s = 0 + 1 ∧ …
  · have := H.run_eq hs (if_neg e).symm (by omega)
    --> this : 248 ≤ E.expo (E.term s) ∧ E.expo (E.term s) ≤ 3000 ∧ E.run s % 16777216 = E.weight s + 256 * E.expo (E.term s) ∧ E.count s = 281474976710656 / 16777216 % 256 + 1 ∧ E.run s / 4294967296 = min (281474976710656 / 4294967296) (E.expo (E.term s) - LogUp (256 + E.weight s))
    exact ⟨by omega, by omega, by omega, by omega, fun k _ _ => by rw [show k = s by omega]; /-> k : ℕ;  x✝¹ : k ≤ s;  x✝ : s < k + E.count s  ⊢ E.side s = E.side s ∧ E.run s % 16777216 = E.weight s + 256 * E.expo (E.term s) ∧ E.run s / 4294967296 + LogUp (256 + E.weight s) ≤ E.expo (E.term s) ∧ E.expo (E.term s) ≤ 3000 -/ omega⟩

theorem Ok.unit_eq : (1 ≤ E.count s ∧ E.count s < 256) ∧ E.least s + LogUp (E.count s) = E.run s / 4294967296 ∧
    (148 ≤ E.unit s / 256 % 65536 ∧ E.unit s / 256 % 65536 ≤ 3000) ∧ (E.unit s % 256 = (if E.plain s = 0 then 21 else E.weight s) ∧
    E.unit s / 256 % 65536 = if E.plain s = 0 then E.least s else E.expo (E.term s)) ∧ E.count s * (2 + 5 * LegCount (sideMask (E.side s))) ≤ E.unit s / 16777216 := by
  obtain ⟨h1, h2, h3, h4, h5⟩ := H.run_spec hs
  --> h1 : E.count s ≤ s + 1;  h2 : E.n ≤ s → E.n + E.count s ≤ s + 1;  h3 : 198 ≤ E.run s / 4294967296
  --> h4 : E.count s = (if s ≠ 0 ∧ E.term s / 33554432 % 2 = 1 then E.count (s - 1) else 0) + 1
  --> h5 : ∀ k ≤ s, s < k + E.count s → E.side k = E.side s ∧ E.run k % 16777216 = E.weight k + 256 * E.expo (E.term k) ∧ E.run s / 4294967296 + LogUp (256 + E.weight k) ≤ E.expo (E.term k) ∧ E.expo (E.term k) ≤ 3000
  have h0 : E.count s < 256 ∧ E.weight s < 256 := by constructor <;> exact Nat.mod_lt _ (by omega)
  replace h4 : 1 ≤ E.count s := by omega
  specialize h5 s le_rfl (by omega)
  --> h5 : E.side s = E.side s ∧ E.run s % 16777216 = E.weight s + 256 * E.expo (E.term s) ∧ E.run s / 4294967296 + LogUp (256 + E.weight s) ≤ E.expo (E.term s) ∧ E.expo (E.term s) ≤ 3000
  replace h1 := (@LogUp_spec (E.count s) (by omega)).1
  --> h1 : LogUp (E.count s) ≤ 50
  replace h2 := Nat.mul_le_mul_left (E.count s) (show 2 + 5 * LegCount (sideMask (E.side s)) ≤ if SideLeg (E.side s * 8 + 2) = 0 then 12 else 42 by
    have := H.legs hs; simp only [mul_comm _ 8, (H.leg_eq_zero hs (g := 2) (by omega)).1]; /-> this : LegCount (sideMask (E.side s)) ≤ 8  ⊢ 2 + 5 * LegCount (sideMask (E.side s)) ≤ if LegCount (sideMask (E.side s)) ≤ 2 then 12 else 42 -/ split <;> omega)
  --> h2 : E.count s * (2 + 5 * LegCount (sideMask (E.side s))) ≤ E.count s * if SideLeg (E.side s * 8 + 2) = 0 then 12 else 42
  simp only [unit, ← count.eq_1, ← plain.eq_1, ← side.eq_1, least]
  generalize E.count s * (if SideLeg _ = 0 then 12 else 42) = x at *
  --> x : ℕ;  h2 : E.count s * (2 + 5 * LegCount (sideMask (E.side s))) ≤ x  ⊢ (long)
  split <;> omega

theorem Ok.apx_mix (hj : j < ordLen (E.side s / 2)) : let v := E.total s (sideWord (E.side s) j) / Scale (E.least s)
    Apx (E.mix (E.run s) s (sideCode (E.side s) j)) (2 ^ 63 + 2 ^ 63 * v) (E.count s * (2 + 5 * LegCount (sideMask (E.side s)))) ∧ |v| ≤ 0.999 := by
  obtain ⟨hm, hl, -⟩ := H.unit_eq hs
  --> hm : 1 ≤ E.count s ∧ E.count s < 256;  hl : E.least s + LogUp (E.count s) = E.run s / 4294967296
  let v (k) := linkWeight (E.weight k) * E.atom (E.term k) (sideWord (E.side s) j) / Scale (E.least s)
  have h0 := And.intro (Nat.mod_add_div 9223372036854775808 (E.count s)) (And.intro (Nat.mod_lt 9223372036854775808 hm.1) hm)
  --> h0 : 9223372036854775808 % E.count s + E.count s * (9223372036854775808 / E.count s) = 9223372036854775808 ∧ 9223372036854775808 % E.count s < E.count s ∧ 1 ≤ E.count s ∧ E.count s < 256
  generalize ho : 9223372036854775808 / E.count s = o, hr : 9223372036854775808 % E.count s = r at h0
  --> o r : ℕ;  ho : 9223372036854775808 / E.count s = o;  hr : 9223372036854775808 % E.count s = r
  --> h0 : r + E.count s * o = 9223372036854775808 ∧ r < E.count s ∧ 1 ≤ E.count s ∧ E.count s < 256
  rify at h0
  --> h0 : ↑r + ↑(E.count s) * ↑o = 9223372036854775808 ∧ ↑r < ↑(E.count s) ∧ 1 ≤ ↑(E.count s) ∧ ↑(E.count s) < 256
  have h (i) (hi : i < E.count s) : Apx (E.some_one (E.run s) 0 (sideCode (E.side s) j) 0 (s - i)) (o + 2 ^ 63 * v (s - i))
      (2 + 5 * LegCount (sideMask (E.side s))) ∧ E.count s * |v (s - i)| ≤ 0.999 := by
    obtain ⟨h1, h2, h3, h9⟩ := (H.run_spec hs).2.2.2.2 (s - i) (by omega) (by omega)
    --> h1 : E.side (s - i) = E.side s
    --> h2 : E.run (s - i) % 16777216 = E.weight (s - i) + 256 * E.expo (E.term (s - i))
    --> h3 : E.run s / 4294967296 + LogUp (256 + E.weight (s - i)) ≤ E.expo (E.term (s - i))
    --> h9 : E.expo (E.term (s - i)) ≤ 3000
    obtain ⟨f, L, e⟩ := H.factors (s := s - i) (by omega) (h1 ▸ hj)
    --> f : ℕ → ℝ
    --> L : Legs (E.base (E.term (s - i))) (sideCode (E.side (s - i)) j) (LegCount (sideMask (E.side (s - i)))) f
    --> e : E.atom (E.term (s - i)) (sideWord (E.side (s - i)) j) = Scale (E.expo (E.term (s - i))) * ∏ g ∈ range (LegCount (sideMask (E.side (s - i)))), f g
    rw [h1] at L e
    --> L : Legs (E.base (E.term (s - i))) (sideCode (E.side s) j) (LegCount (sideMask (E.side s))) f
    --> e : E.atom (E.term (s - i)) (sideWord (E.side s) j) = Scale (E.expo (E.term (s - i))) * ∏ g ∈ range (LegCount (sideMask (E.side s))), f g
    generalize s - i = k at *
    --> k : ℕ;  h1 : E.side k = E.side s;  h2 : E.run k % 16777216 = E.weight k + 256 * E.expo (E.term k)
    --> h3 : E.run s / 4294967296 + LogUp (256 + E.weight k) ≤ E.expo (E.term k)
    --> h9 : E.expo (E.term k) ≤ 3000
    --> L : Legs (E.base (E.term k)) (sideCode (E.side s) j) (LegCount (sideMask (E.side s))) f
    --> e : E.atom (E.term k) (sideWord (E.side s) j) = Scale (E.expo (E.term k)) * …
    --> ⊢ Apx (E.some_one (E.run s) 0 (sideCode (E.side s) j) 0 k) (↑o + 2 ^ 63 * v k) … ∧ ↑(E.count s) * |v k| ≤ 0.999
    obtain ⟨h4, h5⟩ := near_WeightFix (m := E.weight k) (a := E.some_one_w (E.run s) 0 (sideCode (E.side s) j) 0 k) (Nat.mod_lt _ (by omega)) hm (hl ▸ h3) rfl (congrArg WeightFix (by rw [some_g, ← Vecs.count, ← least]; clear * - h2 h3 h9 hl; /-> ⊢ (E.run k % 16777216 + (16777216 - 256 * E.least s % 16777216)) % 16777216 = E.weight k + 256 * E.expo (E.term k) - 256 * E.least s -/ omega))
    --> h4 : Near (E.some_one_w (E.run s) 0 (sideCode (E.side s) j) 0 k) (E.some_one_w (E.run s) 0 (sideCode (E.side s) j) 0 k) (linkWeight (E.weight k) * (Scale (E.expo (E.term k)) / Scale (E.least s))) 2
    --> h5 : ↑(E.count s) * |linkWeight (E.weight k) * (Scale (E.expo (E.term k)) / Scale (E.least s))| ≤ 0.999
    rw [show v k = linkWeight (E.weight k) * (Scale (E.expo (E.term k)) / Scale (E.least s)) * ∏ g ∈ range (LegCount (sideMask (E.side s))), f g by simp only [v, e]; /-> ⊢ linkWeight (E.weight k) * (Scale (E.expo (E.term k)) * …) / Scale (E.least s) = linkWeight (E.weight k) * (Scale (E.expo (E.term k)) / Scale (E.least s)) * ∏ g ∈ range (LegCount (sideMask (E.side s))), f g -/ ring]
    --> ⊢ Apx … (↑o + 2 ^ 63 * (linkWeight (E.weight k) * (Scale (E.expo (E.term k)) / Scale (E.least s)) * ∏ g ∈ range (LegCount (sideMask (E.side s))), f g)) … ∧ ↑(E.count s) * |linkWeight (E.weight k) * (Scale (E.expo (E.term k)) / Scale (E.least s)) * ∏ g ∈ range (LegCount (sideMask (E.side s))), f g| ≤ 0.999
    generalize linkWeight _ * _ = w at *
    --> w : ℝ;  h4 : Near … … w 2;  h5 : ↑(E.count s) * |w| ≤ 0.999
    --> ⊢ Apx … (↑o + 2 ^ 63 * (w * …)) … ∧ ↑(E.count s) * |w * …| ≤ 0.999
    have h6 : 2 ^ 63 * |w| + 50 ≤ o := le_of_mul_le_mul_left (a := (E.count s : ℝ)) (by linarith) (by linarith)
    refine ⟨?_, by grw [abs_mul, L.abs_le, mul_one, h5]⟩
    --> ⊢ Apx (E.some_one (E.run s) 0 (sideCode (E.side s) j) 0 k) (↑o + 2 ^ 63 * (w * ∏ g ∈ range (LegCount (sideMask (E.side s))), f g)) (2 + 5 * ↑(LegCount (sideMask (E.side s))))
    subst ho
    --> h0 : ↑r + ↑(E.count s) * ↑(9223372036854775808 / E.count s) = 9223372036854775808 ∧ …
    --> h6 : 2 ^ 63 * |w| + 50 ≤ ↑(9223372036854775808 / E.count s)
    --> ⊢ Apx … (↑(9223372036854775808 / E.count s) + …) …
    rw [some_one]
    split_ifs with e
    --> e : E.some_one_b (E.run s) 0 (sideCode (E.side s) j) 0 k = 0
    --> ⊢ Apx (E.slow (E.term k) (sideCode (E.side s) j / 1) (E.some_one_w (E.run s) 0 (sideCode (E.side s) j) 0 k / 1) (E.some_o (E.run s) 0 (sideCode (E.side s) j) 0 / 1)) … …
    · simp only [Nat.div_one]; /-> ⊢ Apx (E.slow (E.term k) (sideCode (E.side s) j) (E.some_one_w (E.run s) 0 (sideCode (E.side s) j) 0 k) (E.some_o (E.run s) 0 (sideCode (E.side s) j) 0)) … … -/ exact L.slow h6 h4
    --> e : ¬E.some_one_b (E.run s) 0 (sideCode (E.side s) j) 0 k = 0
    --> ⊢ Apx (E.some_one_leg0 (E.run s) 0 (sideCode (E.side s) j) 0 k (E.some_one_w (E.run s) 0 (sideCode (E.side s) j) 0 k) ((1 + E.some_one_w (E.run s) 0 (sideCode (E.side s) j) 0 k % 4294967296) % 1099511627776)) … …
    have ⟨h7, h8⟩ := L.first (legs_eq e)
    --> h7 : 1 ≤ LegCount (sideMask (E.side s))
    --> h8 : Near (letter (E.legs k) (sideCode (E.side s) j) 0) (letter (E.legs k) (sideCode (E.side s) j) 0) (∏ g ∈ range 1, f g) 6
    let a := E.some_one_w (E.run s) 0 (sideCode (E.side s) j) 0 k
    change Near a a _ _ at h4
    --> h4 : Near a a w 2
    rw [← veiled_eq (a := a)] at h8
    --> h8 : Near (veiled (E.legs k) (sideCode (E.side s) j) 0 a) (veiled (E.legs k) (sideCode (E.side s) j) 0 a) (∏ g ∈ range 1, f g) 6
    exact L.walk (n := 3) (s := ((1 + a % 4294967296) % 1099511627776 + veiled (E.legs k) (sideCode (E.side s) j) 0 a % 4294967296) % 1099511627776) (legs_eq e) (.inr h6) ⟨rfl, h7⟩
      ((h4.mul' h8).mono (by omega) (by norm_num))
  rw [total, sum_div]
  --> ⊢ let v := ∑ i ∈ range (E.count s), linkWeight (E.weight (s - i)) * E.atom (E.term (s - i)) (sideWord (E.side s) j) / Scale (E.least s); …
  refine ⟨(congrArg (Apx · _ _) ?_).mpr (((Apx.refl r).add (.sum fun i hi => (h i hi).1)).mono ?_ (by simp [mul_add])), ?_⟩
  --> ⊢ E.mix (E.run s) s (sideCode (E.side s) j) = r + ∑ i ∈ range (E.count s), E.some_one (E.run s) 0 (sideCode (E.side s) j) 0 (s - i)
  · simp only [mix, ← count.eq_1, hr, some, show ∀ r t c m, E.some_one r t c m = E.some_one r 0 c 0 from fun _ _ _ _ => rfl]
    --> ⊢ (r + if E.count s < 8 then ∑ x ∈ range (E.count s % 8), E.some_one (E.run s) 0 (sideCode (E.side s) j) 0 ((s % 256 + 256 - x % 8) % 256) else ∑ i ∈ range ((E.count s + 6) / 7), ∑ x ∈ range (min 7 (E.count s - 7 * i) % 8), E.some_one (E.run s) 0 (sideCode (E.side s) j) 0 (((s - 7 * i) % 256 + 256 - x % 8) % 256)) = …
    have := And.intro (H.run_spec hs).1 (show s < 256 by have := H.size; /-> this : E.n ≤ 128 ∧ (E.axes = 1 ∧ E.axes * E.n = E.n ∨ E.axes = 2 ∧ E.axes * E.n = 2 * E.n) -/ omega)
    --> this : E.count s ≤ s + 1 ∧ s < 256
    clear * - this
    split <;> [skip; rw [← sum_chunks _ (show E.count s ≤ 7 * ((E.count s + 6) / 7) by omega)]] <;> refine congrArg _ ?_ <;> [skip; refine sum_congr rfl fun _ _ => ?_] <;>
      exact sum_congr (congrArg _ (by omega)) fun i hi => congrArg _ (by rw [mem_range] at hi; omega)
  --> ⊢ ↑r + ∑ i ∈ range (E.count s), (↑o + 2 ^ 63 * v (s - i)) = 2 ^ 63 + 2 ^ 63 * …
  · simp only [sum_add_distrib, ← mul_sum, sum_const, card_range, nsmul_eq_mul]; /-> ⊢ ↑r + (↑(E.count s) * ↑o + 2 ^ 63 * ∑ i ∈ range (E.count s), v (s - i)) = … -/ linarith
  --> ⊢ |…| ≤ 0.999
  · grw [abs_sum_le_sum_abs, sum_le_card_nsmul _ _ _ fun i hi => (le_div_iff₀' (by linarith)).2 (h i (mem_range.1 hi)).2, card_range, nsmul_eq_mul, mul_div_cancel₀ _ (by linarith)]

theorem Ok.holds (hj : j < ordLen (E.side s / 2)) : E.Holds s j (E.value s (SideCode (E.vaddr s + j))) := by
  obtain ⟨⟨h1, h2⟩, -, -, -, h3⟩ := H.unit_eq hs
  --> h1 : 1 ≤ E.count s;  h2 : E.count s < 256
  --> h3 : E.count s * (2 + 5 * LegCount (sideMask (E.side s))) ≤ E.unit s / 16777216
  have h4 := H.legs hs
  --> h4 : LegCount (sideMask (E.side s)) ≤ 8
  suffices ∀ x v, x = E.value s (sideCode (E.side s) j) → v = E.ideal s j →
      x < 2 ^ 64 ∧ |v| ≤ 1 ∧ Apx x (2 ^ 63 + 2 ^ 63 * v) (E.count s * (2 + 5 * LegCount (sideMask (E.side s)))) from
    have ⟨a, b, c⟩ := this _ _ rfl rfl; ⟨a, b, c.mono rfl (mod_cast h3)⟩
  --> ⊢ ∀ (x : ℕ) (v : ℝ), x = E.value s (sideCode (E.side s) j) → v = E.ideal s j → x < 2 ^ 64 ∧ |v| ≤ 1 ∧ Apx x (2 ^ 63 + 2 ^ 63 * v) (↑(E.count s) * (2 + 5 * ↑(LegCount (sideMask (E.side s)))))
  simp only [value, ideal, if_pos hj, Nat.div_one]
  split_ifs with e <;> rintro _ _ rfl rfl
  --> e : E.plain s = 0
  --> ⊢ E.mix (E.run s) s (sideCode (E.side s) j) < 2 ^ 64 ∧ |E.total s (sideWord (E.side s) j) / Scale (E.least s)| ≤ 1 ∧ Apx (E.mix (E.run s) s (sideCode (E.side s) j)) (2 ^ 63 + 2 ^ 63 * (E.total s (sideWord (E.side s) j) / Scale (E.least s))) …
  · obtain ⟨h5, h6⟩ := H.apx_mix hs hj
    --> h5 : Apx (E.mix (E.run s) s (sideCode (E.side s) j)) (2 ^ 63 + 2 ^ 63 * (E.total s (sideWord (E.side s) j) / Scale (E.least s))) (↑(E.count s) * (2 + 5 * ↑(LegCount (sideMask (E.side s)))))
    --> h6 : |E.total s (sideWord (E.side s) j) / Scale (E.least s)| ≤ 0.999
    refine ⟨?_, by linarith, h5⟩
    --> ⊢ E.mix (E.run s) s (sideCode (E.side s) j) < 2 ^ 64
    rify; grw [h5.2, h2, h4, (abs_le.1 h6).2]; /-> ⊢ 2 ^ 63 + 2 ^ 63 * 0.999 + ↑256 * (2 + 5 * ↑8) ≤ 2 ^ 64 -/ norm_num
  --> e : ¬E.plain s = 0  ⊢ (long)
  obtain ⟨h1, e⟩ := ite_ne_right_iff.1 e
  --> h1 : E.count s = 1;  e : E.legs s ≠ 0  ⊢ (long)
  obtain ⟨f, L, h⟩ := H.factors hs hj
  --> f : ℕ → ℝ;  L : Legs (E.base (E.term s)) (sideCode (E.side s) j) (LegCount (sideMask (E.side s))) f
  --> h : E.atom (E.term s) (sideWord (E.side s) j) = Scale (E.expo (E.term s)) * ∏ g ∈ range (LegCount (sideMask (E.side s))), f g
  --> ⊢ (long)
  have ⟨h7, h8⟩ := L.first (legs_eq e)
  --> h7 : 1 ≤ LegCount (sideMask (E.side s))
  --> h8 : Near (letter (E.legs s) (sideCode (E.side s) j) 0) (letter (E.legs s) (sideCode (E.side s) j) 0) (∏ g ∈ range 1, f g) 6
  --> ⊢ (long)
  rw [plain, if_pos h1, h, mul_div_cancel_left₀ _ Scale_pos.ne', h1]
  exact ⟨walk_lt rfl (by have := h8.1; omega), L.abs_le,
    (L.walk (w := 1) (legs_eq e) (.inl rfl) (by omega) (by rw [one_mul]; exact h8.mono (by omega) (by norm_num))).mono (by norm_num) (by simp)⟩

theorem Ok.total_ideal : E.amp s * E.ideal s j = if j < ordLen (E.side s / 2) then E.total s (sideWord (E.side s) j) else 0 := by
  simp only [amp, ideal, (H.unit_eq hs).2.2.2.1]
  --> ⊢ (linkWeight (if E.plain s = 0 then 21 else E.weight s) * Scale (if E.plain s = 0 then E.least s else E.expo (E.term s)) * if j < ordLen (E.side s / 2) then if E.plain s = 0 then E.total s (sideWord (E.side s) j) / Scale (E.least s) else E.atom (E.term s) (sideWord (E.side s) j) / Scale (E.expo (E.term s)) else 0) = …
  have (e : ℕ) := (@Scale_pos e).ne'
  --> this : ∀ (e : ℕ), Scale e ≠ 0
  by_cases e : E.plain s = 0
  --> e : E.plain s = 0
  · simp [e, weight_one, mul_div_cancel₀, this]
  --> e : ¬E.plain s = 0
  · simp [e, total, (ite_ne_right_iff.1 e).1, mul_assoc, mul_div_cancel₀, this]

end

variable (hk : k < E.n)
include hk

theorem Ok.total_eq (hd : 1 < E.axes + d) (h : d = 1 ∧ s = k ∨ d = 0 ∧ s = E.n + k) : E.total s = if E.l k / 2048 % 2 = d then
    fun b => linkWeight (E.l k / 131072 % 256) * (slotOf (E.l k)).pos (E.word d) b + (if E.Join k then 1 else 0) * E.total (s - 1) b else psi (E.word d) := by
  have T := H.term hk h
  --> T : E.Term k d s
  have e : E.count s = (if E.l k / 2048 % 2 = d ∧ E.Join k then E.count (s - 1) else 0) + 1 := by
    rw [(H.run_spec (by have := H.size; omega)).2.2.2.1, if_congr ((and_congr_right' T.join).trans (and_iff_right_of_imp fun ⟨_, _, _⟩ => by omega)) rfl rfl]
  ext b
  --> b : Word  ⊢ E.total s b = (if E.l k / 2048 % 2 = d then … else psi (E.word d)) b
  rw [total, e, sum_range_succ', atom, Nat.sub_zero]
  --> ⊢ ∑ k ∈ range (if E.l k / 2048 % 2 = d ∧ E.Join k then E.count (s - 1) else 0), linkWeight (E.weight (s - (k + 1))) * E.atom (E.term (s - (k + 1))) b + linkWeight (E.weight s) * (slotOf (E.term s)).pos (E.word (E.term s / 2048 % 2)) b = …
  simp only [T.fields (by omega) (H.live hk).1.1, slotOn]
  --> ⊢ … + linkWeight (if E.l k / 2048 % 2 = d then E.l k / 131072 % 256 else 21) * (if E.l k / 2048 % 2 = d then slotOf (E.l k) else Slot.id).pos (E.word d) b = …
  by_cases a : E.l k / 2048 % 2 = d <;> simp only [a, true_and, false_and, if_true, if_false] <;> [split; skip] <;> simp [total, weight_one, Nat.sub_sub, add_comm]

theorem Ok.still (hd : 1 < E.axes + d) (h : d = 1 ∧ s = k ∨ d = 0 ∧ s = E.n + k) (e : E.l k / 2048 % 2 ≠ d) : E.unit s % 256 = 21 := by
  rw [(H.unit_eq (by have := H.size; omega)).2.2.2.1.1, ((H.term hk h).fields (by omega) (H.live hk).1.1).2.2.2, if_neg e, ite_self]

theorem Ok.vsize_eq : E.rag.size k = if (if E.l k / 2048 % 2 = 1 then E.Join (k + 1) else
    k ≠ 0 ∧ E.l (k - 1) / 2048 % 2 ≠ 1 ∧ E.side (k - 1) = E.side k ∧ E.words k ≤ E.words (k - 1)) then 0 else E.words k := by
  have T := H.term (d := 1) (s := k) hk
  --> T : E.Term k 1 k
  simp only [rag, vsize, T.still, T.next, (H.term (d := 1) (s := k - 1) (k := k - 1) (by omega)).still, side, words]
  by_cases a : E.l k / 2048 % 2 = 1 <;> simp only [Ne, a, not_true, not_false_iff, if_true, if_false]

theorem Ok.lead (h : ¬(E.l k / 2048 % 2 = 1 ∧ E.Join (k + 1))) : let s := E.rag.lead k; s < E.n ∧ E.rag.at s = E.rag.at k ∧
    E.rag.size s = E.words s ∧ E.words k ≤ E.words s ∧ E.side s = E.side k ∧ E.total s = E.total k ∧ (E.l k / 2048 % 2 ≠ 1 → E.unit s % 256 = 21) := by
  obtain ⟨h1, h2, h3, h4⟩ := Rag.find (R := E.rag) H.size.1 (fun j => (j = k ∨ E.l k / 2048 % 2 ≠ 1 ∧ E.l j / 2048 % 2 ≠ 1) ∧ E.words k ≤ E.words j ∧ E.side j = E.side k)
    (fun j hj S e => by
      --> j : ℕ;  hj : j < E.rag.n
      --> S : (j = k ∨ E.l k / 2048 % 2 ≠ 1 ∧ E.l j / 2048 % 2 ≠ 1) ∧ E.words k ≤ E.words j ∧ E.side j = E.side k
      --> e : E.rag.size j = 0
      --> ⊢ j ≠ 0 ∧ (j - 1 = k ∨ E.l k / 2048 % 2 ≠ 1 ∧ E.l (j - 1) / 2048 % 2 ≠ 1) ∧ E.words k ≤ E.words (j - 1) ∧ E.side (j - 1) = E.side k
      have := (H.shape hj).2.2.2.2.2.1.trans_eq (H.term (d := 1) (s := j) hj).words.symm
      --> this : 0 < E.words j
      rw [H.vsize_eq hj] at e
      --> e : (if if E.l j / 2048 % 2 = 1 then E.Join (j + 1) else j ≠ 0 ∧ E.l (j - 1) / 2048 % 2 ≠ 1 ∧ E.side (j - 1) = E.side j ∧ E.words j ≤ E.words (j - 1) then 0 else E.words j) = 0
      clear * - e S this h; grind) hk (by simp)
  --> h1 : (E.rag.lead k = k ∨ E.l k / 2048 % 2 ≠ 1 ∧ E.l (E.rag.lead k) / 2048 % 2 ≠ 1) ∧ E.words k ≤ E.words (E.rag.lead k) ∧ E.side (E.rag.lead k) = E.side k
  --> h2 : E.rag.lead k < E.rag.n;  h3 : E.rag.size (E.rag.lead k) ≠ 0
  --> h4 : E.rag.end (E.rag.lead k + 1) / 256 = E.rag.end (k + 1) / 256
  have hd : 1 < E.axes + 1 := by have := H.2; /-> this : E.axes = 1 ∨ E.axes = 2 -/ omega
  refine ⟨h2, by rw [Rag.at, h4, Rag.at], ?_, h1.2.1, h1.2.2, h1.1.elim (congrArg _) fun h => ?_, fun e => H.still h2 hd (.inl ⟨rfl, rfl⟩) (by grind)⟩
  --> ⊢ E.rag.size (E.rag.lead k) = E.words (E.rag.lead k)
  · rw [H.vsize_eq h2] at h3 ⊢; exact if_neg (ite_ne_left_iff.1 h3).1
  --> h : E.l k / 2048 % 2 ≠ 1 ∧ E.l (E.rag.lead k) / 2048 % 2 ≠ 1  ⊢ E.total (E.rag.lead k) = E.total k
  · rw [H.total_eq hk hd (.inl ⟨rfl, rfl⟩), H.total_eq h2 hd (.inl ⟨rfl, rfl⟩), if_neg h.1, if_neg h.2]

theorem Ok.vec_eq (hj : j < (E.rag.size k + 7) / 8 * 8) :
    E.vec (E.rag.at k + j) = if j < E.rag.size k then E.value k (SideCode (E.vaddr k + j)) else 9223372036854775808 := by
  have h := (split_ok (8 * E.side k) (by have := (H.slot (s := k) (by have := H.size; omega)).1; omega)).1
  --> h : SideInfo (8 * E.side k / 8) < 1125899906842624
  rw [Nat.mul_div_cancel_left _ (by omega)] at h
  --> h : SideInfo (E.side k) < 1125899906842624
  obtain ⟨h1, h2⟩ := Rag.own_spec (R := E.rag) H.size.1 (fun k => by simp only [rag, vsize]; split_ifs <;> omega) hk hj (show SideInfo (E.side k) / _ < _ by omega)
  --> h1 : (E.rag.at k + j) / 8 < E.rag.room
  --> h2 : E.rag.own ((E.rag.at k + j) / 8) % 256 = k ∧ (E.rag.at k + j < E.rag.own ((E.rag.at k + j) / 8) / 256 % 16777216 ↔ j < E.rag.size k) ∧ (E.rag.own ((E.rag.at k + j) / 8) / 4294967296 + (E.rag.at k + j)) % 4294967296 = E.rag.addr k + j
  have (t : ℕ) : E.vec t = let o := if t / 8 < E.rag.room then E.rag.own (t / 8) else 0
      if t < o / 256 % 16777216 then E.value (o % 256) (SideCode ((o / 4294967296 + t) % 4294967296)) else 9223372036854775808 := vec.eq_1 ..
  simp only [this, if_pos h1, h2]; /-> ⊢ (if j < E.rag.size k then E.value k (SideCode (E.rag.addr k + j)) else 9223372036854775808) = … -/ rfl

variable (h : ¬(E.l k / 2048 % 2 = 1 ∧ E.Join (k + 1)))
include h

theorem Ok.dotY_spec (hx : 4 * x = E.rag.at k) : (∀ j < blockCols (E.block k), E.vec (4 * x + j) < 2 ^ 64) ∧ ∀ i, |E.dotY k i| ≤ Bulk.lineSum (E.block k) i mag ∧
    |Bulk.lineSum (E.block k) i (E.times x) - E.dotY k i| ≤ Bulk.lineSum (E.block k) i mag * ((E.unit (E.rag.lead k) / 16777216 : ℕ) / 2 ^ 63) := by
  replace h {j} (hj : j ∈ range (blockCols (E.block k))) : E.Holds (E.rag.lead k) j (E.vec (4 * x + j)) := by
    obtain ⟨h1, h2, h3, h4, h5, -⟩ := H.lead hk h
    --> h1 : E.rag.lead k < E.n;  h2 : E.rag.at (E.rag.lead k) = E.rag.at k
    --> h3 : E.rag.size (E.rag.lead k) = E.words (E.rag.lead k);  h4 : E.words k ≤ E.words (E.rag.lead k)
    --> h5 : E.side (E.rag.lead k) = E.side k
    have (k) (hk : k < E.n) : E.words k = min (blockCols (E.block k)) (ordLen (E.side k / 2)) ∧ blockCols (E.block k) ≤ (E.words k + 7) / 8 * 8 := by
      have T := H.term (d := 1) (s := k) hk
      --> T : E.Term k 1 k
      rw [T.words, T.side]; /-> ⊢ (if 1 = 1 then blockWords (E.block k) else blockRows (E.block k)) = min (blockCols (E.block k)) (ordLen (viewSide 1 (E.l k / 33554432) / 2)) ∧ blockCols (E.block k) ≤ ((if 1 = 1 then blockWords (E.block k) else blockRows (E.block k)) + 7) / 8 * 8 -/ exact ⟨(H.shape hk).2.2.2.1, (H.shape hk).2.2.2.2.1⟩
    have h6 := (this _ h1).1
    --> h6 : E.words (E.rag.lead k) = min (blockCols (E.block (E.rag.lead k))) (ordLen (E.side (E.rag.lead k) / 2))
    specialize this _ hk
    --> this : E.words k = min (blockCols (E.block k)) (ordLen (E.side k / 2)) ∧ blockCols (E.block k) ≤ (E.words k + 7) / 8 * 8
    rw [← h5] at this
    --> this : E.words k = min (blockCols (E.block k)) (ordLen (E.side (E.rag.lead k) / 2)) ∧ …
    rw [mem_range] at hj
    --> hj : j < blockCols (E.block k)
    rw [hx, ← h2, H.vec_eq h1 (by omega)]
    --> ⊢ E.Holds (E.rag.lead k) j (if j < E.rag.size (E.rag.lead k) then E.value (E.rag.lead k) (SideCode (E.vaddr (E.rag.lead k) + j)) else 9223372036854775808)
    split_ifs
    --> h✝ : j < E.rag.size (E.rag.lead k)
    --> ⊢ E.Holds (E.rag.lead k) j (E.value (E.rag.lead k) (SideCode (E.vaddr (E.rag.lead k) + j)))
    · exact H.holds (by have := H.size; omega) (by omega)
    --> h✝ : ¬j < E.rag.size (E.rag.lead k)  ⊢ E.Holds (E.rag.lead k) j 9223372036854775808
    have : E.ideal (E.rag.lead k) j = 0 := if_neg (by omega)
    exact ⟨by omega, by simp [this], .of_abs (by norm_num [this])⟩
  simp only [dotY, Bulk.lineSum, ← sum_sub_distrib, sum_mul]
  --> ⊢ … ∧ ∀ (i : ℕ), |∑ x ∈ range (blockCols (E.block k)), ↑(entry (E.block k) i x) * E.ideal (E.rag.lead k) x| ≤ ∑ j ∈ range (blockCols (E.block k)), mag (↑(entry (E.block k) i j)) j ∧ |∑ x_1 ∈ range (blockCols (E.block k)), (E.times x (↑(entry (E.block k) i x_1)) x_1 - ↑(entry (E.block k) i x_1) * E.ideal (E.rag.lead k) x_1)| ≤ ∑ i_1 ∈ range (blockCols (E.block k)), mag (↑(entry (E.block k) i i_1)) i_1 * …
  refine ⟨fun j hj => (h (mem_range.2 hj)).1, fun i => ⟨?_, ?_⟩⟩ <;> refine (abs_sum_le_sum_abs _ _).trans (sum_le_sum fun j hj => ?_)
  --> i j : ℕ;  hj : j ∈ range (blockCols (E.block k))
  --> ⊢ |↑(entry (E.block k) i j) * E.ideal (E.rag.lead k) j| ≤ mag (↑(entry (E.block k) i j)) j
  · grw [abs_mul, (h hj).2, mul_one]
  --> i j : ℕ;  hj : j ∈ range (blockCols (E.block k))
  --> ⊢ |E.times x (↑(entry (E.block k) i j)) j - ↑(entry (E.block k) i j) * E.ideal (E.rag.lead k) j| ≤ mag (↑(entry (E.block k) i j)) j * …
  · grw [← mul_sub, abs_mul, (h hj).abs]

theorem Ok.pair_total (F : Word → ℝ) : (view (E.l k / 33554432)).pair F (E.total k) = (-1) ^ (E.l k / 33554432) * UnitOf (E.l k / 4096 % 32) *
    E.amp (E.rag.lead k) * ∑ i ∈ range (blockRows (E.block k)), F (viewWord 0 (E.l k / 33554432) i) * E.dotY k i := by
  have L := (H.live hk).1
  --> L : InLink P (E.l k)
  obtain ⟨h1, -, -, -, h2, h3, -⟩ := H.lead hk h
  --> h1 : E.rag.lead k < E.n;  h2 : E.side (E.rag.lead k) = E.side k
  --> h3 : E.total (E.rag.lead k) = E.total k
  rw [view_pair, viewUnit, blockClass_eq L.2, ← L.3, mul_assoc _ (E.amp _), mul_sum _ _ (E.amp _), block_eq, ← Basis.sum_range_eq _ (H.shape hk).1]
  --> ⊢ … * ∑ i ∈ range (blockRows (E.block k)), F (viewWord 0 (E.l k / 33554432) i) * ∑ j ∈ range (viewLen 1 (E.l k / 33554432)), ↑(entry (E.block k) i j) * E.total k (viewWord 1 (E.l k / 33554432) j) = (-1) ^ (E.l k / 33554432) * UnitOf (E.l k / 4096 % 32) * ∑ i ∈ range (blockRows (E.block k)), E.amp (E.rag.lead k) * (F (viewWord 0 (E.l k / 33554432) i) * E.dotY k i)
  · refine congrArg _ (sum_congr rfl fun i _ => ?_)
    --> i : ℕ;  x✝ : i ∈ range (blockRows (E.block k))
    --> ⊢ F (viewWord 0 (E.l k / 33554432) i) * ∑ j ∈ range (viewLen 1 (E.l k / 33554432)), ↑(entry (E.block k) i j) * E.total k (viewWord 1 (E.l k / 33554432) j) = E.amp (E.rag.lead k) * (F (viewWord 0 (E.l k / 33554432) i) * E.dotY k i)
    simp only [dotY, Bulk.lineSum, mul_left_comm (E.amp _), mul_sum _ _ (E.amp _), H.total_ideal (s := E.rag.lead k) (by have := H.size; omega), h2, h3,
      (H.term (d := 1) (s := k) hk).side, mul_ite, mul_zero, ← mem_range (n := ordLen _), sum_ite_mem]
    --> ⊢ … = F (viewWord 0 (E.l k / 33554432) i) * ∑ i_1 ∈ range (blockCols (E.block k)) ∩ range (ordLen (viewSide 1 (E.l k / 33554432) / 2)), ↑(entry (E.block k) i i_1) * E.total k (sideWord (viewSide 1 (E.l k / 33554432)) i_1)
    rw [inter_comm, ← filter_mem_eq_inter, sum_filter_of_ne fun j _ h => mem_range.2 (lt_cols (H.block_lt hk).1 (Int.cast_ne_zero.1 (left_ne_zero_of_mul h)))]
    --> ⊢ … = F (viewWord 0 (E.l k / 33554432) i) * ∑ x ∈ …, ↑(entry (E.block k) i x) * E.total k (sideWord (viewSide 1 (E.l k / 33554432)) x)
    rfl
  --> ⊢ ∀ (i : ℕ), F (viewWord 0 (E.l k / 33554432) i) * ∑ j ∈ range (viewLen 1 (E.l k / 33554432)), ↑(entry (E.block k) i j) * E.total k (viewWord 1 (E.l k / 33554432) j) ≠ 0 → i < blockRows (E.block k)
  · intro i h
    --> i : ℕ
    --> h : F (viewWord 0 (E.l k / 33554432) i) * ∑ j ∈ range (viewLen 1 (E.l k / 33554432)), ↑(entry (E.block k) i j) * E.total k (viewWord 1 (E.l k / 33554432) j) ≠ 0
    obtain ⟨j, -, h⟩ := exists_ne_zero_of_sum_ne_zero (right_ne_zero_of_mul h)
    --> j : ℕ;  h : ↑(entry (E.block k) i j) * E.total k (viewWord 1 (E.l k / 33554432) j) ≠ 0
    exact (entry_ne_zero (Int.cast_ne_zero.1 (left_ne_zero_of_mul h))).1

end

end W.Vecs
end

section -- W.Dots
/-! # The rows of each linked block, evaluated at the lengths `Y` -/

namespace W.Dots

open Finset Numerics W.Bulk

structure Ok (E : Dots) (P : Finset SD.Site) (Y : Word) : Prop where
  count : E.lkn ≤ 128
  link : ∀ k < E.lkn, InLink P (E.lk k)
  len : ∀ l : Leg, E.ylen l = Y l
  fits : Fits (mask 1 P) Y
  small : ∀ l, Y l + 1 < 2 ^ 32

noncomputable def δ (E : Dots) (k i : ℕ) : ℝ := E.vecs.dotY k i

theorem apx_shiftDown {x e n : ℕ} {v r : ℝ} (h : Apx x (2 ^ 63 + v / 2 ^ e) (r / 2 ^ e)) (he : e ≤ n) (hn : n ≤ 31) :
    Apx (if n - e = 0 then x else shiftDown x (n - e)) (2 ^ 63 + v / 2 ^ n) (r / 2 ^ n + 1) := by
  obtain ⟨n, rfl⟩ := Nat.exists_eq_add_of_le he
  --> he : e ≤ e + n;  hn : e + n ≤ 31
  --> ⊢ Apx (if e + n - e = 0 then x else shiftDown x (e + n - e)) (2 ^ 63 + v / 2 ^ (e + n)) (r / 2 ^ (e + n) + 1)
  rw [Nat.add_sub_cancel_left, shiftDown, powTwo]
  --> ⊢ Apx (if n = 0 then x else 9223372036854775808 - 9223372036854775808 / 2 ^ n + x / 2 ^ n) (2 ^ 63 + v / 2 ^ (e + n)) (r / 2 ^ (e + n) + 1)
  split_ifs with h0
  --> h0 : n = 0  ⊢ Apx x (2 ^ 63 + v / 2 ^ (e + n)) (r / 2 ^ (e + n) + 1)
  · exact h.mono (by simp [h0]) (by simp [h0])
  --> h0 : ¬n = 0  ⊢ Apx (… + x / 2 ^ n) (2 ^ 63 + v / 2 ^ (e + n)) (r / 2 ^ (e + n) + 1)
  refine ((Apx.refl _).add (h.div _)).mono ?_ (le_of_eq (by push_cast; /-> ⊢ 0 + (r / 2 ^ e / 2 ^ n + 1) = r / 2 ^ (e + n) + 1 -/ ring))
  --> ⊢ ↑(9223372036854775808 - 9223372036854775808 / 2 ^ n) + (2 ^ 63 + v / 2 ^ e) / ↑(2 ^ n) = 2 ^ 63 + v / 2 ^ (e + n)
  rw [Nat.cast_sub (Nat.div_le_self ..), Nat.cast_div_charZero (m := 9223372036854775808) (pow_dvd_pow 2 (show n ≤ 63 by omega))]
  --> ⊢ ↑9223372036854775808 - ↑9223372036854775808 / ↑(2 ^ n) + (2 ^ 63 + v / 2 ^ e) / ↑(2 ^ n) = 2 ^ 63 + v / 2 ^ (e + n)
  push_cast; /-> ⊢ 9223372036854775808 - 9223372036854775808 / 2 ^ n + (2 ^ 63 + v / 2 ^ e) / 2 ^ n = 2 ^ 63 + v / 2 ^ (e + n) -/ ring

variable [Checked] {E : Dots} {P : Finset SD.Site} {Y : Word} {k : ℕ} (H : E.Ok P Y)
include H

theorem Ok.word : E.vecs.word 1 = Y := funext fun l => by simpa [Vecs.word, vecs, Dots.len] using H.len l

theorem Ok.vecs : E.vecs.Ok P := ⟨H.1, .inl rfl, H.2, fun d _ (_ : 1 < 1 + d) => by rw [show d = 1 by omega, H.word]; /-> ⊢ Fits (mask 1 P) Y ∧ ∀ (l : Leg), Y l + 1 < 2 ^ 32 -/ exact ⟨H.4, H.5⟩⟩

theorem Ok.role (hk : k < E.n) : (E.vecs.term k / 67108864 % 4 = 2 ↔ E.vecs.l k / 2048 % 2 = 1 ∧ E.vecs.Join (k + 1)) ∧
    (E.vecs.term k / 67108864 % 4 = 3 ↔ E.vecs.l k / 2048 % 2 ≠ 1 ∧ E.vecs.Join (k + 1)) := by
  have T := H.vecs.term (d := 1) (s := k) hk
  --> T : E.vecs.Term k 1 k
  have := T.still
  --> this : E.vecs.term k / 67108864 % 2 = 1 ↔ E.vecs.l k / 2048 % 2 ≠ 1
  rw [← T.next]; /-> ⊢ (E.vecs.term k / 67108864 % 4 = 2 ↔ E.vecs.l k / 2048 % 2 = 1 ∧ E.vecs.term k / 134217728 % 2 = 1) ∧ (E.vecs.term k / 67108864 % 4 = 3 ↔ E.vecs.l k / 2048 % 2 ≠ 1 ∧ E.vecs.term k / 134217728 % 2 = 1) -/ omega

theorem Ok.rows_eq (hk : k < E.n) : E.rows k = if E.vecs.l k / 2048 % 2 = 1 ∧ E.vecs.Join (k + 1) then 0 else blockRows (E.vecs.block k) :=
  if_congr (H.role hk).1 rfl rfl

theorem Ok.sum_links (F : Slot → Word → ℝ) :
    ∑ k ∈ range E.lkn, weightOf (E.lk k / 131072 % 256) * (view (E.lk k / 33554432)).pair (F (slotOn 0 (E.lk k))) ((slotOn 1 (E.lk k)).pos Y) =
    ∑ k ∈ range E.n, SignedWeight (E.code k) * UnitOf (E.l k / 4096 % 32) * Scale (E.scale k) *
      ∑ i ∈ range (E.rows k), F (slotOn 0 (E.l k)) (viewWord 0 (E.l k / 33554432) i) * E.δ k i := by
  refine (H.vecs.sum_sorted (f := fun x => weightOf (x / 131072 % 256) * (view (x / 33554432)).pair (F (slotOn 0 x)) ((slotOn 1 x).pos Y)) fun x h => ?_).trans ?_
  --> x : ℕ
  --> h : weightOf (x / 131072 % 256) * (view (x / 33554432)).pair (F (slotOn 0 x)) ((slotOn 1 x).pos Y) ≠ 0
  --> ⊢ E.vecs.Live x
  · obtain ⟨-, ⟨b, e⟩, h⟩ := Vecs.pair_live (right_ne_zero_of_mul h)
    --> h : blockRows (x / 33554432 / 4) ≠ 0;  b : Word;  e : (slotOn 1 x).pos Y b ≠ 0
    refine ⟨fun (_ : 1 < 1 + _) => ?_, h⟩
    --> x✝ : 1 < 1 + x / 2048 % 2  ⊢ (slotOf x).Ok (E.vecs.word (x / 2048 % 2))
    simpa only [slotOn, show x / 2048 % 2 = 1 by omega, if_true, H.word] using (ite_ne_right_iff.1 e).1
  --> ⊢ ∑ k ∈ range E.vecs.n, weightOf (E.vecs.l k / 131072 % 256) * (view (E.vecs.l k / 33554432)).pair (F (slotOn 0 (E.vecs.l k))) ((slotOn 1 (E.vecs.l k)).pos Y) = …
  rw [Vecs.sum_runs (fun k => E.vecs.l (k - 1) / 2048 % 2 = 1 ∧ E.vecs.Join k) fun k => (if E.vecs.l k / 2048 % 2 = 0 then linkWeight (E.vecs.l k / 131072 % 256) else 1) *
    (view (E.vecs.l k / 33554432)).pair (F (slotOn 0 (E.vecs.l k))) (E.vecs.total k)]
  --> ⊢ (∑ k ∈ range E.vecs.n, if E.vecs.l (k + 1 - 1) / 2048 % 2 = 1 ∧ E.vecs.Join (k + 1) then 0 else (if E.vecs.l k / 2048 % 2 = 0 then linkWeight (E.vecs.l k / 131072 % 256) else 1) * (view (E.vecs.l k / 33554432)).pair (F (slotOn 0 (E.vecs.l k))) (E.vecs.total k)) = …
  · refine sum_congr rfl fun k hk => ?_
    --> k : ℕ;  hk : k ∈ range E.n  ⊢ (if … then 0 else …) = …
    rw [mem_range] at hk
    --> hk : k < E.n
    rw [H.rows_eq hk, Nat.add_sub_cancel]
    --> ⊢ (if E.vecs.l k / 2048 % 2 = 1 ∧ E.vecs.Join (k + 1) then 0 else …) = … * ∑ i ∈ range (if E.vecs.l k / 2048 % 2 = 1 ∧ E.vecs.Join (k + 1) then 0 else blockRows (E.vecs.block k)), …
    split
    --> h✝ : E.vecs.l k / 2048 % 2 = 1 ∧ E.vecs.Join (k + 1)
    --> ⊢ 0 = … * ∑ x ∈ range 0, F (slotOn 0 (E.l k)) (viewWord 0 (E.l k / 33554432) x) * E.δ k x
    · simp
    --> h✝ : ¬(E.vecs.l k / 2048 % 2 = 1 ∧ E.vecs.Join (k + 1))
    --> ⊢ … = … * ∑ x ∈ range (blockRows (E.vecs.block k)), F (slotOn 0 (E.l k)) (viewWord 0 (E.l k / 33554432) x) * E.δ k x
    have : SignedWeight (E.code k) = (if E.vecs.l k / 2048 % 2 = 0 then linkWeight (E.vecs.l k / 131072 % 256) else 1) *
        linkWeight (E.vecs.unit (E.vecs.rag.lead k) % 256) * (-1) ^ (E.vecs.l k / 33554432) := by
      rw [code, show ∀ x, x / 131072 % 512 = x / 131072 % 256 + x / 33554432 % 2 * 256 by omega]
      --> ⊢ SignedWeight (if E.vecs.l k / 2048 % 2 = 0 then E.vecs.l k / 131072 % 256 + E.vecs.l k / 33554432 % 2 * 256 else E.yunit k % 256 + E.vecs.l k / 33554432 % 2 * 256) = …
      split <;> rw [Vecs.signed_eq (Nat.mod_lt _ (by omega))]
      --> h✝ : E.vecs.l k / 2048 % 2 = 0
      --> ⊢ … * (-1) ^ (E.vecs.l k / 33554432) = linkWeight (E.vecs.l k / 131072 % 256) * … * (-1) ^ (E.vecs.l k / 33554432)
      exacts [by rw [(H.vecs.lead hk ‹_›).2.2.2.2.2.2 (by omega), Vecs.weight_one, mul_one], by rw [one_mul, yunit]]
    rw [H.vecs.pair_total hk ‹_›, this]
    simp only [Vecs.amp, scale, yunit, δ, Dots.l]; ring
  · intro k hk
    --> k : ℕ;  hk : k < E.vecs.n  ⊢ (long)
    rw [H.vecs.total_eq hk Nat.one_lt_two (.inl ⟨rfl, rfl⟩)]
    by_cases h : E.vecs.Join k <;> obtain a | a := (E.vecs.l k / 2048).mod_two_eq_zero_or_one <;> simp only [a, slotOn, if_true, (Vecs.pair_add ..).2] <;>
      (try simp only [h.2.2, and_iff_right h.1]) <;> simp [slotOn, H.word, linkWeight_eq, a, h]
  --> ⊢ ¬(E.vecs.l (E.vecs.n - 1) / 2048 % 2 = 1 ∧ E.vecs.Join E.vecs.n)
  · simp [Vecs.Join]

variable (hk : k < E.n)
include hk

theorem Ok.inLink : InLink P (E.l k) := (H.vecs.live hk).1

theorem Ok.rows_le : E.rows k ≤ viewLen 0 (E.l k / 33554432) := by
  rw [H.rows_eq hk]; split_ifs; /-> h✝ : E.vecs.l k / 2048 % 2 = 1 ∧ E.vecs.Join (k + 1)  ⊢ 0 ≤ viewLen 0 (E.l k / 33554432) -/ exacts [Nat.zero_le _, (H.vecs.shape hk).1]

theorem Ok.shift_eq : E.shift k = shiftOf (BlockMass (E.vecs.block k)) ∧ E.shift k ≤ 31 := by
  have := (H.vecs.info hk).2.2.2
  --> this : BlockInfo (E.vecs.block k * 2 + 1) / 4294967296 = min (BlockMass (E.vecs.block k)) 67108864
  rw [shift, ite_eq_right_iff.2 fun h => (shiftOf_small (by rw [info] at h; unfold Vecs.block at this; omega)).symm]
  --> ⊢ shiftOf (BlockMass (E.vecs.l k / 134217728)) = … ∧ shiftOf (BlockMass (E.vecs.l k / 134217728)) ≤ 31
  exact ⟨rfl, shiftOf_le.2 (by grw [← Vecs.block, BlockMass_lt (H.vecs.block_lt hk).1]; /-> ⊢ 2 ^ 31 + 2 ^ 62 ≤ 2 ^ 32 * 2 ^ 31 -/ norm_num)⟩

theorem Ok.sum_abs : ∑ i ∈ range (E.rows k), |E.δ k i| ≤ BlockMass (E.l k / 33554432 / 4) := by
  rw [H.rows_eq hk, Vecs.block_eq]; split_ifs with h
  --> h : E.vecs.l k / 2048 % 2 = 1 ∧ E.vecs.Join (k + 1)
  --> ⊢ ∑ x ∈ range 0, |E.δ k x| ≤ ↑(BlockMass (E.vecs.block k))
  exacts [by simp, (sum_le_sum fun i _ => ((H.vecs.dotY_spec hk h Vecs.at_div).2 i).1).trans (sum_mag (H.vecs.block_lt hk).1)]

theorem Ok.dsize_eq : E.rag.size k = if E.vecs.l k / 2048 % 2 = 1 ∧ E.vecs.Join (k + 1) ∨ E.vecs.l (k - 1) / 2048 % 2 ≠ 1 ∧ E.vecs.Join k then 0 else blockRows (E.vecs.block k) := by
  refine if_congr (or_congr (H.role hk).1 ?_) rfl (by have := (H.vecs.info hk).1; have := (H.vecs.shape hk).2.1; rw [← Vecs.block]; /-> this✝ : BlockInfo (E.vecs.block k * 2) % 4294967296 = blockRows (E.vecs.block k) + 65536 * viewSide 0 (4 * E.vecs.block k);  this : blockRows (E.vecs.block k) < 65536  ⊢ BlockInfo (E.vecs.block k * 2) % 65536 = blockRows (E.vecs.block k) -/ omega)
  --> ⊢ k ≠ 0 ∧ E.vecs.term (k - 1) / 67108864 % 4 = 3 ↔ E.vecs.l (k - 1) / 2048 % 2 ≠ 1 ∧ E.vecs.Join k
  cases k
  --> hk : 0 < E.n
  --> ⊢ 0 ≠ 0 ∧ E.vecs.term (0 - 1) / 67108864 % 4 = 3 ↔ E.vecs.l (0 - 1) / 2048 % 2 ≠ 1 ∧ E.vecs.Join 0
  exacts [by simp [Vecs.Join], (and_iff_right nofun).trans (H.role (by omega)).2]

theorem Ok.src (h : ¬(E.vecs.l k / 2048 % 2 = 1 ∧ E.vecs.Join (k + 1))) : ∃ s < E.n, E.rag.at s = E.at k ∧ E.vecs.block s = E.vecs.block k ∧
    E.vecs.rag.at s = E.vecs.rag.at k ∧ E.rag.size s = blockRows (E.vecs.block s) := by
  obtain ⟨h1, h2, h3, h4⟩ := Rag.find (R := E.rag) H.vecs.size.1
    (fun j => ¬(E.vecs.l j / 2048 % 2 = 1 ∧ E.vecs.Join (j + 1)) ∧ E.vecs.block j = E.vecs.block k ∧ E.vecs.rag.at j = E.vecs.rag.at k) (fun j hj S e => by
      --> j : ℕ;  hj : j < E.rag.n
      --> S : ¬(E.vecs.l j / 2048 % 2 = 1 ∧ E.vecs.Join (j + 1)) ∧ E.vecs.block j = E.vecs.block k ∧ E.vecs.rag.at j = E.vecs.rag.at k
      --> e : E.rag.size j = 0
      --> ⊢ j ≠ 0 ∧ ¬(E.vecs.l (j - 1) / 2048 % 2 = 1 ∧ E.vecs.Join (j - 1 + 1)) ∧ E.vecs.block (j - 1) = E.vecs.block k ∧ E.vecs.rag.at (j - 1) = E.vecs.rag.at k
      rw [H.dsize_eq hj, ite_eq_left_iff] at e
      --> e : ¬(E.vecs.l j / 2048 % 2 = 1 ∧ E.vecs.Join (j + 1) ∨ E.vecs.l (j - 1) / 2048 % 2 ≠ 1 ∧ E.vecs.Join j) → blockRows (E.vecs.block j) = 0
      obtain ⟨a, h0, hj, h1, h2⟩ := (not_not.1 (mt e (H.vecs.block_lt hj).2)).resolve_left S.1
      --> a : E.vecs.l (j - 1) / 2048 % 2 ≠ 1;  h0 : j ≠ 0;  hj : j < E.vecs.n
      --> h1 : E.vecs.l (j - 1) / 33554432 = E.vecs.l j / 33554432
      --> h2 : E.vecs.l (j - 1) / 2048 % 2 = E.vecs.l j / 2048 % 2
      have e : E.vecs.block (j - 1) = E.vecs.block j := by simp only [← Vecs.block_eq, h1]
      refine ⟨h0, (a ·.1), e.trans S.2.1, .trans ?_ S.2.2⟩
      --> ⊢ E.vecs.rag.at (j - 1) = E.vecs.rag.at j
      have T (j) := H.vecs.term (d := 1) (s := j) (k := j) (h := by simp)
      --> T : ∀ j < E.vecs.n, E.vecs.Term j 1 j
      rw [Rag.at, Rag.at, (Rag.end_succ (R := E.vecs.rag) H.vecs.size.1 hj).1, Nat.sub_one_add_one h0, H.vecs.vsize_eq hj, if_pos]
      --> ⊢ 8 * (E.vecs.rag.room - E.vecs.rag.end j / 256) = 8 * (E.vecs.rag.room - (E.vecs.rag.end j / 256 + (0 + 7) / 8))
      exacts [rfl, by simp [← h2, a, h0, (T j hj).1, (T j hj).2, (T (j - 1) (by omega)).1, (T (j - 1) (by omega)).2, h1, e, -Nat.mod_two_not_eq_one]]) hk ⟨h, rfl, rfl⟩
  --> h1 : ¬(E.vecs.l (E.rag.lead k) / 2048 % 2 = 1 ∧ E.vecs.Join (E.rag.lead k + 1)) ∧ E.vecs.block (E.rag.lead k) = E.vecs.block k ∧ E.vecs.rag.at (E.rag.lead k) = E.vecs.rag.at k
  --> h2 : E.rag.lead k < E.rag.n;  h3 : E.rag.size (E.rag.lead k) ≠ 0
  --> h4 : E.rag.end (E.rag.lead k + 1) / 256 = E.rag.end (k + 1) / 256
  refine ⟨_, h2, by rw [Rag.at, h4]; rfl, h1.2.1, h1.2.2, ?_⟩
  --> ⊢ E.rag.size (E.rag.lead k) = blockRows (E.vecs.block (E.rag.lead k))
  rw [H.dsize_eq h2] at h3 ⊢; exact if_neg (ite_ne_left_iff.1 h3).1

theorem Ok.d_eq (h : ¬(E.vecs.l k / 2048 % 2 = 1 ∧ E.vecs.Join (k + 1))) {i : ℕ} (hi : i < blockRows (E.vecs.block k)) :
    E.d (E.at k + i) = E.heavy (firstRow (E.vecs.block k) + i) (E.vecs.rag.at k / 4) (E.shift k) := by
  obtain ⟨s, hs, h1, h2, h3, h4⟩ := H.src hk h
  --> s : ℕ;  hs : s < E.n;  h1 : E.rag.at s = E.at k;  h2 : E.vecs.block s = E.vecs.block k
  --> h3 : E.vecs.rag.at s = E.vecs.rag.at k;  h4 : E.rag.size s = blockRows (E.vecs.block s)
  rw [h2] at h4
  --> h4 : E.rag.size s = blockRows (E.vecs.block k)
  have h5 : E.rag.addr s = firstRow (E.vecs.block k) := h2 ▸ (H.vecs.info hs).2.2.1
  have h6 := (Rag.own_spec (R := E.rag) (j := i) H.vecs.size.1 (fun k => by simp only [rag, dsize]; split_ifs <;> omega) hs (by omega) (h5 ▸ (H.vecs.shape hk).2.2.1)).2
  --> h6 : E.rag.own ((E.rag.at s + i) / 8) % 256 = s ∧ (E.rag.at s + i < E.rag.own ((E.rag.at s + i) / 8) / 256 % 16777216 ↔ i < E.rag.size s) ∧ (E.rag.own ((E.rag.at s + i) / 8) / 4294967296 + (E.rag.at s + i)) % 4294967296 = E.rag.addr s + i
  have h7 : E.dpar s / 32 = E.vecs.rag.at k / 4 ∧ E.dpar s % 32 = E.shift k := by
    have := H.shift_eq hk
    --> this : E.shift k = shiftOf (BlockMass (E.vecs.block k)) ∧ E.shift k ≤ 31
    rw [dpar, (H.shift_eq hs).1, h2, Vecs.vat, h3, Rag.at]; clear * - this; /-> ⊢ (shiftOf (BlockMass (E.vecs.block k)) + 8 * (8 * (E.vecs.rag.room - E.vecs.rag.end (k + 1) / 256))) / 32 = 8 * (E.vecs.rag.room - E.vecs.rag.end (k + 1) / 256) / 4 ∧ (shiftOf (BlockMass (E.vecs.block k)) + 8 * (8 * (E.vecs.rag.room - E.vecs.rag.end (k + 1) / 256))) % 32 = E.shift k -/ omega
  rw [← h1, d]
  simp only [h6, h7, h4, h5, hi, if_true, Nat.div_one]
  refine ite_eq_right_iff.2 fun e => ?_
  --> e : RowInfo (firstRow (E.vecs.block k) + i) % 2 = 0  ⊢ (long)
  simp only [heavy, shiftOf_body ((RowInfo_eq rfl).resolve_left fun h => by rw [h] at e; omega).1.1]
  rw [← Nat.sub_zero (E.vecs.full ..), ← Vecs.line_eq e (add_zero _)]
  simp only [Vecs.line, Nat.div_one, Nat.sub_zero]

theorem Ok.sum_err : ∃ e : ℕ → ℝ, (∀ i, 0 ≤ e i) ∧ ∑ i ∈ range (E.rows k), e i ≤ E.err k ∧
    ∀ i < E.rows k, |E.d (E.at k + i) - (2 ^ 63 + 2 ^ 31 * E.δ k i / 2 ^ E.shift k)| ≤ e i / 4096 / 2 ^ E.shift k + 1 := by
  rw [H.rows_eq hk]; split_ifs with h
  --> h : E.vecs.l k / 2048 % 2 = 1 ∧ E.vecs.Join (k + 1)
  --> ⊢ ∃ e, (∀ (i : ℕ), 0 ≤ e i) ∧ ∑ x ∈ range 0, e x ≤ ↑(E.err k) ∧ ∀ i < 0, …
  · exact ⟨0, by simp⟩
  --> h : ¬(E.vecs.l k / 2048 % 2 = 1 ∧ E.vecs.Join (k + 1))
  --> ⊢ ∃ e, (∀ (i : ℕ), 0 ≤ e i) ∧ ∑ x ∈ range (blockRows (E.vecs.block k)), e x ≤ ↑(E.err k) ∧ ∀ i < blockRows (E.vecs.block k), …
  have hb := (H.vecs.block_lt hk).1
  --> hb : E.vecs.block k < 4 * patCount
  obtain ⟨h1, h2⟩ := H.vecs.dotY_spec hk h Vecs.at_div
  --> h1 : ∀ j < blockCols (E.vecs.block k), E.vecs.vec (4 * (E.vecs.rag.at k / 4) + j) < 2 ^ 64
  --> h2 : ∀ (i : ℕ), |E.vecs.dotY k i| ≤ Bulk.lineSum (E.vecs.block k) i mag ∧ |Bulk.lineSum (E.vecs.block k) i (E.vecs.times (E.vecs.rag.at k / 4)) - E.vecs.dotY k i| ≤ Bulk.lineSum (E.vecs.block k) i mag * (↑(E.vecs.unit (E.vecs.rag.lead k) / 16777216) / 2 ^ 63)
  refine ⟨fun i => rowErr (firstRow (E.vecs.block k) + i) + Bulk.lineSum (E.vecs.block k) i mag * (E.vecs.unit (E.vecs.rag.lead k) / 16777216 : ℕ) / 2 ^ 20,
    fun i => by simp only [Bulk.lineSum, mag]; positivity, ?_, fun i hi => ?_⟩
  --> ⊢ ∑ x ∈ range (blockRows (E.vecs.block k)), (fun i => ↑(rowErr (firstRow (E.vecs.block k) + i)) + Bulk.lineSum (E.vecs.block k) i mag * ↑(E.vecs.unit (E.vecs.rag.lead k) / 16777216) / 2 ^ 20) x ≤ ↑(E.err k)
  · grw [sum_add_distrib, ← sum_div, ← sum_mul, sum_mag hb, sum_rowErr, ← (H.vecs.info hk).2.2.2, err, info, yunit, Vecs.block]
  --> i : ℕ;  hi : i < blockRows (E.vecs.block k)
  --> ⊢ … ≤ (fun i => ↑(rowErr (firstRow (E.vecs.block k) + i)) + Bulk.lineSum (E.vecs.block k) i mag * ↑(E.vecs.unit (E.vecs.rag.lead k) / 16777216) / 2 ^ 20) i / 4096 / 2 ^ E.shift k + 1
  rw [H.d_eq hk h hi]
  --> ⊢ |↑(E.heavy (firstRow (E.vecs.block k) + i) (E.vecs.rag.at k / 4) (E.shift k)) - …| ≤ …
  refine ((apx_shiftDown (Vecs.apx_long hb h1 hi) ((H.shift_eq hk).1 ▸ shiftOf_mono (rowHead_le hi)) (H.shift_eq hk).2).move le_rfl ?_).abs
  --> ⊢ (… / 4096 - 3) / 2 ^ E.shift k + 1 + |2 ^ 63 + 2 ^ 31 * Bulk.lineSum (E.vecs.block k) i (E.vecs.times (E.vecs.rag.at k / 4)) / 2 ^ E.shift k - (2 ^ 63 + 2 ^ 31 * E.δ k i / 2 ^ E.shift k)| ≤ (fun i => ↑(rowErr (firstRow (E.vecs.block k) + i)) + …) i / 4096 / 2 ^ E.shift k + 1
  grw [add_sub_add_left_eq_sub, ← sub_div, ← mul_sub, abs_div, abs_mul, δ, (h2 i).2]
  --> ⊢ … + |2 ^ 31| * (Bulk.lineSum (E.vecs.block k) i mag * (… / 2 ^ 63)) / |2 ^ E.shift k| ≤ (fun i => ↑(rowErr (firstRow (E.vecs.block k) + i)) + Bulk.lineSum (E.vecs.block k) i mag * ↑(E.vecs.unit (E.vecs.rag.lead k) / 16777216) / 2 ^ 20) i / 4096 / 2 ^ E.shift k + 1
  simp only [abs_pow, abs_two]
  --> ⊢ … + 2 ^ 31 * … / 2 ^ E.shift k ≤ (… + …) / 4096 / 2 ^ E.shift k + 1
  linear_combination (by positivity : (0 : ℝ) ≤ 3 / 2 ^ E.shift k)

end W.Dots
end

section -- W.Prep
/-! # The links of a node as a list of sources -/

namespace W.Pairs

open Finset

variable (E : Pairs) (h : E.m ≤ 128) {t : ℕ}

noncomputable def next (o : ℕ) : ℕ := if 4294967296 ≤ o then o - 4294967296 else E.end o - 4294967296 * (E.end (E.end o % 4294967296) / 4294967296 + 1)

theorem at_eq : E.at t = E.next^[t] (E.next E.m) := by
  induction t with rw [«at»]
  --> ⊢ (if 4294967296 ≤ if 0 = 0 then E.m else E.at (0 - 1) then (if 0 = 0 then E.m else E.at (0 - 1)) - 4294967296 else E.end (if 0 = 0 then E.m else E.at (0 - 1)) - 4294967296 * (E.end (E.end (if 0 = 0 then E.m else E.at (0 - 1)) % 4294967296) / 4294967296 + 1)) = E.next^[0] (E.next E.m)
  | zero => rfl
  --> ih : E.at t = E.next^[t] (E.next E.m)
  --> ⊢ (if 4294967296 ≤ if t + 1 = 0 then E.m else E.at (t + 1 - 1) then (if t + 1 = 0 then E.m else E.at (t + 1 - 1)) - 4294967296 else E.end (if t + 1 = 0 then E.m else E.at (t + 1 - 1)) - 4294967296 * (E.end (E.end (if t + 1 = 0 then E.m else E.at (t + 1 - 1)) % 4294967296) / 4294967296 + 1)) = E.next^[t + 1] (E.next E.m)
  | succ t ih => rw [Function.iterate_succ_apply', ← ih]; /-> ⊢ … = E.next (E.at t) -/ rfl

include h

theorem sum {M : Type*} [AddCommMonoid M] (F : ℕ → ℕ → M) :
    ∑ k ∈ range E.m, ∑ h ∈ range (E.c k), F k h = ∑ t ∈ range E.n, F (E.at t % 4294967296) (E.at t / 4294967296) := by
  simp only [at_eq, n]
  --> ⊢ … = ∑ t ∈ range (E.end E.m / 4294967296), F (E.next^[t] (E.next E.m) % 4294967296) (E.next^[t] (E.next E.m) / 4294967296)
  generalize E.m = r at h
  --> r : ℕ;  h : r ≤ 128
  --> ⊢ ∑ k ∈ range r, ∑ h ∈ range (E.c k), F k h = ∑ t ∈ range (E.end r / 4294967296), F (E.next^[t] (E.next r) % 4294967296) (E.next^[t] (E.next r) / 4294967296)
  induction r with
  --> h : 0 ≤ 128
  --> ⊢ ∑ k ∈ range 0, ∑ h ∈ range (E.c k), F k h = ∑ t ∈ range (E.end 0 / 4294967296), F (E.next^[t] (E.next 0) % 4294967296) (E.next^[t] (E.next 0) / 4294967296)
  | zero => rw [«end»]; /-> ⊢ … = ∑ t ∈ range ((if (if 0 = 0 then 0 else E.c (0 - 1)) = 0 then if 0 = 0 then 0 else E.end (0 - 1) else 0 - 1 + 4294967296 * ((if 0 = 0 then 0 else E.end (0 - 1)) / 4294967296 + if 0 = 0 then 0 else E.c (0 - 1))) / 4294967296), … -/ simp
  | succ r ih =>
    --> ih : r ≤ 128 → ∑ k ∈ range r, ∑ h ∈ range (E.c k), F k h = ∑ t ∈ range (E.end r / 4294967296), F (E.next^[t] (E.next r) % 4294967296) (E.next^[t] (E.next r) / 4294967296)
    --> h : r + 1 ≤ 128
    --> ⊢ ∑ k ∈ range (r + 1), ∑ h ∈ range (E.c k), F k h = ∑ t ∈ range (E.end (r + 1) / 4294967296), F (E.next^[t] (E.next (r + 1)) % 4294967296) (E.next^[t] (E.next (r + 1)) / 4294967296)
    have e := «end».eq_1 E (r + 1)
    --> e : E.end (r + 1) = if (if r + 1 = 0 then 0 else E.c (r + 1 - 1)) = 0 then if r + 1 = 0 then 0 else E.end (r + 1 - 1) else r + 1 - 1 + 4294967296 * ((if r + 1 = 0 then 0 else E.end (r + 1 - 1)) / 4294967296 + if r + 1 = 0 then 0 else E.c (r + 1 - 1))
    simp only [r.add_one_ne_zero, if_false, Nat.add_sub_cancel] at e
    --> e : E.end (r + 1) = if E.c r = 0 then E.end r else r + 4294967296 * (E.end r / 4294967296 + E.c r)
    rw [sum_range_succ, ih (by omega)]
    --> ⊢ ∑ t ∈ range (E.end r / 4294967296), F (E.next^[t] (E.next r) % 4294967296) (E.next^[t] (E.next r) / 4294967296) + ∑ h ∈ range (E.c r), F r h = …
    split_ifs at e with z
    --> z : E.c r = 0;  e : E.end (r + 1) = E.end r
    · simp (disch := omega) only [z, sum_range_zero, add_zero, next, if_neg, e]
    --> z : ¬E.c r = 0;  e : E.end (r + 1) = r + 4294967296 * (E.end r / 4294967296 + E.c r)
    have e : E.end (r + 1) % 4294967296 = r ∧ E.end (r + 1) / 4294967296 = E.c r + E.end r / 4294967296 := by omega
    have H (t) (ht : t < E.c r) : E.next^[t] (E.next (r + 1)) = r + 4294967296 * (E.c r - 1 - t) := by
      induction t with
      --> ht : 0 < E.c r  ⊢ E.next^[0] (E.next (r + 1)) = r + 4294967296 * (E.c r - 1 - 0)
      | zero => rw [Function.iterate_zero_apply, next, if_neg (by omega), e.1]; /-> ⊢ E.end (r + 1) - 4294967296 * (E.end r / 4294967296 + 1) = r + 4294967296 * (E.c r - 1 - 0) -/ omega
      --> ih : t < E.c r → E.next^[t] (E.next (r + 1)) = r + 4294967296 * (E.c r - 1 - t);  ht : t + 1 < E.c r
      --> ⊢ E.next^[t + 1] (E.next (r + 1)) = r + 4294967296 * (E.c r - 1 - (t + 1))
      | succ t ih => rw [Function.iterate_succ_apply', ih (by omega), next, if_pos] <;> omega
    have : E.next^[E.c r] (E.next (r + 1)) = E.next r := by rw [← Nat.sub_one_add_one z, Function.iterate_succ_apply', H _ (by omega)]; /-> ⊢ E.next (r + 4294967296 * (E.c r - 1 - (E.c r - 1))) = E.next r -/ simp
    rw [e.2, sum_range_add, add_comm, ← sum_range_reflect]
    --> ⊢ ∑ j ∈ range (E.c r), F r (E.c r - 1 - j) + … = ∑ x ∈ range (E.c r), F (E.next^[x] (E.next (r + 1)) % 4294967296) (E.next^[x] (E.next (r + 1)) / 4294967296) + ∑ x ∈ range (E.end r / 4294967296), F (E.next^[E.c r + x] (E.next (r + 1)) % 4294967296) (E.next^[E.c r + x] (E.next (r + 1)) / 4294967296)
    congr! 2 with t ht t
    --> t : ℕ;  ht : t ∈ range (E.c r)
    --> ⊢ F r (E.c r - 1 - t) = F (E.next^[t] (E.next (r + 1)) % 4294967296) (E.next^[t] (E.next (r + 1)) / 4294967296)
    · rw [H t (mem_range.1 ht)]; /-> ⊢ F r (E.c r - 1 - t) = F ((r + 4294967296 * (E.c r - 1 - t)) % 4294967296) ((r + 4294967296 * (E.c r - 1 - t)) / 4294967296) -/ exact congrArg₂ F (by omega) (by omega)
    --> t : ℕ;  a✝ : t ∈ range (E.end r / 4294967296)
    --> ⊢ … = F (E.next^[E.c r + t] (E.next (r + 1)) % 4294967296) (E.next^[E.c r + t] (E.next (r + 1)) / 4294967296)
    · rw [add_comm (E.c r), Function.iterate_add_apply, this]

theorem mem (ht : t < E.n) : E.at t % 4294967296 < E.m := by
  have := E.sum h fun k _ => if k < E.m then 0 else 1
  --> this : (∑ k ∈ range E.m, ∑ h ∈ range (E.c k), if k < E.m then 0 else 1) = ∑ t ∈ range E.n, if E.at t % 4294967296 < E.m then 0 else 1
  rw [sum_eq_zero (by simp +contextual), eq_comm, sum_eq_zero_iff] at this
  --> this : ∀ i ∈ range E.n, (if E.at i % 4294967296 < E.m then 0 else 1) = 0
  simpa using this t (mem_range.2 ht)

end W.Pairs

namespace W.Prep

open Finset Numerics Function

noncomputable section

variable (S : Prep) (P : Finset SD.Site) (k : ℕ)

def fibre (g : ℕ) (c : ℕ → ℕ) : Fibre := ⟨S.gaxis, S.evd, S.legmask, S.srcs, S.addr, S.par, g, c⟩

def along (g : ℕ) (Z : Word) : ℝ := let L := ((List.range S.lkn).map S.lk).map W.link
  if S.gaxis = 0 then mixed L g 0 Z (S.gfix ·) else mixed L 20 g (S.gfix ·) Z

structure Ok : Prop where
  axis : S.gaxis < 2
  card : #P ≤ 9
  le : S.lkn ≤ 128
  links : ∀ k < S.lkn, InLink P (S.lk k)
  maskX : S.gmx = mask 0 P
  maskY : S.gmy = mask 1 P
  fits : Fits (mask (1 - S.gaxis) P) (S.gfix ·)
  small : ∀ l : Leg, S.gfix l < if l < 20 * S.gaxis then 128 else 2147483648

def wcode : ℕ := if S.gaxis = 0 then S.dots.code k else S.link k / 131072 % 512

def gain : ℕ := 32 + S.lift k - S.shift k

def ucode : ℕ := 512 + (solUnit (S.link k / 4096 % 32) + S.gain k)

def δ (i : ℕ) : ℝ := if S.gaxis = 0 then S.dots.δ k i else entry (S.link k / 33554432 / 4) (S.rank k) i

def scale : ℝ := SignedWeight (S.wcode k) * UnitOf (S.link k / 4096 % 32) * Scale (if S.gaxis = 0 then S.dots.scale k else 256) * hitWeight (S.hit k)

def value : ℝ := constOf (S.wcode k) / Scale (ConstExp (S.wcode k)) * (constOf (S.ucode k) / Scale (ConstExp (S.ucode k))) * hitWeight (S.hit k)

variable {S P k} {b d g i l n : ℕ} {c : ℕ → ℕ}

theorem fields : l % 2048 / 64 % 32 = l / 64 % 32 ∧ l % 2048 / 2 % 32 = l / 2 % 32 ∧ l % 2048 % 2 = l % 2 := by omega

theorem slotOf_axisSlot : slotOf (axisSlot d l) = slotOn d l := by
  unfold axisSlot slotOn slotOf; split; /-> h✝ : l / 2048 % 2 = d  ⊢ { dn := Fin.ofNat 20 (l % 2048 / 64 % 32), up := Fin.ofNat 20 (l % 2048 / 2 % 32), close := decide (l % 2048 % 2 = 1) } = { dn := Fin.ofNat 20 (l / 64 % 32), up := Fin.ofNat 20 (l / 2 % 32), close := decide (l % 2 = 1) } -/ exacts [by simp only [fields], rfl]

theorem slotWord_axisSlot (h : SlotWord l) : SlotWord (axisSlot d l) := by
  unfold axisSlot SlotWord; split; /-> h✝ : l / 2048 % 2 = d  ⊢ l % 2048 / 64 % 32 < 20 ∧ l % 2048 / 2 % 32 < 20 ∧ l % 2048 / 64 % 32 ≠ 1 ∧ l % 2048 / 2 % 32 ≠ 1 ∧ (l % 2048 / 64 % 32 = 0 → l % 2048 % 2 = 0) ∧ (l % 2048 / 64 % 32 = l % 2048 / 2 % 32 → l % 2048 / 64 % 32 = 0 ∨ l % 2048 % 2 = 1) -/ exacts [by simpa only [fields], by decide]

theorem viewWord_eq : viewWord d l = sideWord (viewSide d l) := rfl

theorem par_zero : S.par (k * 4) = if S.count k = 0 then 0 else axisSlot S.gaxis (S.link k) + 2048 * S.lift k + 131072 * S.count k + 17179869184 * S.side k := by
  rw [par]; simp

theorem par_add (h : S.par (k * 4) = n) (h0 : n ≠ 0) (i : ℕ) (hi : i ≠ 0 ∧ i < 4 := by decide) : S.par (k * 4 + i) = if i < 3 then S.info k i (n / 2048 % 64) else
    if S.gaxis = 0 then (S.dots.err k / 2 ^ (12 + S.shift k) + 1 + n / 131072 % 131072 * min (n / 2048 % 64) 1) * 2 ^ (n / 2048 % 64) else 0 := by
  rw [par]; simp only [show (k * 4 + i) / 4 = k ∧ (k * 4 + i) % 4 = i by omega, hi, h, h0, if_false, powTwo]

theorem signed_eq (l : ℕ) : SignedWeight (l / 131072 % 512) = weightOf (l / 131072 % 256) * (-1) ^ (l / 33554432) := by
  rw [neg_one_pow_eq_pow_mod_two, show l / 131072 % 512 = l / 131072 % 256 + l / 33554432 % 2 * 256 by omega]
  --> ⊢ SignedWeight (l / 131072 % 256 + l / 33554432 % 2 * 256) = weightOf (l / 131072 % 256) * (-1) ^ (l / 33554432 % 2)
  obtain e | e := (l / 33554432).mod_two_eq_zero_or_one <;> simp [SignedWeight, e, linkWeight_eq, Nat.mod_lt]

theorem Ok.row_le (H : S.Ok P) : S.rows.m ≤ S.lkn := mul_le_of_le_one_right' (Nat.le_of_lt_succ H.axis)

theorem value_eq (x : ℝ) : 2 ^ 64 * S.value k * (7 / 8) ^ S.info k 2 (S.lift k) * (x * (2 ^ S.gain k / 2 ^ 64)) = (7 / 8) ^ 768 * (S.scale k * x) := by
  have : S.wcode k < 512 := by unfold wcode Dots.code; /-> ⊢ (if S.gaxis = 0 then if S.dots.vecs.l k / 2048 % 2 = 0 then S.dots.vecs.l k / 131072 % 512 else S.dots.yunit k % 256 + S.dots.vecs.l k / 33554432 % 2 * 256 else S.link k / 131072 % 512) < 512 -/ split_ifs <;> omega
  rw [value, scale, show S.info k 2 (S.lift k) = ConstExp (S.wcode k) + ConstExp (S.ucode k) + if S.gaxis = 0 then S.dots.scale k else 256 by rw [info]; exact if_neg (by decide), constOf, if_pos this, show constOf (S.ucode k) = UnitOf (S.link k / 4096 % 32) / 2 ^ S.gain k by
    simp [constOf, ucode, UnitOf]; /-> ⊢ (2 ^ (solUnit (S.link k / 4096 % 32) + S.gain k))⁻¹ = (2 ^ solUnit (S.link k / 4096 % 32))⁻¹ / 2 ^ S.gain k -/ ring]
  unfold Scale
  generalize e : (7 / 8 : ℝ) = r
  --> r : ℝ;  e : 7 / 8 = r  ⊢ (long)
  have : r ≠ 0 := by norm_num [← e]
  field

theorem Ok.dots (H : S.Ok P) (h : S.gaxis = 0) : S.dots.Ok P (S.gfix ·) := by
  obtain ⟨-, -, h1, h2, -, -, h3, h4⟩ := H
  --> h1 : S.lkn ≤ 128;  h2 : ∀ k < S.lkn, InLink P (S.lk k)
  --> h3 : Fits (mask (1 - S.gaxis) P) fun x => S.gfix ↑x
  --> h4 : ∀ (l : Leg), S.gfix ↑l < if ↑l < 20 * S.gaxis then 128 else 2147483648
  rw [← show S.links = S.lkn from if_pos h] at h1 h2
  --> h1 : S.links ≤ 128;  h2 : ∀ k < S.links, InLink P (S.lk k)
  rw [h] at h3 h4
  --> h3 : Fits (mask (1 - 0) P) fun x => S.gfix ↑x
  --> h4 : ∀ (l : Leg), S.gfix ↑l < if ↑l < 20 * 0 then 128 else 2147483648
  exact ⟨h1, h2, fun _ => rfl, h3, fun l => by have : _ < 2147483648 := h4 l; /-> l : Leg;  this : S.gfix ↑l < 2147483648  ⊢ S.gfix ↑l + 1 < 2 ^ 32 -/ omega⟩

theorem Ok.legmask (H : S.Ok P) : S.legmask = mask S.gaxis P := by
  have := H.axis
  --> this : S.gaxis < 2
  rw [Prep.legmask, H.maskX, H.maskY]; /-> ⊢ (if S.gaxis = 0 then mask 0 P else mask 1 P) = mask S.gaxis P -/ grind

variable [Checked]

theorem hitWord_eq : hitWord b d g i = hitCode b d g i := ite_eq_right_iff.2 fun h => by rw [h, hitCode_plain]

theorem sum_entry (hb : b < 4 * patCount) : ∑ j ∈ range n, |(entry b i j : ℝ)| ≤ BlockMass b := by
  by_cases hi : i < blockRows b
  --> hi : i < blockRows b
  · exact (sum_le_hasSum _ (by simp) (Basis.hasSum_range fun j h => Bulk.lt_cols hb (by simpa using h))).trans <|
      (single_le_sum (fun _ _ => by unfold Bulk.lineSum; positivity) (mem_range.2 hi)).trans (Bulk.sum_mag hb)
  --> hi : ¬i < blockRows b
  · simp [fun j => not_imp_comm.1 (@entry_ne_zero b i j · |>.1) hi]

theorem sum_row (hb : b < 4 * patCount) : ∑ j ∈ range n, |(entry b i j : ℝ)| ≤ (rowHead (firstRow b + i) + 2147483648 : ℕ) := by
  by_cases hi : i < blockRows b
  --> hi : i < blockRows b
  · refine (sum_le_hasSum _ (by simp) (Basis.hasSum_range fun j h => Bulk.lt_cols hb (by simpa using h))).trans <|
      (Bulk.sum_long (G := Bulk.mag) hb hi rfl fun _ => abs_zero).trans_le ?_
    --> ⊢ Bulk.headSum (Bulk.rowAt (firstRow b + i)) (Bulk.headLen (firstRow b + i)) Bulk.mag + Bulk.bodySum (firstRow b + i) Bulk.mag ≤ …
    grw [← Bulk.cast_headMass, ← Bulk.rowHead_eq, Bulk.bodySum_le]; /-> ⊢ ↑(rowHead (firstRow b + i)) + 2 ^ 31 ≤ ↑(rowHead (firstRow b + i) + 2147483648) -/ norm_num
  --> hi : ¬i < blockRows b
  · simp [fun j => not_imp_comm.1 (@entry_ne_zero b i j · |>.1) hi, -Nat.cast_add]

theorem le_massExp (m : ℕ) : 16 ≤ massExp m ∧ m ≤ 2 ^ massExp m := by
  have (n : ℕ) := bitLen_le.1 (le_refl (bitLen n))
  --> this : ∀ (n : ℕ), n < 2 ^ bitLen n
  simp only [massExp]
  --> ⊢ (16 ≤ if m / 65536 + 1 < 4294967296 then 16 + bitLen (m / 65536 + 1) else 48 + bitLen ((m / 65536 + 1) / 4294967296)) ∧ m ≤ 2 ^ if m / 65536 + 1 < 4294967296 then 16 + bitLen (m / 65536 + 1) else 48 + bitLen ((m / 65536 + 1) / 4294967296)
  generalize e : m / 65536 + 1 = n
  --> n : ℕ;  e : m / 65536 + 1 = n
  --> ⊢ (16 ≤ if n < 4294967296 then 16 + bitLen n else 48 + bitLen (n / 4294967296)) ∧ m ≤ 2 ^ if n < 4294967296 then 16 + bitLen n else 48 + bitLen (n / 4294967296)
  have := And.intro (this n) (this (n / 4294967296))
  --> this : n < 2 ^ bitLen n ∧ n / 4294967296 < 2 ^ bitLen (n / 4294967296)
  split <;> rw [pow_add] <;> omega

variable (H : S.Ok P)
include H

theorem Ok.inLink (hk : k < S.srcs) : InLink P (S.link k) := by
  unfold srcs link at *
  --> hk : k < if S.gaxis = 0 then S.dots.n else S.rows.n
  --> ⊢ InLink P (if S.gaxis = 0 then S.dots.l k else S.lk (S.rows.at k % 4294967296))
  split_ifs at * with h
  --> h : S.gaxis = 0;  hk : k < S.dots.n  ⊢ InLink P (S.dots.l k)
  · exact (H.dots h).inLink hk
  --> h : ¬S.gaxis = 0;  hk : k < S.rows.n  ⊢ InLink P (S.lk (S.rows.at k % 4294967296))
  · exact H.links _ ((S.rows.mem (H.row_le.trans H.le) hk).trans_le H.row_le)

theorem Ok.source (hk : k < S.srcs) (h0 : S.count k ≠ 0) {E : Fibre} (hE : E = S.fibre g c) : (E.count k = S.count k ∧ E.side k = S.side k ∧
    slotOf (E.slot k) = slotOf (axisSlot S.gaxis (S.link k)) ∧ E.par (k * 4 + 2) = S.info k 2 (S.lift k)) ∧ E.Source (S.δ k · * (2 ^ S.gain k / 2 ^ 64)) k (S.value k) := by
  obtain ⟨h1, h2, -, h3⟩ := H.inLink hk
  --> h1 : SlotWord (S.link k);  h2 : S.link k / 33554432 < 16 * patCount
  --> h3 : ∀ d < 2, (slotOn d (S.link k)).Joins (mask d P) (mask d (viewPat (S.link k / 33554432)))
  obtain ⟨h4, h5⟩ := sideMask_viewSide h2 H.axis
  --> h4 : viewSide S.gaxis (S.link k / 33554432) / 2 < solOrders
  --> h5 : sideMask (viewSide S.gaxis (S.link k / 33554432)) = mask S.gaxis (viewPat (S.link k / 33554432))
  have hb : S.link k / 33554432 / 4 < 4 * patCount := by omega
  have hc (h : S.gaxis = 0) : S.count k = S.dots.rows k := if_pos h
  have K (h : S.gaxis = 0) := hk.trans_eq (if_pos h)
  --> K : S.gaxis = 0 → k < S.dots.n
  obtain ⟨b0, c1, c2, s1, s2⟩ : blockRows (S.link k / 33554432 / 4) ≠ 0 ∧ S.count k < 65536 ∧ S.count k ≤ ordLen (S.side k / 2) ∧
      S.shift k ≤ 31 ∧ BlockMass (S.link k / 33554432 / 4) ≤ 2 ^ (32 + S.shift k) := by
    by_cases h : S.gaxis = 0
    --> h : S.gaxis = 0
    · have r := (H.dots h).rows_eq (K h)
      --> r : S.dots.rows k = if S.dots.vecs.l k / 2048 % 2 = 1 ∧ S.dots.vecs.Join (k + 1) then 0 else blockRows (S.dots.vecs.block k)
      rw [hc h] at h0 ⊢
      --> h0 : S.dots.rows k ≠ 0  ⊢ … ∧ S.dots.rows k < 65536 ∧ S.dots.rows k ≤ ordLen (S.side k / 2) ∧ …
      rw [if_neg (ite_ne_left_iff.1 (r ▸ h0)).1] at r
      --> r : S.dots.rows k = blockRows (S.dots.vecs.block k)
      have e : S.link k / 33554432 / 4 = S.dots.vecs.block k := by rw [link, if_pos h]; /-> ⊢ S.dots.l k / 33554432 / 4 = S.dots.vecs.block k -/ exact Vecs.block_eq
      obtain ⟨s1, s2⟩ := (H.dots h).shift_eq (K h)
      --> s1 : S.dots.shift k = shiftOf (BlockMass (S.dots.vecs.block k));  s2 : S.dots.shift k ≤ 31
      rw [e] at hb
      --> hb : S.dots.vecs.block k < 4 * patCount
      rw [e, shift, if_pos h, pow_add]
      --> ⊢ blockRows (S.dots.vecs.block k) ≠ 0 ∧ S.dots.rows k < 65536 ∧ … ∧ S.dots.shift k ≤ 31 ∧ BlockMass (S.dots.vecs.block k) ≤ 2 ^ 32 * 2 ^ S.dots.shift k
      exact ⟨r ▸ h0, r ▸ ((block_ok _ hb).resolve_left (r ▸ h0)).2.2.2.2.2.1, by simpa [side, link, h, viewLen] using (H.dots h).rows_le (K h), s2,
        le_of_add_le_right (Bulk.shiftOf_le.1 s1.ge).le⟩
    --> h : ¬S.gaxis = 0
    have := Bulk.BlockMass_lt hb
    --> this : BlockMass (S.link k / 33554432 / 4) < 2 ^ 62
    simp only [count, shift, if_neg h] at h0 ⊢
    --> h0 : (if S.addr k = 0 then 0 else min (S.addr k % 65536) (ordLen (S.side k / 2))) ≠ 0
    --> ⊢ … ∧ (if S.addr k = 0 then 0 else min (S.addr k % 65536) (ordLen (S.side k / 2))) < 65536 ∧ (if S.addr k = 0 then 0 else min (S.addr k % 65536) (ordLen (S.side k / 2))) ≤ ordLen (S.side k / 2) ∧ 31 ≤ 31 ∧ BlockMass (S.link k / 33554432 / 4) ≤ 2 ^ (32 + 31)
    exact ⟨fun e => h0 (if_pos ((if_neg h).trans (blockRow_of_le (e.trans_le (Nat.zero_le _))))), by split <;> omega⟩
  obtain ⟨m1, m2⟩ := le_massExp (S.mass k)
  --> m1 : 16 ≤ massExp (S.mass k);  m2 : S.mass k ≤ 2 ^ massExp (S.mass k)
  have hl := lift.eq_1 S k
  --> hl : S.lift k = 32 + S.shift k - massExp (S.mass k)
  obtain ⟨n, hn⟩ : ∃ n, S.par (k * 4) = n := ⟨_, rfl⟩
  have e : n ≠ 0 ∧ n % 2048 = axisSlot S.gaxis (S.link k) ∧ n / 2048 % 64 = S.lift k ∧ n / 131072 % 131072 = S.count k ∧ n / 17179869184 = S.side k := by
    have : axisSlot S.gaxis (S.link k) < 2048 ∧ S.lift k < 64 := by unfold axisSlot; /-> ⊢ (if S.link k / 2048 % 2 = S.gaxis then S.link k % 2048 else 0) < 2048 ∧ S.lift k < 64 -/ split <;> omega
    rw [par_zero, if_neg h0] at hn; clear * - this hn h0 c1; /-> hn : axisSlot S.gaxis (S.link k) + 2048 * S.lift k + 131072 * S.count k + 17179869184 * S.side k = n -/ omega
  have hs : slotOf n = slotOf (axisSlot S.gaxis (S.link k)) := by simp only [← e.2.1, slotOf, fields]
  subst hE
  --> ⊢ ((S.fibre g c).count k = S.count k ∧ (S.fibre g c).side k = S.side k ∧ slotOf ((S.fibre g c).slot k) = … ∧ (S.fibre g c).par (k * 4 + 2) = S.info k 2 (S.lift k)) ∧ (S.fibre g c).Source … k (S.value k)
  refine ⟨?_, ?_, ?_, ?_, ?_, ?_, ?_, ?_⟩ <;> simp +decide only [fibre, Fibre.count, Fibre.side, Fibre.slot, Fibre.slip, Fibre.lift, Fibre.raw,
    hn, e, hs, par_add hn e.1 1, par_add hn e.1 2, par_add hn e.1 3, if_true, if_false, c2] <;> clear hn hs
  --> ⊢ SlotWord n
  · simpa only [← e.2.1, SlotWord, fields] using slotWord_axisSlot (d := S.gaxis) h1
  --> ⊢ S.side k / 2 < solOrders
  · exact h4
  --> ⊢ (slotOf (axisSlot S.gaxis (S.link k))).Joins S.legmask (sideMask (S.side k))
  · rw [slotOf_axisSlot, side, h5, H.legmask]
    --> ⊢ (slotOn S.gaxis (S.link k)).Joins (mask S.gaxis P) (mask S.gaxis (viewPat (S.link k / 33554432)))
    exact h3 _ H.axis
  --> ⊢ Fixed (S.info k 1 (S.lift k)) (S.value k) 44
  · exact (((fixed_ConstFix (S.wcode k)).fixMul (fixed_ConstFix (S.ucode k))).hitMul (S.hit k)).mono rfl (by norm_num)
  --> ⊢ ∑ x ∈ range (S.count k), |S.δ k x * (2 ^ S.gain k / 2 ^ 64)| ≤ 1
  · have : ∑ i ∈ range (S.count k), |S.δ k i| ≤ BlockMass (S.link k / 33554432 / 4) := by
      unfold δ
      --> ⊢ ∑ i ∈ range (S.count k), |if S.gaxis = 0 then S.dots.δ k i else ↑(entry (S.link k / 33554432 / 4) (S.rank k) i)| ≤ …
      split_ifs with h
      --> h : S.gaxis = 0  ⊢ ∑ x ∈ range (S.count k), |S.dots.δ k x| ≤ ↑(BlockMass (S.link k / 33554432 / 4))
      · rw [hc h, link, if_pos h]; /-> ⊢ ∑ x ∈ range (S.dots.rows k), |S.dots.δ k x| ≤ ↑(BlockMass (S.dots.l k / 33554432 / 4)) -/ exact (H.dots h).sum_abs (hk.trans_eq (if_pos h))
      --> h : ¬S.gaxis = 0  ⊢ ∑ x ∈ range (S.count k), |↑(entry (S.link k / 33554432 / 4) (S.rank k) x)| ≤ …
      · exact sum_entry hb
    have h : ∑ i ∈ range (S.count k), |S.δ k i| ≤ S.mass k := by
      simp only [mass, Bulk.BlockInfo_eq hb b0]
      --> ⊢ ∑ i ∈ range (S.count k), |S.δ k i| ≤ ↑(if min (BlockMass (S.link k / 33554432 / 4)) 67108864 < 67108864 then min (BlockMass (S.link k / 33554432 / 4)) 67108864 else if S.gaxis = 0 ∨ BlockMass (S.link k / 33554432 / 4) < 68719476736 then BlockMass (S.link k / 33554432 / 4) else min (BlockMass (S.link k / 33554432 / 4)) (rowHead (firstRow (S.link k / 33554432 / 4) + S.rank k) + 2147483648))
      split_ifs with h h'
      --> h : min (BlockMass (S.link k / 33554432 / 4)) 67108864 < 67108864
      --> ⊢ ∑ i ∈ range (S.count k), |S.δ k i| ≤ ↑(min (BlockMass (S.link k / 33554432 / 4)) 67108864)
      exacts [by rwa [min_eq_left (by clear * - h; omega)], this, Nat.cast_min (α := ℝ) .. ▸ le_min this (by simpa only [δ, if_neg (not_or.1 h').1] using sum_row hb)]
    simp only [abs_mul, ← sum_mul]
    --> ⊢ (∑ i ∈ range (S.count k), |S.δ k i|) * |2 ^ S.gain k / 2 ^ 64| ≤ 1
    have := min_rec' (fun e : ℕ => ∑ i ∈ range (S.count k), |S.δ k i| ≤ (2 ^ e : ℕ)) (h.trans (Nat.mono_cast m2)) (this.trans (Nat.mono_cast s2))
    --> this : ∑ i ∈ range (S.count k), |S.δ k i| ≤ ↑(2 ^ min (massExp (S.mass k)) (32 + S.shift k))
    grw [this, abs_of_pos (by positivity), ← mul_div_assoc, div_le_one (by positivity), Nat.cast_pow, Nat.cast_ofNat, ← pow_add]
    --> ⊢ 2 ^ (min (massExp (S.mass k)) (32 + S.shift k) + S.gain k) ≤ 2 ^ 64
    exact pow_le_pow_right₀ one_le_two (by unfold gain; clear * - hl s1; /-> ⊢ min (massExp (S.mass k)) (32 + S.shift k) + (32 + S.lift k - S.shift k) ≤ 64 -/ omega)
  --> ⊢ ∑ i ∈ range (S.count k), max (|(↑(if S.gaxis = 0 then S.evd (S.addr k + i) else rowVal (S.addr k) i + 4611686018427387904) - 2 ^ 63) * 2 ^ S.lift k - 2 ^ 63 * (S.δ k i * (2 ^ S.gain k / 2 ^ 64))| - 1) 0 ≤ ↑(if S.gaxis = 0 then (S.dots.err k / 2 ^ (12 + S.shift k) + 1 + S.count k * min (S.lift k) 1) * 2 ^ S.lift k else 0)
  obtain ⟨p, hp, p0⟩ : ∃ p : ℝ, 2 ^ S.lift k = p ∧ 0 < p := by simp
  have e (x y : ℝ) : |(x - 2 ^ 63) * p - 2 ^ 63 * (y * (2 ^ S.gain k / 2 ^ 64))| = |x - (2 ^ 63 + 2 ^ 31 * y / 2 ^ S.shift k)| * p := by
    nth_rw 2 [← abs_of_pos p0]
    --> ⊢ |(x - 2 ^ 63) * p - 2 ^ 63 * (y * (2 ^ S.gain k / 2 ^ 64))| = |x - (2 ^ 63 + 2 ^ 31 * y / 2 ^ S.shift k)| * |p|
    rw [← abs_mul, gain, pow_sub₀ _ two_ne_zero (by omega), pow_add _ 32 (S.lift k), hp]; /-> ⊢ |(x - 2 ^ 63) * p - 2 ^ 63 * (y * (2 ^ 32 * p * (2 ^ S.shift k)⁻¹ / 2 ^ 64))| = |(x - …) * p| -/ exact congrArg _ (by ring)
  simp only [hp, e, δ, shift]
  split_ifs with h
  swap
  --> h : ¬S.gaxis = 0
  --> ⊢ ∑ x ∈ range (S.count k), max (|↑(if S.gaxis = 0 then S.evd (S.addr k + x) else rowVal (S.addr k) x + 4611686018427387904) - (2 ^ 63 + 2 ^ 31 * ↑(entry (S.link k / 33554432 / 4) (S.rank k) x) / 2 ^ 31)| * p - 1) 0 ≤ ↑0
  · refine (sum_eq_zero fun i _ => ?_).trans_le (by simp)
    --> i : ℕ;  x✝ : i ∈ range (S.count k)
    --> ⊢ max (|↑(if S.gaxis = 0 then S.evd (S.addr k + i) else rowVal (S.addr k) i + 4611686018427387904) - (2 ^ 63 + 2 ^ 31 * ↑(entry (S.link k / 33554432 / 4) (S.rank k) i) / 2 ^ 31)| * p - 1) 0 = 0
    rw [abs_eq_zero.2] <;> simp [addr, entry, rank, h]; /-> ⊢ ↑(rowVal (blockRow (S.link k / 33554432 / 4) (ordRank (viewSide 0 (S.link k / 33554432)) (hitWord S.gmx (sideMask (viewSide 0 (S.link k / 33554432))) S.xcode (S.hit k)))) i) + 4611686018427387904 - (2 ^ 63 + (↑(rowVal (blockRow (S.link k / 33554432 / 4) (ordRank (viewSide 0 (S.link k / 33554432)) (hitWord S.gmx (sideMask (viewSide 0 (S.link k / 33554432))) S.xcode (S.hit k)))) i) - 4611686018427387904)) = 0 -/ ring
  --> h : S.gaxis = 0
  --> ⊢ ∑ x ∈ range (S.count k), max (|↑(if S.gaxis = 0 then S.evd (S.addr k + x) else rowVal (S.addr k) x + 4611686018427387904) - (2 ^ 63 + 2 ^ 31 * S.dots.δ k x / 2 ^ S.dots.shift k)| * p - 1) 0 ≤ ↑((S.dots.err k / 2 ^ (12 + S.dots.shift k) + 1 + S.count k * min (S.lift k) 1) * 2 ^ S.lift k)
  obtain ⟨e, e0, e1, e2⟩ := (H.dots h).sum_err (K h)
  --> e : ℕ → ℝ;  e0 : ∀ (i : ℕ), 0 ≤ e i;  e1 : ∑ i ∈ range (S.dots.rows k), e i ≤ ↑(S.dots.err k)
  --> e2 : ∀ i < S.dots.rows k, |↑(S.dots.d (S.dots.at k + i)) - (2 ^ 63 + 2 ^ 31 * S.dots.δ k i / 2 ^ S.dots.shift k)| ≤ e i / 4096 / 2 ^ S.dots.shift k + 1
  have : p - 1 ≤ (min (S.lift k) 1 : ℕ) * p := by rw [← hp]; /-> ⊢ 2 ^ S.lift k - 1 ≤ ↑(min (S.lift k) 1) * 2 ^ S.lift k -/ cases S.lift k <;> simp
  trans ∑ i ∈ range (S.count k), (e i / 4096 / 2 ^ S.dots.shift k + (min (S.lift k) 1 : ℕ)) * p
  --> ⊢ … ≤ ∑ i ∈ range (S.count k), (e i / 4096 / 2 ^ S.dots.shift k + ↑(min (S.lift k) 1)) * p
  · exact sum_le_sum fun i hi => max_le (by erw [addr, if_pos h, if_pos h]; grw [ e2 i (hc h ▸ mem_range.1 hi)]; linarith) (by have := e0 i; /-> i : ℕ;  hi : i ∈ range (S.count k);  this : 0 ≤ e i  ⊢ 0 ≤ (e i / 4096 / 2 ^ S.dots.shift k + ↑(min (S.lift k) 1)) * p -/ positivity)
  --> ⊢ ∑ i ∈ range (S.count k), (e i / 4096 / 2 ^ S.dots.shift k + ↑(min (S.lift k) 1)) * p ≤ …
  grw [← sum_mul, sum_add_distrib, ← sum_div, ← sum_div, hc h, e1, Nat.cast_mul, Nat.cast_add, Nat.cast_succ, ← lt_cast_div]
  --> ⊢ (↑(S.dots.err k) / 4096 / 2 ^ S.dots.shift k + ∑ x ∈ range (S.dots.rows k), ↑(min (S.lift k) 1)) * p ≤ (↑(S.dots.err k) / ↑(2 ^ (12 + S.dots.shift k)) + ↑(S.dots.rows k * min (S.lift k) 1)) * ↑(2 ^ S.lift k)
  norm_num [hp, pow_add, div_div]

theorem Ok.along_eq (Z : Word) : S.along g Z =
    ∑ k ∈ range S.srcs, S.scale k * ∑ i ∈ range (S.count k), (slotOf (axisSlot S.gaxis (S.link k))).mix g Z (sideWord (S.side k) i) * S.δ k i := by
  have e (f : ℕ → ℝ) : ((List.range S.lkn).map f).sum = ∑ k ∈ range S.lkn, f k := rfl
  obtain h | h := Nat.le_one_iff_eq_zero_or_eq_one.1 (Nat.le_of_lt_succ H.axis) <;>
    simp only [along, mixed, List.map_map, e, Slot.mix_zero, Slot.mix_top, slotOf_axisSlot, srcs, scale, δ, count, side, wcode, h,
      if_true, one_ne_zero, if_false, comp, W.link, linkOf]
  --> h : S.gaxis = 0  ⊢ (long)
  · rw [← show S.links = S.lkn from if_pos h]
    refine ((H.dots h).sum_links (·.mix g Z)).trans (sum_congr rfl fun k hk => ?_)
    --> k : ℕ;  hk : k ∈ range S.dots.n  ⊢ (long)
    simp only [link, hit, h, if_true, hitWeight_plain, mul_one]
    rfl
  --> h : S.gaxis = 1  ⊢ (long)
  have hf : Fits S.gmx (S.gfix ·) := by simpa [h, H.maskX] using H.fits
  have hl (l : Leg) : S.gfix l < 128 := by simpa [h] using H.small l
  have hm : IsMask S.gmx := H.maskX ▸ isMask_mask H.card
  have hc : encode S.gmx (S.gfix ·) = S.xcode := by simp only [encode, ← LegPlace_eq hm (Fin.is_lt _).le]; /-> ⊢ ∑ x, S.gfix ↑x * LegPlace (6 * S.gmx + ↑x) = S.xcode -/ rw [xcode, h, sum_range]
  refine .trans (sum_congr (by simp [rows, rowm, h]) fun k hk => ?_) <| (S.rows.sum (H.row_le.trans H.le) fun k h =>
    let u := S.lk k / 33554432; let t := hitAt (S.xhits k) h
    weightOf (S.lk k / 131072 % 256) * (viewUnit u * (hitWeight t * ∑ j ∈ range (viewLen 1 u), entry (u / 4)
      (ordRank (viewSide 0 u) (hitWord S.gmx (sideMask (viewSide 0 u)) S.xcode t)) j * (slotOn 1 (S.lk k)).mix g Z (viewWord 1 u j)))).trans
    (sum_congr rfl fun k hk => ?_)
  --> k : ℕ;  hk : k ∈ range S.rows.m  ⊢ (long)
  · obtain ⟨h1, h2, -, h3⟩ := H.links k (by simpa [rows, rowm, h] using hk)
    --> h1 : SlotWord (S.lk k);  h2 : S.lk k / 33554432 < 16 * patCount
    --> h3 : ∀ d < 2, (slotOn d (S.lk k)).Joins (mask d P) (mask d (viewPat (S.lk k / 33554432)))  ⊢ (long)
    obtain ⟨h4, h5⟩ := sideMask_viewSide h2 two_pos
    --> h4 : viewSide 0 (S.lk k / 33554432) / 2 < solOrders
    --> h5 : sideMask (viewSide 0 (S.lk k / 33554432)) = mask 0 (viewPat (S.lk k / 33554432))  ⊢ (long)
    rw [view_pair, ← slotOf_axisSlot, ← decode_encode hf hl, viewLen, viewWord_eq,
      sum_mat h4 (slotWord_axisSlot h1) hm _ (isCode_encode hf hl), hc, mul_sum, mul_sum]
    · simp only [hitWord_eq]; rfl
    --> ⊢ ∀ (i : ℕ), ∑ j ∈ range (viewLen 1 (S.lk k / 33554432)), ↑(entry (S.lk k / 33554432 / 4) i j) * (slotOn 1 (S.lk k)).mix g Z (viewWord 1 (S.lk k / 33554432) j) ≠ 0 → i < ordLen (viewSide 0 (S.lk k / 33554432) / 2)
    · intro i hi
      --> i : ℕ
      --> hi : ∑ j ∈ range (viewLen 1 (S.lk k / 33554432)), ↑(entry (S.lk k / 33554432 / 4) i j) * (slotOn 1 (S.lk k)).mix g Z (viewWord 1 (S.lk k / 33554432) j) ≠ 0
      obtain ⟨j, -, hj⟩ := exists_ne_zero_of_sum_ne_zero hi
      --> j : ℕ
      --> hj : ↑(entry (S.lk k / 33554432 / 4) i j) * (slotOn 1 (S.lk k)).mix g Z (viewWord 1 (S.lk k / 33554432) j) ≠ 0
      have hi := (entry_ne_zero (Int.cast_ne_zero.1 (left_ne_zero_of_mul hj))).1
      --> hi : i < blockRows (S.lk k / 33554432 / 4)
      simpa [viewSide_div] using hi.trans_le ((block_ok _ (by omega)).resolve_left hi.ne_zero).2.1
    --> ⊢ (slotOf (axisSlot 0 (S.lk k))).Joins S.gmx (sideMask (viewSide 0 (S.lk k / 33554432)))
    · rw [slotOf_axisSlot, h5, H.maskX]; /-> ⊢ (slotOn 0 (S.lk k)).Joins (mask 0 P) (mask 0 (viewPat (S.lk k / 33554432))) -/ exact h3 0 two_pos
  --> k : ℕ;  hk : k ∈ range S.rows.n  ⊢ (long)
  obtain ⟨-, h1, h2, -⟩ := H.inLink (k := k) (by simpa [srcs, h] using hk)
  --> h1 : S.link k / 33554432 < 16 * patCount
  --> h2 : S.link k / 4096 % 32 = 2 * #(viewPat (S.link k / 33554432)) + S.link k / 33554432 / 8 % 2
  --> ⊢ (long)
  have e : S.lk (S.rows.at k % 4294967296) = S.link k ∧ hitAt (S.xhits (S.rows.at k % 4294967296)) (S.rows.at k / 4294967296) = S.hit k ∧
    S.addr k = blockRow (S.link k / 33554432 / 4) (S.rank k) := by simp [link, hit, addr, rank, h, rows]
  simp only [e, ← rank.eq_1, signed_eq, viewUnit, blockClass_eq h1, h2, show Scale 256 = 1 from div_self (by positivity), mul_assoc, one_mul,
    mul_comm (Int.cast _), viewWord_eq]
  rw [ite_eq_right_iff.2 (by simp +contextual), sum_subset (range_mono (min_le_right ..)) fun j h1 h2 => ?_, viewLen]
  --> j : ℕ;  h1 : j ∈ range (ordLen (viewSide 1 (S.link k / 33554432) / 2))
  --> h2 : j ∉ range (min (blockRow (S.link k / 33554432 / 4) (S.rank k) % 65536) (ordLen (viewSide 1 (S.link k / 33554432) / 2)))
  --> ⊢ (slotOn 1 (S.link k)).mix g Z (sideWord (viewSide 1 (S.link k / 33554432)) j) * ↑(entry (S.link k / 33554432 / 4) (S.rank k) j) = 0
  rw [entry, rowVal_of_le (by clear * - h1 h2; grind)]; /-> ⊢ … * ↑(↑4611686018427387904 - 4611686018427387904) = 0 -/ simp

theorem Ok.spec (g : Leg) (hf : Fits (mask S.gaxis P) (c ·)) (hc : ∀ l : Leg, c l < if l < g.1 + 1 then 128 else 2147483648) :
    let E := S.fibre g c
    E.ok ≠ 0 → 0 < E.s ∧ ∀ j, let u := (if j = 0 then 0 else S.along (g + 1) (update (c ·) g j)) / E.s
      if j < E.n then |u - (-1) ^ E.v j * (E.v j / 2 : ℕ)| ≤ E.e j else u = 0 := by
  intro E ok
  --> E : Fibre;  ok : E.ok ≠ 0
  have hs : 0 < E.s := mul_pos (div_pos Scale_pos Scale_pos) (by simp)
  refine ⟨hs, fun j => ?_⟩
  --> j : ℕ
  by_cases hj : j = 0
  --> hj : j = 0
  · simp [hj, Fibre.v]
  --> hj : ¬j = 0
  refine Fibre.Ok.spec ok ⟨g.2, (H.legmask ▸ isMask_mask H.card : IsMask S.legmask), (H.legmask ▸ hf : Fits S.legmask _), hc⟩
    (fun k hk h => (H.source hk (fun e => h (par_zero.trans (if_pos e))) rfl).2) hj ?_
  --> ⊢ (7 / 8) ^ 768 * E.s * (… / E.s) = ∑ k ∈ range E.srcs, 2 ^ 64 * S.value k * (7 / 8) ^ E.par (k * 4 + 2) * ∑ i ∈ range (E.count k), (slotOf (E.slot k)).mix (E.gg + 1) (update (fun x => E.gcur ↑x) ⟨E.gg, ⋯⟩ j) (sideWord (E.side k) i) * (S.δ k i * (2 ^ S.gain k / 2 ^ 64))
  rw [mul_assoc, mul_div_cancel₀ _ hs.ne', if_neg hj, H.along_eq, mul_sum]
  --> ⊢ ∑ i ∈ range S.srcs, (7 / 8) ^ 768 * (S.scale i * ∑ i_1 ∈ range (S.count i), (slotOf (axisSlot S.gaxis (S.link i))).mix (↑g + 1) (update (fun x => c ↑x) g j) (sideWord (S.side i) i_1) * S.δ i i_1) = …
  refine sum_congr rfl fun k hk => ?_
  --> k : ℕ;  hk : k ∈ range E.srcs
  --> ⊢ (7 / 8) ^ 768 * (S.scale k * ∑ i ∈ range (S.count k), (slotOf (axisSlot S.gaxis (S.link k))).mix (↑g + 1) (update (fun x => c ↑x) g j) (sideWord (S.side k) i) * S.δ k i) = …
  by_cases h : S.count k = 0
  --> h : S.count k = 0
  · simp [h, E, fibre, Fibre.count, Fibre.slot, par_zero]
  --> h : ¬S.count k = 0
  simp only [(H.source (E := E) (mem_range.1 hk) h rfl).1, mul_sum, mul_left_comm _ (Slot.mix ..), value_eq]
  --> ⊢ ∑ x ∈ range (S.count k), … (↑g + 1) (update (fun x => c ↑x) g j) (sideWord (S.side k) x) * ((7 / 8) ^ 768 * (S.scale k * S.δ k x)) = ∑ x ∈ range (S.count k), (slotOf (axisSlot S.gaxis (S.link k))).mix (E.gg + 1) … (sideWord (S.side k) x) * ((7 / 8) ^ 768 * (S.scale k * S.δ k x))
  rfl

end

end W.Prep
end

section -- W.Eval
/-! # The residual at one configuration -/

namespace W

open Finset Numerics W.Bulk

namespace Eval

open Vecs (num abs_num_le)

variable {E : Eval} {a b d e i j k m n o p t u v w x : ℕ} {r y z : ℝ} {f g : ℕ → ℝ}

def scaled (d x : ℕ) : ℕ := 288230376151711744 + mulHi (2 * d) x - (d + x / 64)

theorem apx_scaled (hx : x < 2 ^ 64) (h : Apx d (2 ^ 57 + y) (r - 3)) (hy : |y| + r ≤ 2 ^ 57) : Apx (scaled d x) (2 ^ 57 + y * num x) r := by
  have h1 : |(d : ℝ) - 2 ^ 57| ≤ 2 ^ 57 - 1 := by rw [abs_le]; /-> ⊢ -(2 ^ 57 - 1) ≤ ↑d - 2 ^ 57 ∧ ↑d - 2 ^ 57 ≤ 2 ^ 57 - 1 -/ constructor <;> linarith [h.1, h.2, abs_le.1 (le_refl |y|)]
  have h2 : |(d - 2 ^ 57) * num x| ≤ 2 ^ 57 - 1 := by grw [abs_mul, abs_num_le hx, mul_one, h1]
  simp only [abs_le, num] at h1 h2
  --> h1 : -(2 ^ 57 - 1) ≤ ↑d - 2 ^ 57 ∧ ↑d - 2 ^ 57 ≤ 2 ^ 57 - 1
  --> h2 : -(2 ^ 57 - 1) ≤ (↑d - 2 ^ 57) * (↑x / 2 ^ 63 - 1) ∧ (↑d - 2 ^ 57) * (↑x / 2 ^ 63 - 1) ≤ 2 ^ 57 - 1
  refine Apx.move (v := 2 ^ 57 + (d - 2 ^ 57) * num x) (e := 3) ?_ le_rfl (by grw [add_sub_add_left_eq_sub, ← sub_mul, abs_mul, abs_num_le hx, sub_sub, h.abs]; /-> ⊢ 3 + (r - 3) * 1 ≤ r -/ linarith)
  --> ⊢ Apx (scaled d x) (2 ^ 57 + (↑d - 2 ^ 57) * num x) 3
  rw [scaled]
  --> ⊢ Apx (288230376151711744 + mulHi (2 * d) x - (d + x / 64)) (2 ^ 57 + (↑d - 2 ^ 57) * num x) 3
  refine (((Apx.refl _).add (apx_mulHi (by rify; linarith) hx)).sub ((Apx.refl d).add (.floor x 64)) ?_).move (d := 1) (abs_le.2 ⟨?_, ?_⟩) ?_ <;> push_cast [num] <;> linarith

noncomputable def row (E : Vecs) (j t u v : ℕ) : ℕ :=
  let x := E.value j (SideCode u)
  if x = 9223372036854775808 then 144115188075855872 else
    if 9223372036853727232 ≤ x ∧ x ≤ 9223372036855824384 ∧ RowInfo t % 2 = 0 then 144115188075855872 else scaled (E.full t v - 9079256848778919936) x

theorem rows_eq (h : m ≤ 49) : E.rows j t u v m = ∑ i ∈ range m, row E.vecs j (t + i) (u + i) v := by
  rw [rows, ← sum_chunks _ (show m ≤ 7 * ((m + 6) / 7 % 8) by omega)]
  --> ⊢ ∑ a ∈ range ((m + 6) / 7 % 8), ∑ i ∈ range ((if 7 ≤ m - a % 8 * 7 then 7 else m - a % 8 * 7) % 8), E.rows_row j t u v m ((a % 8 * 7 % 64 + i % 8) % 64) = ∑ i ∈ range ((m + 6) / 7 % 8), ∑ j_1 ∈ range (min 7 (m - 7 * i)), row E.vecs j (t + (7 * i + j_1)) (u + (7 * i + j_1)) v
  refine sum_congr rfl fun a ha => ?_
  --> a : ℕ;  ha : a ∈ range ((m + 6) / 7 % 8)
  --> ⊢ … = ∑ j_1 ∈ range (min 7 (m - 7 * a)), row E.vecs j (t + (7 * a + j_1)) (u + (7 * a + j_1)) v
  rw [mem_range] at ha
  --> ha : a < (m + 6) / 7 % 8
  refine sum_congr (congrArg _ (by split <;> omega)) fun i hi => ?_
  --> i : ℕ;  hi : i ∈ range (min 7 (m - 7 * a))
  --> ⊢ E.rows_row j t u v m ((a % 8 * 7 % 64 + i % 8) % 64) = row E.vecs j (t + (7 * a + i)) (u + (7 * a + i)) v
  rw [mem_range] at hi
  --> hi : i < min 7 (m - 7 * a)
  refine (congrArg _ (show _ = 7 * a + i by simp (disch := omega) only [Nat.mod_eq_of_lt, mul_comm a])).trans ?_
  --> ⊢ E.rows_row j t u v m (7 * a + i) = row E.vecs j (t + (7 * a + i)) (u + (7 * a + i)) v
  generalize 7 * a + i = i
  --> hi : i✝ < min 7 (m - 7 * a)  ⊢ E.rows_row j t u v m i = row E.vecs j (t + i) (u + i) v
  rw [row, ← (ite_eq_right_iff (p := RowInfo (t + i) % 2 = 0)).2 (Vecs.line_eq (E := E.vecs) (v := v) (u := 135107988821114880) (w := 9079256848778919936) · rfl),
    ← congrArg (E.vecs.full _) (Nat.div_one v)]
  rfl

theorem apx_rows (H : ∀ i < m, Apx (row E.vecs j (t + i) (u + i) v) (2 ^ 57 + f i) (g i)) : Apx (∑ i ∈ range ((m + 48) / 49), E.rows j (t + 49 * i) (u + 49 * i) v (min 49 (m - 49 * i)) / 128)
    ((∑ i ∈ range m, (2 ^ 57 + f i)) / 128) ((∑ i ∈ range m, g i) / 128 + ((m + 48) / 49 : ℕ)) := by
  simp only [rows_eq inf_le_left, add_assoc, ← sum_chunks _ (show m ≤ 49 * ((m + 48) / 49) by omega)]
  --> ⊢ Apx (∑ x ∈ range ((m + 48) / 49), (∑ x_1 ∈ range (min 49 (m - 49 * x)), row E.vecs j (t + (49 * x + x_1)) (u + (49 * x + x_1)) v) / 128) ((∑ i ∈ range ((m + 48) / 49), ∑ j ∈ range (min 49 (m - 49 * i)), (2 ^ 57 + f (49 * i + j))) / 128) ((∑ i ∈ range ((m + 48) / 49), ∑ j ∈ range (min 49 (m - 49 * i)), g (49 * i + j)) / 128 + ↑((m + 48) / 49))
  exact (Apx.sum fun _ _ => (Apx.sum fun _ _ => H _ (by omega)).div _).mono (sum_div ..).symm (by simp [sum_add_distrib, ← sum_div])

theorem natDiff_eq : natDiff a b = a - b := by
  rw [natDiff]; split <;> rw [Nat.cast_sub (by omega)]; /-> h✝ : ¬b ≤ a  ⊢ -(↑b - ↑a) = ↑a - ↑b -/ ring

theorem EvalUnit_add : EvalUnit (a + b) = 2 ^ a * EvalUnit b := by rw [EvalUnit, EvalUnit, pow_add, mul_div_assoc]

theorem EvalUnit_eq (h : a + b = 800) : EvalUnit a = 1 / 2 ^ b := by rw [EvalUnit, ← h, pow_add]; /-> ⊢ 2 ^ a / (2 ^ a * 2 ^ b) = 1 / 2 ^ b -/ field_simp

theorem sum_near {h : ℕ → ℝ} (H : ∀ i < n, |f i - g i| ≤ h i) : |∑ i ∈ range n, f i - ∑ i ∈ range n, g i| ≤ ∑ i ∈ range n, h i := by
  grw [← sum_sub_distrib, abs_sum_le_sum_abs]; exact sum_le_sum fun i hi => H i (mem_range.1 hi)

theorem quickCode_spec (h : n < 2 ^ 56 → Apx a (o + z / EvalUnit (771 - UnitTop)) n) (he : e = quickCode a o n) (h0 : e ≠ 0) : e < 2 ^ 48 ∧ |z - evalMid e| ≤ evalRad e := by
  obtain ⟨h1, h2⟩ := (ite_ne_right_iff.1 (he.symm.trans_ne h0)).1
  --> h1 : n < (a - o + (o - a)) / 8192;  h2 : a - o + (o - a) < 4503599627370496
  obtain ⟨h3, h4⟩ := h (by omega)
  --> h3 : ↑o + z / EvalUnit (771 - UnitTop) - ↑n ≤ ↑a;  h4 : ↑a ≤ ↑o + z / EvalUnit (771 - UnitTop) + ↑n
  replace he := he.trans (if_pos (And.intro h1 h2))
  --> he : e = (1048576 * powTwo (bitLen ((a - o + (o - a)) / 1048576 % 4294967296)) + (a - o) - (o - a)) / powTwo (bitLen ((a - o + (o - a)) / 1048576 % 4294967296)) + 2097152 * (n / powTwo (bitLen ((a - o + (o - a)) / 1048576 % 4294967296)) + 1) + 274877906944 * (771 - UnitTop + bitLen ((a - o + (o - a)) / 1048576 % 4294967296))
  rw [powTwo] at he
  --> he : e = (1048576 * 2 ^ … + (a - o) - (o - a)) / 2 ^ bitLen ((a - o + (o - a)) / 1048576 % 4294967296) + 2097152 * (n / 2 ^ bitLen ((a - o + (o - a)) / 1048576 % 4294967296) + 1) + 274877906944 * (771 - UnitTop + bitLen ((a - o + (o - a)) / 1048576 % 4294967296))
  generalize hk : bitLen _ = k at he
  --> k : ℕ;  hk : bitLen ((a - o + (o - a)) / 1048576 % 4294967296) = k
  --> he : e = (1048576 * 2 ^ k + (a - o) - (o - a)) / 2 ^ k + 2097152 * (n / 2 ^ k + 1) + 274877906944 * (771 - UnitTop + k)
  have h5 := bitLen_le.1 hk.le
  --> h5 : (a - o + (o - a)) / 1048576 % 4294967296 < 2 ^ k
  have h6 : k ≤ 32 := hk.ge.trans (bitLen_le.2 (by omega))
  generalize hp : 2 ^ k = p at he h5
  --> p : ℕ;  hp : 2 ^ k = p
  --> he : e = (1048576 * p + (a - o) - (o - a)) / p + 2097152 * (n / p + 1) + 274877906944 * (771 - UnitTop + k)
  --> h5 : (a - o + (o - a)) / 1048576 % 4294967296 < p
  obtain ⟨x, hx, e1, h7, h8⟩ : ∃ x, 1048576 * p + (a - o) - (o - a) = x ∧ x + o = 1048576 * p + a ∧ x < p * 2097152 ∧ n < p * 128 := ⟨_, rfl, by clear he; /-> ⊢ 1048576 * p + (a - o) - (o - a) + o = 1048576 * p + a ∧ 1048576 * p + (a - o) - (o - a) < p * 2097152 ∧ n < p * 128 -/ omega⟩
  rw [hx] at he
  --> he : e = x / p + 2097152 * (n / p + 1) + 274877906944 * (771 - UnitTop + k)
  have H (x : ℕ) := And.intro (x.div_add_mod p) (x.mod_lt h5.pos)
  --> H : ∀ (x : ℕ), p * (x / p) + x % p = x ∧ x % p < p
  replace H := And.intro (H x) (H n)
  --> H : (p * (x / p) + x % p = x ∧ x % p < p) ∧ p * (n / p) + n % p = n ∧ n % p < p
  replace h7 := Nat.div_lt_of_lt_mul h7
  --> h7 : x / p < 2097152
  replace h8 := Nat.div_lt_of_lt_mul h8
  --> h8 : n / p < 128
  generalize x / p = b, n / p = d, x % p = u, n % p = v at he H h7 h8
  --> b d u v : ℕ;  he : e = b + 2097152 * (d + 1) + 274877906944 * (771 - UnitTop + k)
  --> H : (p * b + u = x ∧ u < p) ∧ p * d + v = n ∧ v < p;  h7 : b < 2097152;  h8 : d < 128
  obtain ⟨h9, E⟩ : e < 2 ^ 48 ∧ e % 2097152 = b ∧ e / 2097152 % 131072 = d + 1 ∧ e / 274877906944 = k + (771 - UnitTop) := by clear * - he h6 h7 h8; omega
  have hU : 0 < EvalUnit (771 - UnitTop) := by unfold EvalUnit; /-> ⊢ 0 < 2 ^ (771 - UnitTop) / 2 ^ 800 -/ positivity
  simp only [evalMid, evalRad, E, EvalUnit_add, ← mul_assoc]
  --> ⊢ e < 2 ^ 48 ∧ |z - (↑b - 1048576) * 2 ^ k * EvalUnit (771 - UnitTop)| ≤ ↑(d + 1 + 1) * 2 ^ k * EvalUnit (771 - UnitTop)
  rw [← div_mul_cancel₀ z hU.ne', ← sub_mul, abs_mul, abs_of_pos hU, mul_le_mul_iff_left₀ hU, abs_le]
  --> ⊢ e < 2 ^ 48 ∧ -(↑(d + 1 + 1) * 2 ^ k) ≤ z / EvalUnit (771 - UnitTop) - (↑b - 1048576) * 2 ^ k ∧ z / EvalUnit (771 - UnitTop) - (↑b - 1048576) * 2 ^ k ≤ ↑(d + 1 + 1) * 2 ^ k
  rify at H hp e1
  --> H : (↑p * ↑b + ↑u = ↑x ∧ ↑u < ↑p) ∧ ↑p * ↑d + ↑v = ↑n ∧ ↑v < ↑p;  hp : 2 ^ k = ↑p
  --> e1 : ↑x + ↑o = 1048576 * ↑p + ↑a
  refine ⟨h9, ?_, ?_⟩ <;> push_cast [hp] <;> linarith [u.cast_nonneg (α := ℝ)]

theorem apx_quick (hw : Near w w y 2) (hz : |z - natDiff a o| ≤ e / 524288) (hx : x = mulHi ((a - o + (o - a)) % 2251799813685248 * 8192) w / p)
    (h1 : a - o + (o - a) < 2251799813685248) (h2 : x < 72057594037927936) (h3 : p ≠ 0) (h4 : e / 64 < 72057594037927936) :
    Apx (72057594037927936 - x + x % 72057594037927936 * 2 * ((w % 2 + u + if a < o then 0 else 1) % 2)) (2 ^ 56 + (-1) ^ u * 8192 * y / p * z) (mulHi (e / 64) w + 12 : ℕ) := by
  have h5 : Near ((a - o + (o - a)) % 2251799813685248 * 8192) ((if a < o then 0 else 1) + 1) ((a - o) / 2 ^ 51) 0 := by
    refine ⟨by omega, ?_, ?_⟩
    --> ⊢ |(↑a - ↑o) / 2 ^ 51| ≤ 1
    · have : a < o + 2 ^ 51 ∧ o < a + 2 ^ 51 := by omega
      rify at this; /-> this : ↑a < ↑o + 2 ^ 51 ∧ ↑o < ↑a + 2 ^ 51 -/ exact abs_le.2 ⟨by linarith, by linarith⟩
    --> ⊢ |(-1) ^ ((if a < o then 0 else 1) + 1) * ↑… - 2 ^ 64 * ((↑a - ↑o) / 2 ^ 51)| ≤ 0
    rw [Nat.mod_eq_of_lt h1, abs_nonpos_iff]
    --> ⊢ (-1) ^ ((if a < o then 0 else 1) + 1) * ↑((a - o + (o - a)) * 8192) - 2 ^ 64 * ((↑a - ↑o) / 2 ^ 51) = 0
    split_ifs with h <;> [simp [h.le]; simp [not_lt.1 h]] <;> ring
  replace h5 := (h5.mul' hw).3
  --> h5 : |(-1) ^ ((if a < o then 0 else 1) + 1 + w) * ↑(mulHi … w) - 2 ^ 64 * ((↑a - ↑o) / 2 ^ 51 * y)| ≤ 0 + 2 + 3
  generalize (if a < o then 0 else 1) = s, mulHi (_ * 8192) w = M at *
  --> s M : ℕ;  hx : x = M / p
  --> h5 : |(-1) ^ (s + 1 + w) * ↑M - 2 ^ 64 * ((↑a - ↑o) / 2 ^ 51 * y)| ≤ 0 + 2 + 3
  --> ⊢ Apx (72057594037927936 - x + x % 72057594037927936 * 2 * ((w % 2 + u + s) % 2)) … ↑(mulHi (e / 64) w + 12)
  have h6 := hx ▸ ((Apx.refl M).div p).abs
  --> h6 : |↑x - ↑M / ↑p| ≤ 0 / ↑p + 1
  have h7 : |y| ≤ (w + 2) / 2 ^ 64 := by
    have := (abs_sub_abs_le_abs_sub _ _).trans ((abs_sub_comm _ _).trans_le hw.3)
    --> this : |2 ^ 64 * y| - |(-1) ^ w * ↑w| ≤ 2
    simp only [abs_mul, abs_neg_one_pow, abs_pow (2 : ℝ), abs_two, Nat.abs_cast] at this; /-> this : 2 ^ 64 * |y| - 1 * ↑w ≤ 2 -/ linarith
  have h8 : |y| * e / 64 ≤ mulHi (e / 64) w + 6 := by
    have := (apx_mulHi (x := e / 64) (by omega) hw.1).1
    --> this : ↑(e / 64) * ↑w / 2 ^ 64 - 3 / 2 - 3 / 2 ≤ ↑(mulHi (e / 64) w)
    have h := (Apx.floor e 64).1
    --> h : ↑e / ↑64 - 1 / 2 - 1 / 2 ≤ ↑(e / 64)
    generalize e / 64 = n at *
    --> n : ℕ;  h4 : n < 72057594037927936;  this : ↑n * ↑w / 2 ^ 64 - 3 / 2 - 3 / 2 ≤ ↑(mulHi n w)
    --> h : ↑e / ↑64 - 1 / 2 - 1 / 2 ≤ ↑n  ⊢ |y| * ↑e / 64 ≤ ↑(mulHi n w) + 6
    rify at h4 h
    --> h : ↑e / 64 - 1 / 2 - 1 / 2 ≤ ↑n;  h4 : ↑n < 72057594037927936
    nlinarith only [this, h, h4, h7, hw.2, abs_nonneg y, n.cast_nonneg (α := ℝ)]
  refine Apx.move (v := 2 ^ 56 + (-1) ^ (u + (s + 1 + w)) * x) ((Apx.refl _).mono ?_ le_rfl) le_rfl ?_
  --> ⊢ ↑… = 2 ^ 56 + (-1) ^ (u + (s + 1 + w)) * ↑x
  · rw [neg_one_pow_eq_pow_mod_two, Nat.mod_eq_of_lt h2, show (w % 2 + u + s) % 2 = 1 - (u + (s + 1 + w)) % 2 by omega]
    --> ⊢ ↑(72057594037927936 - x + x * 2 * (1 - (u + (s + 1 + w)) % 2)) = 2 ^ 56 + (-1) ^ ((u + (s + 1 + w)) % 2) * ↑x
    obtain h | h := (u + (s + 1 + w)).mod_two_eq_zero_or_one <;> push_cast [h, h2.le] <;> ring
  --> ⊢ 0 + |2 ^ 56 + (-1) ^ (u + (s + 1 + w)) * ↑x - …| ≤ ↑(mulHi (e / 64) w + 12)
  rw [pow_add _ u, show ∀ σ τ : ℝ, 2 ^ 56 + τ * σ * x - (2 ^ 56 + τ * 8192 * y / p * z) =
    τ * (σ * (x - M / p) + (σ * M - 2 ^ 64 * ((a - o) / 2 ^ 51 * y) - 8192 * y * (z - natDiff a o)) / p) by intros; rw [natDiff_eq]; /-> ⊢ 2 ^ 56 + τ✝ * σ✝ * ↑x - (2 ^ 56 + τ✝ * 8192 * y / ↑p * z) = τ✝ * (σ✝ * (↑x - ↑M / ↑p) + (σ✝ * ↑M - 2 ^ 64 * ((↑a - ↑o) / 2 ^ 51 * y) - 8192 * y * (z - (↑a - ↑o))) / ↑p) -/ ring]
  --> ⊢ 0 + |(-1) ^ u * ((-1) ^ (s + 1 + w) * (↑x - ↑M / ↑p) + ((-1) ^ (s + 1 + w) * ↑M - 2 ^ 64 * ((↑a - ↑o) / 2 ^ 51 * y) - 8192 * y * (z - natDiff a o)) / ↑p)| ≤ ↑(mulHi (e / 64) w + 12)
  grw [abs_mul, abs_add_le, abs_mul, h6, abs_div, div_le_self (b := |(p : ℝ)|) (abs_nonneg _) (by simp; omega), abs_sub, h5, abs_mul, hz]
  --> ⊢ 0 + |(-1) ^ u| * (|(-1) ^ (s + 1 + w)| * (0 / ↑p + 1) + (0 + 2 + 3 + |8192 * y| * (↑e / 524288))) ≤ ↑(mulHi (e / 64) w + 12)
  simp [abs_mul]; /-> ⊢ 1 + (2 + 3 + 8192 * |y| * (↑e / 524288)) ≤ ↑(mulHi (e / 64) w) + 12 -/ linarith

theorem code_spec (h : |z - y| ≤ r) (hz : |z| ≤ 2 ^ 200) (he : e = evalCode y r) : e < 2 ^ 48 ∧ |z - evalMid e| ≤ evalRad e := by
  simp only [evalCode] at he
  --> he : e = if |y| / 1048573 + r / 131071 < EvalUnit (evalExp 512 1023 (|y| / 1048573 + r / 131071) % 1024) then floorOf (y / EvalUnit (evalExp 512 1023 (|y| / 1048573 + r / 131071) % 1024) + 1048576.499) + 2097152 * floorOf (r / EvalUnit (evalExp 512 1023 (|y| / 1048573 + r / 131071) % 1024) + 0.501) + 274877906944 * (evalExp 512 1023 (|y| / 1048573 + r / 131071) % 1024) else 281474975662080
  generalize hk : _ % 1024 = k at he
  --> k : ℕ;  hk : evalExp 512 1023 (|y| / 1048573 + r / 131071) % 1024 = k
  --> he : e = if |y| / 1048573 + r / 131071 < EvalUnit k then floorOf (y / EvalUnit k + 1048576.499) + 2097152 * floorOf (r / EvalUnit k + 0.501) + 274877906944 * k else 281474975662080
  split_ifs at he with H
  swap
  --> H : ¬|y| / 1048573 + r / 131071 < EvalUnit k;  he : e = 281474975662080
  · have : EvalUnit 1023 = 2 ^ 223 := by rw [EvalUnit, div_eq_iff (by positivity), ← pow_add]
    norm_num [he, evalMid, evalRad, this]; linarith
  --> H : |y| / 1048573 + r / 131071 < EvalUnit k
  --> he : e = floorOf (y / EvalUnit k + 1048576.499) + 2097152 * floorOf (r / EvalUnit k + 0.501) + 274877906944 * k
  have hU : 0 < EvalUnit k := by unfold EvalUnit; /-> ⊢ 0 < 2 ^ k / 2 ^ 800 -/ positivity
  have s (x : ℝ) : ∃ y, x = y * EvalUnit k := ⟨_, (div_mul_cancel₀ x hU.ne').symm⟩
  obtain ⟨⟨y, rfl⟩, ⟨z, rfl⟩, r, rfl⟩ := s y, s z, s r
  --> hz : |z * EvalUnit k| ≤ 2 ^ 200
  --> hk : evalExp 512 1023 (|y * EvalUnit k| / 1048573 + r * EvalUnit k / 131071) % 1024 = k
  --> H : |y * EvalUnit k| / 1048573 + r * EvalUnit k / 131071 < EvalUnit k
  --> he : e = floorOf (y * EvalUnit k / EvalUnit k + 1048576.499) + 2097152 * floorOf (r * EvalUnit k / EvalUnit k + 0.501) + 274877906944 * k
  --> h : |z * EvalUnit k - y * EvalUnit k| ≤ r * EvalUnit k
  --> ⊢ e < 2 ^ 48 ∧ |z * EvalUnit k - evalMid e| ≤ evalRad e
  simp only [← sub_mul, abs_mul, abs_of_pos hU, mul_div_cancel_right₀ _ hU.ne', mul_le_mul_iff_left₀ hU] at h H he
  --> h : |z - y| ≤ r;  H : |y| * EvalUnit k / 1048573 + r * EvalUnit k / 131071 < EvalUnit k
  --> he : e = floorOf (y + 1048576.499) + 2097152 * floorOf (r + 0.501) + 274877906944 * k
  replace H : |y| / 1048573 + r / 131071 < 1 := lt_of_mul_lt_mul_right (by linarith) hU.le
  have h0 := (abs_nonneg _).trans h
  --> h0 : 0 ≤ r
  have hy := abs_le.1 (le_refl |y|)
  --> hy : -|y| ≤ y ∧ y ≤ |y|
  rw [floorOf_eq (by linarith), floorOf_eq (by linarith)] at he
  --> he : e = ⌊y + 1048576.499⌋₊ + 2097152 * ⌊r + 0.501⌋₊ + 274877906944 * k
  have h1 := (Nat.floor_eq_iff (a := y + 1048576.499) (by linarith)).1 rfl
  --> h1 : ↑⌊y + 1048576.499⌋₊ ≤ y + 1048576.499 ∧ y + 1048576.499 < ↑⌊y + 1048576.499⌋₊ + 1
  have h2 := (Nat.floor_eq_iff (a := r + 0.501) (by linarith)).1 rfl
  --> h2 : ↑⌊r + 0.501⌋₊ ≤ r + 0.501 ∧ r + 0.501 < ↑⌊r + 0.501⌋₊ + 1
  generalize ⌊y + 1048576.499⌋₊ = a, ⌊r + 0.501⌋₊ = b at *
  --> a b : ℕ;  he : e = a + 2097152 * b + 274877906944 * k
  --> h1 : ↑a ≤ y + 1048576.499 ∧ y + 1048576.499 < ↑a + 1;  h2 : ↑b ≤ r + 0.501 ∧ r + 0.501 < ↑b + 1
  have : a < 2097152 ∧ b < 131072 := by rify; /-> ⊢ ↑a < 2097152 ∧ ↑b < 131072 -/ constructor <;> linarith
  refine ⟨by omega, ?_⟩
  --> ⊢ |z * EvalUnit k - evalMid e| ≤ evalRad e
  simp only [evalMid, evalRad, show e % 2097152 = a ∧ e / 2097152 % 131072 = b ∧ e / 274877906944 = k by omega, ← sub_mul, abs_mul, abs_of_pos hU]
  --> ⊢ |z - (↑a - 1048576)| * EvalUnit k ≤ ↑(b + 1) * EvalUnit k
  gcongr
  --> ⊢ |z - (↑a - 1048576)| ≤ ↑(b + 1)
  rw [abs_le] at h ⊢
  --> h : -r ≤ z - y ∧ z - y ≤ r  ⊢ -↑(b + 1) ≤ z - (↑a - 1048576) ∧ z - (↑a - 1048576) ≤ ↑(b + 1)
  constructor <;> push_cast <;> linarith

theorem legLen_lt {c : Fin 9 → ℕ} (hc : ∀ i, c i < 2 ^ 64) : legLen d k n (c 0) (c 1) (c 2) (c 3) (c 4) (c 5) (c 6) (c 7) (c 8) + 1 < 2 ^ 32 := by
  have h1 {p : Prop} [Decidable p] {a b : ℕ} (ha : a ≤ 4294967296) (hb : b ≤ 4294967296) : (if p then a else b) ≤ 4294967296 := by split_ifs <;> assumption
  have h2 {t m : ℕ} (ht : t ≤ 4294967296) (hm : 2 ≤ m) : (if t = 0 then 0 else t - m) + 1 < 2 ^ 32 := by split_ifs <;> omega
  have h3 (i : Fin 9) : c i / 4294967296 ≤ 4294967296 ∧ c i % 4294967296 ≤ 4294967296 := by have := hc i; /-> this : c i < 2 ^ 64 -/ omega
  simp only [legLen]
  apply h2
  · iterate 9 refine h1 (h1 (h1 (h3 _).1 (h3 _).2) (Nat.sub_le ..)) ?_
    --> ⊢ 0 ≤ 4294967296
    omega
  · iterate 9 apply le_max_of_le_right
    --> ⊢ 2 ≤ 2147483648 + 1
    omega

variable [Checked]

section

variable (hb : b < 4 * patCount) (hv : ∀ j < blockCols b, E.vecs.vec (4 * v + j) < 2 ^ 64) (hi : i < blockRows b) (hu : E.vecs.value j (SideCode u) < 2 ^ 64)
include hb hv hi hu

theorem wide_near : |E.wide j (firstRow b + i) u v - 2 ^ 31 * Bulk.lineSum b i (E.vecs.times v) * num (E.vecs.value j (SideCode u))| ≤ (rowErr (firstRow b + i) : ℝ) / 4096 := by
  rw [wide, ← Vecs.count, ← Vecs.plain, show E.wide_word j _ u v j (E.vecs.run j) (E.vecs.plain j) (SideCode u) = E.vecs.value j (SideCode u) from rfl]
  --> ⊢ |(if E.vecs.value j (SideCode u) = 9223372036854775808 then 0 else natDiff (E.vecs.value j (SideCode u)) 9223372036854775808 * natDiff (E.vecs.full (firstRow b + i) v) 9223372036854775808 * EvalUnit (shiftOf (rowHead (firstRow b + i)) + 737)) - …| ≤ ↑(rowErr (firstRow b + i)) / 4096
  split_ifs with e
  --> e : E.vecs.value j (SideCode u) = 9223372036854775808  ⊢ |0 - …| ≤ ↑(rowErr (firstRow b + i)) / 4096
  · norm_num [e, num]; /-> ⊢ 0 ≤ ↑(rowErr (firstRow b + i)) / 4096 -/ positivity
  --> e : ¬E.vecs.value j (SideCode u) = 9223372036854775808  ⊢ |… - …| ≤ ↑(rowErr (firstRow b + i)) / 4096
  have := (Vecs.apx_long hb hv hi).abs
  --> this : |↑(E.vecs.full (firstRow b + i) v) - (2 ^ 63 + 2 ^ 31 * Bulk.lineSum b i (E.vecs.times v) / 2 ^ shiftOf (rowHead (firstRow b + i)))| ≤ (↑(rowErr (firstRow b + i)) / 4096 - 3) / 2 ^ shiftOf (rowHead (firstRow b + i))
  generalize shiftOf _ = e at *
  --> e : ℕ;  this : |↑(E.vecs.full (firstRow b + i) v) - (2 ^ 63 + … / 2 ^ e)| ≤ … / 2 ^ e
  --> ⊢ |… * EvalUnit (e + 737) - …| ≤ ↑(rowErr (firstRow b + i)) / 4096
  rw [le_div_iff₀ (by positivity)] at this
  --> this : … * 2 ^ e ≤ ↑(rowErr (firstRow b + i)) / 4096 - 3
  refine le_trans (le_of_eq ?_) ((mul_le_of_le_one_right (mul_nonneg (abs_nonneg _) (pow_nonneg zero_le_two _)) (abs_num_le hu)).trans (this.trans (by simp)))
  --> ⊢ … = |↑(E.vecs.full (firstRow b + i) v) - (2 ^ 63 + 2 ^ 31 * Bulk.lineSum b i (E.vecs.times v) / 2 ^ e)| * 2 ^ e * |num (E.vecs.value j (SideCode u))|
  nth_rw 2 [← abs_of_pos (show (0 : ℝ) < 2 ^ e by positivity)]
  --> ⊢ … = … * |2 ^ e| * |num (E.vecs.value j (SideCode u))|
  rw [← abs_mul, ← abs_mul, EvalUnit_add, @EvalUnit_eq 737 63 rfl, num, natDiff_eq, natDiff_eq]
  --> ⊢ |(↑(E.vecs.value j (SideCode u)) - ↑9223372036854775808) * (↑(E.vecs.full (firstRow b + i) v) - ↑9223372036854775808) * (2 ^ e * (1 / 2 ^ 63)) - … * (↑(E.vecs.value j (SideCode u)) / 2 ^ 63 - 1)| = |(↑(E.vecs.full (firstRow b + i) v) - …) * 2 ^ e * (↑(E.vecs.value j (SideCode u)) / 2 ^ 63 - 1)|
  congr 1; field_simp; /-> ⊢ … * 2 ^ e - … * (↑(E.vecs.value j (SideCode u)) - 2 ^ 63) = (↑(E.vecs.value j (SideCode u)) - 2 ^ 63) * (↑(E.vecs.full (firstRow b + i) v) * 2 ^ e - 2 ^ 31 * (2 ^ e * 2 ^ 32 + Bulk.lineSum b i (E.vecs.times v))) -/ ring

theorem apx_row (h2 : rowMass (firstRow b + i) ≤ 33554432) :
    Apx (row E.vecs j (firstRow b + i) u v) (2 ^ 57 + 2 ^ 31 * Bulk.lineSum b i (E.vecs.times v) * num (E.vecs.value j (SideCode u))) (rowErr (firstRow b + i) / 4096) := by
  have h4 : |Bulk.lineSum b i (E.vecs.times v)| ≤ rowMass (firstRow b + i) := by
    grw [← long_mag hb hi, Bulk.lineSum, abs_sum_le_sum_abs]
    --> ⊢ ∑ i_1 ∈ range (blockCols b), |E.vecs.times v (↑(entry b i i_1)) i_1| ≤ Bulk.lineSum b i mag
    exact sum_le_sum fun j hj => by grw [abs_mul, abs_num_le (hv j (mem_range.1 hj)), mul_one]
  rw [row]
  --> ⊢ Apx (if E.vecs.value j (SideCode u) = 9223372036854775808 then 144115188075855872 else if 9223372036853727232 ≤ E.vecs.value j (SideCode u) ∧ E.vecs.value j (SideCode u) ≤ 9223372036855824384 ∧ RowInfo (firstRow b + i) % 2 = 0 then 144115188075855872 else scaled (E.vecs.full (firstRow b + i) v - 9079256848778919936) (E.vecs.value j (SideCode u))) … (↑(rowErr (firstRow b + i)) / 4096)
  split_ifs with e e
  --> e : E.vecs.value j (SideCode u) = 9223372036854775808
  --> ⊢ Apx 144115188075855872 … (↑(rowErr (firstRow b + i)) / 4096)
  · exact .of_abs (by norm_num [e, num]; positivity)
  --> e✝ : ¬E.vecs.value j (SideCode u) = 9223372036854775808
  --> e : 9223372036853727232 ≤ E.vecs.value j (SideCode u) ∧ E.vecs.value j (SideCode u) ≤ 9223372036855824384 ∧ RowInfo (firstRow b + i) % 2 = 0
  --> ⊢ Apx 144115188075855872 … (↑(rowErr (firstRow b + i)) / 4096)
  · have h := ((RowInfo_eq (t := firstRow b + i) rfl).resolve_left (by omega)).1.1
    --> h : headLen (firstRow b + i) = 0
    have : |num (E.vecs.value j (SideCode u))| ≤ 1 / 2 ^ 43 := by rify at e; rw [num, abs_le]; /-> e : 9223372036853727232 ≤ ↑(E.vecs.value j (SideCode u)) ∧ ↑(E.vecs.value j (SideCode u)) ≤ 9223372036855824384 ∧ ↑(↑(RowInfo (firstRow b + i)) % 2) = 0  ⊢ -(1 / 2 ^ 43) ≤ ↑(E.vecs.value j (SideCode u)) / 2 ^ 63 - 1 ∧ ↑(E.vecs.value j (SideCode u)) / 2 ^ 63 - 1 ≤ 1 / 2 ^ 43 -/ constructor <;> linarith
    refine .of_abs ?_
    --> ⊢ |↑144115188075855872 - …| ≤ ↑(rowErr (firstRow b + i)) / 4096
    grw [show ((144115188075855872 : ℕ) : ℝ) = 2 ^ 57 by norm_num, sub_add_cancel_left, abs_neg, abs_mul, abs_mul, h4, this, rowMass, rowHead_eq, h]
    --> ⊢ |2 ^ 31| * ↑(rowErr (firstRow b + i) + headMass (rowAt (firstRow b + i)) 0) * (1 / 2 ^ 43) ≤ ↑(rowErr (firstRow b + i)) / 4096
    norm_num [headMass]; /-> ⊢ 2147483648 * ↑(rowErr (firstRow b + i)) * (1 / 8796093022208) ≤ ↑(rowErr (firstRow b + i)) / 4096 -/ linarith
  --> e✝ : ¬E.vecs.value j (SideCode u) = 9223372036854775808
  --> e : ¬(9223372036853727232 ≤ E.vecs.value j (SideCode u) ∧ E.vecs.value j (SideCode u) ≤ 9223372036855824384 ∧ RowInfo (firstRow b + i) % 2 = 0)
  --> ⊢ Apx (scaled … (E.vecs.value j (SideCode u))) … (↑(rowErr (firstRow b + i)) / 4096)
  grw [h2] at h4
  --> h4 : |Bulk.lineSum b i (E.vecs.times v)| ≤ ↑33554432
  have h6 := Vecs.apx_long hb hv hi
  --> h6 : Apx (E.vecs.full (firstRow b + i) v) (2 ^ 63 + 2 ^ 31 * Bulk.lineSum b i (E.vecs.times v) / 2 ^ shiftOf (rowHead (firstRow b + i))) ((↑(rowErr (firstRow b + i)) / 4096 - 3) / 2 ^ shiftOf (rowHead (firstRow b + i)))
  rw [rowMass] at h2
  --> h2 : rowErr (firstRow b + i) + rowHead (firstRow b + i) ≤ 33554432
  rw [shiftOf_small (by omega)] at h6
  --> h6 : Apx (E.vecs.full (firstRow b + i) v) (2 ^ 63 + … / 2 ^ 0) (… / 2 ^ 0)
  exact apx_scaled hu ((h6.sub (.refl _) (by push_cast [abs_le] at h4 ⊢; linarith)).mono (by ring) (by simp)) (by grw [abs_mul, h4, le_self_add.trans h2]; /-> ⊢ |2 ^ 31| * ↑33554432 + ↑33554432 / 4096 ≤ 2 ^ 57 -/ norm_num)

end

noncomputable def truth (E : Eval) (k : ℕ) : ℝ := (view (E.vecs.l k / 33554432)).pair (E.vecs.total (E.vecs.n + k)) (E.vecs.total k)

noncomputable def raw (E : Eval) (k : ℕ) : ℝ := (∑ i ∈ range (E.wides k), E.wide (E.vecs.n + k) (BlockInfo (E.vecs.block k * 2 + 1) % 4294967296 + i) (E.vecs.vaddr (E.vecs.n + k) + i) (E.vecs.rag.at k / 4)) / 128 +
  natDiff (E.narrow k) (1125899906842624 * (E.vecs.words (E.vecs.n + k) - E.wides k))

section

variable {P : Finset SD.Site} (H : E.vecs.Ok P) (hk : k < E.vecs.n) (h : ¬E.vecs.Join (k + 1))
include H hk h

theorem units_eq : E.units k ≠ 0 ∧ E.units k / 16777216 = E.vecs.unit (E.vecs.rag.lead k) / 16777216 + E.vecs.unit (E.vecs.n + k) / 16777216 ∧
    linkWeight (E.units k % 256) * Scale (E.units k / 256 % 65536) = E.vecs.amp (E.vecs.rag.lead k) * E.vecs.amp (E.vecs.n + k) := by
  obtain ⟨h0, -, -, -, -, -, h1⟩ := H.lead hk (h ·.2)
  --> h0 : E.vecs.rag.lead k < E.vecs.n
  --> h1 : E.vecs.l k / 2048 % 2 ≠ 1 → E.vecs.unit (E.vecs.rag.lead k) % 256 = 21
  have h2 := (H.unit_eq (s := E.vecs.rag.lead k) (show _ < 2 * _ by omega)).2.2.1
  --> h2 : 148 ≤ E.vecs.unit (E.vecs.rag.lead k) / 256 % 65536 ∧ E.vecs.unit (E.vecs.rag.lead k) / 256 % 65536 ≤ 3000
  have h3 := (H.unit_eq (s := E.vecs.n + k) (show _ < 2 * _ by omega)).2.2.1
  --> h3 : 148 ≤ E.vecs.unit (E.vecs.n + k) / 256 % 65536 ∧ E.vecs.unit (E.vecs.n + k) / 256 % 65536 ≤ 3000
  replace h1 := Or.imp h1 (H.still hk Nat.one_lt_two (.inr ⟨rfl, rfl⟩)) (by omega)
  --> h1 : E.vecs.unit (E.vecs.rag.lead k) % 256 = 21 ∨ E.vecs.unit (E.vecs.n + k) % 256 = 21
  have e : E.units k = E.vecs.unit (E.vecs.rag.lead k) + E.vecs.unit (E.vecs.n + k) - 65557 := if_neg (mt (H.term (d := 1) (s := k) hk).next.1 h)
  rw [Vecs.amp, Vecs.amp, mul_mul_mul_comm]
  --> ⊢ E.units k ≠ 0 ∧ … ∧ … = linkWeight (E.vecs.unit (E.vecs.rag.lead k) % 256) * linkWeight (E.vecs.unit (E.vecs.n + k) % 256) * (Scale (E.vecs.unit (E.vecs.rag.lead k) / 256 % 65536) * Scale (E.vecs.unit (E.vecs.n + k) / 256 % 65536))
  clear * - h1 h2 h3 e
  generalize E.units k = z, E.vecs.unit (E.vecs.rag.lead k) = x, E.vecs.unit (E.vecs.n + k) = y at *
  --> z x y : ℕ;  h2 : 148 ≤ x / 256 % 65536 ∧ x / 256 % 65536 ≤ 3000
  --> h3 : 148 ≤ y / 256 % 65536 ∧ y / 256 % 65536 ≤ 3000;  h1 : x % 256 = 21 ∨ y % 256 = 21
  --> e : z = x + y - 65557
  --> ⊢ z ≠ 0 ∧ z / 16777216 = x / 16777216 + y / 16777216 ∧ linkWeight (z % 256) * Scale (z / 256 % 65536) = linkWeight (x % 256) * linkWeight (y % 256) * (Scale (x / 256 % 65536) * Scale (y / 256 % 65536))
  have h4 : z / 256 + 256 = x / 256 + y / 256 ∧ z % 256 + 21 = x % 256 + y % 256 := by omega
  simp only [show ∀ x, x / 16777216 = x / 256 / 65536 by omega]
  --> ⊢ z ≠ 0 ∧ z / 256 / 65536 = x / 256 / 65536 + y / 256 / 65536 ∧ …
  clear e
  refine ⟨by omega, by omega, congrArg₂ _ ?_ (Scale_mul (by omega)).symm⟩
  --> ⊢ linkWeight (z % 256) = linkWeight (x % 256) * linkWeight (y % 256)
  obtain e | e := h1 <;> simp only [e, Vecs.weight_one, one_mul, mul_one] <;> exact congrArg _ (by omega)

theorem value_near : ∃ z, E.truth k = E.scale k * z ∧ |z - E.raw k| ≤ E.error k / 524288 := by
  have hb := (H.block_lt hk).1
  --> hb : E.vecs.block k < 4 * patCount
  have hs : E.vecs.n + k < 2 * E.vecs.n := by omega
  have T := H.term (d := 0) (s := E.vecs.n + k) hk
  --> T : E.vecs.Term k 0 (E.vecs.n + k)
  obtain ⟨-, u1, u2⟩ := units_eq H hk h
  --> u1 : E.units k / 16777216 = E.vecs.unit (E.vecs.rag.lead k) / 16777216 + E.vecs.unit (E.vecs.n + k) / 16777216
  --> u2 : linkWeight (E.units k % 256) * Scale (E.units k / 256 % 65536) = E.vecs.amp (E.vecs.rag.lead k) * E.vecs.amp (E.vecs.n + k)
  have h0 {i} (hi : i < blockRows (E.vecs.block k)) : i < ordLen (E.vecs.side (E.vecs.n + k) / 2) := T.side ▸ hi.trans_le (H.shape hk).1
  refine ⟨(∑ i ∈ range (blockRows (E.vecs.block k)), 2 ^ 31 * E.vecs.dotY k i * E.vecs.ideal (E.vecs.n + k) i) / 128, ?_, ?_⟩
  --> ⊢ E.truth k = E.scale k * ((∑ i ∈ range (blockRows (E.vecs.block k)), 2 ^ 31 * E.vecs.dotY k i * E.vecs.ideal (E.vecs.n + k) i) / 128)
  · rw [truth, H.pair_total hk (h ·.2), scale, TermUnit, Vecs.signed_eq (Nat.mod_lt _ (by omega)), sum_div, mul_sum, mul_sum]
    refine sum_congr rfl fun i hi => ?_
    --> i : ℕ;  hi : i ∈ range (blockRows (E.vecs.block k))
    --> ⊢ (-1) ^ (E.vecs.l k / 33554432) * UnitOf (E.vecs.l k / 4096 % 32) * E.vecs.amp (E.vecs.rag.lead k) * (E.vecs.total (E.vecs.n + k) (viewWord 0 (E.vecs.l k / 33554432) i) * E.vecs.dotY k i) = linkWeight (E.units k % 256) * (-1) ^ (E.vecs.l k / 33554432) * UnitOf (E.vecs.l k / 4096 % 32) / 16777216 * Scale (E.units k / 256 % 65536) * (… / 128)
    have := (H.total_ideal hs).trans (if_pos (h0 (mem_range.1 hi)))
    --> this : E.vecs.amp (E.vecs.n + k) * E.vecs.ideal (E.vecs.n + k) i = E.vecs.total (E.vecs.n + k) (sideWord (E.vecs.side (E.vecs.n + k)) i)
    rw [T.side] at this
    --> this : … = E.vecs.total (E.vecs.n + k) (sideWord (viewSide 0 (E.vecs.l k / 33554432)) i)
    rw [← show _ = E.vecs.total _ (viewWord 0 _ i) from this]
    --> ⊢ … * (E.vecs.amp (E.vecs.n + k) * E.vecs.ideal (E.vecs.n + k) i * E.vecs.dotY k i) = …
    linear_combination -(-1) ^ (E.vecs.l k / 33554432) * UnitOf (E.vecs.l k / 4096 % 32) * E.vecs.dotY k i * E.vecs.ideal (E.vecs.n + k) i * u2
  --> ⊢ |(∑ i ∈ range (blockRows (E.vecs.block k)), 2 ^ 31 * E.vecs.dotY k i * E.vecs.ideal (E.vecs.n + k) i) / 128 - E.raw k| ≤ ↑(E.error k) / 524288
  obtain ⟨h1, h2⟩ := H.dotY_spec hk (h ·.2) Vecs.at_div
  --> h1 : ∀ j < blockCols (E.vecs.block k), E.vecs.vec (4 * (E.vecs.rag.at k / 4) + j) < 2 ^ 64
  --> h2 : ∀ (i : ℕ), |E.vecs.dotY k i| ≤ Bulk.lineSum (E.vecs.block k) i mag ∧ |Bulk.lineSum (E.vecs.block k) i (E.vecs.times (E.vecs.rag.at k / 4)) - E.vecs.dotY k i| ≤ Bulk.lineSum (E.vecs.block k) i mag * (↑(E.vecs.unit (E.vecs.rag.lead k) / 16777216) / 2 ^ 63)
  have h3 {i} (hi) := H.holds hs (@h0 i hi)
  --> h3 : ∀ {i : ℕ}, i < blockRows (E.vecs.block k) → E.vecs.Holds (E.vecs.n + k) i (E.vecs.value (E.vecs.n + k) (SideCode (E.vecs.vaddr (E.vecs.n + k) + i)))
  obtain ⟨-, -, i1, i2⟩ := H.info hk
  --> i1 : BlockInfo (E.vecs.block k * 2 + 1) % 4294967296 = firstRow (E.vecs.block k)
  --> i2 : BlockInfo (E.vecs.block k * 2 + 1) / 4294967296 = min (BlockMass (E.vecs.block k)) 67108864
  obtain ⟨w1, w2⟩ := wide_spec (w := E.wides k) (b := E.vecs.block k) (by rw [← i2]; /-> ⊢ E.wides k = if BlockInfo (E.vecs.block k * 2 + 1) / 4294967296 ≤ 33554432 then 0 else blockWide (E.vecs.block k) -/ rfl)
  --> w1 : E.wides k ≤ blockRows (E.vecs.block k)
  --> w2 : ∀ i < blockRows (E.vecs.block k), E.wides k ≤ i → rowMass (firstRow (E.vecs.block k) + i) ≤ 33554432
  let F (i) := 2 ^ 31 * Bulk.lineSum (E.vecs.block k) i (E.vecs.times (E.vecs.rag.at k / 4)) * num (E.vecs.value (E.vecs.n + k) (SideCode (E.vecs.vaddr (E.vecs.n + k) + i)))
  let G (i) : ℝ := rowErr (firstRow (E.vecs.block k) + i) / 4096
  have h4 := sum_near (n := blockRows (E.vecs.block k)) (f := F) (g := fun i => 2 ^ 31 * E.vecs.dotY k i * E.vecs.ideal (E.vecs.n + k) i)
    (h := fun i => Bulk.lineSum (E.vecs.block k) i mag * ((E.units k / 16777216 : ℕ) / 2 ^ 32)) fun i hi => by
      --> i : ℕ;  hi : i < blockRows (E.vecs.block k)
      --> ⊢ |F i - …| ≤ Bulk.lineSum (E.vecs.block k) i mag * (↑(E.units k / 16777216) / 2 ^ 32)
      have := (abs_nonneg _).trans (h2 i).1
      --> this : 0 ≤ Bulk.lineSum (E.vecs.block k) i mag
      grw [show ∀ a b c d : ℝ, 2 ^ 31 * a * b - 2 ^ 31 * d * c = 2 ^ 31 * ((a - d) * b + (b - c) * d) by intros; ring, abs_mul, abs_add_le, abs_mul, abs_mul,
        abs_num_le (h3 hi).1, (h2 i).2, (h3 hi).abs, (h2 i).1, abs_pow, abs_two, u1, Nat.cast_add]
      --> ⊢ 2 ^ 31 * (Bulk.lineSum (E.vecs.block k) i mag * (↑(E.vecs.unit (E.vecs.rag.lead k) / 16777216) / 2 ^ 63) * 1 + ↑(E.vecs.unit (E.vecs.n + k) / 16777216) / 2 ^ 63 * Bulk.lineSum (E.vecs.block k) i mag) ≤ Bulk.lineSum (E.vecs.block k) i mag * ((↑(E.vecs.unit (E.vecs.rag.lead k) / 16777216) + ↑(E.vecs.unit (E.vecs.n + k) / 16777216)) / 2 ^ 32)
      linarith
  --> h4 : |∑ i ∈ range (blockRows (E.vecs.block k)), F i - ∑ i ∈ range (blockRows (E.vecs.block k)), 2 ^ 31 * E.vecs.dotY k i * E.vecs.ideal (E.vecs.n + k) i| ≤ ∑ i ∈ range (blockRows (E.vecs.block k)), Bulk.lineSum (E.vecs.block k) i mag * (↑(E.units k / 16777216) / 2 ^ 32)
  grw [← sum_mul, sum_mag hb, ← sum_range_add_sum_Ico F w1] at h4
  --> h4 : |∑ k ∈ range (E.wides k), F k + ∑ k ∈ Ico (E.wides k) (blockRows (E.vecs.block k)), F k - …| ≤ ↑(BlockMass (E.vecs.block k)) * (↑(E.units k / 16777216) / 2 ^ 32)
  have h5 := sum_near (g := F) (h := G) fun i hi => wide_near hb h1 (hi.trans_le w1) (h3 (hi.trans_le w1)).1
  --> h5 : |∑ i ∈ range (E.wides k), E.wide (E.vecs.n + k) (firstRow (E.vecs.block k) + i) (E.vecs.vaddr (E.vecs.n + k) + i) (E.vecs.rag.at k / 4) - ∑ i ∈ range (E.wides k), F i| ≤ ∑ i ∈ range (E.wides k), G i
  have h6 := apx_rows (m := blockRows (E.vecs.block k) - E.wides k) (t := firstRow (E.vecs.block k) + E.wides k) (u := E.vecs.vaddr (E.vecs.n + k) + E.wides k)
    (j := E.vecs.n + k) (v := E.vecs.rag.at k / 4) (E := E) (f := (F <| E.wides k + ·)) (g := (G <| E.wides k + ·))
    fun i _ => by simp only [add_assoc]; /-> i : ℕ;  x✝ : i < blockRows (E.vecs.block k) - E.wides k  ⊢ Apx (row E.vecs (E.vecs.n + k) (firstRow (E.vecs.block k) + (E.wides k + i)) (E.vecs.vaddr (E.vecs.n + k) + (E.wides k + i)) (E.vecs.rag.at k / 4)) (2 ^ 57 + F (E.wides k + i)) (G (E.wides k + i)) -/ exact apx_row hb h1 (by omega) (h3 (by omega)).1 (w2 _ (by omega) le_self_add)
  replace h6 : Apx (E.narrow k) _ _ := (congrArg (Apx · _ _) (by
    --> ⊢ E.narrow k = ∑ i ∈ range ((blockRows (E.vecs.block k) - E.wides k + 48) / 49), E.rows (E.vecs.n + k) (firstRow (E.vecs.block k) + E.wides k + 49 * i) (E.vecs.vaddr (E.vecs.n + k) + E.wides k + 49 * i) (E.vecs.rag.at k / 4) (min 49 (blockRows (E.vecs.block k) - E.wides k - 49 * i)) / 128
    simp only [narrow, if_neg (mt T.next.1 h), show ite (_ ≤ 33554432) 0 (E.wides k) = E.wides k from ite_eq_right_iff.2 fun h => (if_pos h).symm]
    --> ⊢ ∑ x ∈ range ((E.vecs.term (E.vecs.n + k) / 4294967296 % 65536 - E.wides k + 48) / 49), E.rows (E.vecs.n + k) (BlockInfo (E.vecs.l k / 134217728 * 2 + 1) % 4294967296 + E.wides k + 49 * x) (SideInfo (E.vecs.term (E.vecs.n + k) / 281474976710656) / 1048576 + E.wides k + 49 * x) (2 * (E.vecs.vroom - E.vecs.vend (k + 1) / 256)) (min 49 (E.vecs.term (E.vecs.n + k) / 4294967296 % 65536 - E.wides k - 49 * x)) / 128 = …
    rw [← i1, ← show _ = blockRows _ from T.words, Rag.at, show ∀ x, 8 * x / 4 = 2 * x by omega]; rfl)).mpr h6
  --> h6 : Apx (E.narrow k) ((∑ i ∈ range (blockRows (E.vecs.block k) - E.wides k), (2 ^ 57 + F (E.wides k + i))) / 128) ((∑ i ∈ range (blockRows (E.vecs.block k) - E.wides k), G (E.wides k + i)) / 128 + ↑((blockRows (E.vecs.block k) - E.wides k + 48) / 49))
  obtain ⟨h6, h7⟩ := h6
  --> h6 : … / 128 - … ≤ ↑(E.narrow k)
  --> h7 : ↑(E.narrow k) ≤ (∑ i ∈ range (blockRows (E.vecs.block k) - E.wides k), (2 ^ 57 + F (E.wides k + i))) / 128 + ((∑ i ∈ range (blockRows (E.vecs.block k) - E.wides k), G (E.wides k + i)) / 128 + ↑((blockRows (E.vecs.block k) - E.wides k + 48) / 49))
  simp only [sum_add_distrib, ← sum_Ico_eq_sum_range, sum_const, card_range, nsmul_eq_mul] at h6 h7
  --> h6 : (↑… * 2 ^ 57 + ∑ k ∈ Ico (E.wides k) (blockRows (E.vecs.block k)), F k) / 128 - ((∑ k ∈ Ico (E.wides k) (blockRows (E.vecs.block k)), G k) / 128 + …) ≤ ↑(E.narrow k)
  --> h7 : ↑(E.narrow k) ≤ (↑… * 2 ^ 57 + ∑ k ∈ Ico (E.wides k) (blockRows (E.vecs.block k)), F k) / 128 + ((∑ k ∈ Ico (E.wides k) (blockRows (E.vecs.block k)), G k) / 128 + …)
  have h8 := (sum_range_add_sum_Ico G w1).trans (sum_div ..).symm
  --> h8 : ∑ k ∈ range (E.wides k), G k + ∑ k ∈ Ico (E.wides k) (blockRows (E.vecs.block k)), G k = (∑ i ∈ range (blockRows (E.vecs.block k)), ↑(rowErr (firstRow (E.vecs.block k) + i))) / 4096
  have h9 := Nat.mono_cast (α := ℝ) (show (blockRows (E.vecs.block k) - E.wides k + 48) / 49 ≤ (blockRows (E.vecs.block k) + 48) / 49 by omega)
  --> h9 : ↑((blockRows (E.vecs.block k) - E.wides k + 48) / 49) ≤ ↑((blockRows (E.vecs.block k) + 48) / 49)
  have := @sum_rowErr (E.vecs.block k) (E.units k / 16777216)
  --> this : ∑ i ∈ range (blockRows (E.vecs.block k)), ↑(rowErr (firstRow (E.vecs.block k) + i)) + ↑(BlockMass (E.vecs.block k)) * ↑(E.units k / 16777216) / 2 ^ 20 ≤ ↑(blockErr (E.vecs.block k) (min (BlockMass (E.vecs.block k)) 67108864) (E.units k / 16777216))
  rw [raw, error, ← Vecs.block, ← Vecs.words, show _ = blockRows _ from T.words, i1, i2, natDiff_eq]
  --> ⊢ |… - ((∑ i ∈ range (E.wides k), E.wide (E.vecs.n + k) (firstRow (E.vecs.block k) + i) (E.vecs.vaddr (E.vecs.n + k) + i) (E.vecs.rag.at k / 4)) / 128 + (↑(E.narrow k) - ↑(1125899906842624 * (blockRows (E.vecs.block k) - E.wides k))))| ≤ ↑(blockErr (E.vecs.block k) (min (BlockMass (E.vecs.block k)) 67108864) (E.units k / 16777216) + 524288 * ((blockRows (E.vecs.block k) + 48) / 49)) / 524288
  push_cast [abs_le] at h4 h5 ⊢
  --> h4 : -(↑(BlockMass (E.vecs.block k)) * (↑(E.units k / 16777216) / 2 ^ 32)) ≤ … ∧ ∑ k ∈ range (E.wides k), F k + ∑ k ∈ Ico (E.wides k) (blockRows (E.vecs.block k)), F k - ∑ i ∈ range (blockRows (E.vecs.block k)), 2 ^ 31 * E.vecs.dotY k i * E.vecs.ideal (E.vecs.n + k) i ≤ …
  --> h5 : -∑ i ∈ range (E.wides k), G i ≤ … ∧ ∑ i ∈ range (E.wides k), E.wide (E.vecs.n + k) (firstRow (E.vecs.block k) + i) (E.vecs.vaddr (E.vecs.n + k) + i) (E.vecs.rag.at k / 4) - ∑ i ∈ range (E.wides k), F i ≤ ∑ i ∈ range (E.wides k), G i
  --> ⊢ (long)
  constructor <;> linarith only [h4, h5, h6, h7, h8, h9, this]

theorem quick_spec (e : E.quick k 1 < 2 ^ 56) : Apx (E.quick k 0) (2 ^ 56 + E.truth k / EvalUnit (771 - UnitTop)) (E.quick k 1) := by
  obtain ⟨z, h1, h2⟩ := value_near H hk h
  --> z : ℝ;  h1 : E.truth k = E.scale k * z;  h2 : |z - E.raw k| ≤ ↑(E.error k) / 524288
  rw [quick, if_neg zero_ne_one]
  --> ⊢ Apx (72057594037927936 - E.quick_x k 0 + E.quick_x k 0 % 72057594037927936 * 2 * ((E.quick_w k 0 % 2 + E.vecs.l k / 33554432 + if E.quick_a k 0 < E.quick_o k 0 then 0 else 1) % 2)) … ↑(E.quick k 1)
  rw [quick, if_pos rfl, quick_radius, ← mulHi] at e ⊢
  --> e : (if E.quick_m k 1 < 2251799813685248 ∧ E.quick_x k 1 < 72057594037927936 ∧ E.quick_w k 1 ≠ 3 ∧ E.quick_p k 1 ≠ 0 ∧ E.error k / 64 < 72057594037927936 ∧ (BlockInfo (E.vecs.l k / 134217728 * 2 + 1) / 4294967296 ≤ 33554432 ∨ E.wides k = 0) then mulHi (E.error k / 64) (E.quick_w k 1) + 12 else 72057594037927936) < 2 ^ 56
  --> ⊢ Apx … … ↑(if E.quick_m k 1 < 2251799813685248 ∧ E.quick_x k 1 < 72057594037927936 ∧ E.quick_w k 1 ≠ 3 ∧ E.quick_p k 1 ≠ 0 ∧ E.error k / 64 < 72057594037927936 ∧ (BlockInfo (E.vecs.l k / 134217728 * 2 + 1) / 4294967296 ≤ 33554432 ∨ E.wides k = 0) then mulHi (E.error k / 64) (E.quick_w k 1) + 12 else 72057594037927936)
  replace e := (ite_ne_right_iff.1 e.ne).1
  --> e : E.quick_m k 1 < 2251799813685248 ∧ E.quick_x k 1 < 72057594037927936 ∧ E.quick_w k 1 ≠ 3 ∧ E.quick_p k 1 ≠ 0 ∧ E.error k / 64 < 72057594037927936 ∧ (BlockInfo (E.vecs.l k / 134217728 * 2 + 1) / 4294967296 ≤ 33554432 ∨ E.wides k = 0)
  rw [if_pos e]
  --> ⊢ Apx … … ↑(… + 12)
  obtain ⟨e1, e2, e3, e4, e5, e6⟩ := e
  --> e1 : E.quick_m k 1 < 2251799813685248;  e2 : E.quick_x k 1 < 72057594037927936
  --> e3 : E.quick_w k 1 ≠ 3;  e4 : E.quick_p k 1 ≠ 0;  e5 : E.error k / 64 < 72057594037927936
  --> e6 : BlockInfo (E.vecs.l k / 134217728 * 2 + 1) / 4294967296 ≤ 33554432 ∨ E.wides k = 0
  rw [raw, show E.wides k = 0 from e6.elim (if_pos ·) id, sum_range_zero, zero_div, zero_add, Nat.sub_zero] at h2
  --> h2 : |z - natDiff (E.narrow k) (1125899906842624 * E.vecs.words (E.vecs.n + k))| ≤ ↑(E.error k) / 524288
  obtain ⟨h3, h4⟩ := ite_ne_right_iff.1 e3
  --> h3 : E.quick_z k 1 < 131072;  h4 : TermFix (E.quick_z k 1) ≠ 3
  replace h4 := (ite_ne_right_iff.1 h4).1
  --> h4 : |linkWeight (E.quick_z k 1 % 256) * Scale (E.quick_z k 1 / 256) / 256| < 0.999
  have h5 := (ite_ne_left_iff.1 e4).1
  --> h5 : ¬(solUnit (E.vecs.l k / 4096 % 32) < UnitTop ∨ UnitTop + 63 < solUnit (E.vecs.l k / 4096 % 32))
  have h6 := near_toFix (h4.le.trans (by norm_num))
  --> h6 : Near (toFix (linkWeight (E.quick_z k 1 % 256) * Scale (E.quick_z k 1 / 256) / 256)) (toFix (linkWeight (E.quick_z k 1 % 256) * Scale (E.quick_z k 1 / 256) / 256)) (linkWeight (E.quick_z k 1 % 256) * Scale (E.quick_z k 1 / 256) / 256) 2
  rw [← show E.quick_w k 1 = toFix _ from (if_pos h3).trans (if_pos h4)] at h6
  --> h6 : Near (E.quick_w k 1) (E.quick_w k 1) (linkWeight (E.quick_z k 1 % 256) * Scale (E.quick_z k 1 / 256) / 256) 2
  refine (apx_quick (x := E.quick_x k 0) (a := E.quick_a k 0) (o := E.quick_o k 0) h6 h2 rfl e1 e2 e4 e5).mono ?_ le_rfl
  --> ⊢ 2 ^ 56 + (-1) ^ (E.vecs.l k / 33554432) * 8192 * (linkWeight (E.quick_z k 1 % 256) * Scale (E.quick_z k 1 / 256) / 256) / ↑(E.quick_p k 0) * z = 2 ^ 56 + …
  have : UnitTop ≤ 99 := inf_le_right
  rw [h1, quick_p, UnitDiv, if_neg h5, scale, TermUnit, Vecs.signed_eq (Nat.mod_lt _ (by omega)), UnitOf, EvalUnit_eq (b := UnitTop + 29) (by omega), quick_z]
  --> ⊢ 2 ^ 56 + … * (linkWeight (E.units k % 16777216 % 256) * Scale (E.units k % 16777216 / 256) / 256) / ↑(2 ^ (solUnit (E.vecs.l k / 4096 % 32) - UnitTop)) * z = 2 ^ 56 + linkWeight (E.units k % 256) * (-1) ^ (E.vecs.l k / 33554432) * (1 / 2 ^ solUnit (E.vecs.l k / 4096 % 32)) / 16777216 * Scale (E.units k / 256 % 65536) * z / (1 / 2 ^ (UnitTop + 29))
  simp only [show ∀ x, x % 16777216 % 256 = x % 256 ∧ x % 16777216 / 256 = x / 256 % 65536 by omega]
  --> ⊢ 2 ^ 56 + … * (linkWeight (E.units k % 256) * Scale (E.units k / 256 % 65536) / 256) / … * z = …
  rw [Nat.cast_pow, pow_sub₀ _ (by simp) (not_lt.1 (h5 <| .inl ·))]
  --> ⊢ 2 ^ 56 + … / (↑2 ^ solUnit (E.vecs.l k / 4096 % 32) * (↑2 ^ UnitTop)⁻¹) * z = …
  field_simp; /-> ⊢ (2 ^ 56 * 256 * … + (-1) ^ (E.vecs.l k / 33554432) * 8192 * linkWeight (E.units k % 256) * Scale (E.units k / 256 % 65536) * ↑2 ^ UnitTop * z) * … * 16777216 = 256 * ↑2 ^ solUnit (E.vecs.l k / 4096 % 32) * (2 ^ 56 * 2 ^ solUnit (E.vecs.l k / 4096 % 32) * 16777216 + (-1) ^ (E.vecs.l k / 33554432) * linkWeight (E.units k % 256) * Scale (E.units k / 256 % 65536) * z * 2 ^ (UnitTop + 29)) -/ ring

end

theorem pair_le (u : ℕ) (s t : Slot) (X Y : Word) : |(view u).pair (s.pos X) (t.pos Y)| ≤ 2 ^ 100 := by
  have h1 (s : Slot) (X a) : |s.pos X a| ≤ 1 := by unfold Slot.pos; split_ifs; /-> h✝ : s.Ok X  ⊢ |psi (s.move X) a| ≤ 1 -/ exacts [abs_psi_le, by simp]
  have h2 (d) {f : ℕ → ℝ} {c : ℝ} (h : ∀ i, |f i| ≤ c) : |∑ i ∈ range (viewLen d u), f i| ≤ (262144 : ℕ) * c := by
    have := (abs_nonneg _).trans (h 0)
    --> this : 0 ≤ c
    grw [abs_sum_le_sum_abs, sum_le_card_nsmul _ _ _ fun i _ => h i, card_range, nsmul_eq_mul, viewLen, ordLen_lt]
  have h3 (i j : ℕ) : |(entry (u / 4) i j : ℝ)| ≤ 2 ^ 64 := by
    have := @rowVal_lt j (blockRow (u / 4) i)
    --> this : rowVal (blockRow (u / 4) i) j < 2 ^ 64
    exact_mod_cast (by rw [entry, abs_le]; omega : |entry (u / 4) i j| ≤ 2 ^ 64)
  grw [view_pair, abs_mul, abs_viewUnit, UnitOf_le, h2 0 fun i => by grw [abs_mul, h1, h2 1 fun j => by grw [abs_mul, h1, h3]]]
  --> ⊢ 1 * (↑262144 * (1 * (↑262144 * (2 ^ 64 * 1)))) ≤ 2 ^ 100
  norm_num

theorem result_spec {P} (H : E.vecs.Ok P) (hz : z = ∑ k ∈ range E.vecs.lkn, f (E.vecs.lk k))
    (hf : f = fun x => linkWeight (x / 131072 % 256) * (view (x / 33554432)).pair ((slotOn 0 x).pos (E.vecs.word 0)) ((slotOn 1 x).pos (E.vecs.word 1))) :
    E.result < 2 ^ 48 ∧ |z - evalMid E.result| ≤ evalRad E.result := by
  have h0 (k) (hk : k < E.vecs.n) : E.units k = 0 ↔ E.vecs.Join (k + 1) :=
    ⟨not_imp_not.1 fun h => (units_eq H hk h).1, fun h => if_pos ((H.term (d := 1) (s := k) hk).next.2 h)⟩
  have h1 : z = ∑ k ∈ range E.vecs.n, if E.vecs.Join (k + 1) then 0 else E.truth k := by
    rw [hz, H.sum_sorted, Vecs.sum_runs E.vecs.Join E.truth]
    --> ⊢ ∀ k < E.vecs.n, E.truth k = f (E.vecs.l k) + if k ≠ 0 ∧ E.vecs.Join k then E.truth (k - 1) else 0
    · intro k hk
      --> k : ℕ;  hk : k < E.vecs.n
      have hk' : k - 1 < E.vecs.n := by omega
      have e1 {k} (hk : k < E.vecs.n) := H.total_eq hk (Nat.one_lt_succ_succ 1) (.inl ⟨rfl, rfl⟩)
      --> e1 : ∀ {k : ℕ}, k < E.vecs.n → E.vecs.total k = if E.vecs.l k / 2048 % 2 = 1 then fun b => linkWeight (E.vecs.l k / 131072 % 256) * (slotOf (E.vecs.l k)).pos (E.vecs.word 1) b + (if E.vecs.Join k then 1 else 0) * E.vecs.total (k - 1) b else psi (E.vecs.word 1)
      have e0 {k} (hk : k < E.vecs.n) := H.total_eq hk Nat.one_lt_two (.inr ⟨rfl, rfl⟩)
      --> e0 : ∀ {k : ℕ}, k < E.vecs.n → E.vecs.total (E.vecs.n + k) = if E.vecs.l k / 2048 % 2 = 0 then fun b => linkWeight (E.vecs.l k / 131072 % 256) * (slotOf (E.vecs.l k)).pos (E.vecs.word 0) b + (if E.vecs.Join k then 1 else 0) * E.vecs.total (E.vecs.n + k - 1) b else psi (E.vecs.word 0)
      rw [truth, e0 hk, e1 hk]
      by_cases h : E.vecs.Join k <;> obtain a | a := (E.vecs.l k / 2048).mod_two_eq_zero_or_one <;> simp only [a, if_true, Vecs.pair_add] <;> simp [slotOn, hf, h, a] <;>
        simp [truth, e0 hk', e1 hk', Nat.add_sub_assoc (Nat.pos_of_ne_zero h.1), h.1, h.2.2, a]
    --> ⊢ ¬E.vecs.Join E.vecs.n
    · simp [Vecs.Join]
    --> ⊢ ∀ (x : ℕ), f x ≠ 0 → E.vecs.Live x
    · subst hf
      --> hz : z = ∑ k ∈ range E.vecs.lkn, (fun x => linkWeight (x / 131072 % 256) * (view (x / 33554432)).pair ((slotOn 0 x).pos (E.vecs.word 0)) ((slotOn 1 x).pos (E.vecs.word 1))) (E.vecs.lk k)
      --> ⊢ ∀ (x : ℕ), (fun x => linkWeight (x / 131072 % 256) * (view (x / 33554432)).pair ((slotOn 0 x).pos (E.vecs.word 0)) ((slotOn 1 x).pos (E.vecs.word 1))) x ≠ 0 → E.vecs.Live x
      intro x h
      --> x : ℕ
      --> h : (fun x => linkWeight (x / 131072 % 256) * (view (x / 33554432)).pair ((slotOn 0 x).pos (E.vecs.word 0)) ((slotOn 1 x).pos (E.vecs.word 1))) x ≠ 0
      obtain ⟨⟨a, ha⟩, ⟨b, hb⟩, h⟩ := Vecs.pair_live (right_ne_zero_of_mul h)
      --> a : Word;  ha : (slotOn 0 x).pos (E.vecs.word 0) a ≠ 0;  h : blockRows (x / 33554432 / 4) ≠ 0
      --> b : Word;  hb : (slotOn 1 x).pos (E.vecs.word 1) b ≠ 0
      refine ⟨fun _ => ?_, h⟩
      --> x✝ : 1 < E.vecs.axes + x / 2048 % 2  ⊢ (slotOf x).Ok (E.vecs.word (x / 2048 % 2))
      obtain e | e := (x / 2048).mod_two_eq_zero_or_one <;> simp only [slotOn, e, if_true] at ha hb ⊢
      --> e : x / 2048 % 2 = 0;  ha : (slotOf x).pos (E.vecs.word 0) a ≠ 0
      --> hb : (if 0 = 1 then slotOf x else Slot.id).pos (E.vecs.word 1) b ≠ 0  ⊢ (slotOf x).Ok (E.vecs.word 0)
      exacts [(ite_ne_right_iff.1 ha).1, (ite_ne_right_iff.1 hb).1]
  rw [result]
  split_ifs with e
  --> e : E.code ≠ 0  ⊢ E.code < 2 ^ 48 ∧ |z - evalMid E.code| ≤ evalRad E.code
  · refine quickCode_spec (fun h => ?_) (code.eq_1 E) e
    --> h : (∑ k ∈ range E.vecs.n, if E.units k = 0 then 0 else E.quick k 1) < 2 ^ 56
    --> ⊢ Apx (∑ k ∈ range E.vecs.n, if E.units k = 0 then 72057594037927936 else E.quick k 0) (↑(72057594037927936 * E.vecs.n) + z / EvalUnit (771 - UnitTop)) ↑(∑ k ∈ range E.vecs.n, if E.units k = 0 then 0 else E.quick k 1)
    rw [Nat.cast_sum]
    --> ⊢ Apx … … (∑ x ∈ range E.vecs.n, ↑(if E.units x = 0 then 0 else E.quick x 1))
    refine (Apx.sum (v := fun k => 2 ^ 56 + (if E.vecs.Join (k + 1) then 0 else E.truth k) / EvalUnit (771 - UnitTop)) fun k hk => ?_).mono
      (by rw [sum_add_distrib, ← sum_div, ← h1]; norm_num [mul_comm]) le_rfl
    --> k : ℕ;  hk : k < E.vecs.n
    --> ⊢ Apx (if E.units k = 0 then 72057594037927936 else E.quick k 0) (2 ^ 56 + (if E.vecs.Join (k + 1) then 0 else E.truth k) / EvalUnit (771 - UnitTop)) ↑(if E.units k = 0 then 0 else E.quick k 1)
    replace h := (single_le_sum_of_canonicallyOrdered (mem_range.2 hk)).trans_lt h
    --> h : (if E.units k = 0 then 0 else E.quick k 1) < 2 ^ 56
    simp only [h0 k hk] at h ⊢
    --> h : (if E.vecs.Join (k + 1) then 0 else E.quick k 1) < 2 ^ 56
    --> ⊢ Apx (if E.vecs.Join (k + 1) then 72057594037927936 else E.quick k 0) … ↑(if E.vecs.Join (k + 1) then 0 else E.quick k 1)
    split_ifs at h ⊢ with e
    --> e : E.vecs.Join (k + 1);  h : 0 < 2 ^ 56
    --> ⊢ Apx 72057594037927936 (2 ^ 56 + 0 / EvalUnit (771 - UnitTop)) ↑0
    exacts [.of_abs (by norm_num), quick_spec H hk e h]
  --> e : ¬E.code ≠ 0  ⊢ (long)
  refine code_spec ?_ ?_ rfl
  --> ⊢ |z - ∑ k ∈ range E.vecs.n, if E.units k = 0 then 0 else E.value k| ≤ (∑ k ∈ range E.vecs.n, if E.units k = 0 then 0 else |E.scale k| * ↑(E.error k)) / 524288
  · rw [h1, sum_div]
    --> ⊢ |(∑ k ∈ range E.vecs.n, if E.vecs.Join (k + 1) then 0 else E.truth k) - …| ≤ ∑ i ∈ range E.vecs.n, (if E.units i = 0 then 0 else |E.scale i| * ↑(E.error i)) / 524288
    refine sum_near fun k hk => ?_
    --> k : ℕ;  hk : k < E.vecs.n
    --> ⊢ |(if E.vecs.Join (k + 1) then 0 else E.truth k) - …| ≤ (if E.units k = 0 then 0 else |E.scale k| * ↑(E.error k)) / 524288
    simp only [h0 k hk]
    --> ⊢ |… - if E.vecs.Join (k + 1) then 0 else E.value k| ≤ (if E.vecs.Join (k + 1) then 0 else |E.scale k| * ↑(E.error k)) / 524288
    split_ifs with h
    --> h : E.vecs.Join (k + 1)  ⊢ |0 - 0| ≤ 0 / 524288
    · simp
    --> h : ¬E.vecs.Join (k + 1)  ⊢ |E.truth k - E.value k| ≤ |E.scale k| * ↑(E.error k) / 524288
    obtain ⟨z, e, h⟩ := value_near H hk h
    --> hz : z✝ = ∑ k ∈ range E.vecs.lkn, f (E.vecs.lk k)
    --> h1 : z✝ = ∑ k ∈ range E.vecs.n, if E.vecs.Join (k + 1) then 0 else E.truth k
    --> e : E.truth k = E.scale k * z;  h : |z - E.raw k| ≤ ↑(E.error k) / 524288
    grw [e, show E.value k = E.scale k * E.raw k from rfl, ← mul_sub, abs_mul, h, mul_div_assoc]
  --> ⊢ |z| ≤ 2 ^ 200
  · grw [hz, abs_sum_le_sum_abs, sum_le_card_nsmul _ _ (99 * 2 ^ 100) fun k _ => by grw [hf, abs_mul, Vecs.abs_linkWeight_le (by omega), pair_le], card_range, H.1]
    --> ⊢ 128 • (99 * 2 ^ 100) ≤ 2 ^ 200
    norm_num

end Eval

variable [Checked] {A : Finset SD.Site} {c : Fin 9 → ℕ}

theorem evalR_spec (h : Conf c A) (hc : ∀ i, c i < 2 ^ 64) (m : ℕ) {e : ℕ}
    (he : e = evalR m (c 0) (c 1) (c 2) (c 3) (c 4) (c 5) (c 6) (c 7) (c 8)) : e < 2 ^ 48 ∧ |hamPart m A - evalMid e| ≤ evalRad e := by
  have h0 : 0 ∉ A := fun e => by simpa using (Multiset.mem_filter.1 (Multiset.mem_of_le (Eq.ge h) e)).2
  have h9 : #A ≤ 9 := by grw [card_def, Eq.symm h, Multiset.filter_le]; /-> ⊢ (Multiset.map (fun i => site (c i)) univ.val).card ≤ 9 -/ simp
  rw [he, Eval.eq]
  set E : Eval := ⟨m, c 0, c 1, c 2, c 3, c 4, c 5, c 6, c 7, c 8⟩
  --> ⊢ E.result < 2 ^ 48 ∧ |hamPart m A - evalMid E.result| ≤ evalRad E.result
  have h1 : linkWords m (pat A) = (List.range E.vecs.lkn).map E.vecs.lk := by rw [linkWords, ← h.sortCode, ← h.sortCode]; /-> ⊢ List.map (nodeLink m (sortCode 0 (ranks 0 c) (ranks 1 c)) (sortCode 1 (ranks 0 c) (ranks 1 c))) (List.range (nodeCount m (sortCode 0 (ranks 0 c) (ranks 1 c)) (sortCode 1 (ranks 0 c) (ranks 1 c)))) = … -/ rfl
  have h2 (d) (hd : d < 2) : E.vecs.word d = len d A := funext fun l => by
    --> d : ℕ;  hd : d < 2;  l : Leg  ⊢ E.vecs.word d l = len d A l
    rw [← h.legLen]
    --> ⊢ E.vecs.word d l = legLen d (↑l) (ranks d c) (c 0) (c 1) (c 2) (c 3) (c 4) (c 5) (c 6) (c 7) (c 8)
    show legLen _ _ _ _ _ _ _ _ _ _ _ _ = _
    --> ⊢ legLen ((20 * d + ↑l) / 20) ((20 * d + ↑l) % 20) (if 20 * d + ↑l < 20 then E.rx else E.ry) E.pt0 E.pt1 E.pt2 E.pt3 E.pt4 E.pt5 E.pt6 E.pt7 E.pt8 = …
    congr 1 <;> [omega; omega; interval_cases d <;> simp <;> rfl]
  refine Eval.result_spec (P := pat A) ⟨?_, .inr rfl, fun k hk => inLink_of_mem (pat_mem h0 h9) (h1 ▸ List.mem_map_of_mem (List.mem_range.2 hk)), fun d hd _ => ?_⟩ ?_ rfl
  --> ⊢ E.vecs.lkn ≤ 128
  · simpa using (congrArg List.length h1).ge.trans (by grw [linkWords, List.length_map, List.length_range, nodeCount_le]; norm_num : _ ≤ 128)
  --> d : ℕ;  hd : d < 2;  x✝ : 1 < E.vecs.axes + d
  --> ⊢ Fits (mask d (pat A)) (E.vecs.word d) ∧ ∀ (l : Leg), E.vecs.word d l + 1 < 2 ^ 32
  · rw [h2 d hd, mask_pat h9]
    --> ⊢ Fits (mask d A) (len d A) ∧ ∀ (l : Leg), len d A l + 1 < 2 ^ 32
    exact ⟨fits_len d A, fun l => h.legLen l ▸ Eval.legLen_lt hc⟩
  --> ⊢ hamPart m A = ∑ k ∈ range E.vecs.lkn, linkWeight (E.vecs.lk k / 131072 % 256) * (view (E.vecs.lk k / 33554432)).pair ((slotOn 0 (E.vecs.lk k)).pos (E.vecs.word 0)) ((slotOn 1 (E.vecs.lk k)).pos (E.vecs.word 1))
  · simp only [hamPart, if_pos (And.intro h0 h9), full, links, h1, List.map_map, h2 0 two_pos, h2 1 one_lt_two, linkWeight_eq]; /-> ⊢ (List.map ((fun k => k.weight * k.src.pair (k.x.pos (len 0 A)) (k.y.pos (len 1 A))) ∘ link ∘ E.vecs.lk) (List.range E.vecs.lkn)).sum = ∑ k ∈ range E.vecs.lkn, weightOf (E.vecs.lk k / 131072 % 256) * … ((slotOn 0 (E.vecs.lk k)).pos (len 0 A)) ((slotOn 1 (E.vecs.lk k)).pos (len 1 A)) -/ rfl

end W
end

section -- W.Exact
/-! # A fibre in Reals -/

namespace W.Exact

open Finset Numerics Function

variable {E : Exact} {P : Finset SD.Site} {a i j k l n o s z : ℕ}

theorem letter_lt : exactLetter a l i n < 128 := by simp only [exactLetter, legLetter]; /-> ⊢ (if LegPlace (6 * sideMask (viewSide a (l / 33554432)) + (n + 1)) = LegPlace (6 * sideMask (viewSide a (l / 33554432)) + n) then 0 else sideCode (viewSide a (l / 33554432)) i / LegPlace (6 * sideMask (viewSide a (l / 33554432)) + n) % 128) < 128 -/ split <;> omega

theorem near {x : ℝ} (h0 : 0 < E.fbs) (hj : j < E.fbn) (hu : E.u j = x / E.fbs / 18014398509481984)
    (h : |x / E.fbs - (-1) ^ E.fbv j * (E.fbv j / 2 : ℕ)| ≤ E.fbe j) : |x / E.s - (-1) ^ E.v j * (E.v j / 2 : ℕ)| ≤ E.e j := by
  unfold s v e
  --> ⊢ |(x / if E.old = 0 then E.fbs / 512 else E.fbs) - ((-1) ^ if E.old = 0 then toFix (E.u j) else E.fbv j) * ↑((if E.old = 0 then toFix (E.u j) else E.fbv j) / 2)| ≤ ↑(if E.old = 0 then 2 else E.fbe j)
  split_ifs with H
  swap
  --> H : ¬E.old = 0  ⊢ |x / E.fbs - (-1) ^ E.fbv j * ↑(E.fbv j / 2)| ≤ ↑(E.fbe j)
  · exact h
  --> H : E.old = 0  ⊢ |x / (E.fbs / 512) - (-1) ^ toFix (E.u j) * ↑(toFix (E.u j) / 2)| ≤ ↑2
  have H := (zero_ne_one' ℕ).ite_eq_left_iff.1 (sum_eq_zero_iff.1 ((ite_eq_iff.1 H).resolve_left (by simp)).2 j (mem_range.2 hj))
  --> H : |E.u j| < 0.5
  have H := abs_le.1 (near_toFix (H.le.trans (by norm_num))).3
  --> H : -2 ≤ (-1) ^ toFix (E.u j) * ↑(toFix (E.u j)) - 2 ^ 64 * E.u j ∧ (-1) ^ toFix (E.u j) * ↑(toFix (E.u j)) - 2 ^ 64 * E.u j ≤ 2
  generalize toFix _ = v at *
  --> v : ℕ;  H : -2 ≤ (-1) ^ v * ↑v - 2 ^ 64 * E.u j ∧ (-1) ^ v * ↑v - 2 ^ 64 * E.u j ≤ 2
  --> ⊢ |x / (E.fbs / 512) - (-1) ^ v * ↑(v / 2)| ≤ ↑2
  obtain ⟨h1, h2⟩ := Apx.floor v 2
  --> h1 : ↑v / ↑2 - 1 / 2 - 1 / 2 ≤ ↑(v / 2);  h2 : ↑(v / 2) ≤ ↑v / ↑2 - 1 / 2 + 1 / 2
  rw [← div_mul, abs_le]
  --> ⊢ -↑2 ≤ x / E.fbs * 512 - (-1) ^ v * ↑(v / 2) ∧ x / E.fbs * 512 - (-1) ^ v * ↑(v / 2) ≤ ↑2
  obtain e | e := neg_one_pow_eq_or ℝ v <;> push_cast [e] at H h1 h2 ⊢ <;> constructor <;> linarith only [H.1, H.2, h1, h2, hu]

theorem s_pos (h0 : 0 < E.fbs) : 0 < E.s := by unfold s; /-> ⊢ 0 < if E.old = 0 then E.fbs / 512 else E.fbs -/ positivity

theorem dot_eq (hk : E.join (k + 1) = 0) : E.word 0 k i * (if E.gaxis = 0 then E.dot k i else E.line k z i) = E.word 0 k i * E.line k z i := by
  refine mul_eq_mul_left_iff.2 (or_iff_not_imp_right.2 fun h => ite_eq_right_iff.2 fun e => ?_)
  --> h : ¬E.word 0 k i = 0;  e : E.gaxis = 0  ⊢ E.dot k i = E.line k z i
  induction k using Nat.strong_induction_on with | _ k ih
  --> ih : ∀ m < k, E.join (m + 1) = 0 → ¬E.word 0 m i = 0 → E.dot m i = E.line m z i
  rw [dot, if_neg (by simp [h, hk])]
  --> ⊢ (if k ≠ 0 ∧ E.join (k - 1) + E.join k = 0 ∧ E.lk (k - 1) / 33554432 = E.lk k / 33554432 ∧ axisSlot 1 (E.lk (k - 1)) = axisSlot 1 (E.lk k) ∧ E.word 0 (k - 1) i ≠ 0 then E.dot (k - 1) i else E.line k 0 i) = E.line k z i
  split_ifs with H
  --> H : k ≠ 0 ∧ E.join (k - 1) + E.join k = 0 ∧ E.lk (k - 1) / 33554432 = E.lk k / 33554432 ∧ axisSlot 1 (E.lk (k - 1)) = axisSlot 1 (E.lk k) ∧ E.word 0 (k - 1) i ≠ 0
  --> ⊢ E.dot (k - 1) i = E.line k z i
  · obtain ⟨h0, h1, h2, h3, h4⟩ := H
    --> h0 : k ≠ 0;  h1 : E.join (k - 1) + E.join k = 0;  h2 : E.lk (k - 1) / 33554432 = E.lk k / 33554432
    --> h3 : axisSlot 1 (E.lk (k - 1)) = axisSlot 1 (E.lk k);  h4 : E.word 0 (k - 1) i ≠ 0
    rw [Nat.add_eq_zero_iff] at h1
    --> h1 : E.join (k - 1) = 0 ∧ E.join k = 0
    rw [ih (k - 1) (by omega) (by rw [Nat.sub_one_add_one h0, h1.2]) h4]
    --> ⊢ E.line (k - 1) z i = E.line k z i
    unfold line line_cell line_m line_o line_r line_l vec word legs shut exactLen; simp only [h1, or_true, if_true, h2, h3]
  --> H : ¬(k ≠ 0 ∧ E.join (k - 1) + E.join k = 0 ∧ E.lk (k - 1) / 33554432 = E.lk k / 33554432 ∧ axisSlot 1 (E.lk (k - 1)) = axisSlot 1 (E.lk k) ∧ E.word 0 (k - 1) i ≠ 0)
  --> ⊢ E.line k 0 i = E.line k z i
  · simp only [line, line_cell, line_l, line_r, e, true_or]; rfl

noncomputable def raw (E : Exact) (k j : ℕ) (f : ℕ → ℝ) : ℝ := ∑ x ∈ range 128, stepMat (128 * (j + 128 * (legKind (axisSlot E.gaxis (E.lk k)) E.gg + 5 * E.gg)) + x) *
  ∑ i ∈ range (exactLen 0 (E.lk k)), if E.gaxis = 1 ∨ exactLetter 0 (E.lk k) i E.gg = x then E.word 0 k i *
    ∑ j ∈ range (min (blockRow (E.lk k / 33554432 / 4) i % 65536) (exactLen 1 (E.lk k))),
      if E.gaxis = 0 ∨ exactLetter 1 (E.lk k) j E.gg = x then natDiff (rowVal (blockRow (E.lk k / 33554432 / 4) i) j) 4611686018427387904 * f j else 0 else 0

theorem raw_mul (c : ℝ) (f) : E.raw k j (c * f ·) = c * E.raw k j f := by simp only [raw, mul_sum, mul_ite, mul_zero, mul_left_comm _ c]

theorem sum_term : ∑ k ∈ range E.lkn, ∑ x ∈ range 128, E.term k x (stepMat (128 * (j + 128 * (legKind (axisSlot E.gaxis (E.lk k)) E.gg + 5 * E.gg)) + x)) =
    ∑ k ∈ range E.lkn, exactWeight (E.lk k) * E.raw k j (E.word 1 k) := by
  let F (k) := E.coef k * E.raw k j (E.vec k)
  have step (k) : F k = (if E.join k = 0 then 0 else F (k - 1)) + exactWeight (E.lk k) * E.raw k j (E.word 1 k) := by
    simp only [F, coef.eq_1 E k, funext (vec.eq_1 E k)]
    --> ⊢ ((if E.join k = 0 then exactWeight (E.lk k) else 1) * E.raw k j fun x => if k = 0 ∨ E.join k = 0 then E.word 1 k x else E.coef (k - 1) * E.vec (k - 1) x + exactWeight (E.lk k) * E.word 1 k x) = (if E.join k = 0 then 0 else E.coef (k - 1) * E.raw (k - 1) j (E.vec (k - 1))) + …
    by_cases h : E.join k = 0
    --> h : E.join k = 0
    · simp only [h, or_true, if_true, zero_add]
    --> h : ¬E.join k = 0
    obtain ⟨h0, h1, -, h2, h3⟩ := (ite_ne_right_iff.1 h).1
    --> h0 : E.gaxis = 0;  h1 : 0 < k;  h2 : E.lk (k - 1) / 33554432 = E.lk k / 33554432
    --> h3 : axisSlot 0 (E.lk (k - 1)) = axisSlot 0 (E.lk k)
    have : E.raw (k - 1) = E.raw k := by unfold raw word legs shut exactLen exactLetter; simp only [h0, h2, h3]
    simp only [h, h1.ne', or_self, if_false, one_mul, ← raw_mul, this]
    --> ⊢ (E.raw k j fun x => …) = (E.raw k j fun x => E.coef (k - 1) * E.vec (k - 1) x) + E.raw k j fun x => exactWeight (E.lk k) * E.word 1 k x
    simp only [raw, ← sum_add_distrib, ← mul_add, ite_add_ite, add_zero]
  have (n : ℕ) : ∑ k ∈ range n, exactWeight (E.lk k) * E.raw k j (E.word 1 k) =
      ∑ k ∈ range n, (if E.join (k + 1) = 0 then F k else 0) + if E.join n = 0 then 0 else F (n - 1) := by
    induction n with
    --> ⊢ ∑ k ∈ range 0, … = (∑ k ∈ range 0, …) + if E.join 0 = 0 then 0 else F (0 - 1)
    | zero => simp [join]
    --> ih : ∑ k ∈ range n, exactWeight (E.lk k) * E.raw k j (E.word 1 k) = (∑ k ∈ range n, if E.join (k + 1) = 0 then F k else 0) + if E.join n = 0 then 0 else F (n - 1)
    --> ⊢ ∑ k ∈ range (n + 1), … = (∑ k ∈ range (n + 1), …) + if E.join (n + 1) = 0 then 0 else F (n + 1 - 1)
    | succ n ih => rw [sum_range_succ, sum_range_succ, ih, add_assoc, ← step]; /-> ⊢ (∑ k ∈ range n, …) + F n = ((∑ x ∈ range n, if E.join (x + 1) = 0 then F x else 0) + if E.join (n + 1) = 0 then F n else 0) + … -/ split <;> simp
  rw [this, if_pos (by simp [join]), add_zero]
  --> ⊢ … = ∑ k ∈ range E.lkn, if E.join (k + 1) = 0 then F k else 0
  refine sum_congr rfl fun k _ => ?_
  --> k : ℕ;  x✝ : k ∈ range E.lkn
  --> ⊢ ∑ x ∈ range 128, E.term k x (stepMat (128 * (j + 128 * (legKind (axisSlot E.gaxis (E.lk k)) E.gg + 5 * E.gg)) + x)) = if E.join (k + 1) = 0 then F k else 0
  have z (x y : ℝ) : (if x = 0 then 0 else x * y) = x * y := by simp +contextual
  have y (a b : ℕ) (y : ℝ) : (if a = b then 0 else natDiff a b * y) = natDiff a b * y := by simp +contextual [natDiff]
  split_ifs with h <;> simp only [term, acc, h, if_true, if_false, z, mul_zero, sum_const_zero, ite_self]
  --> h : E.join (k + 1) = 0
  --> ⊢ ∑ x ∈ range 128, stepMat … * (E.coef k * ∑ x_1 ∈ range (exactLen 0 (E.lk k)), if E.gaxis = 1 ∨ legLetter (sideMask (viewSide 0 (E.lk k / 33554432))) (sideCode (viewSide 0 (E.lk k / 33554432)) x_1) E.gg = x then E.word 0 k x_1 * if E.gaxis = 0 then E.dot k x_1 else E.line k x x_1 else 0) = F k
  simp only [dot_eq h]
  --> ⊢ ∑ x ∈ range 128, … * (E.coef k * ∑ x_1 ∈ range (exactLen 0 (E.lk k)), if … then E.word 0 k x_1 * E.line k x x_1 else 0) = F k
  simp only [F, raw, line, line_cell, y, mul_left_comm _ (E.coef k), ← mul_sum]
  rfl

variable [Checked]

theorem legs_eq (h : IsMask (sideMask (viewSide a (E.lk k / 33554432)))) :
    E.legs a k i 0 8 * E.legs a k i 8 12 = ∏ g ∈ range 20, E.leg a g (legKind (axisSlot a (E.lk k)) g) (exactLetter a (E.lk k) i g) := by
  rw [prod_range_add _ 8 12]
  --> ⊢ … = (∏ x ∈ range 8, E.leg a x (legKind (axisSlot a (E.lk k)) x) (exactLetter a (E.lk k) i x)) * ∏ x ∈ range 12, E.leg a (8 + x) (legKind (axisSlot a (E.lk k)) (8 + x)) (exactLetter a (E.lk k) i (8 + x))
  refine congrArg₂ _ (by simp [legs, exactLetter]) (ite_eq_right_iff.2 fun e => prod_congr rfl fun g hg => congrArg _ ?_)
  --> e : 8 = 8 ∧ sideMask (viewSide a (E.lk k / 33554432)) < 256;  g : ℕ;  hg : g ∈ range 12
  --> ⊢ 0 = legLetter (sideMask (viewSide a (E.lk k / 33554432))) (sideCode (viewSide a (E.lk k / 33554432)) i) (8 + g)
  rw [mem_range] at hg
  --> hg : g < 12
  refine .symm ((legLetter_eq h (l := ⟨8 + g, by omega⟩)).trans (if_neg ?_))
  --> ⊢ ¬(sideMask (viewSide a (E.lk k / 33554432))).testBit ↑⟨8 + g, ⋯⟩ = true
  simpa using Nat.testBit_lt_two_pow (e.2.trans_le (Nat.pow_le_pow_right two_pos (Nat.le_add_right 8 g)))

theorem factor_eq (hs : SlotWord s) (hi : i < ordLen (o / 2)) {g : Leg} (hz : g < n → z < 128) : legFactor n g (kindOf s g) z (sideWord o i g) =
    if g < n then (slotOf s).legMat g z (sideWord o i g) else (slotOf s).legPos g z (sideWord o i g) := by
  have h := sideWord_lt hi (l := g)
  --> h : sideWord o i g ≠ 0 → sideWord o i g < 127 ∧ sideWord o i g < letterCount (↑g / 2)
  generalize sideWord o i g = x at *
  --> x : ℕ;  h : x ≠ 0 → x < 127 ∧ x < letterCount (↑g / 2)
  --> ⊢ legFactor n (↑g) (kindOf s ↑g) z x = if ↑g < n then (slotOf s).legMat g z x else (slotOf s).legPos g z x
  have e (n) : tmReal (g / 2) n x = tm (g / 2) n x := by
    unfold tmReal
    --> ⊢ (if x = 0 then ↑(if n = 0 then 1 else 0) else if letterCount (↑g / 2) ≤ x then 0 else if n < 128 then TmTab (↑g / 2) n x else ∑ i ∈ range (x + 1), Residue (↑g / 2) x i * Pole (↑g / 2) i ^ n) = tm (↑g / 2) n x
    by_cases e : x = 0
    --> e : x = 0
    · simp [e, tm_letter_zero]
    --> e : ¬x = 0
    rw [if_neg e, if_neg (by omega)]
    --> ⊢ (if n < 128 then TmTab (↑g / 2) n x else …) = tm (↑g / 2) n x
    split
    --> h✝ : n < 128  ⊢ TmTab (↑g / 2) n x = tm (↑g / 2) n x
    exacts [TmTab_eq (h e).2, (Fix.tm_eq_sum (by omega) (h e).2 (by omega)).symm]
  refine if_ctx_congr .rfl (fun H => (legMat_eq_stepMat hs (hz H) (by omega)).symm) fun _ => ?_
  --> x✝ : ¬↑g < n
  --> ⊢ (if kindOf s ↑g % 3 = 0 ∨ min z 2 = if kindOf s ↑g = 1 then 2 else 1 then tmReal (↑g / 2) (z - min (kindOf s ↑g % 3) 1 + kindOf s ↑g / 3) x else 0) = (slotOf s).legPos g z x
  obtain ⟨h1, h2, h3⟩ := hs.kind g
  --> h1 : (slotOf s).Lowers g ↔ kindOf s ↑g % 3 ≠ 0;  h2 : (slotOf s).Raises g ↔ 3 ≤ kindOf s ↑g
  --> h3 : kindOf s ↑g % 3 ≠ 0 → ((slotOf s).close = true ↔ kindOf s ↑g ≠ 1)
  have := kindOf_lt s g
  --> this : kindOf s ↑g < 5
  simp only [e, Slot.legPos, Slot.move, h1, h2]
  --> ⊢ (if … then tm (↑g / 2) … x else 0) = if kindOf s ↑g % 3 ≠ 0 → z ≠ 0 ∧ ((slotOf s).close = true ↔ z = 1) then tm (↑g / 2) ((z - if kindOf s ↑g % 3 ≠ 0 then 1 else 0) + if 3 ≤ kindOf s ↑g then 1 else 0) x else 0
  clear * - h3 this
  exact if_congr (by grind) (by congr 1; split_ifs <;> omega) rfl

theorem word_eq (H : InLink P (E.lk k)) (hi : i < exactLen a (E.lk k)) (g : Leg) (hg : E.gg = g) (hj : j < 128)
    (hc : ∀ l : Leg, l.1 < g → E.gcur l < 128) (hf : ∀ l : Leg, l < 20 * E.gaxis → E.gfix l < 128) :
    (if a = E.gaxis then (slotOn a (E.lk k)).mix (g + 1) (update (E.gcur ·) g j) else (slotOn a (E.lk k)).mix (20 * E.gaxis) (E.gfix ·)) (viewWord a (E.lk k / 33554432) i) =
      (if a = E.gaxis then stepMat (128 * stepRow (kindOf (axisSlot a (E.lk k)) g) g j + exactLetter a (E.lk k) i g) else 1) * E.word a k i := by
  have h := (lt_min_iff.1 hi).2
  --> h : i < ordLen (viewSide a (E.lk k / 33554432) / 2)
  have hs := Prep.slotWord_axisSlot (d := a) H.1
  --> hs : SlotWord (axisSlot a (E.lk k))
  simp only [word, hi, if_true, legs_eq (isMask_sideMask (lt_solOrders h)), prod_range, exactLetter, legLetter_eq (isMask_sideMask (lt_solOrders h)), ← legMat_eq_stepMat hs hj (decode_lt ..)]
  --> ⊢ … = (if a = E.gaxis then (slotOf (axisSlot a (E.lk k))).legMat g j (decode (sideMask (viewSide a (E.lk k / 33554432))) (sideCode (viewSide a (E.lk k / 33554432)) i) g) else 1) * ∏ x, E.leg a (↑x) (legKind (axisSlot a (E.lk k)) ↑x) (decode (sideMask (viewSide a (E.lk k / 33554432))) (sideCode (viewSide a (E.lk k / 33554432)) i) x)
  simp only [decode_sideCode h, leg, hg, show legKind = kindOf from rfl, factor_eq hs h (hc _), factor_eq hs h (hf _), Prep.slotOf_axisSlot, Prep.viewWord_eq]
  split
  --> h✝ : a = E.gaxis  ⊢ (long)
  · rw [← Fintype.prod_ite_eq' g fun l => Slot.legMat _ l j (sideWord _ i l), ← prod_mul_distrib]
    exact prod_congr rfl fun l _ => by clear * -; /-> l : Leg  ⊢ (long) -/ grind
  --> h✝ : ¬a = E.gaxis
  --> ⊢ (slotOn a (E.lk k)).mix (20 * E.gaxis) (fun x => E.gfix ↑x) (sideWord (viewSide a (E.lk k / 33554432)) i) = 1 * ∏ x, if ↑x < 20 * E.gaxis then (slotOn a (E.lk k)).legMat x (E.gfix ↑x) (sideWord (viewSide a (E.lk k / 33554432)) i x) else (slotOn a (E.lk k)).legPos x (E.gfix ↑x) (sideWord (viewSide a (E.lk k / 33554432)) i x)
  · exact (one_mul _).symm

theorem sum_len (hl : l / 33554432 < 16 * patCount) (F G : ℕ → ℝ) :
    ∑ i ∈ range (exactLen 0 l), F i * ∑ j ∈ range (min (blockRow (l / 33554432 / 4) i % 65536) (exactLen 1 l)), entry (l / 33554432 / 4) i j * G j =
    ∑ i ∈ range (viewLen 0 (l / 33554432)), F i * ∑ j ∈ range (viewLen 1 (l / 33554432)), entry (l / 33554432 / 4) i j * G j := by
  have z {i j} (h) := And.intro (@entry_ne_zero (l / 33554432 / 4) i j h) (Bulk.lt_cols (by omega) h)
  --> z : ∀ {i j : ℕ}, entry (l / 33554432 / 4) i j ≠ 0 → (i < blockRows (l / 33554432 / 4) ∧ j < blockRow (l / 33554432 / 4) i % 65536) ∧ j < blockCols (l / 33554432 / 4)
  simp only [exactLen, if_true, one_ne_zero, if_false, viewLen]
  --> ⊢ ∑ x ∈ range (min (blockRows (l / 33554432 / 4)) (ordLen (viewSide 0 (l / 33554432) / 2))), F x * ∑ x_1 ∈ range (min (blockRow (l / 33554432 / 4) x % 65536) (min (blockCols (l / 33554432 / 4)) (ordLen (viewSide 1 (l / 33554432) / 2)))), ↑(entry (l / 33554432 / 4) x x_1) * G x_1 = ∑ i ∈ range (ordLen (viewSide 0 (l / 33554432) / 2)), F i * ∑ j ∈ range (ordLen (viewSide 1 (l / 33554432) / 2)), …
  refine sum_subset_zero_on_sdiff (by simp) (fun i hi => mul_eq_zero_of_right _ (sum_eq_zero fun j _ => ?_)) fun i _ =>
    congrArg _ (sum_subset_zero_on_sdiff (by simp) (fun j hj => ?_) fun _ _ => rfl) <;> simp [show entry (l / 33554432 / 4) i j = 0 by grind]

theorem u_eq {S : Prep} (H : S.Ok P) (g : Leg) {c v e : ℕ → ℕ} (hc : ∀ l : Leg, l.1 < g → c l < 128) (hj : j < 128) {x : ℝ}
    (hE : E = ⟨S.lk, S.lkn, S.gaxis, S.gfix, g, c, z, n, x, v, e⟩) :
    E.u j = (if j = 0 then 0 else S.along (g + 1) (update (c ·) g j)) / E.fbs / 18014398509481984 := by
  have e : E.lk = S.lk ∧ E.lkn = S.lkn ∧ E.gaxis = S.gaxis ∧ E.gfix = S.gfix ∧ E.gg = g ∧ E.gcur = c := by simp [hE]
  have s (f : ℕ → ℝ) : ((List.range S.lkn).map f).sum = ∑ k ∈ range S.lkn, f k := rfl
  rw [u, sum_term]
  --> ⊢ (if j = 0 then 0 else ∑ k ∈ range E.lkn, exactWeight (E.lk k) * E.raw k j (E.word 1 k)) / E.fbs / 18014398509481984 = …
  simp only [e, Prep.along, mixed, List.map_map, s, ← sum_ite_irrel]
  congr! 4 with _ _ k hk
  --> a✝ : ¬j = 0;  k : ℕ;  hk : k ∈ range S.lkn
  --> ⊢ exactWeight (S.lk k) * E.raw k j (E.word 1 k) = if S.gaxis = 0 then ((fun k => k.weight * k.src.pair (k.x.mix (↑g + 1) (update (fun x => c ↑x) g j)) (k.y.mix 0 fun x => S.gfix ↑x)) ∘ link ∘ S.lk) k else ((fun k => k.weight * k.src.pair (k.x.mix 20 fun x => S.gfix ↑x) (k.y.mix (↑g + 1) (update (fun x => c ↑x) g j))) ∘ link ∘ S.lk) k
  have L := H.links k (mem_range.1 hk)
  --> L : InLink P (S.lk k)
  have w {a i} := @word_eq E P a i j k _
  simp only [e] at w
  replace w {a i} (hi) := @w a i L hi g rfl hj hc fun l h => (H.small l).trans_eq (if_pos h)
  --> w : ∀ {a i : ℕ}, i < exactLen a (S.lk k) → (if a = S.gaxis then (slotOn a (S.lk k)).mix (↑g + 1) (update (fun x => c ↑x) g j) else (slotOn a (S.lk k)).mix (20 * S.gaxis) fun x => S.gfix ↑x) (viewWord a (S.lk k / 33554432) i) = (if a = S.gaxis then stepMat (128 * stepRow (kindOf (axisSlot a (S.lk k)) ↑g) (↑g) j + exactLetter a (S.lk k) i ↑g) else 1) * E.word a k i
  have w0 := @w 0
  --> w0 : ∀ {i : ℕ}, i < exactLen 0 (S.lk k) → (if 0 = S.gaxis then (slotOn 0 (S.lk k)).mix (↑g + 1) (update (fun x => c ↑x) g j) else (slotOn 0 (S.lk k)).mix (20 * S.gaxis) fun x => S.gfix ↑x) (viewWord 0 (S.lk k / 33554432) i) = (if 0 = S.gaxis then stepMat (128 * stepRow (kindOf (axisSlot 0 (S.lk k)) ↑g) (↑g) j + exactLetter 0 (S.lk k) i ↑g) else 1) * E.word 0 k i
  have w1 := @w 1
  --> w1 : ∀ {i : ℕ}, i < exactLen 1 (S.lk k) → (if 1 = S.gaxis then (slotOn 1 (S.lk k)).mix (↑g + 1) (update (fun x => c ↑x) g j) else (slotOn 1 (S.lk k)).mix (20 * S.gaxis) fun x => S.gfix ↑x) (viewWord 1 (S.lk k / 33554432) i) = (if 1 = S.gaxis then stepMat (128 * stepRow (kindOf (axisSlot 1 (S.lk k)) ↑g) (↑g) j + exactLetter 1 (S.lk k) i ↑g) else 1) * E.word 1 k i
  simp only [raw, exactWeight]
  simp only [comp, W.link, linkOf, view_pair, ← sum_len L.2, ← mul_ite_zero, e, Prep.signed_eq, viewUnit, blockClass_eq L.2, L.3,
    Eval.natDiff_eq]
  obtain h | h := Nat.le_one_iff_eq_zero_or_eq_one.1 (Nat.le_of_lt_succ H.axis)
  --> h : S.gaxis = 0  ⊢ (long)
  all_goals
    simp only [h, if_true, if_false, one_ne_zero, zero_ne_one, true_or, false_or, mul_zero, mul_one, mul_sum, sum_comm (s := range 128), mul_ite,
      sum_ite_eq, mem_range, letter_lt] at w0 w1 ⊢
    refine sum_congr rfl fun i hi => sum_congr rfl fun j hj => ?_
    rw [w0 (mem_range.1 hi), w1 (lt_min_iff.1 (mem_range.1 hj)).2, show legKind = kindOf from rfl]
    push_cast [entry]; ring

end W.Exact
end

section -- W.Tower
/-! # The towers are supersolutions of the heat equation on one axis -/

namespace W.Est

open Finset Numerics Real

noncomputable section

variable {a b g i j n v w x z tw : ℕ} {α η : ℝ} {f f' : ℕ → ℕ → ℝ}

def blend (α η : ℝ) (v z : ℕ) (f : ℕ → ℕ → ℝ) : ℝ :=
  (1 - α) * ((1 - η) * f v 0 + η * f v 1) + α * ((1 - η) * f z 0 + η * f z 1)

def Frac (α : ℝ) : Prop := 0 ≤ α ∧ 0 ≤ 1 - α

theorem frac_div (h : i ≤ n) : Frac (i / n) :=
  ⟨by positivity, sub_nonneg.2 (div_le_one_of_le₀ (mod_cast h) (by positivity))⟩

theorem Frac.le {a b c d : ℝ} (h : Frac α) (h0 : a ≤ c) (h1 : b ≤ d) : (1 - α) * a + α * b ≤ (1 - α) * c + α * d := by
  obtain ⟨_, _⟩ := h; /-> left✝ : 0 ≤ α;  right✝ : 0 ≤ 1 - α -/ gcongr

theorem Frac.exp (h : Frac α) (a b : ℝ) : exp ((1 - α) * a + α * b) ≤ (1 - α) * exp a + α * exp b :=
  convexOn_exp.2 trivial trivial h.2 h.1 (by ring)

theorem blend_le (h : Frac α) (k : Frac η) (H : ∀ y < 2, f v y ≤ f' v y ∧ f z y ≤ f' z y) :
    blend α η v z f ≤ blend α η v z f' :=
  h.le (k.le (H 0 two_pos).1 (H 1 one_lt_two).1) (k.le (H 0 two_pos).2 (H 1 one_lt_two).2)

abbrev IsFloor (a : ℕ) (x : ℝ) : Prop := a ≤ x ∧ x < a + 1

abbrev IsNear (a : ℕ) (x e : ℝ) : Prop := x ≤ a + e ∧ a - e ≤ x

theorem div_near (a n : ℕ) : IsFloor (a / n) (a / n) := ⟨Nat.cast_div_le, Nat.floor_div_eq_div (K := ℝ) a n ▸ Nat.lt_floor_add_one _⟩

theorem cast_tsub (a b : ℕ) : (a - b : ℕ) = max (a - b : ℝ) 0 := by rcases le_total a b with h | h <;> simp [h]

theorem tsub_ge (a b : ℕ) : (a - b : ℝ) ≤ (a - b : ℕ) := cast_tsub a b ▸ le_max_left ..

theorem exp_bend {x y c : ℝ} (h : x ≤ y) (H : exp y - 1 - y < c * y ^ 2) : exp x - 1 - x ≤ c * x ^ 2 := by
  have D (x t : ℝ) : HasDerivAt (fun t => (x + 1 - t * x) * exp (t * x)) (x ^ 2 * (1 - t) * exp (t * x)) t :=
    (((hasDerivAt_mul_const x).const_sub _).mul (hasDerivAt_mul_const x).exp).congr_deriv (by ring)
  have E (t) := ((D y t).const_mul (x ^ 2)).fun_sub ((D x t).const_mul (y ^ 2))
  --> E : ∀ (t : ℝ), HasDerivAt (fun i => x ^ 2 * ((y + 1 - i * y) * rexp (i * y)) - y ^ 2 * ((x + 1 - i * x) * rexp (i * x))) (x ^ 2 * (y ^ 2 * (1 - t) * rexp (t * y)) - y ^ 2 * (x ^ 2 * (1 - t) * rexp (t * x))) t
  obtain ⟨t, ⟨h0, h1⟩, e⟩ := exists_hasDerivAt_eq_slope _ _ one_pos (HasDerivAt.continuousOn fun t _ => E t) fun t _ => E t
  --> t : ℝ
  --> e : x ^ 2 * (y ^ 2 * (1 - t) * rexp (t * y)) - y ^ 2 * (x ^ 2 * (1 - t) * rexp (t * x)) = (x ^ 2 * ((y + 1 - 1 * y) * rexp (1 * y)) - y ^ 2 * ((x + 1 - 1 * x) * rexp (1 * x)) - (x ^ 2 * ((y + 1 - 0 * y) * rexp (0 * y)) - y ^ 2 * ((x + 1 - 0 * x) * rexp (0 * x)))) / (1 - 0)
  --> h0 : 0 < t;  h1 : t < 1
  have hy : y ≠ 0 := by rintro rfl; simp at H
  rw [← sub_pos] at h1
  --> h1 : 0 < 1 - t
  simp only [one_mul, zero_mul, exp_zero] at e
  --> e : … = (x ^ 2 * ((y + 1 - y) * rexp y) - y ^ 2 * ((x + 1 - x) * rexp x) - (x ^ 2 * ((y + 1 - 0) * 1) - y ^ 2 * ((x + 1 - 0) * 1))) / (1 - 0)
  refine le_of_mul_le_mul_left ?_ (show 0 < y ^ 2 by positivity)
  --> ⊢ y ^ 2 * (rexp x - 1 - x) ≤ y ^ 2 * (c * x ^ 2)
  linear_combination e + x ^ 2 * H.le + x ^ 2 * y ^ 2 * (1 - t) * exp_le_exp.2 (mul_le_mul_of_nonneg_left h h0.le)

theorem lerpNat_spec (a b : ℕ) (h : i ≤ n) : (1 - i / n : ℝ) * a + i / n * b - 1 ≤ lerpNat a b i n ∧
    lerpNat a b i n ≤ (1 - i / n : ℝ) * a + i / n * b + 1 := by
  have H (c : ℕ) : c * i / n ≤ c ∧ ((c * i / n : ℕ) : ℝ) ≤ c * (i / n) ∧ (c * (i / n) : ℝ) < (c * i / n : ℕ) + 1 :=
    ⟨Nat.div_le_of_le_mul (by grw [h, mul_comm]), by simpa [mul_div_assoc] using div_near (c * i) n⟩
  unfold lerpNat
  --> ⊢ … ≤ ↑(if i = 0 ∨ a = b then a else if a ≤ b then a + (b - a) * i / n else a - (a - b) * i / n) ∧ ↑(if i = 0 ∨ a = b then a else if a ≤ b then a + (b - a) * i / n else a - (a - b) * i / n) ≤ …
  split_ifs with h0 h1
  --> h0 : i = 0 ∨ a = b
  --> ⊢ (1 - ↑i / ↑n) * ↑a + ↑i / ↑n * ↑b - 1 ≤ ↑a ∧ ↑a ≤ (1 - ↑i / ↑n) * ↑a + ↑i / ↑n * ↑b + 1
  · rcases h0 with h0 | h0 <;> simp [h0, ← add_mul]
  --> h0 : ¬(i = 0 ∨ a = b);  h1 : a ≤ b  ⊢ … ≤ ↑(a + (b - a) * i / n) ∧ ↑(a + (b - a) * i / n) ≤ …
  · have := (H (b - a)).2
    --> this : ↑((b - a) * i / n) ≤ ↑(b - a) * (↑i / ↑n) ∧ ↑(b - a) * (↑i / ↑n) < ↑((b - a) * i / n) + 1
    push_cast [h1] at *
    --> h1 : True
    --> this : ↑((b - a) * i / n) ≤ (↑b - ↑a) * (↑i / ↑n) ∧ (↑b - ↑a) * (↑i / ↑n) < ↑((b - a) * i / n) + 1
    --> ⊢ … ≤ ↑a + ↑((b - a) * i / n) ∧ ↑a + ↑((b - a) * i / n) ≤ …
    constructor <;> linarith
  --> h0 : ¬(i = 0 ∨ a = b);  h1 : ¬a ≤ b  ⊢ … ≤ ↑(a - (a - b) * i / n) ∧ ↑(a - (a - b) * i / n) ≤ …
  · obtain ⟨h2, h3⟩ := H (a - b)
    --> h2 : (a - b) * i / n ≤ a - b
    --> h3 : ↑((a - b) * i / n) ≤ ↑(a - b) * (↑i / ↑n) ∧ ↑(a - b) * (↑i / ↑n) < ↑((a - b) * i / n) + 1
    push_cast [show b ≤ a by omega, h2.trans (Nat.sub_le ..)] at *
    --> h3 : ↑((a - b) * i / n) ≤ (↑a - ↑b) * (↑i / ↑n) ∧ (↑a - ↑b) * (↑i / ↑n) < ↑((a - b) * i / n) + 1
    --> ⊢ … ≤ ↑a - ↑((a - b) * i / n) ∧ ↑a - ↑((a - b) * i / n) ≤ …
    constructor <;> linarith

theorem knotStep_eq : knotStep v b i = knotSlope v b + i * knotCurve v b := by
  unfold knotStep knotCurve
  --> ⊢ (if i = 0 then knotSlope v b else if i = spotGap b + 1 then knotSlope v (b + 1) else knotSlope v b + ↑i * ((knotSlope v (b + 1) - knotSlope v b) / ↑(spotGap b + 1))) = knotSlope v b + ↑i * ((knotSlope v (b + 1) - knotSlope v b) / ↑(spotGap b + 1))
  split_ifs <;> subst_vars <;> push_cast <;> field

theorem knotBase_next (v b : ℕ) : knotBase v (b + 1) = knotBase v b - knotSlope v b - spotGap b / 2 * (knotSlope v b + knotSlope v (b + 1)) := by
  rw [knotBase]; simp only [b.succ_ne_zero, if_false, Nat.add_sub_cancel, halfGap]; /-> ⊢ knotBase v b - knotSlope v b - ↑(spotGap b) * 0.5 * … = knotBase v b - knotSlope v b - ↑(spotGap b) / 2 * (knotSlope v b + knotSlope v (b + 1)) -/ ring

theorem knotBase_succ : knotBase v (b + 1) = knotBase v b - knotDrop v b (spotGap b) := by
  push_cast [knotBase_next, knotDrop, knotCurve]; /-> ⊢ knotBase v b - knotSlope v b - ↑(spotGap b) / 2 * (knotSlope v b + knotSlope v (b + 1)) = knotBase v b - (↑(spotGap b) + 1) * (knotSlope v b + ↑(spotGap b) * ((knotSlope v (b + 1) - knotSlope v b) / (↑(spotGap b) + 1)) * 0.5) -/ field

theorem softShift_eq (x e : ℕ) : softShift x e = x / 2 ^ e := by
  fun_induction softShift with
  --> h✝ : e✝ < 64  ⊢ x✝ / twoPow e✝ = x✝ / 2 ^ e✝
  | case1 => rfl
  --> h : ¬e < 64;  ih : softShift (x / twoPow 63) (e - 63) = x / twoPow 63 / 2 ^ (e - 63)
  --> ⊢ softShift (x / twoPow 63) (e - 63) = x / 2 ^ e
  | case2 x e h ih => rw [ih, twoPow, Nat.div_div_eq_div_mul, pow_mul_pow_sub _ (by omega)]

section

variable (hb : 0 < b) (v : ℕ) {y o : ℕ}
include hb

theorem knotSlope_nonneg : 0 ≤ knotSlope v b := by
  simp only [knotSlope, hb.ne', if_false, slopeData, softUnit]; /-> ⊢ 0 ≤ if b < SpotLast then ↑(slopeTab v b / 256) * (1 / 2 ^ (slopeTab v b % 256)) else 0 -/ positivity

theorem slopeFix_near (p k j q : ℕ) : IsFloor (slopeFix v b p k j / q) (knotSlope v b * p * 2 ^ k / (q * 2 ^ j)) := by
  simp only [slopeFix, knotSlope, hb.ne', if_false, slopeData, softUnit, softShift_eq, twoPow]
  --> ⊢ IsFloor ((if b < SpotLast then slopeTab v b / 256 * p * 2 ^ (k - (slopeTab v b % 256 + j)) / 2 ^ (slopeTab v b % 256 + j - k) else 0) / q) ((if b < SpotLast then ↑(slopeTab v b / 256) * (1 / 2 ^ (slopeTab v b % 256)) else 0) * ↑p * 2 ^ k / (↑q * 2 ^ j))
  generalize slopeTab v b / 256 = m, slopeTab v b % 256 = e
  --> m e : ℕ
  --> ⊢ IsFloor ((if b < SpotLast then m * p * 2 ^ (k - (e + j)) / 2 ^ (e + j - k) else 0) / q) ((if b < SpotLast then ↑m * (1 / 2 ^ e) else 0) * ↑p * 2 ^ k / (↑q * 2 ^ j))
  split_ifs
  --> h✝ : b < SpotLast
  --> ⊢ IsFloor (m * p * 2 ^ (k - (e + j)) / 2 ^ (e + j - k) / q) (↑m * (1 / 2 ^ e) * ↑p * 2 ^ k / (↑q * 2 ^ j))
  · have : (2 : ℝ) ^ (k - (e + j)) = 2 ^ k * 2 ^ (e + j - k) / 2 ^ (e + j) := by
      rw [eq_div_iff (by positivity), ← pow_add, ← pow_add]; congr 1; /-> ⊢ k - (e + j) + (e + j) = k + (e + j - k) -/ omega
    rw [Nat.div_div_eq_div_mul]
    --> ⊢ IsFloor (m * p * 2 ^ (k - (e + j)) / (2 ^ (e + j - k) * q)) (↑m * (1 / 2 ^ e) * ↑p * 2 ^ k / (↑q * 2 ^ j))
    convert div_near _ _ using 1
    --> ⊢ ↑m * (1 / 2 ^ e) * ↑p * 2 ^ k / (↑q * 2 ^ j) = ↑(m * p * 2 ^ (k - (e + j))) / ↑(2 ^ (e + j - k) * q)
    push_cast [this]; /-> ⊢ … = ↑m * ↑p * (2 ^ k * 2 ^ (e + j - k) / 2 ^ (e + j)) / (2 ^ (e + j - k) * ↑q) -/ field
  --> h✝ : ¬b < SpotLast  ⊢ IsFloor (0 / q) (0 * ↑p * 2 ^ k / (↑q * 2 ^ j))
  · simp [IsFloor]

theorem slopeFix_one (p k : ℕ) : IsFloor (slopeFix v b p k 0) (knotSlope v b * p * 2 ^ k) := by simpa using slopeFix_near hb v p k 0 1

theorem stepFix_near (hy : y < 2) (ho : o < 2) (k : ℕ) : ∃ s, s = knotStep v b (y * spotGap b + o) ∧ 0 ≤ s ∧
    stepFix v b y o k - 1 ≤ s * 2 ^ k ∧ s * 2 ^ k ≤ stepFix v b y o k + 2 := by
  have h := Nat.le_add_left 1 (spotGap b)
  --> h : 1 ≤ spotGap b + 1
  have K := frac_div h
  --> K : Frac (↑1 / ↑(spotGap b + 1))
  have P (y) := knotSlope_nonneg (Nat.add_pos_left hb y) v
  --> P : ∀ (y : ℕ), 0 ≤ knotSlope v (b + y)
  have F (y) := slopeFix_one (Nat.add_pos_left hb y) v 1 k
  --> F : ∀ (y : ℕ), IsFloor (slopeFix v (b + y) 1 k 0) (knotSlope v (b + y) * ↑1 * 2 ^ k)
  have L := lerpNat_spec (slopeFix v (b + y) 1 k 0) (slopeFix v (b + o) 1 k 0) h
  --> L : (1 - ↑1 / ↑(spotGap b + 1)) * ↑(slopeFix v (b + y) 1 k 0) + ↑1 / ↑(spotGap b + 1) * ↑(slopeFix v (b + o) 1 k 0) - 1 ≤ ↑(lerpNat (slopeFix v (b + y) 1 k 0) (slopeFix v (b + o) 1 k 0) 1 (spotGap b + 1)) ∧ ↑(lerpNat (slopeFix v (b + y) 1 k 0) (slopeFix v (b + o) 1 k 0) 1 (spotGap b + 1)) ≤ (1 - ↑1 / ↑(spotGap b + 1)) * ↑(slopeFix v (b + y) 1 k 0) + ↑1 / ↑(spotGap b + 1) * ↑(slopeFix v (b + o) 1 k 0) + 1
  rw [← show stepFix v b y o k = lerpNat _ _ _ _ from ite_eq_right_iff.2 fun h => by simp [h, lerpNat]] at L
  --> L : … ≤ ↑(stepFix v b y o k) ∧ ↑(stepFix v b y o k) ≤ …
  generalize e : ((1 : ℕ) / (spotGap b + 1 : ℕ) : ℝ) = α at K L
  --> α : ℝ;  e : ↑1 / ↑(spotGap b + 1) = α;  K : Frac α
  --> L : (1 - α) * ↑(slopeFix v (b + y) 1 k 0) + α * ↑(slopeFix v (b + o) 1 k 0) - 1 ≤ ↑(stepFix v b y o k) ∧ ↑(stepFix v b y o k) ≤ (1 - α) * ↑(slopeFix v (b + y) 1 k 0) + α * ↑(slopeFix v (b + o) 1 k 0) + 1
  refine ⟨(1 - α) * knotSlope v (b + y) + α * knotSlope v (b + o), ?_, by linear_combination K.le (P y) (P o), ?_, ?_⟩
  --> ⊢ (1 - α) * knotSlope v (b + y) + α * knotSlope v (b + o) = knotStep v b (y * spotGap b + o)
  · interval_cases y <;> interval_cases o <;> push_cast [← e, knotStep_eq, knotCurve, add_zero] <;> field
  --> ⊢ ↑(stepFix v b y o k) - 1 ≤ ((1 - α) * knotSlope v (b + y) + α * knotSlope v (b + o)) * 2 ^ k
  · linear_combination L.2 + K.le (F y).1 (F o).1
  --> ⊢ ((1 - α) * knotSlope v (b + y) + α * knotSlope v (b + o)) * 2 ^ k ≤ ↑(stepFix v b y o k) + 2
  · linear_combination L.1 + K.le (F y).2.le (F o).2.le

theorem gapFix_near [Checked] (h : b < SpotLast + 1) (y : ℕ) : IsNear (gapFix v b y) (knotSlope v (b + y) * spotGap b * 2 ^ 32) 1 := by
  have F := slopeFix_one (Nat.add_pos_left hb y) v
  --> F : ∀ (p k : ℕ), IsFloor (slopeFix v (b + y) p k 0) (knotSlope v (b + y) * ↑p * 2 ^ k)
  have := mul_nonneg (knotSlope_nonneg (Nat.add_pos_left hb y) v) (spotGap b).cast_nonneg
  --> this : 0 ≤ knotSlope v (b + y) * ↑(spotGap b)
  rw [show (spotGap b : ℝ) = spotMan b * 2 ^ spotExp b - 1 from eq_sub_of_add_eq (mod_cast spotMan_ok b h)] at this ⊢
  --> this : 0 ≤ knotSlope v (b + y) * (↑(spotMan b) * 2 ^ spotExp b - 1)
  --> ⊢ IsNear (gapFix v b y) (knotSlope v (b + y) * (↑(spotMan b) * 2 ^ spotExp b - 1) * 2 ^ 32) 1
  have := F (spotMan b) (spotExp b + 32)
  --> this : IsFloor (slopeFix v (b + y) (spotMan b) (spotExp b + 32) 0) (knotSlope v (b + y) * ↑(spotMan b) * 2 ^ (spotExp b + 32))
  have := F 1 32
  --> this : IsFloor (slopeFix v (b + y) 1 32 0) (knotSlope v (b + y) * ↑1 * 2 ^ 32)
  push_cast [IsNear, IsFloor, gapFix, cast_tsub, max_def, pow_add] at *
  --> F : ∀ (p k : ℕ), ↑(slopeFix v (b + y) p k 0) ≤ knotSlope v (b + y) * ↑p * 2 ^ k ∧ knotSlope v (b + y) * ↑p * 2 ^ k < ↑(slopeFix v (b + y) p k 0) + 1
  --> this✝ : ↑(slopeFix v (b + y) (spotMan b) (spotExp b + 32) 0) ≤ knotSlope v (b + y) * ↑(spotMan b) * (2 ^ spotExp b * 2 ^ 32) ∧ knotSlope v (b + y) * ↑(spotMan b) * (2 ^ spotExp b * 2 ^ 32) < ↑(slopeFix v (b + y) (spotMan b) (spotExp b + 32) 0) + 1
  --> this : ↑(slopeFix v (b + y) 1 32 0) ≤ knotSlope v (b + y) * 1 * 2 ^ 32 ∧ knotSlope v (b + y) * 1 * 2 ^ 32 < ↑(slopeFix v (b + y) 1 32 0) + 1
  --> ⊢ (long)
  split_ifs <;> constructor <;> linarith

theorem knotFall_near [Checked] (h : b ≤ SpotLast + 1) : IsNear (knotFall v b) (-2 ^ 33 * knotBase v b) (3 * b - 3) := by
  induction b, hb using Nat.le_induction with
  --> h : Nat.succ 0 ≤ SpotLast + 1
  --> ⊢ IsNear (knotFall v (Nat.succ 0)) (-2 ^ 33 * knotBase v (Nat.succ 0)) (3 * ↑(Nat.succ 0) - 3)
  | base => simp [IsNear, knotFall, knotBase, knotSlope, spots_ok.2.2.1]
  | succ b hb ih =>
    --> hb : Nat.succ 0 ≤ b
    --> ih : b ≤ SpotLast + 1 → IsNear (knotFall v b) (-2 ^ 33 * knotBase v b) (3 * ↑b - 3)
    --> h : b + 1 ≤ SpotLast + 1
    --> ⊢ IsNear (knotFall v (b + 1)) (-2 ^ 33 * knotBase v (b + 1)) (3 * ↑(b + 1) - 3)
    have G := gapFix_near hb v h
    --> G : ∀ (y : ℕ), IsNear (gapFix v b y) (knotSlope v (b + y) * ↑(spotGap b) * 2 ^ 32) 1
    rw [knotFall, if_neg (by omega), knotBase_next]
    --> ⊢ IsNear (knotFall v (b + 1 - 1) + slopeFix v (b + 1 - 1) 1 33 0 + gapFix v (b + 1 - 1) 0 + gapFix v (b + 1 - 1) 1) (-2 ^ 33 * (knotBase v b - knotSlope v b - ↑(spotGap b) / 2 * (knotSlope v b + knotSlope v (b + 1)))) (3 * ↑(b + 1) - 3)
    have := And.intro (ih (by omega)) <| And.intro (G 0) <| And.intro (G 1) (slopeFix_one hb v 1 33)
    --> this : IsNear (knotFall v b) (-2 ^ 33 * knotBase v b) (3 * ↑b - 3) ∧ IsNear (gapFix v b 0) (knotSlope v (b + 0) * ↑(spotGap b) * 2 ^ 32) 1 ∧ IsNear (gapFix v b 1) (knotSlope v (b + 1) * ↑(spotGap b) * 2 ^ 32) 1 ∧ IsFloor (slopeFix v b 1 33 0) (knotSlope v b * ↑1 * 2 ^ 33)
    push_cast [IsNear, IsFloor, add_zero] at this ⊢
    --> ⊢ -2 ^ 33 * … ≤ ↑(knotFall v b) + ↑(slopeFix v b 1 33 0) + ↑(gapFix v b 0) + ↑(gapFix v b 1) + (3 * (↑b + 1) - 3) ∧ ↑(knotFall v b) + ↑(slopeFix v b 1 33 0) + ↑(gapFix v b 0) + ↑(gapFix v b 1) - (3 * (↑b + 1) - 3) ≤ -2 ^ 33 * (knotBase v b - knotSlope v b - ↑(spotGap b) / 2 * (knotSlope v b + knotSlope v (b + 1)))
    constructor <;> linarith only [this]

theorem endFix_near [Checked] (h : b < SpotLast + 1) (y : ℕ) : IsNear (endFix v b y) (-2 ^ 33 * knotEnd v b y) (3 * b) := by
  have := knotFall_near hb v h.le
  --> this : IsNear (knotFall v b) (-2 ^ 33 * knotBase v b) (3 * ↑b - 3)
  have := knotFall_near b.succ_pos v h
  --> this : IsNear (knotFall v b.succ) (-2 ^ 33 * knotBase v b.succ) (3 * ↑b.succ - 3)
  have := slopeFix_one hb v 1 33
  --> this : IsFloor (slopeFix v b 1 33 0) (knotSlope v b * ↑1 * 2 ^ 33)
  push_cast [IsNear, IsFloor, endFix, knotEnd] at *
  --> this✝¹ : -2 ^ 33 * knotBase v b ≤ ↑(knotFall v b) + (3 * ↑b - 3) ∧ ↑(knotFall v b) - (3 * ↑b - 3) ≤ -2 ^ 33 * knotBase v b
  --> this✝ : -2 ^ 33 * knotBase v b.succ ≤ ↑(knotFall v b.succ) + (3 * (↑b + 1) - 3) ∧ ↑(knotFall v b.succ) - (3 * (↑b + 1) - 3) ≤ -2 ^ 33 * knotBase v b.succ
  --> this : ↑(slopeFix v b 1 33 0) ≤ knotSlope v b * 1 * 2 ^ 33 ∧ knotSlope v b * 1 * 2 ^ 33 < ↑(slopeFix v b 1 33 0) + 1
  --> ⊢ (-2 ^ 33 * if y = 0 then knotBase v b - knotSlope v b else knotBase v (b + 1)) ≤ (if y = 0 then ↑(knotFall v b) + ↑(slopeFix v b 1 33 0) else ↑(knotFall v (b + 1))) + 3 * ↑b ∧ (if y = 0 then ↑(knotFall v b) + ↑(slopeFix v b 1 33 0) else ↑(knotFall v (b + 1))) - 3 * ↑b ≤ -2 ^ 33 * if y = 0 then knotBase v b - knotSlope v b else knotBase v (b + 1)
  split_ifs <;> constructor <;> linarith

variable [Checked] (hy : y < 2) (H : ratioFix v b y 0 ≤ 960000000)
include hy H

theorem bendFix_ge (ho : o < 2) (k : ℕ) : (2 ^ (k + 14)) ^ 2 * (knotRatio v b y o - 1 - (-1) ^ o * knotStep v b (y * spotGap b + o)) ≤
    bendFix (stepFix v b y o (k + 14)) k o := by
  obtain ⟨s, e, h0, h1, h2⟩ := stepFix_near hb v hy ho (k + 14)
  --> s : ℝ;  e : s = knotStep v b (y * spotGap b + o);  h0 : 0 ≤ s
  --> h1 : ↑(stepFix v b y o (k + 14)) - 1 ≤ s * 2 ^ (k + 14)
  --> h2 : s * 2 ^ (k + 14) ≤ ↑(stepFix v b y o (k + 14)) + 2
  generalize stepFix v b y o (k + 14) = r at *
  --> r : ℕ;  h1 : ↑r - 1 ≤ s * 2 ^ (k + 14);  h2 : s * 2 ^ (k + 14) ≤ ↑r + 2
  --> ⊢ (2 ^ (k + 14)) ^ 2 * (knotRatio v b y o - 1 - (-1) ^ o * knotStep v b (y * spotGap b + o)) ≤ ↑(bendFix r k o)
  rw [pow_add] at *
  --> h1 : ↑r - 1 ≤ s * (2 ^ k * 2 ^ 14);  h2 : s * (2 ^ k * 2 ^ 14) ≤ ↑r + 2
  --> ⊢ (2 ^ k * 2 ^ 14) ^ 2 * … ≤ ↑(bendFix r k o)
  have hk : (1 : ℝ) ≤ 2 ^ k := one_le_pow₀ one_le_two
  have D (a : ℕ) := div_near a (2 ^ k)
  --> D : ∀ (a : ℕ), IsFloor (a / 2 ^ k) (↑a / ↑(2 ^ k))
  push_cast [IsFloor, le_div_iff₀ (one_pos.trans_le hk), div_lt_iff₀ (one_pos.trans_le hk)] at D
  --> D : ∀ (a : ℕ), ↑(a / 2 ^ k) * 2 ^ k ≤ ↑a ∧ ↑a < (↑(a / 2 ^ k) + 1) * 2 ^ k
  obtain ⟨hi, hs, er⟩ : bendIndex r k o < 67000 ∧ (-1) ^ o * s * 2 ^ k ≤ bendAt (bendIndex r k o) * 2 ^ k ∧ knotRatio v b y o = exp ((-1) ^ o * s) := by
    interval_cases o <;> push_cast [bendIndex, softShift_eq, bendAt, softUnit] <;> refine ⟨?_, ?_, by simp [e, knotRatio]⟩
    --> ho : 0 < 2;  e : s = knotStep v b (y * spotGap b + 0)  ⊢ 24576 + (r + 2) / 2 ^ k < 67000
    · obtain ⟨_, rfl, -, -, h⟩ := stepFix_near hb v hy two_pos 28
      --> h : knotStep v b (y * spotGap b + 0) * 2 ^ 28 ≤ ↑(stepFix v b y 0 28) + 2
      grw [← e, show stepFix v b y 0 28 ≤ 692000000 by simp only [ratioFix, if_true] at H; omega] at h
      --> h : s * 2 ^ 28 ≤ ↑692000000 + 2
      have : (r + 2 : ℝ) < 2 ^ k * 42400 := by push_cast at h; /-> h : s * 2 ^ 28 ≤ 692000000 + 2 -/ linarith [mul_le_mul_of_nonneg_left h (zero_le_one.trans hk)]
      have := @Nat.div_lt_of_lt_mul (r + 2) (2 ^ k) 42400 (mod_cast this)
      --> this : (r + 2) / 2 ^ k < 42400
      omega
    --> ho : 0 < 2;  e : s = knotStep v b (y * spotGap b + 0)
    --> ⊢ (-1) ^ 0 * s * 2 ^ k ≤ ((16384 * (24576 + ↑((r + 2) / 2 ^ k)) + 16385) * (1 / 2 ^ 28) - 1.5) * 2 ^ k
    · have := (D (r + 2)).2; push_cast at this; /-> this : ↑r + 2 < (↑((r + 2) / 2 ^ k) + 1) * 2 ^ k -/ linarith
    --> ho : 1 < 2;  e : s = knotStep v b (y * spotGap b + 1)  ⊢ 24575 - (r - 1) / 2 ^ k < 67000
    · exact (Nat.sub_le ..).trans_lt (by decide)
    --> ho : 1 < 2;  e : s = knotStep v b (y * spotGap b + 1)
    --> ⊢ (-1) ^ 1 * s * 2 ^ k ≤ ((16384 * ↑(24575 - (r - 1) / 2 ^ k) + 16385) * (1 / 2 ^ 28) - 1.5) * 2 ^ k
    · grw [← tsub_ge]
      --> ⊢ (-1) ^ 1 * s * 2 ^ k ≤ ((16384 * (↑24575 - ↑((r - 1) / 2 ^ k)) + 16385) * (1 / 2 ^ 28) - 1.5) * 2 ^ k
      have : ((r - 1) / 2 ^ k : ℕ) ≤ s * 2 ^ 14 := le_of_mul_le_mul_right
        (by grw [(D _).1, cast_tsub, Nat.cast_one, max_le h1 (by positivity)]; exact le_of_eq (by ring)) (one_pos.trans_le hk)
      gcongr ?_ * _; push_cast; /-> ⊢ (-1) ^ 1 * s ≤ (16384 * (24575 - ↑((r - 1) / 2 ^ k)) + 16385) * (1 / 2 ^ 28) - 1.5 -/ linarith
  have B := exp_bend (c := bendTab (bendIndex r k o) / 1048576) (le_of_mul_le_mul_right hs (by positivity)) (by linarith only [bendTab_ok.2 _ hi])
  --> B : rexp ((-1) ^ o * s) - 1 - (-1) ^ o * s ≤ ↑(bendTab (bendIndex r k o)) / 1048576 * ((-1) ^ o * s) ^ 2
  rw [mul_pow, pow_right_comm, neg_one_sq, one_pow] at B
  --> B : rexp ((-1) ^ o * s) - 1 - (-1) ^ o * s ≤ ↑(bendTab (bendIndex r k o)) / 1048576 * (1 * s ^ 2)
  grw [er, ← e, B, bendFix, Nat.cast_mul, Nat.cast_succ, ← (div_near _ _).2]
  --> ⊢ (2 ^ k * 2 ^ 14) ^ 2 * (↑(bendTab (bendIndex r k o)) / 1048576 * (1 * s ^ 2)) ≤ ↑((r + 2) * (r + 2)) / ↑1048576 * ↑(bendTab (bendIndex r k o))
  push_cast
  --> ⊢ … ≤ (↑r + 2) * (↑r + 2) / 1048576 * ↑(bendTab (bendIndex r k o))
  grw [← sq, ← h2]
  --> ⊢ … ≤ (s * (2 ^ k * 2 ^ 14)) ^ 2 / 1048576 * ↑(bendTab (bendIndex r k o))
  exact le_of_eq (by ring)

theorem ratioFix_ge (ho : o < 2) : 2 ^ 28 * knotRatio v b y o ≤ ratioFix v b y o := by
  obtain ⟨_, rfl, h⟩ := stepFix_near hb v hy ho 28
  --> h : 0 ≤ knotStep v b (y * spotGap b + o) ∧ ↑(stepFix v b y o 28) - 1 ≤ knotStep v b (y * spotGap b + o) * 2 ^ 28 ∧ knotStep v b (y * spotGap b + o) * 2 ^ 28 ≤ ↑(stepFix v b y o 28) + 2
  have := bendFix_ge hb v hy H ho 14
  --> this : (2 ^ (14 + 14)) ^ 2 * (knotRatio v b y o - 1 - (-1) ^ o * knotStep v b (y * spotGap b + o)) ≤ ↑(bendFix (stepFix v b y o (14 + 14)) 14 o)
  have := (div_near (bendFix (stepFix v b y o 28) 14 o) 268435456).2
  --> this : ↑(bendFix (stepFix v b y o 28) 14 o) / ↑268435456 < ↑(bendFix (stepFix v b y o 28) 14 o / 268435456) + 1
  interval_cases o <;> simp only [ratioFix, one_ne_zero, reduceIte]
  on_goal 2 => grw [← tsub_ge]
  --> ho : 0 < 2
  --> h : 0 ≤ knotStep v b (y * spotGap b + 0) ∧ ↑(stepFix v b y 0 28) - 1 ≤ knotStep v b (y * spotGap b + 0) * 2 ^ 28 ∧ knotStep v b (y * spotGap b + 0) * 2 ^ 28 ≤ ↑(stepFix v b y 0 28) + 2
  --> this✝ : (2 ^ (14 + 14)) ^ 2 * (knotRatio v b y 0 - 1 - (-1) ^ 0 * knotStep v b (y * spotGap b + 0)) ≤ ↑(bendFix (stepFix v b y 0 (14 + 14)) 14 0)
  --> this : ↑(bendFix (stepFix v b y 0 28) 14 0) / ↑268435456 < ↑(bendFix (stepFix v b y 0 28) 14 0 / 268435456) + 1
  --> ⊢ 2 ^ 28 * knotRatio v b y 0 ≤ ↑(bendFix (stepFix v b y 0 28) 14 0 / 268435456 + 268435459 + stepFix v b y 0 28)
  all_goals push_cast at *; linarith

theorem knotCost_ge (hg : g < BandCount) (h : b < SpotLast + 1) :
    2 ^ 31 * bandTime g * (knotRatio v b y 0 + knotRatio v b y 1 - 2) + 2 ^ 37 * bandDeg g ≤ knotCost g v b y := by
  have B (o) (ho : o < 2) := mul_le_mul_of_nonneg_left (bendFix_ge hb v hy H ho (bandExp g + 10)) (bandMan g).cast_nonneg
  --> B : ∀ o < 2, ↑(bandMan g) * ((2 ^ (bandExp g + 10 + 14)) ^ 2 * (knotRatio v b y o - 1 - (-1) ^ o * knotStep v b (y * spotGap b + o))) ≤ ↑(bandMan g) * ↑(bendFix (stepFix v b y o (bandExp g + 10 + 14)) (bandExp g + 10) o)
  have D (o) : _ < (stepBend g v b y o + 1 : ℝ) := (div_near _ _).2
  --> D : ∀ (o : ℕ), ↑(bandMan g * bendFix (stepFix v b y o (bandExp g + 10 + 14)) (bandExp g + 10) o) / ↑131072 < ↑(stepBend g v b y o) + 1
  have C (y) : IsFloor (curveFix g v b y) _ := slopeFix_near (Nat.add_pos_left hb y) ..
  --> C : ∀ (y : ℕ), IsFloor (curveFix g v b y) (knotSlope v (b + y) * ↑(bandMan g) * 2 ^ (2 * bandExp g + 31) / (↑(spotMan b) * 2 ^ spotExp b))
  have e : (spotGap b + 1 : ℝ) = spotMan b * 2 ^ spotExp b := mod_cast spotMan_ok b h
  grw [knotCost, ← tsub_ge, (bandFix_ok g hg).1]
  --> ⊢ 2 ^ 31 * (↑(bandMan g) * 2 ^ (2 * bandExp g)) * … + 2 ^ 37 * ↑(bandDeg g) ≤ ↑(stepBend g v b y 0 + stepBend g v b y 1 + curveFix g v b 0 + 3 + 137438953472 * bandDeg g) - ↑(curveFix g v b 1)
  linear_combination (norm := (push_cast [knotStep_eq, knotCurve, e, add_zero]; exact le_of_eq (by ring)))
    (B 0 two_pos + B 1 one_lt_two) / 131072 + (D 0).le + (D 1).le + (C 0).2.le + (C 1).1

end

theorem knotPhi_eq (h : spotOff (spotOf x) x = η * spotGap (spotOf x)) : knotPhi v x =
    (1 - η) * knotEnd v (spotOf x) 0 + η * knotEnd v (spotOf x) 1 +
      η * (1 - η) / 2 * spotGap (spotOf x) ^ 2 * knotCurve v (spotOf x) := by
  simp [knotPhi, knotEnd, knotBase_succ, knotDrop, h]; /-> ⊢ knotBase v (spotOf x) - (η * ↑(spotGap (spotOf x)) + 1) * (knotSlope v (spotOf x) + η * ↑(spotGap (spotOf x)) * knotCurve v (spotOf x) * 0.5) = (1 - η) * (knotBase v (spotOf x) - knotSlope v (spotOf x)) + η * (knotBase v (spotOf x) - (↑(spotGap (spotOf x)) + 1) * (knotSlope v (spotOf x) + ↑(spotGap (spotOf x)) * knotCurve v (spotOf x) * 0.5)) + … -/ ring

def IsRow (w : ℕ) : Prop := w % 8192 < BandCount ∧ w / 8192 < bandRows (w % 8192)

def rise (g x : ℕ) : ℝ := (bandGain g + knotPhi (bandKnot g + 1) x - knotPhi (bandKnot g) x) / bandRows g

theorem bandTime_eq : bandTime g = bandRows g := (Nat.cast_mul ..).symm

theorem rowPhi_eq : rowPhi w x = bandConst (w % 8192) + knotPhi (bandKnot (w % 8192)) x + (w / 8192 : ℕ) * rise (w % 8192) x := by
  simp only [rowPhi, rise, bandTime_eq]; /-> ⊢ … + ↑(w / 8192) / ↑(bandRows (w % 8192)) * (bandGain (w % 8192) + knotPhi (bandKnot (w % 8192) + 1) x - knotPhi (bandKnot (w % 8192)) x) = bandConst (w % 8192) + knotPhi (bandKnot (w % 8192)) x + ↑(w / 8192) * ((bandGain (w % 8192) + knotPhi (bandKnot (w % 8192) + 1) x - knotPhi (bandKnot (w % 8192)) x) / ↑(bandRows (w % 8192))) -/ ring

theorem IsRow.frac (h : IsRow w) : ∃ α, Frac α ∧ α = (w / 8192 : ℕ) / bandRows (w % 8192) ∧ ∀ x, rowPhi w x = bandConst (w % 8192) +
    ((1 - α) * knotPhi (bandKnot (w % 8192)) x + α * (bandGain (w % 8192) + knotPhi (bandKnot (w % 8192) + 1) x)) :=
  ⟨_, frac_div h.2.le, rfl, fun x => by rw [rowPhi_eq, rise]; /-> ⊢ bandConst (w % 8192) + knotPhi (bandKnot (w % 8192)) x + ↑(w / 8192) * ((bandGain (w % 8192) + knotPhi (bandKnot (w % 8192) + 1) x - knotPhi (bandKnot (w % 8192)) x) / ↑(bandRows (w % 8192))) = bandConst (w % 8192) + ((1 - ↑(w / 8192) / ↑(bandRows (w % 8192))) * knotPhi (bandKnot (w % 8192)) x + ↑(w / 8192) / ↑(bandRows (w % 8192)) * (bandGain (w % 8192) + knotPhi (bandKnot (w % 8192) + 1) x)) -/ ring⟩

theorem tiltOut_eq : tiltOut w x = let f v := lerpNat (knotOut v (spotOf x) 0) (knotOut v (spotOf x) 1) (spotOff (spotOf x) x) (spotGap (spotOf x))
    lerpNat (f (bandKnot (w % 8192))) (f (bandLate (w % 8192))) (w / 8192) (bandRows (w % 8192)) := rfl

def rowIndex (g : ℕ) : ℕ := ∑ i ∈ Ico (towerStart (bandDeg g)) g, bandRows i

/-- Tower `tw` has a row number `i`. -/
def Has (tw i : ℕ) : Prop := ∃ g < BandCount, bandDeg g = tw ∧ ∃ j < bandRows g, i = rowIndex g + j

variable [Checked]

theorem bandSlope_ok (g) (hg : g < BandCount) (b) (hb : b < SpotLast + 1) (z) (hz : z < 2) :
    0 ≤ knotSlope (bandKnot g + z) (b + 1) ∧ knotSlope (bandKnot g + z) (b + 1) ≤ bandSlope g := by
  refine ⟨knotSlope_nonneg b.succ_pos _, le_of_mul_le_mul_left (le_trans ?_ (bandFix_ok g hg).2.2.1) (by simp)⟩
  --> ⊢ 8589934592 * knotSlope (bandKnot g + z) (b + 1) ≤ ↑(slopeCap g)
  obtain h | h := slopeCap_ok g hg b hb z hz
  --> h : slopeTab (bandKnot g + z) (b + 1) / 256 = 0
  · simp [knotSlope, slopeData, h]
  --> h : slopeFix (bandKnot g + z) (b + 1) 1 33 0 < slopeCap g
  · grw [← Nat.succ_le_of_lt h, Nat.cast_succ (slopeFix ..)]; /-> ⊢ 8589934592 * knotSlope (bandKnot g + z) (b + 1) ≤ ↑(slopeFix (bandKnot g + z) (b + 1) 1 33 0) + 1 -/ linear_combination (slopeFix_one b.succ_pos (bandKnot g + z) 1 33).2

theorem bothCost_ge (hg : g < BandCount) (b : ℕ) :
    2 ^ 31 * bandTime g * (bandBoth g b / 8388608 - 2 * stepSlack - 2) + 2 ^ 37 * bandDeg g ≤ bothCost g b := by
  have h : ((bothCap - bandBoth g b : ℕ) : ℝ) = (bandBoth g b - bothCap : ℕ) + bothCap - bandBoth g b := eq_sub_of_add_eq (by norm_cast; /-> ⊢ bothCap - bandBoth g b + bandBoth g b = bandBoth g b - bothCap + bothCap -/ omega)
  grw [bothCost, Nat.cast_mul, ← tsub_ge, (min_le_left (bandLen g) _).trans (Nat.le_mul_of_pos_right _ (bandLen_ok g hg).2.1)]
  --> ⊢ … ≤ ↑256 * (↑((bandBoth g b - bothCap) * bandLen g * bandMul g + 536870912 * bandDeg g) - ↑((bothCap - bandBoth g b) * (bandLen g * bandMul g)))
  push_cast [h, bandTime]
  --> ⊢ 2 ^ 31 * (↑(bandLen g) * ↑(bandMul g)) * … + 2 ^ 37 * ↑(bandDeg g) ≤ 256 * (↑(bandBoth g b - bothCap) * ↑(bandLen g) * ↑(bandMul g) + 536870912 * ↑(bandDeg g) - (↑(bandBoth g b - bothCap) + ↑bothCap - ↑(bandBoth g b)) * (↑(bandLen g) * ↑(bandMul g)))
  linear_combination 256 * (bandLen g * bandMul g : ℝ) * bendTab_ok.1

theorem bowFix_ge (hb : 0 < b) (h : b < SpotLast + 1) (g : ℕ) : 2 ^ 33 * bandBow g b ≤ bowFix (bandKnot g) b := by
  unfold bandBow
  --> ⊢ 2 ^ 33 * (|knotCurve (bandKnot g + 1) b - knotCurve (bandKnot g) b| * ↑(spotGap b) ^ 2 * 0.125) ≤ ↑(bowFix (bandKnot g) b)
  generalize bandKnot g = v
  --> v : ℕ  ⊢ 2 ^ 33 * (|knotCurve (v + 1) b - knotCurve v b| * ↑(spotGap b) ^ 2 * 0.125) ≤ ↑(bowFix v b)
  have G (v y) := gapFix_near hb v h y
  --> G : ∀ (v y : ℕ), IsNear (gapFix v b y) (knotSlope v (b + y) * ↑(spotGap b) * 2 ^ 32) 1
  have e (v) : knotSlope v (b + 1) = knotSlope v (b + 0) + knotCurve v b * (spotGap b + 1) := by push_cast [knotCurve, add_zero]; /-> ⊢ knotSlope v (b + 1) = knotSlope v b + (knotSlope v (b + 1) - knotSlope v b) / (↑(spotGap b) + 1) * (↑(spotGap b) + 1) -/ field
  have : |(gapFix (v + 1) b 1 + gapFix v b 0 - gapFix (v + 1) b 0 - gapFix v b 1 : ℤ)| ≤ 4 * bowFix v b - 4 := by simp only [abs_le, bowFix]; omega
  rify [abs_le] at this
  --> this : -(4 * ↑(bowFix v b) - 4) ≤ … ∧ ↑(gapFix (v + 1) b 1) + ↑(gapFix v b 0) - ↑(gapFix (v + 1) b 0) - ↑(gapFix v b 1) ≤ 4 * ↑(bowFix v b) - 4
  have : |(knotCurve (v + 1) b - knotCurve v b) * (2 ^ 32 * spotGap b * (spotGap b + 1) : ℕ)| ≤ 4 * bowFix v b := by
    unfold IsNear at G
    --> G : ∀ (v y : ℕ), knotSlope v (b + y) * ↑(spotGap b) * 2 ^ 32 ≤ ↑(gapFix v b y) + 1 ∧ ↑(gapFix v b y) - 1 ≤ knotSlope v (b + y) * ↑(spotGap b) * 2 ^ 32
    push_cast [abs_le]; /-> ⊢ -(4 * ↑(bowFix v b)) ≤ … * (4294967296 * ↑(spotGap b) * (↑(spotGap b) + 1)) ∧ (knotCurve (v + 1) b - knotCurve v b) * (4294967296 * ↑(spotGap b) * (↑(spotGap b) + 1)) ≤ 4 * ↑(bowFix v b) -/ constructor <;> linarith only [this, G v 0, e v ▸ G v 1, G (v + 1) 0, e _ ▸ G (v + 1) 1]
  grw [abs_mul, Nat.abs_cast, ← Nat.le_add_right (spotGap b) 1] at this
  --> this : |knotCurve (v + 1) b - knotCurve v b| * ↑(2 ^ 32 * spotGap b * spotGap b) ≤ 4 * ↑(bowFix v b)
  push_cast at this; /-> this : |knotCurve (v + 1) b - knotCurve v b| * (4294967296 * ↑(spotGap b) * ↑(spotGap b)) ≤ 4 * ↑(bowFix v b) -/ linarith only [this]

theorem bandPeak_ok (g) (hg : g < BandCount) (b) (h : b < SpotLast + 1) : bandTop g b ≤ bandPeak g b := by
  refine (peakFix_ok g hg b h).elim (fun ⟨hb, H⟩ => ?_) id
  --> x✝ : 0 < b ∧ peakFix g b ≤ 33554432 * bandPeak g b;  hb : 0 < b
  --> H : peakFix g b ≤ 33554432 * bandPeak g b
  have C := (bandFix_ok g hg).2.2.2
  --> C : ∀ z < 2, 8589934592 * (bandConst g + ↑z * bandGain g + 64) ≤ ↑(constFix g z)
  have E (v) := (endFix_near hb v h 0).2
  --> E : ∀ (v : ℕ), ↑(endFix v b 0) - 3 * ↑b ≤ -2 ^ 33 * knotEnd v b 0
  simp only [peakFix, max_le_iff, tsub_le_iff_right] at H
  --> H : 3 * b + 33554432 * spotLog (bandDeg g) b + constFix g 0 ≤ 33554432 * bandPeak g b + endFix (bandKnot g) b 0 ∧ 3 * b + 33554432 * spotLog (bandDeg g) b + constFix g 1 ≤ 33554432 * bandPeak g b + endFix (bandKnot g + 1) b 0
  rify at H
  --> H : 3 * ↑b + 33554432 * ↑(spotLog (bandDeg g) b) + ↑(constFix g 0) ≤ 33554432 * ↑(bandPeak g b) + ↑(endFix (bandKnot g) b 0) ∧ 3 * ↑b + 33554432 * ↑(spotLog (bandDeg g) b) + ↑(constFix g 1) ≤ 33554432 * ↑(bandPeak g b) + ↑(endFix (bandKnot g + 1) b 0)
  push_cast [bandTop, max_def]
  --> ⊢ 256 * (bandConst g + if knotEnd (bandKnot g) b 0 ≤ bandGain g + knotEnd (bandKnot g + 1) b 0 then bandGain g + knotEnd (bandKnot g + 1) b 0 else knotEnd (bandKnot g) b 0) + (↑(spotLog (bandDeg g) b) + 16384) ≤ ↑(bandPeak g b)
  split_ifs
  --> h✝ : knotEnd (bandKnot g) b 0 ≤ bandGain g + knotEnd (bandKnot g + 1) b 0
  --> ⊢ 256 * (bandConst g + (bandGain g + knotEnd (bandKnot g + 1) b 0)) + (↑(spotLog (bandDeg g) b) + 16384) ≤ ↑(bandPeak g b)
  · linear_combination (H.2 + C 1 one_lt_two + E (bandKnot g + 1)) / 2 ^ 25
  --> h✝ : ¬knotEnd (bandKnot g) b 0 ≤ bandGain g + knotEnd (bandKnot g + 1) b 0
  --> ⊢ 256 * (bandConst g + knotEnd (bandKnot g) b 0) + (↑(spotLog (bandDeg g) b) + 16384) ≤ ↑(bandPeak g b)
  · linear_combination (H.1 + C 0 two_pos + E (bandKnot g)) / 2 ^ 25

theorem spotAt_le (h : a ≤ b) (hb : b ≤ SpotLast) : spotAt a ≤ spotAt b := by
  induction b, h using Nat.le_induction with
  --> hb : a ≤ SpotLast  ⊢ spotAt a ≤ spotAt a
  | base => rfl
  --> ih : b ≤ SpotLast → spotAt a ≤ spotAt b;  hb : b + 1 ≤ SpotLast  ⊢ spotAt a ≤ spotAt (b + 1)
  | succ b _ ih => have := spots_ok.2.2.2 b; /-> this : b < SpotLast + 1 → spotAt b < spotAt (b + 1) -/ omega

theorem le_spotOf : b ≤ spotOf x ↔ b ≤ SpotLast ∧ spotAt b ≤ x := by
  have H (b x : ℕ) (h : b ≤ SpotLast ∧ spotAt b ≤ x) : spotFrom b x ≤ SpotLast ∧ spotAt (spotFrom b x) ≤ x ∧
      (spotFrom b x < SpotLast → x < spotAt (spotFrom b x + 1)) := by
    fun_induction spotFrom <;> omega
  have h0 := spots_ok.1
  --> h0 : spotAt 0 = 0
  obtain ⟨c, e, hc⟩ : ∃ c, spotOf x = spotFrom c x ∧ c ≤ SpotLast ∧ spotAt c ≤ x := by
    have G (y) (h : y ≤ x) : spotFrom 0 y ≤ SpotLast ∧ spotAt (spotFrom 0 y) ≤ x := by have := H 0 y; /-> this : 0 ≤ SpotLast ∧ spotAt 0 ≤ y → spotFrom 0 y ≤ SpotLast ∧ spotAt (spotFrom 0 y) ≤ y ∧ (spotFrom 0 y < SpotLast → y < spotAt (spotFrom 0 y + 1)) -/ omega
    by_cases h : x < 65536
    --> h : x < 65536
    · exact ⟨0, by simp [spotOf, spotTab, h], by omega⟩
    --> h : ¬x < 65536
    · exact ⟨_, if_neg h, G _ (by split_ifs <;> omega)⟩
  have := H c x hc
  --> this : spotFrom c x ≤ SpotLast ∧ spotAt (spotFrom c x) ≤ x ∧ (spotFrom c x < SpotLast → x < spotAt (spotFrom c x + 1))
  have := @spotAt_le b (spotFrom c x) _
  --> this : b ≤ spotFrom c x → spotFrom c x ≤ SpotLast → spotAt b ≤ spotAt (spotFrom c x)
  have := @spotAt_le (spotFrom c x + 1) b _
  --> this : spotFrom c x + 1 ≤ b → b ≤ SpotLast → spotAt (spotFrom c x + 1) ≤ spotAt b
  omega

theorem spotOf_spec (x : ℕ) : spotOf x ≤ SpotLast ∧ spotAt (spotOf x) ≤ x ∧ (spotOf x < SpotLast → x < spotAt (spotOf x + 1)) := by
  have := @le_spotOf (spotOf x) x _
  --> this : spotOf x ≤ spotOf x ↔ spotOf x ≤ SpotLast ∧ spotAt (spotOf x) ≤ x
  have := @le_spotOf (spotOf x + 1) x _
  --> this : spotOf x + 1 ≤ spotOf x ↔ spotOf x + 1 ≤ SpotLast ∧ spotAt (spotOf x + 1) ≤ x
  omega

theorem spotOf_eq (h : b ≤ SpotLast ∧ spotAt b ≤ x ∧ (b < SpotLast → x < spotAt (b + 1))) : spotOf x = b := by
  have := @le_spotOf b x _
  --> this : b ≤ spotOf x ↔ b ≤ SpotLast ∧ spotAt b ≤ x
  have := @le_spotOf (b + 1) x _
  --> this : b + 1 ≤ spotOf x ↔ b + 1 ≤ SpotLast ∧ spotAt (b + 1) ≤ x
  omega

theorem spotOf_mono : Monotone spotOf := fun x _ h => le_spotOf.2 ⟨(spotOf_spec x).1, (spotOf_spec x).2.1.trans h⟩

theorem knotPhi_succ (v x : ℕ) : knotPhi v (x + 1) = knotPhi v x - knotStep v (spotOf x) (spotOff (spotOf x) x + 1) ∧
    knotPhi v x = knotPhi v (x + 1) + knotStep v (spotOf (x + 1)) (spotOff (spotOf (x + 1)) (x + 1)) := by
  have h := spotOf_spec x
  --> h : spotOf x ≤ SpotLast ∧ spotAt (spotOf x) ≤ x ∧ (spotOf x < SpotLast → x < spotAt (spotOf x + 1))
  obtain ⟨-, -, h1, h2⟩ := spots_ok
  --> h1 : 1 < SpotLast;  h2 : ∀ b < SpotLast + 1, spotAt b < spotAt (b + 1)
  simp only [knotPhi]
  --> ⊢ knotBase v (spotOf (x + 1)) - knotDrop v (spotOf (x + 1)) (spotOff (spotOf (x + 1)) (x + 1)) = knotBase v (spotOf x) - knotDrop v (spotOf x) (spotOff (spotOf x) x) - … ∧ knotBase v (spotOf x) - knotDrop v (spotOf x) (spotOff (spotOf x) x) = knotBase v (spotOf (x + 1)) - knotDrop v (spotOf (x + 1)) (spotOff (spotOf (x + 1)) (x + 1)) + …
  generalize spotOf x = b at *
  --> b : ℕ;  h : b ≤ SpotLast ∧ spotAt b ≤ x ∧ (b < SpotLast → x < spotAt (b + 1))
  --> ⊢ … = knotBase v b - knotDrop v b (spotOff b x) - knotStep v b (spotOff b x + 1) ∧ knotBase v b - knotDrop v b (spotOff b x) = …
  have := h2 (b + 1)
  --> this : b + 1 < SpotLast + 1 → spotAt (b + 1) < spotAt (b + 1 + 1)
  by_cases e : b < SpotLast ∧ x + 1 = spotAt (b + 1)
  --> e : b < SpotLast ∧ x + 1 = spotAt (b + 1)
  · rw [spotOf_eq (b := b + 1) (by omega), show spotOff b x = spotGap b by unfold spotOff spotGap; /-> ⊢ min (x - spotAt b) (spotAt (b + 1) - spotAt b - 1) = spotAt (b + 1) - spotAt b - 1 -/ omega]
    --> ⊢ knotBase v (b + 1) - knotDrop v (b + 1) (spotOff (b + 1) (x + 1)) = knotBase v b - knotDrop v b (spotGap b) - knotStep v b (spotGap b + 1) ∧ knotBase v b - knotDrop v b (spotGap b) = knotBase v (b + 1) - knotDrop v (b + 1) (spotOff (b + 1) (x + 1)) + knotStep v (b + 1) (spotOff (b + 1) (x + 1))
    simp [spotOff, e, knotBase_succ, knotDrop, knotStep]
  --> e : ¬(b < SpotLast ∧ x + 1 = spotAt (b + 1))
  rw [spotOf_eq (b := b) (by omega)]
  --> ⊢ knotBase v b - knotDrop v b (spotOff b (x + 1)) = … ∧ … = knotBase v b - knotDrop v b (spotOff b (x + 1)) + knotStep v b (spotOff b (x + 1))
  obtain rfl | l := h.1.eq_or_lt
  --> h : SpotLast ≤ SpotLast ∧ spotAt SpotLast ≤ x ∧ (SpotLast < SpotLast → x < spotAt (SpotLast + 1))
  --> this : SpotLast + 1 < SpotLast + 1 → spotAt (SpotLast + 1) < spotAt (SpotLast + 1 + 1)
  --> e : ¬(SpotLast < SpotLast ∧ x + 1 = spotAt (SpotLast + 1))
  --> ⊢ knotBase v SpotLast - knotDrop v SpotLast (spotOff SpotLast (x + 1)) = knotBase v SpotLast - knotDrop v SpotLast (spotOff SpotLast x) - knotStep v SpotLast (spotOff SpotLast x + 1) ∧ knotBase v SpotLast - knotDrop v SpotLast (spotOff SpotLast x) = knotBase v SpotLast - knotDrop v SpotLast (spotOff SpotLast (x + 1)) + knotStep v SpotLast (spotOff SpotLast (x + 1))
  · simp [knotStep_eq, knotDrop, knotCurve, knotSlope, show SpotLast ≠ 0 by omega]
  --> l : b < SpotLast
  rw [show spotOff b (x + 1) = spotOff b x + 1 by unfold spotOff spotGap; /-> ⊢ min (x + 1 - spotAt b) (spotAt (b + 1) - spotAt b - 1) = min (x - spotAt b) (spotAt (b + 1) - spotAt b - 1) + 1 -/ omega]
  --> ⊢ knotBase v b - knotDrop v b (spotOff b x + 1) = … ∧ … = knotBase v b - knotDrop v b (spotOff b x + 1) + knotStep v b (spotOff b x + 1)
  push_cast [knotStep_eq, knotDrop]
  constructor <;> ring

theorem knotPhi_pred (v x : ℕ) : knotPhi v (x - 1 : ℤ).natAbs = knotPhi v x + knotStep v (spotOf x) (spotOff (spotOf x) x) := by
  rcases x with _ | x
  --> ⊢ knotPhi v (↑0 - 1).natAbs = knotPhi v 0 + knotStep v (spotOf 0) (spotOff (spotOf 0) 0)
  · obtain ⟨h0, h1, h2, -⟩ := spots_ok
    --> h0 : spotAt 0 = 0;  h1 : spotAt 1 = 1;  h2 : 1 < SpotLast
    have : spotOf 0 = 0 := spotOf_eq (by simp [*])
    simp [(knotPhi_succ v 0).1, spotOff, spotGap, knotStep, knotSlope, sub_eq_add_neg, *]
  --> ⊢ knotPhi v (↑(x + 1) - 1).natAbs = knotPhi v (x + 1) + knotStep v (spotOf (x + 1)) (spotOff (spotOf (x + 1)) (x + 1))
  · simpa using (knotPhi_succ v x).2

theorem knotEnd_eq (hb : b ≤ SpotLast) : knotEnd v b 0 = knotPhi v (spotAt b) ∧ knotBase v (b + 1) = knotPhi v (spotAt b + spotGap b) := by
  have := spots_ok.2.2.2 b
  --> this : b < SpotLast + 1 → spotAt b < spotAt (b + 1)
  have e (i) (h : i ≤ spotGap b) : spotOf (spotAt b + i) = b := spotOf_eq (by unfold spotGap at h; /-> i : ℕ;  h : i ≤ spotAt (b + 1) - spotAt b - 1  ⊢ b ≤ SpotLast ∧ spotAt b ≤ spotAt b + i ∧ (b < SpotLast → spotAt b + i < spotAt (b + 1)) -/ omega)
  simp [knotPhi, e, show spotOf (spotAt b) = b from e 0 (by omega), spotOff, knotEnd, knotBase_succ, knotDrop]

theorem knotPhi_slope (hg : g < BandCount) (hz : z < 2) (x : ℕ) :
    knotPhi (bandKnot g + z) (x + 1) ≤ knotPhi (bandKnot g + z) x ∧ knotPhi (bandKnot g + z) x ≤ knotPhi (bandKnot g + z) (x + 1) + bandSlope g := by
  have H (b hb) := bandSlope_ok g hg b hb z hz
  --> H : ∀ b < SpotLast + 1, 0 ≤ knotSlope (bandKnot g + z) (b + 1) ∧ knotSlope (bandKnot g + z) (b + 1) ≤ bandSlope g
  have hb := (spotOf_spec x).1
  --> hb : spotOf x ≤ SpotLast
  rw [(knotPhi_succ _ x).1]
  --> ⊢ knotPhi (bandKnot g + z) x - knotStep (bandKnot g + z) (spotOf x) (spotOff (spotOf x) x + 1) ≤ knotPhi (bandKnot g + z) x ∧ knotPhi (bandKnot g + z) x ≤ knotPhi (bandKnot g + z) x - knotStep (bandKnot g + z) (spotOf x) (spotOff (spotOf x) x + 1) + bandSlope g
  generalize spotOf x = b, bandKnot g + z = v at *
  --> b v : ℕ;  H : ∀ b < SpotLast + 1, 0 ≤ knotSlope v (b + 1) ∧ knotSlope v (b + 1) ≤ bandSlope g
  --> hb : b ≤ SpotLast
  --> ⊢ knotPhi v x - knotStep v b (spotOff b x + 1) ≤ knotPhi v x ∧ knotPhi v x ≤ knotPhi v x - knotStep v b (spotOff b x + 1) + bandSlope g
  rcases b with _ | b
  --> hb : 0 ≤ SpotLast
  --> ⊢ knotPhi v x - knotStep v 0 (spotOff 0 x + 1) ≤ knotPhi v x ∧ knotPhi v x ≤ knotPhi v x - knotStep v 0 (spotOff 0 x + 1) + bandSlope g
  · have := H 0 (by omega)
    --> this : 0 ≤ knotSlope v (0 + 1) ∧ knotSlope v (0 + 1) ≤ bandSlope g
    simp [spotOff, spotGap, spots_ok.1, spots_ok.2.1, knotStep] at this ⊢
    --> this : 0 ≤ knotSlope v 1 ∧ knotSlope v 1 ≤ bandSlope g
    --> ⊢ 0 ≤ knotSlope v 1 ∧ knotPhi v x ≤ knotPhi v x - knotSlope v 1 + bandSlope g
    constructor <;> linarith
  --> hb : b + 1 ≤ SpotLast
  --> ⊢ knotPhi v x - knotStep v (b + 1) (spotOff (b + 1) x + 1) ≤ knotPhi v x ∧ knotPhi v x ≤ knotPhi v x - knotStep v (b + 1) (spotOff (b + 1) x + 1) + bandSlope g
  have k := frac_div (Nat.succ_le_succ (show spotOff (b + 1) x ≤ _ from min_le_right ..))
  --> k : Frac (↑(spotOff (b + 1) x).succ / ↑(spotGap (b + 1)).succ)
  have := k.le (H b (by omega)).1 (H (b + 1) (by omega)).1
  --> this : (1 - ↑(spotOff (b + 1) x).succ / ↑(spotGap (b + 1)).succ) * 0 + ↑(spotOff (b + 1) x).succ / ↑(spotGap (b + 1)).succ * 0 ≤ (1 - ↑(spotOff (b + 1) x).succ / ↑(spotGap (b + 1)).succ) * knotSlope v (b + 1) + ↑(spotOff (b + 1) x).succ / ↑(spotGap (b + 1)).succ * knotSlope v (b + 1 + 1)
  have := k.le (H b (by omega)).2 (H (b + 1) (by omega)).2
  --> this : … ≤ (1 - ↑(spotOff (b + 1) x).succ / ↑(spotGap (b + 1)).succ) * bandSlope g + ↑(spotOff (b + 1) x).succ / ↑(spotGap (b + 1)).succ * bandSlope g
  simp only [knotStep_eq, knotCurve, div_eq_mul_inv, Nat.succ_eq_add_one] at *
  --> k : Frac (↑(spotOff (b + 1) x + 1) * (↑(spotGap (b + 1) + 1))⁻¹)
  --> this✝ : (1 - ↑(spotOff (b + 1) x + 1) * (↑(spotGap (b + 1) + 1))⁻¹) * 0 + ↑(spotOff (b + 1) x + 1) * (↑(spotGap (b + 1) + 1))⁻¹ * 0 ≤ (1 - ↑(spotOff (b + 1) x + 1) * (↑(spotGap (b + 1) + 1))⁻¹) * knotSlope v (b + 1) + ↑(spotOff (b + 1) x + 1) * (↑(spotGap (b + 1) + 1))⁻¹ * knotSlope v (b + 1 + 1)
  --> this : (1 - ↑(spotOff (b + 1) x + 1) * (↑(spotGap (b + 1) + 1))⁻¹) * knotSlope v (b + 1) + ↑(spotOff (b + 1) x + 1) * (↑(spotGap (b + 1) + 1))⁻¹ * knotSlope v (b + 1 + 1) ≤ (1 - ↑(spotOff (b + 1) x + 1) * (↑(spotGap (b + 1) + 1))⁻¹) * bandSlope g + ↑(spotOff (b + 1) x + 1) * (↑(spotGap (b + 1) + 1))⁻¹ * bandSlope g
  --> ⊢ knotPhi v x - (knotSlope v (b + 1) + ↑(spotOff (b + 1) x + 1) * ((knotSlope v (b + 1 + 1) - knotSlope v (b + 1)) * (↑(spotGap (b + 1) + 1))⁻¹)) ≤ knotPhi v x ∧ knotPhi v x ≤ knotPhi v x - (knotSlope v (b + 1) + ↑(spotOff (b + 1) x + 1) * ((knotSlope v (b + 1 + 1) - knotSlope v (b + 1)) * (↑(spotGap (b + 1) + 1))⁻¹)) + bandSlope g
  constructor <;> linarith

theorem knotPhi_anti (hg : g < BandCount) (hz : z < 2) : Antitone (knotPhi (bandKnot g + z)) :=
  antitone_nat_of_succ_le fun x => (knotPhi_slope hg hz x).1

theorem towerStart_le (h : a ≤ b) (hb : b ≤ 10) : towerStart a ≤ towerStart b := by
  induction b, h using Nat.le_induction with
  --> hb : a ≤ 10  ⊢ towerStart a ≤ towerStart a
  | base => rfl
  --> ih : b ≤ 10 → towerStart a ≤ towerStart b;  hb : b + 1 ≤ 10  ⊢ towerStart a ≤ towerStart (b + 1)
  | succ b _ ih => exact (ih (by omega)).trans (bandDeg_ok b hb).1

theorem bandDeg_eq (hn : n < 10) (h : towerStart n ≤ g ∧ g < towerStart (n + 1)) : g < BandCount ∧ bandDeg g = n :=
  ⟨h.2.trans_le (towerStart_le hn le_rfl), by simpa [h.1] using (bandDeg_ok n hn).2 (g - towerStart n) (by omega)⟩

theorem bandDeg_spec (hg : g < BandCount) : 0 < bandDeg g ∧ bandDeg g < 10 ∧ towerStart (bandDeg g) ≤ g ∧
    g < towerStart (bandDeg g + 1) ∧ (g < 2 * Steps ↔ bandDeg g = 1) := by
  obtain ⟨h1, h2, -⟩ := towers_ok
  --> h1 : towerStart 1 = 0;  h2 : towerStart 2 = 2 * Steps
  obtain ⟨n, h, k⟩ := Nat.exists_not_and_succ_of_not_zero_of_exists (p := fun n => 9 ≤ n ∨ g < towerStart (n + 1)) (by simp [h1]) ⟨9, by simp⟩
  --> n : ℕ;  h : ¬(9 ≤ n ∨ g < towerStart (n + 1));  k : 9 ≤ n + 1 ∨ g < towerStart (n + 1 + 1)
  replace k : g < towerStart (n + 1 + 1) := k.elim (fun k => show n = 8 by omega ▸ hg) id
  rw [(bandDeg_eq (n := n + 1) (by omega) (by omega)).2]
  --> ⊢ 0 < n + 1 ∧ n + 1 < 10 ∧ towerStart (n + 1) ≤ g ∧ g < towerStart (n + 1 + 1) ∧ (g < 2 * Steps ↔ n + 1 = 1)
  have := @towerStart_le 2 (n + 1) _
  --> this : 2 ≤ n + 1 → n + 1 ≤ 10 → towerStart 2 ≤ towerStart (n + 1)
  grind

theorem cell_ok (hg : g < BandCount) (h : b < SpotLast + 1) (y) (hy : y < 2) : edgeOk g b y (bandGain g - bandBow g b) = 1 := by
  obtain ⟨⟨hb, N, T⟩ | C, hm⟩ := cellFix_ok g hg b h
  swap; /-> hm : bandBoth g b ≤ bandMost g;  C : cellOk g b = 1 -/ · interval_cases y; /-> hy : 0 < 2  ⊢ edgeOk g b 0 (bandGain g - bandBow g b) = 1 -/ exacts [(mul_eq_one.1 C).1, (mul_eq_one.1 C).2]
  --> hm : bandBoth g b ≤ bandMost g;  hb : 0 < b;  N : cellNeed g b ≤ gainFix g
  --> T : ∑ y ∈ range 2, (tiltShort g (bandKnot g) b y + tiltShort g (bandLate g) b y) = 0
  have := (bandPush_ok g hg 0 (by decide)).1
  --> this : bandMost g < 30000000
  obtain ⟨T0, T1⟩ := add_eq_zero.1 (sum_eq_zero_iff.1 T y (mem_range.2 hy))
  --> T0 : tiltShort g (bandKnot g) b y = 0;  T1 : tiltShort g (bandLate g) b y = 0
  have L {v} (T : tiltShort g v b y = 0) : ratioFix v b y 0 ≤ 960000000 := by simp only [tiltShort] at T; /-> T : ratioFix v b y 1 + 64 - 32 * knotOut v b y + (ratioFix v b y 0 + 32 * knotOut v b y + 64 - 32 * bandBoth g b) = 0 -/ omega
  have R {v} (T : tiltShort g v b y = 0) : 8388608 * knotRatio v b y 1 + 2 ≤ knotOut v b y ∧ 8388608 * knotRatio v b y 0 + (knotOut v b y + 2 : ℕ) ≤ bandBoth g b := by
    have R (o) := @ratioFix_ge b hb v y o _ hy (L T)
    --> R : ∀ o < 2, 2 ^ 28 * knotRatio v b y o ≤ ↑(ratioFix v b y o)
    simp only [tiltShort, add_eq_zero, tsub_eq_zero_iff_le] at T
    --> T : ratioFix v b y 1 + 64 ≤ 32 * knotOut v b y ∧ ratioFix v b y 0 + 32 * knotOut v b y + 64 ≤ 32 * bandBoth g b
    rify at T ⊢
    --> T : ↑(ratioFix v b y 1) + 64 ≤ 32 * ↑(knotOut v b y) ∧ ↑(ratioFix v b y 0) + 32 * ↑(knotOut v b y) + 64 ≤ 32 * ↑(bandBoth g b)
    --> ⊢ … ∧ 8388608 * knotRatio v b y 0 + (↑(knotOut v b y) + 2) ≤ ↑(bandBoth g b)
    exact ⟨by linear_combination (T.1 + R 1 one_lt_two) / 32, by linear_combination (T.2 + R 0 two_pos) / 32⟩
  refine if_pos ⟨?_, (R T0).1, (R T1).1, (R T0).2, (R T1).2⟩
  --> ⊢ bandNeed g b y (max (knotRatio (bandKnot g) b y 0 + knotRatio (bandKnot g) b y 1) (knotRatio (bandLate g) b y 0 + knotRatio (bandLate g) b y 1)) ≤ bandGain g - bandBow g b
  replace N : (edgeNeed g b y + bowFix (bandKnot g) b : ℝ) ≤ gainFix g := by norm_cast; unfold cellNeed at N; /-> N : max (edgeNeed g b 0) (edgeNeed g b 1) + bowFix (bandKnot g) b ≤ gainFix g  ⊢ edgeNeed g b y + bowFix (bandKnot g) b ≤ gainFix g -/ interval_cases y <;> omega
  grw [edgeNeed, ← tsub_ge] at N
  --> N : ↑(max (max (knotCost g (bandKnot g) b y) (knotCost g (bandLate g) b y)) (bothCost g b) / bandDeg g + endFix (bandKnot g + 1) b y + 6 * b + 1) - ↑(endFix (bandKnot g) b y) + ↑(bowFix (bandKnot g) b) ≤ ↑(gainFix g)
  generalize e : max _ (bothCost g b) = M at N
  --> M : ℕ;  e : max (max (knotCost g (bandKnot g) b y) (knotCost g (bandLate g) b y)) (bothCost g b) = M
  --> N : ↑(M / bandDeg g + endFix (bandKnot g + 1) b y + 6 * b + 1) - ↑(endFix (bandKnot g) b y) + ↑(bowFix (bandKnot g) b) ≤ ↑(gainFix g)
  simp only [bandNeed]
  --> ⊢ bandTime g * (max … (↑(bandBoth g b) / 8388608 - 2 * stepSlack) - 2) / ↑(4 * bandDeg g) + knotEnd (bandKnot g) b y - knotEnd (bandKnot g + 1) b y ≤ bandGain g - bandBow g b
  generalize eu : max _ (_ - 2 * stepSlack) = u
  --> u : ℝ
  --> eu : max (max (knotRatio (bandKnot g) b y 0 + knotRatio (bandKnot g) b y 1) (knotRatio (bandLate g) b y 0 + knotRatio (bandLate g) b y 1)) (↑(bandBoth g b) / 8388608 - 2 * stepSlack) = u
  --> ⊢ bandTime g * (u - 2) / ↑(4 * bandDeg g) + knotEnd (bandKnot g) b y - knotEnd (bandKnot g + 1) b y ≤ bandGain g - bandBow g b
  have hn : (0 : ℝ) < bandDeg g := mod_cast (bandDeg_spec hg).1
  have U : 2 ^ 31 * bandTime g * (u - 2) + 2 ^ 37 * bandDeg g ≤ M := by
    have m {x y : ℝ} := @max_rec' ℝ _ x y fun u => 2 ^ 31 * bandTime g * (u - 2) + 2 ^ 37 * bandDeg g ≤ M
    --> m : ∀ {x y : ℝ}, 2 ^ 31 * bandTime g * (x - 2) + 2 ^ 37 * ↑(bandDeg g) ≤ ↑M → 2 ^ 31 * bandTime g * (y - 2) + 2 ^ 37 * ↑(bandDeg g) ≤ ↑M → 2 ^ 31 * bandTime g * (max x y - 2) + 2 ^ 37 * ↑(bandDeg g) ≤ ↑M
    refine eu ▸ m (m ((knotCost_ge hb _ hy (L T0) hg h).trans ?_) ((knotCost_ge hb _ hy (L T1) hg h).trans ?_)) ((bothCost_ge hg b).trans ?_) <;> simp [← e]
  replace U := (div_le_div_of_nonneg_right U hn.le).trans (div_near M _).2.le
  --> U : (2 ^ 31 * bandTime g * (u - 2) + 2 ^ 37 * ↑(bandDeg g)) / ↑(bandDeg g) ≤ ↑(M / bandDeg g) + 1
  rw [add_div, mul_div_cancel_right₀ _ hn.ne'] at U
  --> U : 2 ^ 31 * bandTime g * (u - 2) / ↑(bandDeg g) + 2 ^ 37 ≤ ↑(M / bandDeg g) + 1
  push_cast at N ⊢
  --> N : ↑(M / bandDeg g) + ↑(endFix (bandKnot g + 1) b y) + 6 * ↑b + 1 - ↑(endFix (bandKnot g) b y) + ↑(bowFix (bandKnot g) b) ≤ ↑(gainFix g)
  --> ⊢ bandTime g * (u - 2) / (4 * ↑(bandDeg g)) + knotEnd (bandKnot g) b y - knotEnd (bandKnot g + 1) b y ≤ bandGain g - bandBow g b
  have E (v) := endFix_near hb v h y
  --> E : ∀ (v : ℕ), IsNear (endFix v b y) (-2 ^ 33 * knotEnd v b y) (3 * ↑b)
  linear_combination (U + N + (E (bandKnot g)).2 + (E (bandKnot g + 1)).1 + bowFix_ge hb h g + (bandFix_ok g hg).2.1) / 2 ^ 33

namespace IsRow

variable (h : IsRow w) (x : ℕ)
include h

theorem slope : rowPhi w (x + 1) ≤ rowPhi w x ∧ rowPhi w x ≤ rowPhi w (x + 1) + bandSlope (w % 8192) := by
  obtain ⟨α, k, -, e⟩ := h.frac
  --> α : ℝ;  k : Frac α
  --> e : ∀ (x : ℕ), rowPhi w x = bandConst (w % 8192) + ((1 - α) * knotPhi (bandKnot (w % 8192)) x + α * (bandGain (w % 8192) + knotPhi (bandKnot (w % 8192) + 1) x))
  have h0 := knotPhi_slope h.1 two_pos x
  --> h0 : knotPhi (bandKnot (w % 8192) + 0) (x + 1) ≤ knotPhi (bandKnot (w % 8192) + 0) x ∧ knotPhi (bandKnot (w % 8192) + 0) x ≤ knotPhi (bandKnot (w % 8192) + 0) (x + 1) + bandSlope (w % 8192)
  have h1 := knotPhi_slope h.1 one_lt_two x
  --> h1 : knotPhi (bandKnot (w % 8192) + 1) (x + 1) ≤ knotPhi (bandKnot (w % 8192) + 1) x ∧ knotPhi (bandKnot (w % 8192) + 1) x ≤ knotPhi (bandKnot (w % 8192) + 1) (x + 1) + bandSlope (w % 8192)
  rw [add_zero] at h0
  --> h0 : knotPhi (bandKnot (w % 8192)) (x + 1) ≤ knotPhi (bandKnot (w % 8192)) x ∧ knotPhi (bandKnot (w % 8192)) x ≤ knotPhi (bandKnot (w % 8192)) (x + 1) + bandSlope (w % 8192)
  constructor <;> linarith [k.le h0.1 h1.1, k.le h0.2 h1.2, e x, e (x + 1)]

theorem near : min (bandNear (w % 8192) 0) (bandNear (w % 8192) 1) ≤ rowPhi w 0 + rowPhi w 1 ∧
    rowPhi w 0 + rowPhi w 1 ≤ max (bandNear (w % 8192) 0) (bandNear (w % 8192) 1) := by
  obtain ⟨α, k, -, e⟩ := h.frac
  --> α : ℝ;  k : Frac α
  --> e : ∀ (x : ℕ), rowPhi w x = bandConst (w % 8192) + ((1 - α) * knotPhi (bandKnot (w % 8192)) x + α * (bandGain (w % 8192) + knotPhi (bandKnot (w % 8192) + 1) x))
  rw [show rowPhi w 0 + rowPhi w 1 = (1 - α) * bandNear (w % 8192) 0 + α * bandNear (w % 8192) 1 by simp [e, bandNear]; ring]
  --> ⊢ … ≤ (1 - α) * bandNear (w % 8192) 0 + α * bandNear (w % 8192) 1 ∧ (1 - α) * bandNear (w % 8192) 0 + α * bandNear (w % 8192) 1 ≤ …
  exact ⟨le_trans (by linarith) (k.le (min_le_left ..) (min_le_right (bandNear (w % 8192) 0) _)),
    (k.le (le_max_left _ (bandNear (w % 8192) 1)) (le_max_right (bandNear (w % 8192) 0) _)).trans (by linarith)⟩

theorem peak : 256 * rowPhi w x + spotLog (bandDeg (w % 8192)) (spotOf x) + 16384 ≤ bandPeak (w % 8192) (spotOf x) := by
  obtain ⟨α, k, -, e⟩ := h.frac
  --> α : ℝ;  k : Frac α
  --> e : ∀ (x : ℕ), rowPhi w x = bandConst (w % 8192) + ((1 - α) * knotPhi (bandKnot (w % 8192)) x + α * (bandGain (w % 8192) + knotPhi (bandKnot (w % 8192) + 1) x))
  obtain ⟨hb, hx, -⟩ := spotOf_spec x
  --> hb : spotOf x ≤ SpotLast;  hx : spotAt (spotOf x) ≤ x
  grw [← bandPeak_ok _ h.1 _ (Nat.lt_succ_of_le hb), bandTop, e, (knotEnd_eq hb).1, (knotEnd_eq hb).1,
    ← knotPhi_anti h.1 one_lt_two hx, ← show knotPhi (bandKnot _) _ ≤ knotPhi (bandKnot _) _ from knotPhi_anti h.1 two_pos hx]
  --> ⊢ 256 * (bandConst (w % 8192) + ((1 - α) * knotPhi (bandKnot (w % 8192)) x + α * (bandGain (w % 8192) + knotPhi (bandKnot (w % 8192) + 1) x))) + … + 16384 ≤ 256 * (bandConst (w % 8192) + max (knotPhi (bandKnot (w % 8192)) x) (bandGain (w % 8192) + knotPhi (bandKnot (w % 8192) + 1) x)) + ↑(spotLog (bandDeg (w % 8192)) (spotOf x) + 16384)
  generalize knotPhi (bandKnot _) x = a, bandGain _ + _ = b
  --> a b : ℝ
  --> ⊢ 256 * (bandConst (w % 8192) + ((1 - α) * a + α * b)) + … + 16384 ≤ 256 * (bandConst (w % 8192) + max a b) + …
  push_cast
  --> ⊢ … ≤ … + (↑(spotLog (bandDeg (w % 8192)) (spotOf x)) + 16384)
  linarith [k.le (le_max_left a b) (le_max_right a b)]

theorem step : let O := exp (rowPhi w (x + 1) - rowPhi w x); let I := exp (rowPhi w (x - 1 : ℤ).natAbs - rowPhi w x)
    8388608 * O ≤ tiltOut w x ∧ 8388608 * I + tiltOut w x ≤ tiltBoth w x ∧ tiltBoth w x ≤ bandMost (w % 8192) ∧
      max (I + O) (tiltBoth w x / 8388608 - 2 * stepSlack) ≤ 2 + 4 * bandDeg (w % 8192) * rise (w % 8192) x := by
  obtain ⟨α, ha, ea, e⟩ := h.frac
  --> α : ℝ;  ha : Frac α;  ea : α = ↑(w / 8192) / ↑(bandRows (w % 8192))
  --> e : ∀ (x : ℕ), rowPhi w x = bandConst (w % 8192) + ((1 - α) * knotPhi (bandKnot (w % 8192)) x + α * (bandGain (w % 8192) + knotPhi (bandKnot (w % 8192) + 1) x))
  obtain ⟨hg, hk⟩ := h
  --> hg : w % 8192 < BandCount;  hk : w / 8192 < bandRows (w % 8192)
  intro O I
  --> O I : ℝ
  --> ⊢ 8388608 * O ≤ ↑(tiltOut w x) ∧ 8388608 * I + ↑(tiltOut w x) ≤ ↑(tiltBoth w x) ∧ tiltBoth w x ≤ bandMost (w % 8192) ∧ max (I + O) (↑(tiltBoth w x) / 8388608 - 2 * stepSlack) ≤ 2 + 4 * ↑(bandDeg (w % 8192)) * rise (w % 8192) x
  simp only [tiltOut_eq, show tiltBoth w x = bandBoth (w % 8192) (spotOf x) from rfl]
  generalize w % 8192 = g, w / 8192 = k at *
  --> g k : ℕ;  ea : α = ↑k / ↑(bandRows g)
  --> e : ∀ (x : ℕ), rowPhi w x = bandConst g + ((1 - α) * knotPhi (bandKnot g) x + α * (bandGain g + knotPhi (bandKnot g + 1) x))
  --> hg : g < BandCount;  hk : k < bandRows g  ⊢ (long)
  have hi : spotOff (spotOf x) x ≤ spotGap (spotOf x) := min_le_right ..
  have he := frac_div hi
  --> he : Frac (↑(spotOff (spotOf x) x) / ↑(spotGap (spotOf x)))  ⊢ (long)
  have L (a b) := lerpNat_spec a b hi
  --> L : ∀ (a b : ℕ), (1 - ↑(spotOff (spotOf x) x) / ↑(spotGap (spotOf x))) * ↑a + ↑(spotOff (spotOf x) x) / ↑(spotGap (spotOf x)) * ↑b - 1 ≤ ↑(lerpNat a b (spotOff (spotOf x) x) (spotGap (spotOf x))) ∧ ↑(lerpNat a b (spotOff (spotOf x) x) (spotGap (spotOf x))) ≤ (1 - ↑(spotOff (spotOf x) x) / ↑(spotGap (spotOf x))) * ↑a + ↑(spotOff (spotOf x) x) / ↑(spotGap (spotOf x)) * ↑b + 1
  --> ⊢ (long)
  have ei : (spotOff (spotOf x) x : ℝ) = spotOff (spotOf x) x / spotGap (spotOf x) * spotGap (spotOf x) :=
    (div_mul_cancel_of_imp (by norm_cast; omega)).symm
  generalize (spotOff (spotOf x) x / spotGap (spotOf x) : ℝ) = η at *
  --> η : ℝ;  he : Frac η;  L : ∀ (a b : ℕ), (1 - η) * ↑a + η * ↑b - 1 ≤ … ∧ … ≤ (1 - η) * ↑a + η * ↑b + 1
  --> ei : ↑(spotOff (spotOf x) x) = η * ↑(spotGap (spotOf x))  ⊢ (long)
  have hz : α = 0 ∨ bandLate g = bandKnot g + 1 := by
    have := bandLen_ok g hg
    --> this : 0 < bandLen g ∧ 0 < bandMul g ∧ (bandMul g = 1 ∨ 1048576 < bandLen g) ∧ bandDepth g < 65536 ∧ (2 * Steps ≤ g ∨ bandLen g = 1 ∧ bandSlope g = 0 ∧ bandGain g = 0)
    by_cases l : bandLen g = 1
    --> l : bandLen g = 1
    · simp [ea, show k = 0 by rw [bandRows, l] at hk; /-> hk : k < 1 * bandMul g -/ omega]
    --> l : ¬bandLen g = 1
    · right; unfold bandLate; /-> ⊢ bandKnot g + min (bandLen g - 1) 1 = bandKnot g + 1 -/ omega
  have J (f : ℕ → ℕ → ℝ) : exp (blend α η (bandKnot g) (bandLate g) f) ≤ blend α η (bandKnot g) (bandLate g) fun v y => exp (f v y) :=
    (ha.exp ..).trans (ha.le (he.exp ..) (he.exp ..))
  have hO : O ≤ blend α η (bandKnot g) (bandLate g) (knotRatio · (spotOf x) · 1) ∧ I ≤ blend α η (bandKnot g) (bandLate g) (knotRatio · (spotOf x) · 0) := by
    constructor <;> refine (congrArg exp ?_).trans_le (J _) <;> rcases hz with hz | hz <;>
      simp [e, blend, hz, (knotPhi_succ _ x).1, knotPhi_pred, knotStep_eq, ei] <;> ring
  have hb := Nat.lt_succ_of_le (spotOf_spec x).1
  --> hb : spotOf x < SpotLast.succ  ⊢ (long)
  have C := cell_ok hg hb
  --> C : ∀ y < 2, edgeOk g (spotOf x) y (bandGain g - bandBow g (spotOf x)) = 1  ⊢ (long)
  rw [rise, knotPhi_eq ei, knotPhi_eq ei]
  generalize spotOf x = b at *
  --> b : ℕ;  hi : spotOff b x ≤ spotGap b
  --> L : ∀ (a b_1 : ℕ), (1 - η) * ↑a + η * ↑b_1 - 1 ≤ ↑(lerpNat a b_1 (spotOff b x) (spotGap b)) ∧ ↑(lerpNat a b_1 (spotOff b x) (spotGap b)) ≤ (1 - η) * ↑a + η * ↑b_1 + 1
  --> ei : ↑(spotOff b x) = η * ↑(spotGap b)
  --> hO : (O ≤ blend α η (bandKnot g) (bandLate g) fun x1 x2 => knotRatio x1 b x2 1) ∧ I ≤ blend α η (bandKnot g) (bandLate g) fun x1 x2 => knotRatio x1 b x2 0
  --> hb : b < SpotLast.succ;  C : ∀ y < 2, edgeOk g b y (bandGain g - bandBow g b) = 1  ⊢ (long)
  have hN : (0 : ℝ) < bandRows g := mod_cast hk.pos
  have hn : (0 : ℝ) < bandDeg g := mod_cast (bandDeg_spec hg).1
  simp only [edgeOk, ite_eq_left_iff, zero_ne_one, imp_false, not_not, bandNeed, bandTime_eq] at C
  push_cast at C
  have B6 : -bandBow g b ≤ η * (1 - η) / 2 * spotGap b ^ 2 * (knotCurve (bandKnot g + 1) b - knotCurve (bandKnot g) b) := by
    obtain ⟨_, _⟩ := he
    --> left✝ : 0 ≤ η;  right✝ : 0 ≤ 1 - η
    grw [← neg_abs_le (knotCurve .. - _), bandBow]
    --> ⊢ -(|knotCurve (bandKnot g + 1) b - knotCurve (bandKnot g) b| * ↑(spotGap b) ^ 2 * 0.125) ≤ η * (1 - η) / 2 * ↑(spotGap b) ^ 2 * -|knotCurve (bandKnot g + 1) b - knotCurve (bandKnot g) b|
    linarith only [show 0 ≤ (η - 1 / 2) ^ 2 * spotGap b ^ 2 * |knotCurve (bandKnot g + 1) b - knotCurve (bandKnot g) b| by positivity]
  generalize bandKnot g = v, bandLate g = z at *
  --> v z : ℕ
  --> e : ∀ (x : ℕ), rowPhi w x = bandConst g + ((1 - α) * knotPhi v x + α * (bandGain g + knotPhi (v + 1) x))
  --> hz : α = 0 ∨ z = v + 1
  --> J : ∀ (f : ℕ → ℕ → ℝ), rexp (blend α η v z f) ≤ blend α η v z fun v y => rexp (f v y)
  --> hO : (O ≤ blend α η v z fun x1 x2 => knotRatio x1 b x2 1) ∧ I ≤ blend α η v z fun x1 x2 => knotRatio x1 b x2 0
  --> B6 : -bandBow g b ≤ η * (1 - η) / 2 * ↑(spotGap b) ^ 2 * (knotCurve (v + 1) b - knotCurve v b)
  --> ⊢ (long)
  have B (f f') := @blend_le v z α η f f' ha he
  --> B : ∀ (f f' : ℕ → ℕ → ℝ), (∀ y < 2, f v y ≤ f' v y ∧ f z y ≤ f' z y) → blend α η v z f ≤ blend α η v z f'
  --> ⊢ (long)
  have B1 := B (8388608 * knotRatio · b · 1 + 2) (knotOut · b ·) fun y hy => by have := C y hy; /-> y : ℕ;  hy : y < 2  ⊢ 8388608 * knotRatio v b y 1 + 2 ≤ ↑(knotOut v b y) ∧ 8388608 * knotRatio z b y 1 + 2 ≤ ↑(knotOut z b y) -/ tauto
  --> B1 : (blend α η v z fun x1 x2 => 8388608 * knotRatio x1 b x2 1 + 2) ≤ blend α η v z fun x1 x2 => ↑(knotOut x1 b x2)
  --> ⊢ (long)
  have B2 := B (fun v y => 8388608 * knotRatio v b y 0 + (knotOut v b y + 2)) (fun _ _ => bandBoth g b) fun y hy => (C y hy).2.2.2
  --> B2 : (blend α η v z fun v y => 8388608 * knotRatio v b y 0 + (↑(knotOut v b y) + 2)) ≤ blend α η v z fun x x_1 => ↑(bandBoth g b)
  --> ⊢ (long)
  have l0 := L (knotOut v b 0) (knotOut v b 1)
  --> l0 : (1 - η) * ↑(knotOut v b 0) + η * ↑(knotOut v b 1) - 1 ≤ ↑(lerpNat (knotOut v b 0) (knotOut v b 1) (spotOff b x) (spotGap b)) ∧ ↑(lerpNat (knotOut v b 0) (knotOut v b 1) (spotOff b x) (spotGap b)) ≤ (1 - η) * ↑(knotOut v b 0) + η * ↑(knotOut v b 1) + 1
  --> ⊢ (long)
  have l1 := L (knotOut z b 0) (knotOut z b 1)
  --> l1 : (1 - η) * ↑(knotOut z b 0) + η * ↑(knotOut z b 1) - 1 ≤ ↑(lerpNat (knotOut z b 0) (knotOut z b 1) (spotOff b x) (spotGap b)) ∧ ↑(lerpNat (knotOut z b 0) (knotOut z b 1) (spotOff b x) (spotGap b)) ≤ (1 - η) * ↑(knotOut z b 0) + η * ↑(knotOut z b 1) + 1
  --> ⊢ (long)
  generalize lerpNat (knotOut v b 0) _ _ _ = p, lerpNat (knotOut z b 0) _ _ _ = q at *
  --> p q : ℕ;  l0 : … ≤ ↑p ∧ ↑p ≤ …;  l1 : … ≤ ↑q ∧ ↑q ≤ …  ⊢ (long)
  have l := ea ▸ lerpNat_spec p q hk.le
  --> l : (1 - α) * ↑p + α * ↑q - 1 ≤ ↑(lerpNat p q k (bandRows g)) ∧ ↑(lerpNat p q k (bandRows g)) ≤ (1 - α) * ↑p + α * ↑q + 1
  --> ⊢ (long)
  unfold blend at hO B1 B2
  refine ⟨by linarith [ha.le l0.1 l1.1], by linarith [ha.le l0.2 l1.2], (cellFix_ok g hg b hb).2, ?_⟩
  --> ⊢ max (I + O) (↑(bandBoth g b) / 8388608 - 2 * stepSlack) ≤ 2 + 4 * ↑(bandDeg g) * ((bandGain g + ((1 - η) * knotEnd (v + 1) b 0 + η * knotEnd (v + 1) b 1 + η * (1 - η) / 2 * ↑(spotGap b) ^ 2 * knotCurve (v + 1) b) - ((1 - η) * knotEnd v b 0 + η * knotEnd v b 1 + η * (1 - η) / 2 * ↑(spotGap b) ^ 2 * knotCurve v b)) / ↑(bandRows g))
  set u := fun y => max (max (knotRatio v b y 0 + knotRatio v b y 1) (knotRatio z b y 0 + knotRatio z b y 1)) (bandBoth g b / 8388608 - 2 * stepSlack)
  have B3 := B (fun v y => knotRatio v b y 0 + knotRatio v b y 1) (fun _ => u) (by simp [u])
  --> B3 : (blend α η v z fun v y => knotRatio v b y 0 + knotRatio v b y 1) ≤ blend α η v z fun x => u
  unfold blend at B3
  --> B3 : (1 - α) * ((1 - η) * (fun v y => …) v 0 + η * (fun v y => knotRatio v b y 0 + knotRatio v b y 1) v 1) + α * ((1 - η) * (fun v y => knotRatio v b y 0 + knotRatio v b y 1) z 0 + η * (fun v y => knotRatio v b y 0 + knotRatio v b y 1) z 1) ≤ (1 - α) * ((1 - η) * (fun x => u) v 0 + η * (fun x => u) v 1) + α * ((1 - η) * (fun x => u) z 0 + η * (fun x => u) z 1)
  have B4 : _ ≤ _ * u 0 + _ * u 1 := he.le (le_max_right ..) (le_max_right ..)
  --> B4 : (1 - η) * (↑(bandBoth g b) / 8388608 - 2 * stepSlack) + η * (↑(bandBoth g b) / 8388608 - 2 * stepSlack) ≤ (1 - η) * u 0 + η * u 1
  refine le_trans (b := (1 - η) * u 0 + η * u 1) (max_le (by linarith) (by linarith)) ?_
  --> ⊢ (1 - η) * u 0 + η * u 1 ≤ …
  have B5 : _ * (_ * (u 0 - 2) / _ + _ - _) + _ * (_ * (u 1 - 2) / _ + _ - _) ≤ _ := he.le (C 0 two_pos).1 (C 1 one_lt_two).1
  --> B5 : (1 - η) * (↑(bandRows g) * (u 0 - 2) / (4 * ↑(bandDeg g)) + knotEnd v b 0 - knotEnd (v + 1) b 0) + η * (↑(bandRows g) * (u 1 - 2) / (4 * ↑(bandDeg g)) + knotEnd v b 1 - knotEnd (v + 1) b 1) ≤ (1 - η) * (bandGain g - bandBow g b) + η * (bandGain g - bandBow g b)
  rw [← sub_le_iff_le_add', ← mul_div_assoc, le_div_iff₀ hN, ← div_le_iff₀' (by positivity)]
  --> ⊢ ((1 - η) * u 0 + η * u 1 - 2) * ↑(bandRows g) / (4 * ↑(bandDeg g)) ≤ … - …
  linear_combination B5 + B6

end IsRow

theorem bandRows_pos (hg : g < BandCount) : 0 < bandRows g := Nat.mul_pos (bandLen_ok g hg).1 (bandLen_ok g hg).2.1

theorem lt_rows (hg : g < BandCount) (h : j < bandLen g) : j < bandRows g := h.trans_le (Nat.le_mul_of_pos_right _ (bandLen_ok g hg).2.1)

theorem row_split (hg : g < BandCount) (j : ℕ) : (j * 8192 + g) % 8192 = g ∧ (j * 8192 + g) / 8192 = j := by
  have := towers_ok.2.2.1; /-> this : BandCount < 8192 -/ omega

theorem isRow_mk (hg : g < BandCount) (hj : j < bandRows g) : IsRow (j * 8192 + g) := by
  simp only [IsRow, row_split hg, hg, hj, and_self]

theorem row_pred (hg : g < BandCount) (hj : j < bandRows g) (e : i + 1 = rowIndex g + j) :
    ∃ a < BandCount, bandDeg a = bandDeg g ∧ ∃ b < bandRows a, i = rowIndex a + b ∧ rowNext (b * 8192 + a) = j * 8192 + g ∧
      rowPrev (j * 8192 + g) = b * 8192 + a ∧ ∀ x, rowPhi (j * 8192 + g) x = rowPhi (b * 8192 + a) x + rise a x := by
  have := towers_ok.2.2.1
  --> this : BandCount < 8192
  rcases j with _ | j
  --> hj : 0 < bandRows g;  e : i + 1 = rowIndex g + 0
  --> ⊢ ∃ a < BandCount, bandDeg a = bandDeg g ∧ ∃ b < bandRows a, i = rowIndex a + b ∧ rowNext (b * 8192 + a) = 0 * 8192 + g ∧ rowPrev (0 * 8192 + g) = b * 8192 + a ∧ ∀ (x : ℕ), rowPhi (0 * 8192 + g) x = rowPhi (b * 8192 + a) x + rise a x
  · have h := bandDeg_spec hg
    --> h : 0 < bandDeg g ∧ bandDeg g < 10 ∧ towerStart (bandDeg g) ≤ g ∧ g < towerStart (bandDeg g + 1) ∧ (g < 2 * Steps ↔ bandDeg g = 1)
    have l : towerStart (bandDeg g) < g := by by_contra! l; /-> l : g ≤ towerStart (bandDeg g)  ⊢ False -/ simp [rowIndex, l] at e
    obtain ⟨a, rfl⟩ := Nat.exists_eq_add_one.2 l.pos
    --> a : ℕ;  hg : a + 1 < BandCount;  hj : 0 < bandRows (a + 1);  e : i + 1 = rowIndex (a + 1) + 0
    --> h : 0 < bandDeg (a + 1) ∧ bandDeg (a + 1) < 10 ∧ towerStart (bandDeg (a + 1)) ≤ a + 1 ∧ a + 1 < towerStart (bandDeg (a + 1) + 1) ∧ (a + 1 < 2 * Steps ↔ bandDeg (a + 1) = 1)
    --> l : towerStart (bandDeg (a + 1)) < a + 1
    --> ⊢ ∃ a_1 < BandCount, bandDeg a_1 = bandDeg (a + 1) ∧ ∃ b < bandRows a_1, i = rowIndex a_1 + b ∧ rowNext (b * 8192 + a_1) = 0 * 8192 + (a + 1) ∧ rowPrev (0 * 8192 + (a + 1)) = b * 8192 + a_1 ∧ ∀ (x : ℕ), rowPhi (0 * 8192 + (a + 1)) x = rowPhi (b * 8192 + a_1) x + rise a_1 x
    replace l := Nat.le_of_lt_succ l
    --> l : towerStart (bandDeg (a + 1)) ≤ a
    obtain ⟨ha, d⟩ := bandDeg_eq h.2.1 ⟨l, by omega⟩
    --> ha : a < BandCount;  d : bandDeg a = bandDeg (a + 1)
    obtain ⟨b, hb⟩ := Nat.exists_eq_add_one.2 (bandRows_pos ha)
    --> b : ℕ;  hb : bandRows a = b + 1
    rw [rowIndex, sum_Ico_succ_top l] at e
    --> e : i + 1 = ∑ k ∈ Ico (towerStart (bandDeg (a + 1))) a, bandRows k + bandRows a + 0
    refine ⟨a, ha, d, b, by omega, by rw [rowIndex, d]; omega, ?_, by grind [rowPrev], fun x => ?_⟩ <;>
      simp only [rowNext, rowPhi_eq, row_split ha, row_split hg]
    --> ⊢ (if b + 1 < bandRows a then b * 8192 + a + 8192 else a + 1) = 0 * 8192 + (a + 1)
    · simp [hb]
    --> x : ℕ
    --> ⊢ bandConst (a + 1) + knotPhi (bandKnot (a + 1)) x + ↑0 * rise (a + 1) x = bandConst a + knotPhi (bandKnot a) x + ↑b * rise a x + rise a x
    simp [bandConst, d, Nat.succ_sub l, sum_range_succ, l, rise, hb, bandKnot, add_right_comm a 1]
    field
  --> hj : j + 1 < bandRows g;  e : i + 1 = rowIndex g + (j + 1)
  --> ⊢ ∃ a < BandCount, bandDeg a = bandDeg g ∧ ∃ b < bandRows a, i = rowIndex a + b ∧ rowNext (b * 8192 + a) = (j + 1) * 8192 + g ∧ rowPrev ((j + 1) * 8192 + g) = b * 8192 + a ∧ ∀ (x : ℕ), rowPhi ((j + 1) * 8192 + g) x = rowPhi (b * 8192 + a) x + rise a x
  · refine ⟨g, hg, rfl, j, by omega, by omega, ?_, by grind [rowPrev], fun x => ?_⟩ <;>
      simp only [rowNext, rowPhi_eq, row_split hg] <;> grind

theorem rowCode_succ : rowCode tw (i + 1) = rowNext (rowCode tw i) := by rw [rowCode]; /-> ⊢ (if i + 1 = 0 then towerStart tw else rowNext (rowCode tw (i + 1 - 1))) = rowNext (rowCode tw i) -/ rfl

theorem rowCode_zero : rowCode tw 0 = towerStart tw := by rw [rowCode]; /-> ⊢ (if 0 = 0 then towerStart tw else rowNext (rowCode tw (0 - 1))) = towerStart tw -/ rfl

theorem rowCode_eq (hg : g < BandCount) (hj : j < bandRows g) (e : i = rowIndex g + j) : rowCode (bandDeg g) i = j * 8192 + g := by
  induction i generalizing g j with
  | zero =>
    --> e : 0 = rowIndex g + j  ⊢ rowCode (bandDeg g) 0 = j * 8192 + g
    have := sum_eq_zero_iff.1 (show rowIndex g = 0 by omega) (towerStart (bandDeg g))
    --> this : towerStart (bandDeg g) ∈ Ico (towerStart (bandDeg g)) g → bandRows (towerStart (bandDeg g)) = 0
    have := bandDeg_spec hg
    --> this : 0 < bandDeg g ∧ bandDeg g < 10 ∧ towerStart (bandDeg g) ≤ g ∧ g < towerStart (bandDeg g + 1) ∧ (g < 2 * Steps ↔ bandDeg g = 1)
    have := @bandRows_pos (towerStart (bandDeg g)) _
    --> this : towerStart (bandDeg g) < BandCount → 0 < bandRows (towerStart (bandDeg g))
    rw [rowCode_zero]; /-> ⊢ towerStart (bandDeg g) = j * 8192 + g -/ grind
  | succ i ih =>
    --> ih : ∀ {g j : ℕ}, g < BandCount → j < bandRows g → i = rowIndex g + j → rowCode (bandDeg g) i = j * 8192 + g
    --> e : i + 1 = rowIndex g + j  ⊢ rowCode (bandDeg g) (i + 1) = j * 8192 + g
    obtain ⟨a, ha, d, b, hb, e, h, -⟩ := row_pred hg hj e
    --> a : ℕ;  ha : a < BandCount;  d : bandDeg a = bandDeg g;  b : ℕ;  hb : b < bandRows a
    --> e : i = rowIndex a + b;  h : rowNext (b * 8192 + a) = j * 8192 + g
    rw [rowCode_succ, ← d, ih ha hb e, h]

theorem Has.pred (h : Has tw (i + 1)) : Has tw i ∧ rowPrev (rowCode tw (i + 1)) = rowCode tw i ∧
    ∀ x, rowPhi (rowCode tw (i + 1)) x = rowPhi (rowCode tw i) x + rise (rowCode tw i % 8192) x := by
  obtain ⟨g, hg, rfl, j, hj, e⟩ := h
  --> g : ℕ;  hg : g < BandCount;  j : ℕ;  hj : j < bandRows g;  e : i + 1 = rowIndex g + j
  --> ⊢ Has (bandDeg g) i ∧ rowPrev (rowCode (bandDeg g) (i + 1)) = rowCode (bandDeg g) i ∧ ∀ (x : ℕ), rowPhi (rowCode (bandDeg g) (i + 1)) x = rowPhi (rowCode (bandDeg g) i) x + rise (rowCode (bandDeg g) i % 8192) x
  obtain ⟨a, ha, d, b, hb, e', -, h⟩ := row_pred hg hj e
  --> a : ℕ;  ha : a < BandCount;  d : bandDeg a = bandDeg g;  b : ℕ;  hb : b < bandRows a
  --> e' : i = rowIndex a + b
  --> h : rowPrev (j * 8192 + g) = b * 8192 + a ∧ ∀ (x : ℕ), rowPhi (j * 8192 + g) x = rowPhi (b * 8192 + a) x + rise a x
  exact ⟨⟨a, ha, d, b, hb, e'⟩, by rwa [rowCode_eq hg hj e, ← d, rowCode_eq ha hb e', (row_split ha b).1]⟩

theorem Has.mono (h : Has tw i) (l : j ≤ i) : Has tw j := Nat.decreasingInduction (fun _ _ h => h.pred.1) h l

theorem Has.row (h : Has tw i) : IsRow (rowCode tw i) ∧ bandDeg (rowCode tw i % 8192) = tw := by
  obtain ⟨g, hg, rfl, j, hj, e⟩ := h
  --> g : ℕ;  hg : g < BandCount;  j : ℕ;  hj : j < bandRows g;  e : i = rowIndex g + j
  --> ⊢ IsRow (rowCode (bandDeg g) i) ∧ bandDeg (rowCode (bandDeg g) i % 8192) = bandDeg g
  rw [rowCode_eq hg hj e, (row_split hg j).1]
  --> ⊢ IsRow (j * 8192 + g) ∧ bandDeg g = bandDeg g
  exact ⟨isRow_mk hg hj, rfl⟩

theorem Has.start (h : Has tw i) : 0 < tw ∧ tw < 10 ∧ towerStart tw < BandCount ∧ rowCode tw 0 % 8192 = towerStart tw := by
  obtain ⟨g, hg, rfl, -⟩ := h
  --> g : ℕ;  hg : g < BandCount
  --> ⊢ 0 < bandDeg g ∧ bandDeg g < 10 ∧ towerStart (bandDeg g) < BandCount ∧ rowCode (bandDeg g) 0 % 8192 = towerStart (bandDeg g)
  have := bandDeg_spec hg
  --> this : 0 < bandDeg g ∧ bandDeg g < 10 ∧ towerStart (bandDeg g) ≤ g ∧ g < towerStart (bandDeg g + 1) ∧ (g < 2 * Steps ↔ bandDeg g = 1)
  have := towers_ok.2.2.1
  --> this : BandCount < 8192
  rw [rowCode_zero]; /-> ⊢ 0 < bandDeg g ∧ bandDeg g < 10 ∧ towerStart (bandDeg g) < BandCount ∧ towerStart (bandDeg g) % 8192 = towerStart (bandDeg g) -/ omega

theorem Has.spotLog_le (h : Has tw 0) (x : ℕ) : -(spotLog tw (spotOf x) / 256) ≤ rowPhi (rowCode tw 0) x := by
  obtain ⟨-, ht, hg, e⟩ := h.start
  --> ht : tw < 10;  hg : towerStart tw < BandCount;  e : rowCode tw 0 % 8192 = towerStart tw
  have d := e ▸ h.row.2
  --> d : bandDeg (towerStart tw) = tw
  obtain ⟨hb, -, hx⟩ := spotOf_spec x
  --> hb : spotOf x ≤ SpotLast;  hx : spotOf x < SpotLast → x < spotAt (spotOf x + 1)
  grw [(spotLog_ok tw ht _ (Nat.lt_succ_of_le hb)).resolve_left hg.not_ge, rowPhi_eq, e,
    show rowCode tw 0 / 8192 = 0 by rw [rowCode_zero] at *; /-> e : towerStart tw % 8192 = towerStart tw  ⊢ towerStart tw / 8192 = 0 -/ omega]
  --> ⊢ knotBase (towerStart tw + tw) (spotOf x + 1) ≤ bandConst (towerStart tw) + knotPhi (bandKnot (towerStart tw)) x + ↑0 * rise (towerStart tw) x
  obtain l | l := hb.eq_or_lt
  --> l : spotOf x = SpotLast
  · simp [bandConst, bandKnot, d, knotPhi, l, knotBase_succ, knotDrop, knotCurve, knotSlope, spots_ok.2.2.1.pos.ne']
  --> l : spotOf x < SpotLast
  simpa [bandConst, bandKnot, d, (knotEnd_eq hb).2] using
    knotPhi_anti hg two_pos (show x ≤ spotAt (spotOf x) + spotGap (spotOf x) by unfold spotGap; /-> ⊢ x ≤ spotAt (spotOf x) + (spotAt (spotOf x + 1) - spotAt (spotOf x) - 1) -/ omega)

theorem rowPhi_flat (hg : g < BandCount) (hs : bandSlope g = 0) (h : bandGain g = 0) : rowPhi (j * 8192 + g) x = bandConst g := by
  have H (z) (hz : z < 2) : knotPhi (bandKnot g + z) x = 0 := by
    induction x with
    --> ⊢ knotPhi (bandKnot g + z) 0 = 0
    | zero => simp [knotPhi, show spotOf 0 = 0 from spotOf_eq (by simp [spots_ok.1, spots_ok.2.1]), spotOff, knotDrop, knotBase]
    --> ih : knotPhi (bandKnot g + z) x = 0  ⊢ knotPhi (bandKnot g + z) (x + 1) = 0
    | succ x ih => linarith [knotPhi_slope hg hz x]
  simp only [rowPhi_eq, row_split hg, rise, H 1 one_lt_two, show knotPhi (bandKnot g) x = 0 from H 0 two_pos, h]
  --> ⊢ bandConst g + 0 + ↑j * ((0 + 0 - 0) / ↑(bandRows g)) = bandConst g
  simp

end

end W.Est
end

section -- W.Paths
/-! # Weighted paths of configurations, and their reversal -/

namespace W.Est

open Finset SD Function

noncomputable section

abbrev Sites := Finset Site

abbrev Moves := Sites → Multiset (ℝ × Sites)

variable {ι : Type} {K K' L L' : Moves} {A B : Sites} {Φ Ψ : ℝ → Fock} {φ ψ : Fock} {a : ℝ} {σ : Site → Site}

def app (K : Moves) (A : Sites) (Φ : ℝ → Fock) : ℝ := ((K A).map fun p => Φ p.1 p.2).sum

def stay : Moves := fun A => {(1, A)}

def seq (K L : Moves) : Moves := fun A => (K A).bind fun p => (L p.2).map fun q => (p.1 * q.1, q.2)

def op (K : Moves) (φ : Fock) : Fock := fun A => app K A fun w B => w * φ B

@[simp] theorem app_stay : app stay A Φ = Φ 1 A := by simp [app, stay]

@[simp] theorem app_seq : app (seq K L) A Φ = app K A fun w B => app L B fun v => Φ (w * v) := by
  simp [app, seq, Multiset.map_bind]

@[simp] theorem app_zero : app K A (fun _ _ => 0) = 0 := by simp [app]

theorem add_app : app (K + L) A Φ = app K A Φ + app L A Φ := by simp [app]

theorem mul_app : a * app K A Φ = app K A fun w B => a * Φ w B := Multiset.sum_map_mul_left.symm

theorem app_congr (h : ∀ w B, Φ w B = Ψ w B) : app K A Φ = app K A Ψ := by simp [app, h]

theorem app_mono (h : ∀ w B, Φ w B ≤ Ψ w B) : app K A Φ ≤ app K A Ψ := Multiset.sum_map_le_sum_map _ _ fun _ _ => h ..

theorem hasSum_app {F : ι → ℝ → Fock} (h : ∀ w B, HasSum (F · w B) (Φ w B)) : HasSum (fun i => app K A (F i)) (app K A Φ) := by
  unfold app
  --> ⊢ HasSum (fun i => (Multiset.map (fun p => F i p.1 p.2) (K A)).sum) (Multiset.map (fun p => Φ p.1 p.2) (K A)).sum
  induction K A using Multiset.induction with
  --> ⊢ HasSum (fun i => (Multiset.map (fun p => F i p.1 p.2) 0).sum) (Multiset.map (fun p => Φ p.1 p.2) 0).sum
  | empty => simp
  --> p : ℝ × Sites;  s✝ : Multiset (ℝ × Sites)
  --> ih : HasSum (fun i => (Multiset.map (fun p => F i p.1 p.2) s✝).sum) (Multiset.map (fun p => Φ p.1 p.2) s✝).sum
  --> ⊢ HasSum (fun i => (Multiset.map (fun p => F i p.1 p.2) (p ::ₘ s✝)).sum) (Multiset.map (fun p => Φ p.1 p.2) (p ::ₘ s✝)).sum
  | cons p _ ih => simpa using (h p.1 p.2).add ih

theorem hasSum_entry : HasSum (fun B => app K A fun w C => if C = B then Φ w B else 0) (app K A Φ) :=
  hasSum_app fun w B => (hasSum_ite_eq B _).congr_fun (by grind)

def Dual (K K' : Moves) : Prop := ∀ A B (f : ℝ → ℝ), f 0 = 0 →
  app K A (fun w C => if C = B then f w else 0) = app K' B fun w C => if C = A then f w else 0

def Symm (K : Moves) : Prop := ∀ σ, IsSym σ → ∀ A Φ, app K (image σ A) Φ = app K A fun w B => Φ w (B.image σ)

namespace Dual

variable (h : Dual K K')
include h

theorem seq (k : Dual L L') : Dual (seq K L) (seq L' K') := fun A B f hf => by
  --> ⊢ (app (Est.seq K L) A fun w C => if C = B then f w else 0) = app (Est.seq L' K') B fun w C => if C = A then f w else 0
  rw [app_seq, app_seq]
  --> ⊢ (app K A fun w B_1 => app L B_1 fun v C => if C = B then f (w * v) else 0) = app L' B fun w B => app K' B fun v C => if C = A then f (w * v) else 0
  refine hasSum_entry.unique (hasSum_entry.congr_fun fun C => ?_)
  --> C : Finset Site
  --> ⊢ (app K A fun w C_1 => if C_1 = C then app L C … else 0) = app L' B fun w C_1 => if C_1 = C then app K' C … else 0
  rw [h _ _ _ (by simp [hf]), ← k _ _ _ (by simp [hf])]
  --> ⊢ (app K' C fun w C_1 => if C_1 = A then … else 0) = app L C fun w C_1 => if C_1 = B then … else 0
  have H (p : Prop) [Decidable p] (K A Φ) : (if p then app K A Φ else 0) = app K A fun w B => if p then Φ w B else 0 := by
    split <;> simp
  simp only [fun w => k C B (fun v => f (w * v)) (by simpa), fun w => (h A C (fun v => f (w * v)) (by simpa)).symm]
  --> ⊢ (app K' C fun w C_1 => if C_1 = A then app L' B fun w_1 C_2 => if C_2 = C then f (w * w_1) else 0 else 0) = app L C fun w C_1 => if C_1 = B then app K A fun w_1 C_2 => if C_2 = C then f (w * w_1) else 0 else 0
  rw [k _ _ _ (by simp [hf]), ← h _ _ _ (by simp [hf])]
  --> ⊢ (app K A fun w C_1 => if C_1 = C then … else 0) = app L' B fun w C_1 => if C_1 = C then … else 0
  simp only [H]
  --> ⊢ (app K A fun w C_1 => app L' B fun w_1 B => if C_1 = C then if B = C then f (w * w_1) else 0 else 0) = app L' B fun w C_1 => app K A fun w_1 B => if C_1 = C then if B = C then f (w * w_1) else 0 else 0
  exact (Multiset.sum_map_sum_map ..).trans (by simp only [app, ← ite_and, and_comm, mul_comm])

theorem hasSum (s : Finset Sites) (F : ℝ → Sites → Fock) (h0 : ∀ A B, F 0 A B = 0) (hs : ∀ A ∉ s, ∀ w B, F w A B = 0) :
    HasSum (fun B => app K' B (F · · B)) (∑ A ∈ s, app K A (F · A)) :=
  (hasSum_sum fun _ _ => hasSum_entry).congr_fun fun B => by
    --> ⊢ (app K' B fun x1 x2 => F x1 x2 B) = ∑ i ∈ s, app K i fun w C => if C = B then F w i B else 0
    simp only [fun A => h A B (F · A B) (h0 A B)]
    --> ⊢ (app K' B fun x1 x2 => F x1 x2 B) = ∑ x ∈ s, app K' B fun w C => if C = x then F w x B else 0
    exact hasSum_entry.unique (hasSum_sum_of_ne_finset_zero fun A hA => by simp [hs A hA])

theorem hasSum_op (hφ : HasFiniteSupport φ) (ψ : Fock) : HasSum (fun B => op K' φ B * ψ B) (∑' A, φ A * op K ψ A) := by
  have hs (A) (hA : A ∉ Set.Finite.toFinset hφ) : φ A = 0 := by simpa using mt (Set.Finite.mem_toFinset hφ).2 hA
  rw [tsum_eq_sum (s := Set.Finite.toFinset hφ) fun A hA => by simp [hs A hA]]
  --> ⊢ HasSum (fun B => op K' φ B * ψ B) (∑ b ∈ Set.Finite.toFinset hφ, φ b * op K ψ b)
  convert h.hasSum _ (fun w A B => ψ B * (w * φ A)) (by simp) fun A hA => by simp [hs A hA]
  --> x✝ : Finset Site  ⊢ op K' φ x✝ * ψ x✝ = app K' x✝ fun x1 x2 => ψ x✝ * (x1 * φ x2)
  · rw [mul_comm, op, mul_app]
  --> x✝ : Finset Site;  a✝ : x✝ ∈ Set.Finite.toFinset hφ
  --> ⊢ φ x✝ * op K ψ x✝ = app K x✝ fun x B => ψ B * (x * φ x✝)
  · exact mul_app.trans (app_congr fun _ _ => by ring)

theorem fin (hφ : HasFiniteSupport φ) : HasFiniteSupport (op K' φ) :=
  ((h.hasSum_op hφ (op K' φ)⁻¹).summable.tendsto_cofinite_zero.eventually_ne zero_ne_one).mono
    fun _ k => by_contra fun e => k (mul_inv_cancel₀ e)

end Dual

def family (I : Sites → Finset ι) (w : ι → Fock) (T : ι → Sites → Sites) : Moves :=
  fun A => if 0 ∈ A then 0 else (I A).val.map fun i => (w i A, T i A)

section

variable {I : Sites → Finset ι} {w w' : ι → Fock} {T : ι → Sites → Sites}

theorem app_family : app (family I w T) A Φ = if 0 ∈ A then 0 else ∑ i ∈ I A, Φ (w i A) (T i A) := by
  unfold app family; /-> ⊢ (Multiset.map (fun p => Φ p.1 p.2) (if 0 ∈ A then 0 else Multiset.map (fun i => (w i A, T i A)) (I A).val)).sum = … -/ split <;> simp

theorem dual_family (r : ι → Sites → ι) (H : ∀ A, 0 ∉ A → ∀ i ∈ I A, 0 ∉ T i A ∧ r i A ∈ I (T i A) ∧
    T (r i A) (T i A) = A ∧ r (r i A) (T i A) = i ∧ w' (r i A) (T i A) = w i A) :
    Dual (family I w T) (family I w' T) := fun A B f _ => by
  --> ⊢ (app (family I w T) A fun w C => if C = B then f w else 0) = app (family I w' T) B fun w C => if C = A then f w else 0
  simp only [app_family, ← sum_filter]
  --> ⊢ (if 0 ∈ A then 0 else ∑ a ∈ I A with T a A = B, f (w a A)) = if 0 ∈ B then 0 else ∑ a ∈ I B with T a B = A, f (w' a B)
  have hA := H A
  --> hA : 0 ∉ A → ∀ i ∈ I A, 0 ∉ T i A ∧ r i A ∈ I (T i A) ∧ T (r i A) (T i A) = A ∧ r (r i A) (T i A) = i ∧ w' (r i A) (T i A) = w i A
  have hB := H B
  --> hB : 0 ∉ B → ∀ i ∈ I B, 0 ∉ T i B ∧ r i B ∈ I (T i B) ∧ T (r i B) (T i B) = B ∧ r (r i B) (T i B) = i ∧ w' (r i B) (T i B) = w i B
  clear H
  split_ifs
  --> h✝¹ : 0 ∈ A;  h✝ : 0 ∈ B  ⊢ 0 = 0
  · rfl
  --> h✝¹ : 0 ∈ A;  h✝ : 0 ∉ B  ⊢ 0 = ∑ a ∈ I B with T a B = A, f (w' a B)
  · exact (sum_eq_zero (by grind)).symm
  --> h✝¹ : 0 ∉ A;  h✝ : 0 ∈ B  ⊢ ∑ a ∈ I A with T a A = B, f (w a A) = 0
  · exact sum_eq_zero (by grind)
  --> h✝¹ : 0 ∉ A;  h✝ : 0 ∉ B
  --> ⊢ ∑ a ∈ I A with T a A = B, f (w a A) = ∑ a ∈ I B with T a B = A, f (w' a B)
  · apply sum_nbij' (r · A) (r · B) <;> grind

theorem symm_family (r : (Site → Site) → ι → ι) (H : ∀ σ, IsSym σ → ∀ A i, r σ (r σ i) = i ∧ (i ∈ I A ↔ r σ i ∈ I (A.image σ)) ∧
    w (r σ i) (A.image σ) = w i A ∧ T (r σ i) (A.image σ) = (T i A).image σ) : Symm (family I w T) := fun σ h A Φ => by
  --> ⊢ app (family I w T) (image σ A) Φ = app (family I w T) A fun w B => Φ w (image σ B)
  simp only [app_family, h.zero_mem]
  --> ⊢ (if 0 ∈ A then 0 else ∑ i ∈ I (image σ A), Φ (w i (image σ A)) (T i (image σ A))) = if 0 ∈ A then 0 else ∑ i ∈ I A, Φ (w i A) (image σ (T i A))
  have H := H σ h A
  --> H : ∀ (i : ι), r σ (r σ i) = i ∧ (i ∈ I A ↔ r σ i ∈ I (image σ A)) ∧ w (r σ i) (image σ A) = w i A ∧ T (r σ i) (image σ A) = image σ (T i A)
  exact congrArg _ (sum_bijective (r σ) (Involutive.bijective fun i => (H i).1) (fun i => (H i).2.1) fun i _ => by simp [(H i).2.2]).symm

end

/-! ## The moves of the lattice gas -/

variable {p : Site × Site} {e : Site} {s u : ℕ}

def hopTo (p : Site × Site) (A : Sites) : Sites := if p.1 + p.2 = 0 ∨ p.1 + p.2 ∈ A then A else insert (p.1 + p.2) (A.erase p.1)

def occ (e : Site) (A : Sites) : ℕ := if e ∈ A then 1 else 0

def turn (s : ℕ) (e : Site) : Site := if s = 0 then e else -e

def rest (e : Site) (s : ℕ) (A : Sites) : Sites := if s = 0 then A.erase e else shift e (A.erase e)

def tagTo (e : Site) (s u : ℕ) (A : Sites) : Sites := if u = 0 then rest e s A else insert (turn s e) (rest e s A)

def hops (c : ℕ → ℝ) : Moves := family (· ×ˢ dirs) (fun _ A => c #A) hopTo

def moves (c : ℕ → ℝ) (q : ℕ → ℕ → ℕ → ℕ → ℝ) : Moves := hops c +
  family (fun _ => dirs ×ˢ range 2 ×ˢ range 2) (fun p A => q #(A.erase p.1) (occ p.1 A) p.2.1 p.2.2) fun p => tagTo p.1 p.2.1 p.2.2

theorem neg_mem_dirs : ∀ e ∈ dirs, -e ∈ dirs := by decide

theorem card_hopTo (h : p ∈ A ×ˢ dirs) : #(hopTo p A) = #A := by
  have := card_erase_add_one (mem_product.1 h).1
  --> this : #(erase A p.1) + 1 = #A
  grind [hopTo]

theorem zero_hopTo (h : 0 ∉ A) : 0 ∉ hopTo p A := by grind [hopTo]

theorem turn_notMem (h : 0 ∉ A) : turn s e ∉ rest e s A := by unfold turn rest; /-> ⊢ (if s = 0 then e else -e) ∉ if s = 0 then erase A e else shift e (erase A e) -/ split <;> simp [h]

theorem zero_tagTo (h : 0 ∉ A) (he : e ≠ 0) : 0 ∉ tagTo e s u A := by unfold tagTo turn rest; /-> ⊢ 0 ∉ if u = 0 then if s = 0 then erase A e else shift e (erase A e) else insert (if s = 0 then e else -e) (if s = 0 then erase A e else shift e (erase A e)) -/ split_ifs <;> simp [*, he.symm]

theorem card_rest : #(rest e s A) = #(A.erase e) := by unfold rest; /-> ⊢ #(if s = 0 then erase A e else shift e (erase A e)) = #(erase A e) -/ split <;> simp

theorem card_occ (e : Site) (A : Sites) : #(A.erase e) + occ e A = #A := by
  unfold occ; split
  --> h✝ : e ∈ A  ⊢ #(erase A e) + 1 = #A
  exacts [card_erase_add_one ‹_›, by simp [*]]

theorem occ_lt (e : Site) (A : Sites) : occ e A < 2 := by grind [occ]

theorem card_tagTo (h : 0 ∉ A) (hu : u < 2) : #(tagTo e s u A) = #(A.erase e) + u := by
  interval_cases u <;> simp [tagTo, turn_notMem h, card_rest]

theorem dual_hops (c : ℕ → ℝ) : Dual (hops c) (hops c) :=
  dual_family (fun p A => if p.1 + p.2 = 0 ∨ p.1 + p.2 ∈ A then p else (p.1 + p.2, -p.2)) fun A h p hp => by
    refine ⟨zero_hopTo h, ?_⟩
    rw [card_hopTo hp]
    obtain ⟨h1, h2⟩ := mem_product.1 hp
    --> h1 : p.1 ∈ A;  h2 : p.2 ∈ dirs  ⊢ (long)
    by_cases k : p.1 + p.2 = 0 ∨ p.1 + p.2 ∈ A
    --> k : p.1 + p.2 = 0 ∨ p.1 + p.2 ∈ A  ⊢ (long)
    · simp only [hopTo, k, if_true, hp, and_self]
    --> k : ¬(p.1 + p.2 = 0 ∨ p.1 + p.2 ∈ A)  ⊢ (long)
    · simp [hopTo, not_or.1 k, neg_mem_dirs _ h2, ne_zero_of_mem_dirs _ h2, ne_of_mem_of_not_mem h1 h, h1]

theorem dual_moves (c : ℕ → ℝ) (q : ℕ → ℕ → ℕ → ℕ → ℝ) : Dual (moves c fun b o s u => q b u s o) (moves c q) := fun A B f hf => by
  --> ⊢ (app (moves c fun b o s u => q b u s o) A fun w C => if C = B then f w else 0) = app (moves c q) B fun w C => if C = A then f w else 0
  rw [moves, moves, add_app, add_app, dual_hops c A B f hf, dual_family (fun p A => (turn p.2.1 p.1, p.2.1, occ p.1 A)) _ A B f hf]
  intro A h ⟨e, s, u⟩ hp
  --> h : 0 ∉ A;  e : Site;  s u : ℕ;  hp : (e, s, u) ∈ dirs ×ˢ range 2 ×ˢ range 2  ⊢ (long)
  simp only [mem_product, mem_range] at hp ⊢
  --> hp : e ∈ dirs ∧ s < 2 ∧ u < 2
  --> ⊢ 0 ∉ tagTo e s u A ∧ (turn s e ∈ dirs ∧ s < 2 ∧ occ e A < 2) ∧ tagTo (turn s e) s (occ e A) (tagTo e s u A) = A ∧ (turn s (turn s e), s, occ (turn s e) (tagTo e s u A)) = (e, s, u) ∧ q (#(erase (tagTo e s u A) (turn s e))) (occ (turn s e) (tagTo e s u A)) s (occ e A) = q (#(erase A e)) u s (occ e A)
  obtain ⟨he, hs, hu⟩ := hp
  --> he : e ∈ dirs;  hs : s < 2;  hu : u < 2
  have h1 : (tagTo e s u A).erase (turn s e) = rest e s A ∧ occ (turn s e) (tagTo e s u A) = u := by
    interval_cases u <;> simp [tagTo, occ, turn_notMem h]
  refine ⟨zero_tagTo h (ne_zero_of_mem_dirs e he), ?_⟩
  --> ⊢ (turn s e ∈ dirs ∧ s < 2 ∧ occ e A < 2) ∧ tagTo (turn s e) s (occ e A) (tagTo e s u A) = A ∧ (turn s (turn s e), s, occ (turn s e) (tagTo e s u A)) = (e, s, u) ∧ q (#(erase (tagTo e s u A) (turn s e))) (occ (turn s e) (tagTo e s u A)) s (occ e A) = q (#(erase A e)) u s (occ e A)
  generalize tagTo e s u A = B at *
  --> B : Sites;  h1 : erase B (turn s e) = rest e s A ∧ occ (turn s e) B = u
  --> ⊢ … ∧ tagTo (turn s e) s (occ e A) B = A ∧ (turn s (turn s e), s, occ (turn s e) B) = (e, s, u) ∧ q (#(erase B (turn s e))) (occ (turn s e) B) s (occ e A) = q (#(erase A e)) u s (occ e A)
  simp only [tagTo, rest.eq_1 _ _ B, h1, card_rest]
  --> ⊢ … ∧ (if occ e A = 0 then if s = 0 then rest e s A else shift (turn s e) (rest e s A) else insert (turn s (turn s e)) (if s = 0 then rest e s A else shift (turn s e) (rest e s A))) = A ∧ (turn s (turn s e), s, u) = (e, s, u) ∧ True
  by_cases k : e ∈ A <;> interval_cases s <;> simp [turn, rest, occ, k, he, neg_mem_dirs]

theorem symm_moves (c : ℕ → ℝ) (q : ℕ → ℕ → ℕ → ℕ → ℝ) : Symm (moves c q) := fun σ h A Φ => by
  --> ⊢ app (moves c q) (image σ A) Φ = app (moves c q) A fun w B => Φ w (image σ B)
  have hd {σ} (h : IsSym σ) (e) : σ e ∈ dirs ↔ e ∈ dirs := by rw [← mem_image_invol h.invol, h.image_dirs]
  rw [moves, add_app, add_app, hops, symm_family (fun σ => Prod.map σ σ) _ σ h, symm_family (Prod.map · id) _ σ h] <;>
    intro σ h A ⟨x, y⟩ <;> have := h.invol <;> unfold Involutive at this
  --> h✝ : IsSym σ✝;  A : Sites;  x : Site;  y : ℕ × ℕ;  this : ∀ (x : Site), σ (σ x) = x  ⊢ (long)
  · simp only [mem_product, Prod.map, id, this, hd h, occ, h.mem, ← image_erase h.invol.injective, h.card, tagTo, rest, turn,
      apply_ite (image σ), apply_ite σ, image_insert, h.map_neg, h.image_shift, and_self]
  --> h✝ : IsSym σ✝;  A : Sites;  x y : Site;  this : ∀ (x : Site), σ (σ x) = x
  --> ⊢ Prod.map σ σ (Prod.map σ σ (x, y)) = (x, y) ∧ ((x, y) ∈ A ×ˢ dirs ↔ Prod.map σ σ (x, y) ∈ image σ A ×ˢ dirs) ∧ c #(image σ A) = c #A ∧ hopTo (Prod.map σ σ (x, y)) (image σ A) = image σ (hopTo (x, y) A)
  · simp only [mem_product, Prod.map, this, hd h, h.mem, h.card, hopTo, ← h.map_add, h.eq_zero, apply_ite (image σ), image_insert,
      image_erase h.invol.injective, and_self]

theorem app_moves {c : ℕ → ℝ} {q : ℕ → ℕ → ℕ → ℕ → ℝ} : app (moves c q) A Φ = if 0 ∈ A then 0 else ∑ p ∈ A ×ˢ dirs, Φ (c #A) (hopTo p A) +
    ∑ e ∈ dirs, ∑ k ∈ range 4, Φ (q #(A.erase e) (occ e A) (k / 2) (k % 2)) (tagTo e (k / 2) (k % 2) A) := by
  split <;> simp [moves, hops, add_app, app_family, sum_product, sum_range_succ, add_assoc, *]

/-! ## Stirring -/

def mate (p : Site × Site) (A : Sites) : Site × Site := if p.1 + p.2 ∈ A then (p.1 + p.2, -p.2) else p

theorem mate_mem (h : p ∈ A ×ˢ dirs) : mate p A ∈ A ×ˢ dirs := by
  have := neg_mem_dirs p.2
  --> this : p.2 ∈ dirs → -p.2 ∈ dirs
  grind [mate]

theorem mate_mate (h : p ∈ A ×ˢ dirs) : mate (mate p A) A = p := by
  by_cases k : p.1 + p.2 ∈ A <;> simp [mate, k, (mem_product.1 h).1]

theorem sum_mate (f : Site × Site → ℝ) : ∑ p ∈ A ×ˢ dirs, (f p + f (mate p A)) / 2 = ∑ p ∈ A ×ˢ dirs, f p := by
  rw [← sum_div, sum_add_distrib, sum_nbij' (f := fun p => f (mate p A)) (g := f) (mate · A) (mate · A) (fun _ => mate_mem)
    (fun _ => mate_mem) (fun _ => mate_mate) (fun _ => mate_mate) fun _ _ => rfl, add_self_div_two]

def jump (h : Site → ℝ) (p : Site × Site) : ℝ := h (p.1 + p.2) - h p.1

/-- For a convex `F`, exclusion only helps. -/
theorem hopTo_le (F : ℝ → ℝ) (h : Site → ℝ) (hp : p ∈ A ×ˢ dirs) (e : ∑ z ∈ A, h z = a)
    (h0 : p.1 = -p.2 → F a ≤ F (a + jump h p)) (h1 : 2 * F a ≤ F (a + jump h p) + F (a - jump h p)) :
    F (∑ z ∈ hopTo p A, h z) ≤ (F (a + jump h p) + F (a + jump h (mate p A))) / 2 := by
  by_cases k : p.1 + p.2 ∈ A
  --> k : p.1 + p.2 ∈ A
  · rw [show a + jump h (mate p A) = a - jump h p by simp [jump, mate, k]; ring, hopTo, if_pos (.inr k), e]
    --> ⊢ F a ≤ (F (a + jump h p) + F (a - jump h p)) / 2
    linarith
  --> k : p.1 + p.2 ∉ A
  rw [mate, if_neg k, add_self_div_two, hopTo]
  --> ⊢ F (∑ z ∈ if p.1 + p.2 = 0 ∨ p.1 + p.2 ∈ A then A else insert (p.1 + p.2) (erase A p.1), h z) ≤ F (a + jump h p)
  split
  --> h✝ : p.1 + p.2 = 0 ∨ p.1 + p.2 ∈ A  ⊢ F (∑ x ∈ A, h x) ≤ F (a + jump h p)
  · exact e ▸ h0 (by grind)
  --> h✝ : ¬(p.1 + p.2 = 0 ∨ p.1 + p.2 ∈ A)
  --> ⊢ F (∑ x ∈ insert (p.1 + p.2) (erase A p.1), h x) ≤ F (a + jump h p)
  · rw [sum_insert (by simp [k]), sum_erase_eq_sub (mem_product.1 hp).1, e, jump]
    --> ⊢ F (h (p.1 + p.2) + (a - h p.1)) ≤ F (a + (h (p.1 + p.2) - h p.1))
    exact (congrArg F (by ring)).le

end

end W.Est
end

section -- W.Gauge
/-! # One step of a walk, as a law on sets -/

namespace W.Est

open Finset SD Numerics Real

set_option maxHeartbeats 200000
noncomputable section

variable {A B : Sites} {Φ : ℝ → Fock} {p : Site × Site} {e z : Site} {h t w i k n r s u tw : ℕ} {a b : ℝ}

abbrev Ok (A : Sites) : Prop := 0 ∉ A ∧ 2 ≤ #A ∧ #A ≤ 9

def size (z : Site) : ℕ := max z.1.natAbs z.2.natAbs

def Inside (A : Sites) (r : ℕ) : Prop := ∀ z ∈ A, size z ≤ r

def pot (w : ℕ) (z : Site) : ℝ := rowPhi w z.1.natAbs + rowPhi w z.2.natAbs

def heat (w : ℕ) (A : Sites) : ℝ := exp (∑ z ∈ A, pot w z)

def crd (p : Site × Site) : ℤ := if p.2.2 = 0 then p.1.1 else p.1.2

def outIn {M : Type} (f g : ℕ → M) (p : Site × Site) : M := if crd p < 0 ↔ p.2.1 + p.2.2 < 0 then f (crd p).natAbs else g (crd p).natAbs

def tilt (w : ℕ) : Site × Site → ℕ := outIn (tiltOut w) fun x => tiltBoth w x - tiltOut w x

def both (w : ℕ) (z : Site) : ℕ := tiltBoth w z.1.natAbs + tiltBoth w z.2.natAbs

def tilts (w : ℕ) (A : Sites) : ℕ := ∑ z ∈ A, both w z

def faces (e z : Site) : ℕ := if 0 < z.1 * e.1 + z.2 * e.2 then 1 else 0

def ahead (e : Site) (A : Sites) : ℕ := ∑ z ∈ A, faces e z

def push (g k : ℕ) (e : Site) (A : Sites) : ℕ := bandPush g (k / 2 * (ahead e A - occ e A))

def tagLen (h t k : ℕ) (e : Site) (A : Sites) : ℕ := moveLen h t #A (4 * occ e A + k) * push (gaugeBand h) k e A

def tagWeight (h t k : ℕ) (e : Site) (A : Sites) : ℝ := moveWeight h t #A (4 * occ e A + k) / push (gaugeBand h) k e A

theorem ahead_le (e : Site) (A : Sites) : ahead e A + ahead (-e) A ≤ #A := by
  rw [ahead, ahead, ← sum_add_distrib, card_eq_sum_ones]
  --> ⊢ ∑ x ∈ A, (faces e x + faces (-e) x) ≤ ∑ x ∈ A, 1
  exact sum_le_sum fun z _ => by simp only [faces, Prod.fst_neg, Prod.snd_neg, mul_neg]; /-> z : Site;  x✝ : z ∈ A  ⊢ ((if 0 < z.1 * e.1 + z.2 * e.2 then 1 else 0) + if 0 < -(z.1 * e.1) + -(z.2 * e.2) then 1 else 0) ≤ 1 -/ split_ifs <;> omega

theorem ahead_erase (h : e ∈ dirs) : ahead e A = ahead e (A.erase e) + occ e A := by
  unfold occ; split
  --> h✝ : e ∈ A  ⊢ ahead e A = ahead e (erase A e) + 1
  exacts [(sum_erase_add _ _ ‹e ∈ A›).symm.trans (congrArg _ ((by decide : ∀ e ∈ dirs, faces e e = 1) e h)), by simp [*]]

theorem mem_dirs (h : e ∈ dirs) : e = (1, 0) ∨ e = (-1, 0) ∨ e = (0, 1) ∨ e = (0, -1) := by revert e; /-> ⊢ ∀ {e : Site}, e ∈ dirs → e = (1, 0) ∨ e = (-1, 0) ∨ e = (0, 1) ∨ e = (0, -1) -/ decide

theorem size_add (h : e ∈ dirs) (z : Site) : size (z + e) ≤ size z + 1 ∧ size e = 1 := by
  rcases mem_dirs h with rfl | rfl | rfl | rfl <;> simp [size] <;> omega

theorem Inside.mono (h : Inside A r) (l : r ≤ s) : Inside A s := fun z hz => (h z hz).trans l

theorem Inside.insert (h : Inside A r) (l : size z ≤ r) : Inside (insert z A) r := (forall_mem_insert ..).2 ⟨l, h⟩

theorem Inside.erase (h : Inside A r) : Inside (A.erase z) (r + 1) := fun z hz => Nat.le_succ_of_le (h z (mem_of_mem_erase hz))

theorem Inside.add (h : Inside A r) (hz : z ∈ A) (he : e ∈ dirs) : size (z + e) ≤ r + 1 := (size_add he z).1.trans (by grw [h z hz])

theorem Inside.hopTo (h : Inside A r) (hp : p ∈ A ×ˢ dirs) : Inside (hopTo p A) (r + 1) :=
  iteInduction (motive := (Inside · _)) (fun _ => h.mono r.le_succ) fun _ => h.erase.insert ((mem_product.1 hp).elim h.add)

theorem Inside.tagTo (h : Inside A r) (he : e ∈ dirs) : Inside (tagTo e s u A) (r + 1) := by
  have H : Inside (rest e s A) (r + 1) := iteInduction (motive := (Inside · _)) (fun _ => h.erase)
    fun _ => forall_mem_image.2 fun _ hz => h.add (mem_of_mem_erase hz) (neg_mem_dirs e he)
  refine iteInduction (motive := (Inside · _)) (fun _ => H) fun _ => H.insert ?_
  --> x✝ : ¬u = 0  ⊢ size (turn s e) ≤ r + 1
  unfold turn; /-> ⊢ size (if s = 0 then e else -e) ≤ r + 1 -/ split <;> simp [size_add he 0, size_add (neg_mem_dirs e he) 0]

theorem sum_outIn {M : Type} [AddCommMonoid M] (f g : ℕ → M) (z : Site) :
    ∑ e ∈ dirs, outIn f g (z, e) = f z.1.natAbs + g z.1.natAbs + (f z.2.natAbs + g z.2.natAbs) := by
  by_cases z.1 < 0 <;> by_cases z.2 < 0 <;> simp [sum_dirs, outIn, crd, e1, e2, *] <;> abel

theorem jump_pot (h : p.2 ∈ dirs) (F : ℝ → ℝ) : F (jump (pot w) p) =
    outIn (fun x => F (rowPhi w (x + 1) - rowPhi w x)) (fun x => F (rowPhi w (x - 1 : ℤ).natAbs - rowPhi w x)) p := by
  rcases mem_dirs h with h | h | h | h <;> simp [jump, pot, outIn, crd, h, -Nat.cast_natAbs] <;> split <;> congr 3 <;> omega

theorem heat_pos (w : ℕ) (A : Sites) : 0 < heat w A := exp_pos _

theorem stepSize_nonneg (t n : ℕ) : 0 ≤ stepSize t n := by unfold stepSize; /-> ⊢ 0 ≤ if n < 2 ∨ 9 < n then 0 else if t < Steps then |stepData (t * lowerSide) n| else 1 / ↑(4 * n) -/ positivity

theorem Ok.stepSize (h : Ok A) (ht : Steps ≤ t) : stepSize t #A = 1 / (4 * #A) := by
  simp [Numerics.stepSize, h.2.1.not_gt, h.2.2.not_gt, ht.not_gt]

def kern (up : Bool) (t : ℕ) : Moves :=
  moves (stepSize t) fun b o s u => if up then tagRate t b u s o else tagRate t b o s u

def hopWeight (h t w : ℕ) (p : Site × Site) (A : Sites) : ℝ := moveWeight h t #A 8 * tilts w A / (tilt w p + tilt w (mate p A))

def Cone (Φ : ℝ → Fock) : Prop := ∀ a w B, 0 ≤ a → a * Φ w B = Φ (a * w) B

theorem Cone.zero (h : Cone Φ) : Φ 0 B = 0 := by simpa using (h 0 0 B le_rfl).symm

theorem Cone.app (h : Cone Φ) (K : Moves) : Cone fun w B => app K B fun v => Φ (w * v) :=
  fun a w B ha => mul_app.trans (app_congr fun _ _ => by rw [h _ _ _ ha, mul_assoc])

theorem Cone.mul (h : Cone Φ) (b : ℝ) : Cone fun w => Φ (b * w) := fun a w B ha => by simp only [h _ _ _ ha, mul_left_comm]

structure Ctx (h t w : ℕ) (A : Sites) : Prop where
  lt : h < BandCount + 10
  le : t < Steps + 1
  row : IsRow w
  band : t < Steps → w % 8192 = gaugeBand h
  ok : Ok A

/-- What is true of a step from `A` to `B` that multiplies the weight by `a`. -/
structure Good (h t w : ℕ) (A : Sites) (a : ℝ) (B : Sites) : Prop where
  ok : Ok B
  inside : ∀ r, Inside A r → Inside B (r + 1)
  early : t < Steps → |a| * heat w B * gaugeOf h (t + gaugeUp h) #B ≤ heat w A * gaugeOf h (t + 1 - gaugeUp h) #A
  late : Steps ≤ t → #B = #A ∧ |a| * heat w B ≤ heat w A * (tilts w A / 8388608 / (4 * #A))

variable [Checked]

namespace IsRow

variable (H : IsRow w)
include H

theorem out_le (x : ℕ) : tiltOut w x ≤ tiltBoth w x :=
  Nat.cast_le.1 ((le_add_of_nonneg_left (by positivity)).trans (H.step x).2.1)

theorem le_tilt (h : p.2 ∈ dirs) : exp (jump (pot w) p) ≤ tilt w p / 8388608 := by
  rw [jump_pot h exp, tilt, outIn, outIn]
  --> ⊢ (if crd p < 0 ↔ p.2.1 + p.2.2 < 0 then rexp (rowPhi w ((crd p).natAbs + 1) - rowPhi w (crd p).natAbs) else rexp (rowPhi w (↑(crd p).natAbs - 1).natAbs - rowPhi w (crd p).natAbs)) ≤ ↑(if crd p < 0 ↔ p.2.1 + p.2.2 < 0 then tiltOut w (crd p).natAbs else tiltBoth w (crd p).natAbs - tiltOut w (crd p).natAbs) / 8388608
  generalize (crd p).natAbs = x
  --> x : ℕ
  --> ⊢ (if crd p < 0 ↔ p.2.1 + p.2.2 < 0 then rexp (rowPhi w (x + 1) - rowPhi w x) else rexp (rowPhi w (↑x - 1).natAbs - rowPhi w x)) ≤ ↑(if crd p < 0 ↔ p.2.1 + p.2.2 < 0 then tiltOut w x else tiltBoth w x - tiltOut w x) / 8388608
  obtain ⟨_, _, -⟩ := H.step x
  --> left✝¹ : 8388608 * rexp (rowPhi w (x + 1) - rowPhi w x) ≤ ↑(tiltOut w x)
  --> left✝ : 8388608 * rexp (rowPhi w (↑x - 1).natAbs - rowPhi w x) + ↑(tiltOut w x) ≤ ↑(tiltBoth w x)
  split <;> push_cast [H.out_le] <;> linarith

theorem tilt_pos (h : p.2 ∈ dirs) : 0 < tilt w p := by simpa using (exp_pos _).trans_le (H.le_tilt h)

theorem sum_tilt : ∑ e ∈ dirs, tilt w (z, e) = both w z := by simp [tilt, sum_outIn, H.out_le, both]

theorem sum_tilts : ∑ p ∈ A ×ˢ dirs, (tilt w p : ℝ) = tilts w A := by simp [sum_product, tilts, ← H.sum_tilt]

theorem both_pos (z : Site) : 0 < both w z := H.sum_tilt ▸ sum_pos (fun e => H.tilt_pos (p := (z, e))) (by decide)

theorem tilts_pos (h : Ok A) : 0 < tilts w A := sum_pos (fun _ _ => H.both_pos _) (card_pos.1 (by omega))

theorem tilt_lt (p : Site × Site) : tilt w p < 30000000 := by
  have := (bandPush_ok _ H.1 0 (by simp)).1
  --> this : bandMost (w % 8192) < 30000000
  have := H.out_le (crd p).natAbs
  --> this : tiltOut w (crd p).natAbs ≤ tiltBoth w (crd p).natAbs
  have := (H.step (crd p).natAbs).2.2.1
  --> this : tiltBoth w (crd p).natAbs ≤ bandMost (w % 8192)
  simp only [tilt, outIn]; /-> ⊢ (if crd p < 0 ↔ p.2.1 + p.2.2 < 0 then tiltOut w (crd p).natAbs else tiltBoth w (crd p).natAbs - tiltOut w (crd p).natAbs) < 30000000 -/ split <;> omega

theorem pot_le (h : e ∈ dirs) (z : Site) : pot w (z - e) ≤ faces e z * bandSlope (w % 8192) + pot w z := by
  have K (x y : ℕ) (p : Prop) [Decidable p] (h : p ∧ x = y + 1 ∨ ¬p ∧ y = x + 1) : rowPhi w y ≤ (if p then bandSlope (w % 8192) else 0) + rowPhi w x := by
    rcases h with h | h <;> simp [h, H.slope, add_comm (bandSlope _)]
  rcases mem_dirs h with h | h | h | h <;> simp [pot, faces, h]
  --> h : e = (1, 0)
  --> ⊢ rowPhi w (z.1 - 1).natAbs + rowPhi w z.2.natAbs ≤ (if 0 < z.1 then bandSlope (w % 8192) else 0) + (rowPhi w z.1.natAbs + rowPhi w z.2.natAbs)
  iterate 2 rw [← add_assoc, add_le_add_iff_right]; exact K _ _ _ (by omega)
  --> h : e = (0, 1)
  --> ⊢ rowPhi w z.1.natAbs + rowPhi w (z.2 - 1).natAbs ≤ (if 0 < z.2 then bandSlope (w % 8192) else 0) + (rowPhi w z.1.natAbs + rowPhi w z.2.natAbs)
  all_goals rw [add_left_comm, add_le_add_iff_left]; exact K _ _ _ (by omega)

theorem le_push (ok : Ok A) (hk : k < 4) : 4096 * exp ((k / 2 * (ahead e A - occ e A) : ℕ) * bandSlope (w % 8192)) ≤ push (w % 8192) k e A :=
  (bandPush_ok _ H.1 _ (by have := ahead_le e A; interval_cases k <;> omega)).2

theorem push_pos (ok : Ok A) (hk : k < 4) (e : Site) : 0 < push (w % 8192) k e A := Nat.cast_pos.1 ((H.le_push ok hk).trans_lt' (by positivity))

theorem heat_hopTo (h : p ∈ A ×ˢ dirs) :
    heat w (hopTo p A) ≤ heat w A * ((exp (jump (pot w) p) + exp (jump (pot w) (mate p A))) / 2) := by
  refine (hopTo_le exp _ h rfl (fun e => ?_) ?_).trans_eq (by simp only [heat, exp_add]; /-> ⊢ (rexp (∑ z ∈ A, pot w z) * rexp (jump (pot w) p) + rexp (∑ z ∈ A, pot w z) * rexp (jump (pot w) (mate p A))) / 2 = rexp (∑ z ∈ A, pot w z) * … -/ ring)
  --> e : p.1 = -p.2  ⊢ rexp (∑ z ∈ A, pot w z) ≤ rexp (∑ z ∈ A, pot w z + jump (pot w) p)
  · rcases mem_dirs (mem_product.1 h).2 with h | h | h | h <;> simp [jump, pot, e, h, (H.slope 0).1]
  --> ⊢ 2 * rexp (∑ z ∈ A, pot w z) ≤ rexp (∑ z ∈ A, pot w z + jump (pot w) p) + rexp (∑ z ∈ A, pot w z - jump (pot w) p)
  · grw [sub_eq_add_neg, exp_add, exp_add, ← add_one_le_exp (jump ..), ← add_one_le_exp (-_)]
    --> ⊢ 2 * rexp (∑ z ∈ A, pot w z) ≤ rexp (∑ z ∈ A, pot w z) * (jump (pot w) p + 1) + rexp (∑ z ∈ A, pot w z) * (-jump (pot w) p + 1)
    linarith

theorem hopWeight_le (hp : p ∈ A ×ˢ dirs) : |hopWeight h t w p A| * heat w (hopTo p A) ≤
    heat w A * (stepSize t #A * tilts w A / 8388608 * 1073741824 / moveLen h t #A 8) := by
  have := H.tilt_pos (mem_product.1 hp).2
  --> this : 0 < tilt w p
  have := stepSize_nonneg t #A
  --> this : 0 ≤ stepSize t #A
  have := heat_pos w A
  --> this : 0 < heat w A
  grw [H.heat_hopTo hp, H.le_tilt (mem_product.1 hp).2, H.le_tilt (mem_product.1 (mate_mem hp)).2, hopWeight, moveWeight,
    if_neg (lt_irrefl 8), abs_of_nonneg (by positivity)]
  --> ⊢ 2 * stepSize t #A * 1073741824 / ↑(moveLen h t (#A) 8) * ↑(tilts w A) / (↑(tilt w p) + ↑(tilt w (mate p A))) * (heat w A * ((↑(tilt w p) / 8388608 + ↑(tilt w (mate p A)) / 8388608) / 2)) ≤ …
  exact le_of_eq (by field)

theorem heat_tagTo (ok : Ok A) (he : e ∈ dirs) (hk : k < 4) :
    heat w (tagTo e (k / 2) (k % 2) A) ≤ heat w A * (moveGrow (w % 8192) #A (4 * occ e A + k) * push (w % 8192) k e A) := by
  have h1 : ∑ z ∈ shift e (A.erase e), pot w z ≤ ahead e (A.erase e) * bandSlope (w % 8192) + ∑ z ∈ A.erase e, pot w z := by
    rw [shift, sum_image sub_left_injective.injOn, ahead, Nat.cast_sum, sum_mul, ← sum_add_distrib]
    --> ⊢ ∑ x ∈ erase A e, pot w (x - e) ≤ ∑ x ∈ erase A e, (↑(faces e x) * bandSlope (w % 8192) + pot w x)
    exact sum_le_sum fun z _ => H.pot_le he z
  have h2 : pot w e = rowPhi w 0 + rowPhi w 1 ∧ pot w (-e) = rowPhi w 0 + rowPhi w 1 := by
    rcases mem_dirs he with h | h | h | h <;> simp [pot, h, add_comm]
  have := H.near
  --> this : min (bandNear (w % 8192) 0) (bandNear (w % 8192) 1) ≤ rowPhi w 0 + rowPhi w 1 ∧ rowPhi w 0 + rowPhi w 1 ≤ max (bandNear (w % 8192) 0) (bandNear (w % 8192) 1)
  grw [heat, heat, moveGrow, ← H.le_push ok hk, ← mul_assoc (_ / _), div_mul_cancel₀ _ (by simp), ahead_erase he, Nat.add_sub_cancel]
  --> ⊢ rexp (∑ z ∈ tagTo e (k / 2) (k % 2) A, pot w z) ≤ rexp (∑ z ∈ A, pot w z) * (rexp (moveRise (w % 8192) (#A) (4 * occ e A + k)) * rexp (↑(k / 2 * ahead e (erase A e)) * bandSlope (w % 8192)))
  simp only [← exp_add, exp_le_exp]
  --> ⊢ ∑ z ∈ tagTo e (k / 2) (k % 2) A, pot w z ≤ ∑ z ∈ A, pot w z + (moveRise (w % 8192) (#A) (4 * occ e A + k) + ↑(k / 2 * ahead e (erase A e)) * bandSlope (w % 8192))
  by_cases m : e ∈ A <;> simp [m] at h1 <;> interval_cases k <;> simp [tagTo, rest, turn, occ, moveRise, m, ok.1] <;> linarith

end IsRow

theorem Has.heat_le (H : Has #A (i + 1)) (f : ℕ → ℝ) (hf : ∀ x, f x - 2 * a ≤ 2 + 4 * #A * rise (rowCode #A i % 8192) x) :
    heat (rowCode #A i) A * ((∑ z ∈ A, (f z.1.natAbs + f z.2.natAbs)) / (4 * #A)) ≤ heat (rowCode #A (i + 1)) A * exp a := by
  have := H.start.1
  --> this : 0 < #A
  grw [← le_div_iff₀' (heat_pos ..), heat, heat, ← exp_add, ← exp_sub, ← add_one_le_exp, div_le_iff₀ (by positivity)]
  --> ⊢ ∑ z ∈ A, (f z.1.natAbs + f z.2.natAbs) ≤ (∑ z ∈ A, pot (rowCode (#A) (i + 1)) z + a - ∑ z ∈ A, pot (rowCode (#A) i) z + 1) * (4 * ↑(#A))
  refine (sum_le_sum (g := fun z => (pot (rowCode #A (i + 1)) z - pot (rowCode #A i) z) * (4 * #A) + 4 * (a + 1)) fun z _ => ?_).trans_eq ?_
  --> z : Site;  x✝ : z ∈ A
  --> ⊢ f z.1.natAbs + f z.2.natAbs ≤ (pot (rowCode (#A) (i + 1)) z - pot (rowCode (#A) i) z) * (4 * ↑(#A)) + 4 * (a + 1)
  · simp only [pot, H.pred.2.2]
    --> ⊢ f z.1.natAbs + f z.2.natAbs ≤ (rowPhi (rowCode (#A) i) z.1.natAbs + rise (rowCode (#A) i % 8192) z.1.natAbs + (rowPhi (rowCode (#A) i) z.2.natAbs + rise (rowCode (#A) i % 8192) z.2.natAbs) - (rowPhi (rowCode (#A) i) z.1.natAbs + rowPhi (rowCode (#A) i) z.2.natAbs)) * (4 * ↑(#A)) + 4 * (a + 1)
    linarith [hf z.1.natAbs, hf z.2.natAbs]
  --> ⊢ ∑ i_1 ∈ A, ((pot (rowCode (#A) (i + 1)) i_1 - pot (rowCode (#A) i) i_1) * (4 * ↑(#A)) + 4 * (a + 1)) = …
  · simp [sum_add_distrib, ← sum_mul]; /-> ⊢ (∑ x ∈ A, pot (rowCode (#A) (i + 1)) x - ∑ x ∈ A, pot (rowCode (#A) i) x) * (4 * ↑(#A)) + ↑(#A) * (4 * (a + 1)) = (∑ x ∈ A, pot (rowCode (#A) (i + 1)) x + a - ∑ x ∈ A, pot (rowCode (#A) i) x + 1) * (4 * ↑(#A)) -/ ring

theorem Has.sum_le (H : Has #A (i + 1)) :
    (∑ p ∈ A ×ˢ dirs, heat (rowCode #A i) (hopTo p A)) / (4 * #A) ≤ heat (rowCode #A (i + 1)) A := by
  obtain ⟨R, e⟩ := H.pred.1.row
  --> R : IsRow (rowCode (#A) i);  e : bandDeg (rowCode (#A) i % 8192) = #A
  grw [sum_le_sum fun _ => R.heat_hopTo, ← mul_sum, sum_mate fun p => exp (jump _ p), sum_product]
  --> ⊢ (heat (rowCode (#A) i) A * ∑ x ∈ A, ∑ y ∈ dirs, rexp (jump (pot (rowCode (#A) i)) (x, y))) / (4 * ↑(#A)) ≤ heat (rowCode (#A) (i + 1)) A
  refine le_of_eq_of_le ?_ ((H.heat_le (a := 0) _ fun x => (sub_le_self _ (by simp)).trans (le_of_max_le_left (e ▸ (R.step x).2.2.2))).trans_eq (by simp))
  rw [mul_div_assoc]
  congr! 3 with z
  --> z : Site;  a✝ : z ∈ A
  --> ⊢ ∑ y ∈ dirs, rexp (jump (pot (rowCode (#A) i)) (z, y)) = rexp (rowPhi (rowCode (#A) i) (↑z.1.natAbs - 1).natAbs - rowPhi (rowCode (#A) i) z.1.natAbs) + rexp (rowPhi (rowCode (#A) i) (z.1.natAbs + 1) - rowPhi (rowCode (#A) i) z.1.natAbs) + (rexp (rowPhi (rowCode (#A) i) (↑z.2.natAbs - 1).natAbs - rowPhi (rowCode (#A) i) z.2.natAbs) + rexp (rowPhi (rowCode (#A) i) (z.2.natAbs + 1) - rowPhi (rowCode (#A) i) z.2.natAbs))
  rw [sum_congr rfl fun e h => jump_pot (p := (z, e)) h exp, sum_outIn]; ring

theorem Good.le (G : Good h Steps (rowCode tw i) A a B) (H : Has tw (i + 1)) (e : #A = tw) :
    |a| * heat (rowCode tw i) B ≤ heat (rowCode tw (i + 1)) A * exp stepSlack := by
  subst e
  --> G : Good h Steps (rowCode (#A) i) A a B;  H : Has (#A) (i + 1)
  --> ⊢ |a| * heat (rowCode (#A) i) B ≤ heat (rowCode (#A) (i + 1)) A * rexp stepSlack
  obtain ⟨R, e⟩ := H.pred.1.row
  --> R : IsRow (rowCode (#A) i);  e : bandDeg (rowCode (#A) i % 8192) = #A
  grw [(G.late le_rfl).2, ← H.heat_le _ fun x => le_of_max_le_right (e ▸ (R.step x).2.2.2)]
  --> ⊢ heat (rowCode (#A) i) A * (↑(tilts (rowCode (#A) i) A) / 8388608 / (4 * ↑(#A))) ≤ heat (rowCode (#A) i) A * ((∑ z ∈ A, (↑(tiltBoth (rowCode (#A) i) z.1.natAbs) / 8388608 + ↑(tiltBoth (rowCode (#A) i) z.2.natAbs) / 8388608)) / (4 * ↑(#A)))
  simp [tilts, both, ← add_div, ← sum_div]

namespace Ctx

variable (C : Ctx h t w A)
include C

theorem spec : 0 < gaugeOf h t #A ∧ (t < Steps ∨ moveLen h t #A 8 = 1073741824) ∧
    4 * moveLen h t #A 8 + ∑ e ∈ dirs, ∑ k ∈ range 4, tagLen h t k e A ≤ 4294967296 := by
  refine (gaugeOf_ok h C.lt t C.le _ (by have := C.ok; omega)).imp_right (.imp_right fun H => ?_)
  --> H : ∀ a < #A + 1, ∀ b < #A + 1 - a, sideLen h t (#A) a + sideLen h t (#A) b ≤ 2147483648
  --> ⊢ 4 * moveLen h t (#A) 8 + ∑ e ∈ dirs, ∑ k ∈ range 4, tagLen h t k e A ≤ 4294967296
  have K (e) (he : e ∈ dirs) : moveLen h t #A 8 + ∑ k ∈ range 4, tagLen h t k e A ≤ sideLen h t #A (ahead e A) := by
    rw [sideLen, if_pos (le_of_add_le_left (ahead_le ..)), add_le_add_iff_left]
    --> ⊢ ∑ k ∈ range 4, tagLen h t k e A ≤ max (sideSum h t (#A) (ahead e A) 0) (sideSum h t (#A) (ahead e A) (min (ahead e A) 1))
    change sideSum h t #A (ahead e A) (occ e A) ≤ _
    --> ⊢ sideSum h t (#A) (ahead e A) (occ e A) ≤ …
    obtain o | o : occ e A = 0 ∨ occ e A = min (ahead e A) 1 := by have := occ_lt e A; have := @ahead_erase A e he; /-> this✝ : occ e A < 2;  this : ahead e A = ahead e (erase A e) + occ e A -/ omega
    all_goals simp [o]
  have L (e) (he : e ∈ dirs) := have := ahead_le e A; (add_le_add (K e he) (K _ (neg_mem_dirs e he))).trans (H _ (by omega) _ (by omega))
  --> L : ∀ e ∈ dirs, moveLen h t (#A) 8 + ∑ k ∈ range 4, tagLen h t k e A + (moveLen h t (#A) 8 + ∑ k ∈ range 4, tagLen h t k (-e) A) ≤ 2147483648
  rw [sum_dirs]
  --> ⊢ 4 * moveLen h t (#A) 8 + (∑ k ∈ range 4, tagLen h t k e1 A + ∑ k ∈ range 4, tagLen h t k (-e1) A + (∑ k ∈ range 4, tagLen h t k e2 A + ∑ k ∈ range 4, tagLen h t k (-e2) A)) ≤ 4294967296
  linarith [L e1 (by decide), L e2 (by decide)]

theorem mass (ht : t < Steps) (hk : k < 9) : 0 < gaugeOf h (t + gaugeUp h) (moveDeg #A k) ∧
    (moveLen h t #A k = 0 ∨ 2 ≤ moveDeg #A k ∧ moveDeg #A k ≤ 9) ∧ moveMass h t #A k *
      gaugeOf h (t + gaugeUp h) (moveDeg #A k) * 1073741824 ≤ moveLen h t #A k * gaugeOf h (t + 1 - gaugeUp h) #A :=
  have := C.ok
  ⟨(gaugeOf_ok h C.lt _ (by grind [gaugeUp]) _ (by grind [moveDeg])).1,
    ((moveLen_ok h C.lt t ht _ (by omega) k hk).resolve_left (by omega)).resolve_left (C.band ht ▸ C.row.1).not_ge⟩

theorem mass_nonpos (ht : t < Steps) (hk : k < 9) (e : moveLen h t #A k = 0) : ¬0 < moveMass h t #A k := fun _ => by
  --> ⊢ False
  obtain ⟨_, -, H⟩ := C.mass ht hk
  --> left✝ : 0 < gaugeOf h (t + gaugeUp h) (moveDeg (#A) k)
  --> H : moveMass h t (#A) k * gaugeOf h (t + gaugeUp h) (moveDeg (#A) k) * 1073741824 ≤ ↑(moveLen h t (#A) k) * gaugeOf h (t + 1 - gaugeUp h) #A
  exact H.not_gt (by rw [e, Nat.cast_zero, zero_mul]; /-> ⊢ 0 < moveMass h t (#A) k * gaugeOf h (t + gaugeUp h) (moveDeg (#A) k) * 1073741824 -/ positivity)

theorem pos (ht : t < Steps) : 0 < gaugeOf h (t + 1 - gaugeUp h) #A := (gaugeOf_ok h C.lt _ (by omega) _ (by have := C.ok; omega)).1

theorem good_zero : Good h t w A 0 A :=
  ⟨C.ok, fun r h => h.mono r.le_succ, fun ht => by simpa [heat_pos] using (C.pos ht).le, fun _ => ⟨rfl, by rw [abs_zero, zero_mul, heat]; /-> ⊢ 0 ≤ rexp (∑ z ∈ A, pot w z) * (↑(tilts w A) / 8388608 / (4 * ↑(#A))) -/ positivity⟩⟩

theorem good_hop (hp : p ∈ A ×ˢ dirs) : Good h t w A (hopWeight h t w p A) (hopTo p A) := by
  have := heat_pos w A
  --> this : 0 < heat w A
  refine ⟨⟨zero_hopTo C.ok.1, card_hopTo hp ▸ C.ok.2⟩, fun r hr => hr.hopTo hp, fun ht => ?_, fun ht => ⟨card_hopTo hp, ?_⟩⟩
  --> ht : t < Steps
  --> ⊢ |hopWeight h t w p A| * heat w (hopTo p A) * gaugeOf h (t + gaugeUp h) #(hopTo p A) ≤ heat w A * gaugeOf h (t + 1 - gaugeUp h) #A
  · obtain ⟨h0, -, H⟩ := C.mass ht (k := 8) (by simp)
    --> h0 : 0 < gaugeOf h (t + gaugeUp h) (moveDeg (#A) 8)
    --> H : moveMass h t (#A) 8 * gaugeOf h (t + gaugeUp h) (moveDeg (#A) 8) * 1073741824 ≤ ↑(moveLen h t (#A) 8) * gaugeOf h (t + 1 - gaugeUp h) #A
    simp only [moveMass, moveDeg, lt_irrefl, if_false, ← C.band ht] at H h0
    --> H : ↑(2 * #A) * stepSize t #A * ↑(bandMost (w % 8192)) / 8388608 * gaugeOf h (t + gaugeUp h) #A * 1073741824 ≤ …
    --> h0 : 0 < gaugeOf h (t + gaugeUp h) #A
    have := stepSize_nonneg t #A
    --> this : 0 ≤ stepSize t #A
    grw [card_hopTo hp, C.row.hopWeight_le hp, ← div_le_of_le_mul₀ (by positivity) (C.pos ht).le (H.trans_eq (mul_comm ..)), tilts,
      sum_le_sum (f := both w) fun _ _ => add_le_add (C.row.step _).2.2.1 (C.row.step _).2.2.1]
    --> ⊢ heat w A * (stepSize t #A * ↑(∑ i ∈ A, (bandMost (w % 8192) + bandMost (w % 8192))) / 8388608 * 1073741824 / ↑(moveLen h t (#A) 8)) * gaugeOf h (t + gaugeUp h) #A ≤ heat w A * (↑(2 * #A) * stepSize t #A * ↑(bandMost (w % 8192)) / 8388608 * gaugeOf h (t + gaugeUp h) #A * 1073741824 / ↑(moveLen h t (#A) 8))
    exact le_of_eq (by simp; /-> ⊢ heat w A * (stepSize t #A * (↑(#A) * (↑(bandMost (w % 8192)) + ↑(bandMost (w % 8192)))) / 8388608 * 1073741824 / ↑(moveLen h t (#A) 8)) * gaugeOf h (t + gaugeUp h) #A = heat w A * (2 * ↑(#A) * stepSize t #A * ↑(bandMost (w % 8192)) / 8388608 * gaugeOf h (t + gaugeUp h) #A * 1073741824 / ↑(moveLen h t (#A) 8)) -/ ring)
  --> ht : Steps ≤ t
  --> ⊢ |hopWeight h t w p A| * heat w (hopTo p A) ≤ heat w A * (↑(tilts w A) / 8388608 / (4 * ↑(#A)))
  · grw [C.row.hopWeight_le hp, C.ok.stepSize ht, C.spec.2.1.resolve_left ht.not_gt]
    --> ⊢ heat w A * (1 / (4 * ↑(#A)) * ↑(tilts w A) / 8388608 * 1073741824 / ↑1073741824) ≤ …
    exact le_of_eq (by ring)

omit C in
theorem kind (e : Site) (A : Sites) (hk : k < 4) : 4 * occ e A + k < 8 ∧ (4 * occ e A + k) / 4 = occ e A ∧
    (4 * occ e A + k) / 2 % 2 = k / 2 ∧ (4 * occ e A + k) % 2 = k % 2 ∧ #A - occ e A = #(A.erase e) := by
  have := occ_lt e A; have := card_occ e A; /-> this✝ : occ e A < 2;  this : #(erase A e) + occ e A = #A -/ omega

theorem early (he : e ∈ dirs) (hk : k < 4) (hl : tagLen h t k e A ≠ 0) : t < Steps := C.spec.2.1.resolve_right fun l => by
  --> ⊢ False
  have : ∑ e ∈ dirs, ∑ k ∈ range 4, tagLen h t k e A = 0 := by have := C.spec.2.2; /-> this : 4 * moveLen h t (#A) 8 + ∑ e ∈ dirs, ∑ k ∈ range 4, tagLen h t k e A ≤ 4294967296 -/ omega
  exact hl (sum_eq_zero_iff.1 (sum_eq_zero_iff.1 this e he) k (mem_range.2 hk))

theorem good_tag (he : e ∈ dirs) (hk : k < 4) (hl : tagLen h t k e A ≠ 0) : Good h t w A (tagWeight h t k e A) (tagTo e (k / 2) (k % 2) A) := by
  have ht := C.early he hk hl
  --> ht : t < Steps
  obtain ⟨_, hp⟩ := mul_ne_zero_iff.1 hl
  --> left✝ : moveLen h t (#A) (4 * occ e A + k) ≠ 0;  hp : push (gaugeBand h) k e A ≠ 0
  have K := kind e A hk
  --> K : 4 * occ e A + k < 8 ∧ (4 * occ e A + k) / 4 = occ e A ∧ (4 * occ e A + k) / 2 % 2 = k / 2 ∧ (4 * occ e A + k) % 2 = k % 2 ∧ #A - occ e A = #(erase A e)
  obtain ⟨h0, hd, H⟩ := C.mass ht (Nat.lt_succ_of_lt K.1)
  --> h0 : 0 < gaugeOf h (t + gaugeUp h) (moveDeg (#A) (4 * occ e A + k))
  --> hd : moveLen h t (#A) (4 * occ e A + k) = 0 ∨ 2 ≤ moveDeg (#A) (4 * occ e A + k) ∧ moveDeg (#A) (4 * occ e A + k) ≤ 9
  --> H : moveMass h t (#A) (4 * occ e A + k) * gaugeOf h (t + gaugeUp h) (moveDeg (#A) (4 * occ e A + k)) * 1073741824 ≤ ↑(moveLen h t (#A) (4 * occ e A + k)) * gaugeOf h (t + 1 - gaugeUp h) #A
  simp only [moveMass, moveDeg, K, if_true, ← C.band ht, ← card_tagTo (s := k / 2) C.ok.1 (k.mod_lt two_pos)] at H h0 hd hp
  --> H : 4 * |moveRate h t (#A) (4 * occ e A + k)| * moveGrow (w % 8192) (#A) (4 * occ e A + k) * gaugeOf h (t + gaugeUp h) #(tagTo e (k / 2) (k % 2) A) * 1073741824 ≤ …
  --> h0 : 0 < gaugeOf h (t + gaugeUp h) #(tagTo e (k / 2) (k % 2) A)
  --> hd : moveLen h t (#A) (4 * occ e A + k) = 0 ∨ 2 ≤ #(tagTo e (k / 2) (k % 2) A) ∧ #(tagTo e (k / 2) (k % 2) A) ≤ 9
  --> hp : push (w % 8192) k e A ≠ 0
  refine ⟨⟨zero_tagTo C.ok.1 (ne_zero_of_mem_dirs e he), by omega⟩, fun r hr => hr.tagTo he, fun _ => ?_, by omega⟩
  --> ⊢ |tagWeight h t k e A| * heat w (tagTo e (k / 2) (k % 2) A) * gaugeOf h (t + gaugeUp h) #(tagTo e (k / 2) (k % 2) A) ≤ heat w A * gaugeOf h (t + 1 - gaugeUp h) #A
  · have := heat_pos w A
    --> this : 0 < heat w A
    replace H := (div_le_iff₀' (by positivity)).2 H
    --> H : … / … ≤ gaugeOf h (t + 1 - gaugeUp h) #A
    grw [C.row.heat_tagTo C.ok he hk]
    --> ⊢ |tagWeight h t k e A| * (heat w A * (moveGrow (w % 8192) (#A) (4 * occ e A + k) * ↑(push (w % 8192) k e A))) * … ≤ …
    refine le_trans ?_ (mul_le_mul_of_nonneg_left H this.le)
    --> ⊢ … ≤ heat w A * (4 * |moveRate h t (#A) (4 * occ e A + k)| * moveGrow (w % 8192) (#A) (4 * occ e A + k) * gaugeOf h (t + gaugeUp h) #(tagTo e (k / 2) (k % 2) A) * 1073741824 / ↑(moveLen h t (#A) (4 * occ e A + k)))
    exact le_of_eq (by rw [tagWeight, moveWeight, if_pos K.1, ← C.band ht]; simp only [abs_div, abs_mul, Nat.abs_cast, Nat.abs_ofNat]; /-> ⊢ … * 1073741824 / … / ↑(push (w % 8192) k e A) * (heat w A * (moveGrow (w % 8192) (#A) (4 * occ e A + k) * ↑(push (w % 8192) k e A))) * gaugeOf h (t + gaugeUp h) #(tagTo e (k / 2) (k % 2) A) = heat w A * (4 * |moveRate h t (#A) (4 * occ e A + k)| * moveGrow (w % 8192) (#A) (4 * occ e A + k) * gaugeOf h (t + gaugeUp h) #(tagTo e (k / 2) (k % 2) A) * 1073741824 / ↑(moveLen h t (#A) (4 * occ e A + k))) -/ field)

theorem app_eq (hΦ : Cone Φ) : app (kern (h < BandCount) t) A Φ =
    (moveLen h t #A 8 * ((∑ p ∈ A ×ˢ dirs, tilt w p * Φ (hopWeight h t w p A) (hopTo p A)) / tilts w A) +
      (∑ e ∈ dirs, ∑ k ∈ range 4, tagLen h t k e A * Φ (tagWeight h t k e A) (tagTo e (k / 2) (k % 2) A)) / 4) / 1073741824 := by
  have S (l : ℕ) (a b : ℝ) (B) (hb : 0 ≤ b) (H : l = 0 → a = 0) : l * Φ (b * a * 1073741824 / l) B = 1073741824 * (b * Φ a B) := by
    rw [hΦ _ _ _ hb, hΦ _ _ _ (by simp), hΦ _ _ _ (by simp), mul_div_cancel_of_imp' (by simp +contextual [H]), mul_comm]
  rw [kern, app_moves, if_neg C.ok.1, eq_div_iff (by simp), mul_comm, mul_add, mul_sum, mul_sum, sum_div, sum_div, mul_sum]
  congr 1
  --> ⊢ ∑ i ∈ A ×ˢ dirs, 1073741824 * Φ (stepSize t #A) (hopTo i A) = ∑ i ∈ A ×ˢ dirs, ↑(moveLen h t (#A) 8) * (↑(tilt w i) * Φ (hopWeight h t w i A) (hopTo i A) / ↑(tilts w A))
  · refine (sum_congr rfl fun p hp => ?_).trans (sum_mate _)
    --> p : Site × Site;  hp : p ∈ A ×ˢ dirs
    --> ⊢ 1073741824 * Φ (stepSize t #A) (hopTo p A) = (↑(moveLen h t (#A) 8) * (↑(tilt w p) * Φ (hopWeight h t w p A) (hopTo p A) / ↑(tilts w A)) + ↑(moveLen h t (#A) 8) * (↑(tilt w (mate p A)) * Φ (hopWeight h t w (mate p A) A) (hopTo (mate p A) A) / ↑(tilts w A))) / 2
    have := C.row.tilts_pos C.ok
    --> this : 0 < tilts w A
    have H (p) : moveLen h t #A 8 * (tilt w p * Φ (hopWeight h t w p A) (hopTo p A) / tilts w A) =
        tilt w p / tilts w A * (1073741824 * (2 * tilts w A / (tilt w p + tilt w (mate p A)) * Φ (stepSize t #A) (hopTo p A))) := by
      rw [← S (moveLen h t #A 8) _ _ _ (by positivity), hopWeight, moveWeight, if_neg (lt_irrefl 8)]
      --> ⊢ ↑(moveLen h t (#A) 8) * (↑(tilt w p) * Φ (2 * stepSize t #A * 1073741824 / ↑(moveLen h t (#A) 8) * ↑(tilts w A) / …) (hopTo p A) / ↑(tilts w A)) = ↑(tilt w p) / ↑(tilts w A) * (↑(moveLen h t (#A) 8) * Φ (2 * ↑(tilts w A) / (↑(tilt w p) + ↑(tilt w (mate p A))) * stepSize t #A * 1073741824 / ↑(moveLen h t (#A) 8)) (hopTo p A))
      · ring_nf
      --> ⊢ moveLen h t (#A) 8 = 0 → stepSize t #A = 0
      refine fun e => (stepSize_nonneg ..).eq_of_not_lt' fun _ => ?_
      --> e : moveLen h t (#A) 8 = 0;  x✝ : 0 < stepSize t #A  ⊢ False
      have ht := C.spec.2.1.resolve_right (by omega)
      --> ht : t < Steps
      have : 0 < bandMost (w % 8192) := by have := (C.row.step 0).2.2.1; have := C.row.both_pos 0; simp [both] at this; /-> this✝ : tiltBoth w 0 ≤ bandMost (w % 8192);  this : 0 < tiltBoth w 0 -/ omega
      have := C.ok.2.1
      --> this : 2 ≤ #A
      exact C.mass_nonpos ht (by simp) e (by rw [moveMass, if_neg (lt_irrefl 8), ← C.band ht]; /-> ⊢ 0 < ↑(2 * #A) * stepSize t #A * ↑(bandMost (w % 8192)) / 8388608 -/ positivity)
    have := C.row.tilt_pos (mem_product.1 hp).2
    --> this : 0 < tilt w p
    rw [H, H, mate_mate hp, show hopTo (mate p A) A = hopTo p A by unfold mate; /-> ⊢ hopTo (if p.1 + p.2 ∈ A then (p.1 + p.2, -p.2) else p) A = hopTo p A -/ split <;> simp_all [hopTo]]
    --> ⊢ … = (↑(tilt w p) / ↑(tilts w A) * (1073741824 * (2 * ↑(tilts w A) / (↑(tilt w p) + ↑(tilt w (mate p A))) * Φ (stepSize t #A) (hopTo p A))) + ↑(tilt w (mate p A)) / ↑(tilts w A) * (1073741824 * (2 * ↑(tilts w A) / (↑(tilt w (mate p A)) + ↑(tilt w p)) * Φ (stepSize t #A) (hopTo p A)))) / 2
    field
  --> ⊢ ∑ i ∈ dirs, 1073741824 * ∑ k ∈ range 4, Φ (if decide (h < BandCount) = true then tagRate t (#(erase A i)) (k % 2) (k / 2) (occ i A) else tagRate t (#(erase A i)) (occ i A) (k / 2) (k % 2)) (tagTo i (k / 2) (k % 2) A) = ∑ i ∈ dirs, (∑ k ∈ range 4, ↑(tagLen h t k i A) * Φ (tagWeight h t k i A) (tagTo i (k / 2) (k % 2) A)) / 4
  refine sum_congr rfl fun e he => ?_
  --> e : Site;  he : e ∈ dirs
  --> ⊢ 1073741824 * ∑ k ∈ range 4, Φ (if decide (h < BandCount) = true then tagRate t (#(erase A e)) (k % 2) (k / 2) (occ e A) else tagRate t (#(erase A e)) (occ e A) (k / 2) (k % 2)) (tagTo e (k / 2) (k % 2) A) = (∑ k ∈ range 4, ↑(tagLen h t k e A) * Φ (tagWeight h t k e A) (tagTo e (k / 2) (k % 2) A)) / 4
  rw [mul_sum, sum_div]
  --> ⊢ ∑ i ∈ range 4, 1073741824 * Φ (if decide (h < BandCount) = true then tagRate t (#(erase A e)) (i % 2) (i / 2) (occ e A) else tagRate t (#(erase A e)) (occ e A) (i / 2) (i % 2)) (tagTo e (i / 2) (i % 2) A) = ∑ i ∈ range 4, ↑(tagLen h t i e A) * Φ (tagWeight h t i e A) (tagTo e (i / 2) (i % 2) A) / 4
  refine sum_congr rfl fun k hk => ?_
  --> k : ℕ;  hk : k ∈ range 4
  --> ⊢ 1073741824 * Φ (if decide (h < BandCount) = true then tagRate t (#(erase A e)) (k % 2) (k / 2) (occ e A) else tagRate t (#(erase A e)) (occ e A) (k / 2) (k % 2)) (tagTo e (k / 2) (k % 2) A) = ↑(tagLen h t k e A) * Φ (tagWeight h t k e A) (tagTo e (k / 2) (k % 2) A) / 4
  have K := kind e A (mem_range.1 hk)
  --> K : 4 * occ e A + k < 8 ∧ (4 * occ e A + k) / 4 = occ e A ∧ (4 * occ e A + k) / 2 % 2 = k / 2 ∧ (4 * occ e A + k) % 2 = k % 2 ∧ #A - occ e A = #(erase A e)
  rw [tagWeight, moveWeight, if_pos K.1, div_div, ← Nat.cast_mul, tagLen, S _ _ 4 _ (by simp)]
  --> ⊢ … = 1073741824 * (4 * Φ (moveRate h t (#A) (4 * occ e A + k)) (tagTo e (k / 2) (k % 2) A)) / 4
  · simp only [moveRate, K, decide_eq_true_eq]; /-> ⊢ 1073741824 * Φ (if h < BandCount then … else …) (tagTo e (k / 2) (k % 2) A) = 1073741824 * (4 * Φ (if h < BandCount then tagRate t (#(erase A e)) (k % 2) (k / 2) (occ e A) else tagRate t (#(erase A e)) (occ e A) (k / 2) (k % 2)) (tagTo e (k / 2) (k % 2) A)) / 4 -/ ring
  --> ⊢ moveLen h t (#A) (4 * occ e A + k) * push (gaugeBand h) k e A = 0 → moveRate h t (#A) (4 * occ e A + k) = 0
  rcases lt_or_ge t Steps with ht | ht
  --> ht : t < Steps
  · exact fun e => by_contra fun _ => C.mass_nonpos ht (by omega) ((mul_eq_zero.1 e).resolve_right (C.band ht ▸ C.row.push_pos C.ok (mem_range.1 hk) _).ne')
      (by rw [moveMass, if_pos K.1, moveGrow]; /-> he : e✝ ∈ dirs;  K : 4 * occ e✝ A + k < 8 ∧ (4 * occ e✝ A + k) / 4 = occ e✝ A ∧ (4 * occ e✝ A + k) / 2 % 2 = k / 2 ∧ (4 * occ e✝ A + k) % 2 = k % 2 ∧ #A - occ e✝ A = #(erase A e✝);  e : moveLen h t (#A) (4 * occ e✝ A + k) * push (gaugeBand h) k e✝ A = 0;  x✝ : ¬moveRate h t (#A) (4 * occ e✝ A + k) = 0  ⊢ 0 < 4 * |moveRate h t (#A) (4 * occ e✝ A + k)| * (rexp (moveRise (gaugeBand h) (#A) (4 * occ e✝ A + k)) / 4096) -/ positivity)
  --> ht : Steps ≤ t
  · simp [moveRate, tagRate, ht]

omit C in
theorem cast_mul_le (h : n ≠ 0 → a ≤ b) : n * a ≤ n * b := by
  rcases eq_or_ne n 0 with rfl | e
  --> h : 0 ≠ 0 → a ≤ b  ⊢ ↑0 * a ≤ ↑0 * b
  · simp
  --> e : n ≠ 0
  · grw [h e]

theorem app_le (hΦ : Cone Φ) (H : ∀ a B, Good h t w A a B → Φ a B ≤ b) : app (kern (h < BandCount) t) A Φ ≤ b := by
  have := hΦ.zero ▸ H _ _ C.good_zero
  --> this : 0 ≤ b
  have := C.row.tilts_pos C.ok
  --> this : 0 < tilts w A
  have L := mul_le_mul_of_nonneg_right (Nat.cast_le.2 C.spec.2.2) ‹0 ≤ b›
  --> L : ↑(4 * moveLen h t (#A) 8 + ∑ e ∈ dirs, ∑ k ∈ range 4, tagLen h t k e A) * b ≤ ↑4294967296 * b
  push_cast [add_mul, sum_mul] at L
  --> L : 4 * ↑(moveLen h t (#A) 8) * b + ∑ x ∈ dirs, ∑ i ∈ range 4, ↑(tagLen h t i x A) * b ≤ 4294967296 * b
  grw [C.app_eq hΦ, sum_le_sum fun e he => sum_le_sum fun k hk => cast_mul_le fun hl => H _ _ (C.good_tag he (mem_range.1 hk) hl),
    sum_le_sum fun p hp => cast_mul_le (n := tilt w p) fun _ => H _ _ (C.good_hop hp), ← sum_mul, C.row.sum_tilts, mul_div_cancel_left₀ _ (by positivity)]
  --> ⊢ (↑(moveLen h t (#A) 8) * b + (∑ i ∈ dirs, ∑ i_1 ∈ range 4, ↑(tagLen h t i_1 i A) * b) / 4) / 1073741824 ≤ b
  linarith

end Ctx

end

end W.Est
end

section -- W.Walk
/-! # `drawMove` takes one step of `kern` -/

namespace W.Est

open Finset SD Numerics Real Pr

set_option maxHeartbeats 200000
noncomputable section

scoped macro:76 f:term:77 " @@ " c:term:77 : term => `($f ($c 0) ($c 1) ($c 2) ($c 3) ($c 4) ($c 5) ($c 6) ($c 7) ($c 8))

variable {A B : Sites} {Φ : ℝ → Fock} {c : Fin 9 → ℕ} {z : Site} {e h t w i k m n r s u v x y : ℕ} {ρ : ℝ}

def dir (e : ℕ) : Site := if e = 0 then (1, 0) else if e = 1 then (-1, 0) else if e = 2 then (0, 1) else (0, -1)

theorem dir_mem (e : ℕ) : dir e ∈ dirs := by unfold dir; /-> ⊢ (if e = 0 then (1, 0) else if e = 1 then (-1, 0) else if e = 2 then (0, 1) else (0, -1)) ∈ dirs -/ split_ifs <;> decide

theorem sum_moves {M : Type} [AddCommMonoid M] (f : Site → ℕ → M) : ∑ e ∈ dirs, ∑ k ∈ range 4, f e k = ∑ j ∈ range 16, f (dir (j / 4)) (j % 4) := by
  simp [sum_dirs, sum_range_succ, dir, e1, e2, add_assoc]

theorem sum_dir (f : Site → ℝ) : ∑ e ∈ dirs, f e = ∑ e ∈ range 4, f (dir e) := by
  simp [sum_dirs, sum_range_succ, dir, e1, e2, add_assoc]

theorem dir_flip : ∀ e < 4, dirFlip e < 4 ∧ dirFlip e ≠ 4 ∧ dir (dirFlip e) = -dir e := by decide

theorem site_inj : x = y ↔ site x = site y := by simp only [site, Prod.mk.injEq]; /-> ⊢ x = y ↔ ↑(x / 4294967296) - 2147483648 = ↑(y / 4294967296) - 2147483648 ∧ ↑(x % 4294967296) - 2147483648 = ↑(y % 4294967296) - 2147483648 -/ omega

theorem site_org : site 9223372039002259456 = 0 := by simp [site]

theorem eq_org : x = 9223372039002259456 ↔ site x = 0 := by rw [site_inj, site_org]

theorem wordCoord_eq (x : ℕ) : (wordCoord x e : ℤ) = crd (site x, dir e) + 2147483648 := by
  rcases e with _ | _ | _ | e <;> simp [wordCoord, crd, dir, site]

theorem wordDist_eq : wordDist x e = (crd (site x, dir e)).natAbs := by
  have := @wordCoord_eq e x
  --> this : ↑(wordCoord x e) = crd (site x, dir e) + 2147483648
  simp only [wordDist]; /-> ⊢ (if wordCoord x e < 2147483648 then 2147483648 - wordCoord x e else wordCoord x e - 2147483648) = (crd (site x, dir e)).natAbs -/ split <;> omega

theorem wordDist_site : wordDist x 0 = (site x).1.natAbs ∧ wordDist x 2 = (site x).2.natAbs := by simp [wordDist_eq, crd, dir]

theorem wordTilt_eq (he : e < 4) : wordTilt w x e = tilt w (site x, dir e) := by
  have := @wordCoord_eq e x
  --> this : ↑(wordCoord x e) = crd (site x, dir e) + 2147483648
  have : (dir e).1 + (dir e).2 < 0 ↔ e % 2 = 1 := by clear this; revert e; /-> ⊢ ∀ {e : ℕ}, e < 4 → ((dir e).1 + (dir e).2 < 0 ↔ e % 2 = 1) -/ decide
  simp only [wordTilt, tilt, outIn, wordDist_eq]
  --> ⊢ (if (if wordCoord x e < 2147483648 then 1 else 0) = e % 2 then tiltOut w (crd (site x, dir e)).natAbs else tiltBoth w (crd (site x, dir e)).natAbs - tiltOut w (crd (site x, dir e)).natAbs) = if crd (site x, dir e) < 0 ↔ (dir e).1 + (dir e).2 < 0 then tiltOut w (crd (site x, dir e)).natAbs else tiltBoth w (crd (site x, dir e)).natAbs - tiltOut w (crd (site x, dir e)).natAbs
  exact if_congr (by split <;> omega) rfl rfl

theorem wordBoth_eq : wordBoth w x = both w (site x) := congr(tiltBoth w $(wordDist_site.1) + tiltBoth w $(wordDist_site.2))

theorem site_wordAdd (h : size (site x) ≤ 2000000000) : site (wordAdd x e) = site x + dir e := by
  unfold size at h
  --> h : max (site x).1.natAbs (site x).2.natAbs ≤ 2000000000
  unfold wordAdd dir
  --> ⊢ site (if e = 0 then x + 4294967296 else if e = 1 then x - 4294967296 else if e = 2 then x + 1 else x - 1) = site x + if e = 0 then (1, 0) else if e = 1 then (-1, 0) else if e = 2 then (0, 1) else (0, -1)
  split_ifs <;> simp only [site, Prod.mk_add_mk, Prod.mk.injEq] at h ⊢ <;> omega

theorem site_next : site (wordAdd 9223372039002259456 e) = dir e := by rw [site_wordAdd] <;> simp [site_org, size]

theorem sum_nine {M : Type} [AddCommMonoid M] (f : Fin 9 → M) : f 0 + f 1 + f 2 + f 3 + f 4 + f 5 + f 6 + f 7 + f 8 = ∑ i, f i := by
  rw [Fin.sum_univ_castSucc, Fin.sum_univ_eight]; /-> ⊢ … = f (Fin.castSucc 0) + f (Fin.castSucc 1) + f (Fin.castSucc 2) + f (Fin.castSucc 3) + f (Fin.castSucc 4) + f (Fin.castSucc 5) + f (Fin.castSucc 6) + f (Fin.castSucc 7) + f (Fin.last 8) -/ rfl

def pick (k u : ℕ) : List ℕ → ℕ
  | [] => k
  | a :: l => if u < a then k else pick (k + 1) (u - a) l

def leftOf (u : ℕ) : List ℕ → ℕ
  | [] => 9
  | a :: l => if u < a then u else leftOf (u - a) l

theorem sum_pick (φ : ℕ → ℕ → ℝ) (l : List ℕ) :
    ∑ u ∈ range (x + y), φ (pick k u (x :: l)) (leftOf u (x :: l)) = ∑ u ∈ range x, φ k u + ∑ u ∈ range y, φ (pick (k + 1) u l) (leftOf u l) := by
  simp only [pick, leftOf]
  --> ⊢ ∑ u ∈ range (x + y), φ (if u < x then k else pick (k + 1) (u - x) l) (if u < x then u else leftOf (u - x) l) = …
  rw [sum_range_add, sum_congr rfl fun u hu => congrArg₂ φ (if_pos (mem_range.1 hu)) (if_pos (mem_range.1 hu))]
  --> ⊢ ∑ u ∈ range x, φ k u + ∑ x_1 ∈ range y, φ (if x + x_1 < x then k else pick (k + 1) (x + x_1 - x) l) (if x + x_1 < x then x + x_1 else leftOf (x + x_1 - x) l) = …
  simp


theorem confWord_eq (i : Fin 9) : confWord i @@ c = c i := by fin_cases i <;> rfl

theorem confFind_cases (c : Fin 9 → ℕ) (y : ℕ) : confFind y @@ c = 9 ∧ (∀ i, c i ≠ y) ∨ ∃ i : Fin 9, confFind y @@ c = i ∧ c i = y := by
  have H (l : List (Fin 9)) : let k := l.foldr (fun i k => if c i = y then i.1 else k) 9
      k = 9 ∧ (∀ i ∈ l, c i ≠ y) ∨ ∃ i : Fin 9, k = i ∧ c i = y := by
    induction l with
    --> ⊢ let k := List.foldr … 9 []; (k = 9 ∧ ∀ i ∈ [], c i ≠ y) ∨ ∃ i, k = ↑i ∧ c i = y
    | nil => simp
    --> i : Fin 9
    --> ih : let k := List.foldr (fun i k => if c i = y then ↑i else k) 9 l; (k = 9 ∧ ∀ i ∈ l, c i ≠ y) ∨ ∃ i, k = ↑i ∧ c i = y
    --> ⊢ let k := List.foldr … 9 (i :: l); (k = 9 ∧ ∀ i_1 ∈ i :: l, c i_1 ≠ y) ∨ ∃ i, k = ↑i ∧ c i = y
    | cons i l ih => by_cases e : c i = y; /-> e : c i = y -/ exacts [.inr ⟨i, if_pos e, e⟩, by simpa [e] using ih]
  exact (H Node.nine).imp_left (.imp_right fun h i => h i (Node.mem_nine i))

def moveSite (m : ℕ) (c : Fin 9 → ℕ) : ℕ := if 512 ≤ m % 4294967296 then wordAdd (confWord (m / 4 % 16) @@ c) (m % 4) else tagSite m

def moveShift (m : ℕ) : ℕ := if 512 ≤ m % 4294967296 ∨ m / 128 % 2 = 0 then 4 else dirFlip (m % 4)

def movedWord (k i z v x : ℕ) : ℕ := if k = i then z else if v = 4 ∨ x = 9223372039002259456 then x else wordAdd x v

def moved (m : ℕ) (c : Fin 9 → ℕ) (k : Fin 9) : ℕ := movedWord k (m / 4 % 16) (moveSite m c) (moveShift m) (c k)

def Does (ρ : ℝ) (h t n : ℕ) (c : Fin 9 → ℕ) (m : ℕ) (a : ℝ) (B : Sites) : Prop := m ≠ 548 ∧ Conf (moved m c) B ∧ moveScale ρ h t m n = ρ * a

def tagSlot (e : ℕ) (c : Fin 9 → ℕ) : ℕ :=
  if confFind (wordAdd 9223372039002259456 e) @@ c < 9 then confFind (wordAdd 9223372039002259456 e) @@ c else confFind 9223372039002259456 @@ c

def gauge (tw t i : ℕ) (A : Sites) : ℝ :=
  gaugeOf (BandCount + tw) (min t Steps) #A * (exp ((t - Steps : ℕ) * stepSlack) * heat (rowCode tw i) A)

def total (f : ℕ → ℕ) (A : Sites) : ℕ := ∑ z ∈ A, (f z.1.natAbs + f z.2.natAbs)

def endLog (tw m : ℕ) (A : Sites) : ℕ := degLog tw #A + modeLog #A m + total (fun x => spotLog tw (spotOf x)) A

section

variable (H : Conf c A)
include H

theorem conf_sum {M : Type} [AddCommMonoid M] (F : Site → M) : (∑ i, if site (c i) = 0 then 0 else F (site (c i))) = ∑ z ∈ A, F z := by
  simp only [Lists.sum H, sum_filter, ite_not]

theorem confDeg_eq : confDeg @@ c = #A := by simp only [confDeg, eq_org, card_eq_sum_ones, ← conf_sum H, ← sum_nine]

theorem confLog_eq : modeLog #A m + confLog k @@ c = endLog k m A := by
  simp only [confLog, confDeg_eq H, eq_org, wordDist_site, endLog, total, ← conf_sum H, ← sum_nine, ← add_assoc (modeLog ..), add_comm _ (degLog ..)]

theorem confAhead_eq (he : e < 4) : confAhead e @@ c = ahead (dir e) A := by
  rw [ahead, ← conf_sum H]
  --> ⊢ … = ∑ i, if site (c i) = 0 then 0 else faces (dir e) (site (c i))
  refine (sum_nine fun i => if 2147483648 < wordCoord (c i) e ∧ e % 2 = 0 ∨ wordCoord (c i) e < 2147483648 ∧ e % 2 = 1 then 1 else 0).trans (sum_congr rfl fun i _ => ?_)
  --> i : Fin 9;  x✝ : i ∈ univ
  --> ⊢ (if 2147483648 < wordCoord (c i) e ∧ e % 2 = 0 ∨ wordCoord (c i) e < 2147483648 ∧ e % 2 = 1 then 1 else 0) = …
  refine .trans (if_congr ?_ rfl rfl) (ite_eq_right_iff.2 (by simp +contextual [faces])).symm
  --> ⊢ … ↔ 0 < (site (c i)).1 * (dir e).1 + (site (c i)).2 * (dir e).2
  interval_cases e <;> simp [wordCoord, dir, site] <;> omega

theorem confGauge_eq : confGauge k t (rowCode k i) @@ c = gauge k t i A := by
  simp only [confGauge, nearPhi, PhiTab, ite_self, confDeg_eq H, eq_org, wordDist_site, gauge, heat, ← exp_add, pot, ← conf_sum H, ← sum_nine]


theorem confFind_spec (y : ℕ) : confFind y @@ c ≤ 9 ∧ (confFind y @@ c < 9 ↔ ∃ k, site (c k) = site y) ∧
    ∀ k : Fin 9, site (c k) ≠ 0 → (k = confFind y @@ c ↔ site (c k) = site y) := by
  obtain ⟨e, h⟩ | ⟨i, e, rfl⟩ := confFind_cases c y <;> rw [e]
  --> e : confFind y (c 0) (c 1) (c 2) (c 3) (c 4) (c 5) (c 6) (c 7) (c 8) = 9;  h : ∀ (i : Fin 9), c i ≠ y
  --> ⊢ 9 ≤ 9 ∧ (9 < 9 ↔ ∃ k, site (c k) = site y) ∧ ∀ (k : Fin 9), site (c k) ≠ 0 → (↑k = 9 ↔ site (c k) = site y)
  · simpa [← site_inj, h] using fun k _ => k.2.ne
  --> i : Fin 9;  e : confFind (c i) (c 0) (c 1) (c 2) (c 3) (c 4) (c 5) (c 6) (c 7) (c 8) = ↑i
  --> ⊢ ↑i ≤ 9 ∧ (↑i < 9 ↔ ∃ k, site (c k) = site (c i)) ∧ ∀ (k : Fin 9), site (c k) ≠ 0 → (↑k = ↑i ↔ site (c k) = site (c i))
  · exact ⟨i.2.le, by simp, fun k h => ⟨fun e => by rw [Fin.ext e], fun e => by rw [Lists.inj H k i h e]⟩⟩

theorem confFind_lt (h : site y ≠ 0) : confFind y @@ c < 9 ↔ site y ∈ A := by rw [(confFind_spec H y).2.1, Lists.mem H, and_iff_left h]

theorem conf_mem {i : Fin 9} (h : site (c i) ≠ 0) : site (c i) ∈ A := (Lists.mem H).2 ⟨⟨i, rfl⟩, h⟩

theorem conf_inside : Inside A r ↔ ∀ i, size (site (c i)) ≤ r := by
  refine ⟨fun h i => ?_, fun h z hz => ((Lists.mem H).1 hz).1.elim fun i e => e ▸ h i⟩
  --> h : Inside A r;  i : Fin 9
  by_cases e : site (c i) = 0
  --> e : site (c i) = 0
  exacts [by simp [e, size], h _ (conf_mem H e)]

theorem confFind_next : confFind (wordAdd 9223372039002259456 e) @@ c < 9 ↔ dir e ∈ A := by
  rw [confFind_lt H] <;> rw [site_next]
  --> ⊢ dir e ≠ 0
  exact ne_zero_of_mem_dirs _ (dir_mem e)

theorem tagSlot_spec (e : ℕ) : tagSlot e c ≤ 9 ∧ (#(A.erase (dir e)) < 9 → tagSlot e c < 9) ∧
    ∀ k : Fin 9, site (c k) ≠ 0 → (k = tagSlot e c ↔ site (c k) = dir e) := by
  unfold tagSlot
  split_ifs with h
  --> h : confFind (wordAdd 9223372039002259456 e) (c 0) (c 1) (c 2) (c 3) (c 4) (c 5) (c 6) (c 7) (c 8) < 9
  --> ⊢ confFind (wordAdd 9223372039002259456 e) (c 0) (c 1) (c 2) (c 3) (c 4) (c 5) (c 6) (c 7) (c 8) ≤ 9 ∧ (#(erase A (dir e)) < 9 → confFind (wordAdd 9223372039002259456 e) (c 0) (c 1) (c 2) (c 3) (c 4) (c 5) (c 6) (c 7) (c 8) < 9) ∧ ∀ (k : Fin 9), site (c k) ≠ 0 → (↑k = confFind (wordAdd 9223372039002259456 e) (c 0) (c 1) (c 2) (c 3) (c 4) (c 5) (c 6) (c 7) (c 8) ↔ site (c k) = dir e)
  · exact ⟨h.le, fun _ => h, by simpa only [site_next] using (confFind_spec H (wordAdd 9223372039002259456 e)).2.2⟩
  --> h : ¬confFind (wordAdd 9223372039002259456 e) (c 0) (c 1) (c 2) (c 3) (c 4) (c 5) (c 6) (c 7) (c 8) < 9
  --> ⊢ confFind 9223372039002259456 (c 0) (c 1) (c 2) (c 3) (c 4) (c 5) (c 6) (c 7) (c 8) ≤ 9 ∧ (#(erase A (dir e)) < 9 → confFind 9223372039002259456 (c 0) (c 1) (c 2) (c 3) (c 4) (c 5) (c 6) (c 7) (c 8) < 9) ∧ ∀ (k : Fin 9), site (c k) ≠ 0 → (↑k = confFind 9223372039002259456 (c 0) (c 1) (c 2) (c 3) (c 4) (c 5) (c 6) (c 7) (c 8) ↔ site (c k) = dir e)
  obtain ⟨h1, h2, h3⟩ := confFind_spec H 9223372039002259456
  --> h1 : confFind 9223372039002259456 (c 0) (c 1) (c 2) (c 3) (c 4) (c 5) (c 6) (c 7) (c 8) ≤ 9
  --> h2 : confFind 9223372039002259456 (c 0) (c 1) (c 2) (c 3) (c 4) (c 5) (c 6) (c 7) (c 8) < 9 ↔ ∃ k, site (c k) = site 9223372039002259456
  --> h3 : ∀ (k : Fin 9), site (c k) ≠ 0 → (↑k = confFind 9223372039002259456 (c 0) (c 1) (c 2) (c 3) (c 4) (c 5) (c 6) (c 7) (c 8) ↔ site (c k) = site 9223372039002259456)
  rw [confFind_next H] at h
  --> h : dir e ∉ A
  rw [site_org] at h2 h3
  --> h2 : confFind 9223372039002259456 (c 0) (c 1) (c 2) (c 3) (c 4) (c 5) (c 6) (c 7) (c 8) < 9 ↔ ∃ k, site (c k) = 0
  --> h3 : ∀ (k : Fin 9), site (c k) ≠ 0 → (… ↔ site (c k) = 0)
  refine ⟨h1, fun l => h2.2 (by_contra fun k => ?_), fun k hk => ?_⟩
  --> l : #(erase A (dir e)) < 9;  k : ¬∃ k, site (c k) = 0  ⊢ False
  · simp [h, Lists.card_eq H, not_exists.1 k] at l
  --> k : Fin 9;  hk : site (c k) ≠ 0
  --> ⊢ ↑k = confFind 9223372039002259456 (c 0) (c 1) (c 2) (c 3) (c 4) (c 5) (c 6) (c 7) (c 8) ↔ site (c k) = dir e
  · simp [h3 k hk, hk, ne_of_mem_of_not_mem (conf_mem H hk) h]

variable (I : Inside A 2000000000)
include I

theorem conf_moved (hx : ∀ k : Fin 9, site (c k) ≠ 0 → (k = m / 4 % 16 ↔ site (c k) = z))
    (hy : site (moveSite m c) = 0 ∨ m / 4 % 16 < 9) (h0 : 0 ∉ B) (hB : ∀ F : Site → ℕ, F 0 = 0 → ∑ a ∈ B, F a =
      F (site (moveSite m c)) + ∑ a ∈ A.erase z, F (if moveShift m = 4 then a else a + dir (moveShift m))) : Conf (moved m c) B := by
  unfold moved
  --> ⊢ Conf (fun k => movedWord (↑k) (m / 4 % 16) (moveSite m c) (moveShift m) (c k)) B
  generalize m / 4 % 16 = i, moveSite m c = y, moveShift m = v at *
  --> i y v : ℕ;  hx : ∀ (k : Fin 9), site (c k) ≠ 0 → (↑k = i ↔ site (c k) = z);  hy : site y = 0 ∨ i < 9
  --> hB : ∀ (F : Site → ℕ), F 0 = 0 → ∑ a ∈ B, F a = F (site y) + ∑ a ∈ erase A z, F (if v = 4 then a else a + dir v)
  --> ⊢ Conf (fun k => movedWord (↑k) i y v (c k)) B
  refine Multiset.ext' fun a => ?_
  --> a : Site
  --> ⊢ Multiset.count a (Multiset.filter (fun x => x ≠ 0) (Multiset.map (fun i_1 => site (… i_1)) univ.val)) = Multiset.count a B.val
  rcases eq_or_ne a 0 with rfl | ha
  --> ⊢ Multiset.count 0 … = Multiset.count 0 B.val
  · simp [h0]
  --> ha : a ≠ 0
  suffices ∀ F : Site → ℕ, F 0 = 0 → ∑ k : Fin 9, F (site (movedWord k i y v (c k))) = ∑ a ∈ B, F a by
    --> this : ∀ (F : Site → ℕ), F 0 = 0 → ∑ k, F (site (movedWord (↑k) i y v (c k))) = ∑ a ∈ B, F a
    rw [Multiset.count_filter_of_pos (p := (· ≠ 0)) ha, Multiset.count_eq_of_nodup B.nodup, Multiset.count, Node.countP_bag, card_filter,
      this (if a = · then 1 else 0) (if_neg ha)]
    --> ⊢ (∑ a_1 ∈ B, if a = a_1 then 1 else 0) = if a ∈ B.val then 1 else 0
    simp
  intro F f0
  --> F : Site → ℕ;  f0 : F 0 = 0
  have : F (site y) = ∑ k : Fin 9, if k = i then F (site y) else 0 := by
    rw [← sum_range (if · = i then _ else 0)]
    --> ⊢ F (site y) = ∑ i_1 ∈ range 9, if i_1 = i then F (site y) else 0
    rcases hy with h | h <;> simp [h, f0]
  rw [hB F f0, this, ← filter_ne', sum_filter, ← conf_sum H, ← sum_add_distrib]
  --> ⊢ … = ∑ x, ((if ↑x = i then F (site y) else 0) + if site (c x) = 0 then 0 else if site (c x) ≠ z then F (if v = 4 then site (c x) else site (c x) + dir v) else 0)
  refine sum_congr rfl fun k _ => ?_
  --> k : Fin 9;  x✝ : k ∈ univ
  --> ⊢ … = (if ↑k = i then F (site y) else 0) + if site (c k) = 0 then 0 else if site (c k) ≠ z then F (if v = 4 then site (c k) else site (c k) + dir v) else 0
  simp only [movedWord, eq_org, apply_ite site, site_wordAdd ((conf_inside H).1 I k)]
  --> ⊢ F (if ↑k = i then site y else if v = 4 ∨ site (c k) = 0 then site (c k) else site (c k) + dir v) = …
  by_cases e : site (c k) = 0
  --> e : site (c k) = 0
  · simp [e, apply_ite F, f0]
  --> e : ¬site (c k) = 0
  · simp only [hx k e, e]; /-> ⊢ F (if site (c k) = z then site y else if v = 4 ∨ False then site (c k) else site (c k) + dir v) = (if site (c k) = z then F (site y) else 0) + if False then 0 else … -/ by_cases e : site (c k) = z <;> simp [e]

theorem conf_hop [Checked] (C : Ctx h t w A) {i : Fin 9} (hi : site (c i) ≠ 0) (he : e < 4) :
    Does ρ h t #A c (stirCode w i (c i) e (tilt w (site (c i), dir e)) @@ c + 4294967296 * tilts w A)
      (hopWeight h t w (site (c i), dir e) A) (hopTo (site (c i), dir e) A) := by
  have S := @site_wordAdd e _ ((conf_inside H).1 I i)
  --> S : site (wordAdd (c i) e) = site (c i) + dir e
  set p := (site (c i), dir e)
  --> ⊢ Does ρ h t (#A) c (stirCode w (↑i) (c i) e (tilt w p) (c 0) (c 1) (c 2) (c 3) (c 4) (c 5) (c 6) (c 7) (c 8) + 4294967296 * tilts w A) (hopWeight h t w p A) (hopTo p A)
  have : stirCode w i (c i) e (tilt w p) @@ c = 512 + e + 64 * (tilt w p + tilt w (mate p A)) + 4 * if p.1 + p.2 = 0 ∨ p.1 + p.2 ∈ A then 9 else i.1 := by
    have L := Lists.mem H (a := site (wordAdd (c i) e))
    --> L : site (wordAdd (c i) e) ∈ A ↔ (∃ i_1, site (c i_1) = site (wordAdd (c i) e)) ∧ site (wordAdd (c i) e) ≠ 0
    simp only [← site_inj, Fin.exists_fin_succ, IsEmpty.exists_iff, or_false, Fin.reduceSucc] at L
    --> L : site (wordAdd (c i) e) ∈ A ↔ (c 0 = wordAdd (c i) e ∨ c 1 = wordAdd (c i) e ∨ c 2 = wordAdd (c i) e ∨ c 3 = wordAdd (c i) e ∨ c 4 = wordAdd (c i) e ∨ c 5 = wordAdd (c i) e ∨ c 6 = wordAdd (c i) e ∨ c 7 = wordAdd (c i) e ∨ c 8 = wordAdd (c i) e) ∧ site (wordAdd (c i) e) ≠ 0
    simp only [stirCode, ← wordAdd.eq_1, eq_org, wordTilt_eq, dir_flip e he, mate, p, ← S]
    by_cases a : site (wordAdd (c i) e) = 0
    --> a : site (wordAdd (c i) e) = 0  ⊢ (long)
    · simp [a, C.ok.1]; /-> ⊢ 512 + e + (36 + 128 * tilt w (site (c i), dir e)) = 512 + e + 64 * (tilt w (site (c i), dir e) + tilt w (site (c i), dir e)) + 36 -/ omega
    --> a : ¬site (wordAdd (c i) e) = 0  ⊢ (long)
    simp only [a, ← L.trans (and_iff_left a), if_false, false_or]
    --> ⊢ (512 + e + if site (wordAdd (c i) e) ∈ A then 36 + 64 * (tilt w (site (c i), dir e) + tilt w (site (wordAdd (c i) e), -dir e)) else 4 * ↑i + 128 * tilt w (site (c i), dir e)) = 512 + e + 64 * (tilt w (site (c i), dir e) + tilt w (if site (wordAdd (c i) e) ∈ A then (site (wordAdd (c i) e), -dir e) else (site (c i), dir e))) + 4 * if site (wordAdd (c i) e) ∈ A then 9 else ↑i
    split <;> omega
  have := C.row.tilt_lt p
  --> this : tilt w p < 30000000
  have := C.row.tilt_lt (mate p A)
  --> this : tilt w (mate p A) < 30000000
  have := C.row.tilts_pos C.ok
  --> this : 0 < tilts w A
  generalize hm : _ + 4294967296 * _ = m, hn : (if p.1 + p.2 = 0 ∨ p.1 + p.2 ∈ A then 9 else i.1) = n at *
  --> m n : ℕ
  --> hm : stirCode w (↑i) (c i) e (tilt w p) (c 0) (c 1) (c 2) (c 3) (c 4) (c 5) (c 6) (c 7) (c 8) + 4294967296 * tilts w A = m
  --> hn : (if p.1 + p.2 = 0 ∨ p.1 + p.2 ∈ A then 9 else ↑i) = n
  --> this : stirCode w (↑i) (c i) e (tilt w p) (c 0) (c 1) (c 2) (c 3) (c 4) (c 5) (c 6) (c 7) (c 8) = 512 + e + 64 * (tilt w p + tilt w (mate p A)) + 4 * n
  --> ⊢ Does ρ h t (#A) c m (hopWeight h t w p A) (hopTo p A)
  have : n ≤ 9 := by split at hn <;> omega
  replace hm : m / 4 % 16 = n ∧ m % 4 = e ∧ 512 ≤ m % 4294967296 ∧ m / 4294967296 = tilts w A ∧
      m % 4294967296 / 64 = tilt w p + tilt w (mate p A) + 8 := by omega
  refine ⟨by omega, ?_, ?_⟩
  --> ⊢ Conf (moved m c) (hopTo p A)
  · rw [hopTo]
    --> ⊢ Conf (moved m c) (if p.1 + p.2 = 0 ∨ p.1 + p.2 ∈ A then A else insert (p.1 + p.2) (erase A p.1))
    split_ifs at hn ⊢ with k <;> subst hn
    --> k : p.1 + p.2 = 0 ∨ p.1 + p.2 ∈ A
    --> this✝ : stirCode w (↑i) (c i) e (tilt w p) (c 0) (c 1) (c 2) (c 3) (c 4) (c 5) (c 6) (c 7) (c 8) = 512 + e + 64 * (tilt w p + tilt w (mate p A)) + 4 * 9
    --> this : 9 ≤ 9;  hm : m / 4 % 16 = 9 ∧ …  ⊢ Conf (moved m c) A
    · convert H; ext k; /-> k : Fin 9  ⊢ moved m c k = c k -/ simp [moved, movedWord, moveShift, hm, k.2.ne]
    --> k : ¬(p.1 + p.2 = 0 ∨ p.1 + p.2 ∈ A);  this✝ : … = … + 4 * ↑i;  this : ↑i ≤ 9
    --> hm : m / 4 % 16 = ↑i ∧ …  ⊢ Conf (moved m c) (insert (p.1 + p.2) (erase A p.1))
    refine conf_moved H I (z := site (c i)) (fun k hk => ?_) (.inr (by omega)) (by simpa [hopTo, k] using zero_hopTo (p := p) C.ok.1) fun F _ => ?_
    --> k : Fin 9;  hk : site (c k) ≠ 0  ⊢ ↑k = m / 4 % 16 ↔ site (c k) = site (c i)
    · exact hm.1 ▸ ⟨fun e => by rw [Fin.ext e], fun e => by rw [Lists.inj H k i hk e]⟩
    --> F : Site → ℕ;  x✝ : F 0 = 0
    --> ⊢ ∑ a ∈ insert (p.1 + p.2) (erase A p.1), F a = F (site (moveSite m c)) + ∑ a ∈ erase A (site (c i)), F (if moveShift m = 4 then a else a + dir (moveShift m))
    · simp only [moveSite, moveShift, hm, true_or, if_true, confWord_eq, S]
      --> ⊢ ∑ a ∈ insert (p.1 + p.2) (erase A p.1), F a = F (site (c i) + dir e) + ∑ a ∈ erase A (site (c i)), F a
      exact sum_insert fun h => k (.inr (mem_of_mem_erase h))
  --> ⊢ moveScale ρ h t m #A = ρ * hopWeight h t w p A
  simp only [moveScale, hm, Nat.add_sub_cancel, (Nat.le_add_left ..).not_gt, lt_irrefl, if_false, hopWeight, moveWeight, Nat.cast_add]
  --> ⊢ (if t = Steps then ρ * ↑(tilts w A) / ↑(2 * #A * (tilt w p + tilt w (mate p A))) else ρ * (2 * stepSize t #A * 1073741824 / ↑(moveLen h t (#A) 8)) * ↑(tilts w A) / (↑(tilt w p) + ↑(tilt w (mate p A)))) = ρ * (2 * stepSize t #A * 1073741824 / ↑(moveLen h t (#A) 8) * ↑(tilts w A) / (↑(tilt w p) + ↑(tilt w (mate p A))))
  split_ifs with e
  --> he : e✝ < 4;  S : site (wordAdd (c i) e✝) = site (c i) + dir e✝
  --> this✝ : stirCode w (↑i) (c i) e✝ (tilt w p) (c 0) (c 1) (c 2) (c 3) (c 4) (c 5) (c 6) (c 7) (c 8) = 512 + e✝ + 64 * (tilt w p + tilt w (mate p A)) + 4 * n
  --> hm : m / 4 % 16 = n ∧ m % 4 = e✝ ∧ …;  e : t = Steps
  --> ⊢ ρ * ↑(tilts w A) / ↑(2 * #A * (tilt w p + tilt w (mate p A))) = ρ * (2 * stepSize t #A * 1073741824 / ↑(moveLen h t (#A) 8) * ↑(tilts w A) / (↑(tilt w p) + ↑(tilt w (mate p A))))
  · rw [C.ok.stepSize e.ge, C.spec.2.1.resolve_left e.not_lt, Nat.cast_mul, ← div_div]; push_cast; /-> ⊢ ρ * ↑(tilts w A) / (2 * ↑(#A)) / … = ρ * (2 * (1 / (4 * ↑(#A))) * 1073741824 / 1073741824 * ↑(tilts w A) / (↑(tilt w p) + ↑(tilt w (mate p A)))) -/ ring
  --> he : e✝ < 4;  S : site (wordAdd (c i) e✝) = site (c i) + dir e✝
  --> this✝ : stirCode w (↑i) (c i) e✝ (tilt w p) (c 0) (c 1) (c 2) (c 3) (c 4) (c 5) (c 6) (c 7) (c 8) = 512 + e✝ + 64 * (tilt w p + tilt w (mate p A)) + 4 * n
  --> hm : m / 4 % 16 = n ∧ m % 4 = e✝ ∧ …;  e : ¬t = Steps
  --> ⊢ ρ * (2 * stepSize t #A * 1073741824 / ↑(moveLen h t (#A) 8)) * ↑(tilts w A) / (↑(tilt w p) + ↑(tilt w (mate p A))) = ρ * (2 * stepSize t #A * 1073741824 / ↑(moveLen h t (#A) 8) * ↑(tilts w A) / (↑(tilt w p) + ↑(tilt w (mate p A))))
  · ring

theorem conf_tag (he : e < 4) (hk : k < 4) (ok : Ok (tagTo (dir e) (k / 2) (k % 2) A)) (hn : n ≠ 0)
    (hm : m = 64 * (4 * occ (dir e) A + k) + 4 * tagSlot e c + e + 4294967296 * n) :
    Does ρ h t #A c m (moveWeight h t #A (4 * occ (dir e) A + k) / n) (tagTo (dir e) (k / 2) (k % 2) A) := by
  obtain ⟨h1, h2, h3⟩ := tagSlot_spec H e
  --> h1 : tagSlot e c ≤ 9;  h2 : #(erase A (dir e)) < 9 → tagSlot e c < 9
  --> h3 : ∀ (k : Fin 9), site (c k) ≠ 0 → (↑k = tagSlot e c ↔ site (c k) = dir e)
  have := occ_lt (dir e) A
  --> this : occ (dir e) A < 2
  replace hm : m / 4 % 16 = tagSlot e c ∧ m % 4 = e ∧ m / 128 % 2 = k / 2 ∧ m / 64 % 2 = k % 2 ∧ ¬512 ≤ m % 4294967296 ∧ m / 4294967296 = n ∧
      m % 4294967296 / 64 = 4 * occ (dir e) A + k := by omega
  have S : site (moveSite m c) = if k % 2 = 0 then 0 else turn (k / 2) (dir e) := by
    simp only [moveSite, hm, if_false, apply_ite site, site_org, site_next, apply_ite dir, dir_flip e he, turn, tagSite]
  refine ⟨by omega, conf_moved H I (hm.1 ▸ h3) ?_ ok.1 fun F f0 => ?_, by simp only [moveScale, hm, mul_div_assoc]; exact if_pos (by omega)⟩ <;> rw [S]
  --> ⊢ (if k % 2 = 0 then 0 else turn (k / 2) (dir e)) = 0 ∨ m / 4 % 16 < 9
  · have := card_tagTo (Lists.zero H) (k.mod_lt two_pos) ▸ ok.2.2
    --> this : #(erase A (dir e)) + k % 2 ≤ 9
    split
    --> h✝ : k % 2 = 0  ⊢ 0 = 0 ∨ m / 4 % 16 < 9
    exacts [.inl rfl, .inr (hm.1 ▸ h2 (by omega))]
  --> F : Site → ℕ;  f0 : F 0 = 0
  --> ⊢ ∑ a ∈ tagTo (dir e) (k / 2) (k % 2) A, F a = F (if k % 2 = 0 then 0 else turn (k / 2) (dir e)) + ∑ a ∈ erase A (dir e), F (if moveShift m = 4 then a else a + dir (moveShift m))
  simp only [tagTo, apply_ite (∑ a ∈ ·, F a), sum_insert (turn_notMem (Lists.zero H)), moveShift, hm]
  --> ⊢ (if k % 2 = 0 then ∑ a ∈ rest (dir e) (k / 2) A, F a else F (turn (k / 2) (dir e)) + ∑ a ∈ rest (dir e) (k / 2) A, F a) = … + ∑ x ∈ erase A (dir e), F (if (if False ∨ k / 2 = 0 then 4 else dirFlip e) = 4 then x else x + dir (if False ∨ k / 2 = 0 then 4 else dirFlip e))
  interval_cases k <;> simp [rest, shift, f0, dir_flip e he, ← sub_eq_add_neg]

end

instance (c0 c1 c2 c3 c4 c5 c6 c7 c8 : ℕ) : Simple (drawStir · s w c0 c1 c2 c3 c4 c5 c6 c7 c8) := by unfold drawStir; simple

instance (c0 c1 c2 c3 c4 c5 c6 c7 c8 : ℕ) : Simple (drawMove · s h t w c0 c1 c2 c3 c4 c5 c6 c7 c8) := by unfold drawMove; /-> ⊢ Simple fun x => have n := confDeg c0 c1 c2 c3 c4 c5 c6 c7 c8; have u := randint x (2 * s) 4294967296; have a := 4 * moveLen h t n 8; if u < a then drawStir x s w c0 c1 c2 c3 c4 c5 c6 c7 c8 else pickTag 16 (u - a) h t n c0 c1 c2 c3 c4 c5 c6 c7 c8 -/ simple

theorem same_stir {p q d e} (H : Pr.Same p q d e) (s) (h : p (2 * s + 1)) : drawStir d s = drawStir e s := by
  unfold drawStir; rw [show randint d _ = _ from funext (H.randint_eq _ · h)]

theorem same_move {p q d e} (H : Pr.Same p q d e) (s) (h : p (2 * s) ∧ p (2 * s + 1)) : drawStir d s = drawStir e s ∧ drawMove d s = drawMove e s :=
  ⟨same_stir H s h.2, by unfold drawMove; rw [H.randint_eq _ _ h.1, same_stir H s h.2]⟩

def stepFactor (m : ℕ) : ℝ := (m / 34359738368 : ℕ) / (m / 64 % 536870912 : ℕ)

theorem stirScale_eq : stirScale ρ e h t w = [e, h, t, w].foldl (· * stepFactor ·) ρ := by
  simp only [stirScale, List.foldl, stepFactor, Nat.cast_mul]; /-> ⊢ ρ * (↑(e / 34359738368) * ↑(h / 34359738368) * (↑(t / 34359738368) * ↑(w / 34359738368))) / (↑(e / 64 % 536870912) * ↑(h / 64 % 536870912) * (↑(t / 64 % 536870912) * ↑(w / 64 % 536870912))) = ρ * (↑(e / 34359738368) / ↑(e / 64 % 536870912)) * (↑(h / 34359738368) / ↑(h / 64 % 536870912)) * (↑(t / 34359738368) / ↑(t / 64 % 536870912)) * (↑(w / 34359738368) / ↑(w / 64 % 536870912)) -/ ring

theorem moveScale_mul {a} : moveScale (ρ * a) h t m n = moveScale ρ h t m n * a := by simp only [moveScale]; split_ifs <;> ring

theorem stirRound_spec {a : ℝ} (H : x ≤ a ∧ a ≤ y) (l : max (stirRound x 0 e h t w) (stirRound y 1 e h t w) < 34359738368) :
    stirRound x 0 e h t w ≤ stirScale a e h t w ∧ stirScale a e h t w ≤ stirRound y 1 e h t w := by
  let f (u r m : ℕ) := roundStep r u m
  let P (x y : ℕ) (a : ℝ) := max x y < 34359738368 → x ≤ a ∧ a ≤ y
  have K (L : List ℕ) {x y a} (H : P x y a) : P (L.foldl (f 0) x) (L.foldl (f 1) y) (L.foldl (· * stepFactor ·) a) := by
    induction L generalizing x y a with | nil => exact H | cons m L ih
    --> m : ℕ
    --> ih : ∀ {x y : ℕ} {a : ℝ}, P x y a → P (List.foldl (f 0) x L) (List.foldl (f 1) y L) (List.foldl (fun x1 x2 => x1 * stepFactor x2) a L)
    --> ⊢ P (List.foldl (f 0) x (m :: L)) (List.foldl (f 1) y (m :: L)) (List.foldl (fun x1 x2 => x1 * stepFactor x2) a (m :: L))
    refine ih fun l => ?_
    --> l : max (f 0 x m) (f 1 y m) < 34359738368
    --> ⊢ ↑(f 0 x m) ≤ (fun x1 x2 => x1 * stepFactor x2) a m ∧ (fun x1 x2 => x1 * stepFactor x2) a m ≤ ↑(f 1 y m)
    have p (u r) (l : f u r m < 34359738368) : r < 34359738368 := by_contra fun k => k ((if_neg k).symm.trans_lt l)
    replace l := (max_lt_iff.1 l).imp (p _ _) (p _ _)
    --> l : x < 34359738368 ∧ y < 34359738368
    obtain ⟨h, k⟩ := H (max_lt_iff.2 l)
    --> l✝ : max (stirRound x✝ 0 e h✝ t w) (stirRound y✝ 1 e h✝ t w) < 34359738368;  h : ↑x ≤ a;  k : a ≤ ↑y
    simp only [f, roundStep, l, if_true, add_zero, stepFactor, ← mul_div_assoc]
    --> ⊢ ↑(x * (m / 34359738368) / (m / 64 % 536870912)) ≤ a * ↑(m / 34359738368) / ↑(m / 64 % 536870912) ∧ a * ↑(m / 34359738368) / ↑(m / 64 % 536870912) ≤ ↑(y * (m / 34359738368) / (m / 64 % 536870912) + 1)
    refine ⟨by grw [Nat.cast_div_le, Nat.cast_mul, h], ?_⟩
    --> ⊢ a * ↑(m / 34359738368) / ↑(m / 64 % 536870912) ≤ ↑(y * (m / 34359738368) / (m / 64 % 536870912) + 1)
    grw [k, ← Nat.cast_mul, Nat.cast_succ, ← Nat.floor_div_eq_div (K := ℝ) (y * _)]; /-> ⊢ ↑(y * (m / 34359738368)) / ↑(m / 64 % 536870912) ≤ ↑⌊↑(y * (m / 34359738368)) / ↑(m / 64 % 536870912)⌋₊ + 1 -/ exact (Nat.lt_floor_add_one _).le
  replace K := K [e, h, t, w] fun _ => H
  --> K : P (List.foldl (f 0) x [e, h, t, w]) (List.foldl (f 1) y [e, h, t, w]) (List.foldl (fun x1 x2 => x1 * stepFactor x2) a [e, h, t, w])
  simp only [stirScale_eq, stirRound, List.foldl, f] at K l ⊢
  --> l : max (roundStep (roundStep (roundStep (roundStep x 0 e) 0 h) 0 t) 0 w) (roundStep (roundStep (roundStep (roundStep y 1 e) 1 h) 1 t) 1 w) < 34359738368
  --> K : P (roundStep (roundStep (roundStep (roundStep x 0 e) 0 h) 0 t) 0 w) (roundStep (roundStep (roundStep (roundStep y 1 e) 1 h) 1 t) 1 w) (a * stepFactor e * stepFactor h * stepFactor t * stepFactor w)
  --> ⊢ ↑(roundStep (roundStep (roundStep (roundStep x 0 e) 0 h) 0 t) 0 w) ≤ a * stepFactor e * stepFactor h * stepFactor t * stepFactor w ∧ a * stepFactor e * stepFactor h * stepFactor t * stepFactor w ≤ ↑(roundStep (roundStep (roundStep (roundStep y 1 e) 1 h) 1 t) 1 w)
  exact K l

def stirWord (m : ℕ) (c : Fin 9 → ℕ) (k : Fin 9) : ℕ := if k = m / 4 % 16 then wordAdd (confWord (m / 4 % 16) @@ c) (m % 4) else c k

theorem stirStep_cases {d} (H : stirStep d k s w @@ c = r) : r = 34359738468 ∧ stirWord r c = c ∧ stepFactor r = 1 ∨ r ≠ 34359738468 ∧ s < k ∧
    ∀ m, drawStir d k w @@ c = m → m ≠ 548 ∧ stirWord r c = moved m c ∧ ∀ ρ h, ρ * stepFactor r = moveScale ρ h Steps m (confDeg @@ c) := by
  simp only [stirStep, ← confDeg.eq_1] at H
  obtain ⟨p, H⟩ | ⟨-, rfl⟩ := ite_eq_iff.1 H
  swap
  --> ⊢ 34359738468 = 34359738468 ∧ stirWord 34359738468 c = c ∧ stepFactor 34359738468 = 1 ∨ 34359738468 ≠ 34359738468 ∧ s < k ∧ ∀ (m : ℕ), … → m ≠ 548 ∧ stirWord 34359738468 c = moved m c ∧ ∀ (ρ : ℝ) (h : ℕ), ρ * stepFactor 34359738468 = …
  · exact .inl ⟨rfl, funext fun k => if_neg k.2.ne, by simp [stepFactor]⟩
  --> H : (if s < k then drawStir d k w (c 0) (c 1) (c 2) (c 3) (c 4) (c 5) (c 6) (c 7) (c 8) else 0) % 64 + 128 * (confDeg (c 0) (c 1) (c 2) (c 3) (c 4) (c 5) (c 6) (c 7) (c 8) * ((if s < k then drawStir d k w (c 0) (c 1) (c 2) (c 3) (c 4) (c 5) (c 6) (c 7) (c 8) else 0) % 4294967296 / 64 - 8)) + 34359738368 * ((if s < k then drawStir d k w (c 0) (c 1) (c 2) (c 3) (c 4) (c 5) (c 6) (c 7) (c 8) else 0) / 4294967296) = r
  have l : s < k := by_contra fun l => by simp [l] at p
  rw [if_pos l] at p H
  --> H : … % 64 + 128 * (… * (… % 4294967296 / 64 - 8)) + 34359738368 * (… / 4294967296) = r
  generalize drawStir .. = m, confDeg .. = n at p H ⊢
  --> m n : ℕ
  --> p : 0 < n * (m % 4294967296 / 64 - 8) ∧ n * (m % 4294967296 / 64 - 8) < 268435456 ∧ m < 2305843009213693952
  --> H : m % 64 + 128 * (n * (m % 4294967296 / 64 - 8)) + 34359738368 * (m / 4294967296) = r
  --> ⊢ … ∨ r ≠ 34359738468 ∧ s < k ∧ ∀ (m_1 : ℕ), m = m_1 → m_1 ≠ 548 ∧ stirWord r c = moved m_1 c ∧ ∀ (ρ : ℝ) (h : ℕ), ρ * stepFactor r = moveScale ρ h Steps m_1 n
  have q := Nat.pos_of_mul_pos_left p.1
  --> q : 0 < m % 4294967296 / 64 - 8
  generalize ha : n * _ = a at p H
  --> a : ℕ;  ha : n * (m % 4294967296 / 64 - 8) = a;  p : 0 < a ∧ a < 268435456 ∧ m < 2305843009213693952
  --> H : m % 64 + 128 * a + 34359738368 * (m / 4294967296) = r
  have : r ≠ 34359738468 ∧ r / 4 % 16 = m / 4 % 16 ∧ r % 4 = m % 4 ∧ r / 34359738368 = m / 4294967296 ∧ r / 64 % 536870912 = 2 * a := by clear * - p H; omega
  replace q : m ≠ 548 ∧ 512 ≤ m % 4294967296 ∧ ¬m % 4294967296 / 64 < 8 := by clear * - q; omega
  refine .inr ⟨this.1, l, fun _ e => e ▸ ⟨q.1, funext fun k => ?_, fun ρ h => ?_⟩⟩
  --> l : s < k✝;  e : m = x✝;  k : Fin 9  ⊢ stirWord r c k = moved m c k
  · simp only [stirWord, moved, movedWord, moveSite, moveShift, this, q, true_or, if_true]
  --> e : m = x✝;  ρ : ℝ;  h : ℕ  ⊢ ρ * stepFactor r = moveScale ρ h Steps m n
  · simp only [stepFactor, moveScale, this, q, if_true, if_false, mul_assoc, ha, mul_div_assoc]

variable [Checked]

theorem sum_drawDir (R : IsRow w) (φ : ℕ → ℝ) :
    ∑ u ∈ range (wordBoth w x), φ (drawDir u w i x @@ c) = ∑ e ∈ range 4, tilt w (site x, dir e) * φ (stirCode w i x e (tilt w (site x, dir e)) @@ c) := by
  let G (a b u : ℕ) := let e := if u < a then 0 else 2; let k := wordTilt w x e; let v := if u < a then u else u - a
    φ (stirCode w i x (if v < k then e else e + 1) (if v < k then k else (if u < a then a else b) - k) @@ c)
  change ∑ u ∈ _, G (tiltBoth w (wordDist x 0)) (tiltBoth w (wordDist x 2)) u = _
  --> ⊢ ∑ u ∈ range (wordBoth w x), G (tiltBoth w (wordDist x 0)) (tiltBoth w (wordDist x 2)) u = …
  simp only [G, wordBoth_eq, wordDist_site, apply_ite (wordTilt w x), wordTilt_eq, Nat.reduceLT]
  generalize site x = z
  --> z : Site  ⊢ (long)
  obtain ⟨e0, e1⟩ : tiltBoth w z.1.natAbs = tilt w (z, dir 0) + tilt w (z, dir 1) ∧ tiltBoth w z.2.natAbs = tilt w (z, dir 2) + tilt w (z, dir 3) := by
    constructor <;> [by_cases k : z.1 < 0; by_cases k : z.2 < 0] <;> simp [tilt, outIn, crd, dir, k, R.out_le]
  let ψ e := φ (stirCode w i x e (tilt w (z, dir e)) @@ c)
  rw [both, e0, e1, sum_congr rfl (g := fun u => ψ (pick 0 u [tilt w (z, dir 0), tilt w (z, dir 1), tilt w (z, dir 2)]))
    fun u _ => congrArg φ (by simp only [pick]; /-> u : ℕ;  x✝ : u ∈ range (tilt w (z, dir 0) + tilt w (z, dir 1) + (tilt w (z, dir 2) + tilt w (z, dir 3)))  ⊢ (long) -/ split_ifs <;> first | omega | simp)]
  --> ⊢ ∑ u ∈ range (tilt w (z, dir 0) + tilt w (z, dir 1) + (tilt w (z, dir 2) + tilt w (z, dir 3))), ψ (pick 0 u [tilt w (z, dir 0), tilt w (z, dir 1), tilt w (z, dir 2)]) = ∑ e ∈ range 4, ↑(tilt w (z, dir e)) * φ (stirCode w i x e (tilt w (z, dir e)) (c 0) (c 1) (c 2) (c 3) (c 4) (c 5) (c 6) (c 7) (c 8))
  simp only [add_assoc, sum_pick fun e _ => ψ e]
  --> ⊢ ∑ u ∈ range (tilt w (z, dir 0)), ψ 0 + (∑ u ∈ range (tilt w (z, dir 1)), ψ (0 + 1) + (∑ u ∈ range (tilt w (z, dir 2)), ψ (0 + (1 + 1)) + ∑ x ∈ range (tilt w (z, dir 3)), ψ (pick (0 + (1 + (1 + 1))) x []))) = …
  simp [pick, sum_range_succ, add_assoc, ψ]

theorem E_drawStir (R : IsRow w) (ok : Ok A) (H : Conf c A) (φ : ℕ → ℝ) : E (fun d => φ (drawStir d s w @@ c)) =
    (∑ i, if site (c i) = 0 then 0 else ∑ e ∈ range 4, tilt w (site (c i), dir e) * 
      φ (stirCode w i (c i) e (tilt w (site (c i), dir e)) @@ c + 4294967296 * tilts w A)) / tilts w A := by
  let a i := if c i = 9223372039002259456 then 0 else wordBoth w (c i)
  have e : ∑ i, a i = tilts w A := by simp only [a, eq_org, wordBoth_eq, conf_sum H, tilts]
  let ψ i u := φ (drawDir u w i (confWord i @@ c) @@ c + 4294967296 * tilts w A)
  let L := [a 0, a 1, a 2, a 3, a 4, a 5, a 6, a 7, a 8]
  refine .trans (E_congr fun d => ?_) ((E_randint (2 * s + 1) (fun u => ψ (pick 0 u L) (leftOf u L)) (R.tilts_pos ok)).trans (congrArg (· / _) ?_))
  --> d : Draw
  --> ⊢ … = ψ (pick 0 (randint d (2 * s + 1) (tilts w A)) L) (leftOf (randint d (2 * s + 1) (tilts w A)) L)
  · simp only [ψ, ← e, ← sum_nine]; rfl
  --> ⊢ ∑ k ∈ range (tilts w A), ψ (pick 0 k L) (leftOf k L) = ∑ i, …
  trans ∑ i, ∑ u ∈ range (a i), ψ i u
  --> ⊢ ∑ k ∈ range (tilts w A), ψ (pick 0 k L) (leftOf k L) = ∑ i, ∑ u ∈ range (a i), ψ (↑i) u
  · rw [← e, ← add_zero (∑ i, a i)]; simp only [L, ← sum_nine, add_assoc, sum_pick ψ]; simp
  --> ⊢ ∑ i, ∑ u ∈ range (a i), ψ (↑i) u = …
  refine sum_congr rfl fun i _ => ?_
  --> i : Fin 9;  x✝ : i ∈ univ  ⊢ ∑ u ∈ range (a i), ψ (↑i) u = …
  simp only [a, ψ, confWord_eq, eq_org]
  --> ⊢ ∑ x ∈ range (if site (c i) = 0 then 0 else wordBoth w (c i)), φ (drawDir x w (↑i) (c i) (c 0) (c 1) (c 2) (c 3) (c 4) (c 5) (c 6) (c 7) (c 8) + 4294967296 * tilts w A) = …
  split_ifs with h
  --> h : site (c i) = 0  ⊢ ∑ x ∈ range 0, … = 0
  exacts [rfl, sum_drawDir R (φ <| · + _)]

theorem le_pickTag (H : Conf c A) (φ : ℕ → ℝ) (h0 : 0 ≤ φ 548) (hn : n ≤ 16) (l : ∑ j ∈ range n, tagLen h t (j % 4) (dir (j / 4)) A ≤ r) :
    ∑ j ∈ range n, tagLen h t (j % 4) (dir (j / 4)) A * φ (64 * (4 * occ (dir (j / 4)) A + j % 4) + 4 * tagSlot (j / 4) c + j / 4 +
      4294967296 * push (gaugeBand h) (j % 4) (dir (j / 4)) A) ≤ ∑ u ∈ range r, φ (pickTag n u h t #A @@ c) := by
  induction n generalizing r with unfold pickTag
  --> hn : 0 ≤ 16;  l : ∑ j ∈ range 0, tagLen h t (j % 4) (dir (j / 4)) A ≤ r  ⊢ (long)
  | zero => exact sum_nonneg fun _ _ => h0
  | succ n ih =>
    --> ih : ∀ {r : ℕ}, n ≤ 16 → ∑ j ∈ range n, tagLen h t (j % 4) (dir (j / 4)) A ≤ r → ∑ j ∈ range n, ↑(tagLen h t (j % 4) (dir (j / 4)) A) * φ (64 * (4 * occ (dir (j / 4)) A + j % 4) + 4 * tagSlot (j / 4) c + j / 4 + 4294967296 * push (gaugeBand h) (j % 4) (dir (j / 4)) A) ≤ ∑ u ∈ range r, φ (pickTag n u h t (#A) (c 0) (c 1) (c 2) (c 3) (c 4) (c 5) (c 6) (c 7) (c 8))
    --> hn : n + 1 ≤ 16;  l : ∑ j ∈ range (n + 1), tagLen h t (j % 4) (dir (j / 4)) A ≤ r  ⊢ (long)
    rw [sum_range_succ_comm] at l ⊢
    --> l : tagLen h t (n % 4) (dir (n / 4)) A + ∑ x ∈ range n, tagLen h t (x % 4) (dir (x / 4)) A ≤ r
    --> ⊢ (long)
    obtain ⟨r, rfl⟩ := Nat.exists_eq_add_of_le (le_of_add_le_left l)
    --> l : … ≤ tagLen h t (n % 4) (dir (n / 4)) A + r  ⊢ (long)
    have e (x) : (if n % 4 < 2 then 0 else x) = n % 4 / 2 * x := by have := n.mod_lt four_pos; /-> this : n % 4 < 4 -/ interval_cases n % 4 <;> simp
    simp only [Nat.add_sub_cancel, Nat.add_one_ne_zero, if_false, ← tagSlot.eq_1]
    simp only [confFind_next H, ← occ.eq_1, confAhead_eq H (e := n / 4) (by omega), e, ← push.eq_1, ← tagLen.eq_1, sum_range_add]
    exact add_le_add (by simp +contextual [← mem_range]) (by simpa using ih (by omega) (Nat.le_of_add_le_add_left l))

theorem le_E_drawMove (C : Ctx h t w A) (H : Conf c A) (I : Inside A 2000000000) (hΦ : Cone Φ) (φ : ℕ → ℝ) (h0 : 0 ≤ φ 548)
    (K : ∀ m a B, Good h t w A a B → Does ρ h t #A c m a B → Φ a B ≤ φ m) :
    app (kern (h < BandCount) t) A Φ ≤ E fun d => φ (if t = Steps then drawStir d s w @@ c else drawMove d s h t w @@ c) := by
  have S : (∑ p ∈ A ×ˢ dirs, tilt w p * Φ (hopWeight h t w p A) (hopTo p A)) / tilts w A ≤ E fun d => φ (drawStir d s w @@ c) := by
    rw [E_drawStir C.row C.ok H, sum_product, ← conf_sum H]
    --> ⊢ (∑ i, if site (c i) = 0 then 0 else ∑ y ∈ dirs, ↑(tilt w (site (c i), y)) * Φ (hopWeight h t w (site (c i), y) A) (hopTo (site (c i), y) A)) / ↑(tilts w A) ≤ (∑ i, if site (c i) = 0 then 0 else ∑ e ∈ range 4, ↑(tilt w (site (c i), dir e)) * φ (stirCode w (↑i) (c i) e (tilt w (site (c i), dir e)) (c 0) (c 1) (c 2) (c 3) (c 4) (c 5) (c 6) (c 7) (c 8) + 4294967296 * tilts w A)) / ↑(tilts w A)
    gcongr with i
    --> i : Fin 9;  a✝ : i ∈ univ  ⊢ (if site (c i) = 0 then 0 else …) ≤ …
    split_ifs with hi
    --> hi : site (c i) = 0  ⊢ 0 ≤ 0
    · rfl
    --> hi : ¬site (c i) = 0
    --> ⊢ ∑ y ∈ dirs, ↑(tilt w (site (c i), y)) * Φ (hopWeight h t w (site (c i), y) A) (hopTo (site (c i), y) A) ≤ ∑ e ∈ range 4, ↑(tilt w (site (c i), dir e)) * φ (stirCode w (↑i) (c i) e (tilt w (site (c i), dir e)) (c 0) (c 1) (c 2) (c 3) (c 4) (c 5) (c 6) (c 7) (c 8) + 4294967296 * tilts w A)
    rw [sum_dir]
    --> ⊢ ∑ e ∈ range 4, ↑(tilt w (site (c i), dir e)) * Φ (hopWeight h t w (site (c i), dir e) A) (hopTo (site (c i), dir e) A) ≤ …
    gcongr with e he
    --> e : ℕ;  he : e ∈ range 4
    --> ⊢ Φ (hopWeight h t w (site (c i), dir e) A) (hopTo (site (c i), dir e) A) ≤ φ (stirCode w (↑i) (c i) e (tilt w (site (c i), dir e)) (c 0) (c 1) (c 2) (c 3) (c 4) (c 5) (c 6) (c 7) (c 8) + 4294967296 * tilts w A)
    exact K _ _ _ (C.good_hop (mk_mem_product (conf_mem H hi) (dir_mem e))) (conf_hop H I C hi (mem_range.1 he))
  obtain ⟨r, e⟩ := Nat.exists_eq_add_of_le (le_of_add_le_left C.spec.2.2)
  --> r : ℕ;  e : 4294967296 = 4 * moveLen h t (#A) 8 + r
  have T : ∑ e ∈ dirs, ∑ k ∈ range 4, tagLen h t k e A * Φ (tagWeight h t k e A) (tagTo e (k / 2) (k % 2) A) ≤ ∑ u ∈ range r, φ (pickTag 16 u h t #A @@ c) := by
    have l := Nat.le_of_add_le_add_left (C.spec.2.2.trans_eq e)
    --> l : ∑ e ∈ dirs, ∑ k ∈ range 4, tagLen h t k e A ≤ r
    rw [sum_moves] at l ⊢
    --> l : ∑ j ∈ range 16, tagLen h t (j % 4) (dir (j / 4)) A ≤ r
    --> ⊢ ∑ j ∈ range 16, ↑(tagLen h t (j % 4) (dir (j / 4)) A) * Φ (tagWeight h t (j % 4) (dir (j / 4)) A) (tagTo (dir (j / 4)) (j % 4 / 2) (j % 4 % 2) A) ≤ …
    refine (sum_le_sum fun j hj => Ctx.cast_mul_le fun hl => ?_).trans (le_pickTag H φ h0 le_rfl l)
    --> j : ℕ;  hj : j ∈ range 16;  hl : tagLen h t (j % 4) (dir (j / 4)) A ≠ 0
    --> ⊢ … ≤ φ (64 * (4 * occ (dir (j / 4)) A + j % 4) + 4 * tagSlot (j / 4) c + j / 4 + 4294967296 * push (gaugeBand h) (j % 4) (dir (j / 4)) A)
    have G := C.good_tag (dir_mem _) (j.mod_lt four_pos) hl
    --> G : Good h t w A (tagWeight h t (j % 4) (dir (j / 4)) A) (tagTo (dir (j / 4)) (j % 4 / 2) (j % 4 % 2) A)
    exact K _ _ _ G (conf_tag H I (by have := mem_range.1 hj; omega) (j.mod_lt four_pos) G.ok (right_ne_zero_of_mul hl) rfl)
  grw [C.app_eq hΦ, S, T]
  --> ⊢ ((↑(moveLen h t (#A) 8) * E fun d => φ (drawStir d s w (c 0) (c 1) (c 2) (c 3) (c 4) (c 5) (c 6) (c 7) (c 8))) + (∑ u ∈ range r, φ (pickTag 16 u h t (#A) (c 0) (c 1) (c 2) (c 3) (c 4) (c 5) (c 6) (c 7) (c 8))) / 4) / 1073741824 ≤ …
  split_ifs with l
  --> l : t = Steps
  --> ⊢ … ≤ E fun d => φ (drawStir d s w (c 0) (c 1) (c 2) (c 3) (c 4) (c 5) (c 6) (c 7) (c 8))
  · replace l := C.spec.2.1.resolve_left l.not_lt
    --> l : moveLen h t (#A) 8 = 1073741824
    simp [l, show r = 0 by omega]
  --> l : ¬t = Steps
  --> ⊢ … ≤ E fun d => φ (drawMove d s h t w (c 0) (c 1) (c 2) (c 3) (c 4) (c 5) (c 6) (c 7) (c 8))
  simp only [drawMove, confDeg_eq H, apply_ite φ]
  --> ⊢ … ≤ E fun d => if randint d (2 * s) 4294967296 < 4 * moveLen h t (#A) 8 then φ (drawStir d s w (c 0) (c 1) (c 2) (c 3) (c 4) (c 5) (c 6) (c 7) (c 8)) else φ (pickTag 16 (randint d (2 * s) 4294967296 - 4 * moveLen h t (#A) 8) h t (#A) (c 0) (c 1) (c 2) (c 3) (c 4) (c 5) (c 6) (c 7) (c 8))
  conv_rhs => rw [E_cond_randint (2 * s) 4294967296 (by simp) (by abstract_leaf) fun _ d e H => by simp only [same_stir H s (by simp)]]
  --> ⊢ … ≤ (∑ k ∈ range 4294967296, E fun d => if k < 4 * moveLen h t (#A) 8 then … else φ (pickTag 16 (k - 4 * moveLen h t (#A) 8) h t (#A) (c 0) (c 1) (c 2) (c 3) (c 4) (c 5) (c 6) (c 7) (c 8))) / ↑4294967296
  rw [congrArg range e, sum_range_add, sum_congr rfl fun u hu => E_ite.trans (if_pos (mem_range.1 hu))]
  --> ⊢ … ≤ ((∑ u ∈ range (4 * moveLen h t (#A) 8), E fun d => …) + ∑ x ∈ range r, E fun d => if 4 * moveLen h t (#A) 8 + x < 4 * moveLen h t (#A) 8 then φ (drawStir d s w (c 0) (c 1) (c 2) (c 3) (c 4) (c 5) (c 6) (c 7) (c 8)) else φ (pickTag 16 (4 * moveLen h t (#A) 8 + x - 4 * moveLen h t (#A) 8) h t (#A) (c 0) (c 1) (c 2) (c 3) (c 4) (c 5) (c 6) (c 7) (c 8))) / ↑4294967296
  simp; /-> ⊢ … ≤ ((4 * ↑(moveLen h t (#A) 8) * …) + ∑ u ∈ range r, φ (pickTag 16 u h t (#A) (c 0) (c 1) (c 2) (c 3) (c 4) (c 5) (c 6) (c 7) (c 8))) / 4294967296 -/ linarith

theorem step_le (s : ℕ) (C : Ctx h t w A) (H : Conf c A) (I : Inside A 2000000000) (hΦ : Cone Φ) {α : Type} [Zero α] (φ : α → ℝ) (h0 : 0 ≤ φ 0)
    (X : ℝ → (Fin 9 → ℕ) → Draw → α) (hX : ∀ a c, Simple (X a c)) (U : ∀ a c, Uses (· < 2 * s) (fun _ => True) (X a c))
    (K : ∀ a B c, Good h t w A a B → Conf c B → Φ a B ≤ E fun d => φ (X (ρ * a) c d)) :
    app (kern (h < BandCount) t) A Φ ≤ E fun d => let m := if t = Steps then drawStir d s w @@ c else drawMove d s h t w @@ c
      φ (if m = 548 then 0 else X (moveScale ρ h t m (confDeg @@ c)) (moved m c) d) := by
  let Y m d := φ (if m = 548 then 0 else X (moveScale ρ h t m (confDeg @@ c)) (moved m c) d)
  rw [E_cond (2 * s ≤ ·) (fun _ => False) (fun d => if t = Steps then drawStir d s w @@ c else drawMove d s h t w @@ c) (F := Y)
    (by rintro d _ rfl; rfl) (fun d e H => by simp only [same_move H s (by simp)]) fun _ d e H => by simp only [Y, (U _ _).mono (by simp) (by simp) d e H]]
  --> ⊢ … ≤ E fun d => E (Y (if t = Steps then … else …))
  refine le_E_drawMove (ρ := ρ) C H I hΦ (fun m => E (Y m)) (by simpa [Y]) fun m a B G k => ?_
  --> m : ℕ;  a : ℝ;  B : Sites;  G : Good h t w A a B;  k : Does ρ h t (#A) c m a B  ⊢ Φ a B ≤ E (Y m)
  simp only [Y, k.1, if_false, confDeg_eq H, k.2.2]
  --> ⊢ Φ a B ≤ E fun d => φ (X (ρ * a) (moved m c) d)
  exact K _ _ _ G k.2.1

end

end W.Est
end

section -- W.Weight
/-! # The weight of a start is a product over its coordinates -/

namespace W.Est

open Finset SD Numerics Real

set_option maxHeartbeats 200000

variable {A : Sites} {D a d j k l m n x : ℕ} {X : Word}

theorem testBit_legHalf : (legHalf m l).testBit k = m.testBit (2 * k + (2 + l % 2)) := by
  rw [legHalf, ← Nat.testBit_div_two_pow]
  --> ⊢ (evenBits (m / 2 ^ (2 + l % 2))).testBit k = (m / 2 ^ (2 + l % 2)).testBit (2 * k)
  generalize m / _ = m
  --> ⊢ (evenBits m).testBit k = m.testBit (2 * k)
  induction k generalizing m <;> rw [evenBits] <;> split
  --> h✝ : m = 0  ⊢ Nat.testBit 0 0 = m.testBit (2 * 0)
  · simp [*]
  --> h✝ : ¬m = 0  ⊢ (m % 2 + 2 * evenBits (m / 4)).testBit 0 = m.testBit (2 * 0)
  · simp
  --> a✝ : ∀ (m : ℕ), (evenBits m).testBit n✝ = m.testBit (2 * n✝);  h✝ : m = 0
  --> ⊢ Nat.testBit 0 (n✝ + 1) = m.testBit (2 * (n✝ + 1))
  · simp [*]
  --> a✝ : ∀ (m : ℕ), (evenBits m).testBit n✝ = m.testBit (2 * n✝);  h✝ : ¬m = 0
  --> ⊢ (m % 2 + 2 * evenBits (m / 4)).testBit (n✝ + 1) = m.testBit (2 * (n✝ + 1))
  · simp [Nat.testBit_succ, Nat.mul_succ, Nat.add_mul_div_left, Nat.div_div_eq_div_mul, *]

theorem legVal_low (h : l < 2) : legVal j m l x = 0 := by rw [legVal, halfVal, Nat.div_eq_of_lt h, halfNext]; /-> ⊢ (if (if 0 = 0 then 0 else if legHalf m l / 2 ^ (0 - 1) % 2 = 1 then 0 else halfNext (legHalf m l) (0 - 1)) = 0 then 0 else halfData j (legHalf m l) (if 0 = 0 then 0 else if legHalf m l / 2 ^ (0 - 1) % 2 = 1 then 0 else halfNext (legHalf m l) (0 - 1)) (levelCell j x)) = 0 -/ rfl

theorem legVal_add : legVal j m (l + 2) x = if m.testBit (l + 2) then halfData j (legHalf m l) (l / 2 + 1) (levelCell j x) else legVal j m l x := by
  have := @testBit_legHalf (l / 2) l m
  --> this : (legHalf m l).testBit (l / 2) = m.testBit (2 * (l / 2) + (2 + l % 2))
  rw [show 2 * (l / 2) + (2 + l % 2) = l + 2 by omega] at this
  --> this : (legHalf m l).testBit (l / 2) = m.testBit (l + 2)
  rw [← this, legVal, halfVal, halfNext, show legHalf m (l + 2) = legHalf m l by simp [legHalf]]
  --> ⊢ (if (if (l + 2) / 2 = 0 then 0 else if legHalf m l / 2 ^ ((l + 2) / 2 - 1) % 2 = 1 then (l + 2) / 2 else halfNext (legHalf m l) ((l + 2) / 2 - 1)) = 0 then 0 else halfData j (legHalf m l) (if (l + 2) / 2 = 0 then 0 else if legHalf m l / 2 ^ ((l + 2) / 2 - 1) % 2 = 1 then (l + 2) / 2 else halfNext (legHalf m l) ((l + 2) / 2 - 1)) (levelCell j x)) = if (legHalf m l).testBit (l / 2) = true then … else legVal j m l x
  by_cases h : legHalf m l / 2 ^ (l / 2) % 2 = 1 <;> simp [Nat.testBit_eq_decide_div_mod_eq, h, legVal, halfVal]

theorem sum_innerLen (x : Fin 9 → ℤ) (f : ℕ → ℕ) (hk : k < 2) :
    ∑ i : Fin 9, f (innerLen (lengths (Node.bag x)) (2 * i + k)) = ∑ i, f ((-1) ^ k * x i - wall).toNat := by
  obtain ⟨σ, h⟩ : ∃ σ : Equiv.Perm (Fin 9), Monotone fun i => -((-1) ^ k * x (σ i)) := ⟨_, Tuple.monotone_sort fun i => -((-1) ^ k * x i)⟩
  rw [eq_comm, ← σ.sum_comp _ _ (by simp)]
  --> ⊢ ∑ x_1, f ((-1) ^ k * x (σ x_1) - ↑wall).toNat = ∑ i, f (innerLen (lengths (Node.bag x)) (2 * ↑i + k))
  refine sum_congr rfl fun i _ => congrArg f ?_
  --> i : Fin 9;  x✝ : i ∈ univ
  --> ⊢ ((-1) ^ k * x (σ i) - ↑wall).toNat = innerLen (lengths (Node.bag x)) (2 * ↑i + k)
  have H (a) : i.1 < (Node.bag x).countP (fun x => -((-1) ^ k * x) ≤ a) ↔ -((-1) ^ k * x (σ i)) ≤ a := by
    rw [Node.countP_bag, card_filter, ← Equiv.sum_comp σ, ← card_filter]
    --> ⊢ ↑i < #{i | -((-1) ^ k * x (σ i)) ≤ a} ↔ -((-1) ^ k * x (σ i)) ≤ a
    exact Tuple.lt_card_le_iff_apply_le_of_monotone h
  rw [innerLen, Node.sum_lengths (Node.card_bag x).le (fun l => 2 * i + k < l ∧ l % 2 = (2 * i + k) % 2)
    (if k = 0 then Ico (wall : ℤ) (x (σ i)) else Ico (x (σ i)) (-wall))] <;> clear h <;> interval_cases k
  --> hk : 0 < 2
  --> H : ∀ (a : ℤ), ↑i < Multiset.countP (fun x => -((-1) ^ 0 * x) ≤ a) (Node.bag x) ↔ -((-1) ^ 0 * x (σ i)) ≤ a
  --> ⊢ ((-1) ^ 0 * x (σ i) - ↑wall).toNat = #(if 0 = 0 then Ico (↑wall) (x (σ i)) else Ico (x (σ i)) (-↑wall))
  · simp
  --> hk : 1 < 2
  --> H : ∀ (a : ℤ), ↑i < Multiset.countP (fun x => -((-1) ^ 1 * x) ≤ a) (Node.bag x) ↔ -((-1) ^ 1 * x (σ i)) ≤ a
  --> ⊢ ((-1) ^ 1 * x (σ i) - ↑wall).toNat = #(if 1 = 0 then Ico (↑wall) (x (σ i)) else Ico (x (σ i)) (-↑wall))
  · simp; /-> ⊢ (-x (σ i)).toNat - wall = (-↑wall - x (σ i)).toNat -/ omega
  --> hk : 0 < 2
  --> H : ∀ (a : ℤ), ↑i < Multiset.countP (fun x => -((-1) ^ 0 * x) ≤ a) (Node.bag x) ↔ -((-1) ^ 0 * x (σ i)) ≤ a
  --> ⊢ ∀ (a : ℤ), (a ∈ if 0 = 0 then Ico (↑wall) (x (σ i)) else Ico (x (σ i)) (-↑wall)) ↔ legAfter (Node.bag x) a ≠ 0 ∧ 2 * ↑i + 0 < legAfter (Node.bag x) a ∧ legAfter (Node.bag x) a % 2 = (2 * ↑i + 0) % 2
  all_goals
    intro a
    have h1 := H a
    have h2 := H (-(a + 1))
    simp only [pow_zero, pow_one, neg_mul, one_mul, neg_neg, neg_le_neg_iff, ← above.eq_1, ← below.eq_1] at h1 h2
    simp only [if_true, one_ne_zero, if_false, mem_Ico, legAfter]
    split_ifs <;> omega

theorem wallLoss_eq (h : Ok A) (hj : levelDeg j = #A) (hd : d < 2) :
    wallLoss j (code d (pat A)) = ∑ z ∈ A, (levelLog j wall - levelLog j (min (Node.proj d z).natAbs wall)) := by
  obtain ⟨C, e⟩ := Node.code_spec (pat_mem h.1 h.2.2)
  --> C : Codes (code 0 (pat A)) (code 1 (pat A)) (pat A)
  --> e : ∀ (i : Fin 9), Node.lanes (code 0 (pat A)) (code 1 (pat A)) i ≠ 0 ↔ ↑i < #(pat A)
  trans ∑ z ∈ pat A, (levelLog j wall - levelLog j (min (Node.proj d z).natAbs wall))
  --> ⊢ wallLoss j (code d (pat A)) = ∑ z ∈ pat A, (levelLog j wall - levelLog j (min (Node.proj d z).natAbs wall))
  · rw [C.lists.sum, wallLoss, hj, show range #A = {i ∈ range 9 | i < #A} by ext; simp; omega, sum_filter, sum_filter, sum_range, wall_def]
    --> ⊢ (∑ i, if ↑i < #A then levelLog j 1 - levelLog j (min (laneOf (code d (pat A)) ↑i - 16 + (16 - laneOf (code d (pat A)) ↑i)) 1) else 0) = ∑ a, if Node.lanes (code 0 (pat A)) (code 1 (pat A)) a ≠ 0 then levelLog j 1 - levelLog j (min (Node.proj d (Node.lanes (code 0 (pat A)) (code 1 (pat A)) a)).natAbs 1) else 0
    simp only [e, card_pat h.2.2, Node.laneOf_eq]
    --> ⊢ (∑ x, if ↑x < #A then levelLog j 1 - levelLog j (min (Node.digit (code d (pat A)) x - 16 + (16 - Node.digit (code d (pat A)) x)) 1) else 0) = ∑ x, if ↑x < #A then levelLog j 1 - levelLog j (min (Node.proj d (Node.lanes (code 0 (pat A)) (code 1 (pat A)) x)).natAbs 1) else 0
    congr! 5
    --> x✝ : Fin 9;  a✝¹ : x✝ ∈ univ;  a✝ : ↑x✝ < #A
    --> ⊢ Node.digit (code d (pat A)) x✝ - 16 + (16 - Node.digit (code d (pat A)) x✝) = (Node.proj d (Node.lanes (code 0 (pat A)) (code 1 (pat A)) x✝)).natAbs
    interval_cases d <;> simp [Node.proj, Node.lanes, Node.lane] <;> omega
  --> ⊢ ∑ z ∈ pat A, … = ∑ z ∈ A, (levelLog j wall - levelLog j (min (Node.proj d z).natAbs wall))
  rw [pat, sum_image (Node.keeps_pat h.2.2).inj]
  --> ⊢ ∑ x ∈ A, (levelLog j wall - levelLog j (min (Node.proj d (Prod.map (squeeze (coords 0 A)) (squeeze (coords 1 A)) x)).natAbs wall)) = …
  refine sum_congr rfl fun z _ => congrArg (levelLog j wall - levelLog j ·) ?_
  --> z : Site;  x✝ : z ∈ A
  --> ⊢ min (Node.proj d (Prod.map (squeeze (coords 0 A)) (squeeze (coords 1 A)) z)).natAbs wall = min (Node.proj d z).natAbs wall
  have := Node.squeeze_cases (Node.card_coords_le h.2.2 d) (Node.proj d z)
  --> this : -↑wall ≤ Node.proj d z ∧ Node.proj d z ≤ ↑wall ∧ squeeze (coords d A) (Node.proj d z) = Node.proj d z ∨ ↑wall < Node.proj d z ∧ ↑wall < squeeze (coords d A) (Node.proj d z) ∨ Node.proj d z < -↑wall ∧ squeeze (coords d A) (Node.proj d z) < -↑wall
  interval_cases d <;> simp [Node.proj] at this ⊢ <;> omega

variable [Checked]

theorem mem_levels (hn : n ≤ 9) (h : j ∈ levels n) : j < LevelCount ∧ levelDeg j = n := by
  obtain ⟨h1, h2⟩ := levelDeg_ok n (by omega)
  --> h1 : levelStart (n + 1) ≤ LevelCount
  --> h2 : ∀ i < levelStart (n + 1) - levelStart n, levelDeg (levelStart n + i) = n
  rw [levels, mem_Ico] at h
  --> h : levelStart n ≤ j ∧ j < levelStart (n + 1)
  exact ⟨by omega, by simpa [h] using h2 (j - levelStart n) (by omega)⟩

theorem le_omegaAt (hj : j < LevelCount) (hm : m < 2 ^ levelDeg j) (hk : k < 9) (h : m.testBit k) (hD : D ≠ 0) :
    expStep (halfVal j m k (levelCell j (x + D)) + (k + 1) * levelLog j (x + D)) ≤
      omegaAt (halfClass j m (k + 1)) (k + 1) D * expStep (halfData j m (k + 1) (levelCell j x) + (k + 1) * levelLog j x) := by
  have C (x) := (cellOf_ok j hj _ (Nat.lt_succ_of_le (spotOf_spec x).1)).2
  --> C : ∀ (x : ℕ), cellOf j (spotOf x) ≤ levelTop j ∧ cellEnd j (cellOf j (spotOf x)) 0 ≤ spotOf x ∧ spotOf x ≤ cellEnd j (cellOf j (spotOf x)) 1 ∧ cellEnd j (cellOf j (spotOf x)) 1 ≤ SpotLast
  have M {a b} (h : a ≤ b) (l : b ≤ SpotLast) : cellOf j a ≤ cellOf j b := by
    induction h with
    --> h : m.testBit k = true;  l : a ≤ SpotLast  ⊢ cellOf j a ≤ cellOf j a
    | refl => rfl
    --> h : m.testBit k = true;  a✝ : a.le m✝;  ih : m✝ ≤ SpotLast → cellOf j a ≤ cellOf j m✝
    --> l : m✝.succ ≤ SpotLast  ⊢ cellOf j a ≤ cellOf j m✝.succ
    | step _ ih => exact (ih (by omega)).trans (cellOf_ok j hj _ (Nat.lt_succ_of_le l)).1
  have F := (halfData_ok j hj m hm k hk _ (Nat.lt_succ_of_le (C (x + D)).1)).resolve_left (by simpa [Nat.testBit_eq_decide_div_mod_eq] using h)
  --> F : halfFault j m (k + 1) (cellOf j (spotOf (x + D))) = 0
  simp only [halfFault, add_eq_zero, sum_eq_zero_iff, mem_range_succ_iff, Nat.sub_eq_zero_iff_le, Nat.add_sub_cancel] at F
  --> F : halfClass j m (k + 1) ≤ lastClass ∧ ∀ i ≤ cellOf j (spotOf (x + D)), (k + 1) * levelOm j (cellOf j (spotOf (x + D))) + halfVal j m k (cellOf j (spotOf (x + D))) ≤ (k + 1) * levelOm j i + classLog (halfClass j m (k + 1)) (k + 1) (cellBin (cellEnd j i 1) (cellEnd j (cellOf j (spotOf (x + D))) 0)) + halfData j m (k + 1) i
  have K := classLog_ok (k + 1) (by omega) _ (Nat.lt_succ_of_le F.1)
  --> K : ∀ b < binCount + 1, expStep (classLog (halfClass j m (k + 1)) (k + 1) b) ≤ binOmega (halfClass j m (k + 1)) (k + 1) b ∧ classLog (halfClass j m (k + 1)) (k + 1) (b - 1) ≤ classLog (halfClass j m (k + 1)) (k + 1) b
  replace F := F.2 _ (M (spotOf_mono le_self_add) (spotOf_spec _).1)
  --> F : … ≤ (k + 1) * levelOm j (cellOf j (spotOf x)) + classLog (halfClass j m (k + 1)) (k + 1) (cellBin (cellEnd j (cellOf j (spotOf x)) 1) …) + halfData j m (k + 1) (cellOf j (spotOf x))
  simp only [← levelCell.eq_1, ← levelLog.eq_1] at F C
  --> F : (k + 1) * levelLog j (x + D) + halfVal j m k (levelCell j (x + D)) ≤ (k + 1) * levelLog j x + classLog (halfClass j m (k + 1)) (k + 1) (cellBin (cellEnd j (levelCell j x) 1) (cellEnd j (levelCell j (x + D)) 0)) + halfData j m (k + 1) (levelCell j x)
  --> C : ∀ (x : ℕ), levelCell j x ≤ levelTop j ∧ cellEnd j (levelCell j x) 0 ≤ spotOf x ∧ spotOf x ≤ cellEnd j (levelCell j x) 1 ∧ cellEnd j (levelCell j x) 1 ≤ SpotLast
  grw [omegaAt, if_neg hD, ← (K _ (Nat.lt_succ_of_le (binFrom_le hD))).1, ← expStep_add, expStep, expStep, add_comm, F, add_comm (_ * _), add_right_comm, add_assoc]
  swap; /-> ⊢ 0 ≤ expStep (halfData j m (k + 1) (levelCell j x) + (k + 1) * levelLog j x) -/ exact exp_nonneg _
  --> ⊢ rexp (↑(classLog (halfClass j m (k + 1)) (k + 1) (cellBin (cellEnd j (levelCell j x) 1) (cellEnd j (levelCell j (x + D)) 0)) + …) / 256) ≤ rexp (↑(classLog (halfClass j m (k + 1)) (k + 1) (binFrom 0 D) + (halfData j m (k + 1) (levelCell j x) + (k + 1) * levelLog j x)) / 256)
  have N {a b} (h : a ≤ b) (l : b ≤ binCount) : classLog (halfClass j m (k + 1)) (k + 1) a ≤ classLog (halfClass j m (k + 1)) (k + 1) b := by
    induction h with
    --> h : m.testBit k = true;  l : a ≤ binCount
    --> ⊢ classLog (halfClass j m (k + 1)) (k + 1) a ≤ classLog (halfClass j m (k + 1)) (k + 1) a
    | refl => rfl
    --> h : m.testBit k = true;  a✝ : a.le m✝
    --> ih : m✝ ≤ binCount → classLog (halfClass j m (k + 1)) (k + 1) a ≤ classLog (halfClass j m (k + 1)) (k + 1) m✝
    --> l : m✝.succ ≤ binCount
    --> ⊢ classLog (halfClass j m (k + 1)) (k + 1) a ≤ classLog (halfClass j m (k + 1)) (k + 1) m✝.succ
    | step _ ih => exact (ih (by omega)).trans (K _ (Nat.lt_succ_of_le l)).2
  have B {E} (l : E ≤ D) : binFrom 0 E ≤ binFrom 0 D := by
    by_cases e : E = 0
    --> e : E = 0
    · rw [binFrom]; /-> ⊢ (if 0 < binCount then if E < BinEdge (0 + 1) then 0 else binFrom (0 + 1) E else 0) ≤ binFrom 0 D -/ simp [e, BinEdge_pos]
    --> e : ¬E = 0
    · exact (le_binFrom hD).2 (((le_binFrom e).1 le_rfl).imp_right (·.trans l))
  grw [cellBin, N (B _) (binFrom_le hD)]
  --> ⊢ spotAt (cellEnd j (levelCell j (x + D)) 0) + 1 - spotAt (cellEnd j (levelCell j x) 1 + 1) ≤ D
  obtain ⟨-, -, h1⟩ := C x
  --> h1 : spotOf x ≤ cellEnd j (levelCell j x) 1 ∧ cellEnd j (levelCell j x) 1 ≤ SpotLast
  have h2 := le_spotOf.1 (C (x + D)).2.1
  --> h2 : cellEnd j (levelCell j (x + D)) 0 ≤ SpotLast ∧ spotAt (cellEnd j (levelCell j (x + D)) 0) ≤ x + D
  generalize cellEnd j _ 0 = b, cellEnd j _ 1 = a at h1 h2 ⊢
  --> b a : ℕ;  h1 : spotOf x ≤ a ∧ a ≤ SpotLast;  h2 : b ≤ SpotLast ∧ spotAt b ≤ x + D
  --> ⊢ spotAt b + 1 - spotAt (a + 1) ≤ D
  have := @le_spotOf (a + 1) x _
  --> this : a + 1 ≤ spotOf x ↔ a + 1 ≤ SpotLast ∧ spotAt (a + 1) ≤ x
  have := @spotAt_le b a _
  --> this : b ≤ a → a ≤ SpotLast → spotAt b ≤ spotAt a
  have := spots_ok.2.2.2 a
  --> this : a < SpotLast + 1 → spotAt a < spotAt (a + 1)
  omega

theorem omegaAt_mul (hj : j < LevelCount ∧ levelDeg j = #A) (l : Leg) (x : ℕ) : let m := mask d A; let D := len d A l
    omegaAt (legClass j m l) (l / 2) D * (if D = 0 then 1 else legKeep j m l x D) * expStep (legVal j m l (wall + x) + l / 2 * levelLog j (wall + x)) =
      expStep (legVal j m (l - 2) (wall + x + D) + l / 2 * levelLog j (wall + x + D)) := by
  intro m D
  --> m D : ℕ
  --> ⊢ (omegaAt (legClass j m ↑l) (↑l / 2) D * if D = 0 then 1 else legKeep j m (↑l) x D) * expStep (legVal j m (↑l) (wall + x) + ↑l / 2 * levelLog j (wall + x)) = expStep (legVal j m (↑l - 2) (wall + x + D) + ↑l / 2 * levelLog j (wall + x + D))
  have h : D ≠ 0 ↔ m.testBit l := fits_len d A l
  have hm (l) : m.testBit l → _ := testBit_mask
  --> hm : ∀ (l : ℕ), m.testBit l = true → 2 ≤ l ∧ l < 20 ∧ l / 2 ≤ #A
  clear_value m D
  generalize l.1 = l at *
  --> l : ℕ;  h : D ≠ 0 ↔ m.testBit l = true
  --> ⊢ (omegaAt (legClass j m l) (l / 2) D * if D = 0 then 1 else legKeep j m l x D) * expStep (legVal j m l (wall + x) + l / 2 * levelLog j (wall + x)) = expStep (legVal j m (l - 2) (wall + x + D) + l / 2 * levelLog j (wall + x + D))
  by_cases k : l < 2
  --> k : l < 2
  · simp [not_not.1 fun e => (hm l (h.1 e)).1.not_gt k, omegaAt, legVal_low k, legVal_low (show l - 2 < 2 by omega)]
  --> k : ¬l < 2
  obtain ⟨l, rfl⟩ := Nat.exists_eq_add_of_le' (not_lt.1 k)
  --> h : D ≠ 0 ↔ m.testBit (l + 2) = true;  k : ¬l + 2 < 2
  --> ⊢ (omegaAt (legClass j m (l + 2)) ((l + 2) / 2) D * if D = 0 then 1 else legKeep j m (l + 2) x D) * expStep (legVal j m (l + 2) (wall + x) + (l + 2) / 2 * levelLog j (wall + x)) = expStep (legVal j m (l + 2 - 2) (wall + x + D) + (l + 2) / 2 * levelLog j (wall + x + D))
  split_ifs with e
  --> e : D = 0
  --> ⊢ omegaAt (legClass j m (l + 2)) ((l + 2) / 2) D * 1 * expStep (legVal j m (l + 2) (wall + x) + (l + 2) / 2 * levelLog j (wall + x)) = expStep (legVal j m (l + 2 - 2) (wall + x + D) + (l + 2) / 2 * levelLog j (wall + x + D))
  · simp [legVal_add, ← h, e, omegaAt]
  --> e : ¬D = 0  ⊢ … * legKeep j m (l + 2) x D * … = …
  have b := h.1 e
  --> b : m.testBit (l + 2) = true
  have := le_omegaAt (m := legHalf m l) (k := l / 2) (x := wall + x) hj.1 (Nat.lt_pow_two_of_testBit _ fun i _ => Bool.eq_false_iff.2 fun h => by
    --> i : ℕ;  x✝ : i ≥ levelDeg j;  h : (legHalf m l).testBit i = true  ⊢ False
    have := hm _ (testBit_legHalf ▸ h); omega) (by have := hm _ b; omega) (by rw [testBit_legHalf, ← b]; congr 1; omega) e
  --> this : expStep (halfVal j (legHalf m l) (l / 2) (levelCell j (wall + x + D)) + (l / 2 + 1) * levelLog j (wall + x + D)) ≤ omegaAt (halfClass j (legHalf m l) (l / 2 + 1)) (l / 2 + 1) D * expStep (halfData j (legHalf m l) (l / 2 + 1) (levelCell j (wall + x)) + (l / 2 + 1) * levelLog j (wall + x))
  simp only [legKeep, legClass, legVal_add, b, if_true, Nat.add_sub_cancel, Nat.add_div_right l two_pos, wall_def,
    show legHalf m (l + 2) = legHalf m l by simp [legHalf], ← legVal.eq_1] at this ⊢
  --> this : expStep (legVal j m l (1 + x + D) + (l / 2 + 1) * levelLog j (1 + x + D)) ≤ … * expStep (halfData j (legHalf m l) (l / 2 + 1) (levelCell j (1 + x)) + (l / 2 + 1) * levelLog j (1 + x))
  --> ⊢ (long)
  rw [max_eq_right ((one_le_div (expStep_pos _)).2 this), one_div_div, mul_right_comm, mul_div_cancel₀ _ ((expStep_pos _).trans_le this).ne']

theorem expStep_sum {ι : Type} (s : Finset ι) (f : ι → ℕ) : ∏ i ∈ s, expStep (f i) = expStep (∑ i ∈ s, f i) := by
  simp only [expStep, Nat.cast_sum, sum_div, exp_sum]

theorem axisWeight_eq (h : Ok A) (hj : j < LevelCount ∧ levelDeg j = #A) (hd : d < 2) : axisWeight j (mask d A) (len d A) =
    expStep (∑ z ∈ A, levelLog j (Node.proj d z).natAbs + wallLoss j (code d (pat A))) / expStep (maskLog j (mask d A) + #A * levelLog j wall) := by
  have P := Fintype.prod_congr _ _ fun l => omegaAt_mul (d := d) hj l (innerLen (len d A) l)
  rw [prod_mul_distrib, prod_mul_distrib, expStep_sum, expStep_sum] at P
  refine (eq_div_of_mul_eq (expStep_pos _).ne' P).trans ?_
  --> ⊢ expStep (∑ i, (legVal j (mask d A) (↑i - 2) (wall + innerLen (len d A) ↑i + len d A i) + ↑i / 2 * levelLog j (wall + innerLen (len d A) ↑i + len d A i))) / expStep (∑ i, (legVal j (mask d A) (↑i) (wall + innerLen (len d A) ↑i) + ↑i / 2 * levelLog j (wall + innerLen (len d A) ↑i))) = …
  clear P
  rw [div_eq_div_iff (expStep_pos _).ne' (expStep_pos _).ne', ← expStep_add, ← expStep_add]
  --> ⊢ expStep (∑ i, … + …) = expStep (∑ z ∈ A, levelLog j (Node.proj d z).natAbs + wallLoss j (code d (pat A)) + ∑ i, (legVal j (mask d A) (↑i) (wall + innerLen (len d A) ↑i) + ↑i / 2 * levelLog j (wall + innerLen (len d A) ↑i)))
  refine congrArg expStep ?_
  --> ⊢ ∑ i, (legVal j (mask d A) (↑i - 2) (wall + innerLen (len d A) ↑i + len d A i) + ↑i / 2 * levelLog j (wall + innerLen (len d A) ↑i + len d A i)) + (maskLog j (mask d A) + #A * levelLog j wall) = ∑ z ∈ A, levelLog j (Node.proj d z).natAbs + wallLoss j (code d (pat A)) + ∑ i, (legVal j (mask d A) (↑i) (wall + innerLen (len d A) ↑i) + ↑i / 2 * levelLog j (wall + innerLen (len d A) ↑i))
  have I (l : Leg) : innerLen (len d A) l + len d A l = innerLen (len d A) (if l.1 < 2 then l else l - 2) := by
    rw [← Fintype.sum_ite_eq l (len d A), innerLen, ← sum_add_distrib]
    --> ⊢ ∑ x, ((if ↑l < ↑x ∧ ↑x % 2 = ↑l % 2 then len d A x else 0) + if l = x then len d A x else 0) = …
    refine sum_congr rfl fun k _ => ?_
    --> k : Leg;  x✝ : k ∈ univ
    --> ⊢ ((if ↑l < ↑k ∧ ↑k % 2 = ↑l % 2 then len d A k else 0) + if l = k then len d A k else 0) = if (if ↑l < 2 then ↑l else ↑l - 2) < ↑k ∧ ↑k % 2 = (if ↑l < 2 then ↑l else ↑l - 2) % 2 then len d A k else 0
    have := fun h => (testBit_mask ((fits_len d A k).1 h)).1
    --> this : len d A k ≠ 0 → 2 ≤ ↑k
    simp only [Fin.ext_iff]
    --> ⊢ (… + if ↑l = ↑k then len d A k else 0) = …
    split_ifs <;> omega
  have Z (l) (h : 18 ≤ l) : innerLen (len d A) l = 0 := sum_eq_zero fun _ _ => if_neg (by omega)
  have hP := pat_mem h.1 h.2.2
  --> hP : pat A ∈ pats
  obtain ⟨z, L⟩ : ∃ z, Lists z A := ⟨_, stretch_pat h.2.2 ▸ ((codes_code hP).lists.stretch hP
    ((mask_pat h.2.2).symm ▸ fits_len 0 A) ((mask_pat h.2.2).symm ▸ fits_len 1 A)).1⟩
  have G : ∑ k ∈ range 2, ∑ i : Fin 9, levelLog j (wall + innerLen (len d A) (2 * i + k)) + #A • levelLog j wall =
      ∑ z ∈ A, levelLog j (Node.proj d z).natAbs + wallLoss j (code d (pat A)) + ∑ _ : Fin 9, 2 * levelLog j wall := by
    rw [L.len, sum_congr rfl fun k hk => sum_innerLen _ (levelLog j <| wall + ·) (mem_range.1 hk), sum_comm, ← sum_const, wallLoss_eq h hj.2 hd]
    --> ⊢ ∑ y, ∑ x ∈ range 2, levelLog j (wall + ((-1) ^ x * Node.proj d (z y) - ↑wall).toNat) + ∑ _x ∈ A, levelLog j wall = … + ∑ z ∈ A, (levelLog j wall - levelLog j (min (Node.proj d z).natAbs wall)) + ∑ x, 2 * levelLog j wall
    simp only [L.sum, sum_filter, ← sum_add_distrib]
    --> ⊢ ∑ x, (∑ x_1 ∈ range 2, levelLog j (wall + ((-1) ^ x_1 * Node.proj d (z x) - ↑wall).toNat) + if z x ≠ 0 then levelLog j wall else 0) = ∑ x, (((if z x ≠ 0 then levelLog j (Node.proj d (z x)).natAbs else 0) + if z x ≠ 0 then levelLog j wall - levelLog j (min (Node.proj d (z x)).natAbs wall) else 0) + 2 * levelLog j wall)
    refine sum_congr rfl fun i _ => ?_
    --> i : Fin 9;  x✝ : i ∈ univ
    --> ⊢ (∑ x ∈ range 2, levelLog j (wall + ((-1) ^ x * Node.proj d (z i) - ↑wall).toNat) + if z i ≠ 0 then levelLog j wall else 0) = ((if z i ≠ 0 then levelLog j (Node.proj d (z i)).natAbs else 0) + if z i ≠ 0 then levelLog j wall - levelLog j (min (Node.proj d (z i)).natAbs wall) else 0) + 2 * levelLog j wall
    have W (x) (h : x < wall + 1) : levelLog j x ≤ levelLog j wall := by rw [wall_def] at h ⊢; /-> h : x < 1 + 1  ⊢ levelLog j x ≤ levelLog j 1 -/ exact (levelLog_ok j hj.1).2 x h
    split_ifs with e <;> [generalize Node.proj d (z i) = x; simp [not_not.1 e, Node.proj]]
    --> e : z i ≠ 0;  x : ℤ
    --> ⊢ ∑ x_1 ∈ range 2, levelLog j (wall + ((-1) ^ x_1 * x - ↑wall).toNat) + levelLog j wall = levelLog j x.natAbs + (levelLog j wall - levelLog j (min x.natAbs wall)) + 2 * levelLog j wall
    have := W x.natAbs
    --> this : x.natAbs < wall + 1 → levelLog j x.natAbs ≤ levelLog j wall
    simp only [sum_range_succ, sum_range_zero]
    --> ⊢ 0 + levelLog j (wall + ((-1) ^ 0 * x - ↑wall).toNat) + levelLog j (wall + ((-1) ^ 1 * x - ↑wall).toNat) + levelLog j wall = …
    clear * - this
    grind only [min_def]
  --> G : ∑ k ∈ range 2, ∑ i, levelLog j (wall + innerLen (len d A) (2 * ↑i + k)) + #A • levelLog j wall = ∑ z ∈ A, levelLog j (Node.proj d z).natAbs + wallLoss j (code d (pat A)) + ∑ x, 2 * levelLog j wall
  simp only [add_assoc wall, I, maskLog]
  --> ⊢ ∑ x, (legVal j (mask d A) (↑x - 2) (wall + innerLen (len d A) (if ↑x < 2 then ↑x else ↑x - 2)) + ↑x / 2 * levelLog j (wall + innerLen (len d A) (if ↑x < 2 then ↑x else ↑x - 2))) + (legVal j (mask d A) 18 1 + legVal j (mask d A) 19 1 + #A * levelLog j wall) = …
  simp only [sum_fin_eq_sum_range, sum_range_succ, sum_range_zero, Nat.reduceLT, dite_true, Nat.reduceMul, Nat.reduceAdd, Nat.reduceSub, Nat.reduceDiv,
    legVal_low, Z, Nat.reduceLeDiff, add_zero, smul_eq_mul, if_true, if_false, wall_def] at G ⊢
  linear_combination G

theorem startWeight_eq (h : Ok A) (hj : j ∈ levels #A) : startWeight j m A = levelScale j * expStep (modeLog #A m + total (levelLog j) A) := by
  replace hj := mem_levels h.2.2 hj
  --> hj : j < LevelCount ∧ levelDeg j = #A
  simp only [startWeight, estTilt, levelTilt, legMask_code (pat_mem h.1 h.2.2), axisWeight_eq h hj, Nat.reduceLT, hj.2, total, sum_add_distrib,
    abs_of_pos (levelLog_ok j hj.1).1, two_mul, add_mul, expStep_add, Node.proj, if_true, one_ne_zero, if_false, mask_pat h.2.2, wall_def]
  field [(expStep_pos _).ne']

end W.Est
end

section -- W.Mean
/-! # What a test would be worth in exact arithmetic, as a function of the set where it starts -/

namespace W.Est

open Finset SD Numerics Real Pr

set_option maxHeartbeats 200000
noncomputable section

variable {A B : Sites} {Φ : ℝ → Fock} {g i k m n r t u τ tw : ℕ} {a b y ρ : ℝ} {φ : ℝ → ℝ}

def back : ℕ → Moves
  | 0 => stay
  | t + 1 => seq (kern false (min t Steps)) (back t)

def fwd : ℕ → ℕ → Moves
  | 0, _ => stay
  | k + 1, t => seq (kern true (min t Steps)) (fwd k (t + 1))

theorem dual_fwd : ∀ k, Dual (fwd k 0) (back k)
  | 0, A, B, f, _ => by simp [fwd, back, eq_comm]
  | k + 1, A, B, f, h => by
    --> ⊢ (app (fwd (k + 1) 0) A fun w C => if C = B then f w else 0) = app (back (k + 1)) B fun w C => if C = A then f w else 0
    have H (t A Φ) : app (fwd (k + 1) t) A Φ = app (seq (fwd k t) (kern true (min (k + t) Steps))) A Φ := by
      induction k generalizing t A Φ with
      --> ⊢ app (fwd (0 + 1) t) A Φ = app (seq (fwd 0 t) (kern true (min (0 + t) Steps))) A Φ
      | zero => simp [fwd]
      --> ih : ∀ (t : ℕ) (A : Sites) (Φ : ℝ → Fock), app (fwd (k + 1) t) A Φ = app (seq (fwd k t) (kern true (min (k + t) Steps))) A Φ
      --> ⊢ app (fwd (k + 1 + 1) t) A Φ = app (seq (fwd (k + 1) t) (kern true (min (k + 1 + t) Steps))) A Φ
      | succ k ih => rw [fwd, app_seq]; simp only [ih]; /-> ⊢ (app (kern true (min t Steps)) A fun w B => app (seq (fwd k (t + 1)) (kern true (min (k + (t + 1)) Steps))) B fun v => Φ (w * v)) = … -/ simp [fwd, mul_assoc, add_assoc, add_comm 1]
    exact (H ..).trans ((dual_fwd k).seq (dual_moves _ _) A B f h)

theorem symm_back : Symm (back t) := by induction t <;> simp_all [Symm, back, kern, symm_moves _ _ _]

theorem symm_fwd : Symm (fwd k t) := by induction k generalizing t <;> simp_all [Symm, fwd, kern, symm_moves _ _ _]

irreducible_def reach : ℕ := 2 ^ 49

def zone (r : ℕ) : Finset Sites := {A ∈ (Problem.box r).powerset | Ok A}

theorem mem_zone : A ∈ zone r ↔ Inside A r ∧ Ok A := by
  rw [zone, mem_filter, mem_powerset]
  --> ⊢ A ⊆ Problem.box r ∧ Ok A ↔ Inside A r ∧ Ok A
  refine and_congr_left fun h => forall₂_congr fun z hz => ?_
  --> h : Ok A;  z : Site;  hz : z ∈ A  ⊢ z ∈ Problem.box r ↔ size z ≤ r
  rw [SD.mem_box, and_iff_right (ne_of_mem_of_not_mem hz h.1), abs_le, abs_le, size]; /-> ⊢ (-↑r ≤ z.1 ∧ z.1 ≤ ↑r) ∧ -↑r ≤ z.2 ∧ z.2 ≤ ↑r ↔ max z.1.natAbs z.2.natAbs ≤ r -/ omega

def near (m : ℕ) : Fock := fun A => if A ∈ zone reach then hamPart m A else 0

/-- What is left of the residual after `t` steps. -/
def rem (t : ℕ) : Fock := op (back t) fun A => ∑ m ∈ range 2, near m A

def sgn (w : ℝ) : ℝ := if w < 0 then -1 else 1

def sided (f : ℝ → Fock) (w : ℝ) : Fock := fun B => |w| * f (sgn w) B

theorem cone_sided : Cone (sided Φ) := fun a w B h => by
  --> ⊢ a * sided Φ w B = sided Φ (a * w) B
  rcases h.eq_or_lt with rfl | h
  --> h : 0 ≤ 0  ⊢ 0 * sided Φ w B = sided Φ (0 * w) B
  · simp [sided]
  --> h : 0 < a
  · simp [sided, sgn, mul_neg_iff, h, h.not_gt, abs_of_pos, mul_assoc]

def obs (tw m : ℕ) (A : Sites) : ℝ := near m A * expStep (endLog tw m A)

def leaf (tw : ℕ) (φ : ℝ → ℝ) : ℝ → Fock := sided fun s A => ∑ m ∈ range 2, φ (s * obs tw m A) / expStep (endLog tw m A)

def scale (tw t : ℕ) (A : Sites) : ℝ := 1 / gauge tw t (t - Steps) A

def mean (tw t : ℕ) (B : Sites) (φ : ℝ → ℝ) : ℝ := φ 0 + scale tw t B * app (back t) B (leaf tw (φ · - φ 0))


theorem mul_leaf : a * leaf tw φ b A = leaf tw (a * φ ·) b A := by
  simp only [leaf, sided, mul_left_comm a, mul_div_assoc, ← mul_sum]

theorem mul_mean : a * mean tw t B φ = mean tw t B (a * φ ·) := by
  rw [mean, mul_add, mul_left_comm, mul_app]; /-> ⊢ (a * φ 0 + scale tw t B * app (back t) B fun w B => a * leaf tw (fun x => φ x - φ 0) w B) = mean tw t B fun x => a * φ x -/ simp only [mul_leaf, mul_sub, mean]

theorem lin_mean : Lin (mean tw t B) := by
  refine .plus (.pure _) (.smul _ ?_)
  --> ⊢ Lin fun f => app (back t) B (leaf tw fun x => f x - f 0)
  simp only [app, leaf, sided, sum_range_succ, sum_range_zero, div_eq_inv_mul, sub_eq_add_neg, ← neg_one_mul ((_ : ℝ → ℝ) 0)]
  --> ⊢ Lin fun f => (Multiset.map (fun p => |p.1| * (0 + (expStep (endLog tw 0 p.2))⁻¹ * (f (sgn p.1 * obs tw 0 p.2) + -1 * f 0) + (expStep (endLog tw 1 p.2))⁻¹ * (f (sgn p.1 * obs tw 1 p.2) + -1 * f 0))) (back t B)).sum
  induction back t B using Multiset.induction with
  --> ⊢ Lin fun f => (Multiset.map … 0).sum
  | empty => exact .zero
  | cons p _ ih =>
    --> p : ℝ × Sites;  s✝ : Multiset (ℝ × Sites)
    --> ih : Lin fun f => (Multiset.map (fun p => |p.1| * (0 + (expStep (endLog tw 0 p.2))⁻¹ * (f (sgn p.1 * obs tw 0 p.2) + -1 * f 0) + (expStep (endLog tw 1 p.2))⁻¹ * (f (sgn p.1 * obs tw 1 p.2) + -1 * f 0))) s✝).sum
    --> ⊢ Lin fun f => (Multiset.map … (p ::ₘ s✝)).sum
    simp only [Multiset.map_cons, Multiset.sum_cons]
    --> ⊢ Lin fun f => … + (Multiset.map (fun p => |p.1| * (0 + (expStep (endLog tw 0 p.2))⁻¹ * (f (sgn p.1 * obs tw 0 p.2) + -1 * f 0) + (expStep (endLog tw 1 p.2))⁻¹ * (f (sgn p.1 * obs tw 1 p.2) + -1 * f 0))) s✝).sum
    refine .plus (.smul _ (.plus (.plus .zero ?_) ?_)) ih <;> exact .smul _ (.plus (.pure _) (.smul _ (.pure _)))

theorem mean_id : mean tw t B (·) = scale tw t B * rem t B := by
  rw [mean, zero_add, rem, op]
  --> ⊢ scale tw t B * app (back t) B (leaf tw fun x => x - 0) = scale tw t B * app (back t) B fun w B => w * ∑ m ∈ range 2, near m B
  refine congrArg _ (app_congr fun w A => ?_)
  --> w : ℝ;  A : Finset Site  ⊢ leaf tw (fun x => x - 0) w A = w * ∑ m ∈ range 2, near m A
  simp [leaf, sided, obs, mul_div_assoc, (expStep_pos _).ne', ← mul_sum, ← mul_assoc, show |w| * sgn w = w by unfold sgn; /-> ⊢ (|w| * if w < 0 then -1 else 1) = w -/ split <;> simp_all [abs_of_neg]]

def plan (g t u : ℕ) : Plan := ⟨Side, bandFull g, t = u, bandMore g, bandLoop g⟩

def share (g t u : ℕ) (B : Sites) (y : ℝ) : ℝ := y ^ 2 * mean (bandDeg g) u B ((plan g t u).worth (mean (bandDeg g) t B) (mean (bandDeg g) u B) y)

theorem abs_side : |Side| = 1 := by unfold Side; /-> ⊢ |if lowerSide = 0 then -1 else 1| = 1 -/ split <;> simp

theorem inv_expStep (n : ℕ) : 0 < 1 / expStep n ∧ 1 / expStep n ≤ 1 := ⟨one_div_pos.2 (exp_pos _), div_le_self zero_le_one (one_le_exp (by positivity))⟩

def kappa (g i t u : ℕ) (B : Sites) : ℝ := bandCoef g #B * gauge (bandDeg g) u (i - (t - Steps)) B

def test (g i t u : ℕ) (y : ℝ) : ℝ → Fock := sided fun s B => kappa g i t u B * share g t u B (s * y)

def gain (g i t u m : ℕ) (A : Sites) : ℝ :=
  app (fwd t 0) A (test g i t u (obs (bandDeg g) m A)) / (2 * expStep (endLog (bandDeg g) m A))

theorem test_far (h : A ∉ zone reach) : test g i t u (obs tw m A) = fun _ _ => 0 := by ext; /-> x✝¹ : ℝ;  x✝ : Finset Site  ⊢ test g i t u (obs tw m A) x✝¹ x✝ = 0 -/ simp [test, sided, share, obs, near, h]

theorem hasSum_gain (g i t u : ℕ) : HasSum (fun B => kappa g i t u B / 2 * app (back t) B (leaf (bandDeg g) (share g t u B)))
    (∑ A ∈ zone reach, ∑ m ∈ range 2, gain g i t u m A) := by
  convert (dual_fwd t).hasSum (zone reach) (fun w A B => ∑ m ∈ range 2, test g i t u (obs (bandDeg g) m A) w B /
    (2 * expStep (endLog (bandDeg g) m A))) (by simp [test, sided]) (fun A h => by simp [test_far h]) using 2
  --> x✝ : Sites
  --> ⊢ kappa g i t u x✝ / 2 * app (back t) x✝ (leaf (bandDeg g) (share g t u x✝)) = app (back t) x✝ fun x1 x2 => ∑ m ∈ range 2, test g i t u (obs (bandDeg g) m x2) x1 x✝ / (2 * expStep (endLog (bandDeg g) m x2))
  · refine mul_app.trans (app_congr fun w A => ?_)
    --> w : ℝ;  A : Finset Site
    --> ⊢ kappa g i t u x✝ / 2 * leaf (bandDeg g) (share g t u x✝) w A = ∑ m ∈ range 2, test g i t u (obs (bandDeg g) m A) w x✝ / (2 * expStep (endLog (bandDeg g) m A))
    simp only [leaf, test, sided, sum_range_succ, sum_range_zero]; ring
  --> x✝ : Sites;  a✝ : x✝ ∈ zone reach
  --> ⊢ ∑ m ∈ range 2, gain g i t u m x✝ = app (fwd t 0) x✝ fun x B => ∑ m ∈ range 2, test g i t u (obs (bandDeg g) m x✝) x B / (2 * expStep (endLog (bandDeg g) m x✝))
  · simp [gain, app, sum_range_succ, Multiset.sum_map_div]

variable [Checked]

theorem gain_reflect (hm : m < 2) : gain g i t u m (A.image (reflect n)) = gain g i t u m A := by
  have S := Node.isSym_reflect n
  --> S : IsSym (reflect n)
  have N (z) : (reflect n z).1.natAbs = z.1.natAbs ∧ (reflect n z).2.natAbs = z.2.natAbs := by simp [reflect, apply_ite Int.natAbs]
  have L (tw m A) : endLog tw m (image (reflect n) A) = endLog tw m A := by
    simp only [endLog, total, S.card, sum_image reflect_injective.injOn, N]
  have G (tw t i A) : gauge tw t i (image (reflect n) A) = gauge tw t i A := by
    simp only [gauge, heat, pot, S.card, sum_image reflect_injective.injOn, N]
  have O (tw m A) (hm : m < 2) : obs tw m (image (reflect n) A) = (-1) ^ n * obs tw m A := by
    simp only [obs, L, near, mem_zone, Ok, S.card, S.zero_mem, Inside, forall_mem_image, size, N, hamPart_reflect hm, ← mul_assoc, mul_ite, mul_zero]
  have e := neg_one_pow_eq_or ℝ n
  --> e : (-1) ^ n = 1 ∨ (-1) ^ n = -1
  generalize (-1 : ℝ) ^ n = ε at *
  --> ε : ℝ;  O : ∀ (tw m : ℕ) (A : Finset Site), m < 2 → obs tw m (image (reflect n) A) = ε * obs tw m A
  --> e : ε = 1 ∨ ε = -1
  have M (tw t B φ) : mean tw t (image (reflect n) B) φ = mean tw t B fun y => φ (ε * y) := by
    unfold mean leaf sided
    --> ⊢ (φ 0 + scale tw t (image (reflect n) B) * app (back t) (image (reflect n) B) fun w B => |w| * (fun s A => ∑ m ∈ range 2, (fun x => φ x - φ 0) (s * obs tw m A) / expStep (endLog tw m A)) (sgn w) B) = (fun y => φ (ε * y)) 0 + scale tw t B * app (back t) B fun w B => |w| * (fun s A => ∑ m ∈ range 2, (fun x => (fun y => φ (ε * y)) x - (fun y => φ (ε * y)) 0) (s * obs tw m A) / expStep (endLog tw m A)) (sgn w) B
    simp +contextual only [scale, G, symm_back _ S, L, O, ← mem_range, mul_zero, mul_left_comm ε]
  have J (B y) : share g t u (image (reflect n) B) (ε * y) = share g t u B y := by
    simp only [share, fun tw t => funext (M tw t B)]
    --> ⊢ ((ε * y) ^ 2 * mean (bandDeg g) u B fun y_1 => (plan g t u).worth (fun x => mean (bandDeg g) t B fun y => x (ε * y)) (fun x => mean (bandDeg g) u B fun y => x (ε * y)) (ε * y) (ε * y_1)) = y ^ 2 * mean (bandDeg g) u B ((plan g t u).worth (mean (bandDeg g) t B) (mean (bandDeg g) u B) y)
    rcases e with h | h <;> simp [h, Plan.worth_neg]
  unfold gain test sided
  --> ⊢ (app (fwd t 0) (image (reflect n) A) fun w B => |w| * (fun s B => kappa g i t u B * share g t u B (s * obs (bandDeg g) m (image (reflect n) A))) (sgn w) B) / (2 * expStep (endLog (bandDeg g) m (image (reflect n) A))) = (app (fwd t 0) A fun w B => |w| * (fun s B => kappa g i t u B * share g t u B (s * obs (bandDeg g) m A)) (sgn w) B) / (2 * expStep (endLog (bandDeg g) m A))
  simp only [symm_fwd _ S, L, O _ _ _ hm, mul_left_comm _ ε, J, kappa, G, S.card]

/-! ## Backward walks -/

structure Home (tw t : ℕ) (A : Sites) : Prop where
  deg : 2 ≤ #A ∧ #A ≤ 9
  has : Has tw (t - Steps)
  late : Steps < t → #A = tw

def Down (tw t : ℕ) (ρ : ℝ) (A : Sites) : Prop := Home tw t A ∧ |ρ| * gauge tw t (t - Steps) A ≤ 1

theorem gaugeOf_pos (hg : g < BandCount + 10) (hn : n ≤ 9) (t : ℕ) : 0 < gaugeOf g (min t Steps) n :=
  (gaugeOf_ok _ hg _ (by omega) _ (by omega)).1

namespace Home

theorem pos (H : Home tw t A) (t : ℕ) : 0 < gaugeOf (BandCount + tw) (min t Steps) #A :=
  gaugeOf_pos (Nat.add_lt_add_left H.has.start.2.1 _) H.deg.2 t

theorem gauge_pos (H : Home tw t A) (i : ℕ) : 0 < gauge tw t i A := mul_pos (H.pos t) (mul_pos (exp_pos _) (exp_pos _))

theorem scale_pos (H : Home tw t A) : 0 < scale tw t A := one_div_pos.2 (H.gauge_pos _)

theorem down (H : Home tw t A) : Down tw t (scale tw t A) A := ⟨H, by rw [abs_of_pos H.scale_pos, scale, one_div_mul_cancel (H.gauge_pos _).ne']⟩

theorem mean_eq (H : Home tw t A) : mean tw t A φ = φ 0 + app (back t) A fun w => leaf tw (φ · - φ 0) (scale tw t A * w) :=
  congrArg _ (mul_app.trans (app_congr fun _ _ => cone_sided _ _ _ H.scale_pos.le))

theorem ctx (H : Home tw (t + 1) A) (h0 : 0 ∉ A) : Ctx (BandCount + tw) (min t Steps) (rowCode tw (t - Steps)) A :=
  have := H.has.start
  ⟨by omega, by omega, (H.has.mono (by omega)).row.1, fun _ => by simp [gaugeBand, this, show t - Steps = 0 by omega], h0, H.deg⟩

end Home

namespace Down

theorem step (H : Down tw (t + 1) ρ A) (G : Good (BandCount + tw) (min t Steps) (rowCode tw (t - Steps)) A a B) : Down tw t (ρ * a) B := by
  obtain ⟨H, h⟩ := H
  --> H : Home tw (t + 1) A;  h : |ρ| * gauge tw (t + 1) (t + 1 - Steps) A ≤ 1
  refine ⟨⟨G.ok.2, H.has.mono (by omega), fun _ => (G.late (by omega)).1.trans (H.late (by omega))⟩, le_trans ?_ h⟩
  --> ⊢ |ρ * a| * gauge tw t (t - Steps) B ≤ |ρ| * gauge tw (t + 1) (t + 1 - Steps) A
  rw [abs_mul, mul_assoc, gauge, gauge]
  --> ⊢ |ρ| * (|a| * (gaugeOf (BandCount + tw) (min t Steps) #B * (rexp (↑(t - Steps) * stepSlack) * heat (rowCode tw (t - Steps)) B))) ≤ |ρ| * (gaugeOf (BandCount + tw) (min (t + 1) Steps) #A * (rexp (↑(t + 1 - Steps) * stepSlack) * heat (rowCode tw (t + 1 - Steps)) A))
  gcongr _ * ?_
  --> ⊢ |a| * … ≤ … * …
  rcases lt_or_ge t Steps with l | l
  --> l : t < Steps
  · simpa [gaugeUp, l, l.le, Nat.sub_eq_zero_of_le, mul_assoc, mul_comm (heat ..)] using G.early (by omega)
  --> l : Steps ≤ t
  have := H.pos t
  --> this : 0 < gaugeOf (BandCount + tw) (min t Steps) #A
  simp only [min_eq_right, l, l.trans t.le_succ, Nat.succ_sub l] at G this ⊢
  --> G : Good (BandCount + tw) Steps (rowCode tw (t - Steps)) A a B
  --> this : 0 < gaugeOf (BandCount + tw) Steps #A
  --> ⊢ |a| * (gaugeOf (BandCount + tw) Steps #B * …) ≤ gaugeOf (BandCount + tw) Steps #A * (rexp (↑(t - Steps).succ * stepSlack) * heat (rowCode tw (t - Steps).succ) A)
  grw [(G.late le_rfl).1, mul_left_comm, mul_left_comm |a|, G.le (Nat.succ_sub l ▸ H.has :) (H.late (by omega)), Nat.cast_succ, add_one_mul, exp_add,
    mul_assoc, mul_comm (heat ..)]

theorem last (H : Down tw 0 ρ A) : |ρ| * ∑ m ∈ range 2, 1 / expStep (endLog tw m A) ≤ 1 := by
  have ⟨⟨d, h, _⟩, l⟩ := H
  --> d : 2 ≤ #A ∧ #A ≤ 9;  h : Has tw (0 - Steps);  late✝ : Steps < 0 → #A = tw
  --> l : |ρ| * gauge tw 0 (0 - Steps) A ≤ 1
  rw [Nat.zero_sub] at h
  --> h : Has tw 0
  refine le_trans (mul_le_mul_of_nonneg_left ?_ (abs_nonneg _)) l
  --> ⊢ ∑ m ∈ range 2, 1 / expStep (endLog tw m A) ≤ gauge tw 0 (0 - Steps) A
  simp only [gauge, Nat.zero_sub, Nat.zero_min, Nat.cast_zero, zero_mul, exp_zero, one_mul, endLog, expStep_add _ (total ..), ← div_div, ← sum_div, heat]
  --> ⊢ (∑ i ∈ range 2, 1 / expStep (degLog tw #A + modeLog (#A) i)) / expStep (total (fun x => spotLog tw (spotOf x)) A) ≤ gaugeOf (BandCount + tw) 0 #A * rexp (∑ x ∈ A, pot (rowCode tw 0) x)
  have := expStep_pos (total (fun x => spotLog tw (spotOf x)) A)
  --> this : 0 < expStep (total (fun x => spotLog tw (spotOf x)) A)
  have : 0 < gaugeOf _ 0 _ := Nat.zero_min Steps ▸ H.1.pos 0
  --> this : 0 < gaugeOf (BandCount + tw) 0 #A
  grw [degLog_ok tw h.start.2.1 #A (by omega), div_eq_mul_inv, expStep, ← exp_neg, total, Nat.cast_sum, sum_div, ← sum_neg_distrib]
  --> ⊢ gaugeOf (BandCount + tw) 0 #A * rexp (∑ x ∈ A, -(↑(spotLog tw (spotOf x.1.natAbs) + spotLog tw (spotOf x.2.natAbs)) / 256)) ≤ …
  gcongr with z
  --> z : Site;  a✝ : z ∈ A
  --> ⊢ -(↑(spotLog tw (spotOf z.1.natAbs) + spotLog tw (spotOf z.2.natAbs)) / 256) ≤ pot (rowCode tw 0) z
  rw [pot, Nat.cast_add]
  --> ⊢ -((↑(spotLog tw (spotOf z.1.natAbs)) + ↑(spotLog tw (spotOf z.2.natAbs))) / 256) ≤ rowPhi (rowCode tw 0) z.1.natAbs + rowPhi (rowCode tw 0) z.2.natAbs
  linarith [h.spotLog_le z.1.natAbs, h.spotLog_le z.2.natAbs]

theorem le (H : Down tw t ρ A) (h : ∀ y, φ y ≤ b) (hb : 0 ≤ b) : app (back t) A (fun w => leaf tw φ (ρ * w)) ≤ b := by
  induction t generalizing ρ A with
  | zero =>
    --> H : Down tw 0 ρ A  ⊢ (app (back 0) A fun w => leaf tw φ (ρ * w)) ≤ b
    grw [back, app_stay, mul_one, ← mul_le_of_le_one_left hb H.last, mul_assoc, sum_mul, leaf, sided]
    --> ⊢ |ρ| * ∑ m ∈ range 2, φ (sgn ρ * obs tw m A) / expStep (endLog tw m A) ≤ |ρ| * ∑ i ∈ range 2, 1 / expStep (endLog tw i A) * b
    gcongr
    --> m : ℕ;  a✝ : m ∈ range 2
    --> ⊢ φ (sgn ρ * obs tw m A) / expStep (endLog tw m A) ≤ 1 / expStep (endLog tw m A) * b
    exact (div_le_div_of_nonneg_right (h _) (expStep_pos _).le).trans_eq (by ring)
  | succ t ih =>
    --> ih : ∀ {A : Sites} {ρ : ℝ}, Down tw t ρ A → (app (back t) A fun w => leaf tw φ (ρ * w)) ≤ b
    --> H : Down tw (t + 1) ρ A  ⊢ (app (back (t + 1)) A fun w => leaf tw φ (ρ * w)) ≤ b
    rw [back, app_seq]
    --> ⊢ (app (kern false (min t Steps)) A fun w B => app (back t) B fun v => leaf tw φ (ρ * (w * v))) ≤ b
    by_cases h0 : 0 ∈ A
    --> h0 : 0 ∈ A
    · rwa [kern, app_moves, if_pos h0]
    --> h0 : 0 ∉ A
    simpa using (H.1.ctx h0).app_le (Φ := fun w B => app (back t) B fun v => leaf tw φ (ρ * (w * v))) ((cone_sided.mul ρ).app _)
      fun a B G => by simpa only [mul_assoc] using ih (H.step G)

end Down

namespace Home

variable (H : Home tw t B)
include H

theorem avg : Avg (mean tw t B) := .mk lin_mean fun h => by
  --> ⊢ mean tw t B f✝ ≤ b✝
  grw [H.mean_eq, H.down.le (fun y => sub_le_sub_right (h y) _) (sub_nonneg.2 (h 0)), add_sub_cancel]

end Home

/-! ## Forward walks -/

/-- A test of row `i`, which is in band `g`, may walk for time `t` if the other chain walks for time `u`. -/
structure Lag (g i t u : ℕ) : Prop where
  has : Has (bandDeg g) i
  band : rowCode (bandDeg g) i % 8192 = g
  le : max t u ≤ Steps + min i (bandDepth g) ∧ (Steps < max t u → 2 * Steps ≤ g)
  early : ∃ e < 2, min t Steps = min ((g + e) / 2) Steps ∧ min u Steps = min ((g + 1 - e) / 2) Steps

def Up (g i t : ℕ) (ρ : ℝ) (A : Sites) : Prop := Ok A ∧ ((Steps < t → #A = bandDeg g) →
  |ρ| * (heat (rowCode (bandDeg g) (i - (t - Steps))) A * gaugeOf g (min t Steps) #A) ≤ exp ((t - Steps : ℕ) * stepSlack))

theorem bandCoef_nonneg (g n : ℕ) : 0 ≤ bandCoef g n := ite_nonneg (mul_nonneg (stepSize_nonneg ..) (abs_nonneg _)) le_rfl

namespace Lag

variable (L : Lag g i t u)
include L

theorem lt : g < BandCount := L.band ▸ L.has.row.1.1

theorem symm : Lag g i u t := ⟨L.1, L.2, max_comm t u ▸ L.3, L.4.elim fun e h => ⟨1 - e, by omega⟩⟩

theorem home (h : bandCoef g #B ≠ 0) : Home (bandDeg g) t B := by
  obtain ⟨h1, h2⟩ := ite_ne_right_iff.1 h
  --> h1 : g < 2 * Steps ∨ #B = bandDeg g;  h2 : stepSize (g / 2) #B * |lagWeight g| ≠ 0
  have := (ite_ne_left_iff.1 (left_ne_zero_of_mul h2)).1
  --> this : ¬(#B < 2 ∨ 9 < #B)
  have := L.le
  --> this : max t u ≤ Steps + min i (bandDepth g) ∧ (Steps < max t u → 2 * Steps ≤ g)
  exact ⟨by omega, L.has.mono (by omega), by omega⟩

theorem ctx (h : Ok A) : Ctx g (min τ Steps) (rowCode (bandDeg g) (i - (τ + 1 - Steps))) A :=
  ⟨L.lt.trans_le le_self_add, by omega, (L.has.mono (by omega)).row.1, fun _ => by simp [gaugeBand, L.lt, L.band, show τ + 1 - Steps = 0 by omega], h⟩

theorem step (hτ : τ < t) (H : Up g i τ ρ A) (G : Good g (min τ Steps) (rowCode (bandDeg g) (i - (τ + 1 - Steps))) A a B) :
    Up g i (τ + 1) (ρ * a) B := by
  refine ⟨G.ok, fun h => ?_⟩
  --> h : Steps < τ + 1 → #B = bandDeg g
  --> ⊢ |ρ * a| * (heat (rowCode (bandDeg g) (i - (τ + 1 - Steps))) B * gaugeOf g (min (τ + 1) Steps) #B) ≤ rexp (↑(τ + 1 - Steps) * stepSlack)
  rw [abs_mul, mul_assoc, ← mul_assoc |a|]
  --> ⊢ |ρ| * (|a| * … * gaugeOf g (min (τ + 1) Steps) #B) ≤ rexp (↑(τ + 1 - Steps) * stepSlack)
  rcases lt_or_ge τ Steps with l | l
  --> l : τ < Steps
  · have h1 := G.early (by omega)
    --> h1 : |a| * heat (rowCode (bandDeg g) (i - (τ + 1 - Steps))) B * gaugeOf g (min τ Steps + gaugeUp g) #B ≤ heat (rowCode (bandDeg g) (i - (τ + 1 - Steps))) A * gaugeOf g (min τ Steps + 1 - gaugeUp g) #A
    have h2 := H.2 (by omega)
    --> h2 : |ρ| * (heat (rowCode (bandDeg g) (i - (τ - Steps))) A * gaugeOf g (min τ Steps) #A) ≤ rexp (↑(τ - Steps) * stepSlack)
    simp [gaugeUp, L.lt, l, l.le, Nat.sub_eq_zero_of_le] at h1 h2 ⊢
    --> h1 : |a| * heat (rowCode (bandDeg g) i) B * gaugeOf g (τ + 1) #B ≤ heat (rowCode (bandDeg g) i) A * gaugeOf g τ #A
    --> h2 : |ρ| * (heat (rowCode (bandDeg g) i) A * gaugeOf g τ #A) ≤ 1
    --> ⊢ |ρ| * (|a| * heat (rowCode (bandDeg g) i) B * gaugeOf g (τ + 1) #B) ≤ 1
    grw [h1, h2]
  --> l : Steps ≤ τ
  have e := (G.late (by omega)).1.symm.trans (h (by omega))
  --> e : #A = bandDeg g
  have := gaugeOf_pos (L.lt.trans_le le_self_add) H.1.2.2 τ
  --> this : 0 < gaugeOf g (min τ Steps) #A
  rw [min_eq_right l] at G
  --> G : Good g Steps (rowCode (bandDeg g) (i - (τ + 1 - Steps))) A a B
  grw [(G.late le_rfl).1, show min (τ + 1) Steps = min τ Steps by omega, G.le (L.has.mono (by have := L.le; omega)) e, mul_right_comm (heat ..),
    ← mul_assoc, show i - (τ + 1 - Steps) + 1 = i - (τ - Steps) by have := L.le; omega, H.2 fun _ => e, Nat.succ_sub l, Nat.cast_succ,
    add_one_mul, exp_add]

theorem last (H : Up g i t ρ A) (h : bandCoef g #A ≠ 0) : 0 < kappa g i t u A ∧ |ρ| * kappa g i t u A ≤ 1 := by
  have hc := (bandCoef_nonneg ..).lt_of_ne' h
  --> hc : 0 < bandCoef g #A
  have := (L.home h).pos u
  --> this : 0 < gaugeOf (BandCount + bandDeg g) (min u Steps) #A
  have := heat_pos (rowCode (bandDeg g) (i - (t - Steps))) A
  --> this : 0 < heat (rowCode (bandDeg g) (i - (t - Steps))) A
  have := towers_ok.2.2.2.1
  --> this : 0 ≤ stepSlack
  refine ⟨mul_pos hc ((L.symm.home h).gauge_pos _), (mul_le_iff_le_one_left (exp_pos _)).1 (le_trans ?_ (H.2 (L.home h).late))⟩
  --> ⊢ |ρ| * kappa g i t u A * rexp (↑(t - Steps) * stepSlack) ≤ |ρ| * (heat (rowCode (bandDeg g) (i - (t - Steps))) A * gaugeOf g (min t Steps) #A)
  obtain ⟨e, he, h1, h2⟩ := L.early
  --> e : ℕ;  he : e < 2;  h1 : min t Steps = min ((g + e) / 2) Steps
  --> h2 : min u Steps = min ((g + 1 - e) / 2) Steps
  grw [h1, ← bandEnd_ok g L.lt e he _ (Nat.lt_succ_of_le H.1.2.2), bandEnd, ← h2,
    ← show t - Steps + (u - Steps) ≤ 2 * bandDepth g by have := L.le; omega, Nat.cast_add, add_mul, exp_add, kappa, gauge]
  --> ⊢ |ρ| * (bandCoef g #A * (gaugeOf (BandCount + bandDeg g) (min u Steps) #A * (rexp (↑(u - Steps) * stepSlack) * …))) * rexp (↑(t - Steps) * stepSlack) ≤ |ρ| * (heat (rowCode (bandDeg g) (i - (t - Steps))) A * (bandCoef g #A * gaugeOf (BandCount + bandDeg g) (min u Steps) #A * (rexp (↑(t - Steps) * stepSlack) * rexp (↑(u - Steps) * stepSlack))))
  exact le_of_eq (by ring)

theorem test_le (e : τ + n = t) (H : Up g i τ ρ A) : app (fwd n τ) A (fun w => test g i t u y (ρ * w)) ≤ y ^ 2 := by
  induction n generalizing τ ρ A with
  | zero =>
    --> e : τ + 0 = t  ⊢ (app (fwd 0 τ) A fun w => test g i t u y (ρ * w)) ≤ y ^ 2
    subst e
    --> L : Lag g i (τ + 0) u  ⊢ (app (fwd 0 τ) A fun w => test g i (τ + 0) u y (ρ * w)) ≤ y ^ 2
    rw [fwd, app_stay, mul_one, test, sided, ← mul_assoc]
    --> ⊢ |ρ| * kappa g i (τ + 0) u A * share g (τ + 0) u A (sgn ρ * y) ≤ y ^ 2
    by_cases h : bandCoef g #A = 0
    --> h : bandCoef g #A = 0
    · simp [kappa, h, sq_nonneg]
    --> h : ¬bandCoef g #A = 0
    obtain ⟨_, h1⟩ := L.last H h
    --> left✝ : 0 < kappa g i (τ + 0) u A;  h1 : |ρ| * kappa g i (τ + 0) u A ≤ 1
    grw [share, (L.symm.home h).avg.le (Plan.worth_le (plan ..) (L.home h).avg (L.symm.home h).avg (inv_expStep _) abs_side _), h1, sgn]
    --> ⊢ 1 * (((if ρ < 0 then -1 else 1) * y) ^ 2 * 1) ≤ y ^ 2
    simp
  | succ n ih =>
    --> ih : ∀ {A : Sites} {τ : ℕ} {ρ : ℝ}, τ + n = t → Up g i τ ρ A → (app (fwd n τ) A fun w => test g i t u y (ρ * w)) ≤ y ^ 2
    --> e : τ + (n + 1) = t  ⊢ (app (fwd (n + 1) τ) A fun w => test g i t u y (ρ * w)) ≤ y ^ 2
    simpa [fwd, L.lt] using (L.ctx (τ := τ) H.1).app_le (Φ := fun w B => app (fwd n (τ + 1)) B fun v => test g i t u y (ρ * (w * v)))
      ((cone_sided.mul ρ).app _) fun a B G => by simpa only [mul_assoc] using ih (by omega) (L.step (by omega) H G)

theorem le_gain (θ : Fock) (h : ∀ B, heat (rowCode (bandDeg g) (i - (t - Steps))) B = θ B * heat (rowCode (bandDeg g) (u - Steps)) B ∧
    heat (rowCode (bandDeg g) (i - (u - Steps))) B = θ B * heat (rowCode (bandDeg g) (t - Steps)) B)
    (H : HasSum (fun B => Side * (bandCoef g #B * rem t B * rem u B * θ B)) a) : a ≤ ∑ A ∈ zone reach, ∑ m ∈ range 2, (gain g i t u m A + gain g i u t m A) := by
  simp only [sum_add_distrib]
  --> ⊢ a ≤ ∑ x ∈ zone reach, ∑ x_1 ∈ range 2, gain g i t u x_1 x + ∑ x ∈ zone reach, ∑ x_1 ∈ range 2, gain g i u t x_1 x
  refine hasSum_le (fun B => ?_) H ((hasSum_gain ..).add (hasSum_gain ..))
  --> B : Finset Site
  --> ⊢ Side * (bandCoef g #B * rem t B * rem u B * θ B) ≤ kappa g i t u B / 2 * app (back t) B (leaf (bandDeg g) (share g t u B)) + kappa g i u t B / 2 * app (back u) B (leaf (bandDeg g) (share g u t B))
  by_cases c : bandCoef g #B = 0
  --> c : bandCoef g #B = 0
  · simp [kappa, c]
  --> c : ¬bandCoef g #B = 0
  have e : 2 * Side * (mean (bandDeg g) t B (·) * mean (bandDeg g) u B (·)) ≤ mean (bandDeg g) t B (share g t u B) + mean (bandDeg g) u B (share g u t B) := by
    unfold share
    --> ⊢ … ≤ (mean (bandDeg g) t B fun y => y ^ 2 * mean (bandDeg g) u B ((plan g t u).worth (mean (bandDeg g) t B) (mean (bandDeg g) u B) y)) + mean (bandDeg g) u B fun y => y ^ 2 * mean (bandDeg g) t B ((plan g u t).worth (mean (bandDeg g) u B) (mean (bandDeg g) t B) y)
    rw [show plan g u t = plan g t u by simp [plan, eq_comm]]
    --> ⊢ … ≤ … + mean (bandDeg g) u B fun y => y ^ 2 * mean (bandDeg g) t B ((plan g t u).worth (mean (bandDeg g) u B) (mean (bandDeg g) t B) y)
    exact (plan g t u).le_worth (L.home c).avg (L.symm.home c).avg (inv_expStep _) abs_side (by simp +contextual [plan])
  have := (L.home c).gauge_pos (t - Steps)
  --> this : 0 < gauge (bandDeg g) t (t - Steps) B
  have := (L.symm.home c).gauge_pos (u - Steps)
  --> this : 0 < gauge (bandDeg g) u (u - Steps) B
  simp only [mean_id] at e
  --> e : 2 * Side * (scale (bandDeg g) t B * rem t B * (scale (bandDeg g) u B * rem u B)) ≤ …
  simp only [mean, scale, show ∀ t u, share g t u B 0 = 0 by simp [share], sub_zero, zero_add] at e
  --> e : 2 * Side * (1 / gauge (bandDeg g) t (t - Steps) B * rem t B * (1 / gauge (bandDeg g) u (u - Steps) B * rem u B)) ≤ 1 / gauge (bandDeg g) t (t - Steps) B * app (back t) B (leaf (bandDeg g) fun x => share g t u B x) + 1 / gauge (bandDeg g) u (u - Steps) B * app (back u) B (leaf (bandDeg g) fun x => share g u t B x)
  field_simp at e
  --> e : 2 * Side * rem t B * rem u B ≤ gauge (bandDeg g) u (u - Steps) B * … + gauge (bandDeg g) t (t - Steps) B * …
  simp only [kappa, gauge, h B] at e ⊢
  --> e : 2 * Side * rem t B * rem u B ≤ gaugeOf (BandCount + bandDeg g) (min u Steps) #B * (rexp (↑(u - Steps) * stepSlack) * heat (rowCode (bandDeg g) (u - Steps)) B) * … + gaugeOf (BandCount + bandDeg g) (min t Steps) #B * (rexp (↑(t - Steps) * stepSlack) * heat (rowCode (bandDeg g) (t - Steps)) B) * …
  --> ⊢ … ≤ bandCoef g #B * (gaugeOf (BandCount + bandDeg g) (min u Steps) #B * (rexp (↑(u - Steps) * stepSlack) * (θ B * heat (rowCode (bandDeg g) (u - Steps)) B))) / 2 * … + bandCoef g #B * (gaugeOf (BandCount + bandDeg g) (min t Steps) #B * (rexp (↑(t - Steps) * stepSlack) * (θ B * heat (rowCode (bandDeg g) (t - Steps)) B))) / 2 * …
  linarith [mul_le_mul_of_nonneg_left e (mul_nonneg (bandCoef_nonneg g #B) (nonneg_of_mul_nonneg_left ((h B).1 ▸ (heat_pos ..).le) (heat_pos ..)))]

end Lag

end

end W.Est
end

section -- W.Pair
/-! # A test is worth at least as much as it would be in exact arithmetic -/

namespace W.Est

open Finset SD Numerics Real Pr

set_option maxHeartbeats 200000
noncomputable section

variable {A B : Sites} {c : Fin 9 → ℕ} {e g i k l m n t u v w τ tw c0 c1 c2 c3 c4 c5 c6 c7 c8 : ℕ}
  {a b p q r s x y z ρ amp thr s' z' zn r' x' xn y' q' ε η : ℝ} {φ : ℝ → ℝ} {f : ℕ → ℝ}

instance : Simple (backEnd · tw ρ c0 c1 c2 c3 c4 c5 c6 c7 c8) := by simp only [backEnd, uniform_lt]; simple

theorem backSlow_mono {d} (h : 0 ≤ x) (k : x ≤ y) (e : backSlow d tw t (ρ * x) c0 c1 c2 c3 c4 c5 c6 c7 c8 ≠ 0) :
    backSlow d tw t (ρ * y) c0 c1 c2 c3 c4 c5 c6 c7 c8 = backSlow d tw t (ρ * x) c0 c1 c2 c3 c4 c5 c6 c7 c8 := by
  induction t generalizing ρ c0 c1 c2 c3 c4 c5 c6 c7 c8 with unfold backSlow at e ⊢
  | zero =>
    simp only [if_true, backEnd, abs_mul, expStep] at e ⊢
    have e := (ite_ne_right_iff.1 e).1
    --> e : uniform d 0 < |ρ| * |x| * (1 / rexp (↑(modeLog (confDeg c0 c1 c2 c3 c4 c5 c6 c7 c8) 0 + confLog tw c0 c1 c2 c3 c4 c5 c6 c7 c8) / 256) + 1 / rexp (↑(modeLog (confDeg c0 c1 c2 c3 c4 c5 c6 c7 c8) 1 + confLog tw c0 c1 c2 c3 c4 c5 c6 c7 c8) / 256))
    --> ⊢ (long)
    have p : 0 < x := h.lt_of_ne (by rintro rfl; /-> h : 0 ≤ 0;  k : 0 ≤ y;  e : uniform d 0 < |ρ| * |0| * …  ⊢ False -/ simp [(Chance.uniform_mem d 0).1.not_gt] at e)
    rw [if_pos e, if_pos (e.trans_le (by gcongr))]
    simp only [obsCode, ← not_le, mul_nonneg_iff_of_pos_right, p.trans_le k, mul_nonneg_iff_of_pos_right p, mul_nonneg_iff_of_pos_right (p.trans_le k)]
  | succ t ih =>
    --> ih : ∀ {c0 c1 c2 c3 c4 c5 c6 c7 c8 : ℕ} {ρ : ℝ}, backSlow d tw t (ρ * x) c0 c1 c2 c3 c4 c5 c6 c7 c8 ≠ 0 → backSlow d tw t (ρ * y) c0 c1 c2 c3 c4 c5 c6 c7 c8 = backSlow d tw t (ρ * x) c0 c1 c2 c3 c4 c5 c6 c7 c8
    --> ⊢ (long)
    simp only [t.add_one_ne_zero, if_false, moveScale_mul] at e ⊢
    exact congrArg _ (ih (ite_ne_left_iff.1 e).2.symm)

theorem back_step {d} (c : Fin 9 → ℕ) (k m) (H : backSlow d tw k ρ @@ c = v) (e : stirStep d k Steps (rowCode tw (k - 1 - Steps)) @@ c = m := by rfl) :
    backSlow d tw (if m = 34359738468 then k else k - 1) (ρ * stepFactor m) @@ stirWord m c = v := by
  obtain ⟨e, p, q⟩ | ⟨e, s, p⟩ := stirStep_cases e
  --> e : m = 34359738468;  p : stirWord m c = c;  q : stepFactor m = 1
  · rwa [if_pos e, p, q, mul_one]
  --> e : m ≠ 34359738468;  s : Steps < k
  --> p : ∀ (m_1 : ℕ), drawStir d k (rowCode tw (k - 1 - Steps)) (c 0) (c 1) (c 2) (c 3) (c 4) (c 5) (c 6) (c 7) (c 8) = m_1 → m_1 ≠ 548 ∧ stirWord m c = moved m_1 c ∧ ∀ (ρ : ℝ) (h : ℕ), ρ * stepFactor m = moveScale ρ h Steps m_1 (confDeg (c 0) (c 1) (c 2) (c 3) (c 4) (c 5) (c 6) (c 7) (c 8))
  obtain ⟨n, p, q⟩ := p _ rfl
  --> n : drawStir d k (rowCode tw (k - 1 - Steps)) (c 0) (c 1) (c 2) (c 3) (c 4) (c 5) (c 6) (c 7) (c 8) ≠ 548
  --> p : stirWord m c = moved (drawStir d k (rowCode tw (k - 1 - Steps)) (c 0) (c 1) (c 2) (c 3) (c 4) (c 5) (c 6) (c 7) (c 8)) c
  --> q : ∀ (ρ : ℝ) (h : ℕ), ρ * stepFactor m = moveScale ρ h Steps (drawStir d k (rowCode tw (k - 1 - Steps)) (c 0) (c 1) (c 2) (c 3) (c 4) (c 5) (c 6) (c 7) (c 8)) (confDeg (c 0) (c 1) (c 2) (c 3) (c 4) (c 5) (c 6) (c 7) (c 8))
  rw [backSlow.eq_def] at H
  simp -zeta only [s.ne_zero, min_eq_right (Nat.le_sub_one_of_lt s), if_false] at H
  simp only [if_true, n, if_false] at H
  rw [if_neg e, p, q _ (BandCount + tw)]; exact H

theorem backBoth_eq {d} (h : i ≤ x ∧ x ≤ l) (e : backBoth d tw t i l ρ c0 c1 c2 c3 c4 c5 c6 c7 c8 = v) (ne : v ≠ 1) : backSlow d tw t (ρ * x) c0 c1 c2 c3 c4 c5 c6 c7 c8 = v := by
  have := @backSlow_mono t tw c0 c1 c2 c3 c4 c5 c6 c7 c8
  --> this : ∀ {x y ρ : ℝ} {d : Draw}, 0 ≤ x → x ≤ y → backSlow d tw t (ρ * x) c0 c1 c2 c3 c4 c5 c6 c7 c8 ≠ 0 → backSlow d tw t (ρ * y) c0 c1 c2 c3 c4 c5 c6 c7 c8 = backSlow d tw t (ρ * x) c0 c1 c2 c3 c4 c5 c6 c7 c8
  have a := @this i x ρ d i.cast_nonneg h.1
  --> a : backSlow d tw t (ρ * ↑i) c0 c1 c2 c3 c4 c5 c6 c7 c8 ≠ 0 → backSlow d tw t (ρ * x) c0 c1 c2 c3 c4 c5 c6 c7 c8 = backSlow d tw t (ρ * ↑i) c0 c1 c2 c3 c4 c5 c6 c7 c8
  have b := @this x l ρ d (i.cast_nonneg.trans h.1) h.2
  --> b : backSlow d tw t (ρ * x) c0 c1 c2 c3 c4 c5 c6 c7 c8 ≠ 0 → backSlow d tw t (ρ * ↑l) c0 c1 c2 c3 c4 c5 c6 c7 c8 = backSlow d tw t (ρ * x) c0 c1 c2 c3 c4 c5 c6 c7 c8
  have := ite_eq_iff.1 e
  --> this : (backSlow d tw t (ρ * ↑i) c0 c1 c2 c3 c4 c5 c6 c7 c8 ≠ 0 ∨ backSlow d tw t (ρ * ↑l) c0 c1 c2 c3 c4 c5 c6 c7 c8 = 0) ∧ backSlow d tw t (ρ * ↑i) c0 c1 c2 c3 c4 c5 c6 c7 c8 = v ∨ ¬(backSlow d tw t (ρ * ↑i) c0 c1 c2 c3 c4 c5 c6 c7 c8 ≠ 0 ∨ backSlow d tw t (ρ * ↑l) c0 c1 c2 c3 c4 c5 c6 c7 c8 = 0) ∧ 1 = v
  omega

theorem backRun_eq {d} (h : i ≤ x ∧ x ≤ l) (e : backRun d tw k i l ρ c0 c1 c2 c3 c4 c5 c6 c7 c8 = v) (ne : v ≠ 1) : backSlow d tw k (ρ * x) c0 c1 c2 c3 c4 c5 c6 c7 c8 = v := by
  induction k using Nat.strong_induction_on generalizing x ρ i l c0 c1 c2 c3 c4 c5 c6 c7 c8 with | _ k0 ih
  --> k0 : ℕ
  --> ih : ∀ m < k0, ∀ {i l c0 c1 c2 c3 c4 c5 c6 c7 c8 : ℕ} {x ρ : ℝ}, ↑i ≤ x ∧ x ≤ ↑l → backRun d tw m i l ρ c0 c1 c2 c3 c4 c5 c6 c7 c8 = v → backSlow d tw m (ρ * x) c0 c1 c2 c3 c4 c5 c6 c7 c8 = v
  --> e : backRun d tw k0 i l ρ c0 c1 c2 c3 c4 c5 c6 c7 c8 = v
  --> ⊢ backSlow d tw k0 (ρ * x) c0 c1 c2 c3 c4 c5 c6 c7 c8 = v
  rw [backRun.eq_def] at e
  extract_lets -merge next stop_ v0 m0 i0 z0 c0_1 c1_1 c2_1 c3_1 c4_1 c5_1 c6_1 c7_1 c8_1 k1
    v1 m1 i1 z1 c0_2 c1_2 c2_2 c3_2 c4_2 c5_2 c6_2 c7_2 c8_2 k2
    v2 m2 i2 z2 c0_3 c1_3 c2_3 c3_3 c4_3 c5_3 c6_3 c7_3 c8_3 k3
    v3 m3 i3 z3 c0_4 c1_4 c2_4 c3_4 c4_4 c5_4 c6_4 c7_4 c8_4 k4 lo hi at e
  --> next : ℕ → ℕ → ℕ → ℝ → ℕ → ℕ → ℕ → ℕ → ℕ → ℕ → ℕ → ℕ → ℕ → ℕ
  --> stop_ v0 m0 i0 z0 c0_1 c1_1 c2_1 c3_1 c4_1 c5_1 c6_1 c7_1 c8_1 k1 v1 m1 i1 z1 c0_2 c1_2 c2_2 c3_2 c4_2 c5_2 c6_2 c7_2 c8_2 k2 v2 m2 i2 z2 c0_3 c1_3 c2_3 c3_3 c4_3 c5_3 c6_3 c7_3 c8_3 k3 v3 m3 i3 z3 c0_4 c1_4 c2_4 c3_4 c4_4 c5_4 c6_4 c7_4 c8_4 k4 lo hi : ℕ
  --> e : next k4 (if 32768 < i ∧ 32768 < lo ∧ max lo hi < 34359738368 then lo else i) (if 32768 < i ∧ 32768 < lo ∧ max lo hi < 34359738368 then hi else l) (if 32768 < i ∧ 32768 < lo ∧ max lo hi < 34359738368 then ρ else stirScale ρ m0 m1 m2 m3) (c0_4 + 0) (c1_4 + 0) (c2_4 + 0) (c3_4 + 0) (c4_4 + 0) (c5_4 + 0) (c6_4 + 0) (c7_4 + 0) (c8_4 + 0) = v
  let ok := 32768 < i ∧ 32768 < lo ∧ max lo hi < 34359738368
  have H : backSlow d tw k4 (stirScale (ρ * x) m0 m1 m2 m3) c0_4 c1_4 c2_4 c3_4 c4_4 c5_4 c6_4 c7_4 c8_4 = backSlow d tw k0 (ρ * x) c0 c1 c2 c3 c4 c5 c6 c7 c8 := by
    simp only [stirScale_eq, List.foldl]
    --> ⊢ backSlow d tw k4 (ρ * x * stepFactor m0 * stepFactor m1 * stepFactor m2 * stepFactor m3) c0_4 c1_4 c2_4 c3_4 c4_4 c5_4 c6_4 c7_4 c8_4 = …
    refine back_step ![c0_3, c1_3, c2_3, c3_3, c4_3, c5_3, c6_3, c7_3, c8_3] k3 m3 ?_
    refine back_step ![c0_2, c1_2, c2_2, c3_2, c4_2, c5_2, c6_2, c7_2, c8_2] k2 m2 ?_
    refine back_step ![c0_1, c1_1, c2_1, c3_1, c4_1, c5_1, c6_1, c7_1, c8_1] k1 m1 ?_
    refine back_step ![c0, c1, c2, c3, c4, c5, c6, c7, c8] k0 m0 ?_
    --> ⊢ backSlow d tw k0 (ρ * x) (![c0, c1, c2, c3, c4, c5, c6, c7, c8] 0) (![c0, c1, c2, c3, c4, c5, c6, c7, c8] 1) (![c0, c1, c2, c3, c4, c5, c6, c7, c8] 2) (![c0, c1, c2, c3, c4, c5, c6, c7, c8] 3) (![c0, c1, c2, c3, c4, c5, c6, c7, c8] 4) (![c0, c1, c2, c3, c4, c5, c6, c7, c8] 5) (![c0, c1, c2, c3, c4, c5, c6, c7, c8] 6) (![c0, c1, c2, c3, c4, c5, c6, c7, c8] 7) (![c0, c1, c2, c3, c4, c5, c6, c7, c8] 8) = …
    rfl
  obtain ⟨y, h, p⟩ : ∃ y : ℝ, ((if ok then lo else i : ℕ) ≤ y ∧ y ≤ (if ok then hi else l : ℕ)) ∧
      stirScale (ρ * x) m0 m1 m2 m3 = (if ok then ρ else stirScale ρ m0 m1 m2 m3) * y := by
    by_cases p : ok <;> simp only [p, if_true, if_false]
    --> p : ok  ⊢ ∃ y, (↑lo ≤ y ∧ y ≤ ↑hi) ∧ stirScale (ρ * x) m0 m1 m2 m3 = ρ * y
    · exact ⟨_, stirRound_spec h p.2.2, by simp only [stirScale_eq, List.foldl, mul_assoc]⟩
    --> p : ¬ok  ⊢ ∃ y, (↑i ≤ y ∧ y ≤ ↑l) ∧ stirScale (ρ * x) m0 m1 m2 m3 = stirScale ρ m0 m1 m2 m3 * y
    · exact ⟨x, h, by simp only [stirScale_eq, List.foldl, mul_right_comm _ x]⟩
  rw [← H, p]
  --> ⊢ backSlow d tw k4 ((if ok then ρ else stirScale ρ m0 m1 m2 m3) * y) c0_4 c1_4 c2_4 c3_4 c4_4 c5_4 c6_4 c7_4 c8_4 = v
  obtain ⟨p, e⟩ | ⟨-, e⟩ := ite_eq_iff.1 e
  --> p : 0 < k0 ∧ Steps < k4 ∧ k4 < k0
  --> e : backRun d tw k4 … … … (c0_4 + 0) (c1_4 + 0) (c2_4 + 0) (c3_4 + 0) (c4_4 + 0) (c5_4 + 0) (c6_4 + 0) (c7_4 + 0) (c8_4 + 0) = v
  exacts [ih _ p.2.2 h e, backBoth_eq h e ne]

theorem backWalk_eq : backWalk = backSlow := by
  ext
  --> x✝¹² : Draw;  x✝¹¹ x✝¹⁰ : ℕ;  x✝⁹ : ℝ;  x✝⁸ x✝⁷ x✝⁶ x✝⁵ x✝⁴ x✝³ x✝² x✝¹ x✝ : ℕ
  --> ⊢ backWalk x✝¹² x✝¹¹ x✝¹⁰ x✝⁹ x✝⁸ x✝⁷ x✝⁶ x✝⁵ x✝⁴ x✝³ x✝² x✝¹ x✝ = backSlow x✝¹² x✝¹¹ x✝¹⁰ x✝⁹ x✝⁸ x✝⁷ x✝⁶ x✝⁵ x✝⁴ x✝³ x✝² x✝¹ x✝
  unfold backWalk
  --> ⊢ (have v := if Steps + 2 < x✝¹⁰ then backRun x✝¹² x✝¹¹ x✝¹⁰ 536870912 536870912 (x✝⁹ / 536870912) x✝⁸ x✝⁷ x✝⁶ x✝⁵ x✝⁴ x✝³ x✝² x✝¹ x✝ else …; have w := if v = 1 then backRun x✝¹² x✝¹¹ x✝¹⁰ 1 1 x✝⁹ x✝⁸ x✝⁷ x✝⁶ x✝⁵ x✝⁴ x✝³ x✝² x✝¹ x✝ else v; if w = 1 then backSlow x✝¹² x✝¹¹ x✝¹⁰ x✝⁹ x✝⁸ x✝⁷ x✝⁶ x✝⁵ x✝⁴ x✝³ x✝² x✝¹ x✝ else w) = backSlow x✝¹² x✝¹¹ x✝¹⁰ x✝⁹ x✝⁸ x✝⁷ x✝⁶ x✝⁵ x✝⁴ x✝³ x✝² x✝¹ x✝
  extract_lets v w
  --> v w : ℕ  ⊢ (if w = 1 then … else w) = …
  have H {a b s : ℕ} {p} [Decidable p] (h : a ≠ 1 → s = a) (k : b ≠ 1 → s = b) : ite p a b ≠ 1 → s = ite p a b := by split <;> assumption
  refine ite_eq_left_iff.2 fun h => (H ?_ (H ?_ fun _ => rfl) h).symm <;> exact fun h => .trans (by simp) (backRun_eq ⟨le_rfl, le_rfl⟩ rfl h)

theorem fwd_step {d} (c : Fin 9 → ℕ) (k t w m) (H : fwdSlow d k g t u w e l thr ρ @@ c = y ∧ Steps ≤ t)
    (e' : stirStep d k 0 (rowPrev w) @@ c = m := by rfl) :
    let k' := if m = 34359738468 then k else k - 1; let t' := if m = 34359738468 then t else t + 1
    fwdSlow d k' g t' u (if m = 34359738468 then w else rowPrev w) e l thr (ρ * stepFactor m) @@ stirWord m c = y ∧ Steps ≤ t' := by
  obtain ⟨e, p, q⟩ | ⟨e, s, p⟩ := stirStep_cases e'
  --> H : fwdSlow d k g t u w e✝ l thr ρ (c 0) (c 1) (c 2) (c 3) (c 4) (c 5) (c 6) (c 7) (c 8) = y ∧ Steps ≤ t
  --> e : m = 34359738468;  p : stirWord m c = c;  q : stepFactor m = 1
  --> ⊢ let k' := …; let t' := …; fwdSlow d k' g t' u … e✝ l thr (ρ * stepFactor m) (stirWord m c 0) (stirWord m c 1) (stirWord m c 2) (stirWord m c 3) (stirWord m c 4) (stirWord m c 5) (stirWord m c 6) (stirWord m c 7) (stirWord m c 8) = y ∧ Steps ≤ t'
  · simpa only [if_pos e, p, q, mul_one]
  --> H : fwdSlow d k g t u w e✝ l thr ρ (c 0) (c 1) (c 2) (c 3) (c 4) (c 5) (c 6) (c 7) (c 8) = y ∧ Steps ≤ t
  --> e : m ≠ 34359738468;  s : 0 < k
  --> p : ∀ (m_1 : ℕ), drawStir d k (rowPrev w) (c 0) (c 1) (c 2) (c 3) (c 4) (c 5) (c 6) (c 7) (c 8) = m_1 → m_1 ≠ 548 ∧ stirWord m c = moved m_1 c ∧ ∀ (ρ : ℝ) (h : ℕ), ρ * stepFactor m = moveScale ρ h Steps m_1 (confDeg (c 0) (c 1) (c 2) (c 3) (c 4) (c 5) (c 6) (c 7) (c 8))
  --> ⊢ let k' := …; let t' := …; fwdSlow d k' g t' u … e✝ l thr (ρ * stepFactor m) (stirWord m c 0) (stirWord m c 1) (stirWord m c 2) (stirWord m c 3) (stirWord m c 4) (stirWord m c 5) (stirWord m c 6) (stirWord m c 7) (stirWord m c 8) = y ∧ Steps ≤ t'
  obtain ⟨n, p, q⟩ := p _ rfl
  --> n : drawStir d k (rowPrev w) (c 0) (c 1) (c 2) (c 3) (c 4) (c 5) (c 6) (c 7) (c 8) ≠ 548
  --> p : stirWord m c = moved (drawStir d k (rowPrev w) (c 0) (c 1) (c 2) (c 3) (c 4) (c 5) (c 6) (c 7) (c 8)) c
  --> q : ∀ (ρ : ℝ) (h : ℕ), ρ * stepFactor m = moveScale ρ h Steps (drawStir d k (rowPrev w) (c 0) (c 1) (c 2) (c 3) (c 4) (c 5) (c 6) (c 7) (c 8)) (confDeg (c 0) (c 1) (c 2) (c 3) (c 4) (c 5) (c 6) (c 7) (c 8))
  obtain ⟨H, b⟩ := H
  --> H : fwdSlow d k g t u w e✝ l thr ρ (c 0) (c 1) (c 2) (c 3) (c 4) (c 5) (c 6) (c 7) (c 8) = y
  --> b : Steps ≤ t
  simp only [if_neg e, p, q _ g]
  refine ⟨?_, b.step⟩
  rw [fwdSlow.eq_def] at H
  simp only [s.ne_zero, min_eq_right b, b.not_gt, or_self, if_true, n, if_false] at H ⊢
  exact H

theorem fwdRun_eq {d} (h : Steps ≤ t) : fwdRun d k g t u w e l thr ρ c0 c1 c2 c3 c4 c5 c6 c7 c8 = fwdSlow d k g t u w e l thr ρ c0 c1 c2 c3 c4 c5 c6 c7 c8 := by
  induction k using Nat.strong_induction_on generalizing t w ρ c0 c1 c2 c3 c4 c5 c6 c7 c8 with | _ k0 ih
  --> k0 : ℕ
  --> ih : ∀ m < k0, ∀ {t w c0 c1 c2 c3 c4 c5 c6 c7 c8 : ℕ} {ρ : ℝ}, Steps ≤ t → fwdRun d m g t u w e l thr ρ c0 c1 c2 c3 c4 c5 c6 c7 c8 = fwdSlow d m g t u w e l thr ρ c0 c1 c2 c3 c4 c5 c6 c7 c8
  --> ⊢ fwdRun d k0 g t u w e l thr ρ c0 c1 c2 c3 c4 c5 c6 c7 c8 = fwdSlow d k0 g t u w e l thr ρ c0 c1 c2 c3 c4 c5 c6 c7 c8
  rw [fwdRun.eq_def]
  extract_lets -merge next stop_ v0 m0 i0 z0 c0_1 c1_1 c2_1 c3_1 c4_1 c5_1 c6_1 c7_1 c8_1 k1 t1 w1
    v1 m1 i1 z1 c0_2 c1_2 c2_2 c3_2 c4_2 c5_2 c6_2 c7_2 c8_2 k2 t2 w2
    v2 m2 i2 z2 c0_3 c1_3 c2_3 c3_3 c4_3 c5_3 c6_3 c7_3 c8_3 k3 t3 w3
    v3 m3 i3 z3 c0_4 c1_4 c2_4 c3_4 c4_4 c5_4 c6_4 c7_4 c8_4 k4 t4 w4
  --> next : ℕ → ℕ → ℕ → ℝ → ℕ → ℕ → ℕ → ℕ → ℕ → ℕ → ℕ → ℕ → ℕ → ℝ
  --> stop_ v0 m0 i0 z0 c0_1 c1_1 c2_1 c3_1 c4_1 c5_1 c6_1 c7_1 c8_1 k1 t1 w1 v1 m1 i1 z1 c0_2 c1_2 c2_2 c3_2 c4_2 c5_2 c6_2 c7_2 c8_2 k2 t2 w2 v2 m2 i2 z2 c0_3 c1_3 c2_3 c3_3 c4_3 c5_3 c6_3 c7_3 c8_3 k3 t3 w3 v3 m3 i3 z3 c0_4 c1_4 c2_4 c3_4 c4_4 c5_4 c6_4 c7_4 c8_4 k4 t4 w4 : ℕ
  --> ⊢ next k4 t4 w4 (stirScale ρ m0 m1 m2 m3) (c0_4 + 0) (c1_4 + 0) (c2_4 + 0) (c3_4 + 0) (c4_4 + 0) (c5_4 + 0) (c6_4 + 0) (c7_4 + 0) (c8_4 + 0) = …
  have H : fwdSlow d k4 g t4 u w4 e l thr (stirScale ρ m0 m1 m2 m3) c0_4 c1_4 c2_4 c3_4 c4_4 c5_4 c6_4 c7_4 c8_4 =
      fwdSlow d k0 g t u w e l thr ρ c0 c1 c2 c3 c4 c5 c6 c7 c8 ∧ Steps ≤ t4 := by
    simp only [stirScale_eq, List.foldl]
    --> ⊢ fwdSlow d k4 g t4 u w4 e l thr (ρ * stepFactor m0 * stepFactor m1 * stepFactor m2 * stepFactor m3) c0_4 c1_4 c2_4 c3_4 c4_4 c5_4 c6_4 c7_4 c8_4 = … ∧ Steps ≤ t4
    refine fwd_step ![c0_3, c1_3, c2_3, c3_3, c4_3, c5_3, c6_3, c7_3, c8_3] k3 t3 w3 m3 ?_
    refine fwd_step ![c0_2, c1_2, c2_2, c3_2, c4_2, c5_2, c6_2, c7_2, c8_2] k2 t2 w2 m2 ?_
    refine fwd_step ![c0_1, c1_1, c2_1, c3_1, c4_1, c5_1, c6_1, c7_1, c8_1] k1 t1 w1 m1 ?_
    refine fwd_step ![c0, c1, c2, c3, c4, c5, c6, c7, c8] k0 t w m0 ?_
    exact ⟨rfl, h⟩
  exact (ite_eq_right_iff.2 fun p => ih _ p.2.2 H.2).trans H.1

theorem fwdWalk_eq {d} : fwdWalk d k g t u w e l thr ρ c0 c1 c2 c3 c4 c5 c6 c7 c8 = fwdSlow d k g t u w e l thr ρ c0 c1 c2 c3 c4 c5 c6 c7 c8 := by
  induction k generalizing t w ρ c0 c1 c2 c3 c4 c5 c6 c7 c8 with
    (rw [fwdWalk.eq_def]; extract_lets; refine (ite_eq_iff'.2 ⟨fun _ => ?_, fun h => fwdRun_eq (not_lt.1 (not_or.1 h).1)⟩); rw [fwdSlow.eq_def])
  --> go✝ : ℕ → ℕ → ℝ → ℕ → ℕ → ℕ → ℕ → ℕ → ℕ → ℕ → ℕ → ℕ → ℝ;  x✝ : t < Steps ∨ 0 < 3  ⊢ (long)
  | zero => rfl
  --> ih : ∀ {t w c0 c1 c2 c3 c4 c5 c6 c7 c8 : ℕ} {ρ : ℝ}, fwdWalk d k g t u w e l thr ρ c0 c1 c2 c3 c4 c5 c6 c7 c8 = fwdSlow d k g t u w e l thr ρ c0 c1 c2 c3 c4 c5 c6 c7 c8
  --> go✝ : ℕ → ℕ → ℝ → ℕ → ℕ → ℕ → ℕ → ℕ → ℕ → ℕ → ℕ → ℕ → ℝ;  x✝ : t < Steps ∨ k + 1 < 3  ⊢ (long)
  | succ k ih => exact if_congr .rfl rfl (if_congr .rfl rfl ih)

theorem uses_back : Uses (· < 2 * (t + 1)) (fun _ => True) (backSlow · tw t) := fun d e H => by
  --> ⊢ (fun x => backSlow x tw t) d = (fun x => backSlow x tw t) e
  induction t with (ext; beta_reduce; unfold backSlow)
  --> H : Same (fun x => x < 2 * (0 + 1)) (fun x => True) d e;  x✝⁹ : ℝ  ⊢ (long)
  | zero => simp only [if_true, backEnd, H.1 0 two_pos, H.1 1 one_lt_two]
  --> ih : Same (fun x => x < 2 * (t + 1)) (fun x => True) d e → (fun x => backSlow x tw t) d = (fun x => backSlow x tw t) e
  --> H : Same (fun x => x < 2 * (t + 1 + 1)) (fun x => True) d e;  x✝⁹ : ℝ  ⊢ (long)
  | succ t ih => simp -zeta only [same_move H (t + 1) (by omega), t.add_one_ne_zero, if_false, Nat.add_sub_cancel, ih ⟨fun j _ => H.1 j (by omega), H.2⟩]

theorem uses_fwd : Uses (· < 2 * (k + 1)) (fun _ => True) (fwdSlow · k) := fun d e H => by
  --> ⊢ (fun x => fwdSlow x k) d = (fun x => fwdSlow x k) e
  induction k with (ext; beta_reduce; unfold fwdSlow)
  --> H : Same (fun x => x < 2 * (0 + 1)) (fun x => True) d e;  x✝¹⁰ x✝⁹ : ℝ  ⊢ (long)
  | zero => simp only [if_true, fwdEnd, H.1 0 two_pos, H.2 0 trivial]
  --> t : ℕ
  --> ih : Same (fun x => x < 2 * (t + 1)) (fun x => True) d e → (fun x => fwdSlow x t) d = (fun x => fwdSlow x t) e
  --> H : Same (fun x => x < 2 * (t + 1 + 1)) (fun x => True) d e;  x✝¹⁰ x✝⁹ : ℝ  ⊢ (long)
  | succ t ih => simp -zeta only [same_move H (t + 1) (by omega), t.add_one_ne_zero, if_false, Nat.add_sub_cancel, ih ⟨fun j _ => H.1 j (by omega), H.2⟩]

instance : Simple (backSlow · tw t ρ c0 c1 c2 c3 c4 c5 c6 c7 c8) := by
  induction t using Nat.strong_induction_on generalizing ρ c0 c1 c2 c3 c4 c5 c6 c7 c8
  --> a✝ : ∀ m < n✝, ∀ {c0 c1 c2 c3 c4 c5 c6 c7 c8 : ℕ} {ρ : ℝ}, Simple fun x => backSlow x tw m ρ c0 c1 c2 c3 c4 c5 c6 c7 c8
  --> ⊢ Simple fun x => backSlow x tw n✝ ρ c0 c1 c2 c3 c4 c5 c6 c7 c8
  unfold backSlow; simple

instance : Simple (backWalk · tw t ρ c0 c1 c2 c3 c4 c5 c6 c7 c8) := by rw [backWalk_eq]; /-> ⊢ Simple fun x => backSlow x tw t ρ c0 c1 c2 c3 c4 c5 c6 c7 c8 -/ simple

instance : Simple (pairScore · n g t u a b s r ε q η c0 c1 c2 c3 c4 c5 c6 c7 c8) := by unfold pairScore; simple

instance : Simple (ballotLoop · k g t u a b amp thr s z zn r x xn ε q η c0 c1 c2 c3 c4 c5 c6 c7 c8) := by
  induction k using Nat.strong_induction_on generalizing t u a b amp s z zn r x xn ε q η
  --> a✝ : ∀ m < n✝, ∀ {t u : ℕ} {a b q r s x z amp zn xn ε η : ℝ}, Simple fun x_1 => ballotLoop x_1 m g t u a b amp thr s z zn r x xn ε q η c0 c1 c2 c3 c4 c5 c6 c7 c8
  --> ⊢ Simple fun x_1 => ballotLoop x_1 n✝ g t u a b amp thr s z zn r x xn ε q η c0 c1 c2 c3 c4 c5 c6 c7 c8
  unfold ballotLoop; simp only [uniform_lt]; simple

instance : Simple (pairPlay · g t u a b amp y ε x η c0 c1 c2 c3 c4 c5 c6 c7 c8) := by simp only [pairPlay, uniform_lt]; simple

instance : Simple (pairTest · g t u amp v c0 c1 c2 c3 c4 c5 c6 c7 c8) := by unfold pairTest; /-> ⊢ Simple fun x => have tower := bandDeg g; have b := backScale tower u c0 c1 c2 c3 c4 c5 c6 c7 c8; have w := backWalk (part x 1) tower u b c0 c1 c2 c3 c4 c5 c6 c7 c8; pairPlay (part x 0) g t u (if t = u then b else backScale tower t c0 c1 c2 c3 c4 c5 c6 c7 c8) b amp (obsMid v) (obsRad v) (obsMid w) (obsRad w) c0 c1 c2 c3 c4 c5 c6 c7 c8 -/ simple

instance : Simple (fwdEnd · g t u w e l thr ρ c0 c1 c2 c3 c4 c5 c6 c7 c8) := by simp only [fwdEnd, uniform_lt]; /-> ⊢ Simple fun x => if coin x 0 (thinProb (|ρ| * (bandCoef g (confDeg c0 c1 c2 c3 c4 c5 c6 c7 c8) * confGauge (bandDeg g) u w c0 c1 c2 c3 c4 c5 c6 c7 c8)) 1 thr) = 1 then pairTest (part x 0) g t u (thinAmp (|ρ| * (bandCoef g (confDeg c0 c1 c2 c3 c4 c5 c6 c7 c8) * confGauge (bandDeg g) u w c0 c1 c2 c3 c4 c5 c6 c7 c8)) 1 thr) (obsCode e l ρ) c0 c1 c2 c3 c4 c5 c6 c7 c8 else 0 -/ simple

instance : Simple (fwdSlow · k g t u w e l thr ρ c0 c1 c2 c3 c4 c5 c6 c7 c8) := by
  induction k using Nat.strong_induction_on generalizing t w ρ c0 c1 c2 c3 c4 c5 c6 c7 c8
  --> a✝ : ∀ m < n✝, ∀ {t w c0 c1 c2 c3 c4 c5 c6 c7 c8 : ℕ} {ρ : ℝ}, Simple fun x => fwdSlow x m g t u w e l thr ρ c0 c1 c2 c3 c4 c5 c6 c7 c8
  --> ⊢ Simple fun x => fwdSlow x n✝ g t u w e l thr ρ c0 c1 c2 c3 c4 c5 c6 c7 c8
  unfold fwdSlow; simple

instance : Simple (fwdWalk · k g t u w e l thr ρ c0 c1 c2 c3 c4 c5 c6 c7 c8) := by simp only [fwdWalk_eq]; /-> ⊢ Simple fun x => fwdSlow x k g t u w e l thr ρ c0 c1 c2 c3 c4 c5 c6 c7 c8 -/ simple

def Close (y y' ε : ℝ) : Prop := |y - y'| ≤ ε

abbrev Shows (v : ℕ) (y : ℝ) : Prop := Close y (obsMid v) (obsRad v)

def Between (z a b : ℝ) : Prop := max z 0 ≤ a ∧ max (-z) 0 ≤ b

theorem Between.med (h : Between z a b) (k : Between s p q) : Between (med z s) (min a p) (min b q) := by
  unfold Between Est.med at *; /-> h : max z 0 ≤ a ∧ max (-z) 0 ≤ b;  k : max s 0 ≤ p ∧ max (-s) 0 ≤ q  ⊢ max (max (min z s) (min 0 (max z s))) 0 ≤ min a p ∧ max (-max (min z s) (min 0 (max z s))) 0 ≤ min b q -/ grind

theorem Between.top (h : Between z a b) (k : Between x p q) : max (Side * z * x) 0 ≤ ballotTop a b p q := by
  have H {x p q : ℝ} (k : Between x p q) : max (z * x) 0 ≤ a * p + b * q := by
    have := le_of_max_le_right h.1
    --> this : 0 ≤ a
    have := le_of_max_le_right h.2
    --> this : 0 ≤ b
    grw [← k.1, ← k.2, ← h.1, ← h.2]
    --> ⊢ max (z * x) 0 ≤ max z 0 * max x 0 + max (-z) 0 * max (-x) 0
    cases le_total z 0 <;> cases le_total x 0 <;> simp [mul_nonneg_iff, mul_nonpos_iff, *]
  unfold Side ballotTop
  --> ⊢ max ((if lowerSide = 0 then -1 else 1) * z * x) 0 ≤ if lowerSide = 0 then a * q + b * p else a * p + b * q
  split
  --> h✝ : lowerSide = 0  ⊢ max (-1 * z * x) 0 ≤ a * q + b * p
  exacts [by simpa using H (x := -x) ⟨k.2, (neg_neg x).symm ▸ k.1⟩, by simpa using H k]

namespace Close

variable (h : Close y y' ε)
include h

theorem nonneg : 0 ≤ ε := (abs_nonneg _).trans h

theorem le : y' - ε ≤ y ∧ y ≤ y' + ε := by grind [Close]

theorem add (k : Close x x' η) : Close (y + x) (y' + x') (ε + η) := by grind [Close]

theorem mono (l : ε ≤ η) : Close y y' η := le_trans h l

theorem between : Between y (max (ε + y') 0) (max (ε - y') 0) := ⟨max_le_max_right _ (by linarith [h.le.2]), max_le_max_right _ (by linarith [h.le.1])⟩

theorem mul (k : Close x x' ε) : Close (y * x) (y' * x') (prodRad y' x' ε) := by
  have := h.nonneg
  --> this : 0 ≤ ε
  unfold Close prodRad at *
  --> h : |y - y'| ≤ ε;  k : |x - x'| ≤ ε  ⊢ |y * x - y' * x'| ≤ ε * (|y'| + |x'| + ε)
  grw [show y * x - y' * x' = (x - x') * y' + (y - y') * x' + (y - y') * (x - x') by ring, abs_add_three, abs_mul, abs_mul, abs_mul, h, k]
  --> ⊢ ε * |y'| + ε * |x'| + ε * ε ≤ ε * (|y'| + |x'| + ε)
  linarith

theorem sq : Close (y ^ 2) (y' * y') (prodRad y' y' ε) := pow_two y ▸ h.mul h

theorem smul (z : ℝ) : z * y ≤ z * y' + |z| * ε := by grw [← id (α := _ ≤ _) h, ← abs_mul, ← le_abs_self]; /-> ⊢ z * y ≤ z * y' + z * (y - y') -/ linarith

theorem side : Side * y ≤ Side * y' + ε := by unfold Side; /-> ⊢ (if lowerSide = 0 then -1 else 1) * y ≤ (if lowerSide = 0 then -1 else 1) * y' + ε -/ split <;> linarith [h.le.1, h.le.2]

end Close

theorem le_scoreTop (hs : Close s s' ε) (hr : Close r r' ε) (hq : Close q q' η) :
    (plan g t u).score s r q ≤ scoreTop (bandMore g + bandLoop g) t u s' r' ε q' η := by
  simp only [Plan.score, plan, scoreTop]
  generalize bandMore g + _ = n
  --> n : ℕ
  --> ⊢ min (Side * cross (decide (t = u)) n s r q / q) 1 ≤ if η < q' then max (((Side * if t = u then ((s' + r') ^ 2 - q') / (2 * ↑n + 1) else 2 * s' * r' / (↑n + 1)) + (4 * prodRad s' r' ε + η) / ↑(n + 1)) / (q' + η)) (((Side * if t = u then ((s' + r') ^ 2 - q') / (2 * ↑n + 1) else 2 * s' * r' / (↑n + 1)) + (4 * prodRad s' r' ε + η) / ↑(n + 1)) / (q' - η)) else 1
  split
  swap; /-> h✝ : ¬η < q'  ⊢ min (Side * cross (decide (t = u)) n s r q / q) 1 ≤ 1 -/ exact min_le_right ..
  --> h✝ : η < q'
  --> ⊢ min (Side * cross (decide (t = u)) n s r q / q) 1 ≤ max (((Side * if t = u then ((s' + r') ^ 2 - q') / (2 * ↑n + 1) else 2 * s' * r' / (↑n + 1)) + (4 * prodRad s' r' ε + η) / ↑(n + 1)) / (q' + η)) (((Side * if t = u then ((s' + r') ^ 2 - q') / (2 * ↑n + 1) else 2 * s' * r' / (↑n + 1)) + (4 * prodRad s' r' ε + η) / ↑(n + 1)) / (q' - η))
  have H : Close (cross (t = u) n s r q) (cross (t = u) n s' r' q') ((4 * prodRad s' r' ε + η) / (n + 1 : ℕ)) := by
    have h1 := hs.mul hr
    --> h1 : Close (s * r) (s' * r') (prodRad s' r' ε)
    have h2 := hs.sq.add hr.sq
    --> h2 : Close (s ^ 2 + r ^ 2) (s' * s' + r' * r') (prodRad s' s' ε + prodRad r' r' ε)
    have := h1.nonneg
    --> this : 0 ≤ prodRad s' r' ε
    have := hq.nonneg
    --> this : 0 ≤ η
    rw [show prodRad s' s' ε + prodRad r' r' ε = 2 * prodRad s' r' ε by unfold prodRad; ring] at h2
    --> h2 : Close (s ^ 2 + r ^ 2) (s' * s' + r' * r') (2 * prodRad s' r' ε)
    unfold Close cross
    --> ⊢ |(if decide (t = u) = true then ((s + r) ^ 2 - q) / (2 * ↑n + 1) else 2 * s * r / (↑n + 1)) - if decide (t = u) = true then ((s' + r') ^ 2 - q') / (2 * ↑n + 1) else 2 * s' * r' / (↑n + 1)| ≤ (4 * prodRad s' r' ε + η) / ↑(n + 1)
    split <;> rw [← sub_div, abs_div] <;> refine div_le_div₀ (by positivity) (abs_le.2 ⟨?_, ?_⟩) (by positivity) (le_abs.2 (.inl ?_)) <;>
      push_cast <;> linarith [h1.le.1, h1.le.2, h2.le.1, h2.le.2, hq.le.1, hq.le.2, n.cast_nonneg (α := ℝ)]
  obtain ⟨h1, h2⟩ := hq.le
  --> h1 : q' - η ≤ q;  h2 : q ≤ q' + η
  have l := sub_pos.2 ‹η < q'›
  --> l : 0 < q' - η
  have := l.trans_le h1
  --> this : 0 < q
  grw [min_le_left, H.side]
  --> ⊢ (Side * cross (decide (t = u)) n s' r' q' + …) / q ≤ max (… / (q' + η)) (((Side * if t = u then ((s' + r') ^ 2 - q') / (2 * ↑n + 1) else 2 * s' * r' / (↑n + 1)) + (4 * prodRad s' r' ε + η) / ↑(n + 1)) / (q' - η))
  simp only [cross, decide_eq_true_eq]
  --> ⊢ … / q ≤ max (… / (q' + η)) (((Side * if t = u then ((s' + r') ^ 2 - q') / (2 * ↑n + 1) else 2 * s' * r' / (↑n + 1)) + (4 * prodRad s' r' ε + η) / ↑(n + 1)) / (q' - η))
  generalize Side * _ + _ = a
  --> a : ℝ  ⊢ a / q ≤ max (a / (q' + η)) (a / (q' - η))
  refine le_max_iff.2 ((le_total a 0).imp (mul_le_mul_of_nonpos_left ?_) (mul_le_mul_of_nonneg_left ?_)) <;> gcongr

def bag (X : Draw → ℕ) (n : ℕ) (d : Draw) : Multiset ℕ := ∑ i ∈ range n, {X (part d i)}

instance {X : Draw → ℕ} [Simple X] : Simple (bag X n ·) := by unfold bag; /-> ⊢ Simple fun x => ∑ i ∈ range n, {X (part x i)} -/ simple

theorem bag_sum (X : Draw → ℕ) (d : Draw) : ((bag X n d).map f).sum = ∑ i ∈ range n, f (X (part d i)) := by
  induction n <;> simp_all [bag, sum_range_succ]

def Sums (m : Multiset ℕ) (l : List ℝ) : Prop := Close l.sum (m.map obsMid).sum (m.map obsRad).sum ∧
  Close (sqs l) (m.map fun v => obsMid v * obsMid v).sum (m.map fun v => prodRad (obsMid v) (obsMid v) (obsRad v)).sum

theorem val_roulette {Y : Draw → ℝ} (ha : 0 ≤ amp) (ht : 0 < thr) (hb : 0 ≤ b) (hp : 0 ≤ p) (h0 : p = 0 → x ≤ 0)
    (H : amp ≠ 0 → thinAmp amp p thr * x ≤ val Y b) (u : Uses (· ≠ 0) (fun _ => True) Y := by uses) (hY : Simple Y := by simple) :
    amp * x ≤ val (fun d => if uniform d 0 < thinProb amp p thr then Y d else 0) b := by
  have h : 0 ≤ thinProb amp p thr := by unfold thinProb; /-> ⊢ 0 ≤ min 1 (amp * p / thr) -/ positivity
  simp only [uniform_lt]
  --> ⊢ amp * x ≤ Pr.val (fun d => if coin d 0 (thinProb amp p thr) = 1 then Y d else 0) b
  rw [val_cond_coin 0 _ (F := fun a d => if a = 1 then Y d else 0) h (min_le_left ..) (u := fun a d e H => by simp [u d e H])]
  --> ⊢ amp * x ≤ thinProb amp p thr * Pr.val (fun d => if 1 = 1 then Y d else 0) b + (1 - thinProb amp p thr) * Pr.val (fun d => if 0 = 1 then Y d else 0) b
  simp only [if_true, zero_ne_one, if_false, val_const, min_eq_left hb, mul_zero, add_zero]
  --> ⊢ amp * x ≤ thinProb amp p thr * Pr.val (fun d => Y d) b
  rcases ha.eq_or_lt with rfl | ha
  --> ha : 0 ≤ 0;  H : 0 ≠ 0 → thinAmp 0 p thr * x ≤ Pr.val Y b;  h : 0 ≤ thinProb 0 p thr
  --> ⊢ 0 * x ≤ thinProb 0 p thr * Pr.val (fun d => Y d) b
  · simp [thinProb]
  --> ha : 0 < amp
  rcases hp.eq_or_lt with rfl | hp
  --> hp : 0 ≤ 0;  h0 : 0 = 0 → x ≤ 0;  H : amp ≠ 0 → thinAmp amp 0 thr * x ≤ Pr.val Y b
  --> h : 0 ≤ thinProb amp 0 thr  ⊢ amp * x ≤ thinProb amp 0 thr * Pr.val (fun d => Y d) b
  · simp [thinProb, h0, mul_nonpos_iff, ha.le]
  --> hp : 0 < p
  grw [← H ha.ne', ← mul_assoc, thinProb, thinAmp, ← div_div_eq_mul_div, ← div_self (div_pos ht hp).ne', min_div_div_right (div_pos ht hp).le,
    div_mul_eq_mul_div, min_comm, min_mul_max, mul_div_cancel_right₀ _ (div_pos ht hp).ne']

/-- A walk from `A` can take `n` steps without overflow. -/
def Room (A : Sites) (n : ℕ) : Prop := ∃ r, Inside A r ∧ r + n ≤ 2000000000

theorem Room.inside (h : Room A n) : Inside A 2000000000 := h.elim fun _ h => h.1.mono (le_of_add_le_left h.2)

theorem Room.mono (h : Room A n) (l : k ≤ n) : Room A k := h.imp fun _ h => ⟨h.1, (Nat.add_le_add_left l _).trans h.2⟩

theorem Room.step (h : Room A (n + 1)) (G : Good g t w A a B) : Room B n := h.elim fun _ h => ⟨_, G.inside _ h.1, by omega⟩

def Holds (e : ℕ) (y : ℝ) : Prop := e < 2 ^ 48 ∧ |y - evalMid e| ≤ evalRad e

theorem conf_lt (H : Conf c A) (I : Inside A 2000000000) (i : Fin 9) : c i < 2 ^ 64 := by
  have := (conf_inside H).1 I i
  --> this : size (site (c i)) ≤ 2000000000
  simp only [size, site] at this; /-> this : max (↑(c i / 4294967296) - 2147483648).natAbs (↑(c i % 4294967296) - 2147483648).natAbs ≤ 2000000000 -/ omega

theorem Holds.shows (h : Holds e (near m A)) : Shows (obsCode e (endLog tw m A) ρ) (sgn ρ * obs tw m A) := by
  obtain ⟨h1, h2⟩ := h
  --> h1 : e < 2 ^ 48;  h2 : |near m A - evalMid e| ≤ evalRad e
  have H (b : ℕ) (hb : b < 2) (v l) (h : v = 2 * (e % 281474976710656 + 281474976710656 * (l + 1)) + b) :
      v ≠ 0 ∧ v % 2 = b ∧ v / 2 % 281474976710656 = e ∧ v / 562949953421312 - 1 = l := by omega
  simp only [Shows, obsMid, obsRad, H _ (by split <;> simp) _ _ (obsCode.eq_1 e _ ρ), if_false, sgn]
  --> ⊢ Close ((if ρ < 0 then -1 else 1) * obs tw m A) (evalMid e * if (if ρ < 0 then 1 else 0) = 0 then expStep (endLog tw m A) else -expStep (endLog tw m A)) (evalRad e * expStep (endLog tw m A))
  split <;> simp [Close, obs, neg_add_eq_sub, ← sub_mul, abs_sub_comm (evalMid e), expStep, exp_pos, h2]

variable [Checked]

theorem evalR_near (H : Conf c A) (R : Room A n) (h : 2 ≤ #A) : Holds (evalR m @@ c) (near m A) := by
  rw [near, if_pos (mem_zone.2 ⟨R.inside.mono (by simp [reach_def]), Lists.zero H, h, Lists.card_le H⟩)]
  --> ⊢ Holds (evalR m (c 0) (c 1) (c 2) (c 3) (c 4) (c 5) (c 6) (c 7) (c 8)) (hamPart m A)
  exact evalR_spec H (conf_lt H R.inside) m rfl

theorem Down.le_E (D : Down tw t ρ A) (H : Conf c A) (R : Room A t) (h0 : φ 0 = 0) (h : ∀ v y, Shows v y → φ y ≤ f v) :
    app (back t) A (fun w => leaf tw φ (ρ * w)) ≤ E fun d => f (backSlow d tw t ρ @@ c) := by
  induction t generalizing ρ A c with unfold backSlow
  | zero =>
    --> D : Down tw 0 ρ A;  R : Room A 0  ⊢ (long)
    have := expStep_pos (endLog tw 0 A)
    --> this : 0 < expStep (endLog tw 0 A)  ⊢ (long)
    have := expStep_pos (endLog tw 1 A)
    --> this : 0 < expStep (endLog tw 1 A)  ⊢ (long)
    have l := D.last
    --> l : |ρ| * ∑ m ∈ range 2, 1 / expStep (endLog tw m A) ≤ 1  ⊢ (long)
    simp only [sum_range_succ, sum_range_zero, zero_add, if_true, backEnd, uniform_lt, confDeg_eq H, confLog_eq H, back, app_stay, mul_one, leaf, sided] at l ⊢
    --> l : |ρ| * (1 / expStep (endLog tw 0 A) + 1 / expStep (endLog tw 1 A)) ≤ 1  ⊢ (long)
    rw [E_cond_coin 0 _ (by positivity) l]
    simp only [if_true, zero_ne_one, if_false, E_const]
    rw [E_cond_coin 1 (1 / expStep (endLog tw 1 A) / (1 / expStep (endLog tw 0 A) + 1 / expStep (endLog tw 1 A))) (by positivity)
      (div_le_one_of_le₀ (le_add_of_nonneg_left (by positivity)) (by positivity))]
    simp only [if_true, zero_ne_one, if_false, E_const]
    rw [← sub_nonneg] at l
    --> l : 0 ≤ 1 - |ρ| * (1 / expStep (endLog tw 0 A) + 1 / expStep (endLog tw 1 A))  ⊢ (long)
    grw [one_sub_div (by positivity), add_sub_cancel_right, h _ _ (evalR_near H R D.1.deg.1).shows, h _ _ (evalR_near H R D.1.deg.1).shows,
      ← h 0 0 (by simp [Shows, obsMid, obsRad, Close]), h0]
    exact le_of_eq (by field)
  | succ t ih =>
    --> ih : ∀ {A : Sites} {c : Fin 9 → ℕ} {ρ : ℝ}, Down tw t ρ A → Conf c A → Room A t → (app (back t) A fun w => leaf tw φ (ρ * w)) ≤ E fun d => f (backSlow d tw t ρ (c 0) (c 1) (c 2) (c 3) (c 4) (c 5) (c 6) (c 7) (c 8))
    --> D : Down tw (t + 1) ρ A;  R : Room A (t + 1)  ⊢ (long)
    refine le_of_eq_of_le ?_ (step_le (ρ := ρ) (t + 1) (D.1.ctx (Lists.zero H)) H R.inside (Φ := fun w B => app (back t) B fun v => leaf tw φ (ρ * (w * v)))
      ((cone_sided.mul ρ).app _) f (h0 ▸ h 0 0 (by simp [Shows, obsMid, obsRad, Close])) (fun a c d => backSlow d tw t a @@ c) (by simple)
      (fun _ _ d e H => by simp only [uses_back d e H])
      fun a B c G H => by simpa only [mul_assoc] using ih (D.step G) H (R.step G))
    --> ⊢ (app (back (t + 1)) A fun w => leaf tw φ (ρ * w)) = app (kern (decide (BandCount + tw < BandCount)) (min t Steps)) A fun w B => app (back t) B fun v => leaf tw φ (ρ * (w * v))
    simp [back]

theorem Home.le_E (D : Home tw t A) (H : Conf c A) (R : Room A t) (h : ∀ v y, Shows v y → φ y ≤ f v) :
    mean tw t A φ ≤ E fun d => f (backWalk d tw t (scale tw t A) @@ c) := by
  grw [backWalk_eq, D.mean_eq, D.down.le_E (φ := (φ · - φ 0)) H R (sub_self _) fun v y k => sub_le_sub_right (h v y k) _, E_sub, E_const, add_sub_cancel]

theorem Home.le_val (D : Home tw t A) (H : Conf c A) (R : Room A t) {X : Draw → ℝ} {F : ℕ → Draw → ℝ}
    (e : ∀ d v e, backWalk (part d 1) tw t (scale tw t A) @@ c = v → part d 0 = e → X d = F v e)
    (h : ∀ v y, Shows v y → φ y ≤ val (F v) b) (hF : ∀ v, Simple (F v)) : mean tw t A φ ≤ val X b := by
  obtain rfl := funext fun d => e d _ _ rfl rfl
  --> e : ∀ (d : Draw) (v : ℕ) (e : Draw), … → part d 0 = e → (fun d => F (backWalk (part d 1) tw t (scale tw t A) (c 0) (c 1) (c 2) (c 3) (c 4) (c 5) (c 6) (c 7) (c 8)) (part d 0)) d = F v e
  --> ⊢ mean tw t A φ ≤ Pr.val (fun d => F (backWalk (part d 1) tw t (scale tw t A) (c 0) (c 1) (c 2) (c 3) (c 4) (c 5) (c 6) (c 7) (c 8)) (part d 0)) b
  rw [val_cond_part 1 fun d => backWalk d tw t (scale tw t A) @@ c]
  --> ⊢ mean tw t A φ ≤ E fun d => Pr.val (fun d_1 => F (backWalk d tw t (scale tw t A) (c 0) (c 1) (c 2) (c 3) (c 4) (c 5) (c 6) (c 7) (c 8)) (part d_1 0)) b
  exact D.le_E (f := fun v => val (fun d => F v (part d 0)) b) H R fun v y k => (h v y k).trans (val_part 0 _ (hF v)).ge

theorem Home.le_bag (D : Home tw t A) (H : Conf c A) (R : Room A t) {F : List ℝ → ℝ} (Ψ : Multiset ℕ → ℝ) (h : ∀ m l, Sums m l → F l ≤ Ψ m) :
    iter (mean tw t A) n F ≤ E fun d => Ψ (bag (fun d => backWalk d tw t (scale tw t A) @@ c) n d) := by
  induction n generalizing F Ψ with
  --> ⊢ iter (mean tw t A) 0 F ≤ E fun d => Ψ (bag … 0 d)
  | zero => exact (h 0 _ (by simp [Sums, Close, sqs])).trans (E_const _).ge
  | succ n ih =>
    --> ih : ∀ {F : List ℝ → ℝ} (Ψ : Multiset ℕ → ℝ), (∀ (m : Multiset ℕ) (l : List ℝ), Sums m l → F l ≤ Ψ m) → iter (mean tw t A) n F ≤ E fun d => Ψ (bag (fun d => backWalk d tw t (scale tw t A) (c 0) (c 1) (c 2) (c 3) (c 4) (c 5) (c 6) (c 7) (c 8)) n d)
    --> ⊢ iter (mean tw t A) (n + 1) F ≤ E fun d => Ψ (bag … (n + 1) d)
    simp only [bag, sum_range_succ_comm]
    --> ⊢ iter (mean tw t A) (n + 1) F ≤ E fun d => Ψ ({backWalk (part d n) tw t (scale tw t A) (c 0) (c 1) (c 2) (c 3) (c 4) (c 5) (c 6) (c 7) (c 8)} + ∑ x ∈ range n, {backWalk (part d x) tw t (scale tw t A) (c 0) (c 1) (c 2) (c 3) (c 4) (c 5) (c 6) (c 7) (c 8)})
    rw [E_cond_part n fun d => backWalk d tw t (scale tw t A) @@ c]
    --> ⊢ iter (mean tw t A) (n + 1) F ≤ E fun d => E fun d_1 => Ψ ({backWalk d tw t (scale tw t A) (c 0) (c 1) (c 2) (c 3) (c 4) (c 5) (c 6) (c 7) (c 8)} + ∑ x ∈ range n, {backWalk (part d_1 x) tw t (scale tw t A) (c 0) (c 1) (c 2) (c 3) (c 4) (c 5) (c 6) (c 7) (c 8)})
    exact D.le_E H R fun v y k => ih (Ψ <| {v} + ·) fun m l j => h _ (y :: l) (by simpa [Sums] using ⟨k.add j.1, k.sq.add j.2⟩)

theorem Home.le_part (D : Home tw t A) (H : Conf c A) (R : Room A t) (i : ℕ) {F : List ℝ → ℝ} {X : Draw → ℝ} {Ψ : Multiset ℕ → Draw → ℝ}
    (e : ∀ d m, bag (fun d => backWalk d tw t (scale tw t A) @@ c) n (part d i) = m → X d = Ψ m d) (u : ∀ m, Uses (fun _ => True) (· ≠ i) (Ψ m))
    (hX : Simple X) (h : ∀ m l, Sums m l → F l ≤ E (Ψ m)) : iter (mean tw t A) n F ≤ E X := (D.le_bag H R _ h).trans (E_cond_part i _ e u inferInstance hX).ge

section

variable (H : Conf c A) (T : Home (bandDeg g) t A ∧ Room A t) (U : Home (bandDeg g) u A ∧ Room A u)
include H T U

theorem le_pairScore (ψ : ℝ → ℝ) (hs : Close s s' ε) (hr : Close r r' ε) (hq : Close q q' η) (h : ∀ x ≤ 1, ∀ y ≥ x, a * φ x ≤ min (ψ y) b) :
    a * (plan g t u).full (mean (bandDeg g) t A) (mean (bandDeg g) u A) n φ s r q ≤
      val (fun d => ψ (pairScore (part d 0) n g t u (scale (bandDeg g) t A) (scale (bandDeg g) u A) s' r' ε q' η @@ c)) b := by
  rw [val_part 0 fun d => ψ (pairScore d n g t u _ _ s' r' ε q' η @@ c), Plan.mul_full _ T.1.avg U.1.avg, Pr.val]
  --> ⊢ (plan g t u).full (mean (bandDeg g) t A) (mean (bandDeg g) u A) n (fun x => a * φ x) s r q ≤ E fun d => min (ψ (pairScore d n g t u (scale (bandDeg g) t A) (scale (bandDeg g) u A) s' r' ε q' η (c 0) (c 1) (c 2) (c 3) (c 4) (c 5) (c 6) (c 7) (c 8))) b
  have e (t f d) := (@bag_sum n f (fun d => backWalk d (bandDeg g) t (scale (bandDeg g) t A) @@ c) d).symm
  --> e : ∀ (t : ℕ) (f : ℕ → ℝ) (d : Draw), ∑ i ∈ range n, f (backWalk (part d i) (bandDeg g) t (scale (bandDeg g) t A) (c 0) (c 1) (c 2) (c 3) (c 4) (c 5) (c 6) (c 7) (c 8)) = (Multiset.map f (bag (fun d => backWalk d (bandDeg g) t (scale (bandDeg g) t A) (c 0) (c 1) (c 2) (c 3) (c 4) (c 5) (c 6) (c 7) (c 8)) n d)).sum
  simp only [pairScore, if_true, one_ne_zero, if_false, e _ obsMid, e _ obsRad, e _ fun v => obsMid v * obsMid v, e _ fun v => prodRad (obsMid v) (obsMid v) (obsRad v)]
  apply T.1.le_part H T.2 0; abstract_leaf; uses; simple
  intro m l k
  --> m : Multiset ℕ;  l : List ℝ;  k : Sums m l  ⊢ (long)
  apply U.1.le_part H U.2 1; abstract_leaf; uses; simple
  intro m l j
  --> k : Sums m✝ l✝;  j : Sums m l  ⊢ (long)
  rw [E_const]
  exact h _ (min_le_right ..) _ (le_scoreTop ((hs.add k.1).mono (le_add_of_nonneg_right j.1.nonneg)) ((hr.mono (le_add_of_nonneg_right k.1.nonneg)).add j.1)
    (add_assoc q .. ▸ (hq.add k.2).add j.2))

theorem le_ballotLoop (ht : 0 < thr) (hb : thr ≤ b) (ha : 0 ≤ amp) (h : amp * max (Side * z * x) 0 ≤ b)
    (hs : Close s s' ε) (hz : Between z z' zn) (hr : Close r r' ε) (hx : Between x x' xn) (hq : Close q q' η) :
    amp * (plan g t u).rare (mean (bandDeg g) t A) (mean (bandDeg g) u A) ((k + 1) / 2) (k / 2) s z r x q ≤
      val (fun d => ballotLoop d k g t u (scale (bandDeg g) t A) (scale (bandDeg g) u A) amp thr s' z' zn r' x' xn ε q' η @@ c) (b * (1 - bandFull g)) := by
  induction k using Nat.strong_induction_on generalizing t u amp s z r x q s' z' zn r' x' xn q' ε η with | _ k ih
  have l := hz.top hx
  --> l : max (Side * z * x) 0 ≤ ballotTop z' zn x' xn
  have l0 := (le_max_right ..).trans l
  --> l0 : 0 ≤ ballotTop z' zn x' xn
  have p : 0 < bandFull g ∧ bandFull g ≤ 1 := inv_expStep _
  have p0 := p.1
  --> p0 : 0 < bandFull g
  have p1 := sub_nonneg.2 p.2
  --> p1 : 0 ≤ 1 - bandFull g
  have a0 : 0 ≤ thinAmp amp (ballotTop z' zn x' xn) thr := le_max_of_le_left ha
  replace h : thinAmp amp (ballotTop z' zn x' xn) thr * max (Side * z * x) 0 ≤ b := by
    grw [thinAmp, max_mul_of_nonneg _ _ (by positivity), h, div_mul_comm, div_le_one_of_le₀ l l0]; /-> ⊢ max b (1 * thr) ≤ b -/ simpa
  unfold ballotLoop
  simp +contextual only [Nat.one_ne_zero.ite_eq_left_iff, if_true, and_true]
  refine val_roulette ha ht (mul_nonneg (ht.le.trans hb) p1) l0 (fun e => (Plan.rare_le _ T.1.avg U.1.avg p ..).trans
    (mul_nonpos_of_nonpos_of_nonneg (l.trans_eq e) p1)) fun _ => ?_
  --> x✝ : amp ≠ 0  ⊢ (long)
  rcases k with _ | k
  · rw [Plan.rare_zero _ T.1.avg U.1.avg, ← mul_assoc]
    refine le_pairScore H T U (rareAmp _ _ _) hs hr hq fun v hv w hw => ?_
    --> v : ℝ;  hv : v ≤ 1;  w : ℝ;  hw : w ≥ v
    --> ⊢ thinAmp amp (ballotTop z' zn x' xn) thr * max ((plan g t u).σ * z * x) 0 * (plan g t u).excess v ≤ min (rareAmp (thinAmp amp (ballotTop z' zn x' xn) thr) (ballotTop z' zn x' xn) (bandFull g) w) (b * (1 - bandFull g))
    obtain ⟨e0, e⟩ := (plan g t u).excess_spec p hv
    --> e0 : 0 ≤ (plan g t u).excess v;  e : (plan g t u).excess v ≤ 1 - (plan g t u).p
    refine le_min ?_ (mul_le_mul h e e0 (ht.le.trans hb))
    --> ⊢ … ≤ rareAmp … (ballotTop z' zn x' xn) (bandFull g) w
    grw [show (plan g t u).σ = Side from rfl, l, rareAmp, hw, mul_assoc]; /-> ⊢ … * (ballotTop z' zn x' xn * (plan g t u).excess v) ≤ thinAmp amp (ballotTop z' zn x' xn) thr * (ballotTop z' zn x' xn * (1 - bandFull g / max v (bandFull g))) -/ rfl
  simp only [show (k + 1 + 1) / 2 = k / 2 + 1 by omega, Plan.rare_succ _ T.1.avg U.1.avg, mul_mean, Nat.add_one_ne_zero, if_false, ne_eq,
    not_false_eq_true, if_true, show plan g t u = plan g u t by simp [plan, eq_comm]]
  apply T.1.le_val H T.2
  · intro d v e h1 h2; simp only [h1, h2]; rfl
  swap; simple
  intro v y S
  --> v : ℕ;  y : ℝ;  S : Shows v y  ⊢ (long)
  have e := le_add_of_nonneg_right (a := ε) S.nonneg
  --> e : ε ≤ ε + obsRad v  ⊢ (long)
  refine ih k k.lt_succ_self U T a0 ?_ (hr.mono e) hx (hs.add S) (hz.med (hs.add S).between) (hq.add S.sq)
  --> ⊢ thinAmp amp (ballotTop z' zn x' xn) thr * max (Side * x * med z (s + y)) 0 ≤ b
  grw [med_le, mul_right_comm, h]

theorem le_pairTest (a0 : 0 < amp) (a1 : amp ≤ 1) (S : Shows v y) : amp * share g t u A y ≤ val (fun d => pairTest d g t u amp v @@ c) (y ^ 2) := by
  simp only [pairTest, backScale, confGauge_eq H, ← scale.eq_1, share, mul_mean,
    show (if t = u then scale (bandDeg g) u A else scale (bandDeg g) t A) = scale (bandDeg g) t A by simp +contextual]
  apply U.1.le_val H U.2
  · intro d v e h1 h2; simp only [h1, h2]; /-> S : Shows v✝ y;  d e : Draw;  h1 : backWalk (part d 1) (bandDeg g) u (scale (bandDeg g) u A) (c 0) (c 1) (c 2) (c 3) (c 4) (c 5) (c 6) (c 7) (c 8) = v;  h2 : part d 0 = e  ⊢ pairPlay e g t u (scale (bandDeg g) t A) (scale (bandDeg g) u A) amp (obsMid v✝) (obsRad v✝) (obsMid v) (obsRad v) (c 0) (c 1) (c 2) (c 3) (c 4) (c 5) (c 6) (c 7) (c 8) = ?m.61 v e -/ rfl
  swap; /-> ⊢ ∀ (v_1 : ℕ), Simple fun e => pairPlay e g t u (scale (bandDeg g) t A) (scale (bandDeg g) u A) amp (obsMid v) (obsRad v) (obsMid v_1) (obsRad v_1) (c 0) (c 1) (c 2) (c 3) (c 4) (c 5) (c 6) (c 7) (c 8) -/ simple
  --> ⊢ ∀ (v_1 : ℕ) (y_1 : ℝ), Shows v_1 y_1 → amp * (y ^ 2 * (plan g t u).worth (mean (bandDeg g) t A) (mean (bandDeg g) u A) y y_1) ≤ Pr.val (fun e => pairPlay e g t u (scale (bandDeg g) t A) (scale (bandDeg g) u A) amp (obsMid v) (obsRad v) (obsMid v_1) (obsRad v_1) (c 0) (c 1) (c 2) (c 3) (c 4) (c 5) (c 6) (c 7) (c 8)) (y ^ 2)
  intro w x K
  --> w : ℕ;  x : ℝ;  K : Shows w x
  --> ⊢ amp * (y ^ 2 * (plan g t u).worth (mean (bandDeg g) t A) (mean (bandDeg g) u A) y x) ≤ Pr.val (fun e => pairPlay e g t u (scale (bandDeg g) t A) (scale (bandDeg g) u A) amp (obsMid v) (obsRad v) (obsMid w) (obsRad w) (c 0) (c 1) (c 2) (c 3) (c 4) (c 5) (c 6) (c 7) (c 8)) (y ^ 2)
  have p : 0 < bandFull g ∧ bandFull g ≤ 1 := inv_expStep _
  have p0 := p.1
  --> p0 : 0 < bandFull g
  have Q := S.sq.add K.sq
  --> Q : Close (y ^ 2 + x ^ 2) (obsMid v * obsMid v + obsMid w * obsMid w) (prodRad (obsMid v) (obsMid v) (obsRad v) + prodRad (obsMid w) (obsMid w) (obsRad w))
  have Y := S.mono (le_add_of_nonneg_right K.nonneg)
  --> Y : Close y (obsMid v) (obsRad v + obsRad w)
  have X := K.mono (le_add_of_nonneg_left S.nonneg)
  --> X : Close x (obsMid w) (obsRad v + obsRad w)
  have R := @(plan g t u).rare_start (hm := T.1.avg) (hn := U.1.avg) (hp := p) (hσ := abs_side)
  --> R : ∀ (i j : ℕ) (q r s y x : ℝ), 2 / (y ^ 2 + x ^ 2) * (plan g t u).rare (mean (bandDeg g) t A) (mean (bandDeg g) u A) i j s y r x q ≤ 1 - (plan g t u).p
  simp only [pairPlay, uniform_lt]
  rw [val_cond_coin 0 _ p0.le p.2, Plan.worth, mul_add, mul_add]
  simp only [if_true, zero_ne_one, if_false, val_ite, show (plan g t u).p = bandFull g from rfl] at R ⊢
  --> R : ∀ (i j : ℕ) (q r s y x : ℝ), … ≤ 1 - bandFull g  ⊢ (long)
  apply add_le_add
  · rw [← div_le_iff₀' p0, ← mul_assoc, mul_div_right_comm]
    refine le_pairScore H T U (fun z => amp / _ * min z _ * _ + |amp / _ * min z _| * _) Y X Q fun a _ b h => le_min ?_ ?_
    --> a : ℝ;  x✝ : a ≤ 1;  b : ℝ;  h : b ≥ a
    --> ⊢ amp * y ^ 2 / bandFull g * min a (bandFull g) ≤ amp / bandFull g * min b (bandFull g) * (obsMid v * obsMid v) + |amp / bandFull g * min b (bandFull g)| * prodRad (obsMid v) (obsMid v) (obsRad v)
    · grw [← S.sq.smul, ← h.le, mul_div_right_comm, mul_right_comm]
    --> a : ℝ;  x✝ : a ≤ 1;  b : ℝ;  h : b ≥ a  ⊢ amp * y ^ 2 / bandFull g * min a (bandFull g) ≤ y ^ 2
    · grw [min_le_right, a1, one_mul, div_mul_cancel₀ _ p0.ne']
  obtain e | e := (sub_nonneg.2 p.2).eq_or_lt
  --> e : 0 = 1 - bandFull g  ⊢ (long)
  · grw [R, ← e]; simp
  --> e : 0 < 1 - bandFull g  ⊢ (long)
  split
  swap; /-> h✝ : ¬prodRad (obsMid v) (obsMid v) (obsRad v) + prodRad (obsMid w) (obsMid w) (obsRad w) < obsMid v * obsMid v + obsMid w * obsMid w  ⊢ amp * (y ^ 2 * (2 / (y ^ 2 + x ^ 2) * (plan g t u).rare (mean (bandDeg g) t A) (mean (bandDeg g) u A) (plan g t u).loop (plan g t u).loop y y x x (y ^ 2 + x ^ 2))) ≤ (1 - bandFull g) * Pr.val (fun d => obsMid v * obsMid v + prodRad (obsMid v) (obsMid v) (obsRad v)) (y ^ 2) -/ grw [R, a1, val_const, min_eq_right S.sq.le.2, one_mul, mul_comm]
  --> h✝ : prodRad (obsMid v) (obsMid v) (obsRad v) + prodRad (obsMid w) (obsMid w) (obsRad w) < obsMid v * obsMid v + obsMid w * obsMid w
  --> ⊢ (long)
  have l := sub_pos.2 ‹_ + _ < _›
  --> l : 0 < obsMid v * obsMid v + obsMid w * obsMid w - (prodRad (obsMid v) (obsMid v) (obsRad v) + prodRad (obsMid w) (obsMid w) (obsRad w))
  --> ⊢ (long)
  have := l.trans_le Q.le.1
  --> this : 0 < y ^ 2 + x ^ 2  ⊢ (long)
  have M := le_ballotLoop (k := 2 * bandLoop g) (amp := 2 * amp) H T U (mul_pos a0 l) ((mul_le_of_le_one_left l.le a1).trans Q.le.1)
    (by positivity) (by grw [a1, mul_one, two_max_le abs_side]) Y S.between X K.between Q
  have p : 0 ≤ y ^ 2 / (y ^ 2 + x ^ 2) := by positivity
  rw [← val_part 0 _ inferInstance] at M
  rw [val_div e, mul_div_cancel₀ _ e.ne']
  refine le_of_eq_of_le ?_ (((mul_le_mul_of_nonneg_left M p).trans (val_const_mul p).ge).trans (val_mono (fun d => ?_) (le_of_eq (by field))))
  --> ⊢ amp * (y ^ 2 * (2 / (y ^ 2 + x ^ 2) * (plan g t u).rare (mean (bandDeg g) t A) (mean (bandDeg g) u A) (plan g t u).loop (plan g t u).loop y y x x (y ^ 2 + x ^ 2))) = y ^ 2 / (y ^ 2 + x ^ 2) * (2 * amp * (plan g t u).rare (mean (bandDeg g) t A) (mean (bandDeg g) u A) ((2 * bandLoop g + 1) / 2) (2 * bandLoop g / 2) y y x x (y ^ 2 + x ^ 2))
  · rw [Nat.mul_add_div two_pos, Nat.mul_div_right _ two_pos, plan]; ring_nf
  --> d : Draw  ⊢ (long)
  grw [mul_comm, ← S.sq.le.2, Q.le.1, ← le_max_left]

end

theorem Lag.le_val (L : Lag g i t u) (hn : τ + n = t) (U : Up g i τ ρ A) (H : Conf c A) (R : Room A (t + u + n)) (ht : 0 < thr) (hb : thr ≤ 1)
    (S : ∀ ρ, Shows (obsCode e l ρ) (sgn ρ * y)) :
    app (fwd n τ) A (fun w => test g i t u y (ρ * w)) ≤
      val (fun d => fwdWalk d n g τ u (rowCode (bandDeg g) (i - (τ - Steps))) e l thr ρ @@ c) (y ^ 2) := by
  simp only [fwdWalk_eq]
  --> ⊢ … ≤ Pr.val (fun d => fwdSlow d n g τ u … e l thr ρ (c 0) (c 1) (c 2) (c 3) (c 4) (c 5) (c 6) (c 7) (c 8)) (y ^ 2)
  induction n generalizing τ ρ A c with unfold fwdSlow
  | zero =>
    --> hn : τ + 0 = t;  R : Room A (t + u + 0)  ⊢ (long)
    obtain rfl : τ = t := hn
    simp only [if_true, fwdEnd, confDeg_eq H, confGauge_eq H, ← kappa.eq_1]
    --> ⊢ (app (fwd 0 τ) A fun w => test g i τ u y (ρ * w)) ≤ Pr.val (fun d => if uniform d 0 < thinProb (|ρ| * kappa g i τ u A) 1 thr then pairTest (part d 0) g τ u (thinAmp (|ρ| * kappa g i τ u A) 1 thr) (obsCode e l ρ) (c 0) (c 1) (c 2) (c 3) (c 4) (c 5) (c 6) (c 7) (c 8) else 0) (y ^ 2)
    rw [fwd, app_stay, mul_one, test, sided, ← mul_assoc]
    --> ⊢ |ρ| * kappa g i τ u A * share g τ u A (sgn ρ * y) ≤ …
    by_cases h : bandCoef g #A = 0
    --> h : bandCoef g #A = 0
    · exact val_roulette (by simp [kappa, h]) ht (sq_nonneg y) zero_le_one (by simp) (by simp [kappa, h])
    --> h : ¬bandCoef g #A = 0
    obtain ⟨_, h1⟩ := L.last U h
    --> left✝ : 0 < kappa g i τ u A;  h1 : |ρ| * kappa g i τ u A ≤ 1
    exact val_roulette (by positivity) ht (sq_nonneg y) zero_le_one (by simp) fun _ => ((le_pairTest H ⟨L.home h, R.mono (by omega)⟩
      ⟨L.symm.home h, R.mono (by omega)⟩ (lt_max_of_lt_right (by positivity)) (max_le h1 (by simpa)) (S ρ)).trans ((val_part 0 _ inferInstance).ge.trans_eq
        (congrArg _ (by simp [sgn]))))
  | succ n ih =>
    --> ih : ∀ {A : Sites} {c : Fin 9 → ℕ} {τ : ℕ} {ρ : ℝ}, τ + n = t → Up g i τ ρ A → Conf c A → Room A (t + u + n) → (app (fwd n τ) A fun w => test g i t u y (ρ * w)) ≤ Pr.val (fun d => fwdSlow d n g τ u (rowCode (bandDeg g) (i - (τ - Steps))) e l thr ρ (c 0) (c 1) (c 2) (c 3) (c 4) (c 5) (c 6) (c 7) (c 8)) (y ^ 2)
    --> hn : τ + (n + 1) = t;  R : Room A (t + u + (n + 1))  ⊢ (long)
    have : (if τ < Steps ∨ n + 1 = 0 then rowCode (bandDeg g) (i - (τ - Steps)) else rowPrev (rowCode (bandDeg g) (i - (τ - Steps)))) =
        rowCode (bandDeg g) (i - (τ + 1 - Steps)) := by
      have := L.le
      --> this : max t u ≤ Steps + min i (bandDepth g) ∧ (Steps < max t u → 2 * Steps ≤ g)
      split
      --> h✝ : τ < Steps ∨ n + 1 = 0
      --> ⊢ rowCode (bandDeg g) (i - (τ - Steps)) = rowCode (bandDeg g) (i - (τ + 1 - Steps))
      · congr 1; /-> ⊢ i - (τ - Steps) = i - (τ + 1 - Steps) -/ omega
      --> h✝ : ¬(τ < Steps ∨ n + 1 = 0)
      --> ⊢ rowPrev (rowCode (bandDeg g) (i - (τ - Steps))) = rowCode (bandDeg g) (i - (τ + 1 - Steps))
      · rw [show i - (τ - Steps) = i - (τ + 1 - Steps) + 1 by omega, (L.has.mono (by omega)).pred.2.1]
    rw [this]
    refine le_of_eq_of_le ?_ (step_le (ρ := ρ) (n + 1) (L.ctx (τ := τ) U.1) H R.inside
      (Φ := fun w B => app (fwd n (τ + 1)) B fun v => test g i t u y (ρ * (w * v))) ((cone_sided.mul ρ).app _)
      (min · (y ^ 2)) (by positivity) (fun a c d => fwdSlow d n g (τ + 1) u (rowCode (bandDeg g) (i - (τ + 1 - Steps))) e l thr a @@ c) (by simple)
      (fun _ _ d e H => by simp only [uses_fwd d e H])
      fun a B c G H => by simpa only [mul_assoc] using! ih (by omega) (L.step (by omega) U G) H (R.step G))
    --> ⊢ (app (fwd (n + 1) τ) A fun w => test g i t u y (ρ * w)) = app (kern (decide (g < BandCount)) (min τ Steps)) A fun w B => app (fwd n (τ + 1)) B fun v => test g i t u y (ρ * (w * v))
    simp [fwd, L.lt]

end

end W.Est
end

section -- W.Hardy
/-! # A crude Hardy inequality, and the forms that the walks invert -/

namespace W.Est

open Finset SD Numerics Real

set_option maxHeartbeats 200000
noncomputable section

variable {A B : Sites} {f g φ ψ : Fock} {r t : ℕ} {a s : ℝ}

def Within (r : ℕ) (g : Fock) : Prop := ∀ A, g A ≠ 0 → Inside A r ∧ Ok A

def Nice (g : Fock) : Prop := ∃ r, Within r g

def dot (φ ψ : Fock) : ℝ := ∑' A, φ A * ψ A

def around (φ : Fock) : Fock := fun A => if 0 ∈ A then 0 else ∑ p ∈ A ×ˢ dirs, φ (hopTo p A)

theorem subset_box (h : Ok A) : A ⊆ Problem.box r ↔ Inside A r := forall₂_congr fun z hz => by
  --> ⊢ z ∈ Problem.box r ↔ size z ≤ r
  rw [SD.mem_box, and_iff_right (ne_of_mem_of_not_mem hz h.1), abs_le, abs_le, size]; omega

theorem wt_one : wt √(3 / 2) = 1 := wt_eq_one (sq_sqrt (by norm_num))

namespace Nice

theorem zero : Nice 0 := ⟨0, fun _ h => (h rfl).elim⟩

variable (h : Nice g)
include h

theorem ok (e : g A ≠ 0) : Ok A := (h.choose_spec A e).2

theorem test : Test g := h.imp fun _ h A e => (subset_box (h A e).2).2 (h A e).1

theorem mono (k : ∀ A, g A = 0 → f A = 0 := by simp +contextual) : Nice f := h.imp fun _ h A e => h A (mt (k A) e)

theorem add (k : Nice f) : Nice (g + f) := h.elim fun r h => k.elim fun s k => ⟨r + s, fun A e =>
  (Function.support_add g f e).elim (fun e => (h A e).imp_left (·.mono le_self_add)) fun e => (k A e).imp_left (·.mono le_add_self)⟩

theorem fin : g.HasFiniteSupport := h.test.elim fun _ h => (finite_toSet _).subset fun A e => mem_powerset.2 (h A e)

theorem dot (φ ψ : Fock) (k : ∀ A, g A = 0 → φ A * ψ A = 0 := by simp +contextual) : HasSum (fun A => φ A * ψ A) (dot φ ψ) :=
  (summable_of_hasFiniteSupport (h.mono k).fin).hasSum

theorem around (ψ χ : Fock) : HasSum (fun A => around (g ^ 2 / ψ) A * χ A) (Est.dot (g ^ 2 / ψ) (around χ)) := by
  simpa only [op, hops, app_family, one_mul] using! (dual_hops fun _ => 1).hasSum_op (h.mono (f := g ^ 2 / ψ)).fin χ

theorem stir (k : Nice f) : HasSum (fun A => ham0 g A * f A) (stir √(3 / 2) g f) := by
  simpa only [wt_one, one_pow, one_mul] using hasSum_ham0 (s := √(3 / 2)) h.test.adm k.test.adm

end Nice

theorem ham0_eq (h : 0 ∉ A) : ham0 φ A = 4 * #A * φ A - around φ A := by
  trans ∑ p ∈ A ×ˢ dirs, (φ A - φ (hopTo p A))
  --> ⊢ ham0 φ A = ∑ p ∈ A ×ˢ dirs, (φ A - φ (hopTo p A))
  · simp only [ham0, stirOp_eq h, sum_product_right, hopTo, apply_ite (φ A - φ ·), sub_self]
  --> ⊢ ∑ p ∈ A ×ˢ dirs, (φ A - φ (hopTo p A)) = 4 * ↑(#A) * φ A - around φ A
  · simp [around, h, show #dirs = 4 by decide, mul_comm]

theorem around_mul (c : ℕ → ℝ) : around (fun A => c #A * φ A) A = c #A * around φ A := by
  simp +contextual only [around, card_hopTo, mul_ite, mul_zero, mul_sum]

theorem around_le (φ : Fock) (h : ∀ A, 0 < ψ A) (A : Sites) (a : ℝ) : 2 * a * around φ A ≤ a ^ 2 * around ψ A + around (φ ^ 2 / ψ) A := by
  unfold around
  --> ⊢ (2 * a * if 0 ∈ A then 0 else ∑ p ∈ A ×ˢ dirs, φ (hopTo p A)) ≤ (a ^ 2 * if 0 ∈ A then 0 else ∑ p ∈ A ×ˢ dirs, ψ (hopTo p A)) + if 0 ∈ A then 0 else ∑ p ∈ A ×ˢ dirs, (φ ^ 2 / ψ) (hopTo p A)
  split
  --> h✝ : 0 ∈ A  ⊢ 2 * a * 0 ≤ a ^ 2 * 0 + 0
  · simp
  --> h✝ : 0 ∉ A  ⊢ 2 * a * ∑ p ∈ A ×ˢ dirs, φ (hopTo p A) ≤ a ^ 2 * ∑ p ∈ A ×ˢ dirs, ψ (hopTo p A) + …
  rw [mul_sum, mul_sum, ← sum_add_distrib]
  --> ⊢ ∑ i ∈ A ×ˢ dirs, 2 * a * φ (hopTo i A) ≤ ∑ x ∈ A ×ˢ dirs, (a ^ 2 * ψ (hopTo x A) + (φ ^ 2 / ψ) (hopTo x A))
  refine sum_le_sum fun p _ => sub_le_iff_le_add'.1 ((le_div_iff₀ (h _)).2 ?_)
  --> p : Site × Site;  x✝ : p ∈ A ×ˢ dirs
  --> ⊢ (2 * a * φ (hopTo p A) - a ^ 2 * ψ (hopTo p A)) * ψ (hopTo p A) ≤ (φ ^ 2) (hopTo p A)
  rw [Pi.pow_apply]
  --> ⊢ (2 * a * φ (hopTo p A) - a ^ 2 * ψ (hopTo p A)) * ψ (hopTo p A) ≤ φ (hopTo p A) ^ 2
  linarith [sq_nonneg (a * ψ (hopTo p A) - φ (hopTo p A))]

def spread (A : Sites) : ℝ := ∑ z ∈ A, (z.1 ^ 2 + z.2 ^ 2 : ℝ)

theorem spread_nonneg (A : Sites) : 0 ≤ spread A := by unfold spread; /-> ⊢ 0 ≤ ∑ z ∈ A, (↑z.1 ^ 2 + ↑z.2 ^ 2) -/ positivity

theorem Inside.abs_le (h : Inside A r) {z : Site} (hz : z ∈ A) : |(z.1 : ℝ)| ≤ r ∧ |(z.2 : ℝ)| ≤ r := by
  simpa [size] using (Nat.cast_le (α := ℝ)).2 (h z hz)

theorem Inside.spread_le (h : Inside A r) (k : Ok A) : spread A ≤ 18 * r ^ 2 := by
  grw [spread, sum_le_card_nsmul _ _ (r ^ 2 + r ^ 2 : ℝ) fun z hz => by grw [← sq_abs, (h.abs_le hz).1, ← sq_abs (z.2 : ℝ), (h.abs_le hz).2],
    nsmul_eq_mul, k.2.2]
  --> ⊢ ↑9 * (↑r ^ 2 + ↑r ^ 2) ≤ 18 * ↑r ^ 2
  exact le_of_eq (by ring)

theorem around_spread (F : ℝ → ℝ) (α β : ℝ) (h0 : 0 ∉ A) (e : spread A = s) (h1 : F s ≤ F (s + -1)) (h : ∀ x, x ^ 2 ≤ s →
    2 * F s ≤ F (s + (1 + 2 * x)) + F (s - (1 + 2 * x)) ∧ F (s + (1 + 2 * x)) + F (s + (1 + 2 * -x)) ≤ α + β * x ^ 2) :
    around (fun A => F (spread A)) A ≤ #A * (2 * α) + β * s := by
  have J (p) (hp : p ∈ A ×ˢ dirs) : jump (fun z => z.1 ^ 2 + z.2 ^ 2) p = 1 + 2 * (p.2.1 * p.1.1 + p.2.2 * p.1.2) := by
    rcases mem_dirs (mem_product.1 hp).2 with h | h | h | h <;> simp [jump, h] <;> ring
  have L (z) (hz : z ∈ A) : z.1 ^ 2 ≤ s ∧ z.2 ^ 2 ≤ s := by
    grw [← e, spread, ← single_le_sum (fun _ _ => by positivity) hz]
    --> ⊢ ↑z.1 ^ 2 ≤ ↑z.1 ^ 2 + ↑z.2 ^ 2 ∧ ↑z.2 ^ 2 ≤ ↑z.1 ^ 2 + ↑z.2 ^ 2
    simp [sq_nonneg]
  rw [around, if_neg h0]
  --> ⊢ ∑ p ∈ A ×ˢ dirs, F (spread (hopTo p A)) ≤ ↑(#A) * (2 * α) + β * s
  refine (sum_le_sum fun p hp => hopTo_le F _ hp e (fun k => ?_) ?_).trans ?_
  --> p : Site × Site;  hp : p ∈ A ×ˢ dirs;  k : p.1 = -p.2
  --> ⊢ F s ≤ F (s + jump (fun z => ↑z.1 ^ 2 + ↑z.2 ^ 2) p)
  · convert h1; /-> ⊢ jump (fun z => ↑z.1 ^ 2 + ↑z.2 ^ 2) p = -1 -/ rcases mem_dirs (mem_product.1 hp).2 with h | h | h | h <;> simp [jump, k, h]
  --> p : Site × Site;  hp : p ∈ A ×ˢ dirs
  --> ⊢ 2 * F s ≤ F (s + jump (fun z => ↑z.1 ^ 2 + ↑z.2 ^ 2) p) + F (s - jump (fun z => ↑z.1 ^ 2 + ↑z.2 ^ 2) p)
  · refine J p hp ▸ (h _ ?_).1
    --> ⊢ (↑p.2.1 * ↑p.1.1 + ↑p.2.2 * ↑p.1.2) ^ 2 ≤ s
    rcases mem_dirs (mem_product.1 hp).2 with h | h | h | h <;> simp [h, L _ (mem_product.1 hp).1]
  --> ⊢ ∑ i ∈ A ×ˢ dirs, (F (s + jump (fun z => ↑z.1 ^ 2 + ↑z.2 ^ 2) i) + F (s + jump (fun z => ↑z.1 ^ 2 + ↑z.2 ^ 2) (mate i A))) / 2 ≤ ↑(#A) * (2 * α) + β * s
  rw [sum_mate fun p => F (s + jump _ p), sum_congr rfl fun p hp => by rw [J p hp], sum_product]
  --> ⊢ ∑ x ∈ A, ∑ y ∈ dirs, F (s + (1 + 2 * (↑(x, y).2.1 * ↑(x, y).1.1 + ↑(x, y).2.2 * ↑(x, y).1.2))) ≤ ↑(#A) * (2 * α) + β * s
  refine (sum_le_sum (g := fun z => 2 * α + β * (z.1 ^ 2 + z.2 ^ 2)) fun z hz => ?_).trans_eq (by simp [sum_add_distrib, ← mul_sum, ← e, spread])
  --> z : Site;  hz : z ∈ A
  --> ⊢ ∑ y ∈ dirs, F (s + (1 + 2 * (↑(z, y).2.1 * ↑(z, y).1.1 + ↑(z, y).2.2 * ↑(z, y).1.2))) ≤ 2 * α + β * (↑z.1 ^ 2 + ↑z.2 ^ 2)
  have h1 := (h _ (L z hz).1).2
  --> h1 : F (s + (1 + 2 * ↑z.1)) + F (s + (1 + 2 * -↑z.1)) ≤ α + β * ↑z.1 ^ 2
  have h2 := (h _ (L z hz).2).2
  --> h2 : F (s + (1 + 2 * ↑z.2)) + F (s + (1 + 2 * -↑z.2)) ≤ α + β * ↑z.2 ^ 2
  simp [sum_dirs, e1, e2] at h1 h2 ⊢
  --> h1 : F (s + (1 + 2 * ↑z.1)) + F (s + (1 + -(2 * ↑z.1))) ≤ α + β * ↑z.1 ^ 2
  --> h2 : F (s + (1 + 2 * ↑z.2)) + F (s + (1 + -(2 * ↑z.2))) ≤ α + β * ↑z.2 ^ 2
  --> ⊢ F (s + (1 + 2 * ↑z.1)) + F (s + (1 + -(2 * ↑z.1))) + (F (s + (1 + 2 * ↑z.2)) + F (s + (1 + -(2 * ↑z.2)))) ≤ 2 * α + β * (↑z.1 ^ 2 + ↑z.2 ^ 2)
  linarith

theorem around_inv (h : Ok A) (ha : 16 ≤ a) : around (fun A => (a + spread A)⁻¹) A ≤ 4 * #A / (a + spread A) - 7 * a / (a + spread A) ^ 3 := by
  have := spread_nonneg A
  --> this : 0 ≤ spread A
  obtain ⟨q, e⟩ : ∃ q, a + spread A = q + 1 := ⟨_, (sub_add_cancel ..).symm⟩
  have hq : 0 < q := by linarith
  grw [around_spread (fun s => (a + s)⁻¹) (2 / (q + 2)) (8 / (q + 2) / q ^ 2) h.1 rfl]
  --> ⊢ ↑(#A) * (2 * (2 / (q + 2))) + 8 / (q + 2) / q ^ 2 * spread A ≤ …
  · obtain ⟨n, k⟩ := Nat.exists_eq_add_of_le h.2.1
    --> n : ℕ;  k : #A = 2 + n
    rw [e, k, eq_sub_of_add_eq' e]
    --> ⊢ ↑(2 + n) * (2 * (2 / (q + 2))) + 8 / (q + 2) / q ^ 2 * (q + 1 - a) ≤ 4 * ↑(2 + n) / (q + 1) - 7 * a / (q + 1) ^ 3
    rw [← sub_nonneg] at ha
    --> ha : 0 ≤ a - 16
    refine (le_add_of_nonneg_right (b := 4 * n / (q + 1) / (q + 2) + (8 * (q + 1) ^ 2 + (a - 16) * (q + 1) ^ 3 + 7 * (a - 16 + 16) * (q ^ 2 + 3 * q + 1)) /
      (q ^ 2 * (q + 1) ^ 3 * (q + 2))) (by positivity)).trans_eq ?_
    --> ⊢ … + (4 * ↑n / (q + 1) / (q + 2) + (8 * (q + 1) ^ 2 + (a - 16) * (q + 1) ^ 3 + 7 * (a - 16 + 16) * (q ^ 2 + 3 * q + 1)) / (q ^ 2 * (q + 1) ^ 3 * (q + 2))) = …
    push_cast; /-> ⊢ (2 + ↑n) * (2 * (2 / (q + 2))) + 8 / (q + 2) / q ^ 2 * (q + 1 - a) + … = 4 * (2 + ↑n) / (q + 1) - 7 * a / (q + 1) ^ 3 -/ field
  --> ⊢ (a + spread A)⁻¹ ≤ (a + (spread A + -1))⁻¹
  · rw [← add_assoc, e]; /-> ⊢ (q + 1)⁻¹ ≤ (q + 1 + -1)⁻¹ -/ apply inv_anti₀ <;> linarith
  --> ⊢ ∀ (x : ℝ), x ^ 2 ≤ spread A → 2 * (a + spread A)⁻¹ ≤ (a + (spread A + (1 + 2 * x)))⁻¹ + (a + (spread A - (1 + 2 * x)))⁻¹ ∧ (a + (spread A + (1 + 2 * x)))⁻¹ + (a + (spread A + (1 + 2 * -x)))⁻¹ ≤ 2 / (q + 2) + 8 / (q + 2) / q ^ 2 * x ^ 2
  intro x hx
  --> x : ℝ;  hx : x ^ 2 ≤ spread A
  have := sq_nonneg (x + 1)
  --> this : 0 ≤ (x + 1) ^ 2
  have := sq_nonneg (x - 1)
  --> this : 0 ≤ (x - 1) ^ 2
  have p1 : 0 < q + 1 + (1 + 2 * x) := by linarith
  have p2 : 0 < q + 1 - (1 + 2 * x) := by linarith
  have p3 : 0 < q + 1 + (1 + 2 * -x) := by linarith
  simp only [← add_assoc a, ← add_sub_assoc a, e, inv_add_inv p1.ne' p2.ne', inv_add_inv p1.ne' p3.ne']
  --> ⊢ 2 * (q + 1)⁻¹ ≤ (q + 1 + (1 + 2 * x) + (q + 1 - (1 + 2 * x))) / ((q + 1 + (1 + 2 * x)) * (q + 1 - (1 + 2 * x))) ∧ (q + 1 + (1 + 2 * x) + (q + 1 + (1 + 2 * -x))) / ((q + 1 + (1 + 2 * x)) * (q + 1 + (1 + 2 * -x))) ≤ …
  rw [le_div_iff₀ (mul_pos p1 p2), div_le_iff₀ (mul_pos p1 p3)]
  --> ⊢ 2 * (q + 1)⁻¹ * … ≤ q + 1 + (1 + 2 * x) + (q + 1 - (1 + 2 * x)) ∧ q + 1 + (1 + 2 * x) + (q + 1 + (1 + 2 * -x)) ≤ (2 / (q + 2) + 8 / (q + 2) / q ^ 2 * x ^ 2) * …
  field_simp
  --> ⊢ 2 * (q + 1 + (1 + 2 * x)) * (q + 1 - (1 + 2 * x)) ≤ (q + 1) * (q + 1 + (1 + 2 * x) + (q + 1 - (1 + 2 * x))) ∧ q ^ 2 * (q + 1 + (1 + 2 * x) + (q + 1 + (1 + -(2 * x)))) * (q + 2) ≤ (q + 1 + (1 + 2 * x)) * (q + 1 + (1 + -(2 * x))) * (2 * q ^ 2 + x ^ 2 * 8)
  exact ⟨by linarith [sq_nonneg (1 + 2 * x)], by linarith [mul_nonneg (sq_nonneg x) (show 0 ≤ q + 1 - x ^ 2 by linarith)]⟩

theorem Nice.hardy (h : Nice g) (ha : 16 ≤ a) : Est.dot (g ^ 2) (fun A => 7 * a / (a + spread A) ^ 2) ≤ SD.stir √(3 / 2) g g := by
  have p (A) : 0 < a + spread A := by linarith [spread_nonneg A]
  have H := (h.around (a + spread ·)⁻¹ (a + spread ·)⁻¹).sub (h.dot (g ^ 2 / (a + spread ·)⁻¹) (Est.around (a + spread ·)⁻¹))
  --> H : HasSum (fun b => Est.around (g ^ 2 / (fun x => a + spread x)⁻¹) b * (fun x => a + spread x)⁻¹ b - (g ^ 2 / (fun x => a + spread x)⁻¹) b * Est.around (fun x => a + spread x)⁻¹ b) (Est.dot (g ^ 2 / (fun x => a + spread x)⁻¹) (Est.around (fun x => a + spread x)⁻¹) - Est.dot (g ^ 2 / (fun x => a + spread x)⁻¹) (Est.around (fun x => a + spread x)⁻¹))
  refine (hasSum_le (fun A => ?_) (h.dot _ _) ((h.stir h).add (H.div_const 2))).trans (by simp)
  --> A : Finset Site
  --> ⊢ (g ^ 2) A * (7 * a / (a + spread A) ^ 2) ≤ ham0 g A * g A + (Est.around (g ^ 2 / (fun x => a + spread x)⁻¹) A * (fun x => a + spread x)⁻¹ A - (g ^ 2 / (fun x => a + spread x)⁻¹) A * Est.around (fun x => a + spread x)⁻¹ A) / 2
  have L := around_le g (fun A => inv_pos.2 (p A)) A (g A * (a + spread A))
  --> L : 2 * (g A * (a + spread A)) * Est.around g A ≤ (g A * (a + spread A)) ^ 2 * Est.around (fun A => (a + spread A)⁻¹) A + Est.around (g ^ 2 / fun A => (a + spread A)⁻¹) A
  have := p A
  --> this : 0 < a + spread A
  simp only [Pi.inv_def, Pi.div_apply, Pi.pow_apply]
  --> ⊢ g A ^ 2 * (7 * a / (a + spread A) ^ 2) ≤ ham0 g A * g A + (Est.around (g ^ 2 / fun i => (a + spread i)⁻¹) A * (a + spread A)⁻¹ - g A ^ 2 / (a + spread A)⁻¹ * Est.around (fun i => (a + spread i)⁻¹) A) / 2
  by_cases e : g A = 0
  --> e : g A = 0
  · simp [e] at L ⊢; /-> L : 0 ≤ Est.around (g ^ 2 / fun A => (a + spread A)⁻¹) A  ⊢ 0 ≤ Est.around (g ^ 2 / fun i => (a + spread i)⁻¹) A * (a + spread A)⁻¹ / 2 -/ positivity
  --> e : ¬g A = 0
  have K := mul_le_mul_of_nonneg_left (around_inv (h.ok e) ha) (sq_nonneg (g A))
  --> K : g A ^ 2 * Est.around (fun A => (a + spread A)⁻¹) A ≤ g A ^ 2 * (4 * ↑(#A) / (a + spread A) - 7 * a / (a + spread A) ^ 3)
  grw [ham0_eq (h.ok e).1, ← sub_le_iff_le_add'.2 L]
  --> ⊢ … ≤ (4 * ↑(#A) * g A - Est.around g A) * g A + ((2 * (g A * (a + spread A)) * Est.around g A - (g A * (a + spread A)) ^ 2 * Est.around (fun A => (a + spread A)⁻¹) A) * (a + spread A)⁻¹ - …) / 2
  linear_combination (norm := exact le_of_eq (by field)) (a + spread A) * K

theorem Nice.remainder (h : Nice g) (k : Nice f) (ha : 16 ≤ a) :
    2 * Est.dot f g - SD.stir √(3 / 2) g g ≤ Est.dot (f ^ 2) (fun A => (a + spread A) ^ 2) / (7 * a) := by
  grw [← h.hardy ha]
  --> ⊢ (2 * Est.dot f g - Est.dot (g ^ 2) fun A => 7 * a / (a + spread A) ^ 2) ≤ …
  refine hasSum_le (fun A => ?_) (((h.dot _ _).mul_left 2).sub (h.dot _ _)) ((k.dot _ _).div_const _)
  --> A : Finset Site
  --> ⊢ 2 * (f A * g A) - (g ^ 2) A * (7 * a / (a + spread A) ^ 2) ≤ (f ^ 2) A * (a + spread A) ^ 2 / (7 * a)
  have := spread_nonneg A
  --> this : 0 ≤ spread A
  refine (le_add_of_nonneg_right (b := (f A * (a + spread A) - 7 * a * g A / (a + spread A)) ^ 2 / (7 * a)) (by positivity)).trans_eq ?_
  --> ⊢ … + (f A * (a + spread A) - 7 * a * g A / (a + spread A)) ^ 2 / (7 * a) = …
  dsimp; /-> ⊢ 2 * (f A * g A) - g A ^ 2 * (7 * a / (a + spread A) ^ 2) + … = f A ^ 2 * (a + spread A) ^ 2 / (7 * a) -/ field

theorem Nice.abs_le (h : Nice g) (A : Sites) : |g A| ≤ √(SD.stir √(3 / 2) g g) * (16 + spread A) := by
  have := spread_nonneg A
  --> this : 0 ≤ spread A
  grw [← div_le_iff₀ (by positivity), ← h.hardy le_rfl, ← le_hasSum (h.dot (g ^ 2) _) A fun _ _ => by dsimp; /-> x✝¹ : Finset Site;  x✝ : x✝¹ ≠ A  ⊢ 0 ≤ g x✝¹ ^ 2 * (7 * 16 / (16 + spread x✝¹) ^ 2) -/ positivity]
  --> ⊢ |g A| / (16 + spread A) ≤ √((g ^ 2) A * (7 * 16 / (16 + spread A) ^ 2))
  apply le_sqrt_of_sq_le
  --> ⊢ (|g A| / (16 + spread A)) ^ 2 ≤ (g ^ 2) A * (7 * 16 / (16 + spread A) ^ 2)
  grw [div_pow, sq_abs, ← show (1 : ℝ) ≤ 7 * 16 by norm_num, Pi.pow_apply, mul_one_div]
  --> ⊢ 0 ≤ (g ^ 2) A
  exact sq_nonneg (g A)

theorem around_sq (h : Ok A) (ha : 0 ≤ a) : around (fun A => (a + spread A) ^ 2) A ≤ 4 * #A * (a + 3 + spread A) ^ 2 := by
  have := spread_nonneg A
  --> this : 0 ≤ spread A
  obtain ⟨δ, h0, h1, H⟩ : ∃ δ : ℝ → ℝ, δ (spread A) = 0 ∧ δ (spread A + -1) = 2 * (a + spread A) ∧ ∀ x, 0 ≤ δ x ∧ δ x ≤ 2 * (a + spread A) :=
    ⟨(if · = spread A then 0 else 2 * (a + spread A)), by simp, by simp, fun _ => by dsimp only; /-> ⊢ (0 ≤ if x✝ = spread A then 0 else 2 * (a + spread A)) ∧ (if x✝ = spread A then 0 else 2 * (a + spread A)) ≤ 2 * (a + spread A) -/ split <;> constructor <;> linarith⟩
  refine le_trans ?_ ((around_spread (fun s => (a + s) ^ 2 + δ s) (2 * (a + spread A + 2) ^ 2) 8 h.1 rfl (by linarith) fun x _ => ⟨?_, ?_⟩).trans ?_)
  --> ⊢ around (fun A => (a + spread A) ^ 2) A ≤ around (fun A => (a + spread A) ^ 2 + δ (spread A)) A
  · simpa only [around, h.1, if_false] using sum_le_sum fun _ _ => le_add_of_nonneg_right (H _).1
  --> x : ℝ;  x✝ : x ^ 2 ≤ spread A
  --> ⊢ 2 * ((a + spread A) ^ 2 + δ (spread A)) ≤ (a + (spread A + (1 + 2 * x))) ^ 2 + δ (spread A + (1 + 2 * x)) + ((a + (spread A - (1 + 2 * x))) ^ 2 + δ (spread A - (1 + 2 * x)))
  · grw [h0, ← (H _).1, ← (H _).1]; /-> ⊢ 2 * ((a + spread A) ^ 2 + 0) ≤ (a + (spread A + (1 + 2 * x))) ^ 2 + 0 + ((a + (spread A - (1 + 2 * x))) ^ 2 + 0) -/ linarith [sq_nonneg (1 + 2 * x)]
  --> x : ℝ;  x✝ : x ^ 2 ≤ spread A
  --> ⊢ (a + (spread A + (1 + 2 * x))) ^ 2 + δ (spread A + (1 + 2 * x)) + ((a + (spread A + (1 + 2 * -x))) ^ 2 + δ (spread A + (1 + 2 * -x))) ≤ 2 * (a + spread A + 2) ^ 2 + 8 * x ^ 2
  · grw [(H _).2, (H _).2]; /-> ⊢ (a + (spread A + (1 + 2 * x))) ^ 2 + 2 * (a + spread A) + ((a + (spread A + (1 + 2 * -x))) ^ 2 + 2 * (a + spread A)) ≤ … -/ linarith
  --> ⊢ ↑(#A) * (2 * (2 * (a + spread A + 2) ^ 2)) + 8 * spread A ≤ 4 * ↑(#A) * (a + 3 + spread A) ^ 2
  · have : (2 : ℝ) ≤ #A := mod_cast h.2.1
    nlinarith

/-! ## The form with weakened tagged moves -/

variable {w w' : ℕ → ℝ}

abbrev Dials (w : ℕ → ℝ) : Prop := ∀ b, 0 ≤ w b ∧ w b ≤ 1

theorem tagPart_mem (t : ℕ) : Dials (tagPart t) := fun b => by induction t <;> rw [tagPart] <;> split_ifs <;> simp_all

def weak (w : ℕ → ℝ) (e : Site) (f g : Fock) : ℝ := 2 / 5 * ip √(3 / 2) (fun B => w #B * tagGrad √(3 / 2) e f B) (tagGrad √(3 / 2) e g)

def weaks (w : ℕ → ℝ) (f g : Fock) : ℝ := weak w e1 f g + weak w e2 f g

def weakOp (w : ℕ → ℝ) (f : Fock) (A : Sites) : ℝ := ∑ e ∈ dirs, w #(A.erase e) * tagOp √(3 / 2) e f A

def quad (f g : Fock) : ℝ := stir √(3 / 2) f g + weaks (tagPart 0) f g

def quadAt (t : ℕ) (f g : Fock) : ℝ := stir √(3 / 2) f g + weaks (tagPart t) f g

def quadOp (t : ℕ) (f : Fock) (A : Sites) : ℝ := ham0 f A + weakOp (tagPart t) f A

theorem dom_mul {u : ℕ → Fock} (h : Dom s card u f) (k : ∀ A, 0 ≤ φ A ∧ φ A ≤ 1) : Dom s card (φ * u ·) (φ * f) :=
  ⟨h.1.imp fun _ h => ⟨h.1, fun i A => le_trans (by
    --> ⊢ wt s ^ #A * (fun x => φ * u x) i A ^ 2 ≤ wt s ^ #A * u i A ^ 2
    have := wt_nonneg s
    --> this : 0 ≤ wt s
    obtain ⟨_, k⟩ := k A
    --> left✝ : 0 ≤ φ A;  k : φ A ≤ 1
    dsimp
    --> ⊢ wt s ^ #A * (φ A * u i A) ^ 2 ≤ wt s ^ #A * u i A ^ 2
    grw [mul_pow, k, one_pow, one_mul]) (h.2 i A)⟩, fun A => (h.2 A).mono fun _ => congrArg (φ A * ·)⟩

theorem isForm_weak (D : Dials w) (e : Site) : IsForm √(3 / 2) (weak w e) := by
  refine .const_mul ?_ (by norm_num)
  --> ⊢ IsForm √(3 / 2) fun c g => ip (√(3 / 2)) (fun B => w #B * tagGrad (√(3 / 2)) e c B) (tagGrad (√(3 / 2)) e g)
  convert IsForm.of_grad card (fun f B => √(w #B) * tagGrad √(3 / 2) e f B) (by simp [tagGrad_add, mul_add]) (by simp [tagGrad_smul, mul_left_comm])
    fun h k => dom_mul (h.dom_tagGrad k e) (by simp [D _])
  --> x✝¹ x✝ : Fock
  --> ⊢ ip (√(3 / 2)) (fun B => w #B * tagGrad (√(3 / 2)) e x✝¹ B) (tagGrad (√(3 / 2)) e x✝) = ∑' (i : Finset Site), wt √(3 / 2) ^ #i * (√(w #i) * tagGrad (√(3 / 2)) e x✝¹ i * (√(w #i) * tagGrad (√(3 / 2)) e x✝ i))
  simp only [ip, mul_mul_mul_comm √(w _), mul_self_sqrt (D _).1, mul_assoc (w _)]

theorem isForm_weaks (D : Dials w) : IsForm √(3 / 2) (weaks w) := (isForm_weak D _).add (isForm_weak D _)

theorem isForm_quadAt (t : ℕ) : IsForm √(3 / 2) (quadAt t) := (isForm_stir _).add (isForm_weaks (tagPart_mem t))

theorem isForm_quad : IsForm √(3 / 2) quad := isForm_quadAt 0

theorem stir_le_quadAt (t : ℕ) (g : Fock) : stir √(3 / 2) g g ≤ quadAt t g g := le_add_of_nonneg_right ((isForm_weaks (tagPart_mem t)).nonneg _)

theorem stir_le_quad (g : Fock) : stir √(3 / 2) g g ≤ quad g g := stir_le_quadAt 0 g

theorem weaks_mono (D : Dials w) (D' : Dials w') (h : Nice g) (l : ∀ b, w b ≤ w' b) : weaks w g g ≤ weaks w' g g := by
  have S {w} (D : Dials w) (e) : Summable fun B => w #B * tagGrad √(3 / 2) e g B ^ 2 :=
    .of_nonneg_of_le (fun _ => mul_nonneg (D _).1 (sq_nonneg _)) (fun _ => mul_le_of_le_one_left (sq_nonneg _) (D _).2)
      (by simpa only [wt_one, one_pow, one_mul] using h.test.adm.summable_tagGrad (s := √(3 / 2)) e)
  have H (e) := (S D e).tsum_le_tsum (fun _ => by grw [l]) (S D' e)
  --> H : ∀ (e : Site), ∑' (i : Finset Site), w #i * tagGrad (√(3 / 2)) e g i ^ 2 ≤ ∑' (i : Finset Site), w' #i * tagGrad (√(3 / 2)) e g i ^ 2
  simp only [weaks, weak, ip, wt_one, one_pow, one_mul, mul_assoc, ← sq]
  --> ⊢ 2 / 5 * ∑' (A : Finset Site), w #A * tagGrad (√(3 / 2)) e1 g A ^ 2 + 2 / 5 * ∑' (A : Finset Site), w #A * tagGrad (√(3 / 2)) e2 g A ^ 2 ≤ 2 / 5 * ∑' (A : Finset Site), w' #A * tagGrad (√(3 / 2)) e1 g A ^ 2 + 2 / 5 * ∑' (A : Finset Site), w' #A * tagGrad (√(3 / 2)) e2 g A ^ 2
  grw [H, H]

theorem quadAt_succ (t : ℕ) (h : Nice g) : quadAt (t + 1) g g ≤ quadAt t g g :=
  add_le_add le_rfl (weaks_mono (tagPart_mem _) (tagPart_mem _) h fun b => by
    --> ⊢ tagPart (t + 1) b ≤ tagPart t b
    rw [tagPart]; /-> ⊢ (if lowerSide = 0 then 1 else if b < 2 ∨ 8 < b then 0 else if t + 1 = 0 then 1 else min |lamData (t + 1 - 1) b| (tagPart (t + 1 - 1) b)) ≤ tagPart t b -/ split_ifs <;> [rw [tagPart]; skip; skip; skip] <;> simp_all [tagPart_mem t b])

theorem Nice.weaks (h : Nice f) (k : Nice g) (D : Dials w) : HasSum (fun A => weakOp w f A * g A) (weaks w f g) := by
  have T := h.test.adm.tagFlow (s := √(3 / 2))
  --> T : TagFlow √(3 / 2) fun x => tagGrad (√(3 / 2)) x f
  have K : TagFlow √(3 / 2) fun e B => w #B * tagGrad √(3 / 2) e f B := ⟨fun _ _ => by rw [T.1, card_shift, mul_neg], fun h => by rw [T.2 h, mul_zero],
    fun e => (dom_mul ((approx_const f).dom_tagGrad h.test.adm e) fun _ => D _).summable⟩
  refine ((K.hasSum k.test.adm e1_ne_zero).add (K.hasSum k.test.adm e2_ne_zero)).congr_fun fun A => ?_
  --> A : Finset Site
  --> ⊢ weakOp w f A * g A = wt √(3 / 2) ^ #A * ((tagDiv (√(3 / 2)) (fun e B => w #B * tagGrad (√(3 / 2)) e f B) e1 A + tagDiv (√(3 / 2)) (fun e B => w #B * tagGrad (√(3 / 2)) e f B) (-e1) A) * g A) + wt √(3 / 2) ^ #A * ((tagDiv (√(3 / 2)) (fun e B => w #B * tagGrad (√(3 / 2)) e f B) e2 A + tagDiv (√(3 / 2)) (fun e B => w #B * tagGrad (√(3 / 2)) e f B) (-e2) A) * g A)
  simp only [wt_one, one_pow, weakOp, sum_dirs, tagDiv, tagOp]; ring

theorem Nice.quadAt (h : Nice f) (k : Nice g) (t : ℕ) : HasSum (fun A => quadOp t f A * g A) (quadAt t f g) :=
  ((h.stir k).add (h.weaks k (tagPart_mem t))).congr_fun fun A => add_mul ..

theorem op_early (h : Ok A) (ht : t < Steps) : op (kern false t) φ A = φ A - quadOp (t + 1) (fun A => stepSize t #A * φ A) A := by
  have H (e) : ∑ k ∈ range 4, tagRate t #(A.erase e) (occ e A) (k / 2) (k % 2) * φ (tagTo e (k / 2) (k % 2) A) =
      (1 / 4 - #A * stepSize t #A) * φ A - tagPart (t + 1) #(A.erase e) * tagOp √(3 / 2) e (fun A => stepSize t #A * φ A) A := by
    have h0 : tagAmp 0 ^ 2 = 2 / 5 := sq_sqrt (by norm_num)
    have h1 : tagAmp 1 = -(√(3 / 2) * tagAmp 0) := congrArg Neg.neg (.trans (by congr 1; norm_num) (sqrt_mul (by norm_num) _))
    have h2 : 3 / (5 * √(3 / 2)) = 2 / 5 * √(3 / 2) := by linear_combination 2 / 5 * @div_sqrt (3 / 2)
    simp only [tagRate, card_occ, ht.not_ge, h.2.1.not_gt, h.2.2.not_gt, or_self, if_false, tagOp, tagGrad_eq, h2]
    generalize √(3 / 2) = s at *
    --> s : ℝ;  h1 : tagAmp 1 = -(s * tagAmp 0);  h2 : 3 / (5 * s) = 2 / 5 * s  ⊢ (long)
    by_cases m : e ∈ A <;> simp [sum_range_succ, occ, m, tagTo, rest, turn, h.1, h1, -card_erase_of_mem, card_erase_add_one] <;> ring_nf <;> rw [h0] <;> ring
  rw [quadOp, ham0_eq h.1, around_mul]
  --> ⊢ op (kern false t) φ A = φ A - (4 * ↑(#A) * (stepSize t #A * φ A) - stepSize t #A * around φ A + weakOp (tagPart (t + 1)) (fun A => stepSize t #A * φ A) A)
  simp only [weakOp, op, kern, app_moves, around, h.1, Bool.false_eq_true, if_false, H, sum_dirs, ← mul_sum]; ring

theorem op_late (h : Steps ≤ t ∨ #A < 2 ∨ 9 < #A) : op (kern false t) φ A = stepSize t #A * around φ A := by
  simp only [op, kern, app_moves, Bool.false_eq_true, if_false, tagRate, card_occ, h]
  --> ⊢ (if 0 ∈ A then 0 else ∑ p ∈ A ×ˢ dirs, stepSize t #A * φ (hopTo p A) + ∑ x ∈ dirs, ∑ x_1 ∈ range 4, (if True then 0 else (if x_1 / 2 = 0 ∧ occ x A = x_1 % 2 then 1 / 4 - ↑(#A) * stepSize t #A else 0) - tagPart (t + 1) #(erase A x) * (-1) ^ (x_1 / 2) * tagAmp (occ x A) * tagAmp (x_1 % 2) * stepSize t (#(erase A x) + x_1 % 2)) * φ (tagTo x (x_1 / 2) (x_1 % 2) A)) = stepSize t #A * around φ A
  simp [around, mul_sum]

theorem Within.op (h : Within r φ) : Within (r + 1) (op (kern false t) φ) := fun A e => by
  --> ⊢ Inside A (r + 1) ∧ Ok A
  refine ⟨by_contra fun k => e ?_, fun k => e (app_moves.trans (if_pos k)), by_contra fun k => e ?_⟩
  swap
  --> k : ¬(2 ≤ #A ∧ #A ≤ 9)  ⊢ Est.op (kern false t) φ A = 0
  · rw [op_late (by omega), stepSize, if_pos (by omega), zero_mul]
  --> k : ¬Inside A (r + 1)  ⊢ Est.op (kern false t) φ A = 0
  refine (hasSum_ite_eq A _).unique ?_
  --> ⊢ HasSum (fun b' => if b' = A then Est.op (kern false t) φ A else 0) 0
  convert (show Dual (kern true t) (kern false t) from dual_moves _ _).hasSum_op (Nice.fin ⟨r, h⟩) (if · = A then 1 else 0)
  --> ⊢ (if x✝ = A then Est.op (kern false t) φ A else 0) = Est.op (kern false t) φ x✝ * if x✝ = A then 1 else 0
  · simp +contextual
  --> ⊢ 0 = ∑' (A_1 : Finset Site), φ A_1 * Est.op (kern true t) (fun x => if x = A then 1 else 0) A_1
  refine tsum_zero.symm.trans (tsum_congr fun B => zero_eq_mul.2 (or_iff_not_imp_left.2 fun e => ?_))
  --> B : Finset Site;  e : ¬φ B = 0  ⊢ Est.op (kern true t) (fun x => if x = A then 1 else 0) B = 0
  have H {C} (h : Inside C (r + 1)) : C ≠ A := fun e => k (e ▸ h)
  simp +contextual [Est.op, kern, app_moves, fun p hp => H ((h B e).1.hopTo (p := p) hp), fun z s u hz => H (@Inside.tagTo B z r s u (h B e).1 hz)]

theorem iterate (Q : ℕ → Fock → Fock → ℝ) (hQ : ∀ t, IsForm √(3 / 2) (Q t))
    (hs : ∀ t g, Nice g → Q (t + 1) g g ≤ Q t g g) (r x : ℕ → Fock) (hx : ∀ t, Nice (x t)) (N : ℕ)
    (h : ∀ t < N, ∀ g, Nice g → ∃ f : Fock, HasSum (fun A => f A * g A) (Q (t + 1) (x t) g) ∧ ∀ A, Ok A → r (t + 1) A = r t A - f A) :
    ∃ y, Nice y ∧ ∀ g, Nice g → 2 * dot (r 0) (y + g) - Q 0 (y + g) (y + g) ≤
      (∑ i ∈ range (2 * N), dot (r ((i + 1) / 2)) (x (i / 2)) + (2 * dot (r N) g - Q N g g)) := by
  induction N with
  --> h : ∀ t < 0, ∀ (g : Fock), Nice g → ∃ f, HasSum (fun A => f A * g A) (Q (t + 1) (x t) g) ∧ ∀ (A : Sites), Ok A → r (t + 1) A = r t A - f A
  --> ⊢ ∃ y, Nice y ∧ ∀ (g : Fock), Nice g → … ≤ ∑ i ∈ range (2 * 0), dot (r ((i + 1) / 2)) (x (i / 2)) + (2 * dot (r 0) g - Q 0 g g)
  | zero => exact ⟨0, .zero, by simp⟩
  | succ N ih =>
    --> ih : (∀ t < N, ∀ (g : Fock), Nice g → ∃ f, HasSum (fun A => f A * g A) (Q (t + 1) (x t) g) ∧ ∀ (A : Sites), Ok A → r (t + 1) A = r t A - f A) → ∃ y, Nice y ∧ ∀ (g : Fock), Nice g → 2 * dot (r 0) (y + g) - Q 0 (y + g) (y + g) ≤ ∑ i ∈ range (2 * N), dot (r ((i + 1) / 2)) (x (i / 2)) + (2 * dot (r N) g - Q N g g)
    --> h : ∀ t < N + 1, …
    --> ⊢ ∃ y, Nice y ∧ ∀ (g : Fock), Nice g → … ≤ ∑ i ∈ range (2 * (N + 1)), dot (r ((i + 1) / 2)) (x (i / 2)) + (2 * dot (r (N + 1)) g - Q (N + 1) g g)
    rw [Nat.forall_lt_succ_right] at h
    --> h : (∀ m < N, ∀ (g : Fock), Nice g → ∃ f, HasSum (fun A => f A * g A) (Q (m + 1) (x m) g) ∧ ∀ (A : Sites), Ok A → r (m + 1) A = r m A - f A) ∧ ∀ (g : Fock), Nice g → ∃ f, HasSum (fun A => f A * g A) (Q (N + 1) (x N) g) ∧ ∀ (A : Sites), Ok A → r (N + 1) A = r N A - f A
    obtain ⟨y, hy, ih⟩ := ih h.1
    --> y : Fock;  hy : Nice y
    --> ih : ∀ (g : Fock), Nice g → 2 * dot (r 0) (y + g) - Q 0 (y + g) (y + g) ≤ ∑ i ∈ range (2 * N), dot (r ((i + 1) / 2)) (x (i / 2)) + (2 * dot (r N) g - Q N g g)
    have H {g} (k : Nice g) : dot (r (N + 1)) g = dot (r N) g - Q (N + 1) (x N) g := by
      obtain ⟨f, h, e⟩ := h.2 g k
      --> f : Fock;  h : HasSum (fun A => f A * g A) (Q (N + 1) (x N) g)
      --> e : ∀ (A : Sites), Ok A → r (N + 1) A = r N A - f A
      refine (k.dot _ _).unique (((k.dot _ _).sub h).congr_fun fun A => ?_)
      --> A : Finset Site  ⊢ r (N + 1) A * g A = r N A * g A - f A * g A
      rw [← sub_mul]
      --> ⊢ r (N + 1) A * g A = (r N A - f A) * g A
      exact mul_eq_mul_right_iff.2 (or_iff_not_imp_right.2 fun h => e A (k.ok h))
    refine ⟨_, hy.add (hx N), fun g k => ?_⟩
    --> g : Fock;  k : Nice g  ⊢ 2 * dot (r 0) (y + x N + g) - Q 0 (y + x N + g) (y + x N + g) ≤ …
    have := (((hx N).add k).dot (r N) (x N + g)).unique ((((hx N).dot _ _).add (k.dot _ _)).congr_fun fun _ => mul_add ..)
    --> this : dot (r N) (x N + g) = dot (r N) (x N) + dot (r N) g
    have L := (hQ (N + 1)).add_add (hx N).test.adm k.test.adm ▸ hs N _ ((hx N).add k)
    --> L : Q (N + 1) (x N) (x N) + 2 * Q (N + 1) (x N) g + Q (N + 1) g g ≤ Q N (x N + g) (x N + g)
    grw [add_assoc, ih _ ((hx N).add k), Nat.mul_succ, sum_range_succ, sum_range_succ,
      show 2 * N / 2 = N by omega, show (2 * N + 1) / 2 = N by omega, show (2 * N + 1 + 1) / 2 = N + 1 by omega, H k, H (hx N), this]
    --> ⊢ ∑ i ∈ range (2 * N), dot (r ((i + 1) / 2)) (x (i / 2)) + (2 * (dot (r N) (x N) + dot (r N) g) - Q N (x N + g) (x N + g)) ≤ ∑ x_1 ∈ range (2 * N), dot (r ((x_1 + 1) / 2)) (x (x_1 / 2)) + dot (r N) (x N) + (dot (r N) (x N) - Q (N + 1) (x N) (x N)) + (2 * (dot (r N) g - Q (N + 1) (x N) g) - Q (N + 1) g g)
    linarith

def middle (g : Fock) : Fock := fun A => if 2 ≤ #A ∧ #A ≤ 9 then g A else 0

theorem nice_middle (h : Test g) : Nice (middle g) := h.imp fun _ k A e =>
  have ⟨d, e⟩ := ite_ne_right_iff.1 e
  have ok : Ok A := ⟨mt h.eq_zero e, d⟩
  ⟨(subset_box ok).1 (k A e), ok⟩

theorem quad_middle (h : Test g) (l : lowerSide ≠ 0) :
    stir √(3 / 2) (degPart g 1) (degPart g 1) + quad (middle g) (middle g) ≤ form √(3 / 2) g g := by
  have H (e) : weak (tagPart 0) e (middle g) (middle g) ≤ tagForm √(3 / 2) e g g := by
    have S := h.adm.summable_tagGrad (s := √(3 / 2)) e
    --> S : Summable fun B => wt √(3 / 2) ^ #B * tagGrad (√(3 / 2)) e g B ^ 2
    simp only [weak, tagForm, ip, wt_one, one_pow, one_mul, mul_assoc, ← sq] at S ⊢
    --> S : Summable fun B => tagGrad (√(3 / 2)) e g B ^ 2
    --> ⊢ 2 / 5 * ∑' (A : Finset Site), tagPart 0 #A * tagGrad (√(3 / 2)) e (middle g) A ^ 2 ≤ 2 / 5 * ∑' (A : Finset Site), tagGrad (√(3 / 2)) e g A ^ 2
    suffices H : _ from mul_le_mul_of_nonneg_left (Summable.tsum_le_tsum H
      (S.of_nonneg_of_le (fun _ => mul_nonneg (tagPart_mem _ _).1 (sq_nonneg _)) H) S) (by norm_num)
    --> ⊢ ∀ (i : Finset Site), tagPart 0 #i * tagGrad (√(3 / 2)) e (middle g) i ^ 2 ≤ tagGrad (√(3 / 2)) e g i ^ 2
    intro B
    --> B : Finset Site
    --> ⊢ tagPart 0 #B * tagGrad (√(3 / 2)) e (middle g) B ^ 2 ≤ tagGrad (√(3 / 2)) e g B ^ 2
    by_cases d : #B < 2 ∨ 8 < #B
    --> d : #B < 2 ∨ 8 < #B
    · rw [tagPart, if_neg l, if_pos d, zero_mul]; /-> ⊢ 0 ≤ tagGrad (√(3 / 2)) e g B ^ 2 -/ positivity
    --> d : ¬(#B < 2 ∨ 8 < #B)
    have K (C : Sites) (z) (h : #C = #B) : middle g C = g C ∧ middle g (insert z C) = g (insert z C) :=
      ⟨if_pos (by omega), if_pos (by rw [card_insert_eq_ite]; /-> C : Sites;  z : Site;  h : #C = #B  ⊢ (2 ≤ if z ∈ C then #C else #C + 1) ∧ (if z ∈ C then #C else #C + 1) ≤ 9 -/ split <;> omega)⟩
    grw [(tagPart_mem _ _).2, one_mul, tagGrad_eq, tagGrad_eq]
    --> ⊢ (if 0 ∉ B ∧ e ∉ B then middle g (shift e B) - √(3 / 2) * middle g (insert (-e) (shift e B)) - (middle g B - √(3 / 2) * middle g (insert e B)) else 0) ^ 2 ≤ (if 0 ∉ B ∧ e ∉ B then g (shift e B) - √(3 / 2) * g (insert (-e) (shift e B)) - (g B - √(3 / 2) * g (insert e B)) else 0) ^ 2
    simp only [K B e rfl, K _ (-e) card_shift, le_rfl]
  grw [quad, weaks, H, H, ← add_assoc]
  --> ⊢ … + stir (√(3 / 2)) (middle g) (middle g) + (tagForm (√(3 / 2)) e1 g g + tagForm (√(3 / 2)) e2 g g) ≤ form (√(3 / 2)) g g
  have k : Adm √(3 / 2) _ := (nice_middle h).test.adm
  --> k : Adm (√(3 / 2)) (middle g)
  refine add_le_add (hasSum_le (fun n => ?_) ((hasSum_ite_eq 1 _).add (hasSum_stir_degPart k k)) (hasSum_stir_degPart h.adm h.adm)) le_rfl
  --> n : ℕ
  --> ⊢ (if n = 1 then … else 0) + stir (√(3 / 2)) (degPart (middle g) n) (degPart (middle g) n) ≤ stir (√(3 / 2)) (degPart g n) (degPart g n)
  have F := isForm_stir √(3 / 2)
  --> F : IsForm (√(3 / 2)) (stir √(3 / 2))
  rw [show degPart (middle g) n = (if 2 ≤ n ∧ n ≤ 9 then 1 else 0 : ℝ) • degPart g n by ext A; /-> A : Finset Site  ⊢ degPart (middle g) n A = ((if 2 ≤ n ∧ n ≤ 9 then 1 else 0) • degPart g n) A -/ by_cases e : #A = n <;> simp [degPart, middle, e, -ite_smul],
    F.smul_left, F.smul_right]
  --> ⊢ … + (if 2 ≤ n ∧ n ≤ 9 then 1 else 0) * ((if 2 ≤ n ∧ n ≤ 9 then 1 else 0) * …) ≤ stir (√(3 / 2)) (degPart g n) (degPart g n)
  split_ifs with e <;> [omega; rw [e]; skip; skip] <;> linarith [F.nonneg (degPart g n)]

end

end W.Est
end

section -- W.Rest
/-! # The gains of all rows add up to a bound on `⟨r, H⁻¹ r⟩` -/

namespace W.Est

open Finset SD Numerics Real

set_option maxHeartbeats 200000
noncomputable section

variable {A B : Sites} {f χ χ' : Fock} {e g i j k l n t : ℕ} {a : ℝ}

def time (g i e : ℕ) : ℕ := min (((if g < 2 * Steps then g else 2 * Steps + i) + e) / 2) (Steps + bandDepth g)

def rowGain (g i e m : ℕ) : Fock := gain g i (time g i e) (time g i (1 - e)) m

def rowSum (g i : ℕ) : ℝ := ∑ A ∈ zone reach, ∑ m ∈ range 2, (rowGain g i 0 m A + rowGain g i 1 m A)

def bandSum (g : ℕ) : ℝ := bandMul g * ∑ j ∈ range (bandLen g), rowSum g (rowIndex g + j)

theorem rem_succ : rem (t + 1) = op (kern false (min t Steps)) (rem t) := by
  ext; /-> x✝ : Finset Site  ⊢ rem (t + 1) x✝ = op (kern false (min t Steps)) (rem t) x✝ -/ simp only [rem, op, back, app_seq, mul_app, mul_assoc]

theorem rem_zero : rem 0 A = if A ∈ zone reach then hamPart 0 A + hamPart 1 A else 0 := by simp [rem, op, back, near, sum_range_succ]

theorem within_rem : ∀ t, Within (reach + t) (rem t)
  | 0 => fun _ h => mem_zone.1 (ite_ne_right_iff.1 (rem_zero ▸ h)).1
  | t + 1 => rem_succ ▸ (within_rem t).op

theorem nice_rem (t : ℕ) : Nice (rem t) := ⟨_, within_rem t⟩

def lazy (n k : ℕ) : Fock := degPart (rem (Steps + k)) n

theorem lazy_ne (h : lazy n k A ≠ 0) : #A = n ∧ Inside A (reach + (Steps + k)) ∧ Ok A := (ite_ne_right_iff.1 h).imp_right (within_rem _ A)

theorem nice_lazy (n k : ℕ) : Nice (lazy n k) := ⟨_, fun _ h => (lazy_ne h).2⟩

theorem lazy_succ (h : 2 ≤ n ∧ n < 10) : lazy n (k + 1) A = around (lazy n k) A / (4 * n) := by
  rw [show lazy n k = fun A => (if #A = n then 1 else 0) * rem (Steps + k) A by ext; simp [lazy, degPart], around_mul (if · = n then 1 else 0),
    lazy, degPart, ← add_assoc, rem_succ, op_late (by omega)]
  --> ⊢ (if #A = n then stepSize (min (Steps + k) Steps) #A * around (rem (Steps + k)) A else 0) = (if #A = n then 1 else 0) * around (rem (Steps + k)) A / (4 * ↑n)
  split_ifs with e
  --> e : #A = n
  --> ⊢ stepSize (min (Steps + k) Steps) #A * around (rem (Steps + k)) A = 1 * around (rem (Steps + k)) A / (4 * ↑n)
  · rw [stepSize, if_neg (by omega), if_neg (by omega), e]; push_cast; /-> ⊢ 1 / (4 * ↑n) * around (rem (Steps + k)) A = 1 * around (rem (Steps + k)) A / (4 * ↑n) -/ ring
  --> e : ¬#A = n  ⊢ 0 = 0 * around (rem (Steps + k)) A / (4 * ↑n)
  · simp

def weigh (n k : ℕ) : Fock → ℝ := dot (lazy n k ^ 2 / heat (rowCode n k))

theorem hasSum_weigh (n k : ℕ) (χ : Fock) : HasSum (fun A => lazy n k A ^ 2 / heat (rowCode n k) A * χ A) (weigh n k χ) := (nice_lazy n k).dot _ _

theorem weigh_le (h : ∀ A, lazy n k A ≠ 0 → χ A ≤ a * χ' A) : weigh n k χ ≤ a * weigh n k χ' := by
  refine hasSum_le (fun A => ?_) (hasSum_weigh ..) ((hasSum_weigh ..).mul_left a)
  --> A : Finset Site
  --> ⊢ lazy n k A ^ 2 / heat (rowCode n k) A * χ A ≤ a * (lazy n k A ^ 2 / heat (rowCode n k) A * χ' A)
  by_cases e : lazy n k A = 0
  --> e : lazy n k A = 0
  · simp [e]
  --> e : ¬lazy n k A = 0
  · grw [heat, h A e, mul_left_comm]

def term (n i : ℕ) : ℝ := dot (lazy n ((i + 1) / 2)) fun A => (4 * n : ℝ)⁻¹ * lazy n (i / 2) A

theorem lazy_stir (hn : 2 ≤ n ∧ n < 10) (k : ℕ) (hf : Nice f) : ∃ χ : Fock,
    HasSum (fun A => χ A * f A) (stir √(3 / 2) (fun A => (4 * n : ℝ)⁻¹ * lazy n k A) f) ∧ ∀ A, Ok A → lazy n (k + 1) A = lazy n k A - χ A :=
  ⟨_, Nice.stir (nice_lazy n k).mono hf, fun A h => by
    --> ⊢ lazy n (k + 1) A = lazy n k A - ham0 (fun A => (4 * ↑n)⁻¹ * lazy n k A) A
    have := hn.1
    --> this : 2 ≤ n
    rw [lazy_succ hn, ham0_eq h.1, around_mul fun _ => _, lazy, degPart]
    --> ⊢ around (degPart (rem (Steps + k)) n) A / (4 * ↑n) = (if #A = n then rem (Steps + k) A else 0) - (4 * ↑(#A) * ((4 * ↑n)⁻¹ * if #A = n then rem (Steps + k) A else 0) - (4 * ↑n)⁻¹ * around (degPart (rem (Steps + k)) n) A)
    split_ifs with e <;> [rw [e]; skip] <;> field⟩

theorem term_anti (hn : 2 ≤ n ∧ n < 10) : Antitone fun k => term n (2 * k) + term n (2 * k + 1) := antitone_nat_of_succ_le fun k => by
  --> ⊢ term n (2 * (k + 1)) + term n (2 * (k + 1) + 1) ≤ term n (2 * k) + term n (2 * k + 1)
  let x (k A) := (4 * n : ℝ)⁻¹ * lazy n k A
  have X (k) : Nice (x k) := (nice_lazy n k).mono (by simp +contextual [x])
  have D (a b) : HasSum _ (dot (lazy n a) (x b)) := (nice_lazy n a).dot _ _
  --> D : ∀ (a b : ℕ), HasSum (fun A => lazy n a A * x b A) (dot (lazy n a) (x b))
  have S (a b) : stir √(3 / 2) (x a) (x b) = _ := (lazy_stir hn a (X b)).elim fun f h => h.1.unique (((D a b).sub (D (a + 1) b)).congr_fun fun A => by
    --> a b : ℕ;  f : Fock
    --> h : HasSum (fun A => f A * x b A) (stir (√(3 / 2)) (fun A => (4 * ↑n)⁻¹ * lazy n a A) (x b)) ∧ ∀ (A : Sites), Ok A → lazy n (a + 1) A = lazy n a A - f A
    --> A : Finset Site  ⊢ f A * x b A = lazy n a A * x b A - lazy n (a + 1) A * x b A
    by_cases z : x b A = 0
    --> z : x b A = 0
    · simp [z]
    --> z : ¬x b A = 0
    · rw [h.2 A ((X b).ok z)]; /-> ⊢ f A * x b A = lazy n a A * x b A - (lazy n a A - f A) * x b A -/ ring)
  --> S : ∀ (a b : ℕ), stir (√(3 / 2)) (x a) (x b) = dot (lazy n a) (x b) - dot (lazy n (a + 1)) (x b)
  have h := ((isForm_stir _).nonneg _).trans_eq ((isForm_stir √(3 / 2)).add_add (X k).test.adm (X (k + 1)).test.adm)
  --> h : 0 ≤ stir (√(3 / 2)) (x k) (x k) + 2 * stir (√(3 / 2)) (x k) (x (k + 1)) + stir (√(3 / 2)) (x (k + 1)) (x (k + 1))
  rw [S, S, S, show dot (lazy n k) (x (k + 1)) = dot (lazy n (k + 1)) (x k) from tsum_congr fun A => by ring] at h
  --> h : 0 ≤ dot (lazy n k) (x k) - dot (lazy n (k + 1)) (x k) + 2 * (dot (lazy n (k + 1)) (x k) - dot (lazy n (k + 1)) (x (k + 1))) + (dot (lazy n (k + 1)) (x (k + 1)) - dot (lazy n (k + 1 + 1)) (x (k + 1)))
  simp only [term, show ∀ k, (2 * k + 1) / 2 = k ∧ 2 * k / 2 = k ∧ (2 * k + 1 + 1) / 2 = k + 1 by omega]
  --> ⊢ ((dot (lazy n (k + 1)) fun A => (4 * ↑n)⁻¹ * lazy n (k + 1) A) + dot (lazy n (k + 1 + 1)) fun A => (4 * ↑n)⁻¹ * lazy n (k + 1) A) ≤ (dot (lazy n k) fun A => (4 * ↑n)⁻¹ * lazy n k A) + dot (lazy n (k + 1)) fun A => (4 * ↑n)⁻¹ * lazy n k A
  linarith

theorem sum_term_le (hn : 2 ≤ n ∧ n < 10) (ha : 2 ∣ i) (hb : 2 ∣ k) (m : ℕ) : ∑ j ∈ range (k * m), term n (i + j) ≤ m * ∑ j ∈ range k, term n (i + j) := by
  rcases ha, hb with ⟨⟨a, rfl⟩, b, rfl⟩
  --> a b : ℕ  ⊢ ∑ j ∈ range (2 * b * m), term n (2 * a + j) ≤ ↑m * ∑ j ∈ range (2 * b), term n (2 * a + j)
  have H (a b) : ∑ j ∈ range (2 * b), term n (2 * a + j) = ∑ k ∈ range b, (term n (2 * (a + k)) + term n (2 * (a + k) + 1)) := by
    induction b <;> simp [mul_add, sum_range_succ, add_assoc, *]
  induction m with
  --> ⊢ ∑ j ∈ range (2 * b * 0), term n (2 * a + j) ≤ ↑0 * ∑ j ∈ range (2 * b), term n (2 * a + j)
  | zero => simp
  | succ m ih =>
    --> ih : ∑ j ∈ range (2 * b * m), term n (2 * a + j) ≤ ↑m * ∑ j ∈ range (2 * b), term n (2 * a + j)
    --> ⊢ ∑ j ∈ range (2 * b * (m + 1)), term n (2 * a + j) ≤ ↑(m + 1) * ∑ j ∈ range (2 * b), term n (2 * a + j)
    grw [mul_add_one, sum_range_add, ih, Nat.cast_succ, add_one_mul, add_le_add_iff_left]
    --> ⊢ ∑ x ∈ range (2 * b), term n (2 * a + (2 * b * m + x)) ≤ ∑ j ∈ range (2 * b), term n (2 * a + j)
    simp only [← add_assoc, mul_assoc, ← mul_add, H]
    --> ⊢ ∑ k ∈ range b, (term n (2 * (a + b * m + k)) + term n (2 * (a + b * m + k) + 1)) ≤ ∑ k ∈ range b, (term n (2 * (a + k)) + term n (2 * (a + k) + 1))
    exact sum_le_sum fun k _ => term_anti hn (by omega)

variable [Checked]

theorem Has.around (H : Has n (k + 1)) (e : #A = n) (h : Ok A) : around (heat (rowCode n k)) A ≤ 4 * n * heat (rowCode n (k + 1)) A := by
  have := H.start.1
  --> this : 0 < n
  subst e
  --> H : Has (#A) (k + 1);  this : 0 < #A
  --> ⊢ Est.around (heat (rowCode (#A) k)) A ≤ 4 * ↑(#A) * heat (rowCode (#A) (k + 1)) A
  grw [← H.sum_le, Est.around, if_neg h.1, mul_div_cancel₀ _ (by positivity)]

theorem weigh_succ (H : Has n (k + 1)) (hn : 2 ≤ n) (h : ∀ A, 0 ≤ χ A) : 4 * n * weigh n (k + 1) χ ≤ weigh n k (around χ) := by
  refine hasSum_le (fun A => ?_) ((hasSum_weigh ..).mul_left _) ((nice_lazy n k).around _ _)
  --> A : Finset Site
  --> ⊢ 4 * ↑n * (lazy n (k + 1) A ^ 2 / heat (rowCode n (k + 1)) A * χ A) ≤ around (lazy n k ^ 2 / heat (rowCode n k)) A * χ A
  have := h A
  --> this : 0 ≤ χ A
  have := heat_pos (rowCode n (k + 1)) A
  --> this : 0 < heat (rowCode n (k + 1)) A
  grw [← sub_le_iff_le_add'.2 (around_le (lazy n k) (heat_pos _) A (lazy n (k + 1) A / heat (rowCode n (k + 1)) A))]
  --> ⊢ … ≤ (2 * (lazy n (k + 1) A / heat (rowCode n (k + 1)) A) * around (lazy n k) A - (lazy n (k + 1) A / heat (rowCode n (k + 1)) A) ^ 2 * around (heat (rowCode n k)) A) * χ A
  by_cases e : lazy n (k + 1) A = 0
  --> e : lazy n (k + 1) A = 0
  · simp [e]
  --> e : ¬lazy n (k + 1) A = 0
  grw [H.around (lazy_ne e).1 (lazy_ne e).2.2, lazy_succ ⟨hn, H.start.2.1⟩]
  --> ⊢ 4 * ↑n * ((around (lazy n k) A / (4 * ↑n)) ^ 2 / heat (rowCode n (k + 1)) A * χ A) ≤ (2 * (around (lazy n k) A / (4 * ↑n) / heat (rowCode n (k + 1)) A) * around (lazy n k) A - (around (lazy n k) A / (4 * ↑n) / heat (rowCode n (k + 1)) A) ^ 2 * (4 * ↑n * heat (rowCode n (k + 1)) A)) * χ A
  exact le_of_eq (by field)

theorem weigh_add (H : Has n (i + k)) (hn : 2 ≤ n) (χ : ℕ → Fock) (h0 : ∀ j A, 0 ≤ χ j A)
    (h : ∀ j < l + k, ∀ A, #A = n → Ok A → around (χ j) A ≤ 4 * n * χ (j + 1) A) : weigh n (i + k) (χ l) ≤ weigh n i (χ (l + k)) := by
  induction k generalizing l with
  --> H : Has n (i + 0)
  --> h : ∀ j < l + 0, ∀ (A : Finset Site), #A = n → Ok A → around (χ j) A ≤ 4 * ↑n * χ (j + 1) A
  --> ⊢ weigh n (i + 0) (χ l) ≤ weigh n i (χ (l + 0))
  | zero => rfl
  | succ k ih =>
    --> ih : ∀ {l : ℕ}, Has n (i + k) → (∀ j < l + k, ∀ (A : Finset Site), #A = n → Ok A → around (χ j) A ≤ 4 * ↑n * χ (j + 1) A) → weigh n (i + k) (χ l) ≤ weigh n i (χ (l + k))
    --> H : Has n (i + (k + 1))
    --> h : ∀ j < l + (k + 1), ∀ (A : Finset Site), #A = n → Ok A → around (χ j) A ≤ 4 * ↑n * χ (j + 1) A
    --> ⊢ weigh n (i + (k + 1)) (χ l) ≤ weigh n i (χ (l + (k + 1)))
    rw [show l + (k + 1) = l + 1 + k by omega] at h ⊢
    --> h : ∀ j < l + 1 + k, ∀ (A : Finset Site), #A = n → Ok A → around (χ j) A ≤ 4 * ↑n * χ (j + 1) A
    --> ⊢ weigh n (i + (k + 1)) (χ l) ≤ weigh n i (χ (l + 1 + k))
    exact (le_of_mul_le_mul_left ((weigh_succ H hn (h0 l)).trans (weigh_le fun A e => h l (by omega) A (lazy_ne e).1 (lazy_ne e).2.2))
      (by positivity)).trans (ih H.pred.1 h)

theorem schur (H : Has n i) (hn : 2 ≤ n) (h : 2 * j ≤ i) : term n i ≤ weigh n j (heat (rowCode n (i - j))) / (4 * n) := by
  have K (k l) (e : k + l = i) (hk : j ≤ k) : weigh n k (heat (rowCode n l)) ≤ weigh n j (heat (rowCode n (i - j))) := by
    obtain ⟨k, rfl⟩ := Nat.exists_eq_add_of_le hk
    --> e : j + k + l = i;  hk : j ≤ j + k
    --> ⊢ weigh n (j + k) (heat (rowCode n l)) ≤ weigh n j (heat (rowCode n (i - j)))
    rw [show i - j = l + k by omega]
    --> ⊢ weigh n (j + k) (heat (rowCode n l)) ≤ weigh n j (heat (rowCode n (l + k)))
    exact weigh_add (H.mono (by omega)) hn (heat <| rowCode n ·) (fun _ _ => exp_nonneg _) fun _ _ _ => (H.mono (by omega)).around
  trans (weigh n (i / 2) (heat (rowCode n ((i + 1) / 2))) + weigh n ((i + 1) / 2) (heat (rowCode n (i / 2)))) / 2 / (4 * n)
  swap; /-> ⊢ (weigh n (i / 2) (heat (rowCode n ((i + 1) / 2))) + weigh n ((i + 1) / 2) (heat (rowCode n (i / 2)))) / 2 / (4 * ↑n) ≤ … -/ grw [K (i / 2) ((i + 1) / 2) (by omega) (by omega), K ((i + 1) / 2) (i / 2) (by omega) (by omega), add_self_div_two]
  --> ⊢ term n i ≤ (weigh n (i / 2) (heat (rowCode n ((i + 1) / 2))) + weigh n ((i + 1) / 2) (heat (rowCode n (i / 2)))) / 2 / (4 * ↑n)
  refine hasSum_le (fun A => ?_) ((nice_lazy n (i / 2)).dot _ _) ((((hasSum_weigh ..).add (hasSum_weigh ..)).div_const _).div_const _)
  --> A : Finset Site
  --> ⊢ lazy n ((i + 1) / 2) A * ((4 * ↑n)⁻¹ * lazy n (i / 2) A) ≤ (lazy n (i / 2) A ^ 2 / heat (rowCode n (i / 2)) A * heat (rowCode n ((i + 1) / 2)) A + lazy n ((i + 1) / 2) A ^ 2 / heat (rowCode n ((i + 1) / 2)) A * heat (rowCode n (i / 2)) A) / 2 / (4 * ↑n)
  have p := heat_pos (rowCode n (i / 2)) A
  --> p : 0 < heat (rowCode n (i / 2)) A
  have q := heat_pos (rowCode n ((i + 1) / 2)) A
  --> q : 0 < heat (rowCode n ((i + 1) / 2)) A
  generalize heat _ A = a, heat _ A = b, lazy n (i / 2) A = x, lazy _ _ A = y at p q ⊢
  --> a b x y : ℝ;  p : 0 < a;  q : 0 < b
  --> ⊢ y * ((4 * ↑n)⁻¹ * x) ≤ (x ^ 2 / a * b + y ^ 2 / b * a) / 2 / (4 * ↑n)
  field_simp
  --> ⊢ y * x * a * b * 2 ≤ x ^ 2 * b ^ 2 + y ^ 2 * a ^ 2
  linarith [sq_nonneg (x * a - y * b), sq_nonneg (x * b - y * a)]

theorem band_has (hg : g < BandCount) (hj : j < bandRows g) : Has (bandDeg g) (rowIndex g + j) := ⟨g, hg, rfl, j, hj, rfl⟩

theorem lag_time (hg : g < BandCount) (hj : j < bandRows g) (he : e < 2) :
    Lag g (rowIndex g + j) (time g (rowIndex g + j) e) (time g (rowIndex g + j) (1 - e)) := by
  refine ⟨band_has hg hj, by rw [rowCode_eq hg hj rfl, (row_split hg j).1], ?_, e, he, ?_⟩ <;> unfold time <;> split <;> omega

theorem steps_le : 2 * Steps ≤ BandCount := towers_ok.2.1 ▸ towerStart_le (by simp) le_rfl

def earlyTerm (g : ℕ) : ℝ := dot (rem ((g + 1) / 2)) fun A => stepSize (g / 2) #A * rem (g / 2) A

theorem bandSum_early (h : g < 2 * Steps) : Side * lagWeight g * earlyTerm g ≤ bandSum g := by
  have hg := h.trans_le steps_le
  --> hg : g < BandCount
  have L := lag_time hg (bandRows_pos hg) two_pos
  --> L : Lag g (rowIndex g + 0) (time g (rowIndex g + 0) 0) (time g (rowIndex g + 0) (1 - 0))
  have F (i) (hi : i ≤ rowIndex g) (B) : heat (rowCode (bandDeg g) i) B = 1 := by
    obtain ⟨a, ha, d, j, hj, e⟩ := L.has.mono hi
    --> a : ℕ;  ha : a < BandCount;  d : bandDeg a = bandDeg g;  j : ℕ;  hj : j < bandRows a
    --> e : i = rowIndex a + j
    have K (a) (h : a < 2 * Steps) := ((bandLen_ok a (h.trans_le steps_le)).2.2.2.2.resolve_left h.not_ge).2
    --> K : ∀ a < 2 * Steps, bandSlope a = 0 ∧ bandGain a = 0
    have l := (bandDeg_spec ha).2.2.2.2.2 (d.trans ((bandDeg_spec hg).2.2.2.2.1 h))
    --> l : a < 2 * Steps
    simp [heat, pot, ← d, rowCode_eq ha hj e, rowPhi_flat ha (K a l).1 (K a l).2,
      show bandConst a = 0 from sum_eq_zero fun i hi => (K _ (by have := mem_range.1 hi; omega)).2]
  simp only [bandSum, show bandLen g = 1 ∧ bandMul g = 1 by have := bandLen_ok g hg; omega, sum_range_one, Nat.cast_one, one_mul]
  --> ⊢ Side * lagWeight g * earlyTerm g ≤ rowSum g (rowIndex g + 0)
  have T (e) (he : e < 2) (i) : time g i e = (g + e) / 2 ∧ (g + e) / 2 - Steps = 0 := by rw [time, if_pos h]; /-> ⊢ min ((g + e) / 2) (Steps + bandDepth g) = (g + e) / 2 ∧ (g + e) / 2 - Steps = 0 -/ omega
  refine L.le_gain 1 (by simp [(T _ _ _).1, (T _ _ 0).2, show g / 2 - Steps = 0 by omega, F])
    ((((nice_rem (g / 2)).dot _ _).mul_left _).congr_fun fun B => ?_)
  --> B : Finset Site
  --> ⊢ Side * (bandCoef g #B * rem (time g (rowIndex g + 0) 0) B * rem (time g (rowIndex g + 0) (1 - 0)) B * 1 B) = Side * lagWeight g * (rem ((g + 1) / 2) B * (stepSize (g / 2) #B * rem (g / 2) B))
  rw [bandCoef, if_pos (.inl h), abs_of_nonneg (lagWeight_ok g hg)]
  --> ⊢ Side * (stepSize (g / 2) #B * lagWeight g * rem (time g (rowIndex g + 0) 0) B * … * 1 B) = …
  simp [T]; /-> ⊢ Side * (stepSize (g / 2) #B * lagWeight g * rem (g / 2) B * rem ((g + 1) / 2) B) = … -/ ring

theorem side_lower (h : lowerSide ≠ 0) : Side = 1 := if_neg h

section

variable (hl : lowerSide ≠ 0) (hg : g < BandCount) (hn : 2 ≤ bandDeg g) (hj : j < bandRows g) (hi : i = rowIndex g + j)
include hg hn

theorem band_late : (∀ i e, time g i e = Steps + min ((i + e) / 2) (bandDepth g)) ∧
    ∀ k, bandCoef g k = if k = bandDeg g then (4 * bandDeg g : ℝ)⁻¹ else 0 := by
  have := bandDeg_spec hg
  --> this : 0 < bandDeg g ∧ bandDeg g < 10 ∧ towerStart (bandDeg g) ≤ g ∧ g < towerStart (bandDeg g + 1) ∧ (g < 2 * Steps ↔ bandDeg g = 1)
  have h : ¬g < 2 * Steps ∧ ¬(bandDeg g < 2 ∨ 9 < bandDeg g) ∧ ¬g / 2 < Steps := by omega
  exact ⟨fun i e => by rw [time, if_neg h.1]; omega, fun k => by simp +contextual only [bandCoef, h, false_or, stepSize]; /-> k : ℕ  ⊢ (if k = bandDeg g then (if False then 0 else if False then |stepData (g / 2 * lowerSide) (bandDeg g)| else 1 / ↑(4 * bandDeg g)) * |lagWeight g| else 0) = … -/ simp [lagWeight, not_lt.1 h.1]⟩

include hl hj hi

theorem rowSum_deep (h : 2 * bandDepth g ≤ i) :
    weigh (bandDeg g) (bandDepth g) (heat (rowCode (bandDeg g) (i - bandDepth g))) / (4 * bandDeg g) ≤ rowSum g i := by
  have T (e) : time g i e = Steps + bandDepth g := by rw [(band_late hg hn).1]; /-> ⊢ Steps + min ((i + e) / 2) (bandDepth g) = Steps + bandDepth g -/ omega
  refine (hi ▸ lag_time hg hj two_pos).le_gain (heat (rowCode (bandDeg g) (i - bandDepth g)) / heat (rowCode (bandDeg g) (bandDepth g)))
    (by simp [T, (heat_pos _ _).ne']) (((hasSum_weigh ..).div_const _).congr_fun fun B => ?_)
  --> B : Finset Site
  --> ⊢ Side * (bandCoef g #B * rem (time g i 0) B * rem (time g i (1 - 0)) B * (heat … / heat (rowCode (bandDeg g) (bandDepth g))) B) = lazy (bandDeg g) (bandDepth g) B ^ 2 / heat (rowCode (bandDeg g) (bandDepth g)) B * heat (rowCode (bandDeg g) (i - bandDepth g)) B / (4 * ↑(bandDeg g))
  simp only [T, (band_late hg hn).2, side_lower hl, lazy, degPart, Pi.div_apply]
  --> ⊢ 1 * ((if #B = bandDeg g then (4 * ↑(bandDeg g))⁻¹ else 0) * rem (Steps + bandDepth g) B * rem (Steps + bandDepth g) B * (… / heat (rowCode (bandDeg g) (bandDepth g)) B)) = (if #B = bandDeg g then rem (Steps + bandDepth g) B else 0) ^ 2 / heat (rowCode (bandDeg g) (bandDepth g)) B * heat (rowCode (bandDeg g) (i - bandDepth g)) B / (4 * ↑(bandDeg g))
  split <;> ring

theorem le_rowSum : term (bandDeg g) i ≤ rowSum g i := by
  rcases le_total (2 * bandDepth g) i with h | h
  --> h : 2 * bandDepth g ≤ i
  · exact (schur (hi ▸ band_has hg hj) hn h).trans (rowSum_deep hl hg hn hj hi h)
  --> h : i ≤ 2 * bandDepth g
  have T : time g i 0 = Steps + i / 2 ∧ time g i 1 = Steps + (i + 1) / 2 ∧ i - i / 2 = (i + 1) / 2 ∧ i - (i + 1) / 2 = i / 2 := by
    simp only [band_late hg hn]; /-> ⊢ Steps + min ((i + 0) / 2) (bandDepth g) = Steps + i / 2 ∧ Steps + min ((i + 1) / 2) (bandDepth g) = Steps + (i + 1) / 2 ∧ … -/ omega
  refine (hi ▸ lag_time hg hj two_pos).le_gain 1 (by simp [T]) (((nice_lazy (bandDeg g) (i / 2)).dot _ _).congr_fun fun B => ?_)
  --> B : Finset Site
  --> ⊢ Side * (bandCoef g #B * rem (time g i 0) B * rem (time g i (1 - 0)) B * 1 B) = lazy (bandDeg g) ((i + 1) / 2) B * ((4 * ↑(bandDeg g))⁻¹ * lazy (bandDeg g) (i / 2) B)
  simp only [T, (band_late hg hn).2, side_lower hl, lazy, degPart, Pi.one_apply, Nat.sub_zero]
  --> ⊢ 1 * ((if #B = bandDeg g then (4 * ↑(bandDeg g))⁻¹ else 0) * rem (Steps + i / 2) B * rem (Steps + (i + 1) / 2) B * 1) = (if #B = bandDeg g then rem (Steps + (i + 1) / 2) B else 0) * ((4 * ↑(bandDeg g))⁻¹ * if #B = bandDeg g then rem (Steps + i / 2) B else 0)
  split <;> ring

end

theorem le_bandSum (hl : lowerSide ≠ 0) (hg : g < BandCount) (hn : 2 ≤ bandDeg g) (h : g + 1 ≠ towerStart (bandDeg g + 1)) :
    ∑ j ∈ range (bandRows g), term (bandDeg g) (rowIndex g + j) ≤ bandSum g := by
  grw [bandSum, ← sum_le_sum fun j hj => le_rowSum hl hg hn (lt_rows hg (mem_range.1 hj)) rfl, bandRows]
  --> ⊢ ∑ j ∈ range (bandLen g * bandMul g), term (bandDeg g) (rowIndex g + j) ≤ ↑(bandMul g) * ∑ i ∈ range (bandLen g), term (bandDeg g) (rowIndex g + i)
  obtain e | ⟨e, k⟩ := (bandMul_ok g hg).imp_right (·.resolve_left h)
  --> e : bandMul g = 1
  · simp [e]
  --> e : bandLen g % 2 = 0
  --> k : (∑ i ∈ range (g - towerStart (bandDeg g)), bandLen (towerStart (bandDeg g) + i) % 2 * (bandMul (towerStart (bandDeg g) + i) % 2) % 2) % 2 = 0
  refine sum_term_le (by have := bandDeg_spec hg; omega) (Nat.dvd_of_mod_eq_zero ?_) (by omega) _
  --> ⊢ rowIndex g % 2 = 0
  simpa only [← Nat.mul_mod, ← sum_nat_mod, rowIndex, sum_Ico_eq_sum_range, bandRows] using k

theorem le_tail (H : Has n i) (hn : 2 ≤ n) (hf : Nice f) (ha : 0 < a) (h : ∀ A, #A = n → heat (rowCode n i) A = a) :
    2 * dot (lazy n i) f - stir √(3 / 2) f f ≤ 63 * (i + 2 ^ 101) * (weigh n 0 (heat (rowCode n i)) / (4 * n)) := by
  obtain ⟨b, e⟩ : ∃ b : ℝ, 3 * (i + 2 ^ 101) = b := ⟨_, rfl⟩
  have hb : 16 ≤ b := by linarith [i.cast_nonneg (α := ℝ)]
  have W := weigh_add (i := 0) (l := 0) (k := i) (by simpa) hn (fun j A => (b + 3 * j + spread A) ^ 2) (fun _ _ => sq_nonneg _)
    fun j _ A e h => (around_sq h (by positivity)).trans_eq (by rw [e]; push_cast; /-> j : ℕ;  x✝ : j < 0 + i;  A : Finset Site;  e : #A = n;  h : Ok A  ⊢ 4 * ↑n * (b + 3 * ↑j + 3 + spread A) ^ 2 = 4 * ↑n * (b + 3 * (↑j + 1) + spread A) ^ 2 -/ ring)
  --> W : (weigh n (0 + i) fun A => (b + 3 * ↑0 + spread A) ^ 2) ≤ weigh n 0 fun A => (b + 3 * ↑(0 + i) + spread A) ^ 2
  simp only [zero_add, Nat.cast_zero, mul_zero, add_zero] at W
  --> W : (weigh n i fun A => (b + spread A) ^ 2) ≤ weigh n 0 fun A => (b + 3 * ↑i + spread A) ^ 2
  have : dot (lazy n i ^ 2) (fun A => (b + spread A) ^ 2) = a * weigh n i fun A => (b + spread A) ^ 2 := by
    refine (((hasSum_weigh ..).mul_left a).congr_fun fun A => ?_).tsum_eq
    --> A : Finset Site
    --> ⊢ (lazy n i ^ 2) A * (fun A => (b + spread A) ^ 2) A = a * (lazy n i A ^ 2 / heat (rowCode n i) A * (b + spread A) ^ 2)
    by_cases e : lazy n i A = 0
    --> e : lazy n i A = 0
    · simp [e]
    --> e : ¬lazy n i A = 0
    · rw [h A (lazy_ne e).1, Pi.pow_apply]; /-> ⊢ lazy n i A ^ 2 * (fun A => (b + spread A) ^ 2) A = a * (lazy n i A ^ 2 / a * (b + spread A) ^ 2) -/ field
  grw [hf.remainder (nice_lazy n i) hb, this, W, weigh_le (a := 147 * b ^ 2 / (4 * n) / a) (χ' := heat (rowCode n i))]
  --> ⊢ a * (147 * b ^ 2 / (4 * ↑n) / a * weigh n 0 (heat (rowCode n i))) / (7 * b) ≤ …
  · exact le_of_eq (by rw [← e]; /-> ⊢ a * (147 * (3 * (↑i + 2 ^ 101)) ^ 2 / (4 * ↑n) / a * weigh n 0 (heat (rowCode n i))) / (7 * (3 * (↑i + 2 ^ 101))) = … -/ field)
  --> ⊢ ∀ (A : Finset Site), lazy n 0 A ≠ 0 → (b + 3 * ↑i + spread A) ^ 2 ≤ 147 * b ^ 2 / (4 * ↑n) / a * heat (rowCode n i) A
  intro A k
  --> A : Finset Site;  k : lazy n 0 A ≠ 0
  obtain ⟨d, I, ok⟩ := lazy_ne k
  --> d : #A = n;  I : Inside A (reach + (Steps + 0));  ok : Ok A
  have := spread_nonneg A
  --> this : 0 ≤ spread A
  have S := (I.mono (s := 2 ^ 49 + 8192) (by have := steps_le; have := towers_ok.2.2.1; rw [reach_def]; omega)).spread_le ok
  --> S : spread A ≤ 18 * ↑(2 ^ 49 + 8192) ^ 2
  grw [h A d, div_mul_cancel₀ _ ha.ne', show b + 3 * i + spread A ≤ 2 * b by push_cast at S; linarith, show n ≤ 9 by omega]
  --> ⊢ (2 * b) ^ 2 ≤ 147 * b ^ 2 / (4 * ↑9)
  push_cast; /-> ⊢ (2 * b) ^ 2 ≤ 147 * b ^ 2 / (4 * 9) -/ linarith [sq_nonneg b]

theorem le_tower (hl : lowerSide ≠ 0) (hn : 2 ≤ n ∧ n < 10) (hf : Nice f) :
    2 * dot (lazy n 0) f - stir √(3 / 2) f f ≤ ∑ g ∈ Ico (towerStart n) (towerStart (n + 1)), bandSum g := by
  obtain ⟨h1, h2, h3, h4, h5⟩ := (lastBand_ok.resolve_left hl n hn.2).resolve_left hn.1.not_gt
  --> h1 : towerStart n < towerStart (n + 1);  h2 : bandSlope (lastBand n) = 0
  --> h3 : bandGain (lastBand n) = 0;  h4 : bandDepth (lastBand n) = 0
  --> h5 : 64 * (∑ i ∈ range (lastBand n - towerStart n), bandTime (towerStart n + i) + 2 ^ 101) ≤ bandTime (lastBand n)
  have e : towerStart (n + 1) = lastBand n + 1 := by rw [lastBand]; /-> ⊢ towerStart (n + 1) = towerStart (n + 1) - 1 + 1 -/ omega
  generalize lastBand n = G at *
  --> G : ℕ;  h2 : bandSlope G = 0;  h3 : bandGain G = 0;  h4 : bandDepth G = 0
  --> h5 : 64 * (∑ i ∈ range (G - towerStart n), bandTime (towerStart n + i) + 2 ^ 101) ≤ bandTime G
  --> e : towerStart (n + 1) = G + 1
  rw [e, Nat.lt_succ_iff] at h1
  --> h1 : towerStart n ≤ G
  obtain ⟨hG, rfl⟩ := bandDeg_eq hn.2 ⟨h1, by omega⟩
  --> hG : G < BandCount;  hn : 2 ≤ bandDeg G ∧ bandDeg G < 10;  h1 : towerStart (bandDeg G) ≤ G
  --> h5 : 64 * (∑ i ∈ range (G - towerStart (bandDeg G)), bandTime (towerStart (bandDeg G) + i) + 2 ^ 101) ≤ bandTime G
  --> e : towerStart (bandDeg G + 1) = G + 1
  --> ⊢ 2 * dot (lazy (bandDeg G) 0) f - stir (√(3 / 2)) f f ≤ ∑ g ∈ Ico (towerStart (bandDeg G)) (towerStart (bandDeg G + 1)), bandSum g
  simp only [bandTime_eq, ← Nat.cast_sum, ← sum_Ico_eq_sum_range, ← rowIndex.eq_1] at h5
  --> h5 : 64 * (↑(rowIndex G) + 2 ^ 101) ≤ ↑(bandRows G)
  have P (g) (h : towerStart (bandDeg G) ≤ g) (l : g ≤ G) :
      ∑ i ∈ range (∑ g ∈ Ico (towerStart (bandDeg G)) g, bandRows g), term (bandDeg G) i ≤ ∑ g ∈ Ico (towerStart (bandDeg G)) g, bandSum g := by
    induction g, h using Nat.le_induction with
    --> l : towerStart (bandDeg G) ≤ G
    --> ⊢ ∑ i ∈ range (∑ g ∈ Ico (towerStart (bandDeg G)) (towerStart (bandDeg G)), bandRows g), term (bandDeg G) i ≤ ∑ g ∈ Ico (towerStart (bandDeg G)) (towerStart (bandDeg G)), bandSum g
    | base => simp
    | succ g h ih =>
      --> ih : g ≤ G → ∑ i ∈ range (∑ g ∈ Ico (towerStart (bandDeg G)) g, bandRows g), term (bandDeg G) i ≤ ∑ g ∈ Ico (towerStart (bandDeg G)) g, bandSum g
      --> l : g + 1 ≤ G
      --> ⊢ ∑ i ∈ range (∑ g ∈ Ico (towerStart (bandDeg G)) (g + 1), bandRows g), term (bandDeg G) i ≤ ∑ g ∈ Ico (towerStart (bandDeg G)) (g + 1), bandSum g
      obtain ⟨hg, d⟩ := bandDeg_eq hn.2 ⟨h, by omega⟩
      --> hg : g < BandCount;  d : bandDeg g = bandDeg G
      rw [sum_Ico_succ_top h, sum_Ico_succ_top h, sum_range_add]
      --> ⊢ ∑ x ∈ range (∑ k ∈ Ico (towerStart (bandDeg G)) g, bandRows k), term (bandDeg G) x + ∑ x ∈ range (bandRows g), term (bandDeg G) (∑ k ∈ Ico (towerStart (bandDeg G)) g, bandRows k + x) ≤ ∑ k ∈ Ico (towerStart (bandDeg G)) g, bandSum k + bandSum g
      exact add_le_add (ih (by omega)) (d ▸ le_bandSum hl hg (by omega) (by rw [d]; /-> ⊢ g + 1 ≠ towerStart (bandDeg G + 1) -/ omega))
  have F (j) (hj : j < bandRows G) : heat (rowCode (bandDeg G) (rowIndex G + j)) = fun A => exp (#A • (bandConst G + bandConst G)) := by
    ext; /-> x✝ : Sites  ⊢ heat (rowCode (bandDeg G) (rowIndex G + j)) x✝ = rexp (#x✝ • (bandConst G + bandConst G)) -/ simp only [heat, pot, rowCode_eq hG hj rfl, rowPhi_flat hG h2 h3, sum_const]
  have H := band_has hG (bandRows_pos hG)
  --> H : Has (bandDeg G) (rowIndex G + 0)
  have F0 := F 0 (bandRows_pos hG)
  --> F0 : heat (rowCode (bandDeg G) (rowIndex G + 0)) = fun A => rexp (#A • (bandConst G + bandConst G))
  obtain ⟨y, hy, I⟩ := iterate (fun _ => stir √(3 / 2)) (fun _ => isForm_stir _) (fun _ _ _ => le_rfl)
    (lazy (bandDeg G)) (fun k A => (4 * bandDeg G : ℝ)⁻¹ * lazy (bandDeg G) k A)
    (fun k => (nice_lazy (bandDeg G) k).mono) (rowIndex G) fun k _ _ => lazy_stir hn k
  --> y : Fock;  hy : Nice y
  --> I : ∀ (g : Fock), Nice g → 2 * dot (lazy (bandDeg G) 0) (y + g) - stir (√(3 / 2)) (y + g) (y + g) ≤ (∑ i ∈ range (2 * rowIndex G), dot (lazy (bandDeg G) ((i + 1) / 2)) fun A => (4 * ↑(bandDeg G))⁻¹ * lazy (bandDeg G) (i / 2) A) + (2 * dot (lazy (bandDeg G) (rowIndex G)) g - stir (√(3 / 2)) g g)
  replace hf : ∃ g, y + g = f ∧ Nice g := ⟨-y + f, by simp, .add hy.mono hf⟩
  obtain ⟨f, rfl, hf⟩ := hf
  --> hf : Nice f  ⊢ 2 * dot (lazy (bandDeg G) 0) (y + f) - stir (√(3 / 2)) (y + f) (y + f) ≤ …
  grw [I f hf, le_tail (i := rowIndex G) H hn.1 hf (exp_pos _) fun A e => e ▸ congrFun F0 A, e, sum_Ico_succ_top h1, two_mul, sum_range_add, add_assoc]
  refine add_le_add (P G h1 le_rfl) ?_
  --> ⊢ (∑ x ∈ range (rowIndex G), dot (lazy (bandDeg G) ((rowIndex G + x + 1) / 2)) fun A => (4 * ↑(bandDeg G))⁻¹ * lazy (bandDeg G) ((rowIndex G + x) / 2) A) + 63 * (↑(rowIndex G) + 2 ^ 101) * (weigh (bandDeg G) 0 (heat (rowCode (bandDeg G) (rowIndex G))) / (4 * ↑(bandDeg G))) ≤ bandSum G
  obtain ⟨U, hU, u⟩ : ∃ U, 0 ≤ U ∧ weigh (bandDeg G) 0 (heat (rowCode (bandDeg G) (rowIndex G))) / (4 * bandDeg G) = U :=
    ⟨_, div_nonneg ((hasSum_weigh ..).nonneg fun _ => by unfold heat; positivity) (by positivity), rfl⟩
  have R (j) (hj : j < bandRows G) : U ≤ rowSum G (rowIndex G + j) := by
    grw [← rowSum_deep hl hG hn.1 hj rfl (by omega), h4, Nat.sub_zero, F j hj, ← F0]; /-> ⊢ U ≤ weigh (bandDeg G) 0 (heat (rowCode (bandDeg G) (rowIndex G + 0))) / (4 * ↑(bandDeg G)) -/ exact u.ge
  have l : rowIndex G ≤ bandRows G := by rify; /-> ⊢ ↑(rowIndex G) ≤ ↑(bandRows G) -/ linarith [(rowIndex G).cast_nonneg (α := ℝ)]
  simp only [← term.eq_1]
  --> ⊢ ∑ x ∈ range (rowIndex G), term (bandDeg G) (rowIndex G + x) + … ≤ bandSum G
  grw [u, bandSum, ← sum_le_sum fun j hj => R j (lt_rows hG (mem_range.1 hj)), sum_le_sum (g := fun _ => U) fun j hj =>
    have hj := (mem_range.1 hj).trans_le l; (schur (j := 0) (band_has hG hj) hn.1 (by simp)).trans_eq (by rw [Nat.sub_zero, F j hj, ← F0]; /-> j : ℕ;  hj✝ : j ∈ range (rowIndex G);  hj : j < bandRows G  ⊢ weigh (bandDeg G) 0 (heat (rowCode (bandDeg G) (rowIndex G + 0))) / (4 * ↑(bandDeg G)) = U -/ exact u)]
  --> ⊢ ∑ i ∈ range (rowIndex G), U + 63 * (↑(rowIndex G) + 2 ^ 101) * U ≤ ↑(bandMul G) * ∑ i ∈ range (bandLen G), U
  simp only [sum_const, card_range, nsmul_eq_mul]
  --> ⊢ ↑(rowIndex G) * U + 63 * (↑(rowIndex G) + 2 ^ 101) * U ≤ ↑(bandMul G) * (↑(bandLen G) * U)
  grw [← mul_assoc (bandMul G : ℝ), mul_comm (bandMul G : ℝ), ← bandTime, bandTime_eq, ← h5]; /-> ⊢ ↑(rowIndex G) * U + 63 * (↑(rowIndex G) + 2 ^ 101) * U ≤ 64 * (↑(rowIndex G) + 2 ^ 101) * U -/ linarith

theorem rem_step (ht : t < Steps) (f : Fock) (hf : Nice f) : ∃ χ : Fock,
    HasSum (fun A => χ A * f A) (quadAt (t + 1) (fun A => stepSize t #A * rem t A) f) ∧ ∀ A, Ok A → rem (t + 1) A = rem t A - χ A :=
  ⟨_, Nice.quadAt (nice_rem t).mono hf _, fun A h => by rw [rem_succ, min_eq_left ht.le, op_early h ht]⟩

theorem early_le : Side * ∑ g ∈ range (2 * Steps), lagWeight g * earlyTerm g ≤ ∑ g ∈ range (2 * Steps), bandSum g :=
  (mul_sum ..).trans_le (sum_le_sum fun _ h => (mul_assoc ..).ge.trans (bandSum_early (mem_range.1 h)))

def nudge (t : ℕ) : Fock := fun A => stepSize 0 #A * rem t A

theorem nice_nudge (t : ℕ) : Nice (nudge t) := (nice_rem t).mono (by simp +contextual [nudge])

theorem moments (h : lowerSide = 0) (hi : i < Steps) (hj : j < Steps) :
    dot (rem i) (nudge j) = earlyTerm (i + j) ∧ form √(3 / 2) (nudge i) (nudge j) = earlyTerm (i + j) - earlyTerm (i + 1 + j) := by
  let D (a b) := dot (rem a) (nudge b)
  have C {t} (ht : t < Steps) : stepSize t = stepSize 0 := by ext; /-> ⊢ stepSize t x✝ = stepSize 0 x✝ -/ simp [stepSize, h, ht, ht.pos]
  have Q {a} (ha : a < Steps) (b) : form √(3 / 2) (nudge a) (nudge b) = D a b - D (a + 1) b := by
    have N := nice_nudge b
    --> N : Nice (nudge b)
    obtain ⟨f, k, e⟩ := rem_step ha _ N
    --> f : Fock
    --> k : HasSum (fun A => f A * nudge b A) (quadAt (a + 1) (fun A => stepSize a #A * rem a A) (nudge b))
    --> e : ∀ (A : Sites), Ok A → rem (a + 1) A = rem a A - f A
    rw [C ha, show quadAt _ = form √(3 / 2) by
      ext; simp only [quadAt, weaks, weak, show ∀ t b, tagPart t b = 1 from fun t b => by rw [tagPart, if_pos h], one_mul]; rfl] at k
    --> k : HasSum (fun A => f A * nudge b A) (form (√(3 / 2)) (fun A => stepSize 0 #A * rem a A) (nudge b))
    refine k.unique (((N.dot _ _).sub (N.dot _ _)).congr_fun fun A => ?_)
    --> A : Finset Site  ⊢ f A * nudge b A = rem a A * nudge b A - rem (a + 1) A * nudge b A
    rw [← sub_mul]
    --> ⊢ f A * nudge b A = (rem a A - rem (a + 1) A) * nudge b A
    exact mul_eq_mul_right_iff.2 (or_iff_not_imp_right.2 fun h => by rw [e A (N.ok h)]; /-> h : ¬nudge b A = 0  ⊢ f A = rem a A - (rem a A - f A) -/ ring)
  have S (a b) : D a b = D b a := tsum_congr fun A => by unfold nudge; /-> a b : ℕ;  A : Finset Site  ⊢ rem a A * (stepSize 0 #A * rem b A) = rem b A * (stepSize 0 #A * rem a A) -/ ring
  have K (a b k) (ha : a + k ≤ Steps) (hb : b + k ≤ Steps) : D (a + k) b = D a (b + k) := by
    induction k generalizing b with
    --> ha : a + 0 ≤ Steps;  hb : b + 0 ≤ Steps  ⊢ D (a + 0) b = D a (b + 0)
    | zero => rfl
    | succ k ih =>
      --> ih : ∀ (b : ℕ), a + k ≤ Steps → b + k ≤ Steps → D (a + k) b = D a (b + k);  ha : a + (k + 1) ≤ Steps
      --> hb : b + (k + 1) ≤ Steps  ⊢ D (a + (k + 1)) b = D a (b + (k + 1))
      rw [show b + (k + 1) = b + 1 + k by omega, ← ih _ (by omega) (by omega), ← add_assoc]
      --> ⊢ D (a + k + 1) b = D (a + k) (b + 1)
      linarith [Q (a := a + k) ha b, Q (a := b) (by omega) (a + k), S b (a + k), S (b + 1) (a + k), (isForm_form √(3 / 2)).comm (nudge b) (nudge (a + k))]
  have E {a} (ha : a ≤ Steps) : D a j = earlyTerm (a + j) := by
    rw [earlyTerm, C (by omega)]
    --> ⊢ D a j = dot (rem ((a + j + 1) / 2)) fun A => stepSize 0 #A * rem ((a + j) / 2) A
    change _ = D _ _
    --> ⊢ D a j = D ((a + j + 1) / 2) ((a + j) / 2)
    rcases le_total j a with l | l
    --> l : j ≤ a
    · convert K ((a + j + 1) / 2) j ((a - j) / 2) (by omega) (by omega) using 2 <;> omega
    --> l : a ≤ j
    · convert (K a ((a + j) / 2) ((j - a + 1) / 2) (by omega) (by omega)).symm using 2 <;> omega
  exact ⟨E hi.le, by rw [Q hi, E hi.le, E hi]⟩

theorem rest_upper (h : lowerSide = 0) : ∃ y, Nice y ∧ form √(3 / 2) y y - 2 * dot (rem 0) y ≤ ∑ g ∈ range BandCount, bandSum g := by
  have F := isForm_form √(3 / 2)
  --> F : IsForm (√(3 / 2)) (form √(3 / 2))
  let y (k) := ∑ t ∈ range Steps, mixData k t • nudge t
  have N (k t) : Nice (mixData k t • nudge t) := (nice_nudge t).mono
  have Y (k) : Nice (y k) := sum_induction _ _ (fun _ _ => Nice.add) .zero fun _ _ => N ..
  have Q (k) := (F.sum_left (Y k).test.adm fun t _ => (N k t).test.adm).trans
    (sum_congr (s₁ := range Steps) rfl fun s _ => F.sum_right (N k s).test.adm fun t _ => (N k t).test.adm)
  --> Q : ∀ (k : ℕ), form (√(3 / 2)) (∑ i ∈ range Steps, mixData k i • nudge i) (y k) = ∑ s ∈ range Steps, ∑ i ∈ range Steps, form (√(3 / 2)) (mixData k s • nudge s) (mixData k i • nudge i)
  have D : dot (rem 0) (y 0) = ∑ t ∈ range Steps, mixData 0 t * dot (rem 0) (nudge t) :=
    ((hasSum_sum fun t _ => ((nice_rem 0).dot _ _).mul_left _).congr_fun fun A => by simp [y, mul_sum, mul_left_comm]).tsum_eq
  refine ⟨_, Y 0, (le_add_of_nonneg_right (F.nonneg (y 1))).trans ?_⟩
  --> ⊢ form (√(3 / 2)) (y 0) (y 0) - 2 * dot (rem 0) (y 0) + form (√(3 / 2)) (y 1) (y 1) ≤ ∑ g ∈ range BandCount, bandSum g
  grw [towers_ok.2.2.2.2.resolve_left (· h), ← early_le]
  --> ⊢ … ≤ Side * ∑ g ∈ range (2 * Steps), lagWeight g * earlyTerm g
  rw [Q, Q, D, Side, if_pos h, sum_congr (s₁ := range (2 * Steps)) rfl fun g hg => by rw [lagWeight, if_neg (by grind), sum_mul], sum_comm (s := range (2 * Steps))]
  simp only [mul_sum, ← sum_sub_distrib, ← sum_add_distrib]
  refine sum_le_sum fun s hs => ?_
  --> s : ℕ;  hs : s ∈ range Steps
  --> ⊢ ∑ i ∈ range Steps, form (√(3 / 2)) (mixData 0 s • nudge s) (mixData 0 i • nudge i) - 2 * (mixData 0 s * dot (rem 0) (nudge s)) + ∑ i ∈ range Steps, form (√(3 / 2)) (mixData 1 s • nudge s) (mixData 1 i • nudge i) ≤ ∑ i ∈ range (2 * Steps), -1 * (((if s = i then 2 * mixData 0 s else 0) + ∑ t ∈ range Steps, ((if s + 1 + t = i then mixPair s t else 0) - if s + t = i then mixPair s t else 0)) * earlyTerm i)
  rw [mem_range] at hs
  --> hs : s < Steps
  simp only [← mul_sum, add_mul, sum_add_distrib, sum_mul]
  --> ⊢ … ≤ -1 * (∑ x ∈ range (2 * Steps), (if s = x then 2 * mixData 0 s else 0) * earlyTerm x + ∑ x ∈ range (2 * Steps), ∑ i ∈ range Steps, ((if s + 1 + i = x then mixPair s i else 0) - if s + i = x then mixPair s i else 0) * earlyTerm x)
  rw [sum_comm, sum_congr (f := fun _ => ∑ _ ∈ _, _) (g := fun t => -∑ k ∈ range 2, form √(3 / 2) (mixData k s • nudge s) (mixData k t • nudge t)) rfl fun t ht => ?_]
  --> ⊢ … ≤ -1 * (… + ∑ t ∈ range Steps, -∑ k ∈ range 2, form (√(3 / 2)) (mixData k s • nudge s) (mixData k t • nudge t))
  · simp [sum_range_succ, sum_add_distrib, moments h hs.pos hs, show s < 2 * Steps by omega]; /-> ⊢ ∑ x ∈ range Steps, form (√3 / √2) (mixData 0 s • nudge s) (mixData 0 x • nudge x) - 2 * (mixData 0 s * earlyTerm s) + ∑ x ∈ range Steps, form (√3 / √2) (mixData 1 s • nudge s) (mixData 1 x • nudge x) + 2 * mixData 0 s * earlyTerm s ≤ ∑ x ∈ range Steps, form (√3 / √2) (mixData 0 s • nudge s) (mixData 0 x • nudge x) + ∑ x ∈ range Steps, form (√3 / √2) (mixData 1 s • nudge s) (mixData 1 x • nudge x) -/ linarith
  --> t : ℕ;  ht : t ∈ range Steps
  --> ⊢ ∑ x ∈ range (2 * Steps), ((if s + 1 + t = x then mixPair s t else 0) - if s + t = x then mixPair s t else 0) * earlyTerm x = -∑ k ∈ range 2, form (√(3 / 2)) (mixData k s • nudge s) (mixData k t • nudge t)
  rw [mem_range] at ht
  --> ht : t < Steps
  simp [-sqrt_div, -sqrt_div', sum_range_succ, sub_mul, F.smul_left, F.smul_right, moments h hs ht, show s + 1 + t < 2 * Steps ∧ s + t < 2 * Steps by omega, mixPair]; /-> ⊢ (mixData 0 s * mixData 0 t + mixData 1 s * mixData 1 t) * earlyTerm (s + 1 + t) - (mixData 0 s * mixData 0 t + mixData 1 s * mixData 1 t) * earlyTerm (s + t) = -(mixData 1 s * (mixData 1 t * (earlyTerm (s + t) - earlyTerm (s + 1 + t)))) + -(mixData 0 s * (mixData 0 t * (earlyTerm (s + t) - earlyTerm (s + 1 + t)))) -/ ring

theorem rest_lower (h : lowerSide ≠ 0) (hf : Nice f) : 2 * dot (rem 0) f - quad f f ≤ ∑ g ∈ range BandCount, bandSum g := by
  obtain ⟨y, hy, I⟩ := iterate quadAt isForm_quadAt (fun t _ => quadAt_succ t) rem _ (fun t => (nice_rem t).mono) Steps fun _ => rem_step
  --> y : Fock;  hy : Nice y
  --> I : ∀ (g : Fock), Nice g → 2 * dot (rem 0) (y + g) - quadAt 0 (y + g) (y + g) ≤ (∑ i ∈ range (2 * Steps), dot (rem ((i + 1) / 2)) fun A => stepSize (i / 2) #A * rem (i / 2) A) + (2 * dot (rem Steps) g - quadAt Steps g g)
  replace hf : ∃ g, y + g = f ∧ Nice g := ⟨-y + f, by simp, .add hy.mono hf⟩
  obtain ⟨f, rfl, hf⟩ := hf
  --> hf : Nice f  ⊢ 2 * dot (rem 0) (y + f) - quad (y + f) (y + f) ≤ ∑ g ∈ range BandCount, bandSum g
  have S : ∑ n ∈ Ico 2 10, _ = ∑ g ∈ range BandCount, _ - _ := sum_Ico_sub (fun n => ∑ g ∈ range (towerStart n), bandSum g) (by simp)
  --> S : ∑ n ∈ Ico 2 10, (∑ g ∈ range (towerStart (n + 1)), bandSum g - ∑ g ∈ range (towerStart n), bandSum g) = ∑ g ∈ range BandCount, bandSum g - ∑ g ∈ range (towerStart 2), bandSum g
  have E := early_le
  --> E : Side * ∑ g ∈ range (2 * Steps), lagWeight g * earlyTerm g ≤ ∑ g ∈ range (2 * Steps), bandSum g
  simp only [side_lower h, lagWeight, ne_eq, h, not_false_eq_true, true_or, if_true, one_mul] at E
  --> E : ∑ x ∈ range (2 * Steps), earlyTerm x ≤ ∑ g ∈ range (2 * Steps), bandSum g
  refine (I f hf).trans ((add_le_add E le_rfl).trans ?_)
  --> ⊢ ∑ g ∈ range (2 * Steps), bandSum g + (2 * dot (rem Steps) f - quadAt Steps f f) ≤ ∑ g ∈ range BandCount, bandSum g
  grw [ ← le_sub_iff_add_le', ← towers_ok.2.1, ← S, ← stir_le_quadAt,
    ← sum_le_hasSum (Ico 2 10) (fun _ _ => (isForm_stir _).nonneg _) (hasSum_stir_degPart hf.test.adm hf.test.adm),
    show dot (rem Steps) f = ∑ n ∈ Ico 2 10, dot (lazy n 0) (degPart f n) from ((hasSum_sum fun n _ => (nice_lazy n 0).dot _ _).congr_fun fun A => ?_).tsum_eq,
    mul_sum, ← sum_sub_distrib]
  --> ⊢ ∑ x ∈ Ico 2 10, (2 * dot (lazy x 0) (degPart f x) - stir (√(3 / 2)) (degPart f x) (degPart f x)) ≤ ∑ n ∈ Ico 2 10, (∑ g ∈ range (towerStart (n + 1)), bandSum g - ∑ g ∈ range (towerStart n), bandSum g)
  · refine sum_le_sum fun n hn => ?_
    --> n : ℕ;  hn : n ∈ Ico 2 10
    --> ⊢ 2 * dot (lazy n 0) (degPart f n) - stir (√(3 / 2)) (degPart f n) (degPart f n) ≤ … - …
    rw [mem_Ico] at hn
    --> hn : 2 ≤ n ∧ n < 10
    exact (le_tower h hn (hf.mono (by simp +contextual [degPart]))).trans_eq (sum_Ico_eq_sub _ (bandDeg_ok n hn.2).1)
  --> A : Finset Site  ⊢ rem Steps A * f A = ∑ i ∈ Ico 2 10, lazy i 0 A * degPart f i A
  by_cases e : f A = 0
  --> e : f A = 0
  · simp [degPart, e]
  --> e : ¬f A = 0
  · simp [lazy, degPart, (hf.ok e).2.1, Nat.lt_succ_of_le (hf.ok e).2.2]

end

end W.Est
end

section -- W.Far
/-! # The residual is negligible beyond `reach` -/

namespace W.Est

open Finset SD Numerics Real

set_option maxHeartbeats 200000

variable {A : Sites} {g φ : Fock} {D R d i j k m u : ℕ} {ε Q : ℝ}

theorem le_exp_of (n : ℕ) (h : ε ≤ 2 ^ n := by norm_num) : ε ≤ exp n := by grw [h, ← exp_one_pow, ← exp_one_gt_two]

theorem sum_decay (s : Finset Site) : ∑ A ∈ s.powerset, ∏ z ∈ A, exp (-43 - |(z.1 : ℝ)| / 2 ^ 40) * exp (-43 - |(z.2 : ℝ)| / 2 ^ 40) ≤ exp 1 := by
  have q : exp (-(1 / 2 ^ 40)) ≤ 1 - 1 / 2 ^ 41 := by grw [exp_neg, ← add_one_le_exp]; /-> ⊢ (1 / 2 ^ 40 + 1)⁻¹ ≤ 1 - 1 / 2 ^ 41 -/ norm_num
  obtain ⟨a, h, l⟩ : ∃ a, HasSum (fun n : ℕ => exp (-43 - n / 2 ^ 40)) a ∧ a ≤ 1 / 2 := by
    refine ⟨_, ((hasSum_geometric_of_lt_one (exp_nonneg _) (q.trans_lt (by norm_num))).mul_left (exp (-43))).congr_fun fun n => ?_, ?_⟩
    --> n : ℕ  ⊢ rexp (-43 - ↑n / 2 ^ 40) = rexp (-43) * rexp (-(1 / 2 ^ 40)) ^ n
    · rw [← exp_nat_mul, ← exp_add]; /-> ⊢ rexp (-43 - ↑n / 2 ^ 40) = rexp (-43 + ↑n * -(1 / 2 ^ 40)) -/ ring_nf
    --> ⊢ rexp (-43) * (1 - rexp (-(1 / 2 ^ 40)))⁻¹ ≤ 1 / 2
    · grw [q, exp_neg, ← show 2 ^ 43 ≤ exp 43 from le_exp_of 43]; /-> ⊢ (2 ^ 43)⁻¹ * (1 - (1 - 1 / 2 ^ 41))⁻¹ ≤ 1 / 2 -/ norm_num
  have H := HasSum.of_nat_of_neg (f := fun x => exp (-43 - |(x : ℝ)| / 2 ^ 40)) (by simpa using h) (by simpa using h)
  --> H : HasSum (fun x => rexp (-43 - |↑x| / 2 ^ 40)) (a + a - rexp (-43 - |↑0| / 2 ^ 40))
  have := H.nonneg fun _ => exp_nonneg _
  --> this : 0 ≤ a + a - rexp (-43 - |↑0| / 2 ^ 40)
  grw [← prod_one_add, prod_one_add_le_exp_sum _ fun _ => by positivity, sum_le_hasSum s (fun _ _ => by positivity) (Basis.hasSum_mul H H)]
  --> ⊢ rexp ((a + a - rexp (-43 - |↑0| / 2 ^ 40)) * (a + a - rexp (-43 - |↑0| / 2 ^ 40))) ≤ rexp 1
  exact exp_le_exp.2 (mul_le_one₀ (by grw [← exp_nonneg]; linarith) this (by grw [← exp_nonneg]; /-> ⊢ a + a - 0 ≤ 1 -/ linarith))

variable [Checked]

theorem tm_decay (hk : k < 10) (hj : j < 128) : |tm k D j| ≤ (2 ^ 28 + 1) ^ j * exp (-(D / 2 ^ 28)) := by
  induction D generalizing j with
  --> ⊢ |tm k 0 j| ≤ (2 ^ 28 + 1) ^ j * rexp (-(↑0 / 2 ^ 28))
  | zero => simpa using abs_tm_le.trans (one_le_pow₀ (by norm_num))
  | succ D ih =>
    --> ih : ∀ {j : ℕ}, j < 128 → |tm k D j| ≤ (2 ^ 28 + 1) ^ j * rexp (-(↑D / 2 ^ 28))
    --> ⊢ |tm k (D + 1) j| ≤ (2 ^ 28 + 1) ^ j * rexp (-(↑(D + 1) / 2 ^ 28))
    grw [tm, abs_sum_le_sum_abs, sum_range_succ, sum_le_sum fun i hi => by grw [abs_mul, abs_Shift_le, mul_one, ih ((mem_range.1 hi).trans hj)],
      ← sum_mul, geom_sum_eq (by norm_num), abs_mul, ih hj, show Shift k j j = Pole k j by simp [Shift], pole_le k hk j hj, Nat.cast_succ,
      add_div, neg_add, exp_add, ← add_one_le_exp (-(1 / _))]
    --> ⊢ ((2 ^ 28 + 1) ^ j - 1) / (2 ^ 28 + 1 - 1) * rexp (-(↑D / 2 ^ 28)) + (2 ^ 28 + 1) ^ j * rexp (-(↑D / 2 ^ 28)) * (1 - 1 / 134217728) ≤ (2 ^ 28 + 1) ^ j * (rexp (-(↑D / 2 ^ 28)) * (-(1 / 2 ^ 28) + 1))
    linarith [exp_pos (-(D / 2 ^ 28))]

theorem pos_le (s : Slot) (X a : Word) (l : Leg) : |s.pos X a| ≤ |tm (l / 2) (s.move X l) (a l)| := by
  unfold Slot.pos
  --> ⊢ |if s.Ok X then psi (s.move X) a else 0| ≤ |tm (↑l / 2) (s.move X l) (a l)|
  split
  --> h✝ : s.Ok X  ⊢ |psi (s.move X) a| ≤ |tm (↑l / 2) (s.move X l) (a l)|
  · grw [psi, abs_prod, Fintype.prod_eq_mul_prod_compl l, prod_le_one (fun _ _ => abs_nonneg _) fun _ _ => abs_tm_le, mul_one]
  --> h✝ : ¬s.Ok X  ⊢ |0| ≤ |tm (↑l / 2) (s.move X l) (a l)|
  · simp

theorem pos_le_one (s : Slot) (X a : Word) : |s.pos X a| ≤ 1 := (pos_le s X a 0).trans abs_tm_le

theorem pos_decay (s : Slot) (X : Word) (l : Leg) : |s.pos X (viewWord d u i)| ≤ exp (4097 - X l / 2 ^ 28) := by
  have h : viewWord d u i l < 128 := by unfold viewWord; /-> ⊢ (if viewSide d u % 2 = 0 then ordWord (viewSide d u / 2) i else (ordWord (viewSide d u / 2) i).mirror) l < 128 -/ split <;> apply decode_lt
  grw [pos_le s X _ l, tm_decay (by omega) h, le_exp_of (ε := 2 ^ 28 + 1) 32, ← exp_nat_mul, ← exp_add, exp_le_exp, h,
    show X l ≤ s.move X l + 1 by unfold Slot.move; /-> ⊢ X l ≤ ((X l - if s.Lowers l then 1 else 0) + if s.Raises l then 1 else 0) + 1 -/ split <;> omega]
  --> ⊢ ↑128 * ↑32 + -(↑(s.move X l) / 2 ^ 28) ≤ 4097 - ↑(s.move X l + 1) / 2 ^ 28
  push_cast; /-> ⊢ 128 * 32 + -(↑(s.move X l) / 2 ^ 28) ≤ 4097 - (↑(s.move X l) + 1) / 2 ^ 28 -/ linarith

theorem hamPart_le (h : ∀ (s t : Slot) u i j, |s.pos (len 0 A) (viewWord 0 u i)| * |t.pos (len 1 A) (viewWord 1 u j)| ≤ ε) :
    |hamPart m A| ≤ 2 ^ 150 * ε := by
  have : 0 ≤ ε := le_trans (by positivity) (h .id .id 0 0 0)
  have S {f : ℕ → ℝ} {c : ℝ} {n N : ℕ} (l : n ≤ N) (h : ∀ i, |f i| ≤ c) : |∑ i ∈ range n, f i| ≤ N * c := by
    have := (abs_nonneg _).trans (h 0)
    --> this : 0 ≤ c
    grw [abs_sum_le_sum_abs, sum_le_card_nsmul _ _ _ fun i _ => h i, card_range, nsmul_eq_mul, l]
  have h1 (b i j : ℕ) : |(entry b i j : ℝ)| ≤ 2 ^ 64 := by
    have := @rowVal_lt j (blockRow b i)
    --> this : rowVal (blockRow b i) j < 2 ^ 64
    exact_mod_cast (by rw [entry, abs_le]; omega : |entry b i j| ≤ 2 ^ 64)
  have h2 (k) : |weightOf (k % 256)| ≤ 99 := by
    have : ((k % 256 : ℕ) : ℝ) < 256 := mod_cast k.mod_lt (by simp)
    rw [weightOf, abs_le]
    --> ⊢ (-99 ≤ if k % 256 = 1 then √(6 / 25) else if k % 256 = 2 then -√(6 / 25) else (↑(k % 256) - 16) / 5) ∧ (if k % 256 = 1 then √(6 / 25) else if k % 256 = 2 then -√(6 / 25) else (↑(k % 256) - 16) / 5) ≤ 99
    split_ifs <;> constructor <;> linarith [sqrt_nonneg (6 / 25), @sqrt_le_one (6 / 25) |>.2 (by norm_num), (k % 256).cast_nonneg (α := ℝ)]
  have P (u) (s t : Slot) : |(view u).pair (s.pos (len 0 A)) (t.pos (len 1 A))| ≤ 2 ^ 110 * ε := by
    grw [view_pair, abs_mul, abs_viewUnit, UnitOf_le]
    --> ⊢ 1 * |∑ i ∈ range (viewLen 0 u), s.pos (len 0 A) (viewWord 0 u i) * ∑ j ∈ range (viewLen 1 u), ↑(entry (u / 4) i j) * t.pos (len 1 A) (viewWord 1 u j)| ≤ 2 ^ 110 * ε
    simp only [mul_sum, viewLen]
    --> ⊢ 1 * |∑ i ∈ range (ordLen (viewSide 0 u / 2)), ∑ i_1 ∈ range (ordLen (viewSide 1 u / 2)), s.pos (len 0 A) (viewWord 0 u i) * (↑(entry (u / 4) i i_1) * t.pos (len 1 A) (viewWord 1 u i_1))| ≤ 2 ^ 110 * ε
    grw [S (ordLen_lt _).le fun i => S (ordLen_lt _).le fun j => by grw [mul_left_comm, abs_mul, abs_mul, h, h1]]
    --> ⊢ 1 * (↑262144 * (↑262144 * (2 ^ 64 * ε))) ≤ 2 ^ 110 * ε
    push_cast; /-> ⊢ 1 * (262144 * (262144 * (2 ^ 64 * ε))) ≤ 2 ^ 110 * ε -/ linarith
  unfold hamPart
  --> ⊢ |if 0 ∉ A ∧ #A ≤ 9 then full (links m (pat A)) (len 0 A) (len 1 A) else 0| ≤ 2 ^ 150 * ε
  split
  --> h✝ : 0 ∉ A ∧ #A ≤ 9  ⊢ |full (links m (pat A)) (len 0 A) (len 1 A)| ≤ 2 ^ 150 * ε
  · rw [full, links, linkWords, List.map_map, List.map_map]
    --> ⊢ |(List.map (((fun k => k.weight * k.src.pair (k.x.pos (len 0 A)) (k.y.pos (len 1 A))) ∘ link) ∘ nodeLink m (code 0 (pat A)) (code 1 (pat A))) (List.range (nodeCount m (code 0 (pat A)) (code 1 (pat A))))).sum| ≤ 2 ^ 150 * ε
    exact (S (nodeCount_le ..) fun _ => (abs_mul ..).trans_le (mul_le_mul (h2 _) (P ..) (abs_nonneg _) (by simp))).trans (by push_cast; /-> ⊢ 110 * (99 * (2 ^ 110 * ε)) ≤ 2 ^ 150 * ε -/ linarith)
  --> h✝ : ¬(0 ∉ A ∧ #A ≤ 9)  ⊢ |0| ≤ 2 ^ 150 * ε
  · simpa

theorem hamPart_sq_le : hamPart m A ^ 2 ≤ 2 ^ 400 := by
  grw [← sq_abs, hamPart_le fun _ _ _ _ _ => by grw [pos_le_one, pos_le_one], mul_one, mul_one, ← pow_mul]
  --> ⊢ 2 ^ (150 * 2) ≤ 2 ^ 400
  exact pow_le_pow_right₀ one_le_two (by simp)

theorem hamPart_decay (h : Ok A) : ∃ r, Inside A r ∧ ∀ m, |hamPart m A| ≤ exp (4300 - r / 2 ^ 33) := by
  obtain ⟨⟨d, l⟩, H⟩ := Finite.exists_max fun p : Fin 2 × Leg => len p.1 A p.2
  --> d : Fin 2;  l : Leg;  H : ∀ (x : Fin 2 × Leg), len (↑x.1) A x.2 ≤ len (↑(d, l).1) A (d, l).2
  refine ⟨3 + 20 * len d A l, fun z hz => ?_, fun m => ?_⟩
  --> z : Site;  hz : z ∈ A  ⊢ size z ≤ 3 + 20 * len (↑d) A l
  · rw [← stretch_pat h.2.2] at hz
    --> hz : z ∈ stretch (pat A) (len 0 A) (len 1 A)
    obtain ⟨z, -, rfl⟩ := mem_image.1 hz
    --> z : ℤ × ℤ
    --> hz : Prod.map (expand (len 0 A)) (expand (len 1 A)) z ∈ stretch (pat A) (len 0 A) (len 1 A)
    --> ⊢ size (Prod.map (expand (len 0 A)) (expand (len 1 A)) z) ≤ 3 + 20 * len (↑d) A l
    have (e : Fin 2) (x) := (Node.expand_bound (len e A) x).trans (add_le_add le_rfl (sum_le_card_nsmul _ _ _ fun l _ => H (e, l)))
    --> this : ∀ (e : Fin 2) (x : ℤ), (expand (len (↑e) A) x).natAbs ≤ 3 + #univ • len (↑(d, l).1) A (d, l).2
    exact max_le (this 0 _) (this 1 _)
  --> m : ℕ  ⊢ |hamPart m A| ≤ rexp (4300 - ↑(3 + 20 * len (↑d) A l) / 2 ^ 33)
  grw [hamPart_le (ε := exp (4097 - len d A l / 2 ^ 28)), le_exp_of 150 le_rfl, ← exp_add, exp_le_exp]
  --> ⊢ ↑150 + (4097 - ↑(len (↑d) A l) / 2 ^ 28) ≤ 4300 - ↑(3 + 20 * len (↑d) A l) / 2 ^ 33
  · push_cast; /-> ⊢ 150 + (4097 - ↑(len (↑d) A l) / 2 ^ 28) ≤ 4300 - (3 + 20 * ↑(len (↑d) A l)) / 2 ^ 33 -/ linarith [(len d A l).cast_nonneg (α := ℝ)]
  --> ⊢ ∀ (s t : Slot) (u i j : ℕ), |s.pos (len 0 A) (viewWord 0 u i)| * |t.pos (len 1 A) (viewWord 1 u j)| ≤ rexp (4097 - ↑(len (↑d) A l) / 2 ^ 28)
  intros
  --> s✝ t✝ : Slot  ⊢ |s✝.pos (len 0 A) (viewWord 0 u✝ i✝)| * |t✝.pos (len 1 A) (viewWord 1 u✝ j✝)| ≤ …
  fin_cases d
  --> H : ∀ (x : Fin 2 × Leg), len (↑x.1) A x.2 ≤ len (↑((fun i => i) ⟨0, ⋯⟩, l).1) A ((fun i => i) ⟨0, ⋯⟩, l).2
  --> ⊢ … ≤ rexp (4097 - ↑(len (↑((fun i => i) ⟨0, ⋯⟩)) A l) / 2 ^ 28)
  · grw [pos_decay _ (len 0 A) l, pos_le_one, mul_one]
  --> H : ∀ (x : Fin 2 × Leg), len (↑x.1) A x.2 ≤ len (↑((fun i => i) ⟨1, ⋯⟩, l).1) A ((fun i => i) ⟨1, ⋯⟩, l).2
  --> ⊢ … ≤ rexp (4097 - ↑(len (↑((fun i => i) ⟨1, ⋯⟩)) A l) / 2 ^ 28)
  · grw [pos_decay _ (len 1 A) l, pos_le_one, one_mul]

theorem far_le (h : Nice g) (H : ∀ A, Ok A → φ A = 0 ∨ φ A = hamPart 0 A + hamPart 1 A ∧ ∀ r, Inside A r → R ≤ r) :
    |dot φ g| ≤ √(stir √(3 / 2) g g) * exp (5300 - R / 2 ^ 35 + 1) := by
  obtain ⟨n, hn⟩ := h.test
  --> n : ℕ;  hn : Supp (Problem.box n) g
  grw [dot, tsum_eq_sum fun A hA => by rw [hn.eq_zero hA, mul_zero], abs_sum_le_sum_abs, exp_add, ← sum_decay (Problem.box n), mul_sum, mul_sum]
  --> ⊢ ∑ i ∈ (Problem.box n).powerset, |φ i * g i| ≤ ∑ i ∈ (Problem.box n).powerset, √(stir (√(3 / 2)) g g) * (rexp (5300 - ↑R / 2 ^ 35) * ∏ z ∈ i, rexp (-43 - |↑z.1| / 2 ^ 40) * rexp (-43 - |↑z.2| / 2 ^ 40))
  refine sum_le_sum fun A _ => ?_
  --> A : Finset Site;  x✝ : A ∈ (Problem.box n).powerset
  --> ⊢ |φ A * g A| ≤ √(stir (√(3 / 2)) g g) * (rexp (5300 - ↑R / 2 ^ 35) * ∏ z ∈ A, …)
  by_cases e : g A = 0
  --> e : g A = 0
  · rw [e, mul_zero, abs_zero]; /-> ⊢ 0 ≤ √(stir (√(3 / 2)) g g) * (rexp (5300 - ↑R / 2 ^ 35) * ∏ z ∈ A, rexp (-43 - |↑z.1| / 2 ^ 40) * rexp (-43 - |↑z.2| / 2 ^ 40)) -/ positivity
  --> e : ¬g A = 0
  have ok := h.ok e
  --> ok : Ok A
  obtain e | ⟨e, H⟩ := H A ok
  --> e : φ A = 0
  · rw [e, zero_mul, abs_zero]; positivity
  --> e : φ A = hamPart 0 A + hamPart 1 A;  H : ∀ (r : ℕ), Inside A r → R ≤ r
  obtain ⟨r, I, D⟩ := hamPart_decay ok
  --> r : ℕ;  I : Inside A r;  D : ∀ (m : ℕ), |hamPart m A| ≤ rexp (4300 - ↑r / 2 ^ 33)
  have := r.cast_nonneg (α := ℝ)
  --> this : 0 ≤ ↑r
  have : 16 + spread A ≤ exp (100 : ℕ) * (exp (r / 2 ^ 35) * exp (r / 2 ^ 35)) / 2 := by
    grw [I.spread_le ok, ← le_exp_of 100 le_rfl, ← add_one_le_exp, ← add_one_le_exp]; /-> ⊢ 16 + 18 * ↑r ^ 2 ≤ 2 ^ 100 * ((↑r / 2 ^ 35 + 1) * (↑r / 2 ^ 35 + 1)) / 2 -/ linarith [sq_nonneg (r : ℝ)]
  grw [e, abs_mul, abs_add_le, D, D, h.abs_le, this, mul_left_comm, ← prod_le_prod (f := fun _ => exp (-(86 + r / 2 ^ 39))) (fun _ _ => exp_nonneg _)
    fun z hz => by rw [← exp_add, exp_le_exp]; linarith [I.abs_le hz], prod_const, ← exp_nat_mul, mul_neg, ok.2.2]
  --> ⊢ √(stir (√(3 / 2)) g g) * ((rexp (4300 - ↑r / 2 ^ 33) + rexp (4300 - ↑r / 2 ^ 33)) * (rexp ↑100 * (rexp (↑r / 2 ^ 35) * rexp (↑r / 2 ^ 35)) / 2)) ≤ √(stir (√(3 / 2)) g g) * (rexp (5300 - ↑R / 2 ^ 35) * rexp (-(↑9 * (86 + ↑r / 2 ^ 39))))
  gcongr _ * ?_
  --> ⊢ … * … ≤ rexp (5300 - ↑R / 2 ^ 35) * rexp (-(↑9 * (86 + ↑r / 2 ^ 39)))
  rw [← mul_two, mul_assoc, mul_div_cancel₀ _ two_ne_zero]
  --> ⊢ rexp (4300 - ↑r / 2 ^ 33) * (rexp ↑100 * …) ≤ …
  simp only [← exp_add, exp_le_exp]
  --> ⊢ 4300 - ↑r / 2 ^ 33 + (↑100 + (↑r / 2 ^ 35 + ↑r / 2 ^ 35)) ≤ 5300 - ↑R / 2 ^ 35 + -(↑9 * (86 + ↑r / 2 ^ 39))
  grw [H r I]; push_cast; /-> ⊢ 4300 - ↑r / 2 ^ 33 + (100 + (↑r / 2 ^ 35 + ↑r / 2 ^ 35)) ≤ 5300 - ↑r / 2 ^ 35 + -(9 * (86 + ↑r / 2 ^ 39)) -/ linarith

theorem near_res (h : Nice g) (hQ : stir √(3 / 2) g g ≤ Q) :
    |max (2 * dot (rem 0) g - Q) 0 - max (2 * res √(3 / 2) e1 trial (-g) - Q) 0| ≤ 1e-30 := by
  have h1 := far_le (φ := rem 0) (R := 0) h fun A _ => by rw [rem_zero]; /-> A : Sites;  x✝ : Ok A  ⊢ (if A ∈ zone reach then hamPart 0 A + hamPart 1 A else 0) = 0 ∨ (if A ∈ zone reach then hamPart 0 A + hamPart 1 A else 0) = hamPart 0 A + hamPart 1 A ∧ ∀ (r : ℕ), Inside A r → 0 ≤ r -/ split <;> simp
  --> h1 : |dot (rem 0) g| ≤ √(stir (√(3 / 2)) g g) * rexp (5300 - ↑0 / 2 ^ 35 + 1)
  have h2 := far_le (φ := hamPart 0 + hamPart 1 - rem 0) (R := reach) h fun A ok => by
    --> A : Sites;  ok : Ok A
    --> ⊢ (hamPart 0 + hamPart 1 - rem 0) A = 0 ∨ (hamPart 0 + hamPart 1 - rem 0) A = hamPart 0 A + hamPart 1 A ∧ ∀ (r : ℕ), Inside A r → reach ≤ r
    by_cases k : A ∈ zone reach
    --> k : A ∈ zone reach
    exacts [by simp [rem_zero, k], .inr ⟨by simp [rem_zero, k], fun r I => le_of_not_ge fun l => k (mem_zone.2 ⟨I.mono l, ok⟩)⟩]
  --> h2 : |dot (hamPart 0 + hamPart 1 - rem 0) g| ≤ √(stir (√(3 / 2)) g g) * rexp (5300 - ↑reach / 2 ^ 35 + 1)
  have e : res √(3 / 2) e1 trial (-g) = dot (rem 0) g + dot (hamPart 0 + hamPart 1 - rem 0) g := by
    refine (hasSum_resid adm_trial h.test.adm.neg).unique (((h.dot _ _).add (h.dot _ _)).congr_fun fun A => ?_)
    --> A : Finset Site
    --> ⊢ wt √(3 / 2) ^ #A * (resid (√(3 / 2)) e1 trial A * (-g) A) = rem 0 A * g A + (hamPart 0 + hamPart 1 - rem 0) A * g A
    rw [wt_one, resid, ← hamPart_add, ← add_mul]
    --> ⊢ 1 ^ #A * ((src (√(3 / 2)) e1 A - (hamPart 0 A + hamPart 1 A)) * (-g) A) = (rem 0 A + (hamPart 0 + hamPart 1 - rem 0) A) * g A
    by_cases e : g A = 0
    --> e : g A = 0
    · simp [e]
    --> e : ¬g A = 0
    · simp [src, show ∀ z, A ≠ {z} from fun z k => by simpa [k] using (h.ok e).2.1, -neg_add_rev]
  have p : exp (5300 - (0 : ℕ) / 2 ^ 35 + 1) * exp (5300 - reach / 2 ^ 35 + 1) * 2 ^ 110 ≤ 1 := by
    grw [le_exp_of 110 le_rfl, ← exp_add, ← exp_add, reach_def]; /-> ⊢ rexp (5300 - ↑0 / 2 ^ 35 + 1 + (5300 - ↑(2 ^ 49) / 2 ^ 35 + 1) + ↑110) ≤ 1 -/ norm_num
  have q : exp (5300 - reach / 2 ^ 35 + 1) ≤ exp (5300 - (0 : ℕ) / 2 ^ 35 + 1) := by grw [← reach.zero_le]
  have t := exp_pos (5300 - reach / 2 ^ 35 + 1)
  --> t : 0 < rexp (5300 - ↑reach / 2 ^ 35 + 1)
  have s := sqrt_nonneg (stir √(3 / 2) g g)
  --> s : 0 ≤ √(stir (√(3 / 2)) g g)
  rw [← mul_self_sqrt ((isForm_stir _).nonneg g)] at hQ
  --> hQ : √(stir (√(3 / 2)) g g) * √(stir (√(3 / 2)) g g) ≤ Q
  generalize √(stir ..) = x, exp (_ - reach / _ + 1) = t, exp (_ - Nat.cast 0 / _ + 1) = b at *
  --> x b : ℝ;  hQ : x * x ≤ Q;  h1 : |dot (rem 0) g| ≤ x * b
  --> h2 : |dot (hamPart 0 + hamPart 1 - rem 0) g| ≤ x * t✝;  p : b * t✝ * 2 ^ 110 ≤ 1;  q : t✝ ≤ b
  --> t : 0 < t✝;  s : 0 ≤ x
  rcases le_total x (4 * b) with l | l
  --> l : x ≤ 4 * b
  · grw [l] at h2
    --> h2 : |dot (hamPart 0 + hamPart 1 - rem 0) g| ≤ 4 * b * t✝
    grw [abs_max_sub_max_le_abs, abs_le]
    --> ⊢ -1e-30 ≤ 2 * dot (rem 0) g - Q - … ∧ 2 * dot (rem 0) g - Q - (2 * res (√(3 / 2)) e1 trial (-g) - Q) ≤ 1e-30
    constructor <;> linarith [abs_le.1 h2]
  --> l : 4 * b ≤ x
  · grw [q] at h2
    --> h2 : |dot (hamPart 0 + hamPart 1 - rem 0) g| ≤ x * b
    rw [max_eq_right, max_eq_right, sub_self, abs_zero] <;> linarith [abs_le.1 h1, abs_le.1 h2, mul_le_mul_of_nonneg_left l s]

end W.Est
end

section -- W.Est
/-! # The estimator of `± ⟨r, H⁻¹ r⟩` -/

namespace W

open Finset Numerics SD Pr

set_option maxHeartbeats 200000

instance (j m u e c0 c1 c2 c3 c4 c5 c6 c7 c8 : ℕ) : Simple (estTicket · j m u e c0 c1 c2 c3 c4 c5 c6 c7 c8) := by unfold estTicket lagTest; simple

instance (j m e c0 c1 c2 c3 c4 c5 c6 c7 c8 : ℕ) : Simple (estValue · j m e c0 c1 c2 c3 c4 c5 c6 c7 c8) := by unfold estValue estTickets; /-> ⊢ Simple fun x => if ∑ i ∈ range 9, (max (wordDist (confWord i c0 c1 c2 c3 c4 c5 c6 c7 c8) 0) (wordDist (confWord i c0 c1 c2 c3 c4 c5 c6 c7 c8) 2) - 1073741824) = 0 then (∑ k ∈ range (levelReps j), estTicket (part x k) j m (k * 1099511627776 + randint x k 1099511627776) e c0 c1 c2 c3 c4 c5 c6 c7 c8) / ↑(levelReps j) else 2 ^ 400 -/ simple

/-- `R m` is mode `m` of the residual, and `K` is at most what the starts are worth. -/
def Worth (R : ℕ → Fock) (K : ℝ) : Prop := ∃ (V : ℕ → ℕ → Fock) (s : Finset (Finset Site)),
  (∀ A ∈ s, 0 ∉ A ∧ 2 ≤ #A ∧ #A ≤ 9) ∧ (∀ j m, ∀ A ∉ s, V j m A = 0) ∧ (∀ j m A, V j m A ≤ R m A ^ 2) ∧
  (∀ c A, Conf c A → 2 ≤ #A → ∀ m < 2, ∀ j ∈ levels #A, ∀ e, ((∀ i, c i < 2 ^ 64) → e < 2 ^ 48 ∧ |R m A - evalMid e| ≤ evalRad e) →
    V j m A ≤ val (estValue · j m e (c 0) (c 1) (c 2) (c 3) (c 4) (c 5) (c 6) (c 7) (c 8)) (R m A ^ 2)) ∧
  ∃ F : Fock, (∀ g A, F (image (reflect g) A) = F A) ∧ (∀ A ∉ s, F A = 0) ∧ K ≤ ∑ A ∈ s, F A ∧
    ∀ A ∈ s, F A ≤ ∑ m ∈ range 2, ∑ j ∈ levels #A, startWeight j m A * V j m A

namespace Est

open Real

noncomputable section

variable {A : Sites} {c : Fin 9 → ℕ} {e g j m u x : ℕ}

def bandPart (g m : ℕ) (A : Sites) : ℝ := bandMul g * ∑ x ∈ range (bandLen g), (rowGain g (rowIndex g + x) 0 m A + rowGain g (rowIndex g + x) 1 m A)

def stake (j g m : ℕ) (A : Sites) : ℝ := ticketMass j g * expStep (modeLog #A m + total (levelLog j) A)

def lagPart (j g i e m : ℕ) (A : Sites) : ℝ := 2 * bandTime g * rowGain g i e m A / stake j g m A

def tickets (j g : ℕ) : ℕ := if bandLevel (levelDeg j) g = j then ticketLen (levelDeg j) g else 0

def levelPart (j m : ℕ) (A : Sites) : ℝ := (∑ g ∈ range BandCount, tickets j g * (bandPart g m A / stake j g m A)) / (levelReps j * 1099511627776 : ℕ)

theorem ticketAt_eq (j g : ℕ) : ticketAt j g = ∑ g ∈ range g, tickets j g := by
  induction g <;> rw [ticketAt] <;> simp [sum_range_succ, tickets, *]

theorem lagPart_eq (j g i e m : ℕ) (A : Sites) : let l := expStep (endLog (bandDeg g) m A)
    lagPart j g i e m A = app (fwd (time g i e) 0) A (fun w =>
      test g i (time g i e) (time g i (1 - e)) (obs (bandDeg g) m A) (bandTime g / stake j g m A * l * w)) / l ^ 2 ∨ stake j g m A < 0 := by
  refine or_iff_not_imp_right.2 fun h => ?_
  --> h : ¬stake j g m A < 0
  --> ⊢ lagPart j g i e m A = (app (fwd (time g i e) 0) A fun w => test g i (time g i e) (time g i (1 - e)) (obs (bandDeg g) m A) (bandTime g / stake j g m A * expStep (endLog (bandDeg g) m A) * w)) / expStep (endLog (bandDeg g) m A) ^ 2
  have := expStep_pos (endLog (bandDeg g) m A)
  --> this : 0 < expStep (endLog (bandDeg g) m A)
  rw [not_lt] at h
  --> h : 0 ≤ stake j g m A
  rw [test, ← app_congr fun _ _ => cone_sided _ _ _ (by unfold bandTime; positivity), ← mul_app, lagPart, rowGain, gain, test]
  --> ⊢ 2 * bandTime g * (app (fwd (time g i e) 0) A (sided fun s B => kappa g i (time g i e) (time g i (1 - e)) B * share g (time g i e) (time g i (1 - e)) B (s * obs (bandDeg g) m A)) / (2 * expStep (endLog (bandDeg g) m A))) / stake j g m A = … * app (fwd (time g i e) 0) A (sided fun s B => kappa g i (time g i e) (time g i (1 - e)) B * share g (time g i e) (time g i (1 - e)) B (s * obs (bandDeg g) m A)) / …
  field

theorem bandPart_far (h : A ∉ zone reach) : bandPart g m A = 0 := by simp [bandPart, rowGain, gain, test_far h]

theorem conf_small (H : Conf c A) : ∑ i ∈ range 9, (max (wordDist (confWord i @@ c) 0) (wordDist (confWord i @@ c) 2) - x) = 0 ↔ Inside A x := by
  simp only [conf_inside H, sum_range, confWord_eq, sum_eq_zero_iff, mem_univ, true_imp_iff, Nat.sub_eq_zero_iff_le, wordDist_site, size]

theorem form_neg {s : ℝ} {Q : Fock → Fock → ℝ} (h : IsForm s Q) (f : Fock) : Q (-f) (-f) = Q f f := by
  rw [← neg_one_smul ℝ f, h.smul_left, h.smul_right]; /-> ⊢ -1 * (-1 * Q f f) = Q f f -/ ring

structure Ticket (j g : ℕ) (A : Sites) : Prop where
  ok : Ok A
  lt : g < BandCount
  level : bandLevel #A g = j

variable [Checked]

namespace Ticket

variable (T : Ticket j g A)
include T

theorem spec : j ∈ levels #A ∧ 0 < bandMass #A g ∧ bandMass #A g ≤ ticketMass j g := by
  obtain ⟨ok, hg, rfl⟩ := T
  --> ok : Ok A;  hg : g < BandCount
  --> ⊢ bandLevel (#A) g ∈ levels #A ∧ 0 < bandMass (#A) g ∧ bandMass (#A) g ≤ ticketMass (bandLevel (#A) g) g
  obtain ⟨h1, h2, h3⟩ := (ticketLen_ok #A (by omega) g hg).resolve_left ok.2.1.not_gt
  --> h1 : levelStart #A ≤ bandLevel (#A) g;  h2 : bandLevel (#A) g < levelStart (#A + 1)
  --> h3 : bandMass (#A) g ≤ ticketMass (bandLevel (#A) g) g
  have := Nat.zero_min Steps ▸ gaugeOf_pos (hg.trans_le le_self_add) ok.2.2 0
  --> this : 0 < gaugeOf g 0 #A
  have := bandRows_pos hg
  --> this : 0 < bandRows g
  exact ⟨mem_Ico.2 ⟨h1, h2⟩, by rw [bandMass, bandTime_eq]; positivity, h3⟩

theorem pos (m : ℕ) : 0 < stake j g m A := mul_pos (T.spec.2.elim lt_of_lt_of_le) (expStep_pos _)

theorem up (hx : x < bandLen g) : Up g (rowIndex g + x) 0 (bandTime g / stake j g m A * expStep (endLog (bandDeg g) m A)) A := by
  replace hx := lt_rows T.lt hx
  --> hx : x < bandRows g
  refine ⟨T.ok, fun _ => ?_⟩
  --> x✝ : Steps < 0 → #A = bandDeg g
  --> ⊢ |bandTime g / stake j g m A * expStep (endLog (bandDeg g) m A)| * (heat (rowCode (bandDeg g) (rowIndex g + x - (0 - Steps))) A * gaugeOf g (min 0 Steps) #A) ≤ rexp (↑(0 - Steps) * stepSlack)
  have H (y) : 256 * rowPhi (x * 8192 + g) y + spotLog (bandDeg g) (spotOf y) + 16384 ≤ bandKappa #A g + levelLog j y := by
    have h1 := (isRow_mk T.lt hx).peak y
    --> h1 : 256 * rowPhi (x * 8192 + g) y + ↑(spotLog (bandDeg ((x * 8192 + g) % 8192)) (spotOf y)) + 16384 ≤ ↑(bandPeak ((x * 8192 + g) % 8192) (spotOf y))
    have h2 := bandKappa_ok g T.lt (#A - 2) (by have := T.ok; omega) _ (Nat.lt_succ_of_le (spotOf_spec y).1)
    --> h2 : bandPeak g (spotOf y) ≤ bandKappa (#A - 2 + 2) g + bandOm (#A - 2 + 2) g (spotOf y)
    rw [(row_split T.lt x).1] at h1
    --> h1 : 256 * rowPhi (x * 8192 + g) y + ↑(spotLog (bandDeg g) (spotOf y)) + 16384 ≤ ↑(bandPeak g (spotOf y))
    rw [Nat.sub_add_cancel T.ok.2.1, bandOm, T.level] at h2
    --> h2 : bandPeak g (spotOf y) ≤ bandKappa (#A) g + levelOm j (cellOf j (spotOf y))
    exact h1.trans (mod_cast h2)
  have S := sum_le_sum (s := A) fun z _ => add_le_add (H z.1.natAbs) (H z.2.natAbs)
  --> S : ∑ i ∈ A, (256 * rowPhi (x * 8192 + g) i.1.natAbs + ↑(spotLog (bandDeg g) (spotOf i.1.natAbs)) + 16384 + (256 * rowPhi (x * 8192 + g) i.2.natAbs + ↑(spotLog (bandDeg g) (spotOf i.2.natAbs)) + 16384)) ≤ ∑ i ∈ A, (↑(bandKappa (#A) g) + ↑(levelLog j i.1.natAbs) + (↑(bandKappa (#A) g) + ↑(levelLog j i.2.natAbs)))
  have p := T.pos m
  --> p : 0 < stake j g m A
  have := Nat.zero_min Steps ▸ gaugeOf_pos (T.lt.trans_le le_self_add) T.ok.2.2 0
  --> this : 0 < gaugeOf g 0 #A
  simp only [Nat.zero_sub, Nat.sub_zero, Nat.zero_min, Nat.cast_zero, zero_mul, exp_zero, rowCode_eq T.lt hx rfl]
  --> ⊢ |bandTime g / stake j g m A * expStep (endLog (bandDeg g) m A)| * (heat (x * 8192 + g) A * gaugeOf g 0 #A) ≤ 1
  generalize x * 8192 + g = w at S ⊢
  --> w : ℕ
  --> S : ∑ i ∈ A, (256 * rowPhi w i.1.natAbs + … + 16384 + (256 * rowPhi w i.2.natAbs + … + 16384)) ≤ …
  --> ⊢ |bandTime g / stake j g m A * expStep (endLog (bandDeg g) m A)| * (heat w A * gaugeOf g 0 #A) ≤ 1
  grw [bandTime_eq, expStep, abs_of_nonneg (by positivity), mul_assoc, div_mul_eq_mul_div, div_le_one p, stake, expStep, ← T.spec.2.2, bandMass,
    bandTime_eq, mul_assoc, mul_assoc, ← mul_rotate' (gaugeOf ..), heat, ← exp_add, ← exp_add]
  --> ⊢ ↑(bandRows g) * (gaugeOf g 0 #A * rexp (↑(endLog (bandDeg g) m A) / 256 + ∑ z ∈ A, pot w z)) ≤ ↑(bandRows g) * (gaugeOf g 0 #A * rexp ((↑(2 * #A) * (↑(bandKappa (#A) g) - 16384) + ↑(degLog (bandDeg g) #A)) / 256 + ↑(modeLog (#A) m + total (levelLog j) A) / 256))
  gcongr _ * (_ * exp ?_)
  --> ⊢ ↑(endLog (bandDeg g) m A) / 256 + ∑ z ∈ A, pot w z ≤ … + …
  push_cast [endLog, total, pot, sum_add_distrib, ← mul_sum, sum_const, nsmul_eq_mul] at S ⊢
  --> S : 256 * ∑ i ∈ A, rowPhi w i.1.natAbs + ∑ x ∈ A, ↑(spotLog (bandDeg g) (spotOf x.1.natAbs)) + ↑(#A) * 16384 + (256 * ∑ i ∈ A, rowPhi w i.2.natAbs + ∑ x ∈ A, ↑(spotLog (bandDeg g) (spotOf x.2.natAbs)) + ↑(#A) * 16384) ≤ ↑(#A) * ↑(bandKappa (#A) g) + ∑ x ∈ A, ↑(levelLog j x.1.natAbs) + (↑(#A) * ↑(bandKappa (#A) g) + ∑ x ∈ A, ↑(levelLog j x.2.natAbs))
  --> ⊢ (↑(degLog (bandDeg g) #A) + ↑(modeLog (#A) m) + (∑ x ∈ A, ↑(spotLog (bandDeg g) (spotOf x.1.natAbs)) + ∑ x ∈ A, ↑(spotLog (bandDeg g) (spotOf x.2.natAbs)))) / 256 + (∑ x ∈ A, rowPhi w x.1.natAbs + ∑ x ∈ A, rowPhi w x.2.natAbs) ≤ (2 * ↑(#A) * (↑(bandKappa (#A) g) - 16384) + ↑(degLog (bandDeg g) #A)) / 256 + (↑(modeLog (#A) m) + (∑ x ∈ A, ↑(levelLog j x.1.natAbs) + ∑ x ∈ A, ↑(levelLog j x.2.natAbs))) / 256
  linarith

theorem le {f : ℕ → ℝ} (H : ∀ i, i / 2 < bandLen g → lagPart j g (rowIndex g + i / 2) (i % 2) m A ≤ f i) :
    bandPart g m A / stake j g m A ≤ (∑ i ∈ range (2 * bandLen g), f i) / (2 * bandLen g : ℕ) := by
  have := (bandLen_ok g T.lt).1
  --> this : 0 < bandLen g
  grw [← sum_le_sum fun i hi => H i (by have := mem_range.1 hi; omega), mul_comm 2, Pr.sum_range_mul, bandPart, mul_sum, sum_div, sum_div]
  --> ⊢ ∑ i ∈ range (bandLen g), ↑(bandMul g) * (rowGain g (rowIndex g + i) 0 m A + rowGain g (rowIndex g + i) 1 m A) / stake j g m A ≤ ∑ i ∈ range (bandLen g), (∑ v ∈ range 2, lagPart j g (rowIndex g + (i * 2 + v) / 2) ((i * 2 + v) % 2) m A) / ↑(bandLen g * 2)
  refine (sum_congr rfl fun x _ => ?_).le
  --> x : ℕ;  x✝ : x ∈ range (bandLen g)
  --> ⊢ ↑(bandMul g) * (rowGain g (rowIndex g + x) 0 m A + rowGain g (rowIndex g + x) 1 m A) / stake j g m A = (∑ v ∈ range 2, lagPart j g (rowIndex g + (x * 2 + v) / 2) ((x * 2 + v) % 2) m A) / ↑(bandLen g * 2)
  simp [sum_range_succ, show (x * 2 + 1) / 2 = x by omega, lagPart, bandTime]; /-> ⊢ … = (2 * (↑(bandLen g) * ↑(bandMul g)) * rowGain g (rowIndex g + x) 0 m A / stake j g m A + 2 * (↑(bandLen g) * ↑(bandMul g)) * rowGain g (rowIndex g + x) 1 m A / stake j g m A) / (↑(bandLen g) * 2) -/ field

theorem le_sq : bandPart g m A / stake j g m A ≤ near m A ^ 2 := by
  refine (T.le (f := fun _ => near m A ^ 2) fun i hi => ?_).trans_eq (by simp [(bandLen_ok g T.lt).1.ne'])
  --> i : ℕ;  hi : i / 2 < bandLen g  ⊢ lagPart j g (rowIndex g + i / 2) (i % 2) m A ≤ near m A ^ 2
  grw [(lagPart_eq ..).resolve_right (T.pos m).not_gt, (lag_time T.lt (lt_rows T.lt hi) (i.mod_lt two_pos)).test_le (zero_add _) (T.up hi), obs, ← div_pow,
    mul_div_cancel_right₀ _ (expStep_pos _).ne']

theorem time_eq (h : x < bandLen g) : min ((bandLag g + x + e) / 2) (Steps + bandDepth g) = time g (rowIndex g + x) e := by
  have := bandLen_ok g T.lt
  --> this : 0 < bandLen g ∧ 0 < bandMul g ∧ (bandMul g = 1 ∨ 1048576 < bandLen g) ∧ bandDepth g < 65536 ∧ (2 * Steps ≤ g ∨ bandLen g = 1 ∧ bandSlope g = 0 ∧ bandGain g = 0)
  have := bandDeg_spec T.lt
  --> this : 0 < bandDeg g ∧ bandDeg g < 10 ∧ towerStart (bandDeg g) ≤ g ∧ g < towerStart (bandDeg g + 1) ∧ (g < 2 * Steps ↔ bandDeg g = 1)
  simp only [bandLag, time, ← sum_Ico_eq_sum_range]
  --> ⊢ min (((if g < 2 * Steps then g else 2 * Steps + ∑ k ∈ Ico (towerStart (bandDeg g)) g, bandLen k) + x + e) / 2) (Steps + bandDepth g) = min (((if g < 2 * Steps then g else 2 * Steps + (rowIndex g + x)) + e) / 2) (Steps + bandDepth g)
  split
  --> h✝ : g < 2 * Steps
  --> ⊢ min ((g + x + e) / 2) (Steps + bandDepth g) = min ((g + e) / 2) (Steps + bandDepth g)
  · omega
  --> h✝ : ¬g < 2 * Steps
  --> ⊢ min ((… + x + e) / 2) (Steps + bandDepth g) = min ((2 * Steps + (rowIndex g + x) + e) / 2) (Steps + bandDepth g)
  have K (a) (h : a ∈ Ico (towerStart (bandDeg g)) g) := (bandLen_ok a ((mem_Ico.1 h).2.trans T.lt)).2
  --> K : ∀ a ∈ Ico (towerStart (bandDeg g)) g, 0 < bandMul a ∧ (bandMul a = 1 ∨ 1048576 < bandLen a) ∧ bandDepth a < 65536 ∧ (2 * Steps ≤ a ∨ bandLen a = 1 ∧ bandSlope a = 0 ∧ bandGain a = 0)
  by_cases l : ∑ a ∈ Ico (towerStart (bandDeg g)) g, bandLen a ≤ 1048576
  --> l : ∑ a ∈ Ico (towerStart (bandDeg g)) g, bandLen a ≤ 1048576
  · rw [rowIndex, sum_congr rfl (f := bandRows) (g := bandLen), ← add_assoc]
    --> ⊢ ∀ x ∈ Ico (towerStart (bandDeg g)) g, bandRows x = bandLen x
    exact fun a h => by rw [bandRows, (K a h).2.1.resolve_right ((single_le_sum (by simp) h).trans l).not_gt, mul_one]
  --> l : ¬∑ a ∈ Ico (towerStart (bandDeg g)) g, bandLen a ≤ 1048576
  · have : _ ≤ rowIndex g := sum_le_sum fun a h => Nat.le_mul_of_pos_right _ (K a h).1
    --> this : ∑ i ∈ Ico (towerStart (bandDeg g)) g, bandLen i ≤ rowIndex g
    omega

theorem le_val (H : Conf c A) (I : Inside A 1073741824) (hu : x < tickets j g) (he : Holds e (near m A)) :
    bandPart g m A / stake j g m A ≤ val (fun d => estTicket d j m (ticketAt j g + x) e @@ c) (near m A ^ 2) := by
  have R {n} (h : n ≤ 1000000) : Room A n := ⟨_, I, by omega⟩
  have W : confWeight j m @@ c = modeLog #A m + total (levelLog j) A := by
    simp only [confWeight, (mem_levels T.ok.2.2 T.spec.1).2, eq_org, wordDist_site, total, ← conf_sum H, ← sum_nine]
  simp only [estTicket, confDeg_eq H, val_ite, W, ← stake.eq_1, confLog_eq H, lagTest]
  generalize pickBand j _ = a
  --> a : ℕ  ⊢ (long)
  split_ifs with h
  swap
  --> h : ¬(a < BandCount ∧ ticketAt j a ≤ ticketAt j g + x ∧ ticketAt j g + x < ticketAt j (a + 1))
  --> ⊢ bandPart g m A / stake j g m A ≤ Pr.val (fun d => (|evalMid e| + evalRad e) ^ 2) (near m A ^ 2)
  · grw [val_const, T.le_sq, ← he.2, ← sq_abs, ← abs_add_le, add_sub_cancel, min_self]
  --> h : a < BandCount ∧ ticketAt j a ≤ ticketAt j g + x ∧ ticketAt j g + x < ticketAt j (a + 1)  ⊢ (long)
  obtain ⟨-, l1, l2⟩ := h
  --> l1 : ticketAt j a ≤ ticketAt j g + x;  l2 : ticketAt j g + x < ticketAt j (a + 1)  ⊢ (long)
  obtain rfl : g = a := by
    have M (a b) (h : a ≤ b) := sum_mono_set (tickets j) (range_mono h)
    --> M : ∀ (a b : ℕ), a ≤ b → (fun s => ∑ x ∈ s, tickets j x) (range a) ≤ (fun s => ∑ x ∈ s, tickets j x) (range b)
    have := M (a + 1) g
    --> this : a + 1 ≤ g → (fun s => ∑ x ∈ s, tickets j x) (range (a + 1)) ≤ (fun s => ∑ x ∈ s, tickets j x) (range g)
    have := M (g + 1) a
    --> this : g + 1 ≤ a → (fun s => ∑ x ∈ s, tickets j x) (range (g + 1)) ≤ (fun s => ∑ x ∈ s, tickets j x) (range a)
    simp only [ticketAt_eq, sum_range_succ] at *; /-> M : ∀ (a b : ℕ), a ≤ b → ∑ x ∈ range a, tickets j x ≤ ∑ x ∈ range b, tickets j x;  l1 : ∑ g ∈ range a, tickets j g ≤ ∑ g ∈ range g, tickets j g + x;  l2 : ∑ g ∈ range g, tickets j g + x < ∑ g ∈ range a, tickets j g + tickets j a;  this✝ : a + 1 ≤ g → ∑ x ∈ range a, tickets j x + tickets j a ≤ ∑ x ∈ range g, tickets j x;  this : g + 1 ≤ a → ∑ x ∈ range g, tickets j x + tickets j g ≤ ∑ x ∈ range a, tickets j x -/ omega
  rw [val_cond_randint 0 _ (Nat.mul_pos two_pos (bandLen_ok g T.lt).1)]
  refine T.le fun i hi => ?_
  --> i : ℕ;  hi : i / 2 < bandLen g  ⊢ (long)
  have L := lag_time T.lt (lt_rows T.lt hi) (i.mod_lt two_pos)
  --> L : Lag g (rowIndex g + i / 2) (time g (rowIndex g + i / 2) (i % 2)) (time g (rowIndex g + i / 2) (1 - i % 2))
  --> ⊢ (long)
  obtain ⟨t0, t1⟩ := inv_expStep (thinLog j g)
  --> t0 : 0 < 1 / expStep (thinLog j g);  t1 : 1 / expStep (thinLog j g) ≤ 1  ⊢ (long)
  rw [(lagPart_eq ..).resolve_right (T.pos m).not_gt, val_div (pow_pos (expStep_pos _) 2), Nat.add_sub_assoc (by omega), T.time_eq (by omega),
    T.time_eq (by omega), ← rowCode_eq T.lt (lt_rows T.lt hi) rfl, ← mul_pow, mul_comm _ (near ..)]
  refine div_le_div_of_nonneg_right ((L.le_val (zero_add _) (T.up hi) H (R ?_) t0 t1 fun ρ => he.shows).trans ?_) (sq_nonneg _)
  --> ⊢ time g (rowIndex g + i / 2) (i % 2) + time g (rowIndex g + i / 2) (1 - i % 2) + time g (rowIndex g + i / 2) (i % 2) ≤ 1000000
  · have := L.le.1; have := (bandLen_ok g T.lt).2.2.2.1; have := steps_le; have := towers_ok.2.2.1; /-> this✝² : max (time g (rowIndex g + i / 2) (i % 2)) (time g (rowIndex g + i / 2) (1 - i % 2)) ≤ Steps + min (rowIndex g + i / 2) (bandDepth g);  this✝¹ : bandDepth g < 65536;  this✝ : 2 * Steps ≤ BandCount;  this : BandCount < 8192 -/ omega
  · rw [Nat.zero_sub]; exact (val_part 0 _ inferInstance).ge

end Ticket

theorem ticket_of (ok : Ok A) (hj : j ∈ levels #A) (hg : g ∈ range BandCount) (h : tickets j g ≠ 0) : Ticket j g A :=
  ⟨ok, mem_range.1 hg, (mem_levels ok.2.2 hj).2 ▸ (ite_ne_right_iff.1 h).1⟩

theorem levelPart_le_sq (ok : Ok A) (hj : j ∈ levels #A) : levelPart j m A ≤ hamPart m A ^ 2 := by
  grw [← show near m A ^ 2 ≤ hamPart m A ^ 2 by unfold near; split <;> simp [sq_nonneg], levelPart, ← (levelReps_ok j (mem_levels ok.2.2 hj).1).2, ticketAt_eq]
  --> ⊢ (∑ g ∈ range BandCount, ↑(tickets j g) * (bandPart g m A / stake j g m A)) / ↑(∑ g ∈ range BandCount, tickets j g) ≤ near m A ^ 2
  refine div_le_of_le_mul₀ (by positivity) (sq_nonneg _) ?_
  --> ⊢ ∑ g ∈ range BandCount, … ≤ near m A ^ 2 * …
  rw [mul_comm, Nat.cast_sum, sum_mul]
  --> ⊢ … ≤ ∑ i ∈ range BandCount, ↑(tickets j i) * near m A ^ 2
  exact sum_le_sum fun g hg => Ctx.cast_mul_le fun h => (ticket_of ok hj hg h).le_sq

theorem levelPart_le (H : Conf c A) (ok : Ok A) (hj : j ∈ levels #A) (he : (∀ i, c i < 2 ^ 64) → Holds e (hamPart m A)) :
    levelPart j m A ≤ val (fun d => estValue d j m e @@ c) (hamPart m A ^ 2) := by
  simp only [estValue, val_ite]
  --> ⊢ levelPart j m A ≤ if ∑ i ∈ range 9, (max (wordDist (confWord i (c 0) (c 1) (c 2) (c 3) (c 4) (c 5) (c 6) (c 7) (c 8)) 0) (wordDist (confWord i (c 0) (c 1) (c 2) (c 3) (c 4) (c 5) (c 6) (c 7) (c 8)) 2) - 1073741824) = 0 then Pr.val (fun d => estTickets d j m e (c 0) (c 1) (c 2) (c 3) (c 4) (c 5) (c 6) (c 7) (c 8)) (hamPart m A ^ 2) else Pr.val (fun d => 2 ^ 400) (hamPart m A ^ 2)
  split_ifs with I
  swap
  --> I : ¬∑ i ∈ range 9, (max (wordDist (confWord i (c 0) (c 1) (c 2) (c 3) (c 4) (c 5) (c 6) (c 7) (c 8)) 0) (wordDist (confWord i (c 0) (c 1) (c 2) (c 3) (c 4) (c 5) (c 6) (c 7) (c 8)) 2) - 1073741824) = 0
  --> ⊢ levelPart j m A ≤ Pr.val (fun d => 2 ^ 400) (hamPart m A ^ 2)
  · rw [val_const, min_eq_right hamPart_sq_le]
    --> ⊢ levelPart j m A ≤ hamPart m A ^ 2
    exact levelPart_le_sq ok hj
  --> I : ∑ i ∈ range 9, (max (wordDist (confWord i (c 0) (c 1) (c 2) (c 3) (c 4) (c 5) (c 6) (c 7) (c 8)) 0) (wordDist (confWord i (c 0) (c 1) (c 2) (c 3) (c 4) (c 5) (c 6) (c 7) (c 8)) 2) - 1073741824) = 0
  --> ⊢ levelPart j m A ≤ …
  replace I := (conf_small H).1 I
  --> I : Inside A 1073741824
  replace he := he (conf_lt H (I.mono (by simp)))
  --> he : Holds e (hamPart m A)
  rw [← show near m A = hamPart m A from if_pos (mem_zone.2 ⟨I.mono (by simp [reach_def]), ok⟩)] at he ⊢
  --> he : Holds e (near m A)  ⊢ levelPart j m A ≤ Pr.val … (near m A ^ 2)
  obtain ⟨p, q⟩ := levelReps_ok j (mem_levels ok.2.2 hj).1
  --> p : 0 < levelReps j;  q : ticketAt j BandCount = levelReps j * 1099511627776
  have hN : 0 < 1099511627776 := by simp
  unfold estTickets levelPart
  --> ⊢ (∑ g ∈ range BandCount, ↑(tickets j g) * (bandPart g m A / stake j g m A)) / ↑(levelReps j * 1099511627776) ≤ Pr.val (fun d => (∑ k ∈ range (levelReps j), estTicket (part d k) j m (k * 1099511627776 + randint d k 1099511627776) e (c 0) (c 1) (c 2) (c 3) (c 4) (c 5) (c 6) (c 7) (c 8)) / ↑(levelReps j)) (near m A ^ 2)
  generalize 1099511627776 = N at *
  --> N : ℕ;  q : ticketAt j BandCount = levelReps j * N;  hN : 0 < N
  --> ⊢ … / ↑(levelReps j * N) ≤ Pr.val (fun d => (∑ k ∈ range (levelReps j), estTicket (part d k) j m (k * N + randint d k N) e (c 0) (c 1) (c 2) (c 3) (c 4) (c 5) (c 6) (c 7) (c 8)) / ↑(levelReps j)) (near m A ^ 2)
  rw [val_div (by positivity), mul_comm _ N, Nat.cast_mul, ← div_div]
  --> ⊢ … / ↑N / ↑(levelReps j) ≤ Pr.val (fun d => ∑ k ∈ range (levelReps j), …) (↑(levelReps j) * near m A ^ 2) / ↑(levelReps j)
  gcongr
  --> ⊢ (∑ g ∈ range BandCount, ↑(tickets j g) * (bandPart g m A / stake j g m A)) / ↑N ≤ Pr.val (fun d => ∑ k ∈ range (levelReps j), estTicket (part d k) j m (k * N + randint d k N) e (c 0) (c 1) (c 2) (c 3) (c 4) (c 5) (c 6) (c 7) (c 8)) (↑(levelReps j) * near m A ^ 2)
  refine le_trans ?_ ((val_sum (s := range (levelReps j)) (fun k d => estTicket (part d k) j m (k * N + randint d k N) e @@ c)
    fun _ => near m A ^ 2).trans_eq (by rw [sum_const, card_range, nsmul_eq_mul]))
  --> ⊢ … ≤ ∑ i ∈ range (levelReps j), Pr.val (fun d => estTicket (part d i) j m (i * N + randint d i N) e (c 0) (c 1) (c 2) (c 3) (c 4) (c 5) (c 6) (c 7) (c 8)) (near m A ^ 2)
  trans (∑ u ∈ range (ticketAt j BandCount), val (fun d => estTicket d j m u e @@ c) (near m A ^ 2)) / N
  --> ⊢ … ≤ (∑ u ∈ range (ticketAt j BandCount), Pr.val (fun d => estTicket d j m u e (c 0) (c 1) (c 2) (c 3) (c 4) (c 5) (c 6) (c 7) (c 8)) (near m A ^ 2)) / ↑N
  · rw [sum_range_cum (w := tickets j) _ _ (ticketAt_eq ..) (by simp [ticketAt_eq, sum_range_succ])]
    --> ⊢ … ≤ (∑ i ∈ range BandCount, ∑ v ∈ range (tickets j i), Pr.val (fun d => estTicket d j m (ticketAt j i + v) e (c 0) (c 1) (c 2) (c 3) (c 4) (c 5) (c 6) (c 7) (c 8)) (near m A ^ 2)) / ↑N
    gcongr with g hg
    --> g : ℕ;  hg : g ∈ range BandCount
    --> ⊢ … ≤ ∑ v ∈ range (tickets j g), Pr.val (fun d => estTicket d j m (ticketAt j g + v) e (c 0) (c 1) (c 2) (c 3) (c 4) (c 5) (c 6) (c 7) (c 8)) (near m A ^ 2)
    grw [← sum_le_sum fun x hx => (ticket_of ok hj hg (mem_range.1 hx).pos.ne').le_val H I (mem_range.1 hx) he, sum_const, card_range, nsmul_eq_mul]
  --> ⊢ (∑ u ∈ range (ticketAt j BandCount), Pr.val (fun d => estTicket d j m u e (c 0) (c 1) (c 2) (c 3) (c 4) (c 5) (c 6) (c 7) (c 8)) (near m A ^ 2)) / ↑N ≤ …
  rw [q, Pr.sum_range_mul, sum_div]
  --> ⊢ ∑ i ∈ range (levelReps j), (∑ v ∈ range N, Pr.val (fun d => estTicket d j m (i * N + v) e (c 0) (c 1) (c 2) (c 3) (c 4) (c 5) (c 6) (c 7) (c 8)) (near m A ^ 2)) / ↑N ≤ …
  gcongr with k
  --> k : ℕ;  a✝ : k ∈ range (levelReps j)
  --> ⊢ (∑ v ∈ range N, Pr.val (fun d => estTicket d j m (k * N + v) e (c 0) (c 1) (c 2) (c 3) (c 4) (c 5) (c 6) (c 7) (c 8)) (near m A ^ 2)) / ↑N ≤ Pr.val (fun d => estTicket (part d k) j m (k * N + randint d k N) e (c 0) (c 1) (c 2) (c 3) (c 4) (c 5) (c 6) (c 7) (c 8)) (near m A ^ 2)
  rw [val_cond_randint k N]
  --> ⊢ … ≤ (∑ k_1 ∈ range N, Pr.val (fun d => estTicket (part d k) j m (k * N + k_1) e (c 0) (c 1) (c 2) (c 3) (c 4) (c 5) (c 6) (c 7) (c 8)) (near m A ^ 2)) / ↑N
  gcongr
  --> v : ℕ;  a✝ : v ∈ range N
  --> ⊢ … ≤ Pr.val (fun d => estTicket (part d k) j m (k * N + v) e (c 0) (c 1) (c 2) (c 3) (c 4) (c 5) (c 6) (c 7) (c 8)) (near m A ^ 2)
  exact (val_part k _ inferInstance).ge

theorem worth : Worth hamPart (∑ g ∈ range BandCount, bandSum g) := by
  refine ⟨fun j m A => if Ok A ∧ j ∈ levels #A then levelPart j m A else 0, zone reach, fun _ h => (mem_zone.1 h).2,
    fun j m A h => by simp [levelPart, bandPart_far h], fun j m A => iteInduction (motive := (· ≤ hamPart m A ^ 2)) (·.elim levelPart_le_sq) fun _ => sq_nonneg _,
    fun c A H h m _ j hj e he => ?_, fun A => ∑ m ∈ range 2, ∑ g ∈ range BandCount, bandPart g m A, fun n A => sum_congr rfl fun m h => ?_,
    fun A h => by simp [bandPart_far h], ?_, fun A h => sum_le_sum fun m _ => ?_⟩
  --> c : Fin 9 → ℕ;  A : Finset Site;  H : Conf c A;  h : 2 ≤ #A;  m : ℕ;  x✝ : m < 2;  j : ℕ
  --> hj : j ∈ levels #A;  e : ℕ
  --> he : (∀ (i : Fin 9), c i < 2 ^ 64) → e < 2 ^ 48 ∧ |hamPart m A - evalMid e| ≤ evalRad e
  --> ⊢ (fun j m A => if Ok A ∧ j ∈ levels #A then levelPart j m A else 0) j m A ≤ Pr.val (fun x => estValue x j m e (c 0) (c 1) (c 2) (c 3) (c 4) (c 5) (c 6) (c 7) (c 8)) (hamPart m A ^ 2)
  · have ok : Ok A := ⟨Lists.zero H, h, Lists.card_le H⟩
    exact (if_pos ⟨ok, hj⟩).trans_le (levelPart_le H ok hj he)
  --> n : ℕ;  A : Finset Site;  m : ℕ;  h : m ∈ range 2
  --> ⊢ ∑ g ∈ range BandCount, bandPart g m (image (reflect n) A) = ∑ g ∈ range BandCount, bandPart g m A
  · simp only [bandPart, rowGain, gain_reflect (mem_range.1 h)]
  --> ⊢ ∑ g ∈ range BandCount, bandSum g ≤ ∑ A ∈ zone reach, (fun A => ∑ m ∈ range 2, ∑ g ∈ range BandCount, bandPart g m A) A
  · simp only [bandSum, rowSum, bandPart, mul_sum, sum_comm (s := range (bandLen _)), sum_comm (s := range BandCount) (t := zone _),
      sum_comm (s := range BandCount) (t := range 2), le_rfl]
  --> A : Finset Site;  h : A ∈ zone reach;  m : ℕ;  x✝ : m ∈ range 2
  --> ⊢ ∑ g ∈ range BandCount, bandPart g m A ≤ ∑ j ∈ levels #A, startWeight j m A * (fun j m A => if Ok A ∧ j ∈ levels #A then levelPart j m A else 0) j m A
  have ok := (mem_zone.1 h).2
  --> ok : Ok A
  rw [← sum_fiberwise_of_maps_to fun g hg => (Ticket.spec ⟨ok, mem_range.1 hg, rfl⟩).1]
  --> ⊢ ∑ j ∈ levels #A, ∑ i ∈ range BandCount with bandLevel (#A) i = j, bandPart i m A ≤ …
  refine sum_le_sum fun j hj => le_of_le_of_eq ?_ (congrArg _ (if_pos ⟨ok, hj⟩).symm)
  --> j : ℕ;  hj : j ∈ levels #A
  --> ⊢ ∑ i ∈ range BandCount with bandLevel (#A) i = j, bandPart i m A ≤ startWeight j m A * levelPart j m A
  have d := (mem_levels ok.2.2 hj).2
  --> d : levelDeg j = #A
  rw [levelPart, sum_div, mul_sum, sum_filter, startWeight_eq ok hj]
  --> ⊢ (∑ a ∈ range BandCount, if bandLevel (#A) a = j then bandPart a m A else 0) ≤ ∑ i ∈ range BandCount, levelScale j * expStep (modeLog (#A) m + total (levelLog j) A) * (↑(tickets j i) * (bandPart i m A / stake j i m A) / ↑(levelReps j * 1099511627776))
  refine (sum_congr rfl fun g hg => ?_).le
  --> g : ℕ;  hg : g ∈ range BandCount
  --> ⊢ (if bandLevel (#A) g = j then bandPart g m A else 0) = … * (↑(tickets j g) * (bandPart g m A / stake j g m A) / ↑(levelReps j * 1099511627776))
  rw [tickets, d]
  --> ⊢ … = … * (↑(if bandLevel (#A) g = j then ticketLen (#A) g else 0) * (bandPart g m A / stake j g m A) / ↑(levelReps j * 1099511627776))
  split_ifs with e
  --> e : bandLevel (#A) g = j
  --> ⊢ bandPart g m A = … * (↑(ticketLen (#A) g) * (bandPart g m A / stake j g m A) / ↑(levelReps j * 1099511627776))
  · refine (mul_div_cancel₀ _ (Ticket.pos ⟨ok, mem_range.1 hg, e⟩ m).ne').symm.trans ?_
    --> ⊢ stake j g m A * (bandPart g m A / stake j g m A) = …
    generalize bandPart g m A / _ = x
    --> x : ℝ  ⊢ stake j g m A * x = … * (↑(ticketLen (#A) g) * x / ↑(levelReps j * 1099511627776))
    rw [stake, ticketMass, d]; /-> ⊢ levelScale j * ↑(ticketLen (#A) g) / ↑(levelReps j * 1099511627776) * … * x = levelScale j * expStep (modeLog (#A) m + total (levelLog j) A) * … -/ ring
  --> e : ¬bandLevel (#A) g = j
  --> ⊢ 0 = … * (↑0 * (bandPart g m A / stake j g m A) / ↑(levelReps j * 1099511627776))
  · simp

theorem res_middle {f : Fock} (h : Test f) : res √(3 / 2) e1 trial f = res √(3 / 2) e1 trial (middle f) + res √(3 / 2) e1 trial (degPart f 1) := by
  refine (hasSum_resid adm_trial h.adm).unique (((hasSum_resid adm_trial (nice_middle h).test.adm).add
    (hasSum_resid adm_trial (h.degPart 1).adm)).congr_fun fun A => ?_)
  --> A : Finset Site
  --> ⊢ wt √(3 / 2) ^ #A * (resid (√(3 / 2)) e1 trial A * f A) = wt √(3 / 2) ^ #A * (resid (√(3 / 2)) e1 trial A * middle f A) + wt √(3 / 2) ^ #A * (resid (√(3 / 2)) e1 trial A * degPart f 1 A)
  obtain e | e | e := show #A = 0 ∨ 9 < #A ∨ (2 ≤ #A ∧ #A ≤ 9 ↔ #A ≠ 1) by omega
  --> e : #A = 0
  · simp [card_eq_zero.1 e, resid_empty]
  --> e : 9 < #A
  · simp [resid_of_degLE degLE_trial e]
  --> e : 2 ≤ #A ∧ #A ≤ 9 ↔ #A ≠ 1
  · simp only [middle, degPart, e, ite_not]; /-> ⊢ … = wt √(3 / 2) ^ #A * (resid (√(3 / 2)) e1 trial A * if #A = 1 then 0 else f A) + wt √(3 / 2) ^ #A * (resid (√(3 / 2)) e1 trial A * if #A = 1 then f A else 0) -/ split <;> ring

end

end Est

variable [Checked]

theorem est_upper (h : lowerSide = 0) : ∃ K, Worth hamPart K ∧ value ≤ fockEnergy √(3 / 2) e1 trial + K + 1e-30 := by
  obtain ⟨y, hy, e⟩ := Est.rest_upper h
  --> y : Fock;  hy : Est.Nice y
  --> e : form (√(3 / 2)) y y - 2 * Est.dot (Est.rem 0) y ≤ ∑ g ∈ range BandCount, Est.bandSum g
  have h0 := value_le (by simp) (.inl rfl) adm_trial
  --> h0 : value ≤ fockEnergy (√(3 / 2)) e1 trial
  have h1 := value_le_add (by simp) (.inl rfl) adm_trial hy.test.adm.neg
  --> h1 : value ≤ fockEnergy (√(3 / 2)) e1 trial - 2 * res (√(3 / 2)) e1 trial (-y) + form (√(3 / 2)) (-y) (-y)
  have := le_of_abs_le (Est.near_res hy stir_le_form)
  --> this : max (2 * Est.dot (Est.rem 0) y - form (√(3 / 2)) y y) 0 - max (2 * res (√(3 / 2)) e1 trial (-y) - form (√(3 / 2)) y y) 0 ≤ 1e-30
  rw [Est.form_neg (isForm_form _)] at h1
  --> h1 : value ≤ fockEnergy (√(3 / 2)) e1 trial - 2 * res (√(3 / 2)) e1 trial (-y) + form (√(3 / 2)) y y
  grw [sub_le_iff_le_add, ← le_max_left (2 * Est.dot .. - _), add_max, le_max_iff] at this
  --> this : 2 * Est.dot (Est.rem 0) y - form (√(3 / 2)) y y ≤ 1e-30 + … ∨ 2 * Est.dot (Est.rem 0) y - form (√(3 / 2)) y y ≤ 1e-30 + 0
  exact ⟨_, Est.worth, by cases this <;> linarith⟩

theorem est_lower (h : lowerSide ≠ 0) : ∃ K, Worth hamPart K ∧ ∀ g, Test g → 2 * res √(3 / 2) e1 trial g - form √(3 / 2) g g ≤
    K + 1e-30 + (2 * res √(3 / 2) e1 trial (degPart g 1) - stir √(3 / 2) (degPart g 1) (degPart g 1)) := by
  refine ⟨_, Est.worth, fun g hg => ?_⟩
  --> g : Fock;  hg : Test g  ⊢ … ≤ ∑ g ∈ range BandCount, Est.bandSum g + 1e-30 + …
  have k : Est.Nice (-Est.middle g) := (Est.nice_middle hg).mono
  have h0 := Est.rest_lower h .zero
  --> h0 : 2 * Est.dot (Est.rem 0) 0 - Est.quad 0 0 ≤ ∑ g ∈ range BandCount, Est.bandSum g
  simp [Est.dot, show Est.quad 0 0 = 0 by simpa using Est.isForm_quad.smul_left 0 0 0] at h0
  --> h0 : 0 ≤ ∑ g ∈ range BandCount, Est.bandSum g
  have := neg_le_of_abs_le (Est.near_res k (Est.stir_le_quad _))
  --> this : -1e-30 ≤ max (2 * Est.dot (Est.rem 0) (-Est.middle g) - Est.quad (-Est.middle g) (-Est.middle g)) 0 - max (2 * res (√(3 / 2)) e1 trial (- -Est.middle g) - Est.quad (-Est.middle g) (-Est.middle g)) 0
  grw [max_le (Est.rest_lower h k) h0, ← le_max_left, neg_neg, Est.form_neg Est.isForm_quad] at this
  --> this : -1e-30 ≤ ∑ g ∈ range BandCount, Est.bandSum g - (2 * res (√(3 / 2)) e1 trial (Est.middle g) - Est.quad (Est.middle g) (Est.middle g))
  linarith [Est.res_middle hg, Est.quad_middle hg h]

end W
end

section -- W.Start
/-! # From a coefficient to a configuration -/

namespace W

open Finset Numerics Pr Function Run SD
open Gate (Holds Tags)

noncomputable section

variable {a b c d j m n p q N : ℕ} {cap wish x y : ℝ} {e : Draw} {P : Finset Site} {F X Y : Word} {w : Word × Word}

def Earns (j m : ℕ) (P : Finset Site) (V : ℕ → ℕ → ℝ) : Prop := ∀ a ∈ codes (mask 0 P), ∀ b ∈ codes (mask 1 P), ∀ cap wish,
  coef (links m P) (decode (mask 0 P) a) (decode (mask 1 P) b) ^ 2 ≤ cap → V a b ≤ cap * E (startValue · j m (code 0 P) (code 1 P) a b cap wish)

def nodeWorth (j m : ℕ) (P : Finset Site) (V : ℕ → ℕ → ℝ) : ℝ := estTilt j m (code 0 P) (code 1 P) * ∑ a ∈ codes (mask 0 P), ∑ b ∈ codes (mask 1 P),
  wbar (legClass j (mask 0 P)) (decode (mask 0 P) a) * wbar (legClass j (mask 1 P)) (decode (mask 1 P) b) * V a b

theorem lt_of_coef [Checked] (h : coef (links m P) X Y ≠ 0) (l : Leg) : X l < 128 ∧ Y l < 128 := by
  rw [coef, links, List.map_map, ← Fin.sum_univ_fun_getElem] at h
  --> h : ∑ i, ((fun k => k.weight * k.src.pair (k.x.mat X) (k.y.mat Y)) ∘ link) (linkWords m P)[↑i] ≠ 0
  obtain ⟨k, -, h⟩ := exists_ne_zero_of_sum_ne_zero h
  --> k : Fin (linkWords m P).length
  --> h : ((fun k => k.weight * k.src.pair (k.x.mat X) (k.y.mat Y)) ∘ link) (linkWords m P)[↑k] ≠ 0
  obtain ⟨⟨a, b⟩, hw, h⟩ := exists_ne_zero_of_sum_ne_zero (right_ne_zero_of_mul h)
  --> a b : Word;  hw : (a, b) ∈ (link (linkWords m P)[↑k]).src.support
  --> h : (fun w c => c * (link (linkWords m P)[↑k]).x.mat X w.1 * (link (linkWords m P)[↑k]).y.mat Y w.2) (a, b) ((link (linkWords m P)[↑k]).src (a, b)) ≠ 0
  obtain ⟨i, hi, j, hj, rfl, rfl, -⟩ := view_ne_zero (Finsupp.mem_support_iff.1 hw)
  --> i : ℕ;  hi : i < viewLen 0 ((linkWords m P)[↑k] / 33554432);  j : ℕ
  --> hj : j < viewLen 1 ((linkWords m P)[↑k] / 33554432)
  --> hw : (viewWord 0 ((linkWords m P)[↑k] / 33554432) i, viewWord 1 ((linkWords m P)[↑k] / 33554432) j) ∈ …
  --> h : … (viewWord 0 ((linkWords m P)[↑k] / 33554432) i, viewWord 1 ((linkWords m P)[↑k] / 33554432) j) ((link (linkWords m P)[↑k]).src (viewWord 0 ((linkWords m P)[↑k] / 33554432) i, viewWord 1 ((linkWords m P)[↑k] / 33554432) j)) ≠ 0
  have H {s : Slot} {X o i} (hi : i < ordLen (o / 2)) (h : s.mat X (sideWord o i) ≠ 0) : X l < 128 :=
    Nat.lt_succ_of_le <| (Slot.le_of_mat h l).2.trans <| BandHi_le (by have := sideWord_lt hi (l := l); omega) (if_neg (by omega))
  exact ⟨H hi (right_ne_zero_of_mul (left_ne_zero_of_mul h)), H hj (right_ne_zero_of_mul h)⟩

namespace Start

def entry (Z : Word) (i : ℕ) : ℕ := spread (nthArg i) Z

theorem entry_eq (Z : Word) (l : Leg) : entry Z l = Z l := by fin_cases l <;> rfl

def fine (A : Axis) (g : ℕ) : ℕ := 1 - A.gaxis - A.gm % powTwo g

def pass (A : Axis) (g : Leg) : Word → ℕ → Cells := spread (A.ggate_gpass_cells 0 0 0 0 0 g)

def cells (A : Axis) (g : Leg) (Z : Word) : Cells := pass A g Z ((pass A g Z 0).gvague (fine A g))

theorem ggate_eq (A : Axis) (g : Leg) (Z : Word) :
    spread (A.ggate e cap wish c a g) Z = (cells A g Z).gplay e A.j A.gm g (innerLen Z g) (fine A g) cap wish a (cap * capReal c) := by
  rw [show innerLen Z g = ∑ i ∈ range 20, if g < i ∧ i % 2 = g % 2 then entry Z i else 0 by simp only [innerLen, sum_range, entry_eq]]
  --> ⊢ … = (cells A g Z).gplay e A.j A.gm (↑g) (∑ i ∈ range 20, if ↑g < i ∧ i % 2 = ↑g % 2 then entry Z i else 0) (fine A ↑g) cap wish a (cap * capReal c)
  have (C : ℕ → Cells) (F : Cells → ℕ) : let f (n) := if n < (C n).gvague (fine A g) then 0 else F (C n) + 1
      (if f 0 = 0 then f 1 else f 0) - 1 = F (C ((C 0).gvague (fine A g))) := by
    have (n : ℕ) : (C n).gvague (fine A g) = 1 ∨ (C n).gvague (fine A g) = 0 := ite_eq_or_eq ..
    grind
  exact this (pass A g Z) (·.gplay e A.j A.gm g _ (fine A g) cap wish a (cap * capReal c))

def pack (m c : ℕ) : Word → ℝ := spread (packState m c)

theorem of_isFloor (h : isFloor n x = 0) : n ≤ x ∧ floorOf x = n := by
  obtain ⟨h1, h2⟩ := (zero_ne_one' ℕ).ite_eq_left_iff.1 h
  --> h1 : n < 8589934592;  h2 : ↑n ≤ x ∧ x < ↑(n + 1)
  rify at h1 h2
  --> h1 : ↑n < 8589934592;  h2 : ↑n ≤ x ∧ x < ↑n + 1
  exact ⟨h2.1, (floorOf_eq (by linarith)).trans (Nat.floor_eq_on_Ico _ _ h2)⟩

theorem unpack (H : Half) (e : pack (legMask H.q) c X = H.x) (h : H.x ≠ 1) : c ≤ H.x ∧ H.c = c ∧ ∀ l : Leg, H.length l = X l := by
  obtain ⟨⟨h1, h2⟩, e⟩ := (ite_eq_iff.1 e).resolve_right fun e => h e.2.symm
  --> e : ↑c + ∑ l ∈ range 20, packTerm (legMask H.q) l ((fun i => nthArg i (X 0) (X 1) (X 2) (X 3) (X 4) (X 5) (X 6) (X 7) (X 8) (X 9) (X 10) (X 11) (X 12) (X 13) (X 14) (X 15) (X 16) (X 17) (X 18) (X 19)) l) = H.x
  --> h1 : isFloor c (↑c + ∑ l ∈ range 20, packTerm (legMask H.q) l ((fun i => nthArg i (X 0) (X 1) (X 2) (X 3) (X 4) (X 5) (X 6) (X 7) (X 8) (X 9) (X 10) (X 11) (X 12) (X 13) (X 14) (X 15) (X 16) (X 17) (X 18) (X 19)) l)) = 0
  rw [e] at h1 h2
  --> h1 : isFloor c H.x = 0
  obtain ⟨h1, rfl⟩ := of_isFloor h1
  --> e✝ : pack (legMask H.q) (floorOf H.x) X = H.x;  e : ↑(floorOf H.x) + … = H.x
  --> h1✝ : isFloor (floorOf H.x) H.x = 0;  h1 : ↑(floorOf H.x) ≤ H.x
  --> ⊢ ↑(floorOf H.x) ≤ H.x ∧ H.c = floorOf H.x ∧ ∀ (l : Leg), H.length ↑l = X l
  refine ⟨h1, rfl, fun ⟨i, hi⟩ => .trans ?_ (entry_eq ..)⟩
  --> x✝ : Leg;  i : ℕ;  hi : i < 20  ⊢ H.length ↑⟨i, hi⟩ = entry X ↑⟨i, hi⟩
  induction i using Nat.strong_induction_on with | _ i ih
  --> ih : ∀ m < i, ∀ (hi : m < 20), H.length ↑⟨m, hi⟩ = entry X ↑⟨m, hi⟩
  have : (if H.m / powTwo i % 2 = 0 then entry X i else isFloor (entry X i) ((H.x - H.c - ∑ l ∈ range i, packTerm H.m l (entry X l)) / packUnit H.m i)) = 0 :=
    sum_eq_zero_iff.1 h2 i (mem_range.2 hi)
  rw [Half.length, sum_congr rfl fun l hl => congrArg _ (ih l (mem_range.1 hl) ((mem_range.1 hl).trans hi))]
  --> ⊢ (if H.m / powTwo ↑⟨i, hi⟩ % 2 = 0 then 0 else floorOf ((H.x - ↑H.c - ∑ l ∈ range i, packTerm H.m l (entry X l)) / packUnit H.m ↑⟨i, hi⟩)) = entry X ↑⟨i, hi⟩
  split_ifs at this ⊢
  --> h✝ : H.m / powTwo ↑⟨i, hi⟩ % 2 = 0;  this : entry X i = 0  ⊢ 0 = entry X ↑⟨i, hi⟩
  exacts [this.symm, (of_isFloor this).2]

def est (j m n : ℕ) (cap : ℝ) (c : Fin 9 → ℕ) (e : Draw) : ℝ := 
  estValue e j m (if n = 0 ∨ 1152921504606846976 < cap then evalR m (c 0) (c 1) (c 2) (c 3) (c 4) (c 5) (c 6) (c 7) (c 8) else
    evalCode (tagMid n (tagStep cap)) (tagRad n (tagStep cap))) (c 0) (c 1) (c 2) (c 3) (c 4) (c 5) (c 6) (c 7) (c 8)

instance (c : Fin 9 → ℕ) : Simple (est j m n cap c ·) := by unfold est; /-> ⊢ Simple fun x => estValue x j m (if n = 0 ∨ 1152921504606846976 < cap then evalR m (c 0) (c 1) (c 2) (c 3) (c 4) (c 5) (c 6) (c 7) (c 8) else evalCode (tagMid n (tagStep cap)) (tagRad n (tagStep cap))) (c 0) (c 1) (c 2) (c 3) (c 4) (c 5) (c 6) (c 7) (c 8) -/ simple

def finish (j m p q : ℕ) (Y : Word) (cap : ℝ) (n : ℕ) (X : Word) (e : Draw) : ℝ :=
  if ∑ i ∈ range 20, entry X i ≤ 2147483644 ∧ ∑ i ∈ range 20, entry Y i ≤ 2147483644 then
    min (est j m n cap (place p q (entry X) (entry Y) ·) e / cap) 1 else 1

instance : Simple (finish j m p q Y cap n X ·) := by unfold finish; /-> ⊢ Simple fun x => if ∑ i ∈ range 20, entry X i ≤ 2147483644 ∧ ∑ i ∈ range 20, entry Y i ≤ 2147483644 then min (est j m n cap (fun x => place p q (entry X) (entry Y) ↑x) x / cap) 1 else 1 -/ simple

def resume (K : ℕ → Word → Draw → ℝ) (s : ℕ × Word) (e : Draw) : ℝ := if s.1 < 2 then s.1 else K s.1 s.2 (part e 1)

def play (A : Axis) (c : ℕ) (wish cap : ℝ) (K : ℕ → Word → Draw → ℝ) (e : Draw) : ℝ :=
  resume K (run (cells A) A.j A.gm (fine A) cap wish 20 (12800, (legLetter A.gm c ·)) (part e 0)) e

theorem result_eq (R : AxisRun) : R.result = play R.axis R.w R.over R.cap
    (fun c X e => if R.gaxis = 0 then finish R.j R.mode R.p R.q (R.gfix ·) (R.cap * capReal c) (c / 16384) X e else pack R.axis.gm c X) R.d := by
  let S (g : ℕ) : ℕ × Word := (R.out (20 - g) % 8589934592, fun l => if l < g then legLetter R.axis.gm R.w l else R.out (20 - l) / 8589934592)
  suffices h : ∀ g ≤ 20, run (cells R.axis) R.axis.j R.axis.gm (fine R.axis) R.cap R.over g (S g) (part R.d 0) = S 0 by
    --> h : ∀ g ≤ 20, run (cells R.axis) R.axis.j R.axis.gm (fine R.axis) R.cap R.over g (S g) (part R.d 0) = S 0
    rw [play, show (_, _) = S 20 by simp [S, AxisRun.out.eq_1 R 0], h 20 le_rfl]
    --> ⊢ R.result = resume … (S 0) R.d
    simp only [S, Nat.not_lt_zero, if_false]
    --> ⊢ R.result = resume … (R.out (20 - 0) % 8589934592, fun l => R.out (20 - ↑l) / 8589934592) R.d
    rfl
  intro g hg
  --> g : ℕ;  hg : g ≤ 20
  induction g with
  --> hg : 0 ≤ 20
  --> ⊢ run (cells R.axis) R.axis.j R.axis.gm (fine R.axis) R.cap R.over 0 (S 0) (part R.d 0) = S 0
  | zero => rfl
  | succ g ih =>
    --> ih : g ≤ 20 → run (cells R.axis) R.axis.j R.axis.gm (fine R.axis) R.cap R.over g (S g) (part R.d 0) = S 0
    --> hg : g + 1 ≤ 20
    --> ⊢ run (cells R.axis) R.axis.j R.axis.gm (fine R.axis) R.cap R.over (g + 1) (S (g + 1)) (part R.d 0) = S 0
    rw [run, ← ih (by omega)]
    --> ⊢ run (cells R.axis) R.axis.j R.axis.gm (fine R.axis) R.cap R.over g (step (cells R.axis) R.axis.j R.axis.gm (fine R.axis) R.cap R.over (Fin.ofNat 20 g) (S (g + 1)) (part (part R.d 0) g)) (part R.d 0) = run (cells R.axis) R.axis.j R.axis.gm (fine R.axis) R.cap R.over g (S g) (part R.d 0)
    congr 1
    --> ⊢ step (cells R.axis) R.axis.j R.axis.gm (fine R.axis) R.cap R.over (Fin.ofNat 20 g) (S (g + 1)) (part (part R.d 0) g) = S g
    lift g to Leg using hg
    --> g : Fin 20
    --> ih : ↑g ≤ 20 → run (cells R.axis) R.axis.j R.axis.gm (fine R.axis) R.cap R.over (↑g) (S ↑g) (part R.d 0) = S 0
    --> ⊢ step (cells R.axis) R.axis.j R.axis.gm (fine R.axis) R.cap R.over (Fin.ofNat 20 ↑g) (S (↑g + 1)) (part (part R.d 0) ↑g) = S ↑g
    have e (t : ℕ) (h : 20 - t = g) (h0 : t ≠ 0) : R.out t = let c := R.out (t - 1) % 8589934592; let a := legLetter R.axis.gm R.w
        if c < 2 ∨ a g = 0 then c else spread (R.axis.ggate (part (part R.d 0) g) R.cap R.over c (a g) g)
          fun i => if i + t < 20 then a i else if i + t = 20 then 1 else R.out (min (20 - i) (t - 1)) / 8589934592 := by
      rw [AxisRun.out]
      simp only [h, h0, if_false, false_or, or_false]
      rfl
    have e := e (20 - g) (by omega) (by omega)
    --> e : R.out (20 - ↑g) = let c := R.out (20 - ↑g - 1) % 8589934592; let a := legLetter R.axis.gm R.w; if c < 2 ∨ a ↑g = 0 then c else spread … fun i => if ↑i + (20 - ↑g) < 20 then a ↑i else if ↑i + (20 - ↑g) = 20 then 1 else R.out (min (20 - ↑i) (20 - ↑g - 1)) / 8589934592
    simp only [Nat.sub_sub] at e
    --> e : R.out (20 - ↑g) = if R.out (20 - (↑g + 1)) % 8589934592 < 2 ∨ legLetter R.axis.gm R.w ↑g = 0 then R.out (20 - (↑g + 1)) % 8589934592 else spread (R.axis.ggate (part (part R.d 0) ↑g) R.cap R.over (R.out (20 - (↑g + 1)) % 8589934592) (legLetter R.axis.gm R.w ↑g) ↑g) fun i => if ↑i + (20 - ↑g) < 20 then legLetter R.axis.gm R.w ↑i else if ↑i + (20 - ↑g) = 20 then 1 else R.out (min (20 - ↑i) (20 - (↑g + 1))) / 8589934592
    rw [show (fun i : Leg => ite _ _ _) = update (S (g + 1)).2 g 1 by clear * -; ext i; simp only [S]; grind, ggate_eq] at e
    --> e : R.out (20 - ↑g) = if … then R.out (20 - (↑g + 1)) % 8589934592 else (cells R.axis g (update (S (↑g + 1)).2 g 1)).gplay (part (part R.d 0) ↑g) R.axis.j R.axis.gm (↑g) (innerLen (update (S (↑g + 1)).2 g 1) ↑g) (fine R.axis ↑g) R.cap R.over (legLetter R.axis.gm R.w ↑g) (R.cap * capReal …)
    have h : (S g).2 = update (S (g + 1)).2 g (R.out (20 - g) / 8589934592) := by clear * -; ext i; simp only [S]; /-> i : Leg  ⊢ (if ↑i < ↑g then legLetter R.axis.gm R.w ↑i else R.out (20 - ↑i) / 8589934592) = update (fun l => if ↑l < ↑g + 1 then legLetter R.axis.gm R.w ↑l else R.out (20 - ↑l) / 8589934592) g (R.out (20 - ↑g) / 8589934592) i -/ grind
    rw [show S g = (R.out (20 - g) % 8589934592, (S g).2) from rfl, h, e, Fin.ofNat_val_eq_self, step,
      show (S (g + 1)).2 g = _ from if_pos g.1.lt_succ_self]
    split <;> simp [S]

theorem axisRun_eq : spread (axisRun e d j m p q c cap wish) F = play ⟨d, j, m, p, q, entry F⟩ c wish cap
    (fun c X e => if d = 0 then finish j m p q F (cap * capReal c) (c / 16384) X e else pack (Axis.gm ⟨d, j, m, p, q, entry F⟩) c X) e :=
  (AxisRun.eq ..).trans (result_eq _)

def playX (j m p q a : ℕ) (wish cap : ℝ) (c : ℕ) (Y : Word) (e : Draw) : ℝ := if pack (legMask q) c Y = 1 then 1 else
  play ⟨0, j, m, p, q, entry Y⟩ a wish (cap * capReal c) (fun n => finish j m p q Y (cap * capReal c * capReal n) (n / 16384)) e

theorem startValue_eq : startValue e j m p q a b cap wish =
    play ⟨1, j, m, p, q, entry (legLetter (legMask p) a ·)⟩ b (max (wish * firstWish j) 1.001) cap (playX j m p q a wish cap) e := by
  refine (congrArg (fun x => if x < 2 then min x 1 else startHalf (part e 1) j m p q a cap wish x) (axisRun_eq (F := (legLetter (legMask p) a ·)))).trans ?_
  unfold play
  generalize Run.run _ _ _ _ _ _ _ _ _ = s
  --> s : ℕ × Word  ⊢ (long)
  obtain ⟨c, Y⟩ := s
  --> c : ℕ;  Y : Word  ⊢ (long)
  by_cases h : c < 2 <;> simp only [resume, h, if_true, if_false, one_ne_zero, Axis.gm, Axis.gmy, playX]
  --> h : c < 2  ⊢ (if ↑c < 2 then min (↑c) 1 else startHalf (part e 1) j m p q a cap wish ↑c) = ↑c
  · interval_cases c <;> simp
  --> h : ¬c < 2
  --> ⊢ (if pack (legMask q) c Y < 2 then min (pack (legMask q) c Y) 1 else startHalf (part e 1) j m p q a cap wish (pack (legMask q) c Y)) = if pack (legMask q) c Y = 1 then 1 else play { gaxis := 0, j := j, mode := m, p := p, q := q, gfix := entry Y } a wish (cap * capReal c) (fun n => finish j m p q Y (cap * capReal c * capReal n) (n / 16384)) (part e 1)
  by_cases h1 : pack (legMask q) c Y = 1
  --> h1 : pack (legMask q) c Y = 1
  · simp [h1]
  --> h1 : ¬pack (legMask q) c Y = 1
  obtain ⟨h2, h3, h4⟩ := unpack ⟨part e 1, j, m, p, q, a, cap, wish, pack (legMask q) c Y⟩ rfl h1
  --> h2 : ↑c ≤ { d := part e 1, j := j, mode := m, p := p, q := q, a := a, cap := cap, wish := wish, x := pack (legMask q) c Y }.x
  --> h3 : { d := part e 1, j := j, mode := m, p := p, q := q, a := a, cap := cap, wish := wish, x := pack (legMask q) c Y }.c = c
  --> h4 : ∀ (l : Leg), { d := part e 1, j := j, mode := m, p := p, q := q, a := a, cap := cap, wish := wish, x := pack (legMask q) c Y }.length ↑l = Y l
  rw [if_neg h1, if_neg (c := pack _ c Y < 2) (mt h2.trans_lt (mod_cast h)), Half.eq]
  --> ⊢ { d := part e 1, j := j, mode := m, p := p, q := q, a := a, cap := cap, wish := wish, x := pack (legMask q) c Y }.result = …
  have (H : Half) : H.result = _ := axisRun_eq (F := (H.length ·))
  --> this : ∀ (H : Half), H.result = play { gaxis := 0, j := H.j, mode := H.mode, p := H.p, q := H.q, gfix := entry fun x => H.length ↑x } H.a H.wish (H.cap * capReal H.c) (fun c X e => if 0 = 0 then finish H.j H.mode H.p H.q (fun x => H.length ↑x) (H.cap * capReal H.c * capReal c) (c / 16384) X e else pack { gaxis := 0, j := H.j, mode := H.mode, p := H.p, q := H.q, gfix := entry fun x => H.length ↑x }.gm c X) H.d
  simp only [this, h3, h4, if_true]

variable {K : ℕ → Word → Draw → ℝ} {S : Finset Word} {A : Axis} {M : ℕ → Word → ℝ} {V : Word → ℝ}

theorem play_le (h : ∀ x X e, K x X e ≤ 1) : play A c wish cap K e ≤ 1 := by
  unfold play; generalize Run.run _ _ _ _ _ _ _ _ _ = s; unfold resume; split_ifs; /-> s : ℕ × Word;  h✝ : s.1 < 2  ⊢ ↑s.1 ≤ 1 -/ exacts [by norm_cast; omega, h ..]

theorem simple_play (h : ∀ x X, Simple (K x X ·)) : Simple (play A c wish cap K ·) := by
  have (s : ℕ × Word) : Simple (resume K s ·) := by unfold resume; /-> ⊢ Simple fun x => if s.1 < 2 then ↑s.1 else K s.1 s.2 (part x 1) -/ simple
  unfold play; /-> ⊢ Simple fun x => resume K (run (cells A) A.j A.gm (fine A) cap wish 20 (12800, fun x => legLetter A.gm c ↑x) (part x 0)) x -/ simple

instance : Simple (playX j m p q a wish cap c Y ·) := .ite _ _ _ _ (by simple) fun _ => simple_play (by simple)

variable [Checked]

theorem exists_axis (h : Setup (cells A) M A.j n N S) (hn : A.gm = n) (hm : IsMask n) (hV : ∀ Z, Fits n Z → V Z ≤ M 0 Z ^ 2) :
    ∃ U : Word → ℝ, (∀ Z, Fits n Z → U Z ≤ M 20 Z ^ 2) ∧ ∑ Z ∈ S, axisWeight A.j n Z * V Z ≤ ∑ Z ∈ S, wbar (legClass A.j n) Z * U Z ∧
      ∀ c wish K cap, Sound (cells A) M n → 0 < cap → IsCode n c → M 20 (decode n c) ^ 2 ≤ cap → (∀ x X, Simple (K x X ·)) →
        (∀ x Z, Live n 0 Z → Holds cap x (M 0 Z) → V Z / (cap * capReal x) ≤ E (K x Z)) → U (decode n c) / cap ≤ E (play A c wish cap K) := by
  obtain ⟨U, h1, h2, h3⟩ := h.run hV le_rfl
  --> U : Word → ℝ;  h1 : ∀ (Z : Word), Fits n Z → U Z ≤ M 20 Z ^ 2
  --> h2 : ∑ Z ∈ S, weight A.j n 0 Z * V Z ≤ ∑ Z ∈ S, weight A.j n 20 Z * U Z
  --> h3 : ∀ (fine : ℕ → ℕ) (unit wish : ℝ) (φ : ℕ × Word → ℝ), Sound (cells A) M n → 0 < unit → Backs M n unit 0 V φ → Backs M n unit 20 U fun s => E fun d => φ (run (cells A) A.j n fine unit wish 20 s d)
  rw [weight_zero, weight_top] at h2
  --> h2 : ∑ Z ∈ S, axisWeight A.j n Z * V Z ≤ ∑ Z ∈ S, wbar (legClass A.j n) Z * U Z
  refine ⟨U, h1, h2, fun c wish K cap hC h0 hc hM sK H => ?_⟩
  --> c : ℕ;  wish : ℝ;  K : ℕ → Word → Draw → ℝ;  cap : ℝ;  hC : Sound (cells A) M n;  h0 : 0 < cap
  --> hc : IsCode n c;  hM : M 20 (decode n c) ^ 2 ≤ cap
  --> sK : ∀ (x : ℕ) (X : Word), Simple fun x_1 => K x X x_1
  --> H : ∀ (x : ℕ) (Z : Word), Live n 0 Z → Holds cap x (M 0 Z) → V Z / (cap * capReal x) ≤ E (K x Z)
  have e : cap * capReal 12800 = cap := by simp [capReal, CapTab]
  refine ((h3 (fine A) cap wish (fun s => E (resume K s ·)) hC h0 ⟨fun c hc Z => ?_, fun c Z hc hZ hM => ?_⟩).live 12800 _ (by simp)
    ⟨hc.2, by simp [decode_lt]⟩ ⟨e.symm ▸ hM, by simp [Tags]⟩).trans_eq ?_ |>.trans_eq' (by rw [e])
  --> hc✝ : IsCode n c✝;  hM : M 20 (decode n c✝) ^ 2 ≤ cap;  hc : c < 2;  Z : Word
  --> ⊢ ↑c ≤ E fun x => resume K (c, Z) x
  · simp only [resume, hc, if_true, E_const, le_rfl]
  --> hc✝ : IsCode n c✝;  hM✝ : M 20 (decode n c✝) ^ 2 ≤ cap;  Z : Word;  hc : ¬c < 2;  hZ : Live n 0 Z
  --> hM : Holds cap c (M 0 Z)  ⊢ V Z / (cap * capReal c) ≤ E fun x => resume K (c, Z) x
  · simpa only [resume, hc, if_false, E_part 1 _ (sK _ Z)] using H _ Z hZ hM
  --> ⊢ (E fun d => E fun x => resume K (run (cells A) A.j n (fine A) cap wish 20 (12800, decode n c) d) x) = E (play A c wish cap K)
  subst hn
  --> h : Setup (cells A) M A.j A.gm N S;  hm : IsMask A.gm
  --> hV : ∀ (Z : Word), Fits A.gm Z → V Z ≤ M 0 Z ^ 2;  h1 : ∀ (Z : Word), Fits A.gm Z → U Z ≤ M 20 Z ^ 2
  --> h2 : ∑ Z ∈ S, axisWeight A.j A.gm Z * V Z ≤ ∑ Z ∈ S, wbar (legClass A.j A.gm) Z * U Z
  --> h3 : ∀ (fine : ℕ → ℕ) (unit wish : ℝ) (φ : ℕ × Word → ℝ), Sound (cells A) M A.gm → 0 < unit → Backs M A.gm unit 0 V φ → Backs M A.gm unit 20 U fun s => E fun d => φ (run (cells A) A.j A.gm fine unit wish 20 s d)
  --> hC : Sound (cells A) M A.gm;  hc : IsCode A.gm c;  hM : M 20 (decode A.gm c) ^ 2 ≤ cap
  --> H : ∀ (x : ℕ) (Z : Word), Live A.gm 0 Z → Holds cap x (M 0 Z) → V Z / (cap * capReal x) ≤ E (K x Z)
  --> ⊢ (E fun d => E fun x => resume K (run (cells A) A.j A.gm (fine A) cap wish 20 (12800, decode A.gm c) d) x) = E (play A c wish cap K)
  exact (E_cond_part 0 _ (F := resume K) (fun _ _ e => by simp only [play, legLetter_eq hm, e]) (by unfold resume; uses) (hf := simple_play sK)).symm

def along (d m : ℕ) (P : Finset Site) (F : Word) (g : ℕ) (Z : Word) : ℝ :=
  if d = 0 then mixed (links m P) g 0 Z F else mixed (links m P) 20 g F Z

variable (hP : P ∈ pats)
include hP

theorem sound (hd : d < 2) (hF : Live (mask (1 - d) P) (20 * d) F) :
    Sound (cells ⟨d, j, m, code 0 P, code 1 P, entry F⟩) (along d m P F) (mask d P) := by
  intro g Z hZ hg
  --> g : Leg;  Z : Word;  hZ : Live (mask d P) (↑g + 1) Z;  hg : Z g = 1
  --> ⊢ Gate.Encloses (cells … g Z) (fibre (along d m P F) g Z)
  let A : Axis := ⟨d, j, m, code 0 P, code 1 P, entry F⟩
  have hm : A.gm = mask d P := by
    obtain h | h := Nat.le_one_iff_eq_zero_or_eq_one.1 (Nat.le_of_lt_succ hd) <;> simp [A, Axis.gm, Axis.gmx, Axis.gmy, legMask_code hP, h]
  have hn : A.prep.lkn = nodeCount m (code 0 P) (code 1 P) :=
    (if_neg fun h : A.gm = 0 => by simpa [← hm, h, hg] using hZ.1 g : A.lkn = A.ndn)
  have e : (List.range A.prep.lkn).map A.prep.lk = linkWords m P := by rw [hn]; /-> ⊢ List.map A.prep.lk (List.range (nodeCount m (code 0 P) (code 1 P))) = linkWords m P -/ rfl
  rw [← funext (entry_eq F)] at hF
  --> hF : Live (mask (1 - d) P) (20 * d) fun x => entry F ↑x
  rw [← funext (entry_eq Z)] at hZ
  --> hZ : Live (mask d P) (↑g + 1) fun x => entry Z ↑x
  have O : A.prep.Ok P := ⟨hd, (mem_pats.1 hP).2.1, hn.trans_le (nodeCount_le.trans (by simp)),
    fun k hk => inLink_of_mem hP (e ▸ List.mem_map_of_mem (List.mem_range.2 hk)), legMask_code hP, legMask_code hP, hF.1, hF.2⟩
  intro h
  --> h : (cells { gaxis := d, j := j, mode := m, p := code 0 P, q := code 1 P, gfix := entry F } g Z).fbok ≠ 0
  --> ⊢ ….Near (fibre (along d m P F) g Z)
  obtain ⟨h0, H⟩ := O.spec (c := entry Z) g hZ.1 hZ.2 h
  --> h0 : 0 < (A.prep.fibre (↑g) (entry Z)).s
  --> H : ∀ (j : ℕ), have u := (if j = 0 then 0 else A.prep.along (↑g + 1) (update (fun x => entry Z ↑x) g j)) / (A.prep.fibre (↑g) (entry Z)).s; if j < (A.prep.fibre (↑g) (entry Z)).n then |u - (-1) ^ (A.prep.fibre (↑g) (entry Z)).v j * ↑((A.prep.fibre (↑g) (entry Z)).v j / 2)| ≤ ↑((A.prep.fibre (↑g) (entry Z)).e j) else u = 0
  let X := spread (A.ggate_gpass_exact 0 0 0 0 0 g) Z ((pass A g Z 0).gvague (fine A g))
  refine ⟨X.s_pos h0, fun i => ite_prop_iff_and.2 ⟨fun hi => ?_, fun hi => ?_⟩⟩ <;> have H := ite_prop_iff_and.1 (H i)
  --> i : ℕ
  --> hi : i < (cells { gaxis := d, j := j, mode := m, p := code 0 P, q := code 1 P, gfix := entry F } g Z).fbn
  --> ⊢ |fibre (along d m P F) g Z i / ….fbs - Cells.signed ((cells { gaxis := d, j := j, mode := m, p := code 0 P, q := code 1 P, gfix := entry F } g Z).fbv i)| ≤ ↑((cells { gaxis := d, j := j, mode := m, p := code 0 P, q := code 1 P, gfix := entry F } g Z).fbe i)
  on_goal 1 => have := X.near h0 hi (X.u_eq O g (fun l h => (hZ.2 l).trans_eq (if_pos (Nat.lt_succ_of_lt h))) (hi.trans_le Fibre.node_le) rfl) (H.1 hi)
  on_goal 2 => have := (div_eq_zero_iff.1 (H.2 hi)).resolve_right h0.ne'
  --> this : |(if i = 0 then 0 else A.prep.along (↑g + 1) (update (fun x => entry Z ↑x) g i)) / X.s - (-1) ^ X.v i * ↑(X.v i / 2)| ≤ ↑(X.e i)
  all_goals simp only [Prep.along, e, show A.prep.gfix = entry F from rfl, entry_eq] at this; exact this

theorem le_finish (hX : Fits (mask 0 P) X) (hY : Fits (mask 1 P) Y) (h0 : 0 < cap) (h1 : x ≤ y) (h2 : y ≤ cap)
    (H : ∀ c, Conf c (stretch P X Y) → x ≤ val (est j m n cap c ·) y) : x / cap ≤ E (finish j m (code 0 P) (code 1 P) Y cap n X) := by
  unfold finish
  --> ⊢ x / cap ≤ E fun e => if ∑ i ∈ range 20, entry X i ≤ 2147483644 ∧ ∑ i ∈ range 20, entry Y i ≤ 2147483644 then min (est j m n cap (fun x => place (code 0 P) (code 1 P) (entry X) (entry Y) ↑x) e / cap) 1 else 1
  split_ifs with h
  --> h : ∑ i ∈ range 20, entry X i ≤ 2147483644 ∧ ∑ i ∈ range 20, entry Y i ≤ 2147483644
  --> ⊢ x / cap ≤ E fun e => …
  · have := conf_place (X := entry X) (Y := entry Y) hP
    simp only [entry_eq] at this
    --> this : (Fits (mask 0 P) fun x => X x) → (Fits (mask 1 P) fun x => Y x) → ∑ l ∈ range 20, entry X l ≤ 2147483644 → ∑ l ∈ range 20, entry Y l ≤ 2147483644 → Conf (fun x => place (code 0 P) (code 1 P) (entry X) (entry Y) ↑x) (stretch P (fun x => X x) fun x => Y x) ∧ ∀ i < 9, place (code 0 P) (code 1 P) (entry X) (entry Y) i < 2 ^ 64 ∧ (site (place (code 0 P) (code 1 P) (entry X) (entry Y) i) = 0 ↔ #P ≤ i)
    rw [← Pr.val, val_div h0, mul_one]
    --> ⊢ x / cap ≤ Pr.val (est j m n cap fun x => place (code 0 P) (code 1 P) (entry X) (entry Y) ↑x) cap / cap
    exact div_le_div_of_nonneg_right ((H _ (this hX hY h.1 h.2).1).trans (val_mono (fun _ => le_rfl) h2)) h0.le
  --> h : ¬(∑ i ∈ range 20, entry X i ≤ 2147483644 ∧ ∑ i ∈ range 20, entry Y i ≤ 2147483644)
  --> ⊢ x / cap ≤ E fun e => 1
  · simpa using div_le_one_of_le₀ (h1.trans h2) h0.le

theorem exists_earns {V : Word → Word → ℝ} (T : Finset (Word × Word)) (h0 : ∀ w ∈ T, Fits (mask 0 P) w.1 ∧ Fits (mask 1 P) w.2)
    (H : ∀ X Y, Fits (mask 0 P) X → Fits (mask 1 P) Y → ((X, Y) ∉ T → V X Y = 0) ∧ V X Y ≤ full (links m P) X Y ^ 2 ∧
      ∀ c, Conf c (stretch P X Y) → ∀ n cap, full (links m P) X Y ^ 2 ≤ cap → Tags n cap (full (links m P) X Y) → V X Y ≤ val (est j m n cap c ·) (full (links m P) X Y ^ 2)) :
    ∃ U, Earns j m P U ∧ estTilt j m (code 0 P) (code 1 P) *
      ∑ w ∈ T, axisWeight j (mask 0 P) w.1 * axisWeight j (mask 1 P) w.2 * V w.1 w.2 ≤ nodeWorth j m P U := by
  obtain ⟨N, hN, hT⟩ := ((Filter.eventually_ge_atTop 2147483648).and <| (T ∪ (merge (links m P)).support).eventually_all.2
    fun w _ => Filter.eventually_all.2 fun l => Filter.eventually_gt_atTop (max (w.1 l) (w.2 l))).exists
  --> N : ℕ;  hN : 2147483648 ≤ N
  --> hT : ∀ i ∈ T ∪ (merge (links m P)).support, ∀ (i_1 : Leg), max (i.1 i_1) (i.2 i_1) < N
  simp only [mem_union, Finsupp.mem_support_iff, merge_apply, max_lt_iff, forall_and] at hT
  --> hT : (∀ (x : Word × Word), x ∈ T ∨ coef (links m P) x.1 x.2 ≠ 0 → ∀ (x_2 : Leg), x.1 x_2 < N) ∧ ∀ (x : Word × Word), x ∈ T ∨ coef (links m P) x.1 x.2 ≠ 0 → ∀ (x_2 : Leg), x.2 x_2 < N
  choose S hS using fun d => exists_cube (mask d P) N
  --> S : ℕ → Finset Word;  hS : ∀ (d : ℕ) (Z : Word), Z ∈ S d ↔ Fits (mask d P) Z ∧ ∀ (l : Leg), Z l < N
  have hm (d) := @isMask_mask _ P d (mem_pats.1 hP).2.1
  --> hm : ∀ (d : ℕ), IsMask (mask d P)
  choose! U h1 h2 h3 using fun Y hY => exists_axis (A := ⟨0, j, m, code 0 P, code 1 P, entry Y⟩) (M := (mixed (links m P) · 0 · Y))
    ⟨fun _ _ => rfl, fun _ _ => by rw [← legMask_code hP]; rfl, fun _ _ => hasSum_mixed_x .., fun a h =>
      (half_ne_zero (mixed_half _ ▸ h)).elim fun b h => hT.1 (a, b) (.inr h.2), hN, hS 0⟩ (legMask_code hP) (hm 0)
    fun X hX => mixed_full _ ▸ (H X Y hX hY).2.1
  --> U : Word → Word → ℝ
  --> h1 : ∀ (Y : Word), Fits (mask 1 P) Y → ∀ (Z : Word), Fits (mask 0 P) Z → U Y Z ≤ mixed (links m P) 20 0 Z Y ^ 2
  --> h2 : ∀ (Y : Word), Fits (mask 1 P) Y → ∑ Z ∈ S 0, axisWeight { gaxis := 0, j := j, mode := m, p := code 0 P, q := code 1 P, gfix := entry Y }.j (mask 0 P) Z * V Z Y ≤ ∑ Z ∈ S 0, wbar (legClass { gaxis := 0, j := j, mode := m, p := code 0 P, q := code 1 P, gfix := entry Y }.j (mask 0 P)) Z * U Y Z
  choose! U' h4 h5 h6 using fun a ha => exists_axis (A := ⟨1, j, m, code 0 P, code 1 P, entry a⟩) (M := (mixed (links m P) 20 · a ·))
    ⟨fun _ _ => rfl, fun _ _ => by rw [← legMask_code hP]; rfl, fun _ _ => hasSum_mixed_y .., fun b h =>
      hT.2 (a, b) (.inr (mixed_coef _ ▸ h)), hN, hS 1⟩ (legMask_code hP) (hm 1) fun Y hY => h1 Y hY a ha
  --> U' : Word → Word → ℝ
  --> h4 : ∀ (a : Word), Fits (mask 0 P) a → ∀ (Z : Word), Fits (mask 1 P) Z → U' a Z ≤ mixed (links m P) 20 20 a Z ^ 2
  --> h5 : ∀ (a : Word), Fits (mask 0 P) a → ∑ Z ∈ S 1, axisWeight { gaxis := 1, j := j, mode := m, p := code 0 P, q := code 1 P, gfix := entry a }.j (mask 1 P) Z * U Z a ≤ ∑ Z ∈ S 1, wbar (legClass { gaxis := 1, j := j, mode := m, p := code 0 P, q := code 1 P, gfix := entry a }.j (mask 1 P)) Z * U' a Z
  refine ⟨fun a b => U' (decode (mask 0 P) a) (decode (mask 1 P) b), fun a ha b hb cap wish h => ?_, mul_le_mul_of_nonneg_left ?_ (estTilt_nonneg ..)⟩
  --> a : ℕ;  ha : a ∈ codes (mask 0 P);  b : ℕ;  hb : b ∈ codes (mask 1 P);  cap wish : ℝ
  --> h : coef (links m P) (decode (mask 0 P) a) (decode (mask 1 P) b) ^ 2 ≤ cap
  --> ⊢ (fun a b => U' (decode (mask 0 P) a) (decode (mask 1 P) b)) a b ≤ cap * E fun x => startValue x j m (code 0 P) (code 1 P) a b cap wish
  · rw [mem_codes] at ha hb
    --> ha : IsCode (mask 0 P) a;  hb : IsCode (mask 1 P) b
    rw [← mixed_coef] at h
    --> h : mixed (links m P) 20 20 (decode (mask 0 P) a) (decode (mask 1 P) b) ^ 2 ≤ cap
    obtain rfl | h0 := ((sq_nonneg _).trans h).eq_or_lt
    --> h : mixed (links m P) 20 20 (decode (mask 0 P) a) (decode (mask 1 P) b) ^ 2 ≤ 0
    --> ⊢ … ≤ 0 * E fun x => startValue x j m (code 0 P) (code 1 P) a b 0 wish
    · exact ((h4 _ ha.2 _ hb.2).trans h).trans (zero_mul _).ge
    --> h0 : 0 < cap
    simp only [startValue_eq, legMask_code hP, legLetter_eq (hm 0), ← div_le_iff₀' h0]
    --> ⊢ … / cap ≤ E fun x => play { gaxis := 1, j := j, mode := m, p := code 0 P, q := code 1 P, gfix := entry fun x => decode (mask 0 P) a x } b (max (wish * firstWish j) 1.001) cap (playX j m (code 0 P) (code 1 P) a wish cap) x
    refine h6 _ ha.2 _ _ _ _ (sound hP one_lt_two ⟨ha.2, by simp [decode_lt]⟩) h0 hb h (by simple) fun x Y hY h => ?_
    --> x : ℕ;  Y : Word;  hY : Live (mask 1 P) 0 Y
    --> h : Holds cap x (mixed (links m P) 20 0 (decode (mask 0 P) a) Y)
    --> ⊢ U Y (decode (mask 0 P) a) / (cap * capReal x) ≤ E (playX j m (code 0 P) (code 1 P) a wish cap x Y)
    have h0 : 0 < cap * capReal x := mul_pos h0 (Real.exp_pos _)
    unfold playX
    --> ⊢ … ≤ E fun e => if pack (legMask (code 1 P)) x Y = 1 then 1 else play { gaxis := 0, j := j, mode := m, p := code 0 P, q := code 1 P, gfix := entry Y } a wish (cap * capReal x) (fun n => finish j m (code 0 P) (code 1 P) Y (cap * capReal x * capReal n) (n / 16384)) e
    split
    --> h✝ : pack (legMask (code 1 P)) x Y = 1
    --> ⊢ U Y (decode (mask 0 P) a) / (cap * capReal x) ≤ E fun e => 1
    · simpa using div_le_one_of_le₀ ((h1 Y hY.1 _ ha.2).trans h.1) h0.le
    --> h✝ : ¬pack (legMask (code 1 P)) x Y = 1  ⊢ … ≤ E fun e => …
    refine h3 Y hY.1 _ _ _ _ (sound hP two_pos hY) h0 ha h.1 (by simple) fun x X hX h => ?_
    --> h✝¹ : Holds cap x✝ (mixed (links m P) 20 0 (decode (mask 0 P) a) Y);  h0 : 0 < cap * capReal x✝
    --> h✝ : ¬pack (legMask (code 1 P)) x✝ Y = 1;  X : Word;  hX : Live (mask 0 P) 0 X
    --> h : Holds (cap * capReal x✝) x (mixed (links m P) 0 0 X Y)
    --> ⊢ V X Y / (cap * capReal x✝ * capReal x) ≤ E (finish j m (code 0 P) (code 1 P) Y (cap * capReal x✝ * capReal x) (x / 16384) X)
    have := (H X Y hX.1 hY.1).2
    --> this : V X Y ≤ full (links m P) X Y ^ 2 ∧ ∀ (c : Fin 9 → ℕ), Conf c (stretch P X Y) → ∀ (n : ℕ) (cap : ℝ), full (links m P) X Y ^ 2 ≤ cap → Tags n cap (full (links m P) X Y) → V X Y ≤ Pr.val (fun x => est j m n cap c x) (full (links m P) X Y ^ 2)
    rw [mixed_full] at h
    --> h : Holds (cap * capReal x✝) x (full (links m P) X Y)
    exact le_finish hP hX.1 hY.1 (mul_pos h0 (Real.exp_pos _)) this.1 h.1 (this.2 · · _ _ h.1 h.2)
  --> ⊢ … ≤ ∑ a ∈ codes (mask 0 P), ∑ b ∈ codes (mask 1 P), wbar (legClass j (mask 0 P)) (decode (mask 0 P) a) * wbar (legClass j (mask 1 P)) (decode (mask 1 P) b) * (fun a b => U' (decode (mask 0 P) a) (decode (mask 1 P) b)) a b
  have h (w) (h) (f : Fits (mask 0 P) w.1 ∧ Fits (mask 1 P) w.2) : w ∈ S 0 ×ˢ S 1 :=
    mem_product.2 ⟨(hS ..).2 ⟨f.1, hT.1 w h⟩, (hS ..).2 ⟨f.2, hT.2 w h⟩⟩
  have f {d Z} (h) := ((hS d Z).1 h).1
  --> f : ∀ {d : ℕ} {Z : Word}, Z ∈ S d → Fits (mask d P) Z
  rw [sum_subset (fun w hw => h w (.inl hw) (h0 w hw)) fun w hw e => by
    --> w : Word × Word;  hw : w ∈ S 0 ×ˢ S 1;  e : w ∉ T
    --> ⊢ axisWeight j (mask 0 P) w.1 * axisWeight j (mask 1 P) w.2 * V w.1 w.2 = 0
    rw [mem_product] at hw; /-> hw : w.1 ∈ S 0 ∧ w.2 ∈ S 1 -/ rw [(H _ _ (f hw.1) (f hw.2)).1 e, mul_zero]]
  --> ⊢ ∑ x ∈ S 0 ×ˢ S 1, axisWeight j (mask 0 P) x.1 * axisWeight j (mask 1 P) x.2 * V x.1 x.2 ≤ …
  have e (d) (f : Word → ℝ) := sum_image (f := f) (s := codes (mask d P)) fun _ h _ h' => (mem_codes.1 h).inj (mem_codes.1 h')
  --> e : ∀ (d : ℕ) (f : Word → ℝ), ∑ x ∈ image (decode (mask d P)) (codes (mask d P)), f x = ∑ x ∈ codes (mask d P), f (decode (mask d P) x)
  have s (d) : (codes (mask d P)).image (decode (mask d P)) ⊆ S d := image_subset_iff.2 fun c h =>
    (hS ..).2 ⟨(mem_codes.1 h).2, fun l => (decode_lt ..).trans_le (hN.trans' (by simp))⟩
  have t {d Z} (h : Z ∈ S d) (e) := mem_image.2 ⟨_, mem_codes.2 (isCode_encode (f h) e), decode_encode (f h) e⟩
  --> t : ∀ {d : ℕ} {Z : Word}, Z ∈ S d → (∀ (l : Leg), Z l < 128) → Z ∈ image (decode (mask d P)) (codes (mask d P))
  refine le_trans ?_ (((sum_sdiff (f := fun w => wbar (legClass j (mask 0 P)) w.1 * wbar (legClass j (mask 1 P)) w.2 * U' w.1 w.2)
    (product_subset_product (s 0) (s 1))).ge.trans <| add_le_of_nonpos_left <| sum_nonpos fun w hw => ?_).trans_eq (by simp only [sum_product, e]))
  swap
  --> w : Word × Word
  --> hw : w ∈ S 0 ×ˢ S 1 \ image (decode (mask 0 P)) (codes (mask 0 P)) ×ˢ image (decode (mask 1 P)) (codes (mask 1 P))
  --> ⊢ wbar (legClass j (mask 0 P)) w.1 * wbar (legClass j (mask 1 P)) w.2 * U' w.1 w.2 ≤ 0
  · rw [mem_sdiff, mem_product] at hw
    --> hw : (w.1 ∈ S 0 ∧ w.2 ∈ S 1) ∧ w ∉ …
    obtain ⟨hw, e⟩ := hw
    --> hw : w.1 ∈ S 0 ∧ w.2 ∈ S 1
    --> e : w ∉ image (decode (mask 0 P)) (codes (mask 0 P)) ×ˢ image (decode (mask 1 P)) (codes (mask 1 P))
    have := h4 _ (f hw.1) _ (f hw.2)
    --> this : U' w.1 w.2 ≤ mixed (links m P) 20 20 w.1 w.2 ^ 2
    rw [mixed_coef, show coef _ _ _ = 0 from by_contra fun h =>
      e (mem_product.2 ⟨t hw.1 fun l => (lt_of_coef h l).1, t hw.2 fun l => (lt_of_coef h l).2⟩)] at this
    --> this : U' w.1 w.2 ≤ 0 ^ 2
    exact mul_nonpos_of_nonneg_of_nonpos (mul_pos (wbar_pos ..) (wbar_pos ..)).le (by linarith)
  --> ⊢ … ≤ ∑ x ∈ S 0 ×ˢ S 1, wbar (legClass j (mask 0 P)) x.1 * wbar (legClass j (mask 1 P)) x.2 * U' x.1 x.2
  trans ∑ w ∈ S 0 ×ˢ S 1, wbar (legClass j (mask 0 P)) w.1 * axisWeight j (mask 1 P) w.2 * U w.2 w.1
  --> ⊢ … ≤ ∑ w ∈ S 0 ×ˢ S 1, wbar (legClass j (mask 0 P)) w.1 * axisWeight j (mask 1 P) w.2 * U w.2 w.1
  · simp only [sum_product_right, mul_right_comm _ (axisWeight ..), ← sum_mul]
    --> ⊢ ∑ x ∈ S 1, (∑ i ∈ S 0, axisWeight j (mask 0 P) i * V i x) * axisWeight j (mask 1 P) x ≤ ∑ x ∈ S 1, (∑ i ∈ S 0, wbar (legClass j (mask 0 P)) i * U x i) * axisWeight j (mask 1 P) x
    exact sum_le_sum fun Y hY => mul_le_mul_of_nonneg_right (h2 Y (f hY)) (weight_zero ▸ (weight_pos ..).le)
  --> ⊢ ∑ w ∈ S 0 ×ˢ S 1, wbar (legClass j (mask 0 P)) w.1 * axisWeight j (mask 1 P) w.2 * U w.2 w.1 ≤ …
  · simp only [sum_product, mul_assoc, ← mul_sum]
    --> ⊢ ∑ x ∈ S 0, wbar (legClass j (mask 0 P)) x * ∑ i ∈ S 1, axisWeight j (mask 1 P) i * U i x ≤ ∑ x ∈ S 0, wbar (legClass j (mask 0 P)) x * ∑ i ∈ S 1, wbar (legClass j (mask 1 P)) i * U' x i
    exact sum_le_sum fun a ha => mul_le_mul_of_nonneg_left (h5 a (f ha)) (wbar_pos ..).le

end Start

open Start

theorem startValue_le : startValue e j m p q a b cap wish ≤ 1 :=
  startValue_eq.trans_le <| play_le fun _ _ _ => ite_le_one le_rfl <| play_le fun _ _ _ => ite_le_one (min_le_right ..) le_rfl

instance : Simple (startValue · j m p q a b cap wish) := by
  simp only [startValue_eq]
  --> ⊢ Simple fun x => play { gaxis := 1, j := j, mode := m, p := p, q := q, gfix := Start.entry fun x => legLetter (legMask p) a ↑x } b (max (wish * firstWish j) 1.001) cap (playX j m p q a wish cap) x
  exact simple_play (by simple)

theorem exists_starts [Checked] {K : ℝ} (h : Worth hamPart K) :
    ∃ (V : ℕ → ℕ → Finset Site → ℕ → ℕ → ℝ) (G : Fock), (∀ P ∈ pats, ∀ m < 2, ∀ j ∈ levels #P, 2 ≤ #P → Earns j m P (V j m P)) ∧
      (∀ g P, G (image (reflect g) P) = G P) ∧ K ≤ ∑ P ∈ pats, G P ∧
      ∀ P ∈ pats, G P ≤ if 2 ≤ #P then ∑ m ∈ range 2, ∑ j ∈ levels #P, nodeWorth j m P (V j m P) else 0 := by
  obtain ⟨V, s, hs, h0, h1, h2, F, h3, h4, h5, h6⟩ := h
  --> V : ℕ → ℕ → Fock;  s : Finset (Finset Site);  hs : ∀ A ∈ s, 0 ∉ A ∧ 2 ≤ #A ∧ #A ≤ 9
  --> h0 : ∀ (j m : ℕ), ∀ A ∉ s, V j m A = 0;  h1 : ∀ (j m : ℕ) (A : Finset Site), V j m A ≤ hamPart m A ^ 2
  --> h2 : ∀ (c : Fin 9 → ℕ) (A : Finset Site), Conf c A → 2 ≤ #A → ∀ m < 2, ∀ j ∈ levels #A, ∀ (e : ℕ), ((∀ (i : Fin 9), c i < 2 ^ 64) → e < 2 ^ 48 ∧ |hamPart m A - evalMid e| ≤ evalRad e) → V j m A ≤ Pr.val (fun x => estValue x j m e (c 0) (c 1) (c 2) (c 3) (c 4) (c 5) (c 6) (c 7) (c 8)) (hamPart m A ^ 2)
  --> F : Fock;  h3 : ∀ (g : ℕ) (A : Finset Site), F (image (reflect g) A) = F A;  h4 : ∀ A ∉ s, F A = 0
  --> h5 : K ≤ ∑ A ∈ s, F A
  --> h6 : ∀ A ∈ s, F A ≤ ∑ m ∈ range 2, ∑ j ∈ levels #A, startWeight j m A * V j m A
  choose! U hU H using fun P (hP : P ∈ pats) m (hm : m < 2) j (hj : j ∈ levels #P) (hn : 2 ≤ #P) =>
    exists_earns (j := j) (m := m) (V := fun X Y => V j m (stretch P X Y)) hP ({A ∈ s | pat A = P}.image fun A => (len 0 A, len 1 A))
      (by simp only [forall_mem_image, mem_filter]; rintro A ⟨h, rfl⟩; simp only [mask_pat (hs A h).2.2, fits_len, and_self]) fun X Y hX hY => by
        --> P : Finset Site;  hP : P ∈ pats;  m : ℕ;  hm : m < 2;  j : ℕ;  hj : j ∈ levels #P;  hn : 2 ≤ #P
        --> X Y : Word;  hX : Fits (mask 0 P) X;  hY : Fits (mask 1 P) Y
        --> ⊢ ((X, Y) ∉ image (fun A => (len 0 A, len 1 A)) ({A ∈ s | pat A = P}) → V j m (stretch P X Y) = 0) ∧ V j m (stretch P X Y) ≤ full (links m P) X Y ^ 2 ∧ ∀ (c : Fin 9 → ℕ), Conf c (stretch P X Y) → ∀ (n : ℕ) (cap : ℝ), full (links m P) X Y ^ 2 ≤ cap → Tags n cap (full (links m P) X Y) → V j m (stretch P X Y) ≤ Pr.val (fun x => est j m n cap c x) (full (links m P) X Y ^ 2)
        have e := stretch_spec hP hX hY
        --> e : 0 ∉ stretch P X Y ∧ #(stretch P X Y) = #P ∧ pat (stretch P X Y) = P ∧ len 0 (stretch P X Y) = X ∧ len 1 (stretch P X Y) = Y
        rw [show full _ X Y = hamPart m (stretch P X Y) by simp [hamPart, e, mem_pats.1 hP]]
        --> ⊢ … ∧ V j m (stretch P X Y) ≤ hamPart m (stretch P X Y) ^ 2 ∧ ∀ (c : Fin 9 → ℕ), Conf c (stretch P X Y) → ∀ (n : ℕ) (cap : ℝ), hamPart m (stretch P X Y) ^ 2 ≤ cap → Tags n cap (hamPart m (stretch P X Y)) → V j m (stretch P X Y) ≤ Pr.val (fun x => est j m n cap c x) (hamPart m (stretch P X Y) ^ 2)
        exact ⟨fun h => h0 _ _ _ fun hA => h (mem_image.2 ⟨_, mem_filter.2 ⟨hA, e.2.2.1⟩, by simp only [e]⟩), h1 ..,
          fun c hc n cap h t => h2 c _ hc (e.2.1 ▸ hn) m hm j (e.2.1 ▸ hj) _ fun l => by
            --> c : Fin 9 → ℕ;  hc : Conf c (stretch P X Y);  n : ℕ;  cap : ℝ
            --> h : hamPart m (stretch P X Y) ^ 2 ≤ cap;  t : Tags n cap (hamPart m (stretch P X Y))
            --> l : ∀ (i : Fin 9), c i < 2 ^ 64  ⊢ (long)
            split_ifs with z
            --> z : n = 0 ∨ 1152921504606846976 < cap
            --> ⊢ evalR m (c 0) (c 1) (c 2) (c 3) (c 4) (c 5) (c 6) (c 7) (c 8) < 2 ^ 48 ∧ |hamPart m (stretch P X Y) - evalMid (evalR m (c 0) (c 1) (c 2) (c 3) (c 4) (c 5) (c 6) (c 7) (c 8))| ≤ evalRad (evalR m (c 0) (c 1) (c 2) (c 3) (c 4) (c 5) (c 6) (c 7) (c 8))
            exacts [evalR_spec hc l m rfl, Eval.code_spec (t (not_or.1 z).1) (abs_le_of_sq_le_sq (by linarith [not_lt.1 (not_or.1 z).2]) (by simp)) rfl]⟩
  --> U : Finset Site → ℕ → ℕ → ℕ → ℕ → ℝ
  --> hU : ∀ P ∈ pats, ∀ m < 2, ∀ j ∈ levels #P, 2 ≤ #P → Earns j m P (U P m j)
  --> H : ∀ P ∈ pats, ∀ m < 2, ∀ j ∈ levels #P, 2 ≤ #P → estTilt j m (code 0 P) (code 1 P) * ∑ w ∈ image (fun A => (len 0 A, len 1 A)) ({A ∈ s | pat A = P}), axisWeight j (mask 0 P) w.1 * axisWeight j (mask 1 P) w.2 * V j m (stretch P w.1 w.2) ≤ nodeWorth j m P (U P m j)
  refine ⟨fun j m P => U P m j, fun P => ∑ A ∈ s with pat A = P, F A, hU, fun g P => ?_,
    h5.trans (sum_fiberwise_of_maps_to (fun A h => pat_mem (hs A h).1 (hs A h).2.2) F).ge, fun P hP => ?_⟩
  --> g : ℕ;  P : Finset Site
  --> ⊢ (fun P => ∑ A ∈ s with pat A = P, F A) (image (reflect g) P) = (fun P => ∑ A ∈ s with pat A = P, F A) P
  · have e (P) : ∑ A ∈ s with pat A = P, F A = ∑' A, if pat A = P then F A else 0 :=
      (sum_filter ..).trans (tsum_eq_sum (by simp +contextual [h4])).symm
    have : Involutive (reflect g) := fun z => by unfold reflect; /-> z : Site  ⊢ (if g % 2 = 0 then (if g % 2 = 0 then z.1 else -z.1, if g / 2 % 2 = 0 then z.2 else -z.2).1 else -(if g % 2 = 0 then z.1 else -z.1, if g / 2 % 2 = 0 then z.2 else -z.2).1, if g / 2 % 2 = 0 then (if g % 2 = 0 then z.1 else -z.1, if g / 2 % 2 = 0 then z.2 else -z.2).2 else -(if g % 2 = 0 then z.1 else -z.1, if g / 2 % 2 = 0 then z.2 else -z.2).2) = z -/ split_ifs <;> simp
    have : Involutive (image (reflect g)) := fun A => by rw [image_image, this.comp_self, image_id]
    simp only [e]
    --> ⊢ (∑' (A : Finset Site), if pat A = image (reflect g) P then F A else 0) = ∑' (A : Finset Site), if pat A = P then F A else 0
    rw [← this.toPerm.tsum_eq]
    --> ⊢ (∑' (c : Finset Site), if pat ((Involutive.toPerm (image (reflect g)) this) c) = image (reflect g) P then F ((Involutive.toPerm (image (reflect g)) this) c) else 0) = …
    simp [h3, pat_reflect, this.injective.eq_iff]
  --> P : Finset Site;  hP : P ∈ pats
  --> ⊢ (fun P => ∑ A ∈ s with pat A = P, F A) P ≤ if 2 ≤ #P then ∑ m ∈ range 2, ∑ j ∈ levels #P, nodeWorth j m P ((fun j m P => U P m j) j m P) else 0
  have e (A) (h : A ∈ {A ∈ s | pat A = P}) : A ∈ s ∧ pat A = P ∧ #A = #P ∧ stretch P (len 0 A) (len 1 A) = A ∧ ∀ d, mask d A = mask d P := by
    rw [mem_filter] at h
    --> h : A ∈ s ∧ pat A = P
    obtain ⟨h, rfl⟩ := h
    --> h : A ∈ s;  hP : pat A ∈ pats
    --> ⊢ A ∈ s ∧ pat A = pat A ∧ #A = #(pat A) ∧ stretch (pat A) (len 0 A) (len 1 A) = A ∧ ∀ (d : ℕ), mask d A = mask d (pat A)
    simp [h, card_pat, stretch_pat, mask_pat, hs A h]
  split_ifs with hn
  swap
  --> hn : ¬2 ≤ #P  ⊢ (fun P => ∑ A ∈ s with pat A = P, F A) P ≤ 0
  · exact sum_nonpos fun A h => (hn ((e A h).2.2.1 ▸ (hs A (e A h).1).2.1)).elim
  --> hn : 2 ≤ #P
  --> ⊢ (fun P => ∑ A ∈ s with pat A = P, F A) P ≤ ∑ m ∈ range 2, ∑ j ∈ levels #P, nodeWorth j m P ((fun j m P => U P m j) j m P)
  refine (sum_le_sum fun A h => (h6 A (e A h).1).trans_eq (by rw [(e A h).2.2.1])).trans <| sum_comm.trans_le <|
    sum_le_sum fun m hm => sum_comm.trans_le <| sum_le_sum fun j hj => (H P hP m (mem_range.1 hm) j hj hn).trans_eq' ?_
  --> m : ℕ;  hm : m ∈ range 2;  j : ℕ;  hj : j ∈ levels #P
  --> ⊢ estTilt j m (code 0 P) (code 1 P) * ∑ w ∈ image (fun A => (len 0 A, len 1 A)) ({A ∈ s | pat A = P}), axisWeight j (mask 0 P) w.1 * axisWeight j (mask 1 P) w.2 * V j m (stretch P w.1 w.2) = ∑ x ∈ s with pat x = P, startWeight j m x * V j m x
  rw [sum_image (Set.LeftInvOn.injOn (f := fun A => (len 0 A, len 1 A)) (f₁' := uncurry (stretch P)) fun A h => (e A h).2.2.2.1), mul_sum]
  --> ⊢ ∑ i ∈ s with pat i = P, estTilt j m (code 0 P) (code 1 P) * (axisWeight j (mask 0 P) (len 0 i, len 1 i).1 * axisWeight j (mask 1 P) (len 0 i, len 1 i).2 * V j m (stretch P (len 0 i, len 1 i).1 (len 0 i, len 1 i).2)) = …
  exact sum_congr rfl fun A h => by simp only [startWeight, e A h, mul_assoc]

end

end W
end

section -- W.Rate
/-! # What one coefficient costs, and what it yields -/

namespace W

open Finset Numerics Pr SD

noncomputable section

attribute [local irreducible] Nat.sub

def yield (cls p q a b lane : ℕ) (cap : ℝ) : ℝ :=
  1 - E fun d => if lane = 0 then startPick d cls p q a b cap else startPick d cls (sortCode 0 q p) (sortCode 1 q p) b a cap

def Leaves (cls p q : ℕ) : Prop := ∀ {a b lane cap ν ρ}, 0 ≤ ν → Enough ρ ν →
  Serves (cellLeaf · cls p q a b lane cap ν ρ) ρ (ν * yield cls p q a b lane cap)

def cellCoef (m : ℕ) (P : Finset Site) (a b lane : ℕ) : ℝ := laneCoef m P lane (decode (mask 0 P) a) (decode (mask 1 P) b)

/-- What a node and its transpose yield with the caps `C`, less the fines, which pay for sampling `<f, R>`. -/
def payout (m : ℕ) (P : Finset Site) (C : ℕ → ℕ → ℕ → ℝ) : ℝ := ∑ a ∈ codes (mask 0 P), ∑ b ∈ codes (mask 1 P), ∑ k ∈ range 2,
  (cellRate (2 * #P + m) (code 0 P) (code 1 P) a b * C a b k * yield (2 * #P + m) (code 0 P) (code 1 P) a b k (C a b k) -
    betSize * betFine * cellCoef m P a b k ^ 2)

def Yields (m : ℕ) (P : Finset Site) (x : ℝ) : Prop := ∀ C : ℕ → ℕ → ℕ → ℝ,
  (∀ a ∈ codes (mask 0 P), ∀ b ∈ codes (mask 1 P), ∀ k < 2, cellCoef m P a b k ^ 2 ≤ C a b k) → betSize * x ≤ payout m P C

variable [Checked] {a b c g j k l m n p q cls : ℕ} {x y z cap : ℝ} {P : Finset Site}

omit [Checked] in
theorem axisKey_code (hP : P ∈ pats) : axisKey (code n P) = mask n P + 1048576 * (coords n P).countP (· ≠ 0) := by
  have H {p q P} (h : Codes p q P) : nodeDeg p p = (coords 0 P).countP (· ≠ 0) := by
    rw [Node.nodeDeg_eq, Node.sites_eq, Multiset.card_map, h.lists.countP 0 _ (by simp), Node.countP_bag, card_val]
    --> ⊢ #{i | Node.lanes p p i ≠ 0} = #{i | Node.proj 0 (Node.lanes p q i) ≠ 0}
    simp [Node.lanes, Node.proj]
  rw [axisKey, legMask_code hP]
  --> ⊢ mask n P + 1048576 * nodeDeg (code n P) (code n P) = …
  obtain _ | n := n
  --> ⊢ mask 0 P + 1048576 * nodeDeg (code 0 P) (code 0 P) = mask 0 P + 1048576 * Multiset.countP (fun x => x ≠ 0) (coords 0 P)
  · rw [H (codes_code hP)]
  --> ⊢ mask (n + 1) P + 1048576 * nodeDeg (code (n + 1) P) (code (n + 1) P) = mask (n + 1) P + 1048576 * Multiset.countP (fun x => x ≠ 0) (coords (n + 1) P)
  · rw [show code (n + 1) P = code 1 P by simp only [code_def]; rfl, H (codes_code hP).swap, coords_swap, show coords (1 - 0) P = coords (n + 1) P from rfl]

theorem axisKey_spec (hP : P ∈ pats) : axisKey (code n P) % 1048576 = mask n P ∧ axisKey (code n P) / 1048576 ≤ #P := by
  have := (isMask_mask (d := n) (mem_pats.1 hP).2.1).1
  --> this : mask n P < 2 ^ 20
  have : (coords n P).countP (· ≠ 0) ≤ #P := (Multiset.countP_le_card ..).trans_eq (Multiset.card_map ..)
  rw [axisKey_code hP]
  --> ⊢ (mask n P + 1048576 * Multiset.countP (fun x => x ≠ 0) (coords n P)) % 1048576 = mask n P ∧ (mask n P + 1048576 * Multiset.countP (fun x => x ≠ 0) (coords n P)) / 1048576 ≤ #P
  omega

omit [Checked] in
theorem le_wallLoss (h : levelDeg j ≤ 9) : (levelDeg j - axisKey p / 1048576) * (levelLog j 1 - levelLog j 0) ≤ wallLoss j p := by
  have : nodeDeg p p = #{i ∈ range 9 | ¬laneOf p i = 16} := by
    rw [Node.nodeDeg_eq, Node.sites_eq, Multiset.card_map, card_val, card_filter, card_filter, sum_range]
    --> ⊢ (∑ i, if Node.lanes p p i ≠ 0 then 1 else 0) = ∑ i, if ¬laneOf p ↑i = 16 then 1 else 0
    simp only [Ne, Node.lanes_eq_zero, Node.laneOf_eq, and_self]
  have a := card_le_card (filter_subset_filter (¬laneOf p · = 16) (range_mono h))
  --> a : #({x ∈ range (levelDeg j) | ¬laneOf p x = 16}) ≤ #({x ∈ range 9 | ¬laneOf p x = 16})
  have b := (card_filter_add_card_filter_not (s := range (levelDeg j)) (laneOf p · = 16)).trans (card_range _)
  --> b : #({x ∈ range (levelDeg j) | laneOf p x = 16}) + #({a ∈ range (levelDeg j) | ¬laneOf p a = 16}) = levelDeg j
  refine le_trans (Nat.mul_le_mul_right _ ?_) ((card_nsmul_le_sum _ _ _ fun i h => ?_).trans (sum_le_sum_of_subset (filter_subset (laneOf p · = 16) _)))
  --> ⊢ levelDeg j - axisKey p / 1048576 ≤ #({x ∈ range (levelDeg j) | laneOf p x = 16})
  · unfold axisKey; /-> ⊢ levelDeg j - (legMask p + 1048576 * nodeDeg p p) / 1048576 ≤ #({x ∈ range (levelDeg j) | laneOf p x = 16}) -/ omega
  --> i : ℕ;  h : i ∈ {x ∈ range (levelDeg j) | laneOf p x = 16}
  --> ⊢ levelLog j 1 - levelLog j 0 ≤ levelLog j 1 - levelLog j (min (laneOf p i - 16 + (16 - laneOf p i)) 1)
  · simp [(mem_filter.1 h).2]

omit [Checked] in
@[push_cast] theorem ExpFine_eq (n : ℕ) : ExpFine n = ex (n / 8) := rfl

theorem BetUnit_pos : 0 < BetUnit := div_pos bet_ok.1 (ex_pos _)

theorem pairRate_pos : 0 < pairRate cls k a l b := by unfold pairRate ExpTab ExpFine; /-> ⊢ 0 < Real.exp (↑fineLog / 32) + ∑ k_1 ∈ range (tierCount cls), Real.exp (↑(tierLog (tierStart (cls / 2) + k_1) (cls % 2) k a + tierLog (tierStart (cls / 2) + k_1) (cls % 2) l b) / 8 / 32) -/ positivity

theorem cellRate_pos : 0 < cellRate cls p q a b := mul_pos BetUnit_pos pairRate_pos

namespace Rate

theorem sum_ex_le {S : Finset ℕ} {u v : ℕ → ℝ} (h : 0 ≤ z) (hu : z + ∑ i ∈ S, ex (2 * u i) ≤ ex (2 * x))
    (hv : z + ∑ i ∈ S, ex (2 * v i) ≤ ex (2 * y)) : z + ∑ i ∈ S, ex (u i + v i) ≤ ex (x + y) := by
  have := sum_mul_sq_le_sq_mul_sq S.insertNone (·.elim √z (ex <| u ·)) (·.elim √z (ex <| v ·))
  --> this : (∑ i ∈ insertNone S, (i.elim √z fun x => ex (u x)) * i.elim √z fun x => ex (v x)) ^ 2 ≤ (∑ i ∈ insertNone S, (i.elim √z fun x => ex (u x)) ^ 2) * ∑ i ∈ insertNone S, (i.elim √z fun x => ex (v x)) ^ 2
  simp [h, ex_sq, ← ex_add] at this
  --> this : (z + ∑ x ∈ S, ex (u x + v x)) ^ 2 ≤ (z + ∑ x ∈ S, ex (2 * u x)) * (z + ∑ x ∈ S, ex (2 * v x))
  exact le_of_sq_le_sq (by grw [this, hu, hv, ex_sq, mul_add, ex_add]) (ex_pos _).le

theorem le_logAdd (a b : ℕ) : ex (a / 256) + ex (b / 256) ≤ ex (logAdd a b / 256) := by
  wlog h : b ≤ a
  --> this : ∀ [Checked] (a b : ℕ), b ≤ a → ex (↑a / 256) + ex (↑b / 256) ≤ ex (↑(logAdd a b) / 256)
  --> h : ¬b ≤ a
  · simpa only [logAdd, add_comm, max_comm, min_comm] using this b a (by omega)
  --> h : b ≤ a
  rw [logAdd, max_eq_left h, Nat.cast_add, add_div, ex_add]
  --> ⊢ ex (↑a / 256) + ex (↑b / 256) ≤ ex (↑a / 256) * ex (↑(AddTab (min ((a - min a b) / 256) 255)) / 256)
  generalize hi : min _ 255 = i
  --> i : ℕ;  hi : min ((a - min a b) / 256) 255 = i
  --> ⊢ ex (↑a / 256) + ex (↑b / 256) ≤ ex (↑a / 256) * ex (↑(AddTab i) / 256)
  have H : 1 + 1 / ex i ≤ ex (AddTab i / 256) := AddTab_ok i (by omega)
  have : (b + 256 * i : ℝ) ≤ a := mod_cast (by omega)
  grw [← H, mul_one_add, mul_one_div, ← ex_sub]
  --> ⊢ ex (↑a / 256) + ex (↑b / 256) ≤ ex (↑a / 256) + ex (↑a / 256 - ↑i)
  gcongr
  --> ⊢ ↑b / 256 ≤ ↑a / 256 - ↑i
  linarith

theorem le_codeLog : ex fineLog + ∑ i ∈ range n, ex (2 * (tierLog (tierStart (cls / 2) + i) (cls % 2) k c / 8)) ≤ ex (2 * (tierSum n cls k c / 512 + 1 : ℕ)) := by
  refine le_trans ?_ (ex_le (x := tierSum n cls k c / 256) ((div_le_iff₀ (by simp)).2 (mod_cast by omega)))
  --> ⊢ … ≤ ex (↑(tierSum n cls k c) / 256)
  induction n with rw [tierSum]
  --> ⊢ ex ↑fineLog + ∑ i ∈ range 0, … ≤ ex (↑(if 0 = 0 then 256 * fineLog else logAdd (tierSum (0 - 1) cls k c) (64 * tierLog (tierStart (cls / 2) + (0 - 1)) (cls % 2) k c)) / 256)
  | zero => simp
  --> ih : ex ↑fineLog + ∑ i ∈ range n, ex (2 * (↑(tierLog (tierStart (cls / 2) + i) (cls % 2) k c) / 8)) ≤ ex (↑(tierSum n cls k c) / 256)
  --> ⊢ ex ↑fineLog + ∑ i ∈ range (n + 1), … ≤ ex (↑(if n + 1 = 0 then 256 * fineLog else logAdd (tierSum (n + 1 - 1) cls k c) (64 * tierLog (tierStart (cls / 2) + (n + 1 - 1)) (cls % 2) k c)) / 256)
  | succ n ih => grw [if_neg n.succ_ne_zero, ← le_logAdd, sum_range_succ, ← add_assoc, ih, Nat.add_sub_cancel]; /-> ⊢ ex (↑(tierSum n cls k c) / 256) + ex (2 * (↑(tierLog (tierStart (cls / 2) + n) (cls % 2) k c) / 8)) ≤ ex (↑(tierSum n cls k c) / 256) + ex (↑(64 * tierLog (tierStart (cls / 2) + n) (cls % 2) k c) / 256) -/ exact add_le_add le_rfl (ex_le (by push_cast; /-> ⊢ 2 * … ≤ 64 * ↑(tierLog (tierStart (cls / 2) + n) (cls % 2) k c) / 256 -/ linarith))

theorem le_tierAmp : ∑ j ∈ Ico (tierRep g) n with levelTier j = g, ex (levelAmp j m k / 4) ≤ ex (tierAmp n g m k / 256) := by
  rw [sum_filter]
  --> ⊢ (∑ a ∈ Ico (tierRep g) n, if levelTier a = g then ex (↑(levelAmp a m k) / 4) else 0) ≤ ex (↑(tierAmp n g m k) / 256)
  induction n with
  --> ⊢ (∑ a ∈ Ico (tierRep g) 0, …) ≤ ex (↑(tierAmp 0 g m k) / 256)
  | zero => simp [(ex_pos _).le]
  | succ n ih =>
    --> ih : (∑ a ∈ Ico (tierRep g) n, if levelTier a = g then ex (↑(levelAmp a m k) / 4) else 0) ≤ ex (↑(tierAmp n g m k) / 256)
    --> ⊢ (∑ a ∈ Ico (tierRep g) (n + 1), …) ≤ ex (↑(tierAmp (n + 1) g m k) / 256)
    obtain h | h := lt_or_ge n (tierRep g)
    --> h : n < tierRep g
    · simp [Ico_eq_empty_of_le (Nat.add_one_le_of_lt h), (ex_pos _).le]
    --> h : tierRep g ≤ n
    grw [tierAmp, sum_Ico_succ_top h, ih]
    --> ⊢ (ex (↑(tierAmp n g m k) / 256) + if levelTier n = g then ex (↑(levelAmp n m k) / 4) else 0) ≤ ex (↑(if tierRep g < n + 1 ∧ levelTier (n + 1 - 1) = g then logAdd (if tierRep g < n + 1 then tierAmp (n + 1 - 1) g m k else 0) (64 * levelAmp (n + 1 - 1) m k) else if tierRep g < n + 1 then tierAmp (n + 1 - 1) g m k else 0) / 256)
    by_cases e : levelTier n = g <;> simp [e, h]
    --> e : levelTier n = g
    --> ⊢ ex (↑(tierAmp n g m k) / 256) + ex (↑(levelAmp n m k) / 4) ≤ ex (↑(logAdd (tierAmp n g m k) (64 * levelAmp n m k)) / 256)
    exact le_trans (add_le_add le_rfl (ex_le (by push_cast; linarith))) (le_logAdd ..)

theorem kindKey_keyKind : kindKey (keyKind m) = m := iteInduction (motive := (kindKey · = m)) id (by simp [kindKey])

theorem kind_fields (hg : g < 64) (hn : n < 11) (k : ℕ) : let t := n + 11 * (g + 64 * k); t / 11 / 64 = k ∧ t / 11 % 64 = g ∧ t % 11 = n := by omega

theorem level (hn : n ≤ 9) (hj : j ∈ levels n) : j < LevelCount ∧ levelDeg j = n := by
  obtain ⟨h, H⟩ := levelDeg_ok n (by omega)
  --> h : levelStart (n + 1) ≤ LevelCount
  --> H : ∀ i < levelStart (n + 1) - levelStart n, levelDeg (levelStart n + i) = n
  rw [levels, mem_Ico] at hj
  --> hj : levelStart n ≤ j ∧ j < levelStart (n + 1)
  exact ⟨by omega, Nat.add_sub_cancel' hj.1 ▸ H _ (by omega)⟩

theorem wordBar_eq (hm : IsMask m) : wordBar j m c = wbar (legClass j m) (decode m c) :=
  (prod_range _).trans (prod_congr rfl fun l _ => by simp +contextual [legLetter_eq hm, omegaBar])

theorem wordBar_le (hm : IsMask m) (hj : j < LevelCount) (hk : kindMask k = m) : wordBar j m c ≤ ex (wordLog (levelTier j) k c / 8) := by
  obtain ⟨-, hg, -, -, hc⟩ := tiers_ok j hj
  --> hg : levelTier j < min (tierStart (levelDeg j + 1)) 64
  --> hc : ∀ m < 512, ∀ k < 10, halfClass j m k = halfClass (tierRep (levelTier j)) m k
  have e (f : ℕ → ℕ) (n) (h : n ≤ 9) : ∑ i ∈ range ((n + 6) / 7 % 8), ∑ s ∈ range (min 7 (n - 7 * i) % 8), f (7 * i + s) = ∑ s ∈ range n, f s := by
    simp (disch := omega) only [Nat.mod_eq_of_lt, Bulk.sum_chunks]
  have n : LegCount (kindMask k) = opens m 20 := by rw [hk, LegCount_eq hm.1]
  rw [show wordLog _ _ c = _ from e (fun s => BarLog (KindTab (s + 2 + 11 * (levelTier j + 64 * k)) + c / powTwo (7 * s) % 128)) (LegCount _) (n.trans_le hm.3),
    n, ← sum_opens, sum_range, ex, Nat.cast_sum, sum_div, sum_div, Real.exp_sum, wordBar_eq hm]
  --> ⊢ wbar (legClass j m) (decode m c) ≤ ∏ x, Real.exp (↑(if m.testBit ↑x = true then BarLog (KindTab (opens m ↑x + 2 + 11 * (levelTier j + 64 * k)) + c / powTwo (7 * opens m ↑x) % 128) else 0) / 8 / 32)
  refine prod_le_prod (fun l _ => (omegaBar_pos (by omega)).le) fun l _ => ?_
  --> l : Leg;  x✝ : l ∈ univ
  --> ⊢ omegaBar (legClass j m ↑l) (↑l / 2) (decode m c l) ≤ Real.exp (↑(if m.testBit ↑l = true then BarLog (KindTab (opens m ↑l + 2 + 11 * (levelTier j + 64 * k)) + c / powTwo (7 * opens m ↑l) % 128) else 0) / 8 / 32)
  unfold decode
  --> ⊢ omegaBar (legClass j m ↑l) (↑l / 2) (if m.testBit ↑l = true then c / 128 ^ opens m ↑l % 128 else 0) ≤ …
  split_ifs with h
  swap
  --> h : ¬m.testBit ↑l = true  ⊢ omegaBar (legClass j m ↑l) (↑l / 2) 0 ≤ Real.exp (↑0 / 8 / 32)
  · simp [omegaBar]
  --> h : m.testBit ↑l = true
  --> ⊢ omegaBar (legClass j m ↑l) (↑l / 2) (c / 128 ^ opens m ↑l % 128) ≤ Real.exp (↑(BarLog …) / 8 / 32)
  have b {l} : m / 2 ^ l % 2 = 1 ↔ m.testBit l := by simp [Nat.testBit_eq_decide_div_mod_eq]
  simp only [KindTab, kind_fields (lt_min_iff.1 hg).2 (Nat.add_lt_add_right ((opens_lt h l.2).trans_le hm.3) 2), hk, powTwo, LegCount_mod, b, pow_mul]
  --> ⊢ … ≤ Real.exp (↑(BarLog ((if opens m ↑l + 2 < 2 then tierAmp (tierEnd (levelTier j)) (levelTier j) (opens m ↑l + 2) k / 64 + 1 else ∑ x ∈ range 20, if m.testBit x = true ∧ opens m x + 2 = opens m ↑l + 2 then 128 * (10 * min (legClass (tierRep (levelTier j)) m x) lastClass + x / 2) else 0) + c / (2 ^ 7) ^ opens m ↑l % 128)) / 8 / 32)
  rw [if_neg (by omega), sum_eq_single_of_mem l.1 (by simp) fun k _ _ => if_neg fun e => by have := opens_lt (l' := l) e.1; have := opens_lt (l' := k) h; omega, if_pos ⟨h, rfl⟩, legClass,
    hc _ (Nat.lt_pow_two_of_testBit (n := 9) _ fun i _ => ?_) _ (by omega), ← omegaBar_min]
  --> ⊢ omegaBar (min (halfClass (tierRep (levelTier j)) (legHalf m ↑l) (↑l / 2)) lastClass) (↑l / 2) (c / 128 ^ opens m ↑l % 128) ≤ Real.exp (↑(BarLog (128 * (10 * min (legClass (tierRep (levelTier j)) m ↑l) lastClass + ↑l / 2) + c / (2 ^ 7) ^ opens m ↑l % 128)) / 8 / 32)
  · exact BarLog_ok _ (by omega) _ (by omega) _ (by omega)
  --> i : ℕ;  x✝ : i ≥ 9  ⊢ (legHalf m ↑l).testBit i = false
  · exact Est.testBit_legHalf.trans (Nat.testBit_lt_two_pow (hm.1.trans_le (by gcongr <;> omega)))

theorem le_levelAmp (hP : P ∈ pats) (hj : j ∈ levels #P) (hk : k = keyKind (axisKey (code n P))) :
    ex ((RateLog (2 * j + m) + maskLog j (mask n P) - wallLoss j (code n P)) / 8) * wordBar j (mask n P) c ≤ ex ((levelAmp j m k + wordLog (levelTier j) k c : ℕ) / 8) := by
  have l := (mem_pats.1 hP).2.1
  --> l : #P ≤ 9
  obtain ⟨h, e⟩ := level l hj
  --> h : j < LevelCount;  e : levelDeg j = #P
  obtain ⟨a, b⟩ := axisKey_spec (n := n) hP
  --> a : axisKey (code n P) % 1048576 = mask n P;  b : axisKey (code n P) / 1048576 ≤ #P
  have := le_wallLoss (p := code n P) (e.trans_le l)
  --> this : (levelDeg j - axisKey (code n P) / 1048576) * (levelLog j 1 - levelLog j 0) ≤ wallLoss j (code n P)
  grw [wordBar_le (k := k) (isMask_mask l) h (by rw [kindMask, hk, kindKey_keyKind, a]), Nat.cast_add, add_div, ex_add]
  --> ⊢ … * ex (↑(wordLog (levelTier j) k c) / 8) ≤ ex (↑(levelAmp j m k) / 8) * ex (↑(wordLog (levelTier j) k c) / 8)
  gcongr
  --> ⊢ ↑(RateLog (2 * j + m)) + ↑(maskLog j (mask n P)) - ↑(wallLoss j (code n P)) ≤ ↑(levelAmp j m k)
  refine sub_le_iff_le_add.2 (mod_cast ?_)
  --> ⊢ RateLog (2 * j + m) + maskLog j (mask n P) ≤ levelAmp j m k + wallLoss j (code n P)
  delta levelAmp MaskTab
  --> ⊢ … ≤ (RateLog (2 * j + m) + have m := kindKey ((j + LevelCount * k) / LevelCount); have j := (j + LevelCount * k) % LevelCount; have n := levelDeg j; if m / 1048576 ≤ n then maskLog j (m % 1048576) + 65536 - (n - m / 1048576) * (levelLog j 1 - levelLog j 0) else 0) - 65536 + wallLoss j (code n P)
  generalize 65536 = B
  --> B : ℕ
  --> ⊢ … ≤ (RateLog (2 * j + m) + have m := …; have j := (j + LevelCount * k) % LevelCount; have n := levelDeg j; if m / 1048576 ≤ n then maskLog j (m % 1048576) + B - … else 0) - B + wallLoss j (code n P)
  simp only [(Nat.div_mod_unique h.pos).2 ⟨rfl, h⟩, hk, kindKey_keyKind, a, if_pos (b.trans e.ge)]
  --> ⊢ … ≤ RateLog (2 * j + m) + (maskLog j (mask n P) + B - (levelDeg j - axisKey (code n P) / 1048576) * (levelLog j 1 - levelLog j 0)) - B + wallLoss j (code n P)
  omega

theorem startRate_le (hP : P ∈ pats) (hj : j ∈ levels #P) (e : levelStart (cls / 2) + k = j) :
    startRate j (cls % 2) (code 0 P) (code 1 P) a b / BetUnit ∈ Set.Icc 0 (startTickets k cls (keyKind (axisKey (code 0 P))) a (keyKind (axisKey (code 1 P))) b) := by
  have n := (mem_pats.1 hP).2.1
  --> n : #P ≤ 9
  obtain ⟨o, h⟩ := RateLog_ok j (level n hj).1 _ (cls.mod_lt two_pos)
  --> o : 1 ≤ levelOver j (cls % 2)
  --> h : levelRate j (cls % 2) * levelTilt j (cls % 2) ≤ BetUnit * ExpFine (2 * RateLog (2 * j + cls % 2))
  have r : 0 ≤ levelRate j (cls % 2) := by unfold levelRate; /-> ⊢ 0 ≤ betSize * levelOver j (cls % 2) / betKeep -/ positivity [bet_ok.1, bet_ok.2.1]
  have w {d c} : 0 ≤ wordBar j (mask d P) c := wordBar_eq (isMask_mask n) ▸ (wbar_pos ..).le
  have u := BetUnit_pos
  --> u : 0 < BetUnit
  have := @w 0 a
  --> this : 0 ≤ wordBar j (mask 0 P) a
  have := @w 1 b
  --> this : 0 ≤ wordBar j (mask 1 P) b
  simp only [startRate, startTickets, e, legMask_code hP]
  --> ⊢ levelRate j (cls % 2) * (estTilt j (cls % 2) (code 0 P) (code 1 P) * (wordBar j (mask 0 P) a * wordBar j (mask 1 P) b)) / BetUnit ∈ Set.Icc 0 (ExpFine (levelAmp j (cls % 2) (keyKind (axisKey (code 0 P))) + wordLog (levelTier j) (keyKind (axisKey (code 0 P))) a + (levelAmp j (cls % 2) (keyKind (axisKey (code 1 P))) + wordLog (levelTier j) (keyKind (axisKey (code 1 P))) b)))
  refine ⟨by positivity [estTilt_nonneg j (cls % 2) (code 0 P) (code 1 P)], ?_⟩
  --> ⊢ … ≤ ExpFine …
  have s (n : ℕ) : expStep n = ex (n / 8) := by simp only [expStep, ex, div_div]; /-> ⊢ Real.exp (↑n / 256) = Real.exp (↑n / (8 * 32)) -/ norm_num
  grw [ExpFine_eq, Nat.cast_add, add_div, ex_add, ← le_levelAmp hP hj rfl, ← le_levelAmp hP hj rfl]
  --> ⊢ … ≤ ex ((↑(RateLog (2 * j + cls % 2)) + ↑(maskLog j (mask 0 P)) - ↑(wallLoss j (code 0 P))) / 8) * wordBar j (mask 0 P) a * (ex ((↑(RateLog (2 * j + cls % 2)) + ↑(maskLog j (mask 1 P)) - ↑(wallLoss j (code 1 P))) / 8) * wordBar j (mask 1 P) b)
  simp only [estTilt, s, legMask_code hP, mul_div_assoc, ← mul_assoc]
  --> ⊢ levelRate j (cls % 2) * levelTilt j (cls % 2) * (ex (↑(maskLog j (mask 0 P) + maskLog j (mask 1 P)) / 8) / ex (↑(wallLoss j (code 0 P) + wallLoss j (code 1 P)) / 8)) * wordBar j (mask 0 P) a * (wordBar j (mask 1 P) b / BetUnit) ≤ … * … * wordBar j (mask 1 P) b
  grw [h]
  --> ⊢ BetUnit * ExpFine (2 * RateLog (2 * j + cls % 2)) * … * wordBar j (mask 0 P) a * (wordBar j (mask 1 P) b / BetUnit) ≤ …
  push_cast [two_mul, add_div, sub_div, ex_add, ex_sub]
  exact le_of_eq (by field)

theorem le_tierLog (hm : m < 2) (hn : n ≤ 9) :
    0 + ∑ j ∈ levels n with levelTier j = g, ex (2 * ((levelAmp j m k + wordLog (levelTier j) k c) / 8)) ≤ ex (2 * (tierLog g m k c / 8)) := by
  by_cases hg : g < 64
  swap
  --> hg : ¬g < 64
  · rw [filter_false_of_mem fun j h => by have := (tiers_ok j (level hn h).1).2.1; omega]; /-> ⊢ 0 + ∑ j ∈ ∅, … ≤ ex (2 * (↑(tierLog g m k c) / 8)) -/ simp [(ex_pos _).le]
  --> hg : g < 64
  simp only [tierLog, KindTab, kind_fields hg (hm.trans (by simp)), if_pos hm]
  --> ⊢ … ≤ ex (2 * (↑(tierAmp (tierEnd g) g m k / 64 + 1 + wordLog g k c) / 8))
  have h (n w : ℕ) : (n / 256 + w / 4 : ℝ) ≤ 2 * ((n / 64 + 1 + w : ℕ) / 8) := by
    linarith [show (n + 64 * w : ℝ) ≤ 64 * (n / 64 + 1 + w : ℕ) from mod_cast by omega]
  grw [zero_add, ← h, ex_add, ← le_tierAmp, sum_mul]
  --> ⊢ … ≤ ∑ i ∈ Ico (tierRep g) (tierEnd g) with levelTier i = g, ex (↑(levelAmp i m k) / 4) * ex (↑(wordLog g k c) / 4)
  refine le_trans (sum_le_sum fun j e => ?_) (sum_le_sum_of_subset_of_nonneg (fun j e => ?_) fun _ _ _ => by positivity) <;> obtain ⟨h, rfl⟩ := mem_filter.1 e
  --> j : ℕ;  h : j ∈ levels n;  hg : levelTier j < 64
  --> e : j ∈ {j_1 ∈ levels n | levelTier j_1 = levelTier j}
  --> ⊢ … ≤ ex (↑(levelAmp j m k) / 4) * ex (↑(wordLog (levelTier j) k c) / 4)
  · exact (ex_le (by linarith)).trans_eq (ex_add ..)
  --> j : ℕ;  h : j ∈ levels n;  hg : levelTier j < 64
  --> e : j ∈ {j_1 ∈ levels n | levelTier j_1 = levelTier j}
  --> ⊢ j ∈ {j_1 ∈ Ico (tierRep (levelTier j)) (tierEnd (levelTier j)) | levelTier j_1 = levelTier j}
  · simp [tiers_ok j (level hn h).1]

theorem sum_startTickets (h : cls / 2 ≤ 9) :
    ∑ i ∈ range (levelStart (cls / 2 + 1) - levelStart (cls / 2)), startTickets i cls k a l b ≤ pairRate cls k a l b := by
  have := sum_le_sum (s := Ico (tierStart (cls / 2)) (tierStart (cls / 2 + 1))) fun g _ =>
    sum_ex_le le_rfl (@le_tierLog _ a g k _ _ (cls.mod_lt two_pos) h) (@le_tierLog _ b g l _ _ (cls.mod_lt two_pos) h)
  --> this : ∑ i ∈ Ico (tierStart (cls / 2)) (tierStart (cls / 2 + 1)), (0 + ∑ i ∈ levels (cls / 2) with levelTier i = i, ex ((↑(levelAmp i (cls % 2) k) + ↑(wordLog (levelTier i) k a)) / 8 + (↑(levelAmp i (cls % 2) l) + ↑(wordLog (levelTier i) l b)) / 8)) ≤ ∑ i ∈ Ico (tierStart (cls / 2)) (tierStart (cls / 2 + 1)), ex (↑(tierLog i (cls % 2) k a) / 8 + ↑(tierLog i (cls % 2) l b) / 8)
  simp only [zero_add] at this
  --> this : ∑ x ∈ …, ∑ i ∈ levels (cls / 2) with levelTier i = x, … ≤ …
  rw [sum_fiberwise_of_maps_to fun j hj => mem_Ico.2 (by have := (level h hj).2 ▸ tiers_ok j (level h hj).1; omega), levels, sum_Ico_eq_sum_range, sum_Ico_eq_sum_range] at this
  exact le_add_of_nonneg_of_le (ex_pos _).le (by simpa [startTickets, ExpFine_eq, add_div, tierCount] using this)

theorem startPick_bet (hP : P ∈ pats) (hc : cls / 2 = #P) (a b : ℕ) (cap : ℝ) : let p := code 0 P; let q := code 1 P; let m := cls % 2
    Bet (startPick · cls p q a b cap) (1 - (betSize * betFine + ∑ j ∈ levels #P,
      betKeep * startRate j m p q a b * E (startValue · j m p q a b (levelOver j m * cap) (levelWish j m))) / cellRate cls p q a b) := by
  intro p q m
  --> p q m : ℕ
  --> ⊢ Bet (fun x => startPick x cls p q a b cap) (1 - (betSize * betFine + ∑ j ∈ levels #P, betKeep * startRate j m p q a b * E fun x => startValue x j m p q a b (levelOver j m * cap) (levelWish j m)) / cellRate cls p q a b)
  let T i := startTickets i cls (keyKind (axisKey p)) a (keyKind (axisKey q)) b
  have t (i) : 0 < T i := ex_pos _
  have w := @pairRate_pos _ a b (keyKind (axisKey p)) (keyKind (axisKey q)) cls
  --> w : 0 < pairRate cls (keyKind (axisKey p)) a (keyKind (axisKey q)) b
  have u := BetUnit_pos
  --> u : 0 < BetUnit
  obtain ⟨h1, h2, h3, h4⟩ := bet_ok
  --> h1 : 0 < betSize;  h2 : 0 < betKeep;  h3 : 0 < betFine
  --> h4 : betSize * betFine ≤ (1 - betKeep) * (BetUnit * ExpTab fineLog)
  have B (j x y) : Bet (1 - startValue · j m p q a b x y) (1 - E (startValue · j m p q a b x y)) :=
    ⟨by simple, fun _ => sub_nonneg.2 startValue_le, by rw [E_sub, E_const]⟩
  have R (i) (h : i < levelStart (cls / 2 + 1) - levelStart (cls / 2)) := @startRate_le _ a b _ i cls _ hP (hc ▸ mem_Ico.2 (by omega)) rfl
  --> R : ∀ i < levelStart (cls / 2 + 1) - levelStart (cls / 2), startRate (levelStart (cls / 2) + i) (cls % 2) (code 0 P) (code 1 P) a b / BetUnit ∈ Set.Icc 0 (startTickets i cls (keyKind (axisKey (code 0 P))) a (keyKind (axisKey (code 1 P))) b)
  refine ((Bet.pick (j := 0) w (t · |>.le) (fun d => Finds.scan id (startScan · · · cls _ a _ b) (fun _ _ _ => startScan.eq_1 ..) (by simp) (t · |>.le) _
    (mul_nonneg (Chance.uniform_mem d 0).1 w.le)) (fun i h => .real (sum_nonneg fun i _ => (t i).le) ?_) fun i h _ =>
    Bet.coin (j := 0) (fun _ => B (levelStart (cls / 2) + i) (levelOver (levelStart (cls / 2) + i) m * cap) (levelWish (levelStart (cls / 2) + i) m))
      (.real (R i h).1 (R i h).2) (div_nonneg (R i h).1 (t i).le) fun d e => (div_pos ((mul_nonneg (d _).2.1 (t i).le).trans_lt e) (t i)).ne').affine ?_ h2.le).mono (le_of_eq ?_)
  --> i : ℕ;  h : i ≤ levelStart (cls / 2 + 1) - levelStart (cls / 2)
  --> ⊢ ∑ k ∈ range i, T k ≤ pairRate cls (keyKind (axisKey p)) a (keyKind (axisKey q)) b
  · exact (sum_le_sum_of_subset_of_nonneg (range_mono h) fun i _ _ => (t i).le).trans (sum_startTickets (hc ▸ (mem_pats.1 hP).2.1))
  --> ⊢ 0 ≤ 1 - betKeep - betSize * betFine / (BetUnit * pairRate cls (keyKind (axisKey p)) a (keyKind (axisKey q)) b)
  · have := pos_of_mul_pos_left ((mul_pos h1 h3).trans_le h4) (mul_pos u (ex_pos _)).le
    --> this : 0 < 1 - betKeep
    grw [sub_nonneg, div_le_iff₀ (mul_pos u w), h4]
    --> ⊢ (1 - betKeep) * (BetUnit * ExpTab fineLog) ≤ (1 - betKeep) * …
    gcongr
    --> ⊢ ExpTab fineLog ≤ pairRate cls (keyKind (axisKey p)) a (keyKind (axisKey q)) b
    exact le_add_of_nonneg_right (by unfold ExpFine; /-> ⊢ 0 ≤ ∑ k ∈ range (tierCount cls), Real.exp (↑(tierLog (tierStart (cls / 2) + k) (cls % 2) (keyKind (axisKey p)) a + tierLog (tierStart (cls / 2) + k) (cls % 2) (keyKind (axisKey q)) b) / 8 / 32) -/ positivity)
  rw [levels, sum_Ico_eq_sum_range, ← hc, add_div, sum_div, mul_one_sub, mul_sum, show ∀ x y z : ℝ, 1 - x - y + (x - z) = 1 - (y + z) by intros; /-> ⊢ 1 - x✝ - y✝ + (x✝ - z✝) = 1 - (y✝ + z✝) -/ ring]
  refine congrArg _ (congrArg _ (sum_congr rfl fun i _ => ?_))
  --> i : ℕ;  x✝ : i ∈ range (levelStart (cls / 2 + 1) - levelStart (cls / 2))  ⊢ (long)
  have := t i
  --> this : 0 < T i  ⊢ (long)
  unfold cellRate T at *
  --> t : ∀ (i : ℕ), 0 < startTickets i cls (keyKind (axisKey p)) a (keyKind (axisKey q)) b
  --> this : 0 < startTickets i cls (keyKind (axisKey p)) a (keyKind (axisKey q)) b  ⊢ (long)
  field

theorem le_yield {V : ℕ → ℕ → ℕ → ℝ} {C : ℕ → ℕ → ℝ} (hP : P ∈ pats) (hc : cls / 2 = #P) (hm : cls % 2 = m) (hV : ∀ j ∈ levels #P, Earns j m P (V j))
    (hC : ∀ a ∈ codes (mask 0 P), ∀ b ∈ codes (mask 1 P), cellCoef m P a b 0 ^ 2 ≤ C a b) :
    betSize * ∑ j ∈ levels #P, nodeWorth j m P (V j) ≤ ∑ a ∈ codes (mask 0 P), ∑ b ∈ codes (mask 1 P),
      (cellRate cls (code 0 P) (code 1 P) a b * C a b * yield cls (code 0 P) (code 1 P) a b 0 (C a b) - betSize * betFine * cellCoef m P a b 0 ^ 2) := by
  simp only [nodeWorth, mul_sum]
  --> ⊢ ∑ x ∈ levels #P, ∑ x_1 ∈ codes (mask 0 P), ∑ i ∈ codes (mask 1 P), betSize * (estTilt x m (code 0 P) (code 1 P) * (wbar (legClass x (mask 0 P)) (decode (mask 0 P) x_1) * wbar (legClass x (mask 1 P)) (decode (mask 1 P) i) * V x x_1 i)) ≤ …
  refine sum_comm.trans_le <| sum_le_sum fun a ha => sum_comm.trans_le <| sum_le_sum fun b hb => ?_
  --> a : ℕ;  ha : a ∈ codes (mask 0 P);  b : ℕ;  hb : b ∈ codes (mask 1 P)
  --> ⊢ ∑ x ∈ levels #P, betSize * (estTilt x m (code 0 P) (code 1 P) * (wbar (legClass x (mask 0 P)) (decode (mask 0 P) a) * wbar (legClass x (mask 1 P)) (decode (mask 1 P) b) * V x a b)) ≤ … - …
  replace hC := hC a ha b hb
  --> hC : cellCoef m P a b 0 ^ 2 ≤ C a b
  obtain ⟨h1, h2, h3, -⟩ := bet_ok
  --> h1 : 0 < betSize;  h2 : 0 < betKeep;  h3 : 0 < betFine
  have n := (mem_pats.1 hP).2.1
  --> n : #P ≤ 9
  have c := (sq_nonneg _).trans hC
  --> c : 0 ≤ C a b
  have r := @cellRate_pos _ a b (code 0 P) (code 1 P) cls
  --> r : 0 < cellRate cls (code 0 P) (code 1 P) a b
  simp only [yield, if_true]
  --> ⊢ … ≤ … * (1 - E fun d => startPick d cls (code 0 P) (code 1 P) a b (C a b)) - …
  grw [(startPick_bet hP hc a b _).3, hC, sub_sub_cancel, mul_right_comm, mul_div_cancel₀ _ r.ne', add_mul, add_sub_cancel_left, sum_mul, hm]
  --> ⊢ … ≤ ∑ i ∈ levels #P, (betKeep * startRate i m (code 0 P) (code 1 P) a b * E fun x => startValue x i m (code 0 P) (code 1 P) a b (levelOver i m * C a b) (levelWish i m)) * C a b
  refine sum_le_sum fun j hj => ?_
  --> j : ℕ;  hj : j ∈ levels #P
  --> ⊢ betSize * (estTilt j m (code 0 P) (code 1 P) * (wbar (legClass j (mask 0 P)) (decode (mask 0 P) a) * wbar (legClass j (mask 1 P)) (decode (mask 1 P) b) * V j a b)) ≤ (betKeep * startRate j m (code 0 P) (code 1 P) a b * E fun x => startValue x j m (code 0 P) (code 1 P) a b (levelOver j m * C a b) (levelWish j m)) * C a b
  grw [hV j hj a ha b hb _ (levelWish j m) (hC.trans (le_mul_of_one_le_left c (RateLog_ok j (level n hj).1 m (by omega)).1))]
  --> ⊢ betSize * (estTilt j m (code 0 P) (code 1 P) * (… * (levelOver j m * C a b * …))) ≤ (betKeep * startRate j m (code 0 P) (code 1 P) a b * E fun x => startValue x j m (code 0 P) (code 1 P) a b (levelOver j m * C a b) (levelWish j m)) * C a b
  · simp only [startRate, levelRate, legMask_code hP, wordBar_eq (isMask_mask n)]
    --> ⊢ … ≤ (betKeep * (betSize * levelOver j m / betKeep * (estTilt j m (code 0 P) (code 1 P) * (wbar (legClass j (mask 0 P)) (decode (mask 0 P) a) * wbar (legClass j (mask 1 P)) (decode (mask 1 P) b)))) * …) * C a b
    exact le_of_eq (by field)
  --> ⊢ 0 ≤ wbar (legClass j (mask 0 P)) (decode (mask 0 P) a) * wbar (legClass j (mask 1 P)) (decode (mask 1 P) b)
  exacts [(mul_pos (wbar_pos ..) (wbar_pos ..)).le, estTilt_nonneg ..]

end Rate

theorem leaves (hP : P ∈ pats) (hc : cls / 2 = #P) : Leaves cls (code 0 P) (code 1 P) := by
  intro a b k cap ν ρ h0 hρ
  --> a b k : ℕ;  cap ν ρ : ℝ;  h0 : 0 ≤ ν;  hρ : Enough ρ ν
  --> ⊢ Serves (fun x => cellLeaf x cls (code 0 P) (code 1 P) a b k cap ν ρ) ρ (ν * yield cls (code 0 P) (code 1 P) a b k cap)
  have H {ν ρ} (h0 : 0 ≤ ν) (h1 : ν ≤ 1) (hρ : Enough ρ ν) :
      Serves (laneStart · cls (code 0 P) (code 1 P) a b k cap ν ρ) ρ (ν * yield cls (code 0 P) (code 1 P) a b k cap) := by
    refine (Bet.serves (Y := fun d => if k = 0 then startPick d .. else startPick d ..) ?_ h1).real h0 hρ
    --> ⊢ Bet (fun d => if k = 0 then startPick d cls (code 0 P) (code 1 P) a b cap else startPick d cls (sortCode 0 (code 1 P) (code 0 P)) (sortCode 1 (code 1 P) (code 0 P)) b a cap) (1 - …)
    have x := Rate.startPick_bet hP hc a b cap
    --> x : have p := code 0 P; have q := code 1 P; have m := cls % 2; Bet (fun x => startPick x cls p q a b cap) (1 - (betSize * betFine + ∑ j ∈ levels #P, betKeep * startRate j m p q a b * E fun x => startValue x j m p q a b (levelOver j m * cap) (levelWish j m)) / cellRate cls p q a b)
    have y := Rate.startPick_bet (swap_mem_pats hP) (hc.trans (@Node.card_tr P 1).symm) b a cap
    --> y : have p := code 0 (image Prod.swap P); have q := code 1 (image Prod.swap P); have m := cls % 2; Bet (fun x => startPick x cls p q b a cap) (1 - (betSize * betFine + ∑ j ∈ levels #(image Prod.swap P), betKeep * startRate j m p q b a * E fun x => startValue x j m p q b a (levelOver j m * cap) (levelWish j m)) / cellRate cls p q b a)
    simp only [yield, sub_sub_cancel, ← code_swap hP]
    --> ⊢ Bet (fun d => if k = 0 then … else startPick d cls (code 0 (image Prod.swap P)) (code 1 (image Prod.swap P)) b a cap) (E fun d => if k = 0 then startPick d cls (code 0 P) (code 1 P) a b cap else startPick d cls (code 0 (image Prod.swap P)) (code 1 (image Prod.swap P)) b a cap)
    split
    --> h✝ : k = 0  ⊢ Bet (fun d => …) (E fun d => …)
    exacts [⟨x.1, x.2, le_rfl⟩, ⟨y.1, y.2, le_rfl⟩]
  by_cases e : 1 < ν <;> simp only [cellLeaf, e, if_true, if_false]
  swap
  --> e : ¬1 < ν  ⊢ Serves (fun x => laneStart x cls (code 0 P) (code 1 P) a b k cap ν ρ) ρ …
  · exact H h0 (not_lt.1 e) hρ
  --> e : 1 < ν
  --> ⊢ Serves (fun x => if ν ≤ ↑(natAbove 65536 0 ν) then ∏ x_1 ∈ range (natAbove 65536 0 ν), laneStart (part x x_1) cls (code 0 P) (code 1 P) a b k cap (ν / ↑(natAbove 65536 0 ν)) 1 else 0) ρ …
  refine ⟨fun _ => .ite (fun h => ?_) fun _ => .zero, fun h => by linarith [hρ h]⟩
  --> x✝ : 1 < ρ;  h : ν ≤ ↑(natAbove 65536 0 ν)  ⊢ Wins (fun x => …) …
  have l := div_le_one_of_le₀ h (h0.trans h)
  --> l : ν / ↑(natAbove 65536 0 ν) ≤ 1
  obtain ⟨t, h1, h2⟩ := (H (by positivity) l fun _ => l).2 le_rfl
  --> t : ℝ;  h1 : ν / ↑(natAbove 65536 0 ν) * yield cls (code 0 P) (code 1 P) a b k cap ≤ 1 * t
  --> h2 : 1 ≠ 0 → Bet (fun x => laneStart x cls (code 0 P) (code 1 P) a b k cap (ν / ↑(natAbove 65536 0 ν)) 1) (1 - t)
  refine (Wins.prod fun _ _ => (h2 one_ne_zero).wins (one_mul t ▸ h1)).of_le ?_
  --> ⊢ ν * … ≤ ∑ i ∈ range (natAbove 65536 0 ν), ν / ↑(natAbove 65536 0 ν) * yield cls (code 0 P) (code 1 P) a b k cap
  rw [sum_const, card_range, nsmul_eq_mul, ← mul_assoc, mul_div_cancel₀ _ (by linarith)]

theorem yields {U V : ℕ → ℕ → ℕ → ℝ} (hP : P ∈ pats) (hm : m < 2) (hU : ∀ j ∈ levels #P, Earns j m P (U j))
    (hV : ∀ j ∈ levels #(P.image Prod.swap), Earns j m (P.image Prod.swap) (V j)) :
    Yields m P (∑ j ∈ levels #P, nodeWorth j m P (U j) + ∑ j ∈ levels #(P.image Prod.swap), nodeWorth j m (P.image Prod.swap) (V j)) := by
  intro C h
  --> C : ℕ → ℕ → ℕ → ℝ
  --> h : ∀ a ∈ codes (mask 0 P), ∀ b ∈ codes (mask 1 P), ∀ k < 2, cellCoef m P a b k ^ 2 ≤ C a b k
  --> ⊢ betSize * … ≤ payout m P C
  obtain ⟨c, d⟩ : (2 * #P + m) / 2 = #P ∧ (2 * #P + m) % 2 = m := by omega
  have Q := swap_mem_pats hP
  --> Q : image Prod.swap P ∈ pats
  have e (a b) : cellCoef m (P.image Prod.swap) b a 0 = cellCoef m P a b 1 := by simp [cellCoef, laneCoef, mask_swap]
  have r (c a b) : cellRate c (code 0 (P.image Prod.swap)) (code 1 (P.image Prod.swap)) b a = cellRate c (code 0 P) (code 1 P) a b := by
    simp [cellRate, axisKey_code, hP, Q, mask_swap, coords_swap, pairRate, add_comm]
  grw [mul_add, Rate.le_yield hP c d hU fun a ha b hb => h a ha b hb 0 two_pos, Rate.le_yield (C := fun b a => C a b 1) Q (c.trans (@Node.card_tr P 1).symm) d hV
    (by simp +contextual [e, mask_swap, h]), sum_comm (s := codes (mask 0 (image ..)))]
  simp only [e, r]
  simp [payout, sum_range_succ, sum_add_distrib, mask_swap, yield, code_swap hP, -sum_sub_distrib]

end

end W
end

section -- W.Route
/-! # Covers, maps, routes, and the envelope of a link -/

namespace W.Route

open Finset Numerics Mass

noncomputable section

def Ends (v : ℕ) : Prop := CoverLen (v / 65536 + v % 65536) = 0

structure Shape (vx vy ox oy : ℕ) : Prop where
  rows : vx % 65536 ≤ ordLen ox
  cols : vy % 65536 ≤ ordLen oy
  le (i) : coverLine vx i ≤ vy % 65536
  twin {i j} : i < coverLine vy j → j < coverLine vx i
  ends : Ends vx ∧ Ends vy

structure IsMap (m o cls : ℕ) : Prop where
  eq : m = 20 * o + cls ∧ cls < 20 ∧ o / 2 < solOrders
  ne : MapAt m ≠ 0

abbrev count (z : ℕ) : ℕ := z / 562949953421312

variable {a b c h i j k l m n o p r s v x y cb cls U : ℕ}

theorem lt_of_cover (h : j < coverLine v i) : i < v % 65536 := (ite_ne_right_iff.1 h.ne_zero).1

theorem Ends.eq (h : Ends v) : CoverLen (if v / 65536 + i ≤ v / 65536 + v % 65536 then v / 65536 + i else v / 65536 + v % 65536) = coverLine v i := by
  grind [Ends, coverLine]

def digit (w z : ℕ) : ℕ := (if z / 2048 % 2 = 0 then w else w / 1073741824) % 1073741824 * (z / 4294967296) % 4294967296 / 4194304

theorem digit_eq (hk : k ≤ 5) (h : c / 2048 = digitKey k) : digit x c = x / 1024 ^ k % 1024 := by
  rw [digit, ← Nat.div_div_eq_div_mul c 2048 2097152, h, digitKey]
  --> ⊢ (if (k / 3 + 8796093022208 / 1024 ^ (k % 3)) % 2 = 0 then x else x / 1073741824) % 1073741824 * ((k / 3 + 8796093022208 / 1024 ^ (k % 3)) / 2097152) % 4294967296 / 4194304 = x / 1024 ^ k % 1024
  interval_cases k <;> norm_num <;> omega

theorem Shape.lt (H : Shape v n x y) (h : j < coverLine v i) : i < ordLen x ∧ j < ordLen y := ⟨(lt_of_cover h).trans_le H.1, h.trans_le ((H.3 i).trans H.2)⟩

theorem ordRank_lt (o c : ℕ) : ordRank o c < 262144 := iteInduction (motive := (· < _)) (·.1.trans (by simp)) (by simp)

variable [Checked]

theorem shape (h : k / 2 < patCount) : Shape (CoverAt (2 * k)) (CoverAt (2 * k + 1)) (blockOrder (2 * k)) (blockOrder (2 * k + 1)) := by
  obtain ⟨a, c, -, H⟩ := CoverAt_ok (2 * k) (by omega)
  --> a : CoverAt (2 * k) % 65536 ≤ ordLen (blockOrder (2 * k))
  --> c : CoverLen (CoverAt (2 * k) / 65536 + CoverAt (2 * k) % 65536) = 0
  --> H : 2 * k % 2 = 1 ∨ coverFault (CoverAt (2 * k)) (CoverAt (2 * k + 1)) = 0
  obtain ⟨b, d, -⟩ := CoverAt_ok (2 * k + 1) (by omega)
  --> b : CoverAt (2 * k + 1) % 65536 ≤ ordLen (blockOrder (2 * k + 1))
  --> d : CoverLen (CoverAt (2 * k + 1) / 65536 + CoverAt (2 * k + 1) % 65536) = 0
  generalize CoverAt (2 * k) = x, CoverAt (2 * k + 1) = y at *
  --> x y : ℕ;  a : x % 65536 ≤ ordLen (blockOrder (2 * k));  c : CoverLen (x / 65536 + x % 65536) = 0
  --> H : 2 * k % 2 = 1 ∨ coverFault x y = 0;  b : y % 65536 ≤ ordLen (blockOrder (2 * k + 1))
  --> d : CoverLen (y / 65536 + y % 65536) = 0  ⊢ Shape x y (blockOrder (2 * k)) (blockOrder (2 * k + 1))
  replace H := H.resolve_left (by omega)
  --> H : coverFault x y = 0
  simp only [coverFault, Nat.add_eq_zero_iff, sum_eq_zero_iff, mem_range, Nat.sub_eq_zero_iff_le, Nat.zero_ne_one.ite_eq_left_iff] at H
  --> H : (∀ i < x % 65536, coverLine x i ≤ if i = 0 then y % 65536 else coverLine x (i - 1)) ∧ ∀ i < y % 65536, coverLine y i = 0 ∨ i < coverLine x (coverLine y i - 1)
  have e (i) := le_of_forall_lt fun _ h => h.trans_le (H.1 i (lt_of_cover h))
  --> e : ∀ (i : ℕ), coverLine x i ≤ if i = 0 then y % 65536 else coverLine x (i - 1)
  have m := antitone_nat_of_succ_le (e <| · + 1)
  --> m : Antitone (coverLine x)
  exact ⟨a, b, fun i => (m i.zero_le).trans (e 0), fun h => ((H.2 _ (lt_of_cover h)).resolve_left h.ne_zero).trans_le (m (by omega)), c, d⟩

namespace IsMap

variable (H : IsMap m o cls)
include H

theorem fields : m < 40 * solOrders ∧ m / 20 = o ∧ m % 20 = cls := by have := H.1; /-> this : m = 20 * o + cls ∧ cls < 20 ∧ o / 2 < solOrders -/ omega

theorem log (hj : j < ordLen (o / 2)) : MapLog (MapAt m / 65536 + j) / 262144 = codeLog cls (MapKey m) (sideCode o j) ∧
    MapLog (MapAt m / 65536 + j) % 262144 = ordRank (2 * MapOrder m) (sideCode o j) := by
  obtain ⟨h, rfl, rfl⟩ := H.fields
  --> h : m < 40 * solOrders;  hj : j < ordLen (m / 20 / 2);  H : IsMap m (m / 20) (m % 20)
  --> ⊢ … = codeLog (m % 20) (MapKey m) (sideCode (m / 20) j) ∧ … = ordRank (2 * MapOrder m) (sideCode (m / 20) j)
  exact (Nat.div_mod_unique (by simp)).2 ⟨(((MapAt_ok m h).resolve_left H.2).2 j hj).1.symm, ordRank_lt ..⟩

theorem cut (hn : n ≤ ordLen (MapOrder m)) : let z := MapCut (MapAt m / 65536 + n)
    z % 256 < colPlanes (o / 2) ∧ z / 256 % 8 ≤ 5 ∧ z / 2048 = digitKey (z / 256 % 8) ∧ colBase (o / 2) (z % 256) = mapCols m 0 ∧
      ∀ p < min (mapStart m n) (ordLen (o / 2)), mapWord m p % 262144 < n := by
  obtain ⟨h, rfl, -⟩ := H.fields
  --> h : m < 40 * solOrders;  H : IsMap m (m / 20) cls
  --> ⊢ let z := MapCut (MapAt m / 65536 + n); z % 256 < colPlanes (m / 20 / 2) ∧ z / 256 % 8 ≤ 5 ∧ z / 2048 = digitKey (z / 256 % 8) ∧ colBase (m / 20 / 2) (z % 256) = mapCols m 0 ∧ ∀ p < min (mapStart m n) (ordLen (m / 20 / 2)), mapWord m p % 262144 < n
  induction n using Nat.strong_induction_on with | _ n ih => ?_
  --> ih : ∀ m_1 < n, m_1 ≤ ordLen (MapOrder m) → let z := MapCut (MapAt m / 65536 + m_1); z % 256 < colPlanes (m / 20 / 2) ∧ z / 256 % 8 ≤ 5 ∧ z / 2048 = digitKey (z / 256 % 8) ∧ colBase (m / 20 / 2) (z % 256) = mapCols m 0 ∧ ∀ p < min (mapStart m m_1) (ordLen (m / 20 / 2)), mapWord m p % 262144 < m_1
  obtain ⟨a, b, c, d, e⟩ := Words.ite_one.1 (((MapAt_ok m h).resolve_left H.2).1 n (Nat.lt_succ_of_le hn))
  --> a : MapCut (MapAt m / 65536 + n) % 256 < colPlanes (m / 20 / 2)
  --> b : MapCut (MapAt m / 65536 + n) / 256 % 8 ≤ 5
  --> c : MapCut (MapAt m / 65536 + n) / 2048 = digitKey (MapCut (MapAt m / 65536 + n) / 256 % 8)
  --> d : mapCols m n = mapCols m 0
  --> e : ∀ j < min (mapStart m n) (ordLen (m / 20 / 2)) - if n = 0 then 0 else mapStart m (n - 1), mapWord m ((if n = 0 then 0 else mapStart m (n - 1)) + j) % 262144 < n
  refine ⟨a, b, c, d, fun p hp => ?_⟩
  --> p : ℕ;  hp : p < min (mapStart m n) (ordLen (m / 20 / 2))
  obtain l | l := lt_or_ge p (if n = 0 then 0 else mapStart m (n - 1))
  --> l : p < if n = 0 then 0 else mapStart m (n - 1)
  · have := (ih (n - 1) · (by omega) |>.2.2.2.2 p); /-> this : n - 1 < n → p < min (mapStart m (n - 1)) (ordLen (m / 20 / 2)) → mapWord m p % 262144 < n - 1 -/ split at l <;> omega
  --> l : (if n = 0 then 0 else mapStart m (n - 1)) ≤ p
  · exact Nat.add_sub_cancel' l ▸ e _ (by omega)

theorem layer : Layer (mapCols m 0) (ordLen (o / 2)) := have h := H.cut (Nat.zero_le _); h.2.2.2.1 ▸ Mass.layer H.1.2.2 h.1

theorem weight (hp : p < ordLen (o / 2)) : ex (codeLog cls (MapKey m) (sideCode o (col (mapCols m 0 + p))) - (MapAt m % 65536 : ℕ)) ≤
    (ColWord (mapCols m 0 + p) / 2199023255552 : ℕ) := by
  grw [le_PowTab_sub, ← (H.log (H.layer.lt p hp).1).1, Nat.cast_le]
  --> ⊢ PowTab (MapLog (MapAt m / 65536 + col (mapCols m 0 + p)) / 262144 - MapAt m % 65536) ≤ ColWord (mapCols m 0 + p) / 2199023255552
  exact (((MapAt_ok m H.fields.1).resolve_left H.2).2 p (H.fields.2.1 ▸ hp)).2

theorem mass (hn : n ≤ ordLen (MapOrder m)) (hb : b < 4 * patCount) (hi : i < lines b) (ho : o / 2 = blockOrder (twin b)) :
    let z := MapCut (MapAt m / 65536 + n); Bounds (tail (mapCols m 0) (sheetRow b i) (mapStart m n)) (digit (Mass.word (massPlane (massBase b) (z % 256)) i) z) := by
  obtain ⟨a, b, c, d, -⟩ := H.cut hn
  --> hb : b✝ < 4 * patCount;  hi : i < lines b✝;  ho : o / 2 = blockOrder (twin b✝)
  --> a : MapCut (MapAt m / 65536 + n) % 256 < colPlanes (o / 2)
  --> b : MapCut (MapAt m / 65536 + n) / 256 % 8 ≤ 5
  --> c : MapCut (MapAt m / 65536 + n) / 2048 = digitKey (MapCut (MapAt m / 65536 + n) / 256 % 8)
  --> d : colBase (o / 2) (MapCut (MapAt m / 65536 + n) % 256) = mapCols m 0
  --> ⊢ let z := MapCut (MapAt m / 65536 + n); Bounds (tail (mapCols m 0) (sheetRow b✝ i) (mapStart m n)) (digit (word (massPlane (massBase b✝) (z % 256)) i) z)
  simpa only [digit_eq b c, d, mapStart, H.fields] using digit_spec hb hi ho a b

end IsMap

theorem fwd_spec (hr : r < routeTotal) (e : RouteKey r = s + 2048 * cls + 65536 * n + 1099511627776 * o) (hs : s < 2048 ∧ cls < 20 ∧ n < 2 ^ 24)
    (hi : i < RouteAt r % 65536) : let k := FwdLine (RouteAt r / 65536 + i); let m := n % 1048576
    FwdLine (RouteAt r / 65536 + (i + 1)) = k + count (fwdList s m o i) ∧ ∀ h < count (fwdList s m o i), let z := FwdHit (k + h); let a := fwdCode s m o i h
      z % 65536 = i ∧ z / 65536 % 262144 = ordRank (2 * RouteOrder r) a ∧ z / 17179869184 = envLog s m o i a + codeLog cls n a := by
  replace e : RouteKey r % 2048 = s ∧ RouteKey r / 2048 % 32 = cls ∧ RouteKey r / 65536 % 16777216 = n ∧ RouteKey r / 65536 % 1048576 = n % 1048576 ∧
    RouteKey r / 1099511627776 = o := by omega
  have H := RouteAt_ok r hr i hi
  --> H : fwdGood r i = 1
  simp only [fwdGood, Words.ite_one, e] at H
  --> H : FwdLine (RouteAt r / 65536 + (i + 1)) = FwdLine (RouteAt r / 65536 + i) + fwdList s (n % 1048576) o i / 562949953421312 ∧ ∀ h < fwdList s (n % 1048576) o i / 562949953421312, fwdKey (FwdLine (RouteAt r / 65536 + i) + h) = i + 65536 * r
  refine ⟨H.1, fun h hh => ?_⟩
  --> h : ℕ;  hh : h < count (fwdList s (n % 1048576) o i)
  --> ⊢ let z := FwdHit (FwdLine (RouteAt r / 65536 + i) + h); let a := fwdCode s (n % 1048576) o i h; z % 65536 = i ∧ … ∧ z / 17179869184 = envLog s (n % 1048576) o i a + codeLog cls n a
  have f {i n} (h : i < n) (x) := (Nat.div_mod_unique (d := x) h.pos).2 ⟨rfl, h⟩
  --> f : ∀ {i n : ℕ}, i < n → ∀ (x : ℕ), (i + n * x) / n = x ∧ (i + n * x) % n = i
  simp only [FwdHit, H.2 h hh, f (show i < 65536 by omega), e, Nat.add_sub_cancel_left, fwdWord, f (ordRank_lt ..), ← Nat.div_div_eq_div_mul _ 65536 262144, and_self]

theorem sum_weights (hs : SlotWord s) : ∑ h ∈ range (count (hitList s m a)),
    hitWeight (hitAt (hitList s m a) h) ^ 2 * ex 1024 ^ 2 / ex (hitLog (hitAt (hitList s m a) h)) ≤ 1001 / 1000 * (1001 / 1000) := by
  have B (l) (h : l < 20) : stepRow (kindOf s l) l (legLetter m a l) < 12800 := stepRow_lt (kindOf_lt ..) ⟨l, h⟩ (by simp only [legLetter]; /-> l : ℕ;  h : l < 20  ⊢ (if LegPlace (6 * m + (l + 1)) = LegPlace (6 * m + l) then 0 else a / LegPlace (6 * m + l) % 128) < 128 -/ lia)
  obtain ⟨u, hu, v, hv, e⟩ : ∃ u < 12800, ∃ v < 12800, hitList s m a = stepAt u 0 + 2097152 * stepAt v 0 + 4398046511104 * (StepBand u / 128) +
      562949953421312 * (StepBand u / 128 * (StepBand v / 128)) :=
    ⟨_, B _ hs.1, _, B (if s / 2 % 32 = s / 64 % 32 then 1 else s / 2 % 32) (by simp [apply_ite (· < 20), hs.2.1]), by simp only [hitList, stepAt, stepRow, kindOf, add_zero]⟩
  have S {b} (h) := (@StepBand_spec 0 b _ h (by simp)).1
  --> S : ∀ {b : ℕ}, b < 12800 → StepBand b < 16384
  have L {b h} (hb : b < 12800) (_ : h ≤ StepBand b / 128) : stepAt b h < 2097152 := by have := S hb; unfold stepAt; /-> this : StepBand b < 16384  ⊢ 128 * b + StepBand b % 128 + h < 2097152 -/ omega
  generalize hitList s m a = z at *
  --> z : ℕ
  --> e : z = stepAt u 0 + 2097152 * stepAt v 0 + 4398046511104 * (StepBand u / 128) + 562949953421312 * (StepBand u / 128 * (StepBand v / 128))
  --> ⊢ ∑ h ∈ range (count z), hitWeight (hitAt z h) ^ 2 * ex 1024 ^ 2 / ex ↑(hitLog (hitAt z h)) ≤ 1001 / 1000 * (1001 / 1000)
  replace e : z % 4398046511104 = stepAt u 0 + 2097152 * stepAt v 0 ∧ z / 4398046511104 % 128 = StepBand u / 128 ∧ count z = StepBand u / 128 * (StepBand v / 128) := by
    have := S hu; have := L hu (Nat.zero_le _); have := L hv (Nat.zero_le _); unfold count; /-> this✝¹ : StepBand u < 16384;  this✝ : stepAt u 0 < 2097152;  this : stepAt v 0 < 2097152  ⊢ … ∧ … ∧ z / 562949953421312 = … -/ omega
  have eh (h) : hitAt z h = stepAt u (h % (StepBand u / 128)) + 2097152 * stepAt v (h / (StepBand u / 128)) := by simp only [hitAt, e, stepAt]; /-> ⊢ 128 * u + StepBand u % 128 + 0 + 2097152 * (128 * v + StepBand v % 128 + 0) + h % (StepBand u / 128) + 2097152 * (h / (StepBand u / 128)) = 128 * u + StepBand u % 128 + h % (StepBand u / 128) + 2097152 * (128 * v + StepBand v % 128 + h / (StepBand u / 128)) -/ ring
  refine le_trans ?_ (mul_le_mul (StepLog_ok u hu) (StepLog_ok v hv) (by unfold ExpTab; positivity) (by positivity))
  --> ⊢ … ≤ (∑ u_1 ∈ range (StepBand u / 128), stepMat (128 * u + StepBand u % 128 + u_1) ^ 2 * ExpTab 1024 / ExpTab (StepLog (128 * u + StepBand u % 128 + u_1))) * ∑ u ∈ range (StepBand v / 128), stepMat (128 * v + StepBand v % 128 + u) ^ 2 * ExpTab 1024 / ExpTab (StepLog (128 * v + StepBand v % 128 + u))
  rw [sum_mul_sum, ← W.sum_range_mul, e.2.2]
  --> ⊢ ∑ h ∈ range (StepBand u / 128 * (StepBand v / 128)), … ≤ ∑ h ∈ range (StepBand u / 128 * (StepBand v / 128)), stepMat (128 * u + StepBand u % 128 + h % (StepBand u / 128)) ^ 2 * ExpTab 1024 / ExpTab (StepLog (128 * u + StepBand u % 128 + h % (StepBand u / 128))) * (stepMat (128 * v + StepBand v % 128 + h / (StepBand u / 128)) ^ 2 * ExpTab 1024 / ExpTab (StepLog (128 * v + StepBand v % 128 + h / (StepBand u / 128))))
  refine sum_le_sum fun h hh => le_of_eq ?_
  --> h : ℕ;  hh : h ∈ range (StepBand u / 128 * (StepBand v / 128))
  --> ⊢ hitWeight (hitAt z h) ^ 2 * ex 1024 ^ 2 / ex ↑(hitLog (hitAt z h)) = stepMat (128 * u + StepBand u % 128 + h % (StepBand u / 128)) ^ 2 * ExpTab 1024 / ExpTab (StepLog (128 * u + StepBand u % 128 + h % (StepBand u / 128))) * (stepMat (128 * v + StepBand v % 128 + h / (StepBand u / 128)) ^ 2 * ExpTab 1024 / ExpTab (StepLog (128 * v + StepBand v % 128 + h / (StepBand u / 128))))
  simp only [eh, hitWeight, hitLog, (Nat.div_mod_unique (by simp)).2 ⟨rfl, L hu (h.mod_lt (Nat.pos_of_lt_mul_right (mem_range.1 hh))).le⟩]
  --> ⊢ (stepMat (stepAt u (h % (StepBand u / 128))) * stepMat (stepAt v (h / (StepBand u / 128)))) ^ 2 * ex 1024 ^ 2 / ex ↑(StepLog (stepAt u (h % (StepBand u / 128))) + StepLog (stepAt v (h / (StepBand u / 128)))) = …
  push_cast [ex_add]
  --> ⊢ … / (ex ↑(StepLog (stepAt u (h % (StepBand u / 128)))) * ex ↑(StepLog (stepAt v (h / (StepBand u / 128))))) = … * ex 1024 / ex ↑… * (… * ex 1024 / ex ↑…)
  ring

theorem cellSquare_eq : cellSquare x k = cellReal x k ^ 2 := by
  simp only [cellSquare, cellReal, Nat.cast_mul, ite_self, cast_dist, abs_mul_abs_self]
  --> ⊢ (↑(cellVal x k) - ↑4611686018427387904) * (↑(cellVal x k) - ↑4611686018427387904) = (↑(cellVal x k) - 4611686018427387904) ^ 2
  ring1

theorem lineEnv_eq (hl : linkBlock l < 4 * patCount) : lineEnv l k m a b c U = ∑ h ∈ range (count (hitList (l % 2048) m a)), let t := hitAt (hitList (l % 2048) m a) h; let i := hitRank (lineSide l) m a t
    if (c = 0 ∨ c = i + 1) ∧ hitWeight t ≠ 0 then
      ex (WeightLog (l / 4096 % 8192) + hitLog t) / (ex 3072 * betSize * U) * cellReal (sheet (linkBlock l) i (ordRank (crossSide l) b)) k ^ 2 else 0 := by
  by_cases h : ordRank (crossSide l) b < SheetAt (linkBlock l + 1 - linkBlock l % 2 * 2) % 65536 <;> simp only [lineEnv, h, if_true, if_false, ← sheet.eq_1]
  swap
  --> h : ¬ordRank (crossSide l) b < SheetAt (linkBlock l + 1 - linkBlock l % 2 * 2) % 65536
  --> ⊢ 0 = ∑ x ∈ …, if (c = 0 ∨ c = hitRank (lineSide l) m a (hitAt (hitList (l % 2048) m a) x) + 1) ∧ hitWeight (hitAt (hitList (l % 2048) m a) x) ≠ 0 then ex (↑(WeightLog (l / 4096 % 8192)) + ↑(hitLog (hitAt (hitList (l % 2048) m a) x))) / (ex 3072 * betSize * ↑U) * cellReal (sheet (linkBlock l) (hitRank (lineSide l) m a (hitAt (hitList (l % 2048) m a) x)) (ordRank (crossSide l) b)) k ^ 2 else 0
  · have (t : ℕ) := not_imp_comm.1 (fun e => (lt_lineLen (lane := k) e).trans_le (lineLen_le (i := t) hl)) h
    --> this : ∀ (t : ℕ), cellReal (sheet (linkBlock l) t (ordRank (crossSide l) b)) k = 0
    simp [this]
  --> h : ordRank (crossSide l) b < SheetAt (linkBlock l + 1 - linkBlock l % 2 * 2) % 65536  ⊢ (long)
  rw [ite_eq_right_iff.2 (by simp +contextual), sum_div]
  refine sum_congr rfl fun h _ => ?_
  --> h : ℕ;  x✝ : h ∈ range (count (hitList (l % 2048) m a))  ⊢ (long)
  generalize sheet .. = x
  --> x : ℕ  ⊢ (long)
  by_cases e : x = 72057594054705152 <;> simp [e, cellReal_zero, ExpTab_eq, cellSquare_eq, EnvUnit, ite_div, div_mul_eq_mul_div]

theorem lineEnv_nonneg : 0 ≤ lineEnv l k m a b c U := by
  have := bet_ok.1
  --> this : 0 < betSize
  simp only [lineEnv, ExpTab_eq, cellSquare_eq, EnvUnit]
  positivity

theorem lineEnv_sum (hl : linkBlock l < 4 * patCount) : lineEnv l k m a b 0 U = ∑ i ∈ range (lines (linkBlock l)), lineEnv l k m a b (i + 1) U := by
  simp only [lineEnv_eq hl, Nat.add_one_ne_zero, false_or, true_or, add_left_inj, ite_and, if_true]
  refine (sum_congr rfl fun h _ => ?_).trans sum_comm
  --> h : ℕ;  x✝ : h ∈ range (count (hitList (l % 2048) m a))  ⊢ (long)
  rw [sum_ite_eq', left_eq_ite_iff, mem_range]
  --> ⊢ ¬hitRank (lineSide l) m a (hitAt (hitList (l % 2048) m a) h) < lines (linkBlock l) → (if hitWeight (hitAt (hitList (l % 2048) m a) h) ≠ 0 then ex (↑(WeightLog (l / 4096 % 8192)) + ↑(hitLog (hitAt (hitList (l % 2048) m a) h))) / (ex 3072 * betSize * ↑U) * cellReal (sheet (linkBlock l) (hitRank (lineSide l) m a (hitAt (hitList (l % 2048) m a) h)) (ordRank (crossSide l) b)) k ^ 2 else 0) = 0
  exact fun e => by simp [not_imp_comm.1 (lt_lines ∘ lt_lineLen) e]

variable (L : OnLine l m n)
include L

theorem sides : lineSide l / 2 < solOrders ∧ crossSide l / 2 < solOrders ∧ lines (linkBlock l) ≤ ordLen (lineSide l / 2) ∧ ∀ i, lineLen (linkBlock l) i ≤ ordLen (crossSide l / 2) := by
  rw [lineSide_div, crossSide_div]
  --> ⊢ blockOrder (linkBlock l) < solOrders ∧ blockOrder (twin (linkBlock l)) < solOrders ∧ lines (linkBlock l) ≤ ordLen (blockOrder (linkBlock l)) ∧ ∀ (i : ℕ), lineLen (linkBlock l) i ≤ ordLen (blockOrder (twin (linkBlock l)))
  exact ⟨(blockOrder_spec L.1).1, (blockOrder_spec (twin_lt L.1)).1, (lines_le L.1).1, fun _ => (lineLen_le L.1).trans (lines_le (twin_lt L.1)).1⟩

theorem sq_le_lineEnv (hU : 0 < U) : linkCoef l k m a b ^ 2 ≤ U / 2 ^ 62 * lineEnv l k m a b 0 U := by
  have θ := bet_ok.1
  --> θ : 0 < betSize
  have := @lineEnv_nonneg a b 0 k l m U _
  --> this : 0 ≤ lineEnv l k m a b 0 U
  grw [show (U / 2 ^ 62 : ℝ) = 1001 / 1000 * (1001 / 1000) * (U / 2 ^ 62 / 1.001 ^ 2) by ring, ← @sum_weights a m _ _ L.2,
    sum_mul, linkCoef_eq L.1, overHits, mul_sum, lineEnv_eq L.1]
  refine sum_sq_le_sum_mul_sum_of_sq_le_mul _ (fun _ _ => by positivity) (fun _ _ => by dsimp only; positivity) fun h _ => ?_
  --> h : ℕ;  x✝ : h ∈ range (hitList (l % 2048) m a / 562949953421312)  ⊢ (long)
  generalize hitAt _ h = t
  --> t : ℕ  ⊢ (long)
  by_cases e : hitWeight t = 0
  --> e : hitWeight t = 0  ⊢ (long)
  · simp [e]
  --> e : ¬hitWeight t = 0  ⊢ (long)
  have w := WeightLog_ok _ ((l / 4096).mod_lt (y := 8192) (by simp))
  --> w : 4611686018427387904 * betSize * (1001 / 1000 * LinkUnit (l / 4096 % 8192)) ^ 2 * ExpTab 1024 ≤ ExpTab (WeightLog (l / 4096 % 8192))
  --> ⊢ (long)
  push_cast at w ⊢
  --> w : … * ex 1024 ≤ ex ↑(WeightLog (l / 4096 % 8192))  ⊢ (long)
  grw [if_pos (c := _ ∧ _) (by simpa), ex_add, ← w, show (3072 : ℝ) = 1024 + 1024 + 1024 by norm_num, ex_add, ex_add, mul_pow, mul_pow, pow_right_comm, neg_one_sq, one_pow, linkUnit]
  exact le_of_eq (by field_simp; /-> ⊢ LinkUnit (l / 4096 % 8192) ^ 2 * cellReal (sheet (linkBlock l) (hitRank (lineSide l) m a t) (ordRank (crossSide l) b)) k ^ 2 * 2 ^ 62 * 1.001 ^ 2 * 1000 ^ 2 = LinkUnit (l / 4096 % 8192) ^ 2 * cellReal (sheet (linkBlock l) (hitRank (lineSide l) m a t) (ordRank (crossSide l) b)) k ^ 2 * 4611686018427387904 * 1001 ^ 2 -/ ring)

variable (hm : IsMask m) (hi : i < lines (linkBlock l))
include hm hi

theorem fwd_codes : (∀ h < count (fwdList (l % 2048) m (lineSide l) i), IsCode m (fwdCode (l % 2048) m (lineSide l) i h)) ∧
    Set.InjOn (fwdCode (l % 2048) m (lineSide l) i) (Set.Iio (count (fwdList (l % 2048) m (lineSide l) i))) :=
  have h := backSlot_spec L.2 L.3
  (hits_spec h.1 (isMask_sideMask (sides L).1) hm h.2.1 (isCode_sideCode (hi.trans_le (sides L).2.2.1))).imp_right (·.1)

theorem lineEnv_line (ha : IsCode m a) (H : lineEnv l k m a b (i + 1) U ≠ 0) :
    (∃ h < count (fwdList (l % 2048) m (lineSide l) i), fwdCode (l % 2048) m (lineSide l) i h = a) ∧ lineEnv l k m a b (i + 1) U =
      ex (WeightLog (l / 4096 % 8192) + envLog (l % 2048) m (lineSide l) i a) / (ex 3072 * betSize * U) * cellReal (sheet (linkBlock l) i (ordRank (crossSide l) b)) k ^ 2 := by
  have hn := isMask_sideMask (sides L).1
  --> hn : IsMask (sideMask (lineSide l))
  have R {c} := ordRank_eq (c := c) (hi.trans_le (sides L).2.2.1)
  --> R : ∀ {c : ℕ}, ordRank (lineSide l) c = i ↔ sideCode (lineSide l) i = c
  simp only [lineEnv_eq L.1, Nat.add_one_ne_zero, false_or, add_left_inj, hitRank, @eq_comm _ i, R, envLog] at H ⊢
  obtain ⟨h, hh, H⟩ := exists_ne_zero_of_sum_ne_zero H
  --> h : ℕ;  hh : h ∈ range (count (hitList (l % 2048) m a))  ⊢ (long)
  replace H := (ite_ne_right_iff.1 H).1
  --> H : sideCode (lineSide l) i = hitCode m (sideMask (lineSide l)) a (hitAt (hitList (l % 2048) m a) h) ∧ hitWeight (hitAt (hitList (l % 2048) m a) h) ≠ 0
  --> ⊢ (long)
  have I {k} (hk) (e) := (hits_spec L.2 hm hn L.3 ha).2.1 (x₁ := k) (mem_range.1 hk) (mem_range.1 hh) (.trans e H.1)
  --> I : ∀ {k : ℕ}, k ∈ range (hitList (l % 2048) m a / 562949953421312) → (fun h => hitCode m (sideMask (lineSide l)) a (hitAt (hitList (l % 2048) m a) h)) k = sideCode (lineSide l) i → k = h
  --> ⊢ (long)
  refine ⟨hits_back L.2 hm hn L.3 ha (mem_range.1 hh) H.2 H.1.symm, ?_⟩
  rw [sum_eq_single_of_mem h hh fun _ h n => if_neg fun e => n (I h e.1.symm), sum_eq_single_of_mem h hh fun _ h n => if_neg (n ∘ I h),
    if_pos H, if_pos H.1.symm, R.2 H.1]

/-- Forward hits and positions reach every cell that line `i` contributes to, once. -/
theorem sum_line (C : Layer cb (ordLen (crossSide l / 2))) (f : ℕ → ℕ) (G : ℕ → ℕ → ℝ) (h0 : ∀ x y, (∀ k, lineEnv l k m x y (i + 1) U = 0) → G x y = 0)
    (h1 : ∀ x, ∀ p < min (f x) (ordLen (crossSide l / 2)), G x (sideCode (crossSide l) (col (cb + p))) = 0) :
    (∑ h ∈ range (count (fwdList (l % 2048) m (lineSide l) i)), let x := fwdCode (l % 2048) m (lineSide l) i h
      ∑ p ∈ Ico (f x) (ColReach (cb + lineLen (linkBlock l) i)), G x (sideCode (crossSide l) (col (cb + p)))) = ∑ x ∈ codes m, ∑ y ∈ codes n, G x y := by
  obtain ⟨a, b⟩ := fwd_codes L hm hi
  --> a : ∀ h < count (fwdList (l % 2048) m (lineSide l) i), IsCode m (fwdCode (l % 2048) m (lineSide l) i h)
  --> b : Set.InjOn (fwdCode (l % 2048) m (lineSide l) i) (Set.Iio (count (fwdList (l % 2048) m (lineSide l) i)))
  have c := (sides L).2.2.2 i
  --> c : lineLen (linkBlock l) i ≤ ordLen (crossSide l / 2)
  have d := C.le _ c
  --> d : ColReach (cb + lineLen (linkBlock l) i) ≤ ordLen (crossSide l / 2)
  have e {x p} (h : p ∈ Ico (f x) _) := C.lt p ((mem_Ico.1 h).2.trans_le d)
  --> e : ∀ {x p : ℕ}, p ∈ Ico (f x) (ColReach (cb + lineLen (linkBlock l) i)) → col (cb + p) < ordLen (crossSide l / 2) ∧ ColPos (cb + col (cb + p)) = p
  refine sum_of_injOn _ (coe_range _ ▸ b) (fun h hh => mem_codes.2 (a h (mem_range.1 hh))) (fun x hx N => sum_eq_zero fun y _ => h0 x y fun k =>
    by_contra fun H => N (by simpa using (lineEnv_line L hm hi (mem_codes.1 hx) H).1)) fun h hh => sum_of_injOn _ (fun p hp q hq E => ?_)
    (fun p hp => mem_codes.2 (L.4 ▸ isCode_sideCode (e hp).1)) (fun y _ N => by_contra fun Z => Z <| h0 _ y fun k => by_contra fun H => ?_) fun _ _ => rfl
  --> h : ℕ;  hh : h ∈ range (count (fwdList (l % 2048) m (lineSide l) i));  p : ℕ
  --> hp : p ∈ ↑(Ico (f (fwdCode (l % 2048) m (lineSide l) i h)) (ColReach (cb + lineLen (linkBlock l) i)))
  --> q : ℕ
  --> hq : q ∈ ↑(Ico (f (fwdCode (l % 2048) m (lineSide l) i h)) (ColReach (cb + lineLen (linkBlock l) i)))
  --> E : sideCode (crossSide l) (col (cb + p)) = sideCode (crossSide l) (col (cb + q))  ⊢ p = q
  · rw [← (e hp).2, ← (ordRank_eq (e hp).1).2 E, (ordRank_eq (e hq).1).2 rfl, (e hq).2]
  --> h : ℕ;  hh : h ∈ range (count (fwdList (l % 2048) m (lineSide l) i));  y : ℕ;  x✝ : y ∈ codes n
  --> N : y ∉ (fun x => sideCode (crossSide l) (col (cb + x))) '' ↑(Ico (f (fwdCode (l % 2048) m (lineSide l) i h)) (ColReach (cb + lineLen (linkBlock l) i)))
  --> Z : ¬G (fwdCode (l % 2048) m (lineSide l) i h) y = 0;  k : ℕ
  --> H : ¬lineEnv l k m (fwdCode (l % 2048) m (lineSide l) i h) y (i + 1) U = 0  ⊢ False
  rw [(lineEnv_line L hm hi (a h (mem_range.1 hh)) H).2] at H
  --> H : ¬ex (↑(WeightLog (l / 4096 % 8192)) + ↑(envLog (l % 2048) m (lineSide l) i …)) / (ex 3072 * betSize * ↑U) * cellReal (sheet (linkBlock l) i (ordRank (crossSide l) y)) k ^ 2 = 0
  replace H := lt_lineLen (ne_zero_pow two_ne_zero (right_ne_zero_of_mul H))
  --> H : ordRank (crossSide l) y < lineLen (linkBlock l) i
  obtain ⟨p, hp, E⟩ := C.find _ c _ H
  --> p : ℕ;  hp : p < ColReach (cb + lineLen (linkBlock l) i);  E : col (cb + p) = ordRank (crossSide l) y
  obtain rfl := (ordRank_eq (by omega)).1 E.symm
  --> x✝ : sideCode (crossSide l) (col (cb + p)) ∈ codes n;  N : sideCode (crossSide l) (col (cb + p)) ∉ …
  --> Z : ¬G (fwdCode (l % 2048) m (lineSide l) i h) (sideCode (crossSide l) (col (cb + p))) = 0
  --> H : ordRank (crossSide l) (sideCode (crossSide l) (col (cb + p))) < lineLen (linkBlock l) i
  --> E : col (cb + p) = ordRank (crossSide l) (sideCode (crossSide l) (col (cb + p)))
  exact N ⟨p, mem_Ico.2 ⟨not_lt.1 fun _ => Z (h1 _ p (by omega)), hp⟩, rfl⟩

end

end W.Route
end

section -- W.Edge
/-! # Sampling the coefficients outside the cover -/

namespace W

open Finset Numerics Chance Route

noncomputable section

attribute [local irreducible] Nat.add Nat.sub Nat.mul

def cutRank (o a : ℕ) : ℕ := min (ordRank (2 * o) a) (ordLen o)

def usedUp (env : ℕ → ℝ) (top : ℝ) (c n : ℕ) : ℝ := if c = 0 then min top (∑ k ∈ range n, env k) else if c ≤ n then top else 0

def portion (env : ℕ → ℝ) (top : ℝ) (c lo hi : ℕ) : ℝ := (usedUp env top c hi - usedUp env top c lo) / ∑ t ∈ range (hi - lo), env (lo + t)

def linkEnv (l mx my U a b k : ℕ) : ℝ := if l / 2048 % 2 = 0 then lineEnv l k mx a b 0 U else lineEnv l (1 - k) my b a 0 U

structure Priced (cls p q orbit ox oy xb yb z : ℕ) : Prop where
  leaves : Leaves cls p q
  le {i j f U : ℕ} {x : ℝ} : i < ordLen ox → j < ordLen oy → x ≤ (f * CellUnit (cls / 2)) ^ 2 → orbit * cellRate cls p q (sideCode (2 * ox) i) (sideCode (2 * oy) j) * x * U ≤
    (f * f : ℕ) * ex (logUp U + z + MapLog (xb + i) / 262144 + MapLog (yb + j) / 262144 - 6144 : ℕ)

variable {a b c i j k n o p q x y cls lane : ℕ} {ρ ν r t : ℝ}

theorem usedUp_mem {f : ℕ → ℝ} (h0 : ∀ k, 0 ≤ f k) (h : 0 ≤ t) : usedUp f t c n ∈ Set.Icc 0 t := by
  unfold usedUp; /-> ⊢ (if c = 0 then min t (∑ k ∈ range n, f k) else if c ≤ n then t else 0) ∈ Set.Icc 0 t -/ split_ifs <;> simp [h, sum_nonneg, h0]

theorem portion_spec {f : ℕ → ℝ} (h0 : ∀ k, 0 ≤ f k) (h : i ≤ j) (ht : 0 ≤ t) (hc : c ≠ 0 → t ≤ f (c - 1)) :
    portion f t c i j ∈ Set.Icc 0 1 ∧ (∑ k ∈ range (j - i), f (i + k)) * portion f t c i j = usedUp f t c j - usedUp f t c i := by
  have s := sum_nonneg (s := Ico i j) fun k _ => h0 k
  --> s : 0 ≤ ∑ i ∈ Ico i j, f i
  have m := fun h => single_le_sum (a := c - 1) (fun k _ => h0 k) ((@mem_Ico _ _ _ i j _).2 h)
  --> m : i ≤ c - 1 ∧ c - 1 < j → f (c - 1) ≤ ∑ x ∈ Ico i j, f x
  have : 0 ≤ usedUp f t c j - usedUp f t c i ∧ usedUp f t c j - usedUp f t c i ≤ ∑ k ∈ Ico i j, f k := by
    simp only [usedUp, ← sum_range_add_sum_Ico f h]; /-> ⊢ (0 ≤ (if c = 0 then min t (∑ k ∈ range i, f k + ∑ k ∈ Ico i j, f k) else if c ≤ j then t else 0) - if c = 0 then min t (∑ k ∈ range i, f k) else if c ≤ i then t else 0) ∧ ((if c = 0 then min t (∑ k ∈ range i, f k + ∑ k ∈ Ico i j, f k) else if c ≤ j then t else 0) - if c = 0 then min t (∑ k ∈ range i, f k) else if c ≤ i then t else 0) ≤ ∑ k ∈ Ico i j, f k -/ grind
  rw [portion, ← sum_Ico_eq_sum_range]
  --> ⊢ (usedUp f t c j - usedUp f t c i) / ∑ k ∈ Ico i j, f k ∈ Set.Icc 0 1 ∧ (∑ k ∈ Ico i j, f k) * ((usedUp f t c j - usedUp f t c i) / ∑ k ∈ Ico i j, f k) = usedUp f t c j - usedUp f t c i
  exact ⟨⟨div_nonneg this.1 s, div_le_one_of_le₀ this.2 s⟩, mul_div_cancel_of_imp' fun _ => by linarith⟩

theorem le_OrbitLog [Checked] (n : ℕ) : n ≤ ex (OrbitLog n) := iteInduction (motive := fun i : ℕ => n ≤ ex i) id fun _ => le_logUp n

theorem Serves.gate {Y : Draw → ℝ} (h0 : 0 ≤ ν) (hρ : Enough ρ ν) (hr : ν ≤ r) (h : Enough (min ρ r) ν → Serves Y (min ρ r) t) :
    Serves (fun d => if uniform d 0 * min ρ 1 < min ρ r then Y (part d 0) else 1) ρ t :=
  (h (hρ.min hr)).real ((hρ.min hr).nonneg h0) fun _ => min_le_left ..

/-- `F a n w` answers for `n ≤ 7` items from `a` on, given `w` tickets. -/
theorem Serves.sevens {F : ℕ → ℕ → ℕ → Draw → ℝ} {T : ℕ → ℝ} {w f : ℕ → ℕ} {U N : ℕ} (u : 0 < U)
    (H : ∀ z N, (0 < n → N ≤ U → w z ≤ N) → Serves (F (a + 7 * z) (min 7 (n - 7 * z)) N) (N / U) (∑ k ∈ range (min 7 (n - 7 * z)), T (a + 7 * z + k)))
    (hf : ∀ r : ℕ, Finds (w ·) ((n + 6) / 7) r (f r)) (hN : N ≤ U → ∑ z ∈ range ((n + 6) / 7), w z ≤ N) :
    let G z := F (a + 7 * z) (min 7 (n - 7 * z)) (w z)
    Serves (fun d => if n < 8 then F a n N d else let k := if U < N then 0 else f (randint d 0 N)
      if U < N then ∏ z ∈ range ((n + 6) / 7), if randint d z U < w z then G z (part d z) else 1 else if k < (n + 6) / 7 then G k (part d 0) else 1)
      (N / U) (∑ k ∈ range n, T (a + k)) := by
  by_cases h : n < 8 <;> simp only [h, if_true, if_false]
  --> h : n < 8  ⊢ Serves (fun d => F a n N d) (↑N / ↑U) (∑ k ∈ range n, T (a + k))
  · simpa [Nat.le_of_lt_succ h] using H 0 N fun p e => (single_le_sum (by simp) (mem_range.2 (by omega))).trans (hN e)
  --> h : ¬n < 8
  --> ⊢ Serves (fun d => if U < N then ∏ x ∈ range ((n + 6) / 7), if randint d x U < w x then F (a + 7 * x) (min 7 (n - 7 * x)) (w x) (part d x) else 1 else if (if U < N then 0 else f (randint d 0 N)) < (n + 6) / 7 then F (a + 7 * …) (min 7 (n - 7 * if U < N then 0 else f (randint d 0 N))) (w (if U < N then 0 else f (randint d 0 N))) (part d 0) else 1) (↑N / ↑U) (∑ k ∈ range n, T (a + k))
  refine (group u (fun z _ => H z _ fun _ _ => le_rfl) hf hN).of_le ?_
  --> ⊢ ∑ k ∈ range n, T (a + k) ≤ ∑ i ∈ range ((n + 6) / 7), ∑ k ∈ range (min 7 (n - 7 * i)), T (a + 7 * i + k)
  simpa only [add_assoc] using (Bulk.sum_chunks (k := 7) (T <| a + ·) (by omega)).ge

theorem cellRate_le [Checked] : n * cellRate cls p q a b ≤ betSize * ex (OrbitLog n + (codeLog cls (axisKey p) a + codeLog cls (axisKey q) b) - 4096) := by
  push_cast [cellRate, pairRate, BetUnit, add_div]
  --> ⊢ ↑n * (betSize / ex 4096 * (ex ↑fineLog + ∑ k ∈ range (tierCount cls), ex (↑(tierLog (tierStart (cls / 2) + k) (cls % 2) (keyKind (axisKey p)) a) / 8 + ↑(tierLog (tierStart (cls / 2) + k) (cls % 2) (keyKind (axisKey q)) b) / 8))) ≤ …
  have := bet_ok.1
  --> this : 0 < betSize
  grw [Rate.sum_ex_le (ex_pos _).le Rate.le_codeLog Rate.le_codeLog, le_OrbitLog n, ex_sub, ex_add (OrbitLog n)]
  --> ⊢ ex ↑(OrbitLog n) * (betSize / ex 4096 * ex (↑(tierSum (tierCount cls) cls (keyKind (axisKey p)) a / 512 + 1) + ↑(tierSum (tierCount cls) cls (keyKind (axisKey q)) b / 512 + 1))) ≤ betSize * (ex ↑(OrbitLog n) * ex … / ex 4096)
  exact le_of_eq (by simp only [codeLog]; /-> ⊢ … = betSize * (ex ↑(OrbitLog n) * ex (↑(tierSum (tierCount cls) cls (keyKind (axisKey p)) a / 512 + 1) + ↑(tierSum (tierCount cls) cls (keyKind (axisKey q)) b / 512 + 1)) / ex 4096) -/ ring1)

namespace Edge

variable (E : Edge)

def mx : ℕ := E.kx % 1048576

def my : ℕ := E.ky % 1048576

theorem mask_eq : E.mask = if E.ax = 0 then E.mx else E.my := apply_ite (· % 1048576) ..

abbrev turn (x y : ℕ) : ℕ := if E.ax = 0 then x else y

def top (a b k : ℕ) : ℝ := E.cap a b (cutRank E.ox a) (cutRank E.oy b) k (E.bound (cutRank E.ox a) (cutRank E.oy b) k)

def chief (a b k : ℕ) : ℕ := E.champ a b (cutRank E.ox a) (cutRank E.oy b) k (E.bound (cutRank E.ox a) (cutRank E.oy b) k)

def due (a b k : ℕ) : ℝ := portion (E.env · a b k) (E.top a b k) (E.chief a b k) E.lo E.hi * if cutRank E.oy b < coverLine E.vx (cutRank E.ox a) then 0 else
  E.orbit * cellRate E.cls E.p E.q a b * yield E.cls E.p E.q a b k (usedUp (E.env · a b k) (E.top a b k) (E.chief a b k) E.lkn)

def share (i x y lane : ℕ) : ℝ := lineEnv E.l lane E.mask x y (i + 1) E.unit * E.due (E.turn x y) (E.turn y x) ((lane + E.ax) % 2)

def target (k : ℕ) : ℕ := fwdCode (E.l % 2048) E.mask (lineSide E.l) (FwdHit k % 65536) (k - FwdLine (E.rb + FwdHit k % 65536))

def start (x : ℕ) : ℕ := mapStart E.map (coverLine E.v (ordRank (2 * RouteOrder E.route) x))

structure Hit (k i x : ℕ) : Prop where
  lt : i < E.lines
  code : IsCode E.mask x
  target : E.target k = x
  word : FwdHit k % 65536 = i ∧ FwdHit k / 65536 % 262144 = ordRank (2 * RouteOrder E.route) x ∧
    FwdHit k / 17179869184 = envLog (E.l % 2048) E.mask (lineSide E.l) i x + codeLog E.cls E.along x

structure Ok : Prop where
  priced : Priced E.cls E.p E.q E.orbit E.ox E.oy E.xb E.yb E.unitlog
  cap {a b i j k f : ℕ} : 0 ≤ E.cap a b i j k f
  shape : Shape E.vx E.vy E.ox E.oy
  keys : axisKey E.p = E.kx ∧ axisKey E.q = E.ky
  cls : E.cls < 20 ∧ E.along < 2 ^ 24
  mask : IsMask E.mask
  line : OnLine E.l E.mask (E.turn E.my E.mx)
  unit : 0 < E.unit ∧ E.unit < 2 ^ 63
  bound {i j k : ℕ} : k < 2 → E.bound i j k ≠ 0 → i < ordLen E.ox ∧ j < ordLen E.oy ∧
    E.cap (sideCode (2 * E.ox) i) (sideCode (2 * E.oy) j) i j k (E.bound i j k) ≤ (E.bound i j k * CellUnit (E.cls / 2)) ^ 2
  env (a b k t : ℕ) : 0 ≤ E.env t a b k
  mem : ∃ t < E.hi - E.lo, E.env (E.lo + t) = linkEnv E.l E.mx E.my E.unit
  bad : E.bad = 0

theorem min_rank (h : n = o ∨ ordLen o = 0) : min (ordRank (2 * n) a) (ordLen o) = cutRank o a := by obtain h | h := h <;> simp [cutRank, h]

variable {E} [Checked]

theorem cutRank_eq (h : i < ordLen o) : cutRank o a = i ↔ sideCode (2 * o) i = a := by rw [← ordRank_eq (by simpa), cutRank]; /-> ⊢ min (ordRank (2 * o) a) (ordLen o) = i ↔ ordRank (2 * o) a = i -/ omega

theorem chief_spec (H : ∀ {i j}, E.bound i j k ≠ 0 → i < ordLen E.ox ∧ j < ordLen E.oy ∧
      E.cap (sideCode (2 * E.ox) i) (sideCode (2 * E.oy) j) i j k (E.bound i j k) ≤ (E.bound i j k * CellUnit (E.cls / 2)) ^ 2)
    (h : E.chief a b k ≠ 0) : E.chief a b k ≤ E.lkn ∧ E.top a b k ≤ E.env (E.chief a b k - 1) a b k := by
  have e := (ite_ne_right_iff.1 h).1
  obtain ⟨x, y, l⟩ := H (ite_ne_left_iff.1 e.1).1
  --> x : cutRank E.ox a < ordLen E.ox;  y : cutRank E.oy b < ordLen E.oy
  --> l : E.cap (sideCode (2 * E.ox) (cutRank E.ox a)) (sideCode (2 * E.oy) (cutRank E.oy b)) (cutRank E.ox a) (cutRank E.oy b) k (E.bound (cutRank E.ox a) (cutRank E.oy b) k) ≤ (↑(E.bound (cutRank E.ox a) (cutRank E.oy b) k) * CellUnit (E.cls / 2)) ^ 2
  rw [(cutRank_eq x).1 rfl, (cutRank_eq y).1 rfl] at l
  --> l : E.cap a b (cutRank E.ox a) (cutRank E.oy b) k … ≤ …
  rw [show E.chief a b k = _ from if_pos e]
  --> ⊢ (if E.bound (cutRank E.ox a) (cutRank E.oy b) k = 0 then 0 else E.hint (cutRank E.ox a) (cutRank E.oy b) k (E.bound (cutRank E.ox a) (cutRank E.oy b) k)) ≤ E.lkn ∧ E.top a b k ≤ E.env ((if E.bound (cutRank E.ox a) (cutRank E.oy b) k = 0 then 0 else E.hint (cutRank E.ox a) (cutRank E.oy b) k (E.bound (cutRank E.ox a) (cutRank E.oy b) k)) - 1) a b k
  exact e.2.imp_right l.trans

theorem le_TickTab (B : Mass.Bounds x c) : let w := fine (TickTab ((if y ≤ 7523 then 7523 else y) - 7168 + c))
    w < 2 ^ 63 → ∃ t ≥ x, scaleUp t (y - 7168) ≤ w := by
  rw [show _ - 7168 = max (y - 7168) 355 by split <;> omega]
  --> ⊢ let w := fine (TickTab (max (y - 7168) 355 + c)); w < 2 ^ 63 → ∃ t ≥ x, scaleUp t (y - 7168) ≤ w
  generalize y - 7168 = z
  --> z : ℕ  ⊢ let w := fine (TickTab (max z 355 + c)); w < 2 ^ 63 → ∃ t ≥ x, scaleUp t z ≤ w
  intro w h
  --> w : ℕ;  h : w < 2 ^ 63
  have : max z 355 + c < 1375 := by_contra fun e => by simp [w, TickTab, e, fine] at h
  have := TickTab_ok z (by omega) c (by omega)
  --> this : scaleUp (PowTab c - 1) z ≤ TickTab (max z 355 + c) * 4194304
  unfold w fine at h ⊢
  --> h : min (TickTab (max z 355 + c)) 2199023255552 * 4194304 < 2 ^ 63
  --> ⊢ ∃ t ≥ x, scaleUp t z ≤ min (TickTab (max z 355 + c)) 2199023255552 * 4194304
  exact ⟨PowTab c - 1, by cases B <;> omega⟩

namespace Ok

variable (H : E.Ok)
include H

theorem good : E.route < routeTotal ∧ RouteKey E.route = E.key ∧ E.lines ≤ RouteAt E.route % 65536 ∧ MapAt E.map ≠ 0 ∧ MapKey E.map = E.across ∧
    (RouteOrder E.route = E.order ∨ ordLen E.order = 0) ∧ (MapOrder E.map = E.other ∨ ordLen E.other = 0) := Nat.zero_ne_one.ite_eq_left_iff.1 H.bad

theorem map : IsMap E.map (crossSide E.l) E.cls := ⟨⟨rfl, H.cls.1, (sides H.line).2.1⟩, H.good.2.2.2.1⟩

theorem cover (h : j < coverLine E.v i) : i < ordLen E.order ∧ j < ordLen E.other ∧ E.turn j i < coverLine E.vx (E.turn i j) := by
  have e {i j} := H.shape.lt (i := i) (j := j)
  --> e : ∀ {i j : ℕ}, j < coverLine E.vx i → i < ordLen E.ox ∧ j < ordLen E.oy
  unfold v order other turn at *
  --> h : j < coverLine (if E.ax = 0 then E.vx else E.vy) i
  --> ⊢ i < ordLen (if E.ax = 0 then E.ox else E.oy) ∧ j < ordLen (if E.ax = 0 then E.oy else E.ox) ∧ (if E.ax = 0 then j else i) < coverLine E.vx (if E.ax = 0 then i else j)
  split_ifs at h ⊢
  --> h✝ : E.ax = 0;  h : j < coverLine E.vx i  ⊢ i < ordLen E.ox ∧ j < ordLen E.oy ∧ j < coverLine E.vx i
  exacts [⟨(e h).1, (e h).2, h⟩, have h := H.shape.4 h; ⟨(e h).2, (e h).1, h⟩]

theorem ranks : let i := min (ordRank (2 * RouteOrder E.route) x) (ordLen E.order); let j := min (ordRank (2 * MapOrder E.map) y) (ordLen E.other)
    E.turn i j = cutRank E.ox (E.turn x y) ∧ E.turn j i = cutRank E.oy (E.turn y x) := by
  rw [min_rank H.good.2.2.2.2.2.1, min_rank H.good.2.2.2.2.2.2]
  --> ⊢ let i := cutRank E.order x; let j := cutRank E.other y; …
  by_cases e : E.ax = 0 <;> simp [e, order, other, turn]

theorem enough_top (hk : k < 2) : let i := cutRank E.ox a; let j := cutRank E.oy b; let f := E.bound i j k
    Enough ((if f = 0 then 9223372036854775808 else cellTickets f E.ulog (E.xb + i) (E.yb + j) : ℕ) / E.unit) (E.orbit * cellRate E.cls E.p E.q a b * E.top a b k) := by
  intro i j f
  --> i j f : ℕ
  --> ⊢ Enough (↑(if f = 0 then 9223372036854775808 else cellTickets f E.ulog (E.xb + i) (E.yb + j)) / ↑E.unit) (↑E.orbit * cellRate E.cls E.p E.q a b * E.top a b k)
  split_ifs with e
  --> e : f = 0
  --> ⊢ Enough (↑9223372036854775808 / ↑E.unit) (↑E.orbit * cellRate E.cls E.p E.q a b * E.top a b k)
  · exact (((one_lt_div (mod_cast H.unit.1)).2 (Nat.cast_lt.2 H.unit.2)).not_ge · |>.elim)
  --> e : ¬f = 0  ⊢ Enough (↑(cellTickets f E.ulog (E.xb + i) (E.yb + j)) / ↑E.unit) …
  obtain ⟨hi, hj, l⟩ := H.bound hk e
  --> hi : i < ordLen E.ox;  hj : j < ordLen E.oy
  --> l : E.cap (sideCode (2 * E.ox) i) (sideCode (2 * E.oy) j) i j k (E.bound i j k) ≤ (↑(E.bound i j k) * CellUnit (E.cls / 2)) ^ 2
  refine enough_scaleUp H.unit fun h => ?_
  --> h : min f 8388608 ^ 2 < 2 ^ 46
  --> ⊢ … * E.top a b k * ↑E.unit ≤ ↑(min f 8388608 ^ 2) * ex ↑(E.ulog + MapLog (E.xb + i) / 262144 + MapLog (E.yb + j) / 262144 - 6144)
  have := H.priced.le (U := E.unit) hi hj l
  --> this : ↑E.orbit * cellRate E.cls E.p E.q (sideCode (2 * E.ox) i) (sideCode (2 * E.oy) j) * E.cap (sideCode (2 * E.ox) i) (sideCode (2 * E.oy) j) i j k (E.bound i j k) * ↑E.unit ≤ ↑(E.bound i j k * E.bound i j k) * ex ↑(logUp E.unit + E.unitlog + MapLog (E.xb + i) / 262144 + MapLog (E.yb + j) / 262144 - 6144)
  rw [(cutRank_eq hi).1 rfl, (cutRank_eq hj).1 rfl] at this
  --> this : ↑E.orbit * cellRate E.cls E.p E.q a b * E.cap a b i j k (E.bound i j k) * ↑E.unit ≤ …
  rwa [min_eq_left (le_of_not_ge fun e => by simp [e] at h), sq]

theorem enough_mass (K : E.Hit k i x) (hp : p < ordLen (crossSide E.l / 2)) : let y := sideCode (crossSide E.l) (Mass.col (E.cb + p))
    Enough (scaleUp (Mass.item (E.cb + p) lane (sheetRow E.blk i)) (E.s + FwdHit k / 17179869184 - 7168) / E.unit)
      (E.orbit * cellRate E.cls E.p E.q (E.turn x y) (E.turn y x) * lineEnv E.l lane E.mask x y (i + 1) E.unit) := by
  intro y
  --> y : ℕ
  --> ⊢ Enough (↑(scaleUp (Mass.item (E.cb + p) lane (sheetRow E.blk i)) (E.s + FwdHit k / 17179869184 - 7168)) / ↑E.unit) (↑E.orbit * cellRate E.cls E.p E.q (E.turn x y) (E.turn y x) * lineEnv E.l lane E.mask x y (i + 1) E.unit)
  refine enough_scaleUp H.unit fun h => ?_
  --> h : Mass.item (E.cb + p) lane (sheetRow E.blk i) < 2 ^ 46
  --> ⊢ … * … * ↑E.unit ≤ ↑(Mass.item (E.cb + p) lane (sheetRow E.blk i)) * ex ↑(E.s + FwdHit k / 17179869184 - 7168)
  by_cases e : lineEnv E.l lane E.mask x y (i + 1) E.unit = 0
  --> e : lineEnv E.l lane E.mask x y (i + 1) E.unit = 0
  · rw [e, mul_zero, zero_mul]; /-> ⊢ 0 ≤ ↑(Mass.item (E.cb + p) lane (sheetRow E.blk i)) * ex ↑(E.s + FwdHit k / 17179869184 - 7168) -/ positivity
  --> e : ¬lineEnv E.l lane E.mask x y (i + 1) E.unit = 0
  have c : (codeLog E.cls (axisKey E.p) (E.turn x y) + codeLog E.cls (axisKey E.q) (E.turn y x) : ℝ) = codeLog E.cls E.along x + codeLog E.cls (MapKey E.map) y := by
    by_cases e : E.ax = 0 <;> simp only [H.keys, H.good, along, across, turn, e, if_true, if_false, add_comm]
  have := bet_ok.1
  --> this : 0 < betSize
  have := H.unit.1
  --> this : 0 < E.unit
  grw [cellRate_le, c, (lineEnv_line H.line H.mask K.1 K.2 e).2, (ordRank_eq (c := y) (H.map.layer.lt p hp).1).2 rfl, Mass.item_eq h, cb, ← H.map.weight hp, ← sub_le_cast_sub]
  · push_cast [K.word, s, y, cb, blk, sheet, show (7168 : ℝ) = 4096 + 3072 by norm_num, ex_sub, ex_add]
    exact le_of_eq (by field)
  --> ⊢ 0 ≤ lineEnv E.l lane E.mask x y (i + 1) E.unit
  exact lineEnv_nonneg

theorem visit (K : E.Hit k i x) (hl : lane < 2) (hy : sideCode (crossSide E.l) (Mass.col p) = y) :
    let a := E.turn x y; let b := E.turn y x; let c := (lane + E.ax) % 2; let m := lineEnv E.l lane E.mask x y (i + 1) E.unit
    ¬cutRank E.oy b < coverLine E.vx (cutRank E.ox a) → Enough ρ (E.orbit * cellRate E.cls E.p E.q a b * min (E.top a b c) m) →
    Serves (E.visit · k p lane (cutRank E.ox a) (cutRank E.oy b) (E.bound (cutRank E.ox a) (cutRank E.oy b) c) ρ) ρ (E.share i x y lane) := by
  intro a b c m N hρ
  --> a b c : ℕ;  m : ℝ;  N : ¬cutRank E.oy b < coverLine E.vx (cutRank E.ox a)
  --> hρ : Enough ρ (↑E.orbit * cellRate E.cls E.p E.q a b * min (E.top a b c) m)
  have S (t g n) : E.sofar a b c t g n = usedUp (E.env · a b c) t g n := by
    suffices ∀ k, min t (E.sofar_acc a b c t g n k) = min t (∑ i ∈ range k, E.env i a b c) from if_congr .rfl (this n) rfl
    intro k
    --> K : E.Hit k✝ i x
    induction k with rw [sofar_acc]
    --> K : E.Hit k i x
    --> ⊢ min t (if 0 = 0 then 0 else if 0 < E.sofar_acc a b c t g n (0 - 1) ∧ t < E.sofar_acc a b c t g n (0 - 1) then E.sofar_acc a b c t g n (0 - 1) else E.sofar_acc a b c t g n (0 - 1) + E.env (0 - 1) a b c) = min t (∑ i ∈ range 0, E.env i a b c)
    | zero => rfl
    --> ih : min t (E.sofar_acc a b c t g n k) = min t (∑ i ∈ range k, E.env i a b c)
    --> ⊢ min t (if k + 1 = 0 then 0 else if 0 < E.sofar_acc a b c t g n (k + 1 - 1) ∧ t < E.sofar_acc a b c t g n (k + 1 - 1) then E.sofar_acc a b c t g n (k + 1 - 1) else E.sofar_acc a b c t g n (k + 1 - 1) + E.env (k + 1 - 1) a b c) = min t (∑ i ∈ range (k + 1), E.env i a b c)
    | succ k ih => have := H.env a b c k; simp [sum_range_succ] at ih ⊢; clear * - ih this; /-> this : 0 ≤ E.env k a b c  ⊢ min t (if 0 < E.sofar_acc a b c t g n k ∧ t < E.sofar_acc a b c t g n k then E.sofar_acc a b c t g n k else E.sofar_acc a b c t g n k + E.env k a b c) = min t (∑ i ∈ range k, E.env i a b c + E.env k a b c) -/ grind
  have o : E.lo ≤ E.hi := by obtain ⟨_, _, -⟩ := H.mem; /-> left✝ : w✝ < E.hi - E.lo -/ omega
  obtain ⟨⟨p0, p1⟩, e⟩ := portion_spec (t := E.top a b c) (H.env a b c) o H.cap fun h => (chief_spec (H.bound (Nat.mod_lt _ two_pos)) h).2
  --> e : (∑ k ∈ range (E.hi - E.lo), E.env (E.lo + k) a b c) * portion (fun k => E.env k a b c) (E.top a b c) (E.chief a b ((lane + E.ax) % 2)) E.lo E.hi = usedUp (fun k => E.env k a b c) (E.top a b c) (E.chief a b ((lane + E.ax) % 2)) E.hi - usedUp (fun k => E.env k a b c) (E.top a b c) (E.chief a b ((lane + E.ax) % 2)) E.lo
  --> p0 : 0 ≤ portion (fun k => E.env k a b c) (E.top a b c) (E.chief a b ((lane + E.ax) % 2)) E.lo E.hi
  --> p1 : portion (fun k => E.env k a b c) (E.top a b c) (E.chief a b ((lane + E.ax) % 2)) E.lo E.hi ≤ 1
  have m0 : 0 ≤ m := lineEnv_nonneg
  have m1 : m ≤ ∑ t ∈ range (E.hi - E.lo), E.env (E.lo + t) a b c := by
    obtain ⟨t, ht, e⟩ := H.mem
    --> t : ℕ;  ht : t < E.hi - E.lo;  e : E.env (E.lo + t) = linkEnv E.l E.mx E.my E.unit
    grw [← single_le_sum (fun _ _ => H.env ..) (mem_range.2 ht), e, show m ≤ lineEnv E.l lane E.mask x y 0 E.unit from
      (single_le_sum (fun i _ => lineEnv_nonneg (c := i + 1)) (mem_range.2 K.1)).trans (lineEnv_sum H.line.1).ge]
    --> ⊢ lineEnv E.l lane E.mask x y 0 E.unit ≤ linkEnv E.l E.mx E.my E.unit a b c
    obtain h | h := (E.l / 2048).mod_two_eq_zero_or_one <;> obtain rfl | rfl := Nat.le_one_iff_eq_zero_or_eq_one.1 (Nat.le_of_lt_succ hl) <;> simp [linkEnv, a, b, c, mask_eq, turn, ax, h]
  have U {n} := @usedUp_mem (E.chief a b c) n (E.top a b c) _ (H.env a b c) H.cap
  --> U : ∀ {n : ℕ}, usedUp (fun k => E.env k a b c) (E.top a b c) (E.chief a b c) n ∈ Set.Icc 0 (E.top a b c)
  replace e := (mul_le_mul_of_nonneg_right m1 p0).trans (e.trans_le (sub_le_sub_right U.2 _))
  --> e : m * … ≤ E.top a b c - …
  have r := mul_nonneg E.orbit.cast_nonneg (@cellRate_pos _ a b E.p E.q E.cls).le
  --> r : 0 ≤ ↑E.orbit * cellRate E.cls E.p E.q a b
  have h0 := mul_nonneg r (mul_nonneg m0 p0)
  --> h0 : 0 ≤ ↑E.orbit * cellRate E.cls E.p E.q a b * (m * portion (fun k => E.env k a b c) (E.top a b c) (E.chief a b ((lane + E.ax) % 2)) E.lo E.hi)
  have l := mul_le_mul_of_nonneg_left (le_min (e.trans (sub_le_self _ U.1)) (mul_le_of_le_one_right m0 p1)) r
  --> l : ↑E.orbit * cellRate E.cls E.p E.q a b * (m * portion (fun k => E.env k a b c) (E.top a b c) (E.chief a b ((lane + E.ax) % 2)) E.lo E.hi) ≤ ↑E.orbit * cellRate E.cls E.p E.q a b * min (E.top a b c) m
  suffices Serves (fun d => if E.chief a b c = 0 ∨ E.lo < E.chief a b c ∧ E.chief a b c ≤ E.hi then E.weigh d x y i lane a b c (E.top a b c) (E.chief a b c) ρ else 1) ρ (E.share i x y lane) by
    --> this : Serves (fun d => if E.chief a b c = 0 ∨ E.lo < E.chief a b c ∧ E.chief a b c ≤ E.hi then E.weigh d x y i lane a b c (E.top a b c) (E.chief a b c) ρ else 1) ρ (E.share i x y lane)
    obtain ⟨-, -, rfl, rfl, -⟩ := K
    --> this : Serves (fun d => if … then E.weigh d (E.target k) y (FwdHit k % 65536) lane a b c (E.top a b c) (E.chief a b c) ρ else 1) ρ (E.share (FwdHit k % 65536) (E.target k) y lane)
    --> ⊢ Serves … ρ (E.share (FwdHit k % 65536) (E.target k) y lane)
    subst hy
    --> this : Serves (fun d => if … then E.weigh d (E.target k) (sideCode (crossSide E.l) (Mass.col p)) (FwdHit k % 65536) lane a b c (E.top a b c) (E.chief a b c) ρ else 1) ρ (E.share (FwdHit k % 65536) (E.target k) (sideCode (crossSide E.l) (Mass.col p)) lane)
    --> ⊢ Serves … ρ (E.share (FwdHit k % 65536) (E.target k) (sideCode (crossSide E.l) (Mass.col p)) lane)
    exact this
  split_ifs with g
  --> g : E.chief a b c = 0 ∨ E.lo < E.chief a b c ∧ E.chief a b c ≤ E.hi
  --> ⊢ Serves (fun d => E.weigh d x y i lane a b c (E.top a b c) (E.chief a b c) ρ) ρ (E.share i x y lane)
  · have B : (if E.lo = 0 then 0 else E.sofar a b c (E.top a b c) (E.chief a b c) E.lo) = usedUp (E.env · a b c) (E.top a b c) (E.chief a b c) E.lo := by
      simp +contextual [S, usedUp, top, H.cap]
    have C (t g) : (if g = 0 then min t (usedUp (E.env · a b c) t g E.lo + ∑ k ∈ range (E.hi - E.lo), E.env (E.lo + k) a b c) else if g ≤ E.hi then t else 0) = usedUp (E.env · a b c) t g E.hi := by
      have := m0.trans m1
      --> this : 0 ≤ ∑ t ∈ range (E.hi - E.lo), E.env (E.lo + t) a b c
      simp only [usedUp, ← sum_range_add_sum_Ico _ o, sum_Ico_eq_sum_range]
      --> ⊢ (if g = 0 then min t ((if g = 0 then min t (∑ x ∈ range E.lo, E.env x a b c) else if g ≤ E.lo then t else 0) + …) else if g ≤ E.hi then t else 0) = if g = 0 then min t (∑ x ∈ range E.lo, E.env x a b c + ∑ k ∈ range (E.hi - E.lo), E.env (E.lo + k) a b c) else if g ≤ E.hi then t else 0
      clear * - this
      grind
    replace C := (ite_congr (s := instDecidableEqNat ..) rfl (fun _ => rfl) fun h => (if_pos (g.resolve_left h).2).symm).trans (C (E.top a b c) _)
    --> C : (if E.chief a b c = 0 then min (E.top a b c) (usedUp (fun x => E.env x a b c) (E.top a b c) (E.chief a b c) E.lo + …) else E.top a b c) = usedUp (fun x => E.env x a b c) (E.top a b c) (E.chief a b c) E.hi
    simp only [weigh, leaf, Nat.cast_zero, B, C]
    rw [S, ite_eq_right_iff.2 (congrArg (usedUp _ _ _)), show ∀ x y : ℝ, (if y = 0 then 0 else x / y) = x / y by simp +contextual]
    exact (Serves.gate h0 (l.trans ∘ hρ) (mul_le_mul_of_nonneg_left e r) (H.priced.1 h0)).of_le (le_of_eq (by rw [share, due, if_neg N]; ring1))
  --> g : ¬(E.chief a b c = 0 ∨ E.lo < E.chief a b c ∧ E.chief a b c ≤ E.hi)
  --> ⊢ Serves (fun d => 1) ρ (E.share i x y lane)
  refine .of_le (x := 0) ⟨fun _ => Bet.one.wins le_rfl, fun _ => ⟨0, by simp, fun _ => .one⟩⟩ (mul_eq_zero_of_right _ (mul_eq_zero_of_left (a := portion _ _ (E.chief a b c) _ _) ?_ _)).le
  --> ⊢ portion (fun x_1 => E.env x_1 (E.turn x y) (E.turn y x) ((lane + E.ax) % 2)) (E.top (E.turn x y) (E.turn y x) ((lane + E.ax) % 2)) (E.chief a b c) E.lo E.hi = 0
  simp [portion, usedUp, (not_or.1 g).1, show E.chief a b c ≤ E.hi ↔ E.chief a b c ≤ E.lo by omega]

theorem item (K : E.Hit k i x) (hl : lane < 2) (hp : p < ordLen (crossSide E.l / 2)) (e : E.cb + p = q) :
    let w := scaleUp (Mass.item q lane (sheetRow E.blk i)) (E.s + FwdHit k / 17179869184 - 7168)
    Serves (E.item · k q lane w) (w / E.unit) (E.share i x (sideCode (crossSide E.l) (Mass.col q)) lane) := by
  subst e
  --> ⊢ let w := scaleUp (Mass.item (E.cb + p) lane (sheetRow E.blk i)) …; Serves (fun x => E.item x k (E.cb + p) lane w) (↑w / ↑E.unit) (E.share i x (sideCode (crossSide E.l) (Mass.col (E.cb + p))) lane)
  have h := @enough_mass i k p x lane E _ H K hp
  --> h : have y := sideCode (crossSide E.l) (Mass.col (E.cb + p)); Enough (↑(scaleUp (Mass.item (E.cb + p) lane (sheetRow E.blk i)) (E.s + FwdHit k / 17179869184 - 7168)) / ↑E.unit) (↑E.orbit * cellRate E.cls E.p E.q (E.turn x y) (E.turn y x) * lineEnv E.l lane E.mask x y (i + 1) E.unit)
  generalize scaleUp .. = w at *
  --> w : ℕ;  h : have y := …; Enough (↑w / ↑E.unit) …  ⊢ let w := w; …
  simp only [Edge.item, K.word, sk, (H.map.log (j := Mass.col (E.cb + p)) (H.map.layer.lt p hp).1).2, H.ranks]
  refine .int (Y := (E.visit · ..)) H.unit.1 ?_ (min_le_left ..)
  generalize hy : sideCode .. = y at *
  --> y : ℕ;  hy : sideCode (crossSide E.l) (Mass.col (E.cb + p)) = y;  h : have y := y; …  ⊢ (long)
  by_cases e : cutRank E.oy (E.turn y x) < coverLine E.vx (cutRank E.ox (E.turn x y))
  --> e : cutRank E.oy (E.turn y x) < coverLine E.vx (cutRank E.ox (E.turn x y))  ⊢ (long)
  · exact ⟨by simp [e], by simp [e, share, due]⟩
  --> e : ¬cutRank E.oy (E.turn y x) < coverLine E.vx (cutRank E.ox (E.turn x y))  ⊢ (long)
  simp only [if_neg e]
  refine H.visit K hl hy e ?_
  rw [Nat.cast_min, ← min_div_div_right (by simp), mul_min_of_nonneg _ _ (mul_nonneg (by simp) cellRate_pos.le)]
  exact (by grind [Enough] : ∀ {a b c d}, Enough a b → Enough c d → Enough (min a c) (min d b)) h (H.enough_top (Nat.mod_lt _ two_pos))

theorem cover_le : coverLine E.v i ≤ ordLen (MapOrder E.map) := le_of_forall_lt fun _ h => have h := (H.cover h).2.1; H.good.2.2.2.2.2.2.resolve_right h.ne_zero ▸ h

theorem hit (K : E.Hit k i x) : let w := fine (hitSome k 1 E.s E.mb E.sk E.v); Serves (E.hit · k w) (w / E.unit)
    (∑ p ∈ Ico (E.start x) (ColReach (E.cb + lineLen E.blk i)), ∑ lane ∈ range 2, E.share i x (sideCode (crossSide E.l) (Mass.col (E.cb + p))) lane) := by
  intro w
  --> w : ℕ
  --> ⊢ Serves (fun x => E.hit x k w) (↑w / ↑E.unit) (∑ p ∈ Ico (E.start x) (ColReach (E.cb + lineLen E.blk i)), ∑ lane ∈ range 2, E.share i x (sideCode (crossSide E.l) (Mass.col (E.cb + p))) lane)
  obtain ⟨u, v⟩ := H.unit
  --> u : 0 < E.unit;  v : E.unit < 2 ^ 63
  have R : ColReach (E.cb + lineLen E.blk i) ≤ _ := H.map.layer.le _ ((sides H.line).2.2.2 i)
  --> R : ColReach (E.cb + lineLen E.blk i) ≤ ordLen (crossSide E.l / 2)
  simp only [Edge.hit, K.word.1, K.word.2.1]
  set y := E.s + FwdHit k / 17179869184 - 7168
  let n := ColReach (E.cb + lineLen E.blk i) - E.start x
  let F t := E.share i x (sideCode (crossSide E.l) (Mass.col t))
  have B (h : w ≤ E.unit) : ∑ z ∈ range ((n + 6) / 7), chunkTickets z y (sheetRow E.blk i) (E.cb + E.start x) n ≤ w := by
    have e : Ends E.v := iteInduction (fun _ => H.shape.5.1) fun _ => H.shape.5.2
    simp only [w, hitSome, Nat.one_mod, sum_range_one, add_zero, K.word.1, K.word.2.1, e.eq] at h ⊢
    obtain ⟨t, a, b⟩ := le_TickTab (H.map.mass H.cover_le H.line.1 K.1 crossSide_div) (h.trans_lt v)
    --> t : ℕ
    --> a : t ≥ Mass.tail (mapCols E.map 0) (sheetRow (linkBlock E.l) i) (mapStart E.map (coverLine E.v (ordRank (2 * RouteOrder E.route) x)))
    --> b : scaleUp t (E.s + FwdHit k / 17179869184 - 7168) ≤ fine (TickTab ((if E.s + FwdHit k / 17179869184 ≤ 7523 then 7523 else E.s + FwdHit k / 17179869184) - 7168 + digit (Mass.word (massPlane (massBase (linkBlock E.l)) (MapCut (MapAt E.map / 65536 + coverLine E.v (ordRank (2 * RouteOrder E.route) x)) % 256)) i) (MapCut (MapAt E.map / 65536 + coverLine E.v (ordRank (2 * RouteOrder E.route) x)))))
    --> ⊢ (long)
    exact (Mass.sum_chunks (b.trans_lt (h.trans_lt v)) a).trans b
  have C (z N) (e : 0 < n → N ≤ E.unit → chunkTickets z y (sheetRow E.blk i) (E.cb + E.start x) n ≤ N) := Serves.group u (n := 2 * min 7 (n - 7 * z)) (N := N)
    (fun j h => H.item (p := E.start x + 7 * z + j / 2) (q := E.cb + E.start x + 7 * z + j / 2) K (j.mod_lt two_pos) (by omega) (by omega))
    (Finds.natScan (itemScan · · · y (sheetRow E.blk i) (E.cb + E.start x + 7 * z)) fun _ _ _ => itemScan.eq_1 ..) fun h =>
      n.eq_zero_or_pos.elim (fun e => by simp [e]) fun p => (Mass.sum_items (by omega) ((e p h).trans_lt (h.trans_lt v))).trans (e p h)
  refine (Serves.sevens (F := fun a n w => (E.chunk · k y _ a n w)) (T := fun p => ∑ l ∈ range 2, F p l) u (fun z N e => (C z N e).of_le (Mass.sum_pairs F).ge)
    (Finds.natScan (chunkScan · · · y _ _ n) fun _ _ _ => chunkScan.eq_1 ..) B).of_le ?_
  --> ⊢ ∑ p ∈ …, … ≤ ∑ k ∈ range n, ∑ l ∈ range 2, F (E.cb + E.start x + k) l
  simp only [add_assoc, F, sum_Ico_eq_sum_range, n, le_rfl]

theorem bunches {T : ℕ → ℝ} : let S k := hitSome k 1 E.s E.mb E.sk E.v; let w := fine (∑ k ∈ range E.count, S (E.first + k))
    (∀ z < E.count, let k := E.first + z; Serves (E.hit · k (fine (S k))) (fine (S k) / E.unit) (T k)) →
    Serves (E.edge · w) (w / E.unit) (∑ z ∈ range E.count, T (E.first + z)) := by
  intro S w h
  --> S : ℕ → ℕ;  w : ℕ
  --> h : ∀ z < E.count, let k := E.first + z; Serves (fun x => E.hit x k (fine (S k))) (↑(fine (S k)) / ↑E.unit) (T k)
  obtain ⟨u, v⟩ := H.unit
  --> u : 0 < E.unit;  v : E.unit < 2 ^ 63
  have L := loop_eq (hitSome · · E.s E.mb E.sk E.v) (by simp only [hitSome, Nat.one_mod, sum_range_one, add_zero, implies_true])
  --> L : ∀ (a n : ℕ), (n < 8 → hitSome a n E.s E.mb E.sk E.v = ∑ k ∈ range n, hitSome (a + k) 1 E.s E.mb E.sk E.v) ∧ ∑ k ∈ range ((n + 6) / 7), hitSome (a + 7 * k) (min 7 (n - 7 * k)) E.s E.mb E.sk E.v = ∑ k ∈ range n, hitSome (a + k) 1 E.s E.mb E.sk E.v
  have C (z N) (e : 0 < E.count → N ≤ E.unit → bunchTickets z E.first E.count E.s E.mb E.sk E.v ≤ N) := Serves.group u (n := min 7 (E.count - 7 * z)) (N := N) (t := (T <| E.first + 7 * z + ·))
    (F := fun j => (E.hit · (E.first + 7 * z + j) (fine (S (E.first + 7 * z + j))))) (w := fun j => fine (S (E.first + 7 * z + j)))
    (fun j _ => by rw [add_assoc]; exact h _ (by omega)) (Finds.natScan (hitScan · · · (E.first + 7 * z) E.s E.mb E.sk E.v) fun _ _ _ => hitScan.eq_1 ..)
    fun h => E.count.eq_zero_or_pos.elim (fun e => by simp [e]) fun p => by
      --> z N : ℕ;  e : 0 < E.count → N ≤ E.unit → bunchTickets z E.first E.count E.s E.mb E.sk E.v ≤ N
      --> h : N ≤ E.unit;  p : E.count > 0
      --> ⊢ ∑ i ∈ range (min 7 (E.count - 7 * z)), fine (S (E.first + 7 * z + i)) ≤ N
      simp only [bunchTickets, (L _ _).1 (Nat.lt_succ_of_le (min_le_left 7 _))] at e
      --> e : 0 < E.count → N ≤ E.unit → min (∑ k ∈ range (min 7 (E.count - 7 * z)), hitSome (E.first + 7 * z + k) 1 E.s E.mb E.sk E.v) 2199023255552 * 4194304 ≤ N
      exact (sum_fine ((e p h).trans_lt (h.trans_lt v))).trans (e p h)
  refine Serves.sevens (F := fun a n w => (E.bunch · a n w)) u C (Finds.natScan (bunchScan · · · ..) fun _ _ _ => bunchScan.eq_1 ..) ?_
  --> ⊢ w ≤ E.unit → ∑ z ∈ range ((E.count + 6) / 7), bunchTickets z E.first E.count E.s E.mb E.sk E.v ≤ w
  simp only [w, S, ← (L ..).2]
  --> ⊢ fine (∑ k ∈ range ((E.count + 6) / 7), hitSome (E.first + 7 * k) (min 7 (E.count - 7 * k)) E.s E.mb E.sk E.v) ≤ E.unit → … ≤ fine (∑ k ∈ range ((E.count + 6) / 7), hitSome (E.first + 7 * k) (min 7 (E.count - 7 * k)) E.s E.mb E.sk E.v)
  exact fun h => sum_fine (h.trans_lt v)

theorem serves : let w := fine (edgeTotal E.l E.cls E.orbit E.along E.across E.v E.order E.other); Serves (E.edge · w) (w / E.unit)
    (∑ a ∈ codes E.mx, ∑ b ∈ codes E.my, ∑ k ∈ range 2, linkEnv E.l E.mx E.my E.unit a b k * E.due a b k) := by
  have F {i} (h : i < E.lines) := fwd_spec H.good.1 (H.good.2.1.trans (key.eq_1 E)) ⟨by omega, H.cls⟩ (h.trans_le H.good.2.2.1)
  simp only [← Edge.mask.eq_1] at F
  have K {i h} (hi : i < E.lines) (hh : h < Route.count (fwdList (E.l % 2048) E.mask (lineSide E.l) i)) :
      E.Hit (FwdLine (E.rb + i) + h) i (fwdCode (E.l % 2048) E.mask (lineSide E.l) i h) :=
    ⟨hi, (fwd_codes H.line H.mask hi).1 h hh, by simp only [target, rb, (F hi).2 h hh, Nat.add_sub_cancel_left], (F hi).2 h hh⟩
  obtain ⟨A, B⟩ := ragged (FwdLine <| E.rb + ·) fun i h => (F h).1
  --> A : ∀ k < FwdLine (E.rb + E.lines) - FwdLine (E.rb + 0), ∃ i < E.lines, ∃ h < Route.count (fwdList (E.l % 2048) E.mask (lineSide E.l) i), FwdLine (E.rb + 0) + k = FwdLine (E.rb + i) + h
  --> B : ∀ (F : ℕ → ℝ), ∑ k ∈ range (FwdLine (E.rb + E.lines) - FwdLine (E.rb + 0)), F (FwdLine (E.rb + 0) + k) = ∑ i ∈ range E.lines, ∑ h ∈ range (Route.count (fwdList (E.l % 2048) E.mask (lineSide E.l) i)), F (FwdLine (E.rb + i) + h)
  simp only [add_zero] at A B
  --> A : ∀ k < FwdLine (E.rb + E.lines) - FwdLine E.rb, ∃ i < E.lines, ∃ h < …, FwdLine E.rb + k = FwdLine (E.rb + i) + h
  --> B : ∀ (F : ℕ → ℝ), ∑ x ∈ range (FwdLine (E.rb + E.lines) - FwdLine E.rb), F (FwdLine E.rb + x) = …
  rw [show edgeTotal .. = ite (E.count < 8) (hitSome E.first E.count E.s E.mb E.sk E.v) (hitSum E.first E.count E.s E.mb E.sk E.v) from if_pos H.bad, hitSum,
    loop_sum (hitSome · · _ _ _ _) (by simp only [hitSome, Nat.one_mod, sum_range_one, add_zero, implies_true])]
  --> ⊢ let w := fine (∑ k ∈ range E.count, hitSome (E.first + k) 1 E.s E.mb E.sk E.v); …
  let T k := ∑ p ∈ Ico (E.start (E.target k)) (ColReach (E.cb + lineLen E.blk (FwdHit k % 65536))),
    ∑ l ∈ range 2, E.share (FwdHit k % 65536) (E.target k) (sideCode (crossSide E.l) (Mass.col (E.cb + p))) l
  refine (H.bunches (T := T) fun z h => H.hit ?_).of_le (ge_of_eq ?_)
  --> z : ℕ;  h : z < E.count
  --> ⊢ E.Hit (E.first + z) (FwdHit (E.first + z) % 65536) (E.target (E.first + z))
  · obtain ⟨i, hi, h, hh, e⟩ := A z h
    --> i : ℕ;  hi : i < E.lines;  h : ℕ;  hh : h < Route.count (fwdList (E.l % 2048) E.mask (lineSide E.l) i)
    --> e : FwdLine E.rb + z = FwdLine (E.rb + i) + h
    simpa only [first, e, (K hi hh).3, (K hi hh).4] using K hi hh
  --> ⊢ ∑ z ∈ range E.count, T (E.first + z) = ∑ a ∈ codes E.mx, …
  refine (B T).trans <|
    (sum_congr rfl fun i hi => .trans (sum_congr rfl fun h hh => ?_) (sum_line (U := E.unit) H.line H.mask (mem_range.1 hi) H.map.layer E.start
      (fun x y => ∑ l ∈ range 2, E.share i x y l) (by simp +contextual [share]) fun x p hp => ?_)).trans ?_
  --> i : ℕ;  hi : i ∈ range (W.lines (linkBlock E.l));  h : ℕ
  --> hh : h ∈ range (Route.count (fwdList (E.l % 2048) E.mask (lineSide E.l) i))
  --> ⊢ T (FwdLine (E.rb + i) + h) = have x := fwdCode (E.l % 2048) E.mask (lineSide E.l) i h; ∑ p ∈ Ico (E.start x) (ColReach (mapCols E.map 0 + lineLen (linkBlock E.l) i)), ∑ l ∈ range 2, E.share i x (sideCode (crossSide E.l) (Mass.col (mapCols E.map 0 + p))) l
  · obtain ⟨-, -, a, b, -⟩ := K (mem_range.1 hi) (mem_range.1 hh)
    --> a : E.target (FwdLine (E.rb + i) + h) = fwdCode (E.l % 2048) E.mask (lineSide E.l) i h
    --> b : FwdHit (FwdLine (E.rb + i) + h) % 65536 = i
    simp only [T, a, b, cb, blk]
  --> i : ℕ;  hi : i ∈ range (W.lines (linkBlock E.l));  x p : ℕ
  --> hp : p < min (E.start x) (ordLen (crossSide E.l / 2))
  --> ⊢ ∑ l ∈ range 2, E.share i x (sideCode (crossSide E.l) (Mass.col (mapCols E.map 0 + p))) l = 0
  · have h := H.cover ((H.map.cut H.cover_le).2.2.2.2 p hp)
    --> h : ordRank (2 * RouteOrder E.route) x < ordLen E.order ∧ mapWord E.map p % 262144 < ordLen E.other ∧ E.turn (mapWord E.map p % 262144) (ordRank (2 * RouteOrder E.route) x) < coverLine E.vx (E.turn (ordRank (2 * RouteOrder E.route) x) (mapWord E.map p % 262144))
    rw [mapWord, (H.map.log (H.map.layer.lt p (by omega)).1).2] at h
    --> h : … ∧ ordRank (2 * MapOrder E.map) (sideCode (crossSide E.l) (Mass.col (mapCols E.map 0 + p))) < ordLen E.other ∧ E.turn (ordRank (2 * MapOrder E.map) (sideCode (crossSide E.l) (Mass.col (mapCols E.map 0 + p)))) … < coverLine E.vx (E.turn … (ordRank (2 * MapOrder E.map) (sideCode (crossSide E.l) (Mass.col (mapCols E.map 0 + p)))))
    generalize sideCode .. = y at *
    --> y : ℕ
    --> h : … ∧ ordRank (2 * MapOrder E.map) y < ordLen E.other ∧ E.turn (ordRank (2 * MapOrder E.map) y) … < coverLine E.vx (E.turn … (ordRank (2 * MapOrder E.map) y))
    --> ⊢ ∑ l ∈ range 2, E.share i x y l = 0
    have e := H.ranks (x := x) (y := y)
    --> e : have i := min (ordRank (2 * RouteOrder E.route) x) (ordLen E.order); have j := min (ordRank (2 * MapOrder E.map) y) (ordLen E.other); E.turn i j = cutRank E.ox (E.turn x y) ∧ E.turn j i = cutRank E.oy (E.turn y x)
    rw [min_eq_left h.1.le, min_eq_left h.2.1.le] at e
    --> e : have i := ordRank (2 * RouteOrder E.route) x; have j := ordRank (2 * MapOrder E.map) y; …
    simp [share, due, ← e.1, ← e.2, h]
  --> ⊢ ∑ i ∈ range (W.lines (linkBlock E.l)), ∑ x ∈ codes E.mask, ∑ y ∈ codes (E.turn E.my E.mx), ∑ l ∈ range 2, E.share i x y l = …
  simp only [sum_comm (s := range (W.lines (linkBlock E.l))), share, ← sum_mul, Edge.lines, blk, ← lineEnv_sum H.line.1]
  --> ⊢ ∑ x ∈ codes E.mask, ∑ x_1 ∈ codes (E.turn E.my E.mx), ∑ x_2 ∈ range 2, lineEnv E.l x_2 E.mask x x_1 0 E.unit * E.due (E.turn x x_1) (E.turn x_1 x) ((x_2 + E.ax) % 2) = …
  obtain e | e := (E.l / 2048).mod_two_eq_zero_or_one <;> simp [linkEnv, mask_eq, turn, ax, e, sum_range_succ]
  --> e : E.l / 2048 % 2 = 1
  --> ⊢ ∑ x ∈ codes E.my, ∑ x_1 ∈ codes E.mx, (lineEnv E.l 0 E.my x x_1 0 E.unit * E.due x_1 x 1 + lineEnv E.l 1 E.my x x_1 0 E.unit * E.due x_1 x 0) = ∑ x ∈ codes E.mx, ∑ x_1 ∈ codes E.my, (lineEnv E.l 1 E.my x_1 x 0 E.unit * E.due x x_1 0 + lineEnv E.l 0 E.my x_1 x 0 E.unit * E.due x x_1 1)
  exact sum_comm.trans (by simp only [add_comm])

end Ok

theorem serves (H : E.bad = 0 → E.Ok) (u : 0 < E.unit ∧ E.unit < 2 ^ 63) (e : n = edgeTotal E.l E.cls E.orbit E.along E.across E.v E.order E.other) :
    Serves (fun d => if E.bad = 0 then E.edge d (fine n) else 0) (fine n / E.unit)
      (∑ a ∈ codes E.mx, ∑ b ∈ codes E.my, ∑ k ∈ range 2, linkEnv E.l E.mx E.my E.unit a b k * E.due a b k) := by
  split_ifs with h
  --> h : E.bad = 0  ⊢ Serves (fun d => E.edge d (fine n)) (↑(fine n) / ↑E.unit) …
  · exact e ▸ (H h).serves
  --> h : ¬E.bad = 0  ⊢ Serves (fun d => 0) (↑(fine n) / ↑E.unit) …
  rw [show fine n = 2 ^ 63 from congrArg fine (e.trans (if_neg h))]
  --> ⊢ Serves (fun d => 0) (↑(2 ^ 63) / ↑E.unit) …
  exact ⟨fun _ => .zero, (((one_lt_div (mod_cast u.1)).2 (Nat.cast_lt.2 u.2)).not_ge · |>.elim)⟩

end Edge

end

end W
end

section -- W.Cover
/-! # The cells of the cover, and the terms of `<f, R>` -/

namespace W.Cover

open Finset Numerics Chance

noncomputable section

attribute [local irreducible] Nat.add Nat.sub Nat.mul

local notation "ONE" => (4611686018427387904 : ℕ)

def own (x : ℕ) : ℕ := if x < 1152921504606846976 ∧ x % 4294967296 < 2147483648 then x + 9151314444947554304 else wideCell (x / 1)

def mid (c k : ℕ) : ℕ := if k = 0 then c / 256 % 268435456 else c / 68719476736

def reach (c k : ℕ) : ℕ := max (mid c k) 134217728 - min (mid c k) 134217728 + c % 256

def known (a b c : ℕ) : ℕ :=
  if c = 0 then 36028797018963968 else a * mid c 0 + b * mid c 1 + 612489549322387456 - (134217728 * (a + b) + 2147483648 * (mid c 0 + mid c 1))

variable (E : Cover) {c d g i j k n s t x y : ℕ} {r z : ℝ}

def cell (i j : ℕ) : ℕ := if j < coverLine E.vx i ∧ own (sheet E.home i j) ≠ 0 then E.rwcell i j else 0

def real (i j : ℕ) : ℕ → ℝ := E.coef (sideCode (2 * E.ox) i) (sideCode (2 * E.oy) j)

def top (i j k : ℕ) : ℝ := if E.cell i j = 0 then (if j < coverLine E.vx i then E.real i j k else 0) ^ 2
  else E.cap (sideCode (2 * E.ox) i) (sideCode (2 * E.oy) j) i j k (reach (E.cell i j) k)

def tickets (i j k : ℕ) : ℕ := cellWord k (own (sheet E.home i j)) (E.cell i j) (coverLine E.vx i - j)
  (E.onelog + MapLog (E.xb + i) / 262144 + MapLog (E.yb + j) / 262144 - 6144) E.dotlog E.squarelog

def term (f r : ℝ) : ℝ := E.dotunit * (f * r / CellUnit (E.cls / 2)) - E.orbit * (betSize * betFine * r ^ 2)

def gain (i j k : ℕ) : ℝ := let a := sideCode (2 * E.ox) i; let b := sideCode (2 * E.oy) j
  E.orbit * cellRate E.cls E.p E.q a b * E.top i j k * yield E.cls E.p E.q a b k (E.top i j k)

def dot (i j : ℕ) : ℝ := ∑ k ∈ range 2, E.term (cellReal (sheet E.home i j) k) (E.real i j k)

def due (i j : ℕ) : ℝ := ∑ k ∈ range 2, E.gain i j k + E.dot i j

structure Ok : Prop where
  priced : Priced E.cls E.p E.q E.orbit E.ox E.oy E.xb E.yb E.unitlog
  one : E.onelog = logUp ONE + E.unitlog
  dot : 2 ^ 63 * |E.dotunit| ≤ ex E.dotlog
  square (f r : ℝ) : 2 ^ 63 * E.term f r ≤ f ^ 2 * ex E.squarelog
  cell {i j k : ℕ} : j < coverLine E.vx i → k < 2 → E.rwcell i j ≠ 0 → i < ordLen E.ox ∧ j < ordLen E.oy ∧
    |mid (E.rwcell i j) k - 134217728 - E.real i j k / CellUnit (E.cls / 2)| ≤ (E.rwcell i j % 256 : ℕ) ∧ ∀ f : ℕ, |E.real i j k| ≤ f * CellUnit (E.cls / 2) →
      E.cap (sideCode (2 * E.ox) i) (sideCode (2 * E.oy) j) i j k f ∈ Set.Icc (E.real i j k ^ 2) ((f * CellUnit (E.cls / 2)) ^ 2)
  unit : 0 < CellUnit (E.cls / 2)

theorem own_spec (h : own x ≠ 0) : cellReal x 0 = (own x % 4294967296 : ℕ) - 2147483648 ∧ cellReal x 1 = (own x / 4294967296 : ℕ) - 2147483648 := by
  simp only [cellReal, sub_eq_sub_iff_add_eq_add]
  --> ⊢ ↑(cellVal x 0) + 2147483648 = ↑(own x % 4294967296) + 4611686018427387904 ∧ ↑(cellVal x 1) + 2147483648 = ↑(own x / 4294967296) + 4611686018427387904
  norm_cast
  --> ⊢ cellVal x 0 + 2147483648 = own x % 4294967296 + 4611686018427387904 ∧ cellVal x 1 + 2147483648 = own x / 4294967296 + 4611686018427387904
  by_cases e : x < 1152921504606846976 ∧ x % 4294967296 < 2147483648
  --> e : x < 1152921504606846976 ∧ x % 4294967296 < 2147483648
  · simp only [own, cellVal, e, and_self, if_true, one_ne_zero, if_false]; clear h; /-> ⊢ x % 4294967296 + 4611686018410610688 + 2147483648 = (x + 9151314444947554304) % 4294967296 + 4611686018427387904 ∧ x / 4294967296 + 4611686018410610688 + 2147483648 = (x + 9151314444947554304) / 4294967296 + 4611686018427387904 -/ omega
  --> e : ¬(x < 1152921504606846976 ∧ x % 4294967296 < 2147483648)
  · simp only [own, e, if_false, Nat.div_one, wideCell] at h ⊢; /-> h : (if 0 < cellVal x 0 - 4611686016279904256 ∧ cellVal x 0 - 4611686016279904256 < 4294967296 ∧ 0 < cellVal x 1 - 4611686016279904256 ∧ cellVal x 1 - 4611686016279904256 < 4294967296 then cellVal x 0 - 4611686016279904256 + 4294967296 * (cellVal x 1 - 4611686016279904256) else 0) ≠ 0  ⊢ (long) -/ split at h <;> [rw [if_pos ‹_›]; skip] <;> omega

theorem cellWord_eq : let w k := cellWord k g c n y d s; let f a := max a 2147483648 - min a 2147483648; let a := g % 4294967296; let b := g / 4294967296
    (∀ k < 2, w k = if c ≠ 0 then scaleUp (reach c k * reach c k) y else if n = 0 then 0 else 9223372036854775808) ∧
    w 2 = (if 0 < known a b c ∧ known a b c < 72057594037927936 then
      scaleUp (if c = 0 then f a * f a + f b * f b else (f a + f b) * (c % 256)) (if c = 0 then s else d) else 9223372036854775808) ∧
    w 3 = known a b c % 72057594037927936 + 72057594037927936 * min (w 0 / 2251799813685248 + w 1 / 2251799813685248 + w 2 / 2251799813685248 + 3) 255 := by
  simp only [Nat.forall_lt_succ_right, Nat.not_lt_zero, false_imp_iff, implies_true, cellWord, reach, known, mid, scaleUp, Nat.reduceEqDiff, ↓reduceIte, and_self]

theorem dotLeaf_serves (h : z ≤ r) (H : Enough (n / ONE) (2 * z)) : Serves (fun _ => dotLeaf r n) (n / ONE) z := by
  have u : ONE < n ↔ (1 : ℝ) < n / ONE := by rw [one_lt_div (by simp), Nat.cast_lt]
  constructor <;> intro e
  --> e : 1 < ↑n / ↑4611686018427387904  ⊢ Wins (fun x => dotLeaf r n) z
  · rw [dotLeaf, if_pos (u.2 e)]; /-> ⊢ Wins (fun x => Real.exp (-r)) z -/ exact .const (by positivity) (by gcongr)
  --> e : ↑n / ↑4611686018427387904 ≤ 1
  --> ⊢ ∃ t, z ≤ ↑n / ↑4611686018427387904 * t ∧ (↑n / ↑4611686018427387904 ≠ 0 → Bet (fun x => dotLeaf r n) (1 - t))
  rw [dotLeaf, if_neg (e.not_gt ∘ u.1)]
  --> ⊢ ∃ t, z ≤ ↑n / ↑4611686018427387904 * t ∧ (↑n / ↑4611686018427387904 ≠ 0 → Bet (fun x => 1 - min (r / (↑n / 4611686018427387904)) (1 / 2)) (1 - t))
  replace H := H e
  --> H : 2 * z ≤ ↑n / ↑4611686018427387904
  rw [Nat.cast_ofNat] at H ⊢
  --> H : 2 * z ≤ ↑n / 4611686018427387904
  --> ⊢ ∃ t, z ≤ ↑n / 4611686018427387904 * t ∧ (↑n / 4611686018427387904 ≠ 0 → …)
  refine ⟨_, ?_, fun _ => ⟨.const _, fun _ => by norm_num, (Pr.E_const _).le⟩⟩
  --> ⊢ z ≤ ↑n / 4611686018427387904 * min (r / (↑n / 4611686018427387904)) (1 / 2)
  rw [mul_min_of_nonneg _ _ (by positivity)]
  --> ⊢ z ≤ min (↑n / 4611686018427387904 * (r / (↑n / 4611686018427387904))) (↑n / 4611686018427387904 * (1 / 2))
  generalize (n / _ : ℝ) = ρ at H ⊢
  --> ρ : ℝ;  H : 2 * z ≤ ρ  ⊢ z ≤ min (ρ * (r / ρ)) (ρ * (1 / 2))
  exact le_min (by by_cases e : ρ = 0 <;> [rw [e]; rw [mul_div_cancel₀ _ e]] <;> linarith) (by linarith)

theorem fine_nonneg [Checked] (n : ℕ) (r : ℝ) : 0 ≤ n * (betSize * betFine * r ^ 2) := by positivity [bet_ok.1, bet_ok.2.2.1]

namespace Ok

variable {E} [Checked] (H : E.Ok)
include H

theorem spec (h : E.cell i j ≠ 0) (hk : k < 2) : (j < coverLine E.vx i ∧ own (sheet E.home i j) ≠ 0) ∧ i < ordLen E.ox ∧ j < ordLen E.oy ∧
    |mid (E.cell i j) k - 134217728 - E.real i j k / CellUnit (E.cls / 2)| ≤ (E.cell i j % 256 : ℕ) ∧
    E.top i j k ∈ Set.Icc (E.real i j k ^ 2) ((reach (E.cell i j) k * CellUnit (E.cls / 2)) ^ 2) := by
  obtain ⟨e, n⟩ := ite_ne_right_iff.1 h
  --> e : j < coverLine E.vx i ∧ own (sheet E.home i j) ≠ 0;  n : E.rwcell i j ≠ 0
  obtain ⟨a, b, c, d⟩ := H.cell e.1 hk n
  --> a : i < ordLen E.ox;  b : j < ordLen E.oy
  --> c : |↑(mid (E.rwcell i j) k) - 134217728 - E.real i j k / CellUnit (E.cls / 2)| ≤ ↑(E.rwcell i j % 256)
  --> d : ∀ (f : ℕ), |E.real i j k| ≤ ↑f * CellUnit (E.cls / 2) → E.cap (sideCode (2 * E.ox) i) (sideCode (2 * E.oy) j) i j k f ∈ Set.Icc (E.real i j k ^ 2) ((↑f * CellUnit (E.cls / 2)) ^ 2)
  rw [top, if_neg h, Cover.cell, if_pos e]
  --> ⊢ … ∧ i < ordLen E.ox ∧ j < ordLen E.oy ∧ |↑(mid (E.rwcell i j) k) - 134217728 - E.real i j k / CellUnit (E.cls / 2)| ≤ ↑(E.rwcell i j % 256) ∧ E.cap (sideCode (2 * E.ox) i) (sideCode (2 * E.oy) j) i j k (reach (E.rwcell i j) k) ∈ Set.Icc (E.real i j k ^ 2) ((↑(reach (E.rwcell i j) k) * CellUnit (E.cls / 2)) ^ 2)
  refine ⟨e, a, b, c, d _ ((div_le_iff₀ H.unit).1 ?_)⟩
  --> ⊢ |E.real i j k| / CellUnit (E.cls / 2) ≤ ↑(reach (E.rwcell i j) k)
  grw [reach, Nat.cast_add, cast_dist, ← c, ← abs_sub]
  --> ⊢ … ≤ |↑(mid (E.rwcell i j) k) - ↑134217728 - (↑(mid (E.rwcell i j) k) - 134217728 - E.real i j k / CellUnit (E.cls / 2))|
  simp [abs_div, H.unit.le, abs_of_nonneg]

theorem top (hk : k < 2) : if j < coverLine E.vx i then E.real i j k ^ 2 ≤ E.top i j k else E.top i j k = 0 := by
  by_cases h : E.cell i j = 0
  --> h : E.cell i j = 0
  · split <;> simp [Cover.top, *]
  --> h : ¬E.cell i j = 0
  · simpa only [(H.spec h hk).1, if_true] using (H.spec h hk).2.2.2.2.1

theorem enough_top (hk : k < 2) : Enough (E.tickets i j k / ONE) (E.orbit * cellRate E.cls E.p E.q (sideCode (2 * E.ox) i) (sideCode (2 * E.oy) j) * E.top i j k) := by
  rw [show E.tickets i j k = _ from cellWord_eq.1 k hk]
  --> ⊢ Enough (↑(if E.cell i j ≠ 0 then scaleUp (reach (E.cell i j) k * reach (E.cell i j) k) (E.onelog + MapLog (E.xb + i) / 262144 + MapLog (E.yb + j) / 262144 - 6144) else if coverLine E.vx i - j = 0 then 0 else 9223372036854775808) / ↑4611686018427387904) …
  split_ifs with h e
  --> h : E.cell i j ≠ 0  ⊢ Enough (↑(scaleUp … …) / ↑4611686018427387904) …
  · obtain ⟨-, a, b, -, -, c⟩ := H.spec h hk
    --> a : i < ordLen E.ox;  b : j < ordLen E.oy
    --> c : E.top i j k ≤ (↑(reach (E.cell i j) k) * CellUnit (E.cls / 2)) ^ 2
    exact enough_scaleUp (by simp) fun _ => H.one ▸ H.priced.le a b c
  --> h : ¬E.cell i j ≠ 0;  e : coverLine E.vx i - j = 0  ⊢ Enough (↑0 / ↑4611686018427387904) …
  · simp [Enough, Cover.top, not_not.1 h, (Nat.le_of_sub_eq_zero e).not_gt]
  --> h : ¬E.cell i j ≠ 0;  e : ¬coverLine E.vx i - j = 0
  --> ⊢ Enough (↑9223372036854775808 / ↑4611686018427387904) …
  · norm_num [Enough]

theorem enough_dot : Enough (E.tickets i j 2 / ONE) (2 * (E.dot i j - E.dotunit * ((E.tickets i j 3 % 72057594037927936 : ℕ) - 36028797018963968))) := by
  rw [show E.tickets i j 3 = _ from cellWord_eq.2.2, show E.tickets i j 2 = _ from cellWord_eq.2.1, Nat.add_mul_mod_self_left, Nat.mod_mod, Cover.dot, sum_range_succ, sum_range_one]
  refine iteInduction (motive := fun n : ℕ => Enough (n / _) _) (fun ⟨p, q⟩ => enough_scaleUp (by simp) fun h => ?_) (by norm_num [Enough])
  --> x✝ : 0 < known (own (sheet E.home i j) % 4294967296) (own (sheet E.home i j) / 4294967296) (E.cell i j) ∧ known (own (sheet E.home i j) % 4294967296) (own (sheet E.home i j) / 4294967296) (E.cell i j) < 72057594037927936
  --> p : 0 < known (own (sheet E.home i j) % 4294967296) (own (sheet E.home i j) / 4294967296) (E.cell i j)
  --> q : known (own (sheet E.home i j) % 4294967296) (own (sheet E.home i j) / 4294967296) (E.cell i j) < 72057594037927936
  --> ⊢ (long)
  rw [Nat.mod_eq_of_lt q]
  by_cases e : E.cell i j = 0 <;> simp only [known, e, if_true, if_false] at h p ⊢
  --> e : E.cell i j = 0;  p : 0 < 36028797018963968  ⊢ (long)
  · obtain ⟨a, b⟩ := own_spec (x := sheet E.home i j) fun e => by simp [e] at h
    --> a : cellReal (sheet E.home i j) 0 = ↑(own (sheet E.home i j) % 4294967296) - 2147483648
    --> b : cellReal (sheet E.home i j) 1 = ↑(own (sheet E.home i j) / 4294967296) - 2147483648  ⊢ (long)
    simp only [Nat.cast_add, Nat.cast_mul, cast_dist, Nat.cast_ofNat, abs_mul_abs_self, ← a, ← b]
    --> ⊢ 2 * (E.term (cellReal (sheet E.home i j) 0) (E.real i j 0) + E.term (cellReal (sheet E.home i j) 1) (E.real i j 1) - E.dotunit * (36028797018963968 - 36028797018963968)) * 4611686018427387904 ≤ (cellReal (sheet E.home i j) 0 * cellReal (sheet E.home i j) 0 + cellReal (sheet E.home i j) 1 * cellReal (sheet E.home i j) 1) * ex ↑E.squarelog
    linarith [H.square (cellReal (sheet E.home i j) 0) (E.real i j 0), H.square (cellReal (sheet E.home i j) 1) (E.real i j 1)]
  --> e : ¬E.cell i j = 0
  --> h : (max (own (sheet E.home i j) % 4294967296) 2147483648 - min (own (sheet E.home i j) % 4294967296) 2147483648 + (max (own (sheet E.home i j) / 4294967296) 2147483648 - min (own (sheet E.home i j) / 4294967296) 2147483648)) * (E.cell i j % 256) < 2 ^ 46
  --> p : 0 < own (sheet E.home i j) % 4294967296 * mid (E.cell i j) 0 + own (sheet E.home i j) / 4294967296 * mid (E.cell i j) 1 + 612489549322387456 - (134217728 * (own (sheet E.home i j) % 4294967296 + own (sheet E.home i j) / 4294967296) + 2147483648 * (mid (E.cell i j) 0 + mid (E.cell i j) 1))
  --> ⊢ (long)
  obtain ⟨⟨-, n⟩, -, -, c, -⟩ := H.spec e two_pos
  --> n : own (sheet E.home i j) ≠ 0
  --> c : |↑(mid (E.cell i j) 0) - 134217728 - E.real i j 0 / CellUnit (E.cls / 2)| ≤ ↑(E.cell i j % 256)
  --> ⊢ (long)
  simp only [Nat.cast_sub (Nat.lt_of_sub_pos p).le, Nat.cast_add, Nat.cast_mul, cast_dist, Nat.cast_ofNat, own_spec n, term]
  rw [add_mul |_|]
  nth_grw 1 [← c]
  grw [← (H.spec e one_lt_two).2.2.2.1, ← H.dot, ← abs_mul, ← abs_mul, ← abs_add_le, mul_left_comm |_|, ← abs_mul, ← neg_le_abs]
  linear_combination 2 ^ 63 * (fine_nonneg E.orbit (E.real i j 0) + fine_nonneg E.orbit (E.real i j 1))

theorem entry (hj : E.fl (E.base + t) % 65536 = j) (hi : E.fl (E.base + t) / 65536 % 65536 = i) (h : E.fl (E.base + t) / 4294967296 % 65536 = coverLine E.vx i) :
    Serves (E.entry · t (fine (E.steps t))) (fine (E.steps t) / ONE) (E.due i j - E.dotunit * ((E.word t % 72057594037927936 : ℕ) - 36028797018963968)) := by
  have w : E.word t = E.tickets i j 3 := by simp only [word, hi, hj, h]; rfl
  let r k := if E.cell i j = 0 ∧ j < coverLine E.vx i then E.real i j k else 0
  have G := Serves.group (U := ONE) (n := 3) (N := fine (E.steps t)) (w := E.tickets i j) (by simp)
    (F := fun k d => E.piece d k i j (coverLine E.vx i) (sheet E.home i j) (E.cell i j) (E.word t % 72057594037927936) (r 0) (r 1) (E.tickets i j k))
    (t := fun k => if k < 2 then E.gain i j k else E.dot i j - E.dotunit * ((E.word t % 72057594037927936 : ℕ) - 36028797018963968))
    (fun k hk => ?_) (Finds.natScan (pieceScan · · · ..) fun _ _ _ => pieceScan.eq_1 ..) ?_
  · simp only [Cover.entry, hi, hj, h]
    exact G.of_le (by simp [due, sum_range_succ, add_sub_assoc])
  --> k : ℕ;  hk : k < 3
  --> ⊢ Serves (fun d => E.piece d k i j (coverLine E.vx i) (sheet E.home i j) (E.cell i j) (E.word t % 72057594037927936) (r 0) (r 1) (E.tickets i j k)) (↑(E.tickets i j k) / ↑4611686018427387904) (if k < 2 then E.gain i j k else E.dot i j - …)
  · by_cases l : k < 2 <;> simp only [piece, l, if_true, if_false]
    --> l : k < 2  ⊢ (long)
    · have := H.top (i := i) (j := j) l
      --> this : if j < coverLine E.vx i then E.real i j k ^ 2 ≤ E.top i j k else E.top i j k = 0  ⊢ (long)
      have := H.priced.1 (a := sideCode (2 * E.ox) i) (b := sideCode (2 * E.oy) j) (lane := k) (cap := E.top i j k)
        (mul_nonneg (mul_nonneg E.orbit.cast_nonneg cellRate_pos.le) (by split at this; exacts [(sq_nonneg _).trans this, this.ge])) (H.enough_top l)
      rwa [show ite (E.cell i j = 0 ∨ _) _ _ = E.top i j k by interval_cases k <;> simp +contextual [Cover.top, r, reach, mid]]
    --> l : ¬k < 2  ⊢ (long)
    obtain rfl : k = 2 := by omega
    refine dotLeaf_serves ?_ (w ▸ H.enough_dot)
    --> ⊢ … ≤ E.dotunit * (((cellReal (sheet E.home i j) 0 * if E.cell i j = 0 ∧ j < coverLine E.vx i then r 0 else E.coef (sideCode (2 * E.ox) i) (sideCode (2 * E.oy) j) 0) + cellReal (sheet E.home i j) 1 * if E.cell i j = 0 ∧ j < coverLine E.vx i then r 1 else E.coef (sideCode (2 * E.ox) i) (sideCode (2 * E.oy) j) 1) / CellUnit (E.cls / 2) - (↑(E.word t % 72057594037927936) - 36028797018963968))
    simp +contextual only [r, if_true, and_self, real, ite_self, Cover.dot, term, sum_range_succ, sum_range_zero]
    linear_combination (norm := (unfold real; exact le_of_eq (by ring1))) fine_nonneg E.orbit (E.real i j 0) + fine_nonneg E.orbit (E.real i j 1)
  --> ⊢ fine (E.steps t) ≤ 4611686018427387904 → ∑ i_1 ∈ range 3, E.tickets i j i_1 ≤ fine (E.steps t)
  · have : E.tickets i j 3 = _ + _ * min (E.tickets i j 0 / _ + E.tickets i j 1 / _ + E.tickets i j 2 / _ + 3) _ := cellWord_eq.2.2
    --> this : E.tickets i j 3 = known (own (sheet E.home i j) % 4294967296) (own (sheet E.home i j) / 4294967296) (E.cell i j) % 72057594037927936 + 72057594037927936 * min (E.tickets i j 0 / 2251799813685248 + E.tickets i j 1 / 2251799813685248 + E.tickets i j 2 / 2251799813685248 + 3) 255
    simp only [fine, steps, w, sum_range_succ, sum_range_zero]
    --> ⊢ min (if E.tickets i j 3 / 72057594037927936 < 255 then E.tickets i j 3 / 72057594037927936 * 536870912 else 2199023255552) 2199023255552 * 4194304 ≤ 4611686018427387904 → 0 + E.tickets i j 0 + E.tickets i j 1 + E.tickets i j 2 ≤ min (if E.tickets i j 3 / 72057594037927936 < 255 then E.tickets i j 3 / 72057594037927936 * 536870912 else 2199023255552) 2199023255552 * 4194304
    clear * - this
    lia

theorem wins (h : ∀ t < E.size, E.fl (E.base + t) / 4294967296 % 65536 = coverLine E.vx (E.fl (E.base + t) / 65536 % 65536)) :
    Wins E.cover (∑ t ∈ range E.size, E.due (E.fl (E.base + t) / 65536 % 65536) (E.fl (E.base + t) % 65536)) := by
  have u : 0 < ONE := by simp
  have e (x) : Wins (fun _ => expDown x) x := .ite (fun _ => .const (by linarith [le_abs_self x]) (Real.one_sub_le_exp_neg x)) fun _ => .const (by positivity) le_rfl
  --> e : ∀ (x : ℝ), Wins (fun x_1 => expDown x) x
  refine ((e _).mul ((Serves.group u (fun t ht => H.entry rfl rfl (h t ht)) (fun r => Finds.search (E.find_spare r) (find_spare.eq_1 E r))
    fun h => sum_fine (h.trans_lt (by simp))).play (Y := (E.rest · _)) u 0) (· = 1)).of_le ?_
  --> ⊢ ∑ t ∈ range E.size, … ≤ E.dotunit * (↑(∑ t ∈ range E.size, E.word t % 72057594037927936) - ↑(36028797018963968 * E.size)) + ∑ i ∈ range E.size, (E.due (E.fl (E.base + i) / 65536 % 65536) (E.fl (E.base + i) % 65536) - E.dotunit * (↑(E.word i % 72057594037927936) - 36028797018963968))
  simp [← mul_sum, mul_comm]

end Ok

end

end W.Cover
end

section -- W.Lone
/-! # Links into unlisted nodes, and sums over patterns mod mirrors -/

namespace W

open Finset SD Numerics Node

noncomputable section

def orbit (P : Finset Site) : ℕ := nodeOrbit (code 0 P) (code 1 P)

def lonePat (u d i : ℕ) : Finset Site := patOf (loneCode 0 u d i) (loneCode 1 u d i)

variable {P : Finset Site} {p q u d i : ℕ} {M : Type} [AddCommMonoid M]

namespace Node

def moment (d : ℕ) (P : Finset Site) : ℤ := (coords d P).sum

def share (x : ℤ) : ℕ := min 2 (x + 1).toNat

theorem laneSum_eq (h : Codes p q P) : laneSum p = moment 0 P + 144 := by
  rw [show laneSum p = sum9 (digit p) by node_unroll, sum9_eq, show moment 0 P = ∑ a ∈ P, a.1 from rfl, h.lists.sum,
    sum_filter_of_ne (by exact fun _ _ n e => n congr($e.1))]
  --> ⊢ ↑(∑ i, digit p i) = ∑ x, (lanes p q x).1 + 144
  simp [lanes, lane]

theorem nodeOrbit_eq (h : Codes p q P) : nodeOrbit p q = share (moment 0 P) * share (moment 1 P) * share (moment 0 P - moment 1 P) := by
  have := laneSum_eq h; have := laneSum_eq h.swap
  --> this✝ : ↑(laneSum p) = moment 0 P + 144;  this : ↑(laneSum q) = moment 0 (image Prod.swap P) + 144
  rw [moment, coords_swap, Nat.sub_zero, ← moment] at this
  --> this : ↑(laneSum q) = moment 1 P + 144
  refine congrArg₂ (· * ·) (congrArg₂ (· * ·) ?_ ?_) ?_ <;> exact congrArg (min 2) (by omega)

theorem orbit_eq (h : Codes p q P) : nodeOrbit p q = orbit P := by rw [orbit, nodeOrbit_eq h, nodeOrbit_eq (codes_code h.mem)]

theorem sum_share {α : Type} {S : Finset α} (σ : α → α) (φ : α → ℤ) (H : α → ℝ)
    (h : ∀ a ∈ S, σ a ∈ S ∧ σ (σ a) = a ∧ φ (σ a) = -φ a ∧ H (σ a) = H a) : ∑ a ∈ S, H a * share (φ a) = ∑ a ∈ S, H a := by
  have k (x) : (share (-x) : ℝ) = 2 - share x := eq_sub_of_add_eq (by norm_cast; unfold share; /-> x : ℤ  ⊢ min 2 (-x + 1).toNat + min 2 (x + 1).toNat = 2 -/ omega)
  have : ∑ a ∈ S, H a * share (φ a) = ∑ a ∈ S, H a * share (-φ a) := by
    refine sum_nbij' σ σ ?_ ?_ ?_ ?_ ?_ <;> intro a ha <;> simp only [h a ha, neg_neg]
  simp only [k, mul_sub, sum_sub_distrib, ← sum_mul] at this; /-> this : ∑ a ∈ S, H a * ↑(share (φ a)) = (∑ i ∈ S, H i) * 2 - ∑ x ∈ S, H x * ↑(share (φ x)) -/ linarith

theorem sum_tr (d : ℕ) (H : Finset Site → M) : ∑ P ∈ pats, H P = ∑ P ∈ pats, H (tr d P) := by
  refine sum_nbij' (tr d) (tr d) ?_ ?_ ?_ ?_ ?_ <;> intro a ha <;> simp only [tr_mem ha, tr_tr]

theorem codes_tr (h : Codes p q P) (f : ℕ → ℕ → ℕ) (e : ∀ p q, Codes p q (tr d P) → f p q = i) : (if d = 0 then f p q else f q p) = i := by
  unfold tr at e; split_ifs at e ⊢; /-> h✝ : d = 0;  e : ∀ (p q : ℕ), Codes p q P → f p q = i  ⊢ f p q = i -/ exacts [e _ _ h, e _ _ h.swap]

def isLone (p q : ℕ) : ℕ := if nodeOrbit p q ≠ 0 ∧ nodeView p q = 4294967296 ∧ isNodup p q = 1 then 1 else 0

theorem loneMask_eq : loneMask d i q = ∑ t ∈ range (typeTab (64 * i) / 64 % 64),
    (if d = 0 then isLone (typeOther i t % 35184372088832) q else isLone q (typeOther i t % 35184372088832)) * powTwo t := by
  have (p q : ℕ) : (if 143 < laneSum q ∧ laneSum q ≤ laneSum p then isNew p q else 0) = isLone p q :=
    (ite_and ..).symm.trans (if_congr (and_congr_left' (by simp only [nodeOrbit, mul_ne_zero_iff]; omega)) rfl rfl)
  simp only [loneMask, ← this]; rfl

variable [Checked]

theorem sum_listed (H : Finset Site → M) : ∑ u ∈ range (16 * patCount), (if selfView u = u then H (viewPat u) else 0) =
    ∑ P ∈ pats with viewOf P ≠ 4294967296, H P := by
  rw [← sum_filter]
  --> ⊢ ∑ a ∈ range (16 * patCount) with selfView a = a, H (viewPat a) = ∑ P ∈ pats with viewOf P ≠ 4294967296, H P
  refine sum_nbij' viewPat viewOf ?_ ?_ ?_ ?_ fun _ _ => rfl <;> simp only [mem_filter, mem_range] <;> rintro a ⟨h, k⟩
  --> a : ℕ;  h : a < 16 * patCount;  k : selfView a = a
  --> ⊢ viewPat a ∈ pats ∧ viewOf (viewPat a) ≠ 4294967296
  exacts [⟨(viewPat_mem h).1, viewOf_ne h⟩, by simp only [viewOf_spec h k, selfView_eq, and_self], selfView_eq h ▸ k, (viewOf_spec h k).2.2]

theorem isLone_eq (h : Codes p q P) : isLone p q = if viewOf P = 4294967296 ∧ orbit P ≠ 0 then 1 else 0 := by
  have := isNodup_iff.2 (h.lists.sites ▸ P.2)
  --> this : isNodup p q = 1
  rw [isLone, orbit_eq h, h.nodeView]; /-> ⊢ (if orbit P ≠ 0 ∧ viewOf P = 4294967296 ∧ isNodup p q = 1 then 1 else 0) = … -/ exact if_congr (by omega) rfl rfl

theorem sum_loneWord (hu : u < 16 * patCount) (hd : d < 2) (F : (ℕ → ℕ) → ℕ → M) :
    ∑ i ∈ range (loneCount u d), F (loneCode · u d i) (loneWord u d i) = if selfView u = u then
      let P := tr d (viewPat u); ∑ t ∈ moves P, let T := tr d (mvPat P t); if viewOf T = 4294967296 ∧ orbit T ≠ 0 then
        F (code · T) (word d (revSlot (mask 0 P) (mvSlot P t)) (mvWt P t) 0 (viewPat u)) else 0 else 0 := by
  have C : Codes (viewLanes d u) (viewLanes (1 - d) u) (tr d (viewPat u)) := by interval_cases d; /-> hd : 0 < 2  ⊢ Codes (viewLanes 0 u) (viewLanes (1 - 0) u) (tr 0 (viewPat u)) -/ exacts [codes_view hu, (codes_view hu).swap]
  have hn := (@card_tr (viewPat u) d).symm; have hv : viewDeg u = _ := (nodeDeg_patWord hu).trans hn
  --> hn : #(viewPat u) = #(tr d (viewPat u));  hv : viewDeg u = #(tr d (viewPat u))
  generalize hQ : tr d (viewPat u) = P at *
  --> P : Finset Site;  hQ : tr d (viewPat u) = P;  C : Codes (viewLanes d u) (viewLanes (1 - d) u) P
  --> hn : #(viewPat u) = #P;  hv : viewDeg u = #P  ⊢ … = if selfView u = u then let P := P; … else 0
  have hP := C.mem
  --> hP : P ∈ pats
  let G (w) := F (moveCode · d (code 1 P) w) (loneLink u d (kind P) (code 1 P) w)
  trans if 143 < laneSum (viewLanes (1 - d) u) ∧ selfView u = u then bitSum (loneMask d (axisType u d) (axisCode 1 u d)) (G <| typeOther (kind P) ·) else 0
  --> ⊢ … = if 143 < laneSum (viewLanes (1 - d) u) ∧ selfView u = u then bitSum (loneMask d (axisType u d) (axisCode 1 u d)) fun x => G (typeOther (kind P) x) else 0
  · split_ifs with e
    --> e : 143 < laneSum (viewLanes (1 - d) u) ∧ selfView u = u
    --> ⊢ ∑ i ∈ range (loneCount u d), F (fun x => loneCode x u d i) (loneWord u d i) = bitSum (loneMask d (axisType u d) (axisCode 1 u d)) fun x => G (typeOther (kind P) x)
    · simp only [loneCount, loneCode, loneWord, loneSide, if_pos e, one_ne_zero, if_false, axisType, axisCode, C.sortCode, hv, G, kind, bitSum]
    --> e : ¬(143 < laneSum (viewLanes (1 - d) u) ∧ selfView u = u)
    --> ⊢ ∑ i ∈ range (loneCount u d), F (fun x => loneCode x u d i) (loneWord u d i) = 0
    · exact sum_eq_zero fun i hi => (notMem_empty _ (nthBit_mem (if_pos (if_neg e)) (mem_range.1 hi))).elim
  --> ⊢ (if 143 < laneSum (viewLanes (1 - d) u) ∧ selfView u = u then bitSum (loneMask d (axisType u d) (axisCode 1 u d)) fun x => G (typeOther (kind P) x) else 0) = …
  simp only [ axisType, axisCode, C.sortCode, hv, ← kind.eq_1, loneMask_eq, typeTab_head]
  rw [bitSum_sum fun t => by unfold isLone; /-> t : ℕ  ⊢ (long) -/ split_ifs <;> decide]
  by_cases e : selfView u = u <;> simp only [e, and_true, and_false, if_true, if_false]
  --> e : selfView u = u  ⊢ (long)
  rw [← sum_moves hP (F := fun _ => 0) (G := fun w => if 143 < laneSum (viewLanes (1 - d) u) then
    if (if d = 0 then isLone (w % 35184372088832) (code 1 P) else isLone (code 1 P) (w % 35184372088832)) = 1 then G w else 0 else 0)]
  · simp only [bitSum, sum_const_zero, zero_add, sum_ite_irrel]
  --> ⊢ ∀ t ∈ moves P, mvPat P t = P → 0 = if viewOf (tr d (mvPat P t)) = 4294967296 ∧ orbit (tr d (mvPat P t)) ≠ 0 then F (fun x => code x (tr d (mvPat P t))) … else 0
  · intro t _ k
    --> t : ℕ;  a✝ : t ∈ moves P;  k : mvPat P t = P
    rw [k, if_neg fun n => ?_]
    --> n : viewOf (tr d P) = 4294967296 ∧ orbit (tr d P) ≠ 0  ⊢ False
    rw [viewOf_tr hP, ← hQ, viewOf_tr (viewPat_mem hu).1] at n; /-> n : viewOf (viewPat u) = 4294967296 ∧ orbit (tr d (tr d (viewPat u))) ≠ 0 -/ exact viewOf_ne hu n.1
  intro t ht n
  --> t : ℕ;  ht : t < 44;  n : typeMove (kind P) t ≠ 0
  --> ⊢ (if 143 < laneSum (viewLanes (1 - d) u) then if (if d = 0 then isLone (typeMove (kind P) t % 35184372088832) (code 1 P) else isLone (code 1 P) (typeMove (kind P) t % 35184372088832)) = 1 then G (typeMove (kind P) t) else 0 else 0) = if t ∈ moves P then if viewOf (tr d (mvPat P t)) = 4294967296 ∧ orbit (tr d (mvPat P t)) ≠ 0 then F (fun x => code x (tr d (mvPat P t))) … else 0 else 0
  by_cases h : t ∈ moves P; swap
  --> h : t ∉ moves P
  · have a : isNodup (mvLanes P t) (code 1 P) ≠ 1 := fun k => h (mem_moves.2 ⟨ht, n, isNodup_iff.1 k⟩)
    have b : isNodup (code 1 P) (mvLanes P t) ≠ 1 := fun k => a (isNodup_iff.2 (by
      --> k : isNodup (code 1 P) (mvLanes P t) = 1  ⊢ (sites (lanes (mvLanes P t) (code 1 P))).Nodup
      rw [Lists.sites (z := lanes _ _) ((lists_toFinset (isNodup_iff.1 k)).map Prod.swap_injective rfl)]; /-> ⊢ (image Prod.swap (sites (lanes (code 1 P) (mvLanes P t))).toFinset).val.Nodup -/ exact nodup _))
    simp only [← mvLanes.eq_1, isLone, a, b, h, and_false, if_false, ite_self, zero_ne_one]
  --> h : t ∈ moves P
  have c := codes_mv hP h
  --> c : Codes (mvLanes P t) (code 1 P) (mvPat P t)
  simp only [← mvLanes.eq_1, codes_tr c isLone fun _ _ => isLone_eq, Nat.one_ne_zero.ite_eq_left_iff, h, true_and, ← ite_and]
  --> ⊢ (if 143 < laneSum (viewLanes (1 - d) u) ∧ … then G (typeMove (kind P) t) else 0) = if viewOf (tr d (mvPat P t)) = 4294967296 ∧ orbit (tr d (mvPat P t)) ≠ 0 then … else 0
  refine if_congr (and_iff_right_of_imp fun k => ?_) (congrArg₂ F (funext fun a => codes_tr c (sortCode a) fun _ _ h => h.sortCode) ?_) rfl
  --> k : viewOf (tr d (mvPat P t)) = 4294967296 ∧ orbit (tr d (mvPat P t)) ≠ 0
  --> ⊢ 143 < laneSum (viewLanes (1 - d) u)
  · have a := (laneSum_eq C.swap).trans (laneSum_eq (codes_code hP).swap).symm
    --> a : ↑(laneSum (viewLanes (1 - d) u)) = ↑(laneSum (code 1 P))
    rw [← codes_tr c nodeOrbit fun _ _ => orbit_eq] at k
    --> k : … ∧ (if d = 0 then nodeOrbit (mvLanes P t) (code 1 P) else nodeOrbit (code 1 P) (mvLanes P t)) ≠ 0
    refine not_le.1 fun n => k.2 ?_
    --> n : laneSum (viewLanes (1 - d) u) ≤ 143
    --> ⊢ (if d = 0 then nodeOrbit (mvLanes P t) (code 1 P) else nodeOrbit (code 1 P) (mvLanes P t)) = 0
    simp only [nodeOrbit, ← Int.natCast_inj.1 a, Nat.sub_eq_zero_of_le n, Nat.min_zero, mul_zero, zero_mul, ite_self]
  --> ⊢ loneLink u d (kind P) (code 1 P) (typeMove (kind P) t) = word d (revSlot (mask 0 P) (mvSlot P t)) (mvWt P t) 0 (viewPat u)
  have m (x : ℕ) : x % 2048 / 2 % 32 = x / 2 % 32 ∧ x % 2048 / 64 % 32 = x / 64 % 32 := by omega
  simp only [loneLink, word, revSlot, mvSlot, m, typeLen_kind hP, ← mvLanes.eq_1, c.nodeDeg, termWeight_eq, hv, hn, ← selfView_eq hu, e,
    ((typeMove_spec hP (fits_len 0 P) ht).2 n).2.2.2.2.1, mvWt, wcode, eq_comm (a := #P), Nat.reduceSub, mul_one]
  ring

theorem sum_lones (F : (ℕ → ℕ) → ℕ → M) :
    ∑ u ∈ range (16 * patCount), ∑ d ∈ range 2, ∑ i ∈ range (loneCount u d), F (loneCode · u d i) (loneWord u d i) =
      ∑ P ∈ pats, if viewOf P = 4294967296 ∧ orbit P ≠ 0 then ((linkWords (trueMode #P) P).map (F (code · P))).sum else 0 := by
  let E (d P Q s w) := if viewOf (tr d P) = 4294967296 ∧ orbit (tr d P) ≠ 0 then onWords (F (code · (tr d P))) d s w 0 (tr d Q) else 0
  trans ∑ d ∈ range 2, ∑ P ∈ pats, ∑ t ∈ moves P, E d P (mvPat P t) (mvSlot P t) (mvWt P t)
  --> ⊢ … = ∑ d ∈ range 2, ∑ P ∈ pats, ∑ t ∈ moves P, E d P (mvPat P t) (mvSlot P t) (mvWt P t)
  · refine sum_comm.trans (sum_congr rfl fun d hd => .symm ?_)
    --> d : ℕ;  hd : d ∈ range 2
    --> ⊢ … = ∑ x ∈ range (16 * patCount), ∑ i ∈ range (loneCount x d), F (fun x_1 => loneCode x_1 x d i) (loneWord x d i)
    rw [sum_moves_rev (E d), sum_tr d, ← sum_filter_of_ne (p := (viewOf · ≠ 4294967296)) fun P _ n e => n ?_, ← sum_listed]
    --> ⊢ (∑ u ∈ range (16 * patCount), if selfView u = u then ∑ t ∈ moves (tr d (viewPat u)), E d (mvPat (tr d (viewPat u)) t) (tr d (viewPat u)) (revSlot (mask 0 (tr d (viewPat u))) (mvSlot (tr d (viewPat u)) t)) (mvWt (tr d (viewPat u)) t) else 0) = …
    · refine sum_congr rfl fun u hu => ?_
      --> u : ℕ;  hu : u ∈ range (16 * patCount)
      --> ⊢ (if selfView u = u then … else 0) = ∑ i ∈ range (loneCount u d), F (fun x => loneCode x u d i) (loneWord u d i)
      rw [mem_range] at hu hd
      --> hd : d < 2;  hu : u < 16 * patCount
      simp only [sum_loneWord hu hd, E, tr_tr, onWords, viewOf_ne hu, if_false]
    --> P : Finset Site;  x✝ : P ∈ pats
    --> n : ∑ t ∈ moves (tr d P), E d (mvPat (tr d P) t) (tr d P) (revSlot (mask 0 (tr d P)) (mvSlot (tr d P) t)) (mvWt (tr d P) t) ≠ 0
    --> e : viewOf P = 4294967296
    --> ⊢ ∑ t ∈ moves (tr d P), E d (mvPat (tr d P) t) (tr d P) (revSlot (mask 0 (tr d P)) (mvSlot (tr d P) t)) (mvWt (tr d P) t) = 0
    · simp only [E, tr_tr, onWords, e, if_true, ite_self, sum_const_zero]
  --> ⊢ ∑ d ∈ range 2, ∑ P ∈ pats, ∑ t ∈ moves P, E d P (mvPat P t) (mvSlot P t) (mvWt P t) = …
  rw [sum_range_succ, sum_tr 1, sum_range_one, ← sum_add_distrib]
  --> ⊢ ∑ x ∈ pats, (∑ t ∈ moves x, E 0 x (mvPat x t) (mvSlot x t) (mvWt x t) + ∑ t ∈ moves (tr 1 x), E 1 (tr 1 x) (mvPat (tr 1 x) t) (mvSlot (tr 1 x) t) (mvWt (tr 1 x) t)) = …
  refine sum_congr rfl fun P hP => ?_
  --> P : Finset Site;  hP : P ∈ pats
  --> ⊢ ∑ t ∈ moves P, E 0 P (mvPat P t) (mvSlot P t) (mvWt P t) + ∑ t ∈ moves (tr 1 P), E 1 (tr 1 P) (mvPat (tr 1 P) t) (mvSlot (tr 1 P) t) (mvWt (tr 1 P) t) = …
  simp only [E, tr_tr, tr_zero, sum_linkWords hP, linkSum, sideSum]
  by_cases h : viewOf P = 4294967296 <;> by_cases k : orbit P = 0 <;> simp [onWords, h, k]

theorem sum_symm {H : Finset Site → ℝ} (hg : ∀ P ∈ pats, ∀ g, H (P.image (reflect g)) = H P) (hs : ∀ P, H (P.image Prod.swap) = H P) :
    ∑ P ∈ pats, H P = ∑ i ∈ range patCount, (patOrbit (4 * i) + patOrbit (4 * i + 1)) * H (viewPat (16 * i)) +
      ∑ P ∈ pats with viewOf P = 4294967296, orbit P * H P := by
  rw [← sum_filter_not_add_sum_filter pats (viewOf · = 4294967296), ← sum_listed]
  --> ⊢ (∑ u ∈ range (16 * patCount), if selfView u = u then H (viewPat u) else 0) + ∑ x ∈ pats with viewOf x = 4294967296, H x = …
  refine congrArg₂ _ ?_ ?_
  --> ⊢ (∑ u ∈ range (16 * patCount), if selfView u = u then H (viewPat u) else 0) = ∑ i ∈ range patCount, (↑(patOrbit (4 * i)) + ↑(patOrbit (4 * i + 1))) * H (viewPat (16 * i))
  · have (f : ℕ → ℝ) (n) : ∑ u ∈ range (16 * n), f u = ∑ i ∈ range n, ∑ g ∈ range (4 + 4 + 8), f (16 * i + g) := by
      induction n with
      --> ⊢ ∑ u ∈ range (16 * 0), f u = ∑ i ∈ range 0, ∑ g ∈ range (4 + 4 + 8), f (16 * i + g)
      | zero => rfl
      --> ih : ∑ u ∈ range (16 * n), f u = ∑ i ∈ range n, ∑ g ∈ range (4 + 4 + 8), f (16 * i + g)
      --> ⊢ ∑ u ∈ range (16 * (n + 1)), f u = ∑ i ∈ range (n + 1), ∑ g ∈ range (4 + 4 + 8), f (16 * i + g)
      | succ n ih => rw [Nat.mul_succ, sum_range_add, ih, sum_range_succ _ n]
    refine (this ..).trans (sum_congr rfl fun i hi => ?_)
    --> i : ℕ;  hi : i ∈ range patCount
    --> ⊢ (∑ g ∈ range (4 + 4 + 8), if selfView (16 * i + g) = 16 * i + g then H (viewPat (16 * i + g)) else 0) = …
    rw [mem_range] at hi
    --> hi : i < patCount
    rw [sum_range_add, add_eq_left.2 (sum_eq_zero fun g hg => if_neg fun e => ?_), patOrbit, patOrbit]
    --> ⊢ (∑ x ∈ range (4 + 4), if selfView (16 * i + x) = 16 * i + x then H (viewPat (16 * i + x)) else 0) = (↑(∑ g ∈ range 4, if selfView (4 * (4 * i) + g) = 4 * (4 * i) + g then 1 else 0) + ↑(∑ g ∈ range 4, if selfView (4 * (4 * i + 1) + g) = 4 * (4 * i + 1) + g then 1 else 0)) * H (viewPat (16 * i))
    · simp only [show ∀ g, 4 * (4 * i) + g = 16 * i + g ∧ 4 * (4 * i + 1) + g = 16 * i + (4 + g) by omega]
      --> ⊢ … = (↑(∑ x ∈ range 4, if selfView (16 * i + x) = 16 * i + x then 1 else 0) + ↑(∑ x ∈ range 4, if selfView (16 * i + (4 + x)) = 16 * i + (4 + x) then 1 else 0)) * H (viewPat (16 * i))
      rw [← Nat.cast_add, ← sum_range_add (fun g => if selfView (16 * i + g) = 16 * i + g then 1 else 0), Nat.cast_sum, sum_mul]
      --> ⊢ … = ∑ i_1 ∈ range (4 + 4), ↑(if selfView (16 * i + i_1) = 16 * i + i_1 then 1 else 0) * H (viewPat (16 * i))
      refine sum_congr rfl fun g h => ?_
      --> g : ℕ;  h : g ∈ range (4 + 4)
      --> ⊢ (if selfView (16 * i + g) = 16 * i + g then H (viewPat (16 * i + g)) else 0) = ↑(if selfView (16 * i + g) = 16 * i + g then 1 else 0) * H (viewPat (16 * i))
      rw [mem_range] at h
      --> h : g < 4 + 4
      rw [viewPat_eq, hg _ (viewPat_mem (by omega)).1]
      --> ⊢ (if selfView (16 * i + g) = 16 * i + g then H (viewPat (4 * ((16 * i + g) / 4))) else 0) = …
      obtain e | e : 4 * ((16 * i + g) / 4) = 16 * i ∨ 4 * ((16 * i + g) / 4) = twinView (16 * i) := by unfold twinView; /-> ⊢ 4 * ((16 * i + g) / 4) = 16 * i ∨ 4 * ((16 * i + g) / 4) = 16 * i - 16 * i % 8 + (4 - 16 * i / 4 % 2 * 4) + 16 * i / 2 % 2 + 2 * (16 * i % 2) -/ omega
      all_goals rw [e]; simp [viewPat_twin, hs]
    --> g : ℕ;  hg : g ∈ range 8;  e : selfView (16 * i + (4 + 4 + g)) = 16 * i + (4 + 4 + g)  ⊢ False
    · have h : 16 * i + (4 + 4 + g) < 16 * patCount := by rw [mem_range] at hg; /-> hg : g < 8 -/ omega
      have := (viewOf_spec (viewPat_mem h).1 (viewOf_ne h)).2.1
      --> this : viewOf (viewPat (16 * i + (4 + 4 + g))) % 16 < 8
      rw [← selfView_eq h, e] at this; rw [mem_range] at hg; /-> hg : g < 8;  this : (16 * i + (4 + 4 + g)) % 16 < 8 -/ omega
  --> ⊢ ∑ x ∈ pats with viewOf x = 4294967296, H x = ∑ P ∈ pats with viewOf P = 4294967296, ↑(orbit P) * H P
  rw [← sum_share (image (reflect 1)) (moment 0) H, ← sum_share (image (reflect 2)) (moment 1), ← sum_share (image Prod.swap) fun P => moment 0 P - moment 1 P]
  --> ⊢ ∑ a ∈ pats with viewOf a = 4294967296, H a * ↑(share (moment 0 a)) * ↑(share (moment 1 a)) * ↑(share (moment 0 a - moment 1 a)) = …
  · exact sum_congr rfl fun P hP => by rw [orbit, nodeOrbit_eq (codes_code (mem_filter.1 hP).1)]; push_cast; /-> P : Finset (ℤ × ℤ);  hP : P ∈ {P ∈ pats | viewOf P = 4294967296}  ⊢ H P * ↑(share (moment 0 P)) * ↑(share (moment 1 P)) * ↑(share (moment 0 P - moment 1 P)) = ↑(share (moment 0 P)) * ↑(share (moment 1 P)) * ↑(share (moment 0 P - moment 1 P)) * H P -/ ring
  --> ⊢ ∀ a ∈ {x ∈ pats | viewOf x = 4294967296}, image Prod.swap a ∈ {x ∈ pats | viewOf x = 4294967296} ∧ image Prod.swap (image Prod.swap a) = a ∧ moment 0 (image Prod.swap a) - moment 1 (image Prod.swap a) = -(moment 0 a - moment 1 a) ∧ H (image Prod.swap a) * ↑(share (moment 0 (image Prod.swap a))) * ↑(share (moment 1 (image Prod.swap a))) = H a * ↑(share (moment 0 a)) * ↑(share (moment 1 a))
  all_goals
    simp only [mem_filter]; rintro P ⟨h, e⟩
    simp only [swap_mem_pats h, reflect_mem_pats h, viewOf_swap h, viewOf_reflect h, e, swap_swap, image_image_invol fun _ => reflect_reflect,
      hs, hg P h, moment, coords_swap, coords_reflect]
    simp [mul_right_comm, Multiset.sum_map_neg']

end Node

variable [Checked]

theorem lone_spec (hu : u < 16 * patCount) (hd : d < 2) (hi : i < loneCount u d) :
    lonePat u d i ∈ pats ∧ viewOf (lonePat u d i) = 4294967296 ∧ (∀ a, loneCode a u d i = code a (lonePat u d i)) ∧
      loneWord u d i / 33554432 = u ∧ loneWord u d i ∈ linkWords (trueMode #(lonePat u d i)) (lonePat u d i) := by
  classical
  obtain ⟨P, hP, e, c, h⟩ : ∃ P ∈ pats, viewOf P = 4294967296 ∧ (∀ a, loneCode a u d i = code a P) ∧ loneWord u d i ∈ linkWords (trueMode #P) P := by
    have := (sum_lones fun c l => if ∃ P ∈ pats, viewOf P = 4294967296 ∧ (∀ a, c a = code a P) ∧ l ∈ linkWords (trueMode #P) P then 0 else (1 : ℕ)).trans
      (sum_eq_zero fun P hP => ite_eq_right_iff.2 fun h => List.sum_eq_zero (List.forall_mem_map.2 fun l hl => if_pos ⟨P, hP, h.1, fun _ => rfl, hl⟩))
    --> this : (∑ u ∈ range (16 * patCount), ∑ d ∈ range 2, ∑ i ∈ range (loneCount u d), if ∃ P ∈ pats, viewOf P = 4294967296 ∧ (∀ (a : ℕ), (fun x => loneCode x u d i) a = code a P) ∧ loneWord u d i ∈ linkWords (trueMode #P) P then 0 else 1) = 0
    simp only [sum_eq_zero_iff, mem_range, Nat.zero_ne_one.ite_eq_left_iff] at this
    --> this : ∀ i < 16 * patCount, ∀ i_1 < 2, ∀ i_2 < loneCount i i_1, ∃ P ∈ pats, viewOf P = 4294967296 ∧ (∀ (a : ℕ), loneCode a i i_1 i_2 = code a P) ∧ loneWord i i_1 i_2 ∈ linkWords (trueMode #P) P
    exact this u hu d hd i hi
  rw [lonePat, c, c, (codes_code hP).patOf]
  --> ⊢ P ∈ pats ∧ viewOf P = 4294967296 ∧ (∀ (a : ℕ), loneCode a u d i = code a P) ∧ loneWord u d i / 33554432 = u ∧ loneWord u d i ∈ linkWords (trueMode #P) P
  refine ⟨hP, e, c, ?_, h⟩
  --> ⊢ loneWord u d i / 33554432 = u
  refine Nat.zero_ne_one.ite_eq_left_iff.1 (sum_eq_zero_iff.1 ((sum_loneWord hu hd fun _ l => if l / 33554432 = u then 0 else 1).trans
    (ite_eq_right_iff.2 fun e => sum_eq_zero fun t ht => ite_eq_right_iff.2 fun _ => if_pos ?_)) i (mem_range.2 hi))
  --> e : selfView u = u;  t : ℕ;  ht : t ∈ moves (tr d (viewPat u))
  --> x✝ : viewOf (tr d (mvPat (tr d (viewPat u)) t)) = 4294967296 ∧ orbit (tr d (mvPat (tr d (viewPat u)) t)) ≠ 0
  --> ⊢ word d (revSlot (mask 0 (tr d (viewPat u))) (mvSlot (tr d (viewPat u)) t)) (mvWt (tr d (viewPat u)) t) 0 (viewPat u) / 33554432 = u
  have := mvWt_lt ht; have := (viewPat_mem hu).2
  --> this✝ : 0 < mvWt (tr d (viewPat u)) t ∧ mvWt (tr d (viewPat u)) t < 256;  this : #(viewPat u) ≤ 8
  rw [word, ← selfView_eq hu, e, revSlot]; /-> ⊢ (min (mvSlot (tr d (viewPat u)) t / 2 % 32) 1 - mask 0 (tr d (viewPat u)) / 2 ^ (mvSlot (tr d (viewPat u)) t / 2 % 32) % 2 + 2 * (mvSlot (tr d (viewPat u)) t / 64 % 32) + 64 * (mvSlot (tr d (viewPat u)) t / 2 % 32) + 2048 * d + 4096 * (2 * #(viewPat u) + 0) + 131072 * mvWt (tr d (viewPat u)) t + 33554432 * (u + 8 * 0)) / 33554432 = u -/ omega

theorem sum_lone {M : Type} [AddCommMonoid M] (F : ℕ → Finset Site → ℕ → M) (hF : ∀ m P l, orbit P = 0 → F m P l = 0) :
    ∑ P ∈ pats with viewOf P = 4294967296, ∑ m ∈ range 2, ((linkWords m P).map (F m P)).sum =
      ∑ u ∈ range (16 * patCount), ∑ d ∈ range 2, ∑ i ∈ range (loneCount u d),
        F (trueMode #(lonePat u d i)) (lonePat u d i) (loneWord u d i) := by
  simp only [lonePat]
  --> ⊢ … = ∑ u ∈ range (16 * patCount), ∑ d ∈ range 2, ∑ i ∈ range (loneCount u d), F (trueMode #(patOf (loneCode 0 u d i) (loneCode 1 u d i))) (patOf (loneCode 0 u d i) (loneCode 1 u d i)) (loneWord u d i)
  rw [sum_lones fun c => F (trueMode #(patOf (c 0) (c 1))) (patOf (c 0) (c 1)), sum_filter]
  --> ⊢ (∑ a ∈ pats, if viewOf a = 4294967296 then ∑ m ∈ range 2, (List.map (F m a) (linkWords m a)).sum else 0) = ∑ P ∈ pats, if viewOf P = 4294967296 ∧ orbit P ≠ 0 then (List.map (F (trueMode #(patOf ((fun x => code x P) 0) ((fun x => code x P) 1))) (patOf ((fun x => code x P) 0) ((fun x => code x P) 1))) (linkWords (trueMode #P) P)).sum else 0
  refine sum_congr rfl fun P hP => (ite_congr rfl (fun e => ?_) fun _ => rfl).trans (ite_and ..).symm
  --> P : Finset Site;  hP : P ∈ pats;  e : viewOf P = 4294967296
  --> ⊢ ∑ m ∈ range 2, (List.map (F m P) (linkWords m P)).sum = if orbit P ≠ 0 then … else 0
  by_cases h : orbit P = 0
  --> h : orbit P = 0
  · simp [h, fun m => funext (hF m P · h)]
  --> h : ¬orbit P = 0
  rw [if_pos h, sum_eq_single_of_mem _ (mem_range.2 (trueMode_lt #P)) fun m _ n => ?_, (codes_code hP).patOf]
  --> m : ℕ;  x✝ : m ∈ range 2;  n : m ≠ trueMode #P  ⊢ (List.map (F m P) (linkWords m P)).sum = 0
  simp only [sum_linkWords hP, linkSum, n, onWords, e, if_true, if_false, ite_self, add_zero]

theorem sum_orbits {G : Finset Site → ℝ} (hG : ∀ P ∈ pats, ∀ g, G (P.image (reflect g)) = G P) :
    2 * ∑ P ∈ pats, G P = ∑ i ∈ range patCount,
      (patOrbit (4 * i) + patOrbit (4 * i + 1)) * (G (viewPat (16 * i)) + G ((viewPat (16 * i)).image Prod.swap)) +
      ∑ P ∈ pats with viewOf P = 4294967296, orbit P * (G P + G (P.image Prod.swap)) := by
  rw [← sum_symm (H := fun P => G P + G (P.image Prod.swap)) (fun P hP g => ?_) fun P => by rw [swap_swap, add_comm], sum_add_distrib, two_mul]
  --> ⊢ ∑ P ∈ pats, G P + ∑ P ∈ pats, G P = ∑ x ∈ pats, G x + ∑ x ∈ pats, G (image Prod.swap x)
  · exact congrArg _ (sum_tr 1 G)
  --> P : Finset Site;  hP : P ∈ pats;  g : ℕ
  --> ⊢ G (image (reflect g) P) + G (image Prod.swap (image (reflect g) P)) = G P + G (image Prod.swap P)
  rw [hG P hP, ← hG _ (swap_mem_pats hP) (twinView g), image_image, image_image]
  --> ⊢ G P + G (image (Prod.swap ∘ reflect g) P) = G P + G (image (reflect (twinView g) ∘ Prod.swap) P)
  exact congrArg (_ + G ·) (image_congr fun a _ => by simp only [Function.comp, reflect, twinView_bits, Prod.swap])

end

end W
end

section -- W.Job
/-! # The bets on one node and its transpose -/

namespace W

open Finset Numerics Chance Route SD
open Edge (cutRank_eq)

noncomputable section

attribute [local irreducible] Nat.add Nat.sub Nat.mul

variable {P : Finset Site} {a b c f i j k l m n o t lo hi : ℕ} {x : ℝ}

def loneDue (m : ℕ) (P : Finset Site) (l : ℕ) : ℝ := ∑ a ∈ codes (mask 0 P), ∑ b ∈ codes (mask 1 P), ∑ k ∈ range 2,
  let env l := linkEnv l (mask 0 P) (mask 1 P) (4611686018427387904 / (linkWords m P).length) a b k; let c := cellCoef m P a b k ^ 2
  env l * (c / ((linkWords m P).map env).sum * (cellRate (2 * #P + m) (code 0 P) (code 1 P) a b * yield (2 * #P + m) (code 0 P) (code 1 P) a b k c))

namespace Job

variable (E : Job)

def cover (a n : ℕ) : Cover := E.block_cov (fun _ => 0) a n

def top (a b k : ℕ) : ℝ := E.cap a b (cutRank E.ox a) (cutRank E.oy b) k (E.bound (cutRank E.ox a) (cutRank E.oy b) k)

def chief (a b k : ℕ) : ℕ := let f := E.bound (cutRank E.ox a) (cutRank E.oy b) k; let c := if f = 0 then 0 else E.hint (cutRank E.ox a) (cutRank E.oy b) k f
  if c ≠ 0 ∧ c ≤ E.lkn ∧ (f * CellUnit (E.cls / 2)) ^ 2 ≤ E.env (c - 1) a b k then c else 0

def gain (a b k : ℕ) (x : ℝ) : ℝ := E.orbit * cellRate E.cls E.p E.q a b * yield E.cls E.p E.q a b k x

def outer (a b k : ℕ) : ℝ := if cutRank E.oy b < coverLine E.vx (cutRank E.ox a) then 0 else E.gain a b k (usedUp (E.env · a b k) (E.top a b k) (E.chief a b k) E.lkn)

structure Ok (P : Finset Site) (m : ℕ) : Prop where
  mem : P ∈ pats
  mode : m < 2
  eq : E.cls = 2 * #P + m ∧ E.p = code 0 P ∧ E.q = code 1 P
  listed : E.lone = 0 → E.job / 2 < patCount ∧ viewPat (16 * (E.job / 2)) = P ∧ E.rwbad = 0 ∧ E.rwdeg = E.cls / 2 ∧ E.xb ≠ 0 ∧ E.yb ≠ 0

theorem shares : ∑ k ∈ range E.lkn, E.share k ≤ 2 ^ 62 ∧ ∀ k < E.lkn, 0 < E.share k := by
  have : E.lkn ≤ 110 := @nodeCount_le E.mode E.p E.q
  by_cases h : E.lone = 0 <;> simp only [share, quota, live, h, if_true, if_false, ← mul_sum]
  --> h : E.lone = 0
  --> ⊢ (4611686018427387847 / ∑ x ∈ range E.lkn, E.root x) * ∑ x ∈ range E.lkn, E.root x ≤ 2 ^ 62 ∧ ∀ k < E.lkn, 0 < (4611686018427387847 / ∑ x ∈ range E.lkn, E.root x) * E.root k
  · refine ⟨(Nat.div_mul_le_self ..).trans (by simp), fun k hk => mul_pos (Nat.div_pos ?_ (sum_pos (fun _ _ => Nat.add_one_pos _) ⟨k, mem_range.2 hk⟩)) (Nat.add_one_pos _)⟩
    --> k : ℕ;  hk : k < E.lkn  ⊢ ∑ x ∈ range E.lkn, E.root x ≤ 4611686018427387847
    grw [sum_le_card_nsmul _ E.root (2 ^ 32) fun _ _ => by unfold root; omega, card_range, this] <;> simp
  --> h : ¬E.lone = 0
  --> ⊢ ∑ k ∈ range E.lkn, 4611686018427387904 / E.lkn ≤ 2 ^ 62 ∧ ∀ k < E.lkn, 0 < 4611686018427387904 / E.lkn
  · exact ⟨by simp [Nat.mul_div_le], fun k hk => Nat.div_pos (this.trans (by simp)) hk.pos⟩

theorem lone_eq (h : i < ordLen E.ox) : E.lone = 0 := by_contra fun e => by simp [ox, e, ordLen] at h

theorem fl_eq (h : ∀ i < n, ∀ j ≤ E.flc i / 281474976710656, let z := E.flc i + j
      z % 65536 = j ∧ z / 65536 % 65536 = i ∧ z / 4294967296 % 65536 = coverLine E.vx i ∧ z / 281474976710656 = E.flc i / 281474976710656)
    (hi : i < n) (hj : j ≤ E.flc i / 281474976710656) : E.fl (∑ k ∈ range i, (E.flc k / 281474976710656 + 1) + j) = E.flc i + j := by
  generalize e : _ + j = t
  --> t : ℕ;  e : ∑ k ∈ range i, (E.flc k / 281474976710656 + 1) + j = t  ⊢ E.fl t = E.flc i + j
  induction t generalizing i j with rw [fl]
  --> e : ∑ k ∈ range i, (E.flc k / 281474976710656 + 1) + j = 0
  --> ⊢ (if 0 = 0 then E.flc 0 else if (if 0 = 0 then 0 else E.fl (0 - 1)) % 65536 < (if 0 = 0 then 0 else E.fl (0 - 1)) / 281474976710656 then (if 0 = 0 then 0 else E.fl (0 - 1)) + 1 else E.flc ((if 0 = 0 then 0 else E.fl (0 - 1)) / 65536 % 65536 + 1)) = E.flc i + j
  | zero => cases i <;> simp [sum_range_succ] at e; /-> hi : 0 < n;  hj : j ≤ E.flc 0 / 281474976710656;  e : j = 0  ⊢ … = E.flc 0 + j -/ simp [e]
  | succ t ih =>
    --> ih : ∀ {i j : ℕ}, i < n → j ≤ E.flc i / 281474976710656 → ∑ k ∈ range i, (E.flc k / 281474976710656 + 1) + j = t → E.fl t = E.flc i + j
    --> e : ∑ k ∈ range i, (E.flc k / 281474976710656 + 1) + j = t + 1
    --> ⊢ (if t + 1 = 0 then E.flc 0 else if (if t + 1 = 0 then 0 else E.fl (t + 1 - 1)) % 65536 < (if t + 1 = 0 then 0 else E.fl (t + 1 - 1)) / 281474976710656 then (if t + 1 = 0 then 0 else E.fl (t + 1 - 1)) + 1 else E.flc ((if t + 1 = 0 then 0 else E.fl (t + 1 - 1)) / 65536 % 65536 + 1)) = E.flc i + j
    simp only [Nat.add_one_ne_zero, if_false, Nat.add_sub_cancel]
    --> ⊢ (if E.fl t % 65536 < E.fl t / 281474976710656 then E.fl t + 1 else E.flc (E.fl t / 65536 % 65536 + 1)) = E.flc i + j
    obtain _ | j := j
    --> hj : 0 ≤ E.flc i / 281474976710656;  e : ∑ k ∈ range i, (E.flc k / 281474976710656 + 1) + 0 = t + 1
    --> ⊢ … = E.flc i + 0
    · obtain _ | i := i
      --> hi : 0 < n;  hj : 0 ≤ E.flc 0 / 281474976710656
      --> e : ∑ k ∈ range 0, (E.flc k / 281474976710656 + 1) + 0 = t + 1  ⊢ … = E.flc 0 + 0
      · simp at e
      --> hi : i + 1 < n;  hj : 0 ≤ E.flc (i + 1) / 281474976710656
      --> e : ∑ k ∈ range (i + 1), (E.flc k / 281474976710656 + 1) + 0 = t + 1  ⊢ … = E.flc (i + 1) + 0
      rw [sum_range_succ] at e
      --> e : ∑ x ∈ range i, (E.flc x / 281474976710656 + 1) + (E.flc i / 281474976710656 + 1) + 0 = t + 1
      simp only [@ih i _ (by omega) le_rfl (by omega), h i (by omega) _ le_rfl, lt_irrefl, if_false, add_zero]
    --> hj : j + 1 ≤ E.flc i / 281474976710656
    --> e : ∑ k ∈ range i, (E.flc k / 281474976710656 + 1) + (j + 1) = t + 1  ⊢ … = E.flc i + (j + 1)
    simp only [@ih i j hi (by omega) (by omega), h i hi j (by omega), if_pos (Nat.lt_of_succ_le hj), add_assoc]

variable {E} [Checked]

theorem env_nonneg (a b k t : ℕ) : 0 ≤ E.env t a b k := ite_nonneg lineEnv_nonneg lineEnv_nonneg

theorem sum_codes_le {F : ℕ → ℝ} (e : sideMask (2 * o) = m) (h : ∀ a, ¬cutRank o a < ordLen o → F a ≤ 0) : ∑ a ∈ codes m, F a ≤ ∑ i ∈ range (ordLen o), F (sideCode (2 * o) i) := by
  rw [← sum_image (Set.LeftInvOn.injOn (f₁' := cutRank o) fun i h => (cutRank_eq (mem_range.1 h)).2 rfl)]
  --> ⊢ ∑ a ∈ codes m, F a ≤ ∑ x ∈ image (sideCode (2 * o)) (range (ordLen o)), F x
  refine sum_le_sum_of_subset_of_nonneg (N := ℝᵒᵈ) (image_subset_iff.2 fun i h => mem_codes.2 (e ▸ isCode_sideCode (by simpa using h))) fun a _ N => h a fun h => ?_
  --> a : ℕ;  x✝ : a ∈ codes m;  N : a ∉ image (sideCode (2 * o)) (range (ordLen o))
  --> h : cutRank o a < ordLen o  ⊢ False
  exact N (mem_image.2 ⟨_, mem_range.2 h, (cutRank_eq h).1 rfl⟩)

theorem sum_range_le {F : ℕ → ℝ} (e : m ≤ n) (h : ∀ i, m ≤ i → F i ≤ 0) : ∑ i ∈ range n, F i ≤ ∑ i ∈ range m, F i :=
  sum_le_sum_of_subset_of_nonneg (N := ℝᵒᵈ) (range_mono e) fun i _ e => h i (by simpa using e)

namespace Ok

variable (H : E.Ok P m)
include H

theorem facts : E.cls / 2 = #P ∧ E.cls < 20 ∧ E.mx = mask 0 P ∧ E.my = mask 1 P ∧ (List.range E.lkn).map E.lk = linkWords m P := by
  obtain ⟨h, _, _, p, q⟩ := And.intro H.1 (And.intro H.2 H.3)
  --> h : P ∈ pats;  left✝¹ : m < 2;  left✝ : E.cls = 2 * #P + m;  p : E.p = code 0 P;  q : E.q = code 1 P
  have := (mem_pats.1 h).2.1
  --> this : #P ≤ 9
  refine ⟨by omega, by omega, by rw [mx, kx, p, (axisKey_spec h).1], by rw [my, ky, q, (axisKey_spec h).1], ?_⟩
  --> ⊢ List.map E.lk (List.range E.lkn) = linkWords m P
  rw [linkWords, ← p, ← q, show m = E.mode by unfold Job.mode; /-> ⊢ m = E.cls % 2 -/ omega]
  --> ⊢ List.map E.lk (List.range E.lkn) = List.map (nodeLink E.mode E.p E.q) (List.range (nodeCount E.mode E.p E.q))
  rfl

theorem coef_eq (ha : a ∈ codes (mask 0 P)) (hb : b ∈ codes (mask 1 P)) (hk : k < 2) : E.coef a b k = cellCoef m P a b k := by
  rw [Job.coef, H.facts.2.2.1, H.facts.2.2.2.1]
  --> ⊢ (∑ k_1 ∈ range E.lkn, if E.lk k_1 / 2048 % 2 = 0 then linkCoef (E.lk k_1) k (mask 0 P) a b else linkCoef (E.lk k_1) (1 - k) (mask 1 P) b a) = cellCoef m P a b k
  exact sum_axisCoef H.1 H.facts.2.2.2.2 (mem_codes.1 ha) (mem_codes.1 hb) hk

theorem link (h : k < E.lkn) : OnLine (E.lk k) (if E.lk k / 2048 % 2 = 0 then E.mx else E.my) (if E.lk k / 2048 % 2 = 0 then E.my else E.mx) := by
  have := (inLink_of_mem H.1 (H.facts.2.2.2.2 ▸ List.mem_map_of_mem (List.mem_range.2 h))).onLine
  --> this : OnLine (E.lk k) (mask (E.lk k / 2048 % 2) P) (mask (1 - E.lk k / 2048 % 2) P)
  obtain e | e := (E.lk k / 2048).mod_two_eq_zero_or_one <;> simpa [e, H.facts] using this

theorem le_env : E.coef a b k ^ 2 ≤ ∑ t ∈ range E.lkn, E.env t a b k := by
  refine (sum_sq_le_sum_mul_sum_of_sq_le_mul (f := (E.share · / (2 ^ 62 : ℝ))) _ (fun _ _ => by positivity) (fun t _ => env_nonneg a b k t) fun t h => ?_).trans
    (mul_le_of_le_one_left (sum_nonneg fun _ _ => env_nonneg ..) ?_)
  --> t : ℕ;  h : t ∈ range E.lkn
  --> ⊢ (if E.lk t / 2048 % 2 = 0 then linkCoef (E.lk t) k E.mx a b else linkCoef (E.lk t) (1 - k) E.my b a) ^ 2 ≤ ↑(E.share t) / 2 ^ 62 * E.env t a b k
  · have L {k a b} := sq_le_lineEnv (k := k) (a := a) (b := b) (H.link (mem_range.1 h)) (E.shares.2 t (mem_range.1 h))
    --> L : ∀ {k a b : ℕ}, linkCoef (E.lk t) k (if E.lk t / 2048 % 2 = 0 then E.mx else E.my) a b ^ 2 ≤ ↑(E.share t) / 2 ^ 62 * lineEnv (E.lk t) k (if E.lk t / 2048 % 2 = 0 then E.mx else E.my) a b 0 (E.share t)
    unfold env
    --> ⊢ … ≤ ↑(E.share t) / 2 ^ 62 * if E.lk t / 2048 % 2 = 0 then lineEnv (E.lk t) k E.mx a b 0 (E.share t) else lineEnv (E.lk t) (1 - k) E.my b a 0 (E.share t)
    split_ifs at L ⊢ <;> exact L
  --> ⊢ ∑ i ∈ range E.lkn, ↑(E.share i) / 2 ^ 62 ≤ 1
  · rw [← sum_div, div_le_one (by simp)]; /-> ⊢ ∑ i ∈ range E.lkn, ↑(E.share i) ≤ 2 ^ 62 -/ exact_mod_cast E.shares.1

theorem shape : Shape E.vx E.vy E.ox E.oy := by
  unfold vx vy ox oy
  --> ⊢ Shape (if E.lone = 0 then CoverAt (2 * E.job) else 0) (if E.lone = 0 then CoverAt (2 * E.job + 1) else 0) (if E.lone = 0 then blockOrder (2 * E.job) else solOrders) (if E.lone = 0 then blockOrder (2 * E.job + 1) else solOrders)
  split_ifs with h
  --> h : E.lone = 0
  --> ⊢ Shape (CoverAt (2 * E.job)) (CoverAt (2 * E.job + 1)) (blockOrder (2 * E.job)) (blockOrder (2 * E.job + 1))
  exacts [Route.shape (H.listed h).1, by constructor <;> simp [coverLine, Ends, (CoverAt_ok 0 (by simpa using patCount_le.1)).2.2.1]]

theorem orders (h : E.lone = 0) : E.deg = #P ∧ sideMask (2 * E.ox) = mask 0 P ∧ sideMask (2 * E.oy) = mask 1 P := by
  obtain ⟨a, b, -⟩ := H.listed h
  --> a : E.job / 2 < patCount;  b : viewPat (16 * (E.job / 2)) = P
  obtain ⟨⟨-, x⟩, -, y⟩ := Batch.orders (E := E.batch) a b
  --> x : sideMask (2 * E.batch.ox) = mask 0 P;  y : sideMask (2 * E.batch.oy) = mask 1 P
  rw [ox, oy, if_pos h, if_pos h, deg, H.facts.1]
  --> ⊢ min (#P) 8 = #P ∧ sideMask (2 * blockOrder (2 * E.job)) = mask 0 P ∧ sideMask (2 * blockOrder (2 * E.job + 1)) = mask 1 P
  exact ⟨min_eq_left (b ▸ (viewPat_mem (by omega)).2), x, y⟩

theorem inner (hi : i < ordLen E.ox) (hj : j < ordLen E.oy) (hk : k < 2) :
    E.coef (sideCode (2 * E.ox) i) (sideCode (2 * E.oy) j) k = laneCoef m P k (sideWord (2 * E.ox) i) (sideWord (2 * E.oy) j) := by
  obtain ⟨-, x, y⟩ := H.orders (E.lone_eq hi)
  --> x : sideMask (2 * E.ox) = mask 0 P;  y : sideMask (2 * E.oy) = mask 1 P
  obtain ⟨a, b⟩ : i < ordLen (2 * E.ox / 2) ∧ j < ordLen (2 * E.oy / 2) := by simp [hi, hj]
  rw [H.coef_eq (mem_codes.2 (x ▸ isCode_sideCode a)) (mem_codes.2 (y ▸ isCode_sideCode b)) hk, cellCoef, ← x, ← y, decode_sideCode a, decode_sideCode b]

theorem batch (hi : i < ordLen E.ox) (hj : j < ordLen E.oy) (hk : k < 2) : let r := E.coef (sideCode (2 * E.ox) i) (sideCode (2 * E.oy) j) k; let u := CellUnit (E.cls / 2)
    (E.rwcell i j ≠ 0 → |Cover.mid (E.rwcell i j) k - 134217728 - r / u| ≤ (E.rwcell i j % 256 : ℕ)) ∧ (E.bound i j k ≠ 0 → |r| ≤ E.bound i j k * u) ∧
    ∀ f : ℕ, |r| ≤ f * u → E.cap (sideCode (2 * E.ox) i) (sideCode (2 * E.oy) j) i j k f ∈ Set.Icc (r ^ 2) ((f * u) ^ 2) := by
  intro r u
  --> r u : ℝ
  --> ⊢ (E.rwcell i j ≠ 0 → |↑(Cover.mid (E.rwcell i j) k) - 134217728 - r / u| ≤ ↑(E.rwcell i j % 256)) ∧ (E.bound i j k ≠ 0 → |r| ≤ ↑(E.bound i j k) * u) ∧ ∀ (f : ℕ), |r| ≤ ↑f * u → E.cap (sideCode (2 * E.ox) i) (sideCode (2 * E.oy) j) i j k f ∈ Set.Icc (r ^ 2) ((↑f * u) ^ 2)
  have h := E.lone_eq hi
  --> h : E.lone = 0
  obtain ⟨a, b, c, d, -⟩ := H.listed h
  --> a : E.job / 2 < patCount;  b : viewPat (16 * (E.job / 2)) = P;  c : E.rwbad = 0
  --> d : E.rwdeg = E.cls / 2
  have B : E.batch.Ok P m := ⟨a, b, by simp only [Job.batch, live, if_pos h, H.facts], c⟩
  obtain ⟨x, y⟩ : E.ox = E.batch.ox ∧ E.oy = E.batch.oy := ⟨if_pos h, if_pos h⟩
  have S := And.intro (B.cell (x ▸ hi) (y ▸ hj) hk rfl) (And.intro (B.bound (x ▸ hi) (y ▸ hj) hk) (B.fine (x ▸ hi) (y ▸ hj) hk))
  --> S : (E.batch.cell i j ≠ 0 → |↑(if k = 0 then E.batch.cell i j / 256 % 268435456 else E.batch.cell i j / 68719476736) - 134217728 - E.batch.coefAt i j k / CellUnit E.batch.deg| ≤ ↑(E.batch.cell i j % 256)) ∧ (E.batch.bound i j k ≠ 0 → |E.batch.coefAt i j k| ≤ ↑(E.batch.bound i j k) * CellUnit E.batch.deg) ∧ (E.batch.fine i j k ≠ 0 → |E.batch.coefAt i j k| ≤ ↑(E.batch.fine i j k) / 1024 * CellUnit E.batch.deg)
  rw [B.coefAt_eq (x ▸ hi) (y ▸ hj) hk, ← x, ← y, ← H.inner hi hj hk, show E.batch.deg = _ from d] at S
  --> S : (E.batch.cell i j ≠ 0 → |… - E.coef (sideCode (2 * E.ox) i) (sideCode (2 * E.oy) j) k / CellUnit (E.cls / 2)| ≤ ↑(E.batch.cell i j % 256)) ∧ (E.batch.bound i j k ≠ 0 → |E.coef (sideCode (2 * E.ox) i) (sideCode (2 * E.oy) j) k| ≤ ↑(E.batch.bound i j k) * CellUnit (E.cls / 2)) ∧ (E.batch.fine i j k ≠ 0 → |E.coef (sideCode (2 * E.ox) i) (sideCode (2 * E.oy) j) k| ≤ ↑(E.batch.fine i j k) / 1024 * CellUnit (E.cls / 2))
  rw [bound, if_pos ⟨hi, hj⟩]
  --> ⊢ … ∧ (E.batch.bound i j k ≠ 0 → |r| ≤ ↑(E.batch.bound i j k) * u) ∧ …
  refine ⟨S.1, S.2.1, fun f hf => iteInduction (motive := (· ^ 2 ∈ Set.Icc _ _)) (fun _ => ⟨le_rfl, sq_le_sq.2 (hf.trans (le_abs_self _))⟩) fun e => ?_⟩
  --> f : ℕ;  hf : |r| ≤ ↑f * u;  e : ¬(if f = 0 then 0 else min (1024 * f) (E.batch.fine i j k)) = 0
  --> ⊢ (↑(if f = 0 then 0 else min (1024 * f) (E.batch.fine i j k)) / 1024 * CellUnit E.deg) ^ 2 ∈ Set.Icc (r ^ 2) ((↑f * u) ^ 2)
  obtain ⟨e, n⟩ := ite_ne_left_iff.1 e
  --> e : ¬f = 0;  n : 0 ≠ min (1024 * f) (E.batch.fine i j k)
  have : 0 < u := CellUnit_pos
  rw [if_neg e, (H.orders h).1, ← H.facts.1, ← sq_abs, Nat.cast_min, ← min_div_div_right (by simp), min_mul_of_nonneg _ _ this.le, Nat.cast_mul, Nat.cast_ofNat, mul_div_cancel_left₀ _ (by simp)]
  --> ⊢ min (↑f * u) (↑(E.batch.fine i j k) / 1024 * u) ^ 2 ∈ Set.Icc (|r| ^ 2) ((↑f * u) ^ 2)
  constructor <;> gcongr ?_ ^ 2
  --> ⊢ |r| ≤ min (↑f * u) (↑(E.batch.fine i j k) / 1024 * u)
  exacts [le_min hf (S.2.2 fun e => n (by simp [e])), min_le_left ..]

theorem cap (hk : k < 2) (h : E.bound i j k ≠ 0) : i < ordLen E.ox ∧ j < ordLen E.oy ∧ let a := sideCode (2 * E.ox) i; let b := sideCode (2 * E.oy) j
    E.cap a b i j k (E.bound i j k) ∈ Set.Icc (E.coef a b k ^ 2) ((E.bound i j k * CellUnit (E.cls / 2)) ^ 2) :=
  have ⟨a, b⟩ := (ite_ne_right_iff.1 h).1; have B := (H.batch a b hk).2; ⟨a, b, B.2 _ (B.1 h)⟩

theorem le_top (hk : k < 2) : E.coef a b k ^ 2 ≤ E.top a b k := by
  by_cases h : E.bound (cutRank E.ox a) (cutRank E.oy b) k = 0
  --> h : E.bound (cutRank E.ox a) (cutRank E.oy b) k = 0
  · exact le_of_le_of_eq (by simp [Job.cap]) (congrArg (E.cap a b _ _ k) h.symm)
  --> h : ¬E.bound (cutRank E.ox a) (cutRank E.oy b) k = 0
  obtain ⟨x, y, h, -⟩ := H.cap hk h
  --> x : cutRank E.ox a < ordLen E.ox;  y : cutRank E.oy b < ordLen E.oy
  --> h : E.coef (sideCode (2 * E.ox) (cutRank E.ox a)) (sideCode (2 * E.oy) (cutRank E.oy b)) k ^ 2 ≤ E.cap (sideCode (2 * E.ox) (cutRank E.ox a)) (sideCode (2 * E.oy) (cutRank E.oy b)) (cutRank E.ox a) (cutRank E.oy b) k (E.bound (cutRank E.ox a) (cutRank E.oy b) k)
  rwa [(cutRank_eq x).1 rfl, (cutRank_eq y).1 rfl] at h

theorem chief (hk : k < 2) : E.chief a b k ≠ 0 → E.chief a b k ≤ E.lkn ∧ E.top a b k ≤ E.env (E.chief a b k - 1) a b k :=
  Edge.chief_spec (E := ⟨E.cls, 0, 0, 0, E.ox, E.oy, 0, 0, 0, 0, E.cap, 0, 0, 0, E.lkn, E.bound, E.hint, E.env, 0, 0, 0, 0⟩) fun b => (H.cap hk b).imp_right (.imp_right (·.2))

theorem priced : Priced E.cls E.p E.q E.orbit E.ox E.oy E.xb E.yb E.unitlog := by
  obtain ⟨c, l, -⟩ := H.facts
  --> c : E.cls / 2 = #P;  l : E.cls < 20
  refine ⟨H.3.2.1 ▸ H.3.2.2 ▸ leaves H.1 c, fun {i j f U z} hi hj hz => ?_⟩
  --> i j f U : ℕ;  z : ℝ;  hi : i < ordLen E.ox;  hj : j < ordLen E.oy
  --> hz : z ≤ (↑f * CellUnit (E.cls / 2)) ^ 2
  --> ⊢ ↑E.orbit * cellRate E.cls E.p E.q (sideCode (2 * E.ox) i) (sideCode (2 * E.oy) j) * z * ↑U ≤ ↑(f * f) * ex ↑(logUp U + E.unitlog + MapLog (E.xb + i) / 262144 + MapLog (E.yb + j) / 262144 - 6144)
  obtain ⟨-, -, -, -, a, b⟩ := H.listed (E.lone_eq hi)
  --> a : E.xb ≠ 0;  b : E.yb ≠ 0
  obtain ⟨d, -⟩ := H.orders (E.lone_eq hi)
  --> d : E.deg = #P
  have M {o i k} (h : i < ordLen o) (e : mapBase (20 * (2 * o) + E.cls) k ≠ 0) : MapLog (mapBase (20 * (2 * o) + E.cls) k + i) / 262144 = codeLog E.cls k (sideCode (2 * o) i) := by
    obtain ⟨rfl, e⟩ := ite_ne_right_iff.1 e
    --> e✝ : MapAt (20 * (2 * o) + E.cls) / 65536 ≠ 0
    --> e : mapBase (20 * (2 * o) + E.cls) (MapKey (20 * (2 * o) + E.cls)) ≠ 0
    --> ⊢ MapLog (mapBase (20 * (2 * o) + E.cls) (MapKey (20 * (2 * o) + E.cls)) + i) / 262144 = codeLog E.cls (MapKey (20 * (2 * o) + E.cls)) (sideCode (2 * o) i)
    rw [mapBase, if_pos rfl]
    --> ⊢ MapLog (MapAt (20 * (2 * o) + E.cls) / 65536 + i) / 262144 = …
    exact (IsMap.log ⟨⟨rfl, l, by simpa using lt_solOrders h⟩, by omega⟩ (by simpa)).1
  have u := (le_div_iff₀ (ex_pos _)).2 (UnitLog_ok E.deg (by simp [deg]))
  --> u : betSize * CellUnit E.deg ^ 2 ≤ ExpTab (UnitLog E.deg) / ex ↑2048
  have := bet_ok.1
  --> this : 0 < betSize
  have := @cellRate_pos _ (sideCode (2 * E.ox) i) (sideCode (2 * E.oy) j) E.p E.q E.cls
  --> this : 0 < cellRate E.cls E.p E.q (sideCode (2 * E.ox) i) (sideCode (2 * E.oy) j)
  grw [hz, cellRate_le, le_logUp U, ← sub_le_cast_sub, xb, yb, M hi a, M hj b, c, ← d, mul_pow, (le_div_iff₀' ‹0 < betSize›).2 u]
  --> ⊢ betSize * ex (↑(OrbitLog E.orbit) + (↑(codeLog E.cls (axisKey E.p) (sideCode (2 * E.ox) i)) + ↑(codeLog E.cls (axisKey E.q) (sideCode (2 * E.oy) j))) - 4096) * (↑f ^ 2 * (ExpTab (UnitLog E.deg) / ex ↑2048 / betSize)) * ex ↑(logUp U) ≤ ↑(f * f) * ex (↑(logUp U + E.unitlog + codeLog E.cls E.kx (sideCode (2 * E.ox) i) + codeLog E.cls E.ky (sideCode (2 * E.oy) j)) - ↑6144)
  push_cast [unitlog, kx, ky, show (6144 : ℝ) = 4096 + 2048 by norm_num, ex_sub, ex_add]
  --> ⊢ betSize * (ex ↑(OrbitLog E.orbit) * (ex … * ex …) / ex 4096) * (↑f ^ 2 * (ex ↑(UnitLog E.deg) / ex 2048 / betSize)) * ex ↑(logUp U) ≤ ↑f * ↑f * (ex ↑(logUp U) * (ex ↑(OrbitLog E.orbit) * ex ↑(UnitLog E.deg)) * ex ↑(codeLog E.cls (axisKey E.p) (sideCode (2 * E.ox) i)) * ex ↑(codeLog E.cls (axisKey E.q) (sideCode (2 * E.oy) j)) / (ex 4096 * ex 2048))
  exact le_of_eq (by field)

theorem serves (h : k < E.lkn) (hk : lo ≤ k ∧ k < hi) : let w := fine (E.total k); Serves (E.link · (E.lk k) lo hi (E.share k) w) (w / E.share k)
    (∑ a ∈ codes E.mx, ∑ b ∈ codes E.my, ∑ c ∈ range 2, E.env k a b c * (portion (E.env · a b c) (E.top a b c) (E.chief a b c) lo hi * E.outer a b c)) := by
  have u : 0 < E.share k ∧ E.share k < 2 ^ 63 := ⟨E.shares.2 k h, ((single_le_sum (by simp) (mem_range.2 h)).trans E.shares.1).trans_lt (by simp)⟩
  obtain ⟨-, c, x, y, -⟩ := H.facts
  --> c : E.cls < 20;  x : E.mx = mask 0 P;  y : E.my = mask 1 P
  have n := (mem_pats.1 H.1).2.1
  --> n : #P ≤ 9
  have K (d) : axisKey (code d P) < 2 ^ 24 := by have := (axisKey_spec (n := d) H.1).2; /-> this : axisKey (code d P) / 1048576 ≤ #P -/ omega
  have := Edge.serves (E := ⟨E.cls, E.p, E.q, E.orbit, E.ox, E.oy, E.vx, E.xb, E.yb, E.unitlog, E.cap, E.kx, E.ky, E.vy, E.lkn, E.bound, E.hint, E.env, E.lk k, lo, hi, E.share k⟩) (n := E.total k)
    (fun b => ⟨H.priced, sq_nonneg _, H.shape, ⟨rfl, rfl⟩, ⟨c, show ite _ E.kx E.ky < _ by split <;> simp only [kx, ky, H.3, K]⟩,
    Edge.mask_eq _ ▸ show IsMask (ite _ E.mx E.my) by split <;> simp only [x, y, isMask_mask n], by rw [Edge.mask_eq]; /-> b : { cls := E.cls, p := E.p, q := E.q, orbit := E.orbit, ox := E.ox, oy := E.oy, vx := E.vx, xb := E.xb, yb := E.yb, unitlog := E.unitlog, cap := E.cap, kx := E.kx, ky := E.ky, vy := E.vy, lkn := E.lkn, bound := E.bound, hint := E.hint, env := E.env, l := E.lk k, lo := lo, hi := hi, unit := E.share k }.bad = 0  ⊢ (long) -/ exact H.link h,
    u, fun a b => (H.cap a b).imp_right (.imp_right (·.2)), env_nonneg, show ∃ t < hi - lo, E.env (lo + t) = E.env k from ⟨k - lo, by omega, by simp [hk]⟩, b⟩) u
    (by simp only [total, Edge.along, Edge.across, Edge.v, Edge.order, Edge.other, Edge.ax]; congr)
  simp -implicitDefEqProofs -dsimp only [Job.link.eq_1, link_edg.eq_1]
  exact this

section

variable (h : E.lone = 0)
include h

theorem cover (a n : ℕ) : (E.cover a n).Ok := by
  obtain ⟨θ, -, φ, -⟩ := bet_ok
  --> θ : 0 < betSize;  φ : 0 < betFine
  obtain ⟨x, y⟩ := DotLog_ok E.deg (by simp [deg])
  --> x : 9223372036854775808 * (betSize * UnitOf (2 * E.deg) * CellUnit E.deg) ≤ ExpTab (DotLog E.deg)
  --> y : 9223372036854775808 * (betSize * UnitOf (2 * E.deg) ^ 2 / (4 * betFine)) ≤ ExpTab (SquareLog E.deg)
  have s : |BetSigned| = betSize := by unfold BetSigned; /-> ⊢ |if lowerSide = 0 then betSize else -betSize| = betSize -/ split <;> simp [θ.le]
  have u := @CellUnit_pos E.deg
  --> u : 0 < CellUnit E.deg
  have v := @UnitOf_pos (2 * E.deg)
  --> v : 0 < UnitOf (2 * E.deg)
  have o : E.orbit ≤ ex (OrbitLog E.orbit) := le_OrbitLog _
  push_cast at x y
  --> x : 9223372036854775808 * (betSize * UnitOf (2 * E.deg) * CellUnit E.deg) ≤ ex ↑(DotLog E.deg)
  --> y : 9223372036854775808 * (betSize * UnitOf (2 * E.deg) ^ 2 / (4 * betFine)) ≤ ex ↑(SquareLog E.deg)
  refine ⟨H.priced, rfl, ?_, fun f r => ?_, fun {i j k} l hk e => ?_, CellUnit_pos⟩
  --> ⊢ 2 ^ 63 * |(E.cover a n).dotunit| ≤ ex ↑(E.cover a n).dotlog
  · simp only [Job.cover, block_cov, dotunit, dotlog, Nat.cast_add, ex_add, abs_mul, s, abs_of_pos u, abs_of_pos v, Nat.abs_cast]
    --> ⊢ 2 ^ 63 * (betSize * ↑E.orbit * UnitOf (2 * E.deg) * CellUnit E.deg) ≤ ex ↑(OrbitLog E.orbit) * ex ↑(DotLog E.deg)
    grw [← x, ← o]
    --> ⊢ … ≤ ↑E.orbit * (9223372036854775808 * (betSize * UnitOf (2 * E.deg) * CellUnit E.deg))
    exact le_of_eq (by ring1)
  --> f r : ℝ  ⊢ 2 ^ 63 * (E.cover a n).term f r ≤ f ^ 2 * ex ↑(E.cover a n).squarelog
  · simp only [Cover.term, Job.cover, block_cov, dotunit, squarelog, Nat.cast_add, ex_add, H.facts.1.trans (H.orders h).1.symm]
    --> ⊢ 2 ^ 63 * (BetSigned * ↑E.orbit * UnitOf (2 * E.deg) * CellUnit E.deg * (f * r / CellUnit E.deg) - ↑E.orbit * (betSize * betFine * r ^ 2)) ≤ f ^ 2 * (ex ↑(OrbitLog E.orbit) * ex ↑(SquareLog E.deg))
    grw [← y, ← o, ← sub_nonneg, show (0 : ℝ) ≤ 2 ^ 63 * E.orbit * (BetSigned * UnitOf (2 * E.deg) * f - 2 * betSize * betFine * r) ^ 2 / (4 * betSize * betFine) by positivity]
    --> ⊢ 2 ^ 63 * ↑E.orbit * (BetSigned * UnitOf (2 * E.deg) * f - 2 * betSize * betFine * r) ^ 2 / (4 * betSize * betFine) ≤ f ^ 2 * (↑E.orbit * (9223372036854775808 * (betSize * UnitOf (2 * E.deg) ^ 2 / (4 * betFine)))) - …
    unfold BetSigned
    --> ⊢ 2 ^ 63 * ↑E.orbit * ((if lowerSide = 0 then betSize else -betSize) * UnitOf (2 * E.deg) * f - 2 * betSize * betFine * r) ^ 2 / (4 * betSize * betFine) ≤ … - 2 ^ 63 * ((if lowerSide = 0 then betSize else -betSize) * ↑E.orbit * UnitOf (2 * E.deg) * CellUnit E.deg * (f * r / CellUnit E.deg) - …)
    split <;> exact le_of_eq (by field)
  --> i j k : ℕ;  l : j < coverLine (E.cover a n).vx i;  hk : k < 2;  e : (E.cover a n).rwcell i j ≠ 0
  --> ⊢ (long)
  obtain ⟨a, b⟩ := H.shape.lt l
  --> l : j < coverLine (E.cover a✝ n).vx i;  e : (E.cover a✝ n).rwcell i j ≠ 0;  a : i < ordLen E.ox
  --> b : j < ordLen E.oy  ⊢ (long)
  exact ⟨a, b, (H.batch a b hk).imp (· e) (·.2)⟩

theorem blocks : Wins (fun d => ∏ k ∈ range ((E.fln + 127) / 128), E.block (part d k) (128 * k) (min 128 (E.fln - 128 * k)))
    (∑ i ∈ range (ordLen E.ox), ∑ j ∈ range (ordLen E.oy), (E.cover 0 0).due i j) := by
  obtain ⟨b, -⟩ := H.listed h
  --> b : E.job / 2 < patCount
  have t : E.home < 4 * patCount := by unfold home; /-> ⊢ E.job / 2 * 4 < 4 * patCount -/ omega
  have x := (lines_le t).1
  --> x : lines E.home ≤ ordLen (blockOrder E.home)
  have y := (lines_le (twin_lt t)).1
  --> y : lines (twin E.home) ≤ ordLen (blockOrder (twin E.home))
  obtain ⟨p, q⟩ : blockOrder E.home = E.ox ∧ blockOrder (twin E.home) = E.oy := by
    simp (disch := omega) only [ox, oy, if_pos h, home, twin, blockOrder_eq]
    --> ⊢ solOrder (2 * (E.job / 2 * 4 / 4) + E.job / 2 * 4 % 2) = solOrder (2 * (2 * E.job / 4) + 2 * E.job % 2) ∧ solOrder (2 * ((E.job / 2 * 4 + 1 - E.job / 2 * 4 % 2 * 2) / 4) + (E.job / 2 * 4 + 1 - E.job / 2 * 4 % 2 * 2) % 2) = solOrder (2 * ((2 * E.job + 1) / 4) + (2 * E.job + 1) % 2)
    exact ⟨congrArg _ (by omega), congrArg _ (by omega)⟩
  rw [p] at x
  --> x : lines E.home ≤ ordLen E.ox
  rw [q] at y
  --> y : lines (twin E.home) ≤ ordLen E.oy
  obtain ⟨u, v, w, -⟩ := H.shape
  --> u : E.vx % 65536 ≤ ordLen E.ox;  v : E.vy % 65536 ≤ ordLen E.oy
  --> w : ∀ (i : ℕ), coverLine E.vx i ≤ E.vy % 65536;  ends✝ : Ends E.vx ∧ Ends E.vy
  have L (i) := And.intro (w i) (lineLen_le (i := i) t)
  --> L : ∀ (i : ℕ), coverLine E.vx i ≤ E.vy % 65536 ∧ lineLen E.home i ≤ lines (twin E.home)
  have M : E.flm = if ordLen E.oy ≠ 0 then max (E.vx % 65536) (lines E.home) else 0 := rfl
  unfold lines at *
  --> x : SheetAt E.home % 65536 ≤ ordLen E.ox;  y : SheetAt (twin E.home) % 65536 ≤ ordLen E.oy
  --> L : ∀ (i : ℕ), coverLine E.vx i ≤ E.vy % 65536 ∧ lineLen E.home i ≤ SheetAt (twin E.home) % 65536
  --> M : E.flm = if ordLen E.oy ≠ 0 then max (E.vx % 65536) (SheetAt E.home % 65536) else 0
  have F (i) (h : i < E.flm) : i < 65536 ∧ coverLine E.vx i < 65536 ∧ ∃ n < 65536, n < ordLen E.oy ∧ max (coverLine E.vx i) (lineLen E.home i) - 1 = n ∧
      E.flc i = 65536 * i + 4294967296 * coverLine E.vx i + 281474976710656 * n := by
    have := L i
    --> this : coverLine E.vx i ≤ E.vy % 65536 ∧ lineLen E.home i ≤ SheetAt (twin E.home) % 65536
    split at M <;> [exact ⟨by omega, by omega, _, by omega, by omega, rfl, rfl⟩; omega]
  have K (i) (hi : i < E.flm) (j) (hj : j ≤ E.flc i / 281474976710656) : let z := E.flc i + j
      z % 65536 = j ∧ z / 65536 % 65536 = i ∧ z / 4294967296 % 65536 = coverLine E.vx i ∧ z / 281474976710656 = E.flc i / 281474976710656 := by
    obtain ⟨a, b, n, c, -, -, e⟩ := F i hi
    --> a : i < 65536;  b : coverLine E.vx i < 65536;  n : ℕ;  c : n < 65536
    --> e : E.flc i = 65536 * i + 4294967296 * coverLine E.vx i + 281474976710656 * n
    clear * - a b c e hj
    rw [show E.flc i / _ = n by omega] at hj ⊢
    --> hj : j ≤ n
    --> ⊢ let z := E.flc i + j; z % 65536 = j ∧ z / 65536 % 65536 = i ∧ … ∧ z / 281474976710656 = n
    simp only [show E.flc i + j = j + 65536 * (i + 65536 * (coverLine E.vx i + 65536 * n)) by omega, ← Nat.div_div_eq_div_mul _ 65536 65536,
      ← Nat.div_div_eq_div_mul _ 65536 4294967296, Chart.unpack (hj.trans_lt c), Chart.unpack a, Chart.unpack b, and_self]
  replace K {i j} (hi) (hj) := And.intro (E.fl_eq K hi (Nat.le_of_lt_add_one hj)) (K i hi j (Nat.le_of_lt_add_one hj))
  --> K : ∀ {i j : ℕ}, i < E.flm → j < E.flc i / 281474976710656 + 1 → E.fl (∑ k ∈ range i, (E.flc k / 281474976710656 + 1) + j) = E.flc i + j ∧ …
  obtain ⟨A, B⟩ := ragged (n := E.flm) (∑ k ∈ range ·, (E.flc k / 281474976710656 + 1)) fun i _ => sum_range_succ _ i
  --> A : ∀ k < ∑ k ∈ range E.flm, (E.flc k / 281474976710656 + 1) - ∑ k ∈ range 0, (E.flc k / 281474976710656 + 1), ∃ i < E.flm, ∃ h < E.flc i / 281474976710656 + 1, ∑ k ∈ range 0, (E.flc k / 281474976710656 + 1) + k = ∑ k ∈ range i, (E.flc k / 281474976710656 + 1) + h
  --> B : ∀ (F : ℕ → ℝ), ∑ k ∈ range (∑ k ∈ range E.flm, (E.flc k / 281474976710656 + 1) - ∑ k ∈ range 0, (E.flc k / 281474976710656 + 1)), F (∑ k ∈ range 0, (E.flc k / 281474976710656 + 1) + k) = ∑ i ∈ range E.flm, ∑ h ∈ range (E.flc i / 281474976710656 + 1), F (∑ k ∈ range i, (E.flc k / 281474976710656 + 1) + h)
  simp only [sum_range_zero, zero_add, Nat.sub_zero, ← fln.eq_1] at A B
  --> A : ∀ k < E.fln, ∃ i < E.flm, ∃ h < E.flc i / 281474976710656 + 1, k = …
  --> B : ∀ (F : ℕ → ℝ), ∑ x ∈ range E.fln, F x = …
  refine (Wins.prod fun k _ => (H.cover h (128 * k) (min 128 (E.fln - 128 * k))).wins fun t (_ : t < min ..) => ?_).of_le ?_
  --> k : ℕ;  x✝¹ : k < (E.fln + 127) / 128;  t : ℕ;  x✝ : t < min 128 (E.fln - 128 * k)
  --> ⊢ (E.cover (128 * k) (min 128 (E.fln - 128 * k))).fl ((E.cover (128 * k) (min 128 (E.fln - 128 * k))).base + t) / 4294967296 % 65536 = coverLine (E.cover (128 * k) (min 128 (E.fln - 128 * k))).vx ((E.cover (128 * k) (min 128 (E.fln - 128 * k))).fl ((E.cover (128 * k) (min 128 (E.fln - 128 * k))).base + t) / 65536 % 65536)
  · obtain ⟨i, hi, j, hj, e⟩ := A (128 * k + t) (by omega)
    --> i : ℕ;  hi : i < E.flm;  j : ℕ;  hj : j < E.flc i / 281474976710656 + 1
    --> e : 128 * k + t = ∑ k ∈ range i, (E.flc k / 281474976710656 + 1) + j
    simp only [Job.cover, block_cov, e, K hi hj]
  refine le_of_le_of_eq ?_ (Bulk.sum_chunks (k := 128) (fun t => (E.cover 0 0).due (E.fl t / 65536 % 65536) (E.fl t % 65536)) (by omega)).symm
  --> ⊢ ∑ i ∈ range (ordLen E.ox), … ≤ ∑ j ∈ range E.fln, (E.cover 0 0).due (E.fl j / 65536 % 65536) (E.fl j % 65536)
  have Z {i j} (a : ¬j < coverLine E.vx i) (b : ¬j < lineLen E.home i) : (E.cover 0 0).due i j ≤ 0 :=
    add_nonpos (sum_nonpos fun k hk => by simp [Cover.gain, (if_neg a).mp ((H.cover h 0 0).top (mem_range.1 hk))]) <| sum_nonpos fun k _ => by
      --> i j : ℕ;  a : ¬j < coverLine E.vx i;  b : ¬j < lineLen E.home i;  k : ℕ;  x✝ : k ∈ range 2
      --> ⊢ (E.cover 0 0).term (cellReal (sheet (E.cover 0 0).home i j) k) ((E.cover 0 0).real i j k) ≤ 0
      simp [Cover.term, not_imp_comm.1 (lt_lineLen (b := (E.cover 0 0).home)) b, Cover.fine_nonneg]
  rw [B]
  --> ⊢ … ≤ ∑ i ∈ range E.flm, ∑ h ∈ range (E.flc i / 281474976710656 + 1), (E.cover 0 0).due (E.fl (∑ k ∈ range i, (E.flc k / 281474976710656 + 1) + h) / 65536 % 65536) (E.fl (∑ k ∈ range i, (E.flc k / 281474976710656 + 1) + h) % 65536)
  refine (sum_range_le (by split at M <;> omega) fun i _ => sum_nonpos fun j hj => ?_).trans (sum_le_sum fun i hi => ?_)
  --> i : ℕ;  x✝ : E.flm ≤ i;  j : ℕ;  hj : j ∈ range (ordLen E.oy)  ⊢ (E.cover 0 0).due i j ≤ 0
  · rw [if_pos (mem_range.1 hj).ne_zero] at M
    --> M : E.flm = max (E.vx % 65536) (SheetAt E.home % 65536)
    exact Z (mt lt_of_cover (by omega)) (mt lt_lines (by unfold lines; /-> ⊢ ¬i < SheetAt E.home % 65536 -/ omega))
  --> i : ℕ;  hi : i ∈ range E.flm  ⊢ ∑ i_1 ∈ range (ordLen E.oy), (E.cover 0 0).due i i_1 ≤ …
  obtain ⟨_, _, n, -, _, _, _⟩ := F i (mem_range.1 hi)
  --> left✝³ : i < 65536;  left✝² : coverLine E.vx i < 65536;  n : ℕ;  left✝¹ : n < ordLen E.oy
  --> left✝ : max (coverLine E.vx i) (lineLen E.home i) - 1 = n
  --> right✝ : E.flc i = 65536 * i + 4294967296 * coverLine E.vx i + 281474976710656 * n
  refine (sum_range_le (by omega) fun j _ => Z (by omega) (by omega)).trans (sum_le_sum fun j hj => ?_)
  --> j : ℕ;  hj : j ∈ range (E.flc i / 281474976710656 + 1)
  --> ⊢ (E.cover 0 0).due i j ≤ (E.cover 0 0).due (E.fl (… + j) / 65536 % 65536) (E.fl (… + j) % 65536)
  simp only [K (mem_range.1 hi) (mem_range.1 hj), le_rfl]

theorem links : Wins (fun d => ∏ k ∈ range E.lkn, if randint d k (E.share k) < fine (E.total k) then E.link (part d k) (E.lk k) k (k + 1) (E.share k) (fine (E.total k)) else 1)
    (∑ a ∈ codes (mask 0 P), ∑ b ∈ codes (mask 1 P), ∑ k ∈ range 2, usedUp (E.env · a b k) (E.top a b k) (E.chief a b k) E.lkn * E.outer a b k) := by
  refine (Wins.slots fun k h => (H.serves h ⟨le_rfl, k.lt_add_one⟩).play (E.shares.2 k h) k).of_le ?_
  --> ⊢ ∑ a ∈ codes (mask 0 P), … ≤ ∑ i ∈ range E.lkn, ∑ a ∈ codes E.mx, ∑ b ∈ codes E.my, ∑ c ∈ range 2, E.env i a b c * (portion (fun x => E.env x a b c) (E.top a b c) (E.chief a b c) i (i + 1) * E.outer a b c)
  simp only [sum_comm (s := range E.lkn), H.facts]
  --> ⊢ … ≤ ∑ x ∈ codes (mask 0 P), ∑ x_1 ∈ codes (mask 1 P), ∑ y ∈ range 2, ∑ x_2 ∈ range E.lkn, E.env x_2 x x_1 y * (portion (fun x_3 => E.env x_3 x x_1 y) (E.top x x_1 y) (E.chief x x_1 y) x_2 (x_2 + 1) * E.outer x x_1 y)
  refine sum_le_sum fun a _ => sum_le_sum fun b _ => sum_le_sum fun c h => ?_
  --> a : ℕ;  x✝¹ : a ∈ codes (mask 0 P);  b : ℕ;  x✝ : b ∈ codes (mask 1 P);  c : ℕ;  h : c ∈ range 2
  --> ⊢ usedUp (fun x => E.env x a b c) (E.top a b c) (E.chief a b c) E.lkn * E.outer a b c ≤ ∑ x ∈ range E.lkn, E.env x a b c * (portion (fun x => E.env x a b c) (E.top a b c) (E.chief a b c) x (x + 1) * E.outer a b c)
  have t : 0 ≤ E.top a b c := sq_nonneg _
  have e (k) := (portion_spec (E.env_nonneg a b c) (Nat.le_add_right k 1) t fun e => (H.chief (mem_range.1 h) e).2).2
  --> e : ∀ (k : ℕ), (∑ k_1 ∈ range (k + 1 - k), E.env (k + k_1) a b c) * portion (fun k => E.env k a b c) (E.top a b c) (E.chief a b c) k (k + 1) = usedUp (fun k => E.env k a b c) (E.top a b c) (E.chief a b c) (k + 1) - usedUp (fun k => E.env k a b c) (E.top a b c) (E.chief a b c) k
  simp only [Nat.add_sub_cancel_left, sum_range_one, add_zero] at e
  --> e : ∀ (k : ℕ), E.env k a b c * … = …
  simp only [← mul_assoc, e, ← sum_mul, sum_range_sub]
  --> ⊢ … ≤ (usedUp (fun x => E.env x a b c) (E.top a b c) (E.chief a b c) E.lkn - usedUp (fun x => E.env x a b c) (E.top a b c) (E.chief a b c) 0) * E.outer a b c
  rw [show usedUp _ _ _ 0 = 0 by simp +contextual [usedUp, t], sub_zero]

theorem le_due (Y : Yields m P x) : E.orbit * (betSize * x + BetSigned * (patDot m P + patDot m (P.image Prod.swap))) ≤
    ∑ i ∈ range (ordLen E.ox), ∑ j ∈ range (ordLen E.oy), (E.cover 0 0).due i j +
    ∑ a ∈ codes (mask 0 P), ∑ b ∈ codes (mask 1 P), ∑ k ∈ range 2, usedUp (E.env · a b k) (E.top a b k) (E.chief a b k) E.lkn * E.outer a b k := by
  obtain ⟨d, p, q⟩ := H.orders h
  --> d : E.deg = #P;  p : sideMask (2 * E.ox) = mask 0 P;  q : sideMask (2 * E.oy) = mask 1 P
  have R {i j} := H.shape.lt (i := i) (j := j)
  --> R : ∀ {i j : ℕ}, j < coverLine E.vx i → i < ordLen E.ox ∧ j < ordLen E.oy
  let T a b := (E.cover 0 0).top (cutRank E.ox a) (cutRank E.oy b)
  have t {a b k} : k < 2 → if cutRank E.oy b < coverLine E.vx (cutRank E.ox a) then E.coef a b k ^ 2 ≤ T a b k else T a b k = 0 := fun hk =>
    (ite_congr rfl (fun l => by simp only [Cover.real, Job.cover, block_cov, T, (cutRank_eq (R l).1).1 rfl, (cutRank_eq (R l).2).1 rfl]) fun _ => rfl).mp ((H.cover h 0 0).top hk)
  let G a b := ∑ k ∈ range 2, (T a b k * E.gain a b k (T a b k) - E.orbit * (betSize * betFine * E.coef a b k ^ 2))
  have g {a b} (e : ¬cutRank E.oy b < coverLine E.vx (cutRank E.ox a)) : G a b ≤ 0 := sum_nonpos fun k h => by simp [(if_neg e).mp (t (mem_range.1 h)), Cover.fine_nonneg]
  have A := (sum_codes_le (F := fun a => ∑ b ∈ codes (mask 1 P), G a b) p fun a e => sum_nonpos fun b _ => g (e ∘ (R · |>.1))).trans <|
    sum_le_sum fun i _ => sum_codes_le q fun b e => g (e ∘ (R · |>.2))
  --> A : ∑ a ∈ codes (mask 0 P), ∑ b ∈ codes (mask 1 P), G a b ≤ ∑ i ∈ range (ordLen E.ox), ∑ i_1 ∈ range (ordLen E.oy), G (sideCode (2 * E.ox) i) (sideCode (2 * E.oy) i_1)
  have B : ∑ i ∈ range (ordLen E.ox), ∑ j ∈ range (ordLen E.oy), (E.cover 0 0).due i j = E.orbit * (BetSigned * (patDot m P + patDot m (P.image Prod.swap))) +
      ∑ i ∈ range (ordLen E.ox), ∑ j ∈ range (ordLen E.oy), G (sideCode (2 * E.ox) i) (sideCode (2 * E.oy) j) := by
    rw [patDot_eq (b := 2 * E.job) (H.listed h).1 (by omega) (H.listed h).2.1, ← show E.ox = _ from if_pos h, ← show E.oy = _ from if_pos h]
    --> ⊢ … = ↑E.orbit * (BetSigned * (UnitOf (2 * #P) * ∑ i ∈ range (ordLen E.ox), ∑ j ∈ range (ordLen E.oy), ∑ lane ∈ range 2, cellReal (sheet (4 * (E.job / 2)) i j) lane * laneCoef m P lane (sideWord (2 * E.ox) i) (sideWord (2 * E.oy) j))) + …
    simp only [G, Cover.due, Cover.dot, mul_sum, ← sum_add_distrib]
    refine sum_congr rfl fun i hi => sum_congr rfl fun j hj => sum_congr rfl fun k hk => ?_
    --> i : ℕ;  hi : i ∈ range (ordLen E.ox);  j : ℕ;  hj : j ∈ range (ordLen E.oy);  k : ℕ;  hk : k ∈ range 2
    --> ⊢ (long)
    rw [mem_range] at hi hj hk
    --> hi : i < ordLen E.ox;  hj : j < ordLen E.oy;  hk : k < 2  ⊢ (long)
    have := @CellUnit_pos #P
    --> this : 0 < CellUnit #P  ⊢ (long)
    simp only [← H.inner hi hj hk, T, (cutRank_eq hi).2 rfl, (cutRank_eq hj).2 rfl, Cover.gain, Cover.term, Cover.real, Job.cover, block_cov, gain, dotunit, d, H.facts, home, mul_comm 4]
    field
  grw [B, ← A, Y fun a b k => if cutRank E.oy b < coverLine E.vx (cutRank E.ox a) then T a b k else usedUp (E.env · a b k) (E.top a b k) (E.chief a b k) E.lkn,
    mul_add, add_comm, add_assoc, add_le_add_iff_left]
  --> ⊢ (↑E.orbit * payout m P fun a b k => if cutRank E.oy b < coverLine E.vx (cutRank E.ox a) then T a b k else …) ≤ ∑ a ∈ codes (mask 0 P), ∑ b ∈ codes (mask 1 P), G a b + ∑ a ∈ codes (mask 0 P), ∑ b ∈ codes (mask 1 P), ∑ k ∈ range 2, usedUp (fun x => E.env x a b k) (E.top a b k) (E.chief a b k) E.lkn * E.outer a b k
  · simp only [payout, G, mul_sum, ← sum_add_distrib]
    refine sum_le_sum fun a ha => sum_le_sum fun b hb => sum_le_sum fun k hk => le_of_eq ?_
    --> a : ℕ;  ha : a ∈ codes (mask 0 P);  b : ℕ;  hb : b ∈ codes (mask 1 P);  k : ℕ;  hk : k ∈ range 2
    --> ⊢ ↑E.orbit * ((cellRate (2 * #P + m) (code 0 P) (code 1 P) a b * …) * yield (2 * #P + m) (code 0 P) (code 1 P) a b k (if cutRank E.oy b < coverLine E.vx (cutRank E.ox a) then T a b k else …) - betSize * betFine * cellCoef m P a b k ^ 2) = T a b k * E.gain a b k (T a b k) - ↑E.orbit * (betSize * betFine * E.coef a b k ^ 2) + usedUp (fun x => E.env x a b k) (E.top a b k) (E.chief a b k) E.lkn * E.outer a b k
    replace t := @t a b k (mem_range.1 hk)
    --> t : if cutRank E.oy b < coverLine E.vx (cutRank E.ox a) then E.coef a b k ^ 2 ≤ T a b k else T a b k = 0
    simp only [outer, gain, H.coef_eq ha hb (mem_range.1 hk), H.3]
    split_ifs at t ⊢ <;> [skip; rw [t]] <;> ring1
  --> ⊢ ∀ a ∈ codes (mask 0 P), ∀ b ∈ codes (mask 1 P), ∀ k < 2, cellCoef m P a b k ^ 2 ≤ if cutRank E.oy b < coverLine E.vx (cutRank E.ox a) then T a b k else …
  intro a ha b hb k hk
  --> a : ℕ;  ha : a ∈ codes (mask 0 P);  b : ℕ;  hb : b ∈ codes (mask 1 P);  k : ℕ;  hk : k < 2
  replace t := @t a b k hk
  --> t : if cutRank E.oy b < coverLine E.vx (cutRank E.ox a) then E.coef a b k ^ 2 ≤ T a b k else T a b k = 0
  rw [← H.coef_eq ha hb hk]
  --> ⊢ E.coef a b k ^ 2 ≤ …
  split_ifs at t ⊢
  --> h✝ : cutRank E.oy b < coverLine E.vx (cutRank E.ox a);  t : E.coef a b k ^ 2 ≤ T a b k
  --> ⊢ E.coef a b k ^ 2 ≤ T a b k
  exacts [t, iteInduction (fun _ => le_min (H.le_top hk) H.le_env) fun e => (H.le_top hk).trans (if_pos (H.chief hk e).1).ge]

end

theorem lone (h : E.lone ≠ 0) (hk : k < E.lkn) : Serves (E.link · (E.lk k) 0 E.lkn (E.share k) (fine (E.total k))) (fine (E.total k) / E.share k) (E.orbit * loneDue m P (E.lk k)) := by
  refine (H.serves hk ⟨k.zero_le, hk⟩).of_le ?_
  --> ⊢ ↑E.orbit * loneDue m P (E.lk k) ≤ ∑ a ∈ codes E.mx, ∑ b ∈ codes E.my, ∑ c ∈ range 2, E.env k a b c * (portion (fun x => E.env x a b c) (E.top a b c) (E.chief a b c) 0 E.lkn * E.outer a b c)
  obtain ⟨-, -, x, y, z⟩ := H.facts
  --> x : E.mx = mask 0 P;  y : E.my = mask 1 P;  z : List.map E.lk (List.range E.lkn) = linkWords m P
  simp only [loneDue, x, y, mul_sum]
  refine sum_le_sum fun a ha => sum_le_sum fun b hb => sum_le_sum fun c hc => le_of_eq ?_
  --> a : ℕ;  ha : a ∈ codes (mask 0 P);  b : ℕ;  hb : b ∈ codes (mask 1 P);  c : ℕ;  hc : c ∈ range 2
  --> ⊢ ↑E.orbit * (linkEnv (E.lk k) (mask 0 P) (mask 1 P) (4611686018427387904 / (linkWords m P).length) a b c * (cellCoef m P a b c ^ 2 / (List.map (fun l => linkEnv l (mask 0 P) (mask 1 P) (4611686018427387904 / (linkWords m P).length) a b c) (linkWords m P)).sum * (cellRate (2 * #P + m) (code 0 P) (code 1 P) a b * yield (2 * #P + m) (code 0 P) (code 1 P) a b c (cellCoef m P a b c ^ 2)))) = …
  have t : E.top a b c = E.coef a b c ^ 2 := show E.cap a b _ _ c (E.bound ..) = _ by simp [Job.cap, bound, mt E.lone_eq h]
  have e (k) : linkEnv (E.lk k) (mask 0 P) (mask 1 P) (4611686018427387904 / (linkWords m P).length) a b c = E.env k a b c := by rw [env, share, if_neg h, x, y, linkEnv, ← z, List.length_map, List.length_range]
  have g : E.chief a b c = 0 := by simp [Job.chief, bound, mt E.lone_eq h]
  simp only [← congrArg (List.map _) z, List.map_map, Function.comp_def, e, show ∀ F : ℕ → ℝ, ((List.range E.lkn).map F).sum = ∑ k ∈ range E.lkn, F k from fun _ => rfl]
  --> ⊢ ↑E.orbit * (E.env k a b c * ((cellCoef m P a b c ^ 2 / ∑ x ∈ range E.lkn, E.env x a b c) * …)) = …
  simp [outer, portion, usedUp, t, g, H.le_env, ← H.coef_eq ha hb (mem_range.1 hc), sq_nonneg, vx, h, coverLine, gain, H.3]
  --> ⊢ ↑E.orbit * (E.env k a b c * ((E.coef a b c ^ 2 / ∑ x ∈ range E.lkn, E.env x a b c) * (… * yield (2 * #P + m) (code 0 P) (code 1 P) a b c (E.coef a b c ^ 2)))) = E.env k a b c * ((E.coef a b c ^ 2 / ∑ x ∈ range E.lkn, E.env x a b c) * (↑E.orbit * cellRate (2 * #P + m) (code 0 P) (code 1 P) a b * yield (2 * #P + m) (code 0 P) (code 1 P) a b c (E.coef a b c ^ 2)))
  ring1

end Ok

end Job

theorem randint_div (d : Draw) (h : 0 < m) (e : m ≤ n) (H : randint d j (a / m) < t) : randint d j (a / n) < t := by
  obtain ⟨x, y⟩ := uniform_mem d j
  --> x : 0 ≤ uniform d j;  y : uniform d j ≤ 1
  unfold randint at *
  obtain y | y := y.eq_or_lt
  --> y : uniform d j = 1
  · simpa [y] using H
  --> y : uniform d j < 1
  have (n : ℕ) : ⌊n * uniform d j⌋₊ % n = ⌊n * uniform d j⌋₊ := by
    obtain rfl | p := n.eq_zero_or_pos
    exacts [Nat.mod_zero _, Nat.mod_eq_of_lt ((Nat.floor_lt' p.ne').2 (mul_lt_of_lt_one_right (mod_cast p) y))]
  rw [this] at H ⊢
  --> H : ⌊↑(a / m) * uniform d j⌋₊ < t  ⊢ ⌊↑(a / n) * uniform d j⌋₊ < t
  exact H.trans_le' (by gcongr)

open Node in
theorem loneGate_eq {p q : ℕ} {d : Draw} (h : nodeView p q = 4294967296) (n : 0 < nodeCount m p q) (H : randint d 0 (4611686018427387904 / nodeCount m p q) < t) :
    randint d 0 (4611686018427387904 / 88) < t ∧ loneGate d p q t = 1 := by
  have i (p : Prop) [Decidable p] (a : ℕ) : (if p then a else 0) ≤ a := by split_ifs <;> simp
  have A {d k v n l} : axisSum d m k v n 4294967296 l (fun _ => 1) ≤ bitCount (passMask k v) := by
    grw [axisSum, bitSum_own, if_neg (by simp), bitSum_ite, i, bitSum, sum_le_sum fun _ _ => i ..]; /-> ⊢ 0 + ∑ i ∈ range (bitCount (passMask k v)), 1 ≤ bitCount (passMask k v) -/ simp
  --> A : ∀ {d k v n l : ℕ}, (axisSum d m k v n 4294967296 l fun x => 1) ≤ bitCount (passMask k v)
  have B {k v} : bitCount (passMask k v) ≤ typeTab (64 * k) / 64 % 64 := by
    simpa [bitSum, typeTab_head] using (bitSum_pass (k := k) (v := v) fun _ => 1).trans_le (sum_le_sum fun _ _ => i ..)
  have C {k} : typeTab (64 * k) / 64 % 64 ≤ 44 := by have := kinds_le k; rw [(typeTab_head k).2.1]; /-> this : bitCount (typeMask k 0) + bitCount (typeMask k 1) ≤ 44  ⊢ bitCount (typeMask k 1) ≤ 44 -/ omega
  have a := sum_nodeLink (M := ℕ) m p q fun _ _ => 1
  --> a : ∑ j ∈ range (nodeCount m p q), 1 = have n := nodeDeg p q; have u := nodeView p q; have k := typeOf (sortCode 0 q p) n; (axisSum 0 m (typeOf p n) q n u ((if u = 4294967296 then 0 else pairWord (typeOf p n) q) / 512 + (if u = 4294967296 then 0 else pairWord k (sortCode 1 q p)) / 512) fun x => 1) + axisSum 1 m k (sortCode 1 q p) n u 0 fun x => 1
  rw [h, ← card_eq_sum_ones, card_range] at a
  --> a : nodeCount m p q = have n := nodeDeg p q; have u := 4294967296; …
  replace a := a.trans_le (add_le_add A A)
  --> a : nodeCount m p q ≤ bitCount (passMask (typeOf p (nodeDeg p q)) q) + bitCount (passMask (typeOf (sortCode 0 q p) (nodeDeg p q)) (sortCode 1 q p))
  have b := a.trans (add_le_add B B)
  --> b : nodeCount m p q ≤ typeTab (64 * typeOf p (nodeDeg p q)) / 64 % 64 + typeTab (64 * typeOf (sortCode 0 q p) (nodeDeg p q)) / 64 % 64
  exact ⟨randint_div d n (b.trans (add_le_add C C)) H, (if_pos (randint_div d n b H)).trans (if_pos ⟨randint_div d n (a.trans (add_le_add le_rfl B)) H, randint_div d n a H⟩)⟩

variable [Checked]

theorem nodeJob_wins (hi : i < patCount) (e : viewPat (16 * i) = P) (hm : m < 2) (Y : Yields m P x) (n : ℕ) :
    Wins (nodeJob · (2 * i + m) (2 * #P + m) (code 0 P) (code 1 P) n 0 0) (n * (betSize * x + BetSigned * (patDot m P + patDot m (P.image Prod.swap)))) := by
  simp only [NodeJob.eq]
  --> ⊢ Wins (fun x => { d := x, job := 2 * i + m, cls := 2 * #P + m, p := code 0 P, q := code 1 P, orbit := n, lone := 0, «have» := 0 }.result) …
  let E : Job := ⟨2 * i + m, 2 * #P + m, code 0 P, code 1 P, n, 0⟩
  refine .ite (p := 0 ≠ 0) nofun fun _ => .ite (p := E.rwbad ≠ 0 ∨ E.rwdeg ≠ E.cls / 2 ∨ E.xb = 0 ∨ E.yb = 0) (fun _ => .zero) fun h => ?_
  --> x✝ : ¬0 ≠ 0;  h : ¬(E.rwbad ≠ 0 ∨ E.rwdeg ≠ E.cls / 2 ∨ E.xb = 0 ∨ E.yb = 0)  ⊢ (long)
  have j : E.job / 2 = i := show (2 * i + m) / 2 = i by omega
  have H : E.Ok P m := ⟨e ▸ (viewPat_mem (by omega)).1, hm, ⟨rfl, rfl, rfl⟩, fun _ => by push Not at h; rw [j]; /-> x✝ : E.lone = 0;  h : E.rwbad = 0 ∧ E.rwdeg = E.cls / 2 ∧ E.xb ≠ 0 ∧ E.yb ≠ 0  ⊢ i < patCount ∧ viewPat (16 * i) = P ∧ E.rwbad = 0 ∧ E.rwdeg = E.cls / 2 ∧ E.xb ≠ 0 ∧ E.yb ≠ 0 -/ exact ⟨hi, e, h⟩⟩
  exact ((H.blocks rfl).pair (H.links rfl)).of_le (H.le_due rfl Y)

variable (hP : P ∈ pats)
include hP

theorem loneJob_wins (v : viewOf P = 4294967296) (h : l ∈ linkWords (trueMode #P) P) : Wins (loneJob · l (code 0 P) (code 1 P)) (if #P < 2 then 0 else orbit P * loneDue (trueMode #P) P l) := by
  by_cases e : #P < 2 <;> simp only [loneJob, nodeDeg_code hP, e, if_true, if_false, Nat.not_lt_zero, false_and]
  --> e : #P < 2  ⊢ Wins (fun x => 1) 0
  · exact .const zero_le_one (by simp)
  --> e : ¬#P < 2  ⊢ (long)
  let E : Job := ⟨0, 2 * #P + trueMode #P, code 0 P, code 1 P, orbit P, l + 1⟩
  have H : E.Ok P _ := ⟨hP, Node.trueMode_lt #P, ⟨rfl, rfl, rfl⟩, (l.add_one_ne_zero · |>.elim)⟩
  --> H : E.Ok P (trueMode #P)  ⊢ (long)
  obtain ⟨k, hk, e⟩ := List.mem_map.1 (H.facts.2.2.2.2 ▸ h)
  --> k : ℕ;  hk : k ∈ List.range E.lkn;  e : E.lk k = l  ⊢ (long)
  have n : E.lone ≠ 0 := l.add_one_ne_zero
  have := H.lone n (List.mem_range.1 hk)
  --> this : Serves (fun x => E.link x (E.lk k) 0 E.lkn (E.share k) (fine (E.total k))) (↑(fine (E.total k)) / ↑(E.share k)) (↑E.orbit * loneDue (trueMode #P) P (E.lk k))
  --> ⊢ (long)
  simp only [Job.total, Job.share, Job.vx, Job.vy, Job.ox, Job.oy, Job.kx, Job.ky, if_neg n, ite_self, e, ← apply_ite axisKey] at this
  simp only [NodeJob.eq, NodeJob.result, if_pos l.add_one_ne_zero, Nat.add_sub_cancel]
  rw [List.mem_range] at hk
  --> hk : k < E.lkn  ⊢ (long)
  refine Eq.subst (motive := (Wins · _)) (funext fun d => ?_) (this.play ((E.shares.2 k hk).trans_eq (if_neg n)) 0)
  --> d : Draw  ⊢ (long)
  have s : E.share 0 = _ := if_neg n
  --> s : E.share 0 = 4611686018427387904 / E.lkn  ⊢ (long)
  show _ = ite _ (if randint d 0 (E.share 0) < _ then E.link _ l 0 E.lkn (E.share 0) _ else 1) 1
  rw [s]
  exact (ite_eq_left_iff.2 fun g => (if_neg (g ∘ loneGate_eq (m := E.mode) v hk.pos)).symm).symm

theorem le_loneDue (hm : m < 2) (Y : Yields m P x) : betSize * x ≤ ((linkWords m P).map (loneDue m P)).sum := by
  let E : Job := ⟨0, 2 * #P + m, code 0 P, code 1 P, 0, 1⟩
  have H : E.Ok P m := ⟨hP, hm, ⟨rfl, rfl, rfl⟩, nofun⟩
  obtain ⟨-, -, p, q, e⟩ := H.facts
  --> p : E.mx = mask 0 P;  q : E.my = mask 1 P;  e : List.map E.lk (List.range E.lkn) = linkWords m P
  have s (F : ℕ → ℝ) : ((linkWords m P).map F).sum = ∑ k ∈ range E.lkn, F (E.lk k) := by rw [← e, List.map_map]; /-> ⊢ (List.map (F ∘ E.lk) (List.range E.lkn)).sum = ∑ k ∈ range E.lkn, F (E.lk k) -/ rfl
  simp only [s, loneDue, show (linkWords m P).length = E.lkn by simp [← e], sum_comm (s := range E.lkn), ← sum_mul]
  refine (Y _ fun _ _ _ _ _ _ => le_rfl).trans (sum_le_sum fun a ha => sum_le_sum fun b hb => sum_le_sum fun k hk => ?_)
  --> a : ℕ;  ha : a ∈ codes (mask 0 P);  b : ℕ;  hb : b ∈ codes (mask 1 P);  k : ℕ;  hk : k ∈ range 2
  --> ⊢ (long)
  have h := H.coef_eq ha hb (mem_range.1 hk) ▸ H.le_env
  --> h : cellCoef m P a b k ^ 2 ≤ ∑ t ∈ range E.lkn, E.env t a b k  ⊢ (long)
  simp only [Job.env, Job.share, p, q, ← linkEnv.eq_1, show E.lone ≠ 0 from one_ne_zero, if_false] at h
  --> h : cellCoef m P a b k ^ 2 ≤ ∑ t ∈ range E.lkn, linkEnv (E.lk t) (mask 0 P) (mask 1 P) (4611686018427387904 / E.lkn) a b k
  --> ⊢ (long)
  rw [← mul_assoc (Finset.sum ..), mul_div_cancel_of_imp' fun e => (sq_nonneg _).antisymm' (h.trans_eq e)]
  --> ⊢ cellRate (2 * #P + m) (code 0 P) (code 1 P) a b * (fun x x_1 x_2 => cellCoef m P x x_1 x_2 ^ 2) a b k * yield (2 * #P + m) (code 0 P) (code 1 P) a b k ((fun x x_1 x_2 => cellCoef m P x x_1 x_2 ^ 2) a b k) - betSize * betFine * cellCoef m P a b k ^ 2 ≤ cellCoef m P a b k ^ 2 * (cellRate (2 * #P + m) (code 0 P) (code 1 P) a b * yield (2 * #P + m) (code 0 P) (code 1 P) a b k (cellCoef m P a b k ^ 2))
  linarith [Cover.fine_nonneg 1 (cellCoef m P a b k) |>.trans_eq (by rw [Nat.cast_one])]

end

end W
end

section -- W.One
/-! # Degree 1: its share of the energy, and a bound on what its residual can gain -/

namespace W
open Finset Numerics SD

variable [Checked]

namespace One

noncomputable section

variable {a b d m o s t u x : ℕ} {p i : ℕ × ℕ} {w C K : ℕ → ℕ → ℝ} {G : ℕ × ℕ → ℝ} {S T : ℝ} {c g : Fock}

/-! ## An orthonormal basis of the quadrant -/

def phi (x a : ℕ) : ℝ := if min x OneWall = min a OneWall then tm 1 (x - OneWall) (a - OneWall) else 0

def Phi (p i : ℕ × ℕ) : ℝ := phi p.1 i.1 * phi p.2 i.2

abbrev grid : Finset (ℕ × ℕ) := range OneSize ×ˢ range OneSize

def blend (C : ℕ → ℕ → ℝ) (p : ℕ × ℕ) : ℝ := ∑ i ∈ grid, Phi p i * C i.1 i.2

def Weight (w : ℕ → ℕ → ℝ) : Prop := ∀ a b, 0 ≤ w a b ∧ w a b = w (min a 1) (min b 1)

theorem sizes : wall = OneWall ∧ 1 ≤ wall ∧ wall ≤ 3 ∧ OneSize = OneWall + 128 := ⟨wall_def, wall_pos, wall_le, add_comm _ _⟩

theorem phi_ne (h : phi x a ≠ 0) : x = a ∨ OneWall < x ∧ OneWall < a := by
  obtain ⟨_, h⟩ := ite_ne_right_iff.1 h
  --> left✝ : min x OneWall = min a OneWall;  h : tm 1 (x - OneWall) (a - OneWall) ≠ 0
  have := tm_ne_zero h; /-> this : x - OneWall = 0 ↔ a - OneWall = 0 -/ omega

theorem Phi_ne (h : Phi p i ≠ 0) : (p.1 = i.1 ∨ OneWall < p.1 ∧ OneWall < i.1) ∧ (p.2 = i.2 ∨ OneWall < p.2 ∧ OneWall < i.2) :=
  (mul_ne_zero_iff.1 h).imp phi_ne phi_ne

theorem phi_small (h : x ≤ OneWall ∨ a ≤ OneWall) : phi x a = if x = a then 1 else 0 := by
  split_ifs with e
  --> e : x = a  ⊢ phi x a = 1
  · simp [phi, e, show a ≤ OneWall by omega, tm]
  --> e : ¬x = a  ⊢ phi x a = 0
  · exact by_contra fun e => by have := phi_ne e; /-> e : ¬phi x a = 0;  this : x = a ∨ OneWall < x ∧ OneWall < a  ⊢ False -/ omega

theorem hasSum_phi (a b : ℕ) : HasSum (fun x => phi x a * phi x b) (if a = b then 1 else 0) := by
  by_cases h : a ≤ OneWall ∨ b ≤ OneWall
  --> h : a ≤ OneWall ∨ b ≤ OneWall
  · convert hasSum_ite_eq a (if a = b then 1 else 0 : ℝ) with x
    --> x : ℕ  ⊢ phi x a * phi x b = if x = a then if a = b then 1 else 0 else 0
    have := @phi_small _ a x; have := @phi_small _ b x; /-> this✝ : x ≤ OneWall ∨ a ≤ OneWall → phi x a = if x = a then 1 else 0;  this : x ≤ OneWall ∨ b ≤ OneWall → phi x b = if x = b then 1 else 0 -/ grind
  --> h : ¬(a ≤ OneWall ∨ b ≤ OneWall)
  rw [← hasSum_nat_add_iff' OneWall, sum_eq_zero fun x hx => by have := @phi_small _ a x; grind, sub_zero,
    if_congr (show a = b ↔ a - OneWall = b - OneWall by omega) rfl rfl]
  --> ⊢ HasSum (fun n => phi (n + OneWall) a * phi (n + OneWall) b) (if a - OneWall = b - OneWall then 1 else 0)
  exact (hasSum_tm 1 _ _).congr_fun (by grind [phi])

theorem sum_diff (h : a + 1 < OneSize) : ∑ b ∈ range OneSize, OneDiff a b * phi x b + phi x a = if x = 0 then 0 else phi (x - 1) a := by
  simp only [OneDiff, if_pos h, sub_mul, sum_sub_distrib]
  --> ⊢ ∑ x_1 ∈ range OneSize, (if a < OneWall then ↑(if x_1 = a + 1 then 1 else 0) else Shift 1 (a - OneWall) (x_1 - OneWall)) * phi x x_1 - ∑ x_1 ∈ range OneSize, ↑(if x_1 = a then 1 else 0) * phi x x_1 + phi x a = if x = 0 then 0 else phi (x - 1) a
  by_cases e : a < OneWall
  --> e : a < OneWall
  · simp [e, h, show a < OneSize by omega]; /-> ⊢ phi x (a + 1) = if x = 0 then 0 else phi (x - 1) a -/ grind [phi_small]
  --> e : ¬a < OneWall
  simp [e, show a < OneSize by omega]
  --> ⊢ ∑ x_1 ∈ range OneSize, Shift 1 (a - OneWall) (x_1 - OneWall) * phi x x_1 = if x = 0 then 0 else phi (x - 1) a
  by_cases hx : x ≤ OneWall
  --> hx : x ≤ OneWall
  · simp [phi_small (.inl hx), hx]; /-> ⊢ ¬x = 0 → 0 = phi (x - 1) a -/ grind [phi_small]
  --> hx : ¬x ≤ OneWall
  have := sizes
  --> this : wall = OneWall ∧ 1 ≤ wall ∧ wall ≤ 3 ∧ OneSize = OneWall + 128
  rw [this.2.2.2, sum_range_add, sum_eq_zero fun b hb => by simp [(mem_range.1 hb).le], zero_add, if_neg (by omega), phi, if_pos (by omega),
    tm_pred (Nat.lt_succ_of_le (BandHi_le (m := 127) (by omega) (if_neg (by omega))))]
  --> ⊢ ∑ x_1 ∈ range 128, Shift 1 (a - OneWall) (OneWall + x_1 - OneWall) * phi x (OneWall + x_1) = ∑ j ∈ range (Nat.succ 127), tm 1 (x - 1 - OneWall + 1) j * Shift 1 (a - OneWall) j
  refine sum_congr rfl fun b _ => ?_
  --> b : ℕ;  x✝ : b ∈ range (Nat.succ 127)
  --> ⊢ Shift 1 (a - OneWall) (OneWall + b - OneWall) * phi x (OneWall + b) = tm 1 (x - 1 - OneWall + 1) b * Shift 1 (a - OneWall) b
  rw [phi, if_pos (by omega), mul_comm]; /-> ⊢ tm 1 (x - OneWall) (OneWall + b - OneWall) * … = … -/ congr 2 <;> omega

theorem hasSum_diff {ι : ℕ × ℕ → ℕ × ℕ} (k : ℕ × ℕ → ℕ) {K : ℕ → ℝ} (h1 : ι.Injective) (h2 : ∀ p, k (ι p) = k p + 1) (h3 : ∀ p ∉ Set.range ι, k p = 0)
    (H : ∀ b, HasSum (fun p => phi (k p) b * G p) (K b)) (h : ∑ b ∈ range OneSize, OneDiff a b * K b ≠ 0) :
    HasSum (fun p => phi (k p) a * (G (ι p) - G p)) (∑ b ∈ range OneSize, OneDiff a b * K b) := by
  have := (hasSum_sum (s := range OneSize) fun b _ => (H b).mul_left (OneDiff a b)).add (H a)
  --> this : HasSum (fun b => ∑ i ∈ range OneSize, OneDiff a i * (phi (k b) i * G b) + phi (k b) a * G b) (∑ i ∈ range OneSize, OneDiff a i * K i + K a)
  simp only [← mul_assoc, ← sum_mul, ← add_mul, sum_diff (a := a) (by_contra fun e => h (by simp [OneDiff, e]))] at this
  --> this : HasSum (fun b => (if k b = 0 then 0 else phi (k b - 1) a) * G b) …
  simpa [h2, mul_sub] using ((h1.hasSum_iff fun p hp => by simp [h3 p hp]).2 this).sub (H a)

theorem hasSum_blend (hi : i ∈ grid) : HasSum (fun p => Phi p i * blend C p) (C i.1 i.2) := by
  have := hasSum_sum (s := grid) fun j _ => (Basis.hasSum_mul (hasSum_phi i.1 j.1) (hasSum_phi i.2 j.2)).mul_right (C j.1 j.2)
  --> this : HasSum (fun b => ∑ i_1 ∈ grid, phi b.1 i.1 * phi b.1 i_1.1 * (phi b.2 i.2 * phi b.2 i_1.2) * C i_1.1 i_1.2) (∑ i_1 ∈ grid, ((if i.1 = i_1.1 then 1 else 0) * if i.2 = i_1.2 then 1 else 0) * C i_1.1 i_1.2)
  rw [sum_eq_single_of_mem i hi (by grind)] at this
  --> this : HasSum … (((if i.1 = i.1 then 1 else 0) * if i.2 = i.2 then 1 else 0) * C i.1 i.2)
  simpa [blend, mul_sum, Phi, mul_assoc, mul_left_comm] using this

theorem hasSum_dot (hw : Weight w) (h : ∀ i ∈ grid, C i.1 i.2 ≠ 0 → HasSum (fun p => Phi p i * G p) (K i.1 i.2)) :
    HasSum (fun p => w p.1 p.2 * blend C p * G p) (∑ i ∈ grid, w i.1 i.2 * C i.1 i.2 * K i.1 i.2) := by
  simp only [blend, mul_sum, sum_mul]
  --> ⊢ HasSum (fun p => ∑ i ∈ grid, w p.1 p.2 * (Phi p i * C i.1 i.2) * G p) …
  refine hasSum_sum fun i hi => ?_
  --> i : ℕ × ℕ;  hi : i ∈ grid
  --> ⊢ HasSum (fun p => w p.1 p.2 * (Phi p i * C i.1 i.2) * G p) (w i.1 i.2 * C i.1 i.2 * K i.1 i.2)
  by_cases e : C i.1 i.2 = 0
  --> e : C i.1 i.2 = 0
  · simp [e]
  --> e : ¬C i.1 i.2 = 0
  refine ((h i hi e).mul_left _).congr_fun fun p => ?_
  --> p : ℕ × ℕ  ⊢ w p.1 p.2 * (Phi p i * C i.1 i.2) * G p = w i.1 i.2 * C i.1 i.2 * (Phi p i * G p)
  by_cases e : Phi p i = 0
  --> e : Phi p i = 0
  · simp [e]
  --> e : ¬Phi p i = 0
  have := Phi_ne e
  --> this : (p.1 = i.1 ∨ OneWall < p.1 ∧ OneWall < i.1) ∧ (p.2 = i.2 ∨ OneWall < p.2 ∧ OneWall < i.2)
  rw [(hw p.1 _).2, (hw i.1 _).2, show min p.1 1 = min i.1 1 by omega, show min p.2 1 = min i.2 1 by omega]; /-> ⊢ w (min i.1 1) (min i.2 1) * (Phi p i * C i.1 i.2) * G p = w (min i.1 1) (min i.2 1) * C i.1 i.2 * (Phi p i * G p) -/ ring

theorem bessel (hw : Weight w) (H : HasSum (fun p => w p.1 p.2 * G p ^ 2) T) (h : ∀ i ∈ grid, C i.1 i.2 ≠ 0 → HasSum (fun p => Phi p i * G p) (C i.1 i.2)) :
    ∑ i ∈ grid, w i.1 i.2 * C i.1 i.2 ^ 2 ≤ T := by
  have := hasSum_le (fun p => by nlinarith [(hw p.1 p.2).1, sq_nonneg (G p - blend C p)]) ((hasSum_dot hw h).mul_left 2)
    (H.add (hasSum_dot (C := C) hw fun i hi _ => hasSum_blend (C := C) hi))
  --> this : 2 * ∑ i ∈ grid, w i.1 i.2 * C i.1 i.2 * C i.1 i.2 ≤ T + ∑ i ∈ grid, w i.1 i.2 * C i.1 i.2 * C i.1 i.2
  simp only [mul_assoc, ← sq] at this; /-> this : 2 * ∑ x ∈ grid, w x.1 x.2 * C x.1 x.2 ^ 2 ≤ T + ∑ x ∈ grid, w x.1 x.2 * C x.1 x.2 ^ 2 -/ linarith

theorem weight_mult : Weight fun a b => oneMult a * oneMult b := fun a b => by simp [oneMult]; /-> ⊢ 0 ≤ if b = 0 then if a = 0 then 1 else 2 else if a = 0 then 2 else 2 * 2 -/ positivity

theorem weight_cond (d : ℕ) : Weight (oneCond d) := fun a b => by simp [oneCond, oneMult]; /-> ⊢ 0 ≤ if d = 0 then if a = 0 ∧ b = 0 then 0 else if b = 0 then 2 else 2 * 2 else if a = 0 then 2 else 2 * 2 -/ positivity

/-! ## The inequality between coefficients -/

theorem flow_le {X Y : ℕ → ℕ → ℝ} (h0 : ∀ b, K 0 b = 0) (hX : ∀ i b, X i b = ∑ a ∈ range OneSize, OneDiff i a * K a b)
    (hY : ∀ a i, Y a i = ∑ b ∈ range OneSize, OneDiff i b * K a b) : 2 * ∑ i ∈ grid, oneMult i.1 * oneMult i.2 * OneRes i.1 i.2 * K i.1 i.2 ≤
      OneGain + (∑ i ∈ grid, oneCond 0 i.1 i.2 * X i.1 i.2 ^ 2 + ∑ i ∈ grid, oneCond 1 i.1 i.2 * Y i.1 i.2 ^ 2) := by
  have hs : 0 < OneWall ∧ 1 < OneSize ∧ 0 < OneSize := by have := sizes; /-> this : wall = OneWall ∧ 1 ≤ wall ∧ wall ≤ 3 ∧ OneSize = OneWall + 128 -/ omega
  have h1 : ∑ i ∈ grid, K i.1 i.2 ^ 2 ≤ 100000000000000000000 * ∑ i ∈ grid, X i.1 i.2 ^ 2 := by
    rw [sum_product_right, sum_product_right, mul_sum]
    --> ⊢ ∑ y ∈ range OneSize, ∑ x ∈ range OneSize, K (x, y).1 (x, y).2 ^ 2 ≤ ∑ i ∈ range OneSize, 100000000000000000000 * ∑ x ∈ range OneSize, X (x, i).1 (x, i).2 ^ 2
    refine sum_le_sum fun b _ => ?_
    --> b : ℕ;  x✝ : b ∈ range OneSize
    --> ⊢ ∑ x ∈ range OneSize, K (x, b).1 (x, b).2 ^ 2 ≤ 100000000000000000000 * ∑ x ∈ range OneSize, X (x, b).1 (x, b).2 ^ 2
    simp only [sq, hX, Basis.sum_gram]
    --> ⊢ ∑ x ∈ range OneSize, K x b * K x b ≤ 100000000000000000000 * ∑ i ∈ range OneSize, ∑ j ∈ range OneSize, (∑ m ∈ range OneSize, OneDiff m i * OneDiff m j) * (K i b * K j b)
    simpa [mul_sub, mul_add, sub_mul, add_mul, sum_add_distrib, ite_and, h0, mul_sum, mul_assoc, mul_comm, mul_left_comm, sum_ite_of_true] using oneGap_ok (K · b)
  have h2 : ∑ i ∈ grid, X i.1 i.2 ^ 2 ≤ ∑ i ∈ grid, (oneCond 0 i.1 i.2 * X i.1 i.2 ^ 2 + if i = (0, 0) then X 0 0 ^ 2 else 0) :=
    sum_le_sum fun (a, b) _ => by have := sq_nonneg (X a b); /-> x✝¹ : ℕ × ℕ;  a b : ℕ;  x✝ : (a, b) ∈ grid;  this : 0 ≤ X a b ^ 2  ⊢ X (a, b).1 (a, b).2 ^ 2 ≤ oneCond 0 (a, b).1 (a, b).2 * X (a, b).1 (a, b).2 ^ 2 + if (a, b) = (0, 0) then X 0 0 ^ 2 else 0 -/ cases a <;> cases b <;> simp [oneCond, oneMult] <;> linarith
  rw [sum_add_distrib, sum_ite_eq', if_pos (by simp [hs])] at h2
  --> h2 : ∑ i ∈ grid, X i.1 i.2 ^ 2 ≤ ∑ x ∈ grid, oneCond 0 x.1 x.2 * X x.1 x.2 ^ 2 + X 0 0 ^ 2
  have hp (d) (X : ℕ → ℕ → ℝ) (i : ℕ × ℕ) := mul_nonneg (weight_cond d i.1 i.2).1 (sq_nonneg (X i.1 i.2))
  --> hp : ∀ (d : ℕ) (X : ℕ → ℕ → ℝ) (i : ℕ × ℕ), 0 ≤ oneCond d i.1 i.2 * X i.1 i.2 ^ 2
  have h3 (d X) {i} (hi : i ∈ grid) := single_le_sum (fun i _ => hp d X i) hi
  --> h3 : ∀ (d : ℕ) (X : ℕ → ℕ → ℝ) {i : ℕ × ℕ}, i ∈ grid → oneCond d i.1 i.2 * X i.1 i.2 ^ 2 ≤ ∑ x ∈ grid, oneCond d x.1 x.2 * X x.1 x.2 ^ 2
  have h4 : X 0 0 ^ 2 ≤ oneCond 0 0 1 * X 0 1 ^ 2 + oneCond 1 1 0 * Y 1 0 ^ 2 := by
    rw [show X 0 0 = X 0 1 - Y 1 0 by simp [hX, hY, OneDiff, hs, sub_mul, h0]]
    --> ⊢ (X 0 1 - Y 1 0) ^ 2 ≤ oneCond 0 0 1 * X 0 1 ^ 2 + oneCond 1 1 0 * Y 1 0 ^ 2
    simp [oneCond, oneMult]; /-> ⊢ (X 0 1 - Y 1 0) ^ 2 ≤ 2 * 2 * X 0 1 ^ 2 + 2 * 2 * Y 1 0 ^ 2 -/ nlinarith [sq_nonneg (X 0 1 + Y 1 0)]
  have h5 : ∑ i ∈ grid, oneLeak i.1 i.2 * K i.1 i.2 = ∑ i ∈ grid, oneMult i.1 * oneMult i.2 * OneRes i.1 i.2 * K i.1 i.2 -
      (∑ i ∈ grid, OneCurrent 0 i.1 i.2 * X i.1 i.2 + ∑ i ∈ grid, OneCurrent 1 i.1 i.2 * Y i.1 i.2) := by
    have (a b : ℕ) (x : ℝ) : (if a = 0 then 0 else x) * K a b = x * K a b := by split_ifs with e <;> simp [e, h0]
    simp only [oneLeak, this, sub_mul, sum_sub_distrib, sum_mul, add_mul, sum_add_distrib, hX, hY, mul_sum, mul_comm (OneDiff _ _) (OneCurrent ..), mul_assoc]
    congr 2 <;> [simp only [sum_product_right]; simp only [sum_product]] <;> exact sum_congr rfl fun _ _ => sum_comm
  have h6 : ∑ i ∈ grid, (2 * (oneLeak i.1 i.2 * K i.1 i.2 + OneCurrent 0 i.1 i.2 * X i.1 i.2 + OneCurrent 1 i.1 i.2 * Y i.1 i.2) - 1e-24 * K i.1 i.2 ^ 2 -
      1000 / 1001 * (oneCond 0 i.1 i.2 * X i.1 i.2 ^ 2 + oneCond 1 i.1 i.2 * Y i.1 i.2 ^ 2)) ≤ OneGain := by
    rw [sum_product, OneGain]
    gcongr with a _ b
    --> a : ℕ;  a✝¹ : a ∈ range OneSize;  b : ℕ;  a✝ : b ∈ range OneSize  ⊢ (long)
    have (d : ℕ) (x : ℝ) := mul_nonneg (weight_cond d a b).1 (sq_nonneg (1.001 * OneFlow d a b - x))
    --> this : ∀ (d : ℕ) (x : ℝ), 0 ≤ oneCond d a b * (1.001 * OneFlow d a b - x) ^ 2  ⊢ (long)
    simp only [sum_range_succ, sum_range_zero, OneCurrent]
    --> ⊢ 2 * (oneLeak a b * K a b + oneCond 0 a b * OneFlow 0 a b * X a b + oneCond 1 a b * OneFlow 1 a b * Y a b) - 1e-24 * K a b ^ 2 - 1000 / 1001 * (oneCond 0 a b * X a b ^ 2 + oneCond 1 a b * Y a b ^ 2) ≤ 1.001 * (0 + oneCond 0 a b * OneFlow 0 a b * OneFlow 0 a b + oneCond 1 a b * OneFlow 1 a b * OneFlow 1 a b) + 1000000000000000000000000 * oneLeak a b ^ 2
    linarith [this 0 (X a b), this 1 (Y a b), sq_nonneg (1e24 * oneLeak a b - K a b)]
  simp only [sum_sub_distrib, ← mul_sum, sum_add_distrib] at h6
  --> h6 : 2 * (∑ x ∈ grid, oneLeak x.1 x.2 * K x.1 x.2 + ∑ x ∈ grid, OneCurrent 0 x.1 x.2 * X x.1 x.2 + ∑ x ∈ grid, OneCurrent 1 x.1 x.2 * Y x.1 x.2) - 1e-24 * ∑ i ∈ grid, K i.1 i.2 ^ 2 - 1000 / 1001 * (∑ x ∈ grid, oneCond 0 x.1 x.2 * X x.1 x.2 ^ 2 + ∑ x ∈ grid, oneCond 1 x.1 x.2 * Y x.1 x.2 ^ 2) ≤ OneGain
  linarith [@h3 0 X (0, 1) (by simp [hs]), @h3 1 Y (1, 0) (by simp [hs]), hp 0 X (0, 1), hp 1 Y (1, 0)]

/-! ## Folding the plane -/

abbrev pt (p : ℕ × ℕ) : Finset Site := {((p.1 : ℤ), (p.2 : ℤ))}

theorem hasSum_fold {H : Site → ℝ} (h : HasSum H S) (a b : ℕ) (hab : a ≤ 1 ∧ b ≤ 1) (e : ∀ x y, H (-x - a, y) = H (x, y) ∧ H (x, -y - b) = H (x, y)) :
    HasSum (fun p : ℕ × ℕ => oneMult (p.1 + a) * oneMult (p.2 + b) * H (p.1, p.2)) S := by
  refine (h.tsum_fiberwise fun z => ((max z.1 (-z.1 - a)).toNat, (max z.2 (-z.2 - b)).toNat)).congr_fun fun p => ?_
  --> p : ℕ × ℕ
  --> ⊢ … = ∑' (b_1 : ↑((fun z => ((max z.1 (-z.1 - ↑a)).toNat, (max z.2 (-z.2 - ↑b)).toNat)) ⁻¹' {p})), H ↑b_1
  have (x a : ℕ) : #{(x : ℤ), -(x : ℤ) - a} = if x + a = 0 then 1 else 2 := by grind
  rw [tsum_congr_set_coe H (t := ↑(({(p.1 : ℤ), -(p.1 : ℤ) - a} : Finset ℤ) ×ˢ ({(p.2 : ℤ), -(p.2 : ℤ) - b} : Finset ℤ))) (by ext; simp [Prod.ext_iff]; /-> x✝ : Site  ⊢ (max x✝.1 (-x✝.1 - ↑a)).toNat = p.1 ∧ (max x✝.2 (-x✝.2 - ↑b)).toNat = p.2 ↔ (x✝.1 = ↑p.1 ∨ x✝.1 = -↑p.1 - ↑a) ∧ (x✝.2 = ↑p.2 ∨ x✝.2 = -↑p.2 - ↑b) -/ omega),
    tsum_subtype', sum_eq_card_nsmul (b := H (p.1, p.2)) (by simp +contextual [or_imp, e]), card_product, this, this, nsmul_eq_mul, Nat.cast_mul]
  --> ⊢ … = ↑(if p.1 + a = 0 then 1 else 2) * ↑(if p.2 + b = 0 then 1 else 2) * H (↑p.1, ↑p.2)
  rfl

def Dipole (c : Fock) : Prop := ∀ x y, c {(-x, y)} = -c {(x, y)} ∧ c {(x, -y)} = c {(x, y)}

theorem dipole (h : Par e1 c) (h0 : c {0} = 0) : Dipole c := fun x y => by
  --> ⊢ c {(-x, y)} = -c {(x, y)} ∧ c {(x, -y)} = c {(x, y)}
  by_cases e : 0 = (x, y)
  --> e : 0 = (x, y)
  · cases e; /-> ⊢ c {(-0, 0)} = -c {(0, 0)} ∧ c {(0, -0)} = c {(0, 0)} -/ simpa [CharZero.eq_neg_self_iff] using! h0
  --> e : ¬0 = (x, y)
  simpa [flipX, flipY] using (par_e1.1 h).imp (· {(x, y)} (by simpa)) (· {(x, y)} (by simpa))

theorem hasSum_quad (hc : Dipole c) (hg : Dipole g) (h : HasSum (fun A => c A * degPart g 1 A) S) :
    HasSum (fun p : ℕ × ℕ => oneMult p.1 * oneMult p.2 * c (pt p) * g (pt p)) S := by
  rw [← singleton_injective.hasSum_iff fun A h => by rw [degPart, if_neg (by simpa [card_eq_one, eq_comm (a := A)] using h), mul_zero]] at h
  --> h : HasSum ((fun A => c A * degPart g 1 A) ∘ singleton) S
  simpa [degPart, mul_assoc] using hasSum_fold h 0 0 (by omega) (by simp [degPart, hc _ _, hg _ _])

theorem wt_one : wt √(3 / 2) = 1 := wt_eq_one (Real.sq_sqrt (by norm_num))

theorem stir_ge (h : Adm √(3 / 2) g) (e : Site) : ∃ T ≤ stirForm √(3 / 2) e g g, HasSum (fun z => (if z ≠ 0 ∧ z + e ≠ 0 then g {z + e} - g {z} else 0) ^ 2) T := by
  have i := Prod.mk_left_injective (α := Site) (∅ : Finset Site)
  --> i : Function.Injective fun a => (a, ∅)
  have := h.summable_stirGrad e
  --> this : Summable fun p => wt √(3 / 2) ^ (#p.2 + 1) * stirGrad e g p.1 p.2 ^ 2
  simp only [stirForm, wt_one, one_pow, one_mul, ← sq] at this ⊢
  --> this : Summable fun p => stirGrad e g p.1 p.2 ^ 2
  --> ⊢ ∃ T ≤ ∑' (p : Site × Finset Site), stirGrad e g p.1 p.2 ^ 2, …
  exact ⟨_, tsum_comp_le_tsum_of_inj this (fun _ => sq_nonneg _) i, (this.comp_injective i).hasSum.congr_fun (by simp [stirGrad, SD.Edge])⟩

/-! ## The coefficients of `trial` and of its residual -/

def word (x : ℕ) : Word := fun l => if l = 2 then x - OneWall else 0

theorem len_pt : len d (pt p) = word (if d = 0 then p.1 else p.2) := by
  rw [len, show coords d (pt p) = {((if d = 0 then p.1 else p.2 : ℕ) : ℤ)} by simp [coords]]
  --> ⊢ lengths {↑(if d = 0 then p.1 else p.2)} = word (if d = 0 then p.1 else p.2)
  generalize (if d = 0 then p.1 else p.2) = x
  --> x : ℕ  ⊢ lengths {↑x} = word x
  ext l
  --> l : Leg  ⊢ lengths {↑x} l = word x l
  have : {t | legAfter {(x : ℤ)} t = l ∧ l.1 ≠ 0} = Ico (OneWall : ℤ) (if l = 2 then x else 0) := by
    ext; simp only [legAfter, above, below, ← Multiset.cons_zero, Multiset.countP_cons, Multiset.countP_zero, sizes.1]; /-> x✝ : ℤ  ⊢ x✝ ∈ {t | (if ↑OneWall ≤ t then 2 * (0 + if t + 1 ≤ ↑x then 1 else 0) else if t < -↑OneWall ∧ (0 + if ↑x ≤ t then 1 else 0) ≠ 0 then 2 * (0 + if ↑x ≤ t then 1 else 0) + 1 else 0) = ↑l ∧ ↑l ≠ 0} ↔ x✝ ∈ … -/ grind
  simp only [lengths, word, this, Set.ncard_coe_finset, Int.card_Ico]
  --> ⊢ ((if l = 2 then ↑x else 0) - ↑OneWall).toNat = if l = 2 then x - OneWall else 0
  grind

theorem oneCode_eq (hp : p.1 + p.2 ≠ 0) (hi : i ∈ grid) (h : Phi p i ≠ 0) : i.1 + i.2 ≠ 0 ∧ ∀ d, oneCode d i.1 i.2 = code d (pat (pt p)) := by
  replace h := Phi_ne h
  --> h : (p.1 = i.1 ∨ OneWall < p.1 ∧ OneWall < i.1) ∧ (p.2 = i.2 ∨ OneWall < p.2 ∧ OneWall < i.2)
  have hs := sizes
  --> hs : wall = OneWall ∧ 1 ≤ wall ∧ wall ≤ 3 ∧ OneSize = OneWall + 128
  simp only [mem_product, mem_range] at hi
  --> hi : i.1 < OneSize ∧ i.2 < OneSize
  have e : site (9223372039002259456 + 4294967296 * i.1 + i.2) = ((i.1 : ℤ), (i.2 : ℤ)) := by rw [site]; /-> ⊢ (↑(… / 4294967296) - 2147483648, ↑((9223372039002259456 + 4294967296 * i.1 + i.2) % 4294967296) - 2147483648) = (↑i.1, ↑i.2) -/ congr 1 <;> omega
  have e0 : site 9223372039002259456 = 0 := by norm_num [site]
  simp only [oneCode]
  generalize 9223372039002259456 + _ + i.2 = c at e ⊢
  --> c : ℕ;  e : site c = (↑i.1, ↑i.2)
  --> ⊢ i.1 + i.2 ≠ 0 ∧ ∀ (d : ℕ), sortCode d (rankOf 0 c 9223372039002259456 9223372039002259456 9223372039002259456 9223372039002259456 9223372039002259456 9223372039002259456 9223372039002259456 9223372039002259456) (rankOf 1 c 9223372039002259456 9223372039002259456 9223372039002259456 9223372039002259456 9223372039002259456 9223372039002259456 9223372039002259456 9223372039002259456) = code d (pat (pt p))
  generalize 9223372039002259456 = o at e0 ⊢
  --> o : ℕ;  e0 : site o = 0
  --> ⊢ i.1 + i.2 ≠ 0 ∧ ∀ (d : ℕ), sortCode d (rankOf 0 c o o o o o o o o) (rankOf 1 c o o o o o o o o) = code d (pat (pt p))
  refine ⟨by omega, fun d => ?_⟩
  --> d : ℕ
  have := Conf.sortCode (d := d) (c := ![c, o, o, o, o, o, o, o, o]) (A := pt i) (by simp [Conf, Lists, e, e0, show ¬(i.1 = 0 ∧ i.2 = 0) by omega])
  --> this : sortCode d (ranks 0 ![c, o, o, o, o, o, o, o, o]) (ranks 1 ![c, o, o, o, o, o, o, o, o]) = code d (pat (pt i))
  simp only [ranks, Matrix.cons_val] at this
  --> this : sortCode d (rankOf 0 c o o o o o o o o) (rankOf 1 c o o o o o o o o) = code d (pat (pt i))
  refine this.trans (congrArg _ ?_)
  --> ⊢ pat (pt i) = pat (pt p)
  clear this e e0
  simp only [pat, coords, image_singleton, singleton_val, Multiset.map_singleton, Prod.map]
  --> ⊢ {(squeeze {if True then ↑i.1 else ↑i.2} ↑i.1, squeeze {if 1 = 0 then ↑i.1 else ↑i.2} ↑i.2)} = {(squeeze {if True then ↑p.1 else ↑p.2} ↑p.1, squeeze {if 1 = 0 then ↑p.1 else ↑p.2} ↑p.2)}
  simp only [squeeze, above, ← Multiset.cons_zero, Multiset.countP_cons, Multiset.countP_zero]
  congr 2 <;> grind

theorem pos_word (s : Slot) {c : Word} (hc : c 2 < 127) : s.pos (word x) c = ∑ a ∈ range OneSize, phi x a * s.mat (word a) c := by
  have e (a) : psi (word x) (word a) = tm 1 (x - OneWall) (a - OneWall) := Fintype.prod_eq_single 2 fun l h => by simp [word, h, tm]
  refine (s.hasSum_pos _ _).unique ((hasSum_iff_hasSum_of_ne_zero_bij (word ·.1) ?_ ?_ ?_).2 (Basis.hasSum_range fun a h => ?_))
  --> ⊢ Function.Injective fun x_1 => word ↑x_1
  · intro a b h
    --> a b : ↑(Function.support fun a => phi x a * s.mat (word a) c)
    --> h : (fun x_1 => word ↑x_1) a = (fun x_1 => word ↑x_1) b  ⊢ a = b
    have : a - OneWall = b - OneWall := congrFun h 2
    have := phi_ne (left_ne_zero_of_mul a.2); have := phi_ne (left_ne_zero_of_mul b.2)
    --> this✝ : x = ↑a ∨ OneWall < x ∧ OneWall < ↑a;  this : x = ↑b ∨ OneWall < x ∧ OneWall < ↑b
    ext; /-> ⊢ ↑a = ↑b -/ omega
  --> ⊢ (Function.support fun a => psi (word x) a * s.mat a c) ⊆ Set.range fun x_1 => word ↑x_1
  · intro v h
    --> v : Word;  h : v ∈ Function.support fun a => psi (word x) a * s.mat a c
    --> ⊢ v ∈ Set.range fun x_1 => word ↑x_1
    have : word (min x OneWall + v 2) = v := funext fun l => by have := psi_ne_zero (left_ne_zero_of_mul h) l; /-> l : Leg;  this : word x l = 0 ↔ v l = 0  ⊢ word (min x OneWall + v 2) l = v l -/ grind [word]
    exact ⟨⟨_, by rwa [Function.mem_support, phi, if_pos (by have := psi_ne_zero (left_ne_zero_of_mul h) 2; grind [word]), ← e, this]⟩, this⟩
  --> ⊢ ∀ (x_1 : ↑(Function.support fun a => phi x a * s.mat (word a) c)), psi (word x) (word ↑x_1) * s.mat (word ↑x_1) c = phi x ↑x_1 * s.mat (word ↑x_1) c
  · exact fun a => by rw [e, phi, if_pos (ite_ne_right_iff.1 (left_ne_zero_of_mul a.2)).1]
  --> a : ℕ;  h : phi x a * s.mat (word a) c ≠ 0  ⊢ a < OneSize
  · have : a - OneWall ≤ 127 := (Slot.le_of_mat (right_ne_zero_of_mul h) 2).2.trans (BandHi_le hc (if_neg (by omega)))
    rw [OneSize]; /-> ⊢ a < 128 + OneWall -/ omega

theorem sum_line (ho : o / 2 < solOrders) (hs : SlotWord s) (J : (slotOf s).Joins m (sideMask o)) (hm : Fits m (word x)) (F : ℕ → ℝ) :
    ∑ i ∈ range (ordLen (o / 2)), (slotOf s).pos (word x) (sideWord o i) * F i = ∑ a ∈ range OneSize, phi x a *
      let z := hitList s (oneMask a) (a - OneWall)
      ∑ h ∈ range (z / 562949953421312), hitWeight (hitAt z h) *
        let i := ordRank o (hitCode (oneMask a) (sideMask o) (a - OneWall) (hitAt z h)); if i < ordLen (o / 2) then F i else 0 := by
  rw [sum_congr rfl fun i hi => by rw [pos_word _ (by have := sideWord_lt (mem_range.1 hi) (l := 2); omega), sum_mul], sum_comm]
  --> ⊢ ∑ y ∈ range OneSize, ∑ x_1 ∈ range (ordLen (o / 2)), phi x y * (slotOf s).mat (word y) (sideWord o x_1) * F x_1 = …
  refine sum_congr rfl fun a ha => ?_
  --> a : ℕ;  ha : a ∈ range OneSize
  --> ⊢ ∑ x_1 ∈ range (ordLen (o / 2)), phi x a * (slotOf s).mat (word a) (sideWord o x_1) * F x_1 = …
  by_cases h : phi x a = 0
  --> h : phi x a = 0
  · simp [h]
  --> h : ¬phi x a = 0
  replace h := phi_ne h
  --> h : x = a ∨ OneWall < x ∧ OneWall < a
  rw [mem_range, OneSize] at ha
  --> ha : a < 128 + OneWall
  have h4 : (∀ l : Leg, Nat.testBit 4 l ↔ l = 2) ∧ opens 4 2 = 0 ∧ opens 4 20 = 1 ∧ opens 0 20 = 0 := by decide
  have hf : Fits (oneMask a) (word a) := fun l => by unfold oneMask; /-> l : Leg  ⊢ word a l ≠ 0 ↔ (if a ≤ OneWall then 0 else 4).testBit ↑l = true -/ split_ifs <;> simp [word, h4] <;> omega
  have hd : decode (oneMask a) (a - OneWall) = word a := funext fun l => by
    --> l : Leg  ⊢ decode (oneMask a) (a - OneWall) l = word a l
    by_cases e : a ≤ OneWall <;> simp +contextual [oneMask, decode, word, h4, e, Nat.mod_eq_of_lt (show a - OneWall < 128 by omega)]
  have hb (l : Leg) : m.testBit l ↔ (oneMask a).testBit l := by rw [← hm, ← hf]; /-> ⊢ word x l ≠ 0 ↔ word a l ≠ 0 -/ grind [word]
  dsimp only
  --> ⊢ … = phi x a * ∑ h ∈ range (hitList s (oneMask a) (a - OneWall) / 562949953421312), hitWeight (hitAt (hitList s (oneMask a) (a - OneWall)) h) * if ordRank o (hitCode (oneMask a) (sideMask o) (a - OneWall) (hitAt (hitList s (oneMask a) (a - OneWall)) h)) < ordLen (o / 2) then F (ordRank o (hitCode (oneMask a) (sideMask o) (a - OneWall) (hitAt (hitList s (oneMask a) (a - OneWall)) h))) else 0
  rw [← sum_mat (F := fun i => if i < ordLen (o / 2) then F i else 0) ho hs (by unfold oneMask; /-> ⊢ IsMask (if a ≤ OneWall then 0 else 4) -/ split_ifs <;> constructor <;> omega)
    (by simpa only [Slot.Joins, hb] using J) ⟨by grind [oneMask], hd.symm ▸ hf⟩ fun i h => (ite_ne_right_iff.1 h).1, hd, mul_sum]
  --> ⊢ … = ∑ i ∈ range (ordLen (o / 2)), phi x a * ((slotOf s).mat (word a) (sideWord o i) * if i < ordLen (o / 2) then F i else 0)
  exact sum_congr rfl fun i hi => by rw [if_pos (mem_range.1 hi), mul_assoc]

theorem pair_eq (hu : u < 16 * patCount) (s : ℕ → ℕ) (hs : ∀ d, SlotWord (s d)) (J : ∀ d < 2, (slotOf (s d)).Joins (mask d (pat (pt p))) (mask d (viewPat u))) :
    (view u).pair ((slotOf (s 0)).pos (len 0 (pt p))) ((slotOf (s 1)).pos (len 1 (pt p))) = blend (onePair u (s 0) (s 1)) p := by
  have h (d) (hd : d < 2) := sum_line (sideMask_viewSide hu hd).1 (hs d) ((sideMask_viewSide hu hd).2 ▸ J d hd)
    (by rw [← len_pt (p := p) (d := d), mask_pat (by simp)]; /-> d : ℕ;  hd : d < 2  ⊢ Fits (mask d (pt p)) (len d (pt p)) -/ exact fits_len _ _)
  simp only [← len_pt] at h
  simp only [view_pair, mul_comm (entry _ _ _ : ℝ), viewLen, viewWord, ← sideWord.eq_1, h 0 two_pos, h 1 one_lt_two]
  simp only [blend, sum_product, onePair, viewUnit, Phi, mul_sum, ite_sum_zero, entry, if_true, one_ne_zero, if_false]
  refine sum_congr rfl fun a _ => sum_comm.trans ?_
  --> a : ℕ;  x✝ : a ∈ range OneSize  ⊢ (long)
  congr! 3
  --> a✝² : x✝² ∈ range OneSize
  --> a✝¹ : x✝¹ ∈ range (hitList (s 0) (oneMask a) (a - OneWall) / 562949953421312)
  --> a✝ : x✝ ∈ range (hitList (s 1) (oneMask x✝²) (x✝² - OneWall) / 562949953421312)  ⊢ (long)
  split_ifs <;> push_cast <;> ring

theorem eq_blend (F : (ℕ → ℕ) → ℕ → ℕ → ℝ) (hC : ∀ a b, C a b = if a + b = 0 then 0 else F (oneCode · a b) a b)
    (h : pat (pt p) ∈ pats → S = blend (F (code · (pat (pt p)))) p) : (if 0 ∉ pt p ∧ #(pt p) ≤ 9 then S else 0) = blend C p := by
  have : 0 ∉ pt p ∧ #(pt p) ≤ 9 ↔ p.1 + p.2 ≠ 0 := by simp [Prod.ext_iff]; /-> ⊢ 0 = ↑p.1 → ¬0 = ↑p.2 ↔ p.1 = 0 → ¬p.2 = 0 -/ omega
  split_ifs with e
  --> e : 0 ∉ pt p ∧ #(pt p) ≤ 9  ⊢ S = blend C p
  · rw [h (pat_mem e.1 e.2)]
    --> ⊢ blend (F fun x => code x (pat (pt p))) p = blend C p
    exact sum_congr rfl fun i hi => mul_eq_mul_left_iff.2 (or_iff_not_imp_right.2 fun h => by simp only [hC, oneCode_eq (this.1 e) hi h, if_false])
  --> e : ¬(0 ∉ pt p ∧ #(pt p) ≤ 9)  ⊢ 0 = blend C p
  · exact (sum_eq_zero fun i _ => mul_eq_zero_of_ne_zero_imp_eq_zero fun h => by rw [hC, if_pos (by have := Phi_ne h; grind)]).symm

theorem trial_pt : trial (pt p) = blend oneTrial p := by
  refine eq_blend (fun c a b => if nodeView (c 0) (c 1) = 4294967296 then 0 else onePair (nodeView (c 0) (c 1)) 0 0 a b) (fun _ _ => ite_or ..) fun h => ?_
  --> h : pat (pt p) ∈ pats
  --> ⊢ (blockOf (pat (pt p))).pair (psi (len 0 (pt p))) (psi (len 1 (pt p))) = blend (fun a b => if nodeView ((fun x => code x (pat (pt p))) 0) ((fun x => code x (pat (pt p))) 1) = 4294967296 then 0 else onePair (nodeView ((fun x => code x (pat (pt p))) 0) ((fun x => code x (pat (pt p))) 1)) 0 0 a b) p
  simp only [← viewOf.eq_1, blockOf]
  --> ⊢ (if viewOf (pat (pt p)) = 4294967296 then 0 else view (viewOf (pat (pt p)))).pair (psi (len 0 (pt p))) (psi (len 1 (pt p))) = blend (fun a b => if viewOf (pat (pt p)) = 4294967296 then 0 else onePair (viewOf (pat (pt p))) 0 0 a b) p
  split_ifs with e
  --> e : viewOf (pat (pt p)) = 4294967296
  --> ⊢ Block.pair 0 (psi (len 0 (pt p))) (psi (len 1 (pt p))) = blend (fun a b => 0) p
  · simp [blend, Block.pair]
  --> e : ¬viewOf (pat (pt p)) = 4294967296
  --> ⊢ (view (viewOf (pat (pt p)))).pair (psi (len 0 (pt p))) (psi (len 1 (pt p))) = blend (fun a b => …) p
  obtain ⟨hu, -, e⟩ := viewOf_spec h e
  --> hu : viewOf (pat (pt p)) < 16 * patCount;  e : viewPat (viewOf (pat (pt p))) = pat (pt p)
  rw [← Slot.id_pos]
  --> ⊢ (view (viewOf (pat (pt p)))).pair (Slot.id.pos (len 0 (pt p))) (Slot.id.pos (len 1 (pt p))) = …
  exact pair_eq hu (fun _ => 0) (by simp [SlotWord]) fun d _ => by simp [Slot.Joins, e, slotOf]

theorem hamPart_pt : hamPart m (pt p) = blend (oneHam m) p := by
  refine eq_blend (fun c a b => ∑ k ∈ range (nodeCount m (c 0) (c 1)), oneLink (nodeLink m (c 0) (c 1) k) a b) (fun _ _ => rfl) fun h => ?_
  --> h : pat (pt p) ∈ pats
  --> ⊢ full (links m (pat (pt p))) (len 0 (pt p)) (len 1 (pt p)) = blend (fun a b => ∑ k ∈ range (nodeCount m ((fun x => code x (pat (pt p))) 0) ((fun x => code x (pat (pt p))) 1)), oneLink (nodeLink m ((fun x => code x (pat (pt p))) 0) ((fun x => code x (pat (pt p))) 1) k) a b) p
  simp only [blend, mul_sum, sum_comm (s := grid), full, links, linkWords, List.map_map]
  --> ⊢ (List.map ((fun k => k.weight * k.src.pair (k.x.pos (len 0 (pt p))) (k.y.pos (len 1 (pt p)))) ∘ link ∘ nodeLink m (code 0 (pat (pt p))) (code 1 (pat (pt p)))) (List.range (nodeCount m (code 0 (pat (pt p))) (code 1 (pat (pt p)))))).sum = ∑ y ∈ range (nodeCount m (code 0 (pat (pt p))) (code 1 (pat (pt p)))), ∑ x ∈ grid, Phi p x * oneLink (nodeLink m (code 0 (pat (pt p))) (code 1 (pat (pt p))) y) x.1 x.2
  refine sum_congr (s₁ := range _) rfl fun k hk => ?_
  --> k : ℕ;  hk : k ∈ range (nodeCount m (code 0 (pat (pt p))) (code 1 (pat (pt p))))
  --> ⊢ … k = ∑ x ∈ grid, Phi p x * oneLink (nodeLink m (code 0 (pat (pt p))) (code 1 (pat (pt p))) k) x.1 x.2
  have L := inLink_of_mem h (List.mem_map_of_mem hk)
  --> L : InLink (pat (pt p)) (nodeLink m (code 0 (pat (pt p))) (code 1 (pat (pt p))) k)
  simp only [oneLink, mul_left_comm (Phi ..), ← mul_sum, Function.comp, linkWeight_eq]
  generalize nodeLink .. = l at L
  --> l : ℕ;  L : InLink (pat (pt p)) l
  --> ⊢ (link l).weight * (link l).src.pair ((link l).x.pos (len 0 (pt p))) ((link l).y.pos (len 1 (pt p))) = weightOf (l / 131072 % 256) * ∑ i ∈ grid, Phi p i * onePair (l / 33554432) (if l / 2048 % 2 = 0 then l else 0) (if l / 2048 % 2 = 1 then l else 0) i.1 i.2
  have e (d) : slotOn d l = slotOf (if l / 2048 % 2 = d then l else 0) := (apply_ite slotOf _ l 0).symm
  simp only [link, linkOf, e]
  --> ⊢ weightOf (l / 131072 % 256) * (view (l / 33554432)).pair ((slotOf (if l / 2048 % 2 = 0 then l else 0)).pos (len 0 (pt p))) ((slotOf (if l / 2048 % 2 = 1 then l else 0)).pos (len 1 (pt p))) = …
  exact congrArg _ (pair_eq L.2 _ (fun d => by split_ifs; exacts [L.1, by simp [SlotWord]]) fun d hd => e d ▸ L.4 d hd)

theorem src_pt : src √(3 / 2) e1 (pt p) = blend oneSource p := by
  have := sizes
  --> this : wall = OneWall ∧ 1 ≤ wall ∧ wall ≤ 3 ∧ OneSize = OneWall + 128
  rw [blend, sum_eq_single_of_mem (1, 0) (by grind) (by grind [oneSource]), Phi, phi_small (by omega), phi_small (by omega)]
  --> ⊢ src (√(3 / 2)) e1 (pt p) = ((if p.1 = (1, 0).1 then 1 else 0) * if p.2 = (1, 0).2 then 1 else 0) * oneSource (1, 0).1 (1, 0).2
  simp [src, oneSource, e1]; /-> ⊢ (if p.1 = 1 ∧ p.2 = 0 then 3 / (5 * (√3 / √2)) else 0) = if p.2 = 0 then if p.1 = 1 then 3 / (5 * (√3 / √2)) else 0 else 0 -/ grind

theorem resid_pt : resid √(3 / 2) e1 trial (pt p) = blend OneRes p := by
  simp only [resid, ← hamPart_add, hamPart_pt, src_pt, blend, OneRes, mul_sub, mul_add, sum_sub_distrib, sum_add_distrib]

theorem dipole_resid (h : Par e1 c) : Dipole (resid √(3 / 2) e1 c) := dipole (h.resid (.inl rfl)) (resid_of_zero_mem (by simp))

end

end One

open W.One

theorem hasSum_energy : HasSum (fun A => if 2 ≤ #A then trial A * ham √(3 / 2) trial A else 0) (fockEnergy √(3 / 2) e1 trial - OneEnergy) := by
  have h := (@hasSum_src √(3 / 2) e1 trial).add (hasSum_resid (d := e1) adm_trial adm_trial)
  --> h : HasSum (fun b => wt √(3 / 2) ^ #b * (src (√(3 / 2)) e1 b * trial b) + wt √(3 / 2) ^ #b * (resid (√(3 / 2)) e1 trial b * trial b)) (lin (√(3 / 2)) e1 trial + res (√(3 / 2)) e1 trial trial)
  have h1 := (@hasSum_src √(3 / 2) e1 (degPart trial 1)).add (hasSum_resid (d := e1) adm_trial (adm_trial.degPart 1))
  --> h1 : HasSum (fun b => wt √(3 / 2) ^ #b * (src (√(3 / 2)) e1 b * degPart trial 1 b) + wt √(3 / 2) ^ #b * (resid (√(3 / 2)) e1 trial b * degPart trial 1 b)) (lin (√(3 / 2)) e1 (degPart trial 1) + res (√(3 / 2)) e1 trial (degPart trial 1))
  simp only [wt_one, one_pow, one_mul, ← add_mul] at h h1
  --> h : HasSum (fun b => (src (√(3 / 2)) e1 b + resid (√(3 / 2)) e1 trial b) * trial b) …
  --> h1 : HasSum (fun b => (src (√(3 / 2)) e1 b + resid (√(3 / 2)) e1 trial b) * degPart trial 1 b) …
  have h2 := hasSum_quad (fun x y => by simp only [dipole_resid par_trial x y]; simp [src, e1]; grind) (dipole par_trial (if_neg (by simp))) h1
  --> h2 : HasSum (fun p => oneMult p.1 * oneMult p.2 * (src (√(3 / 2)) e1 (pt p) + resid (√(3 / 2)) e1 trial (pt p)) * trial (pt p)) (lin (√(3 / 2)) e1 (degPart trial 1) + res (√(3 / 2)) e1 trial (degPart trial 1))
  have h3 := hasSum_dot (C := fun a b => oneSource a b + OneRes a b) weight_mult fun i hi _ => hasSum_blend (C := oneTrial) hi
  --> h3 : HasSum (fun p => oneMult p.1 * oneMult p.2 * blend (fun a b => oneSource a b + OneRes a b) p * blend oneTrial p) (∑ i ∈ grid, oneMult i.1 * oneMult i.2 * (oneSource i.1 i.2 + OneRes i.1 i.2) * oneTrial i.1 i.2)
  rw [h2.unique (h3.congr_fun fun p => by simp only [src_pt, resid_pt, trial_pt, blend, mul_add, sum_add_distrib])] at h1
  --> h1 : HasSum … (∑ i ∈ grid, oneMult i.1 * oneMult i.2 * (oneSource i.1 i.2 + OneRes i.1 i.2) * oneTrial i.1 i.2)
  refine cast (congrArg (HasSum _ ·) ?_) ((h1.sub h).congr_fun fun A => ?_)
  --> ⊢ ∑ i ∈ grid, oneMult i.1 * oneMult i.2 * (oneSource i.1 i.2 + OneRes i.1 i.2) * oneTrial i.1 i.2 - (lin (√(3 / 2)) e1 trial + res (√(3 / 2)) e1 trial trial) = fockEnergy (√(3 / 2)) e1 trial - OneEnergy
  · rw [OneEnergy, sum_product, res, fockEnergy]; ring
  --> A : Finset Site
  --> ⊢ (if 2 ≤ #A then trial A * ham (√(3 / 2)) trial A else 0) = (src (√(3 / 2)) e1 A + resid (√(3 / 2)) e1 trial A) * degPart trial 1 A - (src (√(3 / 2)) e1 A + resid (√(3 / 2)) e1 trial A) * trial A
  obtain rfl | e := eq_or_ne A ∅
  --> ⊢ (if 2 ≤ #∅ then trial ∅ * ham (√(3 / 2)) trial ∅ else 0) = (src (√(3 / 2)) e1 ∅ + resid (√(3 / 2)) e1 trial ∅) * degPart trial 1 ∅ - (src (√(3 / 2)) e1 ∅ + resid (√(3 / 2)) e1 trial ∅) * trial ∅
  · simp [resid_empty, src]
  --> e : A ≠ ∅
  have : #A ≠ 1 → src √(3 / 2) e1 A = 0 := by grind [src]
  rw [ne_eq, ← card_eq_zero] at e
  --> e : ¬#A = 0
  clear h h1 h2 h3; grind [resid, degPart]

theorem fockEnergy_trial : fockEnergy √(3 / 2) e1 trial = OneEnergy + ∑ P ∈ pats with 2 ≤ #P, (patDot 0 P + patDot 1 P) := by
  have (m : ℕ) := hasSum_patDot m fun n => if 2 ≤ n then 1 else 0
  --> this : ∀ (m : ℕ), HasSum (fun A => (if 2 ≤ #A then 1 else 0) * (trial A * hamPart m A)) (∑ P ∈ pats, (if 2 ≤ #P then 1 else 0) * patDot m P)
  refine eq_add_of_sub_eq' (hasSum_energy.unique ?_)
  --> ⊢ HasSum (fun A => if 2 ≤ #A then trial A * ham (√(3 / 2)) trial A else 0) (∑ P ∈ pats with 2 ≤ #P, (patDot 0 P + patDot 1 P))
  simpa only [← sum_add_distrib, ← mul_add, hamPart_add, boole_mul, ← ite_add_zero, sum_filter] using (this 0).add (this 1)

theorem res_one_le {g : Fock} (hg : Test g) (hp : Par e1 g) (h1 : Homog 1 g) : 2 * res √(3 / 2) e1 trial g ≤ OneGain + stir √(3 / 2) g g := by
  have hd := dipole hp (hg.eq_zero (by simp))
  --> hd : Dipole g
  have h0 (y) : g {(0, y)} = 0 := CharZero.eq_neg_self_iff.1 (hd 0 y).1
  have (a b : ℕ) : Summable fun p => phi p.1 a * (phi p.2 b * g (pt p)) := by
    obtain ⟨n, h⟩ := hg
    --> n : ℕ;  h : Supp (Problem.box n) g
    refine summable_of_ne_finset_zero (s := Iic (n, n)) fun p hp => ?_
    --> p : ℕ × ℕ;  hp : p ∉ Iic (n, n)  ⊢ phi p.1 a * (phi p.2 b * g (pt p)) = 0
    rw [h.eq_zero (by simp [mem_box, Prod.le_def] at hp ⊢; omega)]; /-> ⊢ phi p.1 a * (phi p.2 b * 0) = 0 -/ simp
  choose K hK using this
  --> K : ℕ → ℕ → ℝ;  hK : ∀ (a b : ℕ), HasSum (fun p => phi p.1 a * (phi p.2 b * g (pt p))) (K a b)
  have h2 := hasSum_quad (dipole_resid par_trial) hd ((hasSum_resid (d := e1) adm_trial hg.adm).congr_fun fun A => by
    --> A : Finset Site
    --> ⊢ resid (√(3 / 2)) e1 trial A * degPart g 1 A = wt √(3 / 2) ^ #A * (resid (√(3 / 2)) e1 trial A * g A)
    rw [degPart, ite_eq_left_iff.2 fun h => (h1 A h).symm, wt_one, one_pow, one_mul])
  --> h2 : HasSum (fun p => oneMult p.1 * oneMult p.2 * resid (√(3 / 2)) e1 trial (pt p) * g (pt p)) (res (√(3 / 2)) e1 trial g)
  simp only [resid_pt] at h2
  --> h2 : HasSum (fun p => oneMult p.1 * oneMult p.2 * blend OneRes p * g (pt p)) (res (√(3 / 2)) e1 trial g)
  have h3 := hasSum_dot (C := OneRes) (K := K) (G := fun p => g (pt p)) weight_mult fun i _ _ => by simpa only [Phi, mul_assoc] using hK _ _
  --> h3 : HasSum (fun p => oneMult p.1 * oneMult p.2 * blend OneRes p * g (pt p)) (∑ i ∈ grid, oneMult i.1 * oneMult i.2 * OneRes i.1 i.2 * K i.1 i.2)
  rw [h2.unique h3]
  --> ⊢ 2 * ∑ i ∈ grid, oneMult i.1 * oneMult i.2 * OneRes i.1 i.2 * K i.1 i.2 ≤ OneGain + stir (√(3 / 2)) g g
  refine (flow_le (fun b => (hK 0 b).unique (hasSum_zero.congr_fun fun p => by simp +contextual [phi_small, pt, h0])) (fun _ _ => rfl) fun _ _ => rfl).trans ?_
  --> ⊢ OneGain + (∑ i ∈ grid, oneCond 0 i.1 i.2 * (∑ a ∈ range OneSize, OneDiff i.1 a * K a i.2) ^ 2 + ∑ i ∈ grid, oneCond 1 i.1 i.2 * (∑ b ∈ range OneSize, OneDiff i.2 b * K i.1 b) ^ 2) ≤ OneGain + stir (√(3 / 2)) g g
  obtain ⟨S, hS, H1⟩ := stir_ge hg.adm e1
  --> S : ℝ;  hS : S ≤ stirForm (√(3 / 2)) e1 g g
  --> H1 : HasSum (fun z => (if z ≠ 0 ∧ z + e1 ≠ 0 then g {z + e1} - g {z} else 0) ^ 2) S
  obtain ⟨T, hT, H2⟩ := stir_ge hg.adm e2
  --> T : ℝ;  hT : T ≤ stirForm (√(3 / 2)) e2 g g
  --> H2 : HasSum (fun z => (if z ≠ 0 ∧ z + e2 ≠ 0 then g {z + e2} - g {z} else 0) ^ 2) T
  grw [stir, ← hS, ← hT]
  --> ⊢ … ≤ OneGain + (S + T)
  simp only [e1, e2, Prod.add_def, add_zero, ne_eq, Prod.ext_iff, Prod.fst_zero, Prod.snd_zero] at H1 H2
  --> H1 : HasSum (fun z => (if ¬(z.1 = 0 ∧ z.2 = 0) ∧ ¬(z.1 + 1 = 0 ∧ z.2 = 0) then g {(z.1 + 1, z.2)} - g {z} else 0) ^ 2) S
  --> H2 : HasSum (fun z => (if ¬(z.1 = 0 ∧ z.2 = 0) ∧ ¬(z.1 = 0 ∧ z.2 + 1 = 0) then g {(z.1, z.2 + 1)} - g {z} else 0) ^ 2) T
  have e (x : ℤ) : -(x + 1) + 1 = -x ∧ -x - 1 = -(x + 1) := by omega
  gcongr _ + (?_ + ?_)
  --> ⊢ ∑ i ∈ grid, oneCond 0 i.1 i.2 * (∑ a ∈ range OneSize, OneDiff i.1 a * K a i.2) ^ 2 ≤ S
  · refine bessel (C := fun i b => ∑ a ∈ range OneSize, OneDiff i a * K a b) (G := fun p => g (pt (p.1 + 1, p.2)) - g (pt p)) (weight_cond 0)
      ((hasSum_fold H1 1 0 (by omega) fun x y => ?_).congr_fun fun p => ?_) fun i _ h => ?_
    --> x y : ℤ  ⊢ (long)
    · simp only [Nat.cast_one, Nat.cast_zero, sub_zero, e, hd _ _]; clear * -; /-> ⊢ (if ¬(-(x + 1) = 0 ∧ y = 0) ∧ ¬(-x = 0 ∧ y = 0) then -g {(x, y)} - -g {(x + 1, y)} else 0) ^ 2 = (if ¬(x = 0 ∧ y = 0) ∧ ¬(x + 1 = 0 ∧ y = 0) then g {(x + 1, y)} - g {(x, y)} else 0) ^ 2 ∧ (if ¬(x = 0 ∧ -y = 0) ∧ ¬(x + 1 = 0 ∧ -y = 0) then g {(x + 1, y)} - g {(x, y)} else 0) ^ 2 = (if ¬(x = 0 ∧ y = 0) ∧ ¬(x + 1 = 0 ∧ y = 0) then g {(x + 1, y)} - g {(x, y)} else 0) ^ 2 -/ grind
    --> p : ℕ × ℕ
    --> ⊢ oneCond 0 p.1 p.2 * (g (pt (p.1 + 1, p.2)) - g (pt p)) ^ 2 = oneMult (p.1 + 1) * oneMult (p.2 + 0) * (if ¬((↑p.1, ↑p.2).1 = 0 ∧ (↑p.1, ↑p.2).2 = 0) ∧ ¬((↑p.1, ↑p.2).1 + 1 = 0 ∧ (↑p.1, ↑p.2).2 = 0) then g {((↑p.1, ↑p.2).1 + 1, (↑p.1, ↑p.2).2)} - g {(↑p.1, ↑p.2)} else 0) ^ 2
    · obtain ⟨_ | a, _ | b⟩ := p <;> simp [oneCond, oneMult, pt, add_assoc, add_eq_zero_iff_of_nonneg]
    --> i : ℕ × ℕ;  x✝ : i ∈ grid;  h : ∑ a ∈ range OneSize, OneDiff i.1 a * K a i.2 ≠ 0
    --> ⊢ HasSum (fun p => Phi p i * (g (pt (p.1 + 1, p.2)) - g (pt p))) (∑ a ∈ range OneSize, OneDiff i.1 a * K a i.2)
    · exact (hasSum_diff (ι := fun p => (p.1 + 1, p.2)) (·.1) (by simp [Function.Injective]) (fun _ => rfl) (by rintro ⟨_ | _, _⟩ <;> simp) (hK · i.2) h).congr_fun fun p => by rw [Phi]; /-> p : ℕ × ℕ  ⊢ phi p.1 i.1 * phi p.2 i.2 * (g (pt (p.1 + 1, p.2)) - g (pt p)) = phi p.1 i.1 * (phi (p.1 + 1, p.2).2 i.2 * g (pt (p.1 + 1, p.2)) - phi p.2 i.2 * g (pt p)) -/ ring
  --> ⊢ ∑ i ∈ grid, oneCond 1 i.1 i.2 * (∑ b ∈ range OneSize, OneDiff i.2 b * K i.1 b) ^ 2 ≤ T
  · refine bessel (C := fun a i => ∑ b ∈ range OneSize, OneDiff i b * K a b) (G := fun p => g (pt (p.1, p.2 + 1)) - g (pt p)) (weight_cond 1)
      ((hasSum_fold H2 0 1 (by omega) fun x y => ?_).congr_fun fun p => ?_) fun i _ h => ?_
    --> x y : ℤ  ⊢ (long)
    · simp only [Nat.cast_one, Nat.cast_zero, sub_zero, e, hd _ _]; clear * -; /-> ⊢ (if ¬(-x = 0 ∧ y = 0) ∧ ¬(-x = 0 ∧ y + 1 = 0) then -g {(x, y + 1)} - -g {(x, y)} else 0) ^ 2 = (if ¬(x = 0 ∧ y = 0) ∧ ¬(x = 0 ∧ y + 1 = 0) then g {(x, y + 1)} - g {(x, y)} else 0) ^ 2 ∧ (if ¬(x = 0 ∧ -(y + 1) = 0) ∧ ¬(x = 0 ∧ -y = 0) then g {(x, y)} - g {(x, y + 1)} else 0) ^ 2 = (if ¬(x = 0 ∧ y = 0) ∧ ¬(x = 0 ∧ y + 1 = 0) then g {(x, y + 1)} - g {(x, y)} else 0) ^ 2 -/ grind
    --> p : ℕ × ℕ
    --> ⊢ oneCond 1 p.1 p.2 * (g (pt (p.1, p.2 + 1)) - g (pt p)) ^ 2 = oneMult (p.1 + 0) * oneMult (p.2 + 1) * (if ¬((↑p.1, ↑p.2).1 = 0 ∧ (↑p.1, ↑p.2).2 = 0) ∧ ¬((↑p.1, ↑p.2).1 = 0 ∧ (↑p.1, ↑p.2).2 + 1 = 0) then g {((↑p.1, ↑p.2).1, (↑p.1, ↑p.2).2 + 1)} - g {(↑p.1, ↑p.2)} else 0) ^ 2
    · obtain ⟨_ | a, b⟩ := p <;> simp [oneCond, oneMult, pt, h0, Nat.cast_add_one_ne_zero]
    --> i : ℕ × ℕ;  x✝ : i ∈ grid;  h : ∑ b ∈ range OneSize, OneDiff i.2 b * K i.1 b ≠ 0
    --> ⊢ HasSum (fun p => Phi p i * (g (pt (p.1, p.2 + 1)) - g (pt p))) (∑ b ∈ range OneSize, OneDiff i.2 b * K i.1 b)
    · exact (hasSum_diff (ι := fun p => (p.1, p.2 + 1)) (·.2) (by simp [Function.Injective]) (fun _ => rfl) (by rintro ⟨_, _ | _⟩ <;> simp)
        (fun b => (hK i.1 b).congr_fun fun _ => mul_left_comm ..) h).congr_fun fun p => by rw [Phi]; /-> p : ℕ × ℕ  ⊢ phi p.1 i.1 * phi p.2 i.2 * (g (pt (p.1, p.2 + 1)) - g (pt p)) = phi p.2 i.2 * (phi (p.1, p.2 + 1).1 i.1 * g (pt (p.1, p.2 + 1)) - phi p.1 i.1 * g (pt p)) -/ ring

end W
end

section -- W.Top
/-! # The two bounds -/

namespace W

open Finset Numerics Chance SD Pr MeasureTheory

variable [Checked] {P : Finset Site} {i m : ℕ} {x z : ℝ}

/-- The bets on `P` and its transpose are worth `z`. -/
def Paid (P : Finset Site) (z : ℝ) : Prop := if #P < 2 then z ≤ 0 else ∃ x : ℕ → ℝ, (∀ m < 2, Yields m P (x m)) ∧
  z ≤ ∑ m ∈ range 2, (betSize * x m + BetSigned * (patDot m P + patDot m (P.image Prod.swap)))

theorem listed_wins (hi : i < patCount) (e : viewPat (16 * i) = P) (H : Paid P z) (n : ℕ) :
    Wins (fun d => ∏ m ∈ range (if #P < 2 then 0 else trueMode #P + 1), nodeJob (part d m) (2 * i + m) (2 * #P + m) (code 0 P) (code 1 P) n 0 0) (n * z) := by
  unfold Paid at H
  --> H : if #P < 2 then z ≤ 0 else ∃ x, (∀ m < 2, Yields m P (x m)) ∧ z ≤ ∑ m ∈ range 2, (betSize * x m + BetSigned * (patDot m P + patDot m (image Prod.swap P)))
  split_ifs at H ⊢
  --> h✝ : #P < 2;  H : z ≤ 0
  --> ⊢ Wins (fun d => ∏ x ∈ range 0, nodeJob (part d x) (2 * i + x) (2 * #P + x) (code 0 P) (code 1 P) n 0 0) (↑n * z)
  · exact Bet.one.wins (by grw [H, mul_zero])
  --> h✝ : ¬#P < 2
  --> H : ∃ x, (∀ m < 2, Yields m P (x m)) ∧ z ≤ ∑ m ∈ range 2, (betSize * x m + BetSigned * (patDot m P + patDot m (image Prod.swap P)))
  --> ⊢ Wins (fun d => ∏ x ∈ range (trueMode #P + 1), nodeJob (part d x) (2 * i + x) (2 * #P + x) (code 0 P) (code 1 P) n 0 0) (↑n * z)
  obtain ⟨x, Y, H⟩ := H
  --> x : ℕ → ℝ;  Y : ∀ m < 2, Yields m P (x m)
  --> H : z ≤ ∑ m ∈ range 2, (betSize * x m + BetSigned * (patDot m P + patDot m (image Prod.swap P)))
  have t := Node.trueMode_lt #P
  --> t : trueMode #P < 2
  refine (Wins.prod fun m h => nodeJob_wins hi e (h.trans_le t) (Y m (h.trans_le t)) n).of_le ?_
  --> ⊢ ↑n * z ≤ ∑ i ∈ range (trueMode #P).succ, ↑n * (betSize * x i + BetSigned * (patDot i P + patDot i (image Prod.swap P)))
  grw [H, ← mul_sum]
  --> ⊢ ↑n * ∑ m ∈ range 2, (betSize * x m + BetSigned * (patDot m P + patDot m (image Prod.swap P))) ≤ ↑n * ∑ i ∈ range (trueMode #P).succ, …
  refine mul_le_mul_of_nonneg_left (sum_le_sum_of_subset_of_nonneg (N := ℝᵒᵈ) (range_mono t) fun m h l => ?_) n.cast_nonneg
  --> m : ℕ;  h : m ∈ range 2;  l : m ∉ range (trueMode #P).succ
  --> ⊢ 0 ≤ betSize * x m + BetSigned * (patDot m P + patDot m (image Prod.swap P))
  rw [mem_range] at h l
  --> h : m < 2;  l : ¬m < (trueMode #P).succ
  have hP := e ▸ (viewPat_mem (u := 16 * i) (by omega)).1
  --> hP : P ∈ pats
  have N : linkWords m P = [] := by
    have := Node.sum_linkWords (m := m) hP fun _ => 1
    --> this : (List.map (fun x => 1) (linkWords m P)).sum = Node.linkSum m P (Node.onWords fun x => 1)
    rw [Node.linkSum, if_neg (by omega), if_neg (by omega)] at this
    --> this : (List.map (fun x => 1) (linkWords m P)).sum = 0 + 0
    generalize linkWords m P = L at this ⊢
    --> L : List ℕ;  this : (List.map (fun x => 1) L).sum = 0 + 0  ⊢ L = []
    simpa using this
  show (_ : ℝ) ≤ 0
  --> ⊢ betSize * x m + BetSigned * (patDot m P + patDot m (image Prod.swap P)) ≤ 0
  simp only [patDot, coef_swap hP]
  --> ⊢ betSize * x m + BetSigned * ((Finsupp.sum (blockOf P) fun w c => c * coef (links m P) w.1 w.2) + Finsupp.sum (blockOf (image Prod.swap P)) fun w c => c * coef (List.map twinLink (linkWords m P)) w.1 w.2) ≤ 0
  simpa [N, links, coef] using le_loneDue hP h (Y m h)

noncomputable def loneWorth (m : ℕ) (P : Finset Site) (l : ℕ) : ℝ := if #P < 2 then 0 else orbit P * loneDue m P l

theorem le_loneWorth (hP : P ∈ pats) (h : viewOf P = 4294967296) (H : Paid P z) : orbit P * z ≤ ∑ m ∈ range 2, ((linkWords m P).map (loneWorth m P)).sum := by
  unfold Paid loneWorth at *
  --> H : if #P < 2 then z ≤ 0 else ∃ x, (∀ m < 2, Yields m P (x m)) ∧ z ≤ ∑ m ∈ range 2, (betSize * x m + BetSigned * (patDot m P + patDot m (image Prod.swap P)))
  --> ⊢ ↑(orbit P) * z ≤ ∑ m ∈ range 2, (List.map (fun l => if #P < 2 then 0 else ↑(orbit P) * loneDue m P l) (linkWords m P)).sum
  split_ifs at H ⊢
  --> h✝ : #P < 2;  H : z ≤ 0
  --> ⊢ ↑(orbit P) * z ≤ ∑ x ∈ range 2, (List.map (fun l => 0) (linkWords x P)).sum
  · grw [H]; /-> ⊢ ↑(orbit P) * 0 ≤ ∑ x ∈ range 2, (List.map (fun l => 0) (linkWords x P)).sum -/ simp
  --> h✝ : ¬#P < 2
  --> H : ∃ x, (∀ m < 2, Yields m P (x m)) ∧ z ≤ ∑ m ∈ range 2, (betSize * x m + BetSigned * (patDot m P + patDot m (image Prod.swap P)))
  --> ⊢ ↑(orbit P) * z ≤ ∑ x ∈ range 2, (List.map (fun l => ↑(orbit P) * loneDue x P l) (linkWords x P)).sum
  obtain ⟨x, Y, H⟩ := H
  --> x : ℕ → ℝ;  Y : ∀ m < 2, Yields m P (x m)
  --> H : z ≤ ∑ m ∈ range 2, (betSize * x m + BetSigned * (patDot m P + patDot m (image Prod.swap P)))
  simp only [List.sum_map_mul_left, ← mul_sum]
  --> ⊢ ↑(orbit P) * z ≤ ↑(orbit P) * ∑ i ∈ range 2, (List.map (loneDue i P) (linkWords i P)).sum
  grw [H]
  --> ⊢ ↑(orbit P) * ∑ m ∈ range 2, (betSize * x m + BetSigned * (patDot m P + patDot m (image Prod.swap P))) ≤ …
  gcongr with m hm
  --> m : ℕ;  hm : m ∈ range 2  ⊢ betSize * x m + … ≤ (List.map (loneDue m P) (linkWords m P)).sum
  simpa [patDot, blockOf, viewOf_swap hP, h] using le_loneDue hP (mem_range.1 hm) (Y m (mem_range.1 hm))

theorem viewJob_wins {u d : ℕ} (hu : u < 16 * patCount) (hd : d < 2) :
    Wins (viewJob · u d) (∑ i ∈ range (loneCount u d), loneWorth (trueMode #(lonePat u d i)) (lonePat u d i) (loneWord u d i)) := by
  have e (e) : viewJob e u d = ∏ i ∈ range (loneCount u d), loneJob (part e i) (loneWord u d i) (loneCode 0 u d i) (loneCode 1 u d i) := by
    simp only [viewJob, loneCount, loneWord, loneCode]
  simp only [e]
  --> ⊢ Wins (fun x => ∏ i ∈ range (loneCount u d), loneJob (part x i) (loneWord u d i) (loneCode 0 u d i) (loneCode 1 u d i)) …
  refine .prod (F := fun i => (loneJob · _ _ _)) fun i hi => ?_
  --> i : ℕ;  hi : i < loneCount u d
  --> ⊢ Wins (fun x => loneJob x (loneWord u d i) (loneCode 0 u d i) (loneCode 1 u d i)) (loneWorth (trueMode #(lonePat u d i)) (lonePat u d i) (loneWord u d i))
  obtain ⟨a, v, b, -, c⟩ := lone_spec hu hd hi
  --> a : lonePat u d i ∈ pats;  v : viewOf (lonePat u d i) = 4294967296
  --> b : ∀ (a : ℕ), loneCode a u d i = code a (lonePat u d i)
  --> c : loneWord u d i ∈ linkWords (trueMode #(lonePat u d i)) (lonePat u d i)
  simpa only [b, loneWorth] using loneJob_wins a v c

def Pays (x : ℝ) : Prop := ∃ t : ℕ → ℝ, (∀ c < chunkTotal, Wins (chunkJob · c) (t c)) ∧ x ≤ ∑ c ∈ range chunkTotal, t c

theorem allJobs_wins {G : Fock} (hG : ∀ P ∈ pats, ∀ g, G (P.image (reflect g)) = G P) (H : ∀ P ∈ pats, Paid P (G P + G (P.image Prod.swap))) :
    Pays (2 * ∑ P ∈ pats, G P) := by
  let L u d := ∑ i ∈ range (loneCount u d), loneWorth (trueMode #(lonePat u d i)) (lonePat u d i) (loneWord u d i)
  let F i := (patOrbit (4 * i) + patOrbit (4 * i + 1) : ℕ) * (G (viewPat (16 * i)) + G ((viewPat (16 * i)).image Prod.swap)) + ∑ k ∈ range 32, L (16 * i + k / 2) (k % 2)
  have W (i) (h : i < patCount) : Wins (patJob · i) (F i) := by
    have u : 16 * i < 16 * patCount := by omega
    have p := (viewPat_mem u).1
    --> p : viewPat (16 * i) ∈ pats
    simp only [patJob, viewCode_eq u, nodeDeg_code p]
    --> ⊢ Wins (fun x => (∏ x_1 ∈ range (if #(viewPat (16 * i)) < 2 then 0 else trueMode #(viewPat (16 * i)) + 1), nodeJob (part (part x 0) x_1) (2 * i + x_1) (2 * #(viewPat (16 * i)) + x_1) (code 0 (viewPat (16 * i))) (code 1 (viewPat (16 * i))) (patOrbit (4 * i) + patOrbit (4 * i + 1)) 0 0) * ∏ k ∈ range 16, viewJob (part (part x 1) k) (16 * i + k / 2) (k % 2)) (F i)
    refine (listed_wins h rfl (H _ p) _).pair ((Wins.prod (n := 16) fun k _ => @viewJob_wins _ (16 * i + k / 2) (k % 2) (by omega) (by omega)).of_le
      (sum_subset (by decide) fun k a b => ?_).ge)
    --> k : ℕ;  a : k ∈ range 32;  b : k ∉ range 16
    --> ⊢ ∑ i_1 ∈ range (loneCount (16 * i + k / 2) (k % 2)), loneWorth (trueMode #(lonePat (16 * i + k / 2) (k % 2) i_1)) (lonePat (16 * i + k / 2) (k % 2) i_1) (loneWord (16 * i + k / 2) (k % 2) i_1) = 0
    rw [mem_range] at a b
    --> a : k < 32;  b : ¬k < 16
    have u : 16 * i + k / 2 < 16 * patCount := by omega
    have := selfView_eq u ▸ (viewOf_spec (viewPat_mem u).1 (viewOf_ne u)).2.1
    --> this : selfView (16 * i + k / 2) % 16 < 8
    exact (Node.sum_loneWord u (k.mod_lt two_pos) fun c => loneWorth (trueMode #(Node.patOf (c 0) (c 1))) (Node.patOf (c 0) (c 1))).trans (if_neg (by omega))
  obtain ⟨a, b, c⟩ := chunks_ok
  --> a : chunkStart 0 = 0;  b : chunkStart chunkTotal = patCount
  --> c : ∀ c < chunkTotal, chunkStart c ≤ chunkStart (c + 1)
  refine ⟨_, fun n h => Wins.prod (n := chunkStart (n + 1) - chunkStart n) fun k _ => W (chunkStart n + k) ?_, ?_⟩
  --> n : ℕ;  h : n < chunkTotal;  k : ℕ;  x✝ : k < chunkStart (n + 1) - chunkStart n
  --> ⊢ chunkStart n + k < patCount
  · have := le_of_steps (a := n + 1) _ c h le_rfl; /-> this : chunkStart (n + 1) ≤ chunkStart chunkTotal -/ omega
  --> ⊢ 2 * ∑ P ∈ pats, G P ≤ ∑ c ∈ range chunkTotal, ∑ i ∈ range (chunkStart (c + 1) - chunkStart c), F (chunkStart c + i)
  grw [← (ragged chunkStart fun n h => (Nat.add_sub_cancel' (c n h)).symm).2, sum_orbits hG,
    sum_le_sum (s := filter ..) fun P h => le_loneWorth (mem_filter.1 h).1 (mem_filter.1 h).2 (H P (mem_filter.1 h).1), sum_lone _ (by simp +contextual [loneWorth])]
  --> ⊢ ∑ i ∈ range patCount, (↑(patOrbit (4 * i)) + ↑(patOrbit (4 * i + 1))) * (G (viewPat (16 * i)) + G (image Prod.swap (viewPat (16 * i)))) + ∑ u ∈ range (16 * patCount), ∑ d ∈ range 2, ∑ i ∈ range (loneCount u d), loneWorth (trueMode #(lonePat u d i)) (lonePat u d i) (loneWord u d i) ≤ ∑ k ∈ range (chunkStart chunkTotal - chunkStart 0), F (chunkStart 0 + k)
  simp only [a, b, F, zero_add, Nat.sub_zero, sum_add_distrib, Nat.cast_add, Mass.sum_pairs (n := 16) L, Chart.sum_blocks (∑ d ∈ range 2, L · d)]
  --> ⊢ … ≤ ∑ x ∈ range patCount, (↑(patOrbit (4 * x)) + ↑(patOrbit (4 * x + 1))) * (G (viewPat (16 * x)) + G (image Prod.swap (viewPat (16 * x)))) + ∑ k ∈ range (16 * patCount), ∑ d ∈ range 2, L k d
  rfl

theorem playJobs_le (h : Pays z) : ∃ Y, Wins Y z ∧ ∀ d g, ∀ x ≥ 0, playJobs d x g ∈ Set.Icc 0 (x * Y d) := by
  obtain ⟨t, h, e⟩ := h
  --> t : ℕ → ℝ;  h : ∀ c < chunkTotal, Wins (fun x => chunkJob x c) (t c)
  --> e : z ≤ ∑ c ∈ range chunkTotal, t c
  have B (c) (l : c < chunkTotal) :
      Wins (fun d => if chunkDeg c ≤ retryData then (chunkJob (part d 0) c + chunkJob (part d 1) c) / 2 else chunkJob (part d 0) c) (t c) := by
    obtain ⟨a, b, u⟩ := (h c l).part 0
    --> a : Simple fun d => chunkJob (part d 0) c;  b : ∀ (d : Draw), 0 ≤ chunkJob (part d 0) c
    --> u : (E fun d => chunkJob (part d 0) c) ≤ Real.exp (-t c)
    obtain ⟨p, q, v⟩ := (h c l).part 1
    --> p : Simple fun d => chunkJob (part d 1) c;  q : ∀ (d : Draw), 0 ≤ chunkJob (part d 1) c
    --> v : (E fun d => chunkJob (part d 1) c) ≤ Real.exp (-t c)
    have := (h c l).1
    --> this : Simple fun x => chunkJob x c
    refine .ite (fun _ => ⟨by simple, fun d => by linarith [b d, q d], ?_⟩) fun _ => ⟨a, b, u⟩
    --> x✝ : chunkDeg c ≤ retryData
    --> ⊢ (E fun d => (chunkJob (part d 0) c + chunkJob (part d 1) c) / 2) ≤ Real.exp (-t c)
    rw [E_div_const, E_add a p]
    --> ⊢ ((E fun d => chunkJob (part d 0) c) + E fun d => chunkJob (part d 1) c) / 2 ≤ Real.exp (-t c)
    linarith
  have a := (Wins.prod fun c l => (h c l).part 0).of_le e
  --> a : Wins (fun d => ∏ i ∈ range chunkTotal, chunkJob (part (part d i) 0) i) z
  have b := (Wins.prod B).of_le e
  --> b : Wins (fun d => ∏ i ∈ range chunkTotal, if chunkDeg i ≤ retryData then (chunkJob (part (part d i) 0) i + chunkJob (part (part d i) 1) i) / 2 else chunkJob (part (part d i) 0) i) z
  suffices ∀ X Y, Wins X z → Wins Y z → (∀ d x g, playJobs d x g = x * 0.875 * X d ∨ playJobs d x g = x * 0.875 * X d + x * 0.125 * Y d) →
    ∃ Y, Wins Y z ∧ ∀ d g, ∀ x ≥ 0, playJobs d x g ∈ Set.Icc 0 (x * Y d) from this _ _ a b fun _ _ _ => ite_eq_or_eq ..
  --> ⊢ ∀ (X Y : Draw → ℝ), Wins X z → Wins Y z → (∀ (d : Draw) (x g : ℝ), playJobs d x g = x * 0.875 * X d ∨ playJobs d x g = x * 0.875 * X d + x * 0.125 * Y d) → …
  rintro X Y ⟨a, b, u⟩ ⟨p, q, v⟩ e
  --> X Y : Draw → ℝ;  a : Simple X;  b : ∀ (d : Draw), 0 ≤ X d;  u : E X ≤ Real.exp (-z);  p : Simple Y
  --> q : ∀ (d : Draw), 0 ≤ Y d;  v : E Y ≤ Real.exp (-z)
  --> e : ∀ (d : Draw) (x g : ℝ), playJobs d x g = x * 0.875 * X d ∨ playJobs d x g = x * 0.875 * X d + x * 0.125 * Y d
  refine ⟨fun d => 0.875 * X d + 0.125 * Y d, ⟨by simple, fun d => by linarith [b d, q d], ?_⟩, fun d g x h => ?_⟩
  --> ⊢ (E fun d => 0.875 * X d + 0.125 * Y d) ≤ Real.exp (-z)
  · rw [E_add, E_const_mul, E_const_mul]
    --> ⊢ 0.875 * E X + 0.125 * E Y ≤ Real.exp (-z)
    linarith
  --> d : Draw;  g x : ℝ;  h : x ≥ 0
  --> ⊢ playJobs d x g ∈ Set.Icc 0 (x * (fun d => 0.875 * X d + 0.125 * Y d) d)
  obtain e | e := e d x g <;> constructor <;> linarith [mul_nonneg h (b d), mul_nonneg h (q d)]

theorem playRounds_le (h : Pays (2 * betSize * (ClaimRoom - 1e-30))) : ∃ Y, Bet Y 1 ∧ ∀ n < m, ∀ d g, ∀ x ≥ 0, playRounds d n x g ≤ x * Y d := by
  obtain ⟨X, ⟨a, b, u⟩, h⟩ := playJobs_le h
  --> X : Draw → ℝ;  h : ∀ (d : Draw) (g x : ℝ), x ≥ 0 → playJobs d x g ∈ Set.Icc 0 (x * X d);  a : Simple X
  --> b : ∀ (d : Draw), 0 ≤ X d;  u : E X ≤ Real.exp (-(2 * betSize * (ClaimRoom - 1e-30)))
  induction m with
  --> ⊢ ∃ Y, Bet Y 1 ∧ ∀ n < 0, ∀ (d : Draw) (g x : ℝ), x ≥ 0 → playRounds d n x g ≤ x * Y d
  | zero => exact ⟨_, Bet.one.mono (by simp), nofun⟩
  | succ m ih =>
  --> ih : ∃ Y, Bet Y 1 ∧ ∀ n < m, ∀ (d : Draw) (g x : ℝ), x ≥ 0 → playRounds d n x g ≤ x * Y d
  --> ⊢ ∃ Y, Bet Y 1 ∧ ∀ n < m + 1, ∀ (d : Draw) (g x : ℝ), x ≥ 0 → playRounds d n x g ≤ x * Y d
  obtain ⟨Y, H, ih⟩ := ih
  --> Y : Draw → ℝ;  H : Bet Y 1
  --> ih : ∀ n < m, ∀ (d : Draw) (g x : ℝ), x ≥ 0 → playRounds d n x g ≤ x * Y d
  rw [Real.exp_neg] at u
  --> u : E X ≤ (Real.exp (2 * betSize * (ClaimRoom - 1e-30)))⁻¹
  obtain ⟨z, e, hz⟩ : ∃ z, Real.exp (2 * betSize * (ClaimRoom - 1e-30)) = z ∧ 0 < z := ⟨_, rfl, Real.exp_pos _⟩
  have Z : Bet (fun d => z * X d) 1 := ⟨by simple, fun d => mul_nonneg hz.le (b d), by grw [E_const_mul, u, e, mul_inv_le_one]⟩
  obtain ⟨p, q, v⟩ := Wins.pair (x := 0) (y := 0) ((Z.affine one_half_pos.le one_half_pos.le).mono (by norm_num)) (H.mono (by simp))
  --> p : Simple fun d => (1 / 2 + 1 / 2 * (z * X (part d 0))) * Y (part d 1)
  --> q : ∀ (d : Draw), 0 ≤ (1 / 2 + 1 / 2 * (z * X (part d 0))) * Y (part d 1)
  --> v : (E fun d => (1 / 2 + 1 / 2 * (z * X (part d 0))) * Y (part d 1)) ≤ Real.exp (-(0 + 0))
  have := H.1
  --> this : Simple Y
  refine ⟨fun d => 0.98 * (z * X (part d 0)) + 0.02 * ((1 / 2 + 1 / 2 * (z * X (part d 0))) * Y (part d 1)),
    ⟨by simple, fun d => by linarith [Z.2 (part d 0), q d], ?_⟩, fun n hn d g x hx => ?_⟩
  --> ⊢ (E fun d => 0.98 * (z * X (part d 0)) + 2e-2 * ((1 / 2 + 1 / 2 * (z * X (part d 0))) * Y (part d 1))) ≤ 1
  · grw [E_add, E_const_mul, E_const_mul (c := 0.02), v, (Z.part 0).3]
    --> ⊢ 0.98 * 1 + 2e-2 * Real.exp (-(0 + 0)) ≤ 1
    norm_num
  --> n : ℕ;  hn : n < m + 1;  d : Draw;  g x : ℝ;  hx : x ≥ 0
  --> ⊢ playRounds d n x g ≤ x * (fun d => 0.98 * (z * X (part d 0)) + 2e-2 * ((1 / 2 + 1 / 2 * (z * X (part d 0))) * Y (part d 1))) d
  obtain ⟨l, r⟩ := h (part d 0) g (x * 0.98 * z) (by positivity)
  --> l : 0 ≤ playJobs (part d 0) (x * 0.98 * z) g
  --> r : playJobs (part d 0) (x * 0.98 * z) g ≤ x * 0.98 * z * X (part d 0)
  have w := mul_nonneg hx (Z.2 (part d 0))
  --> w : 0 ≤ x * (z * X (part d 0))
  rw [playRounds, e]
  --> ⊢ (if g ≤ spareNats (playJobs (part d 0) (x * 0.98 * z) g) ∨ n = 0 then playJobs (part d 0) (x * 0.98 * z) g else playRounds (part d 1) (n - 1) ((x + playJobs (part d 0) (x * 0.98 * z) g) / 100) g) ≤ …
  split_ifs
  --> h✝ : g ≤ spareNats (playJobs (part d 0) (x * 0.98 * z) g) ∨ n = 0
  --> ⊢ playJobs (part d 0) (x * 0.98 * z) g ≤ x * (fun d => 0.98 * (z * X (part d 0)) + 2e-2 * ((1 / 2 + 1 / 2 * (z * X (part d 0))) * Y (part d 1))) d
  · linarith [mul_nonneg hx (q d)]
  --> h✝ : ¬(g ≤ spareNats (playJobs (part d 0) (x * 0.98 * z) g) ∨ n = 0)
  --> ⊢ playRounds (part d 1) (n - 1) ((x + playJobs (part d 0) (x * 0.98 * z) g) / 100) g ≤ x * (fun d => 0.98 * (z * X (part d 0)) + 2e-2 * ((1 / 2 + 1 / 2 * (z * X (part d 0))) * Y (part d 1))) d
  have := H.2 (part d 1)
  --> this : 0 ≤ Y (part d 1)
  grw [ih _ (by omega) _ _ _ (by linarith), r]
  --> ⊢ (x + x * 0.98 * z * X (part d 0)) / 100 * Y (part d 1) ≤ …
  linarith [mul_nonneg w this]

/-- Markov's inequality with a uniform threshold. -/
theorem Bet.reach {Y : Draw → ℝ} (h : Bet Y x) (hm : 0 < m) : law.real {d | (randint d 1 m + 1) / m ≤ Y (Chance.part d 0)} ≤ x := by
  let F (k : ℕ) (y : ℝ) : ℝ := if (k + 1) / m ≤ y then 1 else 0
  have s := h.1
  --> s : Simple Y
  have S {α : Type} (F : ℕ → ℝ → α) := Simple.bind _ _ (simple_randint 1 m) fun k => (h.part 0).1.map (F k)
  --> S : ∀ {α : Type} (F : ℕ → ℝ → α), Simple fun d => F (randint d 1 m) (Y (Chance.part d 0))
  rw [← integral_indicator_one (S fun k y => (k + 1) / m ≤ y).measurable.setOf]
  --> ⊢ ∫ (x : Draw), {a | (↑(randint a 1 m) + 1) / ↑m ≤ Y (Chance.part a 0)}.indicator 1 x ∂law ≤ x
  refine (E_congr (g := fun d => F (randint d 1 m) (Y (Chance.part d 0))) (by simp [F, Set.indicator_apply])).trans_le ?_
  --> ⊢ (E fun d => F (randint d 1 m) (Y (Chance.part d 0))) ≤ x
  rw [E_cond_randint 1 m (F := fun k d => F k (Y (Chance.part d 0))) hm (by rintro _ _ rfl; rfl), ← E_sum, ← E_div_const]
  --> ⊢ (E fun d => (∑ i ∈ range m, F i (Y (Chance.part d 0))) / ↑m) ≤ x
  refine (E_mono fun d => ?_).trans (h.part 0).3
  --> d : Draw  ⊢ (∑ i ∈ range m, F i (Y (Chance.part d 0))) / ↑m ≤ Y (Chance.part d 0)
  have p : (0 : ℝ) < m := by positivity
  grw [sum_boole, card_le_card (t := range ⌊Y (Chance.part d 0) * m⌋₊), card_range, div_le_iff₀ p, Nat.floor_le (mul_nonneg (h.2 _) p.le)]
  --> ⊢ {x ∈ range m | (↑x + 1) / ↑m ≤ Y (Chance.part d 0)} ⊆ range ⌊Y (Chance.part d 0) * ↑m⌋₊
  exact fun k h => mem_range.2 (Nat.le_floor (by simpa [div_le_iff₀ p] using (mem_filter.1 h).2))

theorem le_of_wins (h : Pays x) : x ≤ 2 * betSize * (ClaimRoom - 1e-30) := by
  refine le_of_not_ge fun e => ?_
  --> e : 2 * betSize * (ClaimRoom - 1e-30) ≤ x  ⊢ False
  obtain ⟨Y, B, h⟩ := @playRounds_le _ 3 (h.imp fun _ => .imp_right e.trans)
  --> Y : Draw → ℝ;  B : Bet Y 1;  h : ∀ n < 3, ∀ (d : Draw) (g x : ℝ), x ≥ 0 → playRounds d n x g ≤ x * Y d
  refine passes.not_ge (le_trans (measureReal_mono fun d H => ?_) (((B.affine le_rfl (b := 1e-9) (by norm_num)).reach (m := 1000) (by simp)).trans (by norm_num)))
  --> d : Draw;  H : d ∈ {d | Passes d}
  --> ⊢ d ∈ {d | (↑(randint d 1 1000) + 1) / ↑1000 ≤ 0 + 1e-9 * Y (part d 0)}
  simpa using (sub_nonneg.1 H.1).trans (h _ (by omega) _ _ _ (by norm_num))

theorem le_claimRoom (h : Worth hamPart x) : betSize * x + BetSigned * (fockEnergy √(3 / 2) e1 trial - OneEnergy) ≤ betSize * (ClaimRoom - 1e-30) := by
  obtain ⟨V, G, hV, hG, a, b⟩ := exists_starts h
  --> V : ℕ → ℕ → Finset Site → ℕ → ℕ → ℝ;  G : Fock
  --> hV : ∀ P ∈ pats, ∀ m < 2, ∀ j ∈ levels #P, 2 ≤ #P → Earns j m P (V j m P)
  --> hG : ∀ (g : ℕ) (P : Finset Site), G (image (reflect g) P) = G P;  a : x ≤ ∑ P ∈ pats, G P
  --> b : ∀ P ∈ pats, G P ≤ if 2 ≤ #P then ∑ m ∈ range 2, ∑ j ∈ levels #P, nodeWorth j m P (V j m P) else 0
  have θ := bet_ok.1
  --> θ : 0 < betSize
  have := le_of_wins (allJobs_wins (G := fun P => betSize * G P + BetSigned * if 2 ≤ #P then patDot 0 P + patDot 1 P else 0) ?_ ?_)
  --> this : 2 * ∑ P ∈ pats, (betSize * G P + BetSigned * if 2 ≤ #P then patDot 0 P + patDot 1 P else 0) ≤ 2 * betSize * (ClaimRoom - 1e-30)
  · grw [sum_add_distrib, ← mul_sum, ← mul_sum, ← sum_filter, ← a] at this
    --> this : 2 * (betSize * x + BetSigned * ∑ a ∈ pats with 2 ≤ #a, (patDot 0 a + patDot 1 a)) ≤ 2 * betSize * (ClaimRoom - 1e-30)
    rw [fockEnergy_trial]
    --> ⊢ betSize * x + BetSigned * (OneEnergy + ∑ P ∈ pats with 2 ≤ #P, (patDot 0 P + patDot 1 P) - OneEnergy) ≤ betSize * (ClaimRoom - 1e-30)
    linarith
  --> ⊢ ∀ P ∈ pats, ∀ (g : ℕ), (betSize * G (image (reflect g) P) + BetSigned * if 2 ≤ #(image (reflect g) P) then patDot 0 (image (reflect g) P) + patDot 1 (image (reflect g) P) else 0) = betSize * G P + BetSigned * if 2 ≤ #P then patDot 0 P + patDot 1 P else 0
  · exact fun P h g => by simp only [hG, patDot_reflect h, card_image_of_injective _ reflect_injective]
  --> ⊢ ∀ P ∈ pats, Paid P ((betSize * G P + BetSigned * if 2 ≤ #P then patDot 0 P + patDot 1 P else 0) + (betSize * G (image Prod.swap P) + BetSigned * if 2 ≤ #(image Prod.swap P) then patDot 0 (image Prod.swap P) + patDot 1 (image Prod.swap P) else 0))
  · intro P h
    --> P : Finset Site;  h : P ∈ pats
    have s := swap_mem_pats h
    --> s : image Prod.swap P ∈ pats
    have c : #(P.image Prod.swap) = #P := @Node.card_tr P 1
    unfold Paid
    --> ⊢ if #P < 2 then … + … ≤ 0 else ∃ x, (∀ m < 2, Yields m P (x m)) ∧ (betSize * G P + BetSigned * if 2 ≤ #P then patDot 0 P + patDot 1 P else 0) + (betSize * G (image Prod.swap P) + BetSigned * if 2 ≤ #(image Prod.swap P) then patDot 0 (image Prod.swap P) + patDot 1 (image Prod.swap P) else 0) ≤ ∑ m ∈ range 2, (betSize * x m + BetSigned * (patDot m P + patDot m (image Prod.swap P)))
    obtain e | e := lt_or_ge #P 2
    --> e : #P < 2
    · grw [if_pos e, b _ h, b _ s]; /-> ⊢ ((betSize * if 2 ≤ #P then ∑ m ∈ range 2, ∑ j ∈ levels #P, nodeWorth j m P (V j m P) else 0) + …) + ((betSize * if 2 ≤ #(image Prod.swap P) then ∑ m ∈ range 2, ∑ j ∈ levels #(image Prod.swap P), nodeWorth j m (image Prod.swap P) (V j m (image Prod.swap P)) else 0) + …) ≤ 0 -/ simp [c, e.not_ge]
    --> e : 2 ≤ #P
    refine (if_neg e.not_gt).mpr ⟨_, fun m hm => yields h hm (hV _ h m hm · · e) (hV _ s m hm · · (c ▸ e)), ?_⟩
    --> ⊢ … ≤ ∑ m ∈ range 2, (betSize * (∑ j ∈ levels #P, nodeWorth j m P (V j m P) + ∑ j ∈ levels #(image Prod.swap P), nodeWorth j m (image Prod.swap P) (V j m (image Prod.swap P))) + …)
    grw [b _ h, b _ s]
    simp only [c, e, if_true, sum_range_succ, sum_range_zero]
    linarith

theorem upper_bound (h : lowerSide = 0) : Upper claimData := by
  obtain ⟨K, a, b⟩ := est_upper h
  --> K : ℝ;  a : Worth hamPart K;  b : value ≤ fockEnergy (√(3 / 2)) e1 trial + K + 1e-30
  have := le_claimRoom a
  --> this : betSize * K + BetSigned * (fockEnergy (√(3 / 2)) e1 trial - OneEnergy) ≤ betSize * (ClaimRoom - 1e-30)
  rw [BetSigned, ClaimRoom, if_pos h, if_pos h, ← mul_add, mul_le_mul_iff_right₀ bet_ok.1] at this
  --> this : K + (fockEnergy (√(3 / 2)) e1 trial - OneEnergy) ≤ claimData - OneEnergy - 1e-30
  exact b.trans (by linarith)

theorem lower_bound (h : lowerSide ≠ 0) : Lower claimData := by
  obtain ⟨K, a, b⟩ := est_lower h
  --> K : ℝ;  a : Worth hamPart K
  --> b : ∀ (g : Fock), Test g → 2 * res (√(3 / 2)) e1 trial g - form (√(3 / 2)) g g ≤ K + 1e-30 + (2 * res (√(3 / 2)) e1 trial (degPart g 1) - stir (√(3 / 2)) (degPart g 1) (degPart g 1))
  have := le_claimRoom a
  --> this : betSize * K + BetSigned * (fockEnergy (√(3 / 2)) e1 trial - OneEnergy) ≤ betSize * (ClaimRoom - 1e-30)
  rw [BetSigned, ClaimRoom, if_neg h, if_neg h, neg_mul_comm, ← mul_add, mul_le_mul_iff_right₀ bet_ok.1] at this
  --> this : K + -(fockEnergy (√(3 / 2)) e1 trial - OneEnergy) ≤ OneEnergy - OneGain - claimData - 1e-30
  refine le_trans (by linarith) (sub_le_value_par (K := K + 1e-30 + OneGain) (by simp) (.inl rfl) adm_trial par_trial fun g t p => ?_)
  --> g : Fock;  t : Test g;  p : Par e1 g
  --> ⊢ 2 * res (√(3 / 2)) e1 trial g ≤ K + 1e-30 + OneGain + form (√(3 / 2)) g g
  linarith [b g t, res_one_le (t.degPart 1) (p.degPart 1) (homog_degPart 1)]

end W
end
```
